# Free energy of an integer-valued surface in its rough phase: bounds proved in Lean

## Problem

In the discrete Gaussian model, each site of an L by L square of the square lattice carries an integer height h, and the heights outside the square are 0. Let Z(L) be the sum, over all heights, of exp(−(11/20) Σ (h(x) − h(y))²), where the inner sum is over the bonds. The number is the limit of log Z(L) / L².

## Result

The exact value is between 0.288741277904283000 and 0.2887412779086259. The gap is 1.5e-11 of its size. This result is probabilistic: some of the numerical facts use random numbers, and the proof shows that the chance of a false bound passing is at most 10⁻⁹.

## The claim in Lean 4

```lean
import Mathlib

namespace Problem

noncomputable section

abbrev Site := ℤ × ℤ

def box (n : ℕ) : Finset Site := Finset.Icc (-(n : ℤ)) n ×ˢ Finset.Icc (-(n : ℤ)) n

def height {n : ℕ} (h : box n → ℤ) (x : Site) : ℝ := if hx : x ∈ box n then h ⟨x, hx⟩ else 0

/-- The sum includes every bond that touches `box n`. -/
def energy (n : ℕ) (h : box n → ℤ) : ℝ :=
  ∑ x ∈ box (n + 1),
    ((height h (x + (1, 0)) - height h x) ^ 2 + (height h (x + (0, 1)) - height h x) ^ 2)

def partition (n : ℕ) : ℝ := ∑' h : box n → ℤ, Real.exp (-(11 / 20) * energy n h)

end

end Problem

noncomputable def value : ℝ :=
  Filter.limsup (fun n : ℕ => Real.log (Problem.partition n) / (2 * (n : ℝ) + 1) ^ 2) Filter.atTop

def Lower (b : ℝ) : Prop := b ≤ value

def Upper (b : ℝ) : Prop := value ≤ b
```

## Numerical facts for the lower bound

The proof assumes some finite numerical facts, as the proposition `Facts`, with their definitions in the namespace `Numerics`. They were checked in ball arithmetic by a generated program, which isn't shown.

Some assertions are random. `Passes d` says that those hold for a draw `d` of independent uniform numbers, whose law is `Chance.law`. Of them, `Facts` says only that they hold with probability above 10⁻⁹.

## Proof for the lower bound

Comments that start with `-->` or `/->` are Lean's own output: what is new in the first goal and its hypotheses before the next tactic, apart from very long entries. In them, … is a subterm that hasn't changed since that goal or hypothesis was last shown.

```lean
section -- Lower.Poly


/-! The two sums, as the middle coefficients of polynomials that the program evaluates modulo `p`.
A weight "modulo 0" is the weight itself. -/

namespace DG.Lower

open Finset Numerics Polynomial

noncomputable section

attribute [local irreducible] T lab base stride tiles cc hi lo share c_big

def mat (I r K s : ℕ) : ℤ := if base I K = 0 then 0 else gain (apart I K) * (entry I r K s - 8589934592)

def gram (m I J r t : ℕ) : ℤ :=
  left m (64 * I + r) 0 * ∑ K ∈ range T, ∑ s ∈ range 64, right m (apart J K) K s 0 * (mat I r K s * mat J t K s)

def total (m : ℕ) : ℤ :=
  ∑ I ∈ range T, ∑ J ∈ range T, outer m I J * ∑ r ∈ range 64, ∑ t ∈ range 64, gram m I J r t ^ 2

def expo (v r : ℕ) : ℕ := if v % 2 = 0 then r else 63 - r

def tilePoly (m v I J : ℕ) : ℤ[X] :=
  ∑ q ∈ range 64 ×ˢ range 64, monomial (expo v q.1 + 64 * expo v q.2) (gram m I J q.1 q.2)

def poly (m : ℕ) : ℤ[X] :=
  ∑ I ∈ range T, ∑ J ∈ range T, C (outer m I J : ℤ) * (tilePoly m 0 I J * tilePoly m 1 I J)

theorem natDegree_poly (m : ℕ) : (poly m).natDegree ≤ 8190 := by
  have h (v I J) : (tilePoly m v I J).natDegree ≤ 4095 := natDegree_sum_le_of_forall_le _ _ fun q hq => by
    --> v I J : ℕ;  q : ℕ × ℕ;  hq : q ∈ range 64 ×ˢ range 64
    --> ⊢ ((monomial (expo v q.1 + 64 * expo v q.2)) (gram m I J q.1 q.2)).natDegree ≤ 4095
    simp only [mem_product, mem_range] at hq
    --> hq : q.1 < 64 ∧ q.2 < 64
    grw [natDegree_monomial_le, expo, expo]; /-> ⊢ ((if v % 2 = 0 then q.1 else 63 - q.1) + 64 * if v % 2 = 0 then q.2 else 63 - q.2) ≤ 4095 -/ split_ifs <;> omega
  exact natDegree_sum_le_of_forall_le _ _ fun I _ => natDegree_sum_le_of_forall_le _ _ fun J _ =>
    (natDegree_C_mul_le _ _).trans (natDegree_mul_le_of_le (h ..) (h ..))

theorem coeff_poly (m : ℕ) : (poly m).coeff 4095 = total m := by
  generalize hn : 4095 = n
  --> n : ℕ;  hn : 4095 = n  ⊢ (poly m).coeff n = total m
  simp only [poly, total, finsetSum_coeff, coeff_C_mul, tilePoly, sum_mul_sum, monomial_mul_monomial, coeff_monomial]
  --> ⊢ (∑ x ∈ range T, ∑ x_1 ∈ range T, ↑(outer m x x_1) * ∑ x_2 ∈ range 64 ×ˢ range 64, ∑ x_3 ∈ range 64 ×ˢ range 64, if expo 0 x_2.1 + 64 * expo 0 x_2.2 + (expo 1 x_3.1 + 64 * expo 1 x_3.2) = n then gram m x x_1 x_2.1 x_2.2 * gram m x x_1 x_3.1 x_3.2 else 0) = ∑ I ∈ range T, ∑ J ∈ range T, ↑(outer m I J) * ∑ r ∈ range 64, ∑ t ∈ range 64, gram m I J r t ^ 2
  refine sum_congr rfl fun I _ => sum_congr rfl fun J _ => congrArg _ ?_
  --> I : ℕ;  x✝¹ : I ∈ range T;  J : ℕ;  x✝ : J ∈ range T
  --> ⊢ (∑ x ∈ range 64 ×ˢ range 64, ∑ x_1 ∈ range 64 ×ˢ range 64, if expo 0 x.1 + 64 * expo 0 x.2 + (expo 1 x_1.1 + 64 * expo 1 x_1.2) = n then gram m I J x.1 x.2 * gram m I J x_1.1 x_1.2 else 0) = …
  rw [← sum_product' _ _ fun r t => gram m I J r t ^ 2]
  --> ⊢ … = ∑ x ∈ range 64 ×ˢ range 64, gram m I J x.1 x.2 ^ 2
  refine sum_congr rfl fun q hq => ?_
  --> q : ℕ × ℕ;  hq : q ∈ range 64 ×ˢ range 64
  --> ⊢ (∑ x ∈ range 64 ×ˢ range 64, if expo 0 q.1 + 64 * expo 0 q.2 + (expo 1 x.1 + 64 * expo 1 x.2) = n then gram m I J q.1 q.2 * gram m I J x.1 x.2 else 0) = gram m I J q.1 q.2 ^ 2
  rw [sum_eq_single_of_mem q hq fun r hr e => if_neg ?_, if_pos, sq]
  --> ⊢ expo 0 q.1 + 64 * expo 0 q.2 + (expo 1 q.1 + 64 * expo 1 q.2) = n
  all_goals simp only [mem_product, mem_range, expo, Ne, Prod.ext_iff] at *; simp; omega

variable {p : ℕ}

theorem cast_raised (x n : ℕ) : (raised x n p : ZMod p) = x ^ n := by
  fun_induction raised x n p with
  --> ⊢ ↑1 = ↑x✝ ^ 0
  | case1 => simp
  --> h✝ : ¬n = 0;  ih : ↑(raised (x * x % p) (n / 2) p) = ↑(x * x % p) ^ (n / 2)
  --> ⊢ ↑(raised (x * x % p) (n / 2) p * x ^ (n % 2) % p) = ↑x ^ n
  | case2 x n _ ih => push_cast [ZMod.natCast_mod, ih]; /-> ⊢ (↑x * ↑x) ^ (n / 2) * ↑x ^ (n % 2) = ↑x ^ n -/ rw [← sq, ← pow_mul, ← pow_add, Nat.div_add_mod]

theorem cast_left (m i : ℕ) : (left m i p : ZMod p) = left m i 0 := by simp [left, wide]

theorem cast_right (m J K s : ℕ) : (right m J K s p : ZMod p) = right m J K s 0 := by simp [right, wide]

theorem split {n r : ℕ} (h : r < n) (a : ℕ) : (n * a + r) / n = a ∧ (n * a + r) % n = r :=
  (Nat.div_mod_unique (by omega)).2 ⟨add_comm _ _, h⟩

theorem sum_octets (f g : ℕ → ℕ) (a b t : ℕ) : ∑ k ∈ range 64, f (a + t * k) * g (b + k) = ∑ k ∈ range 8,
    letI h (j) := f (a + 8 * t * k + 7 * t - j * t) * g (b + 8 * k + 7 - j)
    h 7 + (h 6 + (h 5 + (h 4 + (h 3 + (h 2 + (h 1 + h 0)))))) := by
  refine (sum_range_induction _ (fun n => ∑ k ∈ range (8 * n), f (a + t * k) * g (b + k)) rfl 8 fun n _ => ?_).symm
  --> n : ℕ;  x✝ : n < 8  ⊢ (long)
  simp only [Nat.mul_succ 8, sum_range_succ, add_assoc (Finset.sum ..), add_assoc (f _ * _)]
  refine congrArg _ ?_
  iterate 7 refine congrArg₂ _ (congrArg₂ (f · * g ·) (by lia) (by omega)) ?_
  --> ⊢ f (a + t * (8 * n + 7)) * g (b + (8 * n + 7)) = f (a + 8 * t * n + 7 * t - 0 * t) * g (b + 8 * n + 7 - 0)
  exact congrArg₂ (f · * g ·) (by lia) (by omega)

theorem cast_residue (hp : 0 < p) (m x : ℕ) :
    (residue m p x : ZMod p) = (poly m).eval₂ (Int.castRingHom _) (x : ZMod p) := by
  unfold residue
  conv_lhs => arg 1; tactic => exact (id_eq _).symm
  extract_lets -underBinder u undo factor row column proj dot form pairs
  --> u undo : ℕ → ℕ;  factor : ℕ → ℕ → ℕ → ℕ;  row column : ℕ → ℕ → ℕ;  proj : ℕ → ℕ;  dot : ℕ → ℕ → ℕ
  --> form : ℕ → ℕ → ℕ → ℕ;  pairs : ℕ → ℕ
  --> ⊢ ↑(id ((∑ I ∈ range T, pairs I) % p)) = eval₂ (Int.castRingHom (ZMod p)) (↑x) (poly m)
  have hc (a b) : row a b = ∑ k ∈ range 64, tiles (a + 1 * k) * u (b + k) ∧ column a b = ∑ k ∈ range 64, tiles (a + 64 * k) * u (b + k) ∧
      dot a b = ∑ k ∈ range 64, proj (a + 1 * k) * proj (b + k) := by
    simp only [row, column, dot, sum_octets, le_refl, true_or, Nat.le_add_left, and_self, ↓reduceIte, Nat.sub_zero, Nat.reduceMul]
  have hd (a b s I K) : (if stride I K = 1 then row (a + 64 * s) b else column (a + s) b) =
      ∑ k ∈ range 64, tiles (a + (65 - stride I K) * s + stride I K * k) * u (b + k) := by
    obtain e | e : stride I K = 64 ∨ stride I K = 1 := by rw [stride]; /-> ⊢ (if twin I K ≤ twin K I then 64 else 1) = 64 ∨ (if twin I K ≤ twin K I then 64 else 1) = 1 -/ exact ite_eq_or_eq ..
    all_goals simp only [e, hc, Nat.reduceEqDiff, Nat.reduceSub, ↓reduceIte, one_mul]
  have h1 {v K s} (I) (hv : v < 4) (hK : K ∈ range T) (hs : s ∈ range 64) :
      (proj (64 * (T * (4 * I + v) + K) + s) : ZMod p) =
        (∑ r ∈ range 64, (mat I r K s : ZMod p) * multiplier m v I r p x) * if v < 2 then 1 else (right m (apart I K) K s 0 : ZMod p) := by
    simp only [proj, split hv, split (mem_range.1 hK), split (mem_range.1 hs), mat]
    by_cases h : base I K = 0
    --> h : base I K = 0  ⊢ (long)
    · simp only [h, if_true, Int.cast_zero, Nat.cast_zero, zero_mul, sum_const_zero]
    --> h : ¬base I K = 0  ⊢ (long)
    simp only [h, if_false, hd, undo, factor, le_refl, true_or, if_true]
    --> ⊢ ↑(((∑ k ∈ range 64, tiles (base I K + (65 - stride I K) * s + stride I K * k) * u (64 * (4 * I + v) + k) + (∑ r ∈ range 64, u (64 * (4 * I + v) + r)) * (p - 1) % p * 8589934592) % p * if v < 2 then gain (apart I K) else gain (apart I K) * right m (apart I K) K s p) % p) = (∑ x_1 ∈ range 64, ↑(↑(gain (apart I K)) * (↑(entry I x_1 K s) - 8589934592)) * ↑(multiplier m v I x_1 p x)) * …
    push_cast [ZMod.natCast_mod, cast_right, Nat.cast_pred hp, ZMod.natCast_self]
    --> ⊢ ((∑ x ∈ range 64, ↑(tiles (base I K + (65 - stride I K) * s + stride I K * x)) * ↑(u (64 * (4 * I + v) + x)) + (∑ x ∈ range 64, ↑(u (64 * (4 * I + v) + x))) * (0 - 1) * 8589934592) * if v < 2 then ↑(gain (apart I K)) else ↑(gain (apart I K)) * ↑(right m (apart I K) K s 0)) = (∑ x_1 ∈ range 64, ↑(gain (apart I K)) * (↑(entry I x_1 K s) - 8589934592) * ↑(multiplier m v I x_1 p x)) * …
    rw [sum_mul, sum_mul, ← sum_add_distrib]
    --> ⊢ ((∑ x ∈ range 64, (… + ↑(u (64 * (4 * I + v) + x)) * (0 - 1) * 8589934592)) * …) = …
    rw [sum_mul, sum_mul]
    --> ⊢ (∑ i ∈ range 64, (↑(tiles (base I K + (65 - stride I K) * s + stride I K * i)) * ↑(u (64 * (4 * I + v) + i)) + ↑(u (64 * (4 * I + v) + i)) * (0 - 1) * 8589934592) * …) = ∑ i ∈ range 64, ↑(gain (apart I K)) * (↑(entry I i K s) - 8589934592) * ↑(multiplier m v I i p x) * …
    refine sum_congr rfl fun r hr => ?_
    --> r : ℕ;  hr : r ∈ range 64
    --> ⊢ ((↑(tiles (base I K + (65 - stride I K) * s + stride I K * r)) * ↑(u (64 * (4 * I + v) + r)) + ↑(u (64 * (4 * I + v) + r)) * (0 - 1) * 8589934592) * …) = ↑(gain (apart I K)) * (↑(entry I r K s) - 8589934592) * ↑(multiplier m v I r p x) * …
    simp only [u, split hv, split (mem_range.1 hr), entry]
    --> ⊢ ((… * ↑(multiplier m v I r p x) + ↑(multiplier m v I r p x) * (0 - 1) * 8589934592) * …) = ↑(gain (apart I K)) * (↑(tiles (base I K + (65 - stride I K) * s + stride I K * r)) - 8589934592) * ↑(multiplier m v I r p x) * …
    split_ifs <;> ring
  have h2 {v} (hv : v < 2) (I J) : (form v I J : ZMod p) = (tilePoly m v I J).eval₂ (Int.castRingHom _) (x : ZMod p) := by
    simp only [form, tilePoly, eval₂_finsetSum, eval₂_monomial, eq_intCast, gram, ZMod.natCast_mod]
    --> ⊢ ↑(∑ K ∈ range T, if base I K = 0 ∨ base J K = 0 then 0 else dot (64 * (T * (4 * I + v) + K)) (64 * (T * (4 * J + (v + 2)) + K))) = ∑ x_1 ∈ range 64 ×ˢ range 64, ↑(↑(left m (64 * I + x_1.1) 0) * ∑ K ∈ range T, ∑ s ∈ range 64, ↑(right m (apart J K) K s 0) * (mat I x_1.1 K s * mat J x_1.2 K s)) * ↑x ^ (expo v x_1.1 + 64 * expo v x_1.2)
    push_cast
    --> ⊢ (∑ x ∈ range T, if base I x = 0 ∨ base J x = 0 then 0 else ↑(dot (64 * (T * (4 * I + v) + x)) (64 * (T * (4 * J + (v + 2)) + x)))) = ∑ x_1 ∈ range 64 ×ˢ range 64, (↑(left m (64 * I + x_1.1) 0) * ∑ x ∈ range T, ∑ x_2 ∈ range 64, ↑(right m (apart J x) x x_2 0) * (↑(mat I x_1.1 x x_2) * ↑(mat J x_1.2 x x_2))) * …
    simp only [mul_sum, sum_mul]
    --> ⊢ … = ∑ x_1 ∈ range 64 ×ˢ range 64, ∑ x_2 ∈ range T, ∑ i ∈ range 64, ↑(left m (64 * I + x_1.1) 0) * (↑(right m (apart J x_2) x_2 i 0) * (↑(mat I x_1.1 x_2 i) * ↑(mat J x_1.2 x_2 i))) * …
    rw [sum_comm]
    --> ⊢ … = ∑ y ∈ range T, ∑ x_1 ∈ range 64 ×ˢ range 64, ∑ i ∈ range 64, ↑(left m (64 * I + x_1.1) 0) * (↑(right m (apart J y) y i 0) * (↑(mat I x_1.1 y i) * ↑(mat J x_1.2 y i))) * …
    refine sum_congr rfl fun K hK => ?_
    --> K : ℕ;  hK : K ∈ range T
    --> ⊢ (if base I K = 0 ∨ base J K = 0 then 0 else ↑(dot (64 * (T * (4 * I + v) + K)) (64 * (T * (4 * J + (v + 2)) + K)))) = ∑ x_1 ∈ range 64 ×ˢ range 64, ∑ i ∈ range 64, ↑(left m (64 * I + x_1.1) 0) * (↑(right m (apart J K) K i 0) * (↑(mat I x_1.1 K i) * ↑(mat J x_1.2 K i))) * …
    split_ifs with h
    --> h : base I K = 0 ∨ base J K = 0
    --> ⊢ 0 = ∑ x_1 ∈ range 64 ×ˢ range 64, ∑ i ∈ range 64, ↑(left m (64 * I + x_1.1) 0) * (↑(right m (apart J K) K i 0) * (↑(mat I x_1.1 K i) * ↑(mat J x_1.2 K i))) * ↑x ^ (expo v x_1.1 + 64 * expo v x_1.2)
    · obtain h | h := h <;> simp only [mat, h, if_true, Int.cast_zero, zero_mul, mul_zero, sum_const_zero]
    --> h : ¬(base I K = 0 ∨ base J K = 0)
    --> ⊢ ↑(dot (64 * (T * (4 * I + v) + K)) (64 * (T * (4 * J + (v + 2)) + K))) = ∑ x_1 ∈ range 64 ×ˢ range 64, ∑ i ∈ range 64, ↑(left m (64 * I + x_1.1) 0) * (↑(right m (apart J K) K i 0) * (↑(mat I x_1.1 K i) * ↑(mat J x_1.2 K i))) * ↑x ^ (expo v x_1.1 + 64 * expo v x_1.2)
    rw [sum_comm, (hc ..).2.2, Nat.cast_sum]
    --> ⊢ ∑ x ∈ range 64, ↑(proj (64 * (T * (4 * I + v) + K) + 1 * x) * proj (64 * (T * (4 * J + (v + 2)) + K) + x)) = ∑ y ∈ range 64, ∑ x_1 ∈ range 64 ×ˢ range 64, ↑(left m (64 * I + x_1.1) 0) * (↑(right m (apart J K) K y 0) * (↑(mat I x_1.1 K y) * ↑(mat J x_1.2 K y))) * …
    refine sum_congr rfl fun s hs => ?_
    --> s : ℕ;  hs : s ∈ range 64
    --> ⊢ ↑(proj (64 * (T * (4 * I + v) + K) + 1 * s) * proj (64 * (T * (4 * J + (v + 2)) + K) + s)) = ∑ x_1 ∈ range 64 ×ˢ range 64, ↑(left m (64 * I + x_1.1) 0) * (↑(right m (apart J K) K s 0) * (↑(mat I x_1.1 K s) * ↑(mat J x_1.2 K s))) * …
    rw [Nat.cast_mul, one_mul, h1 I (by omega) hK hs, h1 J (by omega) hK hs, sum_mul, sum_mul _ _ (ite ..), sum_mul_sum, sum_product]
    refine sum_congr rfl fun r _ => sum_congr rfl fun t _ => ?_
    --> r : ℕ;  x✝¹ : r ∈ range 64;  t : ℕ;  x✝ : t ∈ range 64
    --> ⊢ (↑(mat I r K s) * ↑(multiplier m v I r p x) * if v < 2 then 1 else ↑(right m (apart I K) K s 0)) * (↑(mat J t K s) * ↑(multiplier m (v + 2) J t p x) * if v + 2 < 2 then 1 else ↑(right m (apart J K) K s 0)) = ↑(left m (64 * I + (r, t).1) 0) * (↑(right m (apart J K) K s 0) * (↑(mat I (r, t).1 K s) * ↑(mat J (r, t).2 K s))) * ↑x ^ (expo v (r, t).1 + 64 * expo v (r, t).2)
    simp only [multiplier, hv, show ¬v + 2 < 2 by omega, if_true, if_false, ZMod.natCast_mod, Nat.cast_mul, cast_raised,
      cast_left, Nat.add_mod_right, expo]
    --> ⊢ ↑(mat I r K s) * ((↑x ^ if v % 2 = 0 then r else 63 - r) * ↑(left m (64 * I + r) 0)) * 1 * (↑(mat J t K s) * ↑x ^ (64 * if v % 2 = 0 then t else 63 - t) * ↑(right m (apart J K) K s 0)) = ↑(left m (64 * I + r) 0) * (↑(right m (apart J K) K s 0) * (↑(mat I r K s) * ↑(mat J t K s))) * ↑x ^ ((if v % 2 = 0 then r else 63 - r) + 64 * if v % 2 = 0 then t else 63 - t)
    ring
  --> h2 : ∀ {v : ℕ}, v < 2 → ∀ (I J : ℕ), ↑(form v I J) = eval₂ (Int.castRingHom (ZMod p)) (↑x) (tilePoly m v I J)
  simp only [id, pairs, poly, eval₂_finsetSum, eval₂_mul, eval₂_C, ← h2 two_pos, ← h2 one_lt_two, ZMod.natCast_mod, Nat.cast_sum]
  --> ⊢ ∑ x ∈ range T, ∑ x_1 ∈ range T, ↑(if outer m x x_1 = 0 then 0 else form 0 x x_1 * form 1 x x_1 % p * outer m x x_1) = ∑ x ∈ range T, ∑ x_1 ∈ range T, (Int.castRingHom (ZMod p)) ↑(outer m x x_1) * (↑(form 0 x x_1) * ↑(form 1 x x_1))
  refine sum_congr rfl fun I _ => sum_congr rfl fun J _ => ?_
  --> I : ℕ;  x✝¹ : I ∈ range T;  J : ℕ;  x✝ : J ∈ range T
  --> ⊢ ↑(if outer m I J = 0 then 0 else form 0 I J * form 1 I J % p * outer m I J) = (Int.castRingHom (ZMod p)) ↑(outer m I J) * (↑(form 0 I J) * ↑(form 1 I J))
  by_cases h : outer m I J = 0 <;> simp [h, mul_comm]

end

end DG.Lower

end

section -- Lower.Luck


/-! A nonzero polynomial seldom vanishes at a random point modulo a random prime. -/

namespace DG.Lower

open Finset Chance MeasureTheory Polynomial

theorem card_roots_le {p N : ℕ} [Fact p.Prime] (hN : N ≤ p) {f : (ZMod p)[X]} (hf : f ≠ 0) {P : ℕ → Prop}
    [DecidablePred P] (h : ∀ x, P x → f.eval (x : ZMod p) = 0) : #{x ∈ range N | P x} ≤ f.natDegree := by
  grw [← card_roots', ← Multiset.toFinset_card_le]
  --> ⊢ #({x ∈ range N | P x}) ≤ #f.roots.toFinset
  refine card_le_card_of_injOn Nat.cast (fun x hx => ?_) fun x hx y hy e => ?_
  --> x : ℕ;  hx : x ∈ ↑({x ∈ range N | P x})  ⊢ ↑x ∈ ↑f.roots.toFinset
  · exact Multiset.mem_toFinset.2 ((mem_roots hf).2 (h x (mem_filter.1 hx).2))
  --> x : ℕ;  hx : x ∈ ↑({x ∈ range N | P x});  y : ℕ;  hy : y ∈ ↑({x ∈ range N | P x});  e : ↑x = ↑y
  --> ⊢ x = y
  · simp only [coe_filter, mem_range] at hx hy
    --> hx : x ∈ {x | x < N ∧ P x};  hy : y ∈ {x | x < N ∧ P x}
    exact ((ZMod.natCast_eq_natCast_iff ..).1 e).eq_of_lt_of_lt (hx.1.trans_le hN) (hy.1.trans_le hN)

theorem card_factors_le {N Δ k : ℕ} (hN : 0 < N) (h0 : 0 < Δ) (h : Δ < N ^ (k + 1)) :
    #{p ∈ Δ.primeFactors | N ≤ p} ≤ k := by
  by_contra! hk
  --> hk : k < #({p ∈ Δ.primeFactors | N ≤ p})  ⊢ False
  exact h.not_ge ((Nat.pow_le_pow_right hN hk).trans ((pow_card_le_prod _ id N fun _ hp => (mem_filter.1 hp).2).trans
    (Nat.le_of_dvd h0 ((prod_dvd_prod_of_subset _ _ _ (filter_subset _ _)).trans Δ.prod_primeFactors_dvd))))

/-- Each modulus `N + a + w a` comes from at most `K` values of `a`. -/
theorem card_passes_le {N K D : ℕ} (bad : Finset ℕ) (P : ℕ → ℕ → Prop) [DecidableRel P] {w : ℕ → ℕ} (hw : ∀ a, w a < K)
    (h : ∀ p ∉ bad, N ≤ p → p < 2 * N + K → #{x ∈ range N | P p x} ≤ D) :
    #{n ∈ range (N * N) | P (N + n / N + w (n / N)) (n % N)} ≤ N * D + #bad * K * N :=
  calc _ ≤ #((range N).sigma fun a => {x ∈ range N | P (N + a + w a) x}) := by
        refine card_le_card_of_surjOn (fun q => N * q.1 + q.2) fun n hn => ⟨⟨n / N, n % N⟩, ?_, Nat.div_add_mod n N⟩
        --> n : ℕ;  hn : n ∈ ↑({n ∈ range (N * N) | P (N + n / N + w (n / N)) (n % N)})
        --> ⊢ ⟨n / N, n % N⟩ ∈ ↑((range N).sigma fun a => {x ∈ range N | P (N + a + w a) x})
        simp only [mem_coe, mem_sigma, mem_filter, mem_range] at hn ⊢
        --> hn : n < N * N ∧ P (N + n / N + w (n / N)) (n % N)
        --> ⊢ n / N < N ∧ n % N < N ∧ P (N + n / N + w (n / N)) (n % N)
        exact ⟨Nat.div_lt_of_lt_mul hn.1, Nat.mod_lt _ (Nat.pos_of_lt_mul_left hn.1), hn.2⟩
    _ ≤ ∑ a ∈ range N, (D + if N + a + w a ∈ bad then N else 0) := by
        rw [card_sigma]
        --> ⊢ ∑ a ∈ range N, #({x ∈ range N | P (N + a + w a) x}) ≤ ∑ a ∈ range N, (D + if N + a + w a ∈ bad then N else 0)
        refine sum_le_sum fun a ha => ?_
        --> a : ℕ;  ha : a ∈ range N
        --> ⊢ #({x ∈ range N | P (N + a + w a) x}) ≤ D + if N + a + w a ∈ bad then N else 0
        split_ifs with h1
        --> h1 : N + a + w a ∈ bad  ⊢ #({x ∈ range N | P (N + a + w a) x}) ≤ D + N
        · grw [card_filter_le, card_range]; /-> ⊢ N ≤ D + N -/ omega
        --> h1 : N + a + w a ∉ bad  ⊢ #({x ∈ range N | P (N + a + w a) x}) ≤ D + 0
        · have := hw a; have := mem_range.1 ha
          --> this✝ : w a < K;  this : a < N
          exact h _ h1 (by omega) (by omega)
    _ ≤ _ := by
        rw [sum_add_distrib, ← sum_filter, sum_const, sum_const, card_range, ← card_range K, ← card_product]
        --> ⊢ N • D + #({a ∈ range N | N + a + w a ∈ bad}) • N ≤ N * D + #(bad ×ˢ range K) * N
        refine Nat.add_le_add_left (Nat.mul_le_mul_right _ (card_le_card_of_surjOn (fun q => q.1 - N - q.2)
          fun a ha => ⟨(N + a + w a, w a), mem_product.2 ⟨(mem_filter.1 ha).2, mem_range.2 (hw a)⟩, ?_⟩)) _
        --> a : ℕ;  ha : a ∈ ↑({a ∈ range N | (N + a + w a, w a).1 ∈ bad})
        --> ⊢ (fun q => q.1 - N - q.2) (N + a + w a, w a) = a
        dsimp only; /-> ⊢ N + a + w a - N - w a = a -/ omega

theorem law_passes_le {n : ℕ} (hn : 0 < n) (P : ℕ → Prop) [DecidablePred P] (k : ℕ) :
    law.real {d | ∀ i < k, P (randint (part d i) 0 n)} ≤ (#{x ∈ range n | P x} / n) ^ k := by
  have hm : MeasurableSet {d | P (randint d 0 n)} := measurable_randint 0 n (.of_discrete (s := {x | P x}))
  have h1 := indep_part.measure_inter_preimage_eq_mul (range k) fun _ _ => hm
  --> h1 : law (⋂ i ∈ range k, (fun d => part d i) ⁻¹' {d | P (randint d 0 n)}) = ∏ i ∈ range k, law ((fun d => part d i) ⁻¹' {d | P (randint d 0 n)})
  simp only [(law_part _).measure_preimage hm.nullMeasurableSet, prod_const, card_range] at h1
  --> h1 : law (⋂ i ∈ range k, (fun d => part d i) ⁻¹' {d | P (randint d 0 n)}) = law {d | P (randint d 0 n)} ^ k
  calc _ = law.real {d | P (randint d 0 n)} ^ k := by
        rw [Measure.real, Measure.real, ← ENNReal.toReal_pow, ← h1]; congr 2; ext; /-> x✝ : Draw  ⊢ x✝ ∈ … ↔ x✝ ∈ ⋂ i ∈ range k, (fun d => part d i) ⁻¹' {d | P (randint d 0 n)} -/ simp
    _ ≤ law.real (⋃ x ∈ {x ∈ range n | P x}, {d | randint d 0 n = x}) ^ k := by
        gcongr ?_ ^ k
        --> ⊢ law.real {d | P (randint d 0 n)} ≤ law.real (⋃ x ∈ {x ∈ range n | P x}, {d | randint d 0 n = x})
        exact measureReal_mono (fun d hd => by simpa [randint_lt _ _ hn] using hd) (measure_ne_top _ _)
    _ ≤ _ := by
        grw [measureReal_biUnion_finset_le, sum_congr rfl fun x hx => law_randint 0 (mem_range.1 (mem_filter.1 hx).1),
          sum_const, nsmul_eq_mul, mul_one_div]

end DG.Lower

end

section -- Base.Defs


/-! Shared definitions: the interfaces between the parts. See ./docs/DESIGN.md. -/

namespace DG

open Problem Matrix

noncomputable section

def beta : ℝ := 11 / 20

/-- Coupling of the dual Coulomb gas. -/
def kap : ℝ := Real.pi ^ 2 / beta

theorem beta_pos : 0 < beta := by unfold beta; /-> ⊢ 0 < 11 / 20 -/ norm_num

theorem kap_pos : 0 < kap := div_pos (pow_pos Real.pi_pos 2) beta_pos

/-! ### The model with squared mass `M` -/

/-- Weight of a bond. Each site's mass term is shared between its four bonds. -/
def bond (M : ℝ) (a b : ℤ) : ℝ :=
  Real.exp (-beta * (((a : ℝ) - b) ^ 2 + M * ((a : ℝ) ^ 2 + (b : ℝ) ^ 2) / 4))

/-- The square root of `bond`. -/
def sbond (M : ℝ) (a b : ℤ) : ℝ :=
  Real.exp (-(beta / 2) * (((a : ℝ) - b) ^ 2 + M * ((a : ℝ) ^ 2 + (b : ℝ) ^ 2) / 4))

/-- Row-to-row transfer matrix on a ring of `N` sites, with heights in `S`. -/
def rowT (M : ℝ) (S : Finset ℤ) (N : ℕ) : Matrix (Fin N → S) (Fin N → S) ℝ :=
  Matrix.of fun h h' => ∏ x, sbond M (h x) (h (finRotate N x)) * bond M (h x) (h' x) *
    sbond M (h' x) (h' (finRotate N x))

/-- Partition function of the `L × N` torus, for `0 < M`. -/
def tor (M : ℝ) (L N : ℕ) : ℝ :=
  ∑' h : Fin L × Fin N → ℤ, Real.exp (-beta * ∑ x : Fin L × Fin N,
    (((h (finRotate L x.1, x.2) : ℝ) - h x) ^ 2 + ((h (x.1, finRotate N x.2) : ℝ) - h x) ^ 2
      + M * (h x : ℝ) ^ 2))

/-- Free energy, for `0 < M`. -/
def fTor (M : ℝ) : ℝ := ⨅ p : ℕ × ℕ, Real.log (tor M (p.1 + 1) (p.2 + 1)) / ((p.1 + 1) * (p.2 + 1))

/-- Free energy of the same model with real heights, for `0 ≤ M`. -/
def gauss (M : ℝ) : ℝ :=
  Real.log (Real.pi / beta) / 2 - (∫ s in -Real.pi..Real.pi, ∫ t in -Real.pi..Real.pi,
    Real.log (4 - 2 * Real.cos s - 2 * Real.cos t + M)) / (8 * Real.pi ^ 2)

/-- Free energy of the Coulomb gas, for `0 < M`. It increases with `M`. -/
def Theta (M : ℝ) : ℝ := fTor M - gauss M

/-- What a matrix product state certifies: an approximate eigenvector on every ring, with eigenvalue
`exp (N * c)`, variance `V` per site, and finite-size error `D * exp (-g * N)`. -/
def RingCert (M lo hi V D g : ℝ) : Prop :=
  ∃ c, lo ≤ c ∧ c ≤ hi ∧ ∃ S₀ : Finset ℤ, ∀ S : Finset ℤ, S₀ ⊆ S → ∀ N : ℕ, 0 < N → Even N →
    ∃ ψ : (Fin N → S) → ℝ,
      ψ ⬝ᵥ ψ ≤ 1 + D * Real.exp (-g * N) ∧
      Real.exp (N * c) ≤ ψ ⬝ᵥ (rowT M S N *ᵥ ψ) ∧
      (rowT M S N *ᵥ ψ) ⬝ᵥ (rowT M S N *ᵥ ψ) ≤
        Real.exp (2 * N * c) * (Real.exp (N * V) + D * Real.exp (-g * N))

/-! ### Lattice Gaussians -/

section
variable {ι : Type*} [Fintype ι]

def toR (q : ι → ℤ) : ι → ℝ := fun i => q i

def wt (P : Matrix ι ι ℝ) (q : ι → ℤ) : ℝ := Real.exp (-(toR q ⬝ᵥ P *ᵥ toR q))

def theta (P : Matrix ι ι ℝ) : ℝ := ∑' q : ι → ℤ, wt P q

/-- Covariance matrix of the measure `wt P / theta P`. -/
def covM (P : Matrix ι ι ℝ) : Matrix ι ι ℝ :=
  Matrix.of fun i j => (∑' q : ι → ℤ, wt P q * (q i * q j)) / theta P

end

/-- The convolution kernel of `-Δ + M`. -/
def lapK (M : ℝ) (x : Site) : ℝ :=
  if x = 0 then 4 + M else if x = (1, 0) ∨ x = (-1, 0) ∨ x = (0, 1) ∨ x = (0, -1) then -1 else 0

/-- `-Δ + M` with zero boundary values. Heights have covariance `covM (beta • lap Λ M)`, and charges
have covariance `covM (kap • (lap Λ M)⁻¹)`. -/
def lap (Λ : Finset Site) (M : ℝ) : Matrix Λ Λ ℝ := Matrix.of fun x y => lapK M (x.1 - y.1)

/-! ### The Coulomb gas in a window -/

/-- Neutral charge configurations supported in `W`. -/
def neutral (W : Finset Site) : Set (Site → ℤ) := {q | (∀ x, x ∉ W → q x = 0) ∧ ∑ x ∈ W, q x = 0}

def pairSum (K : Site → Site → ℝ) (W : Finset Site) (q : Site → ℤ) : ℝ :=
  ∑ x ∈ W, ∑ y ∈ W, q x * q y * K x y

/-- Unnormalized expectation of `O` for neutral charges in `W` that interact through `G`. -/
def chargeSum (G : Site → Site → ℝ) (W : Finset Site) (O : (Site → ℤ) → ℝ) : ℝ :=
  ∑' q : neutral W, Real.exp (-kap * pairSum G W q) * O q

/-- On neutral charges in `W`, the form `G` is at least the Green function of every domain and mass. -/
def Dominates (G : Site → Site → ℝ) (W : Finset Site) : Prop :=
  (∀ x y, G x y = G y x) ∧ ∀ q : Site → ℝ, ∑ x ∈ W, q x = 0 → ∀ Λ : Finset Site, W ⊆ Λ →
    ∀ φ : Site → ℝ, 2 * ∑ x ∈ W, q x * φ x - ∑ x ∈ Λ, ∑ y ∈ Λ, φ x * φ y * lapK 0 (x - y) ≤
      ∑ x ∈ W, ∑ y ∈ W, q x * q y * G x y

/-- The translates of `W` by `i • a + j • b` partition the plane. -/
def Tiles (W : Finset Site) (a b : Site) : Prop := ∀ x : Site, ∃! n : ℤ × ℤ, x - (n.1 • a + n.2 • b) ∈ W

/-- `P` lies in the translates of `W` that come before it in lexicographic order. -/
def InPast (P W : Finset Site) (a b : Site) : Prop :=
  ∀ x ∈ P, ∃ n : ℤ × ℤ, (n.1 < 0 ∨ n.1 = 0 ∧ n.2 < 0) ∧ x - (n.1 • a + n.2 • b) ∈ W

end

end DG

end

section -- MPS.Ring


/-! Matrix product states on a ring. Their moments are traces of powers of `E0`, `E1` and `E2`. -/

namespace DG.MPS

open Matrix

noncomputable section

variable {ι κ : Type*} {N : ℕ} {S : Finset ℤ} {lab : ι → ℤ}

/-- The product of the entries of `A` around a ring. -/
def ringProd (A : Matrix ι ι ℝ) (i : Fin N → ι) : ℝ := ∏ x, A (i x) (i (finRotate N x))

/-- The map `X ↦ w ⊙ (A * (w ⊙ X) * Aᵀ)`, as a matrix on pairs of indices. -/
def chan (w A : Matrix ι ι ℝ) : Matrix (ι × ι) (ι × ι) ℝ :=
  of fun p q => w p.1 p.2 * A p.1 q.1 * A p.2 q.2 * w q.1 q.2

/-- The indicator of equal labels. -/
def same (lab : ι → ℤ) : Matrix ι ι ℝ := of fun i j => if lab i = lab j then 1 else 0

/-- `sbond` between the labels. -/
def smat (M : ℝ) (lab : ι → ℤ) : Matrix ι ι ℝ := of fun i j => sbond M (lab i) (lab j)

/-- The labels of `hat`. -/
def hatLab (S : Finset ℤ) (ι : Type*) (p : S × ι) : ℤ := p.1

/-- The matrix of the state `T ψ`. -/
def hat (M : ℝ) (S : Finset ℤ) (lab : ι → ℤ) (A : Matrix ι ι ℝ) : Matrix (S × ι) (S × ι) ℝ :=
  of fun p q => sbond M p.1 q.1 * sbond M p.1 (lab p.2) * (smat M lab ⊙ A) p.2 q.2 * sbond M q.1 (lab q.2)

abbrev E0 (lab : ι → ℤ) (A : Matrix ι ι ℝ) := chan (same lab) A

abbrev E1 (M : ℝ) (lab : ι → ℤ) (A : Matrix ι ι ℝ) := chan (smat M lab) (smat M lab ⊙ A)

abbrev E2 (M : ℝ) (S : Finset ℤ) (lab : ι → ℤ) (A : Matrix ι ι ℝ) := E0 (hatLab S ι) (hat M S lab A)

theorem sbond_comm (M : ℝ) (a b : ℤ) : sbond M a b = sbond M b a := by unfold sbond; congr 1; /-> ⊢ -(beta / 2) * ((↑a - ↑b) ^ 2 + M * (↑a ^ 2 + ↑b ^ 2) / 4) = -(beta / 2) * ((↑b - ↑a) ^ 2 + M * (↑b ^ 2 + ↑a ^ 2) / 4) -/ ring

theorem bond_comm (M : ℝ) (a b : ℤ) : bond M a b = bond M b a := by unfold bond; congr 1; /-> ⊢ -beta * ((↑a - ↑b) ^ 2 + M * (↑a ^ 2 + ↑b ^ 2) / 4) = -beta * ((↑b - ↑a) ^ 2 + M * (↑b ^ 2 + ↑a ^ 2) / 4) -/ ring

theorem sbond_pos (M : ℝ) (a b : ℤ) : 0 < sbond M a b := Real.exp_pos _

theorem sbond_mul_self (M : ℝ) (a b : ℤ) : sbond M a b * sbond M a b = bond M a b := by
  unfold sbond bond; rw [← Real.exp_add]; congr 1; /-> ⊢ -(beta / 2) * ((↑a - ↑b) ^ 2 + M * (↑a ^ 2 + ↑b ^ 2) / 4) + -(beta / 2) * ((↑a - ↑b) ^ 2 + M * (↑a ^ 2 + ↑b ^ 2) / 4) = -beta * ((↑a - ↑b) ^ 2 + M * (↑a ^ 2 + ↑b ^ 2) / 4) -/ ring

theorem same_symm (lab : ι → ℤ) : (same lab)ᵀ = same lab := by ext i j; /-> i j : ι  ⊢ (same lab)ᵀ i j = same lab i j -/ simp [same, eq_comm]

theorem smat_symm (M : ℝ) (lab : ι → ℤ) : (smat M lab)ᵀ = smat M lab := by
  ext i j; /-> i j : ι  ⊢ (smat M lab)ᵀ i j = smat M lab i j -/ exact sbond_comm _ _ _

theorem symm_apply {A : Matrix ι ι ℝ} (hA : Aᵀ = A) (i j : ι) : A j i = A i j := congrFun (congrFun hA i) j

theorem hadamard_symm {w A : Matrix ι ι ℝ} (hw : wᵀ = w) (hA : Aᵀ = A) : (w ⊙ A)ᵀ = w ⊙ A := by
  rw [transpose_hadamard, hw, hA]

theorem chan_symm (w : Matrix ι ι ℝ) {A : Matrix ι ι ℝ} (hA : Aᵀ = A) : (chan w A)ᵀ = chan w A := by
  ext p q
  --> p q : ι × ι  ⊢ (chan w A)ᵀ p q = chan w A p q
  simp only [chan, transpose_apply, of_apply, symm_apply hA p.1 q.1, symm_apply hA p.2 q.2]
  --> ⊢ w q.1 q.2 * A p.1 q.1 * A p.2 q.2 * w p.1 p.2 = w p.1 p.2 * A p.1 q.1 * A p.2 q.2 * w q.1 q.2
  ring

theorem hat_symm (M : ℝ) (S : Finset ℤ) (lab : ι → ℤ) {A : Matrix ι ι ℝ} (hA : Aᵀ = A) :
    (hat M S lab A)ᵀ = hat M S lab A := by
  ext p q
  --> p q : ↥S × ι  ⊢ (hat M S lab A)ᵀ p q = hat M S lab A p q
  simp only [hat, transpose_apply, of_apply, symm_apply (hadamard_symm (smat_symm M lab) hA) p.2 q.2,
    sbond_comm M q.1 p.1]
  --> ⊢ sbond M ↑p.1 ↑q.1 * sbond M (↑q.1) (lab q.2) * (smat M lab ⊙ A) p.2 q.2 * sbond M (↑p.1) (lab p.2) = sbond M ↑p.1 ↑q.1 * sbond M (↑p.1) (lab p.2) * (smat M lab ⊙ A) p.2 q.2 * sbond M (↑q.1) (lab q.2)
  ring

theorem rowT_apply (M : ℝ) (h h' : Fin N → S) : rowT M S N h h' =
    (∏ x, sbond M (h x) (h (finRotate N x))) * (∏ x, bond M (h x) (h' x)) *
      ∏ x, sbond M (h' x) (h' (finRotate N x)) := by
  simp only [rowT, of_apply, Finset.prod_mul_distrib]

theorem rowT_symm (M : ℝ) (S : Finset ℤ) (N : ℕ) : (rowT M S N)ᵀ = rowT M S N := by
  ext h h'
  --> h h' : Fin N → ↥S  ⊢ (rowT M S N)ᵀ h h' = rowT M S N h h'
  simp only [transpose_apply, rowT_apply, bond_comm M (h' _) (h _)]
  --> ⊢ ((∏ x, sbond M ↑(h' x) ↑(h' ((finRotate N) x))) * ∏ x, bond M ↑(h x) ↑(h' x)) * ∏ x, sbond M ↑(h x) ↑(h ((finRotate N) x)) = ((∏ x, sbond M ↑(h x) ↑(h ((finRotate N) x))) * ∏ x, bond M ↑(h x) ↑(h' x)) * ∏ x, sbond M ↑(h' x) ↑(h' ((finRotate N) x))
  ring

theorem prod_rot (f : Fin N → ℝ) : ∏ x, f (finRotate N x) = ∏ x, f x := Equiv.prod_comp _ f

variable [Fintype ι]

/-- `ψ h = tr ∏ A[h x, h (x + 1)]`, where `A[a, b]` is the block with those labels. -/
def mps (lab : ι → ℤ) (A : Matrix ι ι ℝ) (S : Finset ℤ) (N : ℕ) (h : Fin N → S) : ℝ :=
  ∑ i : Fin N → ι, (∏ x, if lab (i x) = h x then 1 else 0) * ringProd A i

theorem sum_fun_prod [Fintype κ] (f : (Fin N → ι × κ) → ℝ) :
    ∑ p, f p = ∑ i : Fin N → ι, ∑ k : Fin N → κ, f fun x => (i x, k x) := by
  rw [← (Equiv.arrowProdEquivProdArrow _ _ _).symm.sum_comp, Fintype.sum_prod_type]; /-> ⊢ ∑ x, ∑ y, f ((Equiv.arrowProdEquivProdArrow (Fin N) (fun i => ι) fun i => κ).symm (x, y)) = ∑ i, ∑ k, f fun x => (i x, k x) -/ rfl

theorem sum_delta (g : Fin N → S) (f : (Fin N → S) → ℝ) :
    ∑ h : Fin N → S, (∏ x, if (g x : ℤ) = h x then 1 else 0) * f h = f g := by
  simp [Finset.prod_boole, ← funext_iff]

/-- A linear functional of the state. -/
theorem sum_mul_mps (hS : ∀ i, lab i ∈ S) (A : Matrix ι ι ℝ) (f : (Fin N → S) → ℝ) :
    ∑ h, f h * mps lab A S N h = ∑ i : Fin N → ι, f (fun x => ⟨lab (i x), hS _⟩) * ringProd A i := by
  simp only [mps, Finset.mul_sum]
  --> ⊢ ∑ h, ∑ i, f h * ((∏ x, if lab (i x) = ↑(h x) then 1 else 0) * ringProd A i) = …
  rw [Finset.sum_comm]
  --> ⊢ ∑ y, ∑ x, f x * ((∏ x_1, if lab (y x_1) = ↑(x x_1) then 1 else 0) * ringProd A y) = …
  refine Finset.sum_congr rfl fun i _ => ?_
  --> i : Fin N → ι;  x✝ : i ∈ Finset.univ
  --> ⊢ ∑ x, f x * ((∏ x_1, if lab (i x_1) = ↑(x x_1) then 1 else 0) * ringProd A i) = …
  rw [← sum_delta (fun x => ⟨lab (i x), hS _⟩) fun h => f h * ringProd A i]
  --> ⊢ … = ∑ h, (∏ x, if ↑⟨lab (i x), ⋯⟩ = ↑(h x) then 1 else 0) * (f h * ringProd A i)
  exact Finset.sum_congr rfl fun h _ => mul_left_comm _ _ _

theorem rowT_mps (M : ℝ) (hS : ∀ i, lab i ∈ S) (A : Matrix ι ι ℝ) :
    rowT M S N *ᵥ mps lab A S N = mps (hatLab S ι) (hat M S lab A) S N := by
  ext h
  --> h : Fin N → ↥S  ⊢ (rowT M S N *ᵥ mps lab A S N) h = mps (hatLab S ι) (hat M S lab A) S N h
  rw [mulVec, dotProduct, sum_mul_mps hS, mps, sum_fun_prod, Finset.sum_comm]
  --> ⊢ ∑ i, (rowT M S N h fun x => ⟨lab (i x), ⋯⟩) * ringProd A i = ∑ y, ∑ x, (∏ x_1, if hatLab S ι ((fun x_2 => (x x_2, y x_2)) x_1) = ↑(h x_1) then 1 else 0) * ringProd (hat M S lab A) fun x_1 => (x x_1, y x_1)
  refine Finset.sum_congr rfl fun i _ => ?_
  --> i : Fin N → ι;  x✝ : i ∈ Finset.univ
  --> ⊢ … = ∑ x, (∏ x_1, if hatLab S ι ((fun x_2 => (x x_2, i x_2)) x_1) = ↑(h x_1) then 1 else 0) * ringProd (hat M S lab A) fun x_1 => (x x_1, i x_1)
  trans ringProd (hat M S lab A) fun x => (h x, i x)
  --> ⊢ (rowT M S N h fun x => ⟨lab (i x), ⋯⟩) * ringProd A i = ringProd (hat M S lab A) fun x => (h x, i x)
  · simp only [rowT_apply, ringProd, hat, smat, of_apply, hadamard_apply, ← sbond_mul_self,
      Finset.prod_mul_distrib]
    rw [prod_rot fun x => sbond M (h x) (lab (i x))]
    ring
  --> ⊢ (ringProd (hat M S lab A) fun x => (h x, i x)) = …
  · rw [← sum_delta h fun g => ringProd (hat M S lab A) fun x => (g x, i x)]
    --> ⊢ (∑ h_1, (∏ x, if ↑(h x) = ↑(h_1 x) then 1 else 0) * ringProd (hat M S lab A) fun x => (h_1 x, i x)) = …
    exact Finset.sum_congr rfl fun g _ => congrArg (· * _)
      (Finset.prod_congr rfl fun x _ => if_congr eq_comm rfl rfl)

variable [DecidableEq ι]

theorem pow_succ_apply (A : Matrix ι ι ℝ) (n : ℕ) (a b : ι) : (A ^ (n + 1)) a b =
    ∑ p : Fin n → ι, ∏ x, A ((Fin.cons a p : Fin (n + 1) → ι) x) ((Fin.snoc p b : Fin (n + 1) → ι) x) := by
  induction n generalizing a with
  --> ⊢ (A ^ (0 + 1)) a b = ∑ p, ∏ x, A (Fin.cons a p x) (Fin.snoc p b x)
  | zero => simp [Fin.snoc]
  | succ n ih =>
    --> ih : ∀ (a : ι), (A ^ (n + 1)) a b = ∑ p, ∏ x, A (Fin.cons a p x) (Fin.snoc p b x)
    --> ⊢ (A ^ (n + 1 + 1)) a b = ∑ p, ∏ x, A (Fin.cons a p x) (Fin.snoc p b x)
    rw [pow_succ', mul_apply, ← (Fin.consEquiv fun _ => ι).sum_comp, Fintype.sum_prod_type]
    --> ⊢ ∑ j, A a j * (A ^ (n + 1)) j b = ∑ x, ∑ y, ∏ x_1, A (Fin.cons a ((Fin.consEquiv fun x => ι) (x, y)) x_1) (Fin.snoc ((Fin.consEquiv fun x => ι) (x, y)) b x_1)
    refine Finset.sum_congr rfl fun c _ => ?_
    --> c : ι;  x✝ : c ∈ Finset.univ
    --> ⊢ A a c * (A ^ (n + 1)) c b = ∑ y, ∏ x, A (Fin.cons a ((Fin.consEquiv fun x => ι) (c, y)) x) (Fin.snoc ((Fin.consEquiv fun x => ι) (c, y)) b x)
    rw [ih, Finset.mul_sum]
    --> ⊢ ∑ i, A a c * ∏ x, A (Fin.cons c i x) (Fin.snoc i b x) = …
    refine Finset.sum_congr rfl fun p _ => ?_
    --> p : Fin n → ι;  x✝ : p ∈ Finset.univ
    --> ⊢ A a c * ∏ x, A (Fin.cons c p x) (Fin.snoc p b x) = ∏ x, A (Fin.cons a ((Fin.consEquiv fun x => ι) (c, p)) x) (Fin.snoc ((Fin.consEquiv fun x => ι) (c, p)) b x)
    rw [Fin.prod_univ_succ (n := n + 1), show (Fin.consEquiv fun _ => ι) (c, p) = Fin.cons c p from rfl,
      ← Fin.cons_snoc_eq_snoc_cons]
    --> ⊢ … = A (Fin.cons a (Fin.cons c p) 0) (Fin.cons c (Fin.snoc p b) 0) * ∏ i, A (Fin.cons a (Fin.cons c p) i.succ) (Fin.cons c (Fin.snoc p b) i.succ)
    simp

theorem sum_ringProd (A : Matrix ι ι ℝ) (hN : 0 < N) : ∑ i : Fin N → ι, ringProd A i = (A ^ N).trace := by
  obtain ⟨n, rfl⟩ := Nat.exists_eq_add_one_of_ne_zero hN.ne'
  --> n : ℕ;  hN : 0 < n + 1  ⊢ ∑ i, ringProd A i = (A ^ (n + 1)).trace
  rw [← (Fin.consEquiv fun _ => ι).sum_comp, Fintype.sum_prod_type]
  --> ⊢ ∑ x, ∑ y, ringProd A ((Fin.consEquiv fun x => ι) (x, y)) = (A ^ (n + 1)).trace
  refine Finset.sum_congr rfl fun a _ => ?_
  --> a : ι;  x✝ : a ∈ Finset.univ
  --> ⊢ ∑ y, ringProd A ((Fin.consEquiv fun x => ι) (a, y)) = (A ^ (n + 1)).diag a
  simp only [diag_apply, pow_succ_apply, Fin.snoc_eq_cons_rotate]
  --> ⊢ … = ∑ x, ∏ x_1, A (Fin.cons a x x_1) (Fin.cons a x ((finRotate (n + 1)) x_1))
  rfl

theorem trace_chan_pow (w A : Matrix ι ι ℝ) (hN : 0 < N) : (chan w A ^ N).trace =
    ∑ j : Fin N → ι, (∑ i : Fin N → ι, (∏ x, w (i x) (j x) * w (i x) (j x)) * ringProd A i) * ringProd A j := by
  rw [← sum_ringProd _ hN, sum_fun_prod, Finset.sum_comm]
  --> ⊢ (∑ y, ∑ x, ringProd (chan w A) fun x_1 => (x x_1, y x_1)) = …
  simp only [Finset.sum_mul]
  --> ⊢ … = ∑ x, ∑ i, (∏ x_1, w (i x_1) (x x_1) * w (i x_1) (x x_1)) * ringProd A i * ringProd A x
  refine Finset.sum_congr rfl fun j _ => Finset.sum_congr rfl fun i _ => ?_
  --> j : Fin N → ι;  x✝¹ : j ∈ Finset.univ;  i : Fin N → ι;  x✝ : i ∈ Finset.univ
  --> ⊢ (ringProd (chan w A) fun x => (i x, j x)) = (∏ x, w (i x) (j x) * w (i x) (j x)) * ringProd A i * ringProd A j
  simp only [ringProd, chan, of_apply, Finset.prod_mul_distrib]
  --> ⊢ (((∏ x, w (i x) (j x)) * ∏ x, A (i x) (i ((finRotate N) x))) * ∏ x, A (j x) (j ((finRotate N) x))) * ∏ x, w (i ((finRotate N) x)) (j ((finRotate N) x)) = (((∏ x, w (i x) (j x)) * ∏ x, w (i x) (j x)) * ∏ x, A (i x) (i ((finRotate N) x))) * ∏ x, A (j x) (j ((finRotate N) x))
  rw [prod_rot fun x => w (i x) (j x)]
  --> ⊢ … * ∏ x, w (i x) (j x) = …
  ring

/-- `‖ψ‖²`. -/
theorem moment0 (hS : ∀ i, lab i ∈ S) (A : Matrix ι ι ℝ) (hN : 0 < N) :
    mps lab A S N ⬝ᵥ mps lab A S N = (E0 lab A ^ N).trace := by
  rw [dotProduct, sum_mul_mps hS, trace_chan_pow _ _ hN]
  --> ⊢ ∑ i, (mps lab A S N fun x => ⟨lab (i x), ⋯⟩) * ringProd A i = ∑ j, (∑ i, (∏ x, same lab (i x) (j x) * same lab (i x) (j x)) * ringProd A i) * ringProd A j
  have (i j : ι) : same lab i j * same lab i j = if lab i = lab j then 1 else 0 := by simp [same]
  simp only [this, mps]

/-- `⟨ψ, T ψ⟩`. -/
theorem moment1 (M : ℝ) (hS : ∀ i, lab i ∈ S) (A : Matrix ι ι ℝ) (hN : 0 < N) :
    mps lab A S N ⬝ᵥ (rowT M S N *ᵥ mps lab A S N) = (E1 M lab A ^ N).trace := by
  rw [dotProduct_comm, dotProduct, sum_mul_mps hS, trace_chan_pow _ _ hN]
  --> ⊢ ∑ i, ((rowT M S N *ᵥ mps lab A S N) fun x => ⟨lab (i x), ⋯⟩) * ringProd A i = ∑ j, (∑ i, (∏ x, smat M lab (i x) (j x) * smat M lab (i x) (j x)) * ringProd (smat M lab ⊙ A) i) * ringProd (smat M lab ⊙ A) j
  refine Finset.sum_congr rfl fun j _ => ?_
  --> j : Fin N → ι;  x✝ : j ∈ Finset.univ
  --> ⊢ ((rowT M S N *ᵥ mps lab A S N) fun x => ⟨lab (j x), ⋯⟩) * ringProd A j = …
  rw [mulVec, dotProduct, sum_mul_mps hS, Finset.sum_mul, Finset.sum_mul]
  --> ⊢ ∑ i, (rowT M S N (fun x => ⟨lab (j x), ⋯⟩) fun x => ⟨lab (i x), ⋯⟩) * ringProd A i * ringProd A j = ∑ i, … * ringProd (smat M lab ⊙ A) j
  refine Finset.sum_congr rfl fun i _ => ?_
  --> i : Fin N → ι;  x✝ : i ∈ Finset.univ
  --> ⊢ (rowT M S N (fun x => ⟨lab (j x), ⋯⟩) fun x => ⟨lab (i x), ⋯⟩) * ringProd A i * ringProd A j = (∏ x, smat M lab (i x) (j x) * smat M lab (i x) (j x)) * ringProd (smat M lab ⊙ A) i * ringProd (smat M lab ⊙ A) j
  simp only [rowT_apply, ringProd, smat, of_apply, hadamard_apply, ← sbond_mul_self, Finset.prod_mul_distrib,
    sbond_comm M (lab (j _)) (lab (i _))]
  ring

/-- `‖T ψ‖²`. -/
theorem moment2 (M : ℝ) (hS : ∀ i, lab i ∈ S) (A : Matrix ι ι ℝ) (hN : 0 < N) :
    (rowT M S N *ᵥ mps lab A S N) ⬝ᵥ (rowT M S N *ᵥ mps lab A S N) = (E2 M S lab A ^ N).trace := by
  rw [rowT_mps M hS]
  --> ⊢ mps (hatLab S ι) (hat M S lab A) S N ⬝ᵥ mps (hatLab S ι) (hat M S lab A) S N = (E2 M S lab A ^ N).trace
  exact moment0 (fun p => p.1.2) _ hN

/-- Bounds on the three traces give a `RingCert`. Here `l` is any normalization, such as a bound on the
top eigenvalue of `E0`. -/
theorem ringCert_of_traces {M lo hi V D g c l : ℝ} (lab : ι → ℤ) (A : Matrix ι ι ℝ) (S₀ : Finset ℤ)
    (hS : ∀ i, lab i ∈ S₀) (hl : 0 < l) (hlo : lo ≤ c) (hhi : c ≤ hi)
    (h0 : ∀ N : ℕ, 0 < N → Even N → (E0 lab A ^ N).trace ≤ l ^ N * (1 + D * Real.exp (-g * N)))
    (h1 : ∀ N : ℕ, 0 < N → Even N → (l * Real.exp c) ^ N ≤ (E1 M lab A ^ N).trace)
    (h2 : ∀ S, S₀ ⊆ S → ∀ N : ℕ, 0 < N → Even N → (E2 M S lab A ^ N).trace ≤
      (l * Real.exp c ^ 2) ^ N * (Real.exp (N * V) + D * Real.exp (-g * N))) :
    RingCert M lo hi V D g := by
  refine ⟨c, hlo, hhi, S₀, fun S hs N hN he => ⟨(√(l ^ N))⁻¹ • mps lab A S N, ?_⟩⟩
  --> S : Finset ℤ;  hs : S₀ ⊆ S;  N : ℕ;  hN : 0 < N;  he : Even N
  --> ⊢ (√(l ^ N))⁻¹ • mps lab A S N ⬝ᵥ (√(l ^ N))⁻¹ • mps lab A S N ≤ 1 + D * Real.exp (-g * ↑N) ∧ Real.exp (↑N * c) ≤ (√(l ^ N))⁻¹ • mps lab A S N ⬝ᵥ rowT M S N *ᵥ (√(l ^ N))⁻¹ • mps lab A S N ∧ rowT M S N *ᵥ (√(l ^ N))⁻¹ • mps lab A S N ⬝ᵥ rowT M S N *ᵥ (√(l ^ N))⁻¹ • mps lab A S N ≤ Real.exp (2 * ↑N * c) * (Real.exp (↑N * V) + D * Real.exp (-g * ↑N))
  have hS' (i : ι) := hs (hS i)
  --> hS' : ∀ (i : ι), lab i ∈ S
  have hp := pow_pos hl N
  --> hp : 0 < l ^ N
  have e (x : ℝ) : (√(l ^ N))⁻¹ * ((√(l ^ N))⁻¹ * x) = x / l ^ N := by
    rw [← mul_assoc, ← mul_inv, Real.mul_self_sqrt hp.le, inv_mul_eq_div]
  simp only [mulVec_smul, dotProduct_smul, smul_dotProduct, smul_eq_mul, e, moment0 hS' A hN,
    moment1 M hS' A hN, moment2 M hS' A hN, div_le_iff₀' hp, le_div_iff₀' hp]
  --> ⊢ (E0 lab A ^ N).trace ≤ l ^ N * (1 + D * Real.exp (-g * ↑N)) ∧ l ^ N * Real.exp (↑N * c) ≤ (E1 M lab A ^ N).trace ∧ (E2 M S lab A ^ N).trace ≤ l ^ N * (Real.exp (2 * ↑N * c) * …)
  refine ⟨h0 N hN he, ?_, (h2 S hs N hN he).trans_eq ?_⟩
  --> ⊢ l ^ N * Real.exp (↑N * c) ≤ (E1 M lab A ^ N).trace
  · rw [Real.exp_nat_mul, ← mul_pow]; /-> ⊢ (l * Real.exp c) ^ N ≤ (E1 M lab A ^ N).trace -/ exact h1 N hN he
  --> ⊢ (l * Real.exp c ^ 2) ^ N * … = l ^ N * (Real.exp (2 * ↑N * c) * (Real.exp (↑N * V) + D * Real.exp (-g * ↑N)))
  · rw [mul_pow, ← pow_mul, ← Real.exp_nat_mul, mul_assoc]; push_cast; /-> ⊢ … = l ^ N * (Real.exp (2 * ↑N * c) * (Real.exp (↑N * V) + D * Real.exp (-g * ↑N))) -/ rfl

end

end DG.MPS

end

section -- MPS.Spec


/-! Traces of powers of a real symmetric matrix. -/

namespace DG.MPS

open Matrix

variable {n : Type*} {E W : Matrix n n ℝ} {N : ℕ} {μ θ : ℝ}

theorem herm_iff : E.IsHermitian ↔ Eᵀ = E := by rw [IsHermitian, conjTranspose_eq_transpose_of_trivial]

variable [Fintype n]

theorem dot_self_nonneg (x : n → ℝ) : 0 ≤ x ⬝ᵥ x := Finset.sum_nonneg fun _ _ => mul_self_nonneg _

theorem dot_mulVec {m : Type*} [Fintype m] (P : Matrix m n ℝ) (x : m → ℝ) (y : n → ℝ) :
    x ⬝ᵥ P *ᵥ y = (Pᵀ *ᵥ x) ⬝ᵥ y := by rw [dotProduct_mulVec, mulVec_transpose]

theorem dot_conj {m : Type*} [Fintype m] (P : Matrix m n ℝ) (X : Matrix n n ℝ) (x y : m → ℝ) :
    x ⬝ᵥ (P * X * Pᵀ) *ᵥ y = (Pᵀ *ᵥ x) ⬝ᵥ X *ᵥ (Pᵀ *ᵥ y) := by
  rw [← mulVec_mulVec, ← mulVec_mulVec, dot_mulVec]

theorem psd_iff : E.PosSemidef ↔ Eᵀ = E ∧ ∀ x, 0 ≤ x ⬝ᵥ E *ᵥ x := by
  simp only [posSemidef_iff_dotProduct_mulVec, herm_iff, star_trivial]

theorem quad_le_of_psd (h : (W - E).PosSemidef) (x : n → ℝ) : x ⬝ᵥ E *ᵥ x ≤ x ⬝ᵥ W *ᵥ x := by
  simpa only [sub_mulVec, dotProduct_sub, sub_nonneg] using (psd_iff.1 h).2 x

variable [DecidableEq n]

/-- An orthonormal basis of eigenvectors. -/
structure Eigen (E : Matrix n n ℝ) where
  val : n → ℝ
  vec : n → n → ℝ
  symm : Eᵀ = E
  eig (k : n) : E *ᵥ vec k = val k • vec k
  orth (k l : n) : vec k ⬝ᵥ vec l = if k = l then 1 else 0

noncomputable def eigen (hE : Eᵀ = E) : Eigen E where
  val := (herm_iff.2 hE).eigenvalues
  vec k := (herm_iff.2 hE).eigenvectorBasis k
  symm := hE
  eig := (herm_iff.2 hE).mulVec_eigenvectorBasis
  orth k l := by
    --> ⊢ (⋯.eigenvectorBasis k).ofLp ⬝ᵥ (⋯.eigenvectorBasis l).ofLp = if k = l then 1 else 0
    rw [dotProduct_comm]
    --> ⊢ (⋯.eigenvectorBasis l).ofLp ⬝ᵥ (⋯.eigenvectorBasis k).ofLp = if k = l then 1 else 0
    exact orthonormal_iff_ite.1 (herm_iff.2 hE).eigenvectorBasis.orthonormal k l

namespace Eigen

variable (b : Eigen E)

theorem norm (k : n) : b.vec k ⬝ᵥ b.vec k = 1 := by simp [b.orth]

theorem ne_zero (k : n) : b.vec k ≠ 0 := fun h => by simpa [h] using b.norm k

theorem complete : (of b.vec)ᵀ * of b.vec = 1 := mul_eq_one_comm.1 (Matrix.ext b.orth)

theorem parseval (x y : n → ℝ) : x ⬝ᵥ y = ∑ k, (b.vec k ⬝ᵥ x) * (b.vec k ⬝ᵥ y) := by
  conv_lhs => rw [← one_mulVec y, ← b.complete, ← mulVec_mulVec, dot_mulVec]
  --> ⊢ (of b.vec)ᵀᵀ *ᵥ x ⬝ᵥ of b.vec *ᵥ y = ∑ k, b.vec k ⬝ᵥ x * b.vec k ⬝ᵥ y
  rfl

theorem coeff (k : n) (x : n → ℝ) : b.vec k ⬝ᵥ E *ᵥ x = b.val k * (b.vec k ⬝ᵥ x) := by
  rw [dot_mulVec, b.symm, b.eig, smul_dotProduct, smul_eq_mul]

theorem quad_vec (k : n) : b.vec k ⬝ᵥ E *ᵥ b.vec k = b.val k := by rw [b.coeff, b.norm, mul_one]

theorem norm_sq (x : n → ℝ) : x ⬝ᵥ x = ∑ k, (b.vec k ⬝ᵥ x) ^ 2 := by simp only [b.parseval x, sq]

theorem quad (x : n → ℝ) : x ⬝ᵥ E *ᵥ x = ∑ k, b.val k * (b.vec k ⬝ᵥ x) ^ 2 := by
  rw [b.parseval]
  --> ⊢ ∑ k, b.vec k ⬝ᵥ x * b.vec k ⬝ᵥ E *ᵥ x = ∑ k, b.val k * (b.vec k ⬝ᵥ x) ^ 2
  exact Finset.sum_congr rfl fun k _ => by rw [b.coeff]; /-> k : n;  x✝ : k ∈ Finset.univ  ⊢ b.vec k ⬝ᵥ x * (b.val k * b.vec k ⬝ᵥ x) = b.val k * (b.vec k ⬝ᵥ x) ^ 2 -/ ring

theorem trace_eq (P : Matrix n n ℝ) : P.trace = ∑ k, b.vec k ⬝ᵥ P *ᵥ b.vec k := by
  conv_lhs => rw [← Matrix.mul_one P, ← b.complete, ← Matrix.mul_assoc, trace_mul_comm]
  --> ⊢ (of b.vec * (P * (of b.vec)ᵀ)).trace = ∑ k, b.vec k ⬝ᵥ P *ᵥ b.vec k
  rfl

theorem trace_pow (N : ℕ) : (E ^ N).trace = ∑ k, b.val k ^ N := by
  rw [b.trace_eq]
  --> ⊢ ∑ k, b.vec k ⬝ᵥ E ^ N *ᵥ b.vec k = ∑ k, b.val k ^ N
  refine Finset.sum_congr rfl fun k _ => ?_
  --> k : n;  x✝ : k ∈ Finset.univ  ⊢ b.vec k ⬝ᵥ E ^ N *ᵥ b.vec k = b.val k ^ N
  induction N with
  --> ⊢ b.vec k ⬝ᵥ E ^ 0 *ᵥ b.vec k = b.val k ^ 0
  | zero => simp [b.norm]
  --> ih : b.vec k ⬝ᵥ E ^ N *ᵥ b.vec k = b.val k ^ N
  --> ⊢ b.vec k ⬝ᵥ E ^ (N + 1) *ᵥ b.vec k = b.val k ^ (N + 1)
  | succ N ih => rw [pow_succ', ← mulVec_mulVec, b.coeff, ih, pow_succ']

theorem abs_quad_le (h : ∀ k, |b.val k| ≤ μ) (x : n → ℝ) : |x ⬝ᵥ E *ᵥ x| ≤ μ * (x ⬝ᵥ x) := by
  rw [b.quad, b.norm_sq x, Finset.mul_sum]
  --> ⊢ |∑ k, b.val k * (b.vec k ⬝ᵥ x) ^ 2| ≤ ∑ i, μ * (b.vec i ⬝ᵥ x) ^ 2
  refine (Finset.abs_sum_le_sum_abs _ _).trans (Finset.sum_le_sum fun k _ => ?_)
  --> k : n;  x✝ : k ∈ Finset.univ  ⊢ |b.val k * (b.vec k ⬝ᵥ x) ^ 2| ≤ μ * (b.vec k ⬝ᵥ x) ^ 2
  rw [abs_mul, abs_sq]
  --> ⊢ |b.val k| * (b.vec k ⬝ᵥ x) ^ 2 ≤ μ * (b.vec k ⬝ᵥ x) ^ 2
  gcongr
  --> ⊢ |b.val k| ≤ μ
  exact h k

theorem abs_val_le (h : ∀ x, |x ⬝ᵥ E *ᵥ x| ≤ μ * (x ⬝ᵥ x)) (k : n) : |b.val k| ≤ μ := by
  simpa only [b.quad_vec, b.norm, mul_one] using h (b.vec k)

/-- At most one eigenvalue exceeds a bound that holds on a hyperplane. -/
theorem unique_of_gap {v : n → ℝ} (h : ∀ x, v ⬝ᵥ x = 0 → x ⬝ᵥ E *ᵥ x ≤ θ * (x ⬝ᵥ x)) {k l : n}
    (hk : θ < b.val k) (hl : θ < b.val l) : k = l := by
  by_contra hkl
  --> hkl : ¬k = l  ⊢ False
  have h1 : v ⬝ᵥ b.vec k ≠ 0 := fun h0 => hk.not_ge (by simpa only [b.quad_vec, b.norm, mul_one] using h _ h0)
  have h2 := h ((v ⬝ᵥ b.vec l) • b.vec k - (v ⬝ᵥ b.vec k) • b.vec l) (by simp [mul_comm])
  --> h2 : ((v ⬝ᵥ b.vec l) • b.vec k - (v ⬝ᵥ b.vec k) • b.vec l) ⬝ᵥ E *ᵥ ((v ⬝ᵥ b.vec l) • b.vec k - (v ⬝ᵥ b.vec k) • b.vec l) ≤ θ * ((v ⬝ᵥ b.vec l) • b.vec k - (v ⬝ᵥ b.vec k) • b.vec l) ⬝ᵥ ((v ⬝ᵥ b.vec l) • b.vec k - (v ⬝ᵥ b.vec k) • b.vec l)
  simp only [mulVec_sub, mulVec_smul, b.eig, dotProduct_sub, sub_dotProduct, dotProduct_smul, smul_dotProduct,
    b.orth, hkl, Ne.symm hkl, if_true, if_false, smul_eq_mul] at h2
  --> h2 : v ⬝ᵥ b.vec l * (b.val k * (v ⬝ᵥ b.vec l * 1 - v ⬝ᵥ b.vec k * 0)) - v ⬝ᵥ b.vec k * (b.val l * (v ⬝ᵥ b.vec l * 0 - v ⬝ᵥ b.vec k * 1)) ≤ θ * (v ⬝ᵥ b.vec l * (v ⬝ᵥ b.vec l * 1 - v ⬝ᵥ b.vec k * 0) - v ⬝ᵥ b.vec k * (v ⬝ᵥ b.vec l * 0 - v ⬝ᵥ b.vec k * 1))
  linarith [mul_pos (sub_pos.2 hl) (mul_self_pos.2 h1), mul_nonneg (sub_pos.2 hk).le (sq_nonneg (v ⬝ᵥ b.vec l))]

theorem trace_pow_le (hμ : 0 ≤ μ) (hθ : 0 ≤ θ) (h : ∀ k, |b.val k| ≤ μ)
    (hg : ∀ k l, θ < |b.val k| → θ < |b.val l| → k = l) (N : ℕ) :
    (E ^ (N + 2)).trace ≤ μ ^ (N + 2) + θ ^ N * (E ^ 2).trace := by
  have h1 (k : n) : b.val k ^ (N + 2) ≤ (if θ < |b.val k| then μ ^ (N + 2) else 0) + θ ^ N * b.val k ^ 2 := by
    refine (le_abs_self _).trans ?_
    --> ⊢ |b.val k ^ (N + 2)| ≤ (if θ < |b.val k| then μ ^ (N + 2) else 0) + θ ^ N * b.val k ^ 2
    rw [abs_pow]
    --> ⊢ |b.val k| ^ (N + 2) ≤ (if θ < |b.val k| then μ ^ (N + 2) else 0) + θ ^ N * b.val k ^ 2
    split_ifs with hk
    --> hk : θ < |b.val k|  ⊢ |b.val k| ^ (N + 2) ≤ μ ^ (N + 2) + θ ^ N * b.val k ^ 2
    · exact le_add_of_le_of_nonneg (by gcongr; exact h k) (by positivity)
    --> hk : ¬θ < |b.val k|  ⊢ |b.val k| ^ (N + 2) ≤ 0 + θ ^ N * b.val k ^ 2
    · rw [pow_add, sq_abs, zero_add]; gcongr; /-> ⊢ |b.val k| ≤ θ -/ exact not_lt.1 hk
  rw [b.trace_pow, b.trace_pow]
  --> ⊢ ∑ k, b.val k ^ (N + 2) ≤ μ ^ (N + 2) + θ ^ N * ∑ k, b.val k ^ 2
  refine (Finset.sum_le_sum fun k _ => h1 k).trans ?_
  --> ⊢ ∑ i, ((if θ < |b.val i| then μ ^ (N + 2) else 0) + θ ^ N * b.val i ^ 2) ≤ …
  rw [Finset.sum_add_distrib, Finset.mul_sum, ← Finset.sum_filter, Finset.sum_const, nsmul_eq_mul,
    add_le_add_iff_right]
  --> ⊢ ↑{a | θ < |b.val a|}.card * μ ^ (N + 2) ≤ μ ^ (N + 2)
  refine mul_le_of_le_one_left (by positivity) (Nat.cast_le_one.2 (Finset.card_le_one.2 fun k hk l hl => ?_))
  --> k : n;  hk : k ∈ {a | θ < |b.val a|};  l : n;  hl : l ∈ {a | θ < |b.val a|}  ⊢ k = l
  exact hg k l (Finset.mem_filter.1 hk).2 (Finset.mem_filter.1 hl).2

end Eigen

/-- Rayleigh's lower bound. -/
theorem pow_le_trace (hE : Eᵀ = E) (hN : Even N) (hμ : 0 ≤ μ) {x : n → ℝ} (hx : x ≠ 0)
    (h : μ * (x ⬝ᵥ x) ≤ x ⬝ᵥ E *ᵥ x) : μ ^ N ≤ (E ^ N).trace := by
  have b := eigen hE
  --> b : Eigen E
  have : Nonempty n := (Function.ne_iff.1 hx).nonempty
  obtain ⟨k, hk⟩ := Finite.exists_max fun k => |b.val k|
  --> k : n;  hk : ∀ (x : n), |b.val x| ≤ |b.val k|
  have h1 : μ ≤ |b.val k| := le_of_mul_le_mul_right (h.trans ((le_abs_self _).trans (b.abs_quad_le hk x)))
    ((dot_self_nonneg x).lt_of_ne' (mt dotProduct_self_eq_zero.1 hx))
  refine (pow_le_pow_left₀ hμ h1 N).trans ?_
  --> ⊢ |b.val k| ^ N ≤ (E ^ N).trace
  rw [b.trace_pow, hN.pow_abs]
  --> ⊢ b.val k ^ N ≤ ∑ k, b.val k ^ N
  exact Finset.single_le_sum (fun k _ => hN.pow_nonneg (b.val k)) (Finset.mem_univ k)

theorem trace_pow_le_card (hE : Eᵀ = E) (h : ∀ x, |x ⬝ᵥ E *ᵥ x| ≤ μ * (x ⬝ᵥ x)) (N : ℕ) :
    (E ^ N).trace ≤ Fintype.card n * μ ^ N := by
  have b := eigen hE
  --> b : Eigen E
  rw [b.trace_pow, ← nsmul_eq_mul]
  --> ⊢ ∑ k, b.val k ^ N ≤ Fintype.card n • μ ^ N
  refine Finset.sum_le_card_nsmul _ _ _ fun k _ => (le_abs_self _).trans ?_
  --> k : n;  x✝ : k ∈ Finset.univ  ⊢ |b.val k ^ N| ≤ μ ^ N
  rw [abs_pow]; gcongr; /-> ⊢ |b.val k| ≤ μ -/ exact b.abs_val_le h k

/-- The spectrum is in `[-θ, θ]`, apart from one eigenvalue that is at most `μ`. -/
theorem trace_pow_le_of_gap (hE : Eᵀ = E) (hθ : 0 ≤ θ) (hθμ : θ ≤ μ) {v : n → ℝ}
    (hlo : ∀ x, -θ * (x ⬝ᵥ x) ≤ x ⬝ᵥ E *ᵥ x) (hhi : ∀ x, x ⬝ᵥ E *ᵥ x ≤ μ * (x ⬝ᵥ x))
    (hg : ∀ x, v ⬝ᵥ x = 0 → x ⬝ᵥ E *ᵥ x ≤ θ * (x ⬝ᵥ x)) (N : ℕ) :
    (E ^ (N + 2)).trace ≤ μ ^ (N + 2) + θ ^ N * (E ^ 2).trace := by
  have b := eigen hE
  --> b : Eigen E
  have h1 (k : n) : -θ ≤ b.val k := by simpa only [b.quad_vec, b.norm, mul_one] using hlo (b.vec k)
  have h2 (k : n) : b.val k ≤ μ := by simpa only [b.quad_vec, b.norm, mul_one] using hhi (b.vec k)
  have h3 (k : n) (h : θ < |b.val k|) : θ < b.val k := (lt_abs.1 h).resolve_right (by linarith [h1 k])
  exact b.trace_pow_le (hθ.trans hθμ) hθ (fun k => abs_le.2 ⟨by linarith [h1 k], h2 k⟩)
    (fun k l hk hl => b.unique_of_gap hg (h3 k hk) (h3 l hl)) N

/-- This avoids `CFC.sqrt`, which is slow to replay. -/
theorem exists_sqrt (hW : W.PosDef) :
    ∃ R : Matrix n n ℝ, R.PosDef ∧ R * R = W ∧ ∀ P, Commute W P → Commute R P := by
  obtain ⟨b, pos⟩ : ∃ b : Eigen W, ∀ k, 0 < b.val k := ⟨eigen (herm_iff.1 hW.1), hW.eigenvalues_pos⟩
  obtain ⟨V, h1, h2⟩ : ∃ V : Matrix n n ℝ, Vᵀ * V = 1 ∧ W * Vᵀ = Vᵀ * diagonal b.val :=
    ⟨_, b.complete, Matrix.ext fun i k => by rw [mul_diagonal, mul_comm]; /-> i k : n  ⊢ (W * (of b.vec)ᵀ) i k = b.val k * (of b.vec)ᵀ i k -/ exact congrFun (b.eig k) i⟩
  generalize b.val = e at pos h2
  --> e : n → ℝ;  pos : ∀ (k : n), 0 < e k;  h2 : W * Vᵀ = Vᵀ * diagonal e
  obtain rfl : W = Vᵀ * diagonal e * V := by rw [← h2, Matrix.mul_assoc, h1, Matrix.mul_one]
  --> ⊢ ∃ R, R.PosDef ∧ R * R = Vᵀ * diagonal e * V ∧ ∀ (P : Matrix n n ℝ), Commute (Vᵀ * diagonal e * V) P → Commute R P
  have h3 := mul_eq_one_comm.1 h1
  --> h3 : V * Vᵀ = 1
  have c {P Q : Matrix n n ℝ} (h : P * Q = 1) (X : Matrix n n ℝ) : P * (Q * X) = X := by
    rw [← Matrix.mul_assoc, h, Matrix.one_mul]
  refine ⟨Vᵀ * diagonal (fun k => √(e k)) * V, (PosDef.diagonal fun k => Real.sqrt_pos.2 (pos k)).conjTranspose_mul_mul_same
    (mulVec_injective_of_isUnit ⟨⟨V, Vᵀ, h3, h1⟩, rfl⟩), ?_, fun P h => ?_⟩
  --> ⊢ (Vᵀ * diagonal fun k => √(e k)) * V * ((Vᵀ * diagonal fun k => √(e k)) * V) = Vᵀ * diagonal e * V
  · simp only [Matrix.mul_assoc, c h3]
    --> ⊢ Vᵀ * ((diagonal fun k => √(e k)) * ((diagonal fun k => √(e k)) * V)) = Vᵀ * (diagonal e * V)
    simp only [← Matrix.mul_assoc (diagonal _), diagonal_mul_diagonal, Real.mul_self_sqrt (pos _).le]
  --> P : Matrix n n ℝ;  h : Commute (Vᵀ * diagonal e * V) P
  --> ⊢ Commute ((Vᵀ * diagonal fun k => √(e k)) * V) P
  have h4 : diagonal e * (V * P * Vᵀ) = V * P * Vᵀ * diagonal e := by
    simpa only [Matrix.mul_assoc, c h3, h3, Matrix.mul_one] using congrArg (V * · * Vᵀ) h.eq
  have h5 : diagonal (fun k => √(e k)) * (V * P * Vᵀ) = V * P * Vᵀ * diagonal fun k => √(e k) := by
    ext k l
    --> k l : n
    --> ⊢ ((diagonal fun k => √(e k)) * (V * P * Vᵀ)) k l = (V * P * Vᵀ * diagonal fun k => √(e k)) k l
    have h6 := congrFun₂ h4 k l
    --> h6 : (diagonal e * (V * P * Vᵀ)) k l = (V * P * Vᵀ * diagonal e) k l
    rw [diagonal_mul, mul_diagonal, mul_comm, mul_eq_mul_left_iff] at h6 ⊢
    --> h6 : e k = e l ∨ (V * P * Vᵀ) k l = 0  ⊢ √(e k) = √(e l) ∨ (V * P * Vᵀ) k l = 0
    exact h6.imp_left (congrArg _)
  simpa only [commute_iff_eq, Matrix.mul_assoc, c h1, h1, Matrix.mul_one] using congrArg (Vᵀ * · * V) h5

/-- A bound on the generalized eigenvalues bounds the quadratic form. -/
theorem abs_quad_le_of_eigen (hE : Eᵀ = E) (hW : W.PosDef)
    (h : ∀ (e : ℝ) x, x ≠ 0 → E *ᵥ x = e • W *ᵥ x → |e| ≤ μ) (x : n → ℝ) :
    |x ⬝ᵥ E *ᵥ x| ≤ μ * (x ⬝ᵥ W *ᵥ x) := by
  obtain ⟨R, hR, rfl, -⟩ := exists_sqrt hW
  --> R : Matrix n n ℝ;  hR : R.PosDef;  hW : (R * R).PosDef
  --> h : ∀ (e : ℝ) (x : n → ℝ), x ≠ 0 → E *ᵥ x = e • (R * R) *ᵥ x → |e| ≤ μ
  --> ⊢ |x ⬝ᵥ E *ᵥ x| ≤ μ * x ⬝ᵥ (R * R) *ᵥ x
  have := hR.isUnit.invertible
  --> this : Invertible R
  have hs := herm_iff.1 hR.1
  --> hs : Rᵀ = R
  have hi := herm_iff.1 hR.inv.1
  --> hi : R⁻¹ᵀ = R⁻¹
  have b : Eigen (R⁻¹ * E * R⁻¹ᵀ) := eigen (by simp only [transpose_mul, hi, hE, Matrix.mul_assoc])
  convert b.abs_quad_le (μ := μ) (fun k => h _ (R⁻¹ *ᵥ b.vec k) (fun h0 => b.ne_zero k ?_) ?_) (R *ᵥ x) using 2
  --> ⊢ x ⬝ᵥ E *ᵥ x = R *ᵥ x ⬝ᵥ (R⁻¹ * E * R⁻¹ᵀ) *ᵥ R *ᵥ x
  · rw [dot_conj, hi]; /-> ⊢ x ⬝ᵥ E *ᵥ x = R⁻¹ *ᵥ R *ᵥ x ⬝ᵥ E *ᵥ R⁻¹ *ᵥ R *ᵥ x -/ simp
  --> ⊢ x ⬝ᵥ (R * R) *ᵥ x = R *ᵥ x ⬝ᵥ R *ᵥ x
  · rw [← mulVec_mulVec, dot_mulVec, hs]
  --> k : n;  h0 : R⁻¹ *ᵥ b.vec k = 0  ⊢ b.vec k = 0
  · simpa using congrArg (R *ᵥ ·) h0
  --> k : n  ⊢ E *ᵥ R⁻¹ *ᵥ b.vec k = b.val k • (R * R) *ᵥ R⁻¹ *ᵥ b.vec k
  · simpa [hi, Matrix.mul_assoc, mulVec_smul] using congrArg (R *ᵥ ·) (b.eig k)

theorem exists_pos_le_quad (hW : W.PosDef) : ∃ ε > 0, ∀ x, ε * (x ⬝ᵥ x) ≤ x ⬝ᵥ W *ᵥ x := by
  let b := eigen (herm_iff.1 hW.1)
  obtain ⟨ε, h0, h⟩ := Pi.exists_forall_pos_add_lt (x := fun _ => 0) (y := b.val) hW.eigenvalues_pos
  --> ε : ℝ;  h0 : 0 < ε;  h : ∀ (i : n), 0 + ε < b.val i
  refine ⟨ε, h0, fun x => ?_⟩
  --> x : n → ℝ
  rw [b.quad, b.norm_sq x, Finset.mul_sum]
  --> ⊢ ∑ i, ε * (b.vec i ⬝ᵥ x) ^ 2 ≤ ∑ k, b.val k * (b.vec k ⬝ᵥ x) ^ 2
  gcongr with k
  --> k : n;  a✝ : k ∈ Finset.univ  ⊢ ε ≤ b.val k
  linarith [h k]

end DG.MPS

end

section -- MPS.CW



/-! Channels acting on matrices, and the Collatz–Wielandt bound. The block-diagonal part of `X` is
`same lab ⊙ X`. -/

namespace DG.MPS

open Matrix

variable {ι κ : Type*} {lab : ι → ℤ} {A D X Y Z : Matrix ι ι ℝ}

/-- A matrix as a vector. -/
def flat (X : Matrix ι κ ℝ) : ι × κ → ℝ := fun p => X p.1 p.2

theorem flat_surjective (x : ι × κ → ℝ) : ∃ X, flat X = x := ⟨of fun i j => x (i, j), rfl⟩

theorem flat_injective : Function.Injective (flat : Matrix ι κ ℝ → _) :=
  fun _ _ h => Matrix.ext fun i j => congrFun h (i, j)

theorem flat_ne_zero {X : Matrix ι κ ℝ} : flat X ≠ 0 ↔ X ≠ 0 := flat_injective.ne_iff' rfl

theorem bd_apply (lab : ι → ℤ) (X : Matrix ι ι ℝ) (i j : ι) :
    (same lab ⊙ X) i j = if lab i = lab j then X i j else 0 := by simp [same]

theorem bd_bd (lab : ι → ℤ) (X : Matrix ι ι ℝ) : same lab ⊙ (same lab ⊙ X) = same lab ⊙ X := by
  ext i j; /-> i j : ι  ⊢ (same lab ⊙ (same lab ⊙ X)) i j = (same lab ⊙ X) i j -/ simp +contextual only [bd_apply, if_true]

theorem bd_eq_iff : same lab ⊙ X = X ↔ ∀ i j, lab i ≠ lab j → X i j = 0 := by
  simp only [← Matrix.ext_iff, bd_apply, ite_eq_left_iff, eq_comm (a := (0 : ℝ))]

variable [Fintype ι] [Fintype κ]

theorem flat_dot_sum (X Y : Matrix ι κ ℝ) : flat X ⬝ᵥ flat Y = ∑ i, ∑ j, X i j * Y i j :=
  Fintype.sum_prod_type _

theorem flat_dot (X Y : Matrix ι κ ℝ) : flat X ⬝ᵥ flat Y = (Xᵀ * Y).trace := Fintype.sum_prod_type_right _

theorem flat_dot_hadamard (w X Y : Matrix ι κ ℝ) : flat X ⬝ᵥ flat (w ⊙ Y) = flat (w ⊙ X) ⬝ᵥ flat Y :=
  Finset.sum_congr rfl fun p _ => by simp only [flat, hadamard_apply]; /-> ⊢ X p.1 p.2 * (w p.1 p.2 * Y p.1 p.2) = w p.1 p.2 * X p.1 p.2 * Y p.1 p.2 -/ ring

theorem chan_mulVec (w A X : Matrix ι ι ℝ) : chan w A *ᵥ flat X = flat (w ⊙ (A * (w ⊙ X) * Aᵀ)) := by
  ext p
  --> p : ι × ι  ⊢ (chan w A *ᵥ flat X) p = flat (w ⊙ (A * w ⊙ X * Aᵀ)) p
  simp only [mulVec, dotProduct, Fintype.sum_prod_type_right, chan, flat, of_apply, hadamard_apply, mul_apply,
    transpose_apply, Finset.sum_mul, Finset.mul_sum]
  --> ⊢ ∑ x, ∑ x_1, w p.1 p.2 * A p.1 x_1 * A p.2 x * w x_1 x * X x_1 x = ∑ x, ∑ i, w p.1 p.2 * (A p.1 i * (w i x * X i x) * A p.2 x)
  exact Finset.sum_congr rfl fun _ _ => Finset.sum_congr rfl fun _ _ => by ring

theorem chan_quad (w A X Y : Matrix ι ι ℝ) :
    flat X ⬝ᵥ chan w A *ᵥ flat Y = ((w ⊙ X)ᵀ * (A * (w ⊙ Y) * Aᵀ)).trace := by
  rw [chan_mulVec, flat_dot_hadamard, flat_dot]

/-- The part of a vector with label `a`. -/
def restr (lab : ι → ℤ) (a : ℤ) (u : ι → ℝ) (i : ι) : ℝ := if lab i = a then u i else 0

theorem bd_quad (lab : ι → ℤ) (X : Matrix ι ι ℝ) (u v : ι → ℝ) :
    u ⬝ᵥ (same lab ⊙ X) *ᵥ v = ∑ a ∈ Finset.univ.image lab, restr lab a u ⬝ᵥ X *ᵥ restr lab a v := by
  simp only [dotProduct, mulVec, bd_apply]
  --> ⊢ ∑ x, u x * ∑ x_1, (if lab x = lab x_1 then X x x_1 else 0) * v x_1 = ∑ a ∈ Finset.image lab Finset.univ, ∑ x, restr lab a u x * ∑ x_1, X x x_1 * restr lab a v x_1
  rw [Finset.sum_comm]
  --> ⊢ … = ∑ y, ∑ x ∈ Finset.image lab Finset.univ, restr lab x u y * ∑ x_1, X y x_1 * restr lab x v x_1
  refine Finset.sum_congr rfl fun i _ => ?_
  --> i : ι;  x✝ : i ∈ Finset.univ
  --> ⊢ u i * ∑ x, (if lab i = lab x then X i x else 0) * v x = ∑ x ∈ Finset.image lab Finset.univ, restr lab x u i * ∑ x_1, X i x_1 * restr lab x v x_1
  rw [Finset.sum_eq_single_of_mem (lab i) (Finset.mem_image_of_mem _ (Finset.mem_univ i))
    fun a _ h => by simp [restr, h.symm]]
  --> ⊢ … = restr lab (lab i) u i * ∑ x, X i x * restr lab (lab i) v x
  simp [restr, eq_comm]

theorem bd_psd (lab : ι → ℤ) (h : X.PosSemidef) : (same lab ⊙ X).PosSemidef := by
  rw [psd_iff] at h ⊢
  --> h : Xᵀ = X ∧ ∀ (x : ι → ℝ), 0 ≤ x ⬝ᵥ X *ᵥ x
  --> ⊢ (same lab ⊙ X)ᵀ = same lab ⊙ X ∧ ∀ (x : ι → ℝ), 0 ≤ x ⬝ᵥ same lab ⊙ X *ᵥ x
  exact ⟨hadamard_symm (same_symm lab) h.1, fun x => bd_quad lab X x x ▸ Finset.sum_nonneg fun _ _ => h.2 _⟩

/-- `‖Y^(-1/2) X Y^(-1/2)‖ ≤ 1`. -/
def Dom (Y X : Matrix ι ι ℝ) : Prop := ∀ u v, 2 * (u ⬝ᵥ X *ᵥ v) ≤ u ⬝ᵥ Y *ᵥ u + v ⬝ᵥ Y *ᵥ v

theorem Dom.conj (h : Dom Y X) (P : Matrix κ ι ℝ) : Dom (P * Y * Pᵀ) (P * X * Pᵀ) := fun u v => by
  --> ⊢ 2 * u ⬝ᵥ (P * X * Pᵀ) *ᵥ v ≤ u ⬝ᵥ (P * Y * Pᵀ) *ᵥ u + v ⬝ᵥ (P * Y * Pᵀ) *ᵥ v
  simp only [dot_conj]; /-> ⊢ 2 * Pᵀ *ᵥ u ⬝ᵥ X *ᵥ Pᵀ *ᵥ v ≤ Pᵀ *ᵥ u ⬝ᵥ Y *ᵥ Pᵀ *ᵥ u + Pᵀ *ᵥ v ⬝ᵥ Y *ᵥ Pᵀ *ᵥ v -/ exact h _ _

theorem Dom.bd (h : Dom Y X) (lab : ι → ℤ) : Dom (same lab ⊙ Y) (same lab ⊙ X) := fun u v => by
  --> ⊢ 2 * u ⬝ᵥ same lab ⊙ X *ᵥ v ≤ u ⬝ᵥ same lab ⊙ Y *ᵥ u + v ⬝ᵥ same lab ⊙ Y *ᵥ v
  simp only [bd_quad, Finset.mul_sum, ← Finset.sum_add_distrib]
  --> ⊢ ∑ i ∈ Finset.image lab Finset.univ, 2 * restr lab i u ⬝ᵥ X *ᵥ restr lab i v ≤ ∑ x ∈ Finset.image lab Finset.univ, (restr lab x u ⬝ᵥ Y *ᵥ restr lab x u + restr lab x v ⬝ᵥ Y *ᵥ restr lab x v)
  exact Finset.sum_le_sum fun _ _ => h _ _

theorem Dom.mono (h : Dom Y X) (hZ : (Z - Y).PosSemidef) : Dom Z X :=
  fun u v => (h u v).trans (add_le_add (quad_le_of_psd hZ u) (quad_le_of_psd hZ v))

variable [DecidableEq ι]

theorem Dom.entry (h : Dom Y X) (i j : ι) : |X i j| ≤ (Y i i + Y j j) / 2 := by
  have h1 := h (Pi.single i 1) (Pi.single j 1)
  --> h1 : 2 * Pi.single i 1 ⬝ᵥ X *ᵥ Pi.single j 1 ≤ Pi.single i 1 ⬝ᵥ Y *ᵥ Pi.single i 1 + Pi.single j 1 ⬝ᵥ Y *ᵥ Pi.single j 1
  have h2 := h (-Pi.single i 1) (Pi.single j 1)
  --> h2 : 2 * -Pi.single i 1 ⬝ᵥ X *ᵥ Pi.single j 1 ≤ -Pi.single i 1 ⬝ᵥ Y *ᵥ -Pi.single i 1 + Pi.single j 1 ⬝ᵥ Y *ᵥ Pi.single j 1
  simp [mulVec_neg] at h1 h2
  --> h1 : 2 * X i j ≤ Y i i + Y j j;  h2 : -(2 * X i j) ≤ Y i i + Y j j
  exact abs_le.2 ⟨by linarith, by linarith⟩

theorem exists_dom (hY : Y.PosDef) (X : Matrix ι ι ℝ) : ∃ t : ℝ, 0 < t ∧ Dom Y (t • X) := by
  obtain ⟨ε, h0, h⟩ := exists_pos_le_quad hY
  --> ε : ℝ;  h0 : ε > 0;  h : ∀ (x : ι → ℝ), ε * x ⬝ᵥ x ≤ x ⬝ᵥ Y *ᵥ x
  obtain ⟨t, ht, hK⟩ := exists_pos_mul_lt h0 (∑ i, ∑ j, |X i j|)
  --> t : ℝ;  ht : 0 < t;  hK : (∑ i, ∑ j, |X i j|) * t < ε
  refine ⟨t, ht, fun u v => ?_⟩
  --> u v : ι → ℝ  ⊢ 2 * u ⬝ᵥ (t • X) *ᵥ v ≤ u ⬝ᵥ Y *ᵥ u + v ⬝ᵥ Y *ᵥ v
  have h1 (u : ι → ℝ) (i : ι) : u i * u i ≤ u ⬝ᵥ u :=
    Finset.single_le_sum (fun i _ => mul_self_nonneg (u i)) (Finset.mem_univ i)
  have h2 : 2 * (u ⬝ᵥ X *ᵥ v) ≤ (∑ i, ∑ j, |X i j|) * (u ⬝ᵥ u + v ⬝ᵥ v) := by
    conv_lhs => simp only [dotProduct, mulVec, Finset.mul_sum]
    --> ⊢ ∑ x, ∑ i, 2 * (u x * (X x i * v i)) ≤ (∑ i, ∑ j, |X i j|) * (u ⬝ᵥ u + v ⬝ᵥ v)
    simp only [Finset.sum_mul]
    --> ⊢ ∑ x, ∑ i, 2 * (u x * (X x i * v i)) ≤ ∑ x, ∑ i, |X x i| * (u ⬝ᵥ u + v ⬝ᵥ v)
    refine Finset.sum_le_sum fun i _ => Finset.sum_le_sum fun j _ => ?_
    --> i : ι;  x✝¹ : i ∈ Finset.univ;  j : ι;  x✝ : j ∈ Finset.univ
    --> ⊢ 2 * (u i * (X i j * v j)) ≤ |X i j| * (u ⬝ᵥ u + v ⬝ᵥ v)
    have h3 : |2 * (u i * v j)| ≤ u ⬝ᵥ u + v ⬝ᵥ v := abs_le.2
      ⟨by linarith [h1 u i, h1 v j, sq_nonneg (u i + v j)], by linarith [h1 u i, h1 v j, sq_nonneg (u i - v j)]⟩
    grw [← h3, ← abs_mul, ← le_abs_self]
    --> ⊢ 2 * (u i * (X i j * v j)) ≤ X i j * (2 * (u i * v j))
    exact le_of_eq (by ring)
  rw [smul_mulVec, dotProduct_smul, smul_eq_mul]
  --> ⊢ 2 * (t * u ⬝ᵥ X *ᵥ v) ≤ u ⬝ᵥ Y *ᵥ u + v ⬝ᵥ Y *ᵥ v
  linarith [h u, h v, mul_le_mul_of_nonneg_left h2 ht.le,
    mul_le_mul_of_nonneg_left hK.le (add_nonneg (dot_self_nonneg u) (dot_self_nonneg v))]

/-- The core of the Collatz–Wielandt argument. -/
theorem abs_le_one_of_dom (hY : Y.PosDef) (hX : X ≠ 0) {e : ℝ}
    (h : ∀ t : ℝ, Dom Y (t • X) → Dom Y ((t * e) • X)) : |e| ≤ 1 := by
  obtain ⟨t, ht, h0⟩ := exists_dom hY X
  --> t : ℝ;  ht : 0 < t;  h0 : Dom Y (t • X)
  have h1 (n : ℕ) : Dom Y ((t * e ^ n) • X) := by
    induction n with
    --> ⊢ Dom Y ((t * e ^ 0) • X)
    | zero => simpa using h0
    --> ih : Dom Y ((t * e ^ n) • X)  ⊢ Dom Y ((t * e ^ (n + 1)) • X)
    | succ n ih => rw [pow_succ, ← mul_assoc]; /-> ⊢ Dom Y ((t * e ^ n * e) • X) -/ exact h _ ih
  by_contra! he
  --> he : 1 < |e|  ⊢ False
  refine hX (Matrix.ext fun i j => by_contra fun hij => ?_)
  --> i j : ι;  hij : ¬X i j = 0 i j
  obtain ⟨n, hn⟩ := pow_unbounded_of_one_lt ((Y i i + Y j j) / 2 / (t * |X i j|)) he
  --> n : ℕ;  hn : (Y i i + Y j j) / 2 / (t * |X i j|) < |e| ^ n
  rw [div_lt_iff₀ (mul_pos ht (abs_pos.2 hij))] at hn
  --> hn : (Y i i + Y j j) / 2 < |e| ^ n * (t * |X i j|)
  have h2 := (h1 n).entry i j
  --> h2 : |((t * e ^ n) • X) i j| ≤ (Y i i + Y j j) / 2
  simp only [Matrix.smul_apply, smul_eq_mul, abs_mul, abs_pow, abs_of_pos ht] at h2
  --> h2 : t * |e| ^ n * |X i j| ≤ (Y i i + Y j j) / 2
  linarith

/-- Collatz–Wielandt with a weight `D`. -/
theorem collatz_wielandt (hA : Aᵀ = A) (hY : Y.PosDef) (hD : D.PosDef)
    (h : (D * Y * D - same lab ⊙ (A * (same lab ⊙ Y) * A)).PosSemidef) (X : Matrix ι ι ℝ) :
    |flat X ⬝ᵥ E0 lab A *ᵥ flat X| ≤ flat X ⬝ᵥ flat (D * X * D) := by
  have hs := herm_iff.1 hD.1
  --> hs : Dᵀ = D
  have hk (X : Matrix ι ι ℝ) : kroneckerMap (· * ·) D D *ᵥ flat X = flat (D * X * D) := by
    have h1 (X : Matrix ι ι ℝ) : (of fun _ _ => 1) ⊙ X = X := by ext; /-> i✝ j✝ : ι  ⊢ ((of fun x x_1 => 1) ⊙ X) i✝ j✝ = X i✝ j✝ -/ simp
    --> h1 : ∀ (X : Matrix ι ι ℝ), (of fun x x_1 => 1) ⊙ X = X
    simpa [h1, hs, chan, kroneckerMap] using chan_mulVec (of fun _ _ => 1) D X
  have hW : (kroneckerMap (· * ·) D D).PosDef := by
    refine .of_dotProduct_mulVec_pos (herm_iff.2 (by rw [← kroneckerMap_transpose, hs])) fun x hx => ?_
    --> x : ι × ι → ℝ;  hx : x ≠ 0  ⊢ 0 < star x ⬝ᵥ kroneckerMap (fun x1 x2 => x1 * x2) D D *ᵥ x
    obtain ⟨X, rfl⟩ := flat_surjective x
    --> hx : flat X ≠ 0  ⊢ 0 < star (flat X) ⬝ᵥ kroneckerMap (fun x1 x2 => x1 * x2) D D *ᵥ flat X
    obtain ⟨R, hR, rfl, -⟩ := exists_sqrt hD
    --> R : Matrix ι ι ℝ;  hR : R.PosDef;  hD : (R * R).PosDef
    --> h : (R * R * Y * (R * R) - same lab ⊙ (A * same lab ⊙ Y * A)).PosSemidef;  hs : (R * R)ᵀ = R * R
    --> hk : ∀ (X : Matrix ι ι ℝ), kroneckerMap (fun x1 x2 => x1 * x2) (R * R) (R * R) *ᵥ flat X = flat (R * R * X * (R * R))
    --> ⊢ 0 < star (flat X) ⬝ᵥ kroneckerMap (fun x1 x2 => x1 * x2) (R * R) (R * R) *ᵥ flat X
    have h1 : flat (R * X * R) ≠ 0 := by
      rwa [flat_ne_zero, Ne, hR.isUnit.mul_left_eq_zero, hR.isUnit.mul_right_eq_zero, ← Ne, ← flat_ne_zero]
    refine ((dot_self_nonneg _).lt_of_ne' (mt dotProduct_self_eq_zero.1 h1)).trans_eq ?_
    --> ⊢ flat (R * X * R) ⬝ᵥ flat (R * X * R) = …
    simp only [star_trivial, hk, flat_dot, transpose_mul, herm_iff.1 hR.1, Matrix.mul_assoc, trace_mul_comm R]
  rw [← hk]
  --> ⊢ |flat X ⬝ᵥ E0 lab A *ᵥ flat X| ≤ flat X ⬝ᵥ kroneckerMap (fun x1 x2 => x1 * x2) D D *ᵥ flat X
  refine (abs_quad_le_of_eigen (chan_symm _ hA) hW (fun e x hx he => ?_) _).trans_eq (one_mul _)
  --> e : ℝ;  x : ι × ι → ℝ;  hx : x ≠ 0
  --> he : chan (same lab) A *ᵥ x = e • kroneckerMap (fun x1 x2 => x1 * x2) D D *ᵥ x  ⊢ |e| ≤ 1
  obtain ⟨X, rfl⟩ := flat_surjective x
  --> hx : flat X ≠ 0
  --> he : chan (same lab) A *ᵥ flat X = e • kroneckerMap (fun x1 x2 => x1 * x2) D D *ᵥ flat X
  rw [hk, chan_mulVec] at he
  --> he : flat (same lab ⊙ (A * same lab ⊙ X * Aᵀ)) = e • flat (D * X * D)
  replace he := flat_injective (a₂ := e • (D * X * D)) he
  --> he : same lab ⊙ (A * same lab ⊙ X * Aᵀ) = e • (D * X * D)
  refine abs_le_one_of_dom hY (flat_ne_zero.1 hx) fun t ht => ?_
  --> t : ℝ;  ht : Dom Y (t • X)  ⊢ Dom Y ((t * e) • X)
  have h1 := ((ht.bd lab).conj A).bd lab
  --> h1 : Dom (same lab ⊙ (A * same lab ⊙ Y * Aᵀ)) (same lab ⊙ (A * same lab ⊙ (t • X) * Aᵀ))
  rw [hadamard_smul, Matrix.mul_smul, Matrix.smul_mul, hadamard_smul, he, hA] at h1
  --> h1 : Dom (same lab ⊙ (A * same lab ⊙ Y * A)) (t • e • (D * X * D))
  have := hD.isUnit.invertible
  --> this : Invertible D
  simpa [herm_iff.1 hD.inv.1, Matrix.mul_assoc, smul_smul] using (h1.mono h).conj D⁻¹

/-- Collatz–Wielandt. -/
theorem collatz_wielandt' (hA : Aᵀ = A) (hY : Y.PosDef) {μ : ℝ} (hμ : 0 < μ)
    (h : (μ • Y - same lab ⊙ (A * (same lab ⊙ Y) * A)).PosSemidef) (x : ι × ι → ℝ) :
    |x ⬝ᵥ E0 lab A *ᵥ x| ≤ μ * (x ⬝ᵥ x) := by
  obtain ⟨X, rfl⟩ := flat_surjective x
  --> X : Matrix ι ι ℝ  ⊢ |flat X ⬝ᵥ E0 lab A *ᵥ flat X| ≤ μ * flat X ⬝ᵥ flat X
  have e (X : Matrix ι ι ℝ) : √μ • 1 * X * √μ • 1 = μ • X := by
    rw [Matrix.mul_smul, Matrix.smul_mul, Matrix.one_mul, Matrix.mul_one, smul_smul, Real.mul_self_sqrt hμ.le]
  have : Module.IsTorsionFree ℝ ℝ := ⟨fun _ h => h.1⟩
  have h1 := collatz_wielandt (lab := lab) hA hY (PosDef.one.smul (Real.sqrt_pos.2 hμ)) (by rwa [e]) X
  --> h1 : |flat X ⬝ᵥ E0 lab A *ᵥ flat X| ≤ flat X ⬝ᵥ flat (√μ • 1 * X * √μ • 1)
  rw [e] at h1
  --> h1 : |flat X ⬝ᵥ E0 lab A *ᵥ flat X| ≤ flat X ⬝ᵥ flat (μ • X)
  exact h1.trans_eq (dotProduct_smul μ (flat X) (flat X))

/-- Block-diagonal matrices are those that commute with the labels, so they are closed under products,
inverses and square roots. -/
theorem bd_iff_commute : same lab ⊙ X = X ↔ Commute X (diagonal fun i => (lab i : ℝ)) := by
  rw [bd_eq_iff, commute_iff_eq, ← Matrix.ext_iff]
  --> ⊢ (∀ (i j : ι), lab i ≠ lab j → X i j = 0) ↔ ∀ (i j : ι), (X * diagonal fun i => ↑(lab i)) i j = ((diagonal fun i => ↑(lab i)) * X) i j
  refine forall₂_congr fun i j => ?_
  --> i j : ι
  --> ⊢ lab i ≠ lab j → X i j = 0 ↔ (X * diagonal fun i => ↑(lab i)) i j = ((diagonal fun i => ↑(lab i)) * X) i j
  rw [mul_diagonal, diagonal_mul, mul_comm, mul_eq_mul_right_iff, Int.cast_inj, or_iff_not_imp_left, ne_comm]

omit [DecidableEq ι] in
/-- A weight that depends only on the labels commutes with block-diagonal factors. -/
theorem hadamard_conj (f : ℤ → ℤ → ℝ) (hY : same lab ⊙ Y = Y) (hZ : same lab ⊙ Z = Z) (X : Matrix ι ι ℝ) :
    (of fun i j => f (lab i) (lab j)) ⊙ (Y * X * Z) = Y * ((of fun i j => f (lab i) (lab j)) ⊙ X) * Z := by
  ext i j
  --> i j : ι
  --> ⊢ ((of fun i j => f (lab i) (lab j)) ⊙ (Y * X * Z)) i j = (Y * (of fun i j => f (lab i) (lab j)) ⊙ X * Z) i j
  simp only [hadamard_apply, of_apply, mul_apply, Finset.sum_mul, Finset.mul_sum]
  --> ⊢ ∑ x, ∑ i_1, f (lab i) (lab j) * (Y i i_1 * X i_1 x * Z x j) = ∑ x, ∑ i_1, Y i i_1 * (f (lab i_1) (lab x) * X i_1 x) * Z x j
  refine Finset.sum_congr rfl fun l _ => Finset.sum_congr rfl fun k _ => ?_
  --> l : ι;  x✝¹ : l ∈ Finset.univ;  k : ι;  x✝ : k ∈ Finset.univ
  --> ⊢ f (lab i) (lab j) * (Y i k * X k l * Z l j) = Y i k * (f (lab k) (lab l) * X k l) * Z l j
  obtain h1 | h1 := ne_or_eq (lab i) (lab k)
  --> h1 : lab i ≠ lab k
  · simp [bd_eq_iff.1 hY _ _ h1]
  --> h1 : lab i = lab k
  obtain h2 | h2 := ne_or_eq (lab l) (lab j)
  --> h2 : lab l ≠ lab j
  · simp [bd_eq_iff.1 hZ _ _ h2]
  --> h2 : lab l = lab j
  rw [h1, h2]; /-> ⊢ f (lab k) (lab j) * (Y i k * X k l * Z l j) = Y i k * (f (lab k) (lab j) * X k l) * Z l j -/ ring

end DG.MPS

end

section -- Lower.Box


/-! From rings to the box with zero boundary values. -/

namespace DG.Lower

open Problem Matrix MPS Finset Filter

theorem card_box (n : ℕ) : (Problem.box n).card = (2 * n + 1) ^ 2 := by
  rw [Problem.box, card_product, Int.card_Icc, sq]; /-> ⊢ (↑n + 1 - -↑n).toNat * (↑n + 1 - -↑n).toNat = (2 * n + 1) * (2 * n + 1) -/ congr 1 <;> omega

theorem summable_step : Summable fun k : ℤ => Real.exp (-(11 / 20) * (k : ℝ) ^ 2) := by
  have h := Real.summable_exp_nat_mul_of_ge (c := -(11 / 20)) (f := fun k => (k : ℝ) ^ 2) (by norm_num)
    fun k => mod_cast Nat.le_self_pow two_ne_zero k
  --> h : Summable fun i => Real.exp (-(11 / 20) * ↑i ^ 2)
  exact .of_nat_of_neg (by simpa using h) (by simpa using h)

theorem exists_sum_le : ∃ Z : ℝ, ∀ n (s : Finset (Problem.box n → ℤ)),
    ∑ h ∈ s, Real.exp (-(11 / 20) * energy n h) ≤ Z ^ (2 * n + 1) ^ 2 := by
  let w (k : ℤ) := Real.exp (-(11 / 20) * (k : ℝ) ^ 2)
  refine ⟨∑' k, w k, fun n s => ?_⟩
  --> n : ℕ;  s : Finset (↥(Problem.box n) → ℤ)
  --> ⊢ ∑ h ∈ s, Real.exp (-(11 / 20) * energy n h) ≤ (∑' (k : ℤ), w k) ^ (2 * n + 1) ^ 2
  let φ (h : Problem.box n → ℤ) (x : Problem.box n) :=
    (if hx : x.1 + (1, 0) ∈ Problem.box n then h ⟨_, hx⟩ else 0) - h x
  have hφ (h x) : (φ h x : ℝ) = height h (x.1 + (1, 0)) - height h x := by
    simp only [φ, height, x.2, dif_pos]; /-> ⊢ ↑((if hx : ↑x + (1, 0) ∈ Problem.box n then h ⟨↑x + (1, 0), hx⟩ else 0) - h x) = (if hx : ↑x + (1, 0) ∈ Problem.box n then ↑(h ⟨↑x + (1, 0), hx⟩) else 0) - ↑(h ⟨↑x, ⋯⟩) -/ split_ifs <;> simp
  have inj : Function.Injective φ := fun h h' e => by
    --> h h' : ↥(Problem.box n) → ℤ;  e : φ h = φ h'  ⊢ h = h'
    have key (k : ℕ) (x : Site) (hx : n < x.1 + k) : height h x = height h' x := by
      induction k generalizing x with
      | zero =>
        --> hx : ↑n < x.1 + ↑0
        have : x ∉ Problem.box n := by simp only [Problem.box, mem_product, mem_Icc]; /-> ⊢ ¬((-↑n ≤ x.1 ∧ x.1 ≤ ↑n) ∧ -↑n ≤ x.2 ∧ x.2 ≤ ↑n) -/ omega
        simp [height, this]
      | succ k ih =>
        --> ih : ∀ (x : Site), ↑n < x.1 + ↑k → height h x = height h' x;  hx : ↑n < x.1 + ↑(k + 1)
        by_cases hb : x ∈ Problem.box n
        --> hb : x ∈ Problem.box n
        · linarith [hφ h ⟨x, hb⟩, e ▸ hφ h' ⟨x, hb⟩, ih (x + (1, 0)) (by simp; /-> ⊢ ↑n < x.1 + 1 + ↑k -/ omega)]
        --> hb : x ∉ Problem.box n
        · simp [height, hb]
    ext x
    --> x : ↥(Problem.box n)  ⊢ h x = h' x
    simpa [height] using key (n + 1 - x.1.1).toNat x (by omega)
  calc _ ≤ ∑ h ∈ s, ∏ x, w (φ h x) := sum_le_sum fun h _ => ?_
    _ = ∑ g ∈ s.image φ, ∏ x, w (g x) := by rw [sum_image inj.injOn]
    _ ≤ ∏ x, ∑ k ∈ (s.image φ).image (· x), w k := by
      rw [prod_univ_sum]
      --> ⊢ ∑ g ∈ image φ s, ∏ x, w (g x) ≤ ∑ x ∈ Fintype.piFinset fun x => …, ∏ i, w (x i)
      exact sum_le_sum_of_subset_of_nonneg (fun g hg => Fintype.mem_piFinset.2 fun x => mem_image_of_mem _ hg)
        fun _ _ _ => by positivity
    _ ≤ ∏ _x : Problem.box n, ∑' k, w k :=
      prod_le_prod (fun _ _ => by positivity) fun _ _ => summable_step.sum_le_tsum _ fun _ _ => by positivity
    _ = _ := by simp [card_box]
  --> h : ↥(Problem.box n) → ℤ;  x✝ : h ∈ s  ⊢ Real.exp (-(11 / 20) * energy n h) ≤ ∏ x, w (φ h x)
  simp only [w, ← Real.exp_sum, ← mul_sum, hφ, Real.exp_le_exp]
  --> ⊢ -(11 / 20) * energy n h ≤ -(11 / 20) * ∑ i, (height h (↑i + (1, 0)) - height h ↑i) ^ 2
  refine mul_le_mul_of_nonpos_left ?_ (by norm_num)
  --> ⊢ ∑ i, (height h (↑i + (1, 0)) - height h ↑i) ^ 2 ≤ energy n h
  rw [sum_coe_sort (Problem.box n) fun x => (height h (x + (1, 0)) - height h x) ^ 2]
  --> ⊢ ∑ i ∈ Problem.box n, (height h (i + (1, 0)) - height h i) ^ 2 ≤ energy n h
  refine le_trans (sum_le_sum_of_subset_of_nonneg (fun x => ?_) fun _ _ _ => sq_nonneg _)
    (sum_le_sum fun _ _ => le_add_of_nonneg_right (sq_nonneg _))
  --> x : Site  ⊢ x ∈ Problem.box n → x ∈ Problem.box (n + 1)
  simp only [Problem.box, mem_product, mem_Icc]; /-> ⊢ (-↑n ≤ x.1 ∧ x.1 ≤ ↑n) ∧ -↑n ≤ x.2 ∧ x.2 ≤ ↑n → (-↑(n + 1) ≤ x.1 ∧ x.1 ≤ ↑(n + 1)) ∧ -↑(n + 1) ≤ x.2 ∧ x.2 ≤ ↑(n + 1) -/ omega

theorem summable_partition (n : ℕ) : Summable fun h => Real.exp (-(11 / 20) * energy n h) :=
  summable_of_sum_le (fun _ => (Real.exp_pos _).le) (exists_sum_le.choose_spec n)

theorem partition_pos (n : ℕ) : 0 < partition n :=
  (summable_partition n).tsum_pos (fun _ => (Real.exp_pos _).le) 0 (Real.exp_pos _)

theorem le_value {f a b : ℝ} (h : ∀ n : ℕ, 0 < n → Real.exp ((2 * n) ^ 2 * f + a * n + b) ≤ partition n) :
    f ≤ value := by
  obtain ⟨Z, hZ⟩ := exists_sum_le
  --> Z : ℝ
  --> hZ : ∀ (n : ℕ) (s : Finset (↥(Problem.box n) → ℤ)), ∑ h ∈ s, Real.exp (-(11 / 20) * energy n h) ≤ Z ^ (2 * n + 1) ^ 2
  have t0 : Tendsto (fun n : ℕ => (2 * (n : ℝ) + 1)⁻¹) atTop (nhds 0) :=
    ((tendsto_natCast_atTop_atTop.const_mul_atTop two_pos).atTop_add tendsto_const_nhds).inv_tendsto_atTop
  have t1 := (Continuous.tendsto' (f := fun t : ℝ => (1 - t) ^ 2 * f + a / 2 * t * (1 - t) + b * t ^ 2)
    (by fun_prop) 0 f (by simp)).comp t0
  --> t1 : Tendsto ((fun t => (1 - t) ^ 2 * f + a / 2 * t * (1 - t) + b * t ^ 2) ∘ fun n => (2 * ↑n + 1)⁻¹) atTop (nhds f)
  rw [← t1.limsup_eq]
  --> ⊢ limsup ((fun t => (1 - t) ^ 2 * f + a / 2 * t * (1 - t) + b * t ^ 2) ∘ fun n => (2 * ↑n + 1)⁻¹) atTop ≤ value
  refine limsup_le_limsup ((eventually_gt_atTop 0).mono fun n hn => ?_) t1.isCoboundedUnder_le
    (isBoundedUnder_of ⟨Real.log Z, fun n => ?_⟩)
  --> n : ℕ;  hn : 0 < n  ⊢ … n ≤ (fun n => Real.log (partition n) / (2 * ↑n + 1) ^ 2) n
  · rw [le_div_iff₀ (by positivity), Real.le_log_iff_exp_le (partition_pos n)]
    --> ⊢ Real.exp (… * (2 * ↑n + 1) ^ 2) ≤ partition n
    convert h n hn using 2
    --> ⊢ … * (2 * ↑n + 1) ^ 2 = (2 * ↑n) ^ 2 * f + a * ↑n + b
    simp only [Function.comp]; field_simp; /-> ⊢ (2 * ↑n + 1 - 1) * (2 * (2 * ↑n + 1 - 1) * f + a) + 2 * b = 2 * (↑n * (2 ^ 2 * ↑n * f + a) + b) -/ ring
  --> n : ℕ  ⊢ Real.log (partition n) / (2 * ↑n + 1) ^ 2 ≤ Real.log Z
  · rw [div_le_iff₀' (by positivity)]
    --> ⊢ Real.log (partition n) ≤ (2 * ↑n + 1) ^ 2 * Real.log Z
    simpa using Real.log_le_log (partition_pos n) ((summable_partition n).tsum_le_of_sum_le (hZ n))

theorem exists_wrap {n N : ℕ} (hN : N = 2 * n) (hn : 0 < n) : ∃ p : ℤ → Fin N,
    (∀ x ∈ Ico (-n : ℤ) n, p (x + 1) = finRotate N (p x)) ∧ (∀ i : Fin N, p (i - n) = i) ∧
      ∀ F : Fin N → ℝ, ∑ i, F i = ∑ x ∈ Ico (-n : ℤ) n, F (p x) := by
  obtain ⟨m, rfl⟩ : ∃ m, N = m + 1 := ⟨N - 1, by omega⟩
  --> ⊢ ∃ p, (∀ x ∈ Ico (-↑n) ↑n, p (x + 1) = (finRotate (m + 1)) (p x)) ∧ (∀ (i : Fin (m + 1)), p (↑↑i - ↑n) = i) ∧ ∀ (F : Fin (m + 1) → ℝ), …
  obtain ⟨p, hp⟩ : ∃ p : ℤ → Fin (m + 1), ∀ x, (p x : ℕ) = if x < n then (x + n).toNat else 0 :=
    ⟨fun x => ⟨if x < n then (x + n).toNat else 0, by split_ifs <;> omega⟩, fun _ => rfl⟩
  have h1 (i : Fin (m + 1)) : p (i - n) = i := by rw [Fin.ext_iff, hp]; /-> ⊢ (if ↑↑i - ↑n < ↑n then (↑↑i - ↑n + ↑n).toNat else 0) = ↑i -/ split_ifs <;> omega
  refine ⟨p, fun x hx => ?_, h1, fun F => sum_nbij' (fun i => i - n) p (fun i _ => ?_) (by simp)
    (fun i _ => h1 i) (fun x hx => ?_) (by simp [h1])⟩
  --> x : ℤ;  hx : x ∈ Ico (-↑n) ↑n  ⊢ p (x + 1) = (finRotate (m + 1)) (p x)
  · rw [mem_Ico] at hx
    --> hx : -↑n ≤ x ∧ x < ↑n
    simp only [Fin.ext_iff, coe_finRotate, hp, Fin.val_last]; /-> ⊢ (if x + 1 < ↑n then (x + 1 + ↑n).toNat else 0) = if (if x < ↑n then (x + ↑n).toNat else 0) = m then 0 else (if x < ↑n then (x + ↑n).toNat else 0) + 1 -/ split_ifs <;> omega
  --> F : Fin (m + 1) → ℝ;  i : Fin (m + 1);  x✝ : i ∈ univ  ⊢ ↑↑i - ↑n ∈ Ico (-↑n) ↑n
  · rw [mem_Ico]; /-> ⊢ -↑n ≤ ↑↑i - ↑n ∧ ↑↑i - ↑n < ↑n -/ omega
  --> F : Fin (m + 1) → ℝ;  x : ℤ;  hx : x ∈ Ico (-↑n) ↑n  ⊢ ↑↑(p x) - ↑n = x
  · rw [mem_Ico] at hx
    --> hx : -↑n ≤ x ∧ x < ↑n
    rw [hp]; /-> ⊢ ↑(if x < ↑n then (x + ↑n).toNat else 0) - ↑n = x -/ split_ifs <;> omega

theorem trace_le_partition {S : Finset ℤ} {H : ℝ} (hH : 0 ≤ H) (hS : ∀ a : S, ((a : ℤ) : ℝ) ^ 2 ≤ H)
    {n N : ℕ} (hN : N = 2 * n) (hn : 0 < n) :
    (rowT 0 S N ^ N).trace * Real.exp (-(11 / 20) * ((12 * n + 9) * (8 * H))) ≤ partition n := by
  obtain ⟨p, p1, p2, p3⟩ := exists_wrap hN hn
  --> p : ℤ → Fin N;  p1 : ∀ x ∈ Ico (-↑n) ↑n, p (x + 1) = (finRotate N) (p x)
  --> p2 : ∀ (i : Fin N), p (↑↑i - ↑n) = i;  p3 : ∀ (F : Fin N → ℝ), ∑ i, F i = ∑ x ∈ Ico (-↑n) ↑n, F (p x)
  let φ (g : Fin N → Fin N → S) (x : Problem.box n) : ℤ := g (p x.1.1) (p x.1.2)
  have inj : Function.Injective φ := fun g g' e => by
    --> g g' : Fin N → Fin N → ↥S;  e : φ g = φ g'  ⊢ g = g'
    ext i j
    --> i j : Fin N  ⊢ ↑(g i j) = ↑(g' i j)
    simpa only [φ, p2] using congrFun e ⟨(i - n, j - n), by simp only [Problem.box, mem_product, mem_Icc]; /-> ⊢ (-↑n ≤ ↑↑i - ↑n ∧ ↑↑i - ↑n ≤ ↑n) ∧ -↑n ≤ ↑↑j - ↑n ∧ ↑↑j - ↑n ≤ ↑n -/ omega⟩
  refine le_trans ?_ ((summable_partition n).sum_le_tsum (univ.image φ) fun _ _ => (Real.exp_pos _).le)
  --> ⊢ … ≤ ∑ i ∈ image φ univ, Real.exp (-(11 / 20) * energy n i)
  rw [sum_image inj.injOn, ← sum_ringProd _ (by omega), sum_mul]
  --> ⊢ ∑ i, ringProd (rowT 0 S N) i * … ≤ ∑ x, Real.exp (-(11 / 20) * energy n (φ x))
  refine sum_le_sum fun g _ => ?_
  --> g : Fin N → Fin N → ↥S;  x✝ : g ∈ univ
  --> ⊢ ringProd (rowT 0 S N) g * … ≤ Real.exp (-(11 / 20) * energy n (φ g))
  let e (i j : Fin N) : ℝ := ((g i j : ℝ) - g (finRotate N i) j) ^ 2 + ((g i j : ℝ) - g i (finRotate N j)) ^ 2
  have h1 : ringProd (rowT 0 S N) g = Real.exp (-(11 / 20) * ∑ i, ∑ j, e i j) := by
    simp only [ringProd, rowT_apply, prod_mul_distrib]
    --> ⊢ ((∏ x, ∏ x_1, sbond 0 ↑(g x x_1) ↑(g x ((finRotate N) x_1))) * ∏ x, ∏ x_1, bond 0 ↑(g x x_1) ↑(g ((finRotate N) x) x_1)) * ∏ x, ∏ x_1, sbond 0 ↑(g ((finRotate N) x) x_1) ↑(g ((finRotate N) x) ((finRotate N) x_1)) = …
    rw [prod_rot fun i => ∏ j, sbond 0 (g i j) (g i (finRotate N j))]
    --> ⊢ … * ∏ x, ∏ j, sbond 0 ↑(g x j) ↑(g x ((finRotate N) j)) = …
    simp only [← prod_mul_distrib, mul_sum, Real.exp_sum, sbond, bond, ← Real.exp_add, beta, e]
    exact prod_congr rfl fun _ _ => prod_congr rfl fun _ _ => congrArg _ (by ring)
  rw [h1, ← Real.exp_add, ← mul_add, Real.exp_le_exp]
  --> ⊢ -(11 / 20) * (∑ i, ∑ j, e i j + (12 * ↑n + 9) * (8 * H)) ≤ -(11 / 20) * energy n (φ g)
  refine mul_le_mul_of_nonpos_left ?_ (by norm_num)
  --> ⊢ energy n (φ g) ≤ ∑ i, ∑ j, e i j + (12 * ↑n + 9) * (8 * H)
  have sub : Ico (-n : ℤ) n ×ˢ Ico (-n : ℤ) n ⊆ Problem.box (n + 1) := fun x => by
    --> x : ℤ × ℤ  ⊢ x ∈ Ico (-↑n) ↑n ×ˢ Ico (-↑n) ↑n → x ∈ Problem.box (n + 1)
    simp only [Problem.box, mem_product, mem_Icc, mem_Ico]; /-> ⊢ (-↑n ≤ x.1 ∧ x.1 < ↑n) ∧ -↑n ≤ x.2 ∧ x.2 < ↑n → (-↑(n + 1) ≤ x.1 ∧ x.1 ≤ ↑(n + 1)) ∧ -↑(n + 1) ≤ x.2 ∧ x.2 ≤ ↑(n + 1) -/ omega
  rw [energy, ← sum_sdiff sub, add_comm]
  --> ⊢ ∑ x ∈ Ico (-↑n) ↑n ×ˢ Ico (-↑n) ↑n, ((height (φ g) (x + (1, 0)) - height (φ g) x) ^ 2 + (height (φ g) (x + (0, 1)) - height (φ g) x) ^ 2) + ∑ x ∈ Problem.box (n + 1) \ Ico (-↑n) ↑n ×ˢ Ico (-↑n) ↑n, ((height (φ g) (x + (1, 0)) - height (φ g) x) ^ 2 + (height (φ g) (x + (0, 1)) - height (φ g) x) ^ 2) ≤ …
  refine add_le_add (le_of_eq ?_) ((sum_le_card_nsmul _ _ (8 * H) fun x _ => ?_).trans_eq ?_)
  --> ⊢ … = ∑ i, ∑ j, e i j
  · simp only [p3, sum_product]
    --> ⊢ ∑ x ∈ Ico (-↑n) ↑n, ∑ y ∈ Ico (-↑n) ↑n, ((height (φ g) ((x, y) + (1, 0)) - height (φ g) (x, y)) ^ 2 + (height (φ g) ((x, y) + (0, 1)) - height (φ g) (x, y)) ^ 2) = ∑ x ∈ Ico (-↑n) ↑n, ∑ x_1 ∈ Ico (-↑n) ↑n, e (p x) (p x_1)
    refine sum_congr rfl fun x hx => sum_congr rfl fun y hy => ?_
    --> x : ℤ;  hx : x ∈ Ico (-↑n) ↑n;  y : ℤ;  hy : y ∈ Ico (-↑n) ↑n  ⊢ … + … = e (p x) (p y)
    have h2 (x y : ℤ) (h : (-n ≤ x ∧ x ≤ n) ∧ -n ≤ y ∧ y ≤ n) : height (φ g) (x, y) = g (p x) (p y) :=
      dif_pos (by simpa only [Problem.box, mem_product, mem_Icc])
    simp only [e, ← p1 x hx, ← p1 y hy, Prod.mk_add_mk, add_zero]
    --> ⊢ (height (φ g) (x + 1, y) - height (φ g) (x, y)) ^ 2 + (height (φ g) (x, y + 1) - height (φ g) (x, y)) ^ 2 = (↑↑(g (p x) (p y)) - ↑↑(g (p (x + 1)) (p y))) ^ 2 + (↑↑(g (p x) (p y)) - ↑↑(g (p x) (p (y + 1)))) ^ 2
    rw [mem_Ico] at hx hy
    --> hx : -↑n ≤ x ∧ x < ↑n;  hy : -↑n ≤ y ∧ y < ↑n
    rw [h2 _ _ (by omega), h2 _ _ (by omega), h2 _ _ (by omega)]
    --> ⊢ (↑↑(g (p (x + 1)) (p y)) - ↑↑(g (p x) (p y))) ^ 2 + (↑↑(g (p x) (p (y + 1))) - ↑↑(g (p x) (p y))) ^ 2 = …
    ring
  --> x : ℤ × ℤ;  x✝ : x ∈ Problem.box (n + 1) \ Ico (-↑n) ↑n ×ˢ Ico (-↑n) ↑n
  --> ⊢ (height (φ g) (x + (1, 0)) - height (φ g) x) ^ 2 + (height (φ g) (x + (0, 1)) - height (φ g) x) ^ 2 ≤ 8 * H
  · have h2 (x : Site) : height (φ g) x ^ 2 ≤ H := by
      unfold height; split_ifs
      --> h✝ : x ∈ Problem.box n  ⊢ ↑(φ g ⟨x, h✝⟩) ^ 2 ≤ H
      exacts [hS _, by simpa]
    have h3 (x y : Site) : (height (φ g) y - height (φ g) x) ^ 2 ≤ 4 * H := by
      linarith [h2 x, h2 y, sq_nonneg (height (φ g) y + height (φ g) x)]
    linarith [h3 x (x + (1, 0)), h3 x (x + (0, 1))]
  --> ⊢ #(Problem.box (n + 1) \ Ico (-↑n) ↑n ×ˢ Ico (-↑n) ↑n) • (8 * H) = (12 * ↑n + 9) * (8 * H)
  · rw [nsmul_eq_mul, cast_card_sdiff sub, card_box, card_product, Int.card_Ico,
      show ((n : ℤ) - -n).toNat = 2 * n by omega]
    --> ⊢ (↑((2 * (n + 1) + 1) ^ 2) - ↑(2 * n * (2 * n))) * (8 * H) = (12 * ↑n + 9) * (8 * H)
    push_cast; /-> ⊢ ((2 * (↑n + 1) + 1) ^ 2 - 2 * ↑n * (2 * ↑n)) * (8 * H) = (12 * ↑n + 9) * (8 * H) -/ ring

/-- The variational principle. -/
theorem log_le_value {ι : Type*} [Fintype ι] [DecidableEq ι] {lab : ι → ℤ} {A : Matrix ι ι ℝ} (hA : Aᵀ = A)
    (h0 : ∀ x, |x ⬝ᵥ E0 lab A *ᵥ x| ≤ 1 * (x ⬝ᵥ x)) {μ : ℝ} (hμ : 0 < μ) {x : ι × ι → ℝ} (hx : x ≠ 0)
    (h1 : μ * (x ⬝ᵥ x) ≤ x ⬝ᵥ E1 0 lab A *ᵥ x) : Real.log μ ≤ value := by
  obtain ⟨S, hS⟩ : ∃ S : Finset ℤ, ∀ i, lab i ∈ S := ⟨univ.image lab, by simp⟩
  obtain ⟨H, hH⟩ := Finite.exists_le fun a : S => ((a : ℤ) : ℝ) ^ 2
  --> H : ℝ;  hH : ∀ (i : ↥S), ↑↑i ^ 2 ≤ H
  obtain ⟨K, hK⟩ : ∃ K, Fintype.card (ι × ι) ≤ Real.exp K := ⟨_, Real.le_exp_log _⟩
  refine le_value (a := -2 * K - 11 / 20 * 96 * |H|) (b := -11 / 20 * 72 * |H|) fun n hn => ?_
  --> n : ℕ;  hn : 0 < n
  --> ⊢ Real.exp ((2 * ↑n) ^ 2 * Real.log μ + (-2 * K - 11 / 20 * 96 * |H|) * ↑n + -11 / 20 * 72 * |H|) ≤ partition n
  refine le_trans ?_ (trace_le_partition (abs_nonneg H) (fun a => (hH a).trans (le_abs_self H)) rfl hn)
  --> ⊢ … ≤ (rowT 0 S (2 * n) ^ (2 * n)).trace * Real.exp (-(11 / 20) * ((12 * ↑n + 9) * (8 * |H|)))
  have hN : 0 < 2 * n := by omega
  have m0 := (moment0 hS A hN).trans_le (trace_pow_le_card (chan_symm _ hA) h0 _)
  --> m0 : mps lab A S (2 * n) ⬝ᵥ mps lab A S (2 * n) ≤ ↑(Fintype.card (ι × ι)) * 1 ^ (2 * n)
  have m1 := (pow_le_trace (chan_symm _ (hadamard_symm (smat_symm _ _) hA)) (even_two_mul n) hμ.le hx h1).trans_eq
    (moment1 0 hS A hN).symm
  --> m1 : μ ^ (2 * n) ≤ mps lab A S (2 * n) ⬝ᵥ rowT 0 S (2 * n) *ᵥ mps lab A S (2 * n)
  grw [← pow_le_trace (μ := Real.exp ((2 * n : ℕ) * Real.log μ - K)) (x := mps lab A S (2 * n))
    (rowT_symm _ _ _) (even_two_mul n) (Real.exp_pos _).le]
  --> ⊢ … ≤ Real.exp (↑(2 * n) * Real.log μ - K) ^ (2 * n) * …
  · rw [← Real.exp_nat_mul, ← Real.exp_add]
    --> ⊢ … ≤ Real.exp (↑(2 * n) * (↑(2 * n) * Real.log μ - K) + -(11 / 20) * ((12 * ↑n + 9) * (8 * |H|)))
    exact le_of_eq (congrArg _ (by push_cast; /-> ⊢ … + -11 / 20 * 72 * |H| = 2 * ↑n * (2 * ↑n * Real.log μ - K) + … -/ ring))
  --> ⊢ mps lab A S (2 * n) ≠ 0
  · exact fun h => (pow_pos hμ _).not_ge (by simpa [h] using m1)
  --> ⊢ Real.exp (↑(2 * n) * Real.log μ - K) * mps lab A S (2 * n) ⬝ᵥ mps lab A S (2 * n) ≤ mps lab A S (2 * n) ⬝ᵥ rowT 0 S (2 * n) *ᵥ mps lab A S (2 * n)
  · grw [m0, ← m1, one_pow, mul_one, hK, ← Real.exp_add, sub_add_cancel, Real.exp_nat_mul, Real.exp_log hμ]

end DG.Lower

end

section -- Lower.Newton


/-! Any symmetric matrix gives a lower bound. The state is normalized by the square root of the
block-diagonal part of `B * B`, and Wigner–Yanase concavity replaces that by its tangent. -/

namespace DG.Lower

open Matrix MPS Finset

section
variable {ι : Type*} [Fintype ι] [DecidableEq ι] {lab : ι → ℤ} {B D X E P Z : Matrix ι ι ℝ} {μ : ℝ}

/-- Mathlib derives this from the theory of étale algebras, which is slow to replay. -/
local instance torsionFree : Module.IsTorsionFree ℝ ℝ := ⟨fun _ h => h.1⟩

theorem log_le_of_trial (hB : Bᵀ = B) (hX : X.PosDef) (hb : same lab ⊙ X = X)
    (h : (X * X - same lab ⊙ (B * B)).PosSemidef) (Z : Matrix ι ι ℝ) (hμ : 0 < μ)
    (h1 : μ * (Zᵀ * (X * Z * X)).trace <
      ((smat 0 lab ⊙ Z)ᵀ * (smat 0 lab ⊙ B * smat 0 lab ⊙ Z * smat 0 lab ⊙ B)).trace) :
    Real.log μ ≤ value := by
  obtain ⟨R, hR, rfl, hc⟩ := exists_sqrt hX
  --> R : Matrix ι ι ℝ;  hR : R.PosDef;  hX : (R * R).PosDef;  hb : same lab ⊙ (R * R) = R * R
  --> h : (R * R * (R * R) - same lab ⊙ (B * B)).PosSemidef
  --> h1 : μ * (Zᵀ * (R * R * Z * (R * R))).trace < …
  --> hc : ∀ (P : Matrix ι ι ℝ), Commute (R * R) P → Commute R P
  have := hR.isUnit.invertible
  --> this : Invertible R
  have hs := herm_iff.1 hR.1
  --> hs : Rᵀ = R
  have hi := herm_iff.1 hR.inv.1
  --> hi : R⁻¹ᵀ = R⁻¹
  replace hc := hc _ (bd_iff_commute.1 hb)
  --> hc : Commute R (diagonal fun i => ↑(lab i))
  have b1 := bd_iff_commute.2 hc
  --> b1 : same lab ⊙ R = R
  have b2 : same lab ⊙ R⁻¹ = R⁻¹ := bd_iff_commute.2 (by simpa using hc.invOf_left)
  have c0 (Y) : same lab ⊙ (R⁻¹ * Y * R⁻¹) = R⁻¹ * same lab ⊙ Y * R⁻¹ :=
    hadamard_conj (fun a b => if a = b then 1 else 0) b2 b2 Y
  have c1 {Q} (hQ : same lab ⊙ Q = Q) (Y) : smat 0 lab ⊙ (Q * Y * Q) = Q * smat 0 lab ⊙ Y * Q :=
    hadamard_conj (sbond 0) hQ hQ Y
  have cyc (Y) : trace Y = trace (R⁻¹ * Y * R) := (trace_conj' hR.isUnit Y).symm
  refine log_le_value (lab := lab) (A := R⁻¹ * B * R⁻¹) ?hA (collatz_wielandt' ?hA hX one_pos ?_) hμ
    (x := flat (R * Z * R)) (flat_ne_zero.2 fun h0 => ?_) ?_
  --> ⊢ (R⁻¹ * B * R⁻¹)ᵀ = R⁻¹ * B * R⁻¹
  · simp only [transpose_mul, hi, hB, Matrix.mul_assoc]
  --> ⊢ (1 • (R * R) - same lab ⊙ (R⁻¹ * B * R⁻¹ * same lab ⊙ (R * R) * (R⁻¹ * B * R⁻¹))).PosSemidef
  · convert h.conjTranspose_mul_mul_same R⁻¹ using 1
    --> ⊢ 1 • (R * R) - … = R⁻¹ᴴ * (R * R * (R * R) - same lab ⊙ (B * B)) * R⁻¹
    rw [hR.inv.1, Matrix.mul_sub, Matrix.sub_mul, ← c0, hb]
    --> ⊢ 1 • (R * R) - same lab ⊙ (R⁻¹ * B * R⁻¹ * (R * R) * (R⁻¹ * B * R⁻¹)) = R⁻¹ * (R * R * (R * R)) * R⁻¹ - same lab ⊙ (R⁻¹ * (B * B) * R⁻¹)
    simp [Matrix.mul_assoc]
  --> h0 : R * Z * R = 0  ⊢ False
  · rw [hR.isUnit.mul_left_eq_zero, hR.isUnit.mul_right_eq_zero] at h0
    --> h0 : Z = 0
    simp [h0] at h1
  --> ⊢ μ * flat (R * Z * R) ⬝ᵥ flat (R * Z * R) ≤ flat (R * Z * R) ⬝ᵥ E1 0 lab (R⁻¹ * B * R⁻¹) *ᵥ flat (R * Z * R)
  · rw [chan_quad, flat_dot, c1 b1, c1 b2, cyc, cyc (_ᵀ * (_ * _ᵀ))]
    --> ⊢ μ * (R⁻¹ * ((R * Z * R)ᵀ * (R * Z * R)) * R).trace ≤ (R⁻¹ * ((R * smat 0 lab ⊙ Z * R)ᵀ * (R⁻¹ * smat 0 lab ⊙ B * R⁻¹ * (R * smat 0 lab ⊙ Z * R) * (R⁻¹ * smat 0 lab ⊙ B * R⁻¹)ᵀ)) * R).trace
    simpa [Matrix.mul_assoc, hs, hi, hadamard_symm (smat_symm 0 lab) hB] using h1.le

theorem lyapunov_pos (hX : Xᵀ = X) (hE : E.PosDef) (h : (E * X + X * E).PosDef) : X.PosDef := by
  refine (herm_iff.2 hX).posDef_iff_eigenvalues_pos.2 fun k => ?_
  --> k : ι  ⊢ 0 < ⋯.eigenvalues k
  let b := eigen hX
  have h1 := h.dotProduct_mulVec_pos (b.ne_zero k)
  --> h1 : 0 < star (b.vec k) ⬝ᵥ (E * X + X * E) *ᵥ b.vec k
  have h2 := hE.dotProduct_mulVec_pos (b.ne_zero k)
  --> h2 : 0 < star (b.vec k) ⬝ᵥ E *ᵥ b.vec k
  simp only [star_trivial, add_mulVec, dotProduct_add, ← mulVec_mulVec, b.coeff, b.eig, mulVec_smul,
    dotProduct_smul, smul_eq_mul] at h1 h2
  --> h1 : 0 < b.val k * b.vec k ⬝ᵥ E *ᵥ b.vec k + b.val k * b.vec k ⬝ᵥ E *ᵥ b.vec k
  --> h2 : 0 < b.vec k ⬝ᵥ E *ᵥ b.vec k
  exact pos_of_mul_pos_left (a := b.val k) (by linarith) h2.le

theorem trace_mul_nonneg (hD : D.PosDef) (hP : P.PosSemidef) : 0 ≤ (D * P).trace := by
  let b := eigen (herm_iff.1 hD.1)
  rw [b.trace_eq]
  --> ⊢ 0 ≤ ∑ k, b.vec k ⬝ᵥ (D * P) *ᵥ b.vec k
  refine sum_nonneg fun k _ => ?_
  --> k : ι;  x✝ : k ∈ univ  ⊢ 0 ≤ b.vec k ⬝ᵥ (D * P) *ᵥ b.vec k
  rw [← mulVec_mulVec, b.coeff, ← b.quad_vec]
  --> ⊢ 0 ≤ b.vec k ⬝ᵥ D *ᵥ b.vec k * b.vec k ⬝ᵥ P *ᵥ b.vec k
  exact mul_nonneg ((psd_iff.1 hD.posSemidef).2 _) ((psd_iff.1 hP).2 _)

theorem tensor_le (hE : Eᵀ = E) (hX : Xᵀ = X) (hD : D.PosDef) (h : (D * D - (E * E + X * X)).PosSemidef)
    (Z : Matrix ι ι ℝ) : flat Z ⬝ᵥ flat (E * Z * E + X * Z * X) ≤ flat Z ⬝ᵥ flat (D * Z * D) := by
  have hs := herm_iff.1 hD.1
  --> hs : Dᵀ = D
  have hk {D : Matrix ι ι ℝ} (hs : Dᵀ = D) (X) : kroneckerMap (· * ·) D D *ᵥ flat X = flat (D * X * D) := by
    have h1 (X : Matrix ι ι ℝ) : (of fun _ _ => 1) ⊙ X = X := by ext; simp
    --> h1 : ∀ (X : Matrix ι ι ℝ), (of fun x x_1 => 1) ⊙ X = X
    simpa [h1, hs, chan, kroneckerMap] using chan_mulVec (of fun _ _ => 1) D X
  have h2 (Z) : (kroneckerMap (· * ·) E E + kroneckerMap (· * ·) X X) *ᵥ flat Z = flat (E * Z * E + X * Z * X) := by
    rw [add_mulVec, hk hE, hk hX]; /-> ⊢ flat (E * Z * E) + flat (X * Z * X) = flat (E * Z * E + X * Z * X) -/ rfl
  have hW : (kroneckerMap (· * ·) D D).PosDef := by
    refine .of_dotProduct_mulVec_pos (herm_iff.2 (by rw [← kroneckerMap_transpose, hs])) fun x hx => ?_
    --> x : ι × ι → ℝ;  hx : x ≠ 0  ⊢ 0 < star x ⬝ᵥ kroneckerMap (fun x1 x2 => x1 * x2) D D *ᵥ x
    obtain ⟨X, rfl⟩ := flat_surjective x
    --> hX : X✝ᵀ = X✝;  h : (D * D - (E * E + X✝ * X✝)).PosSemidef
    --> h2 : ∀ (Z : Matrix ι ι ℝ), (… + kroneckerMap (fun x1 x2 => x1 * x2) X✝ X✝) *ᵥ flat Z = flat (E * Z * E + X✝ * Z * X✝)
    --> hx : flat X ≠ 0  ⊢ 0 < star (flat X) ⬝ᵥ kroneckerMap (fun x1 x2 => x1 * x2) D D *ᵥ flat X
    obtain ⟨R, hR, rfl, -⟩ := exists_sqrt hD
    --> R : Matrix ι ι ℝ;  hR : R.PosDef;  hD : (R * R).PosDef
    --> h : (R * R * (R * R) - (E * E + X✝ * X✝)).PosSemidef;  hs : (R * R)ᵀ = R * R
    --> ⊢ 0 < star (flat X) ⬝ᵥ kroneckerMap (fun x1 x2 => x1 * x2) (R * R) (R * R) *ᵥ flat X
    have h1 : flat (R * X * R) ≠ 0 := by
      rwa [flat_ne_zero, Ne, hR.isUnit.mul_left_eq_zero, hR.isUnit.mul_right_eq_zero, ← Ne, ← flat_ne_zero]
    refine ((dot_self_nonneg _).lt_of_ne' (mt dotProduct_self_eq_zero.1 h1)).trans_eq ?_
    --> ⊢ flat (R * X * R) ⬝ᵥ flat (R * X * R) = …
    simp only [star_trivial, hk hs, flat_dot, transpose_mul, herm_iff.1 hR.1, Matrix.mul_assoc, trace_mul_comm R]
  rw [← hk hs, ← h2]
  --> ⊢ flat Z ⬝ᵥ (kroneckerMap (fun x1 x2 => x1 * x2) E E + kroneckerMap (fun x1 x2 => x1 * x2) X X) *ᵥ flat Z ≤ flat Z ⬝ᵥ kroneckerMap (fun x1 x2 => x1 * x2) D D *ᵥ flat Z
  refine (le_of_abs_le (abs_quad_le_of_eigen ?_ hW (fun e x hx he => ?_) _)).trans_eq (one_mul _)
  --> ⊢ …ᵀ = kroneckerMap (fun x1 x2 => x1 * x2) E E + kroneckerMap (fun x1 x2 => x1 * x2) X X
  · simp only [transpose_add, ← kroneckerMap_transpose, hE, hX]
  --> e : ℝ;  x : ι × ι → ℝ;  hx : x ≠ 0
  --> he : (kroneckerMap (fun x1 x2 => x1 * x2) E E + kroneckerMap (fun x1 x2 => x1 * x2) X X) *ᵥ x = e • kroneckerMap (fun x1 x2 => x1 * x2) D D *ᵥ x
  --> ⊢ |e| ≤ 1
  obtain ⟨V, rfl⟩ := flat_surjective x
  --> V : Matrix ι ι ℝ;  hx : flat V ≠ 0;  he : … *ᵥ flat V = e • … *ᵥ flat V
  rw [hk hs, h2] at he
  --> he : flat (E * V * E + X * V * X) = e • flat (D * V * D)
  replace he := flat_injective (a₂ := e • (D * V * D)) he
  --> he : E * V * E + X * V * X = e • (D * V * D)
  refine abs_le_one_of_dom PosDef.one (flat_ne_zero.1 hx) fun t ht => ?_
  --> t : ℝ;  ht : Dom 1 (t • V)  ⊢ Dom 1 ((t * e) • V)
  have h1 : Dom (E * E + X * X) (t • e • (D * V * D)) := fun u v => by
    --> u v : ι → ℝ
    --> ⊢ 2 * u ⬝ᵥ (t • e • (D * V * D)) *ᵥ v ≤ u ⬝ᵥ (E * E + X * X) *ᵥ u + v ⬝ᵥ (E * E + X * X) *ᵥ v
    have h3 := add_le_add (ht.conj E u v) (ht.conj X u v)
    --> h3 : 2 * u ⬝ᵥ (E * t • V * Eᵀ) *ᵥ v + 2 * u ⬝ᵥ (X * t • V * Xᵀ) *ᵥ v ≤ u ⬝ᵥ (E * 1 * Eᵀ) *ᵥ u + v ⬝ᵥ (E * 1 * Eᵀ) *ᵥ v + (u ⬝ᵥ (X * 1 * Xᵀ) *ᵥ u + v ⬝ᵥ (X * 1 * Xᵀ) *ᵥ v)
    simp only [← he, hE, hX, Matrix.mul_one, Matrix.mul_smul, Matrix.smul_mul, smul_add, add_mulVec,
      dotProduct_add] at h3 ⊢
    --> h3 : 2 * u ⬝ᵥ (t • (E * V * E)) *ᵥ v + 2 * u ⬝ᵥ (t • (X * V * X)) *ᵥ v ≤ u ⬝ᵥ (E * E) *ᵥ u + v ⬝ᵥ (E * E) *ᵥ v + (u ⬝ᵥ (X * X) *ᵥ u + v ⬝ᵥ (X * X) *ᵥ v)
    --> ⊢ 2 * (u ⬝ᵥ (t • (E * V * E)) *ᵥ v + u ⬝ᵥ (t • (X * V * X)) *ᵥ v) ≤ u ⬝ᵥ (E * E) *ᵥ u + u ⬝ᵥ (X * X) *ᵥ u + (v ⬝ᵥ (E * E) *ᵥ v + v ⬝ᵥ (X * X) *ᵥ v)
    linarith
  have := hD.isUnit.invertible
  --> this : Invertible D
  simpa [herm_iff.1 hD.inv.1, Matrix.mul_assoc, smul_smul] using (h1.mono h).conj D⁻¹

/-- `tr (Z √P Z √P)` is below its tangent at `P = E * E`. -/
theorem tangent (hE : E.PosDef) (hD : D.PosDef) (hX : Xᵀ = X) (hZ : Zᵀ = Z) (h : E * D + D * E = X * X) :
    (Zᵀ * (X * Z * X)).trace ≤ 2 * (D * (Z * E * Z)).trace := by
  refine le_of_forall_pos_le_add fun ε hε => ?_
  --> ε : ℝ;  hε : 0 < ε  ⊢ (Zᵀ * (X * Z * X)).trace ≤ 2 * (D * (Z * E * Z)).trace + ε
  obtain ⟨t, ht, h0⟩ := exists_pos_mul_lt hε (Z * (D * (Z * D))).trace
  --> t : ℝ;  ht : 0 < t;  h0 : (Z * (D * (Z * D))).trace * t < ε
  have e (Y : Matrix ι ι ℝ) : √t • Y * √t • X = t • (Y * X) := by
    rw [Matrix.mul_smul, Matrix.smul_mul, smul_smul, Real.mul_self_sqrt ht.le]
  have h1 := tensor_le (X := √t • X) (herm_iff.1 hE.1) (by rw [transpose_smul, hX]) (hE.add (hD.smul ht)) (by
    --> ⊢ ((E + t • D) * (E + t • D) - (E * E + √t • X * √t • X)).PosSemidef
    convert posSemidef_conjTranspose_mul_self (t • D) using 1
    --> ⊢ (E + t • D) * (E + t • D) - (E * E + √t • X * √t • X) = (t • D)ᴴ * t • D
    rw [(hD.smul ht).1, e, ← h]
    --> ⊢ (E + t • D) * (E + t • D) - (E * E + t • (E * D + D * E)) = t • D * t • D
    simp only [Matrix.mul_add, Matrix.add_mul, Matrix.mul_smul, Matrix.smul_mul, smul_add]
    --> ⊢ E * E + t • (D * E) + (t • (E * D) + t • t • (D * D)) - (E * E + (t • (E * D) + t • (D * E))) = t • t • (D * D)
    abel) Z
  --> h1 : flat Z ⬝ᵥ flat (E * Z * E + √t • X * Z * √t • X) ≤ flat Z ⬝ᵥ flat ((E + t • D) * Z * (E + t • D))
  have c1 := trace_mul_comm D (Z * E * Z)
  --> c1 : (D * (Z * E * Z)).trace = (Z * E * Z * D).trace
  have c2 := trace_mul_comm (D * Z * E) Z
  --> c2 : (D * Z * E * Z).trace = (Z * (D * Z * E)).trace
  rw [Matrix.smul_mul, e] at h1
  --> h1 : flat Z ⬝ᵥ flat (E * Z * E + t • (X * Z * X)) ≤ flat Z ⬝ᵥ flat ((E + t • D) * Z * (E + t • D))
  simp only [flat_dot, hZ, Matrix.mul_add, Matrix.add_mul, Matrix.mul_smul, Matrix.smul_mul, trace_add,
    trace_smul, smul_eq_mul, Matrix.mul_assoc] at h1 c1 c2 ⊢
  --> h1 : (Z * (E * (Z * E))).trace + t * (Z * (X * (Z * X))).trace ≤ (Z * (E * (Z * E))).trace + t * (Z * (D * (Z * E))).trace + t * ((Z * (E * (Z * D))).trace + t * (Z * (D * (Z * D))).trace)
  --> c1 : (D * (Z * (E * Z))).trace = (Z * (E * (Z * D))).trace
  --> c2 : (D * (Z * (E * Z))).trace = (Z * (D * (Z * E))).trace
  --> ⊢ (Z * (X * (Z * X))).trace ≤ 2 * (D * (Z * (E * Z))).trace + ε
  rw [← c1, ← c2] at h1
  --> h1 : … ≤ (Z * (E * (Z * E))).trace + t * (D * (Z * (E * Z))).trace + t * ((D * (Z * (E * Z))).trace + t * (Z * (D * (Z * D))).trace)
  exact le_of_mul_le_mul_left (by linarith [mul_lt_mul_of_pos_left h0 ht]) ht

theorem log_le_of_psd {c : ι → ℝ} (hc : ∀ i, 0 < c i) (hZ : Zᵀ = Z) (hb : same lab ⊙ P = P)
    (hP : (P - same lab ⊙ (Z * (diagonal c * diagonal c) * Z)).PosSemidef) (hμ : 0 < μ)
    (h : μ * (2 * ∑ i, ∑ j, c i * P i j * c j / (c i * c i + c j * c j) * P i j) <
      flat (smat 0 lab ⊙ Z * diagonal c * smat 0 lab ⊙ Z) ⬝ᵥ
        flat (diagonal c * (smat 0 lab ⊙ Z * diagonal c * smat 0 lab ⊙ Z) * diagonal c)) :
    Real.log μ ≤ value := by
  have conj {P Z : Matrix ι ι ℝ} (hP : P.PosSemidef) (hZ : Zᵀ = Z) : (Z * P * Z).PosSemidef := by
    simpa [hZ] using hP.conjTranspose_mul_mul_same Z
  have hd (d : ι → ℝ) : same lab ⊙ diagonal d = diagonal d :=
    bd_eq_iff.2 fun p q h => diagonal_apply_ne _ (ne_of_apply_ne _ h)
  have c0 (Y) : same lab ⊙ _ = _ * same lab ⊙ Y * _ := hadamard_conj (fun a b => if a = b then 1 else 0) (hd c) (hd c) Y
  --> c0 : ∀ (Y : Matrix ι ι ℝ), same lab ⊙ (diagonal c * Y * diagonal c) = diagonal c * same lab ⊙ Y * diagonal c
  have c1 : smat 0 lab ⊙ _ = _ * smat 0 lab ⊙ Z * _ := hadamard_conj (sbond 0) (hd c) (hd c) Z
  --> c1 : smat 0 lab ⊙ (diagonal c * Z * diagonal c) = diagonal c * smat 0 lab ⊙ Z * diagonal c
  have hE : (diagonal c * diagonal c).PosDef := diagonal_mul_diagonal c c ▸ .diagonal fun i => mul_pos (hc i) (hc i)
  have hP0 := hP.add (bd_psd lab (conj hE.posSemidef hZ))
  --> hP0 : (P - same lab ⊙ (Z * (diagonal c * diagonal c) * Z) + same lab ⊙ (Z * (diagonal c * diagonal c) * Z)).PosSemidef
  rw [sub_add_cancel] at hP0
  --> hP0 : P.PosSemidef
  obtain ⟨ε, hε, h0⟩ := exists_pos_mul_lt (sub_pos.2 h)
    (μ * (2 * ∑ i, ∑ j, (1 : Matrix ι ι ℝ) i j / (c i * c i + c j * c j) * P i j))
  --> ε : ℝ;  hε : 0 < ε
  --> h0 : μ * (2 * ∑ i, ∑ j, 1 i j / (c i * c i + c j * c j) * P i j) * ε < flat (smat 0 lab ⊙ Z * diagonal c * smat 0 lab ⊙ Z) ⬝ᵥ flat (diagonal c * (smat 0 lab ⊙ Z * diagonal c * smat 0 lab ⊙ Z) * diagonal c) - μ * (2 * ∑ i, ∑ j, c i * P i j * c j / (c i * c i + c j * c j) * P i j)
  have hQ := PosDef.posSemidef_add (conj hP0 (diagonal_transpose c)) (PosDef.one.smul hε)
  --> hQ : (diagonal c * P * diagonal c + ε • 1).PosDef
  have bQ : same lab ⊙ (diagonal c * P * diagonal c + ε • 1) = diagonal c * P * diagonal c + ε • 1 := by
    rw [hadamard_add, c0, hb, hadamard_smul, ← diagonal_one, hd]
  obtain ⟨X, hX, hXX, hcm⟩ := exists_sqrt hQ
  --> X : Matrix ι ι ℝ;  hX : X.PosDef;  hXX : X * X = diagonal c * P * diagonal c + ε • 1
  --> hcm : ∀ (P_1 : Matrix ι ι ℝ), Commute (diagonal c * P * diagonal c + ε • 1) P_1 → Commute X P_1
  rw [← hXX] at hQ bQ hcm
  --> bQ : same lab ⊙ (X * X) = X * X;  hQ : (X * X).PosDef
  --> hcm : ∀ (P : Matrix ι ι ℝ), Commute (X * X) P → Commute X P
  let D : Matrix ι ι ℝ := of fun i j => (X * X) i j / (c i * c i + c j * c j)
  have hs : Dᵀ = D := Matrix.ext fun i j => congrArg₂ (· / ·) (symm_apply (herm_iff.1 hQ.1) i j) (add_comm _ _)
  have hl : diagonal c * diagonal c * D + D * (diagonal c * diagonal c) = X * X := by
    ext i j
    --> i j : ι  ⊢ (diagonal c * diagonal c * D + D * (diagonal c * diagonal c)) i j = (X * X) i j
    rw [diagonal_mul_diagonal, Matrix.add_apply, diagonal_mul, mul_diagonal, mul_comm, ← mul_add]
    --> ⊢ D i j * (c i * c i + c j * c j) = (X * X) i j
    exact div_mul_cancel₀ _ (add_pos (mul_pos (hc i) (hc i)) (mul_pos (hc j) (hc j))).ne'
  have hD := lyapunov_pos hs hE (hl ▸ hQ)
  --> hD : D.PosDef
  have bD : same lab ⊙ D = D := bd_eq_iff.2 fun i j e => div_eq_zero_iff.2 (.inl (bd_eq_iff.1 bQ i j e))
  have h1 := trace_mul_nonneg hD hP
  --> h1 : 0 ≤ (D * (P - same lab ⊙ (Z * (diagonal c * diagonal c) * Z))).trace
  rw [Matrix.mul_sub, trace_sub, sub_nonneg, ← hs, ← flat_dot, ← flat_dot, flat_dot_hadamard, bD, flat_dot, hs] at h1
  --> h1 : (D * (Z * (diagonal c * diagonal c) * Z)).trace ≤ flat D ⬝ᵥ flat P
  refine log_le_of_trial (B := diagonal c * Z * diagonal c) ?_ hX (bd_iff_commute.2 (hcm _ (bd_iff_commute.1 bQ))) ?_ Z hμ ?_
  --> ⊢ (diagonal c * Z * diagonal c)ᵀ = diagonal c * Z * diagonal c
  · simp only [transpose_mul, diagonal_transpose, hZ, Matrix.mul_assoc]
  --> ⊢ (X * X - same lab ⊙ (diagonal c * Z * diagonal c * (diagonal c * Z * diagonal c))).PosSemidef
  · convert (conj hP (diagonal_transpose c)).add (PosDef.one.smul hε).posSemidef using 1
    --> ⊢ X * X - … = diagonal c * (P - same lab ⊙ (Z * (diagonal c * diagonal c) * Z)) * diagonal c + ε • 1
    rw [Matrix.mul_sub, Matrix.sub_mul, ← c0, hXX, add_sub_right_comm]
    --> ⊢ diagonal c * P * diagonal c - … + ε • 1 = diagonal c * P * diagonal c - same lab ⊙ (diagonal c * (Z * (diagonal c * diagonal c) * Z) * diagonal c) + ε • 1
    simp only [Matrix.mul_assoc]
  --> ⊢ μ * (Zᵀ * (X * Z * X)).trace < ((smat 0 lab ⊙ Z)ᵀ * (smat 0 lab ⊙ (diagonal c * Z * diagonal c) * smat 0 lab ⊙ Z * smat 0 lab ⊙ (diagonal c * Z * diagonal c))).trace
  · grw [tangent hE hD (herm_iff.1 hX.1) hZ hl, h1, c1, flat_dot_sum]
    --> ⊢ μ * (2 * ∑ i, ∑ j, D i j * P i j) < ((smat 0 lab ⊙ Z)ᵀ * (diagonal c * smat 0 lab ⊙ Z * diagonal c * smat 0 lab ⊙ Z * (diagonal c * smat 0 lab ⊙ Z * diagonal c))).trace
    simp only [D, of_apply, hXX, Matrix.add_apply, mul_diagonal, diagonal_mul, Matrix.smul_apply, smul_eq_mul,
      add_div, add_mul, sum_add_distrib, mul_div_assoc ε, mul_assoc ε, ← mul_sum]
    --> ⊢ μ * (2 * (∑ x, ∑ x_1, c x * P x x_1 * c x_1 / (c x * c x + c x_1 * c x_1) * P x x_1 + ε * ∑ i, ∑ i_1, 1 i i_1 / (c i * c i + c i_1 * c i_1) * P i i_1)) < …
    simp only [flat_dot, transpose_mul, diagonal_transpose, hadamard_symm (smat_symm 0 lab) hZ, Matrix.mul_assoc] at h0 ⊢
    --> h0 : … < (smat 0 lab ⊙ Z * (diagonal c * (smat 0 lab ⊙ Z * (diagonal c * (smat 0 lab ⊙ Z * (diagonal c * (smat 0 lab ⊙ Z * diagonal c))))))).trace - …
    --> ⊢ … < (smat 0 lab ⊙ Z * (diagonal c * (smat 0 lab ⊙ Z * (diagonal c * (smat 0 lab ⊙ Z * (diagonal c * (smat 0 lab ⊙ Z * diagonal c))))))).trace
    linarith

theorem inv_le_shares {x y s t : ℝ} (hx : 0 < x) (hy : 0 < y) (h : s + t = 1) (R : ℝ) :
    R ^ 2 / (x ^ 2 + y ^ 2) ≤ (s / x * R) ^ 2 + (t / y * R) ^ 2 :=
  calc _ ≤ (((s + t) * R) ^ 2 + ((s * y / x - t * x / y) * R) ^ 2) / (x ^ 2 + y ^ 2) := by
        grw [← sq_nonneg ((_ - _) * R), h, one_mul, add_zero]
    _ = _ := by field_simp; /-> ⊢ R ^ 2 * ((s + t) ^ 2 * y ^ 2 * x ^ 2 + (s * y ^ 2 - t * x ^ 2) ^ 2) = R ^ 2 * (x ^ 2 + y ^ 2) * (s ^ 2 * y ^ 2 + t ^ 2 * x ^ 2) -/ ring

theorem log_le_of_sums {S : ι → ι → ℝ} {c : ι → ℝ} (W : ℤ → ι → ℝ) (θ : ι → ι → ℝ) (hS : ∀ i j, S j i = S i j)
    (hc : ∀ i, 0 < c i) (hW : ∀ i k, S i k = 0 ∨ c k / sbond 0 (lab i) (lab k) ^ 2 ≤ W (lab i) k)
    (hθ : ∀ i j, θ i j + θ j i = 1) (hμ : 0 < μ)
    (h : μ * (4 * ∑ i, ∑ j, if lab i = lab j then (θ i j / c i * ∑ k, W (lab j) k * (S i k * S j k)) ^ 2 else 0) <
      ∑ i, ∑ j, (∑ k, S i k * S j k) ^ 2) : Real.log μ ≤ value := by
  obtain ⟨r, hr, rfl⟩ : ∃ r : ι → ℝ, (∀ i, 0 < r i) ∧ c = fun i => r i ^ 2 :=
    ⟨_, fun i => Real.sqrt_pos.2 (hc i), funext fun i => (Real.sq_sqrt (hc i).le).symm⟩
  have r0 (i) := (hr i).ne'
  --> r0 : ∀ (i : ι), r i ≠ 0
  have s0 (i j) := (sbond_pos 0 (lab i) (lab j)).ne'
  --> s0 : ∀ (i j : ι), sbond 0 (lab i) (lab j) ≠ 0
  let Z : Matrix ι ι ℝ := of fun i j => S i j / (r i * r j) / sbond 0 (lab i) (lab j)
  have hZ : Zᵀ = Z := by ext i j; simp only [Z, transpose_apply, of_apply]; /-> i j : ι  ⊢ S j i / (r j * r i) / sbond 0 (lab j) (lab i) = S i j / (r i * r j) / sbond 0 (lab i) (lab j) -/ rw [hS, mul_comm, sbond_comm]
  refine log_le_of_psd (P := same lab ⊙ of fun i j => (∑ k, W (lab j) k * (S i k * S j k)) / (r i * r j))
    hc hZ (bd_bd _ _) ?_ hμ (lt_of_le_of_lt (mul_le_mul_of_nonneg_left ?_ hμ.le) (h.trans_eq ?_))
  --> ⊢ ((same lab ⊙ of fun i j => (∑ k, W (lab j) k * (S i k * S j k)) / (r i * r j)) - same lab ⊙ (Z * ((diagonal fun i => r i ^ 2) * diagonal fun i => r i ^ 2) * Z)).PosSemidef
  · convert bd_psd lab (posSemidef_conjTranspose_mul_self
      (of fun k i => √(W (lab i) k - r k ^ 2 / sbond 0 (lab i) (lab k) ^ 2) * (S i k / r i))) using 1
    --> ⊢ … - … = same lab ⊙ ((of fun k i => √(W (lab i) k - r k ^ 2 / sbond 0 (lab i) (lab k) ^ 2) * (S i k / r i))ᴴ * of fun k i => √(W (lab i) k - r k ^ 2 / sbond 0 (lab i) (lab k) ^ 2) * (S i k / r i))
    ext i j
    --> i j : ι  ⊢ (… - …) i j = (same lab ⊙ …) i j
    simp only [Matrix.sub_apply, bd_apply, of_apply, diagonal_mul_diagonal]
    --> ⊢ ((if lab i = lab j then … else 0) - if lab i = lab j then ((Z * diagonal fun i => r i ^ 2 * r i ^ 2) * Z) i j else 0) = if lab i = lab j then … i j else 0
    split_ifs with e
    swap; /-> e : ¬lab i = lab j  ⊢ 0 - 0 = 0 -/ exact sub_self _
    --> e : lab i = lab j
    --> ⊢ (∑ k, W (lab j) k * (S i k * S j k)) / (r i * r j) - ((Z * diagonal fun i => r i ^ 2 * r i ^ 2) * Z) i j = ((of fun k i => √(W (lab i) k - r k ^ 2 / sbond 0 (lab i) (lab k) ^ 2) * (S i k / r i))ᴴ * of fun k i => √(W (lab i) k - r k ^ 2 / sbond 0 (lab i) (lab k) ^ 2) * (S i k / r i)) i j
    rw [mul_apply, mul_apply, sum_div, ← sum_sub_distrib]
    --> ⊢ ∑ x, (W (lab j) x * (S i x * S j x) / (r i * r j) - … i x * Z x j) = ∑ j_1, … i j_1 * of (fun k i => …) j_1 j
    refine sum_congr rfl fun k _ => ?_
    --> k : ι;  x✝ : k ∈ univ
    --> ⊢ W (lab j) k * (S i k * S j k) / (r i * r j) - … i k * Z k j = … i k * of … k j
    rw [mul_diagonal, symm_apply hZ j]
    --> ⊢ … - Z i k * (r k ^ 2 * r k ^ 2) * Z j k = …
    simp only [Z, conjTranspose_apply, of_apply, star_trivial, e]
    --> ⊢ … - S i k / (r i * r k) / sbond 0 (lab j) (lab k) * (r k ^ 2 * r k ^ 2) * (S j k / (r j * r k) / sbond 0 (lab j) (lab k)) = √(W (lab j) k - r k ^ 2 / sbond 0 (lab j) (lab k) ^ 2) * (S i k / r i) * (√(W (lab j) k - r k ^ 2 / sbond 0 (lab j) (lab k) ^ 2) * (S j k / r j))
    obtain h0 | h0 := hW j k
    --> h0 : S j k = 0
    · simp [h0]
    --> h0 : (fun i => r i ^ 2) k / sbond 0 (lab j) (lab k) ^ 2 ≤ W (lab j) k
    · rw [mul_mul_mul_comm √_, Real.mul_self_sqrt (sub_nonneg.2 h0)]
      --> ⊢ … = (W (lab j) k - (fun i => r i ^ 2) k / sbond 0 (lab j) (lab k) ^ 2) * (S i k / r i * (S j k / r j))
      field_simp [r0, s0]
  --> ⊢ 2 * ∑ i, ∑ j, r i ^ 2 * (same lab ⊙ of fun i j => (∑ k, W (lab j) k * (S i k * S j k)) / (r i * r j)) i j * r j ^ 2 / (r i ^ 2 * r i ^ 2 + r j ^ 2 * r j ^ 2) * (same lab ⊙ of fun i j => (∑ k, W (lab j) k * (S i k * S j k)) / (r i * r j)) i j ≤ 4 * ∑ i, ∑ j, if lab i = lab j then (θ i j / (fun i => r i ^ 2) i * ∑ k, W (lab j) k * (S i k * S j k)) ^ 2 else 0
  · have sym {f g : ι → ι → ℝ} (h : ∀ i j, f i j ≤ g i j + g j i) : 2 * ∑ i, ∑ j, f i j ≤ 4 * ∑ i, ∑ j, g i j := by
      grw [sum_le_sum fun i _ => sum_le_sum fun j _ => h i j]
      --> ⊢ 2 * ∑ i, ∑ i_1, (g i i_1 + g i_1 i) ≤ 4 * ∑ i, ∑ j, g i j
      simp only [sum_add_distrib]
      --> ⊢ 2 * (∑ x, ∑ x_1, g x x_1 + ∑ x, ∑ x_1, g x_1 x) ≤ 4 * ∑ x, ∑ x_1, g x x_1
      linarith [sum_comm (s := univ) (t := univ) (f := g)]
    refine sym fun i j => ?_
    --> i j : ι
    --> ⊢ … ≤ (if lab i = lab j then … else 0) + if lab j = lab i then (θ j i / (fun i => r i ^ 2) j * ∑ k, W (lab i) k * (S j k * S i k)) ^ 2 else 0
    by_cases e : lab i = lab j
    --> e : lab i = lab j
    · simp only [bd_apply, of_apply, e, if_true, mul_comm (S j _)]
      --> ⊢ r i ^ 2 * (… / (r i * r j)) * r j ^ 2 / … * (… / (r i * r j)) ≤ (θ i j / r i ^ 2 * ∑ k, W (lab j) k * (S i k * S j k)) ^ 2 + (θ j i / r j ^ 2 * ∑ x, W (lab j) x * (S i x * S j x)) ^ 2
      grw [← inv_le_shares (hc i) (hc j) (hθ i j)]
      --> ⊢ … ≤ (∑ k, W (lab j) k * (S i k * S j k)) ^ 2 / ((fun i => r i ^ 2) i ^ 2 + (fun i => r i ^ 2) j ^ 2)
      exact le_of_eq (by field_simp [r0])
    --> e : ¬lab i = lab j
    · simp only [bd_apply, e, Ne.symm e, if_false, mul_zero, add_zero, le_refl]
  --> ⊢ ∑ i, ∑ j, (∑ k, S i k * S j k) ^ 2 = flat ((smat 0 lab ⊙ Z * diagonal fun i => r i ^ 2) * smat 0 lab ⊙ Z) ⬝ᵥ flat ((diagonal fun i => r i ^ 2) * ((smat 0 lab ⊙ Z * diagonal fun i => r i ^ 2) * smat 0 lab ⊙ Z) * diagonal fun i => r i ^ 2)
  · rw [flat_dot_sum]
    --> ⊢ ∑ i, ∑ j, (∑ k, S i k * S j k) ^ 2 = ∑ i, ∑ j, … i j * … i j
    refine sum_congr rfl fun i _ => sum_congr rfl fun j _ => ?_
    --> i : ι;  x✝¹ : i ∈ univ;  j : ι;  x✝ : j ∈ univ  ⊢ (∑ k, S i k * S j k) ^ 2 = …
    have e : (smat 0 lab ⊙ Z * diagonal (r · ^ 2) * smat 0 lab ⊙ Z) i j = (∑ k, S i k * S j k) / (r i * r j) := by
      rw [mul_apply, sum_div]
      --> ⊢ ∑ j_1, … i j_1 * (smat 0 lab ⊙ Z) j_1 j = ∑ i_1, S i i_1 * S j i_1 / (r i * r j)
      refine sum_congr rfl fun k _ => ?_
      --> k : ι;  x✝ : k ∈ univ
      --> ⊢ (smat 0 lab ⊙ Z * diagonal fun x => r x ^ 2) i k * (smat 0 lab ⊙ Z) k j = S i k * S j k / (r i * r j)
      simp only [mul_diagonal, hadamard_apply, smat, Z, of_apply, hS j k]
      --> ⊢ sbond 0 (lab i) (lab k) * (S i k / (r i * r k) / sbond 0 (lab i) (lab k)) * r k ^ 2 * (sbond 0 (lab k) (lab j) * (S j k / (r k * r j) / sbond 0 (lab k) (lab j))) = S i k * S j k / (r i * r j)
      field_simp [r0, s0]
    rw [mul_diagonal, diagonal_mul, e]
    --> ⊢ (∑ k, S i k * S j k) ^ 2 = (∑ k, S i k * S j k) / (r i * r j) * (r i ^ 2 * ((∑ k, S i k * S j k) / (r i * r j)) * r j ^ 2)
    field_simp [r0]

end

end DG.Lower

end

section -- Lower.Prog




/-! The claimed sums are the true ones, and they give the bound. -/

namespace DG.Lower

open Finset Numerics Polynomial

attribute [local irreducible] T lab base stride fresh floor share residue divisors poly

def Good : Prop := ∀ I < T, ∀ K < T, share I K + share K I = 4096 ∧ base I K = base K I ∧ (base I K = 0 ∨ apart I K < 8) ∧
  (stride I K + stride K I = 65 ∨ ∀ r < 64, ∀ s < 64, entry I r K s = entry K s I r)

structure Small (k : ℕ) (x : ℤ) : Prop where
  le : x.natAbs ≤ 2 ^ k

theorem Small.mul {a b x y} (hx : Small a x) (hy : Small b y) : Small (a + b) (x * y) :=
  ⟨by rw [Int.natAbs_mul, pow_add]; /-> ⊢ x.natAbs * y.natAbs ≤ 2 ^ a * 2 ^ b -/ exact Nat.mul_le_mul hx.le hy.le⟩

theorem Small.sum {b n} {f : ℕ → ℤ} (a) (hn : n ≤ 2 ^ a) (h : ∀ i < n, Small b (f i)) : Small (a + b) (∑ i ∈ range n, f i) :=
  ⟨by grw [Int.natAbs_sum_le, sum_le_card_nsmul _ _ _ fun i hi => (h i (mem_range.1 hi)).le, card_range, smul_eq_mul, hn, pow_add]⟩

theorem Small.sub_lt {a b x y} (hx : Small a x) (hy : Small b y) {n k} (h : max a b + 1 < n * k) : (x - y).natAbs < (2 ^ n) ^ k := by
  have := Nat.pow_lt_pow_right one_lt_two h
  --> this : 2 ^ (max a b + 1) < 2 ^ (n * k)
  have := hx.le.trans (Nat.pow_le_pow_right two_pos (le_max_left a b))
  --> this : x.natAbs ≤ 2 ^ max a b
  have := hy.le.trans (Nat.pow_le_pow_right two_pos (le_max_right a b))
  --> this : y.natAbs ≤ 2 ^ max a b
  rw [← pow_mul]; /-> ⊢ (x - y).natAbs < 2 ^ (n * k) -/ omega

theorem small_total (hT : T ≤ 1024) (h : Good) (m : ℕ) : Small 692 (total m) := by
  have h0 (n) : wide n 0 ≤ 2 ^ 96 := by simp only [wide, hi, lo, Nat.mod_zero]; /-> ⊢ 4294967296 * (floor (target n / 4294967296) % 9223372036854775808) + (4294967296 - floor (4294967296 * ↑(floor (target n / 4294967296) % 9223372036854775808 + 1) - target n)) % 9223372036854775808 ≤ 2 ^ 96 -/ omega
  have h1 (I r K s) : Small 39 (mat I r K s) := by
    rw [mat]; split_ifs
    --> h✝ : base I K = 0  ⊢ Small 39 0
    exacts [⟨Nat.zero_le _⟩, .mul (a := 6) (b := 33) ⟨by rw [gain]; split_ifs <;> omega⟩ ⟨by rw [entry, tiles]; /-> h✝ : ¬base I K = 0  ⊢ (↑(fresh (base I K + (65 - stride I K) * s + stride I K * r) % 17179869184) - 8589934592).natAbs ≤ 2 ^ 33 -/ omega⟩]
  have h2 (i) : Small 96 (left m i 0) := ⟨by have := h0 (8 + i); rw [left]; /-> i : ℕ;  this : wide (8 + i) 0 ≤ 2 ^ 96  ⊢ (↑(if m = 0 then 1 else wide (8 + i) 0)).natAbs ≤ 2 ^ 96 -/ split_ifs <;> omega⟩
  have h3 (J K s) : Small 128 (right m J K s 0) := ⟨by
    --> J K s : ℕ  ⊢ (↑(right m J K s 0)).natAbs ≤ 2 ^ 128
    have := Nat.mul_le_mul (h0 J) (show cc (64 * K + s) ≤ 2 ^ 32 by rw [cc]; /-> ⊢ floor (33554432 * n_c (group 0 ((64 * K + s) / 64) + min ((64 * K + s) % 64) (group 1 ((64 * K + s) / 64) - 1)) + 0.5) % 4294967296 ≤ 2 ^ 32 -/ omega)
    --> this : wide J 0 * cc (64 * K + s) ≤ 2 ^ 96 * 2 ^ 32
    rw [right, Nat.mod_zero]; /-> ⊢ (↑(if m = 0 then 1 else wide J 0 * cc (64 * K + s))).natAbs ≤ 2 ^ 128 -/ split_ifs <;> omega⟩
  have h4 (I J r t) : Small 318 (gram m I J r t) :=
    (h2 _).mul (.sum 10 hT fun _ _ => .sum 6 le_rfl fun _ _ => (h3 ..).mul ((h1 ..).mul (h1 ..)))
  refine .sum (b := 682) 10 hT fun I hI => .sum (b := 672) 10 hT fun J hJ => .mul (a := 24) (b := 648) ⟨?_⟩
    (.sum (b := 642) 6 le_rfl fun r _ => .sum (b := 636) 6 le_rfl fun t _ => ?_)
  --> I : ℕ;  hI : I < T;  J : ℕ;  hJ : J < T  ⊢ (↑(outer m I J)).natAbs ≤ 2 ^ 24
  · have := Nat.pow_le_pow_left (Nat.le.intro (h I hI J hJ).1) 2
    --> this : share I J ^ 2 ≤ 4096 ^ 2
    rw [Int.natAbs_natCast, outer]; /-> ⊢ (if m = 0 then min 2 (J + 1 - I) else if lab I = lab J then share I J ^ 2 else 0) ≤ 2 ^ 24 -/ split_ifs <;> omega
  --> I : ℕ;  hI : I < T;  J : ℕ;  hJ : J < T;  r : ℕ;  x✝¹ : r < 64;  t : ℕ;  x✝ : t < 64
  --> ⊢ Small 636 (gram m I J r t ^ 2)
  · rw [sq]; /-> ⊢ Small 636 (gram m I J r t * gram m I J r t) -/ exact (h4 ..).mul (h4 ..)

theorem number_spec (m l : ℕ) : number m 0 0 l < 2 ^ (8 * l) ∧ claim m l = number m 0 0 l ∧
    ∀ p, (number m 0 p l : ZMod p) = number m 0 0 l := by
  induction l with
  --> ⊢ number m 0 0 0 < 2 ^ (8 * 0) ∧ claim m 0 = ↑(number m 0 0 0) ∧ ∀ (p : ℕ), ↑(number m 0 p 0) = ↑(number m 0 0 0)
  | zero => unfold number claim; /-> ⊢ (if 0 = 0 then 0 else (256 * number m 0 0 (0 - 1) + digit m 0 0 % 256) % 0) < 2 ^ (8 * 0) ∧ (if 0 = 0 then 0 else 256 * claim m (0 - 1) + ↑(digit m 0 0 % 256)) = ↑(if 0 = 0 then 0 else (256 * number m 0 0 (0 - 1) + digit m 0 0 % 256) % 0) ∧ ∀ (p : ℕ), ↑(if 0 = 0 then 0 else (256 * number m 0 p (0 - 1) + digit m 0 0 % 256) % p) = ↑(if 0 = 0 then 0 else (256 * number m 0 0 (0 - 1) + digit m 0 0 % 256) % 0) -/ simp
  --> ih : number m 0 0 l < 2 ^ (8 * l) ∧ claim m l = ↑(number m 0 0 l) ∧ ∀ (p : ℕ), ↑(number m 0 p l) = ↑(number m 0 0 l)
  --> ⊢ number m 0 0 (l + 1) < 2 ^ (8 * (l + 1)) ∧ claim m (l + 1) = ↑(number m 0 0 (l + 1)) ∧ ∀ (p : ℕ), ↑(number m 0 p (l + 1)) = ↑(number m 0 0 (l + 1))
  | succ l ih => unfold number claim; simp [ih.2.1, ih.2.2, mul_add, pow_add]; /-> ⊢ 256 * number m 0 0 l + digit m (l + 1) 0 % 256 < 2 ^ (8 * l) * 256 -/ omega

theorem prime_of_divisors {p : ℕ} (h1 : 16777216 ≤ p) (h2 : p < 36000000) (h : divisors p = 0) : p.Prime := by
  refine Nat.prime_def_le_sqrt.2 ⟨by omega, fun k hk hp e => ?_⟩
  --> k : ℕ;  hk : 2 ≤ k;  hp : k ≤ p.sqrt;  e : k ∣ p  ⊢ False
  have := Nat.mul_self_lt_mul_self_iff.1 ((Nat.le_sqrt.1 hp).trans_lt (show p < 6000 * 6000 by omega))
  --> this : k < 6000
  rw [divisors, sum_eq_zero_iff] at h
  --> h : ∀ i ∈ range 6000, (if p % (i + 2) = 0 then 1 else 0) = 0
  simpa [hk, Nat.mod_eq_zero_of_dvd e] using h (k - 2) (mem_range.2 (by omega))

theorem card_agree_le {m p : ℕ} (hm : m < 2) (h1 : 16777216 ≤ p) (h2 : p < 36000000)
    (h : p.Prime → ¬p ∣ (total m - number m 0 0 55).natAbs) {N : ℕ} (hN : N ≤ p) : #{x ∈ range N | agree p x = 1} ≤ 8190 := by
  simp only [agree, ite_eq_left_iff, zero_ne_one, imp_false, not_not]
  --> ⊢ #({x ∈ range N | divisors p = 0 ∧ ∀ m < 2, residue m p x = (∑ d ∈ range 8191, signed m (d - 4095 + (4095 - d)) p * raised x d p % p) % p}) ≤ 8190
  by_cases hp : divisors p = 0
  swap; /-> hp : ¬divisors p = 0 -/ simp only [hp, false_and, filter_false, card_empty, zero_le]
  --> hp : divisors p = 0
  replace hp := prime_of_divisors h1 h2 hp
  --> hp : Nat.Prime p
  have := Fact.mk hp
  --> this : Fact (Nat.Prime p)
  obtain ⟨n, hn⟩ : ∃ n, 8191 = n := ⟨_, rfl⟩
  simp only [hn]
  --> ⊢ #({x ∈ range N | divisors p = 0 ∧ ∀ m < 2, residue m p x = (∑ x_1 ∈ range n, signed m (x_1 - 4095 + (4095 - x_1)) p * raised x x_1 p % p) % p}) ≤ 8190
  refine (card_roots_le hN (f := (poly m).map (Int.castRingHom _) -
    ∑ d ∈ range n, monomial d (signed m ((d - 4095) + (4095 - d)) p : ZMod p)) (fun e => h hp ?_) fun x hx => ?_).trans ?_
  --> e : Polynomial.map (Int.castRingHom (ZMod p)) (poly m) - ∑ d ∈ range n, (monomial d) ↑(signed m (d - 4095 + (4095 - d)) p) = 0
  --> ⊢ p ∣ (total m - ↑(number m 0 0 55)).natAbs
  · rw [← Int.natCast_dvd, ← ZMod.intCast_zmod_eq_zero_iff_dvd, Int.cast_sub, Int.cast_natCast, ← (number_spec ..).2.2]
    --> ⊢ ↑(total m) - ↑(number m 0 p 55) = 0
    simp only [Polynomial.ext_iff, coeff_sub, coeff_map, finsetSum_coeff, coeff_monomial, sum_ite_eq', coeff_zero] at e
    --> e : ∀ (n_1 : ℕ), ((Int.castRingHom (ZMod p)) ((poly m).coeff n_1) - if n_1 ∈ range n then ↑(signed m (n_1 - 4095 + (4095 - n_1)) p) else 0) = 0
    specialize e 4095
    --> e : ((Int.castRingHom (ZMod p)) ((poly m).coeff 4095) - if 4095 ∈ range n then ↑(signed m (4095 - 4095 + (4095 - 4095)) p) else 0) = 0
    rwa [coeff_poly, if_pos (mem_range.2 (by omega)), Nat.sub_self, Nat.add_zero, signed, if_pos (.inl rfl), mul_one,
      ZMod.natCast_mod, eq_intCast] at e
  --> x : ℕ
  --> hx : divisors p = 0 ∧ ∀ m < 2, residue m p x = (∑ x_1 ∈ range n, signed m (x_1 - 4095 + (4095 - x_1)) p * raised x x_1 p % p) % p
  --> ⊢ eval (↑x) (Polynomial.map (Int.castRingHom (ZMod p)) (poly m) - ∑ d ∈ range n, (monomial d) ↑(signed m (d - 4095 + (4095 - d)) p)) = 0
  · rw [eval_sub, eval_map, ← cast_residue hp.pos, hx.2 m hm]
    --> ⊢ ↑((∑ x_1 ∈ range n, signed m (x_1 - 4095 + (4095 - x_1)) p * raised x x_1 p % p) % p) - eval (↑x) (∑ d ∈ range n, …) = 0
    simp [eval_finsetSum, cast_raised]
  --> ⊢ (Polynomial.map (Int.castRingHom (ZMod p)) (poly m) - ∑ d ∈ range n, (monomial d) ↑(signed m (d - 4095 + (4095 - d)) p)).natDegree ≤ 8190
  · refine (natDegree_sub_le _ _).trans (max_le (natDegree_map_le.trans (natDegree_poly m))
      (natDegree_sum_le_of_forall_le _ _ fun d hd => (natDegree_monomial_le _).trans ?_))
    --> d : ℕ;  hd : d ∈ range n  ⊢ d ≤ 8190
    rw [mem_range] at hd; /-> hd : d < n -/ omega

theorem claim_eq (hT : T ≤ 1024) (h : Good) (hP : (1 : ℝ) / 10 ^ 9 < Chance.law.real {d | Passes d}) {m : ℕ} (hm : m < 2) :
    claim m 55 = total m := by
  suffices total m - number m 0 0 55 = 0 by rw [sub_eq_zero.1 this, (number_spec ..).2.1, Int.cast_natCast]
  by_contra h0
  --> h0 : ¬total m - ↑(number m 0 0 55) = 0  ⊢ False
  obtain ⟨N, hN⟩ : ∃ N, 16777216 = N := ⟨_, rfl⟩
  have h1 := card_factors_le (N := N) (k := 29) (by omega) (Int.natAbs_pos.2 h0) (by
    --> ⊢ (total m - ↑(number m 0 0 55)).natAbs < N ^ (29 + 1)
    rw [show N = 2 ^ 24 by omega]
    --> ⊢ (total m - ↑(number m 0 0 55)).natAbs < (2 ^ 24) ^ (29 + 1)
    exact (small_total hT h m).sub_lt (y := (number m 0 0 55 : ℕ)) ⟨(number_spec m 55).1.le⟩ (by omega))
  --> h1 : #({p ∈ (total m - ↑(number m 0 0 55)).natAbs.primeFactors | N ≤ p}) ≤ 29
  have h2 := card_passes_le (N := N) (D := 8190) {p ∈ (total m - number m 0 0 55).natAbs.primeFactors | N ≤ p} (agree · · = 1)
    (fun a => Nat.mod_lt (wait (220 + (T - T)) (N + a)) (show 0 < 220 by omega))
    fun p hp hl hu => card_agree_le hm (by omega) (by omega)
      (fun a b => hp (mem_filter.2 ⟨Nat.mem_primeFactors.2 ⟨a, b, by omega⟩, hl⟩)) hl
  --> h2 : #({n ∈ range (N * N) | agree (N + n / N + wait (220 + (T - T)) (N + n / N) % 220) (n % N) = 1}) ≤ N * 8190 + #({p ∈ (total m - ↑(number m 0 0 55)).natAbs.primeFactors | N ≤ p}) * 220 * N
  have h3 := law_passes_le (n := N * N) (by rw [← hN]; omega) (trial · = 1) 3
  --> h3 : Chance.law.real {d | ∀ i < 3, trial (Chance.randint (Chance.part d i) 0 (N * N)) = 1} ≤ (↑(#({x ∈ range (N * N) | trial x = 1})) / ↑(N * N)) ^ 3
  simp only [Passes, and_true, show 281474976710656 = N * N by rw [← hN]] at hP
  --> hP : 1 / 10 ^ 9 < Chance.law.real {d | ∀ i < 3, trial (Chance.randint (Chance.part d i) 0 (N * N)) = 1}
  grw [h3] at hP
  --> hP : 1 / 10 ^ 9 < (↑(#({x ∈ range (N * N) | trial x = 1})) / ↑(N * N)) ^ 3
  simp only [trial, hN] at hP
  --> hP : 1 / 10 ^ 9 < (↑(#({x ∈ range (N * N) | agree (N + x / N + wait (220 + (T - T)) (N + x / N) % 220) (x % N) = 1})) / ↑(N * N)) ^ 3
  grw [h2, h1, ← hN] at hP
  --> hP : 1 / 10 ^ 9 < (↑(16777216 * 8190 + 29 * 220 * 16777216) / ↑(16777216 * 16777216)) ^ 3
  norm_num at hP

theorem Good.symm (h : Good) (i k : Fin T × Fin 64) : mat k.1 k.2 i.1 i.2 = mat i.1 i.2 k.1 k.2 := by
  have a : apart k.1 i.1 = apart i.1 k.1 := by rw [apart, apart, Nat.add_comm]
  obtain ⟨-, h1, -, h2 | h2⟩ := h _ i.1.2 _ k.1.2
  --> h1 : base ↑i.1 ↑k.1 = base ↑k.1 ↑i.1;  h2 : stride ↑i.1 ↑k.1 + stride ↑k.1 ↑i.1 = 65
  · rw [mat, mat, a, entry, entry, h1, ← h2, Nat.add_sub_cancel, Nat.add_sub_cancel_left, add_right_comm]
  --> h1 : base ↑i.1 ↑k.1 = base ↑k.1 ↑i.1
  --> h2 : ∀ r < 64, ∀ s < 64, entry (↑i.1) r (↑k.1) s = entry (↑k.1) s (↑i.1) r
  · rw [mat, mat, a, h1, h2 _ i.2.2 _ k.2.2]

theorem lower_of_facts {f : ℝ} (hT : T ≤ 1024) (hc : ∀ i < 64 * T, 0 < cc i)
    (hw : ∀ n < 8 + 64 * T, target n ≤ 4294967296 * hi n + lo n) (h : Good)
    (hf : Real.exp f * claim 1 55 < 7588550360256754183279148073529370729071901715047420004889892225542594864082845696 * claim 0 55)
    (hP : (1 : ℝ) / 10 ^ 9 < Chance.law.real {d | Passes d}) : _root_.Lower f := by
  replace hw (n) (hn : n < 8 + 64 * T) : target n ≤ wide n 0 := by simpa [wide] using hw n hn
  rw [_root_.Lower, ← Real.log_exp f]
  --> ⊢ Real.log (Real.exp f) ≤ value
  rw [claim_eq hT h hP two_pos, claim_eq hT h hP one_lt_two, ← div_lt_iff₀' (by norm_num), mul_div_assoc] at hf
  --> hf : Real.exp f * (↑(total 1) / …) < ↑(total 0)
  have ap (I K) : ((lab I : ℤ) - lab K).natAbs = apart I K := by rw [apart]; /-> ⊢ (↑(lab I) - ↑(lab K)).natAbs = lab I - lab K + (lab K - lab I) -/ omega
  refine log_le_of_sums (lab := fun i : Fin T × Fin 64 => lab i.1) (S := fun i k => mat i.1 i.2 k.1 k.2)
    (c := fun i => cc (64 * i.1 + i.2)) (fun a k => wide (a - lab k.1).natAbs 0 * cc (64 * k.1 + k.2) / 2 ^ 50)
    (fun i j => share i.1 j.1 / 4096) (fun i k => by rw [h.symm]) (fun i => Nat.cast_pos.2 (hc _ (by omega)))
    (fun i k => ?_) (fun i j => ?_) (Real.exp_pos f)
    (lt_of_le_of_lt (mul_le_mul_of_nonneg_left ?_ (Real.exp_nonneg f)) (hf.trans_eq ?_))
  --> i k : Fin T × Fin 64
  --> ⊢ ↑(mat ↑i.1 ↑i.2 ↑k.1 ↑k.2) = 0 ∨ ↑(cc (64 * ↑k.1 + ↑k.2)) / sbond 0 ↑(lab ↑i.1) ↑(lab ↑k.1) ^ 2 ≤ ↑(wide (↑(lab ↑i.1) - ↑(lab ↑k.1)).natAbs 0) * ↑(cc (64 * ↑k.1 + ↑k.2)) / 2 ^ 50
  · refine (h _ i.1.2 _ k.1.2).2.2.1.imp (fun e => by rw [mat, if_pos e, Int.cast_zero]) fun e => ?_
    --> e : apart ↑i.1 ↑k.1 < 8
    --> ⊢ ↑(cc (64 * ↑k.1 + ↑k.2)) / sbond 0 ↑(lab ↑i.1) ↑(lab ↑k.1) ^ 2 ≤ ↑(wide (↑(lab ↑i.1) - ↑(lab ↑k.1)).natAbs 0) * ↑(cc (64 * ↑k.1 + ↑k.2)) / 2 ^ 50
    grw [ap, ← hw _ (by omega), target, if_pos e, ← ap, ← Int.cast_natCast (_ * _), Int.natAbs_mul_self, sbond, beta,
      ← Real.exp_nat_mul, div_eq_mul_inv, ← Real.exp_neg]
    --> ⊢ ↑(cc (64 * ↑k.1 + ↑k.2)) * Real.exp (-(↑2 * (-(11 / 20 / 2) * ((↑↑(lab ↑i.1) - ↑↑(lab ↑k.1)) ^ 2 + 0 * (↑↑(lab ↑i.1) ^ 2 + ↑↑(lab ↑k.1) ^ 2) / 4)))) ≤ 1125899906842624 * Real.exp (0.55 * ↑((↑(lab ↑i.1) - ↑(lab ↑k.1)) * (↑(lab ↑i.1) - ↑(lab ↑k.1)))) * ↑(cc (64 * ↑k.1 + ↑k.2)) / 2 ^ 50
    exact le_of_eq (by push_cast; /-> ⊢ ↑(cc (64 * ↑k.1 + ↑k.2)) * Real.exp (-(2 * (-(11 / 20 / 2) * ((↑(lab ↑i.1) - ↑(lab ↑k.1)) ^ 2 + 0 * (↑(lab ↑i.1) ^ 2 + ↑(lab ↑k.1) ^ 2) / 4)))) = 1125899906842624 * Real.exp (0.55 * …) * ↑(cc (64 * ↑k.1 + ↑k.2)) / 2 ^ 50 -/ ring_nf)
  --> i j : Fin T × Fin 64  ⊢ ↑(share ↑i.1 ↑j.1) / 4096 + ↑(share ↑j.1 ↑i.1) / 4096 = 1
  · rw [← add_div, ← Nat.cast_add, (h _ i.1.2 _ j.1.2).1]; /-> ⊢ ↑4096 / 4096 = 1 -/ norm_num
  · simp only [total, gram, outer, left, right, one_ne_zero, if_false, Nat.mod_zero, sum_range, Fintype.sum_prod_type, ap]
    push_cast
    simp only [mul_sum _ _ (4 : ℝ), mul_sum _ _ (ite ..), sum_div]
    refine sum_le_sum fun I _ => sum_comm.trans_le (sum_le_sum fun J _ => sum_le_sum fun r _ => sum_le_sum fun t _ => ?_)
    --> I : Fin T;  x✝³ : I ∈ univ;  J : Fin T;  x✝² : J ∈ univ;  r : Fin 64;  x✝¹ : r ∈ univ;  t : Fin 64
    --> x✝ : t ∈ univ  ⊢ (long)
    simp only [Nat.cast_inj, div_mul_eq_mul_div _ (2 ^ 50 : ℝ), ← sum_div, mul_pow]
    split_ifs
    --> h✝ : lab ↑I = lab ↑J  ⊢ (long)
    · grw [← hw (8 + _) (by omega), target, if_neg (by omega), Nat.add_sub_cancel_left]
      · exact le_of_eq (by ring)
      --> ⊢ 0 ≤ target (8 + (64 * ↑I + ↑r))
      · rw [target]; /-> ⊢ 0 ≤ if 8 + (64 * ↑I + ↑r) < 8 then 1125899906842624 * Real.exp (0.55 * ↑((8 + (64 * ↑I + ↑r)) * (8 + (64 * ↑I + ↑r)))) else 37778931862957161709568 / ↑(cc (8 + (64 * ↑I + ↑r) - 8)) -/ positivity
    · simp only [mul_zero, zero_mul, zero_div, le_refl]
  --> ⊢ ↑(total 0) = ∑ i, ∑ j, (∑ k, ↑(mat ↑i.1 ↑i.2 ↑k.1 ↑k.2) * ↑(mat ↑j.1 ↑j.2 ↑k.1 ↑k.2)) ^ 2
  · have sym (g : Fin T → Fin T → ℝ) (hg : ∀ I J, g J I = g I J) : ∑ I : Fin T, ∑ J : Fin T, outer 0 I J * g I J = ∑ I, ∑ J, g I J := by
      refine mul_left_cancel₀ two_ne_zero ?_
      --> ⊢ 2 * ∑ I, ∑ J, ↑(outer 0 ↑I ↑J) * g I J = 2 * ∑ I, ∑ J, g I J
      rw [two_mul, congrArg (· + _) sum_comm]
      --> ⊢ ∑ y, ∑ x, ↑(outer 0 ↑x ↑y) * g x y + ∑ I, ∑ J, ↑(outer 0 ↑I ↑J) * g I J = 2 * ∑ I, ∑ J, g I J
      simp only [mul_sum, ← sum_add_distrib]
      --> ⊢ ∑ x, ∑ x_1, (↑(outer 0 ↑x_1 ↑x) * g x_1 x + ↑(outer 0 ↑x ↑x_1) * g x x_1) = ∑ x, ∑ i, 2 * g x i
      refine sum_congr rfl fun I _ => sum_congr rfl fun J _ => ?_
      --> I : Fin T;  x✝¹ : I ∈ univ;  J : Fin T;  x✝ : J ∈ univ
      --> ⊢ ↑(outer 0 ↑J ↑I) * g J I + ↑(outer 0 ↑I ↑J) * g I J = 2 * g I J
      rw [hg, ← add_mul, ← Nat.cast_add, show outer 0 J I + outer 0 I J = 2 by simp only [outer, if_true]; omega, Nat.cast_two]
    simp only [total, gram, left, right, if_true, sum_range, Fintype.sum_prod_type]
    --> ⊢ ↑(∑ i, ∑ i_1, ↑(outer 0 ↑i ↑i_1) * ∑ i_2, ∑ i_3, (↑1 * ∑ i_4, ∑ i_5, ↑1 * (mat ↑i ↑i_2 ↑i_4 ↑i_5 * mat ↑i_1 ↑i_3 ↑i_4 ↑i_5)) ^ 2) = ∑ x, ∑ x_1, ∑ x_2, ∑ x_3, (∑ x_4, ∑ x_5, ↑(mat ↑x ↑x_1 ↑x_4 ↑x_5) * ↑(mat ↑x_2 ↑x_3 ↑x_4 ↑x_5)) ^ 2
    push_cast [one_mul]
    --> ⊢ ∑ x, ∑ x_1, ↑(outer 0 ↑x ↑x_1) * ∑ x_2, ∑ x_3, (∑ x_4, ∑ x_5, ↑(mat ↑x ↑x_2 ↑x_4 ↑x_5) * ↑(mat ↑x_1 ↑x_3 ↑x_4 ↑x_5)) ^ 2 = …
    refine (sym _ fun I J => sum_comm.trans ?_).trans (sum_congr rfl fun _ _ => sum_comm)
    --> I J : Fin T
    --> ⊢ ∑ y, ∑ x, (∑ x_1, ∑ x_2, ↑(mat ↑J ↑x ↑x_1 ↑x_2) * ↑(mat ↑I ↑y ↑x_1 ↑x_2)) ^ 2 = ∑ x, ∑ y, (∑ x_1, ∑ x_2, ↑(mat ↑I ↑x ↑x_1 ↑x_2) * ↑(mat ↑J ↑y ↑x_1 ↑x_2)) ^ 2
    simp only [mul_comm (mat J _ _ _ : ℝ)]

end DG.Lower

end

section -- Lower.Main


theorem main : Facts → Lower (0.288741277904283000) :=
  fun h => DG.Lower.lower_of_facts h.1.1 h.1.2.1 h.1.2.2 h.2.1 h.2.2.1 h.2.2.2.1

end
```

## Numerical facts for the upper bound

The proof assumes some finite numerical facts, as the proposition `Facts`, with their definitions in the namespace `Numerics`. They were checked in ball arithmetic by a generated program, which isn't shown.

Some assertions are random. `Passes d` says that those hold for a draw `d` of independent uniform numbers, whose law is `Chance.law`. Of them, `Facts` says only that they hold with probability above 10⁻⁹.

## Proof for the upper bound

What is the same as in the lower bound's proof, or nearly so, is left out.

```lean
-- Left out here: 194 repetitive declarations (i0, i1, i2, …, i193).
namespace DG.Slim
section
open Lean Elab Command

/-- States `n.light`, with the same type as `n`. -/
elab "reprove " n:ident " := " p:term : command => do
  let us := (← getConstInfo n.getId).levelParams.toArray.map mkIdent
  let m := mkIdent (`_root_ ++ n.getId ++ `light)
  elabCommand (← if us.isEmpty then `(theorem $m : type_of% @$n := $p)
    else `(theorem $m.{$us,*} : type_of% @$n.{$[$us:ident],*} := $p))

partial def copy (env : Kernel.Environment) (n : Name) : StateRefT (Std.HashMap Name Name) CoreM Name := do
  if let some m := (← get)[n]? then return m
  modify (·.insert n n)
  let some i := env.find? n | return n
  let some v := i.value? true | return n
  let mut m := Name.num n 0
  if (env.find? (.str n "light")).any (·.type == i.type) then m ← copy env (.str n "light") else
    let mut s : NameMap Name := {}
    for d in (mkApp i.type v).getUsedConstants do
      let e ← copy env d
      if e != d then s := s.insert d e
    if s.isEmpty then return n
    let f := Expr.replace fun | .const d us => (s.find? d).map (.const · us) | _ => none
    let c := {i.toConstantVal with name := m, type := f i.type}
    addDecl <| if i.isTheorem then .thmDecl {c with value := f v}
      else .defnDecl {c with value := f v, hints := i.hints, safety := .safe}
  modify (·.insert n m)
  return m

/-- Adds `n.slim`: the proof of `n`, with each `x` replaced by `x.light` at any depth. -/
elab "#slim " n:ident : command => liftCoreM do
  let m ← (copy (← getEnv).toKernelEnv n.getId).run' {}
  addDecl (.thmDecl {← getConstVal n.getId with name := n.getId ++ `slim, value := mkConst m})

end

open MeasureTheory ProbabilityTheory Filter Real

reprove Complex.hasStrictDerivAt_exp := fun _ =>
  hasStrictDerivAt_of_hasDerivAt_of_continuousAt (.of_forall Complex.hasDerivAt_exp) Complex.continuous_exp.continuousAt

reprove Real.hasDerivAt_sqrt := by
  --> ⊢ ∀ {x : ℝ}, x ≠ 0 → HasDerivAt (fun x => √x) (1 / (2 * √x)) x
  intro x hx
  --> x : ℝ;  hx : x ≠ 0
  obtain h | h := hx.lt_or_gt
  --> h : x < 0
  · rw [sqrt_eq_zero_of_nonpos h.le, mul_zero, div_zero]
    --> ⊢ HasDerivAt (fun x => √x) 0 x
    exact (hasDerivAt_const x 0).congr_of_eventuallyEq ((eventually_le_nhds h).mono fun _ => sqrt_eq_zero_of_nonpos)
  --> h : 0 < x
  · rw [one_div]
    --> ⊢ HasDerivAt (fun x => √x) (2 * √x)⁻¹ x
    exact .of_local_left_inverse (f := (· ^ 2)) continuous_sqrt.continuousAt (by simpa using hasDerivAt_pow 2 √x)
      (by positivity) ((eventually_ge_nhds h).mono fun _ => sq_sqrt)

theorem integrable_quad {b : ℝ} (hb : 0 < b) (k : ℝ) : Integrable fun x : ℝ => exp (k * |x| + -b * x ^ 2) := by
  refine (integrable_inv_one_add_sq.const_mul (exp ((k + 2) ^ 2 / (4 * b)))).mono' (by fun_prop) (.of_forall fun x => ?_)
  --> x : ℝ  ⊢ ‖rexp (k * |x| + -b * x ^ 2)‖ ≤ rexp ((k + 2) ^ 2 / (4 * b)) * (1 + x ^ 2)⁻¹
  have h : 1 + x ^ 2 ≤ (|x| + 1) * (|x| + 1) := by linarith [abs_nonneg x, sq_abs x]
  grw [norm_eq_abs, abs_exp, le_mul_inv_iff₀ (by positivity), h, add_one_le_exp, add_one_le_exp, ← exp_add, ← exp_add, exp_le_exp,
    le_div_iff₀ (by positivity), ← sq_abs x]
  --> ⊢ (k * |x| + -b * |x| ^ 2 + (|x| + |x|)) * (4 * b) ≤ (k + 2) ^ 2
  linarith [sq_nonneg (k + 2 - 2 * b * |x|)]

reprove integrable_exp_neg_mul_sq := fun hb => by simpa using integrable_quad hb 0

reprove integrable_mul_exp_neg_mul_sq := fun hb => (integrable_quad hb 1).mono' (by fun_prop) (.of_forall fun x => by
  --> ⊢ ‖x * rexp (-b✝ * x ^ 2)‖ ≤ rexp (1 * |x| + -b✝ * x ^ 2)
  grw [norm_eq_abs, abs_mul, abs_exp, exp_add, one_mul, ← add_one_le_exp |x|, ← zero_le_one, add_zero])

theorem integral_abs {b : ℂ} (hb : 0 < b.re) : ∫ x : ℝ, |x| * Complex.exp (-b * x ^ 2) = b⁻¹ := by
  have h : ∫ x in Set.Ioi (0 : ℝ), |x| * Complex.exp (-b * x ^ 2) = _ :=
    (setIntegral_congr_fun measurableSet_Ioi fun x hx => by rw [abs_of_pos hx]).trans (integral_mul_cexp_neg_mul_sq hb)
  --> h : ∫ (x : ℝ) in Set.Ioi 0, ↑|x| * Complex.exp (-b * ↑x ^ 2) = (2 * b)⁻¹
  rw [← integral_add_compl (measurableSet_Ioi (a := -0)) ((integrable_mul_cexp_neg_mul_sq hb).mono (by fun_prop) (by simp)),
    Set.compl_Ioi, ← integral_comp_neg_Ioi]
  --> ⊢ (∫ (x : ℝ) in Set.Ioi (-0), ↑|x| * Complex.exp (-b * ↑x ^ 2)) + ∫ (x : ℝ) in Set.Ioi 0, ↑|(-x)| * Complex.exp (-b * ↑(-x) ^ 2) = b⁻¹
  simp only [neg_zero, abs_neg, Complex.ofReal_neg, neg_sq, h]
  --> ⊢ (2 * b)⁻¹ + (2 * b)⁻¹ = b⁻¹
  ring

reprove integral_gaussian_sq_complex := by
  intro b hb
  have p (s : ℝ) : 0 < (b * (1 + s ^ 2 : ℝ)).re := by rw [Complex.re_mul_ofReal]; positivity
  have n {b : ℂ} (hb : 0 < b.re) : ∫ x : ℝ, ‖|x| * Complex.exp (-b * x ^ 2)‖ = b.re⁻¹ := by
    simp only [norm_mul, norm_cexp_neg_mul_sq]
    rw [← Complex.ofReal_inj, Complex.ofReal_inv, ← integral_abs (b := b.re) hb, ← integral_complex_ofReal]
    simp
  have h := integral_integral_swap (μ := volume) (ν := volume) (f := fun s x : ℝ => |x| * Complex.exp (-(b * (1 + s ^ 2 : ℝ)) * x ^ 2))
    ((integrable_prod_iff (Continuous.aestronglyMeasurable (by fun_prop))).2 ⟨.of_forall fun s => .of_integral_ne_zero
      ((integral_abs (p s)).trans_ne (inv_ne_zero (Complex.ne_zero_of_re_pos (p s)))), by
      simpa only [Function.uncurry, n (p _), Complex.re_mul_ofReal, mul_inv] using integrable_inv_one_add_sq.const_mul _⟩)
  simp only [integral_abs (p _), mul_inv, integral_const_mul, ← Complex.ofReal_inv, integral_complex_ofReal,
    integral_univ_inv_one_add_sq] at h
  rw [div_eq_inv_mul, h, sq, ← integral_mul_const]
  refine integral_congr_ae ((volume.ae_ne 0).mono fun x hx => ?_)
  have e := Measure.integral_comp_mul_left (fun y : ℝ => Complex.exp (-b * x ^ 2) * Complex.exp (-b * y ^ 2)) x
  rw [abs_inv, eq_inv_smul_iff₀ (abs_ne_zero.2 hx)] at e
  refine (e.trans (integral_const_mul ..)).symm.trans ?_
  simp only [← Complex.exp_add, Complex.real_smul]
  push_cast
  ring_nf

reprove GaussianFourier.integral_cexp_neg_mul_sq_add_real_mul_I := by
  intro b hb c
  have d (z : ℂ) := ((hasDerivAt_pow 2 z).const_mul (-b)).cexp
  have i := GaussianFourier.integrable_cexp_neg_mul_sq_add_real_mul_I hb
  suffices h : ∀ c, HasDerivAt (fun c : ℝ => ∫ x : ℝ, Complex.exp (-b * (x + c * .I) ^ 2)) 0 c by
    rw [is_const_of_deriv_eq_zero (fun c => (h c).differentiableAt) (fun c => (h c).deriv) c 0]
    simpa using integral_gaussian_complex hb
  intro c
  obtain ⟨R, hR⟩ := exists_gt |c|
  refine (hasDerivAt_integral_of_dominated_loc_of_deriv_le ((continuous_abs.tendsto c).eventually_le_const hR)
    (.of_forall fun c => (i c).1) (i c) (by fun_prop) (.of_forall fun x c (hc : |c| ≤ R) => ?_)
    ((integrable_quad hb (1 + 2 * |b.im| * R)).const_mul (2 * ‖b‖ * exp (R + b.re * R ^ 2)))
    (.of_forall fun x c _ => ((d _).comp (c : ℂ) ((hasDerivAt_mul_const Complex.I).const_add (x : ℂ))).comp_ofReal)).elim
    fun h1 h2 => h2.congr_deriv ?_
  · have h1 : ‖x + c * Complex.I‖ ≤ exp (|x| + R) := by grw [norm_add_le, ← add_one_le_exp, ← hc]; simp
    have h2 : b.im * c * x ≤ |b.im| * R * |x| := by grw [← hc, ← abs_mul, ← abs_mul, ← le_abs_self]
    have h3 : b.re * c ^ 2 ≤ b.re * R ^ 2 := by grw [← hc, sq_abs]
    simp only [norm_mul, GaussianFourier.norm_cexp_neg_mul_sq_add_mul_I, Nat.add_one_sub_one, pow_one, norm_neg, Complex.norm_I,
      Nat.cast_ofNat, Complex.norm_two]
    grw [h1, mul_one, ← mul_assoc ‖b‖, mul_left_comm, mul_comm ‖b‖, mul_assoc (2 * ‖b‖), ← exp_add, ← exp_add]
    gcongr _ * exp ?_
    linarith
  · exact integral_eq_zero_of_hasDerivAt_of_integrable (fun x => (((d _).comp_add_const (x : ℂ) _).mul_const _).comp_ofReal) h1
      ((i c).mul_const _)

reprove ProbabilityTheory.gaussianReal_map_const_mul := fun c => Measure.ext_of_charFun (funext fun t => by
  --> ⊢ charFun (Measure.map (fun x => c * x) (gaussianReal μ✝ v✝)) t = charFun (gaussianReal (c * μ✝) (NNReal.mk (c ^ 2) ⋯ * v✝)) t
  rw [charFun_map_mul, charFun_gaussianReal, charFun_gaussianReal]
  --> ⊢ Complex.exp (↑(c * t) * ↑μ✝ * Complex.I - ↑↑v✝ * ↑(c * t) ^ 2 / 2) = Complex.exp (↑t * ↑(c * μ✝) * Complex.I - ↑↑(NNReal.mk (c ^ 2) ⋯ * v✝) * ↑t ^ 2 / 2)
  push_cast
  --> ⊢ Complex.exp (↑c * ↑t * ↑μ✝ * Complex.I - ↑↑v✝ * (↑c * ↑t) ^ 2 / 2) = Complex.exp (↑t * (↑c * ↑μ✝) * Complex.I - ↑c ^ 2 * ↑↑v✝ * ↑t ^ 2 / 2)
  ring_nf)

theorem stein (μ : ℝ) (v : NNReal) (a b : ℝ) : ∫ x, (x - μ) * (a * x - b) ∂gaussianReal μ v = v * a := by
  obtain rfl | hv := eq_or_ne v 0
  --> ⊢ ∫ (x : ℝ), (x - μ) * (a * x - b) ∂gaussianReal μ 0 = ↑0 * a
  · simp
  --> hv : v ≠ 0
  have h := memLp_id_gaussianReal' (μ := μ) (v := v) 2 (by simp)
  --> h : MemLp id 2 (gaussianReal μ v)
  have h1 : MemLp (a * · - b) 2 _ := (h.const_mul a).sub (memLp_const b)
  --> h1 : MemLp (fun x => a * x - b) 2 (gaussianReal μ v)
  have h2 : Integrable (fun x => (x - μ) * (a * x - b)) _ := (h.sub (memLp_const μ)).integrable_mul h1
  --> h2 : Integrable (fun x => (x - μ) * (a * x - b)) (gaussianReal μ v)
  have i {f : ℝ → ℝ} (h : Integrable f (gaussianReal μ v)) : Integrable fun x => gaussianPDFReal μ v x • f x := by
    rw [gaussianReal_of_var_ne_zero _ hv, integrable_withDensity_iff_integrable_smul' (measurable_gaussianPDF ..)
      (.of_forall fun _ => gaussianPDF_lt_top)] at h
    --> h : Integrable (fun x => (gaussianPDF μ v x).toReal • f x) ℙ
    simpa using h
  have e := integral_sub h2 (integrable_const (v * a))
  --> e : ∫ (a_1 : ℝ), (a_1 - μ) * (a * a_1 - b) - ↑v * a ∂gaussianReal μ v = ∫ (a_1 : ℝ), (a_1 - μ) * (a * a_1 - b) ∂gaussianReal μ v - ∫ (a_1 : ℝ), ↑v * a ∂gaussianReal μ v
  rw [integral_gaussianReal_eq_integral_smul hv, integral_eq_zero_of_hasDerivAt_of_integrable (fun x => ?_)
    (i (h2.sub' (integrable_const _))) ((i (h1.integrable one_le_two)).const_mul (-v))] at e
  --> e : 0 = ∫ (a_1 : ℝ), (a_1 - μ) * (a * a_1 - b) ∂gaussianReal μ v - ∫ (a_1 : ℝ), ↑v * a ∂gaussianReal μ v
  · simpa [sub_eq_zero] using e.symm
  --> e : ∫ (x : ℝ), gaussianPDFReal μ v x • ((x - μ) * (a * x - b) - ↑v * a) = …;  x : ℝ
  --> ⊢ HasDerivAt (fun x => -↑v * gaussianPDFReal μ v x • (a * x - b)) (gaussianPDFReal μ v x • ((x - μ) * (a * x - b) - ↑v * a)) x
  refine ((((((hasDerivAt_id' x).sub_const μ).fun_pow 2).fun_neg.div_const _).exp.const_mul _).fun_mul
    ((hasDerivAt_const_mul a).sub_const b)).const_mul (-v : ℝ) |>.congr_deriv ?_
  --> ⊢ -↑v * ((√(2 * π * ↑v))⁻¹ * (rexp (-(x - μ) ^ 2 / (2 * ↑v)) * (-(↑2 * (x - μ) ^ (2 - 1) * 1) / (2 * ↑v))) * (a * x - b) + (√(2 * π * ↑v))⁻¹ * rexp (-(x - μ) ^ 2 / (2 * ↑v)) * a) = gaussianPDFReal μ v x • ((x - μ) * (a * x - b) - ↑v * a)
  simp only [gaussianPDFReal, smul_eq_mul]
  --> ⊢ … = (√(2 * π * ↑v))⁻¹ * rexp (-(x - μ) ^ 2 / (2 * ↑v)) * ((x - μ) * (a * x - b) - ↑v * a)
  field_simp
  --> ⊢ -(-(↑2 * (x - μ) ^ (2 - 1) * (x * a - b)) + ↑v * 2 * a) = 2 * ((x - μ) * (x * a - b) - ↑v * a)
  ring

reprove ProbabilityTheory.integral_id_gaussianReal := by
  --> ⊢ ∀ {μ : ℝ} {v : NNReal}, ∫ (x : ℝ), x ∂gaussianReal μ v = μ
  intro μ v
  --> μ : ℝ;  v : NNReal
  have h : Integrable (fun x => x) (gaussianReal μ v) := (memLp_id_gaussianReal 1).integrable le_rfl
  simpa [-integral_id_gaussianReal, integral_sub h (integrable_const μ), sub_eq_zero] using stein μ v 0 (-1)

reprove ProbabilityTheory.variance_fun_id_gaussianReal := by
  --> ⊢ ∀ {μ : ℝ} {v : NNReal}, Var[fun x => x; gaussianReal μ v] = ↑v
  intro μ v
  --> μ : ℝ;  v : NNReal
  simpa [variance_eq_integral measurable_id'.aemeasurable, sq] using stein μ v 1 μ

open Matrix ComplexOrder MatrixOrder

theorem exists_gram {𝕜 n : Type*} [RCLike 𝕜] [Fintype n] {A : Matrix n n 𝕜} (h : A.PosSemidef) :
    ∃ B : Matrix n n 𝕜, A = Bᴴ * B := by
  classical
  refine ⟨diagonal (fun i => (√(h.1.eigenvalues i) : 𝕜)) * h.1.eigenvectorUnitary.1ᴴ, h.1.spectral_theorem.trans ?_⟩
  --> ⊢ ((Unitary.conjStarAlgAut 𝕜 (Matrix n n 𝕜)) ⋯.eigenvectorUnitary) (diagonal (RCLike.ofReal ∘ ⋯.eigenvalues)) = ((diagonal fun i => ↑√(⋯.eigenvalues i)) * (↑⋯.eigenvectorUnitary)ᴴ)ᴴ * ((diagonal fun i => ↑√(⋯.eigenvalues i)) * (↑⋯.eigenvectorUnitary)ᴴ)
  simp [Matrix.mul_assoc, ← Matrix.mul_assoc (diagonal _), ← RCLike.ofReal_mul, h.eigenvalues_nonneg, -map_mul]
  --> ⊢ ↑⋯.eigenvectorUnitary * (diagonal (RCLike.ofReal ∘ ⋯.eigenvalues) * star ↑⋯.eigenvectorUnitary) = ↑⋯.eigenvectorUnitary * ((diagonal fun i => ↑(⋯.eigenvalues i)) * (↑⋯.eigenvectorUnitary)ᴴ)
  rfl

reprove Matrix.instStarOrderedRing := .of_nonneg_iff' add_le_add_right fun _ =>
  ⟨fun h => exists_gram h.posSemidef, fun ⟨A, h⟩ => h ▸ (posSemidef_conjTranspose_mul_self A).nonneg⟩

reprove Matrix.PosSemidef.posDef_iff_isUnit := fun h => ⟨(·.isUnit), fun hu => by
  --> ⊢ x✝.PosDef
  obtain ⟨B, rfl⟩ := exists_gram h
  --> B : Matrix n✝ n✝ 𝕜✝;  h : (Bᴴ * B).PosSemidef;  hu : IsUnit (Bᴴ * B)  ⊢ (Bᴴ * B).PosDef
  exact .conjTranspose_mul_self _ (mulVec_injective_of_isUnit (isUnit_of_mul_isUnit_right hu))⟩

reprove Matrix.PosSemidef.kronecker := by
  --> ⊢ ∀ {𝕜 : Type u_1} {n : Type u_2} [inst : RCLike 𝕜] [Finite n] {m : Type u_3} [Finite m] {x : Matrix n n 𝕜} {y : Matrix m m 𝕜}, x.PosSemidef → y.PosSemidef → (kroneckerMap (fun x1 x2 => x1 * x2) x y).PosSemidef
  intro _ n _ _ m _ _ _ hx hy
  --> 𝕜✝ : Type u_1;  n : Type u_2;  m : Type u_3;  x✝ : Matrix n n 𝕜✝;  y✝ : Matrix m m 𝕜✝
  --> hx : x✝.PosSemidef;  hy : y✝.PosSemidef  ⊢ (kroneckerMap (fun x1 x2 => x1 * x2) x✝ y✝).PosSemidef
  have := Fintype.ofFinite n; have := Fintype.ofFinite m
  --> this✝ : Fintype n;  this : Fintype m
  obtain ⟨a, rfl⟩ := exists_gram hx
  --> a : Matrix n n 𝕜✝;  hx : (aᴴ * a).PosSemidef
  --> ⊢ (kroneckerMap (fun x1 x2 => x1 * x2) (aᴴ * a) y✝).PosSemidef
  obtain ⟨b, rfl⟩ := exists_gram hy
  --> b : Matrix m m 𝕜✝;  hy : (bᴴ * b).PosSemidef
  --> ⊢ (kroneckerMap (fun x1 x2 => x1 * x2) (aᴴ * a) (bᴴ * b)).PosSemidef
  rw [mul_kronecker_mul, ← conjTranspose_kronecker]
  --> ⊢ ((kroneckerMap (fun x1 x2 => x1 * x2) a b)ᴴ * kroneckerMap (fun x1 x2 => x1 * x2) a b).PosSemidef
  exact posSemidef_conjTranspose_mul_self _

reprove Matrix.posSemidef_iff_eq_sum_vecMulVec := by
  --> ⊢ ∀ {𝕜 : Type u_1} [inst : RCLike 𝕜] {n : Type u_4} [Finite n] {M : Matrix n n 𝕜}, M.PosSemidef ↔ ∃ m v, M = ∑ i, vecMulVec (v i) (star (v i))
  intro _ _ n _ M
  --> 𝕜✝ : Type u_1;  n : Type u_4;  M : Matrix n n 𝕜✝
  have := Fintype.ofFinite n
  --> this : Fintype n
  refine ⟨fun h => ?_, fun ⟨_, _, h⟩ => h ▸ posSemidef_sum _ fun _ _ => posSemidef_vecMulVec_self_star _⟩
  --> h : M.PosSemidef  ⊢ ∃ m v, M = ∑ i, vecMulVec (v i) (star (v i))
  obtain ⟨B, rfl⟩ := exists_gram h
  --> B : Matrix n n 𝕜✝;  h : (Bᴴ * B).PosSemidef  ⊢ ∃ m v, Bᴴ * B = ∑ i, vecMulVec (v i) (star (v i))
  refine ⟨_, fun k => star (B ((Fintype.equivFin n).symm k)), Matrix.ext fun i j => ?_⟩
  --> i j : n
  --> ⊢ (Bᴴ * B) i j = (∑ i, vecMulVec ((fun k => star (B ((Fintype.equivFin n).symm k))) i) (star ((fun k => star (B ((Fintype.equivFin n).symm k))) i))) i j
  simp [mul_apply, Matrix.sum_apply, vecMulVec, ← (Fintype.equivFin n).symm.sum_comp]

-- Left out here: 16 repetitive declarations (beta, kap, bond, …, lap).
end DG.Slim
section
namespace DG.Green
open Problem Finset Filter Topology
noncomputable section

def pw : ℕ → ℤ → ℝ
  | 0, s => if s = 0 then 1 else 0
  | n + 1, s => (pw n (s - 1) + pw n (s + 1)) / 2

def kw (n : ℕ) (x : Site) : ℝ := pw n (x.1 + x.2) * pw n (x.1 - x.2)

-- Left out here: 7 repetitive declarations (Passes, Facts, Facts, …, Facts).
end
end DG.Green
namespace DG.MC
open MeasureTheory ProbabilityTheory Chance

/-- `F` is nonnegative, and its mean is at most `b`. -/
structure Mean (F : Draw → ℝ) (b : ℝ) : Prop where
  meas : Measurable F
  pos : ∀ d, 0 ≤ F d
  bpos : 0 ≤ b
  le : ∫⁻ d, ENNReal.ofReal (F d) ∂law ≤ ENNReal.ofReal b

end DG.MC

end

section -- Box.Count


/-! Counting and probability, apart from the program. -/

namespace DG.Box

end DG.Box

end

section -- Lat.Poisson


/-! Poisson summation for lattice Gaussians, by induction on the dimension. -/

namespace DG

namespace Lat

section
end

end Lat

end DG

end

section -- Lat.Replica


/-! The correlation inequalities of Regev and Stephens-Davidowitz. -/

namespace DG

namespace Lat

end Lat

end DG

end

section -- Lat.Window



/-! Comparing the Coulomb gas in a window with a larger system. -/

namespace DG

namespace Lat

section
end

end Lat

namespace Lat

end Lat

end DG

end

section -- IR.Herglotz


/-! Spectral measures of positive definite functions on `ℤ²`. -/

namespace DG.IR

open Filter Topology MeasureTheory Problem Real

noncomputable section

section
variable {A : Type*} [AddCommGroup A] [DecidableEq A] (B : Finset A)

end

def ph (k : ℝ × ℝ) (x : Site) : ℝ := x.1 * k.1 + x.2 * k.2

/-- `ν` is a spectral measure of `S`. -/
structure Spec (S : Site → ℝ) (ν : Measure (ℝ × ℝ)) : Prop where
  int : ∀ {f : ℝ × ℝ → ℝ}, Continuous f → Integrable f ν
  eq : ∀ x, ∫ k, cos (ph k x) ∂ν = S x

variable {S : Site → ℝ} {ν : Measure (ℝ × ℝ)} {α : Type*}

def leb : Measure (ℝ × ℝ) := volume.restrict (Set.Icc (-π) π ×ˢ Set.Icc (-π) π)

/-- The symbol of `-Δ`. -/
def uu (k : ℝ × ℝ) : ℝ := 4 - 2 * cos k.1 - 2 * cos k.2

/-- The squared modulus of the Fourier transform. -/
def amp (T : Finset α) (p : α → Site) (v : α → ℝ) (k : ℝ × ℝ) : ℝ :=
  (∑ i ∈ T, v i * cos (ph k (p i))) ^ 2 + (∑ i ∈ T, v i * sin (ph k (p i))) ^ 2

end

end DG.IR

end

section -- IR.Limit



/-! The charge covariance in infinite volume, and its reflection positivity. -/

namespace DG.IR

open Filter Topology MeasureTheory Problem Matrix

noncomputable section

section
variable {ι : Type*} [Fintype ι] {P : Matrix ι ι ℝ}

/-- `θ` is the reflection in the layer `l = 0`, and `P` couples only neighbouring layers. -/
structure Mirror (P : Matrix ι ι ℝ) (θ : ι → ι) (l : ι → ℤ) : Prop where
  inv : θ.Involutive
  neg : ∀ i, l (θ i) = -l i
  fix : ∀ i, l i = 0 → θ i = i
  symm : ∀ i j, P (θ i) (θ j) = P i j
  far : ∀ i j, l i + 2 ≤ l j → P i j = 0

variable {θ : ι → ι} {l : ι → ℤ} {u v : ι → ℝ}

end

variable {M : ℝ} {Λ Λ' : Finset Site} {v w : Site → ℝ} {α : Type*}

def dl (x : Site) : Site → ℝ := fun y => if y = x then 1 else 0

/-- Reflection negativity for the map `(s, n) ↦ (-s, n + b s)`. -/
def RP (F : Site → ℝ) (b : ℤ) : Prop := ∀ (T : Finset (ℕ × ℤ)) (a : ℕ × ℤ → ℝ),
  ∑ i ∈ T, ∑ j ∈ T, a i * a j * F (i.1 + j.1 + 2, i.2 - j.2 - b * (j.1 + 1)) ≤ 0

end

end DG.IR

end

section -- IR.Eig


/-! The eigenbasis of the Laplacian. -/

namespace DG.IR

set_option maxHeartbeats 200000

open Filter Topology Problem Real MeasureTheory Matrix

noncomputable section

structure Eig (Λ : Finset Site) (e : Λ → Λ → ℝ) (u : Λ → ℝ) : Prop where
  norm : ∀ i, e i ⬝ᵥ e i = 1
  eig : ∀ M i, lap Λ M *ᵥ e i = (u i + M) • e i
  sum : (of e)ᵀ * of e = 1

end

end DG.IR

end

section -- Gauss.Sum


/-! The Gaussian free energy as a single integral, and finite sums that bound it. -/

namespace DG.Gauss

noncomputable section

end

end DG.Gauss

end

section -- MPS.Ring


/-! Matrix product states on a ring. Their moments are traces of powers of `E0`, `E1` and `E2`. -/

namespace DG.MPS

open Matrix

noncomputable section

variable {ι κ : Type*} {N : ℕ} {S : Finset ℤ} {lab : ι → ℤ}

/-- The indicator of equal labels. -/
def same (lab : ι → ℤ) : Matrix ι ι ℝ := of fun i j => if lab i = lab j then 1 else 0

/-- `sbond` between the labels. -/
def smat (M : ℝ) (lab : ι → ℤ) : Matrix ι ι ℝ := of fun i j => sbond M (lab i) (lab j)

end

end DG.MPS

end

section -- MPS.Spec


/-! Traces of powers of a real symmetric matrix. -/

namespace DG.MPS

open Matrix

variable {n : Type*} {E W : Matrix n n ℝ} {N : ℕ} {μ θ : ℝ}

variable [Fintype n]

variable [DecidableEq n]

/-- An orthonormal basis of eigenvectors. -/
structure Eigen (E : Matrix n n ℝ) where
  val : n → ℝ
  vec : n → n → ℝ
  symm : Eᵀ = E
  eig (k : n) : E *ᵥ vec k = val k • vec k
  orth (k l : n) : vec k ⬝ᵥ vec l = if k = l then 1 else 0

namespace Eigen

end Eigen

end DG.MPS

end

section -- MPS.CW



/-! Channels acting on matrices, and the Collatz–Wielandt bound. The block-diagonal part of `X` is
`same lab ⊙ X`. -/

namespace DG.MPS

end DG.MPS

end

section -- Lower.Box


/-! From rings to the box with zero boundary values. -/

namespace DG.Lower

end DG.Lower

end

section -- Lat.Tile




/-! The tiling inequality. -/

namespace DG

end DG

end

section -- Lat.Api


/-! Lattice Gaussians and windows. `tools/sigs lean/Lat/*.lean` lists the statements. -/

end

section -- MC.Gas


/-! Inequalities between the partition functions of different windows. -/

namespace DG.MC

noncomputable section

end

end DG.MC

end

section -- AllB.Box.Level




/-! Levels, and the program's weights of molecules, pairs and clusters. -/

namespace DG.Box

open Problem Finset Numerics Real

scoped notation "T18" => 262144
scoped notation "T31" => 2147483648
scoped notation "T36" => 68719476736
scoped notation "T48" => 281474976710656
scoped notation "T55" => 36028797018963968
scoped notation "T56" => 72057594037927936
scoped notation "T62" => 4611686018427387904

noncomputable section

variable {L n a b c q x y k l s j reach : ℕ}

/-- The side of the square that the chances of the links depend on. It is arbitrary. -/
class Zone where
  zone : ℕ

export Zone (zone)

irreducible_def inn (L a : ℕ) : ℕ := if max (a % T18 % 720) (a % T18 / 720) < L then 1 else 0
structure Tables : Prop where
  e : ∀ i < 8192, b_e1 i ≤ 9223372036854775808 * exp (-(b_h * 2097152 * 8192 * i)) ∧ b_e2 i ≤ 4294967296 * exp (-(b_h * 2097152 * i))
  lg : ∀ i < 4864, exp (-(b_h * (b_lg i - T48))) ≤ b_ratio i
  le : ∀ k < 524288, b_D k ≤ T48
  zero : b_D T18 = 0

variable [Zone]

irreducible_def link (c k : ℕ) : ℕ := if k + 1 < b_size c then b_claim zone (b_up c k) else if b_up c k < T36 then T48 else T56

end

end DG.Box

end

section -- AllB.Box.Forest


/-! A configuration has at most one stable set of molecules, and the chances of the ways to group them sum to at most 1. -/

namespace DG.Box

open Problem Finset Numerics Real

noncomputable section

variable {L a b c q x y k l s : ℕ} {S S' F F' C : Finset ℕ}

irreducible_def key (x y : ℕ) : ℕ := b_order x (y / T18)

def Good (s : ℕ) : Prop := b_next (b_up s 1) (b_mol s 0) = s ∧ b_rank (b_up s 1) < b_rank s ∧ b_rank s < b_rank (b_mol s 0) ∧
  b_pair (b_mol (b_up s 1) 0) b_six (b_mol s 0) = T56

/-- The clusters and all their beginnings. -/
structure Forest (F : Finset ℕ) : Prop where
  inj : ∀ s ∈ F, ∀ b ∈ F, b_mol b 0 = b_mol s 0 → b = s
  chain : ∀ s ∈ F, ∀ c ∈ F, T36 ≤ s → T36 ≤ c → b_up c 1 = b_up s 1 → c = s
  good : ∀ s ∈ F, T36 ≤ s → Good s ∧ b_up s 1 ∈ F

/-- When its turn came, `s` could have been formed, but was not. -/
structure Tails (F : Finset ℕ) (s : ℕ) : Prop where
  good : T36 ≤ s ∧ Good s
  out : s ∉ F
  up : b_up s 1 ∈ F
  free : ∃ b ∈ F, b_mol b 0 = b_mol s 0 ∧ b_rank s ≤ b_rank b
  last : ∀ c ∈ F, T36 ≤ c → b_up c 1 = b_up s 1 → b_rank s ≤ b_rank c

end

end DG.Box

end

section -- AllB.Box.Total


/-! The weights of all lists of clusters sum to at most the partition function. -/

namespace DG.Box

open Problem Finset Numerics Real

noncomputable section

abbrev Ix := Σ _ : ℕ, ℕ

variable {L n m j x y s : ℕ} {Q Q' : ℕ → ℕ} {a b : Ix} {C : Finset ℕ}

def idx (n : ℕ) (Q : ℕ → ℕ) : Finset Ix := (range n).sigma fun j => range (b_size (Q j))

abbrev ml (Q : ℕ → ℕ) (a : Ix) : ℕ := b_mol (Q a.1) a.2

variable [Zone]

structure Valid (L n : ℕ) (Q : ℕ → ℕ) : Prop where
  link : ∀ a ∈ idx n Q, link (Q a.1) a.2 < T56
  bare : ∀ a ∈ idx n Q, b_bare L (ml Q a) < T56
  pair : ∀ a ∈ idx n Q, ∀ b ∈ idx n Q, a ≠ b → ml Q a ≠ ml Q b ∧ min (key (ml Q a) (ml Q a)) (key (ml Q b) (ml Q b)) ≤ key (ml Q a) (ml Q b)

namespace Valid

end Valid

end

end DG.Box

end

section -- AllB.Box.Obs


/-! The observables. -/

namespace DG.Box

open Problem Finset Numerics Real

noncomputable section

scoped notation "T40" => 1099511627776

variable {L U n m : ℕ} {Q : ℕ → ℕ}

def Rounded (m : ℕ) : Prop := ∀ a < T18, inn (b_L m) a = 0 ∨ |(b_V (T18 * (m % 256) + a) % 17592186044416 / 1024 : ℕ) + 0.5 - b_v m a| ≤ 0.5

structure Job (m : ℕ) : Prop extends Tables where
  side : b_L m ≤ b_R ∧ b_R ≤ 360
  rounded : m < i_J → Rounded m

end

end DG.Box

end

section -- AllB.Box.Chain


/-! Nested windows: an upper bound on the partition function of the inner one. -/

namespace DG.Box

noncomputable section

end

end DG.Box

end

section -- AllB.Box.Gate


/-! The chance of drawing a given cluster, and a given sign. -/

namespace DG.Box

noncomputable section

end

end DG.Box

end

section -- AllB.Box.Trial



/-! The mean of a sample, without its control variates. -/

namespace DG.Box

noncomputable section

end

end DG.Box

end

section -- AllB.Box.Bet


/-! Control variates, their hedges, and the bets. -/

namespace DG.Box

noncomputable section

end

end DG.Box

end

section -- AllB.Box.Main



/-! Lower bounds on the variance of the charge against the test functions. -/

namespace DG.Box

end DG.Box

end

section -- IR.Gas


/-! Expectations in a Coulomb gas with pair potential `V` on a finite set of sites. -/

namespace DG.IR

set_option maxHeartbeats 200000

open Problem Real Matrix DG.Lat

noncomputable section

section
variable {ι : Type*} [Fintype ι] {P : Matrix ι ι ℝ} {f g : (ι → ℤ) → ℝ}

end

structure Gas (V : Site → ℝ) (Λ : Finset Site) where
  P : Matrix Λ Λ ℝ
  eq : ∀ x y, P x y = V (x - y) / 2
  pd : P.PosDef
  symm : ∀ x y, V (x - y) = V (y - x)

namespace Gas

end Gas

end

end DG.IR

end

section -- IR.Rate


/-! A Cramér-Rao bound for the charges. `θ (q x) (pot V x q)` is the rate at which a reversible dynamics removes a charge at `x`. -/

namespace DG.IR

set_option maxHeartbeats 200000

open Problem Real DG.Lat Finset

noncomputable section

structure Rate (V : Site → ℝ) where
  B : ℝ → ℝ
  (g μ η : ℝ)
  (ε a : Site → ℝ)
  V0 : ∀ d, 0 ≤ V d
  B0 : ∀ u, 0 < B u
  B1 : ∀ u, B u ≤ exp (min u (V 0 / 2))
  lip : ∀ u v, u ≤ v → B u ≤ B v ∧ B v ≤ B u * exp (v - u)
  B_le : ∀ u, B u ≤ g * (1 + exp (-V 0 / 2) * exp u) + μ * exp (u / 2)
  g0 : 0 ≤ g
  μ0 : 0 ≤ μ
  η0 : 0 < η
  hε : ∀ d, exp (-V 0 / 2) ≤ ε d
  a0 : ∀ d, 0 ≤ a d
  a1 : ∀ d, a d ≤ 1
  symm : ∀ x y, ε (x - y) = ε (y - x) ∧ a (x - y) = a (y - x)

def mayer (V : Site → ℝ) (d : Site) : ℝ := if d = 0 then 0 else 1 - exp (-V d)

namespace Rate

end Rate

end

end DG.IR

end

section -- IR.Hausdorff


/-! A bounded sequence with positive Hankel form is nonnegative on polynomials that are nonnegative on `[-1, 1]`. -/

namespace DG.IR

open Filter Topology

open Polynomial

structure Mom (l : ℝ[X] →ₗ[ℝ] ℝ) : Prop where
  sq : ∀ p, 0 ≤ l (p ^ 2)
  bdd : ∃ B, ∀ n, |l (X ^ n)| ≤ B

end DG.IR

end

section -- IR.Moment


/-! A bounded sequence `m` with positive Hankel form has `0 ≤ ∑ (s⁴ - s²) q^(s²) m s`.

By Hausdorff's theorem it is enough to take `m s = x ^ |s|`, and by Jacobi's triple product `q^(s²)` is a mixture
of binomial coefficients. -/

namespace DG.IR

open Filter Topology

structure Hankel (m : ℕ → ℝ) (B : ℝ) : Prop where
  bdd : ∀ n, |m n| ≤ B
  pos : ∀ (T : Finset ℕ) (a : ℕ → ℝ), 0 ≤ ∑ i ∈ T, ∑ j ∈ T, a i * a j * m (i + j)

structure Poly (P : ℤ → ℝ) : Prop where
  small : ∀ s, s.natAbs < 2 → P s = 0
  nonneg : ∀ s, 0 ≤ P s
  le : ∀ s, P s ≤ ((s : ℝ) ^ 2) ^ 3 * 5

end DG.IR

end

section -- IR.Concave



/-! `∑ S x * y ^ |x|²` is concave in `y`, because `6 (|x|⁴ - |x|²)` is a sum of `s⁴ - s²` over the four mirror directions. -/

namespace DG.IR

open Filter Topology Problem Real

noncomputable section

variable {γ τ B M : ℝ} {F : Site → ℝ}

section
variable {α : Type*} {F a : α → ℝ}

end

structure Refl (F : Site → ℝ) (B : ℝ) : Prop where
  neg : ∀ x, F (-x) = F x
  bdd : ∀ x, |F x| ≤ B
  rp (c : Site ≃+ Site) (b : ℤ) : (∀ M s n, lapK M (c (-s, n + b * s)) = lapK M (c (s, n))) →
    (∀ M (x : Site), x.1 ≤ -2 → lapK M (c x) = 0) → RP (fun x => F (c x)) b

end

end DG.IR

end

section -- IR.Free



/-! A lower bound on the density of free charges, from inequalities in one real variable. -/

namespace DG.IR

set_option maxHeartbeats 200000

open Problem Real DG.Lat Finset Filter Topology

noncomputable section

def SumLe (f : Site → ℝ) (b : ℝ) : Prop := ∀ T : Finset Site, ∑ d ∈ T, f d ≤ b

namespace Rate

end Rate

end

end DG.IR

end

section -- IR.Kernel



/-! A pair potential of finite range, slightly above the true one. -/

namespace DG.IR

set_option maxHeartbeats 200000

open Problem Real DG.Lat Finset MeasureTheory Matrix
open DG.Green (pw kw)
noncomputable section

/-- `K` is the kernel of `σ (-Δ)`. -/
structure Symb (K : Site → ℝ) (σ : ℝ → ℝ) : Prop where
  cont : Continuous σ
  eq : ∀ x, ∫ k, cos (ph k x) * σ (uu k) ∂leb = 4 * π ^ 2 * K x

variable {K : Site → ℝ} {σ : ℝ → ℝ} {M M' : ℝ} {α : Type*}

/-- The polynomial `∑ C i * y ^ j i`, which approximates `1 / (1 - y)`. -/
structure Quad where
  n : ℕ
  j : ℕ → ℕ
  C : ℕ → ℝ
  C0 : ∀ i, 0 ≤ C i

namespace Quad

variable (Q : Quad) {s t s' t' : ℕ}

def co (M : ℝ) (i : ℕ) : ℝ := kap / 2 * Q.C i / (1 + M / 4) ^ (2 * Q.j i)

def V (M : ℝ) (x : Site) : ℝ := ∑ i ∈ range Q.n, Q.co M i * ((1 + M / 4) * kw (2 * Q.j i) x + kw (2 * Q.j i + 1) x)

end Quad

end

end DG.IR

end

section -- AllB.Gain.Rho



/-! The pair potential and its histogram. -/

namespace DG.Gain

set_option maxHeartbeats 200000

open Problem Real Finset Numerics IR

noncomputable section

def quad : Quad := ⟨i_terms, i_j, fun i => |i_C i|, fun _ => abs_nonneg _⟩

structure Range (r : ℕ) (M : ℝ) : Prop where
  lo : i_M (r + 1) ≤ M
  hi : M ≤ i_M r
  lt : r < i_R
  facts : Facts

variable {r i : ℕ} {M : ℝ}

structure Hist (r : ℕ) (M : ℝ) where
  range : Range r M
  cl : Site → ℕ
  symm : ∀ x y, cl (x - y) = cl (y - x)
  bound : ∀ d, i_lo (cl d) ≤ quad.V M 0 - quad.V M d ∧ quad.V M 0 - quad.V M d ≤ i_hi r (cl d)
  sum : ∀ {f : Site → ℝ} (b : ℕ → ℝ), (∀ d, f d ≤ b (cl d)) →
    SumLe (fun d => mayer (quad.V M) d * f d) (∑ i ∈ Finset.range i_I, i_n i r * |b i|)

end

end DG.Gain

end

section -- IR.Dipole


/-! Short dipoles keep the potential from concentrating: a Cramér-Rao bound for its truncated variance.
A dipole is born at the Metropolis rate, and only if its neighbourhood is empty. -/

namespace DG.IR

noncomputable section

namespace Gas

end Gas

end

end DG.IR

end

section -- IR.Square



/-! Norms of the differences of the pair potential. -/

namespace DG.IR

noncomputable section

namespace Quad

end Quad

end

end DG.IR

end

section -- AllB.Gain.Spread



/-! `Gas.dipoles` in numbers. -/

namespace DG.Gain

noncomputable section

namespace Range

end Range

end

end DG.Gain

end

section -- AllB.Gain.Net


/-! The numerical certificate for the density of free charges. -/

namespace DG.Gain

noncomputable section

namespace Hist

end Hist

end

end DG.Gain

end

section -- IR.Defs


/-! Definitions that appear in the statements of the IR part. -/

namespace DG.IR

open Real

noncomputable section

/-- `Theta`, extended to `M = 0`. -/
def Th (M : ℝ) : ℝ := if M = 0 then value - gauss 0 else Theta M

end

end DG.IR

end

section -- IR.Test



/-! Poisson and Gaussian test functions. -/

namespace DG.IR

noncomputable section

end

end DG.IR

end

section -- IR.Theta


/-! Heat kernels and sums of Gaussians in terms of `Phi`, and a third-order inequality for `Phi`. -/

namespace DG.IR

noncomputable section

end

end DG.IR

end

section -- IR.Screen



/-! Reflection positivity of `(-Δ + M - D) h`. For the best `D`, this accounts for the screening of dipoles by each other. -/

namespace DG.IR

set_option maxHeartbeats 200000

open Filter Topology Problem Real MeasureTheory Matrix

noncomputable section

variable {S K K' : Site → ℝ} {ν : Measure (ℝ × ℝ)} {g : ℝ × ℝ → ℝ} {s t ε ρ B D M : ℝ} {Λ : Finset Site} {x y : Site}
  {A A' : ∀ Λ : Finset Site, Matrix Λ Λ ℝ}

def ent (A : Matrix Λ Λ ℝ) (x y : Site) : ℝ := (fun z : Λ => dl x z) ⬝ᵥ A *ᵥ fun z : Λ => dl y z

structure Conv (A : ∀ Λ : Finset Site, Matrix Λ Λ ℝ) (K : Site → ℝ) : Prop where
  bdd : ∃ B, ∀ Λ x y, |ent (A Λ) x y| ≤ B
  lim : ∀ x y, Tendsto (fun Λ => ent (A Λ) x y) atTop (𝓝 (K (x - y)))

end

end DG.IR

end

section -- IR.Trace



/-! The gain in a box, from Jensen's inequality in the eigenbasis of the Laplacian. -/

namespace DG.IR

noncomputable section

end

end DG.IR

end

section -- Ladder.Cone



/-! Griffiths' inequality, two replicas, and power sums. -/

namespace DG.Ladder

open Filter Topology Real Finset

noncomputable section

variable {α ι : Type} {K : Set (α → ℝ)} {f g : α → ℝ} {c s : ℝ}

/-- Power series in the elements of `K`, with nonnegative coefficients. -/
inductive Gen (K : Set (α → ℝ)) : (α → ℝ) → Prop
  | base {f : α → ℝ} : f ∈ K → Gen K f
  | const {c : ℝ} : 0 ≤ c → Gen K fun _ => c
  | mul {f g : α → ℝ} : Gen K f → Gen K g → Gen K fun a => f a * g a
  | hasSum {β : Type} {f : β → α → ℝ} {g : α → ℝ} : (∀ n, Gen K (f n)) → (∀ a, HasSum (f · a) (g a)) → Gen K g

end

end DG.Ladder

end

section -- Gauss.Box


/-! The torus as a lattice Gaussian, and its comparison with the box. -/

namespace DG.Gauss

open Matrix Problem DG.Lat

noncomputable section

section
variable {ι ι' : Type*} [Fintype ι] [Fintype ι'] {P : Matrix ι ι ℝ} {e : ι' → ι} {c : ℝ}

end

variable {L N : ℕ} {M : ℝ}

def rot₁ (L N : ℕ) : Equiv.Perm (Fin L × Fin N) := (finRotate L).prodCongr (.refl _)

def rot₂ (L N : ℕ) : Equiv.Perm (Fin L × Fin N) := (Equiv.refl _).prodCongr (finRotate N)

section
variable {ι : Type*} [DecidableEq ι] (σ : Equiv.Perm ι)

/-- Minus the second difference along `σ`. -/
def dif : Matrix ι ι ℝ := of fun x y => 2 * (if y = x then 1 else 0) - (if y = σ x then 1 else 0) - if x = σ y then 1 else 0

variable [Fintype ι]

end

/-- `-Δ + M` on the torus. -/
def torLap (M : ℝ) (L N : ℕ) : Matrix (Fin L × Fin N) (Fin L × Fin N) ℝ := M • 1 + (dif (rot₁ L N) + dif (rot₂ L N))

end

end DG.Gauss

end

section -- Ladder.Twist



/-! Tori on which the heights change sign across one or both seams. -/

namespace DG.Ladder

noncomputable section

end

end DG.Ladder

end

section -- Ladder.Transfer



/-! The twisted partition functions as traces. -/

namespace DG.Ladder

noncomputable section

end

end DG.Ladder

end

section -- IR.Ext




/-! Results from other parts. -/

namespace DG.IR

end DG.IR

end

section -- IR.Gain


/-! Lower bounds on `Th M' - Th M`. -/

namespace DG.IR

noncomputable section

end

end DG.IR

end

section -- AllB.Gain.Step




/-! The gain below `i_M 0`, in many small steps, in terms of the covariance at mass `0`. -/

namespace DG.Gain

noncomputable section

end

end DG.Gain

end

section -- IR.Chain



/-! Certificates for the differential inequality `Phi_three`: piecewise solutions of the adjoint equation. -/

namespace DG.IR

noncomputable section

end

end DG.IR

end

section -- AllB.Gain.Main



/-! The IR gain in terms of the observables. Build it with tools/merge.py. -/

namespace DG.Gain

noncomputable section

section

end

end

end DG.Gain

end

section -- AllB.Box.Api



/-! Build this with tools/merge.py. -/

end

section -- Seed.Tree


/-! Summing a lattice Gaussian one coordinate at a time. -/

namespace DG.Seed

noncomputable section

section
end

end

end DG.Seed

end

section -- Gauss.Torus



/-! Fourier analysis on the torus: determinant and Green function. -/

namespace DG.Gauss

noncomputable section

end

end DG.Gauss

end

section -- Ladder.Defs



/-! The quantities in the ladder's hypotheses. See ./docs/Ladder.md. -/

namespace DG.Ladder

open Real Gauss

noncomputable section

/-- Partition function of the Coulomb gas on the square torus. -/
def ZC (M : ℝ) (L : ℕ) : ℝ := theta (kap • (torLap M L L)⁻¹)

end

end DG.Ladder

end

section -- AllB.Seed.Main





/-! The base of the ladder. -/

namespace DG.Seed

section
end

end DG.Seed

end

section -- Ladder.Tower


/-! Consequences of the inequalities between tori whose sides double. -/

namespace DG.Ladder

open Filter Topology Real

noncomputable section

/-- Normalized partition functions of the `2^i L × 2^j L` torus with no twist, a twist in the first direction, and two twists. -/
structure Tower (P A C : ℕ → ℕ → ℝ) : Prop where
  symm (i j) : P i j = P j i
  symmC (i j) : C i j = C j i
  one_le (i j) : 1 ≤ P i j
  A_nonneg (i j) : 0 ≤ A i j
  C_nonneg (i j) : 0 ≤ C i j
  C_le (i j) : C i j ≤ A j i
  griff (i j) : A i j + A j i ≤ P i j + C i j
  lower (i j) : A i j ^ 2 ≤ P (i + 1) j
  upper (i j) : P (i + 1) j ≤ P i j * A i j
  upper' (i j) : A j (i + 1) ≤ A j i * C i j
  diff (i j) : 2 * (P (i + 1) j - A j (i + 1)) ≤ P i j ^ 2 + A i j ^ 2 - A j i ^ 2 - C i j ^ 2
  odd (i j) : P (i + 1) j - A (i + 1) j ≤ (P i j - A i j) ^ 2 / 2
  odd' (i j) : A j (i + 1) - C (i + 1) j ≤ (A j i - C i j) ^ 2 / 2
  even (i j) : ((P (i + 1) j + A (i + 1) j) / 2) ^ 2 - (P (i + 1 + 1) j + A (i + 1 + 1) j) / 2 ≤
    (((P i j + A i j) / 2) ^ 2 - (P (i + 1) j + A (i + 1) j) / 2) ^ 2 / 2
  even' (i j) : (P (i + 1) j + A (i + 1) j) / 2 ≤ ((P i j + A i j) / 2) ^ 2
  lim : Tendsto (fun n => log (P n n) / 4 ^ n) atTop (𝓝 0)

namespace Tower

end Tower

end

end DG.Ladder

end

section -- Ladder.Temple



/-! The gap of the transfer matrix, and Temple's inequality. -/

namespace DG.Ladder

noncomputable section

end

end DG.Ladder

end

section -- Gauss.Det



namespace DG.Gauss

end DG.Gauss

end

section -- MC.Match


/-! A configuration has at most one sorted, stable list of molecules; and chains of arithmetic-coded choices. -/

namespace DG.MC

open Chance

def charge (n : ℕ) (P N : ℕ → ℕ) (a : ℕ) : ℤ :=
  ∑ i ∈ Finset.range n, ((if P i = a then 1 else 0) - if N i = a then 1 else 0)

/-- A stable matching in which an end `g` is missing. -/
structure Stable (key : ℕ → ℕ → ℕ) (g n : ℕ) (P N : ℕ → ℕ) : Prop where
  low : ∀ i < n, key (P i) (P i) < key (P i) (N i) ∧ key (N i) (N i) < key (P i) (N i)
  high : ∀ i < n, P i ≠ g → N i ≠ g → key (P i) (N i) < key (P i) g ∧ key (P i) (N i) < key g (N i)
  block : ∀ i < n, ∀ k < n, i ≠ k → P i ≠ g → N k ≠ g →
    key (P i) (N i) < key (P i) (N k) ∨ key (P k) (N k) < key (P i) (N k)

variable {key : ℕ → ℕ → ℕ} {g n n' i k : ℕ} {P N P' N' : ℕ → ℕ}

/-- Unless `f` fails, its choice satisfies `S`, and determines its whole word and an interval that holds `u`. -/
def Good (len : ℕ → ℕ) (S : ℕ → Prop) (f : ℕ → ℕ) : Prop :=
  ∀ c ≠ 2097151, ∃ w lo, ∀ u, f u % 2097152 = c → S c ∧ f u = w ∧ lo ≤ u ∧ u < lo + len (16 * (w / 2097152 % 262144))

variable {len : ℕ → ℕ} {S : ℕ → Prop}

structure IsChain (len : ℕ → ℕ) (z : Draw → ℕ → ℕ) : Prop where
  init : ∀ d d', ∀ t < 8, z d' t = z d t
  step : ∀ d t, ¬t < 8 → ∃ f, (∀ d', (∀ s < t, z d' s = z d s) →
    z d' t = f (randint d' (t % 2048) 9223372036854775808)) ∧ Good len (fun _ => True) f

end DG.MC

end

section -- MC.Job



/-! The importance sampler of mc/sampler.py, for any tables and any observable. -/

namespace DG.MC

open Chance

noncomputable section

def dst (a b : ℕ) : ℕ := max a b - min a b

variable {L N n a b i k : ℕ} {Q : ℕ → ℕ}

def code (x : Fin L × Fin N) : ℕ := 2 * L * x.2 + x.1

/-- The code of a site, or of a missing charge. -/
def IsEnd (L N a : ℕ) : Prop := a = 2097152 ∨ ∃ x : Fin L × Fin N, code x = a

structure Inside (L N n : ℕ) (Q : ℕ → ℕ) : Prop where
  top : 2 * L * N < 1048576
  pos : ∀ i < n, IsEnd L N (Q i % 4194304)
  neg : ∀ i < n, IsEnd L N (Q i / 4194304)

/-- The charges of the molecules `Q 0, …, Q (n - 1)`. -/
def cfg (L N n : ℕ) (Q : ℕ → ℕ) (x : Fin L × Fin N) : ℤ := charge n (Q · % 4194304) (Q · / 4194304) (code x)

/-- The quadratic form of the kernel `(2 H - A |dx| |dy|) / 2 ^ 40`. -/
def form (H : ℕ) (A : ℕ → ℕ → ℕ) (q : Fin L × Fin N → ℤ) : ℝ :=
  ∑ x, ∑ y, q x * q y * ((2 * H - A (dst x.1 y.1) (dst x.2 y.2)) / 2 ^ 40)

structure Job where
  (L N cap k H : ℕ)
  A : ℕ → ℕ → ℕ
  (D len : ℕ → ℕ)

namespace Job

variable (J : Job) (z : ℕ → ℕ)

structure Ok : Prop where
  top : 2 * J.L * J.N < 1048576
  zero : J.D 0 = 0
  tab : ∀ x < J.L, ∀ y < J.N, J.D (2 * J.L * y + x) / 8388608 = J.A x y ∧ J.D (dst (2 * J.L * y) x) / 8388608 = J.A x y
  len : ∀ l, J.len l ≤ 9223372036854775808 * Real.exp (-(kap / 1048576 * l))

def E (a b : ℕ) : ℕ := J.D (min (dst a b) (2 * J.L * J.N))

def R : ℕ := J.D (2 * J.L * J.N) / 8388608

def key (a b : ℕ) : ℕ := J.E a b + (a + b)

def pot (a b : ℕ) : ℕ := J.E a b / 8388608

def mol (a c after : ℕ) : ℕ :=
  if a % (2 * J.L) < J.L ∧ c % 1048576 % (2 * J.L) < J.L ∧ a < 2 * J.L * J.N ∧ c % 1048576 < 2 * J.L * J.N ∧ a < after ∧
      J.E a (c % 1048576) / 2097152 % 2 = (if a ≤ c % 1048576 then 0 else 1) ∧ J.pot a (c % 1048576) < J.R then
    if c < 1048576 then a + 4194304 * if a = c % 1048576 then 2097152 else c % 1048576
    else (if a = c % 1048576 then 2097152 else c % 1048576) + 4194304 * a
  else 0

def pair (p n k a b : ℕ) : ℕ :=
  if k < min (J.E p b) (J.E a n) ∨ (if (min k (J.key a b) < J.key p b ∨ p = 2097152 ∨ b = 2097152) ∧
      (min k (J.key a b) < J.key a n ∨ a = 2097152 ∨ n = 2097152) then 1 else 0) = 1 then
    J.pot p b + J.pot a n + 4398046511104 - (J.pot p a + J.pot n b)
  else 4503599627370496

def count : ℕ := ∑ i ∈ Finset.range J.cap, (1 - z (2 * i + 8) / 1048576 % 2)

def mols (i : ℕ) : ℕ := J.mol (z (2 * i + 8) % 2097152) (z (2 * i + 9) % 2097152) (z (2 * i + 10) % 2097152)

def inner (P N : ℕ → ℕ) (i : ℕ) : ℕ := ∑ k ∈ Finset.range i, J.pair (P i) (N i) (J.key (P i) (N i)) (P k) (N k)

def row (n : ℕ) (P N : ℕ → ℕ) (i : ℕ) : ℕ :=
  if 8388608 ≤ J.E (P i) (N i) ∧ J.inner P N i < 4503599627370496 then
    J.pot (P i) (N i) + (n - i) * 4398046511104 + J.inner P N i
  else 576460752303423488

def total : ℕ :=
  if z (2 * J.count z + 8) % 2097152 = 1048576 ∧ J.count z < 1000 then
    ∑ i ∈ Finset.range (J.count z), J.row (J.count z) (J.mols z · % 4194304) (J.mols z · / 4194304) i
  else 576460752303423488

def net (n : ℕ) (Q : ℕ → ℕ) : ℕ := dst (∑ i ∈ Finset.range n, (1 + Q i / 8796093022208 - Q i / 2097152 % 2)) n

def level (T n ν : ℕ) : ℕ := (T + J.H * (ν * ν) - (n * n * 4398046511104 + J.R * (ν * ν))) / 524288 + 1

/-- The choices `a` and `c` describe the molecule with ends `p` and `n`. -/
def Rep (a c p n : ℕ) : Prop := ∃ b, a < 1048575 ∧ b < 1048575 ∧
  (a = b ∧ (c = b ∧ p = a ∧ n = 2097152 ∨ c = b + 1048576 ∧ p = 2097152 ∧ n = a) ∨
    J.pot p n < J.R ∧ (a < b ↔ J.E p n / 2097152 % 2 = 0) ∧ a ≠ b ∧ (c = b ∧ p = a ∧ n = b ∨ c = b + 1048576 ∧ p = b ∧ n = a))

structure Valid : Prop where
  inside : Inside J.L J.N (J.count z) (J.mols z)
  stable : Stable J.key 2097152 (J.count z) (J.mols z · % 4194304) (J.mols z · / 4194304)
  rep : ∀ i < J.count z, J.Rep (z (2 * i + 8) % 2097152) (z (2 * i + 9) % 2097152) (J.mols z i % 4194304) (J.mols z i / 4194304)
  sorted : ∀ i < J.count z, z (2 * i + 8) % 2097152 < z (2 * (i + 1) + 8) % 2097152
  stop : z (2 * J.count z + 8) % 2097152 = 1048576 ∧ J.count z < 1000
  energy : 1048576 * form J.H J.A (cfg J.L J.N (J.count z) (J.mols z)) ≤
    J.level (J.total z) (J.count z) (net (J.count z) (J.mols z))

end Job

end

end DG.MC

end

section -- Cell.Wave



/-! The structure factor on the torus, and what it says about the dependence on the mass. -/

namespace DG.Cell

open Real Finset Matrix DG.Lat DG.Gauss

noncomputable section

variable {L : ℕ} {M M' k l : ℝ}

def Mom (L : ℕ) (k : ℝ) : Prop := ∃ n : ℕ, k = 2 * π * n / L

def yy (k : ℝ) : ℝ := 2 - 2 * cos k

end

end DG.Cell

end

section -- Cell.Block


/-! Cutting the torus into cells with free boundaries lowers the covariance of the charges. -/

namespace DG.Cell

noncomputable section

section
end

end

end DG.Cell

end

section -- Cell.Form



/-! Quadratic forms in the charges, and their rounding. -/

namespace DG.Cell

end DG.Cell

end

section -- Cell.Mirror



/-! Reflection positivity on the torus: the structure factor is concave in each `cos k`. -/

namespace DG.Cell

noncomputable section

end

end DG.Cell

end

section -- Cell.Grid


/-! The structure factor lies above its bilinear interpolation. Sums over momenta go by blocks, with a tangent on each. -/

namespace DG.Cell

open Real Finset

noncomputable section

variable {L n N : ℕ} {M M' j l : ℝ} {k : ℕ → ℝ}

structure Nodes (L n : ℕ) (k : ℕ → ℝ) : Prop where
  mom : ∀ a, Mom L (k a)
  zero : k 0 = 0
  last : k n = π
  lt : ∀ b < n + 1, ∀ a < b, yy (k a) < yy (k b)

end

end DG.Cell

end

section -- Cell.Mix


/-! Averaged over translations, a wave with a periodic envelope is a mixture of waves. -/

namespace DG.Cell

noncomputable section

end

end DG.Cell

end

section -- AllB.Cell.Sampler



/-! Written by cell/build.py from cell/Sampler.lean. -/

namespace DG.Cell

end DG.Cell

end

section -- AllB.Cell.Main




/-! What the Monte Carlo jobs on small tori prove. -/

namespace DG.Cell

end DG.Cell

end

section -- AllB.Ladder.Main






/-! The ladder, in terms of the numerics. Build it with tools/merge.py. -/

namespace DG.Ladder

open Real Finset Numerics Gauss

variable {L N r j : ℕ} {M g z u y θ : ℝ}

/-- What the other parts prove. -/
structure Hyp : Prop where
  cert : ∀ r < c_R, RingCert (c_M r) (c_lo r) (c_hi r) (c_V r) (c_D r) (c_g r)
  base : ZC s_M s_L ≤ s_Z
  cell : Cell.Facts
  bulk : ∀ {θ M M'}, IR.Th 0 ≤ θ → 0 ≤ M → M ≤ M' → IR.Th M + (i_gain θ M' - i_gain θ M) ≤ IR.Th M'
  final : ∀ {θ M}, 0 < M → Theta M ≤ θ → value ≤ gauss 0 + i_final θ M

/-- What we know about rung `r`. -/
structure Rung (r : ℕ) : Prop where
  mass : 0 < l_M r
  theta : Theta (l_M r) ≤ l_theta (r + 1)
  larger : 2 * l_L r ≤ l_L (r + 1) → log (ZC (l_M r) (l_L (r + 1))) ≤ l_larger r (l_up (3 * r + 1)) (l_up (3 * r + 2))

end DG.Ladder

end

section -- Upper.Catalan


/-! The massless Gaussian free energy, by the trapezoidal rule with a lower bound on the curvature. -/

namespace DG.Upper

end DG.Upper

end

section -- AllB.Upper.Gain







/-! Everything except the matrix product states. -/

namespace DG.Upper

end DG.Upper

end

section -- Fast.SmallBall


/-! A unit combination of uniform numbers has density at most 3. -/

namespace DG.Fast

end DG.Fast

end

section -- Cert.Normal



/-! Gaussian vectors from a draw. -/

namespace DG.Cert

noncomputable section

end

end DG.Cert

end

section -- Cert.Prob


/-! What follows if a quadratic form is likely to be small near a random point. -/

namespace DG.Cert

open Matrix MPS MeasureTheory ProbabilityTheory Chance

noncomputable section

def Likely (P : Draw → Prop) : Prop := (1 : ℝ) / 10 ^ 9 < law.real {d | P d}

section

end

end

end DG.Cert

end

section -- Cert.Loop


/-! Periodic linear programs, and what their tests prove. -/

namespace DG.Cert

open Matrix MPS Finset
open scoped MatrixOrder

inductive Word | one | op (mask q : ℕ) | mul (a b : Word) | add (a b : Word)

noncomputable section

structure Loop (n : ℕ) where
  /-- The period, and the number of stages. -/
  (T len : ℕ)
  pos : 0 < T
  code : ℕ → ℕ → ℕ
  ops : ℕ → ℕ → Matrix (Fin n) (Fin n) ℝ
  root : ℕ → ℝ
  γ : ℝ
  amp : ℕ → ℕ → ℝ

namespace Loop

variable {n : ℕ} (p : Loop n) {g g' : Fin n → ℝ} {x y u u' : ℕ → Fin n → ℝ} {M K₁ K₂ : Matrix (Fin n) (Fin n) ℝ}
  {w : ℕ → ℝ} {t t₁ t₂ : ℕ} {ω bound : ℝ}

def body (x : ℕ → Fin n → ℝ) (t s : ℕ) : Fin n → ℝ :=
  ∑ k ∈ range (p.code s 5), p.ops (p.code s 4) (p.code s k) *ᵥ x (t - (s - 1 - p.code s (k + 2) + 1))

def step (g : Fin n → ℝ) (x : ℕ → Fin n → ℝ) (t : ℕ) : Fin n → ℝ :=
  if t = 0 then g else if t % p.T = 0 then p.root (t / p.T - 1) • x (t - p.T) - p.γ • x (t - 1) else p.body x t (t % p.T)

def sol (g : Fin n → ℝ) (u : ℕ → Fin n → ℝ) (t : ℕ) : Fin n → ℝ :=
  p.step g (fun s => if s < t then sol g u s else 0) t + u t

def inject (z : Fin (p.len * n) → ℝ) (t : ℕ) (i : Fin n) : ℝ :=
  if h : t * n + i < p.len * n then p.amp t i * z ⟨_, h⟩ else 0

def size (w : ℕ → ℝ) (x : ℕ → Fin n → ℝ) : ℝ := ∑ t ∈ range p.len, w t * (x t ⬝ᵥ x t)

def form (gain : ℝ) (w : ℕ → ℝ) (ξ : Fin n ⊕ Fin (p.len * n) → ℝ) : ℝ :=
  p.size w (p.sol (gain • ξ ∘ .inl) (p.inject (ξ ∘ .inr)))

/-- Stage `t` of each period is `K` times its first stage. -/
def Computes (t : ℕ) (K : Matrix (Fin n) (Fin n) ℝ) : Prop := ∀ g j, p.sol g 0 (j * p.T + t) = K *ᵥ p.sol g 0 (j * p.T)

variable {p}

/-- The period applies `M`, and its stages `t₁` and `t₂` give the quadratic form of `M`. -/
def Gram (p : Loop n) (t₁ t₂ : ℕ) (ω : ℝ) (M : Matrix (Fin n) (Fin n) ℝ) : Prop :=
  t₁ < t₂ ∧ t₂ < p.T - 1 ∧ 0 ≤ ω ∧ p.Computes (p.T - 1) M ∧
    ∃ K₁ K₂, p.Computes t₁ K₁ ∧ p.Computes t₂ K₂ ∧ M = ω • (K₁ᵀ * K₁) + K₂ᵀ * K₂

structure Weights (p : Loop n) (t₁ t₂ : ℕ) (ω : ℝ) (w : ℕ → ℝ) : Prop where
  nonneg (t : ℕ) : 0 ≤ w t
  zero (t : ℕ) : ¬t < p.len → w t = 0
  le : ∀ j < p.len / p.T + 1, ω * w (j * p.T + t₂) ≤ w (j * p.T + t₁)

end Loop

end

end DG.Cert

end

section -- Cert.Words


/-! The words that the programs apply. cert/words.py reads this file and compiles them. -/

namespace DG.Cert.Word

end DG.Cert.Word

end

section -- Cert.Pos


/-! A strict supersolution makes the resolvent of a channel a positive map, and bounds it. -/

namespace DG.Cert

open Matrix MPS
open scoped MatrixOrder

noncomputable section

variable {n : Type} [Fintype n] [DecidableEq n] {lab : n → ℤ} {A D K P R S X Y Z : Matrix n n ℝ}

/-- The channel `E0` as a map on matrices. -/
def ch (lab : n → ℤ) (A : Matrix n n ℝ) : Module.End ℝ (Matrix n n ℝ) where
  toFun X := same lab ⊙ (A * (same lab ⊙ X) * A)
  map_add' X Y := by simp only [hadamard_add, mul_add, add_mul]
  map_smul' t X := by simp

/-- `Y` is a strict supersolution. -/
structure Super (lab : n → ℤ) (A D K Y : Matrix n n ℝ) : Prop where
  symm : Aᵀ = A
  posDef : K.PosDef
  inv : K * D = 1
  pos : 0 ≤ Y
  strict : (Y - K * ch lab A Y * K).PosDef

namespace Super

end Super

end

end DG.Cert

end

section -- Cert.Trace


/-! The gap and the top eigenvalue of a channel, from a supersolution with a rank-one potential. -/

namespace DG.Cert

open Matrix MPS
open scoped MatrixOrder

noncomputable section

variable {n : Type} [Fintype n] [DecidableEq n] {lab : n → ℤ} {A P X Y Z : Matrix n n ℝ}
  {e : n → ℝ} {μ : ℤ → ℝ} {α β q v m m' : ℝ}

/-- A function of the label. -/
def lf (lab : n → ℤ) (f : ℤ → ℝ) : Matrix n n ℝ := diagonal fun i => f (lab i)

def Dm (lab : n → ℤ) (e : n → ℝ) (μ : ℤ → ℝ) : Matrix n n ℝ :=
  (lf lab fun a => (√(μ a))⁻¹) + (√(μ 0) * (1 - e ⬝ᵥ e))⁻¹ • vecMulVec e e

structure Pot (lab : n → ℤ) (e : n → ℝ) (μ : ℤ → ℝ) (q : ℝ) : Prop where
  supp (i : n) : lab i ≠ 0 → e i = 0
  q_pos : 0 < q
  all (a : ℤ) : 1 ≤ q * μ a
  zero : 1 ≤ q * μ 0 * (1 - e ⬝ᵥ e)
  le (a : ℤ) : μ a ≤ μ 0

namespace Pot

end Pot

end

end DG.Cert

end

section -- Cert.Sums


/-! Sums of bond weights over any finite set of heights. -/

namespace DG.Cert

end DG.Cert

end

section -- Cert.Block



/-! Block-diagonal matrices on the enlarged space, and the channel `E2` acting on them. -/

namespace DG.Cert

open Matrix MPS
open scoped MatrixOrder

noncomputable section

variable {ι : Type} [Fintype ι] [DecidableEq ι] {S : Finset ℤ} {lab : ι → ℤ} {M : ℝ}

section

variable (X Y : ℤ → Matrix ι ι ℝ)

variable {X Y}

end

def pr (lab : ι → ℤ) (a : ℤ) : Matrix ι ι ℝ := lf lab fun l => if l = a then 1 else 0

end

end DG.Cert

end

section -- Cert.Defs


/-! The finite certificate behind a `RingCert`. See ./docs/Cert.md. -/

namespace DG.Cert

open Matrix MPS
open scoped MatrixOrder

noncomputable section

structure Data (ι : Type) where
  M : ℝ
  /-- About `exp (fTor M)`. -/
  κ : ℝ
  lab : ι → ℤ
  /-- The largest label. -/
  H : ℕ
  /-- The state, scaled so that `E0` has top eigenvalue about 1. -/
  A : Matrix ι ι ℝ
  /-- The corner. -/
  c : ι → ℝ
  /-- The supersolution for `E0`, a preconditioner for it, and about `(Y0 - 1) / (c i * c j)`. -/
  (Y0 P0 Φ : Matrix ι ι ℝ)
  /-- The top basis vector of label 0, and `C * A` times it, both scaled to norm² about `2 √M`. -/
  (e0 e2 : ι → ℝ)
  /-- Slightly above 1. -/
  (μ₀ μ₁ : ℝ)
  /-- A bound on the norm of `R0`. -/
  r : ℝ
  /-- The columns with `θ ≤ c ^ 2` are evaluated exactly. -/
  θ : ℝ

variable {ι : Type} [Fintype ι] [DecidableEq ι]

def J (e : ι → ℝ) (a : ℤ) : Matrix ι ι ℝ := 1 - (if a = 0 then 1 else 0 : ℝ) • vecMulVec e e

/-- `X` is symmetric and block diagonal. -/
def SymBD (lab : ι → ℤ) (X : Matrix ι ι ℝ) : Prop := Xᵀ = X ∧ same lab ⊙ X = X

def Between (X : Matrix ι ι ℝ) (α β : ℝ) : Prop := 0 ≤ X + α • 1 ∧ X ≤ β • 1

/-- The symmetry that negates the heights. -/
structure Flip (lab : ι → ℤ) where
  σ : ι → ι
  ε : ι → ℝ
  invol : σ.Involutive
  sq (i : ι) : ε i * ε i = 1
  lab (i : ι) : lab (σ i) = -lab i

namespace Flip

variable {lab : ι → ℤ} (f : Flip lab)

theorem exists_hom : ∃ φ : Matrix ι ι ℝ →⋆ₐ[ℝ] Matrix ι ι ℝ, ∀ X i j, φ X i j = f.ε i * X (f.σ i) (f.σ j) * f.ε j := by
  obtain ⟨σ, ε, h1, h2, h3⟩ := f
  --> σ : ι → ι;  ε : ι → ℝ;  h1 : Function.Involutive σ;  h2 : ∀ (i : ι), ε i * ε i = 1
  --> h3 : ∀ (i : ι), lab (σ i) = -lab i
  --> ⊢ ∃ φ, ∀ (X : Matrix ι ι ℝ) (i j : ι), φ X i j = { σ := σ, ε := ε, invol := h1, sq := h2, lab := h3 }.ε i * X ({ σ := σ, ε := ε, invol := h1, sq := h2, lab := h3 }.σ i) ({ σ := σ, ε := ε, invol := h1, sq := h2, lab := h3 }.σ j) * { σ := σ, ε := ε, invol := h1, sq := h2, lab := h3 }.ε j
  refine ⟨⟨.ofLinearMap ⟨⟨fun X => of fun i j => ε i * X (σ i) (σ j) * ε j, fun X Y => ?_⟩, fun t X => ?_⟩ ?_
    fun X Y => ?_, fun X => ?_⟩, fun _ _ _ => rfl⟩ <;> ext i j
  --> X Y : Matrix ι ι ℝ;  i j : ι
  --> ⊢ of (fun i j => ε i * (X + Y) (σ i) (σ j) * ε j) i j = ((of fun i j => ε i * X (σ i) (σ j) * ε j) + of fun i j => ε i * Y (σ i) (σ j) * ε j) i j
  · simp [mul_add, add_mul]
  --> t : ℝ;  X : Matrix ι ι ℝ;  i j : ι
  --> ⊢ { toFun := fun X => of fun i j => ε i * X (σ i) (σ j) * ε j, map_add' := ⋯ }.toFun (t • X) i j = ((RingHom.id ℝ) t • { toFun := fun X => of fun i j => ε i * X (σ i) (σ j) * ε j, map_add' := ⋯ }.toFun X) i j
  · simp; /-> ⊢ ε i * (t * X (σ i) (σ j)) * ε j = t * (ε i * X (σ i) (σ j) * ε j) -/ ring
  --> i j : ι
  --> ⊢ { toFun := fun X => of fun i j => ε i * X (σ i) (σ j) * ε j, map_add' := ⋯, map_smul' := ⋯ } 1 i j = 1 i j
  · simp +contextual [one_apply, h1.injective.eq_iff, h2]
  --> X Y : Matrix ι ι ℝ;  i j : ι
  --> ⊢ { toFun := fun X => of fun i j => ε i * X (σ i) (σ j) * ε j, map_add' := ⋯, map_smul' := ⋯ } (X * Y) i j = ({ toFun := fun X => of fun i j => ε i * X (σ i) (σ j) * ε j, map_add' := ⋯, map_smul' := ⋯ } X * { toFun := fun X => of fun i j => ε i * X (σ i) (σ j) * ε j, map_add' := ⋯, map_smul' := ⋯ } Y) i j
  · simp only [LinearMap.coe_mk, AddHom.coe_mk, of_apply, mul_apply, Finset.mul_sum, Finset.sum_mul]
    --> ⊢ ∑ i_1, ε i * (X (σ i) i_1 * Y i_1 (σ j)) * ε j = ∑ j_1, ε i * X (σ i) (σ j_1) * ε j_1 * (ε j_1 * Y (σ j_1) (σ j) * ε j)
    refine (Fintype.sum_bijective σ h1.bijective _ _ fun k => ?_).symm
    --> k : ι
    --> ⊢ ε i * X (σ i) (σ k) * ε k * (ε k * Y (σ k) (σ j) * ε j) = ε i * (X (σ i) (σ k) * Y (σ k) (σ j)) * ε j
    linear_combination ε i * X (σ i) (σ k) * Y (σ k) (σ j) * ε j * h2 k
  --> X : Matrix ι ι ℝ;  i j : ι
  --> ⊢ (↑↑(AlgHom.ofLinearMap { toFun := fun X => of fun i j => ε i * X (σ i) (σ j) * ε j, map_add' := ⋯, map_smul' := ⋯ } ⋯ ⋯).toRingHom).toFun (star X) i j = star ((↑↑(AlgHom.ofLinearMap { toFun := fun X => of fun i j => ε i * X (σ i) (σ j) * ε j, map_add' := ⋯, map_smul' := ⋯ } ⋯ ⋯).toRingHom).toFun X) i j
  · change ε i * X (σ j) (σ i) * ε j = ε j * X (σ j) (σ i) * ε i; ring

@[irreducible] def φ : Matrix ι ι ℝ →⋆ₐ[ℝ] Matrix ι ι ℝ := f.exists_hom.choose

end Flip

namespace Data

variable (d : Data ι) (a : ℤ)

def C : Matrix ι ι ℝ := diagonal d.c

def ind : Matrix ι ι ℝ := pr d.lab a

def D : Matrix ι ι ℝ := lf d.lab (sbond d.M a)

def F : Matrix ι ι ℝ := smat d.M d.lab ⊙ d.A

def μ : ℝ := if a = 0 then d.μ₀ else d.μ₁

def D0 : Matrix ι ι ℝ := Dm d.lab d.e0 d.μ

/-- An upper bound on the supersolution for `E2`. -/
def Y2 : Matrix ι ι ℝ := 1 + d.C * d.A * d.ind a * d.Φ * d.A * d.C

def out (X : Matrix ι ι ℝ) : Matrix ι ι ℝ := (d.μ a / d.κ ^ 2) • (J d.e2 a * d.D a * d.F * X * d.F * d.D a * J d.e2 a)

/-- An upper bound on the image of `Y2`. -/
def EY2 : Matrix ι ι ℝ := d.out a ((1.691 : ℝ) • d.D a + d.C * d.F * d.D a * d.Φ * d.D a * d.F * d.C)

def corner : Matrix ι ι ℝ := d.κ⁻¹ • (d.D a * d.F * d.C * d.F * d.D a)

def R0 : Matrix ι ι ℝ := d.ind a * (d.A * d.C * d.C * d.A - d.C * d.C) * d.ind a

def R2 : Matrix ι ι ℝ := d.corner a * d.corner a - d.C * d.A * d.ind a * d.A * d.C

def Z0 : ℝ := ∑ i, d.c i ^ 4

/-- What holds by construction. -/
structure Shape : Prop where
  lab (i : ι) : |d.lab i| ≤ d.H
  A : d.Aᵀ = d.A
  c (i : ι) : 0 ≤ d.c i
  norm (i : ι) : (d.A * d.C * d.C * d.A) i i = d.c i ^ 2
  Φ : same d.lab ⊙ d.Φ = d.Φ
  P0 : SymBD d.lab d.P0
  Y0 : same d.lab ⊙ d.Y0 = d.Y0
  Y0_pos : 0 ≤ d.Y0
  e0 (i : ι) : d.lab i ≠ 0 → d.e0 i = 0
  flip : ∃ f : Flip d.lab, f.φ d.A = d.A ∧ f.φ d.C = d.C ∧ f.φ d.Φ = d.Φ ∧ f.φ d.Y0 = d.Y0 ∧ f.φ d.P0 = d.P0 ∧
    f.φ d.D0 = d.D0

def Ok (E : Matrix ι ι ℝ) (a : ℤ) (w : ℝ) : Prop := ∃ Y P : Matrix ι ι ℝ, 0 ≤ Y ∧ Y ≤ d.Y2 a ∧ 1 ≤ P * (Y - E) * Pᵀ ∧
  (P * J d.e2 a * d.R2 a * Y * (P * J d.e2 a * d.R2 a)ᵀ).trace ≤ w

/-- The matrix inequalities for one label. -/
structure Good (w0 w : ℝ) : Prop where
  R0 : Between (d.R0 a) d.r d.r
  s0 : d.ind a ≤ d.ind a * (d.P0 * (d.D0 * d.Y0 * d.D0 - d.A * d.Y0 * d.A) * d.P0) * d.ind a
  v0 : (d.P0 * d.R0 a * d.Y0 * d.R0 a * d.P0).trace ≤ w0
  ok : d.Ok (d.EY2 a) a w

/-- The inequalities between numbers. -/
structure Scalars (α β α' β' q v δ V g : ℝ) : Prop where
  pos : 0 ≤ d.M ∧ 0 < d.κ ∧ 0 < α ∧ 0 < β ∧ 0 < α' ∧ α' ≤ β' ∧ 0 < d.r ∧ 0 < q ∧ 0 < d.Z0 ∧ 0 < V
  μ₁ : 1 ≤ q * d.μ₁
  μ₀ : d.μ₁ ≤ d.μ₀
  e0 : 1 ≤ q * d.μ₀ * (1 - d.e0 ⬝ᵥ d.e0)
  e2 : 1 ≤ q * d.μ₀ * (1 - d.e2 ⬝ᵥ d.e2)
  A : α * β ≤ q
  F : 3.44 * α' * β' ≤ q * d.κ ^ 2
  q_le : q ≤ 1
  tiny : δ ≤ 0.001
  gap : q + g + δ + V ≤ 1
  small : δ + V ≤ g / 2
  var : 1.01 * d.μ₀ * v / d.Z0 + 5 * (δ + V) ^ 2 / g ≤ V
  mult : d.κ ^ 2 ≤ 6

end Data

end

end DG.Cert

end

section -- Cert.Big


/-! From inequalities for each label to the two channels. -/

namespace DG.Cert

noncomputable section

namespace Data

namespace Shape

end Shape

end Data

end

end DG.Cert

end

section -- Cert.Far


/-! Negative labels follow by symmetry, and labels beyond `H + 1` by monotonicity. -/

namespace DG.Cert

noncomputable section

namespace Data

namespace Shape

end Shape

end Data

end

end DG.Cert

end

section -- Cert.Mean


/-! The Rayleigh quotient, from its top columns and the size of the residuals. -/

namespace DG.Cert

namespace Data.Shape

end Data.Shape

end DG.Cert

end

section -- Cert.Main


namespace DG.Cert

end DG.Cert

end

section -- Cert.Raw



/-! The certificate in terms of the stored matrices, and the values of the words. -/

namespace DG.Cert

open Matrix MPS
open scoped MatrixOrder

noncomputable section

variable {ι : Type} [Fintype ι] [DecidableEq ι]

structure Raw (ι : Type) where
  (M κ t q r s0 θ : ℝ)
  H : ℕ
  lab : ι → ℤ
  (B L f0 f1 Sh : Matrix ι ι ℝ)
  (norm w p : ι → ℝ)
  p0 : ℝ → ℝ
  top : ι
  (s x : ℕ → ℝ)

namespace Raw

variable (z : Raw ι) (a : ℕ)

def S : Matrix ι ι ℝ := smat z.M z.lab ⊙ z.B
structure Valid : Prop where
  lab (i : ι) : |z.lab i| ≤ z.H
  B : z.Bᵀ = z.B
  L : same z.lab ⊙ z.L = z.L
  norm (i : ι) : z.norm i = ∑ j, z.B i j ^ 2
  flip : ∃ f : Flip z.lab, f.φ z.B = z.B ∧ f.φ z.L = z.L ∧ (∀ i, z.w (f.σ i) = z.w i) ∧ f.σ z.top = z.top
  fold : (z.f0 + z.f1) * z.Sh * (z.f0 + z.f1) = z.S
  t0 : 0 ≤ z.t
  t1 : z.t < 1

namespace Valid

end Valid

end Raw

end

end DG.Cert

end

section -- AllB.Run.Defs


/-! What the numerics program stores and computes. The theorems are in `Run/Api.lean`. -/

namespace DG.Check

open Finset Numerics

noncomputable section

def segs (r m c z : ℕ) : Finset ℕ := Ico (c_edge (4 * (c_k0 r + c) + m) z 0) (c_edge (4 * (c_k0 r + c) + m) z 1)

def digit (y i j : ℕ) : ℝ := c_field (c_ptr y i) j - 32768

def stored (r m i j : ℕ) : ℝ := ∑ s ∈ segs r m (c_cls r i) (c_cls r j), c_scale s * digit (c_seg s / 1048576) (c_pos r i) (c_pos r j)

/-- The matrices of rung `r`: `B`, `L`, `Lᵀ` and `Ŝ`, for `m = 0` to 3. -/
@[irreducible] def ent (r m i j : ℕ) : ℝ := stored r ((m + 1) % 4) i j / if m = 0 then c_bond r (c_lab r i) (c_lab r j) else 1

def turn (r i u : ℕ) : ℕ := if u = 0 then i else c_mirror r i

structure Rung (r : ℕ) : Prop where
  mirror_lt : ∀ i < c_n r, c_mirror r i < c_n r
  mirror_mirror : ∀ i < c_n r, c_mirror r (c_mirror r i) = i
  lab_mirror : ∀ i < c_n r, c_lab r i + c_lab r (c_mirror r i) + 1 = c_nb r
  id_mirror : ∀ i < c_n r, c_id r (c_mirror r i) = c_id r i
  fixed : ∀ i < c_n r, c_lab r i = c_H r → c_mirror r i = i
  sign : ∀ c, c_sign c * c_sign c = 1
  norm : ∀ i < c_n r, c_norm r i = ∑ j ∈ range (c_n r), ent r 0 i j ^ 2
  B_symm : ∀ i < c_n r, ∀ j < c_n r, ent r 0 i j = ent r 0 j i
  L_symm : ∀ i < c_n r, ∀ j < c_n r, ent r 2 i j = ent r 1 j i
  L_block : ∀ i < c_n r, ∀ j < c_n r, c_lab r i ≠ c_lab r j → ent r 1 i j = 0
  flip : ∀ m < 2, ∀ i < c_n r, ∀ j < c_n r,
    c_sign (c_cls r i) * ent r m (c_mirror r i) (c_mirror r j) * c_sign (c_cls r j) = ent r m i j
  /-- `S = Φ Ŝ Φᵀ`, where `Φ` is symmetric. -/
  fold : ∀ i < c_n r, ∀ j < c_n r, c_bond r (c_lab r i) (c_lab r j) * ent r 0 i j =
    ∑ u ∈ range 2, ∑ v ∈ range 2, c_fold r (c_lab r i) u * ent r 3 (turn r i u) (turn r j v) * c_fold r (c_lab r j) v

/-- Operator `q`, on rung `r`. -/
def op (r q i j : ℕ) : ℝ :=
  if c_qtype q % 6 < 2 then
    if (if c_qtype q = 6 then c_mirror r i else i) = j then c_coef q (if c_qtype q = 0 then i else c_lab r i) 0 else 0
  else c_coef q (c_lab r i) (c_lab r j) * ent r (c_qtype q - 2) i j

/-- The exact value of stage `t` of program `e`, given the input `g` and the earlier stages of `x`. -/
def stage (e : ℕ) (g : ℕ → ℝ) (x : ℕ → ℕ → ℝ) (t i : ℕ) : ℝ :=
  if c_only e t < 64 ∧ c_lab (c_rung e) i ≠ c_only e t then 0 else
  ∑ k ∈ range (c_terms e t), ∑ j ∈ range (c_n (c_rung e)), op (c_rung e) (c_op e t k) i j *
    if c_back e t k = 0 then g j else if c_back e t k ≤ t then x (t - c_back e t k) j else 0

def input (d : Chance.Draw) (J i : ℕ) : ℝ := c_input (Chance.part d 0) (c_inp J i) / 2 ^ 44 - 8

def noise (d : Chance.Draw) (J t i : ℕ) : ℝ := Chance.uniform (Chance.part d (J + 1)) (t * c_n (c_rung (c_cfg J)) + i) - 1 / 2

/-- `x t i` is entry `i` of stage `t` of job `J`. -/
def IsRun (amp : ℕ → ℕ → ℕ → ℝ) (d : Chance.Draw) (J : ℕ) (x : ℕ → ℕ → ℝ) : Prop :=
  ∀ t < c_T (c_cfg J), ∀ i < c_n (c_rung (c_cfg J)), ∃ ρ : ℝ, |ρ| ≤ 1 / c_prec (c_cfg J) ∧
    x t i = stage (c_cfg J) (input d J) x t i + amp (c_cfg J) t i * (noise d J t i + ρ)

def result (J : ℕ) (x : ℕ → ℕ → ℝ) : ℝ :=
  ∑ t ∈ range (c_T (c_cfg J)), c_wt J t * ∑ i ∈ range (c_n (c_rung (c_cfg J))), x t i ^ 2

def cap (J : ℕ) (x : ℕ → ℕ → ℝ) : ℝ :=
  ∑ t ∈ range (c_T (c_cfg J)), c_cap J t * ∑ i ∈ range (c_n (c_rung (c_cfg J))), x t i ^ 2

/-- helper6's three assertions that don't use the draw, verbatim and in order. -/
structure Ready : Prop where
  store : (∀ r < c_R, c_K r ≤ 512 ∧ ∀ i < c_n r, c_stateOk r i = 1) ∧ ∀ c < 512, ∀ r < c_R, ∀ m < 4, c_K r ≤ c ∨ c_classOk r m c = 1
  coef : ∀ q < c_nQ, ∀ i < c_height q, ∀ j < c_length q, c_entryOk q i j = 1
  prog : ∀ e < c_nE, c_rung e < c_R ∧ 0 < c_prec e ∧
    ∀ t < c_T e, 0 < c_terms e t ∧ (∀ k < c_terms e t, c_termOk e t k = 1) ∧ ∀ c < c_K (c_rung e), c_prec e ≤ c_modulus (c_fmt e t c)

end

end DG.Check

end

section -- AllB.Cert.Ops



/-! The machine's programs are `Loop`s that compute the words. -/

namespace DG.Cert

open Matrix MPS Numerics Finset

noncomputable section

variable {r e q : ℕ} {amp : ℕ → ℕ → ℕ → ℝ}

def label (r : ℕ) (i : Fin (c_n r)) : ℤ := c_lab r i - c_H r

def raw (top : Fin (c_n r)) : Raw (Fin (c_n r)) :=
  ⟨c_M r, v_kappa r, v_t r, v_q r, v_r r, v_s0 r, v_theta r, c_H r, label r, of fun i j => Check.ent r 0 i j,
    of fun i j => Check.ent r 1 i j, diagonal fun i => c_fold r (c_lab r i) 0,
    of fun i j => if c_mirror r i = j then c_fold r (c_lab r i) 1 else 0, of fun i j => Check.ent r 3 i j,
    (c_norm r ·), fun i => v_step (c_id r i), fun i => v_p r (c_norm r i), v_p0 r, top,
    fun a => v_below (256 * r + a + 32), fun a => v_x (256 * r + a)⟩

def entry (r e q : ℕ) : Matrix (Fin (c_n r)) (Fin (c_n r)) ℝ :=
  if v_type q = 6 then of fun i j => if c_mirror r i = j then v_entry e q (c_lab r i) 0 else 0
  else if v_type q % 6 < 2 then diagonal fun i => v_entry e q (if v_type q = 0 then i else c_lab r i) 0
  else of fun i j => v_entry e q (c_lab r i) (c_lab r j) * Check.ent r (v_type q - 2) i j

def loop (amp : ℕ → ℕ → ℕ → ℝ) (r e : ℕ) : Loop (c_n r) :=
  ⟨v_period e, c_T e, Nat.succ_pos _, v_code (v_word e),
    fun m q => (if m = 0 then 1 else pr (label r) (e % 16 : ℕ)) * if q < 25 then entry r e q else 0, v_root e, v_gain e, amp e⟩

/-- What the tests of program `e` need to know about its matrix. -/
structure Applies (amp : ℕ → ℕ → ℕ → ℝ) (e : ℕ) (M : Matrix (Fin (c_n r)) (Fin (c_n r)) ℝ) : Prop where
  main : (loop amp r e).Computes (v_tap e 2) M
  gram : e / 16 % 16 < 2 → 0 ≤ v_omega e → (loop amp r e).Gram (v_tap e 0) (v_tap e 1) (v_omega e) M

end

end DG.Cert

end

section -- AllB.Cert.Tests


/-! What the jobs of one program prove. -/

namespace DG.Cert

open Matrix MPS Numerics Finset Chance
open scoped MatrixOrder

noncomputable section

variable {r e J : ℕ} {amp : ℕ → ℕ → ℕ → ℝ} {d : Draw} {x : ℕ → ℕ → ℕ → ℝ} {M : Matrix (Fin (c_n r)) (Fin (c_n r)) ℝ}

structure Runs (amp : ℕ → ℕ → ℕ → ℝ) (d : Draw) (x : ℕ → ℕ → ℕ → ℝ) : Prop where
  normal : ∀ p < v_ng, v_normalOk (uniform (part d 0) p) = 1
  job : ∀ J < c_nJ, Check.IsRun amp d J (x J) ∧ Check.cap J (x J) ≤ 1
  test : ∀ y < c_nX, (∀ k < c_tcount y, c_tjob y k < c_nJ) ∧
    ∑ k ∈ range (c_tcount y), Check.result (c_tjob y k) (x (c_tjob y k)) ∈ Set.Icc (c_tlo y) (c_thi y)

structure Prog (amp : ℕ → ℕ → ℕ → ℝ) (r e : ℕ) : Prop where
  rung : e / 256 = r
  H : c_H r < 15
  ops : ∀ t < c_T e, ∀ k < c_terms e t, v_opOk e (v_op e t k) = 1 ∧ (t % v_period e = 0 ∨ v_op e t k < 25)
  ok : v_progOk e = 1
  likely : Likely fun d => ∃ x, Runs amp d x

namespace Prog

section
end

end Prog

end

end DG.Cert

end

section -- AllB.Cert.Glue


/-! The sums over the jobs of a rung, and its `RingCert`. -/

namespace DG.Cert

open Matrix MPS Numerics Finset Chance
open scoped MatrixOrder

variable {r : ℕ} {amp : ℕ → ℕ → ℕ → ℝ} {top : Fin (c_n r)}

structure Checked (amp : ℕ → ℕ → ℕ → ℝ) (top : Fin (c_n r)) : Prop where
  lt : r < c_R
  rung : Check.Rung r
  valid : (raw top).Valid
  top : 0 = top.1
  prog (e : ℕ) : e / 256 = r → e % 16 < v_labels (e / 16) → Prog amp r e
  likely : Likely fun d => ∃ x, Runs amp d x

namespace Checked

end Checked

end DG.Cert

end

section -- AllB.Run.Store


/-! The stored matrices are symmetric, and each row is the sum of its segments. -/

namespace DG.Check

namespace Ready

end Ready

end DG.Check

end

section -- Lower.Luck


/-! A nonzero polynomial seldom vanishes at a random point modulo a random prime. -/

namespace DG.Lower

end DG.Lower

end

section -- Mean.Loops


/-! Sums over loops of length four, and the test that finds their values. -/

namespace DG.Mean

end DG.Mean

end

section -- AllB.Mean.Poly



/-! The two polynomials that the program evaluates modulo `p`, and their middle coefficients. -/

namespace DG.Mean

noncomputable section

end

end DG.Mean

end

section -- AllB.Mean.Api



/-! The value of `topSum`. -/

namespace DG.Mean

end DG.Mean

end

section -- AllB.Run.Dither


/-! Rounding to a randomly shifted grid is the same as adding uniform noise, after a change of the draw. -/

namespace DG.Check

noncomputable section

end

end DG.Check

end

section -- AllB.Run.Arith


/-! Rounding errors of the fixed-point arithmetic. -/

namespace DG.Check

open Finset Numerics

attribute [local irreducible] c_me c_mh c_cr c_seg c_floor

variable {P Q a b err a' b' err' q : ℕ} {v v' : ℝ}

noncomputable def store (f x a b err P : ℕ) (v : ℝ) : ℕ := if c_word f x a b err P = 0 then c_round f x v else c_word f x a b err P

end DG.Check

end

section -- AllB.Run.Machine


/-! One job of the machine. Its stage 0 is the input. `n` is the position in `V` that is being computed. -/

namespace DG.Check

open Finset Numerics

attribute [local irreducible] c_K c_sz c_start c_n c_c0 c_class c_label c_image c_edge c_seg c_tag c_F c_me c_cr c_sums c_mass c_line
  c_times c_word c_round c_cut c_total c_summary c_offset c_error c_code c_first c_which c_tuned c_T c_rung c_terms c_op c_back c_only c_qtype c_qrung c_coef c_bond

noncomputable section

structure Job where
  (e r : ℕ)
  d : Chance.Draw
  (g V : ℕ → ℕ)

namespace Job

variable (X : Job) (n t : ℕ)

def U : ℕ := 8 * c_K X.r + 3 * c_n X.r

def code (p : ℕ) : ℕ := if p < 4 then 7 else c_code X.e (p / 4 - 1) (p % 4)

def fmt (c : ℕ) : ℕ := c_format X.e ((t * c_K X.r + c) / c_K X.r) ((t * c_K X.r + c) % c_K X.r)

def peek (x : ℕ) : ℕ := if x < n then X.V x else 0

def mac (a b j p : ℕ) : ℕ := c_F (a - j) / p % 65536 * (X.peek n (b - j) % 4294967296)

def add8 (f : ℕ → ℕ → ℕ) : ℕ := 18446744073709551615 -
  (18446744073709551615 - f 7 1 - f 6 1 - f 5 65536 - f 4 65536 - f 3 4294967296 - f 2 4294967296 - f 1 281474976710656 - f 0 281474976710656)

def mac8 (a b : ℕ) : ℕ := if b < n ∧ 7 ≤ a ∧ 7 ≤ b then add8 (X.mac n a b) else 18446744073709551615 + 1

def dot (p x m : ℕ) : ℕ := ∑ k ∈ range m,
  X.mac8 n (max ((8 * p + 7) % 4294967296) 7 + 2 * (k % 65536)) (max ((x + 7) % 4294967296) 7 + 8 * (k % 65536))

def src : ℕ := X.code (4 * t) / 8 % 131072

def limb (i s l : ℕ) : ℕ := 4611686018427387904 - X.peek n (t * X.U + l * c_K X.r + c_tag s % 512) + c_sums (c_tag s / 17179869184 + i) +
  X.dot n (c_ptr (c_seg s / 1048576) i) (X.src t * X.U + 8 * c_K X.r + l * c_n X.r + 32 * (c_seg s / 256 % 4096)) (4 * (c_seg s % 256))

def terms (c : ℕ) : Finset ℕ := segs X.r ((X.code (4 * t) % 8 - 1) % 4) c (X.code (4 * t + 2))

def kernel (c s : ℕ) : ℕ := X.code (4 * t) / 1048576 + c_label (c_k0 X.r + c) * c_nb X.r + c_tag s / 131072 % 32

def shift (c s : ℕ) : ℕ := c_shift (c_tag s) (X.fmt (X.src t) (c_tag s % 512)) (X.fmt t c)

def level (c s l : ℕ) : ℕ :=
  c_tag s / 4096 % 32 + c_me (X.kernel t c s) + X.shift t c s + 64 * l + X.peek n (t * X.U + (l + 3) * c_K X.r + c_tag s % 512)

def error (c k : ℕ) : ℕ := ∑ s ∈ X.terms t c, ∑ l ∈ range 3, c_error (X.level n t c s l) k

def header (l c : ℕ) : ℕ := if l < 6 then c_summary l (∑ j ∈ range (c_sz X.r c),
    c_total l (X.peek n (X.src t * X.U + (8 * c_K X.r + l % 3 * c_n X.r) + c_start X.r c + j) % 4294967296))
  else X.error n t c (l - 6)

def fast (c i k b s l : ℕ) : ℕ :=
  if X.level n t c s l ≤ c_cut k then b else c_times b (X.limb n t i s l) 4611686018427387904 (X.kernel t c s) (64 * l + X.shift t c s)

def slow (c i s : ℕ) : ℝ :=
  (∑ l ∈ range 3, (X.limb n t i s l - 4611686018427387904) * c_power (64 * l + X.shift t c s)) * c_cr (X.kernel t c s)

def matrix (c i x : ℕ) : ℕ :=
  letI S := X.terms t c
  letI P := 18446744073709551615 / (4 + #S)
  letI b := P / (4 + 3 * #S)
  letI y (k) := c_word (X.fmt t c) x (∑ s ∈ S, min (∑ l ∈ range 3, X.fast n t c i k b s l) P) (#S * (3 * b)) (X.peek n (t * X.U + (6 + k) * c_K X.r + c)) P
  letI w := if y 0 = 0 then y 1 else y 0
  if w = 0 then c_round (X.fmt t c) x (∑ s ∈ S, X.slow n t c i s) else w

def term (i f a : ℕ) : ℕ × ℝ :=
  letI j := if a % 8 = 6 then c_mirror X.r i else i
  letI x := a / 8 % 131072 * X.U + 8 * c_K X.r + j
  letI q := a / 1048576 + if a % 8 = 0 then i else c_lab X.r i
  letI z := 2 * (X.fmt (a / 8 % 131072) (c_cls X.r j) % 1024 + (4068 - f % 1024))
  letI w := X.peek n (x + c_n X.r)
  (c_times 576460752303423488 w 9223372039002259456 q (64 + z) + c_times 576460752303423488 (X.peek n x % 4294967296) 2147483648 q z,
    if a = 7 then 0 else c_value w (X.peek n x) * c_cr q * c_power z)

def diagonal (i f a b x : ℕ) : ℕ := store f x ((X.term n i f a).1 + if b = 7 then 1152921504606846976 else (X.term n i f b).1)
  2305843009213693952 8 4611686018427387903 ((X.term n i f a).2 + (X.term n i f b).2)

def word (i x : ℕ) : ℕ := if X.code (4 * t) % 8 % 6 < 2 then X.diagonal n i (X.fmt t (c_cls X.r i)) (X.code (4 * t)) (X.code (4 * t + 1)) x
  else X.matrix n t (c_cls X.r i) (c_pos X.r i) x

def node (u i : ℕ) : ℕ := letI f := X.fmt t (c_cls X.r i)
  if u < c_n X.r then if t = 0 ∨ f = 0 then 2147483648 else Chance.randint X.d ((t - 1) * c_n X.r + i) (c_modulus f)
  else if t = 0 then 9223231301513904128 + X.g i else if f = 0 then 9223372039002259456 else X.word n t i (X.peek n (n - c_n X.r))

def Table : Prop := ∀ n t v u, n = t * X.U + v ∧ v < X.U ∧ v - 8 * c_K X.r = u →
  X.V n = if v < 8 * c_K X.r then if X.code (4 * t) % 8 % 6 < 2 then 0 else X.header n t (v / c_K X.r) (v % c_K X.r)
    else if v + c_n X.r < X.U then X.node n t u (if u < c_n X.r then u else u - c_n X.r) else X.peek n (n - c_n X.r) / 4294967296

structure Product : Prop where
  table : X.Table
  type : ¬X.code (4 * t) % 8 % 6 < 2
  size : X.src t * X.U + (8 * c_K X.r + 3 * c_n X.r) ≤ t * X.U ∧ t * X.U < 4294967296
  fits : ∀ i < c_n X.r, X.V (X.src t * X.U + 8 * c_K X.r + i + c_n X.r) < 18446744073709551615

structure Runs : Prop where
  ready : Ready
  rung : c_rung X.e = X.r
  table : X.Table
  lt : X.e < c_nE
  size : (c_T X.e + 1) * X.U < 4294967296
  fits : ∀ t < c_T X.e + 1, ∀ i < c_n X.r, X.V (t * X.U + 8 * c_K X.r + i + c_n X.r) < 18446744073709551615

namespace Product

end Product

namespace Runs

end Runs

end Job

end

end DG.Check

end

section -- AllB.Run.Api


/-! The interface is `Ready.machine`, and `Ready.rung : Ready → r < c_R → Rung r` from `Run/Store.lean`. -/

namespace DG.Check

end DG.Check

end

section -- AllB.Cert.Api




namespace DG.Run

end DG.Run

end

section -- AllB.Upper.Main



end


/-- Only waits until the task queue is empty, so that the kernel's checks, which are serial, overlap with elaboration. -/
elab "#pace" : command => do for _ in [0:8] do discard <| IO.wait (← BaseIO.asTask (pure ()))

section -- Upper.Pre


/-! Without this shortcut, instance search takes a detour through étale algebras, which both kernels would then replay. -/

instance (priority := high) DG.Upper.torsionFree : Module.IsTorsionFree ℝ ℝ := ⟨fun _ h => h.1⟩

-- Left out here: 8 repetitive declarations (beta_pos, kap_pos, neutral, …, InPast).
namespace DG
open Matrix Filter Topology
variable {ι : Type*} [Fintype ι] {P Q : Matrix ι ι ℝ}
namespace Lat
theorem psd_quad (hP : P.PosSemidef) (x : ι → ℝ) : 0 ≤ x ⬝ᵥ P *ᵥ x := by
  simpa using hP.dotProduct_mulVec_nonneg x

#pace
theorem psd_of_quad (hP : P.IsHermitian) (h : ∀ x : ι → ℝ, 0 ≤ x ⬝ᵥ P *ᵥ x) : P.PosSemidef :=
  .of_dotProduct_mulVec_nonneg hP (by simpa using h)

#pace
theorem pd_quad (hP : P.PosDef) {x : ι → ℝ} (hx : x ≠ 0) : 0 < x ⬝ᵥ P *ᵥ x := by
  simpa using hP.dotProduct_mulVec_pos hx

#pace
theorem pd_of_quad (hP : P.IsHermitian) (h : ∀ x : ι → ℝ, x ≠ 0 → 0 < x ⬝ᵥ P *ᵥ x) : P.PosDef :=
  .of_dotProduct_mulVec_pos hP (by simpa using h)

#pace
omit [Fintype ι] in
theorem herm_apply (hP : P.IsHermitian) (i j : ι) : P i j = P j i := by
  simpa using (hP.apply i j).symm

#pace
omit [Fintype ι] in
theorem herm_of_apply (h : ∀ i j, P i j = P j i) : P.IsHermitian := by
  ext i j; /-> i j : ι  ⊢ Pᴴ i j = P i j -/ simp [h i j]

#pace
theorem quad_eq {R : Type*} [CommRing R] (P : Matrix ι ι R) (x y : ι → R) :
    x ⬝ᵥ P *ᵥ y = ∑ i, ∑ j, x i * y j * P i j := by
  simp only [dotProduct, mulVec, Finset.mul_sum]
  --> ⊢ ∑ x_1, ∑ i, x x_1 * (P x_1 i * y i) = ∑ i, ∑ j, x i * y j * P i j
  exact Finset.sum_congr rfl fun i _ => Finset.sum_congr rfl fun j _ => by ring

#pace
theorem quad_comm (hP : P.IsHermitian) (x y : ι → ℝ) : x ⬝ᵥ P *ᵥ y = y ⬝ᵥ P *ᵥ x := by
  rw [quad_eq, quad_eq, Finset.sum_comm]
  --> ⊢ ∑ y_1, ∑ x_1, x x_1 * y y_1 * P x_1 y_1 = ∑ i, ∑ j, y i * x j * P i j
  exact Finset.sum_congr rfl fun i _ => Finset.sum_congr rfl fun j _ => by rw [herm_apply hP i j]; /-> i : ι;  x✝¹ : i ∈ Finset.univ;  j : ι;  x✝ : j ∈ Finset.univ  ⊢ x j * y i * P j i = y i * x j * P j i -/ ring

#pace
theorem dot_self_nonneg (x : ι → ℝ) : 0 ≤ x ⬝ᵥ x := Finset.sum_nonneg fun _ _ => mul_self_nonneg _

#pace
theorem exists_quad_le (Q : Matrix ι ι ℝ) : ∃ C : ℝ, 0 < C ∧ ∀ x, |x ⬝ᵥ Q *ᵥ x| ≤ C * (x ⬝ᵥ x) := by
  refine ⟨∑ i, ∑ j, |Q i j| + 1, by positivity, fun x => ?_⟩
  --> x : ι → ℝ  ⊢ |x ⬝ᵥ Q *ᵥ x| ≤ (∑ i, ∑ j, |Q i j| + 1) * x ⬝ᵥ x
  have h (i) : |x i| * |x i| ≤ x ⬝ᵥ x := by
    rw [abs_mul_abs_self]
    --> ⊢ x i * x i ≤ x ⬝ᵥ x
    exact Finset.single_le_sum (f := fun i => x i * x i) (fun _ _ => mul_self_nonneg _) (Finset.mem_univ i)
  rw [quad_eq, add_mul, one_mul, Finset.sum_mul]
  --> ⊢ |∑ i, ∑ j, x i * x j * Q i j| ≤ ∑ i, (∑ j, |Q i j|) * x ⬝ᵥ x + x ⬝ᵥ x
  refine le_add_of_le_of_nonneg ?_ (dot_self_nonneg x)
  --> ⊢ |∑ i, ∑ j, x i * x j * Q i j| ≤ ∑ i, (∑ j, |Q i j|) * x ⬝ᵥ x
  refine (Finset.abs_sum_le_sum_abs _ _).trans (Finset.sum_le_sum fun i _ => ?_)
  --> i : ι;  x✝ : i ∈ Finset.univ  ⊢ |∑ j, x i * x j * Q i j| ≤ (∑ j, |Q i j|) * x ⬝ᵥ x
  rw [Finset.sum_mul]
  --> ⊢ |∑ j, x i * x j * Q i j| ≤ ∑ i_1, |Q i i_1| * x ⬝ᵥ x
  refine (Finset.abs_sum_le_sum_abs _ _).trans (Finset.sum_le_sum fun j _ => ?_)
  --> j : ι;  x✝ : j ∈ Finset.univ  ⊢ |x i * x j * Q i j| ≤ |Q i j| * x ⬝ᵥ x
  rw [abs_mul, abs_mul, mul_comm]
  --> ⊢ |Q i j| * (|x i| * |x j|) ≤ |Q i j| * x ⬝ᵥ x
  refine mul_le_mul_of_nonneg_left ?_ (abs_nonneg _)
  --> ⊢ |x i| * |x j| ≤ x ⬝ᵥ x
  linarith [h i, h j, mul_self_nonneg (|x i| - |x j|)]

#pace
theorem mulVec_inv [DecidableEq ι] (hP : P.PosDef) (x : ι → ℝ) : P *ᵥ (P⁻¹ *ᵥ x) = x := by
  rw [mulVec_mulVec, mul_nonsing_inv _ hP.det_pos.ne'.isUnit, one_mulVec]

#pace
theorem legendre [DecidableEq ι] (hP : P.PosDef) (x y : ι → ℝ) :
    2 * (x ⬝ᵥ y) - y ⬝ᵥ P⁻¹ *ᵥ y ≤ x ⬝ᵥ P *ᵥ x := by
  have := psd_quad hP.posSemidef (x - P⁻¹ *ᵥ y)
  --> this : 0 ≤ (x - P⁻¹ *ᵥ y) ⬝ᵥ P *ᵥ (x - P⁻¹ *ᵥ y)
  simp only [mulVec_sub, sub_dotProduct, dotProduct_sub] at this
  --> this : 0 ≤ x ⬝ᵥ P *ᵥ x - P⁻¹ *ᵥ y ⬝ᵥ P *ᵥ x - (x ⬝ᵥ P *ᵥ P⁻¹ *ᵥ y - P⁻¹ *ᵥ y ⬝ᵥ P *ᵥ P⁻¹ *ᵥ y)
  rw [quad_comm hP.1 (P⁻¹ *ᵥ y) x, mulVec_inv hP, dotProduct_comm (P⁻¹ *ᵥ y)] at this
  --> this : 0 ≤ x ⬝ᵥ P *ᵥ x - x ⬝ᵥ y - (x ⬝ᵥ y - y ⬝ᵥ P⁻¹ *ᵥ y)
  linarith

#pace
theorem exists_le_quad (hP : P.PosDef) : ∃ c : ℝ, 0 < c ∧ ∀ x, c * (x ⬝ᵥ x) ≤ x ⬝ᵥ P *ᵥ x := by
  classical
  obtain ⟨C, hC, h⟩ := exists_quad_le P⁻¹
  --> C : ℝ;  hC : 0 < C;  h : ∀ (x : ι → ℝ), |x ⬝ᵥ P⁻¹ *ᵥ x| ≤ C * x ⬝ᵥ x
  refine ⟨C⁻¹, by positivity, fun x => ?_⟩
  --> x : ι → ℝ  ⊢ C⁻¹ * x ⬝ᵥ x ≤ x ⬝ᵥ P *ᵥ x
  have h1 := legendre hP x (C⁻¹ • x)
  --> h1 : 2 * x ⬝ᵥ C⁻¹ • x - C⁻¹ • x ⬝ᵥ P⁻¹ *ᵥ C⁻¹ • x ≤ x ⬝ᵥ P *ᵥ x
  simp only [mulVec_smul, smul_dotProduct, dotProduct_smul, smul_eq_mul] at h1
  --> h1 : 2 * (C⁻¹ * x ⬝ᵥ x) - C⁻¹ * (C⁻¹ * x ⬝ᵥ P⁻¹ *ᵥ x) ≤ x ⬝ᵥ P *ᵥ x
  have h2 : C⁻¹ * (x ⬝ᵥ P⁻¹ *ᵥ x) ≤ x ⬝ᵥ x := (inv_mul_le_iff₀ hC).2 (abs_le.1 (h x)).2
  linarith [mul_le_mul_of_nonneg_left h2 (inv_pos.2 hC).le]

#pace
theorem summable_pi {f : ℤ → ℝ} (h0 : ∀ n, 0 ≤ f n) (hf : Summable f) :
    Summable fun q : ι → ℤ => ∏ i, f (q i) := by
  classical
  refine summable_of_sum_le (c := ∏ _i : ι, ∑' n, f n) (fun q => Finset.prod_nonneg fun _ _ => h0 _) fun s => ?_
  --> s : Finset (ι → ℤ)  ⊢ ∑ x ∈ s, ∏ i, f (x i) ≤ ∏ _i, ∑' (n : ℤ), f n
  calc _ ≤ ∑ q ∈ Fintype.piFinset fun i => s.image (· i), ∏ i, f (q i) :=
        Finset.sum_le_sum_of_subset_of_nonneg
          (fun q hq => Fintype.mem_piFinset.2 fun i => Finset.mem_image_of_mem _ hq)
          fun _ _ _ => Finset.prod_nonneg fun _ _ => h0 _
    _ = ∏ i, ∑ n ∈ s.image (· i), f n := (Finset.prod_univ_sum _ fun _ n => f n).symm
    _ ≤ _ := Finset.prod_le_prod (fun _ _ => Finset.sum_nonneg fun _ _ => h0 _)
          fun _ _ => hf.sum_le_tsum _ fun _ _ => h0 _

#pace
theorem summable_one {c : ℝ} (hc : 0 < c) (a : ℝ) :
    Summable fun n : ℤ => Real.exp (-(c * (n * n)) + a * |(n : ℝ)|) := by
  refine (summable_pow_mul_jacobiTheta₂_term_bound (a / (2 * Real.pi)) (div_pos hc Real.pi_pos) 0).congr fun n => ?_
  --> n : ℤ  ⊢ ↑|n| ^ 0 * Real.exp (-Real.pi * (c / Real.pi * ↑n ^ 2 - 2 * (a / (2 * Real.pi)) * ↑|n|)) = …
  rw [pow_zero, one_mul]
  --> ⊢ Real.exp (-Real.pi * (c / Real.pi * ↑n ^ 2 - 2 * (a / (2 * Real.pi)) * ↑|n|)) = Real.exp (-(c * (↑n * ↑n)) + a * |↑n|)
  congr 1
  --> ⊢ -Real.pi * (c / Real.pi * ↑n ^ 2 - 2 * (a / (2 * Real.pi)) * ↑|n|) = -(c * (↑n * ↑n)) + a * |↑n|
  push_cast
  --> ⊢ -Real.pi * (c / Real.pi * ↑n ^ 2 - 2 * (a / (2 * Real.pi)) * |↑n|) = -(c * (↑n * ↑n)) + a * |↑n|
  field_simp
  --> ⊢ -(c * ↑n ^ 2 - a * |↑n|) = -(c * ↑n ^ 2) + a * |↑n|
  ring

/-- At most exponential growth. -/
def Tame (O : (ι → ℤ) → ℝ) : Prop := ∃ C a : ℝ, ∀ q, |O q| ≤ C * Real.exp (a * ∑ i, |(q i : ℝ)|)

variable {O O' : (ι → ℤ) → ℝ}

#pace
theorem Tame.mono (h : Tame O) (h' : ∀ q, |O' q| ≤ |O q|) : Tame O' :=
  let ⟨C, a, h⟩ := h; ⟨C, a, fun q => (h' q).trans (h q)⟩

#pace
theorem Tame.abs (h : Tame O) : Tame fun q => |O q| := h.mono (by simp)

#pace
theorem Tame.neg (h : Tame O) : Tame fun q => -O q := h.mono (by simp)

#pace
theorem tame_const (c : ℝ) : Tame fun _ : ι → ℤ => c := ⟨|c|, 0, by simp⟩

#pace
theorem Tame.mul (h : Tame O) (h' : Tame O') : Tame fun q => O q * O' q := by
  obtain ⟨C, a, h⟩ := h
  --> C a : ℝ;  h : ∀ (q : ι → ℤ), |O q| ≤ C * Real.exp (a * ∑ i, |↑(q i)|)
  obtain ⟨C', a', h'⟩ := h'
  --> C' a' : ℝ;  h' : ∀ (q : ι → ℤ), |O' q| ≤ C' * Real.exp (a' * ∑ i, |↑(q i)|)
  refine ⟨C * C', a + a', fun q => ?_⟩
  --> q : ι → ℤ  ⊢ |(fun q => O q * O' q) q| ≤ C * C' * Real.exp ((a + a') * ∑ i, |↑(q i)|)
  rw [abs_mul, add_mul, Real.exp_add, mul_mul_mul_comm]
  --> ⊢ |O q| * |O' q| ≤ C * Real.exp (a * ∑ i, |↑(q i)|) * (C' * Real.exp (a' * ∑ i, |↑(q i)|))
  exact mul_le_mul (h q) (h' q) (abs_nonneg _) ((abs_nonneg _).trans (h q))

#pace
theorem Tame.add (h : Tame O) (h' : Tame O') : Tame fun q => O q + O' q := by
  obtain ⟨C, a, h⟩ := h
  --> C a : ℝ;  h : ∀ (q : ι → ℤ), |O q| ≤ C * Real.exp (a * ∑ i, |↑(q i)|)
  obtain ⟨C', a', h'⟩ := h'
  --> C' a' : ℝ;  h' : ∀ (q : ι → ℤ), |O' q| ≤ C' * Real.exp (a' * ∑ i, |↑(q i)|)
  refine ⟨|C| + |C'|, max a a', fun q => (abs_add_le _ _).trans ((add_le_add (h q) (h' q)).trans ?_)⟩
  --> q : ι → ℤ
  --> ⊢ C * Real.exp (a * ∑ i, |↑(q i)|) + C' * Real.exp (a' * ∑ i, |↑(q i)|) ≤ (|C| + |C'|) * Real.exp (max a a' * ∑ i, |↑(q i)|)
  rw [add_mul]
  --> ⊢ … ≤ |C| * Real.exp (max a a' * ∑ i, |↑(q i)|) + |C'| * Real.exp (max a a' * ∑ i, |↑(q i)|)
  gcongr <;> simp [le_abs_self]

#pace
theorem tame_sum {α : Type*} (s : Finset α) {O : α → (ι → ℤ) → ℝ} (h : ∀ a, Tame (O a)) :
    Tame fun q => ∑ a ∈ s, O a q := by
  classical
  induction s using Finset.induction_on with
  --> ⊢ Tame fun q => ∑ a ∈ ∅, O a q
  | empty => simpa using tame_const 0
  --> a : α;  ha : a ∉ s;  ih : Tame fun q => ∑ a ∈ s, O a q  ⊢ Tame fun q => ∑ a ∈ insert a s, O a q
  | insert a s ha ih => simpa [Finset.sum_insert ha] using (h a).add ih

#pace
theorem tame_apply (i : ι) : Tame fun q : ι → ℤ => q i := by
  refine ⟨1, 1, fun q => ?_⟩
  --> q : ι → ℤ  ⊢ |(fun q => ↑(q i)) q| ≤ 1 * Real.exp (1 * ∑ i, |↑(q i)|)
  have := Finset.single_le_sum (f := fun i => |(q i : ℝ)|) (fun _ _ => abs_nonneg _) (Finset.mem_univ i)
  --> this : |↑(q i)| ≤ ∑ x, |↑(q x)|
  simp only [one_mul]
  --> ⊢ |↑(q i)| ≤ Real.exp (∑ i, |↑(q i)|)
  linarith [Real.add_one_le_exp (∑ i, |(q i : ℝ)|)]

#pace
theorem tame_dot (v : ι → ℝ) : Tame fun q => v ⬝ᵥ toR q :=
  tame_sum _ fun i => (tame_const _).mul (tame_apply i)

#pace
theorem tame_sq (v : ι → ℝ) : Tame fun q => (v ⬝ᵥ toR q) ^ 2 := by
  simpa only [sq] using (tame_dot v).mul (tame_dot v)

#pace
theorem tame_quad (Q : Matrix ι ι ℝ) : Tame fun q => toR q ⬝ᵥ Q *ᵥ toR q :=
  tame_sum _ fun i => (tame_apply i).mul (tame_dot _)

#pace
theorem tame_exp (v : ι → ℝ) : Tame fun q => Real.exp (v ⬝ᵥ toR q) := by
  refine ⟨1, ‖v‖, fun q => ?_⟩
  --> q : ι → ℤ  ⊢ |(fun q => Real.exp (v ⬝ᵥ toR q)) q| ≤ 1 * Real.exp (‖v‖ * ∑ i, |↑(q i)|)
  rw [Real.abs_exp, one_mul, Real.exp_le_exp, Finset.mul_sum]
  --> ⊢ v ⬝ᵥ toR q ≤ ∑ i, ‖v‖ * |↑(q i)|
  refine Finset.sum_le_sum fun i _ => (le_abs_self _).trans ?_
  --> i : ι;  x✝ : i ∈ Finset.univ  ⊢ |v i * toR q i| ≤ ‖v‖ * |↑(q i)|
  rw [abs_mul]
  --> ⊢ |v i| * |toR q i| ≤ ‖v‖ * |↑(q i)|
  exact mul_le_mul_of_nonneg_right (norm_le_pi_norm v i) (abs_nonneg _)

#pace
theorem wt_pos (P : Matrix ι ι ℝ) (q : ι → ℤ) : 0 < wt P q := Real.exp_pos _

#pace
theorem wt_add (P Q : Matrix ι ι ℝ) (q : ι → ℤ) : wt (P + Q) q = wt P q * wt Q q := by
  simp only [wt, add_mulVec, dotProduct_add, neg_add, Real.exp_add]

#pace
theorem wt_line (P Q : Matrix ι ι ℝ) (s : ℝ) (q : ι → ℤ) :
    wt (P + s • Q) q = Real.exp (-(toR q ⬝ᵥ P *ᵥ toR q + s * (toR q ⬝ᵥ Q *ᵥ toR q))) := by
  simp only [wt, add_mulVec, dotProduct_add, smul_mulVec, dotProduct_smul, smul_eq_mul]

#pace
theorem wt_le_one (hQ : Q.PosSemidef) (q : ι → ℤ) : wt Q q ≤ 1 :=
  Real.exp_le_one_iff.2 (neg_nonpos.2 (psd_quad hQ _))

#pace
omit [Fintype ι] in
theorem toR_zero : toR (0 : ι → ℤ) = 0 := by ext; /-> x✝ : ι  ⊢ toR 0 x✝ = 0 x✝ -/ simp [toR]

#pace
theorem wt_zero (P : Matrix ι ι ℝ) : wt P 0 = 1 := by simp [wt, toR_zero]

end Lat

open DG.Lat

#pace
theorem summable_wt_mul (hP : P.PosDef) {O : (ι → ℤ) → ℝ} (C a : ℝ)
    (hO : ∀ q, |O q| ≤ C * Real.exp (a * ∑ i, |(q i : ℝ)|)) : Summable fun q => wt P q * O q := by
  obtain ⟨c, hc, h⟩ := exists_le_quad hP
  --> c : ℝ;  hc : 0 < c;  h : ∀ (x : ι → ℝ), c * x ⬝ᵥ x ≤ x ⬝ᵥ P *ᵥ x
  refine ((summable_pi (fun _ => (Real.exp_pos _).le) (summable_one hc a)).mul_left C).of_norm_bounded fun q => ?_
  --> q : ι → ℤ  ⊢ ‖wt P q * O q‖ ≤ C * ∏ i, Real.exp (-(c * (↑(q i) * ↑(q i))) + a * |↑(q i)|)
  rw [← Real.exp_sum, Finset.sum_add_distrib, Real.exp_add, Finset.sum_neg_distrib, ← Finset.mul_sum,
    ← Finset.mul_sum, mul_left_comm, norm_mul, Real.norm_of_nonneg (wt_pos _ _).le]
  --> ⊢ wt P q * ‖O q‖ ≤ Real.exp (-(c * ∑ i, ↑(q i) * ↑(q i))) * (C * Real.exp (a * ∑ i, |↑(q i)|))
  exact mul_le_mul (Real.exp_le_exp.2 (neg_le_neg (h (toR q)))) (hO q) (norm_nonneg _) (Real.exp_pos _).le

#pace
theorem Lat.Tame.summable {O : (ι → ℤ) → ℝ} (h : Tame O) (hP : P.PosDef) :
    Summable fun q => wt P q * O q :=
  let ⟨C, a, h⟩ := h; summable_wt_mul hP C a h

#pace
theorem summable_wt (hP : P.PosDef) : Summable (wt P) := by
  simpa using (tame_const 1).summable hP

#pace
theorem one_le_theta (hP : P.PosDef) : 1 ≤ theta P :=
  wt_zero P ▸ (summable_wt hP).le_tsum 0 fun _ _ => (wt_pos _ _).le

#pace
theorem Lat.theta_pos (hP : P.PosDef) : 0 < theta P := one_pos.trans_le (one_le_theta hP)

#pace
theorem Lat.pd_of_le (hP : P.PosDef) (h : (Q - P).PosSemidef) : Q.PosDef := by
  simpa using hP.add_posSemidef h

#pace
theorem Lat.hasDerivAt_sum {O : (ι → ℤ) → ℝ} (hO : Tame O) {t : ℝ} (hP : (P + t • Q).PosDef) :
    HasDerivAt (fun s : ℝ => ∑' q, wt (P + s • Q) q * O q)
      (-∑' q, wt (P + t • Q) q * ((toR q ⬝ᵥ Q *ᵥ toR q) * O q)) t := by
  obtain ⟨c, hc, h⟩ := exists_le_quad hP
  --> c : ℝ;  hc : 0 < c;  h : ∀ (x : ι → ℝ), c * x ⬝ᵥ x ≤ x ⬝ᵥ (P + t • Q) *ᵥ x
  obtain ⟨C, hC, h'⟩ := exists_quad_le Q
  --> C : ℝ;  hC : 0 < C;  h' : ∀ (x : ι → ℝ), |x ⬝ᵥ Q *ᵥ x| ≤ C * x ⬝ᵥ x
  have ht : t ∈ Metric.ball t (c / 2 / C) := Metric.mem_ball_self (by positivity)
  rw [← tsum_neg]
  --> ⊢ HasDerivAt … (∑' (b : ι → ℤ), -(wt (P + t • Q) b * (toR b ⬝ᵥ Q *ᵥ toR b * O b))) t
  refine hasDerivAt_tsum_of_isPreconnected (g := fun q s => wt (P + s • Q) q * O q)
    (g' := fun q s => -(wt (P + s • Q) q * ((toR q ⬝ᵥ Q *ᵥ toR q) * O q)))
    (((tame_quad Q).mul hO).abs.summable (hP.smul (a := (1 / 2 : ℝ)) (by norm_num)))
    Metric.isOpen_ball (convex_ball _ _).isPreconnected (fun q s _ => ?_) (fun q s hs => ?_) ht (hO.summable hP) ht
  --> q : ι → ℤ;  s : ℝ;  x✝ : s ∈ Metric.ball t (c / 2 / C)
  --> ⊢ HasDerivAt (fun s => wt (P + s • Q) q * O q) (-(wt (P + s • Q) q * (toR q ⬝ᵥ Q *ᵥ toR q * O q))) s
  · simp only [wt_line]
    --> ⊢ HasDerivAt (fun s => Real.exp (-(toR q ⬝ᵥ P *ᵥ toR q + s * toR q ⬝ᵥ Q *ᵥ toR q)) * O q) (-(Real.exp (-(toR q ⬝ᵥ P *ᵥ toR q + s * toR q ⬝ᵥ Q *ᵥ toR q)) * (toR q ⬝ᵥ Q *ᵥ toR q * O q))) s
    exact ((((hasDerivAt_id' s).mul_const _).const_add _).fun_neg.exp.mul_const _).congr_deriv (by ring)
  --> q : ι → ℤ;  s : ℝ;  hs : s ∈ Metric.ball t (c / 2 / C)
  --> ⊢ ‖-(wt (P + s • Q) q * (toR q ⬝ᵥ Q *ᵥ toR q * O q))‖ ≤ wt ((1 / 2) • (P + t • Q)) q * |toR q ⬝ᵥ Q *ᵥ toR q * O q|
  · rw [norm_neg, norm_mul, Real.norm_of_nonneg (wt_pos _ _).le]
    --> ⊢ wt (P + s • Q) q * ‖toR q ⬝ᵥ Q *ᵥ toR q * O q‖ ≤ wt ((1 / 2) • (P + t • Q)) q * |toR q ⬝ᵥ Q *ᵥ toR q * O q|
    refine mul_le_mul_of_nonneg_right (Real.exp_le_exp.2 ?_) (abs_nonneg _)
    --> ⊢ -(toR q ⬝ᵥ (P + s • Q) *ᵥ toR q) ≤ -(toR q ⬝ᵥ ((1 / 2) • (P + t • Q)) *ᵥ toR q)
    have h1 := h (toR q)
    --> h1 : c * toR q ⬝ᵥ toR q ≤ toR q ⬝ᵥ (P + t • Q) *ᵥ toR q
    have h2 : |(s - t) * (toR q ⬝ᵥ Q *ᵥ toR q)| ≤ c / 2 / C * (C * (toR q ⬝ᵥ toR q)) := by
      rw [abs_mul]
      --> ⊢ |s - t| * |toR q ⬝ᵥ Q *ᵥ toR q| ≤ c / 2 / C * (C * toR q ⬝ᵥ toR q)
      exact mul_le_mul (le_of_lt hs) (h' _) (abs_nonneg _) (by positivity)
    rw [← mul_assoc, div_mul_cancel₀ _ hC.ne'] at h2
    --> h2 : |(s - t) * toR q ⬝ᵥ Q *ᵥ toR q| ≤ c / 2 * toR q ⬝ᵥ toR q
    simp only [add_mulVec, dotProduct_add, smul_mulVec, dotProduct_smul, smul_eq_mul] at h1 ⊢
    --> h1 : c * toR q ⬝ᵥ toR q ≤ toR q ⬝ᵥ P *ᵥ toR q + t * toR q ⬝ᵥ Q *ᵥ toR q
    --> ⊢ -(toR q ⬝ᵥ P *ᵥ toR q + s * toR q ⬝ᵥ Q *ᵥ toR q) ≤ -(1 / 2 * (toR q ⬝ᵥ P *ᵥ toR q + t * toR q ⬝ᵥ Q *ᵥ toR q))
    linarith [(abs_le.1 h2).1]

#pace
theorem Lat.hasDerivAt_theta {t : ℝ} (hP : (P + t • Q).PosDef) :
    HasDerivAt (fun s : ℝ => theta (P + s • Q)) (-∑' q, wt (P + t • Q) q * (toR q ⬝ᵥ Q *ᵥ toR q)) t := by
  simpa only [mul_one, theta] using Lat.hasDerivAt_sum (tame_const 1) hP

#pace
theorem Lat.sum_covM (hP : P.PosDef) (K : ι → ι → ℝ) :
    ∑ i, ∑ j, K i j * covM P i j = (∑' q, wt P q * ∑ i, ∑ j, q i * q j * K i j) / theta P := by
  have h := hasSum_sum (s := .univ) fun i _ => hasSum_sum (s := .univ) fun j _ =>
    (((tame_apply i).mul (tame_apply j)).summable hP).hasSum.mul_right (K i j)
  --> h : HasSum (fun b => ∑ i, ∑ i_1, wt P b * (↑(b i) * ↑(b i_1)) * K i i_1) (∑ i, ∑ i_1, (∑' (b : ι → ℤ), wt P b * (↑(b i) * ↑(b i_1))) * K i i_1)
  simp only [mul_assoc (wt P _), ← Finset.mul_sum] at h
  --> h : HasSum (fun b => wt P b * ∑ i, ∑ i_1, ↑(b i) * ↑(b i_1) * K i i_1) …
  simp only [h.tsum_eq, Finset.sum_div, covM, of_apply]
  --> ⊢ ∑ i, ∑ j, K i j * ((∑' (q : ι → ℤ), wt P q * (↑(q i) * ↑(q j))) / theta P) = ∑ x, ∑ i, (∑' (b : ι → ℤ), wt P b * (↑(b x) * ↑(b i))) * K x i / theta P
  exact Finset.sum_congr rfl fun i _ => Finset.sum_congr rfl fun j _ => by ring

#pace
theorem Lat.covM_symm (P : Matrix ι ι ℝ) (i j : ι) : covM P i j = covM P j i := by
  simp only [covM, of_apply, mul_comm]

#pace
theorem Lat.trace_covM (hP : P.PosDef) (Q : Matrix ι ι ℝ) :
    (Q * covM P).trace = (∑' q, wt P q * (toR q ⬝ᵥ Q *ᵥ toR q)) / theta P := by
  simp only [quad_eq, toR, ← sum_covM hP fun i j => Q i j, trace, diag_apply, mul_apply]
  --> ⊢ ∑ i, ∑ j, Q i j * covM P j i = ∑ i, ∑ j, Q i j * covM P i j
  exact Finset.sum_congr rfl fun i _ => Finset.sum_congr rfl fun j _ => by rw [covM_symm]

#pace
theorem covM_quad (hP : P.PosDef) (u v : ι → ℝ) :
    u ⬝ᵥ covM P *ᵥ v = (∑' q, wt P q * ((u ⬝ᵥ toR q) * (v ⬝ᵥ toR q))) / theta P := by
  rw [quad_eq, sum_covM hP]
  --> ⊢ (∑' (q : ι → ℤ), wt P q * ∑ i, ∑ j, ↑(q i) * ↑(q j) * (u i * v j)) / theta P = …
  simp only [dotProduct, Finset.sum_mul_sum, toR]
  --> ⊢ … = (∑' (q : ι → ℤ), wt P q * ∑ i, ∑ j, u i * ↑(q i) * (v j * ↑(q j))) / theta P
  congr 3 with q
  --> q : ι → ℤ
  --> ⊢ wt P q * ∑ i, ∑ j, ↑(q i) * ↑(q j) * (u i * v j) = wt P q * ∑ i, ∑ j, u i * ↑(q i) * (v j * ↑(q j))
  congr 2 with i
  --> i : ι  ⊢ ∑ j, ↑(q i) * ↑(q j) * (u i * v j) = ∑ j, u i * ↑(q i) * (v j * ↑(q j))
  congr 1 with j
  --> j : ι  ⊢ ↑(q i) * ↑(q j) * (u i * v j) = u i * ↑(q i) * (v j * ↑(q j))
  ring

#pace
theorem covM_posSemidef (hP : P.PosDef) : (covM P).PosSemidef := by
  refine psd_of_quad (herm_of_apply (covM_symm P)) fun v => ?_
  --> v : ι → ℝ  ⊢ 0 ≤ v ⬝ᵥ covM P *ᵥ v
  rw [covM_quad hP]
  --> ⊢ 0 ≤ (∑' (q : ι → ℤ), wt P q * (v ⬝ᵥ toR q * v ⬝ᵥ toR q)) / theta P
  exact div_nonneg (tsum_nonneg fun q => mul_nonneg (wt_pos _ _).le (mul_self_nonneg _)) (theta_pos hP).le

#pace
theorem hasDerivAt_log_theta (hQ : Q.IsHermitian) {t : ℝ} (hP : (P + t • Q).PosDef) :
    HasDerivAt (fun s : ℝ => Real.log (theta (P + s • Q))) (-(Q * covM (P + t • Q)).trace) t := by
  rw [trace_covM hP, ← neg_div]
  --> ⊢ HasDerivAt … ((-∑' (q : ι → ℤ), wt (P + t • Q) q * toR q ⬝ᵥ Q *ᵥ toR q) / theta (P + t • Q)) t
  exact (hasDerivAt_theta hP).log (theta_pos hP).ne'

#pace
/-- Jensen's inequality. -/
theorem log_theta_sub_le (hP : P.PosDef) (hQ : Q.PosDef) :
    Real.log (theta P) - Real.log (theta Q) ≤ ((Q - P) * covM P).trace := by
  have h0 := theta_pos hP
  --> h0 : 0 < theta P
  have hm := (eq_div_iff h0.ne').1 (trace_covM hP (Q - P))
  --> hm : ((Q - P) * covM P).trace * theta P = ∑' (q : ι → ℤ), wt P q * toR q ⬝ᵥ (Q - P) *ᵥ toR q
  generalize ((Q - P) * covM P).trace = m at hm ⊢
  --> m : ℝ;  hm : m * theta P = ∑' (q : ι → ℤ), wt P q * toR q ⬝ᵥ (Q - P) *ᵥ toR q
  --> ⊢ Real.log (theta P) - Real.log (theta Q) ≤ m
  have h1 := ((tame_quad (Q - P)).summable hP).hasSum
  --> h1 : HasSum (fun q => wt P q * toR q ⬝ᵥ (Q - P) *ᵥ toR q) (∑' (b : ι → ℤ), wt P b * toR b ⬝ᵥ (Q - P) *ᵥ toR b)
  rw [← hm, mul_comm m] at h1
  --> h1 : HasSum (fun q => wt P q * toR q ⬝ᵥ (Q - P) *ᵥ toR q) (theta P * m)
  have h2 : theta P * (m + 1) - theta P * m ≤ theta Q * Real.exp m := by
    refine hasSum_le (fun q => ?_) (((summable_wt hP).hasSum.mul_right _).sub h1) ((summable_wt hQ).hasSum.mul_right _)
    --> q : ι → ℤ  ⊢ wt P q * (m + 1) - wt P q * toR q ⬝ᵥ (Q - P) *ᵥ toR q ≤ wt Q q * Real.exp m
    conv_rhs => rw [← add_sub_cancel P Q, wt_add, mul_assoc]
    --> ⊢ wt P q * (m + 1) - wt P q * toR q ⬝ᵥ (Q - P) *ᵥ toR q ≤ wt P q * (wt (Q - P) q * Real.exp m)
    rw [← mul_sub]
    --> ⊢ wt P q * (m + 1 - toR q ⬝ᵥ (Q - P) *ᵥ toR q) ≤ wt P q * (wt (Q - P) q * Real.exp m)
    refine mul_le_mul_of_nonneg_left ?_ (wt_pos _ _).le
    --> ⊢ m + 1 - toR q ⬝ᵥ (Q - P) *ᵥ toR q ≤ wt (Q - P) q * Real.exp m
    rw [wt, ← Real.exp_add]
    --> ⊢ m + 1 - toR q ⬝ᵥ (Q - P) *ᵥ toR q ≤ Real.exp (-(toR q ⬝ᵥ (Q - P) *ᵥ toR q) + m)
    exact le_trans (by linarith) (Real.add_one_le_exp _)
  have h3 := Real.log_le_log h0 (show theta P ≤ theta Q * Real.exp m by linarith)
  --> h3 : Real.log (theta P) ≤ Real.log (theta Q * Real.exp m)
  rw [Real.log_mul (theta_pos hQ).ne' (Real.exp_pos _).ne', Real.log_exp] at h3
  --> h3 : Real.log (theta P) ≤ Real.log (theta Q) + m
  linarith

end DG

end

section -- Lat.Lap


/-! The lattice Laplacian as a sum of squares. -/

namespace DG

open Matrix Problem

namespace Lat

#pace
theorem lapK_neg (M : ℝ) (x : Site) : lapK M (-x) = lapK M x := by
  refine if_congr neg_eq_zero rfl (if_congr ?_ rfl rfl)
  --> ⊢ -x = (1, 0) ∨ -x = (-1, 0) ∨ -x = (0, 1) ∨ -x = (0, -1) ↔ x = (1, 0) ∨ x = (-1, 0) ∨ x = (0, 1) ∨ x = (0, -1)
  simp only [Prod.ext_iff, Prod.fst_neg, Prod.snd_neg]
  --> ⊢ -x.1 = 1 ∧ -x.2 = 0 ∨ -x.1 = -1 ∧ -x.2 = 0 ∨ -x.1 = 0 ∧ -x.2 = 1 ∨ -x.1 = 0 ∧ -x.2 = -1 ↔ x.1 = 1 ∧ x.2 = 0 ∨ x.1 = -1 ∧ x.2 = 0 ∨ x.1 = 0 ∧ x.2 = 1 ∨ x.1 = 0 ∧ x.2 = -1
  omega

#pace
theorem lapK_eq (M : ℝ) (x y : Site) : lapK M (x - y) = (4 + M) * (if y = x then 1 else 0)
    - (if y = x + (1, 0) then 1 else 0) - (if y = x - (1, 0) then 1 else 0)
    - (if y = x + (0, 1) then 1 else 0) - (if y = x - (0, 1) then 1 else 0) := by
  obtain ⟨d, rfl⟩ : ∃ d, y = x + d := ⟨y - x, by abel⟩
  --> ⊢ lapK M (x - (x + d)) = (((((4 + M) * if x + d = x then 1 else 0) - if x + d = x + (1, 0) then 1 else 0) - if x + d = x - (1, 0) then 1 else 0) - if x + d = x + (0, 1) then 1 else 0) - if x + d = x - (0, 1) then 1 else 0
  rw [sub_add_cancel_left, lapK_neg]
  --> ⊢ lapK M d = …
  simp only [sub_eq_add_neg x, add_right_inj, add_eq_left, Prod.neg_mk, neg_zero, lapK]
  --> ⊢ (if d = 0 then 4 + M else if d = (1, 0) ∨ d = (-1, 0) ∨ d = (0, 1) ∨ d = (0, -1) then -1 else 0) = (((((4 + M) * if d = 0 then 1 else 0) - if d = (1, 0) then 1 else 0) - if d = (-1, 0) then 1 else 0) - if d = (0, 1) then 1 else 0) - if d = (0, -1) then 1 else 0
  by_cases h : d = 0 ∨ d = (1, 0) ∨ d = (-1, 0) ∨ d = (0, 1) ∨ d = (0, -1)
  --> h : d = 0 ∨ d = (1, 0) ∨ d = (-1, 0) ∨ d = (0, 1) ∨ d = (0, -1)
  · rcases h with rfl | rfl | rfl | rfl | rfl <;> simp [Prod.ext_iff]
  --> h : ¬(d = 0 ∨ d = (1, 0) ∨ d = (-1, 0) ∨ d = (0, 1) ∨ d = (0, -1))
  · simp only [not_or] at h
    --> h : ¬d = 0 ∧ ¬d = (1, 0) ∧ ¬d = (-1, 0) ∧ ¬d = (0, 1) ∧ ¬d = (0, -1)
    simp [h]

variable {Λ : Finset Site} {f : Site → ℝ}

#pace
theorem sum_lapK (hf : ∀ x ∉ Λ, f x = 0) (M : ℝ) (x : Site) : ∑ y ∈ Λ, f y * lapK M (x - y) =
    (4 + M) * f x - f (x + (1, 0)) - f (x - (1, 0)) - f (x + (0, 1)) - f (x - (0, 1)) := by
  have h (z) : ∑ y ∈ Λ, f y * (if y = z then 1 else 0) = f z := by
    by_cases h : z ∈ Λ <;> simp [h, hf]
  simp only [lapK_eq, mul_sub, Finset.sum_sub_distrib, mul_left_comm _ (4 + M), ← Finset.mul_sum, h]

#pace
theorem hasSum_lapK (hf : ∀ x ∉ Λ, f x = 0) (M : ℝ) :
    HasSum (fun x => (f (x + (1, 0)) - f x) ^ 2 + (f (x + (0, 1)) - f x) ^ 2 + M * f x ^ 2)
      (∑ x ∈ Λ, ∑ y ∈ Λ, f x * f y * lapK M (x - y)) := by
  have h (g : Site → ℝ) : HasSum (fun x => f x * g x) (∑ x ∈ Λ, f x * g x) :=
    hasSum_sum_of_ne_finset_zero fun x hx => by rw [hf x hx, zero_mul]
  have h1 (d : Site) := ((Equiv.addRight d).hasSum_iff.2 (h fun x => f x - f (x - d))).sub (h fun x => f x - f (x - d))
  --> h1 : ∀ (d : Site), HasSum (fun b => ((fun x => f x * (f x - f (x - d))) ∘ ⇑(Equiv.addRight d)) b - f b * (f b - f (b - d))) (∑ x ∈ Λ, f x * (f x - f (x - d)) - ∑ x ∈ Λ, f x * (f x - f (x - d)))
  have h2 := ((h fun x => ∑ y ∈ Λ, f y * lapK M (x - y)).add (h1 (1, 0))).add (h1 (0, 1))
  rw [sub_self, sub_self, add_zero, add_zero] at h2
  --> h2 : HasSum (fun b => f b * ∑ y ∈ Λ, f y * lapK M (b - y) + (((fun x => f x * (f x - f (x - (1, 0)))) ∘ ⇑(Equiv.addRight (1, 0))) b - f b * (f b - f (b - (1, 0)))) + (((fun x => f x * (f x - f (x - (0, 1)))) ∘ ⇑(Equiv.addRight (0, 1))) b - f b * (f b - f (b - (0, 1))))) (∑ x ∈ Λ, f x * ∑ y ∈ Λ, f y * lapK M (x - y))
  simp only [mul_assoc, ← Finset.mul_sum]
  --> ⊢ HasSum … (∑ x ∈ Λ, f x * ∑ i ∈ Λ, f i * lapK M (x - i))
  refine h2.congr_fun fun x => ?_
  --> x : Site
  --> ⊢ … = f x * ∑ y ∈ Λ, f y * lapK M (x - y) + (((fun x => f x * (f x - f (x - (1, 0)))) ∘ ⇑(Equiv.addRight (1, 0))) x - f x * (f x - f (x - (1, 0)))) + (((fun x => f x * (f x - f (x - (0, 1)))) ∘ ⇑(Equiv.addRight (0, 1))) x - f x * (f x - f (x - (0, 1))))
  simp only [sum_lapK hf, Function.comp_apply, Equiv.coe_addRight, add_sub_cancel_right]
  --> ⊢ … = f x * ((4 + M) * f x - f (x + (1, 0)) - f (x - (1, 0)) - f (x + (0, 1)) - f (x - (0, 1))) + (f (x + (1, 0)) * (f (x + (1, 0)) - f x) - f x * (f x - f (x - (1, 0)))) + (f (x + (0, 1)) * (f (x + (0, 1)) - f x) - f x * (f x - f (x - (0, 1))))
  ring

variable {ι : Type*} {pos : ι → Site} {M : ℝ}

def lapP (pos : ι → Site) (M : ℝ) : Matrix ι ι ℝ := of fun i j => lapK M (pos i - pos j)

#pace
theorem lapP_eq [DecidableEq ι] (hp : pos.Injective) (M : ℝ) : lapP pos M = lapP pos 0 + M • 1 := by
  ext i j
  --> i j : ι  ⊢ lapP pos M i j = (lapP pos 0 + M • 1) i j
  by_cases h : i = j <;> simp [lapP, lapK, sub_eq_zero, hp.eq_iff, h]

#pace
theorem lap_eq (Λ : Finset Site) (M : ℝ) : lap Λ M = lap Λ 0 + M • 1 := lapP_eq Subtype.val_injective M

variable [Fintype ι]

#pace
theorem quad_lapP (hp : pos.Injective) (M : ℝ) (v : ι → ℝ) : v ⬝ᵥ lapP pos M *ᵥ v =
    ∑ x ∈ Finset.univ.image pos, ∑ y ∈ Finset.univ.image pos, pos.extend v 0 x * pos.extend v 0 y * lapK M (x - y) := by
  simp only [Finset.sum_image hp.injOn, hp.extend_apply, quad_eq, lapP, of_apply]

#pace
theorem extend_out (v : ι → ℝ) : ∀ x ∉ Finset.univ.image pos, pos.extend v 0 x = 0 :=
  fun x hx => Function.extend_apply' _ _ _ (by simpa using hx)

#pace
theorem lapP_posDef (hp : pos.Injective) (hM : 0 ≤ M) : (lapP pos M).PosDef := by
  refine pd_of_quad (herm_of_apply fun i j => by simp only [lapP, of_apply]; rw [← lapK_neg, neg_sub]) fun v hv => ?_
  --> v : ι → ℝ;  hv : v ≠ 0  ⊢ 0 < v ⬝ᵥ lapP pos M *ᵥ v
  obtain ⟨i, hi, hm⟩ := Set.exists_max_image {i | v i ≠ 0} (fun i => (pos i).1) (Set.toFinite _) (Function.ne_iff.1 hv)
  --> i : ι;  hi : i ∈ {i | v i ≠ 0};  hm : ∀ b ∈ {i | v i ≠ 0}, (pos b).1 ≤ (pos i).1
  rw [quad_lapP hp]
  --> ⊢ 0 < ∑ x ∈ Finset.image pos Finset.univ, ∑ y ∈ Finset.image pos Finset.univ, Function.extend pos v 0 x * Function.extend pos v 0 y * lapK M (x - y)
  refine lt_of_lt_of_le ?_ (le_hasSum (hasSum_lapK (extend_out v) M) (pos i) fun _ _ => by positivity)
  --> ⊢ 0 < (Function.extend pos v 0 (pos i + (1, 0)) - Function.extend pos v 0 (pos i)) ^ 2 + (Function.extend pos v 0 (pos i + (0, 1)) - Function.extend pos v 0 (pos i)) ^ 2 + M * Function.extend pos v 0 (pos i) ^ 2
  have : pos.extend v 0 (pos i + (1, 0)) = 0 := by
    by_cases h : ∃ j, pos j = pos i + (1, 0)
    --> h : ∃ j, pos j = pos i + (1, 0)
    · obtain ⟨j, hj⟩ := h
      --> j : ι;  hj : pos j = pos i + (1, 0)
      rw [← hj, hp.extend_apply]
      --> ⊢ v j = 0
      by_contra h
      --> h : ¬v j = 0  ⊢ False
      simpa [hj] using hm j h
    --> h : ¬∃ j, pos j = pos i + (1, 0)
    · exact Function.extend_apply' _ _ _ h
  have hi : v i ≠ 0 := hi
  rw [this, hp.extend_apply, zero_sub, neg_sq]
  --> ⊢ 0 < v i ^ 2 + (Function.extend pos v 0 (pos i + (0, 1)) - v i) ^ 2 + M * v i ^ 2
  positivity

#pace
theorem mem_box {n : ℕ} {x : Site} : x ∈ box n ↔ (-n ≤ x.1 ∧ x.1 ≤ n) ∧ -n ≤ x.2 ∧ x.2 ≤ n := by
  simp only [box, Finset.mem_product, Finset.mem_Icc]

#pace
theorem card_box (n : ℕ) : (box n).card = (2 * n + 1) ^ 2 := by
  rw [box, Finset.card_product, Int.card_Icc, ← sq]
  congr 1
  omega

#pace
theorem height_out {n : ℕ} (h : box n → ℤ) : ∀ x ∉ box n, height h x = 0 := fun x hx => by simp [height, hx]

#pace
theorem hasSum_height {n : ℕ} (h : box n → ℤ) (M : ℝ) :
    HasSum (fun x => (height h (x + (1, 0)) - height h x) ^ 2 + (height h (x + (0, 1)) - height h x) ^ 2
      + M * height h x ^ 2) (toR h ⬝ᵥ lap (box n) M *ᵥ toR h) := by
  convert hasSum_lapK (height_out h) M using 1
  --> ⊢ toR h ⬝ᵥ lap (box n) M *ᵥ toR h = ∑ x ∈ box n, ∑ y ∈ box n, height h x * height h y * lapK M (x - y)
  simp only [← Finset.sum_coe_sort (box n), quad_eq, lap, of_apply, toR, height, Finset.coe_mem, dif_pos]

end Lat

open DG.Lat

#pace
theorem lap_posDef (Λ : Finset Site) {M : ℝ} (hM : 0 ≤ M) : (lap Λ M).PosDef :=
  lapP_posDef Subtype.val_injective hM

#pace
theorem partition_eq_theta (n : ℕ) : partition n = theta (beta • lap (box n) 0) := by
  refine tsum_congr fun h => ?_
  --> h : ↥(box n) → ℤ  ⊢ Real.exp (-(11 / 20) * energy n h) = wt (beta • lap (box n) 0) h
  rw [wt, smul_mulVec, dotProduct_smul, ← (hasSum_height h 0).tsum_eq, tsum_eq_sum (s := box (n + 1))]
  --> ⊢ Real.exp (-(11 / 20) * energy n h) = Real.exp (-(beta • ∑ b ∈ box (n + 1), ((height h (b + (1, 0)) - height h b) ^ 2 + (height h (b + (0, 1)) - height h b) ^ 2 + 0 * height h b ^ 2)))
  · simp [energy, beta]
  --> ⊢ ∀ b ∉ box (n + 1), (height h (b + (1, 0)) - height h b) ^ 2 + (height h (b + (0, 1)) - height h b) ^ 2 + 0 * height h b ^ 2 = 0
  · intro x hx
    --> x : Site;  hx : x ∉ box (n + 1)
    --> ⊢ (height h (x + (1, 0)) - height h x) ^ 2 + (height h (x + (0, 1)) - height h x) ^ 2 + 0 * height h x ^ 2 = 0
    rw [height_out h x, height_out h (x + _), height_out h (x + _)]
    --> ⊢ (0 - 0) ^ 2 + (0 - 0) ^ 2 + 0 * 0 ^ 2 = 0
    · simp
    --> ⊢ x + (0, 1) ∉ box n
    all_goals simp only [mem_box, Prod.fst_add, Prod.snd_add] at hx ⊢; omega

end DG

end

section -- Green.Walk


/-! The Green function as a sum of random-walk kernels. -/

namespace DG.Green

open Problem Finset Filter Topology

noncomputable section

#pace
theorem pw_neg (n : ℕ) (s : ℤ) : pw n (-s) = pw n s := by
  induction n generalizing s with
  --> ⊢ pw 0 (-s) = pw 0 s
  | zero => simp [pw]
  --> ih : ∀ (s : ℤ), pw n (-s) = pw n s  ⊢ pw (n + 1) (-s) = pw (n + 1) s
  | succ n ih => rw [pw, pw, ← ih (s - 1), ← ih (s + 1)]; /-> ⊢ (pw n (-s - 1) + pw n (-s + 1)) / 2 = (pw n (-(s - 1)) + pw n (-(s + 1))) / 2 -/ ring_nf

#pace
theorem pw_nonneg (n : ℕ) (s : ℤ) : 0 ≤ pw n s := by
  induction n generalizing s with
  --> ⊢ 0 ≤ pw 0 s
  | zero => rw [pw]; /-> ⊢ 0 ≤ if s = 0 then 1 else 0 -/ positivity
  --> ih : ∀ (s : ℤ), 0 ≤ pw n s  ⊢ 0 ≤ pw (n + 1) s
  | succ n ih => rw [pw]; /-> ⊢ 0 ≤ (pw n (s - 1) + pw n (s + 1)) / 2 -/ linarith [ih (s - 1), ih (s + 1)]

#pace
theorem pw_parity {n : ℕ} {s : ℤ} (h : (n + s) % 2 = 1) : pw n s = 0 := by
  induction n generalizing s with
  --> h : (↑0 + s) % 2 = 1  ⊢ pw 0 s = 0
  | zero => rw [pw, if_neg (by omega)]
  --> ih : ∀ {s : ℤ}, (↑n + s) % 2 = 1 → pw n s = 0;  h : (↑(n + 1) + s) % 2 = 1  ⊢ pw (n + 1) s = 0
  | succ n ih => rw [pw, ih (by omega), ih (by omega)]; /-> ⊢ (0 + 0) / 2 = 0 -/ simp

#pace
theorem pw_rec (n : ℕ) (s : ℤ) : (n + s + 1) * pw n (s + 1) = (n - s + 1) * pw n (s - 1) := by
  induction n generalizing s with
  | zero =>
    --> ⊢ (↑0 + ↑s + 1) * pw 0 (s + 1) = (↑0 - ↑s + 1) * pw 0 (s - 1)
    simp only [pw, add_eq_zero_iff_eq_neg, sub_eq_zero]
    --> ⊢ ((↑0 + ↑s + 1) * if s = -1 then 1 else 0) = (↑0 - ↑s + 1) * if s = 1 then 1 else 0
    split_ifs <;> simp_all
  | succ n ih =>
    --> ih : ∀ (s : ℤ), (↑n + ↑s + 1) * pw n (s + 1) = (↑n - ↑s + 1) * pw n (s - 1)
    --> ⊢ (↑(n + 1) + ↑s + 1) * pw (n + 1) (s + 1) = (↑(n + 1) - ↑s + 1) * pw (n + 1) (s - 1)
    have h1 := ih (s + 1)
    --> h1 : (↑n + ↑(s + 1) + 1) * pw n (s + 1 + 1) = (↑n - ↑(s + 1) + 1) * pw n (s + 1 - 1)
    have h2 := ih (s - 1)
    --> h2 : (↑n + ↑(s - 1) + 1) * pw n (s - 1 + 1) = (↑n - ↑(s - 1) + 1) * pw n (s - 1 - 1)
    simp only [pw, add_sub_cancel_right, sub_add_cancel] at h1 h2 ⊢
    --> h1 : (↑n + ↑(s + 1) + 1) * pw n (s + 1 + 1) = (↑n - ↑(s + 1) + 1) * pw n s
    --> h2 : (↑n + ↑(s - 1) + 1) * pw n s = (↑n - ↑(s - 1) + 1) * pw n (s - 1 - 1)
    --> ⊢ (↑(n + 1) + ↑s + 1) * ((pw n s + pw n (s + 1 + 1)) / 2) = (↑(n + 1) - ↑s + 1) * ((pw n (s - 1 - 1) + pw n s) / 2)
    push_cast at h1 h2 ⊢
    --> h1 : (↑n + (↑s + 1) + 1) * pw n (s + 1 + 1) = (↑n - (↑s + 1) + 1) * pw n s
    --> h2 : (↑n + (↑s - 1) + 1) * pw n s = (↑n - (↑s - 1) + 1) * pw n (s - 1 - 1)
    --> ⊢ (↑n + 1 + ↑s + 1) * ((pw n s + pw n (s + 1 + 1)) / 2) = (↑n + 1 - ↑s + 1) * ((pw n (s - 1 - 1) + pw n s) / 2)
    linarith

def pe (j i : ℕ) : ℝ := pw (2 * j) (2 * i)

#pace
theorem pe_succ (j i : ℕ) : pe j (i + 1) = pe j i * (j - i) / (j + i + 1) := by
  have h := pw_rec (2 * j) (2 * i + 1)
  --> h : (↑(2 * j) + ↑(2 * ↑i + 1) + 1) * pw (2 * j) (2 * ↑i + 1 + 1) = (↑(2 * j) - ↑(2 * ↑i + 1) + 1) * pw (2 * j) (2 * ↑i + 1 - 1)
  rw [add_sub_cancel_right, show (2 * i + 1 + 1 : ℤ) = 2 * (i + 1) by ring] at h
  --> h : (↑(2 * j) + ↑(2 * ↑i + 1) + 1) * pw (2 * j) (2 * (↑i + 1)) = (↑(2 * j) - ↑(2 * ↑i + 1) + 1) * pw (2 * j) (2 * ↑i)
  rw [eq_div_iff (by positivity), pe, pe]
  --> ⊢ pw (2 * j) (2 * ↑(i + 1)) * (↑j + ↑i + 1) = pw (2 * j) (2 * ↑i) * (↑j - ↑i)
  push_cast at h ⊢
  --> h : (2 * ↑j + (2 * ↑i + 1) + 1) * pw (2 * j) (2 * (↑i + 1)) = (2 * ↑j - (2 * ↑i + 1) + 1) * pw (2 * j) (2 * ↑i)
  --> ⊢ pw (2 * j) (2 * (↑i + 1)) * (↑j + ↑i + 1) = pw (2 * j) (2 * ↑i) * (↑j - ↑i)
  linarith

#pace
theorem pe_zero_succ (j : ℕ) : pe (j + 1) 0 = pe j 0 * (2 * j + 1) / (2 * j + 2) := by
  have h : pe (j + 1) 0 = (pe j 0 + pe j (0 + 1)) / 2 := by
    simp [pe, Nat.mul_succ, pw, pw_neg]; /-> ⊢ (pw (2 * j) 2 + pw (2 * j) 0) / 2 + (pw (2 * j) 0 + pw (2 * j) 2) / 2 = pw (2 * j) 0 + pw (2 * j) 2 -/ ring
  rw [h, pe_succ]
  --> ⊢ (pe j 0 + pe j 0 * (↑j - ↑0) / (↑j + ↑0 + 1)) / 2 = pe j 0 * (2 * ↑j + 1) / (2 * ↑j + 2)
  push_cast
  --> ⊢ (pe j 0 + pe j 0 * (↑j - 0) / (↑j + 0 + 1)) / 2 = pe j 0 * (2 * ↑j + 1) / (2 * ↑j + 2)
  field_simp
  --> ⊢ pe j 0 * (↑j + 0 + 1 + (↑j - 0)) * (↑j + 1) = pe j 0 * (↑j + 0 + 1) * (↑j * 2 + 1)
  ring

#pace
theorem pe_zero (j : ℕ) : pe j 0 = (2 * j).factorial / (j.factorial ^ 2 * 4 ^ j) := by
  induction j with
  --> ⊢ pe 0 0 = ↑(2 * 0).factorial / (↑(Nat.factorial 0) ^ 2 * 4 ^ 0)
  | zero => simp [pe, pw]
  | succ j ih =>
    --> ih : pe j 0 = ↑(2 * j).factorial / (↑j.factorial ^ 2 * 4 ^ j)
    --> ⊢ pe (j + 1) 0 = ↑(2 * (j + 1)).factorial / (↑(j + 1).factorial ^ 2 * 4 ^ (j + 1))
    simp only [pe_zero_succ, ih, Nat.mul_succ, Nat.factorial_succ]
    --> ⊢ ↑(2 * j).factorial / (↑j.factorial ^ 2 * 4 ^ j) * (2 * ↑j + 1) / (2 * ↑j + 2) = ↑((2 * j + 1 + 1) * ((2 * j + 1) * (2 * j).factorial)) / (↑((j + 1) * j.factorial) ^ 2 * 4 ^ (j + 1))
    push_cast
    --> ⊢ … = (2 * ↑j + 1 + 1) * ((2 * ↑j + 1) * ↑(2 * j).factorial) / (((↑j + 1) * ↑j.factorial) ^ 2 * 4 ^ (j + 1))
    field_simp
    --> ⊢ (↑j + 1) * 4 ^ (j + 1) = 4 ^ j * 2 * (2 * ↑j + 1 + 1)
    ring

#pace
theorem pe_sq (j : ℕ) : pe j 0 ^ 2 * (2 * j + 1) ≤ 1 := by
  induction j with
  --> ⊢ pe 0 0 ^ 2 * (2 * ↑0 + 1) ≤ 1
  | zero => simp [pe, pw]
  | succ j ih =>
    --> ih : pe j 0 ^ 2 * (2 * ↑j + 1) ≤ 1  ⊢ pe (j + 1) 0 ^ 2 * (2 * ↑(j + 1) + 1) ≤ 1
    refine le_trans ?_ ih
    --> ⊢ pe (j + 1) 0 ^ 2 * (2 * ↑(j + 1) + 1) ≤ pe j 0 ^ 2 * (2 * ↑j + 1)
    rw [pe_zero_succ, div_pow, div_mul_eq_mul_div, div_le_iff₀ (by positivity)]
    --> ⊢ (pe j 0 * (2 * ↑j + 1)) ^ 2 * (2 * ↑(j + 1) + 1) ≤ pe j 0 ^ 2 * (2 * ↑j + 1) * (2 * ↑j + 2) ^ 2
    push_cast
    --> ⊢ (pe j 0 * (2 * ↑j + 1)) ^ 2 * (2 * (↑j + 1) + 1) ≤ pe j 0 ^ 2 * (2 * ↑j + 1) * (2 * ↑j + 2) ^ 2
    linarith [show 0 ≤ pe j 0 ^ 2 * (2 * j + 1) by positivity]

#pace
theorem pe_le (j i : ℕ) : pe j i ≤ pe j 0 ∧ (pe j 0 - pe j i) * (j + 1) ≤ pe j 0 * i ^ 2 := by
  induction i with
  --> ⊢ pe j 0 ≤ pe j 0 ∧ (pe j 0 - pe j 0) * (↑j + 1) ≤ pe j 0 * ↑0 ^ 2
  | zero => simp
  | succ i ih =>
    --> ih : pe j i ≤ pe j 0 ∧ (pe j 0 - pe j i) * (↑j + 1) ≤ pe j 0 * ↑i ^ 2
    --> ⊢ pe j (i + 1) ≤ pe j 0 ∧ (pe j 0 - pe j (i + 1)) * (↑j + 1) ≤ pe j 0 * ↑(i + 1) ^ 2
    have h := (eq_div_iff (by positivity)).1 (pe_succ j i)
    --> h : pe j (i + 1) * (↑j + ↑i + 1) = pe j i * (↑j - ↑i)
    have hi : (0 : ℝ) ≤ i := i.cast_nonneg
    have h1 : pe j (i + 1) ≤ pe j i := by
      rw [pe_succ, div_le_iff₀ (by positivity)]
      --> ⊢ pe j i * (↑j - ↑i) ≤ pe j i * (↑j + ↑i + 1)
      exact mul_le_mul_of_nonneg_left (by linarith) (pw_nonneg _ _)
    refine ⟨h1.trans ih.1, ?_⟩
    --> ⊢ (pe j 0 - pe j (i + 1)) * (↑j + 1) ≤ pe j 0 * ↑(i + 1) ^ 2
    push_cast
    --> ⊢ (pe j 0 - pe j (i + 1)) * (↑j + 1) ≤ pe j 0 * (↑i + 1) ^ 2
    linarith [ih.1, ih.2, mul_le_mul_of_nonneg_left h1 hi, mul_le_mul_of_nonneg_left ih.1 hi]

def pb (j s : ℕ) : ℝ := (pe j (s / 2) + pe j ((s + 1) / 2)) / 2

#pace
theorem pb_eq (j : ℕ) (s : ℤ) : pb j s.natAbs = pw (2 * j) s + pw (2 * j + 1) s := by
  suffices h : ∀ s : ℕ, pb j s = pw (2 * j) s + pw (2 * j + 1) s by
    --> h : ∀ (s : ℕ), pb j s = pw (2 * j) ↑s + pw (2 * j + 1) ↑s
    obtain ⟨n, rfl | rfl⟩ := s.eq_nat_or_neg <;> simp [pw_neg, h]
  intro s
  --> s : ℕ
  rw [pb, pe, pe]
  --> ⊢ (pw (2 * j) (2 * ↑(s / 2)) + pw (2 * j) (2 * ↑((s + 1) / 2))) / 2 = pw (2 * j) ↑s + pw (2 * j + 1) ↑s
  rcases Nat.mod_two_eq_zero_or_one s with h | h
  --> h : s % 2 = 0
  · rw [pw_parity (n := 2 * j + 1) (by omega), show (2 * (s / 2 : ℕ) : ℤ) = s by omega,
      show (2 * ((s + 1) / 2 : ℕ) : ℤ) = s by omega]
    --> ⊢ (pw (2 * j) ↑s + pw (2 * j) ↑s) / 2 = pw (2 * j) ↑s + 0
    ring
  --> h : s % 2 = 1
  · rw [pw_parity (n := 2 * j) (s := s) (by omega), zero_add, pw]
    --> ⊢ … = (pw (2 * j) (↑s - 1) + pw (2 * j) (↑s + 1)) / 2
    congr 3 <;> omega

#pace
theorem pb_nonneg (j s : ℕ) : 0 ≤ pb j s := div_nonneg (add_nonneg (pw_nonneg _ _) (pw_nonneg _ _)) zero_le_two

#pace
theorem pb_le (j s : ℕ) : pb j s ≤ pe j 0 := by
  rw [pb]; /-> ⊢ (pe j (s / 2) + pe j ((s + 1) / 2)) / 2 ≤ pe j 0 -/ linarith [(pe_le j (s / 2)).1, (pe_le j ((s + 1) / 2)).1]

#pace
theorem pb_ge (j : ℕ) {s R : ℕ} (h : s ≤ 2 * R) : (pe j 0 - pb j s) * (j + 1) ≤ pe j 0 * R ^ 2 := by
  have h0 : 0 ≤ pe j 0 := pw_nonneg _ _
  have h1 (i) (hi : i ≤ R) : (pe j 0 - pe j i) * (j + 1) ≤ pe j 0 * R ^ 2 := (pe_le j i).2.trans (by gcongr)
  rw [pb]; /-> ⊢ (pe j 0 - (pe j (s / 2) + pe j ((s + 1) / 2)) / 2) * (↑j + 1) ≤ pe j 0 * ↑R ^ 2 -/ linarith [h1 (s / 2) (by omega), h1 ((s + 1) / 2) (by omega)]

def kb (j : ℕ) (x : Site) : ℝ := pb j (x.1 + x.2).natAbs * pb j (x.1 - x.2).natAbs

#pace
theorem kb_eq (j : ℕ) (x : Site) : kb j x = kw (2 * j) x + kw (2 * j + 1) x := by
  simp only [kb, kw, pb_eq]
  --> ⊢ (pw (2 * j) (x.1 + x.2) + pw (2 * j + 1) (x.1 + x.2)) * (pw (2 * j) (x.1 - x.2) + pw (2 * j + 1) (x.1 - x.2)) = pw (2 * j) (x.1 + x.2) * pw (2 * j) (x.1 - x.2) + pw (2 * j + 1) (x.1 + x.2) * pw (2 * j + 1) (x.1 - x.2)
  rcases Int.emod_two_eq (x.1 + x.2) with h | h
  --> h : (x.1 + x.2) % 2 = 0
  · rw [pw_parity (n := 2 * j + 1) (by omega), pw_parity (n := 2 * j + 1) (by omega)]; /-> ⊢ (pw (2 * j) (x.1 + x.2) + 0) * (pw (2 * j) (x.1 - x.2) + 0) = … + 0 * 0 -/ ring
  --> h : (x.1 + x.2) % 2 = 1
  · rw [pw_parity (n := 2 * j) (by omega), pw_parity (n := 2 * j) (by omega)]; /-> ⊢ (0 + pw (2 * j + 1) (x.1 + x.2)) * (0 + pw (2 * j + 1) (x.1 - x.2)) = 0 * 0 + … -/ ring

#pace
theorem kb_le (j : ℕ) (x : Site) : kb j x ≤ pe j 0 ^ 2 :=
  (mul_le_mul (pb_le _ _) (pb_le _ _) (pb_nonneg _ _) (pw_nonneg _ _)).trans_eq (sq _).symm

#pace
theorem kb_flat (j : ℕ) {R : ℕ} {x : Site} (h : x.1.natAbs < R ∧ x.2.natAbs < R) :
    |kb j x - pe j 0 ^ 2| ≤ 4 * R ^ 2 / (j + 1) - 4 * R ^ 2 / (j + 1 + 1) := by
  have h0 : 0 ≤ pe j 0 := pw_nonneg _ _
  have h1 := mul_le_mul_of_nonneg_left (pb_ge j (s := (x.1 + x.2).natAbs) (R := R) (by omega)) h0
  --> h1 : pe j 0 * ((pe j 0 - pb j (x.1 + x.2).natAbs) * (↑j + 1)) ≤ pe j 0 * (pe j 0 * ↑R ^ 2)
  have h2 := mul_le_mul (pb_ge j (s := (x.1 - x.2).natAbs) (R := R) (by omega)) (pb_le j (x.1 + x.2).natAbs)
    (pb_nonneg _ _) (by positivity)
  --> h2 : (pe j 0 - pb j (x.1 - x.2).natAbs) * (↑j + 1) * pb j (x.1 + x.2).natAbs ≤ pe j 0 * ↑R ^ 2 * pe j 0
  have h3 := mul_le_mul_of_nonneg_left (add_le_add h1 h2) (show (0 : ℝ) ≤ j + 2 by positivity)
  --> h3 : (↑j + 2) * (pe j 0 * ((pe j 0 - pb j (x.1 + x.2).natAbs) * (↑j + 1)) + (pe j 0 - pb j (x.1 - x.2).natAbs) * (↑j + 1) * pb j (x.1 + x.2).natAbs) ≤ (↑j + 2) * (pe j 0 * (pe j 0 * ↑R ^ 2) + pe j 0 * ↑R ^ 2 * pe j 0)
  rw [abs_of_nonpos (sub_nonpos.2 (kb_le j x)), div_sub_div _ _ (by positivity) (by positivity),
    le_div_iff₀ (by positivity), kb]
  --> ⊢ -(pb j (x.1 + x.2).natAbs * pb j (x.1 - x.2).natAbs - pe j 0 ^ 2) * ((↑j + 1) * (↑j + 1 + 1)) ≤ 4 * ↑R ^ 2 * (↑j + 1 + 1) - (↑j + 1) * (4 * ↑R ^ 2)
  linarith [mul_le_mul_of_nonneg_left (pe_sq j) (sq_nonneg (R : ℝ)), show 0 ≤ pe j 0 ^ 2 * R ^ 2 * j by positivity]

#pace
theorem kw_tendsto (x : Site) : Tendsto (fun j => kw (2 * j) x) atTop (𝓝 0) := by
  have h (n) : 0 ≤ kw n x := mul_nonneg (pw_nonneg _ _) (pw_nonneg _ _)
  refine squeeze_zero (fun _ => h _) (fun j => ?_) tendsto_one_div_add_atTop_nhds_zero_nat
  --> j : ℕ  ⊢ kw (2 * j) x ≤ 1 / (↑j + 1)
  rw [le_div_iff₀ (by positivity)]
  --> ⊢ kw (2 * j) x * (↑j + 1) ≤ 1
  exact (mul_le_mul (by linarith [kb_le j x, kb_eq j x, h (2 * j + 1)]) (by linarith [j.cast_nonneg (α := ℝ)])
    (by positivity) (sq_nonneg _)).trans (pe_sq j)

abbrev V := Site →₀ ℝ

def ip : V →ₗ[ℝ] V →ₗ[ℝ] ℝ := Finsupp.linearCombination ℝ fun x => Finsupp.lapply x

#pace
theorem ip_single (x : Site) (c : ℝ) (g : V) : ip (.single x c) g = c * g x := by simp [ip]

#pace
theorem ip_comm (f g : V) : ip f g = ip g f := by
  suffices h : ip = ip.flip from LinearMap.congr_fun₂ h f g
  ext x y
  --> x y : Site
  --> ⊢ ((ip ∘ₗ Finsupp.lsingle x) 1 ∘ₗ Finsupp.lsingle y) 1 = ((ip.flip ∘ₗ Finsupp.lsingle x) 1 ∘ₗ Finsupp.lsingle y) 1
  simp [ip_single, Finsupp.single_apply, eq_comm]

#pace
theorem ip_nonneg (f : V) : 0 ≤ ip f f := by
  simpa [ip, Finsupp.linearCombination_apply, Finsupp.sum] using sum_nonneg fun x (_ : x ∈ f.support) => mul_self_nonneg (f x)

def sh (d : Site) : V →ₗ[ℝ] V := (Finsupp.domLCongr (Equiv.addRight d)).toLinearMap

#pace
theorem sh_apply (d : Site) (f : V) (x : Site) : sh d f x = f (x - d) := by simp [sh, sub_eq_add_neg]

#pace
theorem ip_sh (d : Site) (f g : V) : ip (sh d f) g = ip f (sh (-d) g) := by
  induction f using Finsupp.induction_linear with
  --> ⊢ (ip ((sh d) 0)) g = (ip 0) ((sh (-d)) g)
  | zero => simp
  --> f f' : Site →₀ ℝ;  h : (ip ((sh d) f)) g = (ip f) ((sh (-d)) g)
  --> h' : (ip ((sh d) f')) g = (ip f') ((sh (-d)) g)
  --> ⊢ (ip ((sh d) (f + f'))) g = (ip (f + f')) ((sh (-d)) g)
  | add f f' h h' => simp [h, h']
  --> x : Site;  c : ℝ  ⊢ (ip ((sh d) fun₀ | x => c)) g = (ip fun₀ | x => c) ((sh (-d)) g)
  | single x c => simp [sh, ip_single]

#pace
theorem ip_sh_le (d : Site) (f : V) : |ip f (sh d f)| ≤ ip f f := by
  have h : ip (sh d f) (sh d f) = ip f f := by
    rw [ip_sh]; congr 1; ext x; /-> x : Site  ⊢ ((sh (-d)) ((sh d) f)) x = f x -/ simp [sh_apply]
  have h1 := ip_nonneg (f + sh d f)
  --> h1 : 0 ≤ (ip (f + (sh d) f)) (f + (sh d) f)
  have h2 := ip_nonneg (f - sh d f)
  --> h2 : 0 ≤ (ip (f - (sh d) f)) (f - (sh d) f)
  simp only [map_add, map_sub, LinearMap.add_apply, LinearMap.sub_apply, h, ip_comm (sh d f) f] at h1 h2
  --> h1 : 0 ≤ (ip f) f + (ip f) ((sh d) f) + ((ip f) ((sh d) f) + (ip f) f)
  --> h2 : 0 ≤ (ip f) f - (ip f) ((sh d) f) - ((ip f) ((sh d) f) - (ip f) f)
  exact abs_le.2 ⟨by linarith, by linarith⟩

def st : V →ₗ[ℝ] V := (1 / 4 : ℝ) • (sh (1, 0) + sh (-(1, 0)) + sh (0, 1) + sh (-(0, 1)))

#pace
theorem ip_st (f g : V) : ip (st f) g = ip f (st g) := by
  simp only [st, LinearMap.smul_apply, LinearMap.add_apply, map_smul, map_add, ip_sh, neg_neg, smul_eq_mul]
  --> ⊢ 1 / 4 * ((ip f) ((sh (-(1, 0))) g) + (ip f) ((sh (1, 0)) g) + (ip f) ((sh (-(0, 1))) g) + (ip f) ((sh (0, 1)) g)) = 1 / 4 * ((ip f) ((sh (1, 0)) g) + (ip f) ((sh (-(1, 0))) g) + (ip f) ((sh (0, 1)) g) + (ip f) ((sh (-(0, 1))) g))
  ring

#pace
theorem ip_st_le (f : V) : -ip f f ≤ ip f (st f) ∧ ip f (st f) ≤ ip f f := by
  have h (d) := abs_le.1 (ip_sh_le d f)
  --> h : ∀ (d : Site), -(ip f) f ≤ (ip f) ((sh d) f) ∧ (ip f) ((sh d) f) ≤ (ip f) f
  simp only [st, LinearMap.smul_apply, LinearMap.add_apply, map_smul, map_add, smul_eq_mul]
  --> ⊢ -(ip f) f ≤ 1 / 4 * ((ip f) ((sh (1, 0)) f) + (ip f) ((sh (-(1, 0))) f) + (ip f) ((sh (0, 1)) f) + (ip f) ((sh (-(0, 1))) f)) ∧ 1 / 4 * ((ip f) ((sh (1, 0)) f) + (ip f) ((sh (-(1, 0))) f) + (ip f) ((sh (0, 1)) f) + (ip f) ((sh (-(0, 1))) f)) ≤ (ip f) f
  constructor <;> linarith [h (1, 0), h (-(1, 0)), h (0, 1), h (-(0, 1))]

#pace
theorem st_apply (f : V) (x : Site) :
    st f x = (f (x - (1, 0)) + f (x + (1, 0)) + f (x - (0, 1)) + f (x + (0, 1))) / 4 := by
  simp only [st, LinearMap.smul_apply, LinearMap.add_apply, Finsupp.smul_apply, Finsupp.add_apply, sh_apply,
    sub_neg_eq_add, smul_eq_mul]
  --> ⊢ 1 / 4 * … = (f (x - (1, 0)) + f (x + (1, 0)) + f (x - (0, 1)) + f (x + (0, 1))) / 4
  ring

#pace
theorem st_succ (n : ℕ) (f : V) : (st ^ (n + 1)) f = st ((st ^ n) f) := by rw [pow_succ']; /-> ⊢ (st * st ^ n) f = st ((st ^ n) f) -/ rfl

#pace
theorem ip_pow (n m : ℕ) (f : V) : ip ((st ^ n) f) ((st ^ m) f) = ip f ((st ^ (n + m)) f) := by
  induction n generalizing m with
  --> ⊢ (ip ((st ^ 0) f)) ((st ^ m) f) = (ip f) ((st ^ (0 + m)) f)
  | zero => simp
  --> ih : ∀ (m : ℕ), (ip ((st ^ n) f)) ((st ^ m) f) = (ip f) ((st ^ (n + m)) f)
  --> ⊢ (ip ((st ^ (n + 1)) f)) ((st ^ m) f) = (ip f) ((st ^ (n + 1 + m)) f)
  | succ n ih => rw [st_succ, ip_st, ← st_succ, ih, add_right_comm, add_assoc]

def emb (W : Finset Site) (q : Site → ℝ) : V := ∑ x ∈ W, .single x (q x)

#pace
theorem ip_emb (W : Finset Site) (q : Site → ℝ) (g : V) : ip (emb W q) g = ∑ x ∈ W, q x * g x := by
  simp [emb, ip_single]

#pace
theorem emb_apply (W : Finset Site) (q : Site → ℝ) (x : Site) : emb W q x = if x ∈ W then q x else 0 := by
  simp [emb, Finsupp.single_apply]

#pace
theorem st_emb (W : Finset Site) (q : Site → ℝ) (n : ℕ) (x : Site) :
    (st ^ n) (emb W q) x = ∑ y ∈ W, q y * kw n (x - y) := by
  induction n generalizing x with
  | zero =>
    --> ⊢ ((st ^ 0) (emb W q)) x = ∑ y ∈ W, q y * kw 0 (x - y)
    have h (x : Site) : kw 0 x = if x = 0 then 1 else 0 := by
      simp only [kw, pw, ite_zero_mul_ite_zero, Prod.ext_iff, mul_one, Prod.fst_zero, Prod.snd_zero]
      --> ⊢ (if x.1 + x.2 = 0 ∧ x.1 - x.2 = 0 then 1 else 0) = if x.1 = 0 ∧ x.2 = 0 then 1 else 0
      exact if_congr (by omega) rfl rfl
    simp [emb_apply, h, sub_eq_zero]
  | succ n ih =>
    --> ih : ∀ (x : Site), ((st ^ n) (emb W q)) x = ∑ y ∈ W, q y * kw n (x - y)
    --> ⊢ ((st ^ (n + 1)) (emb W q)) x = ∑ y ∈ W, q y * kw (n + 1) (x - y)
    simp only [st_succ, st_apply, ih, ← sum_add_distrib, sum_div]
    --> ⊢ ∑ i ∈ W, (q i * kw n (x - (1, 0) - i) + q i * kw n (x + (1, 0) - i) + q i * kw n (x - (0, 1) - i) + q i * kw n (x + (0, 1) - i)) / 4 = ∑ y ∈ W, q y * kw (n + 1) (x - y)
    refine sum_congr rfl fun y _ => ?_
    --> y : Site;  x✝ : y ∈ W
    --> ⊢ (q y * kw n (x - (1, 0) - y) + q y * kw n (x + (1, 0) - y) + q y * kw n (x - (0, 1) - y) + q y * kw n (x + (0, 1) - y)) / 4 = q y * kw (n + 1) (x - y)
    simp only [kw, pw, Prod.fst_add, Prod.snd_add, Prod.fst_sub, Prod.snd_sub]
    ring_nf

def form (W : Finset Site) (q k : Site → ℝ) : ℝ := ∑ x ∈ W, ∑ y ∈ W, q x * q y * k (x - y)

def en (f : V) : ℝ := ip f f + ip f (st f)

#pace
theorem form_kb (W : Finset Site) (q : Site → ℝ) (j : ℕ) : form W q (kb j) = en ((st ^ j) (emb W q)) := by
  simp only [en, ← st_succ, ip_pow, ip_emb, st_emb, form, kb_eq, two_mul, mul_add, sum_add_distrib, mul_sum, mul_assoc]
  --> ⊢ ∑ x ∈ W, ∑ x_1 ∈ W, q x * (q x_1 * kw (j + j) (x - x_1)) + ∑ x ∈ W, ∑ x_1 ∈ W, q x * (q x_1 * kw (j + j + 1) (x - x_1)) = ∑ x ∈ W, ∑ i ∈ W, q x * (q i * kw (j + j) (x - i)) + ∑ x ∈ W, ∑ i ∈ W, q x * (q i * kw (j + (j + 1)) (x - i))
  rfl

#pace
/-- The finite-time form of the random-walk expansion. -/
theorem walk_le (q φ : V) (N : ℕ) : 2 * ip q φ - 4 * (ip φ φ - ip φ (st φ)) ≤
    (∑ j ∈ range N, en ((st ^ j) q)) / 4 + 2 * ip φ ((st ^ (2 * N)) q) := by
  obtain ⟨ψ, h1, h2⟩ : ∃ ψ, st ψ = ψ - q + (st ^ (2 * N)) q ∧
      ∀ m, ip ((st ^ (2 * m)) q) ψ = ∑ j ∈ range N, en ((st ^ (m + j)) q) := by
    refine ⟨∑ j ∈ range N, ((st ^ (2 * j)) q + (st ^ (2 * j + 1)) q), ?_, fun m => ?_⟩
    --> ⊢ st (∑ j ∈ range N, ((st ^ (2 * j)) q + (st ^ (2 * j + 1)) q)) = ∑ j ∈ range N, ((st ^ (2 * j)) q + (st ^ (2 * j + 1)) q) - q + (st ^ (2 * N)) q
    · induction N with
      --> ⊢ st (∑ j ∈ range 0, …) = ∑ j ∈ range 0, … - q + (st ^ (2 * 0)) q
      | zero => simp
      --> ih : st (∑ j ∈ range N, ((st ^ (2 * j)) q + (st ^ (2 * j + 1)) q)) = ∑ j ∈ range N, ((st ^ (2 * j)) q + (st ^ (2 * j + 1)) q) - q + (st ^ (2 * N)) q
      --> ⊢ st (∑ j ∈ range (N + 1), …) = ∑ j ∈ range (N + 1), … - q + (st ^ (2 * (N + 1))) q
      | succ N ih => simp only [sum_range_succ, map_add, ih, ← st_succ]; rw [Nat.mul_succ]; /-> ⊢ ∑ j ∈ range N, … - q + (st ^ (2 * N)) q + ((st ^ (2 * N + 1)) q + (st ^ (2 * N + 1 + 1)) q) = ∑ j ∈ range N, … + ((st ^ (2 * N)) q + (st ^ (2 * N + 1)) q) - q + (st ^ (2 * N + 2)) q -/ abel
    --> m : ℕ  ⊢ (ip ((st ^ (2 * m)) q)) (∑ j ∈ range N, ((st ^ (2 * j)) q + (st ^ (2 * j + 1)) q)) = …
    · simp only [map_sum, map_add, en, ← st_succ, ip_pow]
      --> ⊢ ∑ x ∈ range N, ((ip q) ((st ^ (2 * m + 2 * x)) q) + (ip q) ((st ^ (2 * m + (2 * x + 1))) q)) = ∑ j ∈ range N, ((ip q) ((st ^ (m + j + (m + j))) q) + (ip q) ((st ^ (m + j + (m + j + 1))) q))
      exact sum_congr rfl fun j _ => by congr 4 <;> omega
  have h3 := (ip_st_le ((4 : ℝ) • φ - ψ)).2
  --> h3 : (ip (4 • φ - ψ)) (st (4 • φ - ψ)) ≤ (ip (4 • φ - ψ)) (4 • φ - ψ)
  have h4 := h2 0
  --> h4 : (ip ((st ^ (2 * 0)) q)) ψ = ∑ j ∈ range N, en ((st ^ (0 + j)) q)
  have h5 : 0 ≤ ip ((st ^ (2 * N)) q) ψ :=
    h2 N ▸ sum_nonneg fun j _ => by rw [en]; /-> j : ℕ;  x✝ : j ∈ range N  ⊢ 0 ≤ (ip ((st ^ (N + j)) q)) ((st ^ (N + j)) q) + (ip ((st ^ (N + j)) q)) (st ((st ^ (N + j)) q)) -/ linarith [(ip_st_le ((st ^ (N + j)) q)).1]
  simp only [mul_zero, pow_zero, Module.End.one_apply, zero_add] at h4
  --> h4 : (ip q) ψ = ∑ x ∈ range N, en ((st ^ x) q)
  simp only [map_sub, map_smul, LinearMap.sub_apply, LinearMap.smul_apply, ← ip_st ψ φ, h1, map_add,
    LinearMap.add_apply, smul_eq_mul] at h3
  --> h3 : 4 * (4 * (ip φ) (st φ) - ((ip ψ) φ - (ip q) φ + (ip ((st ^ (2 * N)) q)) φ)) - (4 * (ip φ) ψ - (ip ψ) ψ - (4 * (ip φ) q - (ip ψ) q) + (4 * (ip φ) ((st ^ (2 * N)) q) - (ip ψ) ((st ^ (2 * N)) q))) ≤ 4 * (4 * (ip φ) φ - (ip ψ) φ) - (4 * (ip φ) ψ - (ip ψ) ψ)
  linarith [ip_comm φ q, ip_comm ψ q, ip_comm φ ((st ^ (2 * N)) q), ip_comm ψ ((st ^ (2 * N)) q)]

#pace
theorem dirichlet_le {W Λ : Finset Site} (h : W ⊆ Λ) {q : Site → ℝ} {B : ℝ}
    (hB : ∀ᶠ N in atTop, (∑ j ∈ range N, form W q (kb j)) / 4 ≤ B) (φ : Site → ℝ) :
    2 * ∑ x ∈ W, q x * φ x - form Λ φ (lapK 0) ≤ B := by
  have e1 : ∑ x ∈ W, q x * φ x = ip (emb W q) (emb Λ φ) := by
    rw [ip_emb]; /-> ⊢ ∑ x ∈ W, q x * φ x = ∑ x ∈ W, q x * (emb Λ φ) x -/ exact sum_congr rfl fun x hx => by rw [emb_apply, if_pos (h hx)]
  have e2 : form Λ φ (lapK 0) = 4 * (ip (emb Λ φ) (emb Λ φ) - ip (emb Λ φ) (st (emb Λ φ))) := by
    simp only [ip_emb, ← sum_sub_distrib, mul_sum]
    --> ⊢ form Λ φ (lapK 0) = ∑ i ∈ Λ, 4 * (φ i * (emb Λ φ) i - φ i * (st (emb Λ φ)) i)
    refine sum_congr rfl fun x _ => ?_
    --> x : Site;  x✝ : x ∈ Λ
    --> ⊢ ∑ y ∈ Λ, φ x * φ y * lapK 0 (x - y) = 4 * (φ x * (emb Λ φ) x - φ x * (st (emb Λ φ)) x)
    have := Lat.sum_lapK (Λ := Λ) (f := emb Λ φ) (fun x hx => by rw [emb_apply, if_neg hx]) 0 x
    --> this : ∑ y ∈ Λ, (emb Λ φ) y * lapK 0 (x - y) = (4 + 0) * (emb Λ φ) x - (emb Λ φ) (x + (1, 0)) - (emb Λ φ) (x - (1, 0)) - (emb Λ φ) (x + (0, 1)) - (emb Λ φ) (x - (0, 1))
    rw [sum_congr rfl fun y hy => by rw [emb_apply, if_pos hy]] at this
    --> this : ∑ y ∈ Λ, φ y * lapK 0 (x - y) = …
    simp only [mul_assoc, ← mul_sum, this, st_apply]
    --> ⊢ φ x * ((4 + 0) * (emb Λ φ) x - (emb Λ φ) (x + (1, 0)) - (emb Λ φ) (x - (1, 0)) - (emb Λ φ) (x + (0, 1)) - (emb Λ φ) (x - (0, 1))) = 4 * (φ x * (emb Λ φ) x - φ x * (((emb Λ φ) (x - (1, 0)) + (emb Λ φ) (x + (1, 0)) + (emb Λ φ) (x - (0, 1)) + (emb Λ φ) (x + (0, 1))) / 4))
    ring
  have ht : Tendsto (fun N => B + 2 * ip (emb Λ φ) ((st ^ (2 * N)) (emb W q))) atTop (𝓝 B) := by
    simpa [ip_emb, st_emb] using ((tendsto_finsetSum Λ fun x _ =>
      (tendsto_finsetSum W fun y _ => (kw_tendsto (x - y)).const_mul (q y)).const_mul (φ x)).const_mul 2).const_add B
  refine ge_of_tendsto ht (hB.mono fun N hN => ?_)
  --> N : ℕ;  hN : (∑ j ∈ range N, form W q (kb j)) / 4 ≤ B
  --> ⊢ 2 * ∑ x ∈ W, q x * φ x - form Λ φ (lapK 0) ≤ B + 2 * (ip (emb Λ φ)) ((st ^ (2 * N)) (emb W q))
  simp only [form_kb] at hN
  --> hN : (∑ x ∈ range N, en ((st ^ x) (emb W q))) / 4 ≤ B
  linarith [walk_le (emb W q) (emb Λ φ) N]

#pace
theorem form_le {W : Finset Site} {q k : Site → ℝ} (hq : ∑ x ∈ W, q x = 0) {c t : ℝ}
    (h : ∀ x ∈ W, ∀ y ∈ W, |k (x - y) - c| ≤ t) : form W q k ≤ (∑ x ∈ W, |q x|) ^ 2 * t := by
  have e : ∑ x ∈ W, ∑ y ∈ W, q x * q y * c = 0 := by simp [← sum_mul, ← mul_sum, hq]
  rw [← sub_zero (form W q k), ← e, sq, sum_mul_sum]
  --> ⊢ form W q k - ∑ x ∈ W, ∑ y ∈ W, q x * q y * c ≤ (∑ i ∈ W, ∑ j ∈ W, |q i| * |q j|) * t
  simp only [form, ← sum_sub_distrib, sum_mul, ← mul_sub]
  --> ⊢ ∑ x ∈ W, ∑ x_1 ∈ W, q x * q x_1 * (k (x - x_1) - c) ≤ ∑ x ∈ W, ∑ i ∈ W, |q x| * |q i| * t
  refine sum_le_sum fun x hx => sum_le_sum fun y hy => (le_abs_self _).trans ?_
  --> x : Site;  hx : x ∈ W;  y : Site;  hy : y ∈ W  ⊢ |q x * q y * (k (x - y) - c)| ≤ |q x| * |q y| * t
  rw [abs_mul, abs_mul]
  --> ⊢ |q x| * |q y| * |k (x - y) - c| ≤ |q x| * |q y| * t
  exact mul_le_mul_of_nonneg_left (h x hx y hy) (by positivity)

end

end DG.Green

end

section -- AllB.Split


namespace DG.Box

#pace
theorem facts (h : _root_.Facts) : Facts := ⟨h.1, h.2.1, h.2.2.1, h.2.2.2.2.2.2.2.2.2.2.2.2.2.2.2.2.2.2.2.2.2.2.2.2.2.2.2.2.2.1.trans_le (MeasureTheory.measureReal_mono fun _ h => ⟨h.1, h.2.1, trivial⟩), trivial⟩

end DG.Box

namespace DG.Gain

#pace
theorem facts (h : _root_.Facts) : Facts := ⟨h.2.2.2.1, h.2.2.2.2.1, h.2.2.2.2.2.1, h.2.2.2.2.2.2.1, h.2.2.2.2.2.2.2.1, h.2.2.2.2.2.2.2.2.1, h.2.2.2.2.2.2.2.2.2.1, trivial⟩

end DG.Gain

namespace DG.Seed

#pace
theorem facts (h : _root_.Facts) : Facts := ⟨h.2.2.2.2.2.2.2.2.2.2.1, h.2.2.2.2.2.2.2.2.2.2.2.1, h.2.2.2.2.2.2.2.2.2.2.2.2.1, trivial⟩

end DG.Seed

namespace DG.Ladder

#pace
theorem facts (h : _root_.Facts) : Facts := …  -- left out, as it's much like another proof

end DG.Ladder

namespace DG.Cell

#pace
theorem facts (h : _root_.Facts) : Facts := …  -- left out, as it's much like another proof

end DG.Cell

namespace DG.Upper

def Facts : Prop := (((0 : ℕ) < (Numerics.«u_N»)) ∧ (((Numerics.«u_gauss» + Numerics.«l_final»)) ≤ (0.2887412779086259 : ℝ))) ∧ True

#pace
theorem facts (h : _root_.Facts) : Facts := ⟨h.2.2.2.2.2.2.2.2.2.2.2.2.2.2.2.2.2.2.2.2.1, trivial⟩

end DG.Upper

namespace DG.Run

def Passes («draw» : Chance.Draw) : Prop := (∀ «p» : ℕ, «p» < (Numerics.«v_ng») → ((Numerics.«v_normalOk» (Chance.uniform (Chance.part «draw» (0 : ℕ)) «p»)) = (1 : ℕ))) ∧ (∀ «i» : ℕ, «i» < (2 : ℕ) → ((Numerics.«p_trial» (Chance.randint (Chance.part «draw» «i») (0 : ℕ) ((2000000000 : ℕ) * (2000000000 : ℕ))) (2000000000 : ℕ)) = (1 : ℕ))) ∧ ((Numerics.«c_all» «draw») = (1 : ℕ)) ∧ True

def Facts : Prop := (∀ «e» : ℕ, «e» < Numerics.«c_nE» → (∀ «t» : ℕ, «t» < (Numerics.«c_T» «e») → (∀ «k» : ℕ, «k» < (Numerics.«c_terms» «e» «t») → (((Numerics.«v_opOk» «e» (Numerics.«v_op» «e» «t» «k»)) = (1 : ℕ)) ∧ (((«t» % (Numerics.«v_period» «e»)) = (0 : ℕ)) ∨ ((Numerics.«v_op» «e» «t» «k») < … (the rest restates the numerics in Lean)

#pace
theorem facts (h : _root_.Facts) : Facts := ⟨h.2.2.2.2.2.2.2.2.2.2.2.2.2.2.2.2.2.2.2.2.2.1, h.2.2.2.2.2.2.2.2.2.2.2.2.2.2.2.2.2.2.2.2.2.2.1, h.2.2.2.2.2.2.2.2.2.2.2.2.2.2.2.2.2.2.2.2.2.2.2.1, h.2.2.2.2.2.2.2.2.2.2.2.2.2.2.2.2.2.2.2.2.2.2.2.2.1, h.2.2.2.2.2.2.2.2.2.2.2.2.2.2.2.2.2.2.2.2.2.2.2.2.2.1, h.2.2.2.2.2.2.2.2.2.2.2.2.2.2.2.2.2.2.2.2.2.2.2.2.2.2.1, h.2.2.2.2.2.2.2.2.2.2.2.2.2.2.2.2.2.2.2.2.2.2.2.2.2.2.2.1, h.2.2.2.2.2.2.2.2.2.2.2.2.2.2.2.2.2.2.2.2.2.2.2.2.2.2.2.2.1, h.2.2.2.2.2.2.2.2.2.2.2.2.2.2.2.2.2.2.2.2.2.2.2.2.2.2.2.2.2.1.trans_le (MeasureTheory.measureReal_mono fun _ h => ⟨h.2.2.2.1, h.2.2.2.2.1, h.2.2.2.2.2.1, trivial⟩), trivial⟩

end DG.Run

end

section -- AllB.Box.Green



/-! The potential kernel, by the trapezoid rule in the number of steps. -/

namespace DG.Box

open Problem Finset Filter Green Numerics

#pace
theorem form_nonneg (W : Finset Site) (q : Site → ℝ) (j : ℕ) : 0 ≤ form W q (kb j) := by
  rw [form_kb, en]; /-> ⊢ 0 ≤ (ip ((st ^ j) (emb W q))) ((st ^ j) (emb W q)) + (ip ((st ^ j) (emb W q))) (st ((st ^ j) (emb W q))) -/ linarith [(ip_st_le ((st ^ j) (emb W q))).1]

#pace
theorem form_convex (W : Finset Site) (q : Site → ℝ) (j : ℕ) :
    2 * form W q (kb (j + 1)) ≤ form W q (kb j) + form W q (kb (j + 1 + 1)) := by
  simp only [form_kb, st_succ]
  --> ⊢ 2 * en (st ((st ^ j) (emb W q))) ≤ en ((st ^ j) (emb W q)) + en (st (st ((st ^ j) (emb W q))))
  generalize (st ^ j) (emb W q) = f
  --> f : V  ⊢ 2 * en (st f) ≤ en f + en (st (st f))
  have := (ip_st_le (f - st (st f))).1
  --> this : -(ip (f - st (st f))) (f - st (st f)) ≤ (ip (f - st (st f))) (st (f - st (st f)))
  simp only [map_sub, LinearMap.sub_apply, ip_st, en] at this ⊢
  --> this : -((ip f) f - (ip f) (st (st f)) - ((ip f) (st (st f)) - (ip f) (st (st (st (st f)))))) ≤ (ip f) (st f) - (ip f) (st (st (st f))) - ((ip f) (st (st (st f))) - (ip f) (st (st (st (st (st f))))))
  --> ⊢ 2 * ((ip f) (st (st f)) + (ip f) (st (st (st f)))) ≤ (ip f) f + (ip f) (st f) + ((ip f) (st (st (st (st f)))) + (ip f) (st (st (st (st (st f))))))
  linarith

#pace
theorem trapezoid {f : ℕ → ℝ} (f0 : ∀ j, 0 ≤ f j) (hf : ∀ j, 2 * f (j + 1) ≤ f j + f (j + 1 + 1)) {n : ℕ → ℕ} (h0 : n 0 = 0)
    (hn : ∀ i, n i ≤ n (i + 1)) (J : ℕ) :
    ∑ j ∈ range (n J), f j ≤ ∑ i ∈ range (J + 1), (n (i + 1) - if i = 0 then -1 else (n (i - 1) : ℝ)) / 2 * f (n i) := by
  have h1 {a b} (h : a ≤ b) : f b - f a ≤ (b - a) * (f (b + 1) - f b) ∧
      2 * (∑ j ∈ range b, f j - ∑ j ∈ range a, f j) ≤ (b - a) * (f a + f b) + f a - f b := by
    induction b, h using Nat.le_induction with
    --> ⊢ f a - f a ≤ (↑a - ↑a) * (f (a + 1) - f a) ∧ 2 * (∑ j ∈ range a, f j - ∑ j ∈ range a, f j) ≤ (↑a - ↑a) * (f a + f a) + f a - f a
    | base => simp
    | succ b h ih =>
      --> ih : f b - f a ≤ (↑b - ↑a) * (f (b + 1) - f b) ∧ 2 * (∑ j ∈ range b, f j - ∑ j ∈ range a, f j) ≤ (↑b - ↑a) * (f a + f b) + f a - f b
      --> ⊢ f (b + 1) - f a ≤ (↑(b + 1) - ↑a) * (f (b + 1 + 1) - f (b + 1)) ∧ 2 * (∑ j ∈ range (b + 1), f j - ∑ j ∈ range a, f j) ≤ (↑(b + 1) - ↑a) * (f a + f (b + 1)) + f a - f (b + 1)
      have := mul_le_mul_of_nonneg_left (hf b) (sub_nonneg.2 (Nat.cast_le.2 h))
      --> this : (↑b - ↑a) * (2 * f (b + 1)) ≤ (↑b - ↑a) * (f b + f (b + 1 + 1))
      rw [sum_range_succ, Nat.cast_succ]
      --> ⊢ f (b + 1) - f a ≤ (↑b + 1 - ↑a) * (f (b + 1 + 1) - f (b + 1)) ∧ 2 * (∑ x ∈ range b, f x + f b - ∑ j ∈ range a, f j) ≤ (↑b + 1 - ↑a) * (f a + f (b + 1)) + f a - f (b + 1)
      exact ⟨by linear_combination this + ih.1 + hf b, by linear_combination ih.1 + ih.2⟩
  suffices h : ∑ j ∈ range (n J), f j + (n (J + 1) - n J + 1) / 2 * f (n J) ≤
      ∑ i ∈ range (J + 1), (n (i + 1) - if i = 0 then -1 else (n (i - 1) : ℝ)) / 2 * f (n i) by
    --> h : ∑ j ∈ range (n J), f j + (↑(n (J + 1)) - ↑(n J) + 1) / 2 * f (n J) ≤ ∑ i ∈ range (J + 1), (↑(n (i + 1)) - if i = 0 then -1 else ↑(n (i - 1))) / 2 * f (n i)
    linear_combination h + f0 (n J) / 2 + mul_le_mul_of_nonneg_left (Nat.cast_le.2 (hn J)) (f0 (n J)) / 2
  induction J with
  --> ⊢ ∑ j ∈ range (n 0), f j + (↑(n (0 + 1)) - ↑(n 0) + 1) / 2 * f (n 0) ≤ ∑ i ∈ range (0 + 1), …
  | zero => simp [h0]
  | succ J ih =>
    --> ih : ∑ j ∈ range (n J), f j + (↑(n (J + 1)) - ↑(n J) + 1) / 2 * f (n J) ≤ ∑ i ∈ range (J + 1), (↑(n (i + 1)) - if i = 0 then -1 else ↑(n (i - 1))) / 2 * f (n i)
    --> ⊢ ∑ j ∈ range (n (J + 1)), f j + (↑(n (J + 1 + 1)) - ↑(n (J + 1)) + 1) / 2 * f (n (J + 1)) ≤ ∑ i ∈ range (J + 1 + 1), …
    rw [sum_range_succ, if_neg J.succ_ne_zero, Nat.add_sub_cancel]
    --> ⊢ … ≤ ∑ x ∈ range (J + 1), (↑(n (x + 1)) - if x = 0 then -1 else ↑(n (x - 1))) / 2 * f (n x) + (↑(n (J + 1 + 1)) - ↑(n J)) / 2 * f (n (J + 1))
    linear_combination ih + (h1 (hn J)).2 / 2

#pace
theorem dominates_rule {W : Finset Site} {R J : ℕ} {node : ℕ → ℕ} {k : Site → ℝ} {c t : ℝ} (ht : 0 ≤ t)
    (hW : ∀ x ∈ W, ∀ y ∈ W, (x - y).1.natAbs < R ∧ (x - y).2.natAbs < R)
    {w : ℕ → ℝ} (h1 : ∀ q, ∑ j ∈ range (node J), form W q (kb j) ≤ ∑ i ∈ range (J + 1), w i * form W q (kb (node i)))
    (hk : ∀ x, k (-x) = k x)
    (h : ∀ x : Site, x.1.natAbs < R ∧ x.2.natAbs < R →
      |(∑ i ∈ range (J + 1), w i * kb (node i) x) / 4 - k x
        + (if x = 0 then R ^ 2 * (t + R ^ 2 / (node J + 1)) else 0) - c| ≤ t) :
    Dominates (fun x y => k (x - y)) W := by
  refine ⟨fun x y => by simp only; rw [← hk, neg_sub], fun q hq Λ hΛ => dirichlet_le hΛ ?_⟩
  --> q : Site → ℝ;  hq : ∑ x ∈ W, q x = 0;  Λ : Finset Site;  hΛ : W ⊆ Λ
  --> ⊢ ∀ᶠ (N : ℕ) in atTop, (∑ j ∈ range N, form W q (kb j)) / 4 ≤ ∑ x ∈ W, ∑ y ∈ W, q x * q y * (fun x y => k (x - y)) x y
  have h2 (N) (hN : node J ≤ N) : ∑ j ∈ range N, form W q (kb j) ≤ ∑ j ∈ range (node J), form W q (kb j)
      + (∑ x ∈ W, |q x|) ^ 2 * (4 * R ^ 2 / (node J + 1) - 4 * R ^ 2 / (N + 1)) := by
    induction N, hN using Nat.le_induction with
    --> ⊢ … ≤ ∑ j ∈ range (node J), form W q (kb j) + (∑ x ∈ W, |q x|) ^ 2 * (4 * ↑R ^ 2 / (↑(node J) + 1) - 4 * ↑R ^ 2 / (↑(node J) + 1))
    | base => simp
    | succ N _ ih =>
      --> ih : ∑ j ∈ range N, form W q (kb j) ≤ ∑ j ∈ range (node J), form W q (kb j) + (∑ x ∈ W, |q x|) ^ 2 * (4 * ↑R ^ 2 / (↑(node J) + 1) - 4 * ↑R ^ 2 / (↑N + 1))
      --> ⊢ ∑ j ∈ range (N + 1), form W q (kb j) ≤ … + (∑ x ∈ W, |q x|) ^ 2 * (4 * ↑R ^ 2 / (↑(node J) + 1) - 4 * ↑R ^ 2 / (↑(N + 1) + 1))
      rw [sum_range_succ, Nat.cast_succ]
      --> ⊢ ∑ x ∈ range N, form W q (kb x) + form W q (kb N) ≤ … + (∑ x ∈ W, |q x|) ^ 2 * (4 * ↑R ^ 2 / (↑(node J) + 1) - 4 * ↑R ^ 2 / (↑N + 1 + 1))
      linarith [form_le (k := kb N) hq fun x hx y hy => kb_flat N (hW x hx y hy)]
  have h3 : (∑ x ∈ W, |q x|) ^ 2 ≤ R ^ 2 * ∑ x ∈ W, q x * q x := by
    refine sq_sum_le_card_mul_sum_sq.trans (mul_le_mul ?_ (by simp [sq]) (by positivity) (by positivity))
    --> ⊢ ↑(#W) ≤ ↑R ^ 2
    rcases W.eq_empty_or_nonempty with rfl | ne
    --> hW : ∀ x ∈ ∅, ∀ y ∈ ∅, (x - y).1.natAbs < R ∧ (x - y).2.natAbs < R
    --> h1 : ∀ (q : Site → ℝ), ∑ j ∈ range (node J), form ∅ q (kb j) ≤ ∑ i ∈ range (J + 1), w i * form ∅ q (kb (node i))
    --> hq : ∑ x ∈ ∅, q x = 0;  hΛ : ∅ ⊆ Λ
    --> h2 : ∀ (N : ℕ), node J ≤ N → ∑ j ∈ range N, form ∅ q (kb j) ≤ ∑ j ∈ range (node J), form ∅ q (kb j) + (∑ x ∈ ∅, |q x|) ^ 2 * …
    --> ⊢ ↑(#∅) ≤ ↑R ^ 2
    · simp
    --> ne : W.Nonempty
    obtain ⟨a, ha, ma⟩ := W.exists_min_image (·.1) ne
    --> a : Site;  ha : a ∈ W;  ma : ∀ x' ∈ W, a.1 ≤ x'.1
    obtain ⟨b, hb, mb⟩ := W.exists_min_image (·.2) ne
    --> b : Site;  hb : b ∈ W;  mb : ∀ x' ∈ W, b.2 ≤ x'.2
    have := card_le_card (s := W) (t := Ico a.1 (a.1 + R) ×ˢ Ico b.2 (b.2 + R)) fun x hx => by
      --> x : Site;  hx : x ∈ W  ⊢ x ∈ Ico a.1 (a.1 + ↑R) ×ˢ Ico b.2 (b.2 + ↑R)
      have := And.intro (hW x hx a ha) (And.intro (hW x hx b hb) (And.intro (ma x hx) (mb x hx)))
      --> this : ((x - a).1.natAbs < R ∧ (x - a).2.natAbs < R) ∧ ((x - b).1.natAbs < R ∧ (x - b).2.natAbs < R) ∧ a.1 ≤ x.1 ∧ b.2 ≤ x.2
      simp only [mem_product, mem_Ico, Prod.fst_sub, Prod.snd_sub] at this ⊢
      --> this : ((x.1 - a.1).natAbs < R ∧ (x.2 - a.2).natAbs < R) ∧ ((x.1 - b.1).natAbs < R ∧ (x.2 - b.2).natAbs < R) ∧ a.1 ≤ x.1 ∧ b.2 ≤ x.2
      --> ⊢ (a.1 ≤ x.1 ∧ x.1 < a.1 + ↑R) ∧ b.2 ≤ x.2 ∧ x.2 < b.2 + ↑R
      omega
    --> this : #W ≤ #(Ico a.1 (a.1 + ↑R) ×ˢ Ico b.2 (b.2 + ↑R))
    exact_mod_cast this.trans_eq (by simp [sq])
  have h4 := form_le (k := fun x => (∑ i ∈ range (J + 1), w i * kb (node i) x) / 4 - k x
    + (if x = 0 then R ^ 2 * (t + R ^ 2 / (node J + 1)) else 0)) hq fun x hx y hy => h _ (hW x hx y hy)
  --> h4 : (form W q fun x => (∑ i ∈ range (J + 1), w i * kb (node i) x) / 4 - k x + if x = 0 then ↑R ^ 2 * (t + ↑R ^ 2 / (↑(node J) + 1)) else 0) ≤ (∑ x ∈ W, |q x|) ^ 2 * t
  have e (w : ℕ → ℝ) (ε : ℝ) : form W q (fun x => (∑ i ∈ range (J + 1), w i * kb (node i) x) / 4 - k x + if x = 0 then ε else 0) =
      (∑ i ∈ range (J + 1), w i * form W q (kb (node i))) / 4 - form W q k + (∑ x ∈ W, q x * q x) * ε := by
    simp only [form, mul_add, mul_sub, sum_add_distrib, sum_sub_distrib]
    --> ⊢ (∑ x ∈ W, ∑ x_1 ∈ W, q x * q x_1 * ((∑ i ∈ range (J + 1), w i * kb (node i) (x - x_1)) / 4) - ∑ x ∈ W, ∑ x_1 ∈ W, q x * q x_1 * k (x - x_1) + ∑ x ∈ W, ∑ x_1 ∈ W, q x * q x_1 * if x - x_1 = 0 then ε else 0) = (∑ i ∈ range (J + 1), w i * ∑ x ∈ W, ∑ y ∈ W, q x * q y * kb (node i) (x - y)) / 4 - ∑ x ∈ W, ∑ y ∈ W, q x * q y * k (x - y) + (∑ x ∈ W, q x * q x) * ε
    congr 1
    --> ⊢ ∑ x ∈ W, ∑ x_1 ∈ W, q x * q x_1 * ((∑ i ∈ range (J + 1), w i * kb (node i) (x - x_1)) / 4) - ∑ x ∈ W, ∑ x_1 ∈ W, q x * q x_1 * k (x - x_1) = (∑ i ∈ range (J + 1), w i * ∑ x ∈ W, ∑ y ∈ W, q x * q y * kb (node i) (x - y)) / 4 - ∑ x ∈ W, ∑ y ∈ W, q x * q y * k (x - y)
    · simp only [sum_div, mul_sum, sum_comm (s := range (J + 1)) (t := W)]
      --> ⊢ ∑ x ∈ W, ∑ x_1 ∈ W, ∑ i ∈ range (J + 1), q x * q x_1 * (w i * kb (node i) (x - x_1) / 4) - … = ∑ x ∈ W, ∑ x_1 ∈ W, ∑ i ∈ range (J + 1), w i * (q x * q x_1 * kb (node i) (x - x_1)) / 4 - …
      congr 1
      --> ⊢ ∑ x ∈ W, ∑ x_1 ∈ W, ∑ i ∈ range (J + 1), q x * q x_1 * (w i * kb (node i) (x - x_1) / 4) = ∑ x ∈ W, ∑ x_1 ∈ W, ∑ i ∈ range (J + 1), w i * (q x * q x_1 * kb (node i) (x - x_1)) / 4
      exact sum_congr rfl fun x _ => sum_congr rfl fun y _ => sum_congr rfl fun i _ => by ring
    --> ⊢ (∑ x ∈ W, ∑ x_1 ∈ W, q x * q x_1 * if x - x_1 = 0 then ε else 0) = (∑ x ∈ W, q x * q x) * ε
    · simp [sub_eq_zero, sum_mul]
  rw [e] at h4
  --> h4 : (∑ i ∈ range (J + 1), w i * form W q (kb (node i))) / 4 - form W q k + (∑ x ∈ W, q x * q x) * (↑R ^ 2 * (t + ↑R ^ 2 / (↑(node J) + 1))) ≤ (∑ x ∈ W, |q x|) ^ 2 * t
  filter_upwards [eventually_ge_atTop (node J)] with N hN
  --> N : ℕ;  hN : node J ≤ N
  --> ⊢ (∑ j ∈ range N, form W q (kb j)) / 4 ≤ ∑ x ∈ W, ∑ y ∈ W, q x * q y * k (x - y)
  have h5 := mul_le_mul_of_nonneg_right h3 (show 0 ≤ t + R ^ 2 / (node J + 1) by positivity)
  --> h5 : (∑ x ∈ W, |q x|) ^ 2 * (t + ↑R ^ 2 / (↑(node J) + 1)) ≤ (↑R ^ 2 * ∑ x ∈ W, q x * q x) * (t + ↑R ^ 2 / (↑(node J) + 1))
  have h6 := h2 N hN
  --> h6 : ∑ j ∈ range N, form W q (kb j) ≤ ∑ j ∈ range (node J), form W q (kb j) + (∑ x ∈ W, |q x|) ^ 2 * (4 * ↑R ^ 2 / (↑(node J) + 1) - 4 * ↑R ^ 2 / (↑N + 1))
  simp only [mul_div_assoc] at h6
  --> h6 : ∑ j ∈ range N, form W q (kb j) ≤ … + (∑ x ∈ W, |q x|) ^ 2 * (4 * (↑R ^ 2 / (↑(node J) + 1)) - 4 * (↑R ^ 2 / (↑N + 1)))
  change _ ≤ form W q k
  --> ⊢ (∑ j ∈ range N, form W q (kb j)) / 4 ≤ form W q k
  linarith [h1 q, show 0 ≤ (∑ x ∈ W, |q x|) ^ 2 * (R ^ 2 / (N + 1)) by positivity]

#pace
theorem b_pe_eq (s i : ℕ) : b_pe s i = pe (b_node i) s := by
  induction s with
  --> ⊢ b_pe 0 i = pe (b_node i) 0
  | zero => rw [b_pe]; /-> ⊢ (if 0 = 0 then ↑(2 * b_node i).factorial / (↑(b_node i).factorial ^ 2 * 4 ^ b_node i) else b_pe (0 - 1) i * (↑(b_node i) - ↑(0 - 1)) / ↑(b_node i + 0)) = pe (b_node i) 0 -/ simp [pe_zero]
  --> ih : b_pe s i = pe (b_node i) s  ⊢ b_pe (s + 1) i = pe (b_node i) (s + 1)
  | succ s ih => rw [b_pe]; /-> ⊢ (if s + 1 = 0 then ↑(2 * b_node i).factorial / (↑(b_node i).factorial ^ 2 * 4 ^ b_node i) else b_pe (s + 1 - 1) i * (↑(b_node i) - ↑(s + 1 - 1)) / ↑(b_node i + (s + 1))) = pe (b_node i) (s + 1) -/ simp [pe_succ, ih, add_assoc]

noncomputable def G (x y : Site) : ℝ := -(b_A (x - y).1.natAbs (x - y).2.natAbs : ℝ) / 2 ^ 46

#pace
theorem G_dominates (h : ∀ x < b_R, ∀ y < b_R, |b_green x y + b_A x y / 70368744177664 - b_green 0 0| ≤ b_tol) {W : Finset Site}
    (hW : ∀ x ∈ W, ∀ y ∈ W, (x - y).1.natAbs < b_R ∧ (x - y).2.natAbs < b_R) : Dominates G W := by
  refine dominates_rule (k := fun x => -(b_A x.1.natAbs x.2.natAbs : ℝ) / 2 ^ 46) (J := b_steps) (node := b_node)
    (c := b_green 0 0) (t := b_tol) (by unfold b_tol; positivity) hW
    (fun q => trapezoid (form_nonneg W q) (form_convex W q) (by rw [b_node]; rfl) (fun i => ?_) _) (by simp) fun x hx => ?_
  --> q : Site → ℝ;  i : ℕ  ⊢ b_node i ≤ b_node (i + 1)
  · conv_rhs => rw [b_node]
    simp only [Nat.succ_ne_zero, if_false, Nat.add_sub_cancel]
    --> ⊢ b_node i ≤ if b_steps < i + 1 then b_node i else if 16777216 < b_node i then 2 * b_node i else b_node i + 1 + b_floor (↑(b_node i) * Real.exp (Real.log ↑(b_node i + 1) / 3) / 2401.3) 30
    split_ifs <;> omega
  --> x : Site;  hx : x.1.natAbs < b_R ∧ x.2.natAbs < b_R
  --> ⊢ |((∑ i ∈ range (b_steps + 1), (↑(b_node (i + 1)) - if i = 0 then -1 else ↑(b_node (i - 1))) / 2 * kb (b_node i) x) / 4 - -↑(b_A x.1.natAbs x.2.natAbs) / 2 ^ 46 + if x = 0 then ↑b_R ^ 2 * (b_tol + ↑b_R ^ 2 / (↑(b_node b_steps) + 1)) else 0) - b_green 0 0| ≤ b_tol
  · refine le_trans (le_of_eq ?_) (h _ hx.1 _ hx.2)
    --> ⊢ … = |b_green x.1.natAbs x.2.natAbs + ↑(b_A x.1.natAbs x.2.natAbs) / 70368744177664 - b_green 0 0|
    congr 2
    --> ⊢ ((∑ i ∈ range (b_steps + 1), (↑(b_node (i + 1)) - if i = 0 then -1 else ↑(b_node (i - 1))) / 2 * kb (b_node i) x) / 4 - -↑(b_A x.1.natAbs x.2.natAbs) / 2 ^ 46 + if x = 0 then ↑b_R ^ 2 * (b_tol + ↑b_R ^ 2 / (↑(b_node b_steps) + 1)) else 0) = b_green x.1.natAbs x.2.natAbs + ↑(b_A x.1.natAbs x.2.natAbs) / 70368744177664
    have e (j) : kb j x = pb j (max x.1.natAbs x.2.natAbs + min x.1.natAbs x.2.natAbs) *
        pb j (max x.1.natAbs x.2.natAbs - min x.1.natAbs x.2.natAbs) := by
      by_cases h : (x.1 - x.2).natAbs ≤ (x.1 + x.2).natAbs
      --> h : (x.1 - x.2).natAbs ≤ (x.1 + x.2).natAbs
      · rw [kb]; /-> ⊢ pb j (x.1 + x.2).natAbs * pb j (x.1 - x.2).natAbs = … -/ congr 2 <;> omega
      --> h : ¬(x.1 - x.2).natAbs ≤ (x.1 + x.2).natAbs
      · rw [kb, mul_comm]; /-> ⊢ pb j (x.1 - x.2).natAbs * pb j (x.1 + x.2).natAbs = … -/ congr 2 <;> omega
    have e1 : x.1.natAbs + x.2.natAbs = 0 ↔ x = 0 := by simp [Prod.ext_iff]
    have e2 (a b c : ℝ) : a / 2 * (b * c) = b * (a * c) / 2 := by ring
    simp only [e, e2, ← sum_div]
    --> ⊢ ((∑ i ∈ range (b_steps + 1), pb (b_node i) (max x.1.natAbs x.2.natAbs + min x.1.natAbs x.2.natAbs) * (… * pb (b_node i) (max x.1.natAbs x.2.natAbs - min x.1.natAbs x.2.natAbs))) / 2 / 4 - … + …) = …
    simp only [b_green, b_S, if_neg (not_lt.2 min_le_max), b_pw, b_pb, b_pe_eq, pb, e1]
    ring

end DG.Box

end

section -- MC.Prob


/-! Bounds on the means of nonnegative functions of a draw. -/

namespace DG.MC

open MeasureTheory ProbabilityTheory Chance

variable {F F' : Draw → ℝ} {b b' c : ℝ}

#pace
theorem Mean.mono (h : Mean F b) (hb : b ≤ b') : Mean F b' :=
  ⟨h.meas, h.pos, h.bpos.trans hb, h.le.trans (ENNReal.ofReal_le_ofReal hb)⟩

#pace
theorem Mean.comp_part (h : Mean F b) (i : ℕ) : Mean (fun d => F (part d i)) b :=
  ⟨h.meas.comp (measurable_part i), fun _ => h.pos _, h.bpos,
    ((law_part i).lintegral_comp h.meas.ennreal_ofReal).trans_le h.le⟩

#pace
theorem mean_const (hc : 0 ≤ c) : Mean (fun _ => c) c := ⟨measurable_const, fun _ => hc, hc, by simp⟩

#pace
theorem Mean.add (h : Mean F b) (h' : Mean F' b') : Mean (fun d => F d + F' d) (b + b') := by
  refine ⟨h.meas.add h'.meas, fun d => add_nonneg (h.pos d) (h'.pos d), add_nonneg h.bpos h'.bpos, ?_⟩
  --> ⊢ ∫⁻ (d : Draw), ENNReal.ofReal (F d + F' d) ∂law ≤ ENNReal.ofReal (b + b')
  simp only [ENNReal.ofReal_add (h.pos _) (h'.pos _), ENNReal.ofReal_add h.bpos h'.bpos]
  --> ⊢ ∫⁻ (d : Draw), ENNReal.ofReal (F d) + ENNReal.ofReal (F' d) ∂law ≤ ENNReal.ofReal b + ENNReal.ofReal b'
  rw [lintegral_add_left h.meas.ennreal_ofReal]
  --> ⊢ ∫⁻ (a : Draw), ENNReal.ofReal (F a) ∂law + ∫⁻ (a : Draw), ENNReal.ofReal (F' a) ∂law ≤ …
  exact add_le_add h.le h'.le

#pace
theorem Mean.const_mul (h : Mean F b) (hc : 0 ≤ c) : Mean (fun d => c * F d) (c * b) := by
  refine ⟨h.meas.const_mul c, fun d => mul_nonneg hc (h.pos d), mul_nonneg hc h.bpos, ?_⟩
  --> ⊢ ∫⁻ (d : Draw), ENNReal.ofReal (c * F d) ∂law ≤ ENNReal.ofReal (c * b)
  simp only [ENNReal.ofReal_mul hc]
  --> ⊢ ∫⁻ (d : Draw), ENNReal.ofReal c * ENNReal.ofReal (F d) ∂law ≤ ENNReal.ofReal c * ENNReal.ofReal b
  rw [lintegral_const_mul _ h.meas.ennreal_ofReal]
  --> ⊢ ENNReal.ofReal c * ∫⁻ (a : Draw), ENNReal.ofReal (F a) ∂law ≤ ENNReal.ofReal c * ENNReal.ofReal b
  exact mul_le_mul' le_rfl h.le

#pace
theorem Mean.sum (h : Mean F b) (n : ℕ) : Mean (fun d => ∑ i ∈ Finset.range n, F (part d i)) (n * b) := by
  induction n with
  --> ⊢ Mean (fun d => ∑ i ∈ Finset.range 0, F (part d i)) (↑0 * b)
  | zero => simpa using mean_const le_rfl
  --> ih : Mean (fun d => ∑ i ∈ Finset.range n, F (part d i)) (↑n * b)
  --> ⊢ Mean (fun d => ∑ i ∈ Finset.range (n + 1), F (part d i)) (↑(n + 1) * b)
  | succ n ih => simpa [Finset.sum_range_succ, add_mul] using ih.add (h.comp_part n)

#pace
theorem mean_prod {F : ℕ → Draw → ℝ} {b : ℕ → ℝ} {n : ℕ} (h : ∀ i < n, Mean (F i) (b i)) :
    Mean (fun d => ∏ i ∈ Finset.range n, F i (part d i)) (∏ i ∈ Finset.range n, b i) := by
  simp only [Finset.prod_range]
  --> ⊢ Mean (fun d => ∏ i, F (↑i) (part d ↑i)) (∏ i, b ↑i)
  have h1 (i : Fin n) := (h i i.2).comp_part i
  --> h1 : ∀ (i : Fin n), Mean (fun d => F (↑i) (part d ↑i)) (b ↑i)
  refine ⟨Finset.measurable_prod _ fun i _ => (h1 i).meas, fun d => Finset.prod_nonneg fun i _ => (h1 i).pos d,
    Finset.prod_nonneg fun i _ => (h1 i).bpos, ?_⟩
  --> ⊢ ∫⁻ (d : Draw), ENNReal.ofReal (∏ i, F (↑i) (part d ↑i)) ∂law ≤ ENNReal.ofReal (∏ i, b ↑i)
  simp only [ENNReal.ofReal_prod_of_nonneg fun i _ => (h1 i).pos _, ENNReal.ofReal_prod_of_nonneg fun i _ => (h1 i).bpos]
  --> ⊢ ∫⁻ (d : Draw), ∏ i, ENNReal.ofReal (F (↑i) (part d ↑i)) ∂law ≤ ∏ i, ENNReal.ofReal (b ↑i)
  exact (lintegral_prod_eq_prod_lintegral_of_indepFun _ _ ((indep_part.precomp (Fin.val_injective (n := n))).comp _
    fun i => (h i i.2).meas.ennreal_ofReal) fun i => (h1 i).meas.ennreal_ofReal).trans_le
    (Finset.prod_le_prod' fun i _ => (h1 i).le)

#pace
theorem Mean.markov (h : Mean F b) {s : Set Draw} (hp : (1 : ℝ) / 10 ^ 9 < law.real s)
    (hs : ∀ d ∈ s, 1000000000 ≤ F d) : 1 < b := by
  have h1 := (mul_le_mul' le_rfl (measure_mono fun d hd => ENNReal.ofReal_le_ofReal (hs d hd))).trans
    ((mul_meas_ge_le_lintegral h.meas.ennreal_ofReal (.ofReal 1000000000)).trans h.le)
  --> h1 : ENNReal.ofReal 1000000000 * law s ≤ ENNReal.ofReal b
  have h2 := ENNReal.toReal_le_of_le_ofReal h.bpos h1
  --> h2 : (ENNReal.ofReal 1000000000 * law s).toReal ≤ b
  rw [ENNReal.toReal_mul, ENNReal.toReal_ofReal (by norm_num), ← measureReal_def] at h2
  --> h2 : 1000000000 * law.real s ≤ b
  linarith

#pace
/-- The wealth of a gambler who bets `B` times on the sum of `n` samples. -/
theorem Mean.bet (h : Mean F b) (n B : ℕ) {l g : ℝ} (hl : l ≤ 1) (hg : 0 ≤ g) :
    Mean (fun d => ∏ k ∈ Finset.range B, (1 - l + g * ∑ i ∈ Finset.range n, F (part (part d k) i)))
      (Real.exp (B * (g * (n * b) - l))) := by
  have h1 := (mean_const (sub_nonneg.2 hl)).add ((h.sum n).const_mul hg)
  --> h1 : Mean (fun d => 1 - l + g * ∑ i ∈ Finset.range n, F (part d i)) (1 - l + g * (↑n * b))
  refine (mean_prod (n := B) fun _ _ => h1).mono ?_
  --> ⊢ ∏ i ∈ Finset.range B, (1 - l + g * (↑n * b)) ≤ Real.exp (↑B * (g * (↑n * b) - l))
  rw [Finset.prod_const, Finset.card_range, Real.exp_nat_mul]
  --> ⊢ (1 - l + g * (↑n * b)) ^ B ≤ Real.exp (g * (↑n * b) - l) ^ B
  exact pow_le_pow_left₀ h1.bpos (by linarith [Real.add_one_le_exp (g * (n * b) - l)]) _

#pace
theorem law_cylinder {R : ℕ} (hR : 0 < R) (n k : ℕ) (A : ℕ → Finset ℕ) :
    law.real {d | ∀ i < n, randint d (i + k) R ∈ A i} ≤ ∏ i ∈ Finset.range n, ((A i).card / R : ℝ) := by
  have h := ((indep_uniform.precomp (add_left_injective k)).comp (fun _ (u : ℝ) => ⌊R * u⌋₊ % R)
    fun _ => (measurable_from_nat (f := … (left out)
    (Finset.range n) (sets := fun i => A i) fun _ _ => trivial
  have e : {d | ∀ i < n, randint d (i + k) R ∈ A i} = ⋂ i ∈ Finset.range n, {d | randint d (i + k) R ∈ A i} := by
    ext; /-> x✝ : Draw  ⊢ x✝ ∈ {d | ∀ i < n, randint d (i + k) R ∈ A i} ↔ x✝ ∈ ⋂ i ∈ Finset.range n, {d | randint d (i + k) R ∈ A i} -/ simp
  rw [e]
  --> ⊢ law.real (⋂ i ∈ Finset.range n, {d | randint d (i + k) R ∈ A i}) ≤ ∏ i ∈ Finset.range n, ↑(A i).card / ↑R
  refine ((congrArg ENNReal.toReal h).trans (ENNReal.toReal_prod ..)).trans_le
    (Finset.prod_le_prod (fun _ _ => ENNReal.toReal_nonneg) fun i _ => ?_)
  --> i : ℕ;  x✝ : i ∈ Finset.range n
  refine (measureReal_mono (μ := law) (s₂ := ⋃ a ∈ A i, {d | randint d (i + k) R = a})
    (fun d hd => Set.mem_biUnion hd rfl) (measure_ne_top _ _)).trans ((measureReal_biUnion_finset_le _ _).trans ?_)
  --> ⊢ ∑ p ∈ A i, law.real {d | randint d (i + k) R = p} ≤ ↑(A i).card / ↑R
  refine (Finset.sum_le_card_nsmul _ _ (1 / R : ℝ) fun a _ => ?_).trans_eq (by simp [div_eq_mul_inv])
  --> a : ℕ;  x✝ : a ∈ A i  ⊢ law.real {d | randint d (i + k) R = a} ≤ 1 / ↑R
  by_cases ha : a < R
  --> ha : a < R
  · exact (law_randint _ ha).le
  --> ha : ¬a < R
  · have h1 (d : Draw) : randint d (i + k) R ≠ a := fun e => ha (e ▸ randint_lt d _ hR)
    simp [h1]

#pace
/-- Importance sampling: a sample is at most its term over the probability of drawing that term. -/
theorem mean_of_fibres {ι : Type*} (cfg : Draw → ι) {f : ι → ℝ} (hf : HasSum f b) (h0 : ∀ q, 0 ≤ f q)
    (hF : ∀ d, 0 ≤ F d) {T R : ℕ} (hR : 0 < R)
    (hfac : ∀ d d', (∀ t < T, randint d t R = randint d' t R) → F d = F d' ∧ cfg d = cfg d')
    (h : ∀ d, F d ≠ 0 → ∃ s : Set Draw, (∀ d', F d' ≠ 0 → cfg d' = cfg d → d' ∈ s) ∧ F d * law.real s ≤ f (cfg d)) :
    Mean F b := by
  classical
  obtain ⟨U, hU, r, hr⟩ : ∃ U : Draw → Fin T → Fin R, Measurable U ∧
      ∃ r : (Fin T → Fin R) → Draw, ∀ d, F (r (U d)) = F d ∧ cfg (r (U d)) = cfg d := by
    let U (d : Draw) (t : Fin T) : Fin R := ⟨randint d t R, randint_lt _ _ hR⟩
    refine ⟨U, measurable_pi_lambda _ fun t => measurable_to_countable' fun a => ?_, Function.invFun U,
      fun d => hfac _ _ fun t ht => congrArg Fin.val (congrFun (Function.apply_invFun_apply (f := U)) ⟨t, ht⟩)⟩
    --> t : Fin T;  a : Fin R  ⊢ MeasurableSet ((fun c => U c t) ⁻¹' {a})
    convert measurable_randint t R (measurableSet_singleton a.1) using 1
    --> ⊢ (fun c => U c t) ⁻¹' {a} = (fun x => randint x (↑t) R) ⁻¹' {↑a}
    ext; /-> x✝ : Draw  ⊢ x✝ ∈ (fun c => U c t) ⁻¹' {a} ↔ x✝ ∈ (fun x => randint x (↑t) R) ⁻¹' {↑a} -/ simp [U, Fin.ext_iff]
  let S (q : ι) : Set Draw := {d | F d ≠ 0 ∧ cfg d = q}
  have hS (q) : MeasurableSet (S q) := by
    simpa only [Set.preimage_setOf_eq, hr] using hU (MeasurableSet.of_discrete (s := {u | F (r u) ≠ 0 ∧ cfg (r u) = q}))
  refine ⟨by simpa only [Function.comp_def, hr] using (measurable_of_countable (F ∘ r)).comp hU, hF, hf.nonneg h0, ?_⟩
  --> ⊢ ∫⁻ (d : Draw), ENNReal.ofReal (F d) ∂law ≤ ENNReal.ofReal b
  refine (lintegral_mono (g := fun d => ∑ q ∈ Finset.univ.image (cfg ∘ r),
    (S q).indicator (fun _ => ⨆ e : S q, ENNReal.ofReal (F e)) d) fun d => ?_).trans ?_
  --> d : Draw
  --> ⊢ ENNReal.ofReal (F d) ≤ (fun d => ∑ q ∈ Finset.image (cfg ∘ r) Finset.univ, (S q).indicator (fun x => ⨆ e, ENNReal.ofReal (F ↑e)) d) d
  · by_cases e : F d = 0
    --> e : F d = 0
    · simp [e]
    --> e : ¬F d = 0
    have hd : d ∈ S (cfg d) := ⟨e, rfl⟩
    refine le_trans ?_ (Finset.single_le_sum (fun _ _ => bot_le) (Finset.mem_image.2 ⟨U d, Finset.mem_univ _, (hr d).2⟩))
    --> ⊢ ENNReal.ofReal (F d) ≤ (S (cfg d)).indicator (fun x => ⨆ e, ENNReal.ofReal (F ↑e)) d
    rw [Set.indicator_of_mem hd]
    --> ⊢ ENNReal.ofReal (F d) ≤ ⨆ e, ENNReal.ofReal (F ↑e)
    exact le_iSup_of_le ⟨d, hd⟩ le_rfl
  --> ⊢ ∫⁻ (a : Draw), ∑ q ∈ Finset.image (cfg ∘ r) Finset.univ, (S q).indicator (fun x => ⨆ e, ENNReal.ofReal (F ↑e)) a ∂law ≤ ENNReal.ofReal b
  rw [lintegral_finsetSum _ fun q _ => measurable_const.indicator (hS q)]
  --> ⊢ ∑ b ∈ Finset.image (cfg ∘ r) Finset.univ, ∫⁻ (a : Draw), (S b).indicator … a ∂law ≤ ENNReal.ofReal b
  refine le_trans ?_ (ENNReal.ofReal_le_ofReal (sum_le_hasSum (Finset.univ.image (cfg ∘ r)) (fun q _ => h0 q) hf))
  --> ⊢ … ≤ ENNReal.ofReal (∑ i ∈ Finset.image (cfg ∘ r) Finset.univ, f i)
  rw [ENNReal.ofReal_sum_of_nonneg fun q _ => h0 q]
  --> ⊢ … ≤ ∑ i ∈ Finset.image (cfg ∘ r) Finset.univ, ENNReal.ofReal (f i)
  refine Finset.sum_le_sum fun q _ => ?_
  --> q : ι;  x✝ : q ∈ Finset.image (cfg ∘ r) Finset.univ
  --> ⊢ ∫⁻ (a : Draw), (S q).indicator (fun x => ⨆ e, ENNReal.ofReal (F ↑e)) a ∂law ≤ ENNReal.ofReal (f q)
  rw [lintegral_indicator_const (hS q), ENNReal.iSup_mul]
  --> ⊢ ⨆ i, ENNReal.ofReal (F ↑i) * law (S q) ≤ ENNReal.ofReal (f q)
  refine iSup_le ?_
  --> ⊢ ∀ (i : ↑(S q)), ENNReal.ofReal (F ↑i) * law (S q) ≤ ENNReal.ofReal (f q)
  rintro ⟨d, hd, rfl⟩
  --> d : Draw;  hd : F d ≠ 0;  x✝ : cfg d ∈ Finset.image (cfg ∘ r) Finset.univ
  --> ⊢ ENNReal.ofReal (F ↑⟨d, ⋯⟩) * law (S (cfg d)) ≤ ENNReal.ofReal (f (cfg d))
  obtain ⟨s, h1, h2⟩ := h d hd
  --> s : Set Draw;  h1 : ∀ (d' : Draw), F d' ≠ 0 → cfg d' = cfg d → d' ∈ s
  --> h2 : F d * law.real s ≤ f (cfg d)
  refine le_trans ?_ (ENNReal.ofReal_le_ofReal h2)
  --> ⊢ ENNReal.ofReal (F ↑⟨d, ⋯⟩) * law (S (cfg d)) ≤ ENNReal.ofReal (F d * law.real s)
  rw [ENNReal.ofReal_mul (hF d), ofReal_measureReal]
  --> ⊢ ENNReal.ofReal (F ↑⟨d, ⋯⟩) * law (S (cfg d)) ≤ ENNReal.ofReal (F d) * law s
  exact mul_le_mul' le_rfl (measure_mono fun e he => h1 e he.1 he.2)

end DG.MC

end

section -- Box.Count


/-! Counting and probability, apart from the program. -/

namespace DG.Box

open Finset MeasureTheory ProbabilityTheory Chance
open MC (Mean)

variable {α β : Type*} {S : Finset α}

#pace
theorem fibres [DecidableEq β] (φ : α → β) (u : α → ℝ) (g : β → ℝ) (hg : ∀ b, 0 ≤ g b)
    (h : ∀ a ∈ S, ∀ T ⊆ S, (∀ b ∈ T, φ b = φ a) → ∑ b ∈ T, u b ≤ 1) : ∑ a ∈ S, u a * g (φ a) ≤ ∑ b ∈ S.image φ, g b := by
  rw [← sum_fiberwise_of_maps_to fun a => mem_image_of_mem φ]
  --> ⊢ ∑ j ∈ image φ S, ∑ i ∈ S with φ i = j, u i * g (φ i) ≤ ∑ b ∈ image φ S, g b
  refine sum_le_sum (forall_mem_image.2 fun a ha => ?_)
  --> a : α;  ha : a ∈ S  ⊢ ∑ i ∈ S with φ i = φ a, u i * g (φ i) ≤ g (φ a)
  rw [sum_congr rfl fun b hb => by rw [(mem_filter.1 hb).2], ← sum_mul]
  --> ⊢ (∑ i ∈ S with φ i = φ a, u i) * g (φ a) ≤ g (φ a)
  exact mul_le_of_le_one_left (hg _) (h a ha _ (filter_subset ..) fun b hb => (mem_filter.1 hb).2)

open Classical in
/-- The chance that a coin meets the demands `H`, for heads, and `T`, for tails. -/
noncomputable def coin (p : ℝ) (H T : Prop) : ℝ := (if ¬T then 1 - p else 0) + if ¬H then p else 0

#pace
theorem coin_nonneg {p : ℝ} {H T : Prop} (h : 0 ≤ p ∧ p ≤ 1) : 0 ≤ coin p H T := by
  classical exact add_nonneg (ite_nonneg (sub_nonneg.2 h.2) le_rfl) (ite_nonneg h.1 le_rfl)

#pace
theorem coins {p : β → ℝ} (hp : ∀ s, 0 ≤ p s ∧ p s ≤ 1) {H T : α → β → Prop} (C : Finset β)
    (h : ∀ a ∈ S, ∀ b ∈ S, (∀ s ∈ C, (H a s → ¬T b s) ∧ (H b s → ¬T a s)) → a = b) :
    ∑ a ∈ S, ∏ s ∈ C, coin (p s) (H a s) (T a s) ≤ 1 := by
  classical
  induction C using Finset.induction generalizing S with
  --> h : ∀ a ∈ S, ∀ b ∈ S, (∀ s ∈ ∅, (H a s → ¬T b s) ∧ (H b s → ¬T a s)) → a = b
  --> ⊢ ∑ a ∈ S, ∏ s ∈ ∅, coin (p s) (H a s) (T a s) ≤ 1
  | empty => simpa using card_le_one.2 fun a ha b hb => h a ha b hb (by simp)
  | insert s C hs ih =>
    --> s : β;  hs : s ∉ C
    --> ih : ∀ {S : Finset α}, (∀ a ∈ S, ∀ b ∈ S, (∀ s ∈ C, (H a s → ¬T b s) ∧ (H b s → ¬T a s)) → a = b) → ∑ a ∈ S, ∏ s ∈ C, coin (p s) (H a s) (T a s) ≤ 1
    --> h : ∀ a ∈ S, ∀ b ∈ S, (∀ s_1 ∈ insert s C, (H a s_1 → ¬T b s_1) ∧ (H b s_1 → ¬T a s_1)) → a = b
    --> ⊢ ∑ a ∈ S, ∏ s ∈ insert s C, coin (p s) (H a s) (T a s) ≤ 1
    simp only [forall_mem_insert] at h
    --> h : ∀ a ∈ S, ∀ b ∈ S, (((H a s → ¬T b s) ∧ (H b s → ¬T a s)) ∧ ∀ x ∈ C, (H a x → ¬T b x) ∧ (H b x → ¬T a x)) → a = b
    have h1 := @ih (S.filter (¬T · s)) (by simp only [mem_filter]; /-> ⊢ ∀ (a : α), a ∈ S ∧ ¬T a s → ∀ (b : α), b ∈ S ∧ ¬T b s → (∀ s ∈ C, (H a s → ¬T b s) ∧ (H b s → ¬T a s)) → a = b -/ exact fun a i b j e => h a i.1 b j.1 ⟨by simp [i, j], e⟩)
    --> h1 : ∑ a ∈ S with ¬T a s, ∏ s ∈ C, coin (p s) (H a s) (T a s) ≤ 1
    have h2 := @ih (S.filter (¬H · s)) (by simp only [mem_filter]; /-> ⊢ ∀ (a : α), a ∈ S ∧ ¬H a s → ∀ (b : α), b ∈ S ∧ ¬H b s → (∀ s ∈ C, (H a s → ¬T b s) ∧ (H b s → ¬T a s)) → a = b -/ exact fun a i b j e => h a i.1 b j.1 ⟨by simp [i, j], e⟩)
    --> h2 : ∑ a ∈ S with ¬H a s, ∏ s ∈ C, coin (p s) (H a s) (T a s) ≤ 1
    refine le_trans (le_of_eq ?_) ((add_le_add (mul_le_of_le_one_right (sub_nonneg.2 (hp s).2) h1)
      (mul_le_of_le_one_right (hp s).1 h2)).trans_eq (sub_add_cancel ..))
    --> ⊢ … = (1 - p s) * ∑ a ∈ S with ¬T a s, ∏ s ∈ C, coin (p s) (H a s) (T a s) + p s * ∑ a ∈ S with ¬H a s, ∏ s ∈ C, coin (p s) (H a s) (T a s)
    simp only [prod_insert hs, sum_filter, mul_sum, ← sum_add_distrib, coin.eq_1 (p s), add_mul, ite_mul, mul_ite, mul_zero, zero_mul]

#pace
theorem orders {T : Finset (List ℕ)} {a : List ℕ} (h : ∀ b ∈ T, b.Perm a ∧ b.getD 0 0 = a.getD 0 0) :
    ∑ b ∈ T, (1 / (b.length - 1).factorial : ℝ) ≤ 1 := by
  rw [sum_congr rfl fun b hb => by rw [(h b hb).1.length_eq], sum_const, nsmul_eq_mul, mul_one_div]
  --> ⊢ ↑(#T) / ↑(a.length - 1).factorial ≤ 1
  refine div_le_one_of_le₀ (Nat.cast_le.2 ?_) (Nat.cast_nonneg _)
  --> ⊢ #T ≤ (a.length - 1).factorial
  rcases a with _ | ⟨x, a⟩
  --> h : ∀ b ∈ T, b.Perm [] ∧ b.getD 0 0 = [].getD 0 0  ⊢ #T ≤ ([].length - 1).factorial
  · exact card_le_one.2 fun a ha b hb => (h a ha).1.eq_nil.trans (h b hb).1.eq_nil.symm
  --> x : ℕ;  h : ∀ b ∈ T, b.Perm (x :: a) ∧ b.getD 0 0 = (x :: a).getD 0 0
  --> ⊢ #T ≤ ((x :: a).length - 1).factorial
  refine (card_le_card (t := (a.permutations.map (x :: ·)).toFinset) fun b hb => ?_).trans
    ((List.toFinset_card_le _).trans (by simp [List.length_permutations]))
  --> b : List ℕ;  hb : b ∈ T  ⊢ b ∈ (List.map (fun x_1 => x :: x_1) a.permutations).toFinset
  obtain ⟨p, e⟩ := h b hb
  --> p : b.Perm (x :: a);  e : b.getD 0 0 = (x :: a).getD 0 0
  rcases b with _ | ⟨y, b⟩
  --> hb : [] ∈ T;  p : [].Perm (x :: a);  e : [].getD 0 0 = (x :: a).getD 0 0
  --> ⊢ [] ∈ (List.map (fun x_1 => x :: x_1) a.permutations).toFinset
  · simp at p
  --> y : ℕ;  hb : y :: b ∈ T;  p : (y :: b).Perm (x :: a);  e : (y :: b).getD 0 0 = (x :: a).getD 0 0
  --> ⊢ y :: b ∈ (List.map (fun x_1 => x :: x_1) a.permutations).toFinset
  · obtain rfl : y = x := e
    --> ⊢ y :: b ∈ (List.map (fun x => y :: x) a.permutations).toFinset
    simpa using p

variable {j R : ℕ} {A : Finset ℕ}

#pace
theorem law_mem (hR : 0 < R) : law.real {d | randint d j R ∈ A} ≤ #A / R := by
  refine (measureReal_mono (μ := law) (s₂ := ⋃ a ∈ A, {d | randint d j R = a})
    (fun d hd => Set.mem_biUnion hd rfl) (measure_ne_top _ _)).trans ((measureReal_biUnion_finset_le _ _).trans ?_)
  --> ⊢ ∑ p ∈ A, law.real {d | randint d j R = p} ≤ ↑(#A) / ↑R
  refine (sum_le_card_nsmul _ _ (1 / R : ℝ) fun a _ => ?_).trans_eq (by simp [div_eq_mul_inv])
  --> a : ℕ;  x✝ : a ∈ A  ⊢ law.real {d | randint d j R = a} ≤ 1 / ↑R
  by_cases ha : a < R
  --> ha : a < R
  · exact (law_randint _ ha).le
  --> ha : ¬a < R
  · have h1 (d : Draw) : randint d j R ≠ a := fun e => ha (e ▸ randint_lt d _ hR)
    simp [h1]

#pace
theorem law_box [Fintype α] (e R : α → ℕ) (A : α → Finset ℕ) (he : e.Injective) (hR : ∀ i, 0 < R i) :
    law.real {d | ∀ i, randint d (e i) (R i) ∈ A i} ≤ ∏ i, (#(A i) / R i : ℝ) := by
  have h := ((indep_uniform.precomp he).comp (fun i (u : ℝ) => ⌊R i * u⌋₊ % R i)
    fun i => (measurable_from_nat (f := … (left out)
    univ (sets := fun i => A i) fun _ _ => trivial
  rw [show {d | ∀ i, randint d (e i) (R i) ∈ A i} = ⋂ i ∈ univ, {d | randint d (e i) (R i) ∈ A i} by ext; /-> x✝ : Draw  ⊢ x✝ ∈ {d | ∀ (i : α), randint d (e i) (R i) ∈ A i} ↔ x✝ ∈ ⋂ i ∈ univ, {d | randint d (e i) (R i) ∈ A i} -/ simp]
  --> ⊢ law.real (⋂ i ∈ univ, {d | randint d (e i) (R i) ∈ A i}) ≤ ∏ i, ↑(#(A i)) / ↑(R i)
  exact ((congrArg ENNReal.toReal h).trans (ENNReal.toReal_prod ..)).trans_le
    (prod_le_prod (fun _ _ => ENNReal.toReal_nonneg) fun i _ => law_mem (hR i))

#pace
theorem mean_four {K a b c e : ℕ} (hR : 0 < R) (hK : 0 < K) (h : a < b ∧ b < c ∧ c < e) (F : ℕ → ℕ → ℕ → ℕ → ℕ) :
    Mean (fun d => F (randint d a R) (randint d b R) (randint d c R) (randint d e K))
      ((∑ x ∈ range R ×ˢ range R ×ˢ range R, ∑ k ∈ range K, (F x.1 x.2.1 x.2.2 k : ℝ)) / R ^ 3 / K) := by
  let U (d) := ((randint d a R, randint d b R, randint d c R), randint d e K)
  have hU : Measurable U := by fun_prop
  let f (x : (ℕ × ℕ × ℕ) × ℕ) : ℝ := F x.1.1 x.1.2.1 x.1.2.2 x.2
  refine ⟨(measurable_of_countable f).comp hU, fun _ => Nat.cast_nonneg _, by positivity, ?_⟩
  --> ⊢ ∫⁻ (d : Draw), ENNReal.ofReal … ∂law ≤ ENNReal.ofReal …
  rw [← sum_product', div_div, sum_div, ENNReal.ofReal_sum_of_nonneg fun _ _ => by positivity]
  --> ⊢ … ≤ ∑ i ∈ (range R ×ˢ range R ×ˢ range R) ×ˢ range K, ENNReal.ofReal (↑(F i.1.1 i.1.2.1 i.1.2.2 i.2) / (↑R ^ 3 * ↑K))
  refine (lintegral_mono (g := fun d => ∑ x ∈ (range R ×ˢ range R ×ˢ range R) ×ˢ range K,
    (U ⁻¹' {x}).indicator (fun _ => .ofReal (f x)) d) fun d => ?_).trans ?_
  --> d : Draw  ⊢ … ≤ (fun d => ∑ x ∈ …, (U ⁻¹' {x}).indicator (fun x_1 => ENNReal.ofReal (f x)) d) d
  · refine le_trans ?_ (single_le_sum (a := U d) (fun _ _ => bot_le) (by simp [U, randint_lt, hR, hK]))
    --> ⊢ … ≤ (U ⁻¹' {U d}).indicator (fun x => ENNReal.ofReal (f (U d))) d
    simp [f, U]
  --> ⊢ ∫⁻ (a : Draw), ∑ x ∈ …, (U ⁻¹' {x}).indicator (fun x_1 => ENNReal.ofReal (f x)) a ∂law ≤ ∑ i ∈ (range R ×ˢ range R ×ˢ range R) ×ˢ range K, …
  rw [lintegral_finsetSum _ fun x _ => measurable_const.indicator (hU (.singleton x))]
  --> ⊢ ∑ b ∈ …, ∫⁻ (a : Draw), (U ⁻¹' {b}).indicator (fun x => ENNReal.ofReal (f b)) a ∂law ≤ …
  refine sum_le_sum fun x _ => ?_
  --> x : (ℕ × ℕ × ℕ) × ℕ;  x✝ : x ∈ (range R ×ˢ range R ×ˢ range R) ×ˢ range K
  --> ⊢ ∫⁻ (a : Draw), (U ⁻¹' {x}).indicator (fun x_1 => ENNReal.ofReal (f x)) a ∂law ≤ ENNReal.ofReal (↑(F x.1.1 x.1.2.1 x.1.2.2 x.2) / (↑R ^ 3 * ↑K))
  rw [lintegral_indicator_const (hU (.singleton x)), div_eq_mul_inv, ENNReal.ofReal_mul (Nat.cast_nonneg _), ← ofReal_measureReal]
  --> ⊢ ENNReal.ofReal (f x) * ENNReal.ofReal (law.real (U ⁻¹' {x})) ≤ ENNReal.ofReal ↑(F x.1.1 x.1.2.1 x.1.2.2 x.2) * ENNReal.ofReal (↑R ^ 3 * ↑K)⁻¹
  refine mul_le_mul' le_rfl (ENNReal.ofReal_le_ofReal ((measureReal_mono ?_).trans ((law_box ![a, b, c, e] ![R, R, R, K]
    (fun i => {![x.1.1, x.1.2.1, x.1.2.2, x.2] i}) (StrictMono.injective ?_) ?_).trans_eq ?_)))
  --> ⊢ U ⁻¹' {x} ⊆ {d | ∀ (i : Fin (Nat.succ 0).succ.succ.succ), randint d (![a, b, c, e] i) (![R, R, R, K] i) ∈ {![x.1.1, x.1.2.1, x.1.2.2, x.2] i}}
  · rintro d rfl
    --> d : Draw;  x✝ : U d ∈ (range R ×ˢ range R ×ˢ range R) ×ˢ range K
    --> ⊢ d ∈ {d_1 | ∀ (i : Fin (Nat.succ 0).succ.succ.succ), randint d_1 (![a, b, c, e] i) (![R, R, R, K] i) ∈ {![(U d).1.1, (U d).1.2.1, (U d).1.2.2, (U d).2] i}}
    simp [Fin.forall_fin_succ, U]
  --> ⊢ StrictMono ![a, b, c, e]
  · simp [h]
  --> ⊢ ∀ (i : Fin (Nat.succ 0).succ.succ.succ), 0 < ![R, R, R, K] i
  · simp [Fin.forall_fin_succ, hR, hK]
  --> ⊢ ∏ i, ↑(#{![x.1.1, x.1.2.1, x.1.2.2, x.2] i}) / ↑(![R, R, R, K] i) = (↑R ^ 3 * ↑K)⁻¹
  · simp [Fin.prod_univ_four, pow_three']

#pace
theorem randint_div (d : Draw) (j : ℕ) : randint d j 4096 = randint d j 4611686018427387904 / 1125899906842624 := by
  have := Nat.floor_div_natCast ((4611686018427387904 : ℕ) * uniform d j) 1125899906842624
  --> this : ⌊↑4611686018427387904 * uniform d j / ↑1125899906842624⌋₊ = ⌊↑4611686018427387904 * uniform d j⌋₊ / 1125899906842624
  rw [show _ / ((1125899906842624 : ℕ) : ℝ) = (4096 : ℕ) * uniform d j by push_cast; ring] at this
  --> this : ⌊↑4096 * uniform d j⌋₊ = ⌊↑4611686018427387904 * uniform d j⌋₊ / 1125899906842624
  unfold randint
  omega

#pace
theorem mean_sum {F : ℕ → Draw → ℝ} {b : ℕ → ℝ} {n : ℕ} (h : ∀ i < n, Mean (F i) (b i)) :
    Mean (fun d => ∑ i ∈ range n, F i d) (∑ i ∈ range n, b i) := by
  induction n with
  --> h : ∀ i < 0, Mean (F i) (b i)  ⊢ Mean (fun d => ∑ i ∈ range 0, F i d) (∑ i ∈ range 0, b i)
  | zero => exact MC.mean_const le_rfl
  --> ih : (∀ i < n, Mean (F i) (b i)) → Mean (fun d => ∑ i ∈ range n, F i d) (∑ i ∈ range n, b i)
  --> h : ∀ i < n + 1, Mean (F i) (b i)
  --> ⊢ Mean (fun d => ∑ i ∈ range (n + 1), F i d) (∑ i ∈ range (n + 1), b i)
  | succ n ih => simpa only [sum_range_succ] using (ih fun i hi => h i (by omega)).add (h n (by omega))

#pace
theorem mean_play {F : Draw → ℝ} {b : ℝ} (h : Mean F b) (n : ℕ) (l : ℝ) (hl : 0 ≤ 1 - l) :
    Mean (fun d => ∏ k ∈ range n, (1 - l + F (part d k))) (Real.exp (n * (b - l))) := by
  have h1 := (MC.mean_const hl).add h
  --> h1 : Mean (fun d => 1 - l + F d) (1 - l + b)
  refine (MC.mean_prod (n := n) fun _ _ => h1).mono ?_
  --> ⊢ ∏ i ∈ range n, (1 - l + b) ≤ Real.exp (↑n * (b - l))
  rw [prod_const, card_range, Real.exp_nat_mul]
  --> ⊢ (1 - l + b) ^ n ≤ Real.exp (b - l) ^ n
  exact pow_le_pow_left₀ h1.bpos (by linear_combination Real.add_one_le_exp (b - l)) _

#pace
theorem mean_ite {F : Draw → ℝ} {b r : ℝ} {_ : Decidable (r < 0)} (h : 0 ≤ r → Mean F (Real.exp b)) :
    Mean (fun d => if r < 0 then 0 else F d) (Real.exp b) := by
  split_ifs with c
  --> c : r < 0  ⊢ Mean (fun d => 0) (Real.exp b)
  exacts [(MC.mean_const le_rfl).mono (Real.exp_pos _).le, h (not_lt.1 c)]

end DG.Box

end

section -- Lat.Poisson


/-! Poisson summation for lattice Gaussians, by induction on the dimension. -/

namespace DG

open Matrix Filter Topology Complex
open scoped Real

variable {ι : Type*} [Fintype ι] {P Q : Matrix ι ι ℝ}

namespace Lat

noncomputable def cq (P : Matrix ι ι ℝ) (x : ι → ℂ) : ℂ := ∑ i, ∑ j, x i * x j * P i j

noncomputable def gs (P : Matrix ι ι ℝ) (b : ι → ℂ) (q : ι → ℤ) : ℂ :=
  cexp (-π * cq P (fun i => q i) + 2 * π * ∑ i, b i * q i)

#pace
theorem cq_int (P : Matrix ι ι ℝ) (q : ι → ℤ) : cq P (fun i => q i) = ((toR q ⬝ᵥ P *ᵥ toR q : ℝ) : ℂ) := by
  simp [cq, quad_eq, toR]

#pace
theorem norm_gs (P : Matrix ι ι ℝ) (b : ι → ℂ) (q : ι → ℤ) :
    ‖gs P b q‖ = wt (π • P) q * Real.exp (((2 * π) • fun i => (b i).re) ⬝ᵥ toR q) := by
  rw [gs, norm_exp, cq_int, wt, ← Real.exp_add, smul_mulVec, dotProduct_smul, smul_dotProduct]
  --> ⊢ rexp (-↑π * ↑(toR q ⬝ᵥ P *ᵥ toR q) + 2 * ↑π * ∑ i, b i * ↑(q i)).re = rexp (-(π • (toR q ⬝ᵥ P *ᵥ toR q)) + (2 * π) • ((fun i => (b i).re) ⬝ᵥ toR q))
  generalize toR q ⬝ᵥ P *ᵥ toR q = t
  --> t : ℝ
  --> ⊢ rexp (-↑π * ↑t + 2 * ↑π * ∑ i, b i * ↑(q i)).re = rexp (-(π • t) + (2 * π) • ((fun i => (b i).re) ⬝ᵥ toR q))
  simp [dotProduct, toR]

#pace
theorem summable_gs (hP : P.PosDef) (b : ι → ℂ) : Summable fun q => ‖gs P b q‖ := by
  simp only [norm_gs]
  --> ⊢ Summable fun q => wt (π • P) q * rexp (((2 * π) • fun i => (b i).re) ⬝ᵥ toR q)
  exact (tame_exp _).summable (hP.smul Real.pi_pos)

#pace
theorem cq_add (P : Matrix ι ι ℝ) (x y : ι → ℂ) :
    cq P (fun i => x i + y i) = cq P x + ∑ i, (∑ j, y j * (P i j + P j i)) * x i + cq P y := by
  simp only [cq, mul_add, add_mul, Finset.sum_add_distrib, Finset.sum_mul]
  --> ⊢ ∑ x_1, ∑ x_2, x x_1 * x x_2 * ↑(P x_1 x_2) + ∑ x_1, ∑ x_2, y x_1 * x x_2 * ↑(P x_1 x_2) + (∑ x_1, ∑ x_2, x x_1 * y x_2 * ↑(P x_1 x_2) + ∑ x, ∑ x_1, y x * y x_1 * ↑(P x x_1)) = ∑ x_1, ∑ x_2, x x_1 * x x_2 * ↑(P x_1 x_2) + (∑ x_1, ∑ i, y i * ↑(P x_1 i) * x x_1 + ∑ x_1, ∑ i, y i * ↑(P i x_1) * x x_1) + ∑ x, ∑ x_1, y x * y x_1 * ↑(P x x_1)
  rw [Finset.sum_comm (f := fun i j => y i * x j * P i j)]
  --> ⊢ … + ∑ y_1, ∑ x_1, y x_1 * x y_1 * ↑(P x_1 y_1) + … = …
  simp only [mul_comm, mul_left_comm]
  --> ⊢ ∑ x_1, ∑ x_2, x x_1 * (x x_2 * ↑(P x_1 x_2)) + ∑ x_1, ∑ x_2, x x_1 * (y x_2 * ↑(P x_2 x_1)) + (∑ x_1, ∑ x_2, x x_1 * (y x_2 * ↑(P x_1 x_2)) + ∑ x, ∑ x_1, y x * (y x_1 * ↑(P x x_1))) = ∑ x_1, ∑ x_2, x x_1 * (x x_2 * ↑(P x_1 x_2)) + (∑ x_1, ∑ x_2, x x_1 * (y x_2 * ↑(P x_1 x_2)) + ∑ x_1, ∑ x_2, x x_1 * (y x_2 * ↑(P x_2 x_1))) + ∑ x, ∑ x_1, y x * (y x_1 * ↑(P x x_1))
  ring

#pace
theorem summable_shift (hP : P.PosDef) (y : ι → ℂ) :
    Summable fun q : ι → ℤ => cexp (-π * cq P fun i => q i + y i) := by
  refine ((summable_gs hP fun i => -(1 / 2) * ∑ j, y j * (P i j + P j i)).of_norm.mul_right
    (cexp (-π * cq P y))).congr fun q => ?_
  --> q : ι → ℤ  ⊢ gs P (fun i => -(1 / 2) * ∑ j, y j * (↑(P i j) + ↑(P j i))) q * cexp (-↑π * cq P y) = …
  rw [gs, ← exp_add, cq_add]
  --> ⊢ cexp ((-↑π * cq P fun i => ↑(q i)) + 2 * ↑π * ∑ i, (-(1 / 2) * ∑ j, y j * (↑(P i j) + ↑(P j i))) * ↑(q i) + -↑π * cq P y) = cexp (-↑π * ((cq P fun i => ↑(q i)) + ∑ i, (∑ j, y j * (↑(P i j) + ↑(P j i))) * ↑(q i) + cq P y))
  simp only [mul_assoc (-(1 / 2) : ℂ), ← Finset.mul_sum]
  --> ⊢ cexp ((-↑π * cq P fun i => ↑(q i)) + 2 * ↑π * (-(1 / 2) * …) + -↑π * cq P y) = cexp (-↑π * ((cq P fun i => ↑(q i)) + ∑ i, (∑ j, y j * (↑(P i j) + ↑(P j i))) * ↑(q i) + cq P y))
  congr 1
  --> ⊢ … + -↑π * cq P y = -↑π * …
  ring

section
variable {n : ℕ} (a : ℝ) (l : Fin n → ℝ) (P G : Matrix (Fin n) (Fin n) ℝ)

def extP : Matrix (Fin (n + 1)) (Fin (n + 1)) ℝ :=
  of (Fin.cons (Fin.cons a fun j => a * l j) fun i => Fin.cons (a * l i) fun j => P i j + a * l i * l j)

noncomputable def extG : Matrix (Fin (n + 1)) (Fin (n + 1)) ℝ :=
  of (Fin.cons (Fin.cons (a⁻¹ + l ⬝ᵥ G *ᵥ l) fun j => -(l ᵥ* G) j) fun i => Fin.cons (-(G *ᵥ l) i) fun j => G i j)

#pace
theorem cq_extP (x : Fin (n + 1) → ℂ) :
    cq (extP a l P) x = a * (x 0 + ∑ i, l i * x i.succ) ^ 2 + cq P fun i => x i.succ := by
  simp only [cq, extP, Fin.sum_univ_succ, of_apply, Fin.cons_zero, Fin.cons_succ, sq]
  --> ⊢ x 0 * x 0 * ↑a + ∑ x_1, x 0 * x x_1.succ * ↑(a * l x_1) + ∑ x_1, (x x_1.succ * x 0 * ↑(a * l x_1) + ∑ x_2, x x_1.succ * x x_2.succ * ↑(P x_1 x_2 + a * l x_1 * l x_2)) = ↑a * ((x 0 + ∑ i, ↑(l i) * x i.succ) * (x 0 + ∑ i, ↑(l i) * x i.succ)) + ∑ x_1, ∑ x_2, x x_1.succ * x x_2.succ * ↑(P x_1 x_2)
  push_cast
  --> ⊢ x 0 * x 0 * ↑a + ∑ x_1, x 0 * x x_1.succ * (↑a * ↑(l x_1)) + ∑ x_1, (x x_1.succ * x 0 * (↑a * ↑(l x_1)) + ∑ x_2, x x_1.succ * x x_2.succ * (↑(P x_1 x_2) + ↑a * ↑(l x_1) * ↑(l x_2))) = …
  simp only [mul_add, add_mul, Finset.sum_add_distrib, Finset.sum_mul, Finset.mul_sum, mul_assoc]
  have e (i : Fin n) : x i.succ * (x 0 * (a * l i)) = x 0 * (x i.succ * (a * l i)) := by ring
  have e1 (i : Fin n) : a * (x 0 * (l i * x i.succ)) = x 0 * (x i.succ * (a * l i)) := by ring
  have e2 (i : Fin n) : a * (l i * (x i.succ * x 0)) = x 0 * (x i.succ * (a * l i)) := by ring
  have e3 (i j : Fin n) : a * (l j * (x j.succ * (l i * x i.succ))) = x i.succ * (x j.succ * (a * (l i * l j))) := by ring
  simp only [e, e1, e2, e3]
  ring

#pace
theorem cq_extG (x : Fin (n + 1) → ℂ) :
    cq (extG a l G) x = x 0 ^ 2 * (a : ℂ)⁻¹ + cq G fun i => x i.succ - x 0 * l i := by
  simp only [cq, extG, Fin.sum_univ_succ, of_apply, Fin.cons_zero, Fin.cons_succ, sq, mulVec, vecMul, dotProduct]
  --> ⊢ x 0 * x 0 * ↑(a⁻¹ + ∑ x, l x * ∑ x_1, G x x_1 * l x_1) + ∑ x_1, x 0 * x x_1.succ * ↑(-∑ x, l x * G x x_1) + ∑ x_1, (x x_1.succ * x 0 * ↑(-∑ x, G x_1 x * l x) + ∑ x_2, x x_1.succ * x x_2.succ * ↑(G x_1 x_2)) = x 0 * x 0 * (↑a)⁻¹ + ∑ x_1, ∑ x_2, (x x_1.succ - x 0 * ↑(l x_1)) * (x x_2.succ - x 0 * ↑(l x_2)) * ↑(G x_1 x_2)
  push_cast
  --> ⊢ x 0 * x 0 * ((↑a)⁻¹ + ∑ x, ↑(l x) * ∑ x_1, ↑(G x x_1) * ↑(l x_1)) + ∑ x_1, x 0 * x x_1.succ * -∑ x, ↑(l x) * ↑(G x x_1) + ∑ x_1, (x x_1.succ * x 0 * -∑ x, ↑(G x_1 x) * ↑(l x) + …) = …
  simp only [mul_add, mul_sub, sub_mul, mul_neg, Finset.sum_add_distrib, Finset.sum_sub_distrib,
    Finset.sum_neg_distrib, Finset.mul_sum]
  rw [Finset.sum_comm (f := fun (i j : Fin n) => x 0 * x i.succ * (l j * G j i))]
  simp only [mul_assoc]
  simp only [mul_comm, mul_left_comm]
  ring

#pace
theorem extP_mul (ha : a ≠ 0) (h : P * G = 1) : extP a l P * extG a l G = 1 := by
  have h1 (i) : ∑ k, P i k * (G *ᵥ l) k = l i := by
    change (P *ᵥ (G *ᵥ l)) i = _
    --> ⊢ (P *ᵥ G *ᵥ l) i = l i
    rw [mulVec_mulVec, h, one_mulVec]
  have h2 (j) : ∑ k, l k * G k j = (l ᵥ* G) j := rfl
  have h3 : ∑ k, l k * (G *ᵥ l) k = l ⬝ᵥ G *ᵥ l := rfl
  have h4 (i j) : ∑ k, P i k * G k j = if i = j then 1 else 0 := by rw [← mul_apply, h, one_apply]
  ext i j
  --> i j : Fin (n + 1)  ⊢ (extP a l P * extG a l G) i j = 1 i j
  induction i using Fin.cases <;> induction j using Fin.cases <;>
  · simp only [mul_apply, extP, extG, Fin.sum_univ_succ, of_apply, Fin.cons_zero, Fin.cons_succ, add_mul,
      mul_assoc, mul_neg, Finset.sum_add_distrib, Finset.sum_neg_distrib, ← Finset.mul_sum, h1, h2, h3, h4,
      one_apply, Fin.succ_inj, Fin.succ_ne_zero, (Fin.succ_ne_zero _).symm, if_true, if_false]
    field_simp
    ring

#pace
theorem det_extP : (extP a l P).det = a * P.det := by
  rw [det_eq_of_forall_row_eq_smul_add_const (Fin.cons 0 l) 0 rfl
    (B := of (Fin.cons (Fin.cons a fun j => a * l j) fun i => Fin.cons 0 fun j => P i j))]
  --> ⊢ (of (Fin.cons (Fin.cons a fun j => a * l j) fun i => Fin.cons 0 fun j => P i j)).det = a * P.det
  · rw [det_succ_column_zero, Fin.sum_univ_succ]
    --> ⊢ (-1) ^ ↑0 * of … 0 0 * ((of (Fin.cons (Fin.cons a fun j => a * l j) fun i => Fin.cons 0 fun j => P i j)).submatrix (Fin.succAbove 0) Fin.succ).det + ∑ i, (-1) ^ ↑i.succ * of (Fin.cons (Fin.cons a fun j => a * l j) fun i => Fin.cons 0 fun j => P i j) i.succ 0 * ((of (Fin.cons (Fin.cons a fun j => a * l j) fun i => Fin.cons 0 fun j => P i j)).submatrix i.succ.succAbove Fin.succ).det = a * P.det
    simp [submatrix]
    --> ⊢ (of fun i j => P i j).det = P.det ∨ a = 0
    exact .inl rfl
  --> ⊢ ∀ (i j : Fin (n + 1)), extP a l P i j = of (Fin.cons (Fin.cons a fun j => a * l j) fun i => Fin.cons 0 fun j => P i j) i j + Fin.cons 0 l i * of (Fin.cons (Fin.cons a fun j => a * l j) fun i => Fin.cons 0 fun j => P i j) 0 j
  · intro i j
    --> i j : Fin (n + 1)
    induction i using Fin.cases <;> induction j using Fin.cases <;> simp [extP] <;> ring

#pace
theorem exists_extP {Q : Matrix (Fin (n + 1)) (Fin (n + 1)) ℝ} (hQ : Q.PosDef) :
    ∃ a l P, 0 < a ∧ P.PosDef ∧ Q = extP a l P := by
  have ha : 0 < Q 0 0 := hQ.diag_pos
  obtain ⟨l, P, hP, h⟩ : ∃ l P, P.IsHermitian ∧ Q = extP (Q 0 0) l P := by
    refine ⟨fun i => Q 0 i.succ / Q 0 0, of fun i j => Q i.succ j.succ - Q 0 i.succ * Q 0 j.succ / Q 0 0,
      herm_of_apply fun i j => by simp [herm_apply hQ.1 i.succ j.succ, mul_comm], ?_⟩
    --> ⊢ Q = extP (Q 0 0) (fun i => Q 0 i.succ / Q 0 0) (of fun i j => Q i.succ j.succ - Q 0 i.succ * Q 0 j.succ / Q 0 0)
    ext i j
    --> i j : Fin (n + 1)  ⊢ Q i j = extP (Q 0 0) (fun i => Q 0 i.succ / Q 0 0) … i j
    induction i using Fin.cases <;> induction j using Fin.cases <;>
      simp only [extP, of_apply, Fin.cons_zero, Fin.cons_succ] <;> field_simp
    --> i✝ : Fin n  ⊢ Q i✝.succ 0 = Q 0 i✝.succ
    · exact herm_apply hQ.1 _ _
    --> i✝¹ i✝ : Fin n
    --> ⊢ Q i✝¹.succ i✝.succ * Q 0 0 = Q i✝¹.succ i✝.succ * Q 0 0 - Q 0 i✝¹.succ * Q 0 i✝.succ + Q 0 i✝¹.succ * Q 0 i✝.succ
    · ring
  refine ⟨_, l, P, ha, pd_of_quad hP fun x hx => ?_, h⟩
  --> x : Fin n → ℝ;  hx : x ≠ 0  ⊢ 0 < x ⬝ᵥ P *ᵥ x
  have h1 := pd_quad hQ (x := Fin.cons (-∑ i, l i * x i) x) fun e => hx (funext fun i => congrFun e i.succ)
  --> h1 : 0 < Fin.cons (-∑ i, l i * x i) x ⬝ᵥ Q *ᵥ Fin.cons (-∑ i, l i * x i) x
  have h2 := cq_extP (Q 0 0) l P fun i => ((Fin.cons (-∑ i, l i * x i) x : Fin (n + 1) → ℝ) i : ℝ)
  --> h2 : (cq (extP (Q 0 0) l P) fun i => ↑(Fin.cons (-∑ i, l i * x i) x i)) = ↑(Q 0 0) * (↑(Fin.cons (-∑ i, l i * x i) x 0) + ∑ i, ↑(l i) * ↑(Fin.cons (-∑ i, l i * x i) x i.succ)) ^ 2 + cq P fun i => ↑(Fin.cons (-∑ i, l i * x i) x i.succ)
  rw [← h] at h2
  --> h2 : (cq Q fun i => ↑(Fin.cons (-∑ i, l i * x i) x i)) = ↑(Q 0 0) * (↑(Fin.cons (-∑ i, l i * x i) x 0) + ∑ i, ↑(l i) * ↑(Fin.cons (-∑ i, l i * x i) x i.succ)) ^ 2 + cq P fun i => ↑(Fin.cons (-∑ i, l i * x i) x i.succ)
  refine h1.trans_eq (ofReal_injective ?_)
  --> ⊢ ↑(Fin.cons (-∑ i, l i * x i) x ⬝ᵥ Q *ᵥ Fin.cons (-∑ i, l i * x i) x) = ↑(x ⬝ᵥ P *ᵥ x)
  simpa [quad_eq, cq] using h2

end

#pace
theorem tsum_cons {n : ℕ} (f : (Fin (n + 1) → ℤ) → ℂ) (hf : Summable f) :
    ∑' q, f q = ∑' (k) (q), f (Fin.cons k q) ∧ ∑' q, f q = ∑' (q) (k), f (Fin.cons k q) := by
  have h := (Fin.consEquiv fun _ => ℤ).summable_iff.2 hf
  --> h : Summable (f ∘ ⇑(Fin.consEquiv fun x => ℤ))
  have e : ∑' q, f q = ∑' (k) (q), f (Fin.cons k q) :=
    ((Fin.consEquiv fun _ => ℤ).tsum_eq f).symm.trans h.tsum_prod
  exact ⟨e, e.trans (Summable.tsum_comm (f := fun k q => f (Fin.cons k q)) h).symm⟩

#pace
theorem poisson_fin {n : ℕ} {P : Matrix (Fin n) (Fin n) ℝ} (hP : P.PosDef) (b : Fin n → ℂ) :
    ∑' q, gs P b q = ((√P.det : ℝ) : ℂ)⁻¹ * ∑' q : Fin n → ℤ, cexp (-π * cq P⁻¹ fun i => q i + I * b i) := by
  induction n with
  --> P : Matrix (Fin 0) (Fin 0) ℝ;  b : Fin 0 → ℂ
  --> ⊢ ∑' (q : Fin 0 → ℤ), gs P b q = (↑√P.det)⁻¹ * ∑' (q : Fin 0 → ℤ), cexp (-↑π * cq P⁻¹ fun i => ↑(q i) + I * b i)
  | zero => simp [gs, cq]
  | succ n ih =>
    --> ih : ∀ {P : Matrix (Fin n) (Fin n) ℝ}, P.PosDef → ∀ (b : Fin n → ℂ), ∑' (q : Fin n → ℤ), gs P b q = (↑√P.det)⁻¹ * ∑' (q : Fin n → ℤ), cexp (-↑π * cq P⁻¹ fun i => ↑(q i) + I * b i)
    --> P : Matrix (Fin (n + 1)) (Fin (n + 1)) ℝ;  b : Fin (n + 1) → ℂ
    --> ⊢ ∑' (q : Fin (n + 1) → ℤ), gs P b q = (↑√P.det)⁻¹ * ∑' (q : Fin (n + 1) → ℤ), …
    rw [(tsum_cons _ (summable_gs hP b).of_norm).2, (tsum_cons _ (summable_shift hP.inv _)).1]
    --> ⊢ ∑' (q : Fin n → ℤ) (k : ℤ), gs P b (Fin.cons k q) = (↑√P.det)⁻¹ * ∑' (k : ℤ) (q : Fin n → ℤ), cexp (-↑π * cq P⁻¹ fun i => ↑(Fin.cons k q i) + I * b i)
    obtain ⟨a, l, Q, ha, hQ, rfl⟩ := exists_extP hP
    --> a : ℝ;  l : Fin n → ℝ;  Q : Matrix (Fin n) (Fin n) ℝ;  ha : 0 < a;  hQ : Q.PosDef
    --> hP : (extP a l Q).PosDef
    --> ⊢ ∑' (q : Fin n → ℤ) (k : ℤ), gs (extP a l Q) b (Fin.cons k q) = (↑√(extP a l Q).det)⁻¹ * ∑' (k : ℤ) (q : Fin n → ℤ), cexp (-↑π * cq (extP a l Q)⁻¹ …)
    have ha' : (a : ℂ) ≠ 0 := by exact_mod_cast ha.ne'
    rw [inv_eq_right_inv (extP_mul a l Q Q⁻¹ ha.ne' (mul_nonsing_inv _ hQ.det_pos.ne'.isUnit)), det_extP,
      Real.sqrt_mul ha.le, ofReal_mul, mul_inv, mul_assoc]
    --> ⊢ … = (↑√a)⁻¹ * ((↑√Q.det)⁻¹ * ∑' (k : ℤ) (q : Fin n → ℤ), cexp (-↑π * cq (extG a l Q⁻¹) …))
    let F (k : ℤ) (q : Fin n → ℤ) : ℂ :=
      cexp (-π / a * (k + I * b 0) ^ 2) * gs Q (fun i => b i.succ + I * (k + I * b 0) * l i) q
    have h1 (q : Fin n → ℤ) : ∑' k, gs (extP a l Q) b (Fin.cons k q) = ((√a : ℝ) : ℂ)⁻¹ * ∑' k, F k q := by
      have h := congrArg (· * (cexp (-π * a * (∑ i, (l i : ℂ) * q i) ^ 2) * gs Q (fun i => b i.succ) q))
        (tsum_exp_neg_quadratic (a := a) ha (b 0 - a * ∑ i, (l i : ℂ) * q i))
      --> h : (∑' (n_1 : ℤ), cexp (-↑π * ↑a * ↑n_1 ^ 2 + 2 * ↑π * (b 0 - ↑a * ∑ i, ↑(l i) * ↑(q i)) * ↑n_1)) * (cexp (-↑π * ↑a * (∑ i, ↑(l i) * ↑(q i)) ^ 2) * gs Q (fun i => b i.succ) q) = (1 / ↑a ^ (1 / 2) * ∑' (n_1 : ℤ), cexp (-↑π / ↑a * (↑n_1 + I * (b 0 - ↑a * ∑ i, ↑(l i) * ↑(q i))) ^ 2)) * (cexp (-↑π * ↑a * (∑ i, ↑(l i) * ↑(q i)) ^ 2) * gs Q (fun i => b i.succ) q)
      have e : 1 / (a : ℂ) ^ (1 / 2 : ℂ) = ((√a : ℝ) : ℂ)⁻¹ := by
        rw [Real.sqrt_eq_rpow, ofReal_cpow ha.le]; /-> ⊢ 1 / ↑a ^ (1 / 2) = (↑a ^ ↑(1 / 2))⁻¹ -/ simp
      simp only [e, mul_assoc ((√a : ℝ) : ℂ)⁻¹, ← tsum_mul_right] at h
      --> h : ∑' (x : ℤ), cexp (-↑π * ↑a * ↑x ^ 2 + … * ↑x) * … = (↑√a)⁻¹ * ∑' (x : ℤ), cexp (-↑π / ↑a * (↑x + …) ^ 2) * …
      refine (tsum_congr fun k => ?_).trans (h.trans (congrArg _ (tsum_congr fun k => ?_)))
      --> k : ℤ
      --> ⊢ gs (extP a l Q) b (Fin.cons k q) = cexp (-↑π * ↑a * ↑k ^ 2 + 2 * ↑π * (b 0 - ↑a * ∑ i, ↑(l i) * ↑(q i)) * ↑k) * (cexp (-↑π * ↑a * (∑ i, ↑(l i) * ↑(q i)) ^ 2) * gs Q (fun i => b i.succ) q)
      · simp only [gs, cq_extP, ← exp_add, Fin.sum_univ_succ, Fin.cons_zero, Fin.cons_succ]
        --> ⊢ cexp (-↑π * (↑a * (↑k + ∑ x, ↑(l x) * ↑(q x)) ^ 2 + cq Q fun i => ↑(q i)) + 2 * ↑π * (b 0 * ↑k + ∑ x, b x.succ * ↑(q x))) = cexp (-↑π * ↑a * ↑k ^ 2 + 2 * ↑π * (b 0 - ↑a * ∑ x, ↑(l x) * ↑(q x)) * ↑k + (-↑π * ↑a * (∑ x, ↑(l x) * ↑(q x)) ^ 2 + ((-↑π * cq Q fun i => ↑(q i)) + 2 * ↑π * ∑ x, b x.succ * ↑(q x))))
        congr 1
        --> ⊢ -↑π * (↑a * (↑k + ∑ x, ↑(l x) * ↑(q x)) ^ 2 + cq Q fun i => ↑(q i)) + 2 * ↑π * (b 0 * ↑k + ∑ x, b x.succ * ↑(q x)) = -↑π * ↑a * ↑k ^ 2 + 2 * ↑π * (b 0 - ↑a * ∑ x, ↑(l x) * ↑(q x)) * ↑k + (-↑π * ↑a * (∑ x, ↑(l x) * ↑(q x)) ^ 2 + ((-↑π * cq Q fun i => ↑(q i)) + 2 * ↑π * ∑ x, b x.succ * ↑(q x)))
        ring
      --> k : ℤ
      --> ⊢ cexp (-↑π / ↑a * (↑k + I * (b 0 - ↑a * ∑ i, ↑(l i) * ↑(q i))) ^ 2) * (cexp (-↑π * ↑a * (∑ i, ↑(l i) * ↑(q i)) ^ 2) * gs Q (fun i => b i.succ) q) = F k q
      · simp only [F, gs, ← exp_add, add_mul (b _), Finset.sum_add_distrib, mul_assoc (I * _), ← Finset.mul_sum]
        --> ⊢ cexp (-↑π / ↑a * … + (-↑π * ↑a * (∑ i, ↑(l i) * ↑(q i)) ^ 2 + ((-↑π * cq Q fun i => ↑(q i)) + 2 * ↑π * ∑ x, b x.succ * ↑(q x)))) = cexp (-↑π / ↑a * (↑k + I * b 0) ^ 2 + ((-↑π * cq Q fun i => ↑(q i)) + 2 * ↑π * (∑ x, b x.succ * ↑(q x) + I * (↑k + I * b 0) * ∑ i, ↑(l i) * ↑(q i))))
        congr 1
        --> ⊢ … + … = -↑π / ↑a * (↑k + I * b 0) ^ 2 + …
        generalize ∑ i, (l i : ℂ) * q i = t
        --> t : ℂ
        --> ⊢ -↑π / ↑a * (↑k + I * (b 0 - ↑a * t)) ^ 2 + (-↑π * ↑a * t ^ 2 + …) = -↑π / ↑a * (↑k + I * b 0) ^ 2 + ((-↑π * cq Q fun i => ↑(q i)) + 2 * ↑π * (∑ x, b x.succ * ↑(q x) + I * (↑k + I * b 0) * t))
        field_simp
        --> ⊢ -(↑k + I * (b 0 - ↑a * t)) ^ 2 + ↑a * (-(↑a * t ^ 2) + ((-cq Q fun i => ↑(q i)) + 2 * ∑ x, b x.succ * ↑(q x))) = -(↑k + I * b 0) ^ 2 + ↑a * ((-cq Q fun i => ↑(q i)) + 2 * (∑ x, b x.succ * ↑(q x) + I * t * (↑k + I * b 0)))
        linear_combination (-(a : ℂ) ^ 2 * t ^ 2) * I_sq
    have h2 : Summable (Function.uncurry F) := by
      have hs : Summable fun k : ℤ => ‖cexp (-π / a * (k + I * b 0) ^ 2)‖ := by
        refine (((summable_jacobiTheta₂_term_iff (-b 0 / a) (I / a)).2 (by simpa using ha)).mul_right
          (cexp (-π / a * (I * b 0) ^ 2))).norm.congr fun k => ?_
        --> k : ℤ  ⊢ ‖jacobiTheta₂_term k (-b 0 / ↑a) (I / ↑a) * cexp (-↑π / ↑a * (I * b 0) ^ 2)‖ = …
        rw [jacobiTheta₂_term, ← exp_add]
        --> ⊢ ‖cexp (2 * ↑π * I * ↑k * (-b 0 / ↑a) + ↑π * I * ↑k ^ 2 * (I / ↑a) + -↑π / ↑a * (I * b 0) ^ 2)‖ = …
        congr 2
        --> ⊢ … + -↑π / ↑a * (I * b 0) ^ 2 = -↑π / ↑a * (↑k + I * b 0) ^ 2
        linear_combination (π * k ^ 2 / a) * I_sq
      refine (hs.mul_of_nonneg (summable_gs hQ fun i => b i.succ - b 0 * l i) (fun _ => norm_nonneg _)
        fun _ => norm_nonneg _).of_norm_bounded fun p => le_of_eq ?_
      --> p : ℤ × (Fin n → ℤ)
      --> ⊢ ‖Function.uncurry F p‖ = ‖cexp (-↑π / ↑a * (↑p.1 + I * b 0) ^ 2)‖ * ‖gs Q (fun i => b i.succ - b 0 * ↑(l i)) p.2‖
      simp [Function.uncurry, F, norm_gs, sub_eq_add_neg]
    simp only [h1]
    --> ⊢ ∑' (q : Fin n → ℤ), (↑√a)⁻¹ * ∑' (k : ℤ), F k q = …
    rw [tsum_mul_left, h2.tsum_comm, ← tsum_mul_left (a := ((√Q.det : ℝ) : ℂ)⁻¹)]
    --> ⊢ (↑√a)⁻¹ * ∑' (b : ℤ) (c : Fin n → ℤ), F b c = (↑√a)⁻¹ * ∑' (x : ℤ), (↑√Q.det)⁻¹ * ∑' (q : Fin n → ℤ), cexp (-↑π * cq (extG a l Q⁻¹) fun i => ↑(Fin.cons x q i) + I * b i)
    refine congrArg _ (tsum_congr fun k => ?_)
    --> k : ℤ
    --> ⊢ ∑' (c : Fin n → ℤ), F k c = (↑√Q.det)⁻¹ * ∑' (q : Fin n → ℤ), cexp (-↑π * cq (extG a l Q⁻¹) fun i => ↑(Fin.cons k q i) + I * b i)
    rw [tsum_mul_left, ih hQ, mul_left_comm, ← tsum_mul_left]
    --> ⊢ (↑√Q.det)⁻¹ * ∑' (x : Fin n → ℤ), cexp (-↑π / ↑a * (↑k + I * b 0) ^ 2) * cexp (-↑π * cq Q⁻¹ fun i => ↑(x i) + I * (b i.succ + I * (↑k + I * b 0) * ↑(l i))) = …
    refine congrArg _ (tsum_congr fun q => ?_)
    --> q : Fin n → ℤ  ⊢ … * cexp (-↑π * cq Q⁻¹ fun i => ↑(q i) + …) = …
    simp only [cq_extG, ← exp_add, Fin.cons_zero, Fin.cons_succ]
    --> ⊢ cexp (-↑π / ↑a * (↑k + I * b 0) ^ 2 + -↑π * …) = cexp (-↑π * ((↑k + I * b 0) ^ 2 * (↑a)⁻¹ + cq Q⁻¹ fun i => ↑(q i) + I * b i.succ - (↑k + I * b 0) * ↑(l i)))
    have e (i) : q i + I * (b i.succ + I * (k + I * b 0) * l i) = q i + I * b i.succ - (k + I * b 0) * l i := by
      linear_combination ((k + I * b 0) * l i) * I_sq
    simp only [e]
    --> ⊢ cexp (-↑π / ↑a * (↑k + I * b 0) ^ 2 + -↑π * …) = cexp (-↑π * ((↑k + I * b 0) ^ 2 * (↑a)⁻¹ + cq Q⁻¹ fun i => ↑(q i) + I * b i.succ - (↑k + I * b 0) * ↑(l i)))
    congr 1
    --> ⊢ (-↑π / ↑a * (↑k + I * b 0) ^ 2 + -↑π * cq Q⁻¹ fun i => ↑(q i) + I * b i.succ - (↑k + I * b 0) * ↑(l i)) = -↑π * ((↑k + I * b 0) ^ 2 * (↑a)⁻¹ + cq Q⁻¹ fun i => ↑(q i) + I * b i.succ - (↑k + I * b 0) * ↑(l i))
    ring

#pace
theorem theta_equiv {ι' : Type*} [Fintype ι'] (e : ι' ≃ ι) (P : Matrix ι ι ℝ) :
    theta (P.submatrix e e) = theta P := by
  rw [theta, theta, ← (e.symm.arrowCongr (.refl ℤ)).tsum_eq]
  --> ⊢ ∑' (c : ι → ℤ), wt (P.submatrix ⇑e ⇑e) ((e.symm.arrowCongr (Equiv.refl ℤ)) c) = ∑' (q : ι → ℤ), wt P q
  refine tsum_congr fun q => ?_
  --> q : ι → ℤ  ⊢ wt (P.submatrix ⇑e ⇑e) ((e.symm.arrowCongr (Equiv.refl ℤ)) q) = wt P q
  simp [wt, quad_eq, toR, ← e.sum_comp]

#pace
theorem ofReal_theta (P : Matrix ι ι ℝ) :
    (theta (π • P) : ℂ) = ∑' q : ι → ℤ, cexp (-π * cq P fun i => q i) := by
  simp [theta, ofReal_tsum, wt, cq_int, smul_mulVec]

#pace
theorem poisson_pi [DecidableEq ι] (hP : P.PosDef) : theta (π • P) = (√P.det)⁻¹ * theta (π • P⁻¹) := by
  let e := (Fintype.equivFin ι).symm
  have h := poisson_fin (hP.submatrix e.injective) 0
  --> h : ∑' (q : Fin (Fintype.card ι) → ℤ), gs (P.submatrix ⇑e ⇑e) 0 q = (↑√(P.submatrix ⇑e ⇑e).det)⁻¹ * ∑' (q : Fin (Fintype.card ι) → ℤ), cexp (-↑π * cq (P.submatrix ⇑e ⇑e)⁻¹ fun i => ↑(q i) + I * 0 i)
  simp only [gs, Pi.zero_apply, zero_mul, mul_zero, Finset.sum_const_zero, add_zero, ← ofReal_theta,
    inv_submatrix_equiv, det_submatrix_equiv_self] at h
  --> h : ↑(theta (π • P.submatrix ⇑e ⇑e)) = (↑√P.det)⁻¹ * ↑(theta (π • P⁻¹.submatrix ⇑e ⇑e))
  rw [← theta_equiv e, ← theta_equiv e]
  --> ⊢ theta ((π • P).submatrix ⇑e ⇑e) = (√P.det)⁻¹ * theta ((π • P⁻¹).submatrix ⇑e ⇑e)
  exact_mod_cast h

#pace
theorem smul_inv [DecidableEq ι] (hP : P.PosDef) {c : ℝ} (hc : c ≠ 0) : (c • P)⁻¹ = c⁻¹ • P⁻¹ :=
  inv_eq_right_inv (by simp [mul_nonsing_inv _ hP.det_pos.ne'.isUnit, hc])

#pace
theorem psd_outer (v : ι → ℝ) : (vecMulVec v v).PosSemidef := by
  simpa using posSemidef_vecMulVec_self_star v

#pace
theorem trace_outer (v : ι → ℝ) (C : Matrix ι ι ℝ) : (vecMulVec v v * C).trace = v ⬝ᵥ C *ᵥ v := by
  rw [trace_mul_comm, mul_vecMulVec, trace_vecMulVec, dotProduct_comm]

end Lat

open DG.Lat

#pace
/-- Poisson summation. -/
theorem theta_poisson [DecidableEq ι] (hP : P.PosDef) :
    theta P = Real.sqrt (Real.pi ^ Fintype.card ι / P.det) * theta (Real.pi ^ 2 • P⁻¹) := by
  have h := poisson_pi (hP.smul (inv_pos.2 Real.pi_pos))
  --> h : theta (π • π⁻¹ • P) = (√(π⁻¹ • P).det)⁻¹ * theta (π • (π⁻¹ • P)⁻¹)
  rwa [Lat.smul_inv hP (inv_ne_zero Real.pi_ne_zero), smul_inv_smul₀ Real.pi_ne_zero, inv_inv, smul_smul, ← sq,
    det_smul, ← Real.sqrt_inv, mul_inv, inv_pow, inv_inv] at h

#pace
theorem Lat.log_theta_poisson [DecidableEq ι] (hP : P.PosDef) :
    Real.log (theta P) = (Fintype.card ι * Real.log π - Real.log P.det) / 2 + Real.log (theta (π ^ 2 • P⁻¹)) := by
  have := hP.det_pos
  --> this : 0 < P.det
  rw [theta_poisson hP, Real.log_mul (by positivity) (theta_pos (hP.inv.smul (by positivity))).ne',
    Real.log_sqrt (by positivity), Real.log_div (by positivity) this.ne', Real.log_pow]

#pace
theorem Lat.covM_poisson_quad [DecidableEq ι] (hP : P.PosDef) (v : ι → ℝ) :
    v ⬝ᵥ covM P *ᵥ v = (v ⬝ᵥ P⁻¹ *ᵥ v) / 2 - π ^ 2 * ((P⁻¹ *ᵥ v) ⬝ᵥ covM (π ^ 2 • P⁻¹) *ᵥ (P⁻¹ *ᵥ v)) := by
  have ha := psd_quad hP.inv.posSemidef v
  --> ha : 0 ≤ v ⬝ᵥ P⁻¹ *ᵥ v
  have hw := mulVec_inv hP v
  --> hw : P *ᵥ P⁻¹ *ᵥ v = v
  have hw' : v ᵥ* P⁻¹ = P⁻¹ *ᵥ v := by
    rw [← mulVec_transpose]; congr 1; /-> ⊢ P⁻¹ᵀ = P⁻¹ -/ exact hP.inv.1
  generalize P⁻¹ *ᵥ v = w at *
  --> w : ι → ℝ;  ha : 0 ≤ v ⬝ᵥ w;  hw : P *ᵥ w = v;  hw' : v ᵥ* P⁻¹ = w
  --> ⊢ v ⬝ᵥ covM P *ᵥ v = v ⬝ᵥ w / 2 - π ^ 2 * w ⬝ᵥ covM (π ^ 2 • P⁻¹) *ᵥ w
  have hG : (π ^ 2 • P⁻¹).PosDef := hP.inv.smul (by positivity)
  have d1 := hasDerivAt_log_theta (P := P) (psd_outer v).1 (t := 0) (by simpa using hP)
  --> d1 : HasDerivAt (fun s => Real.log (theta (P + s • vecMulVec v v))) (-(vecMulVec v v * covM (P + 0 • vecMulVec v v)).trace) 0
  have d2 := hasDerivAt_log_theta (P := π ^ 2 • P⁻¹) (psd_outer w).1 (t := 0) (by simpa using hG)
  --> d2 : HasDerivAt (fun s => Real.log (theta (π ^ 2 • P⁻¹ + s • vecMulVec w w))) (-(vecMulVec w w * covM (π ^ 2 • P⁻¹ + 0 • vecMulVec w w)).trace) 0
  have d3 := ((hasDerivAt_id' (0 : ℝ)).mul_const (v ⬝ᵥ w)).const_add 1
  --> d3 : HasDerivAt (fun x => 1 + x * v ⬝ᵥ w) (1 * v ⬝ᵥ w) 0
  have d4 := d2.comp_of_eq 0 (((hasDerivAt_id' (0 : ℝ)).const_mul (-π ^ 2)).fun_div d3 (by simp)) (by simp)
  --> d4 : HasDerivAt ((fun s => Real.log (theta (π ^ 2 • P⁻¹ + s • vecMulVec w w))) ∘ fun y => -π ^ 2 * y / (1 + y * v ⬝ᵥ w)) (-(vecMulVec w w * covM (π ^ 2 • P⁻¹ + 0 • vecMulVec w w)).trace * ((-π ^ 2 * 1 * (1 + 0 * v ⬝ᵥ w) - -π ^ 2 * 0 * (1 * v ⬝ᵥ w)) / (1 + 0 * v ⬝ᵥ w) ^ 2)) 0
  have d5 := ((((d3.log (by simp)).const_add (Real.log P.det)).const_sub
    (Fintype.card ι * Real.log π)).div_const 2).fun_add d4
  --> d5 : HasDerivAt (fun i => (↑(Fintype.card ι) * Real.log π - (Real.log P.det + Real.log (1 + i * v ⬝ᵥ w))) / 2 + ((fun s => Real.log (theta (π ^ 2 • P⁻¹ + s • vecMulVec w w))) ∘ fun y => -π ^ 2 * y / (1 + y * v ⬝ᵥ w)) i) (-(1 * v ⬝ᵥ w / (1 + 0 * v ⬝ᵥ w)) / 2 + -(vecMulVec w w * covM (π ^ 2 • P⁻¹ + 0 • vecMulVec w w)).trace * ((-π ^ 2 * 1 * (1 + 0 * v ⬝ᵥ w) - -π ^ 2 * 0 * (1 * v ⬝ᵥ w)) / (1 + 0 * v ⬝ᵥ w) ^ 2)) 0
  have := (uniqueDiffWithinAt_Ici (0 : ℝ)).eq_deriv _ d1.hasDerivWithinAt
    (d5.hasDerivWithinAt.congr_of_mem (fun t (ht : 0 ≤ t) => ?_) (Set.mem_Ici.2 le_rfl))
  --> this : -(vecMulVec v v * covM (P + 0 • vecMulVec v v)).trace = -(1 * v ⬝ᵥ w / (1 + 0 * v ⬝ᵥ w)) / 2 + -(vecMulVec w w * covM (π ^ 2 • P⁻¹ + 0 • vecMulVec w w)).trace * ((-π ^ 2 * 1 * (1 + 0 * v ⬝ᵥ w) - -π ^ 2 * 0 * (1 * v ⬝ᵥ w)) / (1 + 0 * v ⬝ᵥ w) ^ 2)
  · simp only [zero_smul, add_zero, trace_outer, zero_mul, mul_zero] at this
    --> this : -(v ⬝ᵥ covM P *ᵥ v) = -(1 * v ⬝ᵥ w / 1) / 2 + -(w ⬝ᵥ covM (π ^ 2 • P⁻¹) *ᵥ w) * ((-π ^ 2 * 1 * 1 - 0) / 1 ^ 2)
    linarith
  --> t : ℝ;  ht : 0 ≤ t
  --> ⊢ Real.log (theta (P + t • vecMulVec v v)) = (↑(Fintype.card ι) * Real.log π - (Real.log P.det + Real.log (1 + t * v ⬝ᵥ w))) / 2 + ((fun s => Real.log (theta (π ^ 2 • P⁻¹ + s • vecMulVec w w))) ∘ fun y => -π ^ 2 * y / (1 + y * v ⬝ᵥ w)) t
  have h0 : 0 < 1 + t * (v ⬝ᵥ w) := by positivity
  have e1 : (P + t • vecMulVec v v).det = P.det * (1 + t * (v ⬝ᵥ w)) := by
    rw [← smul_eq_mul t, ← smul_dotProduct, ← det_one_add_replicateCol_mul_replicateRow (ι := Unit), ← det_mul,
      ← vecMulVec_eq, mul_add, mul_one, mul_vecMulVec, hw, vecMulVec_smul]
  have e2 : (P + t • vecMulVec v v)⁻¹ = P⁻¹ + (-t / (1 + t * (v ⬝ᵥ w))) • vecMulVec w w := by
    refine inv_eq_right_inv ?_
    --> ⊢ (P + t • vecMulVec v v) * (P⁻¹ + (-t / (1 + t * v ⬝ᵥ w)) • vecMulVec w w) = 1
    rw [add_mul, mul_add, mul_add, mul_nonsing_inv _ hP.det_pos.ne'.isUnit]
    --> ⊢ 1 + P * … + (t • vecMulVec v v * P⁻¹ + t • vecMulVec v v * (-t / (1 + t * v ⬝ᵥ w)) • vecMulVec w w) = 1
    simp only [smul_mul_assoc, mul_smul_comm, vecMulVec_mul_vecMulVec]
    --> ⊢ 1 + (-t / (1 + t * v ⬝ᵥ w)) • (P * vecMulVec w w) + (t • (vecMulVec v v * P⁻¹) + (-t / (1 + t * v ⬝ᵥ w)) • t • vecMulVec v ((v ⬝ᵥ w) • w)) = 1
    simp only [mul_vecMulVec, vecMulVec_mul, hw, hw', vecMulVec_smul]
    --> ⊢ 1 + (-t / (1 + t * v ⬝ᵥ w)) • vecMulVec v w + (t • vecMulVec v w + (-t / (1 + t * v ⬝ᵥ w)) • t • (v ⬝ᵥ w) • vecMulVec v w) = 1
    match_scalars
    --> ⊢ 1 = 1
    · rfl
    --> ⊢ -t / (1 + t * v ⬝ᵥ w) * 1 + (t * 1 + -t / (1 + t * v ⬝ᵥ w) * (t * (v ⬝ᵥ w * 1))) = 0
    · field_simp; /-> ⊢ t * (-1 + (1 + t * v ⬝ᵥ w + -(t * v ⬝ᵥ w))) = (1 + t * v ⬝ᵥ w) * 0 -/ ring
  rw [log_theta_poisson (hP.add_posSemidef ((psd_outer v).smul ht)), e1, e2, Real.log_mul hP.det_pos.ne' h0.ne',
    smul_add, smul_smul, Function.comp_apply]
  --> ⊢ … + Real.log (theta (π ^ 2 • P⁻¹ + (π ^ 2 * (-t / (1 + t * v ⬝ᵥ w))) • vecMulVec w w)) = (↑(Fintype.card ι) * Real.log π - (Real.log P.det + Real.log (1 + t * v ⬝ᵥ w))) / 2 + Real.log (theta (π ^ 2 • P⁻¹ + (-π ^ 2 * t / (1 + t * v ⬝ᵥ w)) • vecMulVec w w))
  congr 5
  --> ⊢ π ^ 2 * (-t / (1 + t * v ⬝ᵥ w)) = -π ^ 2 * t / (1 + t * v ⬝ᵥ w)
  ring

#pace
theorem covM_poisson [DecidableEq ι] (hP : P.PosDef) :
    covM P = (1 / 2 : ℝ) • P⁻¹ - Real.pi ^ 2 • (P⁻¹ * covM (Real.pi ^ 2 • P⁻¹) * P⁻¹) := by
  rw [← sub_eq_zero]
  --> ⊢ covM P - ((1 / 2) • P⁻¹ - π ^ 2 • (P⁻¹ * covM (π ^ 2 • P⁻¹) * P⁻¹)) = 0
  have h1 := isHermitian_conjTranspose_mul_mul P⁻¹ (herm_of_apply (covM_symm (π ^ 2 • P⁻¹)))
  --> h1 : (P⁻¹ᴴ * covM (π ^ 2 • P⁻¹) * P⁻¹).IsHermitian
  rw [hP.inv.1] at h1
  --> h1 : (P⁻¹ * covM (π ^ 2 • P⁻¹) * P⁻¹).IsHermitian
  have h2 := (herm_of_apply (covM_symm P)).sub ((hP.inv.1.smul (.all (1 / 2 : ℝ))).sub (h1.smul (.all (π ^ 2))))
  --> h2 : (covM P - ((1 / 2) • P⁻¹ - π ^ 2 • (P⁻¹ * covM (π ^ 2 • P⁻¹) * P⁻¹))).IsHermitian
  have h3 (v : ι → ℝ) :
      v ⬝ᵥ (covM P - ((1 / 2 : ℝ) • P⁻¹ - π ^ 2 • (P⁻¹ * covM (π ^ 2 • P⁻¹) * P⁻¹))) *ᵥ v = 0 := by
    simp only [sub_mulVec, dotProduct_sub, smul_mulVec, dotProduct_smul, smul_eq_mul, covM_poisson_quad hP,
      ← mulVec_mulVec]
    --> ⊢ v ⬝ᵥ P⁻¹ *ᵥ v / 2 - π ^ 2 * P⁻¹ *ᵥ v ⬝ᵥ covM (π ^ 2 • P⁻¹) *ᵥ P⁻¹ *ᵥ v - (1 / 2 * v ⬝ᵥ P⁻¹ *ᵥ v - π ^ 2 * v ⬝ᵥ P⁻¹ *ᵥ covM (π ^ 2 • P⁻¹) *ᵥ P⁻¹ *ᵥ v) = 0
    rw [quad_comm hP.inv.1 v (_ *ᵥ _), dotProduct_comm (P⁻¹ *ᵥ v)]
    --> ⊢ v ⬝ᵥ P⁻¹ *ᵥ v / 2 - π ^ 2 * covM (π ^ 2 • P⁻¹) *ᵥ P⁻¹ *ᵥ v ⬝ᵥ P⁻¹ *ᵥ v - (1 / 2 * v ⬝ᵥ P⁻¹ *ᵥ v - π ^ 2 * covM (π ^ 2 • P⁻¹) *ᵥ P⁻¹ *ᵥ v ⬝ᵥ P⁻¹ *ᵥ v) = 0
    ring
  generalize covM P - _ = D at h2 h3 ⊢
  --> D : Matrix ι ι ℝ;  h2 : D.IsHermitian;  h3 : ∀ (v : ι → ℝ), v ⬝ᵥ D *ᵥ v = 0  ⊢ D = 0
  ext i j
  --> i j : ι  ⊢ D i j = 0 i j
  have := h3 (Pi.single i 1 + Pi.single j 1)
  --> this : (Pi.single i 1 + Pi.single j 1) ⬝ᵥ D *ᵥ (Pi.single i 1 + Pi.single j 1) = 0
  simp only [mulVec_add, dotProduct_add, add_dotProduct, h3] at this
  --> this : 0 + Pi.single j 1 ⬝ᵥ D *ᵥ Pi.single i 1 + (Pi.single i 1 ⬝ᵥ D *ᵥ Pi.single j 1 + 0) = 0
  simpa [herm_apply h2 j i] using this

end DG

end

section -- Lat.Replica


/-! The correlation inequalities of Regev and Stephens-Davidowitz. -/

namespace DG

open Matrix Filter Topology

variable {ι : Type*} [Fintype ι] {P Q Q' : Matrix ι ι ℝ}

namespace Lat

#pace
theorem hasSum_mul {α β : Type*} {f : α → ℝ} {g : β → ℝ} (hf : Summable f) (hg : Summable g) :
    HasSum (fun p : α × β => f p.1 * g p.2) ((∑' a, f a) * ∑' b, g b) :=
  hf.hasSum.mul hg.hasSum (summable_mul_of_summable_norm hf.norm hg.norm)

#pace
theorem two_replica {f : (ι → ℤ) → ℝ} (hf : Summable f) :
    0 ≤ ∑' p : (ι → ℤ) × (ι → ℤ), f (p.1 + p.2) * f (p.1 - p.2) := by
  classical
  let par (q : ι → ℤ) (i : ι) : ZMod 2 := q i
  have hpar (s d) : par s = par d ↔ ∀ i, s i % 2 = d i % 2 := by
    simp only [par, funext_iff, ZMod.intCast_eq_intCast_iff']; /-> ⊢ (∀ (x : ι), s x % ↑2 = d x % ↑2) ↔ ∀ (i : ι), s i % 2 = d i % 2 -/ rfl
  have h := hasSum_sum (s := .univ) fun c _ => hasSum_mul (hf.indicator {q | par q = c}) (hf.indicator {q | par q = c})
  --> h : HasSum (fun b => ∑ i, {q | par q = i}.indicator f b.1 * {q | par q = i}.indicator f b.2) (∑ i, (∑' (a : ι → ℤ), {q | par q = i}.indicator f a) * ∑' (b : ι → ℤ), {q | par q = i}.indicator f b)
  refine (Finset.sum_nonneg fun c _ => mul_self_nonneg _).trans_eq (h.tsum_eq.symm.trans ?_)
  --> ⊢ ∑' (b : (ι → ℤ) × (ι → ℤ)), ∑ i, {q | par q = i}.indicator f b.1 * {q | par q = i}.indicator f b.2 = …
  simp only [Set.indicator_apply, Set.mem_setOf_eq, mul_ite, mul_zero, Finset.sum_ite_eq, Finset.mem_univ, if_true, hpar]
  --> ⊢ ∑' (b : (ι → ℤ) × (ι → ℤ)), (if ∀ (i : ι), b.1 i % 2 = b.2 i % 2 then f b.1 else 0) * f b.2 = …
  have hi : Function.Injective fun p : (ι → ℤ) × (ι → ℤ) => (p.1 + p.2, p.1 - p.2) := by
    intro p p' e
    --> p p' : (ι → ℤ) × (ι → ℤ)
    --> e : (fun p => (p.1 + p.2, p.1 - p.2)) p = (fun p => (p.1 + p.2, p.1 - p.2)) p'  ⊢ p = p'
    simp only [Prod.ext_iff, funext_iff, Pi.add_apply, Pi.sub_apply, ← forall_and] at e ⊢
    --> e : ∀ (x : ι), p.1 x + p.2 x = p'.1 x + p'.2 x ∧ p.1 x - p.2 x = p'.1 x - p'.2 x
    --> ⊢ ∀ (x : ι), p.1 x = p'.1 x ∧ p.2 x = p'.2 x
    exact fun i => by have := e i; /-> i : ι;  this : p.1 i + p.2 i = p'.1 i + p'.2 i ∧ p.1 i - p.2 i = p'.1 i - p'.2 i  ⊢ p.1 i = p'.1 i ∧ p.2 i = p'.2 i -/ omega
  rw [← hi.tsum_eq]
  --> ⊢ ∑' (c : (ι → ℤ) × (ι → ℤ)), (if ∀ (i : ι), (c.1 + c.2, c.1 - c.2).1 i % 2 = (c.1 + c.2, c.1 - c.2).2 i % 2 then f (c.1 + c.2, c.1 - c.2).1 else 0) * f (c.1 + c.2, c.1 - c.2).2 = …
  · exact tsum_congr fun p => by rw [if_pos fun i => by simp only [Pi.add_apply, Pi.sub_apply]; /-> p : (ι → ℤ) × (ι → ℤ);  i : ι  ⊢ (p.1 i + p.2 i) % 2 = (p.1 i - p.2 i) % 2 -/ omega]
  --> ⊢ (Function.support fun b => …) ⊆ Set.range fun p => (p.1 + p.2, p.1 - p.2)
  · intro p hp
    --> p : (ι → ℤ) × (ι → ℤ)
    --> hp : p ∈ Function.support fun b => (if ∀ (i : ι), b.1 i % 2 = b.2 i % 2 then f b.1 else 0) * f b.2
    --> ⊢ p ∈ Set.range fun p => (p.1 + p.2, p.1 - p.2)
    have e : ∀ i, p.1 i % 2 = p.2 i % 2 := by
      by_contra e; /-> e : ¬∀ (i : ι), p.1 i % 2 = p.2 i % 2  ⊢ False -/ exact hp (by simp only [if_neg e, zero_mul])
    refine ⟨(fun i => (p.1 i + p.2 i) / 2, fun i => (p.1 i - p.2 i) / 2), ?_⟩
    --> ⊢ (fun p => (p.1 + p.2, p.1 - p.2)) (fun i => (p.1 i + p.2 i) / 2, fun i => (p.1 i - p.2 i) / 2) = p
    simp only [Prod.ext_iff, funext_iff, Pi.add_apply, Pi.sub_apply, ← forall_and]
    --> ⊢ ∀ (x : ι), (p.1 x + p.2 x) / 2 + (p.1 x - p.2 x) / 2 = p.1 x ∧ (p.1 x + p.2 x) / 2 - (p.1 x - p.2 x) / 2 = p.2 x
    exact fun i => by have := e i; /-> i : ι;  this : p.1 i % 2 = p.2 i % 2  ⊢ (p.1 i + p.2 i) / 2 + (p.1 i - p.2 i) / 2 = p.1 i ∧ (p.1 i + p.2 i) / 2 - (p.1 i - p.2 i) / 2 = p.2 i -/ omega

#pace
theorem corr_sq (hP : P.PosDef) (u v : ι → ℝ) :
    (∑' q, wt P q * (u ⬝ᵥ toR q) ^ 2) * ∑' q, wt P q * (v ⬝ᵥ toR q) ^ 2 ≤
      (∑' q, wt P q * ((u ⬝ᵥ toR q) ^ 2 * (v ⬝ᵥ toR q) ^ 2)) * theta P := by
  have s0 := summable_wt hP
  --> s0 : Summable (wt P)
  have su := (tame_sq u).summable hP
  --> su : Summable fun q => wt P q * (u ⬝ᵥ toR q) ^ 2
  have sv := (tame_sq v).summable hP
  --> sv : Summable fun q => wt P q * (v ⬝ᵥ toR q) ^ 2
  have s2 := ((tame_sq u).mul (tame_sq v)).summable hP
  --> s2 : Summable fun q => wt P q * ((u ⬝ᵥ toR q) ^ 2 * (v ⬝ᵥ toR q) ^ 2)
  have h := ((hasSum_mul s2 s0).add (hasSum_mul s0 s2)).sub ((hasSum_mul su sv).add (hasSum_mul sv su))
  have h1 := two_replica (((tame_dot u).mul (tame_dot v)).summable (hP.smul (a := (1 / 2 : ℝ)) (by norm_num)))
  --> h1 : 0 ≤ ∑' (p : (ι → ℤ) × (ι → ℤ)), wt ((1 / 2) • P) (p.1 + p.2) * (u ⬝ᵥ toR (p.1 + p.2) * v ⬝ᵥ toR (p.1 + p.2)) * (wt ((1 / 2) • P) (p.1 - p.2) * (u ⬝ᵥ toR (p.1 - p.2) * v ⬝ᵥ toR (p.1 - p.2)))
  have h2 := h1.trans_eq ((tsum_congr fun p => ?_).trans h.tsum_eq)
  --> h2 : 0 ≤ (∑' (a : ι → ℤ), wt P a * ((u ⬝ᵥ toR a) ^ 2 * (v ⬝ᵥ toR a) ^ 2)) * ∑' (b : ι → ℤ), wt P b + (∑' (a : ι → ℤ), wt P a) * ∑' (b : ι → ℤ), wt P b * ((u ⬝ᵥ toR b) ^ 2 * (v ⬝ᵥ toR b) ^ 2) - ((∑' (a : ι → ℤ), wt P a * (u ⬝ᵥ toR a) ^ 2) * ∑' (b : ι → ℤ), wt P b * (v ⬝ᵥ toR b) ^ 2 + (∑' (a : ι → ℤ), wt P a * (v ⬝ᵥ toR a) ^ 2) * ∑' (b : ι → ℤ), wt P b * (u ⬝ᵥ toR b) ^ 2)
  · unfold theta; /-> ⊢ … ≤ … * ∑' (q : ι → ℤ), wt P q -/ linarith
  --> p : (ι → ℤ) × (ι → ℤ)  ⊢ (long)
  have e1 : toR (p.1 + p.2) = toR p.1 + toR p.2 := by ext; /-> x✝ : ι  ⊢ toR (p.1 + p.2) x✝ = (toR p.1 + toR p.2) x✝ -/ simp [toR]
  have e2 : toR (p.1 - p.2) = toR p.1 - toR p.2 := by ext; /-> x✝ : ι  ⊢ toR (p.1 - p.2) x✝ = (toR p.1 - toR p.2) x✝ -/ simp [toR]
  have e : wt ((1 / 2 : ℝ) • P) (p.1 + p.2) * wt ((1 / 2 : ℝ) • P) (p.1 - p.2) = wt P p.1 * wt P p.2 := by
    simp only [wt, ← Real.exp_add, e1, e2, smul_mulVec, dotProduct_smul, smul_eq_mul, mulVec_add, mulVec_sub,
      dotProduct_add, dotProduct_sub, add_dotProduct, sub_dotProduct]
    --> ⊢ Real.exp (-(1 / 2 * (toR p.1 ⬝ᵥ P *ᵥ toR p.1 + toR p.2 ⬝ᵥ P *ᵥ toR p.1) + 1 / 2 * (toR p.1 ⬝ᵥ P *ᵥ toR p.2 + toR p.2 ⬝ᵥ P *ᵥ toR p.2)) + -(1 / 2 * (toR p.1 ⬝ᵥ P *ᵥ toR p.1 - toR p.2 ⬝ᵥ P *ᵥ toR p.1) - 1 / 2 * (toR p.1 ⬝ᵥ P *ᵥ toR p.2 - toR p.2 ⬝ᵥ P *ᵥ toR p.2))) = Real.exp (-(toR p.1 ⬝ᵥ P *ᵥ toR p.1) + -(toR p.2 ⬝ᵥ P *ᵥ toR p.2))
    congr 1
    --> ⊢ … + … = -(toR p.1 ⬝ᵥ P *ᵥ toR p.1) + -(toR p.2 ⬝ᵥ P *ᵥ toR p.2)
    ring
  rw [mul_mul_mul_comm, e]
  --> ⊢ wt P p.1 * wt P p.2 * (u ⬝ᵥ toR (p.1 + p.2) * v ⬝ᵥ toR (p.1 + p.2) * (u ⬝ᵥ toR (p.1 - p.2) * v ⬝ᵥ toR (p.1 - p.2))) = wt P p.1 * ((u ⬝ᵥ toR p.1) ^ 2 * (v ⬝ᵥ toR p.1) ^ 2) * wt P p.2 + wt P p.1 * (wt P p.2 * ((u ⬝ᵥ toR p.2) ^ 2 * (v ⬝ᵥ toR p.2) ^ 2)) - (wt P p.1 * (u ⬝ᵥ toR p.1) ^ 2 * (wt P p.2 * (v ⬝ᵥ toR p.2) ^ 2) + wt P p.1 * (v ⬝ᵥ toR p.1) ^ 2 * (wt P p.2 * (u ⬝ᵥ toR p.2) ^ 2))
  simp only [e1, e2, dotProduct_add, dotProduct_sub]
  --> ⊢ wt P p.1 * wt P p.2 * ((u ⬝ᵥ toR p.1 + u ⬝ᵥ toR p.2) * (v ⬝ᵥ toR p.1 + v ⬝ᵥ toR p.2) * ((u ⬝ᵥ toR p.1 - u ⬝ᵥ toR p.2) * (v ⬝ᵥ toR p.1 - v ⬝ᵥ toR p.2))) = …
  ring

#pace
theorem quad_outer (u x : ι → ℝ) : x ⬝ᵥ vecMulVec u u *ᵥ x = (u ⬝ᵥ x) ^ 2 := by
  simp [vecMulVec_mulVec, sq, dotProduct_comm x]

#pace
theorem covM_sq (hP : P.PosDef) (v : ι → ℝ) : v ⬝ᵥ covM P *ᵥ v = (∑' q, wt P q * (v ⬝ᵥ toR q) ^ 2) / theta P := by
  simp only [covM_quad hP, sq]

#pace
theorem le_of_deriv {f : ℝ → ℝ} (h : ∀ t, 0 ≤ t → ∃ d, HasDerivAt f d t ∧ d ≤ 0) : f 1 ≤ f 0 := by
  choose! d h1 h2 using h
  --> d : ℝ → ℝ;  h1 : ∀ (t : ℝ), 0 ≤ t → HasDerivAt f (d t) t;  h2 : ∀ (t : ℝ), 0 ≤ t → d t ≤ 0
  exact antitoneOn_of_hasDerivWithinAt_nonpos (convex_Ici 0) (fun t ht => (h1 t ht).continuousAt.continuousWithinAt)
    (fun t ht => (h1 t (interior_subset ht)).hasDerivWithinAt) (fun t ht => h2 t (interior_subset ht))
    (Set.mem_Ici.2 le_rfl) (Set.mem_Ici.2 zero_le_one) zero_le_one

#pace
theorem covM_add_outer (hP : P.PosDef) (u v : ι → ℝ) : v ⬝ᵥ covM (P + vecMulVec u u) *ᵥ v ≤ v ⬝ᵥ covM P *ᵥ v := by
  rw [covM_sq hP, covM_sq (hP.add_posSemidef (psd_outer u))]
  --> ⊢ (∑' (q : ι → ℤ), wt (P + vecMulVec u u) q * (v ⬝ᵥ toR q) ^ 2) / theta (P + vecMulVec u u) ≤ (∑' (q : ι → ℤ), wt P q * (v ⬝ᵥ toR q) ^ 2) / theta P
  have := le_of_deriv (f := fun t =>
    (∑' q, wt (P + t • vecMulVec u u) q * (v ⬝ᵥ toR q) ^ 2) / theta (P + t • vecMulVec u u)) fun t ht => ?_
  --> this : (∑' (q : ι → ℤ), wt (P + 1 • vecMulVec u u) q * (v ⬝ᵥ toR q) ^ 2) / theta (P + 1 • vecMulVec u u) ≤ (∑' (q : ι → ℤ), wt (P + 0 • vecMulVec u u) q * (v ⬝ᵥ toR q) ^ 2) / theta (P + 0 • vecMulVec u u)
  · simpa only [one_smul, zero_smul, add_zero] using this
  --> t : ℝ;  ht : 0 ≤ t
  --> ⊢ ∃ d, HasDerivAt (fun t => (∑' (q : ι → ℤ), wt (P + t • vecMulVec u u) q * (v ⬝ᵥ toR q) ^ 2) / theta (P + t • vecMulVec u u)) d t ∧ d ≤ 0
  have h := hP.add_posSemidef ((psd_outer u).smul ht)
  --> h : (P + t • vecMulVec u u).PosDef
  refine ⟨_, (hasDerivAt_sum (tame_sq v) h).fun_div (hasDerivAt_theta h) (theta_pos h).ne',
    div_nonpos_of_nonpos_of_nonneg ?_ (sq_nonneg _)⟩
  --> ⊢ (-∑' (q : ι → ℤ), wt (P + t • vecMulVec u u) q * (toR q ⬝ᵥ vecMulVec u u *ᵥ toR q * (v ⬝ᵥ toR q) ^ 2)) * theta (P + t • vecMulVec u u) - … * -∑' (q : ι → ℤ), wt (P + t • vecMulVec u u) q * toR q ⬝ᵥ vecMulVec u u *ᵥ toR q ≤ 0
  simp only [quad_outer]
  --> ⊢ (-∑' (q : ι → ℤ), wt (P + t • vecMulVec u u) q * ((u ⬝ᵥ toR q) ^ 2 * (v ⬝ᵥ toR q) ^ 2)) * theta (P + t • vecMulVec u u) - … * -∑' (q : ι → ℤ), wt (P + t • vecMulVec u u) q * (u ⬝ᵥ toR q) ^ 2 ≤ 0
  linarith [corr_sq h u v]

#pace
theorem covM_add_le (hP : P.PosDef) (hQ : Q.PosSemidef) (v : ι → ℝ) : v ⬝ᵥ covM (P + Q) *ᵥ v ≤ v ⬝ᵥ covM P *ᵥ v := by
  obtain ⟨n, u, rfl⟩ := posSemidef_iff_eq_sum_vecMulVec.1 hQ
  --> n : ℕ;  u : Fin n → ι → ℝ;  hQ : (∑ i, vecMulVec (u i) (star (u i))).PosSemidef
  --> ⊢ v ⬝ᵥ covM (P + ∑ i, vecMulVec (u i) (star (u i))) *ᵥ v ≤ v ⬝ᵥ covM P *ᵥ v
  clear hQ
  simp only [star_trivial]
  --> ⊢ v ⬝ᵥ covM (P + ∑ x, vecMulVec (u x) (u x)) *ᵥ v ≤ v ⬝ᵥ covM P *ᵥ v
  induction n generalizing P with
  --> u : Fin 0 → ι → ℝ
  | zero => simp
  | succ n ih =>
    --> ih : ∀ {P : Matrix ι ι ℝ}, P.PosDef → ∀ (u : Fin n → ι → ℝ), v ⬝ᵥ covM (P + ∑ x, vecMulVec (u x) (u x)) *ᵥ v ≤ v ⬝ᵥ covM P *ᵥ v
    --> u : Fin (n + 1) → ι → ℝ
    rw [Fin.sum_univ_succ, ← add_assoc]
    --> ⊢ v ⬝ᵥ covM (P + vecMulVec (u 0) (u 0) + ∑ i, vecMulVec (u i.succ) (u i.succ)) *ᵥ v ≤ v ⬝ᵥ covM P *ᵥ v
    exact (ih (hP.add_posSemidef (psd_outer _)) _).trans (covM_add_outer hP _ v)

#pace
theorem trace_le_trace (hQ : Q.PosSemidef) {A B : Matrix ι ι ℝ} (h : ∀ v, v ⬝ᵥ A *ᵥ v ≤ v ⬝ᵥ B *ᵥ v) :
    (Q * A).trace ≤ (Q * B).trace := by
  obtain ⟨n, u, rfl⟩ := posSemidef_iff_eq_sum_vecMulVec.1 hQ
  --> n : ℕ;  u : Fin n → ι → ℝ;  hQ : (∑ i, vecMulVec (u i) (star (u i))).PosSemidef
  --> ⊢ ((∑ i, vecMulVec (u i) (star (u i))) * A).trace ≤ ((∑ i, vecMulVec (u i) (star (u i))) * B).trace
  simp only [star_trivial, Finset.sum_mul, trace_sum, trace_outer]
  --> ⊢ ∑ x, u x ⬝ᵥ A *ᵥ u x ≤ ∑ x, u x ⬝ᵥ B *ᵥ u x
  exact Finset.sum_le_sum fun i _ => h _

#pace
/-- `log theta` is supermodular in positive perturbations. -/
theorem theta_super (hP : P.PosDef) (hQ : Q.PosSemidef) (hQ' : Q'.PosSemidef) :
    theta (P + Q) * theta (P + Q') ≤ theta P * theta (P + Q + Q') := by
  have h := hP.add_posSemidef hQ
  --> h : (P + Q).PosDef
  have := le_of_deriv (f := fun t => Real.log (theta (P + t • Q')) - Real.log (theta (P + Q + t • Q'))) fun t ht => ?_
  --> this : Real.log (theta (P + 1 • Q')) - Real.log (theta (P + Q + 1 • Q')) ≤ Real.log (theta (P + 0 • Q')) - Real.log (theta (P + Q + 0 • Q'))
  · simp only [one_smul, zero_smul, add_zero] at this
    --> this : Real.log (theta (P + Q')) - Real.log (theta (P + Q + Q')) ≤ Real.log (theta P) - Real.log (theta (P + Q))
    have h0 := theta_pos hP
    --> h0 : 0 < theta P
    have h1 := theta_pos h
    --> h1 : 0 < theta (P + Q)
    have h2 := theta_pos (hP.add_posSemidef hQ')
    --> h2 : 0 < theta (P + Q')
    have h3 := theta_pos (h.add_posSemidef hQ')
    --> h3 : 0 < theta (P + Q + Q')
    rw [← Real.log_le_log_iff (by positivity) (by positivity), Real.log_mul h1.ne' h2.ne', Real.log_mul h0.ne' h3.ne']
    --> ⊢ Real.log (theta (P + Q)) + Real.log (theta (P + Q')) ≤ Real.log (theta P) + Real.log (theta (P + Q + Q'))
    linarith
  --> t : ℝ;  ht : 0 ≤ t
  --> ⊢ ∃ d, HasDerivAt (fun t => Real.log (theta (P + t • Q')) - Real.log (theta (P + Q + t • Q'))) d t ∧ d ≤ 0
  have h1 := hP.add_posSemidef (hQ'.smul ht)
  --> h1 : (P + t • Q').PosDef
  refine ⟨_, (hasDerivAt_log_theta hQ'.1 h1).fun_sub (hasDerivAt_log_theta hQ'.1 (h.add_posSemidef (hQ'.smul ht))), ?_⟩
  --> ⊢ -(Q' * covM (P + t • Q')).trace - -(Q' * covM (P + Q + t • Q')).trace ≤ 0
  rw [add_right_comm]
  --> ⊢ -(Q' * covM (P + t • Q')).trace - -(Q' * covM (P + t • Q' + Q)).trace ≤ 0
  linarith [trace_le_trace hQ' (covM_add_le h1 hQ)]

/-- A pointwise limit of Gaussian weights below `wt P`, such as one restricted to a sublattice. -/
def Lim (P : Matrix ι ι ℝ) (g : (ι → ℤ) → ℝ) : Prop :=
  ∃ Q : ℕ → Matrix ι ι ℝ, (∀ n, (Q n).PosSemidef) ∧ ∀ q, Tendsto (fun n => wt (P + Q n) q) atTop (𝓝 (g q))

variable {g g₁ g₂ O : (ι → ℤ) → ℝ}

#pace
theorem lim_wt (P : Matrix ι ι ℝ) : Lim P (wt P) := ⟨0, fun _ => .zero, by simp⟩

#pace
theorem Lim.mul (h : Lim P g) (h₁ : Lim 0 g₁) : Lim P fun q => g q * g₁ q := by
  obtain ⟨Q, hQ, h⟩ := h
  --> Q : ℕ → Matrix ι ι ℝ;  hQ : ∀ (n : ℕ), (Q n).PosSemidef
  --> h : ∀ (q : ι → ℤ), Tendsto (fun n => wt (P + Q n) q) atTop (𝓝 (g q))
  obtain ⟨Q₁, hQ₁, h₁⟩ := h₁
  --> Q₁ : ℕ → Matrix ι ι ℝ;  hQ₁ : ∀ (n : ℕ), (Q₁ n).PosSemidef
  --> h₁ : ∀ (q : ι → ℤ), Tendsto (fun n => wt (0 + Q₁ n) q) atTop (𝓝 (g₁ q))
  exact ⟨_, fun n => (hQ n).add (hQ₁ n), fun q => by simpa only [zero_add, wt_add, mul_assoc] using (h q).mul (h₁ q)⟩

#pace
theorem wt_add_le (hQ : Q.PosSemidef) (q : ι → ℤ) : wt (P + Q) q ≤ wt P q := by
  rw [wt_add]
  --> ⊢ wt P q * wt Q q ≤ wt P q
  exact mul_le_of_le_one_right (wt_pos _ _).le (wt_le_one hQ q)

#pace
theorem Lim.nonneg (h : Lim P g) (q : ι → ℤ) : 0 ≤ g q :=
  let ⟨_, _, h⟩ := h; ge_of_tendsto' (h q) fun _ => (wt_pos _ _).le

#pace
theorem Lim.summable (h : Lim P g) (hP : P.PosDef) (hO : Tame O) : Summable fun q => g q * O q := by
  refine (hO.abs.summable hP).of_norm_bounded fun q => ?_
  --> q : ι → ℤ  ⊢ ‖g q * O q‖ ≤ wt P q * |O q|
  rw [norm_mul, Real.norm_of_nonneg (h.nonneg q)]
  --> ⊢ g q * ‖O q‖ ≤ wt P q * |O q|
  obtain ⟨Q, hQ, h⟩ := h
  --> Q : ℕ → Matrix ι ι ℝ;  hQ : ∀ (n : ℕ), (Q n).PosSemidef
  --> h : ∀ (q : ι → ℤ), Tendsto (fun n => wt (P + Q n) q) atTop (𝓝 (g q))
  exact mul_le_mul_of_nonneg_right (le_of_tendsto' (h q) fun n => wt_add_le (hQ n) q) (abs_nonneg _)

#pace
theorem tendsto_sum (hP : P.PosDef) {Q : ℕ → Matrix ι ι ℝ} (hQ : ∀ n, (Q n).PosSemidef)
    (h : ∀ q, Tendsto (fun n => wt (P + Q n) q) atTop (𝓝 (g q))) (hO : Tame O) :
    Tendsto (fun n => ∑' q, wt (P + Q n) q * O q) atTop (𝓝 (∑' q, g q * O q)) := by
  refine tendsto_tsum_of_dominated_convergence (hO.abs.summable hP) (fun q => (h q).mul_const _) (.of_forall fun n q => ?_)
  --> n : ℕ;  q : ι → ℤ  ⊢ ‖wt (P + Q n) q * O q‖ ≤ wt P q * |O q|
  rw [norm_mul, Real.norm_of_nonneg (wt_pos _ _).le]
  --> ⊢ wt (P + Q n) q * ‖O q‖ ≤ wt P q * |O q|
  exact mul_le_mul_of_nonneg_right (wt_add_le (hQ n) q) (abs_nonneg _)

#pace
theorem tendsto_theta (hP : P.PosDef) {Q : ℕ → Matrix ι ι ℝ} (hQ : ∀ n, (Q n).PosSemidef)
    (h : ∀ q, Tendsto (fun n => wt (P + Q n) q) atTop (𝓝 (g q))) :
    Tendsto (fun n => theta (P + Q n)) atTop (𝓝 (∑' q, g q)) := by
  simpa only [mul_one, theta] using tendsto_sum hP hQ h (tame_const 1)

#pace
theorem Lim.cov (h : Lim P g) (hP : P.PosDef) (v : ι → ℝ) :
    ∑' q, g q * (v ⬝ᵥ toR q) ^ 2 ≤ (∑' q, g q) * (v ⬝ᵥ covM P *ᵥ v) := by
  obtain ⟨Q, hQ, h⟩ := h
  --> Q : ℕ → Matrix ι ι ℝ;  hQ : ∀ (n : ℕ), (Q n).PosSemidef
  --> h : ∀ (q : ι → ℤ), Tendsto (fun n => wt (P + Q n) q) atTop (𝓝 (g q))
  refine le_of_tendsto_of_tendsto' (tendsto_sum hP hQ h (tame_sq v)) ((tendsto_theta hP hQ h).mul_const _) fun n => ?_
  --> n : ℕ  ⊢ ∑' (q : ι → ℤ), wt (P + Q n) q * (v ⬝ᵥ toR q) ^ 2 ≤ theta (P + Q n) * v ⬝ᵥ covM P *ᵥ v
  have h1 := hP.add_posSemidef (hQ n)
  --> h1 : (P + Q n).PosDef
  rw [← div_le_iff₀' (theta_pos h1), ← covM_sq h1]
  --> ⊢ v ⬝ᵥ covM (P + Q n) *ᵥ v ≤ v ⬝ᵥ covM P *ᵥ v
  exact covM_add_le hP (hQ n) v

#pace
theorem Lim.super (h : Lim P g) (hP : P.PosDef) (h₁ : Lim 0 g₁) (h₂ : Lim 0 g₂) :
    (∑' q, g q * g₁ q) * ∑' q, g q * g₂ q ≤ (∑' q, g q) * ∑' q, g q * g₁ q * g₂ q := by
  obtain ⟨Q, hQ, h⟩ := h
  --> Q : ℕ → Matrix ι ι ℝ;  hQ : ∀ (n : ℕ), (Q n).PosSemidef
  --> h : ∀ (q : ι → ℤ), Tendsto (fun n => wt (P + Q n) q) atTop (𝓝 (g q))
  obtain ⟨Q₁, hQ₁, h₁⟩ := h₁
  --> Q₁ : ℕ → Matrix ι ι ℝ;  hQ₁ : ∀ (n : ℕ), (Q₁ n).PosSemidef
  --> h₁ : ∀ (q : ι → ℤ), Tendsto (fun n => wt (0 + Q₁ n) q) atTop (𝓝 (g₁ q))
  obtain ⟨Q₂, hQ₂, h₂⟩ := h₂
  --> Q₂ : ℕ → Matrix ι ι ℝ;  hQ₂ : ∀ (n : ℕ), (Q₂ n).PosSemidef
  --> h₂ : ∀ (q : ι → ℤ), Tendsto (fun n => wt (0 + Q₂ n) q) atTop (𝓝 (g₂ q))
  refine le_of_tendsto_of_tendsto'
    ((tendsto_theta hP (fun n => (hQ n).add (hQ₁ n)) fun q => ?_).mul (tendsto_theta hP (fun n => (hQ n).add (hQ₂ n)) fun q => ?_))
    ((tendsto_theta hP hQ h).mul (tendsto_theta hP (fun n => ((hQ n).add (hQ₁ n)).add (hQ₂ n)) fun q => ?_)) fun n => ?_
  --> q : ι → ℤ  ⊢ Tendsto (fun n => wt (P + (Q n + Q₁ n)) q) atTop (𝓝 (g q * g₁ q))
  · simpa only [zero_add, wt_add, mul_assoc] using (h q).mul (h₁ q)
  --> q : ι → ℤ  ⊢ Tendsto (fun n => wt (P + (Q n + Q₂ n)) q) atTop (𝓝 (g q * g₂ q))
  · simpa only [zero_add, wt_add, mul_assoc] using (h q).mul (h₂ q)
  --> q : ι → ℤ  ⊢ Tendsto (fun n => wt (P + (Q n + Q₁ n + Q₂ n)) q) atTop (𝓝 (g q * g₁ q * g₂ q))
  · simpa only [zero_add, wt_add, mul_assoc] using ((h q).mul (h₁ q)).mul (h₂ q)
  --> n : ℕ
  --> ⊢ theta (P + (Q n + Q₁ n)) * theta (P + (Q n + Q₂ n)) ≤ theta (P + Q n) * theta (P + (Q n + Q₁ n + Q₂ n))
  · simpa only [add_assoc] using theta_super (hP.add_posSemidef (hQ n)) (hQ₁ n) (hQ₂ n)

#pace
open Classical in
theorem lim_subspace (V : Submodule ℝ (ι → ℝ)) (hQ : Q.IsHermitian) (h : ∀ x ∈ V, 0 ≤ x ⬝ᵥ Q *ᵥ x) :
    Lim 0 fun q => if toR q ∈ V then wt Q q else 0 := by
  obtain ⟨B, h1, h2⟩ : ∃ B : Matrix ι ι ℝ, (∀ x, B *ᵥ x ∈ V) ∧ ∀ x ∈ V, B *ᵥ x = x := by
    obtain ⟨f, hf⟩ := V.subtype.exists_leftInverse_of_injective V.ker_subtype
    --> f : (ι → ℝ) →ₗ[ℝ] ↥V;  hf : f ∘ₗ V.subtype = LinearMap.id
    refine ⟨(V.subtype ∘ₗ f).toMatrix', by simp, fun x hx => ?_⟩
    --> x : ι → ℝ;  hx : x ∈ V  ⊢ LinearMap.toMatrix' (V.subtype ∘ₗ f) *ᵥ x = x
    simpa using congrArg Subtype.val (LinearMap.congr_fun hf ⟨x, hx⟩)
  have e (B Q : Matrix ι ι ℝ) (x) : x ⬝ᵥ (Bᴴ * Q * B) *ᵥ x = (B *ᵥ x) ⬝ᵥ Q *ᵥ (B *ᵥ x) := by
    rw [← mulVec_mulVec, ← mulVec_mulVec, dotProduct_mulVec, conjTranspose_eq_transpose_of_trivial, vecMul_transpose]
  refine ⟨fun n => Bᴴ * Q * B + (n : ℝ) • ((B - 1)ᴴ * 1 * (B - 1)), fun n => .add ?_ ?_, fun q => ?_⟩
  --> n : ℕ  ⊢ (Bᴴ * Q * B).PosSemidef
  · exact psd_of_quad (isHermitian_conjTranspose_mul_mul B hQ) fun x => e B Q x ▸ h _ (h1 x)
  --> n : ℕ  ⊢ (↑n • ((B - 1)ᴴ * 1 * (B - 1))).PosSemidef
  · exact (PosSemidef.one.conjTranspose_mul_mul_same _).smul n.cast_nonneg
  --> q : ι → ℤ
  --> ⊢ Tendsto (fun n => wt (0 + (fun n => Bᴴ * Q * B + ↑n • ((B - 1)ᴴ * 1 * (B - 1))) n) q) atTop (𝓝 ((fun q => if toR q ∈ V then wt Q q else 0) q))
  simp only [zero_add, wt_line, e, one_mulVec, sub_mulVec]
  --> ⊢ Tendsto (fun n => Real.exp (-(B *ᵥ toR q ⬝ᵥ Q *ᵥ B *ᵥ toR q + ↑n * (B *ᵥ toR q - toR q) ⬝ᵥ (B *ᵥ toR q - toR q)))) atTop (𝓝 (if toR q ∈ V then wt Q q else 0))
  split_ifs with hq
  --> hq : toR q ∈ V  ⊢ Tendsto … atTop (𝓝 (wt Q q))
  · simp [h2 _ hq, wt]
  --> hq : toR q ∉ V  ⊢ Tendsto … atTop (𝓝 0)
  · have := pd_quad PosDef.one (x := B *ᵥ toR q - toR q) fun e => hq (sub_eq_zero.1 e ▸ h1 _)
    --> this : 0 < (B *ᵥ toR q - toR q) ⬝ᵥ 1 *ᵥ (B *ᵥ toR q - toR q)
    rw [one_mulVec] at this
    --> this : 0 < (B *ᵥ toR q - toR q) ⬝ᵥ (B *ᵥ toR q - toR q)
    exact Real.tendsto_exp_neg_atTop_nhds_zero.comp
      (tendsto_atTop_add_const_left _ _ (tendsto_natCast_atTop_atTop.atTop_mul_const this))

#pace
open Classical in
theorem lim_pin (X : Set ι) : Lim 0 fun q : ι → ℤ => if ∀ i ∈ X, q i = 0 then 1 else 0 := by
  convert lim_subspace (Submodule.pi X fun _ => ⊥) isHermitian_zero (by simp) using 3 <;> simp [toR, wt]

end Lat

open DG.Lat

#pace
/-- Regev and Stephens-Davidowitz. -/
theorem covM_anti (hP : P.PosDef) (h : (Q - P).PosSemidef) : (covM P - covM Q).PosSemidef := by
  refine psd_of_quad ((herm_of_apply (covM_symm P)).sub (herm_of_apply (covM_symm Q))) fun v => ?_
  --> v : ι → ℝ  ⊢ 0 ≤ v ⬝ᵥ (covM P - covM Q) *ᵥ v
  simpa [sub_mulVec] using covM_add_le hP h v

#pace
/-- Pinning some coordinates to 0 lowers the covariance. -/
theorem covM_submatrix_le {ι' : Type*} [Fintype ι'] (hP : P.PosDef) {e : ι' → ι}
    (he : Function.Injective e) (v : ι → ℝ) :
    (v ∘ e) ⬝ᵥ covM (P.submatrix e e) *ᵥ (v ∘ e) ≤ v ⬝ᵥ covM P *ᵥ v := by
  classical
  have h := ((lim_wt P).mul (lim_pin (Set.range e)ᶜ)).cov hP v
  --> h : ∑' (q : ι → ℤ), (wt P q * if ∀ i ∈ (Set.range e)ᶜ, q i = 0 then 1 else 0) * (v ⬝ᵥ toR q) ^ 2 ≤ (∑' (q : ι → ℤ), wt P q * if ∀ i ∈ (Set.range e)ᶜ, q i = 0 then 1 else 0) * v ⬝ᵥ covM P *ᵥ v
  have h0 (q : ι' → ℤ) : ∀ i ∈ (Set.range e)ᶜ, e.extend q 0 i = 0 := fun i hi => Function.extend_apply' _ _ _ hi
  have h1 (q : ι' → ℤ) (v : ι → ℝ) : v ⬝ᵥ toR (e.extend q 0) = (v ∘ e) ⬝ᵥ toR q :=
    (Fintype.sum_of_injective e he _ _ (fun i hi => by simp [toR, h0 q i hi]) fun i => by simp [toR, he.extend_apply]).symm
  have h2 (q : ι' → ℤ) : wt P (e.extend q 0) = wt (P.submatrix e e) q := by
    rw [wt, wt, dotProduct_comm, h1, dotProduct_comm]
    --> ⊢ Real.exp (-(toR q ⬝ᵥ (P *ᵥ toR (Function.extend e q 0)) ∘ e)) = Real.exp (-(toR q ⬝ᵥ P.submatrix e e *ᵥ toR q))
    congr 3 with i
    --> i : ι'  ⊢ ((P *ᵥ toR (Function.extend e q 0)) ∘ e) i = (P.submatrix e e *ᵥ toR q) i
    exact h1 q _
  have h3 (q : ι → ℤ) (hq : ∀ i ∈ (Set.range e)ᶜ, q i = 0) : q ∈ Set.range fun q : ι' → ℤ => e.extend q 0 := by
    refine ⟨q ∘ e, funext fun i => ?_⟩
    --> i : ι  ⊢ (fun q => Function.extend e q 0) (q ∘ e) i = q i
    by_cases hi : i ∈ Set.range e
    --> hi : i ∈ Set.range e
    · obtain ⟨j, rfl⟩ := hi; /-> j : ι'  ⊢ (fun q => Function.extend e q 0) (q ∘ e) (e j) = q (e j) -/ exact he.extend_apply ..
    --> hi : i ∉ Set.range e
    · exact (h0 _ i hi).trans (hq i hi).symm
  rw [← (Function.extend_injective he (0 : ι → ℤ)).tsum_eq, ← (Function.extend_injective he (0 : ι → ℤ)).tsum_eq] at h
  --> h : ∑' (c : ι' → ℤ), (wt P (Function.extend e c 0) * if ∀ i ∈ (Set.range e)ᶜ, Function.extend e c 0 i = 0 then 1 else 0) * (v ⬝ᵥ toR (Function.extend e c 0)) ^ 2 ≤ (∑' (c : ι' → ℤ), wt P (Function.extend e c 0) * if ∀ i ∈ (Set.range e)ᶜ, Function.extend e c 0 i = 0 then 1 else 0) * v ⬝ᵥ covM P *ᵥ v
  · simp only [if_pos (h0 _), mul_one, h1, h2] at h
    --> h : ∑' (c : ι' → ℤ), wt (P.submatrix e e) c * (v ∘ e ⬝ᵥ toR c) ^ 2 ≤ (∑' (c : ι' → ℤ), wt (P.submatrix e e) c) * v ⬝ᵥ covM P *ᵥ v
    rwa [covM_sq (hP.submatrix he), div_le_iff₀' (theta_pos (hP.submatrix he))]
  --> h : ∑' (c : ι' → ℤ), (wt P (Function.extend e c 0) * if ∀ i ∈ (Set.range e)ᶜ, Function.extend e c 0 i = 0 then 1 else 0) * (v ⬝ᵥ toR (Function.extend e c 0)) ^ 2 ≤ …
  --> ⊢ (Function.support fun q => wt P q * if ∀ i ∈ (Set.range e)ᶜ, q i = 0 then 1 else 0) ⊆ Set.range fun g => Function.extend e g 0
  all_goals exact fun q hq => h3 q (by by_contra e; exact hq (by simp only [if_neg e, mul_zero, zero_mul]))

end DG

end

section -- Lat.Window



/-! Comparing the Coulomb gas in a window with a larger system. -/

namespace DG

open Matrix Problem

variable {G : Site → Site → ℝ} {W P Λ : Finset Site} {M : ℝ}

#pace
theorem Dominates.mono (hG : Dominates G W) (h : P ⊆ W) : Dominates G P := by
  refine ⟨hG.1, fun q hq Λ hΛ φ => ?_⟩
  --> q : Site → ℝ;  hq : ∑ x ∈ P, q x = 0;  Λ : Finset Site;  hΛ : P ⊆ Λ;  φ : Site → ℝ
  --> ⊢ 2 * ∑ x ∈ P, q x * φ x - ∑ x ∈ Λ, ∑ y ∈ Λ, φ x * φ y * lapK 0 (x - y) ≤ ∑ x ∈ P, ∑ y ∈ P, q x * q y * G x y
  have := hG.2 (fun x => if x ∈ P then q x else 0) (by simpa [Finset.inter_eq_right.2 h]) (W ∪ Λ)
    Finset.subset_union_left fun x => if x ∈ Λ then φ x else 0
  --> this : (2 * ∑ x ∈ W, (if x ∈ P then q x else 0) * if x ∈ Λ then φ x else 0) - ∑ x ∈ W ∪ Λ, ∑ y ∈ W ∪ Λ, ((if x ∈ Λ then φ x else 0) * if y ∈ Λ then φ y else 0) * lapK 0 (x - y) ≤ ∑ x ∈ W, ∑ y ∈ W, ((if x ∈ P then q x else 0) * if y ∈ P then q y else 0) * G x y
  simpa [Finset.inter_eq_right.2 h, Finset.inter_eq_right.2 hΛ] using this

namespace Lat

section
open Classical
variable {ι : Type*} [Fintype ι] {pos : ι → Site}

def neutralV (pos : ι → Site) (W : Finset Site) : Submodule ℝ (ι → ℝ) where
  carrier := {v | (∀ i, pos i ∉ W → v i = 0) ∧ ∑ i, v i = 0}
  zero_mem' := by simp
  add_mem' h h' := ⟨fun i hi => by simp [h.1 i hi, h'.1 i hi], by simp [Finset.sum_add_distrib, h.2, h'.2]⟩
  smul_mem' c v h := ⟨fun i hi => by simp [h.1 i hi], by simp [← Finset.mul_sum, h.2]⟩

#pace
theorem sum_pos {R : Type*} [AddCommMonoid R] (hp : pos.Injective) (hW : W ⊆ Finset.univ.image pos) (F : Site → R)
    (h : ∀ i, pos i ∉ W → F (pos i) = 0) : ∑ x ∈ W, F x = ∑ i, F (pos i) := by
  rw [← Finset.sum_image hp.injOn]
  --> ⊢ ∑ x ∈ W, F x = ∑ x ∈ Finset.image pos Finset.univ, F x
  exact Finset.sum_subset hW (Finset.forall_mem_image.2 fun i _ => h i)

#pace
theorem pair_pos (hp : pos.Injective) (hW : W ⊆ Finset.univ.image pos) (q : Site → ℝ)
    (h : ∀ i, pos i ∉ W → q (pos i) = 0) :
    ∑ x ∈ W, ∑ y ∈ W, q x * q y * G x y = (q ∘ pos) ⬝ᵥ (of fun i j => G (pos i) (pos j)) *ᵥ (q ∘ pos) := by
  rw [sum_pos hp hW _ fun i hi => by simp [h i hi], quad_eq]
  --> ⊢ ∑ i, ∑ y ∈ W, q (pos i) * q y * G (pos i) y = ∑ i, ∑ j, (q ∘ pos) i * (q ∘ pos) j * of (fun i j => G (pos i) (pos j)) i j
  exact Finset.sum_congr rfl fun i _ => sum_pos hp hW _ fun i hi => by simp [h i hi]

noncomputable def winWt (G : Site → Site → ℝ) (pos : ι → Site) (W : Finset Site) (q : ι → ℤ) : ℝ :=
  if toR q ∈ neutralV pos W then wt (kap • of fun i j => G (pos i) (pos j)) q else 0

#pace
theorem lim_win [DecidableEq ι] (hG : Dominates G W) (hp : pos.Injective) (hW : W ⊆ Finset.univ.image pos) (hM : 0 ≤ M) :
    ∃ g, Lim 0 g ∧ ∀ q, wt (kap • (lapP pos M)⁻¹) q * g q = winWt G pos W q := by
  have hL := lapP_posDef hp hM
  --> hL : (lapP pos M).PosDef
  refine ⟨_, lim_subspace (Q := kap • ((of fun i j => G (pos i) (pos j)) - (lapP pos M)⁻¹)) (neutralV pos W)
    (((herm_of_apply fun i j => hG.1 _ _).sub hL.inv.1).smul (.all _)) fun v hv => ?_, fun q => ?_⟩
  --> v : ι → ℝ;  hv : v ∈ neutralV pos W
  --> ⊢ 0 ≤ v ⬝ᵥ (kap • ((of fun i j => G (pos i) (pos j)) - (lapP pos M)⁻¹)) *ᵥ v
  · rw [smul_mulVec, dotProduct_smul, sub_mulVec, dotProduct_sub]
    --> ⊢ 0 ≤ kap • (v ⬝ᵥ (of fun i j => G (pos i) (pos j)) *ᵥ v - v ⬝ᵥ (lapP pos M)⁻¹ *ᵥ v)
    refine mul_nonneg kap_pos.le ?_
    --> ⊢ 0 ≤ v ⬝ᵥ (of fun i j => G (pos i) (pos j)) *ᵥ v - v ⬝ᵥ (lapP pos M)⁻¹ *ᵥ v
    have e := mulVec_inv hL v
    --> e : lapP pos M *ᵥ (lapP pos M)⁻¹ *ᵥ v = v
    generalize (lapP pos M)⁻¹ *ᵥ v = φ at e ⊢
    --> φ : ι → ℝ;  e : lapP pos M *ᵥ φ = v  ⊢ 0 ≤ v ⬝ᵥ (of fun i j => G (pos i) (pos j)) *ᵥ v - v ⬝ᵥ φ
    have h0 (i) (hi : pos i ∉ W) : pos.extend v 0 (pos i) = 0 := by rw [hp.extend_apply, hv.1 i hi]
    have h := hG.2 (pos.extend v 0) (by simpa only [sum_pos hp hW _ h0, hp.extend_apply] using hv.2) _ hW (pos.extend φ 0)
    --> h : 2 * ∑ x ∈ W, Function.extend pos v 0 x * Function.extend pos φ 0 x - ∑ x ∈ Finset.image pos Finset.univ, ∑ y ∈ Finset.image pos Finset.univ, Function.extend pos φ 0 x * Function.extend pos φ 0 y * lapK 0 (x - y) ≤ ∑ x ∈ W, ∑ y ∈ W, Function.extend pos v 0 x * Function.extend pos v 0 y * G x y
    rw [← quad_lapP hp, pair_pos hp hW _ h0, sum_pos hp hW _ fun i hi => by simp [h0 i hi], Function.extend_comp hp] at h
    --> h : 2 * ∑ i, Function.extend pos v 0 (pos i) * Function.extend pos φ 0 (pos i) - φ ⬝ᵥ lapP pos 0 *ᵥ φ ≤ v ⬝ᵥ (of fun i j => G (pos i) (pos j)) *ᵥ v
    simp only [hp.extend_apply] at h
    --> h : 2 * ∑ x, v x * φ x - φ ⬝ᵥ lapP pos 0 *ᵥ φ ≤ v ⬝ᵥ (of fun i j => G (pos i) (pos j)) *ᵥ v
    change 2 * (v ⬝ᵥ φ) - _ ≤ _ at h
    --> h : 2 * v ⬝ᵥ φ - φ ⬝ᵥ lapP pos 0 *ᵥ φ ≤ v ⬝ᵥ (of fun i j => G (pos i) (pos j)) *ᵥ v
    have e1 := congrArg (φ ⬝ᵥ ·) e
    --> e1 : φ ⬝ᵥ lapP pos M *ᵥ φ = φ ⬝ᵥ v
    simp only [lapP_eq hp M, add_mulVec, dotProduct_add, smul_mulVec, one_mulVec, dotProduct_smul, smul_eq_mul,
      dotProduct_comm φ v] at e1
    --> e1 : φ ⬝ᵥ lapP pos 0 *ᵥ φ + M * φ ⬝ᵥ φ = v ⬝ᵥ φ
    linarith [mul_nonneg hM (dot_self_nonneg φ)]
  --> q : ι → ℤ
  --> ⊢ (wt (kap • (lapP pos M)⁻¹) q * if toR q ∈ neutralV pos W then wt (kap • ((of fun i j => G (pos i) (pos j)) - (lapP pos M)⁻¹)) q else 0) = winWt G pos W q
  · simp only [mul_ite, mul_zero, ← wt_add, ← smul_add, add_sub_cancel, winWt]

#pace
theorem extend_neutral (hp : pos.Injective) (hW : W ⊆ Finset.univ.image pos) {q : Site → ℤ} (hq : q ∈ neutral W) :
    pos.extend (q ∘ pos) 0 = q := by
  ext x
  --> x : Site  ⊢ Function.extend pos (q ∘ pos) 0 x = q x
  by_cases h : ∃ i, pos i = x
  --> h : ∃ i, pos i = x
  · obtain ⟨i, rfl⟩ := h; /-> i : ι  ⊢ Function.extend pos (q ∘ pos) 0 (pos i) = q (pos i) -/ exact hp.extend_apply ..
  --> h : ¬∃ i, pos i = x
  · rw [Function.extend_apply' _ _ _ h, hq.1 x fun hx => h (by simpa using hW hx)]; /-> ⊢ 0 x = 0 -/ rfl

#pace
theorem extend_mem (hp : pos.Injective) (hW : W ⊆ Finset.univ.image pos) {q : ι → ℤ} (hq : toR q ∈ neutralV pos W) :
    pos.extend q 0 ∈ neutral W := by
  have h0 (i) (hi : pos i ∉ W) : pos.extend q 0 (pos i) = 0 := by simpa [hp.extend_apply, toR] using hq.1 i hi
  refine ⟨fun x hx => ?_, ?_⟩
  --> x : Site;  hx : x ∉ W  ⊢ Function.extend pos q 0 x = 0
  · by_cases h : ∃ i, pos i = x
    --> h : ∃ i, pos i = x
    · obtain ⟨i, rfl⟩ := h; /-> i : ι;  hx : pos i ∉ W  ⊢ Function.extend pos q 0 (pos i) = 0 -/ exact h0 i hx
    --> h : ¬∃ i, pos i = x
    · exact Function.extend_apply' _ _ _ h
  --> ⊢ ∑ x ∈ W, Function.extend pos q 0 x = 0
  · simp only [sum_pos hp hW _ h0, hp.extend_apply]
    --> ⊢ ∑ x, q x = 0
    exact Int.cast_eq_zero.1 ((Int.cast_sum _ _).trans hq.2)

#pace
theorem hasSum_win (hp : pos.Injective) (hW : W ⊆ Finset.univ.image pos) (O : (Site → ℤ) → ℝ) (a : ℝ) :
    HasSum (fun q : neutral W => Real.exp (-kap * pairSum G W q) * O q) a ↔
      HasSum (fun q => winWt G pos W q * O (pos.extend q 0)) a := by
  have hi : Function.Injective fun q : neutral W => q.1 ∘ pos := fun q q' e => Subtype.ext <| by
    --> q q' : ↑(neutral W);  e : (fun q => ↑q ∘ pos) q = (fun q => ↑q ∘ pos) q'  ⊢ ↑q = ↑q'
    rw [← extend_neutral hp hW q.2, ← extend_neutral hp hW q'.2]; /-> ⊢ Function.extend pos (↑q ∘ pos) 0 = Function.extend pos (↑q' ∘ pos) 0 -/ exact congrArg (pos.extend · 0) e
  rw [← hi.hasSum_iff]
  --> ⊢ … ↔ HasSum (… ∘ fun q => ↑q ∘ pos) a
  · convert Iff.rfl using 2
    --> ⊢ … = fun q => Real.exp (-kap * pairSum G W ↑q) * O ↑q
    ext ⟨q, hq⟩
    --> q : Site → ℤ;  hq : q ∈ neutral W  ⊢ … ⟨q, hq⟩ = Real.exp (-kap * pairSum G W ↑⟨q, hq⟩) * O ↑⟨q, hq⟩
    have h : toR (q ∘ pos) ∈ neutralV pos W := ⟨fun i hi => by simp [toR, hq.1 _ hi], by
      --> ⊢ ∑ i, toR (q ∘ pos) i = 0
      simp only [toR, ← Int.cast_sum, Function.comp_apply, ← sum_pos hp hW q fun i => hq.1 _, hq.2, Int.cast_zero]⟩
    simp only [Function.comp_apply, extend_neutral hp hW hq, winWt, if_pos h, wt, smul_mulVec, dotProduct_smul, neg_mul]
    --> ⊢ Real.exp (-(kap • (toR (q ∘ pos) ⬝ᵥ (of fun i j => G (pos i) (pos j)) *ᵥ toR (q ∘ pos)))) * O q = Real.exp (-(kap * pairSum G W q)) * O q
    rw [pairSum, pair_pos hp hW (fun x => q x) h.1]
    --> ⊢ … = Real.exp (-(kap * (fun x => ↑(q x)) ∘ pos ⬝ᵥ (of fun i j => G (pos i) (pos j)) *ᵥ (fun x => ↑(q x)) ∘ pos)) * O q
    rfl
  --> ⊢ ∀ x ∉ Set.range fun q => ↑q ∘ pos, winWt G pos W x * O (Function.extend pos x 0) = 0
  · intro q hq
    --> q : ι → ℤ;  hq : q ∉ Set.range fun q => ↑q ∘ pos  ⊢ winWt G pos W q * O (Function.extend pos q 0) = 0
    rw [winWt, if_neg fun h => hq ⟨⟨_, extend_mem hp hW h⟩, Function.extend_comp hp _ _⟩, zero_mul]

#pace
theorem chargeSum_eq (hp : pos.Injective) (hW : W ⊆ Finset.univ.image pos) (O : (Site → ℤ) → ℝ) :
    chargeSum G W O = ∑' q, winWt G pos W q * O (pos.extend q 0) :=
  tsum_eq_tsum_of_hasSum_iff_hasSum (hasSum_win hp hW O _)

/-- The partition function with the coordinates in `X` pinned to 0. -/
noncomputable def pinned (A : Matrix ι ι ℝ) (X : Set ι) : ℝ := ∑' q, wt A q * if ∀ i ∈ X, q i = 0 then 1 else 0

#pace
theorem pinned_summable {A : Matrix ι ι ℝ} (hA : A.PosDef) (X : Set ι) :
    Summable fun q => wt A q * if ∀ i ∈ X, q i = 0 then 1 else 0 := by
  simpa only [mul_one] using ((lim_wt A).mul (lim_pin X)).summable hA (tame_const 1)

#pace
theorem pinned_anti {A : Matrix ι ι ℝ} (hA : A.PosDef) {X Y : Set ι} (h : X ⊆ Y) : pinned A Y ≤ pinned A X := by
  refine (pinned_summable hA Y).tsum_le_tsum (fun q => mul_le_mul_of_nonneg_left ?_ (wt_pos _ _).le) (pinned_summable hA X)
  --> q : ι → ℤ  ⊢ (if ∀ i ∈ Y, q i = 0 then 1 else 0) ≤ if ∀ i ∈ X, q i = 0 then 1 else 0
  by_cases h1 : ∀ i ∈ Y, q i = 0
  --> h1 : ∀ i ∈ Y, q i = 0
  · rw [if_pos h1, if_pos fun i hi => h1 i (h hi)]
  --> h1 : ¬∀ i ∈ Y, q i = 0
  · rw [if_neg h1]; /-> ⊢ 0 ≤ if ∀ i ∈ X, q i = 0 then 1 else 0 -/ positivity

#pace
theorem one_le_pinned {A : Matrix ι ι ℝ} (hA : A.PosDef) (X : Set ι) : 1 ≤ pinned A X :=
  le_trans (by simp [wt_zero]) ((pinned_summable hA X).le_tsum 0 fun q _ => ((lim_wt A).mul (lim_pin X)).nonneg q)

#pace
theorem pinned_step [DecidableEq ι] (hG : Dominates G (W ∪ P)) (hd : Disjoint W P) (hp : pos.Injective)
    (hW : W ∪ P ⊆ Finset.univ.image pos) (X : Set ι) (hX : ∀ i ∈ X, pos i ∉ W ∪ P) :
    chargeSum G (W ∪ P) 1 * pinned (kap • (lapP pos 0)⁻¹) (X ∪ {i | pos i ∈ W}) ≤
      pinned (kap • (lapP pos 0)⁻¹) X * chargeSum G P 1 := by
  obtain ⟨g, hg, e⟩ := lim_win hG hp hW le_rfl
  --> g : (ι → ℤ) → ℝ;  hg : Lim 0 g
  --> e : ∀ (q : ι → ℤ), wt (kap • (lapP pos 0)⁻¹) q * g q = winWt G pos (W ∪ P) q
  have h := ((lim_wt _).mul (lim_pin X)).super ((lapP_posDef hp le_rfl).inv.smul kap_pos) hg (lim_pin {i | pos i ∈ W})
  have e1 (q) : wt (kap • (lapP pos 0)⁻¹) q * (if ∀ i ∈ X, q i = 0 then 1 else 0) * g q = winWt G pos (W ∪ P) q := by
    rw [mul_right_comm, e]
    --> ⊢ (winWt G pos (W ∪ P) q * if ∀ i ∈ X, q i = 0 then 1 else 0) = winWt G pos (W ∪ P) q
    split_ifs with h
    --> h : ∀ i ∈ X, q i = 0  ⊢ winWt G pos (W ∪ P) q * 1 = winWt G pos (W ∪ P) q
    · exact mul_one _
    --> h : ¬∀ i ∈ X, q i = 0  ⊢ winWt G pos (W ∪ P) q * 0 = winWt G pos (W ∪ P) q
    · rw [mul_zero, winWt, if_neg fun hq => h fun i hi => Int.cast_eq_zero.1 (hq.1 i (hX i hi))]
  simp only [e1] at h
  --> h : ((∑' (q : ι → ℤ), winWt G pos (W ∪ P) q) * ∑' (q : ι → ℤ), (wt (kap • (lapP pos 0)⁻¹) q * if ∀ i ∈ X, q i = 0 then 1 else 0) * if ∀ i ∈ {i | pos i ∈ W}, q i = 0 then 1 else 0) ≤ (∑' (q : ι → ℤ), wt (kap • (lapP pos 0)⁻¹) q * if ∀ i ∈ X, q i = 0 then 1 else 0) * ∑' (q : ι → ℤ), winWt G pos (W ∪ P) q * if ∀ i ∈ {i | pos i ∈ W}, q i = 0 then 1 else 0
  simp only [chargeSum_eq hp hW, chargeSum_eq hp (Finset.subset_union_right.trans hW), Pi.one_apply, mul_one]
  --> ⊢ (∑' (q : ι → ℤ), winWt G pos (W ∪ P) q) * … ≤ pinned (kap • (lapP pos 0)⁻¹) X * ∑' (q : ι → ℤ), winWt G pos P q
  refine le_trans (le_of_eq (congrArg _ (tsum_congr fun q => ?_))) (h.trans_eq (congrArg _ (tsum_congr fun q => ?_)))
  --> q : ι → ℤ
  --> ⊢ (wt (kap • (lapP pos 0)⁻¹) q * if ∀ i ∈ X ∪ {i | pos i ∈ W}, q i = 0 then 1 else 0) = (wt (kap • (lapP pos 0)⁻¹) q * if ∀ i ∈ X, q i = 0 then 1 else 0) * if ∀ i ∈ {i | pos i ∈ W}, q i = 0 then 1 else 0
  · simp only [mul_assoc, ite_zero_mul_ite_zero, Set.mem_union, or_imp, forall_and, mul_one]
  --> q : ι → ℤ
  --> ⊢ (winWt G pos (W ∪ P) q * if ∀ i ∈ {i | pos i ∈ W}, q i = 0 then 1 else 0) = winWt G pos P q
  · simp only [winWt, ite_zero_mul_ite_zero, mul_one]
    --> ⊢ (if toR q ∈ neutralV pos (W ∪ P) ∧ ∀ i ∈ {i | pos i ∈ W}, q i = 0 then wt (kap • of fun i j => G (pos i) (pos j)) q else 0) = if toR q ∈ neutralV pos P then wt (kap • of fun i j => G (pos i) (pos j)) q else 0
    refine if_congr ⟨fun h => ⟨fun i hi => ?_, h.1.2⟩, fun h => ⟨⟨fun i hi => h.1 i fun e => hi (by simp [e]), h.2⟩,
      fun i hi => Int.cast_eq_zero.1 (h.1 i (Finset.disjoint_left.1 hd hi))⟩⟩ rfl rfl
    --> h : toR q ∈ neutralV pos (W ∪ P) ∧ ∀ i ∈ {i | pos i ∈ W}, q i = 0;  i : ι;  hi : pos i ∉ P
    --> ⊢ toR q i = 0
    by_cases e : pos i ∈ W
    --> e : pos i ∈ W
    · exact Int.cast_eq_zero.2 (h.2 i e)
    --> e : pos i ∉ W
    · exact h.1.1 i (by simp [e, hi])

end

#pace
theorem sub_image (h : W ⊆ Λ) : W ⊆ Finset.univ.image (Subtype.val : Λ → Site) := by simpa using h

end Lat

open DG.Lat

#pace
theorem Dominates.summable (hG : Dominates G W) {O : (Site → ℤ) → ℝ} (C a : ℝ)
    (hO : ∀ q ∈ neutral W, |O q| ≤ C * Real.exp (a * ∑ x ∈ W, |(q x : ℝ)|)) :
    Summable fun q : neutral W => Real.exp (-kap * pairSum G W q) * O q := by
  have hp : (Subtype.val : W → Site).Injective := Subtype.val_injective
  have hW := sub_image (le_refl W)
  --> hW : W ⊆ Finset.image Subtype.val Finset.univ
  obtain ⟨g, hg, e⟩ := lim_win hG hp hW le_rfl
  --> g : (↥W → ℤ) → ℝ;  hg : Lim 0 g
  --> e : ∀ (q : ↥W → ℤ), wt (kap • (lapP Subtype.val 0)⁻¹) q * g q = winWt G Subtype.val W q
  have h := ((lim_wt _).mul hg).summable ((lapP_posDef hp le_rfl).inv.smul kap_pos)
    (O := fun q => C * Real.exp (a * ∑ i, |(q i : ℝ)|)) ⟨|C|, a, by simp⟩
  --> h : Summable fun q => wt (kap • (lapP Subtype.val 0)⁻¹) q * g q * (C * Real.exp (a * ∑ i, |↑(q i)|))
  refine ⟨_, (hasSum_win hp hW O _).2 (h.of_norm_bounded fun q => ?_).hasSum⟩
  --> q : ↥W → ℤ
  --> ⊢ ‖winWt G Subtype.val W q * O (Function.extend Subtype.val q 0)‖ ≤ wt (kap • (lapP Subtype.val 0)⁻¹) q * g q * (C * Real.exp (a * ∑ i, |↑(q i)|))
  rw [e, winWt]
  --> ⊢ ‖(if toR q ∈ neutralV Subtype.val W then wt (kap • of fun i j => G ↑i ↑j) q else 0) * O (Function.extend Subtype.val q 0)‖ ≤ (if toR q ∈ neutralV Subtype.val W then wt (kap • of fun i j => G ↑i ↑j) q else 0) * (C * Real.exp (a * ∑ i, |↑(q i)|))
  split_ifs with hq
  --> hq : toR q ∈ neutralV Subtype.val W
  --> ⊢ ‖wt (kap • of fun i j => G ↑i ↑j) q * O (Function.extend Subtype.val q 0)‖ ≤ wt (kap • of fun i j => G ↑i ↑j) q * (C * Real.exp (a * ∑ i, |↑(q i)|))
  · rw [norm_mul, Real.norm_of_nonneg (wt_pos _ _).le]
    --> ⊢ wt (kap • of fun i j => G ↑i ↑j) q * ‖O (Function.extend Subtype.val q 0)‖ ≤ …
    refine mul_le_mul_of_nonneg_left ((hO _ (extend_mem hp hW hq)).trans_eq ?_) (wt_pos _ _).le
    --> ⊢ C * Real.exp (a * ∑ x ∈ W, |↑(Function.extend Subtype.val q 0 x)|) = C * Real.exp (a * ∑ i, |↑(q i)|)
    simp only [← Finset.sum_coe_sort W, hp.extend_apply]
  --> hq : toR q ∉ neutralV Subtype.val W
  --> ⊢ ‖0 * O (Function.extend Subtype.val q 0)‖ ≤ 0 * (C * Real.exp (a * ∑ i, |↑(q i)|))
  · simp

#pace
/-- The charge covariance of a window is below that of any larger system. -/
theorem Dominates.window_le (hG : Dominates G W) (h : W ⊆ Λ) {M : ℝ} (hM : 0 ≤ M) (v : Site → ℝ) :
    chargeSum G W (fun q => (∑ x ∈ W, q x * v x) ^ 2) ≤
      chargeSum G W 1 * ((fun x : Λ => v x) ⬝ᵥ covM (kap • (lap Λ M)⁻¹) *ᵥ fun x : Λ => v x) := by
  have hp : (Subtype.val : Λ → Site).Injective := Subtype.val_injective
  have hW := sub_image h
  --> hW : W ⊆ Finset.image Subtype.val Finset.univ
  obtain ⟨g, hg, e⟩ := lim_win hG hp hW hM
  --> g : (↥Λ → ℤ) → ℝ;  hg : Lim 0 g
  --> e : ∀ (q : ↥Λ → ℤ), wt (kap • (lapP Subtype.val M)⁻¹) q * g q = winWt G Subtype.val W q
  have h := ((lim_wt _).mul hg).cov ((lapP_posDef hp hM).inv.smul kap_pos) fun x : Λ => v x
  --> h : ∑' (q : ↥Λ → ℤ), wt (kap • (lapP Subtype.val M)⁻¹) q * g q * ((fun x => v ↑x) ⬝ᵥ toR q) ^ 2 ≤ (∑' (q : ↥Λ → ℤ), wt (kap • (lapP Subtype.val M)⁻¹) q * g q) * (fun x => v ↑x) ⬝ᵥ covM (kap • (lapP Subtype.val M)⁻¹) *ᵥ fun x => v ↑x
  simp only [e] at h
  --> h : ∑' (q : ↥Λ → ℤ), winWt G Subtype.val W q * ((fun x => v ↑x) ⬝ᵥ toR q) ^ 2 ≤ (∑' (q : ↥Λ → ℤ), winWt G Subtype.val W q) * …
  simp only [chargeSum_eq hp hW, Pi.one_apply, mul_one]
  --> ⊢ ∑' (q : ↥Λ → ℤ), winWt G Subtype.val W q * (∑ x ∈ W, ↑(Function.extend Subtype.val q 0 x) * v x) ^ 2 ≤ (∑' (q : ↥Λ → ℤ), winWt G Subtype.val W q) * …
  refine (tsum_congr fun q => ?_).trans_le h
  --> q : ↥Λ → ℤ  ⊢ … = winWt G Subtype.val W q * ((fun x => v ↑x) ⬝ᵥ toR q) ^ 2
  rw [winWt]
  --> ⊢ (if toR q ∈ neutralV Subtype.val W then wt (kap • of fun i j => G ↑i ↑j) q else 0) * … = (if toR q ∈ neutralV Subtype.val W then wt (kap • of fun i j => G ↑i ↑j) q else 0) * ((fun x => v ↑x) ⬝ᵥ toR q) ^ 2
  split_ifs with hq
  --> hq : toR q ∈ neutralV Subtype.val W
  --> ⊢ wt (kap • of fun i j => G ↑i ↑j) q * … = wt (kap • of fun i j => G ↑i ↑j) q * ((fun x => v ↑x) ⬝ᵥ toR q) ^ 2
  · rw [sum_pos hp hW _ fun i hi => by rw [hp.extend_apply]; /-> i : ↥Λ;  hi : ↑i ∉ W  ⊢ ↑(q i) * v ↑i = 0 -/ exact mul_eq_zero_of_left (hq.1 i hi) _]
    --> ⊢ wt (kap • of fun i j => G ↑i ↑j) q * (∑ i, ↑(Function.extend Subtype.val q 0 ↑i) * v ↑i) ^ 2 = …
    simp only [hp.extend_apply, dotProduct, toR, mul_comm (v _)]
  --> hq : toR q ∉ neutralV Subtype.val W
  --> ⊢ 0 * (∑ x ∈ W, ↑(Function.extend Subtype.val q 0 x) * v x) ^ 2 = 0 * ((fun x => v ↑x) ⬝ᵥ toR q) ^ 2
  · simp

#pace
theorem Dominates.one_le (hG : Dominates G W) : 1 ≤ chargeSum G W 1 :=
  le_trans (by simp [pairSum]) ((hG.summable (O := 1) 1 0 (by simp)).le_tsum ⟨0, by simp [neutral]⟩
    fun _ _ => mul_nonneg (Real.exp_pos _).le zero_le_one)

namespace Lat

#pace
theorem exists_sub_box (W : Finset Site) : ∃ d, W ⊆ box d := by
  refine ⟨W.sup fun x => x.1.natAbs + x.2.natAbs, fun x hx => ?_⟩
  --> x : Site;  hx : x ∈ W  ⊢ x ∈ box (W.sup fun x => x.1.natAbs + x.2.natAbs)
  have := Finset.le_sup (f := fun x : Site => x.1.natAbs + x.2.natAbs) hx
  --> this : x.1.natAbs + x.2.natAbs ≤ W.sup fun x => x.1.natAbs + x.2.natAbs
  rw [mem_box]
  --> ⊢ (-↑… ≤ x.1 ∧ x.1 ≤ ↑(W.sup fun x => x.1.natAbs + x.2.natAbs)) ∧ -↑(W.sup fun x => x.1.natAbs + x.2.natAbs) ≤ x.2 ∧ x.2 ≤ ↑(W.sup fun x => x.1.natAbs + x.2.natAbs)
  omega

#pace
theorem tile_chain (hG : Dominates G (W ∪ P)) {a b : Site} (hW : Tiles W a b) (hP : InPast P W a b) :
    ∃ d, ∀ n, ∃ k, (2 * n + 1) ^ 2 ≤ k * W.card ∧
      (chargeSum G (W ∪ P) 1 / chargeSum G P 1) ^ k ≤ theta (kap • (lap (box (n + d)) 0)⁻¹) := by
  obtain ⟨d, hd⟩ := exists_sub_box (W ∪ P)
  --> d : ℕ;  hd : W ∪ P ⊆ box d
  obtain ⟨τ, z, h1, h2, h3⟩ : ∃ (τ : Site → ℤ ×ₗ ℤ) (z : ℤ ×ₗ ℤ → Site), (∀ x, x - z (τ x) ∈ W) ∧
      (∀ x t, x - z t ∈ W → t = τ x) ∧ ∀ x t, x - z t ∈ P → τ x < t := by
    choose τ h1 h2 using hW
    --> τ : Site → ℤ × ℤ;  h1 : ∀ (x : Site), (fun n => x - (n.1 • a + n.2 • b) ∈ W) (τ x)
    --> h2 : ∀ (x : Site) (y : ℤ × ℤ), (fun n => x - (n.1 • a + n.2 • b) ∈ W) y → y = τ x
    refine ⟨fun x => toLex (τ x), fun t => (ofLex t).1 • a + (ofLex t).2 • b, h1, h2, fun x t h => ?_⟩
    --> x : Site;  t : Lex (ℤ × ℤ);  h : x - (fun t => (ofLex t).1 • a + (ofLex t).2 • b) t ∈ P
    --> ⊢ (fun x => toLex (τ x)) x < t
    obtain ⟨s, hs, h⟩ := hP _ h
    --> s : ℤ × ℤ;  hs : s.1 < 0 ∨ s.1 = 0 ∧ s.2 < 0
    --> h : x - (fun t => (ofLex t).1 • a + (ofLex t).2 • b) t - (s.1 • a + s.2 • b) ∈ W
    have e := h2 x (ofLex t + s) (by
      --> ⊢ (fun n => x - (n.1 • a + n.2 • b) ∈ W) (ofLex t + s)
      simp only [Prod.fst_add, Prod.snd_add, add_smul]; /-> ⊢ x - ((ofLex t).1 • a + s.1 • a + ((ofLex t).2 • b + s.2 • b)) ∈ W -/ rwa [add_add_add_comm, ← sub_sub])
    --> e : ofLex t + s = τ x
    simp only [← e, Prod.Lex.lt_iff, ofLex_toLex, Prod.fst_add, Prod.snd_add]
    --> ⊢ (ofLex t).1 + s.1 < (ofLex t).1 ∨ (ofLex t).1 + s.1 = (ofLex t).1 ∧ (ofLex t).2 + s.2 < (ofLex t).2
    omega
  have hdis : Disjoint W P := Finset.disjoint_left.2 fun x hx hx' =>
    (h3 (x + z 0) 0 (by simpa)).ne' (h2 _ _ (by simpa))
  refine ⟨2 * d, fun n => ⟨((box n).image τ).card, ?_, ?_⟩⟩
  --> n : ℕ  ⊢ (2 * n + 1) ^ 2 ≤ (Finset.image τ (box n)).card * W.card
  · rw [← card_box, ← Finset.card_product]
    --> ⊢ (box n).card ≤ (Finset.image τ (box n) ×ˢ W).card
    exact Finset.card_le_card_of_surjOn (fun p => z p.1 + p.2) fun x hx =>
      ⟨(τ x, x - z (τ x)), Finset.mem_product.2 ⟨Finset.mem_image_of_mem _ hx, h1 x⟩, by simp⟩
  --> n : ℕ  ⊢ … ^ (Finset.image τ (box n)).card ≤ theta (kap • (lap (box (n + 2 * d)) 0)⁻¹)
  have hA := (lap_posDef (box (n + 2 * d)) le_rfl).inv.smul kap_pos
  --> hA : (kap • (lap (box (n + 2 * d)) 0)⁻¹).PosDef
  have p1 := one_pos.trans_le hG.one_le
  --> p1 : 0 < chargeSum G (W ∪ P) 1
  have p2 := one_pos.trans_le (hG.mono Finset.subset_union_right).one_le
  --> p2 : 0 < chargeSum G P 1
  suffices ∀ s ⊆ (box n).image τ, (chargeSum G (W ∪ P) 1 / chargeSum G P 1) ^ s.card ≤
      pinned (kap • (lap (box (n + 2 * d)) 0)⁻¹) {i | ∀ t ∈ s, t < τ i} from
    (this _ le_rfl).trans ((pinned_anti hA (Set.empty_subset _)).trans_eq (by simp [pinned, theta]))
  --> ⊢ ∀ s ⊆ Finset.image τ (box n), … ^ s.card ≤ pinned (kap • (lap (box (n + 2 * d)) 0)⁻¹) {i | ∀ t ∈ s, t < τ ↑i}
  intro s
  --> s : Finset (Lex (ℤ × ℤ))  ⊢ s ⊆ Finset.image τ (box n) → …
  induction s using Finset.induction_on_max with
  --> ⊢ ∅ ⊆ Finset.image τ (box n) → … ^ ∅.card ≤ pinned (kap • (lap (box (n + 2 * d)) 0)⁻¹) {i | ∀ t ∈ ∅, t < τ ↑i}
  | empty => simpa using one_le_pinned hA _
  | insert t s ht ih =>
    --> t : Lex (ℤ × ℤ);  ht : ∀ x ∈ s, x < t
    --> ih : s ⊆ Finset.image τ (box n) → (chargeSum G (W ∪ P) 1 / chargeSum G P 1) ^ s.card ≤ pinned (kap • (lap (box (n + 2 * d)) 0)⁻¹) {i | ∀ t ∈ s, t < τ ↑i}
    --> ⊢ insert t s ⊆ Finset.image τ (box n) → … ^ (insert t s).card ≤ pinned (kap • (lap (box (n + 2 * d)) 0)⁻¹) {i | ∀ t_1 ∈ insert t s, t_1 < τ ↑i}
    intro hs
    --> hs : insert t s ⊆ Finset.image τ (box n)
    rw [Finset.insert_subset_iff] at hs
    --> hs : t ∈ Finset.image τ (box n) ∧ s ⊆ Finset.image τ (box n)
    have h := pinned_step (pos := fun i : box (n + 2 * d) => i.1 - z t) hG hdis
      (sub_left_injective.comp Subtype.val_injective) (fun y hy => ?_) {i | ∀ t' ∈ insert t s, t' < τ i} fun i hi h => ?_
    --> h : chargeSum G (W ∪ P) 1 * pinned (kap • (lapP (fun i => ↑i - z t) 0)⁻¹) ({i | ∀ t' ∈ insert t s, t' < τ ↑i} ∪ {i | ↑i - z t ∈ W}) ≤ pinned (kap • (lapP (fun i => ↑i - z t) 0)⁻¹) {i | ∀ t' ∈ insert t s, t' < τ ↑i} * chargeSum G P 1
    · simp only [lapP, sub_sub_sub_cancel_right] at h
      --> h : chargeSum G (W ∪ P) 1 * pinned (kap • (of fun i j => lapK 0 (↑i - ↑j))⁻¹) … ≤ pinned (kap • (of fun i j => lapK 0 (↑i - ↑j))⁻¹) {i | ∀ t' ∈ insert t s, t' < τ ↑i} * chargeSum G P 1
      rw [Finset.card_insert_of_notMem fun h => (ht t h).false, pow_succ', div_mul_eq_mul_div, div_le_iff₀ p2]
      --> ⊢ chargeSum G (W ∪ P) 1 * … ^ s.card ≤ … * chargeSum G P 1
      refine (mul_le_mul_of_nonneg_left ((ih hs.2).trans (pinned_anti hA ?_)) p1.le).trans h
      --> ⊢ {i | ∀ t' ∈ insert t s, t' < τ ↑i} ∪ {i | ↑i - z t ∈ W} ⊆ {i | ∀ t ∈ s, t < τ ↑i}
      rintro i (hi | hi) t' ht'
      --> i : ↥(box (n + 2 * d));  hi : i ∈ {i | ∀ t' ∈ insert t s, t' < τ ↑i};  t' : Lex (ℤ × ℤ);  ht' : t' ∈ s
      --> ⊢ t' < τ ↑i
      · exact hi _ (Finset.mem_insert_of_mem ht')
      --> i : ↥(box (n + 2 * d));  hi : i ∈ {i | ↑i - z t ∈ W};  t' : Lex (ℤ × ℤ);  ht' : t' ∈ s  ⊢ t' < τ ↑i
      · exact h2 _ _ hi ▸ ht _ ht'
    --> y : Site;  hy : y ∈ W ∪ P  ⊢ y ∈ Finset.image (fun i => ↑i - z t) Finset.univ
    · obtain ⟨x, hx, rfl⟩ := Finset.mem_image.1 hs.1
      --> x : Site;  hx : x ∈ box n;  ht : ∀ x_1 ∈ s, x_1 < τ x
      --> hs : τ x ∈ Finset.image τ (box n) ∧ s ⊆ Finset.image τ (box n)
      --> ⊢ y ∈ Finset.image (fun i => ↑i - z (τ x)) Finset.univ
      refine Finset.mem_image.2 ⟨⟨y + z (τ x), ?_⟩, by simp⟩
      --> ⊢ y + z (τ x) ∈ box (n + 2 * d)
      have e1 := hd hy
      --> e1 : y ∈ box d
      have e2 := hd (Finset.mem_union_left _ (h1 x))
      --> e2 : x - z (τ x) ∈ box d
      simp only [mem_box, Prod.fst_add, Prod.snd_add, Prod.fst_sub, Prod.snd_sub] at e1 e2 hx ⊢
      --> e1 : (-↑d ≤ y.1 ∧ y.1 ≤ ↑d) ∧ -↑d ≤ y.2 ∧ y.2 ≤ ↑d
      --> e2 : (-↑d ≤ x.1 - (z (τ x)).1 ∧ x.1 - (z (τ x)).1 ≤ ↑d) ∧ -↑d ≤ x.2 - (z (τ x)).2 ∧ x.2 - (z (τ x)).2 ≤ ↑d
      --> hx : (-↑n ≤ x.1 ∧ x.1 ≤ ↑n) ∧ -↑n ≤ x.2 ∧ x.2 ≤ ↑n
      --> ⊢ (-↑(n + 2 * d) ≤ y.1 + (z (τ x)).1 ∧ y.1 + (z (τ x)).1 ≤ ↑(n + 2 * d)) ∧ -↑(n + 2 * d) ≤ y.2 + (z (τ x)).2 ∧ y.2 + (z (τ x)).2 ≤ ↑(n + 2 * d)
      omega
    --> i : ↥(box (n + 2 * d));  hi : i ∈ {i | ∀ t' ∈ insert t s, t' < τ ↑i};  h : ↑i - z t ∈ W ∪ P  ⊢ False
    · have := hi t (Finset.mem_insert_self ..)
      --> this : t < τ ↑i
      exact (Finset.mem_union.1 h).elim (fun h => this.ne (h2 _ _ h)) fun h => this.asymm (h3 _ _ h)

end Lat

end DG

end

section -- IR.Herglotz


/-! Spectral measures of positive definite functions on `ℤ²`. -/

namespace DG.IR

open Filter Topology MeasureTheory Problem Real

noncomputable section

def ov {A : Type*} [AddCommGroup A] [DecidableEq A] (B : Finset A) (d : A) : ℝ :=
  ∑ x ∈ B, ∑ y ∈ B, if d = x - y then 1 else 0

section
variable {A : Type*} [AddCommGroup A] [DecidableEq A] (B : Finset A)

#pace
theorem ov_mul (F : A → ℝ) (d : A) : ov B d * F d = ∑ x ∈ B, ∑ y ∈ B, if d = x - y then F (x - y) else 0 := by
  simp +contextual only [ov, Finset.sum_mul, ite_mul, one_mul, zero_mul]

#pace
theorem hasSum_ov (F : A → ℝ) : HasSum (fun d => ov B d * F d) (∑ x ∈ B, ∑ y ∈ B, F (x - y)) := by
  simp only [ov_mul]
  --> ⊢ HasSum (fun d => ∑ x ∈ B, ∑ y ∈ B, if d = x - y then F (x - y) else 0) (∑ x ∈ B, ∑ y ∈ B, F (x - y))
  exact hasSum_sum fun x _ => hasSum_sum fun y _ => hasSum_ite_eq _ _

#pace
theorem ov_neg (d : A) : ov B (-d) = ov B d := by
  rw [ov, Finset.sum_comm]
  --> ⊢ (∑ y ∈ B, ∑ x ∈ B, if -d = x - y then 1 else 0) = ov B d
  simp only [neg_eq_iff_eq_neg, neg_sub, ov]

end

#pace
theorem ov_Icc (n : ℕ) (d : ℤ) : ov (Finset.Icc (-n : ℤ) n) d = (2 * n + 1 - d.natAbs : ℕ) := by
  have h (x y : ℤ) : d = x - y ↔ y = x - d := by omega
  simp only [ov, h, Finset.sum_ite_eq']
  --> ⊢ (∑ x ∈ Finset.Icc (-↑n) ↑n, if x - d ∈ Finset.Icc (-↑n) ↑n then 1 else 0) = ↑(2 * n + 1 - d.natAbs)
  have : {x ∈ Finset.Icc (-n : ℤ) n | x - d ∈ Finset.Icc (-n : ℤ) n} = Finset.Icc (-n + max d 0) (n + min d 0) := by
    ext x; simp only [Finset.mem_filter, Finset.mem_Icc]; /-> x : ℤ  ⊢ (-↑n ≤ x ∧ x ≤ ↑n) ∧ -↑n ≤ x - d ∧ x - d ≤ ↑n ↔ -↑n + max d 0 ≤ x ∧ x ≤ ↑n + min d 0 -/ omega
  rw [Finset.sum_boole, this, Int.card_Icc]
  --> ⊢ ↑(↑n + min d 0 + 1 - (-↑n + max d 0)).toNat = ↑(2 * n + 1 - d.natAbs)
  congr 1
  --> ⊢ (↑n + min d 0 + 1 - (-↑n + max d 0)).toNat = 2 * n + 1 - d.natAbs
  omega

#pace
theorem tendsto_side (c : ℝ) : Tendsto (fun n : ℕ => c / (2 * n + 1)) atTop (𝓝 0) :=
  tendsto_const_nhds.div_atTop (tendsto_atTop_add_const_right _ _ (tendsto_natCast_atTop_atTop.const_mul_atTop two_pos))

#pace
theorem tendsto_ov (d : ℤ) : Tendsto (fun n : ℕ => ov (Finset.Icc (-n : ℤ) n) d / (2 * n + 1)) atTop (𝓝 1) := by
  refine (sub_zero (1 : ℝ) ▸ (tendsto_side d.natAbs).const_sub 1 :).congr' ?_
  --> ⊢ (fun x => 1 - ↑d.natAbs / (2 * ↑x + 1)) =ᶠ[atTop] fun n => ov (Finset.Icc (-↑n) ↑n) d / (2 * ↑n + 1)
  filter_upwards [eventually_ge_atTop d.natAbs] with n hn
  --> n : ℕ;  hn : d.natAbs ≤ n  ⊢ 1 - ↑d.natAbs / (2 * ↑n + 1) = ov (Finset.Icc (-↑n) ↑n) d / (2 * ↑n + 1)
  rw [ov_Icc, Nat.cast_sub (by omega)]
  --> ⊢ 1 - ↑d.natAbs / (2 * ↑n + 1) = (↑(2 * n + 1) - ↑d.natAbs) / (2 * ↑n + 1)
  simp [field]

#pace
theorem ov_box (n : ℕ) (d : Site) : ov (box n) d = ov (Finset.Icc (-n : ℤ) n) d.1 * ov (Finset.Icc (-n : ℤ) n) d.2 := by
  simp only [ov, box, Finset.sum_product, Finset.sum_mul_sum, Prod.ext_iff, Prod.fst_sub, Prod.snd_sub,
    ite_zero_mul_ite_zero, mul_one]

#pace
theorem tendsto_ov_box (d : Site) : Tendsto (fun n : ℕ => ov (box n) d / (2 * n + 1) ^ 2) atTop (𝓝 1) := by
  simpa only [ov_box, sq, mul_div_mul_comm, mul_one] using (tendsto_ov d.1).mul (tendsto_ov d.2)

#pace
theorem fejer {F : ℤ → ℝ} {r : ℝ} (hF : HasSum F r) (h : ∀ B : Finset ℤ, ∑ x ∈ B, ∑ y ∈ B, F (x - y) ≤ 0) : r ≤ 0 := by
  refine le_trans (by simp [hF.tsum_eq]) (le_of_tendsto' (tendsto_tsum_of_dominated_convergence (hF.summable.norm.mul_left 1)
    (fun d => (tendsto_ov d).mul_const (F d)) (.of_forall fun n d => norm_mul_le_of_le ?_ le_rfl)) fun n => ?_)
  --> n : ℕ;  d : ℤ  ⊢ ‖ov (Finset.Icc (-↑n) ↑n) d / (2 * ↑n + 1)‖ ≤ 1
  · rw [ov_Icc, Real.norm_of_nonneg (by positivity), div_le_one (by positivity)]
    --> ⊢ ↑(2 * n + 1 - d.natAbs) ≤ 2 * ↑n + 1
    exact_mod_cast Nat.sub_le _ _
  --> n : ℕ  ⊢ ∑' (k : ℤ), ov (Finset.Icc (-↑n) ↑n) k / (2 * ↑n + 1) * F k ≤ 0
  · simp only [div_mul_eq_mul_div]
    --> ⊢ ∑' (k : ℤ), ov (Finset.Icc (-↑n) ↑n) k * F k / (2 * ↑n + 1) ≤ 0
    rw [((hasSum_ov _ F).div_const _).tsum_eq]
    --> ⊢ (∑ x ∈ Finset.Icc (-↑n) ↑n, ∑ y ∈ Finset.Icc (-↑n) ↑n, F (x - y)) / (2 * ↑n + 1) ≤ 0
    exact div_nonpos_of_nonpos_of_nonneg (h _) (by positivity)

#pace
@[fun_prop] theorem continuous_ph (x : Site) : Continuous (ph · x) := by unfold ph; /-> ⊢ Continuous fun x_1 => ↑x.1 * x_1.1 + ↑x.2 * x_1.2 -/ fun_prop

#pace
theorem ph_sub (k : ℝ × ℝ) (x y : Site) : ph k (x - y) = ph k x - ph k y := by simp [ph]; /-> ⊢ (↑x.1 - ↑y.1) * k.1 + (↑x.2 - ↑y.2) * k.2 = ↑x.1 * k.1 + ↑x.2 * k.2 - (↑y.1 * k.1 + ↑y.2 * k.2) -/ ring

#pace
theorem ph_neg (k : ℝ × ℝ) (x : Site) : ph k (-x) = -ph k x := by simp [ph]; /-> ⊢ -(↑x.1 * k.1) + -(↑x.2 * k.2) = -(↑x.2 * k.2) + -(↑x.1 * k.1) -/ ring

variable {S : Site → ℝ} {ν : Measure (ℝ × ℝ)} {α : Type*}

#pace
theorem Spec.fin (h : Spec S ν) : IsFiniteMeasure ν :=
  (integrable_const_iff_isFiniteMeasure one_ne_zero).1 (h.int continuous_const)

#pace
theorem Spec.mass (h : Spec S ν) : ν.real .univ = S 0 := by simpa [ph] using h.eq 0

#pace
theorem Spec.neg (h : Spec S ν) (x : Site) : S (-x) = S x := by simp only [← h.eq, ph_neg, cos_neg]

#pace
theorem Spec.bdd (h : Spec S ν) (x : Site) : |S x| ≤ S 0 := by
  rw [← h.eq, ← h.eq, ← Real.norm_eq_abs]
  --> ⊢ ‖∫ (k : ℝ × ℝ), cos (ph k x) ∂ν‖ ≤ ∫ (k : ℝ × ℝ), cos (ph k 0) ∂ν
  exact norm_integral_le_of_norm_le (h.int (by fun_prop)) (.of_forall fun k => by simpa [ph] using abs_cos_le_one _)

#pace
theorem Spec.sum (h : Spec S ν) (T : Finset α) (c : α → ℝ) {f : α → ℝ × ℝ → ℝ} (hf : ∀ i, Continuous (f i)) :
    ∫ k, ∑ i ∈ T, c i * f i k ∂ν = ∑ i ∈ T, c i * ∫ k, f i k ∂ν := by
  rw [integral_finsetSum _ fun i _ => (h.int (hf i)).const_mul _]
  --> ⊢ ∑ i ∈ T, ∫ (a : ℝ × ℝ), c i * f i a ∂ν = ∑ i ∈ T, c i * ∫ (k : ℝ × ℝ), f i k ∂ν
  simp only [integral_const_mul]

#pace
theorem Spec.sum₂ (h : Spec S ν) (T : Finset α) (c : α → α → ℝ) {f : α → α → ℝ × ℝ → ℝ} (hf : ∀ i j, Continuous (f i j)) :
    ∫ k, ∑ i ∈ T, ∑ j ∈ T, c i j * f i j k ∂ν = ∑ i ∈ T, ∑ j ∈ T, c i j * ∫ k, f i j k ∂ν := by
  simpa only [Finset.sum_product] using h.sum (T ×ˢ T) (fun i => c i.1 i.2) fun i => hf i.1 i.2

#pace
theorem Spec.mono (h : Spec S ν) {f g : ℝ × ℝ → ℝ} (hfg : ∀ k, f k ≤ g k) (hf : Continuous f := by fun_prop)
    (hg : Continuous g := by fun_prop) : ∫ k, f k ∂ν ≤ ∫ k, g k ∂ν := integral_mono (h.int hf) (h.int hg) hfg

#pace
theorem Spec.cos_mul (h : Spec S ν) (x d : Site) : ∫ k, cos (ph k x) * cos (ph k d) ∂ν = (S (d - x) + S (-d - x)) / 2 := by
  rw [← h.eq, ← h.eq, ← integral_add (h.int (by fun_prop)) (h.int (by fun_prop)), ← integral_div]
  --> ⊢ … = ∫ (a : ℝ × ℝ), (cos (ph a (d - x)) + cos (ph a (-d - x))) / 2 ∂ν
  congr with k
  --> k : ℝ × ℝ  ⊢ cos (ph k x) * cos (ph k d) = (cos (ph k (d - x)) + cos (ph k (-d - x))) / 2
  simp only [ph_sub, ph_neg, cos_sub, cos_neg, sin_neg]
  --> ⊢ cos (ph k x) * cos (ph k d) = (cos (ph k d) * cos (ph k x) + sin (ph k d) * sin (ph k x) + (cos (ph k d) * cos (ph k x) + -sin (ph k d) * sin (ph k x))) / 2
  ring

#pace
theorem integral_leb {f : ℝ × ℝ → ℝ} (hf : Continuous f) : ∫ k, f k ∂leb = ∫ s in -π..π, ∫ t in -π..π, f (s, t) := by
  simp only [intervalIntegral.integral_of_le (neg_le_self pi_pos.le), ← integral_Icc_eq_integral_Ioc]
  --> ⊢ ∫ (k : ℝ × ℝ), f k ∂leb = ∫ (s : ℝ) in Set.Icc (-π) π, ∫ (t : ℝ) in Set.Icc (-π) π, f (s, t) ∂volume ∂volume
  exact setIntegral_prod _ (hf.continuousOn.integrableOn_compact (isCompact_Icc.prod isCompact_Icc))

#pace
theorem spec_leb : Spec (fun x => if x = 0 then 4 * π ^ 2 else 0) leb := by
  refine ⟨fun hf => hf.continuousOn.integrableOn_compact (isCompact_Icc.prod isCompact_Icc), fun x => ?_⟩
  --> x : Site  ⊢ ∫ (k : ℝ × ℝ), cos (ph k x) ∂leb = if x = 0 then 4 * π ^ 2 else 0
  have h (s : ℤ) (c : ℝ) : ∫ k in -π..π, cos (c + s * k) = (if s = 0 then 2 * π else 0) * cos c := by
    split_ifs with h
    --> h : s = 0  ⊢ ∫ (k : ℝ) in -π..π, cos (c + ↑s * k) = 2 * π * cos c
    · simp [h, two_mul]
    --> h : ¬s = 0  ⊢ ∫ (k : ℝ) in -π..π, cos (c + ↑s * k) = 0 * cos c
    · rw [intervalIntegral.integral_comp_add_mul _ (Int.cast_ne_zero.2 h)]
      --> ⊢ (↑s)⁻¹ • ∫ (x : ℝ) in c + ↑s * -π..c + ↑s * π, cos x = 0 * cos c
      simp [sin_add]
  have h1 := h x.1 0
  --> h1 : ∫ (k : ℝ) in -π..π, cos (0 + ↑x.1 * k) = (if x.1 = 0 then 2 * π else 0) * cos 0
  simp only [zero_add, cos_zero, mul_one] at h1
  --> h1 : ∫ (k : ℝ) in -π..π, cos (↑x.1 * k) = if x.1 = 0 then 2 * π else 0
  rw [integral_leb (by fun_prop)]
  --> ⊢ ∫ (s : ℝ) (t : ℝ) in -π..π, cos (ph (s, t) x) = if x = 0 then 4 * π ^ 2 else 0
  simp only [ph, h, intervalIntegral.integral_const_mul, h1, ite_zero_mul_ite_zero]
  --> ⊢ (if x.2 = 0 ∧ x.1 = 0 then 2 * π * (2 * π) else 0) = if x = 0 then 4 * π ^ 2 else 0
  exact if_congr (by simp [Prod.ext_iff, and_comm]) (by ring) rfl

#pace
theorem exists_spec_limit {σ : ℕ → ℝ × ℝ → ℝ} (hc : ∀ n, Continuous (σ n)) (h0 : ∀ n k, 0 ≤ σ n k)
    (h : ∀ x, Tendsto (fun n => ∫ k, σ n k * cos (ph k x) ∂leb) atTop (𝓝 (S x))) : ∃ ν, Spec S ν := by
  have hK : IsCompact (Set.Icc (-π) π ×ˢ Set.Icc (-π) π) := isCompact_Icc.prod isCompact_Icc
  let μ (n) : FiniteMeasure (ℝ × ℝ) := ⟨_, isFiniteMeasure_withDensity_ofReal (spec_leb.int (hc n)).2⟩
  have e (n) (f : ℝ × ℝ → ℝ) : ∫ k, σ n k * f k ∂leb = ∫ k, f k ∂(μ n : Measure _) := by
    refine Eq.trans ?_ (integral_withDensity_eq_integral_toReal_smul (hc n).measurable.ennreal_ofReal (by simp) f).symm
    --> ⊢ ∫ (k : ℝ × ℝ), σ n k * f k ∂leb = ∫ (x : ℝ × ℝ), (ENNReal.ofReal (σ n x)).toReal • f x ∂leb
    simp [h0]
  --> e : ∀ (n : ℕ) (f : ℝ × ℝ → ℝ), ∫ (k : ℝ × ℝ), σ n k * f k ∂leb = ∫ (k : ℝ × ℝ), f k ∂↑(μ n)
  simp only [e] at h
  --> h : ∀ (x : Site), Tendsto (fun n => ∫ (k : ℝ × ℝ), cos (ph k x) ∂↑(μ n)) atTop (𝓝 (S x))
  obtain ⟨ν, ⟨-, h1⟩, h2⟩ := (isCompact_setOfPred_finiteMeasure_le_of_isCompact (S 0 + 1).toNNReal hK).exists_mapClusterPt
    (f := atTop) (u := μ) (tendsto_principal.2 <| ((h 0).eventually_le_const (lt_add_one _)).mono fun n hn =>
      ⟨NNReal.le_toNNReal_of_coe_le (le_trans (by simp [ph]) hn),
        ((μ n).null_iff_toMeasure_null _).2 (withDensity_absolutelyContinuous _ _ (ae_restrict_mem hK.measurableSet))⟩)
  --> ν : FiniteMeasure (ℝ × ℝ);  h2 : MapClusterPt ν atTop μ
  --> h1 : ν (Set.Icc (-π) π ×ˢ Set.Icc (-π) π)ᶜ = 0
  refine ⟨ν, fun hf => ?_, fun x => ?_⟩
  --> f✝ : ℝ × ℝ → ℝ;  hf : Continuous f✝  ⊢ Integrable f✝ ↑ν
  · rw [← Measure.restrict_eq_self_of_ae_mem ((ν.null_iff_toMeasure_null _).1 h1)]
    --> ⊢ Integrable f✝ ((↑ν).restrict {p | p.1 ∈ Set.Icc (-π) π ∧ p.2 ∈ Set.Icc (-π) π})
    exact hf.continuousOn.integrableOn_compact hK
  --> x : Site  ⊢ ∫ (k : ℝ × ℝ), cos (ph k x) ∂↑ν = S x
  · exact eq_of_nhds_neBot <| (h2.continuousAt_comp (FiniteMeasure.continuous_integral_boundedContinuousFunction
      (.ofNormedAddCommGroup (fun k => cos (ph k x)) (by fun_prop) 1 fun k => abs_cos_le_one _)).continuousAt).clusterPt.mono (h x)

#pace
theorem herglotz (he : ∀ x, S (-x) = S x)
    (hp : ∀ (T : Finset Site) (a : Site → ℝ), 0 ≤ ∑ x ∈ T, ∑ y ∈ T, a x * a y * S (x - y)) : ∃ ν, Spec S ν := by
  refine exists_spec_limit
    (σ := fun n k => (∑ x ∈ box n, ∑ y ∈ box n, S (x - y) * cos (ph k (x - y))) / (4 * π ^ 2) / (2 * n + 1) ^ 2)
    (by fun_prop) (fun n k => div_nonneg (div_nonneg ?_ (by positivity)) (by positivity)) fun d => ?_
  --> n : ℕ;  k : ℝ × ℝ  ⊢ 0 ≤ ∑ x ∈ box n, ∑ y ∈ box n, S (x - y) * cos (ph k (x - y))
  · refine (add_nonneg (hp (box n) fun x => cos (ph k x)) (hp (box n) fun x => sin (ph k x))).trans_eq ?_
    --> ⊢ ∑ x ∈ box n, ∑ y ∈ box n, cos (ph k x) * cos (ph k y) * S (x - y) + ∑ x ∈ box n, ∑ y ∈ box n, sin (ph k x) * sin (ph k y) * S (x - y) = …
    simp only [← Finset.sum_add_distrib, ph_sub, cos_sub, ← add_mul, mul_comm (S _)]
  --> d : Site
  --> ⊢ Tendsto (fun n => ∫ (k : ℝ × ℝ), (∑ x ∈ box n, ∑ y ∈ box n, S (x - y) * cos (ph k (x - y))) / (4 * π ^ 2) / (2 * ↑n + 1) ^ 2 * cos (ph k d) ∂leb) atTop (𝓝 (S d))
  · rw [← one_mul (S d)]
    --> ⊢ Tendsto … atTop (𝓝 (1 * S d))
    refine ((tendsto_ov_box d).mul_const (S d)).congr fun n => ?_
    --> n : ℕ  ⊢ ov (box n) d / (2 * ↑n + 1) ^ 2 * S d = …
    simp only [div_mul_eq_mul_div, integral_div, Finset.sum_mul, mul_assoc]
    --> ⊢ ov (box n) d * S d / (2 * ↑n + 1) ^ 2 = (∫ (a : ℝ × ℝ), ∑ x ∈ box n, ∑ x_1 ∈ box n, S (x - x_1) * (cos (ph a (x - x_1)) * cos (ph a d)) ∂leb) / (4 * π ^ 2) / (2 * ↑n + 1) ^ 2
    rw [spec_leb.sum₂ _ _ (by fun_prop), show ov (box n) d * S d = (ov (box n) d * S d + ov (box n) (-d) * S (-d)) / 2 by
      rw [he, ov_neg]; /-> ⊢ ov (box n) d * S d = (ov (box n) d * S d + ov (box n) d * S d) / 2 -/ ring]
    --> ⊢ (ov (box n) d * S d + ov (box n) (-d) * S (-d)) / 2 / (2 * ↑n + 1) ^ 2 = (∑ i ∈ box n, ∑ j ∈ box n, S (i - j) * ∫ (k : ℝ × ℝ), cos (ph k (i - j)) * cos (ph k d) ∂leb) / (4 * π ^ 2) / (2 * ↑n + 1) ^ 2
    congr 1
    --> ⊢ (ov (box n) d * S d + ov (box n) (-d) * S (-d)) / 2 = (∑ i ∈ box n, ∑ j ∈ box n, S (i - j) * ∫ (k : ℝ × ℝ), cos (ph k (i - j)) * cos (ph k d) ∂leb) / (4 * π ^ 2)
    simp only [spec_leb.cos_mul, ov_mul, ← Finset.sum_add_distrib, Finset.sum_div, sub_eq_zero]
    --> ⊢ ∑ x ∈ box n, ∑ i ∈ box n, ((if d = x - i then S (x - i) else 0) + if -d = x - i then S (x - i) else 0) / 2 = ∑ x ∈ box n, ∑ i ∈ box n, S (x - i) * (((if d = x - i then 4 * π ^ 2 else 0) + if -d = x - i then 4 * π ^ 2 else 0) / 2) / (4 * π ^ 2)
    refine Finset.sum_congr rfl fun x _ => Finset.sum_congr rfl fun y _ => ?_
    --> x : Site;  x✝¹ : x ∈ box n;  y : Site;  x✝ : y ∈ box n
    --> ⊢ ((if d = x - y then S (x - y) else 0) + if -d = x - y then S (x - y) else 0) / 2 = S (x - y) * (((if d = x - y then 4 * π ^ 2 else 0) + if -d = x - y then 4 * π ^ 2 else 0) / 2) / (4 * π ^ 2)
    split_ifs <;> field

#pace
@[fun_prop] theorem continuous_uu : Continuous uu := by unfold uu; /-> ⊢ Continuous fun k => 4 - 2 * cos k.1 - 2 * cos k.2 -/ fun_prop

#pace
theorem uu_nonneg (k : ℝ × ℝ) : 0 ≤ uu k := by unfold uu; /-> ⊢ 0 ≤ 4 - 2 * cos k.1 - 2 * cos k.2 -/ linarith [cos_le_one k.1, cos_le_one k.2]

#pace
theorem uu_le (k : ℝ × ℝ) : uu k ≤ 8 := by unfold uu; /-> ⊢ 4 - 2 * cos k.1 - 2 * cos k.2 ≤ 8 -/ linarith [neg_one_le_cos k.1, neg_one_le_cos k.2]

#pace
theorem integral_uu_cos (x : Site) : ∫ k, cos (ph k x) * uu k ∂leb = 4 * π ^ 2 * lapK 0 x := by
  have := spec_leb.sum .univ ![4, -2, -2] (f := fun i k => cos (ph k x) * cos (ph k (![0, (1, 0), (0, 1)] i))) (by fun_prop)
  --> this : ∫ (k : ℝ × ℝ), ∑ i, ![4, -2, -2] i * (cos (ph k x) * cos (ph k (![0, (1, 0), (0, 1)] i))) ∂leb = ∑ i, ![4, -2, -2] i * ∫ (k : ℝ × ℝ), cos (ph k x) * cos (ph k (![0, (1, 0), (0, 1)] i)) ∂leb
  simp only [Fin.sum_univ_three, Matrix.cons_val] at this
  --> this : ∫ (k : ℝ × ℝ), 4 * (cos (ph k x) * cos (ph k 0)) + -2 * (cos (ph k x) * cos (ph k (1, 0))) + -2 * (cos (ph k x) * cos (ph k (0, 1))) ∂leb = 4 * ∫ (k : ℝ × ℝ), cos (ph k x) * cos (ph k 0) ∂leb + -2 * ∫ (k : ℝ × ℝ), cos (ph k x) * cos (ph k (1, 0)) ∂leb + -2 * ∫ (k : ℝ × ℝ), cos (ph k x) * cos (ph k (0, 1)) ∂leb
  simp only [spec_leb.cos_mul] at this
  --> this : … = 4 * (((if 0 - x = 0 then 4 * π ^ 2 else 0) + if -0 - x = 0 then 4 * π ^ 2 else 0) / 2) + -2 * (((if (1, 0) - x = 0 then 4 * π ^ 2 else 0) + if -(1, 0) - x = 0 then 4 * π ^ 2 else 0) / 2) + -2 * (((if (0, 1) - x = 0 then 4 * π ^ 2 else 0) + if -(0, 1) - x = 0 then 4 * π ^ 2 else 0) / 2)
  refine Eq.trans (by congr with k; simp [ph, uu]; ring_nf) (this.trans ?_)
  --> ⊢ 4 * (((if 0 - x = 0 then 4 * π ^ 2 else 0) + if -0 - x = 0 then 4 * π ^ 2 else 0) / 2) + -2 * (((if (1, 0) - x = 0 then 4 * π ^ 2 else 0) + if -(1, 0) - x = 0 then 4 * π ^ 2 else 0) / 2) + -2 * (((if (0, 1) - x = 0 then 4 * π ^ 2 else 0) + if -(0, 1) - x = 0 then 4 * π ^ 2 else 0) / 2) = 4 * π ^ 2 * lapK 0 x
  have h (d : Site) : (if d - x = 0 then 4 * π ^ 2 else 0) = 4 * π ^ 2 * if x = d then 1 else 0 := by
    simp only [sub_eq_zero, eq_comm (a := d), mul_ite, mul_one, mul_zero]
  rw [← Lat.lapK_neg, ← zero_sub x, Lat.lapK_eq]
  --> ⊢ … = 4 * π ^ 2 * ((((((4 + 0) * if x = 0 then 1 else 0) - if x = 0 + (1, 0) then 1 else 0) - if x = 0 - (1, 0) then 1 else 0) - if x = 0 + (0, 1) then 1 else 0) - if x = 0 - (0, 1) then 1 else 0)
  simp only [h]
  --> ⊢ 4 * (((4 * π ^ 2 * if x = 0 then 1 else 0) + 4 * π ^ 2 * if x = -0 then 1 else 0) / 2) + -2 * (((4 * π ^ 2 * if x = (1, 0) then 1 else 0) + 4 * π ^ 2 * if x = -(1, 0) then 1 else 0) / 2) + -2 * (((4 * π ^ 2 * if x = (0, 1) then 1 else 0) + 4 * π ^ 2 * if x = -(0, 1) then 1 else 0) / 2) = …
  simp only [zero_add, zero_sub]
  --> ⊢ … = 4 * π ^ 2 * ((((((4 + 0) * if x = 0 then 1 else 0) - if x = (1, 0) then 1 else 0) - if x = -(1, 0) then 1 else 0) - if x = (0, 1) then 1 else 0) - if x = -(0, 1) then 1 else 0)
  ring

variable (T : Finset α) (p : α → Site) (v : α → ℝ)

#pace
@[fun_prop] theorem continuous_amp : Continuous (amp T p v) := by unfold amp; /-> ⊢ Continuous fun k => (∑ i ∈ T, v i * cos (ph k (p i))) ^ 2 + (∑ i ∈ T, v i * sin (ph k (p i))) ^ 2 -/ fun_prop

#pace
theorem amp_nonneg (k : ℝ × ℝ) : 0 ≤ amp T p v k := by unfold amp; /-> ⊢ 0 ≤ (∑ i ∈ T, v i * cos (ph k (p i))) ^ 2 + (∑ i ∈ T, v i * sin (ph k (p i))) ^ 2 -/ positivity

#pace
theorem amp_eq (k : ℝ × ℝ) : amp T p v k = ∑ i ∈ T, ∑ j ∈ T, v i * v j * cos (ph k (p i - p j)) := by
  simp only [amp, sq, Finset.sum_mul_sum, ← Finset.sum_add_distrib, ph_sub, cos_sub]
  --> ⊢ ∑ x ∈ T, ∑ x_1 ∈ T, (v x * cos (ph k (p x)) * (v x_1 * cos (ph k (p x_1))) + v x * sin (ph k (p x)) * (v x_1 * sin (ph k (p x_1)))) = ∑ x ∈ T, ∑ x_1 ∈ T, v x * v x_1 * (cos (ph k (p x)) * cos (ph k (p x_1)) + sin (ph k (p x)) * sin (ph k (p x_1)))
  exact Finset.sum_congr rfl fun x _ => Finset.sum_congr rfl fun y _ => by ring

#pace
theorem Spec.amp (h : Spec S ν) : ∫ k, amp T p v k ∂ν = ∑ i ∈ T, ∑ j ∈ T, v i * v j * S (p i - p j) := by
  simp only [amp_eq, ← h.eq]
  --> ⊢ ∫ (k : ℝ × ℝ), ∑ i ∈ T, ∑ j ∈ T, v i * v j * cos (ph k (p i - p j)) ∂ν = ∑ x ∈ T, ∑ x_1 ∈ T, v x * v x_1 * ∫ (k : ℝ × ℝ), cos (ph k (p x - p x_1)) ∂ν
  exact h.sum₂ _ _ (by fun_prop)

#pace
theorem integral_amp_uu : ∫ k, amp T p v k * uu k ∂leb = 4 * π ^ 2 * ∑ i ∈ T, ∑ j ∈ T, v i * v j * lapK 0 (p i - p j) := by
  simp only [amp_eq, Finset.sum_mul, mul_assoc _ (cos _)]
  --> ⊢ ∫ (k : ℝ × ℝ), ∑ x ∈ T, ∑ x_1 ∈ T, v x * v x_1 * (cos (ph k (p x - p x_1)) * uu k) ∂leb = …
  rw [spec_leb.sum₂ _ _ (by fun_prop)]
  --> ⊢ ∑ i ∈ T, ∑ j ∈ T, v i * v j * ∫ (k : ℝ × ℝ), cos (ph k (p i - p j)) * uu k ∂leb = …
  simp only [integral_uu_cos, Finset.mul_sum, mul_left_comm _ (4 * π ^ 2)]

end

end DG.IR

end

section -- IR.Limit



/-! The charge covariance in infinite volume, and its reflection positivity. -/

namespace DG.IR

open Filter Topology MeasureTheory Problem Matrix

noncomputable section

section
variable {ι : Type*} [Fintype ι] {P : Matrix ι ι ℝ}

#pace
theorem pi_sq_eq : Real.pi ^ 2 = kap * beta := (div_mul_cancel₀ _ beta_pos.ne').symm

#pace
theorem dual_quad [DecidableEq ι] (hP : P.PosDef) (u v : ι → ℝ) : u ⬝ᵥ covM (kap • P⁻¹) *ᵥ v =
    ((u ⬝ᵥ P *ᵥ v) / 2 - beta * ((P *ᵥ u) ⬝ᵥ covM (beta • P) *ᵥ (P *ᵥ v))) / kap := by
  have hk := kap_pos.ne'
  --> hk : kap ≠ 0
  rw [covM_poisson (hP.inv.smul kap_pos), Lat.smul_inv hP.inv hk, nonsing_inv_nonsing_inv _ hP.det_pos.ne'.isUnit,
    smul_smul (Real.pi ^ 2), pi_sq_eq, mul_comm kap, mul_inv_cancel_right₀ hk]
  --> ⊢ u ⬝ᵥ ((1 / 2) • kap⁻¹ • P - (beta * kap) • (kap⁻¹ • P * covM (beta • P) * kap⁻¹ • P)) *ᵥ v = …
  simp only [sub_mulVec, smul_mulVec, ← mulVec_mulVec, mulVec_smul, dotProduct_sub, dotProduct_smul, smul_eq_mul]
  --> ⊢ 1 / 2 * (kap⁻¹ * u ⬝ᵥ P *ᵥ v) - beta * kap * (kap⁻¹ * (kap⁻¹ * u ⬝ᵥ P *ᵥ covM (beta • P) *ᵥ P *ᵥ v)) = …
  rw [Lat.quad_comm hP.1 u (covM _ *ᵥ _), dotProduct_comm (covM _ *ᵥ _)]
  --> ⊢ 1 / 2 * (kap⁻¹ * u ⬝ᵥ P *ᵥ v) - beta * kap * (kap⁻¹ * (kap⁻¹ * P *ᵥ u ⬝ᵥ covM (beta • P) *ᵥ P *ᵥ v)) = …
  field_simp

#pace
theorem dual_submatrix {ι' : Type*} [Fintype ι'] [DecidableEq ι] [DecidableEq ι'] (hP : P.PosDef) {e : ι' → ι}
    (he : e.Injective) {v : ι → ℝ} (hv : ∀ i ∉ Set.range e, v i = 0) :
    v ⬝ᵥ covM (kap • P⁻¹) *ᵥ v ≤ (v ∘ e) ⬝ᵥ covM (kap • (P.submatrix e e)⁻¹) *ᵥ (v ∘ e) := by
  have h1 (w : ι → ℝ) : (w ∘ e) ⬝ᵥ (v ∘ e) = w ⬝ᵥ v :=
    Fintype.sum_of_injective e he _ _ (fun i hi => by simp [hv i hi]) fun _ => rfl
  have h2 : P.submatrix e e *ᵥ (v ∘ e) = (P *ᵥ v) ∘ e := funext fun i => h1 (P (e i))
  rw [dual_quad hP, dual_quad (hP.submatrix he), h2, dotProduct_comm (v ∘ e), h1, dotProduct_comm v]
  --> ⊢ (P *ᵥ v ⬝ᵥ v / 2 - beta * P *ᵥ v ⬝ᵥ covM (beta • P) *ᵥ P *ᵥ v) / kap ≤ (P *ᵥ v ⬝ᵥ v / 2 - beta * (P *ᵥ v) ∘ e ⬝ᵥ covM (beta • P.submatrix e e) *ᵥ (P *ᵥ v) ∘ e) / kap
  gcongr
  --> ⊢ 0 ≤ kap
  exacts [kap_pos.le, beta_pos.le, covM_submatrix_le (hP.smul beta_pos) he _]

variable {θ : ι → ι} {l : ι → ℤ} {u v : ι → ℝ}

#pace
theorem Mirror.dot (h : Mirror P θ l) (u v : ι → ℝ) : (u ∘ θ) ⬝ᵥ (v ∘ θ) = u ⬝ᵥ v :=
  h.inv.bijective.sum_comp fun i => u i * v i

#pace
theorem Mirror.mulVec (h : Mirror P θ l) (v : ι → ℝ) : P *ᵥ (v ∘ θ) = (P *ᵥ v) ∘ θ :=
  funext fun i => Eq.trans (by simp only [Function.comp_def, h.symm]; rfl) (h.dot (P (θ i)) v)

#pace
theorem Mirror.orth (h : Mirror P θ l) (hu : ∀ i, l i < 0 → u i = 0) (hv : ∀ i, l i ≤ 0 → v i = 0) : u ⬝ᵥ (v ∘ θ) = 0 :=
  Finset.sum_eq_zero fun i _ => mul_eq_zero.2 <| (lt_or_ge (l i) 0).imp (hu i) fun hi => hv _ (by rw [h.neg]; /-> ⊢ -l i ≤ 0 -/ omega)

#pace
theorem Mirror.supp (h : Mirror P θ l) (hv : ∀ i, l i ≤ 0 → v i = 0) (i : ι) (hi : l i < 0) : (P *ᵥ v) i = 0 :=
  Finset.sum_eq_zero fun j _ => mul_eq_zero.2 <| (lt_or_ge 0 (l j)).imp (fun hj => h.far i j (by omega)) (hv j)

#pace
theorem Mirror.cov (h : Mirror P θ l) (hP : P.PosDef) (hu : ∀ i, l i < 0 → u i = 0) : 0 ≤ u ⬝ᵥ covM P *ᵥ (u ∘ θ) := by
  let Y := {q : ι → ℤ // ∀ i, l i ≤ 0 → q i = 0}
  let e (p : {q : ι → ℤ // ∀ i, l i ≠ 0 → q i = 0} × Y × Y) (i) := p.1.1 i + p.2.1.1 i + p.2.2.1 (θ i)
  have he : e.Bijective := by
    constructor
    --> ⊢ Function.Injective e
    · rintro ⟨⟨z, hz⟩, ⟨a, ha⟩, b, hb⟩ ⟨⟨z', hz'⟩, ⟨a', ha'⟩, b', hb'⟩ hh
      --> z : ι → ℤ;  hz : ∀ (i : ι), l i ≠ 0 → z i = 0;  a : ι → ℤ;  ha : ∀ (i : ι), l i ≤ 0 → a i = 0
      --> b : ι → ℤ;  hb : ∀ (i : ι), l i ≤ 0 → b i = 0;  z' : ι → ℤ;  hz' : ∀ (i : ι), l i ≠ 0 → z' i = 0
      --> a' : ι → ℤ;  ha' : ∀ (i : ι), l i ≤ 0 → a' i = 0;  b' : ι → ℤ;  hb' : ∀ (i : ι), l i ≤ 0 → b' i = 0
      --> hh : e (⟨z, hz⟩, ⟨a, ha⟩, ⟨b, hb⟩) = e (⟨z', hz'⟩, ⟨a', ha'⟩, ⟨b', hb'⟩)
      --> ⊢ (⟨z, hz⟩, ⟨a, ha⟩, ⟨b, hb⟩) = (⟨z', hz'⟩, ⟨a', ha'⟩, ⟨b', hb'⟩)
      have this (i) : z i = z' i ∧ a i = a' i ∧ b (θ i) = b' (θ i) := by
        have h1 : z i + a i + b (θ i) = z' i + a' i + b' (θ i) := congrFun hh i
        have := hz i; have := hz' i; have := ha i; have := ha' i; have := hb (θ i); have := hb' (θ i); have := h.neg i
        --> this✝⁵ : l i ≠ 0 → z i = 0;  this✝⁴ : l i ≠ 0 → z' i = 0;  this✝³ : l i ≤ 0 → a i = 0
        --> this✝² : l i ≤ 0 → a' i = 0;  this✝¹ : l (θ i) ≤ 0 → b (θ i) = 0;  this✝ : l (θ i) ≤ 0 → b' (θ i) = 0
        --> this : l (θ i) = -l i
        omega
      obtain rfl : z = z' := funext fun i => (this i).1
      --> ⊢ (⟨z, hz⟩, ⟨a, ha⟩, ⟨b, hb⟩) = (⟨z, hz'⟩, ⟨a', ha'⟩, ⟨b', hb'⟩)
      obtain rfl : a = a' := funext fun i => (this i).2.1
      --> ⊢ (⟨z, hz⟩, ⟨a, ha⟩, ⟨b, hb⟩) = (⟨z, hz'⟩, ⟨a, ha'⟩, ⟨b', hb'⟩)
      obtain rfl : b = b' := funext (h.inv.surjective.forall.2 fun i => (this i).2.2)
      --> ⊢ (⟨z, hz⟩, ⟨a, ha⟩, ⟨b, hb⟩) = (⟨z, hz'⟩, ⟨a, ha'⟩, ⟨b, hb'⟩)
      rfl
    --> ⊢ Function.Surjective e
    · refine fun q => ⟨⟨⟨fun i => if l i = 0 then q i else 0, fun i hi => if_neg hi⟩,
        ⟨fun i => if l i ≤ 0 then 0 else q i, fun i hi => if_pos hi⟩,
        fun i => if l i ≤ 0 then 0 else q (θ i), fun i hi => if_pos hi⟩, funext fun i => ?_⟩
      --> q : ι → ℤ;  i : ι
      --> ⊢ e (⟨fun i => if l i = 0 then q i else 0, ⋯⟩, ⟨fun i => if l i ≤ 0 then 0 else q i, ⋯⟩, ⟨fun i => if l i ≤ 0 then 0 else q (θ i), ⋯⟩) i = q i
      simp only [e, h.inv i, h.neg]
      --> ⊢ (((if l i = 0 then q i else 0) + if l i ≤ 0 then 0 else q i) + if -l i ≤ 0 then 0 else q i) = q i
      omega
  have hs := ((((Lat.tame_dot u).mul (Lat.tame_dot (u ∘ θ))).summable hP).comp_injective he.1)
  --> hs : Summable ((fun q => wt P q * (u ⬝ᵥ toR q * u ∘ θ ⬝ᵥ toR q)) ∘ e)
  rw [Function.comp_def] at hs
  --> hs : Summable fun x => wt P (e x) * (u ⬝ᵥ toR (e x) * u ∘ θ ⬝ᵥ toR (e x))
  rw [covM_quad hP, ← (Equiv.ofBijective e he).tsum_eq]
  --> ⊢ 0 ≤ (∑' (c : { q // ∀ (i : ι), l i ≠ 0 → q i = 0 } × Y × Y), wt P ((Equiv.ofBijective e he) c) * (u ⬝ᵥ toR ((Equiv.ofBijective e he) c) * u ∘ θ ⬝ᵥ toR ((Equiv.ofBijective e he) c))) / theta P
  simp only [Equiv.ofBijective_apply]
  --> ⊢ 0 ≤ (∑' (c : …), wt P (e c) * (u ⬝ᵥ toR (e c) * u ∘ θ ⬝ᵥ toR (e c))) / theta P
  rw [hs.tsum_prod]
  --> ⊢ 0 ≤ (∑' (b : …) (c : Y × Y), wt P (e (b, c)) * (u ⬝ᵥ toR (e (b, c)) * u ∘ θ ⬝ᵥ toR (e (b, c)))) / theta P
  refine div_nonneg (tsum_nonneg fun z => ?_) (Lat.theta_pos hP).le
  --> z : { q // ∀ (i : ι), l i ≠ 0 → q i = 0 }
  --> ⊢ 0 ≤ ∑' (c : Y × Y), wt P (e (z, c)) * (u ⬝ᵥ toR (e (z, c)) * u ∘ θ ⬝ᵥ toR (e (z, c)))
  let f (a : Y) := Real.exp (-(toR a.1 ⬝ᵥ P *ᵥ toR a.1 + 2 * (toR z.1 ⬝ᵥ P *ᵥ toR a.1))) * (u ⬝ᵥ (toR z.1 + toR a.1))
  refine (mul_nonneg (mul_self_nonneg (∑' a, f a)) (Lat.wt_pos P z.1).le).trans_eq ?_
  --> ⊢ ((∑' (a : Y), f a) * ∑' (a : Y), f a) * wt P ↑z = …
  rw [(hs.prod_factor z).tsum_prod, ← tsum_mul_right, ← tsum_mul_right]
  --> ⊢ ∑' (x : Y), (f x * ∑' (a : Y), f a) * wt P ↑z = ∑' (b : Y) (c : Y), wt P (e (z, b, c)) * (u ⬝ᵥ toR (e (z, b, c)) * u ∘ θ ⬝ᵥ toR (e (z, b, c)))
  refine tsum_congr fun a => ?_
  --> a : Y
  --> ⊢ (f a * ∑' (a : Y), f a) * wt P ↑z = ∑' (c : Y), wt P (e (z, a, c)) * (u ⬝ᵥ toR (e (z, a, c)) * u ∘ θ ⬝ᵥ toR (e (z, a, c)))
  rw [← tsum_mul_left, ← tsum_mul_right]
  --> ⊢ ∑' (x : Y), f a * f x * wt P ↑z = …
  refine tsum_congr fun b => ?_
  --> b : Y
  --> ⊢ f a * f b * wt P ↑z = wt P (e (z, a, b)) * (u ⬝ᵥ toR (e (z, a, b)) * u ∘ θ ⬝ᵥ toR (e (z, a, b)))
  have hY (a : Y) (i) (hi : l i ≤ 0) : toR a.1 i = 0 := by simp [toR, a.2 i hi]
  have hz : toR z.1 ∘ θ = toR z.1 := funext fun i => by
    --> i : ι  ⊢ (toR ↑z ∘ θ) i = toR (↑z) i
    by_cases hi : l i = 0
    --> hi : l i = 0
    · simp [h.fix i hi]
    --> hi : ¬l i = 0
    · simp [toR, z.2 i hi, z.2 (θ i) (by simpa [h.neg])]
  have h1 : toR (e (z, a, b)) = toR z.1 + toR a.1 + toR b.1 ∘ θ := by ext; /-> x✝ : ι  ⊢ toR (e (z, a, b)) x✝ = (toR ↑z + toR ↑a + toR ↑b ∘ θ) x✝ -/ simp [toR, e]
  have h2 := (dotProduct_comm _ _).trans (h.orth (h.supp (hY a)) (hY b))
  --> h2 : toR ↑b ∘ θ ⬝ᵥ P *ᵥ toR ↑a = 0
  have h3 := h.dot (toR z.1) (P *ᵥ toR b.1)
  --> h3 : toR ↑z ∘ θ ⬝ᵥ (P *ᵥ toR ↑b) ∘ θ = toR ↑z ⬝ᵥ P *ᵥ toR ↑b
  have h4 := h.dot u (toR z.1)
  --> h4 : u ∘ θ ⬝ᵥ toR ↑z ∘ θ = u ⬝ᵥ toR ↑z
  have h5 := h.dot u (toR a.1 ∘ θ)
  --> h5 : u ∘ θ ⬝ᵥ (toR ↑a ∘ θ) ∘ θ = u ⬝ᵥ toR ↑a ∘ θ
  rw [hz] at h3 h4
  --> h3 : toR ↑z ⬝ᵥ (P *ᵥ toR ↑b) ∘ θ = toR ↑z ⬝ᵥ P *ᵥ toR ↑b;  h4 : u ∘ θ ⬝ᵥ toR ↑z = u ⬝ᵥ toR ↑z
  rw [Function.comp_assoc, h.inv.comp_self, Function.comp_id] at h5
  --> h5 : u ∘ θ ⬝ᵥ toR ↑a = u ⬝ᵥ toR ↑a ∘ θ
  simp only [f, wt, h1, mulVec_add, dotProduct_add, add_dotProduct]
  rw [Lat.quad_comm hP.1 (toR a.1) (_ ∘ θ), Lat.quad_comm hP.1 (_ ∘ θ) (toR z.1), Lat.quad_comm hP.1 (toR a.1) (toR z.1)]
  simp only [h.mulVec, h.dot, h2, h3, h4, h5, h.orth hu (hY _), add_zero, two_mul, neg_add, Real.exp_add]
  ring

#pace
theorem Mirror.dual [DecidableEq ι] (h : Mirror P θ l) (hP : P.PosDef) (hv : ∀ i, l i ≤ 0 → v i = 0) :
    v ⬝ᵥ covM (kap • P⁻¹) *ᵥ (v ∘ θ) ≤ 0 := by
  have h' : Mirror (beta • P) θ l := ⟨h.inv, h.neg, h.fix, by simp [h.symm], fun i j hij => by simp [h.far i j hij]⟩
  rw [dual_quad hP, Lat.quad_comm hP.1, dotProduct_comm, h.orth (h.supp hv) hv, h.mulVec]
  --> ⊢ (0 / 2 - beta * P *ᵥ v ⬝ᵥ covM (beta • P) *ᵥ (P *ᵥ v) ∘ θ) / kap ≤ 0
  exact div_nonpos_of_nonpos_of_nonneg (by simpa using mul_nonneg beta_pos.le (h'.cov (hP.smul beta_pos) (h.supp hv))) kap_pos.le

end

def bil (Λ : Finset Site) (M : ℝ) : LinearMap.BilinForm ℝ (Site → ℝ) :=
  (toBilin' (covM (kap • (lap Λ M)⁻¹))).comp (.funLeft ℝ ℝ Subtype.val) (.funLeft ℝ ℝ Subtype.val)

variable {M : ℝ} {Λ Λ' : Finset Site} {v w : Site → ℝ} {α : Type*}

#pace
theorem bil_eq : bil Λ M v w = (fun x : Λ => v x) ⬝ᵥ covM (kap • (lap Λ M)⁻¹) *ᵥ fun x : Λ => w x :=
  toBilin'_apply' _ _ _

#pace
theorem cov_psd (Λ : Finset Site) (hM : 0 ≤ M) : (covM (kap • (lap Λ M)⁻¹)).PosSemidef :=
  covM_posSemidef ((lap_posDef Λ hM).inv.smul kap_pos)

#pace
theorem bil_nonneg (hM : 0 ≤ M) : 0 ≤ bil Λ M v v := bil_eq ▸ Lat.psd_quad (cov_psd Λ hM) _

#pace
theorem bil_comm (v w : Site → ℝ) : bil Λ M v w = bil Λ M w v := by
  rw [bil_eq, bil_eq, Lat.quad_comm (Lat.herm_of_apply (Lat.covM_symm _))]

#pace
theorem bil_anti (hM : 0 ≤ M) (σ : Site ≃ Site) (hσ : ∀ x y, lapK M (σ x - σ y) = lapK M (x - y))
    (h : ∀ x ∈ Λ, σ x ∈ Λ') (hv : ∀ x ∉ Λ, (v ∘ σ) x = 0) : bil Λ' M v v ≤ bil Λ M (v ∘ σ) (v ∘ σ) := by
  let e (x : Λ) : Λ' := ⟨σ x, h x x.2⟩
  rw [bil_eq, bil_eq, ← show (lap Λ' M).submatrix e e = lap Λ M from ext fun x y => hσ x y]
  --> ⊢ ((fun x => v ↑x) ⬝ᵥ covM (kap • (lap Λ' M)⁻¹) *ᵥ fun x => v ↑x) ≤ (fun x => (v ∘ ⇑σ) ↑x) ⬝ᵥ covM (kap • ((lap Λ' M).submatrix e e)⁻¹) *ᵥ fun x => (v ∘ ⇑σ) ↑x
  exact dual_submatrix (lap_posDef Λ' hM) (e := e) (fun x y h => by simpa [e] using h) fun x hx => by
    --> x : ↥Λ';  hx : x ∉ Set.range e  ⊢ v ↑x = 0
    simpa using hv (σ.symm x) fun h => hx ⟨⟨_, h⟩, by simp [e]⟩

#pace
theorem exists_lim_bil (hM : 0 ≤ M) (hv : ∀ x ∉ Λ, v x = 0) : ∃ r, Tendsto (fun Λ' => bil Λ' M v v) atTop (𝓝 r) := by
  refine ⟨_, (tendsto_atTop_ciInf (f := fun Λ' => bil (Λ ∪ Λ') M v v) (fun A B h => ?_) ⟨0, ?_⟩).congr' ?_⟩
  --> A B : Finset Site;  h : A ⊆ B
  --> ⊢ (fun Λ' => ((bil (Λ ∪ Λ') M) v) v) B ≤ (fun Λ' => ((bil (Λ ∪ Λ') M) v) v) A
  · exact bil_anti hM (.refl _) (fun _ _ => rfl) (Finset.union_subset_union_right h)
      fun x hx => hv x fun h => hx (Finset.mem_union_left _ h)
  --> ⊢ 0 ∈ lowerBounds (Set.range fun Λ' => ((bil (Λ ∪ Λ') M) v) v)
  · exact Set.forall_mem_range.2 fun _ => bil_nonneg hM
  --> ⊢ (fun Λ' => ((bil (Λ ∪ Λ') M) v) v) =ᶠ[atTop] fun Λ' => ((bil Λ' M) v) v
  · filter_upwards [eventually_ge_atTop Λ] with A h
    --> A : Finset Site;  h : Λ ⊆ A  ⊢ ((bil (Λ ∪ A) M) v) v = ((bil A M) v) v
    rw [Finset.union_eq_right.2 h]

def cov2 (M : ℝ) (x y : Site) : ℝ := limUnder atTop fun Λ => bil Λ M (dl x + dl y) (dl x + dl y)

#pace
theorem tendsto_cov2 (hM : 0 ≤ M) (x y : Site) :
    Tendsto (fun Λ => bil Λ M (dl x + dl y) (dl x + dl y)) atTop (𝓝 (cov2 M x y)) :=
  tendsto_nhds_limUnder (exists_lim_bil (Λ := {x, y}) hM (by simp +contextual only [Finset.mem_insert, Finset.mem_singleton, not_or, dl, Pi.add_apply]; /-> ⊢ ∀ (x_1 : Site), ¬x_1 = x ∧ ¬x_1 = y → ((if False then 1 else 0) + if False then 1 else 0) = 0 -/ simp))

#pace
theorem cov2_le (hM : 0 ≤ M) (σ : Site ≃ Site) (hσ : ∀ x y, lapK M (σ x - σ y) = lapK M (x - y)) (x y : Site) :
    cov2 M (σ x) (σ y) ≤ cov2 M x y := by
  have e : (dl (σ x) + dl (σ y)) ∘ σ = dl x + dl y := by ext1; /-> ⊢ ((dl (σ x) + dl (σ y)) ∘ ⇑σ) x✝ = (dl x + dl y) x✝ -/ simp [dl]
  refine ge_of_tendsto (tendsto_cov2 hM x y) ((eventually_ge_atTop {x, y}).mono fun Λ h => ?_)
  --> Λ : Finset Site;  h : {x, y} ⊆ Λ  ⊢ cov2 M (σ x) (σ y) ≤ ((bil Λ M) (dl x + dl y)) (dl x + dl y)
  refine le_of_tendsto (tendsto_cov2 hM _ _) ((eventually_ge_atTop (Λ.image σ)).mono fun Λ' h' => ?_)
  --> Λ' : Finset Site;  h' : Finset.image (⇑σ) Λ ⊆ Λ'
  --> ⊢ ((bil Λ' M) (dl (σ x) + dl (σ y))) (dl (σ x) + dl (σ y)) ≤ ((bil Λ M) (dl x + dl y)) (dl x + dl y)
  rw [← e]
  --> ⊢ … ≤ ((bil Λ M) ((dl (σ x) + dl (σ y)) ∘ ⇑σ)) ((dl (σ x) + dl (σ y)) ∘ ⇑σ)
  refine bil_anti hM σ hσ (Finset.image_subset_iff.1 h') fun z hz => ?_
  --> z : Site;  hz : z ∉ Λ  ⊢ ((dl (σ x) + dl (σ y)) ∘ ⇑σ) z = 0
  have : z ≠ x ∧ z ≠ y := by simpa using mt (@h z) hz
  simp [dl, this]

#pace
theorem cov2_eq (hM : 0 ≤ M) (σ : Site ≃ Site) (hσ : ∀ x y, lapK M (σ x - σ y) = lapK M (x - y)) (x y : Site) :
    cov2 M (σ x) (σ y) = cov2 M x y :=
  (cov2_le hM σ hσ x y).antisymm (by simpa using cov2_le hM σ.symm (fun x y => by rw [← hσ]; simp) (σ x) (σ y))

/-- The covariance of the charges at `0` and `x`, in infinite volume. -/
def covS (M : ℝ) (x : Site) : ℝ := cov2 M x 0 / 2 - cov2 M 0 0 / 8 - cov2 M 0 0 / 8

#pace
theorem tendsto_covS (hM : 0 ≤ M) (x y : Site) : Tendsto (fun Λ => bil Λ M (dl x) (dl y)) atTop (𝓝 (covS M (x - y))) := by
  have h (x y) := cov2_eq hM (.subRight y) (by simp) x y ▸ tendsto_cov2 hM x y
  --> h : ∀ (x y : Site), Tendsto (fun Λ => ((bil Λ M) (dl x + dl y)) (dl x + dl y)) atTop (𝓝 (cov2 M ((Equiv.subRight y) x) ((Equiv.subRight y) y)))
  have := (((h x y).div_const 2).sub ((h x x).div_const 8)).sub ((h y y).div_const 8)
  --> this : Tendsto (fun x_1 => ((bil x_1 M) (dl x + dl y)) (dl x + dl y) / 2 - ((bil x_1 M) (dl x + dl x)) (dl x + dl x) / 8 - ((bil x_1 M) (dl y + dl y)) (dl y + dl y) / 8) atTop (𝓝 (cov2 M ((Equiv.subRight y) x) ((Equiv.subRight y) y) / 2 - cov2 M ((Equiv.subRight x) x) ((Equiv.subRight x) x) / 8 - cov2 M ((Equiv.subRight y) y) ((Equiv.subRight y) y) / 8))
  simp only [Equiv.subRight_apply, sub_self, map_add, LinearMap.add_apply] at this
  exact this.congr fun Λ => by rw [bil_comm (dl y) (dl x)]; /-> Λ : Finset Site  ⊢ (((bil Λ M) (dl x)) (dl x) + ((bil Λ M) (dl x)) (dl y) + (((bil Λ M) (dl x)) (dl y) + ((bil Λ M) (dl y)) (dl y))) / 2 - (((bil Λ M) (dl x)) (dl x) + ((bil Λ M) (dl x)) (dl x) + (((bil Λ M) (dl x)) (dl x) + ((bil Λ M) (dl x)) (dl x))) / 8 - (((bil Λ M) (dl y)) (dl y) + ((bil Λ M) (dl y)) (dl y) + (((bil Λ M) (dl y)) (dl y) + ((bil Λ M) (dl y)) (dl y))) / 8 = ((bil Λ M) (dl x)) (dl y) -/ ring

#pace
theorem tendsto_bil (hM : 0 ≤ M) (T : Finset α) (a : α → ℝ) (p p' : α → Site) :
    Tendsto (fun Λ => bil Λ M (∑ i ∈ T, a i • dl (p i)) (∑ i ∈ T, a i • dl (p' i))) atTop
      (𝓝 (∑ i ∈ T, ∑ j ∈ T, a i * a j * covS M (p i - p' j))) := by
  simp only [LinearMap.BilinForm.sum_left, LinearMap.BilinForm.smul_left]
  --> ⊢ Tendsto (fun Λ => ∑ x ∈ T, a x * ((bil Λ M) (dl (p x))) (∑ i ∈ T, a i • dl (p' i))) atTop …
  simp only [map_sum, map_smul, smul_eq_mul, Finset.mul_sum, ← mul_assoc]
  --> ⊢ Tendsto (fun Λ => ∑ x ∈ T, ∑ x_1 ∈ T, a x * a x_1 * ((bil Λ M) (dl (p x))) (dl (p' x_1))) atTop …
  exact tendsto_finsetSum _ fun i _ => tendsto_finsetSum _ fun j _ => (tendsto_covS hM _ _).const_mul _

#pace
theorem covS_le (hM : 0 ≤ M) (a : Λ → ℝ) :
    ∑ i, ∑ j, a i * a j * covS M (i.1 - j.1) ≤ a ⬝ᵥ covM (kap • (lap Λ M)⁻¹) *ᵥ a := by
  refine le_of_tendsto (tendsto_bil hM _ _ _ _) ((eventually_ge_atTop Λ).mono fun Λ' h => ?_)
  --> Λ' : Finset Site;  h : Λ ⊆ Λ'
  --> ⊢ ((bil Λ' M) (∑ i, a i • dl ↑i)) (∑ i, a i • dl ↑i) ≤ a ⬝ᵥ covM (kap • (lap Λ M)⁻¹) *ᵥ a
  refine (bil_anti (Λ := Λ) hM (.refl _) (fun _ _ => rfl) h fun x hx => ?_).trans_eq ?_
  --> x : Site;  hx : x ∉ Λ  ⊢ ((∑ i, a i • dl ↑i) ∘ ⇑(Equiv.refl Site)) x = 0
  · have (i : Λ) : x ≠ i := fun h => hx (h ▸ i.2)
    simp [dl, this]
  --> ⊢ ((bil Λ M) ((∑ i, a i • dl ↑i) ∘ ⇑(Equiv.refl Site))) ((∑ i, a i • dl ↑i) ∘ ⇑(Equiv.refl Site)) = a ⬝ᵥ covM (kap • (lap Λ M)⁻¹) *ᵥ a
  · rw [bil_eq]
    --> ⊢ ((fun x => … ↑x) ⬝ᵥ covM (kap • (lap Λ M)⁻¹) *ᵥ fun x => … ↑x) = a ⬝ᵥ covM (kap • (lap Λ M)⁻¹) *ᵥ a
    simp [dl]

#pace
theorem exists_spec (hM : 0 ≤ M) : ∃ ν, Spec (covS M) ν := by
  refine herglotz (fun x => ?_) fun T a => ge_of_tendsto' (tendsto_bil hM T a id id) fun _ => bil_nonneg hM
  --> x : Site  ⊢ covS M (-x) = covS M x
  simpa using tendsto_nhds_unique (tendsto_covS hM 0 x) ((tendsto_covS hM x 0).congr fun _ => bil_comm _ _)

#pace
theorem covS_rp (hM : 0 ≤ M) (c : Site ≃+ Site) (b : ℤ) (h1 : ∀ s n, lapK M (c (-s, n + b * s)) = lapK M (c (s, n)))
    (h2 : ∀ x : Site, x.1 ≤ -2 → lapK M (c x) = 0) : RP (fun x => covS M (c x)) b := by
  obtain ⟨θ, hθ⟩ : ∃ θ : Site → Site, ∀ x, θ (c x) = c (-x.1, x.2 + b * x.1) :=
    ⟨(fun x : Site => c (-x.1, x.2 + b * x.1)) ∘ c.symm, by simp⟩
  have hi : θ.Involutive := c.surjective.forall.2 fun x => by simp [hθ]
  intro T a
  --> T : Finset (ℕ × ℤ);  a : ℕ × ℤ → ℝ
  --> ⊢ ∑ i ∈ T, ∑ j ∈ T, a i * a j * (fun x => covS M (c x)) (↑i.1 + ↑j.1 + 2, i.2 - j.2 - b * (↑j.1 + 1)) ≤ 0
  refine le_trans (le_of_eq ?_) (le_of_tendsto_of_frequently
    (tendsto_bil hM T a (fun i => c (i.1 + 1, i.2)) fun i => θ (c (i.1 + 1, i.2))) (frequently_atTop.2 fun A => ?_))
  --> ⊢ … = ∑ i ∈ T, ∑ j ∈ T, a i * a j * covS M (c (↑i.1 + 1, i.2) - θ (c (↑j.1 + 1, j.2)))
  · simp only [hθ, ← map_sub, Prod.mk_sub_mk]
    --> ⊢ ∑ x ∈ T, ∑ x_1 ∈ T, a x * a x_1 * covS M (c (↑x.1 + ↑x_1.1 + 2, x.2 - x_1.2 - b * (↑x_1.1 + 1))) = ∑ x ∈ T, ∑ x_1 ∈ T, a x * a x_1 * covS M (c (↑x.1 + 1 - -(↑x_1.1 + 1), x.2 - (x_1.2 + b * (↑x_1.1 + 1))))
    congr! 6 <;> ring
  --> A : Finset Site
  --> ⊢ ∃ b, A ⊆ b ∧ ((bil b M) (∑ i ∈ T, a i • dl (c (↑i.1 + 1, i.2)))) (∑ i ∈ T, a i • dl (θ (c (↑i.1 + 1, i.2)))) ≤ 0
  obtain ⟨Λ, hA, hΛ⟩ : ∃ Λ, A ⊆ Λ ∧ ∀ x ∈ Λ, θ x ∈ Λ := by
    refine ⟨A ∪ A.image θ, Finset.subset_union_left, ?_⟩
    --> ⊢ ∀ x ∈ A ∪ Finset.image θ A, θ x ∈ A ∪ Finset.image θ A
    simp +contextual only [Finset.forall_mem_union, Finset.forall_mem_image, hi _]
    --> ⊢ (∀ a ∈ A, θ a ∈ A ∪ Finset.image θ A) ∧ ∀ ⦃x : Site⦄, x ∈ A → x ∈ A ∪ Finset.image θ A
    exact ⟨fun x hx => Finset.mem_union_right _ (Finset.mem_image_of_mem _ hx), fun x => Finset.mem_union_left _⟩
  have hm : Mirror (lap Λ M) (fun x : Λ => ⟨θ x, hΛ x x.2⟩) fun x : Λ => (c.symm x).1 := by
    refine ⟨fun x => Subtype.ext (hi x), ?_, ?_, ?_, ?_⟩
    --> ⊢ ∀ (i : ↥Λ), (c.symm ↑⟨θ ↑i, ⋯⟩).1 = -(c.symm ↑i).1
    all_goals rintro ⟨x, hx⟩; obtain ⟨x, rfl⟩ := c.surjective x
    --> x : Site;  hx : c x ∈ Λ  ⊢ (c.symm ↑⟨θ ↑⟨c x, hx⟩, ⋯⟩).1 = -(c.symm ↑⟨c x, hx⟩).1
    · simp [hθ]
    --> x : Site;  hx : c x ∈ Λ  ⊢ (c.symm ↑⟨c x, hx⟩).1 = 0 → ⟨θ ↑⟨c x, hx⟩, ⋯⟩ = ⟨c x, hx⟩
    · simp +contextual [hθ, Prod.ext_iff (y := x)]
    --> x : Site;  hx : c x ∈ Λ  ⊢ ∀ (j : ↥Λ), lap Λ M ⟨θ ↑⟨c x, hx⟩, ⋯⟩ ⟨θ ↑j, ⋯⟩ = lap Λ M ⟨c x, hx⟩ j
    all_goals rintro ⟨y, hy⟩; obtain ⟨y, rfl⟩ := c.surjective y; simp only [lap, of_apply, hθ, ← map_sub, c.symm_apply_apply]
    --> y : Site;  hy : c y ∈ Λ
    --> ⊢ lapK M (c ((-x.1, x.2 + b * x.1) - (-y.1, y.2 + b * y.1))) = lapK M (c (x - y))
    · refine Eq.trans ?_ (h1 (x.1 - y.1) (x.2 - y.2))
      --> ⊢ … = lapK M (c (-(x.1 - y.1), x.2 - y.2 + b * (x.1 - y.1)))
      rw [Prod.mk_sub_mk]
      --> ⊢ lapK M (c (-x.1 - -y.1, x.2 + b * x.1 - (y.2 + b * y.1))) = …
      congr 3 <;> ring
    --> y : Site;  hy : c y ∈ Λ  ⊢ x.1 + 2 ≤ y.1 → lapK M (c (x - y)) = 0
    · exact fun h => h2 _ (by rw [Prod.fst_sub]; /-> h : x.1 + 2 ≤ y.1  ⊢ x.1 - y.1 ≤ -2 -/ omega)
  refine ⟨Λ, hA, le_trans (le_of_eq ?_) (hm.dual (lap_posDef Λ hM)
    (v := fun x : Λ => (∑ i ∈ T, a i • dl (c (i.1 + 1, i.2))) x) fun x hx => ?_)⟩
  --> ⊢ ((bil Λ M) …) … = (fun x => (∑ i ∈ T, a i • dl (c (↑i.1 + 1, i.2))) ↑x) ⬝ᵥ covM (kap • (lap Λ M)⁻¹) *ᵥ (fun x => (∑ i ∈ T, a i • dl (c (↑i.1 + 1, i.2))) ↑x) ∘ fun x => ⟨θ ↑x, ⋯⟩
  · simp only [bil_eq, Function.comp_def, Finset.sum_apply, Pi.smul_apply, dl, hi.eq_iff]
  --> x : ↥Λ;  hx : (c.symm ↑x).1 ≤ 0  ⊢ (∑ i ∈ T, a i • dl (c (↑i.1 + 1, i.2))) ↑x = 0
  · rw [Finset.sum_apply]
    --> ⊢ ∑ c_1 ∈ T, (a c_1 • dl (c (↑c_1.1 + 1, c_1.2))) ↑x = 0
    refine Finset.sum_eq_zero fun i _ => mul_eq_zero_of_right _ (if_neg fun h => ?_)
    --> i : ℕ × ℤ;  x✝ : i ∈ T;  h : ↑x = c (↑i.1 + 1, i.2)  ⊢ False
    rw [h, c.symm_apply_apply] at hx
    --> hx : (↑i.1 + 1, i.2).1 ≤ 0
    simp only at hx
    --> hx : ↑i.1 + 1 ≤ 0
    omega

end

end DG.IR

end

section -- IR.Eig


/-! The eigenbasis of the Laplacian. -/

namespace DG.IR

set_option maxHeartbeats 200000

open Filter Topology Problem Real MeasureTheory Matrix

noncomputable section

#pace
theorem exists_eig (Λ : Finset Site) : ∃ e u, Eig Λ e u := by
  have h := (lap_posDef Λ le_rfl).1
  --> h : (lap Λ 0).IsHermitian
  refine ⟨fun i => h.eigenvectorBasis i, h.eigenvalues, fun i => ?_, fun M i => ?_, h.eigenvectorUnitary.2.2⟩
  --> i : ↥Λ  ⊢ (h.eigenvectorBasis i).ofLp ⬝ᵥ (h.eigenvectorBasis i).ofLp = 1
  · exact (congrFun₂ h.eigenvectorUnitary.2.1 i i).trans (one_apply_eq i)
  --> M : ℝ;  i : ↥Λ
  --> ⊢ lap Λ M *ᵥ (h.eigenvectorBasis i).ofLp = (h.eigenvalues i + M) • (h.eigenvectorBasis i).ofLp
  · rw [Lat.lap_eq Λ M, add_mulVec, h.mulVec_eigenvectorBasis, smul_mulVec, one_mulVec, add_smul]

variable {Λ : Finset Site} {e : Λ → Λ → ℝ} {u f : Λ → ℝ} {M M' t : ℝ} {A : Matrix Λ Λ ℝ} {ν : Measure (ℝ × ℝ)}

#pace
theorem Eig.quad (h : Eig Λ e u) (i : Λ) : e i ⬝ᵥ lap Λ 0 *ᵥ e i = u i := by simp [h.eig, h.norm]

#pace
theorem Eig.pos (h : Eig Λ e u) (i : Λ) : 0 < u i :=
  h.quad i ▸ Lat.pd_quad (lap_posDef Λ le_rfl) fun h0 => by simpa [h0] using h.norm i

#pace
theorem Eig.expand (h : Eig Λ e u) (hA : ∀ i, A *ᵥ e i = f i • e i) : A = (of e)ᵀ * diagonal f * of e := by
  rw [← mul_one A, ← h.sum, ← mul_assoc]
  --> ⊢ A * (of e)ᵀ * of e = (of e)ᵀ * diagonal f * of e
  congr 1
  --> ⊢ A * (of e)ᵀ = (of e)ᵀ * diagonal f
  ext x i
  --> x i : ↥Λ  ⊢ (A * (of e)ᵀ) x i = ((of e)ᵀ * diagonal f) x i
  rw [mul_diagonal, mul_comm _ (f i)]
  --> ⊢ (A * (of e)ᵀ) x i = f i * (of e)ᵀ x i
  exact congrFun (hA i) x

#pace
theorem Eig.det (h : Eig Λ e u) (M : ℝ) : (lap Λ M).det = ∏ i, (u i + M) := by
  rw [h.expand (h.eig M), det_mul_right_comm, h.sum, one_mul, det_diagonal]

#pace
theorem Eig.trace (h : Eig Λ e u) (hA : ∀ i, A *ᵥ e i = f i • e i) (C : Matrix Λ Λ ℝ) :
    (A * C).trace = ∑ i, f i * (e i ⬝ᵥ C *ᵥ e i) := by
  rw [h.expand hA, mul_assoc, mul_assoc, trace_mul_comm, mul_assoc, mul_assoc]
  --> ⊢ (diagonal f * (of e * (C * (of e)ᵀ))).trace = ∑ i, f i * e i ⬝ᵥ C *ᵥ e i
  exact Finset.sum_congr rfl fun i _ => diagonal_mul ..

#pace
theorem Eig.inv (h : Eig Λ e u) (hM : 0 ≤ M) (i : Λ) : (lap Λ M)⁻¹ *ᵥ e i = (u i + M)⁻¹ • e i := by
  rw [eq_inv_smul_iff₀ (by linarith [h.pos i]), ← mulVec_smul, ← h.eig, mulVec_mulVec,
    nonsing_inv_mul _ (lap_posDef Λ hM).det_pos.ne'.isUnit, one_mulVec]

#pace
theorem Eig.amp (h : Eig Λ e u) (hA : ∀ i, A *ᵥ e i = f i • e i) (k : ℝ × ℝ) :
    ∑ i, f i * amp .univ Subtype.val (e i) k = ∑ x, ∑ y, A x y * cos (ph k (y.1 - x.1)) := by
  simp only [amp_eq]
  --> ⊢ ∑ x, f x * ∑ i, ∑ j, e x i * e x j * cos (ph k (↑i - ↑j)) = ∑ x, ∑ y, A x y * cos (ph k (↑y - ↑x))
  exact ((h.trace hA (of fun x y => cos (ph k (x.1 - y.1)))).trans (by simp only [Lat.quad_eq, of_apply])).symm

#pace
theorem Eig.sum_amp (h : Eig Λ e u) (k : ℝ × ℝ) : ∑ i, IR.amp .univ Subtype.val (e i) k = Λ.card := by
  simpa [Matrix.one_apply, ph] using h.amp (A := 1) (f := 1) (by simp) k

#pace
theorem box_wave (n : ℕ) (k : ℝ × ℝ) :
    ∑ x ∈ box n, ∑ y ∈ box n, lapK 0 (x - y) * cos (ph k (y - x)) = (2 * n + 1) * (2 * n * uu k + 4) := by
  have h := hasSum_ov (box n) fun d => lapK 0 (0 - d) * cos (ph k d)
  --> h : HasSum (fun d => ov (box n) d * (lapK 0 (0 - d) * cos (ph k d))) (∑ x ∈ box n, ∑ y ∈ box n, lapK 0 (0 - (x - y)) * cos (ph k (x - y)))
  have g (z) := hasSum_ite_eq z (ov (box n) z * cos (ph k z))
  --> g : ∀ (z : Site), HasSum (fun b' => if b' = z then ov (box n) z * cos (ph k z) else 0) (ov (box n) z * cos (ph k z))
  have := h.unique <| ((((((g 0).mul_left 4).sub (g (0 + (1, 0)))).sub (g (0 - (1, 0)))).sub (g (0 + (0, 1)))).sub
    (g (0 - (0, 1)))).congr_fun fun d => by
      --> d : Site  ⊢ (long)
      have e (z) : (if d = z then ov (box n) z * cos (ph k z) else 0) = ov (box n) d * cos (ph k d) * if d = z then 1 else 0 := by
        simp +contextual
      simp only [Lat.lapK_eq, e]
      ring
  --> this : ∑ x ∈ box n, ∑ y ∈ box n, lapK 0 (0 - (x - y)) * cos (ph k (x - y)) = 4 * (ov (box n) 0 * cos (ph k 0)) - ov (box n) (0 + (1, 0)) * cos (ph k (0 + (1, 0))) - ov (box n) (0 - (1, 0)) * cos (ph k (0 - (1, 0))) - ov (box n) (0 + (0, 1)) * cos (ph k (0 + (0, 1))) - ov (box n) (0 - (0, 1)) * cos (ph k (0 - (0, 1)))
  simp only [zero_sub, neg_sub] at this
  --> this : ∑ x ∈ box n, ∑ x_1 ∈ box n, lapK 0 (x_1 - x) * cos (ph k (x - x_1)) = … - ov (box n) (-(1, 0)) * cos (ph k (-(1, 0))) - … - ov (box n) (-(0, 1)) * cos (ph k (-(0, 1)))
  rw [Finset.sum_comm, this]
  --> ⊢ 4 * (ov (box n) 0 * cos (ph k 0)) - ov (box n) (0 + (1, 0)) * cos (ph k (0 + (1, 0))) - ov (box n) (-(1, 0)) * cos (ph k (-(1, 0))) - ov (box n) (0 + (0, 1)) * cos (ph k (0 + (0, 1))) - ov (box n) (-(0, 1)) * cos (ph k (-(0, 1))) = (2 * ↑n + 1) * (2 * ↑n * uu k + 4)
  simp [ov_box, ov_Icc, ph, uu]
  --> ⊢ 4 * ((2 * ↑n + 1) * (2 * ↑n + 1)) - 2 * ↑n * (2 * ↑n + 1) * cos k.1 - 2 * ↑n * (2 * ↑n + 1) * cos k.1 - (2 * ↑n + 1) * (2 * ↑n) * cos k.2 - (2 * ↑n + 1) * (2 * ↑n) * cos k.2 = (2 * ↑n + 1) * (2 * ↑n * (4 - 2 * cos k.1 - 2 * cos k.2) + 4)
  ring

#pace
theorem log_tangent {a x : ℝ} (hM : M ≤ M') (ha : 0 < a + M) (hx : 0 < x + M) :
    log (a + M') - log (a + M) + (M' - M) / ((a + M') * (a + M)) * (a - x) ≤ log (x + M') - log (x + M) := by
  have ha' : 0 < a + M' := by linarith
  have hx' : 0 < x + M' := by linarith
  have h0 := sub_nonneg.2 hM
  --> h0 : 0 ≤ M' - M
  have h1 := log_le_sub_one_of_pos (x := (x + M) * (a + M') / ((x + M') * (a + M))) (by positivity)
  --> h1 : log ((x + M) * (a + M') / ((x + M') * (a + M))) ≤ (x + M) * (a + M') / ((x + M') * (a + M)) - 1
  rw [log_div (by positivity) (by positivity), log_mul hx.ne' ha'.ne', log_mul hx'.ne' ha.ne'] at h1
  --> h1 : log (x + M) + log (a + M') - (log (x + M') + log (a + M)) ≤ (x + M) * (a + M') / ((x + M') * (a + M)) - 1
  linear_combination (norm := (refine le_of_eq ?_; field)) h1 +
    (by positivity : 0 ≤ (M' - M) * (a - x) ^ 2 / ((a + M') * (a + M) * (x + M')))

#pace
theorem Eig.gauss (h : Eig Λ e u) (h0 : 0 < M) (hM : M ≤ M') :
    ∑ i, (log (u i + M') - log (u i + M)) ≤ 2 * Λ.card * (gauss M - gauss M') := by
  have hc {M : ℝ} (h : 0 < M) : Continuous fun k => log (uu k + M) := .log (by fun_prop) fun k => by linarith [uu_nonneg k]
  have hg {M : ℝ} (h : 0 < M) : ∫ k, log (uu k + M) ∂leb = (log (π / beta) / 2 - DG.gauss M) * (8 * π ^ 2) := by
    rw [integral_leb (hc h), DG.gauss, sub_sub_cancel, div_mul_cancel₀ _ (by positivity)]; /-> ⊢ ∫ (s : ℝ) (t : ℝ) in -π..π, log (uu (s, t) + M) = ∫ (s : ℝ) (t : ℝ) in -π..π, log (4 - 2 * cos s - 2 * cos t + M) -/ rfl
  have h1 := h0.trans_le hM
  --> h1 : 0 < M'
  have hc0 := hc h0
  --> hc0 : Continuous fun k => log (uu k + M)
  have hc1 := hc h1
  --> hc1 : Continuous fun k => log (uu k + M')
  refine le_of_mul_le_mul_left ?_ (show 0 < 4 * π ^ 2 by positivity)
  --> ⊢ 4 * π ^ 2 * ∑ i, (log (u i + M') - log (u i + M)) ≤ 4 * π ^ 2 * (2 * ↑Λ.card * (DG.gauss M - DG.gauss M'))
  calc _ ≤ ∑ i, ∫ k, IR.amp .univ Subtype.val (e i) k * (log (uu k + M') - log (uu k + M)) ∂leb := ?_
    _ = _ := ?_
  --> ⊢ … ≤ ∑ i, ∫ (k : ℝ × ℝ), IR.amp Finset.univ Subtype.val (e i) k * (log (uu k + M') - log (uu k + M)) ∂leb
  · rw [Finset.mul_sum]
    --> ⊢ ∑ i, 4 * π ^ 2 * (log (u i + M') - log (u i + M)) ≤ …
    refine Finset.sum_le_sum fun i _ => le_of_eq_of_le ?_ (spec_leb.mono fun k => mul_le_mul_of_nonneg_left
      (log_tangent hM (add_pos (h.pos i) h0) (add_pos_of_nonneg_of_pos (uu_nonneg k) h0)) (amp_nonneg ..))
    --> i : ↥Λ;  x✝ : i ∈ Finset.univ
    --> ⊢ … = ∫ (k : ℝ × ℝ), … * (log (u i + M') - log (u i + M) + (M' - M) / ((u i + M') * (u i + M)) * (u i - uu k)) ∂leb
    simp only [show ∀ w p c a x : ℝ, w * (p + c * (a - x)) = (p + c * a) * w - c * (w * x) by intros; /-> ⊢ w✝ * (p✝ + c✝ * (a✝ - x✝)) = (p✝ + c✝ * a✝) * w✝ - c✝ * (w✝ * x✝) -/ ring]
    --> ⊢ … = ∫ (k : ℝ × ℝ), (log (u i + M') - log (u i + M) + (M' - M) / ((u i + M') * (u i + M)) * u i) * … - (M' - M) / ((u i + M') * (u i + M)) * (IR.amp Finset.univ Subtype.val (e i) k * uu k) ∂leb
    have h2 := h.quad i
    --> h2 : e i ⬝ᵥ lap Λ 0 *ᵥ e i = u i
    have h3 := h.norm i
    --> h3 : e i ⬝ᵥ e i = 1
    simp only [Lat.quad_eq, lap, of_apply] at h2
    --> h2 : ∑ i_1, ∑ j, e i i_1 * e i j * lapK 0 (↑i_1 - ↑j) = u i
    rw [dotProduct] at h3
    --> h3 : ∑ i_1, e i i_1 * e i i_1 = 1
    rw [integral_sub (spec_leb.int (by fun_prop)) (spec_leb.int (by fun_prop)), integral_const_mul, integral_const_mul,
      integral_amp_uu, spec_leb.amp, h2]
    --> ⊢ … = (… * ∑ i_1, ∑ j, e i i_1 * e i j * if ↑i_1 - ↑j = 0 then 4 * π ^ 2 else 0) - (M' - M) / ((u i + M') * (u i + M)) * (4 * π ^ 2 * u i)
    simp only [sub_eq_zero, Subtype.val_inj, mul_ite, mul_zero, Finset.sum_ite_eq, Finset.mem_univ, if_true, ← Finset.sum_mul, h3]
    --> ⊢ … = … * (1 * (4 * π ^ 2)) - …
    ring
  --> ⊢ ∑ i, ∫ (k : ℝ × ℝ), IR.amp Finset.univ Subtype.val (e i) k * (log (uu k + M') - log (uu k + M)) ∂leb = …
  · rw [← integral_finsetSum _ fun i _ => spec_leb.int (by fun_prop)]
    --> ⊢ ∫ (a : ℝ × ℝ), ∑ i, IR.amp Finset.univ Subtype.val (e i) a * (log (uu a + M') - log (uu a + M)) ∂leb = …
    simp only [← Finset.sum_mul, h.sum_amp]
    --> ⊢ ∫ (a : ℝ × ℝ), ↑Λ.card * (log (uu a + M') - log (uu a + M)) ∂leb = …
    rw [integral_const_mul, integral_sub (spec_leb.int hc1) (spec_leb.int hc0), hg h0, hg h1]
    --> ⊢ ↑Λ.card * ((log (π / beta) / 2 - DG.gauss M') * (8 * π ^ 2) - (log (π / beta) / 2 - DG.gauss M) * (8 * π ^ 2)) = …
    ring

#pace
theorem Eig.log_theta (h : Eig Λ e u) (hM : 0 ≤ M) : log (theta (beta • lap Λ M)) =
    (Λ.card * (log π - log beta) - ∑ i, log (u i + M)) / 2 + log (theta (kap • (lap Λ M)⁻¹)) := by
  have hP := lap_posDef Λ hM
  --> hP : (lap Λ M).PosDef
  have hb := beta_pos.ne'
  --> hb : beta ≠ 0
  rw [Lat.log_theta_poisson (hP.smul beta_pos), Lat.smul_inv hP hb, smul_smul, pi_sq_eq, mul_inv_cancel_right₀ hb, det_smul,
    log_mul (pow_ne_zero _ hb) hP.det_pos.ne', h.det, log_prod fun i _ => by linarith [h.pos i], log_pow, Fintype.card_coe]
  --> ⊢ (↑Λ.card * log π - (↑Λ.card * log beta + ∑ i, log (u i + M))) / 2 + log (theta (kap • (lap Λ M)⁻¹)) = …
  ring

def fBox (M : ℝ) (n : ℕ) : ℝ := log (theta (beta • lap (box n) M)) / (2 * n + 1) ^ 2

end

end DG.IR

end

section -- Gauss.Sum


/-! The Gaussian free energy as a single integral, and finite sums that bound it. -/

namespace DG.Gauss

open Real Finset

noncomputable section

variable {a b M : ℝ} {N : ℕ} {f : ℝ → ℝ}

/-- The decay rate of the solutions of `-f'' + a f = 0` on `ℤ`. -/
def om (a : ℝ) : ℝ := log (1 + a / 2 + √(a + a * a / 4))

#pace
theorem exp_om (ha : 0 ≤ a) : exp (om a) + exp (-om a) = 2 + a := by
  have h := sq_sqrt (show 0 ≤ a + a * a / 4 by positivity)
  --> h : √(a + a * a / 4) ^ 2 = a + a * a / 4
  rw [exp_neg, om, exp_log (by positivity), inv_eq_of_mul_eq_one_right (b := 1 + a / 2 - √(a + a * a / 4)) (by linarith)]
  --> ⊢ 1 + a / 2 + √(a + a * a / 4) + (1 + a / 2 - √(a + a * a / 4)) = 2 + a
  ring

#pace
theorem om_pos (ha : 0 < a) : 0 < om a := log_pos (by linarith [sqrt_nonneg (a + a * a / 4)])

#pace
theorem continuous_om {α : Type*} [TopologicalSpace α] {f : α → ℝ} (h : Continuous f) (h0 : ∀ x, 0 ≤ f x) :
    Continuous fun x => om (f x) := .log (by fun_prop) fun x => by have := h0 x; /-> this : 0 ≤ f x  ⊢ 1 + f x / 2 + √(f x + f x * f x / 4) ≠ 0 -/ positivity

#pace
theorem sym_nonneg (s : ℝ) : 0 ≤ 2 - 2 * cos s := by linarith [cos_le_one s]

#pace
theorem cosh_sub_pos (ha : 0 < a) (s : ℝ) : 0 < exp a + exp (-a) - 2 * cos s := by
  linarith [cos_le_one s, add_one_lt_exp ha.ne', add_one_le_exp (-a)]

#pace
theorem prod_cos (hN : 0 < N) (w s : ℝ) :
    ∏ l ∈ range N, (exp w + exp (-w) - 2 * cos (s + 2 * π * l / N)) = exp (N * w) + exp (-(N * w)) - 2 * cos (N * s) := by
  have e (w s : ℝ) : Complex.normSq (exp w - .exp (s * .I)) = exp w * (exp w + exp (-w) - 2 * cos s) := by
    simp only [Complex.normSq_apply, Complex.sub_re, Complex.sub_im, Complex.ofReal_re, Complex.ofReal_im,
      Complex.exp_ofReal_mul_I_re, Complex.exp_ofReal_mul_I_im, exp_neg]
    --> ⊢ (rexp w - cos s) * (rexp w - cos s) + (0 - sin s) * (0 - sin s) = rexp w * (rexp w + (rexp w)⁻¹ - 2 * cos s)
    linear_combination sin_sq_add_cos_sq s - mul_inv_cancel₀ (exp_ne_zero w)
  have r := Complex.isPrimitiveRoot_exp N hN.ne'
  --> r : IsPrimitiveRoot (Complex.exp (2 * ↑π * Complex.I / ↑N)) N
  have h := congrArg (fun p : Polynomial ℂ => Complex.normSq (p.eval ↑(exp w))) <|
    (X_pow_sub_C_splits_of_isPrimitiveRoot r (α := .exp (s * .I)) rfl).eq_prod_roots_of_monic (Polynomial.monic_X_pow_sub_C _ hN.ne')
  --> h : Complex.normSq (Polynomial.eval (↑(rexp w)) (Polynomial.X ^ N - Polynomial.C (Complex.exp (↑s * Complex.I) ^ N))) = Complex.normSq (Polynomial.eval (↑(rexp w)) (Multiset.map (fun x => Polynomial.X - Polynomial.C x) (Polynomial.X ^ N - Polynomial.C (Complex.exp (↑s * Complex.I) ^ N)).roots).prod)
  rw [← Polynomial.nthRoots, r.nthRoots_eq rfl, Multiset.map_map, ← range_val, prod_map_val] at h
  --> h : … = Complex.normSq (Polynomial.eval (↑(rexp w)) (∏ a ∈ range N, (… ∘ fun x => Complex.exp (2 * ↑π * Complex.I / ↑N) ^ x * Complex.exp (↑s * Complex.I)) a))
  simp only [Function.comp_apply, Polynomial.eval_prod, Polynomial.eval_sub, Polynomial.eval_pow, Polynomial.eval_X, Polynomial.eval_C, map_prod,
    ← Complex.exp_nat_mul, ← Complex.exp_add, ← Complex.ofReal_pow, ← exp_nat_mul] at h
  --> h : Complex.normSq (↑(rexp (↑N * w)) - Complex.exp (↑N * (↑s * Complex.I))) = ∏ x ∈ range N, Complex.normSq (↑(rexp w) - Complex.exp (↑x * (2 * ↑π * Complex.I / ↑N) + ↑s * Complex.I))
  refine mul_left_cancel₀ (exp_ne_zero (N * w)) ?_
  --> ⊢ rexp (↑N * w) * … = rexp (↑N * w) * (rexp (↑N * w) + rexp (-(↑N * w)) - 2 * cos (↑N * s))
  rw [← e, Complex.ofReal_mul, mul_assoc _ _ Complex.I, Complex.ofReal_natCast, h, exp_nat_mul, pow_eq_prod_const,
    ← prod_mul_distrib]
  --> ⊢ ∏ x ∈ range N, rexp w * (rexp w + rexp (-w) - 2 * cos (s + 2 * π * ↑x / ↑N)) = ∏ x ∈ range N, Complex.normSq (↑(rexp w) - Complex.exp (↑x * (2 * ↑π * Complex.I / ↑N) + ↑s * Complex.I))
  refine prod_congr rfl fun l _ => ?_
  --> l : ℕ;  x✝ : l ∈ range N
  --> ⊢ rexp w * (rexp w + rexp (-w) - 2 * cos (s + 2 * π * ↑l / ↑N)) = Complex.normSq (↑(rexp w) - Complex.exp (↑l * (2 * ↑π * Complex.I / ↑N) + ↑s * Complex.I))
  rw [← e]
  --> ⊢ Complex.normSq (↑(rexp w) - Complex.exp (↑(s + 2 * π * ↑l / ↑N) * Complex.I)) = …
  congr 3
  --> ⊢ ↑(s + 2 * π * ↑l / ↑N) * Complex.I = ↑l * (2 * ↑π * Complex.I / ↑N) + ↑s * Complex.I
  push_cast
  --> ⊢ (↑s + 2 * ↑π * ↑l / ↑N) * Complex.I = ↑l * (2 * ↑π * Complex.I / ↑N) + ↑s * Complex.I
  ring

#pace
theorem sum_log (hN : 0 < N) (ha : 0 < a) (s : ℝ) : ∑ l ∈ range N, log (2 - 2 * cos (s + 2 * π * l / N) + a) =
    log (exp (N * om a) + exp (-(N * om a)) - 2 * cos (N * s)) := by
  rw [← prod_cos hN, log_prod fun l _ => (cosh_sub_pos (om_pos ha) _).ne', exp_om ha.le]
  --> ⊢ … = ∑ i ∈ range N, log (2 + a - 2 * cos (s + 2 * π * ↑i / ↑N))
  simp only [sub_add_eq_add_sub]

#pace
theorem avg_mem (hf : Continuous f) (hp : f.Periodic (2 * π)) (h : ∀ s, ∑ l ∈ range N, f (s + 2 * π * l / N) ∈ Set.Icc a b) :
    N * ((∫ s in -π..π, f s) / (2 * π)) ∈ Set.Icc a b := by
  have e : N * ∫ s in -π..π, f s = ∫ s in -π..π, ∑ l ∈ range N, f (s + 2 * π * l / N) := by
    rw [intervalIntegral.integral_finsetSum fun _ _ => Continuous.intervalIntegrable (by fun_prop) _ _,
      sum_congr rfl (g := fun _ => ∫ s in -π..π, f s) fun l _ => ?_]
    --> ⊢ ↑N * ∫ (s : ℝ) in -π..π, f s = ∑ x ∈ range N, ∫ (s : ℝ) in -π..π, f s
    · simp
    --> l : ℕ;  x✝ : l ∈ range N  ⊢ ∫ (x : ℝ) in -π..π, f (x + 2 * π * ↑l / ↑N) = ∫ (s : ℝ) in -π..π, f s
    rw [intervalIntegral.integral_comp_add_right]
    --> ⊢ ∫ (x : ℝ) in -π + 2 * π * ↑l / ↑N..π + 2 * π * ↑l / ↑N, f x = ∫ (s : ℝ) in -π..π, f s
    convert hp.intervalIntegral_add_eq _ _ using 2 <;> ring
  have m {f g : ℝ → ℝ} (h : ∀ s, f s ≤ g s) (hf : Continuous f) (hg : Continuous g) : ∫ s in -π..π, f s ≤ ∫ s in -π..π, g s :=
    intervalIntegral.integral_mono (neg_le_self pi_pos.le) (hf.intervalIntegrable _ _) (hg.intervalIntegrable _ _) h
  have h1 := m (fun s => (h s).1) (by fun_prop) (by fun_prop)
  --> h1 : ∫ (s : ℝ) in -π..π, a ≤ ∫ (s : ℝ) in -π..π, ∑ l ∈ range N, f (s + 2 * π * ↑l / ↑N)
  have h2 := m (fun s => (h s).2) (by fun_prop) (by fun_prop)
  --> h2 : ∫ (s : ℝ) in -π..π, ∑ l ∈ range N, f (s + 2 * π * ↑l / ↑N) ≤ ∫ (s : ℝ) in -π..π, b
  rw [← e, intervalIntegral.integral_const, smul_eq_mul] at h1 h2
  --> h1 : (π - -π) * a ≤ ↑N * ∫ (s : ℝ) in -π..π, f s;  h2 : ↑N * ∫ (s : ℝ) in -π..π, f s ≤ (π - -π) * b
  rw [Set.mem_Icc, ← mul_div_assoc, le_div_iff₀ two_pi_pos, div_le_iff₀ two_pi_pos]
  --> ⊢ a * (2 * π) ≤ ↑N * ∫ (s : ℝ) in -π..π, f s ∧ ↑N * ∫ (s : ℝ) in -π..π, f s ≤ b * (2 * π)
  constructor <;> linarith

#pace
theorem continuous_log_sym (ha : 0 < a) : Continuous fun t => log (2 - 2 * cos t + a) :=
  .log (by fun_prop) fun t => by linarith [sym_nonneg t]

#pace
theorem integral_log_sym (ha : 0 < a) : om a = (∫ t in -π..π, log (2 - 2 * cos t + a)) / (2 * π) := by
  have hw := om_pos ha
  --> hw : 0 < om a
  by_contra hc
  --> hc : ¬om a = (∫ (t : ℝ) in -π..π, log (2 - 2 * cos t + a)) / (2 * π)  ⊢ False
  obtain ⟨N, hN, h1, h2⟩ := ((Filter.eventually_gt_atTop 0).and <|
    ((tendsto_natCast_atTop_atTop.atTop_mul_const hw).eventually_ge_atTop 3).and <|
    (tendsto_natCast_atTop_atTop.atTop_mul_const (abs_sub_pos.2 hc)).eventually_gt_atTop 1).exists
  --> N : ℕ;  hN : 0 < N;  h1 : 3 ≤ ↑N * om a
  --> h2 : 1 < ↑N * |om a - (∫ (t : ℝ) in -π..π, log (2 - 2 * cos t + a)) / (2 * π)|
  obtain ⟨h3, h4⟩ := avg_mem (N := N) (a := N * om a - 1) (b := N * om a + 1) (continuous_log_sym ha) (by simp) fun s => by
    --> s : ℝ
    --> ⊢ ∑ l ∈ range N, log (2 - 2 * cos (s + 2 * π * ↑l / ↑N) + a) ∈ Set.Icc (↑N * om a - 1) (↑N * om a + 1)
    have h := cosh_sub_pos (three_pos.trans_le h1) (N * s)
    --> h : 0 < rexp (↑N * om a) + rexp (-(↑N * om a)) - 2 * cos (↑N * s)
    have e (x : ℝ) : 2 * exp x ≤ exp (x + 1) := by rw [exp_add]; /-> ⊢ 2 * rexp x ≤ rexp x * rexp 1 -/ linear_combination exp x * add_one_le_exp 1
    have e1 := e (N * om a - 1)
    --> e1 : 2 * rexp (↑N * om a - 1) ≤ rexp (↑N * om a - 1 + 1)
    rw [sub_add_cancel] at e1
    --> e1 : 2 * rexp (↑N * om a - 1) ≤ rexp (↑N * om a)
    rw [sum_log hN ha, Set.mem_Icc, le_log_iff_exp_le h, log_le_iff_le_exp h]
    --> ⊢ rexp (↑N * om a - 1) ≤ rexp (↑N * om a) + rexp (-(↑N * om a)) - 2 * cos (↑N * s) ∧ rexp (↑N * om a) + rexp (-(↑N * om a)) - 2 * cos (↑N * s) ≤ rexp (↑N * om a + 1)
    constructor <;> linarith [e (N * om a), add_one_le_exp (N * om a), exp_pos (-(N * om a)), cos_le_one (N * s),
      neg_one_le_cos (N * s), exp_le_one_iff.2 (show -(N * om a) ≤ 0 by linarith)]
  --> h3 : ↑N * om a - 1 ≤ ↑N * ((∫ (s : ℝ) in -π..π, log (2 - 2 * cos s + a)) / (2 * π))
  --> h4 : ↑N * ((∫ (s : ℝ) in -π..π, log (2 - 2 * cos s + a)) / (2 * π)) ≤ ↑N * om a + 1
  rw [← Nat.abs_cast, ← abs_mul, lt_abs] at h2
  --> h2 : 1 < ↑N * (om a - …) ∨ 1 < -(↑N * (om a - (∫ (t : ℝ) in -π..π, log (2 - 2 * cos t + a)) / (2 * π)))
  rcases h2 with h2 | h2 <;> linarith

#pace
theorem gauss_eq (hM : 0 ≤ M) : gauss M = (log (π / beta) - (∫ s in -π..π, om (2 - 2 * cos s + M)) / (2 * π)) / 2 := by
  rw [gauss, intervalIntegral.integral_congr_ae (g := fun s => 2 * π * om (2 - 2 * cos s + M)), intervalIntegral.integral_const_mul]
  --> ⊢ log (π / beta) / 2 - (2 * π * ∫ (x : ℝ) in -π..π, om (2 - 2 * cos x + M)) / (8 * π ^ 2) = …
  · field
  --> ⊢ ∀ᵐ (x : ℝ), x ∈ Set.uIoc (-π) π → ∫ (t : ℝ) in -π..π, log (4 - 2 * cos x - 2 * cos t + M) = 2 * π * om (2 - 2 * cos x + M)
  filter_upwards [MeasureTheory.volume.ae_ne (0 : ℝ)] with s h0 hs
  --> s : ℝ;  h0 : s ≠ 0;  hs : s ∈ Set.uIoc (-π) π
  --> ⊢ ∫ (t : ℝ) in -π..π, log (4 - 2 * cos s - 2 * cos t + M) = 2 * π * om (2 - 2 * cos s + M)
  rw [Set.uIoc_of_le (neg_le_self pi_pos.le)] at hs
  --> hs : s ∈ Set.Ioc (-π) π
  have := (cos_le_one s).lt_of_ne (mt (cos_eq_one_iff_of_lt_of_lt (by linarith [hs.1, hs.2]) (by linarith [hs.1, hs.2])).1 h0)
  --> this : cos s < 1
  rw [integral_log_sym (by linarith), mul_div_cancel₀ _ two_pi_pos.ne']
  --> ⊢ … = ∫ (t : ℝ) in -π..π, log (2 - 2 * cos t + (2 - 2 * cos s + M))
  congr! 3
  --> ⊢ 4 - 2 * cos s - 2 * cos x✝ + M = 2 - 2 * cos x✝ + (2 - 2 * cos s + M)
  ring

#pace
theorem gauss_continuous : ContinuousOn gauss (Set.Ici 0) := by
  refine continuousOn_iff_continuous_restrict.2 (.congr ?_ fun M => (gauss_eq M.2).symm)
  --> ⊢ Continuous fun M => (log (π / beta) - (∫ (s : ℝ) in -π..π, om (2 - 2 * cos s + ↑M)) / (2 * π)) / 2
  refine (continuous_const.sub (.div_const (intervalIntegral.continuous_parametric_intervalIntegral_of_continuous' ?_ _ _) _)).div_const _
  --> ⊢ Continuous (Function.uncurry fun M s => om (2 - 2 * cos s + ↑M))
  exact continuous_om (by fun_prop) fun p => add_nonneg (sym_nonneg _) p.1.2

/-- The free energy per site of a cylinder with `N` sites around, twisted by the phase `N * s`. -/
def cyl (M : ℝ) (N : ℕ) (s : ℝ) : ℝ := (log (π / beta) - (∑ l ∈ range N, om (2 - 2 * cos (s + 2 * π * l / N) + M)) / N) / 2

#pace
theorem sum_om_le (hN : 0 < N) (hM : 0 < M) {s s' : ℝ} (h : cos (N * s') ≤ cos (N * s)) :
    ∑ l ∈ range N, om (2 - 2 * cos (s + 2 * π * l / N) + M) ≤ ∑ l ∈ range N, om (2 - 2 * cos (s' + 2 * π * l / N) + M) := by
  have p (s) := add_pos_of_nonneg_of_pos (sym_nonneg s) hM
  --> p : ∀ (s : ℝ), 0 < 2 - 2 * cos s + M
  have c (s) := continuous_log_sym (p s)
  --> c : ∀ (s : ℝ), Continuous fun t => log (2 - 2 * cos t + (2 - 2 * cos s + M))
  simp only [integral_log_sym (p _), ← sum_div, ← intervalIntegral.integral_finsetSum fun _ _ => (c _).intervalIntegrable _ _]
  --> ⊢ (∫ (x : ℝ) in -π..π, ∑ i ∈ range N, log (2 - 2 * cos x + (2 - 2 * cos (s + 2 * π * ↑i / ↑N) + M))) / (2 * π) ≤ (∫ (x : ℝ) in -π..π, ∑ i ∈ range N, log (2 - 2 * cos x + (2 - 2 * cos (s' + 2 * π * ↑i / ↑N) + M))) / (2 * π)
  refine div_le_div_of_nonneg_right (intervalIntegral.integral_mono (neg_le_self pi_pos.le) ?_ ?_ fun t => ?_) two_pi_pos.le
  --> ⊢ IntervalIntegrable (fun x => …) MeasureTheory.volume (-π) π
  iterate 2 exact (continuous_finsetSum _ fun _ _ => c _).intervalIntegrable _ _
  --> t : ℝ  ⊢ ∑ i ∈ range N, log (2 - 2 * cos t + …) ≤ ∑ i ∈ range N, log (2 - 2 * cos t + …)
  simp only [add_left_comm (2 - 2 * cos t), sum_log hN (p t)]
  --> ⊢ log (rexp (↑N * om (2 - 2 * cos t + M)) + rexp (-(↑N * om (2 - 2 * cos t + M))) - 2 * cos (↑N * s)) ≤ log (rexp (↑N * om (2 - 2 * cos t + M)) + rexp (-(↑N * om (2 - 2 * cos t + M))) - 2 * cos (↑N * s'))
  exact log_le_log (cosh_sub_pos (mul_pos (Nat.cast_pos.2 hN) (om_pos (p t))) _) (by linarith)

#pace
theorem gauss_mem (hN : 0 < N) (hM : 0 < M) : cyl M N (π / N) ≤ gauss M ∧ gauss M ≤ cyl M N 0 := by
  have p : (0 : ℝ) < N := Nat.cast_pos.2 hN
  obtain ⟨h1, h2⟩ := avg_mem (f := fun s => om (2 - 2 * cos s + M)) (continuous_om (by fun_prop) fun s => add_nonneg (sym_nonneg s) hM.le)
    (by simp) fun s => ⟨sum_om_le hN hM (s := 0) (by simp [cos_le_one]),
      sum_om_le hN hM (s' := π / N) (by simp [mul_div_cancel₀ _ p.ne', neg_one_le_cos])⟩
  --> h1 : ∑ l ∈ range N, om (2 - 2 * cos (0 + 2 * π * ↑l / ↑N) + M) ≤ ↑N * ((∫ (s : ℝ) in -π..π, om (2 - 2 * cos s + M)) / (2 * π))
  --> h2 : ↑N * ((∫ (s : ℝ) in -π..π, om (2 - 2 * cos s + M)) / (2 * π)) ≤ ∑ l ∈ range N, om (2 - 2 * cos (π / ↑N + 2 * π * ↑l / ↑N) + M)
  rw [← div_le_iff₀' p] at h1
  --> h1 : (∑ l ∈ range N, …) / ↑N ≤ … / (2 * π)
  rw [← le_div_iff₀' p] at h2
  --> h2 : … / (2 * π) ≤ (∑ l ∈ range N, …) / ↑N
  rw [gauss_eq hM.le, cyl, cyl]
  --> ⊢ (log (π / beta) - (∑ l ∈ range N, om (2 - 2 * cos (π / ↑N + 2 * π * ↑l / ↑N) + M)) / ↑N) / 2 ≤ (log (π / beta) - (∫ (s : ℝ) in -π..π, om (2 - 2 * cos s + M)) / (2 * π)) / 2 ∧ (log (π / beta) - (∫ (s : ℝ) in -π..π, om (2 - 2 * cos s + M)) / (2 * π)) / 2 ≤ (log (π / beta) - (∑ l ∈ range N, om (2 - 2 * cos (0 + 2 * π * ↑l / ↑N) + M)) / ↑N) / 2
  constructor <;> linarith

-- Left out here: 86 repetitive declarations (ringProd, chan, hatLab, …, le_value).
end
end DG.Gauss
namespace DG
open Filter Topology Problem Real MeasureTheory DG.IR DG.Lat
theorem Lat.charge_le_fBox (n : ℕ) :
    log (theta (kap • (lap (box n) 0)⁻¹)) ≤ (2 * n + 1) ^ 2 * (fBox 0 n - gauss (4 / (2 * n + 1))) := by
  obtain ⟨e, u, h⟩ := exists_eig (box n)
  --> e : ↥(box n) → ↥(box n) → ℝ;  u : ↥(box n) → ℝ;  h : Eig (box n) e u
  have p (k) : 0 < uu k + 4 / (2 * n + 1) := by have := uu_nonneg k; /-> this : 0 ≤ uu k -/ positivity
  have hc : Continuous fun k => log (uu k + 4 / (2 * n + 1)) := .log (by fun_prop) fun k => (p k).ne'
  have h1 (k) : ∑ i, log (u i) * amp .univ Subtype.val (e i) k ≤ (2 * n + 1) ^ 2 * log (uu k + 4 / (2 * n + 1)) := by
    have h1 := h.amp (h.eig 0) k
    --> h1 : ∑ i, (u i + 0) * amp Finset.univ Subtype.val (e i) k = ∑ x, ∑ y, lap (box n) 0 x y * cos (ph k (↑y - ↑x))
    have h2 := box_wave n k
    --> h2 : ∑ x ∈ box n, ∑ y ∈ box n, lapK 0 (x - y) * cos (ph k (y - x)) = (2 * ↑n + 1) * (2 * ↑n * uu k + 4)
    simp only [← Finset.sum_coe_sort (box n)] at h2
    --> h2 : ∑ i, ∑ i_1, lapK 0 (↑i - ↑i_1) * cos (ph k (↑i_1 - ↑i)) = (2 * ↑n + 1) * (2 * ↑n * uu k + 4)
    simp only [lap, Matrix.of_apply, h2, add_zero] at h1
    --> h1 : ∑ x, u x * amp Finset.univ Subtype.val (e x) k = (2 * ↑n + 1) * (2 * ↑n * uu k + 4)
    have h3 : (2 * n + 1) * (2 * n * uu k + 4) ≤ (uu k + 4 / (2 * n + 1)) * (2 * n + 1) ^ 2 := by
      field_simp; /-> ⊢ 2 * ↑n * uu k + 4 ≤ (2 * ↑n + 1) * uu k + 4 -/ linarith [uu_nonneg k]
    replace p := p k
    --> p : 0 < uu k + 4 / (2 * ↑n + 1)
    generalize uu k + 4 / (2 * n + 1) = a at p h3
    --> a : ℝ;  p : 0 < a;  h3 : (2 * ↑n + 1) * (2 * ↑n * uu k + 4) ≤ a * (2 * ↑n + 1) ^ 2
    --> ⊢ ∑ i, log (u i) * amp Finset.univ Subtype.val (e i) k ≤ (2 * ↑n + 1) ^ 2 * log a
    refine (Finset.sum_le_sum fun i _ => mul_le_mul_of_nonneg_right (c := a⁻¹ * u i + (log a - 1)) ?_ (amp_nonneg ..)).trans ?_
    --> i : ↥(box n);  x✝ : i ∈ Finset.univ  ⊢ log (u i) ≤ a⁻¹ * u i + (log a - 1)
    · linear_combination log_le_sub_one_of_pos (div_pos (h.pos i) p) - log_div (h.pos i).ne' p.ne'
    --> ⊢ ∑ i, (a⁻¹ * u i + (log a - 1)) * amp Finset.univ Subtype.val (e i) k ≤ (2 * ↑n + 1) ^ 2 * log a
    simp only [add_mul (a⁻¹ * _), Finset.sum_add_distrib, mul_assoc a⁻¹, ← Finset.mul_sum, h1, h.sum_amp, card_box]
    --> ⊢ a⁻¹ * ((2 * ↑n + 1) * (2 * ↑n * uu k + 4)) + (log a - 1) * ↑((2 * n + 1) ^ 2) ≤ (2 * ↑n + 1) ^ 2 * log a
    push_cast
    --> ⊢ a⁻¹ * ((2 * ↑n + 1) * (2 * ↑n * uu k + 4)) + (log a - 1) * (2 * ↑n + 1) ^ 2 ≤ (2 * ↑n + 1) ^ 2 * log a
    linarith [(inv_mul_le_iff₀ p).2 h3]
  have h2 := spec_leb.mono h1
  --> h2 : ∫ (k : ℝ × ℝ), ∑ i, log (u i) * amp Finset.univ Subtype.val (e i) k ∂leb ≤ ∫ (k : ℝ × ℝ), (2 * ↑n + 1) ^ 2 * log (uu k + 4 / (2 * ↑n + 1)) ∂leb
  have h3 (i) : ∑ x, e i x * e i x = 1 := h.norm i
  rw [spec_leb.sum _ _ (by fun_prop), integral_const_mul, integral_leb hc] at h2
  --> h2 : ∑ i, log (u i) * ∫ (k : ℝ × ℝ), amp Finset.univ Subtype.val (e i) k ∂leb ≤ (2 * ↑n + 1) ^ 2 * ∫ (s : ℝ) (t : ℝ) in -π..π, log (uu (s, t) + 4 / (2 * ↑n + 1))
  simp only [spec_leb.amp, sub_eq_zero, Subtype.val_inj, mul_ite, mul_zero, Finset.sum_ite_eq, Finset.mem_univ, if_true,
    ← Finset.sum_mul, h3, uu] at h2
  --> h2 : (∑ i, log (u i)) * (1 * (4 * π ^ 2)) ≤ (2 * ↑n + 1) ^ 2 * ∫ (s : ℝ) (t : ℝ) in -π..π, log (4 - 2 * cos s - 2 * cos t + 4 / (2 * ↑n + 1))
  rw [fBox, mul_sub, mul_div_cancel₀ _ (by positivity), h.log_theta le_rfl, gauss, card_box, log_div pi_ne_zero beta_pos.ne']
  --> ⊢ … ≤ (↑((2 * n + 1) ^ 2) * (log π - log beta) - ∑ i, log (u i + 0)) / 2 + log (theta (kap • (lap (box n) 0)⁻¹)) - (2 * ↑n + 1) ^ 2 * ((log π - log beta) / 2 - (∫ (s : ℝ) (t : ℝ) in -π..π, log (4 - 2 * cos s - 2 * cos t + 4 / (2 * ↑n + 1))) / (8 * π ^ 2))
  push_cast [add_zero]
  --> ⊢ … ≤ ((2 * ↑n + 1) ^ 2 * (log π - log beta) - ∑ x, log (u x)) / 2 + … - …
  generalize ∫ s in -π..π, ∫ t in -π..π, log (4 - 2 * cos s - 2 * cos t + 4 / (2 * n + 1)) = I at h2
  --> I : ℝ;  h2 : (∑ i, log (u i)) * (1 * (4 * π ^ 2)) ≤ (2 * ↑n + 1) ^ 2 * I
  --> ⊢ … ≤ … - (2 * ↑n + 1) ^ 2 * ((log π - log beta) / 2 - I / (8 * π ^ 2))
  linear_combination (norm := (refine le_of_eq ?_; field)) h2 / (8 * π ^ 2)

#pace
theorem Lat.le_value {f : ℕ → ℝ} {a : ℝ} (hf : Tendsto f atTop (𝓝 a)) (h : ∀ᶠ n in atTop, f n ≤ fBox 0 n) : a ≤ value := by
  obtain ⟨Z, hZ⟩ := Lower.exists_sum_le
  --> Z : ℝ
  --> hZ : ∀ (n : ℕ) (s : Finset (↥(box n) → ℤ)), ∑ h ∈ s, rexp (-(11 / 20) * energy n h) ≤ Z ^ (2 * n + 1) ^ 2
  simp only [fBox, ← partition_eq_theta] at h
  --> h : ∀ᶠ (n : ℕ) in atTop, f n ≤ log (partition n) / (2 * ↑n + 1) ^ 2
  refine hf.limsup_eq.ge.trans (limsup_le_limsup h hf.isCoboundedUnder_le (isBoundedUnder_of ⟨log Z, fun n => ?_⟩))
  --> n : ℕ  ⊢ log (partition n) / (2 * ↑n + 1) ^ 2 ≤ log Z
  rw [div_le_iff₀' (by positivity)]
  --> ⊢ log (partition n) ≤ (2 * ↑n + 1) ^ 2 * log Z
  simpa using log_le_log (Lower.partition_pos n) ((Lower.summable_partition n).tsum_le_of_sum_le (hZ n))

#pace
/-- Adding a tile to part of its past gains at most the bulk free energy. -/
theorem Dominates.tile_le {G : Site → Site → ℝ} {W P : Finset Site} (hG : Dominates G (W ∪ P)) {a b : Site}
    (hW : Tiles W a b) (hP : InPast P W a b) :
    chargeSum G (W ∪ P) 1 ≤ Real.exp (W.card * (value - gauss 0)) * chargeSum G P 1 := by
  obtain ⟨d, hd⟩ := tile_chain hG hW hP
  --> d : ℕ
  --> hd : ∀ (n : ℕ), ∃ k, (2 * n + 1) ^ 2 ≤ k * W.card ∧ (chargeSum G (W ∪ P) 1 / chargeSum G P 1) ^ k ≤ theta (kap • (lap (box (n + d)) 0)⁻¹)
  have p := one_pos.trans_le (hG.mono Finset.subset_union_right).one_le
  --> p : 0 < chargeSum G P 1
  have q := div_pos (one_pos.trans_le hG.one_le) p
  --> q : 0 < chargeSum G (W ∪ P) 1 / chargeSum G P 1
  rw [← div_le_iff₀ p, ← log_le_iff_le_exp q]
  --> ⊢ log (chargeSum G (W ∪ P) 1 / chargeSum G P 1) ≤ ↑W.card * (value - gauss 0)
  generalize chargeSum G (W ∪ P) 1 / chargeSum G P 1 = r at hd q
  --> r : ℝ
  --> hd : ∀ (n : ℕ), ∃ k, (2 * n + 1) ^ 2 ≤ k * W.card ∧ r ^ k ≤ theta (kap • (lap (box (n + d)) 0)⁻¹)
  --> q : 0 < r  ⊢ log r ≤ ↑W.card * (value - gauss 0)
  have w : (0 : ℝ) < W.card := Nat.cast_pos.2 (Finset.card_pos.2 ⟨_, (hW 0).choose_spec.1⟩)
  have t := (Gauss.gauss_continuous 0 Set.self_mem_Ici).tendsto.comp
    (tendsto_nhdsWithin_iff.2 ⟨tendsto_side 4, .of_forall fun n => Set.mem_Ici.2 (by positivity)⟩)
  --> t : Tendsto (gauss ∘ fun n => 4 / (2 * ↑n + 1)) atTop (𝓝 (gauss 0))
  have := le_value (t.add ((((tendsto_side (2 * d)).const_sub 1).pow 2).mul_const (log r / W.card))) <|
    (eventually_ge_atTop d).mono fun n hn => by
      --> n : ℕ;  hn : d ≤ n
      --> ⊢ (gauss ∘ fun n => 4 / (2 * ↑n + 1)) n + (1 - 2 * ↑d / (2 * ↑n + 1)) ^ 2 * (log r / ↑W.card) ≤ fBox 0 n
      obtain ⟨n, rfl⟩ := Nat.exists_eq_add_of_le' hn
      --> hn : d ≤ n + d
      --> ⊢ (gauss ∘ fun n => 4 / (2 * ↑n + 1)) (n + d) + (1 - 2 * ↑d / (2 * ↑(n + d) + 1)) ^ 2 * (log r / ↑W.card) ≤ fBox 0 (n + d)
      obtain ⟨k, h1, h2⟩ := hd n
      --> k : ℕ;  h1 : (2 * n + 1) ^ 2 ≤ k * W.card;  h2 : r ^ k ≤ theta (kap • (lap (box (n + d)) 0)⁻¹)
      have h3 : (2 * n + 1) ^ 2 / W.card * log r ≤ log (theta (kap • (lap (box (n + d)) 0)⁻¹)) := by
        rcases le_total (log r) 0 with h | h
        --> h : log r ≤ 0
        · exact (mul_nonpos_of_nonneg_of_nonpos (by positivity) h).trans
            (log_nonneg (one_le_theta ((lap_posDef _ le_rfl).inv.smul kap_pos)))
        --> h : 0 ≤ log r
        · refine le_trans ?_ (log_le_log (by positivity) h2)
          --> ⊢ (2 * ↑n + 1) ^ 2 / ↑W.card * log r ≤ log (r ^ k)
          rw [log_pow]
          --> ⊢ (2 * ↑n + 1) ^ 2 / ↑W.card * log r ≤ ↑k * log r
          exact mul_le_mul_of_nonneg_right ((div_le_iff₀ w).2 (mod_cast h1)) h
      refine le_sub_iff_add_le'.1 (le_of_eq_of_le ?_ ((div_le_iff₀' (by positivity)).2 (h3.trans (charge_le_fBox _))))
      --> ⊢ … = (2 * ↑n + 1) ^ 2 / ↑W.card * log r / (2 * ↑(n + d) + 1) ^ 2
      push_cast
      --> ⊢ (1 - 2 * ↑d / (2 * (↑n + ↑d) + 1)) ^ 2 * (log r / ↑W.card) = (2 * ↑n + 1) ^ 2 / ↑W.card * log r / (2 * (↑n + ↑d) + 1) ^ 2
      field
  --> this : gauss 0 + (1 - 0) ^ 2 * (log r / ↑W.card) ≤ value
  rw [← div_le_iff₀' w]
  --> ⊢ log r / ↑W.card ≤ value - gauss 0
  linarith

end DG

end

section -- Lat.Api


/-! Lattice Gaussians and windows. `tools/sigs lean/Lat/*.lean` lists the statements. -/

end

section -- MC.Gas


/-! Inequalities between the partition functions of different windows. -/

namespace DG.MC

open Problem

noncomputable section

variable {G : Site → Site → ℝ} {B C U P : Finset Site} {p q : Site → ℤ} {x y : Site}

#pace
theorem neutral_mono (h : C ⊆ B) (hq : q ∈ neutral C) : q ∈ neutral B :=
  ⟨fun x hx => hq.1 x fun e => hx (h e), (Finset.sum_subset h fun x _ => hq.1 x).symm.trans hq.2⟩

#pace
theorem neutral_anti (h : C ⊆ B) (hq : q ∈ neutral B) (h0 : ∀ x, x ∉ C → q x = 0) : q ∈ neutral C :=
  ⟨h0, (Finset.sum_subset h fun x _ => h0 x).trans hq.2⟩

#pace
theorem neutral_add (hp : p ∈ neutral B) (hq : q ∈ neutral B) (s : ℤ) : p + s • q ∈ neutral B :=
  ⟨fun x hx => by simp [hp.1 x hx, hq.1 x hx], by simp [Finset.sum_add_distrib, ← Finset.mul_sum, hp.2, hq.2]⟩

def bw (G : Site → Site → ℝ) (B : Finset Site) (q : Site → ℤ) : ℝ := Real.exp (-kap * pairSum G B q)

#pace
theorem bw_pos : 0 < bw G B q := Real.exp_pos _

#pace
theorem bw_subset (h : C ⊆ B) (hq : q ∈ neutral C) : bw G B q = bw G C q := by
  unfold bw pairSum
  --> ⊢ Real.exp (-kap * ∑ x ∈ B, ∑ y ∈ B, ↑(q x) * ↑(q y) * G x y) = Real.exp (-kap * ∑ x ∈ C, ∑ y ∈ C, ↑(q x) * ↑(q y) * G x y)
  rw [← Finset.sum_subset h fun x _ hx => by simp [hq.1 x hx]]
  --> ⊢ Real.exp (-kap * ∑ x ∈ C, ∑ y ∈ B, ↑(q x) * ↑(q y) * G x y) = …
  congr 2
  --> ⊢ ∑ x ∈ C, ∑ y ∈ B, ↑(q x) * ↑(q y) * G x y = ∑ x ∈ C, ∑ y ∈ C, ↑(q x) * ↑(q y) * G x y
  exact Finset.sum_congr rfl fun x _ => (Finset.sum_subset h fun x _ hx => by simp [hq.1 x hx]).symm

def cross (G : Site → Site → ℝ) (B : Finset Site) (p q : Site → ℤ) : ℝ :=
  ∑ x ∈ B, ∑ y ∈ B, p x * q y * G x y

#pace
theorem bw_add (hG : ∀ x y, G x y = G y x) {s : ℤ} (hs : s = 1 ∨ s = -1) :
    bw G B (p + s • q) = bw G B p * bw G B q * Real.exp (-(s * (2 * kap * cross G B p q))) := by
  have h1 : cross G B q p = cross G B p q :=
    Finset.sum_comm.trans (Finset.sum_congr rfl fun x _ => Finset.sum_congr rfl fun y _ => by rw [hG]; /-> x : Site;  x✝¹ : x ∈ B;  y : Site;  x✝ : y ∈ B  ⊢ ↑(q y) * ↑(p x) * G x y = ↑(p x) * ↑(q y) * G x y -/ ring)
  have h2 : pairSum G B (p + s • q) = pairSum G B p + pairSum G B q + s * (cross G B p q + cross G B q p) := by
    simp only [pairSum, cross, Finset.mul_sum, ← Finset.sum_add_distrib, Pi.add_apply, Pi.smul_apply, smul_eq_mul]
    --> ⊢ ∑ x ∈ B, ∑ x_1 ∈ B, ↑(p x + s * q x) * ↑(p x_1 + s * q x_1) * G x x_1 = ∑ x ∈ B, ∑ x_1 ∈ B, (↑(p x) * ↑(p x_1) * G x x_1 + ↑(q x) * ↑(q x_1) * G x x_1 + ↑s * (↑(p x) * ↑(q x_1) * G x x_1 + ↑(q x) * ↑(p x_1) * G x x_1))
    refine Finset.sum_congr rfl fun x _ => Finset.sum_congr rfl fun y _ => ?_
    --> x : Site;  x✝¹ : x ∈ B;  y : Site;  x✝ : y ∈ B
    --> ⊢ ↑(p x + s * q x) * ↑(p y + s * q y) * G x y = ↑(p x) * ↑(p y) * G x y + ↑(q x) * ↑(q y) * G x y + ↑s * (↑(p x) * ↑(q y) * G x y + ↑(q x) * ↑(p y) * G x y)
    rcases hs with rfl | rfl <;> push_cast <;> ring
  simp only [bw, ← Real.exp_add, h2, h1]
  --> ⊢ Real.exp (-kap * (pairSum G B p + pairSum G B q + ↑s * (cross G B p q + cross G B p q))) = Real.exp (-kap * pairSum G B p + -kap * pairSum G B q + -(↑s * (2 * kap * cross G B p q)))
  congr 1; /-> ⊢ -kap * … = … + -(↑s * (2 * kap * cross G B p q)) -/ ring

#pace
theorem hasSum_Z (hG : Dominates G B) (h : C ⊆ B) : HasSum (fun q : neutral C => bw G B q) (chargeSum G C 1) := by
  refine ((hG.mono h).summable (O := 1) 1 0 (by simp)).hasSum.congr_fun fun q => ?_
  --> q : ↑(neutral C)  ⊢ bw G B ↑q = Real.exp (-kap * pairSum G C ↑q) * 1 ↑q
  rw [bw_subset h q.2]; /-> ⊢ bw G C ↑q = Real.exp (-kap * pairSum G C ↑q) * 1 ↑q -/ exact (mul_one _).symm

#pace
theorem Z_pos (hG : Dominates G B) (h : C ⊆ B) : 0 < chargeSum G C 1 :=
  bw_pos.trans_le (le_hasSum (hasSum_Z hG h) ⟨0, by simp [neutral]⟩ fun _ _ => bw_pos.le)

#pace
theorem Z_mono (hG : Dominates G B) (h : C ⊆ B) : chargeSum G C 1 ≤ chargeSum G B 1 :=
  hasSum_le (fun q => Set.indicator_le_indicator_apply_of_subset (fun _ => neutral_mono h) bw_pos.le)
    ((hasSum_subtype_iff_indicator (f := bw G B) (s := neutral C)).1 (hasSum_Z hG h))
    ((hasSum_subtype_iff_indicator (f := bw G B) (s := neutral B)).1 (hasSum_Z hG le_rfl))

#pace
/-- The configurations that use both of two new sites include those with a dipole on them. -/
theorem Z_pair (hG : Dominates G (insert x (insert y C))) (hx : x ∉ C) (hy : y ∉ C) (hxy : x ≠ y) :
    chargeSum G (insert x C) 1 + chargeSum G (insert y C) 1 +
      2 * Real.exp (-kap * (G x x + G y y - 2 * G x y)) * chargeSum G C 1 ≤
        chargeSum G (insert x (insert y C)) 1 + chargeSum G C 1 := by
  have s1 : insert x C ⊆ insert x (insert y C) := Finset.insert_subset_insert _ (Finset.subset_insert ..)
  have s2 : insert y C ⊆ insert x (insert y C) := Finset.subset_insert ..
  have s0 := (Finset.subset_insert ..).trans s1
  --> s0 : C ⊆ insert x (insert y C)
  have s3 : {x, y} ⊆ insert x (insert y C) := Finset.insert_subset_insert _ (by simp)
  generalize insert x (insert y C) = B at *
  --> B : Finset Site;  hG : Dominates G B;  s1 : insert x C ⊆ B;  s2 : insert y C ⊆ B;  s0 : C ⊆ B
  --> s3 : {x, y} ⊆ B  ⊢ … ≤ chargeSum G B 1 + chargeSum G C 1
  obtain ⟨m, m0, m1, m2⟩ : ∃ m, m ∈ neutral {x, y} ∧ m x = 1 ∧ m y = -1 :=
    ⟨fun z => if z = x then 1 else if z = y then -1 else 0, ⟨by simp +contextual, by simp [hxy, hxy.symm]⟩,
      by simp [hxy.symm]⟩
  have m3 : Real.exp (-kap * (G x x + G y y - 2 * G x y)) = bw G B m := by
    simp only [bw_subset s3 m0]
    --> ⊢ Real.exp (-kap * (G x x + G y y - 2 * G x y)) = bw G {x, y} m
    simp only [bw, pairSum, Finset.sum_pair hxy, m1, m2, hG.1 y x]
    --> ⊢ … = Real.exp (-kap * (↑1 * ↑1 * G x x + ↑1 * ↑(-1) * G x y + (↑(-1) * ↑1 * G x y + ↑(-1) * ↑(-1) * G y y)))
    congr 1; push_cast; /-> ⊢ -kap * (G x x + G y y - 2 * G x y) = -kap * (1 * 1 * G x x + 1 * -1 * G x y + (-1 * 1 * G x y + -1 * -1 * G y y)) -/ ring
  have hZ {X} (h : X ⊆ B) := (hasSum_subtype_iff_indicator (f := bw G B) (s := neutral X)).1 (hasSum_Z hG h)
  --> hZ : ∀ {X : Finset Site}, X ⊆ B → HasSum ((neutral X).indicator (bw G B)) (chargeSum G X 1)
  have n0 (X q) : 0 ≤ (neutral X).indicator (bw G B) q := Set.indicator_nonneg (fun _ _ => bw_pos.le) _
  obtain ⟨H, h, h0, h1⟩ : ∃ H : (Site → ℤ) → ℝ, HasSum H (chargeSum G B 1 + chargeSum G C 1 -
      chargeSum G (insert x C) 1 - chargeSum G (insert y C) 1) ∧ (∀ q, 0 ≤ H q) ∧
      ∀ q ∈ neutral B, q x ≠ 0 → q y ≠ 0 → H q = bw G B q := by
    refine ⟨_, (((hZ le_rfl).add (hZ s0)).sub (hZ s1)).sub (hZ s2), fun q => ?_, fun q hq a b => ?_⟩
    --> q : Site → ℤ
    --> ⊢ 0 ≤ (neutral B).indicator (bw G B) q + (neutral C).indicator (bw G B) q - (neutral (insert x C)).indicator (bw G B) q - (neutral (insert y C)).indicator (bw G B) q
    · by_cases a : q ∈ neutral (insert x C) <;> by_cases b : q ∈ neutral (insert y C)
      --> a : q ∈ neutral (insert x C);  b : q ∈ neutral (insert y C)
      · have c : q ∈ neutral C := neutral_anti (Finset.subset_insert ..) a fun z hz => by
          --> z : Site;  hz : z ∉ C  ⊢ q z = 0
          by_cases e : z = x
          --> e : z = x
          · exact b.1 _ (by simp [e, hx, hxy])
          --> e : ¬z = x
          · exact a.1 _ (by simp [e, hz])
        simp [a, b, c, neutral_mono s1 a]
      --> a : q ∈ neutral (insert x C);  b : q ∉ neutral (insert y C)
      · simp [a, b, neutral_mono s1 a, n0]
      --> a : q ∉ neutral (insert x C);  b : q ∈ neutral (insert y C)
      · simp [a, b, neutral_mono s2 b, n0]
      --> a : q ∉ neutral (insert x C);  b : q ∉ neutral (insert y C)
      · simp [a, b, add_nonneg, n0]
    --> q : Site → ℤ;  hq : q ∈ neutral B;  a : q x ≠ 0;  b : q y ≠ 0
    --> ⊢ (neutral B).indicator (bw G B) q + (neutral C).indicator (bw G B) q - (neutral (insert x C)).indicator (bw G B) q - (neutral (insert y C)).indicator (bw G B) q = bw G B q
    · have c : q ∉ neutral C := fun e => a (e.1 _ hx)
      have d : q ∉ neutral (insert y C) := fun e => a (e.1 _ (by simp [hx, hxy]))
      have e : q ∉ neutral (insert x C) := fun e => b (e.1 _ (by simp [hy, hxy.symm]))
      simp [hq, c, d, e]
  have h2 (q : neutral C) {s : ℤ} (hs : s = 1 ∨ s = -1) := (h1 _ (neutral_add (neutral_mono s0 q.2) (neutral_mono s3 m0) s)
    (by simp [q.2.1 x hx, m1]; omega) (by simp [q.2.1 y hy, m2]; omega)).trans (bw_add hG.1 hs)
  --> h2 : ∀ (q : ↑(neutral C)) {s : ℤ}, s = 1 ∨ s = -1 → H (↑q + s • m) = bw G B ↑q * bw G B m * Real.exp (-(↑s * (2 * kap * cross G B (↑q) m)))
  have i1 (s : ℤ) : Function.Injective fun q : neutral C => q.1 + s • m := (add_left_injective _).comp Subtype.val_injective
  have i2 := (i1 1).sumElim (i1 (-1)) fun a b e => by simpa [a.2.1 x hx, b.2.1 x hx, m1] using congrFun e x
  --> i2 : Function.Injective (Sum.elim (fun q => ↑q + 1 • m) fun q => ↑q + -1 • m)
  have h3 (s) := (h.summable.comp_injective (i1 s)).hasSum
  --> h3 : ∀ (s : ℤ), HasSum (H ∘ fun q => ↑q + s • m) (∑' (b : ↑(neutral C)), (H ∘ fun q => ↑q + s • m) b)
  have h4 := hasSum_le_inj _ i2 (fun q _ => h0 q) (fun _ => le_rfl) (.sum (h3 1) (h3 (-1))) h
  --> h4 : ∑' (b : ↑(neutral C)), (H ∘ fun q => ↑q + 1 • m) b + ∑' (b : ↑(neutral C)), (H ∘ fun q => ↑q + -1 • m) b ≤ chargeSum G B 1 + chargeSum G C 1 - chargeSum G (insert x C) 1 - chargeSum G (insert y C) 1
  have h5 := hasSum_le (fun q => by
    --> q : ↑(neutral C)
    --> ⊢ 2 * bw G B m * bw G B ↑q ≤ (H ∘ fun q => ↑q + 1 • m) q + (H ∘ fun q => ↑q + -1 • m) q
    simp only [Function.comp_apply, h2 q (.inl rfl), h2 q (.inr rfl), ← mul_add]
    --> ⊢ 2 * bw G B m * bw G B ↑q ≤ bw G B ↑q * bw G B m * (Real.exp (-(↑1 * (2 * kap * cross G B (↑q) m))) + Real.exp (-(↑(-1) * (2 * kap * cross G B (↑q) m))))
    generalize 2 * kap * cross G B q m = t
    --> t : ℝ
    --> ⊢ 2 * bw G B m * bw G B ↑q ≤ bw G B ↑q * bw G B m * (Real.exp (-(↑1 * t)) + Real.exp (-(↑(-1) * t)))
    refine le_trans (by linarith) (mul_le_mul_of_nonneg_left (b := 2) ?_ (mul_pos bw_pos bw_pos).le)
    --> ⊢ 2 ≤ Real.exp (-(↑1 * t)) + Real.exp (-(↑(-1) * t))
    exact le_trans (by push_cast; linarith) (add_le_add (Real.add_one_le_exp _) (Real.add_one_le_exp _)))
    ((hasSum_Z hG s0).mul_left (2 * bw G B m)) ((h3 1).add (h3 (-1)))
  --> h5 : 2 * bw G B m * chargeSum G C 1 ≤ ∑' (b : ↑(neutral C)), (H ∘ fun q => ↑q + 1 • m) b + ∑' (b : ↑(neutral C)), (H ∘ fun q => ↑q + -1 • m) b
  rw [m3]
  --> ⊢ … + 2 * bw G B m * chargeSum G C 1 ≤ chargeSum G B 1 + chargeSum G C 1
  linarith

def link (t : ℝ) : ℝ := 1 - 2 / (Real.exp t + Real.exp (-t))

#pace
theorem link_mem (t : ℝ) : 0 ≤ link t ∧ link t ≤ 1 :=
  ⟨sub_nonneg.2 (div_le_one_of_le₀ (by linarith [Real.add_one_le_exp t, Real.add_one_le_exp (-t)]) (by positivity)),
    sub_le_self _ (by positivity)⟩

/-- The share of a configuration's weight that is due to the interaction of `U` with the rest of `B`. -/
def phi (G : Site → Site → ℝ) (B U : Finset Site) (q : Site → ℤ) : ℝ :=
  if ∑ x ∈ U, q x = 0 then link (2 * kap * pairSum (fun x y => if x ∈ U ∧ y ∉ U then G x y else 0) B q) else 1

#pace
theorem phi_mem : 0 ≤ phi G B U q ∧ phi G B U q ≤ 1 := by
  unfold phi; /-> ⊢ (0 ≤ if ∑ x ∈ U, q x = 0 then link (2 * kap * pairSum (fun x y => if x ∈ U ∧ y ∉ U then G x y else 0) B q) else 1) ∧ (if ∑ x ∈ U, q x = 0 then link (2 * kap * pairSum (fun x y => if x ∈ U ∧ y ∉ U then G x y else 0) B q) else 1) ≤ 1 -/ split_ifs <;> simp [link_mem]

#pace
theorem hasSum_phi (hG : Dominates G B) :
    HasSum (fun q : neutral B => bw G B q * phi G B U q) (chargeSum G B (phi G B U)) :=
  (hG.summable 1 0 fun q _ => by simpa [abs_of_nonneg phi_mem.1] using phi_mem.2).hasSum

#pace
theorem Z_split (hG : Dominates G B) (hU : U ⊆ B) :
    chargeSum G B (phi G B U) + chargeSum G U 1 * chargeSum G (B \ U) 1 ≤ chargeSum G B 1 := by
  have hP : B \ U ⊆ B := Finset.sdiff_subset
  have h := (hasSum_Z hG le_rfl).sub (hasSum_phi hG (U := U))
  --> h : HasSum (fun b => bw G B ↑b - bw G B ↑b * phi G B U ↑b) (chargeSum G B 1 - chargeSum G B (phi G B U))
  let i (s : ℤ) (a : neutral U × neutral (B \ U)) : neutral B :=
    ⟨_, neutral_add (neutral_mono hU a.1.2) (neutral_mono hP a.2.2) s⟩
  have z (q : neutral (B \ U)) (x) (hx : x ∈ U) : q.1 x = 0 := q.2.1 x (by simp [hx])
  have i1 {s : ℤ} (hs : s ≠ 0) : Function.Injective (i s) := fun a b e => by
    --> s : ℤ;  hs : s ≠ 0;  a b : ↑(neutral U) × ↑(neutral (B \ U));  e : i s a = i s b  ⊢ a = b
    ext x <;> have e := congrFun (congrArg Subtype.val e) x <;> by_cases hx : x ∈ U
    --> x : Site;  e : ↑(i s a) x = ↑(i s b) x;  hx : x ∈ U  ⊢ ↑a.1 x = ↑b.1 x
    · simpa [i, z _ x hx] using e
    --> x : Site;  e : ↑(i s a) x = ↑(i s b) x;  hx : x ∉ U  ⊢ ↑a.1 x = ↑b.1 x
    · rw [a.1.2.1 x hx, b.1.2.1 x hx]
    --> x : Site;  e : ↑(i s a) x = ↑(i s b) x;  hx : x ∈ U  ⊢ ↑a.2 x = ↑b.2 x
    · rw [z _ x hx, z _ x hx]
    --> x : Site;  e : ↑(i s a) x = ↑(i s b) x;  hx : x ∉ U  ⊢ ↑a.2 x = ↑b.2 x
    · simpa [i, a.1.2.1 x hx, b.1.2.1 x hx, hs] using e
  have h1 (s a) : phi G B U (i s a) = link (s * (2 * kap * cross G B a.1 a.2)) := by
    rw [phi, if_pos ((Finset.sum_congr rfl fun x hx => by simp [i, z _ x hx]).trans a.1.2.2), mul_left_comm]
    --> ⊢ link (2 * kap * pairSum (fun x y => if x ∈ U ∧ y ∉ U then G x y else 0) B ↑(i s a)) = link (2 * kap * (↑s * cross G B ↑a.1 ↑a.2))
    congr 2
    --> ⊢ pairSum (fun x y => if x ∈ U ∧ y ∉ U then G x y else 0) B ↑(i s a) = ↑s * cross G B ↑a.1 ↑a.2
    simp only [cross, Finset.mul_sum]
    --> ⊢ … = ∑ x ∈ B, ∑ i ∈ B, ↑s * (↑(↑a.1 x) * ↑(↑a.2 i) * G x i)
    refine Finset.sum_congr rfl fun x _ => Finset.sum_congr rfl fun y _ => ?_
    --> x : Site;  x✝¹ : x ∈ B;  y : Site;  x✝ : y ∈ B
    --> ⊢ ↑(↑(i s a) x) * ↑(↑(i s a) y) * … x y = ↑s * (↑(↑a.1 x) * ↑(↑a.2 y) * G x y)
    by_cases hy : y ∈ U
    --> hy : y ∈ U
    · simp [hy, z _ y hy]
    --> hy : y ∉ U
    by_cases hx : x ∈ U
    --> hx : x ∈ U
    · simp [i, hx, hy, z _ x hx, a.1.2.1 y hy]; /-> ⊢ ↑(↑a.1 x) * (↑s * ↑(↑a.2 y)) * G x y = ↑s * (↑(↑a.1 x) * ↑(↑a.2 y) * G x y) -/ ring
    --> hx : x ∉ U
    · simp [hx, a.1.2.1 x hx]
  have h2 {s : ℤ} (hs : s ≠ 0) := (h.summable.comp_injective (i1 hs)).hasSum
  --> h2 : ∀ {s : ℤ}, s ≠ 0 → HasSum ((fun b => bw G B ↑b - bw G B ↑b * phi G B U ↑b) ∘ i s) (∑' (b : ↑(neutral U) × ↑(neutral (B \ U))), ((fun b => bw G B ↑b - bw G B ↑b * phi G B U ↑b) ∘ i s) b)
  have h3 {s : ℤ} (hs : s ≠ 0) := hasSum_le_inj _ (i1 hs)
    (fun q _ => sub_nonneg.2 (mul_le_of_le_one_right bw_pos.le phi_mem.2)) (fun _ => le_rfl) (h2 hs) h
  --> h3 : ∀ {s : ℤ}, s ≠ 0 → ∑' (b : ↑(neutral U) × ↑(neutral (B \ U))), ((fun b => bw G B ↑b - bw G B ↑b * phi G B U ↑b) ∘ i s) b ≤ chargeSum G B 1 - chargeSum G B (phi G B U)
  have n1 : (-1 : ℤ) ≠ 0 := by simp
  have h4 := hasSum_le (fun a => by
    --> a : ↑(neutral U) × ↑(neutral (B \ U))
    --> ⊢ 2 * (bw G B ↑a.1 * bw G B ↑a.2) ≤ ((fun b => bw G B ↑b - bw G B ↑b * phi G B U ↑b) ∘ i 1) a + ((fun b => bw G B ↑b - bw G B ↑b * phi G B U ↑b) ∘ i (-1)) a
    simp only [Function.comp_apply, h1]
    --> ⊢ 2 * (bw G B ↑a.1 * bw G B ↑a.2) ≤ bw G B ↑(i 1 a) - bw G B ↑(i 1 a) * link (↑1 * (2 * kap * cross G B ↑a.1 ↑a.2)) + (bw G B ↑(i (-1) a) - bw G B ↑(i (-1) a) * link (↑(-1) * (2 * kap * cross G B ↑a.1 ↑a.2)))
    simp only [i, bw_add hG.1 (.inl rfl), bw_add hG.1 (.inr rfl), link]
    generalize 2 * kap * cross G B a.1 a.2 = t
    --> t : ℝ
    --> ⊢ 2 * (bw G B ↑a.1 * bw G B ↑a.2) ≤ bw G B ↑a.1 * bw G B ↑a.2 * Real.exp (-(↑1 * t)) - bw G B ↑a.1 * bw G B ↑a.2 * Real.exp (-(↑1 * t)) * (1 - 2 / (Real.exp (↑1 * t) + Real.exp (-(↑1 * t)))) + (bw G B ↑a.1 * bw G B ↑a.2 * Real.exp (-(↑(-1) * t)) - bw G B ↑a.1 * bw G B ↑a.2 * Real.exp (-(↑(-1) * t)) * (1 - 2 / (Real.exp (↑(-1) * t) + Real.exp (-(↑(-1) * t)))))
    simp only [Int.cast_neg, Int.cast_one, neg_mul, one_mul, neg_neg, add_comm (Real.exp (-t))]
    --> ⊢ 2 * (bw G B ↑a.1 * bw G B ↑a.2) ≤ bw G B ↑a.1 * bw G B ↑a.2 * Real.exp (-t) - bw G B ↑a.1 * bw G B ↑a.2 * Real.exp (-t) * (1 - 2 / (Real.exp t + Real.exp (-t))) + (bw G B ↑a.1 * bw G B ↑a.2 * Real.exp t - bw G B ↑a.1 * bw G B ↑a.2 * Real.exp t * (1 - 2 / (Real.exp t + Real.exp (-t))))
    apply le_of_eq; field_simp; /-> ⊢ 2 * bw G B ↑a.1 * bw G B ↑a.2 * (Real.exp t + Real.exp (-t)) = bw G B ↑a.1 * bw G B ↑a.2 * (Real.exp t + Real.exp (-t) - (Real.exp t + Real.exp (-t) - 2)) * (Real.exp (-t) + Real.exp t) -/ ring)
    (((hasSum_Z hG hU).mul (hasSum_Z hG hP) ((hasSum_Z hG hU).summable.mul_of_nonneg (hasSum_Z hG hP).summable
      (fun _ => bw_pos.le) fun _ => bw_pos.le)).mul_left 2) ((h2 one_ne_zero).add (h2 n1))
  --> h4 : 2 * (chargeSum G U 1 * chargeSum G (B \ U) 1) ≤ ∑' (b : ↑(neutral U) × ↑(neutral (B \ U))), ((fun b => bw G B ↑b - bw G B ↑b * phi G B U ↑b) ∘ i 1) b + ∑' (b : ↑(neutral U) × ↑(neutral (B \ U))), ((fun b => bw G B ↑b - bw G B ↑b * phi G B U ↑b) ∘ i (-1)) b
  linarith [h3 one_ne_zero, h3 n1]

def Before (y x : Site) : Prop := y.1 < x.1 ∨ y.1 = x.1 ∧ y.2 < x.2

#pace
theorem Z_peel (hG : Dominates G (insert x C)) (e : Site ≃+ Site) (h : ∀ y ∈ C, Before (e y) (e x)) :
    chargeSum G (insert x C) 1 ≤ Real.exp (value - gauss 0) * chargeSum G C 1 := by
  have h1 (y : Site) (n : ℤ × ℤ) :
      y - (n.1 • e.symm (1, 0) + n.2 • e.symm (0, 1)) ∈ ({x} : Finset Site) ↔ n = e y - e x := by
    rw [Finset.mem_singleton, ← e.injective.eq_iff, map_sub, map_add, map_zsmul, map_zsmul]
    --> ⊢ e y - (n.1 • e (e.symm (1, 0)) + n.2 • e (e.symm (0, 1))) = e x ↔ n = e y - e x
    simp [Prod.ext_iff]; /-> ⊢ (e y).1 - n.1 = (e x).1 ∧ (e y).2 - n.2 = (e x).2 ↔ n.1 = (e y).1 - (e x).1 ∧ n.2 = (e y).2 - (e x).2 -/ omega
  simpa using Dominates.tile_le (W := {x}) (P := C) (by simpa using hG) (a := e.symm (1, 0)) (b := e.symm (0, 1))
    (fun y => by simp only [h1, existsUnique_eq]) fun y hy => ⟨_, by simpa [Before, sub_eq_zero] using h y hy, (h1 _ _).2 rfl⟩

end

end DG.MC

end

section -- AllB.Box.Level




/-! Levels, and the program's weights of molecules, pairs and clusters. -/

namespace DG.Box

open Problem Finset Numerics Real

noncomputable section

variable {L n a b c q x y k l s j reach : ℕ}

#pace
/-- Removes the branches that only steer the C++ compiler. -/
theorem keep (p : Prop) [Decidable p] (y x : ℕ) : (if p then y else y + x % 1) = y := by simp [Nat.mod_one]

/-! The functions that are inlined. -/

instance noZone : Zone := ⟨0⟩

irreducible_def pot (a b : ℕ) : ℕ := b_D (max (T18 + a % T18 - b % T18) (T18 + b % T18 - a % T18))
irreducible_def less (s k : ℕ) : ℕ := if s < T56 then s - k * T48 else T56
irreducible_def flp (c : ℕ) : ℕ := c / T36 % 524288 * T36 + c % T18 * T18 + c / T18 % T18
irreducible_def typ (c : ℕ) : ℕ := if c < T36 then (c / T18 + T18 - c % T18) % T18 else T18 + c / T36
irreducible_def room (L e : ℕ) : ℕ := (L % 512 + 511 - e % 512) % 512

#pace
theorem len_le {e1 e2 : ℕ → ℕ} {h : ℝ} (he : ∀ i < 8192, e1 i ≤ 9223372036854775808 * Real.exp (-(h * 8192 * i)) ∧
    e2 i ≤ 4294967296 * Real.exp (-(h * i))) (l : ℕ) :
    ((if l < 67108864 then e1 (l / 8192 % 8192) / 4294967296 * e2 (l % 8192) +
      e1 (l / 8192 % 8192) % 4294967296 * e2 (l % 8192) / 4294967296 else 0 : ℕ) : ℝ) ≤
      9223372036854775808 * Real.exp (-(h * l)) := by
  split_ifs with m
  swap
  --> m : ¬l < 67108864  ⊢ ↑0 ≤ 9223372036854775808 * rexp (-(h * ↑l))
  · rw [Nat.cast_zero]; /-> ⊢ 0 ≤ 9223372036854775808 * rexp (-(h * ↑l)) -/ positivity
  --> m : l < 67108864
  --> ⊢ ↑(e1 (l / 8192 % 8192) / 4294967296 * e2 (l % 8192) + e1 (l / 8192 % 8192) % 4294967296 * e2 (l % 8192) / 4294967296) ≤ 9223372036854775808 * rexp (-(h * ↑l))
  have h1 := mul_le_mul (he (l / 8192 % 8192) (by omega)).1 (he (l % 8192) (by omega)).2 (Nat.cast_nonneg _) (by positivity)
  --> h1 : ↑(e1 (l / 8192 % 8192)) * ↑(e2 (l % 8192)) ≤ 9223372036854775808 * rexp (-(h * 8192 * ↑(l / 8192 % 8192))) * (4294967296 * rexp (-(h * ↑(l % 8192))))
  have h2 : (l : ℝ) = (8192 * (l / 8192 % 8192) + l % 8192 : ℕ) := congrArg _ (by omega)
  rw [mul_mul_mul_comm, ← Real.exp_add, show -(h * 8192 * (l / 8192 % 8192 : ℕ)) + -(h * (l % 8192 : ℕ)) = -(h * l) by
    rw [h2]; push_cast; ring] at h1
  --> h1 : ↑(e1 (l / 8192 % 8192)) * ↑(e2 (l % 8192)) ≤ 9223372036854775808 * 4294967296 * rexp (-(h * ↑l))
  have h3 (a b c : ℕ) : ((a / c * b + a % c * b / c : ℕ) : ℝ) * c ≤ a * b := by
    norm_cast
    --> ⊢ (a / c * b + a % c * b / c) * c ≤ a * b
    rw [add_mul]
    --> ⊢ a / c * b * c + a % c * b / c * c ≤ a * b
    exact (Nat.add_le_add_left (Nat.div_mul_le_self ..) _).trans_eq (by rw [mul_right_comm, ← add_mul, Nat.div_add_mod'])
  have h4 := (h3 _ _ 4294967296).trans h1
  --> h4 : ↑(e1 (l / 8192 % 8192) / 4294967296 * e2 (l % 8192) + e1 (l / 8192 % 8192) % 4294967296 * e2 (l % 8192) / 4294967296) * ↑4294967296 ≤ 9223372036854775808 * 4294967296 * rexp (-(h * ↑l))
  rw [Nat.cast_ofNat] at h4
  --> h4 : … * 4294967296 ≤ …
  linarith only [h4]

#pace
theorem Tables.len (h : Tables) (l : ℕ) : b_len l ≤ 9223372036854775808 * exp (-(b_h * 2097152 * l)) := by
  simpa only [b_len] using len_le h.e l

#pace
theorem h_eq : b_h = kap / 2 ^ 45 := by unfold b_h kap beta; /-> ⊢ π * π / 0.55 / 35184372088832 = π ^ 2 / (11 / 20) / 2 ^ 45 -/ ring

#pace
theorem h_pos : 0 < b_h := h_eq ▸ div_pos kap_pos (by positivity)

def ex (x : ℝ) : ℝ := exp (-(b_h * x))

#pace
theorem ex_pos {x : ℝ} : 0 < ex x := exp_pos _

#pace
theorem ex_add (x y : ℝ) : ex (x + y) = ex x * ex y := by simp only [ex, ← exp_add, mul_add, neg_add]

#pace
theorem ex_zero : ex 0 = 1 := by simp [ex]

#pace
theorem ex_sum {α : Type*} (S : Finset α) (f : α → ℝ) : ex (∑ a ∈ S, f a) = ∏ a ∈ S, ex (f a) := by
  simp only [ex, ← exp_sum, mul_sum, sum_neg_distrib]

#pace
theorem ex_le {x y : ℝ} (h : x ≤ y) : ex y ≤ ex x := exp_le_exp.2 (neg_le_neg (mul_le_mul_of_nonneg_left h h_pos.le))

/-- The weight that a sum of `k` levels stands for. -/
irreducible_def gw (k x : ℕ) : ℝ := if x < T56 then ex (x - k * T48) else 0

#pace
theorem gw_nonneg : 0 ≤ gw k x := gw_def .. ▸ ite_nonneg ex_pos.le le_rfl

#pace
theorem gw_lt (h : gw k x ≠ 0) : x < T56 := (ite_ne_right_iff.1 (gw_def .. ▸ h)).1

#pace
theorem gw_le {r : ℝ} (h : x < T56 → r + k * T48 ≤ x) : gw k x ≤ ex r := by
  rw [gw_def]
  --> ⊢ (if x < 72057594037927936 then ex (↑x - ↑k * 281474976710656) else 0) ≤ ex r
  split_ifs with c
  --> c : x < 72057594037927936  ⊢ ex (↑x - ↑k * 281474976710656) ≤ ex r
  exacts [ex_le (le_sub_iff_add_le.2 (h c)), ex_pos.le]

#pace
theorem gw_mono (h : x < T56 → y < T56 ∧ y + k * T48 ≤ x + l * T48) : gw k x ≤ gw l y := by
  by_cases c : x < T56
  --> c : x < 72057594037927936
  · rw [gw_def l, if_pos (h c).1]
    --> ⊢ gw k x ≤ ex (↑y - ↑l * 281474976710656)
    exact gw_le fun _ => by rw [sub_add_eq_add_sub, sub_le_iff_le_add]; /-> ⊢ ↑y + ↑k * 281474976710656 ≤ ↑x + ↑l * 281474976710656 -/ exact_mod_cast (h c).2
  --> c : ¬x < 72057594037927936
  · rw [gw_def, if_neg c]; /-> ⊢ 0 ≤ gw l y -/ exact gw_nonneg

#pace
theorem gw_add (k l : ℕ) {u v : ℝ} (hu : gw k x ≤ u) (hv : gw l y ≤ v) (e : n = k + l := by omega) : gw n (x + y) ≤ u * v := by
  refine le_trans ?_ (mul_le_mul hu hv gw_nonneg (gw_nonneg.trans hu))
  --> ⊢ gw n (x + y) ≤ gw k x * gw l y
  rw [gw_def, e]
  --> ⊢ (if x + y < 72057594037927936 then ex (↑(x + y) - ↑(k + l) * 281474976710656) else 0) ≤ gw k x * gw l y
  split_ifs with c
  --> c : x + y < 72057594037927936  ⊢ ex (↑(x + y) - ↑(k + l) * 281474976710656) ≤ gw k x * gw l y
  · rw [gw_def, gw_def, if_pos (by omega), if_pos (by omega), ← ex_add]
    --> ⊢ ex (↑(x + y) - ↑(k + l) * 281474976710656) ≤ ex (↑x - ↑k * 281474976710656 + (↑y - ↑l * 281474976710656))
    exact ex_le (by push_cast; /-> ⊢ ↑x - ↑k * 281474976710656 + (↑y - ↑l * 281474976710656) ≤ ↑x + ↑y - (↑k + ↑l) * 281474976710656 -/ linarith)
  --> c : ¬x + y < 72057594037927936  ⊢ 0 ≤ gw k x * gw l y
  · exact mul_nonneg gw_nonneg gw_nonneg

#pace
theorem gw_less : gw l (less s k) ≤ gw (k + l) s := gw_mono (by rw [less_def]; /-> ⊢ (if s < 72057594037927936 then s - k * 281474976710656 else 72057594037927936) < 72057594037927936 → s < 72057594037927936 ∧ s + l * 281474976710656 ≤ (if s < 72057594037927936 then s - k * 281474976710656 else 72057594037927936) + (k + l) * 281474976710656 -/ split_ifs <;> omega)

#pace
theorem gw_sum {f : ℕ → ℕ} {u : ℕ → ℝ} (k : ℕ) (h : ∀ i < n, gw k (f i) ≤ u i) (e : l = n * k := by omega) :
    gw l (∑ i ∈ range n, f i) ≤ ∏ i ∈ range n, u i := by
  subst e
  --> ⊢ gw (n * k) (∑ i ∈ range n, f i) ≤ ∏ i ∈ range n, u i
  induction n with
  --> h : ∀ i < 0, gw k (f i) ≤ u i  ⊢ gw (0 * k) (∑ i ∈ range 0, f i) ≤ ∏ i ∈ range 0, u i
  | zero => simp [gw_def, ex]
  | succ n ih =>
    --> ih : (∀ i < n, gw k (f i) ≤ u i) → gw (n * k) (∑ i ∈ range n, f i) ≤ ∏ i ∈ range n, u i
    --> h : ∀ i < n + 1, gw k (f i) ≤ u i
    --> ⊢ gw ((n + 1) * k) (∑ i ∈ range (n + 1), f i) ≤ ∏ i ∈ range (n + 1), u i
    rw [sum_range_succ, prod_range_succ]
    --> ⊢ gw ((n + 1) * k) (∑ x ∈ range n, f x + f n) ≤ (∏ x ∈ range n, u x) * u n
    exact gw_add _ _ (ih fun i hi => h i (by omega)) (h n (by omega)) (by ring)

#pace
theorem gw_shift : gw 1 (less (s + T48) k) ≤ gw k s := gw_less.trans (gw_mono (by omega))

#pace
theorem Tables.ratio (h : Tables) (hk : k < 4864) : gw 1 (b_lg k) ≤ b_ratio k := (gw_le (by simp)).trans (h.lg k hk)

#pace
theorem pot_comm (a b : ℕ) : pot a b = pot b a := by rw [pot_def, pot_def, max_comm]

#pace
theorem Tables.pot_self (h : Tables) (a : ℕ) : pot a a = 0 := by rw [pot_def, max_self, Nat.add_sub_cancel, h.zero]

#pace
theorem Tables.pot_le (h : Tables) (a b : ℕ) : pot a b ≤ T48 := pot_def .. ▸ h.le _ (by omega)

#pace
theorem pot_congr (h : a % T18 = b % T18) (c : ℕ) : pot a c = pot b c ∧ pot c a = pot c b := by simp only [pot_def, h, and_self]

#pace
theorem flp_spec (c : ℕ) : flp c % T18 = c / T18 % T18 ∧ flp c / T18 % T18 = c % T18 ∧ flp c / T36 = c / T36 % 524288 := by
  have h (a b c : ℕ) (hb : b < T18) (hc : c < T18) : (a * T36 + b * T18 + c) % T18 = c ∧ (a * T36 + b * T18 + c) / T18 % T18 = b ∧
      (a * T36 + b * T18 + c) / T36 = a := by
    rw [show (a * T36 + b * T18 + c) / T18 = a * T18 + b by omega]
    --> ⊢ … ∧ (a * 262144 + b) % 262144 = b ∧ …
    exact ⟨by omega, by omega, by omega⟩
  exact flp_def c ▸ h _ _ _ (by omega) (by omega)

#pace
theorem flp_mod (c : ℕ) : flp c % T18 = c / T18 % T18 ∧ flp c / T18 % T18 = c % T18 := (flp_spec c).imp_right And.left

#pace
theorem own_eq (x : ℕ) : b_own x = pot x (x / T18) + 8 := by simp only [b_own, keep, ← pot_def]

#pace
theorem order_eq (a b : ℕ) : b_order a b = pot a b / 8 * 524288 + (a % T18 + b % T18) := by simp only [b_order, keep, ← pot_def]

#pace
theorem size_one (h : c < T36) : b_size c = 1 := by rw [b_size, if_pos h]

#pace
theorem size_pos (c : ℕ) : 0 < b_size c := by rw [b_size]; /-> ⊢ 0 < if c < 68719476736 then 1 else b_tag (c / 68719476736) / 524288 - 1 + 1 -/ split_ifs <;> omega

#pace
theorem up_zero (c : ℕ) : b_up c 0 = c := by rw [b_up]; /-> ⊢ (if 0 = 0 then c else (if 0 = 0 then c else b_up c (0 - 1)) % 68719476736 + 68719476736 * (b_key ((if 0 = 0 then c else b_up c (0 - 1)) / 68719476736) / 274877906944 - 262144)) = c -/ exact if_pos rfl

#pace
theorem up_succ (c k : ℕ) : b_up c (k + 1) = b_up (b_up c k) 1 := by
  rw [b_up, b_up.eq_1 _ 1]
  --> ⊢ (if k + 1 = 0 then c else (if k + 1 = 0 then c else b_up c (k + 1 - 1)) % 68719476736 + 68719476736 * (b_key ((if k + 1 = 0 then c else b_up c (k + 1 - 1)) / 68719476736) / 274877906944 - 262144)) = if 1 = 0 then b_up c k else (if 1 = 0 then b_up c k else b_up (b_up c k) (1 - 1)) % 68719476736 + 68719476736 * (b_key ((if 1 = 0 then b_up c k else b_up (b_up c k) (1 - 1)) / 68719476736) / 274877906944 - 262144)
  simp only [Nat.succ_ne_zero, if_false, Nat.add_sub_cancel, Nat.sub_self, up_zero]

#pace
theorem mol_up (c k : ℕ) : b_mol (b_up c k) 0 = b_mol c k := by
  by_cases h : k = 0
  --> h : k = 0
  · rw [h, up_zero]
  --> h : ¬k = 0
  · simp only [b_mol, if_neg h, if_true]

#pace
theorem mol_root (h : c < T36) : b_mol c 0 = c := by simp only [b_mol, if_true, if_pos h]

#pace
theorem mol_lt (c : ℕ) : b_mol c 0 < T36 := by simp only [b_mol, if_true]; /-> ⊢ (if c < 68719476736 then c else b_last c % 68719476736) < 68719476736 -/ split_ifs <;> omega

#pace
theorem pair_spec (x reach y : ℕ) :
    let p := reach < min (min (pot x (y / T18)) (pot y (x / T18))) (min (pot x y) (pot (x / T18) (y / T18)))
    let e := pot x (y / T18) + pot y (x / T18)
    let g := pot x y + pot (x / T18) (y / T18)
    b_pair x reach y = T56 ∧ ¬(p ∧ e < 549755813888 + g ∧ g < 549755813888 + e) ∨
      b_pair x reach y + g = T48 + e ∧ p ∧ e < 549755813888 + g ∧ g < 549755813888 + e := by
  simp only [b_pair, keep, ← pot_def]
  generalize (min _ _ : ℕ) = p
  --> p : ℕ  ⊢ (long)
  split_ifs <;> omega

#pace
theorem pair_close (h : b_pair x b_six y = T56 ∨ b_pair y b_six x = T56) : b_pair x (max a b_six) y = T56 := by
  have h1 := pair_spec x b_six y
  --> h1 : have p := b_six < min (min (pot x (y / 262144)) (pot y (x / 262144))) (min (pot x y) (pot (x / 262144) (y / 262144))); have e := pot x (y / 262144) + pot y (x / 262144); have g := pot x y + pot (x / 262144) (y / 262144); b_pair x b_six y = 72057594037927936 ∧ ¬(p ∧ e < 549755813888 + g ∧ g < 549755813888 + e) ∨ b_pair x b_six y + g = 281474976710656 + e ∧ p ∧ e < 549755813888 + g ∧ g < 549755813888 + e
  have h2 := pair_spec y b_six x
  --> h2 : have p := b_six < min (min (pot y (x / 262144)) (pot x (y / 262144))) (min (pot y x) (pot (y / 262144) (x / 262144))); have e := pot y (x / 262144) + pot x (y / 262144); have g := pot y x + pot (y / 262144) (x / 262144); b_pair y b_six x = 72057594037927936 ∧ ¬(p ∧ e < 549755813888 + g ∧ g < 549755813888 + e) ∨ b_pair y b_six x + g = 281474976710656 + e ∧ p ∧ e < 549755813888 + g ∧ g < 549755813888 + e
  have h3 := pair_spec x (max a b_six) y
  simp only [pot_comm y x, pot_comm (y / T18) (x / T18), min_comm (pot y _), max_lt_iff] at h1 h2 h3
  generalize (min _ _ : ℕ) = p at h1 h2 h3
  --> p : ℕ
  omega

#pace
theorem pair_flp (h : b_pair x reach y < T56) : b_pair (flp x) reach y + b_pair x reach y = 562949953421312 ∧
    280925220896768 ≤ b_pair x reach y ∧ b_pair x reach y ≤ 282024732524544 := by
  have h1 := pair_spec x reach y
  --> h1 : have p := reach < min (min (pot x (y / 262144)) (pot y (x / 262144))) (min (pot x y) (pot (x / 262144) (y / 262144))); have e := pot x (y / 262144) + pot y (x / 262144); have g := pot x y + pot (x / 262144) (y / 262144); b_pair x reach y = 72057594037927936 ∧ ¬(p ∧ e < 549755813888 + g ∧ g < 549755813888 + e) ∨ b_pair x reach y + g = 281474976710656 + e ∧ p ∧ e < 549755813888 + g ∧ g < 549755813888 + e
  have h2 := pair_spec (flp x) reach y
  simp only [pot_congr (flp_mod x).1, pot_congr (flp_mod x).2, pot_comm y, lt_min_iff] at h1 h2
  omega

variable [Zone]

#pace
theorem bond_eq (c q : ℕ) :
    b_bond zone c q = less (∑ k ∈ range (b_size c), ∑ l ∈ range (b_size q), b_term zone c k q l + T48) (b_size c * b_size q) := by
  have h1 (x r q) := (b_pair.eq_1 x r q).symm
  simp only [keep, ← pot_def] at h1
  simp only [b_bond, keep, ← pot_def, h1, b_terms, ← less_def]
  --> ⊢ (if (if max c q < 68719476736 then b_pair c (max (b_own c) b_six) q else 72057594037927936) < 72057594037927936 then if max c q < 68719476736 then b_pair c (max (b_own c) b_six) q else 72057594037927936 else …) = less (∑ k ∈ range (b_size c), ∑ l ∈ range (b_size q), b_term zone c k q l + 281474976710656) (b_size c * b_size q)
  refine ite_eq_right_iff.2 fun h => ?_
  --> h : (if max c q < 68719476736 then b_pair c (max (b_own c) b_six) q else 72057594037927936) < 72057594037927936
  --> ⊢ (if max c q < 68719476736 then b_pair c (max (b_own c) b_six) q else 72057594037927936) = less (∑ k ∈ range (b_size c), ∑ l ∈ range (b_size q), b_term zone c k q l + 281474976710656) (b_size c * b_size q)
  have a := (ite_ne_right_iff.1 h.ne).1
  --> a : max c q < 68719476736
  rw [if_pos a] at h ⊢
  --> h : b_pair c (max (b_own c) b_six) q < 72057594037927936  ⊢ b_pair c (max (b_own c) b_six) q = …
  rw [max_lt_iff] at a
  --> a : c < 68719476736 ∧ q < 68719476736
  have := (pair_flp h).2.2
  --> this : b_pair c (max (b_own c) b_six) q ≤ 282024732524544
  simp only [size_one, mol_root, a, sum_range_one, b_term, if_pos h]
  --> ⊢ b_pair c (max (b_own c) b_six) q = less (b_pair c (max (b_own c) b_six) q + 281474976710656) (1 * 1)
  rw [less_def, if_pos (by omega)]
  --> ⊢ b_pair c (max (b_own c) b_six) q = b_pair c (max (b_own c) b_six) q + 281474976710656 - 1 * 1 * 281474976710656
  omega

#pace
theorem distant_eq (x reach q : ℕ) : b_distant x reach q =
    if b_size q < 9 then less (∑ l ∈ range (b_size q), b_pair x reach (b_mol q l) + T48) (b_size q) else T56 := by
  simp only [b_distant, ← less_def]

#pace
theorem far_eq (x reach q : ℕ) : (if q < T36 then b_pair x reach q else b_distant x reach q) = b_distant x reach q := by
  refine ite_eq_right_iff.2 fun h => ?_
  --> h : q < 68719476736  ⊢ b_pair x reach q = b_distant x reach q
  have := pair_spec x reach q
  --> this : have p := reach < min (min (pot x (q / 262144)) (pot q (x / 262144))) (min (pot x q) (pot (x / 262144) (q / 262144))); have e := pot x (q / 262144) + pot q (x / 262144); have g := pot x q + pot (x / 262144) (q / 262144); b_pair x reach q = 72057594037927936 ∧ ¬(p ∧ e < 549755813888 + g ∧ g < 549755813888 + e) ∨ b_pair x reach q + g = 281474976710656 + e ∧ p ∧ e < 549755813888 + g ∧ g < 549755813888 + e
  rw [distant_eq, size_one h, sum_range_one, mol_root h, less_def]
  --> ⊢ b_pair x reach q = if 1 < 9 then if b_pair x reach q + 281474976710656 < 72057594037927936 then b_pair x reach q + 281474976710656 - 1 * 281474976710656 else 72057594037927936 else 72057594037927936
  simp only [lt_min_iff] at this
  split_ifs <;> omega

#pace
theorem lt_of_sum {f : ℕ → ℕ} (h : ∑ i ∈ range n, f i < a) (i) (hi : i ∈ range n) : f i < a :=
  (single_le_sum (fun _ _ => Nat.zero_le _) hi).trans_lt h

#pace
theorem distant_spec (hx : x < T36) (h : b_distant x (max (b_own x) b_six) q < T56) :
    b_distant x (max (b_own x) b_six) q = b_bond zone x q ∧ b_bond zone (flp x) q + b_bond zone x q = 562949953421312 := by
  rw [distant_eq] at h ⊢
  --> h : (if b_size q < 9 then less (∑ l ∈ range (b_size q), b_pair x (max (b_own x) b_six) (b_mol q l) + 281474976710656) (b_size q) else 72057594037927936) < 72057594037927936
  --> ⊢ (if b_size q < 9 then less (∑ l ∈ range (b_size q), b_pair x (max (b_own x) b_six) (b_mol q l) + 281474976710656) (b_size q) else 72057594037927936) = b_bond zone x q ∧ …
  have h9 := (ite_ne_right_iff.1 h.ne).1
  --> h9 : b_size q < 9
  rw [if_pos h9] at h ⊢
  --> h : … < 72057594037927936  ⊢ … = b_bond zone x q ∧ …
  rw [less_def] at h
  --> h : (if … + 281474976710656 < 72057594037927936 then ∑ l ∈ range (b_size q), b_pair x (max (b_own x) b_six) (b_mol q l) + 281474976710656 - b_size q * 281474976710656 else 72057594037927936) < 72057594037927936
  have h1 (l hl) := pair_flp (lt_of_sum (Nat.lt_of_add_right_lt (ite_ne_right_iff.1 h.ne).1) l hl)
  --> h1 : ∀ l ∈ range (b_size q), b_pair (flp x) (max (b_own x) b_six) (b_mol q l) + b_pair x (max (b_own x) b_six) (b_mol q l) = 562949953421312 ∧ 280925220896768 ≤ b_pair x (max (b_own x) b_six) (b_mol q l) ∧ b_pair x (max (b_own x) b_six) (b_mol q l) ≤ 282024732524544
  have h2 {y} (hy : y < T36) (e : b_own y = b_own x) (h : ∀ l ∈ range (b_size q), b_pair y (max (b_own x) b_six) (b_mol q l) < T56) :
      b_bond zone y q = less (∑ l ∈ range (b_size q), b_pair y (max (b_own x) b_six) (b_mol q l) + T48) (b_size q) := by
    rw [bond_eq, size_one hy, sum_range_one, one_mul, sum_congr rfl fun l hl => ?_]
    --> l : ℕ;  hl : l ∈ range (b_size q)  ⊢ b_term zone y 0 q l = b_pair y (max (b_own x) b_six) (b_mol q l)
    simp only [b_term, mol_root hy, e, if_pos (h l hl)]
  clear h
  rw [h2 hx rfl fun l hl => by have := h1 l hl; omega, @h2 (flp x) (by rw [flp_def]; /-> ⊢ x / 68719476736 % 524288 * 68719476736 + x % 262144 * 262144 + x / 262144 % 262144 < 68719476736 -/ omega)
    (by simp only [own_eq, pot_congr (flp_mod x).1, pot_congr (flp_mod x).2, pot_comm x]) fun l hl => by have := h1 l hl; /-> l : ℕ;  hl : l ∈ range (b_size q);  this : b_pair (flp x) (max (b_own x) b_six) (b_mol q l) + b_pair x (max (b_own x) b_six) (b_mol q l) = 562949953421312 ∧ 280925220896768 ≤ b_pair x (max (b_own x) b_six) (b_mol q l) ∧ b_pair x (max (b_own x) b_six) (b_mol q l) ≤ 282024732524544  ⊢ b_pair (flp x) (max (b_own x) b_six) (b_mol q l) < 72057594037927936 -/ omega]
  --> ⊢ … = less (∑ l ∈ range (b_size q), b_pair x (max (b_own x) b_six) (b_mol q l) + 281474976710656) (b_size q) ∧ less (∑ l ∈ range (b_size q), b_pair (flp x) (max (b_own x) b_six) (b_mol q l) + 281474976710656) (b_size q) + less (∑ l ∈ range (b_size q), b_pair x (max (b_own x) b_six) (b_mol q l) + 281474976710656) (b_size q) = 562949953421312
  have a1 := sum_congr rfl fun l hl => (h1 l hl).1
  --> a1 : ∑ l ∈ range (b_size q), (b_pair (flp x) (max (b_own x) b_six) (b_mol q l) + b_pair x (max (b_own x) b_six) (b_mol q l)) = ∑ l ∈ range (b_size q), 562949953421312
  have a2 := sum_le_sum fun l hl => (h1 l hl).2.1
  --> a2 : ∑ i ∈ range (b_size q), 280925220896768 ≤ ∑ i ∈ range (b_size q), b_pair x (max (b_own x) b_six) (b_mol q i)
  have a3 := sum_le_sum fun l hl => (h1 l hl).2.2
  --> a3 : ∑ i ∈ range (b_size q), b_pair x (max (b_own x) b_six) (b_mol q i) ≤ ∑ i ∈ range (b_size q), 282024732524544
  simp only [sum_add_distrib, sum_const, card_range, smul_eq_mul] at a1 a2 a3
  --> a1 : ∑ x_1 ∈ range (b_size q), b_pair (flp x) (max (b_own x) b_six) (b_mol q x_1) + ∑ x_1 ∈ range (b_size q), b_pair x (max (b_own x) b_six) (b_mol q x_1) = b_size q * 562949953421312
  --> a2 : b_size q * 280925220896768 ≤ ∑ i ∈ range (b_size q), b_pair x (max (b_own x) b_six) (b_mol q i)
  --> a3 : ∑ i ∈ range (b_size q), b_pair x (max (b_own x) b_six) (b_mol q i) ≤ b_size q * 282024732524544
  refine ⟨rfl, ?_⟩
  --> ⊢ less (∑ l ∈ range (b_size q), b_pair (flp x) (max (b_own x) b_six) (b_mol q l) + 281474976710656) (b_size q) + less (∑ l ∈ range (b_size q), b_pair x (max (b_own x) b_six) (b_mol q l) + 281474976710656) (b_size q) = 562949953421312
  rw [less_def, less_def, if_pos (by omega), if_pos (by omega)]
  --> ⊢ … + 281474976710656 - b_size q * 281474976710656 + (… + 281474976710656 - b_size q * 281474976710656) = 562949953421312
  omega

def field (Q : ℕ → ℕ) (j c : ℕ) : ℕ := ∑ i ∈ range j, b_bond zone c (Q i)

#pace
/-- The quick way to compute the fields gives the same results. -/
theorem quick_eq {Q : ℕ → ℕ} {e : ℕ} (h : (if c < T36 then ∑ i ∈ range j, b_distant c (max (b_own c) b_six) (Q i) else T56) = e) :
    (if e < T56 then e else field Q j c) = field Q j c ∧
      (if e < T56 then j * 562949953421312 - e else field Q j (flp c)) = field Q j (flp c) := by
  by_cases he : e < T56
  swap
  --> he : ¬e < 72057594037927936
  · exact ⟨if_neg he, if_neg he⟩
  --> he : e < 72057594037927936
  have hc := (ite_ne_right_iff.1 (h.trans_ne he.ne)).1
  --> hc : c < 68719476736
  rw [if_pos hc] at h
  --> h : ∑ i ∈ range j, b_distant c (max (b_own c) b_six) (Q i) = e
  have h1 (i hi) := distant_spec hc (lt_of_sum (h.trans_lt he) i hi)
  --> h1 : ∀ i ∈ range j, b_distant c (max (b_own c) b_six) (Q i) = b_bond zone c (Q i) ∧ b_bond zone (flp c) (Q i) + b_bond zone c (Q i) = 562949953421312
  have a1 := sum_congr rfl fun l hl => (h1 l hl).1
  --> a1 : ∑ l ∈ range j, b_distant c (max (b_own c) b_six) (Q l) = ∑ l ∈ range j, b_bond zone c (Q l)
  have a2 := sum_congr rfl fun l hl => (h1 l hl).2
  --> a2 : ∑ l ∈ range j, (b_bond zone (flp c) (Q l) + b_bond zone c (Q l)) = ∑ l ∈ range j, 562949953421312
  rw [sum_add_distrib, sum_const, card_range, smul_eq_mul] at a2
  --> a2 : ∑ x ∈ range j, b_bond zone (flp c) (Q x) + ∑ x ∈ range j, b_bond zone c (Q x) = j * 562949953421312
  rw [if_pos he, if_pos he, field, field, ← a2, ← h, a1]
  --> ⊢ ∑ l ∈ range j, b_bond zone c (Q l) = ∑ i ∈ range j, b_bond zone c (Q i) ∧ ∑ x ∈ range j, b_bond zone (flp c) (Q x) + ∑ x ∈ range j, b_bond zone c (Q x) - ∑ l ∈ range j, b_bond zone c (Q l) = ∑ i ∈ range j, b_bond zone (flp c) (Q i)
  exact ⟨rfl, Nat.add_sub_cancel ..⟩

irreducible_def alone (L q : ℕ) : ℕ := if q < T36 then b_bare L q else b_whole zone L q

#pace
theorem alone_le : gw 1 (alone L c) ≤
    ∏ k ∈ range (b_size c), gw 1 (b_bare L (b_mol c k)) * gw 1 (link c k) * ∏ l ∈ range k, gw 1 (b_term zone c k c l) := by
  rw [alone_def]
  --> ⊢ gw 1 (if c < 68719476736 then b_bare L c else b_whole zone L c) ≤ …
  split_ifs with h
  --> h : c < 68719476736  ⊢ gw 1 (b_bare L c) ≤ …
  · simp [size_one h, mol_root h, link_def, up_zero, h, gw_def 1 T48, ex]
  --> h : ¬c < 68719476736  ⊢ gw 1 (b_whole zone L c) ≤ …
  · simp only [b_whole, ← less_def, ← link_def]
    --> ⊢ gw 1 (less (∑ x ∈ range (b_size c), less (b_bare L (b_mol c x) + link c x + ∑ l ∈ range x, b_term zone c x c l) (x + 1) + 281474976710656) (b_size c)) ≤ …
    exact gw_shift.trans (gw_sum 1 fun k _ => gw_less.trans (gw_add 2 k (gw_add 1 1 le_rfl le_rfl) (gw_sum 1 fun _ _ => le_rfl)))

#pace
theorem field_le {Q : ℕ → ℕ} :
    gw j (field Q j c) ≤ ∏ k ∈ range (b_size c), ∏ i ∈ range j, ∏ l ∈ range (b_size (Q i)), gw 1 (b_term zone c k (Q i) l) := by
  rw [prod_comm]
  --> ⊢ gw j (field Q j c) ≤ ∏ y ∈ range j, ∏ x ∈ range (b_size c), ∏ l ∈ range (b_size (Q y)), gw 1 (b_term zone c x (Q y) l)
  exact gw_sum 1 fun i _ => bond_eq .. ▸ gw_shift.trans (gw_sum _ (fun _ _ => gw_sum 1 fun _ _ => le_rfl) rfl)

end

end DG.Box

end

section -- AllB.Box.Forest


/-! A configuration has at most one stable set of molecules, and the chances of the ways to group them sum to at most 1. -/

namespace DG.Box

open Problem Finset Numerics Real

noncomputable section

variable {L a b c q x y k l s : ℕ} {S S' F F' C : Finset ℕ}

def site (a : ℕ) : Site := ((a % T18 % 720 : ℕ), (a % T18 / 720 : ℕ))

#pace
theorem site_inj : site a = site b ↔ a % T18 = b % T18 := by
  simp only [site, Prod.ext_iff, Nat.cast_inj]
  --> ⊢ a % 262144 % 720 = b % 262144 % 720 ∧ a % 262144 / 720 = b % 262144 / 720 ↔ a % 262144 = b % 262144
  generalize a % T18 = a, b % T18 = b
  --> ⊢ a % 720 = b % 720 ∧ a / 720 = b / 720 ↔ a = b
  omega

def cfg (S : Finset ℕ) (z : Site) : ℤ := ∑ x ∈ S, ((if site x = z then 1 else 0) - if site (x / T18) = z then 1 else 0)

def Stable (S : Finset ℕ) : Prop := ∀ x ∈ S, x < T36 ∧ 8 ≤ pot x (x / T18) ∧ ∀ y ∈ S, min (key x x) (key y y) ≤ key x y

#pace
theorem Stable.ne (t : Tables) (h : Stable S) (hx : x ∈ S) (hy : y ∈ S) : site x ≠ site (y / T18) := fun e => by
  --> ⊢ False
  have h1 := (h x hx).2.2 y hy
  --> h1 : min (key x x) (key y y) ≤ key x y
  have h2 := (h x hx).2.1
  --> h2 : 8 ≤ pot x (x / 262144)
  have h3 := (h y hy).2.1
  --> h3 : 8 ≤ pot y (y / 262144)
  simp only [key_def, order_eq, (pot_congr (site_inj.1 e) (y / T18)).1, t.pot_self] at h1
  --> h1 : min (pot x (x / 262144) / 8 * 524288 + (x % 262144 + x / 262144 % 262144)) (pot y (y / 262144) / 8 * 524288 + (y % 262144 + y / 262144 % 262144)) ≤ 0 / 8 * 524288 + (x % 262144 + y / 262144 % 262144)
  generalize x / T18 = a, y / T18 = b at *
  --> a b : ℕ;  e : site x = site b;  h2 : 8 ≤ pot x a;  h3 : 8 ≤ pot y b
  --> h1 : min (pot x a / 8 * 524288 + (x % 262144 + a % 262144)) (pot y b / 8 * 524288 + (y % 262144 + b % 262144)) ≤ 0 / 8 * 524288 + (x % 262144 + b % 262144)
  omega

#pace
theorem exists_end {P N : ℕ → Prop} [DecidablePred P] [DecidablePred N] (hx : x ∈ S) (h1 : P x) (h2 : ∀ y ∈ S, ¬N y)
    (e : ∑ x ∈ S, ((if P x then 1 else 0) - if N x then 1 else 0) = ∑ x ∈ S', ((if P x then 1 else 0) - if N x then 1 else 0 : ℤ)) :
    ∃ y ∈ S', P y := by
  by_contra! h
  --> h : ∀ y ∈ S', ¬P y  ⊢ False
  refine e.not_gt ((sum_nonpos fun y hy => ?_).trans_lt (sum_pos' (fun y hy => ?_) ⟨x, hx, by simp [h1, h2 x hx]⟩))
  --> y : ℕ;  hy : y ∈ S'  ⊢ ((if P y then 1 else 0) - if N y then 1 else 0) ≤ 0
  · rw [if_neg (h y hy)]; /-> ⊢ (0 - if N y then 1 else 0) ≤ 0 -/ split_ifs <;> simp
  --> y : ℕ;  hy : y ∈ S  ⊢ 0 ≤ (if P y then 1 else 0) - if N y then 1 else 0
  · rw [if_neg (h2 y hy)]; /-> ⊢ 0 ≤ (if P y then 1 else 0) - 0 -/ split_ifs <;> simp

#pace
theorem Stable.unique (t : Tables) (h : Stable S) (h' : Stable S') (e : cfg S = cfg S') : S ⊆ S' := fun x hx => by
  --> ⊢ x ∈ S'
  induction hK : key x x using Nat.strong_induction_on generalizing S S' x with | _ K ih
  --> K : ℕ
  --> ih : ∀ m < K, ∀ {S S' : Finset ℕ}, Stable S → Stable S' → cfg S = cfg S' → ∀ x ∈ S, key x x = m → x ∈ S'
  --> hK : key x x = K
  subst hK
  --> ih : ∀ m < key x x, ∀ {S S' : Finset ℕ}, Stable S → Stable S' → cfg S = cfg S' → ∀ x ∈ S, key x x = m → x ∈ S'
  by_contra hn
  --> hn : x ∉ S'  ⊢ False
  have m := mem_sdiff.2 ⟨hx, hn⟩
  --> m : x ∈ S \ S'
  have e1 (z) := sum_sdiff_eq_sum_sdiff_iff.2 (congrFun e z)
  --> e1 : ∀ (z : Site), ∑ i ∈ S \ S', ((if site i = z then 1 else 0) - if site (i / 262144) = z then 1 else 0) = ∑ i ∈ S' \ S, ((if site i = z then 1 else 0) - if site (i / 262144) = z then 1 else 0)
  obtain ⟨y, hy, a⟩ := exists_end (P := (site · = site x)) m rfl (fun y hy => (h.ne t hx (sdiff_subset hy)).symm) (e1 (site x))
  --> y : ℕ;  hy : y ∈ S' \ S;  a : site y = site x
  obtain ⟨z, hz, b⟩ := exists_end (S' := S' \ S) (P := fun y => site (y / T18) = site (x / T18)) m rfl
    (fun y hy => h.ne t (sdiff_subset hy) hx) (by simpa only [← sum_neg_distrib, neg_sub] using congrArg Neg.neg (e1 (site (x / T18))))
  --> z : ℕ;  hz : z ∈ S' \ S;  b : site (z / 262144) = site (x / 262144)
  rw [site_inj] at a b
  --> a : y % 262144 = x % 262144;  b : z / 262144 % 262144 = x / 262144 % 262144
  have h1 (y) (hy : y ∈ S' \ S) (a : y % T18 = x % T18 ∨ y / T18 % T18 = x / T18 % T18) : key x x < key y y := by
    rw [mem_sdiff] at hy
    --> hy : y ∈ S' ∧ y ∉ S
    refine lt_of_le_of_ne (not_lt.1 fun l => hy.2 (ih _ l h' h e.symm y hy.1 rfl)) fun r => hy.2 ?_
    --> r : key x x = key y y  ⊢ y ∈ S
    have i := (h x hx).1
    --> i : x < 68719476736
    have j := (h' y hy.1).1
    --> j : y < 68719476736
    replace r := congrArg (· % 524288) r
    --> r : key x x % 524288 = key y y % 524288
    simp only [key_def, order_eq, Nat.mul_add_mod'] at r
    --> r : (x % 262144 + x / 262144 % 262144) % 524288 = (y % 262144 + y / 262144 % 262144) % 524288
    rw [Nat.mod_eq_of_lt (b := 524288) (by omega), Nat.mod_eq_of_lt (b := 524288) (by omega)] at r
    --> r : x % 262144 + x / 262144 % 262144 = y % 262144 + y / 262144 % 262144
    rwa [show y = x by omega]
  refine (lt_min (h1 y hy (.inl a)) (h1 z hz (.inr b))).not_ge (((h' y (sdiff_subset hy)).2.2 z (sdiff_subset hz)).trans_eq ?_)
  --> ⊢ key y z = key x x
  simp only [key_def, order_eq, pot_def, a, b]

def mols (F : Finset ℕ) : Finset ℕ := F.image (b_mol · 0)

#pace
theorem Forest.unique (h : Forest F) (h' : Forest F') (e : mols F = mols F') (c : ∀ s ∈ F, ¬Tails F' s) (c' : ∀ s ∈ F', ¬Tails F s) :
    F ⊆ F' := fun s hs => by
  --> ⊢ s ∈ F'
  induction hK : b_rank s using Nat.strong_induction_on generalizing F F' s with | _ K ih
  --> K : ℕ
  --> ih : ∀ m < K, ∀ {F F' : Finset ℕ}, Forest F → Forest F' → mols F = mols F' → (∀ s ∈ F, ¬Tails F' s) → (∀ s ∈ F', ¬Tails F s) → ∀ s ∈ F, b_rank s = m → s ∈ F'
  --> hK : b_rank s = K
  subst hK
  --> ih : ∀ m < b_rank s, …
  by_contra hn
  --> hn : s ∉ F'  ⊢ False
  have h1 (b) (hb : b ∈ F') (r : b ∈ F → b = s) : b_rank s ≤ b_rank b := not_lt.1 fun l => hn (r (ih _ l h' h e.symm c' c b hb rfl) ▸ hb)
  obtain ⟨b, hb, m⟩ := mem_image.1 (e.le (mem_image_of_mem _ hs))
  --> b : ℕ;  hb : b ∈ F';  m : b_mol b 0 = b_mol s 0
  have h2 := h1 b hb fun i => h.inj s hs b i m
  --> h2 : b_rank s ≤ b_rank b
  have h3 : T36 ≤ s := not_lt.1 fun l => by
    --> l : s < 68719476736
    rw [mol_root l] at m
    --> m : b_mol b 0 = s
    exact h2.not_gt (m ▸ (h'.good b hb (not_lt.1 fun l => hn (by rwa [← m, mol_root l]))).1.2.2.1)
  obtain ⟨g, u⟩ := h.good s hs h3
  --> g : Good s;  u : b_up s 1 ∈ F
  exact c s hs ⟨⟨h3, g⟩, hn, ih _ g.2.1 h h' e c c' _ u rfl, ⟨b, hb, m, h2⟩, fun c hc l r => h1 c hc fun i => h.chain s hs c i h3 l r⟩

variable [Zone]

irreducible_def pen (s : ℕ) : ℕ := 536870912 * (b_fee zone s % 256 + 1) ^ 2

#pace
theorem ex_mem (k : ℕ) : 0 ≤ ex k ∧ ex k ≤ 1 := ⟨ex_pos.le, ex_zero ▸ ex_le k.cast_nonneg⟩

def prob (C F : Finset ℕ) : ℝ := ∏ s ∈ C, coin (ex (pen s)) (s ∈ F ∧ T36 ≤ s) (Tails F s)

#pace
theorem prob_nonneg : 0 ≤ prob C F := prod_nonneg fun _ _ => coin_nonneg (ex_mem _)

#pace
theorem sum_prob (t : Tables) {T : Finset (Finset ℕ)} {q : Site → ℤ} (h : ∀ F ∈ T, F ⊆ C ∧ Forest F ∧ Stable (mols F))
    (e : ∀ F ∈ T, cfg (mols F) = q) : ∑ F ∈ T, prob C F ≤ 1 := by
  refine coins (fun _ => ex_mem _) C fun F i F' j r => ?_
  --> F : Finset ℕ;  i : F ∈ T;  F' : Finset ℕ;  j : F' ∈ T
  --> r : ∀ s ∈ C, (s ∈ F ∧ 68719476736 ≤ s → ¬Tails F' s) ∧ (s ∈ F' ∧ 68719476736 ≤ s → ¬Tails F s)
  --> ⊢ F = F'
  obtain ⟨a, b, c⟩ := h F i
  --> a : F ⊆ C;  b : Forest F;  c : Stable (mols F)
  obtain ⟨a', b', c'⟩ := h F' j
  --> a' : F' ⊆ C;  b' : Forest F';  c' : Stable (mols F')
  replace e := (e F i).trans (e F' j).symm
  --> e : cfg (mols F) = cfg (mols F')
  replace e := (c.unique t c' e).antisymm (c'.unique t c e.symm)
  --> e : mols F = mols F'
  have h1 (s) (i : s ∈ F) (j : Tails F' s) := (r s (a i)).1 ⟨i, j.1.1⟩ j
  --> h1 : ∀ s ∈ F, Tails F' s → False
  have h2 (s) (i : s ∈ F') (j : Tails F s) := (r s (a' i)).2 ⟨i, j.1.1⟩ j
  --> h2 : ∀ s ∈ F', Tails F s → False
  exact (b.unique b' e h1 h2).antisymm (b'.unique b e.symm h2 h1)

def heads (s : ℕ) : ℝ := if T36 ≤ s then 1 - ex (pen s) else 1

#pace
theorem heads_nonneg : 0 ≤ heads s := ite_nonneg (sub_nonneg.2 (ex_mem _).2) zero_le_one

#pace
open Classical in
theorem prob_eq (h : F ⊆ C) : prob C F = (∏ s ∈ F, heads s) * ex (∑ s ∈ C with Tails F s, pen s : ℕ) := by
  conv_rhs => rw [← prod_congr (inter_eq_right.2 h) fun _ _ => rfl, ← prod_ite_mem, Nat.cast_sum, ex_sum, prod_filter, ← prod_mul_distrib]
  --> ⊢ prob C F = ∏ x ∈ C, (if x ∈ F then heads x else 1) * if Tails F x then ex ↑(pen x) else 1
  refine prod_congr rfl fun s _ => ?_
  --> s : ℕ;  x✝ : s ∈ C
  --> ⊢ coin (ex ↑(pen s)) (s ∈ F ∧ 68719476736 ≤ s) (Tails F s) = (if s ∈ F then heads s else 1) * if Tails F s then ex ↑(pen s) else 1
  by_cases a : Tails F s
  --> a : Tails F s
  · simp [coin, a, a.out]
  --> a : ¬Tails F s
  · by_cases b : s ∈ F <;> by_cases c : T36 ≤ s <;> simp [coin, heads, a, b, c]

#pace
theorem bare_spec (h : b_bare L x < T56) : (inn L x = 1 ∧ inn L (x / T18) = 1 ∧ 8 ≤ pot x (x / T18)) ∧ b_bare L x = pot x (x / T18) + T48 := by
  simp only [b_bare, keep, ← pot_def, ← inn_def] at h ⊢
  --> h : (if inn L x = 1 ∧ inn L (x / 262144) = 1 ∧ 8 ≤ pot x (x / 262144) then pot x (x / 262144) + 281474976710656 else 72057594037927936) < 72057594037927936
  --> ⊢ … ∧ (if inn L x = 1 ∧ inn L (x / 262144) = 1 ∧ 8 ≤ pot x (x / 262144) then … else 72057594037927936) = pot x (x / 262144) + 281474976710656
  exact (fun c => ⟨c, if_pos c⟩) (ite_ne_right_iff.1 h.ne).1

#pace
theorem link_spec (h : link c k < T56) : ((k + 1 < b_size c ↔ T36 ≤ b_up c k) ∧ (T36 ≤ b_up c k → Good (b_up c k))) ∧
    (Tables → gw 1 (link c k) ≤ heads (b_up c k)) := by
  rw [link_def] at h ⊢
  --> h : (if k + 1 < b_size c then b_claim zone (b_up c k) else if b_up c k < 68719476736 then 281474976710656 else 72057594037927936) < 72057594037927936
  --> ⊢ … ∧ (Tables → gw 1 (if k + 1 < b_size c then b_claim zone (b_up c k) else if b_up c k < 68719476736 then 281474976710656 else 72057594037927936) ≤ heads (b_up c k))
  generalize b_up c k = s at *
  --> s : ℕ
  --> h : (if k + 1 < b_size c then b_claim zone s else if s < 68719476736 then 281474976710656 else 72057594037927936) < 72057594037927936
  --> ⊢ ((k + 1 < b_size c ↔ 68719476736 ≤ s) ∧ (68719476736 ≤ s → Good s)) ∧ (Tables → gw 1 (if k + 1 < b_size c then b_claim zone s else if s < 68719476736 then 281474976710656 else 72057594037927936) ≤ heads s)
  by_cases a : k + 1 < b_size c
  --> a : k + 1 < b_size c
  · simp only [if_pos a, b_claim] at h ⊢
    --> h : (if 68719476736 ≤ s ∧ b_next (b_up s 1) (b_mol s 0) = s ∧ b_rank (b_up s 1) < b_rank s ∧ b_rank s < b_rank (b_mol s 0) ∧ b_pair (b_mol (b_up s 1) 0) b_six (b_mol s 0) = 72057594037927936 then b_lg (4608 + b_fee zone s % 256) else 72057594037927936) < 72057594037927936
    --> ⊢ … ∧ (Tables → gw 1 (if 68719476736 ≤ s ∧ b_next (b_up s 1) (b_mol s 0) = s ∧ b_rank (b_up s 1) < b_rank s ∧ b_rank s < b_rank (b_mol s 0) ∧ b_pair (b_mol (b_up s 1) 0) b_six (b_mol s 0) = 72057594037927936 then b_lg (4608 + b_fee zone s % 256) else 72057594037927936) ≤ heads s)
    have b := (ite_ne_right_iff.1 h.ne).1
    --> b : 68719476736 ≤ s ∧ b_next (b_up s 1) (b_mol s 0) = s ∧ b_rank (b_up s 1) < b_rank s ∧ b_rank s < b_rank (b_mol s 0) ∧ b_pair (b_mol (b_up s 1) 0) b_six (b_mol s 0) = 72057594037927936
    clear h
    refine ⟨⟨iff_of_true a b.1, fun _ => b.2⟩, fun t => ?_⟩
    --> t : Tables
    --> ⊢ gw 1 (if 68719476736 ≤ s ∧ b_next (b_up s 1) (b_mol s 0) = s ∧ b_rank (b_up s 1) < b_rank s ∧ b_rank s < b_rank (b_mol s 0) ∧ b_pair (b_mol (b_up s 1) 0) b_six (b_mol s 0) = 72057594037927936 then b_lg (4608 + b_fee zone s % 256) else 72057594037927936) ≤ heads s
    rw [if_pos b, heads, if_pos b.1, pen_def]
    --> ⊢ gw 1 (b_lg (4608 + b_fee zone s % 256)) ≤ 1 - ex ↑(536870912 * (b_fee zone s % 256 + 1) ^ 2)
    clear b
    refine (t.ratio (by omega)).trans_eq ?_
    --> ⊢ b_ratio (4608 + b_fee zone s % 256) = 1 - ex ↑(536870912 * (b_fee zone s % 256 + 1) ^ 2)
    rw [b_ratio, if_neg (by omega), if_neg (by omega), show 4608 + b_fee zone s % 256 - 4607 = b_fee zone s % 256 + 1 by omega,
      ex, Nat.cast_mul, Nat.cast_ofNat, mul_assoc]
  --> a : ¬k + 1 < b_size c
  · rw [if_neg a] at h ⊢
    --> h : (if s < 68719476736 then 281474976710656 else 72057594037927936) < 72057594037927936
    --> ⊢ … ∧ (Tables → gw 1 (if s < 68719476736 then 281474976710656 else 72057594037927936) ≤ heads s)
    have b := (ite_ne_right_iff.1 h.ne).1
    --> b : s < 68719476736
    simp [a, b, b.not_ge, heads, gw_def, ex]

#pace
theorem term_spec (h : b_term zone c k q l < T56) (hx : b_mol c k = x) (hy : b_mol q l = y) :
    (x ≠ y ∧ min (key x x) (key y y) ≤ min (key x y) (key y x)) ∧ T48 + pot x (y / T18) + pot y (x / T18) +
      (if b_pair x b_six y = T56 then b_test zone c k (b_up q l) else 0) + (if b_pair y b_six x = T56 then b_test zone q l (b_up c k) else 0) ≤
        b_term zone c k q l + pot x y + pot (x / T18) (y / T18) := by
  simp only [b_term, hx, hy, keep, ← pot_def, ← key_def] at h ⊢
  --> h : (if b_pair x (max (b_own x) b_six) y < 72057594037927936 then b_pair x (max (b_own x) b_six) y else if x ≠ y ∧ min (key x x) (key y y) ≤ min (key x y) (key y x) then pot x (y / 262144) + pot y (x / 262144) + 281474976710656 - (pot x y + pot (x / 262144) (y / 262144)) + (b_test zone c k (b_up q l) + b_test zone q l (b_up c k)) else 72057594037927936) < 72057594037927936
  --> ⊢ … ∧ … ≤ (if b_pair x (max (b_own x) b_six) y < 72057594037927936 then b_pair x (max (b_own x) b_six) y else if x ≠ y ∧ min (key x x) (key y y) ≤ min (key x y) (key y x) then pot x (y / 262144) + pot y (x / 262144) + 281474976710656 - (pot x y + pot (x / 262144) (y / 262144)) + (b_test zone c k (b_up q l) + b_test zone q l (b_up c k)) else 72057594037927936) + pot x y + pot (x / 262144) (y / 262144)
  by_cases a : b_pair x (max (b_own x) b_six) y < T56
  --> a : b_pair x (max (b_own x) b_six) y < 72057594037927936
  · clear h
    rw [if_pos a, if_neg fun e => a.ne (pair_close (.inl e)), if_neg fun e => a.ne (pair_close (.inr e))]
    --> ⊢ … ∧ … + 0 + 0 ≤ b_pair x (max (b_own x) b_six) y + pot x y + pot (x / 262144) (y / 262144)
    obtain ⟨h1, h2, -⟩ := (pair_spec ..).resolve_left fun e => a.ne e.1
    --> h1 : b_pair x (max (b_own x) b_six) y + (pot x y + pot (x / 262144) (y / 262144)) = 281474976710656 + (pot x (y / 262144) + pot y (x / 262144))
    --> h2 : max (b_own x) b_six < min (min (pot x (y / 262144)) (pot y (x / 262144))) (min (pot x y) (pot (x / 262144) (y / 262144)))
    simp only [lt_min_iff, max_lt_iff, own_eq] at h2
    --> h2 : ((pot x (x / 262144) + 8 < pot x (y / 262144) ∧ b_six < pot x (y / 262144)) ∧ pot x (x / 262144) + 8 < pot y (x / 262144) ∧ b_six < pot y (x / 262144)) ∧ (pot x (x / 262144) + 8 < pot x y ∧ b_six < pot x y) ∧ pot x (x / 262144) + 8 < pot (x / 262144) (y / 262144) ∧ b_six < pot (x / 262144) (y / 262144)
    obtain ⟨⟨⟨h2, -⟩, h3, -⟩, -⟩ := h2
    --> h2 : pot x (x / 262144) + 8 < pot x (y / 262144);  h3 : pot x (x / 262144) + 8 < pot y (x / 262144)
    refine ⟨⟨fun e => h2.not_ge (e ▸ le_self_add), min_le_of_left_le ?_⟩, by omega⟩
    --> ⊢ key x x ≤ min (key x y) (key y x)
    clear h1 a
    simp only [key_def, order_eq]
    --> ⊢ pot x (x / 262144) / 8 * 524288 + (x % 262144 + x / 262144 % 262144) ≤ min (pot x (y / 262144) / 8 * 524288 + (x % 262144 + y / 262144 % 262144)) (pot y (x / 262144) / 8 * 524288 + (y % 262144 + x / 262144 % 262144))
    generalize x / T18 = a, y / T18 = b at *
    --> a b : ℕ;  h2 : pot x a + 8 < pot x b;  h3 : pot x a + 8 < pot y a
    --> ⊢ pot x a / 8 * 524288 + (x % 262144 + a % 262144) ≤ min (pot x b / 8 * 524288 + (x % 262144 + b % 262144)) (pot y a / 8 * 524288 + (y % 262144 + a % 262144))
    exact le_min (by omega) (by omega)
  --> a : ¬b_pair x (max (b_own x) b_six) y < 72057594037927936
  · rw [if_neg a] at h ⊢
    --> h : (if … then … else 72057594037927936) < 72057594037927936
    --> ⊢ … ∧ … ≤ (if … then … else 72057594037927936) + pot x y + pot (x / 262144) (y / 262144)
    have b := (ite_ne_right_iff.1 h.ne).1
    --> b : x ≠ y ∧ min (key x x) (key y y) ≤ min (key x y) (key y x)
    rw [if_pos b]
    --> ⊢ … ∧ … ≤ … + pot x y + pot (x / 262144) (y / 262144)
    refine ⟨b, ?_⟩
    clear h b a
    split_ifs <;> omega

end

end DG.Box

end

section -- AllB.Box.Total


/-! The weights of all lists of clusters sum to at most the partition function. -/

namespace DG.Box

open Problem Finset Numerics Real

noncomputable section

variable {L n m j x y s : ℕ} {Q Q' : ℕ → ℕ} {a b : Ix} {C : Finset ℕ}

def win (L : ℕ) : Finset Site := Ico 0 (L : ℤ) ×ˢ Ico 0 (L : ℤ)

#pace
theorem mem_win {z : Site} : z ∈ win L ↔ 0 ≤ z.1 ∧ z.1 < L ∧ 0 ≤ z.2 ∧ z.2 < L := by simp [win, and_assoc]

#pace
theorem site_mem : site x ∈ win L ↔ x % T18 % 720 < L ∧ x % T18 / 720 < L := by
  simp only [mem_win, site, Nat.cast_nonneg, Nat.cast_lt, true_and]

#pace
theorem inn_eq (L x : ℕ) : inn L x = if site x ∈ win L then 1 else 0 := by simp only [inn_def, site_mem, max_lt_iff]

#pace
theorem G_comm (x y : Site) : G x y = G y x := by rw [G, ← neg_sub]; /-> ⊢ -↑(b_A (-(y - x)).1.natAbs (-(y - x)).2.natAbs) / 2 ^ 46 = G y x -/ simp only [G, Prod.fst_neg, Prod.snd_neg, Int.natAbs_neg]

#pace
theorem G_site (hR : L ≤ b_R ∧ b_R ≤ 360) (hx : site x ∈ win L) (hy : site y ∈ win L) : G (site x) (site y) = -pot x y / 2 ^ 46 := by
  wlog h : y % T18 ≤ x % T18 generalizing x y
  --> this : ∀ {x y : ℕ}, site x ∈ win L → site y ∈ win L → y % 262144 ≤ x % 262144 → G (site x) (site y) = -↑(pot x y) / 2 ^ 46
  --> h : ¬y % 262144 ≤ x % 262144
  · rw [G_comm, pot_comm]; /-> ⊢ G (site y) (site x) = -↑(pot y x) / 2 ^ 46 -/ exact this hy hx (by omega)
  --> h : y % 262144 ≤ x % 262144
  rw [site_mem] at hx hy
  --> hx : x % 262144 % 720 < L ∧ x % 262144 / 720 < L;  hy : y % 262144 % 720 < L ∧ y % 262144 / 720 < L
  simp only [G, pot_def, site, Prod.mk_sub_mk]
  --> ⊢ -↑(b_A (↑(x % 262144 % 720) - ↑(y % 262144 % 720)).natAbs (↑(x % 262144 / 720) - ↑(y % 262144 / 720)).natAbs) / 2 ^ 46 = -↑(b_D (max (262144 + x % 262144 - y % 262144) (262144 + y % 262144 - x % 262144))) / 2 ^ 46
  generalize x % T18 = a, y % T18 = b at *
  --> a b : ℕ;  hx : a % 720 < L ∧ a / 720 < L;  hy : b % 720 < L ∧ b / 720 < L;  h : b ≤ a
  --> ⊢ -↑(b_A (↑(a % 720) - ↑(b % 720)).natAbs (↑(a / 720) - ↑(b / 720)).natAbs) / 2 ^ 46 = -↑(b_D (max (262144 + a - b) (262144 + b - a))) / 2 ^ 46
  have ha := Nat.div_add_mod a 720
  --> ha : 720 * (a / 720) + a % 720 = a
  have hb := Nat.div_add_mod b 720
  --> hb : 720 * (b / 720) + b % 720 = b
  generalize a % 720 = x, a / 720 = y, b % 720 = x', b / 720 = y' at *
  --> x' y' : ℕ;  hx : x < L ∧ y < L;  hy : x' < L ∧ y' < L;  ha : 720 * y + x = a;  hb : 720 * y' + x' = b
  --> ⊢ -↑(b_A (↑x - ↑x').natAbs (↑y - ↑y').natAbs) / 2 ^ 46 = …
  have e : T18 + a - b + 360 - T18 = 720 * (y - y' : ℤ).natAbs + (360 + x - x') := by omega
  rw [max_eq_left (by omega)]
  --> ⊢ -↑(b_A (↑x - ↑x').natAbs (↑y - ↑y').natAbs) / 2 ^ 46 = -↑(b_D (262144 + a - b)) / 2 ^ 46
  simp only [b_D, e]
  --> ⊢ … = -↑(b_A ((max ((720 * (↑y - ↑y').natAbs + (360 + x - x')) % 720) 360 - min ((720 * (↑y - ↑y').natAbs + (360 + x - x')) % 720) 360) % b_R) ((720 * (↑y - ↑y').natAbs + (360 + x - x')) / 720 % b_R)) / 2 ^ 46
  clear e ha hb h
  have l : 360 + x - x' < 720 := by omega
  rw [Nat.mul_add_mod, Nat.mul_add_div (by omega), Nat.mod_eq_of_lt l, Nat.div_eq_of_lt l, show max _ _ - _ = (x - x' : ℤ).natAbs by omega,
    Nat.mod_eq_of_lt (by omega), Nat.mod_eq_of_lt (by omega), add_zero]

#pace
theorem mem_idx : a ∈ idx n Q ↔ a.1 < n ∧ a.2 < b_size (Q a.1) := by simp [idx]

abbrev node (Q : ℕ → ℕ) (a : Ix) : ℕ := b_up (Q a.1) a.2

abbrev Pre (b a : Ix) : Prop := b.1 < a.1 ∨ b.1 = a.1 ∧ b.2 < a.2

#pace
theorem ix_ext : a = b ↔ a.1 = b.1 ∧ a.2 = b.2 := by simp [Sigma.ext_iff]

#pace
theorem sum_pairs (I : Finset Ix) (X : Ix → Ix → ℝ) :
    ∑ a ∈ I, ∑ b ∈ I, X a b = ∑ a ∈ I, (X a a + ∑ b ∈ I with Pre b a, (X a b + X b a)) := by
  simp only [sum_add_distrib]
  --> ⊢ ∑ a ∈ I, ∑ b ∈ I, X a b = ∑ x ∈ I, X x x + (∑ x ∈ I, ∑ x_1 ∈ I with Pre x_1 x, X x x_1 + ∑ x ∈ I, ∑ x_1 ∈ I with Pre x_1 x, X x_1 x)
  simp only [sum_filter]
  --> ⊢ ∑ a ∈ I, ∑ b ∈ I, X a b = ∑ x ∈ I, X x x + ((∑ x ∈ I, ∑ a ∈ I, if Pre a x then X x a else 0) + ∑ x ∈ I, ∑ a ∈ I, if Pre a x then X a x else 0)
  rw [sum_comm (f := fun a b => if Pre b a then X b a else 0), ← sum_congr rfl fun a ha => sum_ite_eq_of_mem I a (X a) ha]
  --> ⊢ ∑ a ∈ I, ∑ b ∈ I, X a b = (∑ a ∈ I, ∑ x ∈ I, if a = x then X a x else 0) + (… + ∑ y ∈ I, ∑ x ∈ I, if Pre y x then X y x else 0)
  simp only [← sum_add_distrib, ix_ext, Pre]
  --> ⊢ ∑ a ∈ I, ∑ b ∈ I, X a b = ∑ x ∈ I, ∑ x_1 ∈ I, ((if x.fst = x_1.fst ∧ x.snd = x_1.snd then X x x_1 else 0) + ((if x_1.fst < x.fst ∨ x_1.fst = x.fst ∧ x_1.snd < x.snd then X x x_1 else 0) + if x.fst < x_1.fst ∨ x.fst = x_1.fst ∧ x.snd < x_1.snd then X x x_1 else 0))
  refine sum_congr rfl fun a _ => sum_congr rfl fun b _ => ?_
  --> a : Ix;  x✝¹ : a ∈ I;  b : Ix;  x✝ : b ∈ I
  --> ⊢ X a b = (if a.fst = b.fst ∧ a.snd = b.snd then X a b else 0) + ((if b.fst < a.fst ∨ b.fst = a.fst ∧ b.snd < a.snd then X a b else 0) + if a.fst < b.fst ∨ a.fst = b.fst ∧ a.snd < b.snd then X a b else 0)
  split_ifs <;> first | (exfalso; omega) | simp

variable [Zone]

def wt (L n : ℕ) (Q : ℕ → ℕ) : ℝ := ∏ a ∈ idx n Q,
  gw 1 (link (Q a.1) a.2) * (gw 1 (b_bare L (ml Q a)) * ∏ b ∈ idx n Q with Pre b a, gw 1 (b_term zone (Q a.1) a.2 (Q b.1) b.2))

#pace
theorem row_nonneg {I : Finset Ix} {f : Ix → ℕ} : 0 ≤ gw 1 x * ∏ b ∈ I, gw 1 (f b) := mul_nonneg gw_nonneg (prod_nonneg fun _ _ => gw_nonneg)

#pace
theorem wt_nonneg : 0 ≤ wt L n Q := prod_nonneg fun _ _ => mul_nonneg gw_nonneg row_nonneg

#pace
theorem le_wt : ∏ j ∈ range n, gw 1 (alone L (Q j)) * gw j (field Q j (Q j)) ≤ wt L n Q := by
  rw [wt, idx, prod_sigma, ← idx]
  --> ⊢ … ≤ ∏ a ∈ range n, ∏ s ∈ range (b_size (Q a)), gw 1 (link (Q ⟨a, s⟩.fst) ⟨a, s⟩.snd) * (gw 1 (b_bare L (ml Q ⟨a, s⟩)) * ∏ b ∈ idx n Q with Pre b ⟨a, s⟩, gw 1 (b_term zone (Q ⟨a, s⟩.fst) ⟨a, s⟩.snd (Q b.fst) b.snd))
  refine prod_le_prod (fun _ _ => mul_nonneg gw_nonneg gw_nonneg) fun j hj =>
    (mul_le_mul alone_le field_le gw_nonneg (gw_nonneg.trans alone_le)).trans_eq (prod_mul_distrib.symm.trans (prod_congr rfl fun k hk => ?_))
  --> j : ℕ;  hj : j ∈ range n;  k : ℕ;  hk : k ∈ range (b_size (Q j))
  --> ⊢ (gw 1 (b_bare L (b_mol (Q j) k)) * gw 1 (link (Q j) k) * ∏ l ∈ range k, gw 1 (b_term zone (Q j) k (Q j) l)) * ∏ i ∈ range j, ∏ l ∈ range (b_size (Q i)), gw 1 (b_term zone (Q j) k (Q i) l) = gw 1 (link (Q ⟨j, k⟩.fst) ⟨j, k⟩.snd) * (gw 1 (b_bare L (ml Q ⟨j, k⟩)) * ∏ b ∈ idx n Q with Pre b ⟨j, k⟩, gw 1 (b_term zone (Q ⟨j, k⟩.fst) ⟨j, k⟩.snd (Q b.fst) b.snd))
  rw [mem_range] at hj hk
  --> hj : j < n;  hk : k < b_size (Q j)
  rw [show {b ∈ idx n Q | Pre b ⟨j, k⟩} = (range (j + 1)).sigma fun i => range (if i ∈ range j then b_size (Q i) else k) by
    ext ⟨i, l⟩
    --> i l : ℕ  ⊢ ⟨i, l⟩ ∈ {b ∈ idx n Q | Pre b ⟨j, k⟩} ↔ ⟨i, l⟩ ∈ …
    simp only [mem_filter, mem_idx, Pre, mem_sigma, mem_range]
    --> ⊢ (i < n ∧ l < b_size (Q i)) ∧ (i < j ∨ i = j ∧ l < k) ↔ i < j + 1 ∧ l < if i < j then b_size (Q i) else k
    rcases eq_or_ne i j with rfl | h <;> split_ifs <;> omega]
  --> ⊢ … = … * (gw 1 (b_bare L (ml Q ⟨j, k⟩)) * ∏ b ∈ (range (j + 1)).sigma fun i => range (if i ∈ range j then b_size (Q i) else k), …)
  simp +contextual only [prod_sigma, prod_range_succ, notMem_range_self, if_true, if_false]
  --> ⊢ … = gw 1 (link (Q j) k) * (gw 1 (b_bare L (ml Q ⟨j, k⟩)) * ((∏ i ∈ range j, ∏ l ∈ range (b_size (Q i)), gw 1 (b_term zone (Q j) k (Q i) l)) * ∏ l ∈ range k, gw 1 (b_term zone (Q j) k (Q j) l)))
  ring

#pace
theorem valid (h : wt L n Q ≠ 0) : Valid L n Q := by
  simp only [wt, prod_ne_zero_iff, mul_ne_zero_iff, mem_filter] at h
  --> h : ∀ a ∈ idx n Q, gw 1 (link (Q a.fst) a.snd) ≠ 0 ∧ gw 1 (b_bare L (ml Q a)) ≠ 0 ∧ ∀ (a_2 : Ix), a_2 ∈ idx n Q ∧ Pre a_2 a → gw 1 (b_term zone (Q a.fst) a.snd (Q a_2.fst) a_2.snd) ≠ 0
  refine ⟨fun a ha => gw_lt (h a ha).1, fun a ha => gw_lt (h a ha).2.1, fun a ha b hb e => ?_⟩
  --> a : Ix;  ha : a ∈ idx n Q;  b : Ix;  hb : b ∈ idx n Q;  e : a ≠ b
  --> ⊢ ml Q a ≠ ml Q b ∧ min (key (ml Q a) (ml Q a)) (key (ml Q b) (ml Q b)) ≤ key (ml Q a) (ml Q b)
  obtain c | c : Pre b a ∨ Pre a b := by have := mt ix_ext.2 e; unfold Pre; /-> this : ¬(a.fst = b.fst ∧ a.snd = b.snd)  ⊢ (b.fst < a.fst ∨ b.fst = a.fst ∧ b.snd < a.snd) ∨ a.fst < b.fst ∨ a.fst = b.fst ∧ a.snd < b.snd -/ omega
  · exact (term_spec (gw_lt ((h a ha).2.2 b ⟨hb, c⟩)) rfl rfl).1.imp_right fun r => (le_min_iff.1 r).1
  · exact (term_spec (gw_lt ((h b hb).2.2 a ⟨ha, c⟩)) rfl rfl).1.imp Ne.symm fun r => (min_comm ..).trans_le (le_min_iff.1 r).2

def forest (n : ℕ) (Q : ℕ → ℕ) : Finset ℕ := (idx n Q).image (node Q)

#pace
theorem mols_eq : mols (forest n Q) = (idx n Q).image (ml Q) := image_image.trans (image_congr fun _ _ => mol_up ..)

def leaves (F : Finset ℕ) : Finset ℕ := {s ∈ F | ∀ c ∈ F, T36 ≤ c → b_up c 1 ≠ s}

abbrev charges (n : ℕ) (Q : ℕ → ℕ) : Site → ℤ := cfg (mols (forest n Q))

namespace Valid

variable (v : Valid L n Q)
include v

#pace
theorem inj : Set.InjOn (ml Q) (idx n Q) := fun a ha b hb e => by_contra fun c => (v.pair a ha b hb c).1 e

#pace
theorem node_inj : Set.InjOn (node Q) (idx n Q) := fun a ha b hb e => v.inj ha hb (by simpa only [mol_up] using congrArg (b_mol · 0) e)

#pace
theorem succ (ha : a ∈ idx n Q) (h : T36 ≤ node Q a) : ⟨a.1, a.2 + 1⟩ ∈ idx n Q :=
  mem_idx.2 ⟨(mem_idx.1 ha).1, (link_spec (v.link a ha)).1.1.2 h⟩

#pace
theorem pred (ha : a ∈ idx n Q) (h : a.2 ≠ 0) :
    b_up (Q a.1) (a.2 - 1) ∈ forest n Q ∧ T36 ≤ b_up (Q a.1) (a.2 - 1) ∧ b_up (b_up (Q a.1) (a.2 - 1)) 1 = node Q a := by
  rw [mem_idx] at ha
  --> ha : a.fst < n ∧ a.snd < b_size (Q a.fst)
  have m : ⟨a.1, a.2 - 1⟩ ∈ idx n Q := mem_idx.2 ⟨ha.1, Nat.sub_lt_of_lt ha.2⟩
  exact ⟨mem_image_of_mem _ m, (link_spec (v.link _ m)).1.1.1 (by dsimp only; omega), by rw [← up_succ, Nat.sub_one_add_one h]⟩

#pace
theorem isForest : Forest (forest n Q) := by
  constructor <;> simp only [forest, forall_mem_image, mol_up, ← up_succ]
  --> ⊢ ∀ ⦃x : Ix⦄, x ∈ idx n Q → ∀ ⦃x_1 : Ix⦄, x_1 ∈ idx n Q → b_mol (Q x_1.fst) x_1.snd = b_mol (Q x.fst) x.snd → node Q x_1 = node Q x
  · exact fun a ha b hb e => congrArg _ (v.inj hb ha e)
  --> ⊢ ∀ ⦃x : Ix⦄, x ∈ idx n Q → ∀ ⦃x_1 : Ix⦄, x_1 ∈ idx n Q → 68719476736 ≤ node Q x → 68719476736 ≤ node Q x_1 → b_up (Q x_1.fst) (x_1.snd + 1) = b_up (Q x.fst) (x.snd + 1) → node Q x_1 = node Q x
  · exact fun a ha b hb i j e => congrArg _ (by simpa [ix_ext] using v.node_inj (v.succ hb j) (v.succ ha i) e)
  --> ⊢ ∀ ⦃x : Ix⦄, x ∈ idx n Q → 68719476736 ≤ node Q x → Good (node Q x) ∧ b_up (Q x.fst) (x.snd + 1) ∈ image (node Q) (idx n Q)
  · exact fun a ha i => ⟨(link_spec (v.link a ha)).1.2 i, mem_image_of_mem _ (v.succ ha i)⟩

#pace
theorem stable : Stable (mols (forest n Q)) := by
  simp only [mols_eq, Stable, forall_mem_image]
  --> ⊢ ∀ ⦃x : Ix⦄, x ∈ idx n Q → ml Q x < 68719476736 ∧ 8 ≤ pot (ml Q x) (ml Q x / 262144) ∧ ∀ ⦃x_1 : Ix⦄, x_1 ∈ idx n Q → min (key (ml Q x) (ml Q x)) (key (ml Q x_1) (ml Q x_1)) ≤ key (ml Q x) (ml Q x_1)
  exact fun a ha => ⟨(mol_up ..).symm.trans_lt (mol_lt _), (bare_spec (v.bare a ha)).1.2.2, fun b hb =>
    (eq_or_ne a b).elim (fun e => e ▸ min_le_left ..) fun e => (v.pair a ha b hb e).2⟩

#pace
theorem leaves_eq : (leaves (forest n Q)).val = (List.range n).map Q := by
  have m {j} (hj : j ∈ range n) : ⟨j, 0⟩ ∈ idx n Q := mem_idx.2 ⟨mem_range.1 hj, size_pos _⟩
  refine Eq.trans (congrArg _ (subset_antisymm (fun s hs => ?_) (forall_mem_image.2 fun j hj => mem_filter.2 ?_)))
    (image_val_of_injOn (s := range n) (f := Q) fun i hi j hj e => congrArg Sigma.fst (v.node_inj (m hi) (m hj) (by simpa only [node, up_zero])))
  --> s : ℕ;  hs : s ∈ leaves (forest n Q)  ⊢ s ∈ image Q (range n)
  · obtain ⟨hs, h⟩ := mem_filter.1 hs
    --> hs : s ∈ forest n Q;  h : ∀ c ∈ forest n Q, 68719476736 ≤ c → b_up c 1 ≠ s
    obtain ⟨a, ha, rfl⟩ := mem_image.1 hs
    --> a : Ix;  ha : a ∈ idx n Q;  hs✝ : node Q a ∈ leaves (forest n Q);  hs : node Q a ∈ forest n Q
    --> h : ∀ c ∈ forest n Q, 68719476736 ≤ c → b_up c 1 ≠ node Q a  ⊢ node Q a ∈ image Q (range n)
    have e : a.2 = 0 := by_contra fun c => h _ (v.pred ha c).1 (v.pred ha c).2.1 (v.pred ha c).2.2
    rw [node, e, up_zero]
    --> ⊢ Q a.fst ∈ image Q (range n)
    exact mem_image_of_mem _ (mem_sigma.1 ha).1
  --> j : ℕ;  hj : j ∈ range n  ⊢ Q j ∈ forest n Q ∧ ∀ c ∈ forest n Q, 68719476736 ≤ c → b_up c 1 ≠ Q j
  · exact ⟨mem_image.2 ⟨_, m hj, up_zero _⟩, forall_mem_image.2 fun a ha l e =>
      a.2.succ_ne_zero (ix_ext.1 (v.node_inj (v.succ ha l) (m hj) ((up_succ ..).trans (e.trans (up_zero _).symm)))).2⟩

#pace
theorem inside (ha : a ∈ idx n Q) : site (ml Q a) ∈ win L ∧ site (ml Q a / T18) ∈ win L := by
  simpa [inn_eq] using (bare_spec (v.bare a ha)).1.imp_right And.left

#pace
theorem sum_on (U : Finset Site) (g : Site → ℝ) : ∑ z ∈ U, charges n Q z * g z = ∑ a ∈ idx n Q,
    ((if site (ml Q a) ∈ U then g (site (ml Q a)) else 0) - if site (ml Q a / T18) ∈ U then g (site (ml Q a / T18)) else 0) := by
  simp only [cfg, mols_eq, sum_image v.inj, Int.cast_sum, sum_mul]
  --> ⊢ ∑ x ∈ U, ∑ i ∈ idx n Q, ↑((if site (ml Q i) = x then 1 else 0) - if site (ml Q i / 262144) = x then 1 else 0) * g x = …
  exact sum_comm.trans (sum_congr rfl fun a _ => by simp [sub_mul])

#pace
theorem sum (g : Site → ℝ) : ∑ z ∈ win L, charges n Q z * g z = ∑ a ∈ idx n Q, (g (site (ml Q a)) - g (site (ml Q a / T18))) :=
  (v.sum_on _ g).trans (sum_congr rfl fun a ha => by simp only [v.inside ha, if_true])

#pace
theorem neutral : charges n Q ∈ neutral (win L) := by
  refine ⟨fun z hz => sum_eq_zero (mols_eq ▸ forall_mem_image.2 fun a ha => ?_), (Int.cast_eq_zero (α := ℝ)).1 (by simpa using v.sum 1)⟩
  --> z : Site;  hz : z ∉ win L;  a : Ix;  ha : a ∈ idx n Q
  --> ⊢ ((if site (ml Q a) = z then 1 else 0) - if site (ml Q a / 262144) = z then 1 else 0) = 0
  rw [if_neg (ne_of_mem_of_not_mem (v.inside ha).1 hz), if_neg (ne_of_mem_of_not_mem (v.inside ha).2 hz), sub_self]

#pace
theorem pairSum_eq (K : Site → Site → ℝ) (k : ℕ → ℕ → ℝ) (h : ∀ x y, site x ∈ win L → site y ∈ win L → K (site x) (site y) = k x y) :
    pairSum K (win L) (charges n Q) = ∑ a ∈ idx n Q, ∑ b ∈ idx n Q,
      (k (ml Q a) (ml Q b) - k (ml Q a) (ml Q b / T18) - (k (ml Q a / T18) (ml Q b) - k (ml Q a / T18) (ml Q b / T18))) := by
  simp only [pairSum, mul_assoc, ← mul_sum, v.sum, ← sum_sub_distrib]
  --> ⊢ ∑ x ∈ idx n Q, ∑ x_1 ∈ idx n Q, (K (site (ml Q x)) (site (ml Q x_1)) - K (site (ml Q x)) (site (ml Q x_1 / 262144)) - (K (site (ml Q x / 262144)) (site (ml Q x_1)) - K (site (ml Q x / 262144)) (site (ml Q x_1 / 262144)))) = …
  exact sum_congr rfl fun a ha => sum_congr rfl fun b hb => by simp only [h, v.inside ha, v.inside hb]

omit v in
def tst (Q : ℕ → ℕ) (a b : Ix) : ℕ := if a ≠ b then if b_pair (ml Q a) b_six (ml Q b) = T56 then b_test zone (Q a.1) a.2 (node Q b) else 0 else 0

#pace
theorem tails (h : ∀ s ∈ C, Tails (forest n Q) s) : ∑ s ∈ C, pen s ≤ ∑ a ∈ idx n Q, ∑ b ∈ idx n Q, tst Q a b := by
  rw [← sum_product']
  --> ⊢ ∑ s ∈ C, pen s ≤ ∑ x ∈ idx n Q ×ˢ idx n Q, tst Q x.1 x.2
  refine le_trans (sum_le_sum fun s hs => ?_) (sum_fiberwise_le_sum_of_sum_fiber_nonneg (t := C)
    (g := fun p : Ix × Ix => b_next (node Q p.1) (b_mol (node Q p.2) 0)) fun _ _ => Nat.zero_le _)
  --> s : ℕ;  hs : s ∈ C
  --> ⊢ pen s ≤ ∑ x ∈ idx n Q ×ˢ idx n Q with b_next (node Q x.1) (b_mol (node Q x.2) 0) = s, tst Q x.1 x.2
  obtain ⟨⟨g0, g1, g2, -, g3⟩, out, up, ⟨_, i, e, r⟩, last⟩ := h s hs
  --> out : s ∉ forest n Q;  up : b_up s 1 ∈ forest n Q
  --> last : ∀ c ∈ forest n Q, 68719476736 ≤ c → b_up c 1 = b_up s 1 → b_rank s ≤ b_rank c
  --> g0 : 68719476736 ≤ s;  g1 : b_next (b_up s 1) (b_mol s 0) = s;  g2 : b_rank (b_up s 1) < b_rank s
  --> g3 : b_pair (b_mol (b_up s 1) 0) b_six (b_mol s 0) = 72057594037927936;  i : w✝ ∈ forest n Q
  --> e : b_mol w✝ 0 = b_mol s 0;  r : b_rank s ≤ b_rank w✝
  obtain ⟨a, ha, up⟩ := mem_image.1 up
  --> a : Ix;  ha : a ∈ idx n Q;  up : node Q a = b_up s 1
  obtain ⟨b, hb, rfl⟩ := mem_image.1 i
  --> b : Ix;  hb : b ∈ idx n Q;  i : node Q b ∈ forest n Q;  e : b_mol (node Q b) 0 = b_mol s 0
  --> r : b_rank s ≤ b_rank (node Q b)
  simp only [← up, ← e] at g1 g2 g3 last
  --> g1 : b_next (node Q a) (b_mol (node Q b) 0) = s;  g2 : b_rank (node Q a) < b_rank s
  --> g3 : b_pair (b_mol (node Q a) 0) b_six (b_mol (node Q b) 0) = 72057594037927936
  --> last : ∀ c ∈ forest n Q, 68719476736 ≤ c → b_up c 1 = node Q a → b_rank s ≤ b_rank c
  simp only [mol_up] at g3
  --> g3 : b_pair (b_mol (Q a.fst) a.snd) b_six (b_mol (Q b.fst) b.snd) = 72057594037927936
  refine le_of_eq_of_le ?_ (single_le_sum (a := (a, b)) (fun _ _ => Nat.zero_le _) (mem_filter.2 ⟨mk_mem_product ha hb, g1⟩))
  --> ⊢ pen s = tst Q (a, b).1 (a, b).2
  replace g2 := g2.trans_le r
  --> g2 : b_rank (node Q a) < b_rank (node Q b)
  simp only [tst, if_pos (mt (congrArg fun a => b_rank (node Q a)) g2.ne), if_pos g3, b_test, if_pos g2, g1, ← pen_def]
  --> ⊢ pen s = if 68719476736 ≤ s ∧ s ≠ node Q b ∧ b_rank s ≤ b_rank (node Q b) ∧ (a.snd = 0 ∨ b_rank s ≤ b_rank (b_up (Q a.fst) (a.snd - 1))) then pen s else 0
  exact (if_pos ⟨g0, (ne_of_mem_of_not_mem i out).symm, r,
    or_iff_not_imp_left.2 fun c => last _ (v.pred ha c).1 (v.pred ha c).2.1 (v.pred ha c).2.2⟩).symm

#pace
theorem wt_le (t : Tables) (hR : L ≤ b_R ∧ b_R ≤ 360) (hC : forest n Q ⊆ C) :
    wt L n Q ≤ prob C (forest n Q) * MC.bw G (win L) (charges n Q) := by
  classical
  have e (x : ℝ) : exp (-kap * x) = ex (2 ^ 45 * x) := congrArg _ (by rw [h_eq]; /-> x : ℝ  ⊢ -kap * x = -(kap / 2 ^ 45 * (2 ^ 45 * x)) -/ ring)
  rw [prob_eq hC, MC.bw, e, mul_assoc, ← ex_add, v.pairSum_eq _ _ fun _ _ => G_site hR, wt, prod_mul_distrib, forest, prod_image v.node_inj]
  refine mul_le_mul (prod_le_prod (fun _ _ => gw_nonneg) fun a ha => (link_spec (v.link a ha)).2 t)
    (le_trans ?_ (ex_le (add_le_add (Nat.cast_le.2 (v.tails fun s hs => (mem_filter.1 hs).2)) le_rfl)))
    (prod_nonneg fun _ _ => row_nonneg) (prod_nonneg fun _ _ => heads_nonneg)
  --> ⊢ ∏ x ∈ idx n Q, gw 1 (b_bare L (ml Q x)) * ∏ b ∈ idx n Q with Pre b x, gw 1 (b_term zone (Q x.fst) x.snd (Q b.fst) b.snd) ≤ ex (↑(∑ a ∈ idx n Q, ∑ b ∈ idx n Q, tst Q a b) + 2 ^ 45 * ∑ a ∈ idx n Q, ∑ b ∈ idx n Q, (-↑(pot (ml Q a) (ml Q b)) / 2 ^ 46 - -↑(pot (ml Q a) (ml Q b / 262144)) / 2 ^ 46 - (-↑(pot (ml Q a / 262144) (ml Q b)) / 2 ^ 46 - -↑(pot (ml Q a / 262144) (ml Q b / 262144)) / 2 ^ 46)))
  simp only [Nat.cast_sum, mul_sum, ← sum_add_distrib]
  --> ⊢ … ≤ ex (∑ x ∈ idx n Q, ∑ x_1 ∈ idx n Q, (↑(tst Q x x_1) + 2 ^ 45 * (-↑(pot (ml Q x) (ml Q x_1)) / 2 ^ 46 - -↑(pot (ml Q x) (ml Q x_1 / 262144)) / 2 ^ 46 - (-↑(pot (ml Q x / 262144) (ml Q x_1)) / 2 ^ 46 - -↑(pot (ml Q x / 262144) (ml Q x_1 / 262144)) / 2 ^ 46))))
  rw [sum_pairs, ex_sum]
  refine prod_le_prod (fun _ _ => row_nonneg) fun a _ => ?_
  --> a : Ix;  x✝ : a ∈ idx n Q  ⊢ (long)
  rw [ex_add, ex_sum]
  refine mul_le_mul (gw_le fun h => ?_) (prod_le_prod (fun _ _ => gw_nonneg) fun b hb => gw_le fun h => ?_)
    (prod_nonneg fun _ _ => gw_nonneg) ex_pos.le
  --> h : b_bare L (ml Q a) < 72057594037927936
  --> ⊢ ↑(tst Q a a) + 2 ^ 45 * (-↑(pot (ml Q a) (ml Q a)) / 2 ^ 46 - -↑(pot (ml Q a) (ml Q a / 262144)) / 2 ^ 46 - (-↑(pot (ml Q a / 262144) (ml Q a)) / 2 ^ 46 - -↑(pot (ml Q a / 262144) (ml Q a / 262144)) / 2 ^ 46)) + ↑1 * 281474976710656 ≤ ↑(b_bare L (ml Q a))
  · rw [(bare_spec h).2, tst, if_neg (not_not.2 rfl), t.pot_self, t.pot_self, pot_comm (_ / _)]
    --> ⊢ ↑0 + 2 ^ 45 * (-↑0 / 2 ^ 46 - … - (-↑(pot (ml Q a) (ml Q a / 262144)) / 2 ^ 46 - -↑0 / 2 ^ 46)) + ↑1 * 281474976710656 ≤ ↑(pot (ml Q a) (ml Q a / 262144) + 281474976710656)
    push_cast
    --> ⊢ 0 + 2 ^ 45 * (-0 / 2 ^ 46 - … - (… - -0 / 2 ^ 46)) + 1 * 281474976710656 ≤ ↑(pot (ml Q a) (ml Q a / 262144)) + 281474976710656
    linarith
  --> b : Ix;  hb : b ∈ {b ∈ idx n Q | Pre b a}
  --> h : b_term zone (Q a.fst) a.snd (Q b.fst) b.snd < 72057594037927936  ⊢ (long)
  · have c : a ≠ b := fun e => by simp [e, Pre] at hb
    replace h := (Nat.cast_le (α := ℝ)).2 (term_spec h rfl rfl).2
    simp only [Nat.cast_add, Nat.cast_ofNat] at h
    rw [tst, tst, if_pos c, if_pos c.symm, pot_comm (ml Q b) (ml Q a), pot_comm (ml Q b / _), pot_comm (ml Q b / _), pot_comm (_ / _) (ml Q b)]
    linear_combination h

end Valid

/-- The share of a sum that goes to one list of clusters. -/
def piece (m L n : ℕ) (O : (Site → ℤ) → ℝ) (Q : ℕ → ℕ) : ℝ :=
  1 / (n - 1).factorial * (b_mark m (Q 0) / (∑ j ∈ range n, b_mark m (Q j) : ℕ) * (wt L n Q * O (charges n Q)))

variable {O : (Site → ℤ) → ℝ}

#pace
theorem piece_nonneg (h0 : ∀ q, 0 ≤ O q) : 0 ≤ piece m L n O Q :=
  mul_nonneg (by positivity) (mul_nonneg (by positivity) (mul_nonneg wt_nonneg (h0 _)))

#pace
theorem total (t : Tables) (hR : L ≤ b_R ∧ b_R ≤ 360) (h0 : ∀ q, 0 ≤ O q) {S : ℝ}
    (hS : HasSum (fun q : neutral (win L) => MC.bw G (win L) q * O q) S) (T : Finset (List ℕ)) :
    ∑ l ∈ T, piece m L l.length O (l.getD · 0) ≤ S := by
  classical
  wlog v : ∀ l ∈ T, Valid L l.length (l.getD · 0) generalizing T
  --> this : ∀ (T : Finset (List ℕ)), (∀ l ∈ T, Valid L l.length fun x => l.getD x 0) → (∑ l ∈ T, piece m L l.length O fun x => l.getD x 0) ≤ S
  --> v : ¬∀ l ∈ T, Valid L l.length fun x => l.getD x 0
  · rw [← sum_filter_ne_zero]
    --> ⊢ (∑ x ∈ T with (piece m L x.length O fun x_1 => x.getD x_1 0) ≠ 0, piece m L x.length O fun x_1 => x.getD x_1 0) ≤ S
    exact this _ fun l hl => valid fun e => (mem_filter.1 hl).2 (by rw [piece, e]; /-> l : List ℕ;  hl : l ∈ {x ∈ T | (piece m L x.length O fun x_1 => x.getD x_1 0) ≠ 0};  e : (wt L l.length fun x => l.getD x 0) = 0  ⊢ 1 / ↑(l.length - 1).factorial * (↑(b_mark m (l.getD 0 0)) / ↑(∑ j ∈ range l.length, b_mark m (l.getD j 0)) * (0 * O (charges l.length fun x => l.getD x 0))) = 0 -/ simp)
  --> v : ∀ l ∈ T, Valid L l.length fun x => l.getD x 0
  obtain ⟨F, hF⟩ : ∃ F : List ℕ → Finset ℕ, ∀ l, forest l.length (l.getD · 0) = F l := ⟨_, fun _ => rfl⟩
  have lv (l) (hl : l ∈ T) : (leaves (F l)).val = l := hF l ▸ (v l hl).leaves_eq.trans
    (congrArg _ (List.ext_getElem (by simp) fun i _ h => by simp [h]))
  obtain ⟨g, hg, g0, g1⟩ : ∃ g : (Site → ℤ) → ℝ, HasSum g S ∧ (∀ q, 0 ≤ g q) ∧ ∀ q ∈ neutral (win L), g q = MC.bw G (win L) q * O q :=
    ⟨_, (hasSum_subtype_iff_indicator (f := fun q => MC.bw G (win L) q * O q)).1 hS,
      Set.indicator_nonneg fun q _ => mul_nonneg MC.bw_pos.le (h0 q), fun _ h => Set.indicator_of_mem h _⟩
  let f (X) := prob (T.biUnion F) X * g (cfg (mols X))
  have f0 (X) : 0 ≤ f X := mul_nonneg prob_nonneg (g0 _)
  refine (sum_le_sum fun l hl => ?_).trans <| (fibres (fun l : List ℕ => (l.getD 0 0, F l)) (fun l => 1 / (l.length - 1).factorial)
    (fun p => b_mark m p.1 / (∑ c ∈ leaves p.2, b_mark m c : ℕ) * f p.2) (fun _ => mul_nonneg (by positivity) (f0 _)) ?_).trans <|
    (fibres Prod.snd _ f f0 ?_).trans <| (fibres (fun X => cfg (mols X)) _ g g0 ?_).trans (sum_le_hasSum _ (fun _ _ => g0 _) hg)
  --> l : List ℕ;  hl : l ∈ T
  --> ⊢ (piece m L l.length O fun x => l.getD x 0) ≤ 1 / ↑(l.length - 1).factorial * (↑(b_mark m (l.getD 0 0, F l).1) / ↑(∑ c ∈ leaves (l.getD 0 0, F l).2, b_mark m c) * f (l.getD 0 0, F l).2)
  · have e : ∑ c ∈ leaves (F l), b_mark m c = ∑ j ∈ range l.length, b_mark m (l.getD j 0) := by
      rw [Finset.sum, ← hF, (v l hl).leaves_eq, Multiset.map_coe, List.map_map]; /-> ⊢ (↑(List.map ((fun c => b_mark m c) ∘ fun x => l.getD x 0) (List.range l.length))).sum = … -/ rfl
    simp only [e]
    --> ⊢ … ≤ 1 / ↑(l.length - 1).factorial * (↑(b_mark m (l.getD 0 0)) / ↑(∑ j ∈ range l.length, b_mark m (l.getD j 0)) * f (F l))
    refine mul_le_mul_of_nonneg_left (mul_le_mul_of_nonneg_left ?_ (by positivity)) (by positivity)
    --> ⊢ (wt L l.length fun x => l.getD x 0) * O (charges l.length fun x => l.getD x 0) ≤ f (F l)
    simp only [f, ← hF l, g1 _ (v l hl).neutral, ← mul_assoc]
    --> ⊢ … ≤ prob (T.biUnion F) (forest l.length fun x => l.getD x 0) * MC.bw G (win L) (charges l.length fun x => l.getD x 0) * O (charges l.length fun x => l.getD x 0)
    exact mul_le_mul_of_nonneg_right ((v l hl).wt_le t hR ((hF l).trans_subset (subset_biUnion_of_mem F hl))) (h0 _)
  --> ⊢ ∀ a ∈ T, ∀ T_1 ⊆ T, (∀ b ∈ T_1, (b.getD 0 0, F b) = (a.getD 0 0, F a)) → ∑ b ∈ T_1, 1 / ↑(b.length - 1).factorial ≤ 1
  · exact fun a ha X hX e => orders (a := a) fun b hb => ⟨Multiset.coe_eq_coe.1 (by rw [← lv a ha, ← lv b (hX hb), (Prod.mk.inj (e b hb)).2]),
      (Prod.mk.inj (e b hb)).1⟩
  --> ⊢ ∀ a ∈ image (fun l => (l.getD 0 0, F l)) T, ∀ T_1 ⊆ image (fun l => (l.getD 0 0, F l)) T, (∀ b ∈ T_1, b.2 = a.2) → ∑ b ∈ T_1, ↑(b_mark m b.1) / ↑(∑ c ∈ leaves b.2, b_mark m c) ≤ 1
  · intro a _ X hX e
    --> a : ℕ × Finset ℕ;  a✝ : a ∈ image (fun l => (l.getD 0 0, F l)) T;  X : Finset (ℕ × Finset ℕ)
    --> hX : X ⊆ image (fun l => (l.getD 0 0, F l)) T;  e : ∀ b ∈ X, b.2 = a.2
    --> ⊢ ∑ b ∈ X, ↑(b_mark m b.1) / ↑(∑ c ∈ leaves b.2, b_mark m c) ≤ 1
    rw [sum_congr rfl fun b hb => by rw [e b hb], ← sum_div, ← Nat.cast_sum,
      ← sum_image (g := Prod.fst) fun b hb c hc r => Prod.ext r ((e b hb).trans (e c hc).symm)]
    --> ⊢ ↑(∑ x ∈ image Prod.fst X, b_mark m x) / ↑(∑ c ∈ leaves a.2, b_mark m c) ≤ 1
    rcases eq_or_ne (leaves a.2) ∅ with c | c
    --> c : leaves a.2 = ∅
    · simp [c]
    --> c : leaves a.2 ≠ ∅
    refine div_le_one_of_le₀ (Nat.cast_le.2 (sum_le_sum_of_subset (forall_mem_image.2 fun b hb => ?_))) (Nat.cast_nonneg _)
    --> b : ℕ × Finset ℕ;  hb : b ∈ X  ⊢ b.1 ∈ leaves a.2
    obtain ⟨l, hl, rfl⟩ := mem_image.1 (hX hb)
    --> l : List ℕ;  hl : l ∈ T;  hb : (l.getD 0 0, F l) ∈ X  ⊢ (l.getD 0 0, F l).1 ∈ leaves a.2
    simp only [← e _ hb, mem_def, Ne, ← val_eq_zero, lv l hl] at c ⊢
    --> c : ¬↑l = 0  ⊢ l.getD 0 0 ∈ ↑l
    cases l <;> simp at c ⊢
  --> ⊢ ∀ a ∈ image Prod.snd (image (fun l => (l.getD 0 0, F l)) T), ∀ T_1 ⊆ image Prod.snd (image (fun l => (l.getD 0 0, F l)) T), (∀ b ∈ T_1, cfg (mols b) = cfg (mols a)) → ∑ b ∈ T_1, prob (T.biUnion F) b ≤ 1
  · refine fun a _ X hX e => sum_prob t (fun b hb => ?_) e
    --> a : Finset ℕ;  x✝ : a ∈ image Prod.snd (image (fun l => (l.getD 0 0, F l)) T);  X : Finset (Finset ℕ)
    --> hX : X ⊆ image Prod.snd (image (fun l => (l.getD 0 0, F l)) T)
    --> e : ∀ b ∈ X, cfg (mols b) = cfg (mols a);  b : Finset ℕ;  hb : b ∈ X
    --> ⊢ b ⊆ T.biUnion F ∧ Forest b ∧ Stable (mols b)
    obtain ⟨l, hl, rfl⟩ := mem_image.1 (image_image.le (hX hb))
    --> l : List ℕ;  hl : l ∈ T;  hb : (Prod.snd ∘ fun l => (l.getD 0 0, F l)) l ∈ X
    --> ⊢ (Prod.snd ∘ fun l => (l.getD 0 0, F l)) l ⊆ T.biUnion F ∧ Forest ((Prod.snd ∘ fun l => (l.getD 0 0, F l)) l) ∧ Stable (mols ((Prod.snd ∘ fun l => (l.getD 0 0, F l)) l))
    exact ⟨subset_biUnion_of_mem F hl, show Forest (F l) ∧ Stable (mols (F l)) from hF l ▸ ⟨(v l hl).isForest, (v l hl).stable⟩⟩

end

end DG.Box

end

section -- AllB.Box.Obs


/-! The observables. -/

namespace DG.Box

open Problem Finset Numerics Real

noncomputable section

variable {L U n m : ℕ} {Q : ℕ → ℕ}

def seen (U n : ℕ) (Q : ℕ → ℕ) (q : ℕ) : ℝ := if q < T36 ∧ inn U q + inn U (q / T18) = 2 then 0 else
  ((∑ j ∈ range n, b_across U (Q j) q T18 : ℕ) : ℝ) - (∑ j ∈ range n, b_across U (Q j) q 1 : ℕ)

def spread (N s : ℕ) : ℝ := (max (s - N * T40) (N * T40 - s) - N : ℕ) ^ 2

def tied (U n : ℕ) (Q : ℕ → ℕ) : ℝ :=
  if ∑ j ∈ range n, b_count U (Q j) 1 = ∑ j ∈ range n, b_count U (Q j) T18 then b_tied (b_h * ∑ j ∈ range n, seen U n Q (Q j)) else 1

def obs (m n : ℕ) (Q : ℕ → ℕ) : ℝ :=
  if m < i_J then spread (∑ j ∈ range n, b_size (Q j)) (∑ j ∈ range n, b_moment m (Q j)) else b_share m (tied (b_inner m) n Q)

def test (m : ℕ) (z : Site) : ℝ := i_v m z.1.toNat z.2.toNat

def job (m : ℕ) (q : Site → ℤ) : ℝ :=
  if m < i_J then b_sc m ^ 2 * (∑ z ∈ win (b_L m), q z * test m z) ^ 2 else b_share m (MC.phi G (win (b_L m)) (win (b_inner m)) q)

#pace
theorem moment_eq (m c : ℕ) : b_moment m c = ∑ k ∈ range (b_size c), b_moment m (b_mol c k) := by
  by_cases h : c < T36
  --> h : c < 68719476736
  · rw [size_one h, sum_range_one, mol_root h]
  --> h : ¬c < 68719476736
  · simp only [b_moment, keep, if_neg h, fun k => (mol_up c k).symm.trans_lt (mol_lt _), if_true]

#pace
theorem simple (f : ℕ → ℕ) {c a : ℕ} (e : f c = a) :
    (if c < T36 then a else ∑ k ∈ range (b_size c), f (b_mol c k)) = ∑ k ∈ range (b_size c), f (b_mol c k) :=
  ite_eq_right_iff.2 fun h => by rw [size_one h, sum_range_one, mol_root h, e]

#pace
theorem count_eq (U c s : ℕ) : b_count U c s = ∑ k ∈ range (b_size c), inn U (b_mol c k / s) := by
  simpa only [b_count, ← inn_def] using simple (fun x => inn U (x / s)) (c := c) rfl

#pace
theorem across_eq (U c q s : ℕ) : b_across U c q s = ∑ k ∈ range (b_size q), b_cut U c (b_mol q k / s) := by
  simpa only [b_across] using simple (fun x => b_cut U c (x / s)) (c := q) rfl

#pace
theorem Rounded.moment (h : Rounded m) {x : ℕ} (hx : x < T36) (i : site x ∈ win (b_L m) ∧ site (x / T18) ∈ win (b_L m)) :
    |b_moment m x - T40 - b_sc m * (test m (site x) - test m (site (x / T18)))| ≤ 1 := by
  have h1 {x} (i : site x ∈ win (b_L m)) := abs_le.1 ((h (x % T18) (Nat.mod_lt _ (by simp))).resolve_left
    (by rw [inn_eq, site_inj.2 (Nat.mod_mod ..), if_pos i]; /-> hx : x✝ < 68719476736;  i✝ : site x✝ ∈ win (b_L m) ∧ site (x✝ / 262144) ∈ win (b_L m);  i : site x ∈ win (b_L m)  ⊢ ¬1 = 0 -/ simp))
  --> h1 : ∀ {x : ℕ}, site x ∈ win (b_L m) → -0.5 ≤ ↑(b_V (262144 * (m % 256) + x % 262144) % 17592186044416 / 1024) + 0.5 - b_v m (x % 262144) ∧ ↑(b_V (262144 * (m % 256) + x % 262144) % 17592186044416 / 1024) + 0.5 - b_v m (x % 262144) ≤ 0.5
  obtain ⟨⟨a, b⟩, c, d⟩ := i.imp h1 h1
  --> a : -0.5 ≤ ↑(b_V (262144 * (m % 256) + x % 262144) % 17592186044416 / 1024) + 0.5 - b_v m (x % 262144)
  --> b : ↑(b_V (262144 * (m % 256) + x % 262144) % 17592186044416 / 1024) + 0.5 - b_v m (x % 262144) ≤ 0.5
  --> c : -0.5 ≤ ↑(b_V (262144 * (m % 256) + x / 262144 % 262144) % 17592186044416 / 1024) + 0.5 - b_v m (x / 262144 % 262144)
  --> d : ↑(b_V (262144 * (m % 256) + x / 262144 % 262144) % 17592186044416 / 1024) + 0.5 - b_v m (x / 262144 % 262144) ≤ 0.5
  clear h1
  simp only [b_moment, keep, if_pos hx, test, site, Int.toNat_natCast, b_v] at a b c d ⊢
  --> a : -0.5 ≤ … - (b_sc m * i_v m (x % 262144 % 720) (x % 262144 / 720) + 4294967296.25)
  --> b : … - (b_sc m * i_v m (x % 262144 % 720) (x % 262144 / 720) + 4294967296.25) ≤ 0.5
  --> c : -0.5 ≤ … - (b_sc m * i_v m (x / 262144 % 262144 % 720) (x / 262144 % 262144 / 720) + 4294967296.25)
  --> d : … - (b_sc m * i_v m (x / 262144 % 262144 % 720) (x / 262144 % 262144 / 720) + 4294967296.25) ≤ 0.5
  --> ⊢ |↑(b_V (262144 * (m % 256) + x % 262144) % 17592186044416 / 1024 + 1099511627776 - b_V (262144 * (m % 256) + x / 262144 % 262144) % 17592186044416 / 1024) - 1099511627776 - b_sc m * (i_v m (x % 262144 % 720) (x % 262144 / 720) - i_v m (x / 262144 % 262144 % 720) (x / 262144 % 262144 / 720))| ≤ 1
  rw [Nat.cast_sub (le_add_left (by omega)), Nat.cast_add, Nat.cast_ofNat, abs_le]
  --> ⊢ -1 ≤ ↑(… / 1024) + 1099511627776 - ↑(… / 1024) - 1099511627776 - … ∧ ↑(b_V (262144 * (m % 256) + x % 262144) % 17592186044416 / 1024) + 1099511627776 - ↑(b_V (262144 * (m % 256) + x / 262144 % 262144) % 17592186044416 / 1024) - 1099511627776 - b_sc m * (i_v m (x % 262144 % 720) (x % 262144 / 720) - i_v m (x / 262144 % 262144 % 720) (x / 262144 % 262144 / 720)) ≤ 1
  exact ⟨by linear_combination a + d, by linear_combination b + c⟩

#pace
theorem spread_le {N s : ℕ} {x : ℝ} (h : |s - N * T40 - x| ≤ N) : spread N s ≤ x ^ 2 := by
  have e (a b : ℕ) : ((a - b : ℕ) : ℝ) = max (a - b : ℝ) 0 := by rcases le_total a b with h | h <;> simp [h]
  refine (pow_le_pow_left₀ (Nat.cast_nonneg _) ?_ 2).trans_eq (sq_abs x)
  --> ⊢ ↑(max (s - N * 1099511627776) (N * 1099511627776 - s) - N) ≤ |x|
  simp only [e, Nat.cast_max, Nat.cast_mul, Nat.cast_ofNat, max_le_iff, sub_le_iff_le_add, abs_nonneg, add_nonneg, Nat.cast_nonneg, and_true]
  --> ⊢ ↑s ≤ |x| + ↑N + ↑N * 1099511627776 ∧ ↑N * 1099511627776 ≤ |x| + ↑N + ↑s
  exact ⟨by linear_combination (abs_le.1 h).2 + le_abs_self x, by linear_combination (abs_le.1 h).1 + neg_le_abs x⟩

#pace
theorem Valid.tied_eq [Zone] (v : Valid L n Q) (t : Tables) (hR : L ≤ b_R ∧ b_R ≤ 360) : tied U n Q = MC.phi G (win L) (win U) (charges n Q) := by
  have e (t) : b_tied t = MC.link t := by
    simp only [b_tied, MC.link, exp_neg]
    --> ⊢ 1 - 2 * rexp t / (rexp t * rexp t + 1) = 1 - 2 / (rexp t + (rexp t)⁻¹)
    field_simp
  refine if_congr ?_ ((e _).trans (congrArg _ ?_)) rfl
  --> ⊢ ∑ j ∈ range n, b_count U (Q j) 1 = ∑ j ∈ range n, b_count U (Q j) 262144 ↔ ∑ x ∈ win U, charges n Q x = 0
  · have := v.sum_on (win U) 1
    --> this : ∑ z ∈ win U, ↑(charges n Q z) * 1 z = ∑ a ∈ idx n Q, ((if site (ml Q a) ∈ win U then 1 (site (ml Q a)) else 0) - if site (ml Q a / 262144) ∈ win U then 1 (site (ml Q a / 262144)) else 0)
    simp only [Pi.one_apply, mul_one, sum_sub_distrib, idx, sum_sigma] at this
    --> this : ∑ x ∈ win U, ↑(charges n Q x) = (∑ a ∈ range n, ∑ s ∈ range (b_size (Q a)), if site (ml Q ⟨a, s⟩) ∈ win U then 1 else 0) - ∑ a ∈ range n, ∑ s ∈ range (b_size (Q a)), if site (ml Q ⟨a, s⟩ / 262144) ∈ win U then 1 else 0
    rw [← Int.cast_eq_zero (α := ℝ), Int.cast_sum, this, sub_eq_zero, ← Nat.cast_inj (R := ℝ)]
    --> ⊢ ↑(∑ j ∈ range n, b_count U (Q j) 1) = ↑(∑ j ∈ range n, b_count U (Q j) 262144) ↔ (∑ a ∈ range n, ∑ s ∈ range (b_size (Q a)), if site (ml Q ⟨a, s⟩) ∈ win U then 1 else 0) = ∑ a ∈ range n, ∑ s ∈ range (b_size (Q a)), if site (ml Q ⟨a, s⟩ / 262144) ∈ win U then 1 else 0
    simp only [count_eq, inn_eq, Nat.div_one, Nat.cast_sum, Nat.cast_ite, Nat.cast_one, Nat.cast_zero]
  --> ⊢ b_h * ∑ j ∈ range n, seen U n Q (Q j) = 2 * kap * pairSum (fun x y => if x ∈ win U ∧ y ∉ win U then G x y else 0) (win L) (charges n Q)
  obtain ⟨k, hk⟩ : ∃ k : ℕ → ℕ → ℝ, ∀ x y, k x y = if site x ∈ win U ∧ site y ∉ win U then (pot x y : ℝ) else 0 := ⟨_, fun _ _ => rfl⟩
  have h1 (c y) : b_cut U c y = ∑ i ∈ range (b_size c), (k (b_mol c i) y + T48 - k (b_mol c i / T18) y) := by
    simp only [b_cut, keep, ← inn_def, ← pot_def]
    --> ⊢ ↑(if c < 68719476736 then if inn U y = 1 then 281474976710656 else inn U c * pot c y + 281474976710656 - inn U (c / 262144) * pot (c / 262144) y else ∑ x ∈ range (b_size c), if inn U y = 1 then 281474976710656 else inn U (b_mol c x) * pot (b_mol c x) y + 281474976710656 - inn U (b_mol c x / 262144) * pot (b_mol c x / 262144) y) = …
    rw [simple (fun x => if inn U y = 1 then T48 else inn U x * pot x y + T48 - inn U (x / T18) * pot (x / T18) y) rfl]
    --> ⊢ ↑(∑ k ∈ range (b_size c), if inn U y = 1 then 281474976710656 else inn U (b_mol c k) * pot (b_mol c k) y + 281474976710656 - inn U (b_mol c k / 262144) * pot (b_mol c k / 262144) y) = …
    simp only [Nat.cast_sum, hk, inn_eq]
    refine sum_congr rfl fun i _ => ?_
    --> i : ℕ;  x✝ : i ∈ range (b_size c)  ⊢ (long)
    by_cases a : site y ∈ win U
    --> a : site y ∈ win U  ⊢ (long)
    · simp [a]
    --> a : site y ∉ win U  ⊢ (long)
    rw [if_neg a, if_neg zero_ne_one, Nat.cast_sub (le_add_left (mul_le_of_le_one_of_le (ite_le_one le_rfl zero_le_one) (t.pot_le ..)))]
    --> ⊢ ↑((if site (b_mol c i) ∈ win U then 1 else 0) * pot (b_mol c i) y + 281474976710656) - ↑((if site (b_mol c i / 262144) ∈ win U then 1 else 0) * pot (b_mol c i / 262144) y) = (if site (b_mol c i) ∈ win U ∧ site y ∉ win U then ↑(pot (b_mol c i) y) else 0) + 281474976710656 - if site (b_mol c i / 262144) ∈ win U ∧ site y ∉ win U then ↑(pot (b_mol c i / 262144) y) else 0
    simp [a]
  have h2 (q) : seen U n Q q = ((∑ j ∈ range n, b_across U (Q j) q T18 : ℕ) : ℝ) - (∑ j ∈ range n, b_across U (Q j) q 1 : ℕ) :=
    ite_eq_right_iff.2 fun ⟨a, b⟩ => by
      --> q : ℕ;  x✝ : q < 68719476736 ∧ inn U q + inn U (q / 262144) = 2;  a : q < 68719476736
      --> b : inn U q + inn U (q / 262144) = 2
      --> ⊢ 0 = ↑(∑ j ∈ range n, b_across U (Q j) q 262144) - ↑(∑ j ∈ range n, b_across U (Q j) q 1)
      rw [inn_eq, inn_eq] at b
      --> b : ((if site q ∈ win U then 1 else 0) + if site (q / 262144) ∈ win U then 1 else 0) = 2
      split_ifs at b with c d <;> try omega
      --> c : site q ∈ win U;  d : site (q / 262144) ∈ win U;  b : 1 + 1 = 2
      simp [across_eq, h1, hk, size_one a, mol_root a, c, d]
  rw [v.pairSum_eq _ (fun x y => -k x y / 2 ^ 46) fun x y a b => by rw [hk, G_site hR a b]; split_ifs <;> simp, sum_comm]
  --> ⊢ … = 2 * kap * ∑ y ∈ idx n Q, ∑ x ∈ idx n Q, (-k (ml Q x) (ml Q y) / 2 ^ 46 - -k (ml Q x) (ml Q y / 262144) / 2 ^ 46 - (-k (ml Q x / 262144) (ml Q y) / 2 ^ 46 - -k (ml Q x / 262144) (ml Q y / 262144) / 2 ^ 46))
  simp only [h2, across_eq, Nat.cast_sum, h1, Nat.div_one, ← sum_sub_distrib, mul_sum, idx, sum_sigma, h_eq]
  exact sum_congr rfl fun _ _ => sum_comm.trans (sum_congr rfl fun _ _ => sum_congr rfl fun _ _ => sum_congr rfl fun _ _ => by ring)

#pace
theorem share_mem {x : ℝ} (h : 0 ≤ x ∧ x ≤ 1) : 0 ≤ b_share m x ∧ b_share m x ≤ 1 := ⟨ite_nonneg h.1 le_rfl, ite_le_one h.2 zero_le_one⟩

#pace
theorem job_nonneg (q : Site → ℤ) : 0 ≤ job m q := ite_nonneg (by positivity) (share_mem MC.phi_mem).1

#pace
theorem Valid.obs_le [Zone] (v : Valid (b_L m) n Q) (h : Job m) : 0 ≤ obs m n Q ∧ obs m n Q ≤ job m (charges n Q) := by
  unfold obs job
  --> ⊢ (0 ≤ if m < i_J then spread (∑ j ∈ range n, b_size (Q j)) (∑ j ∈ range n, b_moment m (Q j)) else b_share m (tied (b_inner m) n Q)) ∧ (if m < i_J then spread (∑ j ∈ range n, b_size (Q j)) (∑ j ∈ range n, b_moment m (Q j)) else b_share m (tied (b_inner m) n Q)) ≤ if m < i_J then b_sc m ^ 2 * (∑ z ∈ win (b_L m), ↑(charges n Q z) * test m z) ^ 2 else b_share m (MC.phi G (win (b_L m)) (win (b_inner m)) (charges n Q))
  split_ifs with c
  swap
  --> c : ¬m < i_J  ⊢ 0 ≤ b_share m (tied (b_inner m) n Q) ∧ b_share m (tied (b_inner m) n Q) ≤ …
  · rw [v.tied_eq h.1 h.side]; /-> ⊢ 0 ≤ … ∧ b_share m (MC.phi G (win (b_L m)) (win (b_inner m)) (charges n Q)) ≤ b_share m (MC.phi G (win (b_L m)) (win (b_inner m)) (charges n Q)) -/ exact ⟨(share_mem MC.phi_mem).1, le_rfl⟩
  --> c : m < i_J
  --> ⊢ 0 ≤ spread (∑ j ∈ range n, b_size (Q j)) (∑ j ∈ range n, b_moment m (Q j)) ∧ spread (∑ j ∈ range n, b_size (Q j)) (∑ j ∈ range n, b_moment m (Q j)) ≤ b_sc m ^ 2 * (∑ z ∈ win (b_L m), ↑(charges n Q z) * test m z) ^ 2
  have := (abs_sum_le_sum_abs ..).trans (sum_le_card_nsmul _ _ _ fun a ha =>
    (h.rounded c).moment ((mol_up ..).symm.trans_lt (mol_lt _)) (v.inside (a := a) ha))
  --> this : |∑ i ∈ idx n Q, (↑(b_moment m (b_mol (Q i.fst) i.snd)) - 1099511627776 - b_sc m * (test m (site (b_mol (Q i.fst) i.snd)) - test m (site (b_mol (Q i.fst) i.snd / 262144))))| ≤ #(idx n Q) • 1
  rw [sum_sub_distrib, sum_sub_distrib, ← mul_sum, ← v.sum, sum_const] at this
  --> this : |∑ x ∈ idx n Q, ↑(b_moment m (b_mol (Q x.fst) x.snd)) - #(idx n Q) • 1099511627776 - b_sc m * ∑ z ∈ win (b_L m), ↑(charges n Q z) * test m z| ≤ #(idx n Q) • 1
  refine ⟨sq_nonneg _, (spread_le ?_).trans_eq (mul_pow ..)⟩
  --> ⊢ |↑(∑ j ∈ range n, b_moment m (Q j)) - ↑(∑ j ∈ range n, b_size (Q j)) * 1099511627776 - b_sc m * ∑ z ∈ win (b_L m), ↑(charges n Q z) * test m z| ≤ ↑(∑ j ∈ range n, b_size (Q j))
  simpa only [idx, sum_sigma, card_sigma, card_range, nsmul_eq_mul, mul_one, ml, ← Nat.cast_sum, ← moment_eq] using this

end

end DG.Box

end

section -- AllB.Box.Chain


/-! Nested windows: an upper bound on the partition function of the inner one. -/

namespace DG.Box

open Problem Finset Numerics Real

noncomputable section

variable {a L m : ℕ} {t : ℝ}

#pace
theorem hasSum_square {G : Site → Site → ℝ} {W : Finset Site} (hG : Dominates G W) (v : Site → ℝ) :
    HasSum (fun q : neutral W => MC.bw G W q * (∑ x ∈ W, q.1 x * v x) ^ 2) (chargeSum G W fun q => (∑ x ∈ W, q x * v x) ^ 2) := by
  refine (hG.summable (O := fun q => (∑ x ∈ W, q x * v x) ^ 2) ((∑ x ∈ W, |v x|) ^ 2) (2 : ℕ) fun q _ => ?_).hasSum
  --> q : Site → ℤ;  x✝ : q ∈ neutral W
  --> ⊢ |(∑ x ∈ W, ↑(q x) * v x) ^ 2| ≤ (∑ x ∈ W, |v x|) ^ 2 * rexp (↑2 * ∑ x ∈ W, |↑(q x)|)
  rw [Real.exp_nat_mul, ← mul_pow, abs_pow, mul_comm]
  --> ⊢ |∑ x ∈ W, ↑(q x) * v x| ^ 2 ≤ (rexp (∑ x ∈ W, |↑(q x)|) * ∑ x ∈ W, |v x|) ^ 2
  refine pow_le_pow_left₀ (abs_nonneg _) ((Finset.abs_sum_le_sum_abs ..).trans (le_trans ?_
    (mul_le_mul_of_nonneg_right ((lt_add_one _).le.trans (Real.add_one_le_exp _)) (by positivity)))) 2
  --> ⊢ ∑ i ∈ W, |↑(q i) * v i| ≤ (∑ x ∈ W, |↑(q x)|) * ∑ x ∈ W, |v x|
  rw [Finset.sum_mul]
  --> ⊢ ∑ i ∈ W, |↑(q i) * v i| ≤ ∑ i ∈ W, |↑(q i)| * ∑ x ∈ W, |v x|
  exact Finset.sum_le_sum fun x hx => (abs_mul ..).trans_le
    (mul_le_mul_of_nonneg_left (Finset.single_le_sum (fun x _ => abs_nonneg (v x)) hx) (abs_nonneg _))

#pace
open Lat in
theorem Z_super {A B C D : Finset Site} (hG : Dominates G B) (hA : A ⊆ B) (hC : C ⊆ B) (hD : D = A ∩ C) :
    chargeSum G A 1 * chargeSum G C 1 ≤ chargeSum G B 1 * chargeSum G D 1 := by
  have hp : (Subtype.val : B → Site).Injective := Subtype.val_injective
  obtain ⟨g, hg, e⟩ := lim_win hG hp (sub_image le_rfl) le_rfl
  --> g : (↥B → ℤ) → ℝ;  hg : Lim 0 g
  --> e : ∀ (q : ↥B → ℤ), DG.wt (kap • (lapP Subtype.val 0)⁻¹) q * g q = winWt G Subtype.val B q
  have h := ((lim_wt _).mul hg).super ((lapP_posDef hp le_rfl).inv.smul kap_pos) (lim_pin {i | i.1 ∉ A}) (lim_pin {i | i.1 ∉ C})
  have e1 (X Y : Finset Site) (q : B → ℤ) (d) :
      winWt G Subtype.val X q * @ite _ (∀ i ∈ {i : B | i.1 ∉ Y}, q i = 0) d 1 0 = winWt G Subtype.val (X ∩ Y) q := by
    simp only [winWt, ite_zero_mul_ite_zero, mul_one]
    --> ⊢ (if toR q ∈ neutralV Subtype.val X ∧ ∀ i ∈ {i | ↑i ∉ Y}, q i = 0 then DG.wt (kap • Matrix.of fun i j => G ↑i ↑j) q else 0) = if toR q ∈ neutralV Subtype.val (X ∩ Y) then DG.wt (kap • Matrix.of fun i j => G ↑i ↑j) q else 0
    congr 1
    --> ⊢ (toR q ∈ neutralV Subtype.val X ∧ ∀ i ∈ {i | ↑i ∉ Y}, q i = 0) = (toR q ∈ neutralV Subtype.val (X ∩ Y))
    simp [neutralV, toR, -not_and, not_and_or, or_imp, forall_and, and_right_comm, -Subtype.forall]
  --> e1 : ∀ (X Y : Finset Site) (q : ↥B → ℤ) (d : Decidable (∀ i ∈ {i | ↑i ∉ Y}, q i = 0)), (winWt G Subtype.val X q * if ∀ i ∈ {i | ↑i ∉ Y}, q i = 0 then 1 else 0) = winWt G Subtype.val (X ∩ Y) q
  simpa only [e, e1, inter_eq_right.2 hA, inter_eq_right.2 hC, hD, chargeSum_eq hp (sub_image hA), chargeSum_eq hp (sub_image hC), chargeSum_eq hp (sub_image le_rfl),
    chargeSum_eq hp (sub_image (inter_subset_left.trans hA)), Pi.one_apply, mul_one] using h

#pace
theorem Z_site {C : Finset Site} {x : Site} (hG : Dominates G (insert x C)) (h : ∀ y ∈ C, x.1 + x.2 < y.1 + y.2) (ht : value - gauss 0 ≤ t) :
    chargeSum G C 1 ≤ chargeSum G (insert x C) 1 ∧ chargeSum G (insert x C) 1 ≤ exp t * chargeSum G C 1 :=
  ⟨MC.Z_mono hG (subset_insert ..), (MC.Z_peel hG ⟨⟨fun y => (-(y.1 + y.2), y.2), fun y => (-y.1 - y.2, y.2), fun _ => by simp, fun _ => by simp⟩,
    fun _ _ => by simp; ring⟩ fun y hy => .inl (neg_lt_neg (h y hy))).trans (mul_le_mul_of_nonneg_right (exp_le_exp.2 ht) (MC.Z_pos hG (subset_insert ..)).le)⟩

#pace
theorem corner_le {z p r s c E : ℝ} (hz : 0 < z) (hp : z ≤ p ∧ p ≤ E * z) (hr : z ≤ r ∧ r ≤ E * z) (hs : p + r + c * z ≤ s + z) (hc : 0 < c) :
    r * p ≤ exp ((E - 1) ^ 2 - c / (2 * E - 1 + c)) * z * s := by
  have h0 : 0 < 2 * E - 1 + c := by linarith [one_le_of_le_mul_right₀ hz (hp.1.trans hp.2)]
  have h1 : z ≤ p + r + c * z - z := by linarith [mul_pos hc hz]
  have := hz.trans_le h1
  --> this : 0 < p + r + c * z - z
  grw [← sub_le_iff_le_add.2 hs, ← add_one_le_exp]
  --> ⊢ r * p ≤ ((E - 1) ^ 2 - c / (2 * E - 1 + c) + 1) * z * (p + r + c * z - z)
  linear_combination mul_le_mul (sub_le_sub_right hp.2 z) (sub_le_sub_right hr.2 z) (by linarith) (by linarith) + (E - 1) ^ 2 * z * h1 +
    c / (2 * E - 1 + c) * z * (hp.2 + hr.2) + z ^ 2 * div_mul_cancel₀ c h0.ne'

def wide (L : ℕ) : Finset Site := Ico (-1) (L : ℤ) ×ˢ Icc 0 (L : ℤ)

#pace
theorem mem_wide {z : Site} : z ∈ wide L ↔ -1 ≤ z.1 ∧ z.1 < L ∧ 0 ≤ z.2 ∧ z.2 ≤ L := by simp [wide, and_assoc]

#pace
theorem win_wide : win L ⊆ wide L := fun z => by simp only [mem_win, mem_wide]; /-> ⊢ 0 ≤ z.1 ∧ z.1 < ↑L ∧ 0 ≤ z.2 ∧ z.2 < ↑L → -1 ≤ z.1 ∧ z.1 < ↑L ∧ 0 ≤ z.2 ∧ z.2 ≤ ↑L -/ omega

#pace
theorem Z_tile (hG : Dominates G (insert (-1, (a : ℤ)) (win L))) (ha : 0 < a) (hL : a ≤ L ∧ L ≤ 2 * a) :
    chargeSum G (insert (-1, (a : ℤ)) (win L)) 1 ≤ exp ((value - gauss 0) * (a ^ 2 : ℕ)) * chargeSum G (insert (-1, (a : ℤ)) (win L \ win a)) 1 := by
  have e : win a ∪ insert (-1, (a : ℤ)) (win L \ win a) = insert (-1, (a : ℤ)) (win L) := by
    rw [union_insert, union_sdiff_of_subset fun z => by simp only [mem_win]; /-> z : Site  ⊢ 0 ≤ z.1 ∧ z.1 < ↑a ∧ 0 ≤ z.2 ∧ z.2 < ↑a → 0 ≤ z.1 ∧ z.1 < ↑L ∧ 0 ≤ z.2 ∧ z.2 < ↑L -/ omega]
  have h0 : (0 : ℤ) < a := by omega
  have h1 (y : Site) (n : ℤ × ℤ) : y - (n.1 • (0, -(a : ℤ)) + n.2 • (-(a : ℤ), 0)) ∈ win a ↔ n = -(y.2 / a, y.1 / a) := by
    rw [← neg_eq_iff_eq_neg, eq_comm]
    --> ⊢ y - (n.1 • (0, -↑a) + n.2 • (-↑a, 0)) ∈ win a ↔ (y.2 / ↑a, y.1 / ↑a) = -n
    simp [mem_win, Prod.ext_iff, Int.ediv_eq_iff_of_pos h0]; /-> ⊢ 0 ≤ y.1 + n.2 * ↑a ∧ y.1 + n.2 * ↑a < ↑a ∧ 0 ≤ y.2 + n.1 * ↑a ∧ y.2 + n.1 * ↑a < ↑a ↔ (-(n.1 * ↑a) ≤ y.2 ∧ n.1 * ↑a + y.2 < ↑a) ∧ -(n.2 * ↑a) ≤ y.1 ∧ n.2 * ↑a + y.1 < ↑a -/ omega
  have h2 := Dominates.tile_le (e.symm ▸ hG) (a := (0, -a)) (b := (-a, 0))
    (fun y => by simp only [h1, existsUnique_eq]) fun y hy => ⟨_, by
      --> y : Site;  hy : y ∈ insert (-1, ↑a) (win L \ win a)
      --> ⊢ (-(y.2 / ↑a, y.1 / ↑a)).1 < 0 ∨ (-(y.2 / ↑a, y.1 / ↑a)).1 = 0 ∧ (-(y.2 / ↑a, y.1 / ↑a)).2 < 0
      simp only [mem_insert, Prod.ext_iff, mem_sdiff, mem_win] at hy
      --> hy : y.1 = -1 ∧ y.2 = ↑a ∨ (0 ≤ y.1 ∧ y.1 < ↑L ∧ 0 ≤ y.2 ∧ y.2 < ↑L) ∧ ¬(0 ≤ y.1 ∧ y.1 < ↑a ∧ 0 ≤ y.2 ∧ y.2 < ↑a)
      have h3 (k) := @Int.le_ediv_iff_mul_le k y.1 _ h0
      --> h3 : ∀ (k : ℤ), k ≤ y.1 / ↑a ↔ k * ↑a ≤ y.1
      have h4 (k) := @Int.le_ediv_iff_mul_le k y.2 _ h0
      --> h4 : ∀ (k : ℤ), k ≤ y.2 / ↑a ↔ k * ↑a ≤ y.2
      have := h4 0; have := h3 1; have := h4 1
      --> this✝¹ : 0 ≤ y.2 / ↑a ↔ 0 * ↑a ≤ y.2;  this✝ : 1 ≤ y.1 / ↑a ↔ 1 * ↑a ≤ y.1
      --> this : 1 ≤ y.2 / ↑a ↔ 1 * ↑a ≤ y.2
      simp only [Prod.neg_mk]
      --> ⊢ -(y.2 / ↑a) < 0 ∨ -(y.2 / ↑a) = 0 ∧ -(y.1 / ↑a) < 0
      generalize y.1 / a = s, y.2 / a = t at *
      --> s t : ℤ;  h3 : ∀ (k : ℤ), k ≤ s ↔ k * ↑a ≤ y.1;  h4 : ∀ (k : ℤ), k ≤ t ↔ k * ↑a ≤ y.2
      --> this✝¹ : 0 ≤ t ↔ 0 * ↑a ≤ y.2;  this✝ : 1 ≤ s ↔ 1 * ↑a ≤ y.1;  this : 1 ≤ t ↔ 1 * ↑a ≤ y.2
      --> ⊢ -t < 0 ∨ -t = 0 ∧ -s < 0
      omega, (h1 _ _).2 rfl⟩
  --> h2 : chargeSum G (win a ∪ insert (-1, ↑a) (win L \ win a)) 1 ≤ rexp (↑(#(win a)) * (value - gauss 0)) * chargeSum G (insert (-1, ↑a) (win L \ win a)) 1
  rwa [e, show (win a).card = a ^ 2 by simp [win, sq], mul_comm _ (_ - _)] at h2

#pace
theorem Z_square (hG : Dominates G (wide L)) (ha : 0 < a) (hL : a ≤ L ∧ L ≤ 2 * a) (ht : value - gauss 0 ≤ t) :
    chargeSum G (win L) 1 ≤ exp (b_energy t a) * chargeSum G (win L \ win a) 1 := by
  replace hG := hG.mono (insert_subset (a := (-1, (a : ℤ))) (by simp only [mem_wide]; omega) win_wide)
  --> hG : Dominates G (insert (-1, ↑a) (win L))
  have h1 := Z_tile hG ha hL
  --> h1 : chargeSum G (insert (-1, ↑a) (win L)) 1 ≤ rexp ((value - gauss 0) * ↑(a ^ 2)) * chargeSum G (insert (-1, ↑a) (win L \ win a)) 1
  have hV (z) (h : z ∈ win L \ win a) : a ≤ z.1 + z.2 := by simp only [mem_sdiff, mem_win] at h; /-> h : (0 ≤ z.1 ∧ z.1 < ↑L ∧ 0 ≤ z.2 ∧ z.2 < ↑L) ∧ ¬(0 ≤ z.1 ∧ z.1 < ↑a ∧ 0 ≤ z.2 ∧ z.2 < ↑a) -/ omega
  have s : win L \ win a ⊆ win L := sdiff_subset
  generalize win L \ win a = V at *
  --> V : Finset Site;  h1 : … ≤ rexp ((value - gauss 0) * ↑(a ^ 2)) * chargeSum G (insert (-1, ↑a) V) 1
  --> hV : ∀ z ∈ V, ↑a ≤ z.1 + z.2;  s : V ⊆ win L
  --> ⊢ chargeSum G (win L) 1 ≤ rexp (b_energy t a) * chargeSum G V 1
  have hx : (0, (a : ℤ) - 1) ∈ win L := by simp only [mem_win]; /-> ⊢ 0 ≤ 0 ∧ 0 < ↑L ∧ 0 ≤ ↑a - 1 ∧ ↑a - 1 < ↑L -/ omega
  have s1 := insert_subset (mem_insert_of_mem hx) (insert_subset_insert (-1, (a : ℤ)) s)
  --> s1 : insert (0, ↑a - 1) (insert (-1, ↑a) V) ⊆ insert (-1, ↑a) (win L)
  have h2 := Z_super hG (subset_insert ..) s1 rfl
  --> h2 : chargeSum G (win L) 1 * chargeSum G (insert (0, ↑a - 1) (insert (-1, ↑a) V)) 1 ≤ chargeSum G (insert (-1, ↑a) (win L)) 1 * chargeSum G (win L ∩ insert (0, ↑a - 1) (insert (-1, ↑a) V)) 1
  rw [inter_insert_of_mem hx, inter_insert_of_notMem (by simp [mem_win]), inter_eq_right.2 s] at h2
  --> h2 : … ≤ … * chargeSum G (insert (0, ↑a - 1) V) 1
  replace hG := hG.mono s1
  --> hG : Dominates G (insert (0, ↑a - 1) (insert (-1, ↑a) V))
  have G1 := hG.mono (insert_subset_insert _ (subset_insert ..))
  --> G1 : Dominates G (insert (0, ↑a - 1) V)
  have := MC.Z_pos G1 le_rfl
  --> this : 0 < chargeSum G (insert (0, ↑a - 1) V) 1
  have := MC.Z_pos hG (subset_insert ..)
  --> this : 0 < chargeSum G (insert (-1, ↑a) V) 1
  grw [h1, ht, mul_assoc, corner_le (MC.Z_pos G1 (subset_insert ..)) (Z_site G1 (fun z h => (hV z h).trans_lt' (by simp)) ht)
    (Z_site (hG.mono (subset_insert ..)) (fun z h => (hV z h).trans_lt' (by simp)) ht)
    (MC.Z_pair hG (mt (hV _) (by simp)) (mt (hV _) (by simp)) (by simp)) (by positivity), ← mul_assoc, ← mul_assoc, ← exp_add,
    show -kap * _ = b_h * (b_A 0 0 - b_A 1 1) by simp [G, h_eq]; ring] at h2
  --> h2 : … ≤ rexp (t * ↑(a ^ 2) + ((rexp t - 1) ^ 2 - 2 * rexp (b_h * (↑(b_A 0 0) - ↑(b_A 1 1))) / (2 * rexp t - 1 + 2 * rexp (b_h * (↑(b_A 0 0) - ↑(b_A 1 1)))))) * chargeSum G V 1 * chargeSum G (insert (0, ↑a - 1) (insert (-1, ↑a) V)) 1
  exact le_of_mul_le_mul_right h2 (MC.Z_pos hG le_rfl)

#pace
theorem Z_inner (hw : Dominates G (wide L)) (ha : 0 < a) (hL : a ≤ L ∧ L ≤ 2 * a) (ht : value - gauss 0 ≤ t) :
    chargeSum G (win a) 1 / exp (b_energy t a) ≤ 1 - chargeSum G (win L) (MC.phi G (win L) (win a)) / chargeSum G (win L) 1 := by
  have s : win a ⊆ win L := fun z => by simp only [mem_win]; omega
  have hG := hw.mono win_wide
  --> hG : Dominates G (win L)
  have p0 := MC.Z_pos hG le_rfl
  --> p0 : 0 < chargeSum G (win L) 1
  have p1 := MC.Z_pos hG s
  --> p1 : 0 < chargeSum G (win a) 1
  have p2 := MC.Z_pos hG (sdiff_subset (t := win a))
  --> p2 : 0 < chargeSum G (win L \ win a) 1
  grw [one_sub_div p0.ne', ← le_sub_iff_add_le'.2 (MC.Z_split hG s), Z_square hw ha hL ht, mul_div_mul_right _ _ p2.ne']

#pace
theorem hasSum_job (hG : Dominates G (win (b_L m))) :
    HasSum (fun q : neutral (win (b_L m)) => MC.bw G (win (b_L m)) q * job m q) (chargeSum G (win (b_L m)) (job m)) := by
  refine Summable.hasSum ?_
  --> ⊢ Summable fun q => MC.bw G (win (b_L m)) ↑q * job m ↑q
  by_cases c : m < i_J <;> simp only [job, c, if_true, if_false, mul_left_comm _ (_ ^ 2)]
  --> c : m < i_J
  --> ⊢ Summable fun q => b_sc m ^ 2 * (MC.bw G (win (b_L m)) ↑q * (∑ z ∈ win (b_L m), ↑(↑q z) * test m z) ^ 2)
  · exact (hasSum_square hG _).summable.mul_left _
  --> c : ¬m < i_J
  --> ⊢ Summable fun q => MC.bw G (win (b_L m)) ↑q * b_share m (MC.phi G (win (b_L m)) (win (b_inner m)) ↑q)
  · refine hG.summable (O := fun q => b_share m (MC.phi _ _ _ q)) 1 0 fun q _ => ?_
    --> q : Site → ℤ;  x✝ : q ∈ neutral (win (b_L m))
    --> ⊢ |b_share m (MC.phi G (win (b_L m)) (win (b_inner m)) q)| ≤ 1 * rexp (0 * ∑ x ∈ win (b_L m), |↑(q x)|)
    simpa [abs_of_nonneg (share_mem MC.phi_mem).1] using (share_mem MC.phi_mem).2

/-- The expectation of a job's observable. -/
def ave (m : ℕ) : ℝ := if m < b_J then chargeSum G (win (b_L m)) (job m) / chargeSum G (win (b_L m)) 1 else 0

def Outer (m o : ℕ) : Prop := 0 < b_L m ∧ (b_J ≤ o ∨ i_J ≤ o ∧ o + 1 < b_J ∧ b_inner o = b_L m ∧ b_inner (o + 1) = b_L m ∧
  b_L (o + 1) = b_L o ∧ b_L m ≤ b_L o ∧ b_L o ≤ 2 * b_L m)

variable (h : ∀ m < b_J, Dominates G (win (b_L m)) ∧ Dominates G (wide (b_L m)) ∧ Outer m (b_outer m)) (ht : value - gauss 0 ≤ t)
include h ht

#pace
theorem Z_le (hm : m < b_J) : chargeSum G (win (b_L m)) 1 / exp (b_energy t (b_L m)) ≤ 1 - (ave (b_outer m) + ave (b_outer m + 1)) := by
  obtain ⟨hG, hw, h0, c | ⟨c1, c2, e1, e2, e3, hL⟩⟩ := h m hm
  --> hG : Dominates G (win (b_L m));  hw : Dominates G (wide (b_L m));  h0 : 0 < b_L m
  --> c : b_J ≤ b_outer m
  · rw [ave, ave, if_neg (by omega), if_neg (by omega), add_zero]
    --> ⊢ chargeSum G (win (b_L m)) 1 / rexp (b_energy t (b_L m)) ≤ 1 - 0
    exact (Z_inner hw h0 (by omega) ht).trans (sub_le_sub_left (div_nonneg
      ((MC.hasSum_phi hG).nonneg fun _ => mul_nonneg MC.bw_pos.le MC.phi_mem.1) (MC.Z_pos hG le_rfl).le) _)
  --> hG : Dominates G (win (b_L m));  hw : Dominates G (wide (b_L m));  h0 : 0 < b_L m
  --> c1 : i_J ≤ b_outer m;  c2 : b_outer m + 1 < b_J;  e1 : b_inner (b_outer m) = b_L m
  --> e2 : b_inner (b_outer m + 1) = b_L m;  e3 : b_L (b_outer m + 1) = b_L (b_outer m)
  --> hL : b_L m ≤ b_L (b_outer m) ∧ b_L (b_outer m) ≤ 2 * b_L m
  generalize b_outer m = o at *
  --> o : ℕ;  c1 : i_J ≤ o;  c2 : o + 1 < b_J;  e1 : b_inner o = b_L m;  e2 : b_inner (o + 1) = b_L m
  --> e3 : b_L (o + 1) = b_L o;  hL : b_L m ≤ b_L o ∧ b_L o ≤ 2 * b_L m
  --> ⊢ chargeSum G (win (b_L m)) 1 / rexp (b_energy t (b_L m)) ≤ 1 - (ave o + ave (o + 1))
  replace hG := (h o (by omega)).1
  --> hG : Dominates G (win (b_L o))
  have h1 := hasSum_job (h _ c2).1
  --> h1 : HasSum (fun q => MC.bw G (win (b_L (o + 1))) ↑q * job (o + 1) ↑q) (chargeSum G (win (b_L (o + 1))) (job (o + 1)))
  rw [e3] at h1
  --> h1 : HasSum (fun q => MC.bw G (win (b_L o)) ↑q * job (o + 1) ↑q) (chargeSum G (win (b_L o)) (job (o + 1)))
  rw [ave, ave, if_pos (by omega), if_pos c2, e3, ← add_div, ((hasSum_job hG).add h1).unique ((MC.hasSum_phi (U := win (b_L m)) hG).congr_fun fun q => ?_)]
  --> ⊢ … ≤ 1 - chargeSum G (win (b_L o)) (MC.phi G (win (b_L o)) (win (b_L m))) / chargeSum G (win (b_L o)) 1
  · exact Z_inner (h o (by omega)).2.1 h0 hL ht
  --> q : ↑(neutral (win (b_L o)))
  --> ⊢ MC.bw G (win (b_L o)) ↑q * job o ↑q + MC.bw G (win (b_L o)) ↑q * job (o + 1) ↑q = MC.bw G (win (b_L o)) ↑q * MC.phi G (win (b_L o)) (win (b_L m)) ↑q
  rw [job, job, if_neg (by omega), if_neg (by omega), e1, e2, e3, b_share, b_share]
  --> ⊢ ((MC.bw G (win (b_L o)) ↑q * if o % 2 = if 1024 * … < 1023 then 1 else 0 then MC.phi G (win (b_L o)) (win (b_L m)) ↑q else 0) + MC.bw G (win (b_L o)) ↑q * if (o + 1) % 2 = if 1024 * MC.phi G (win (b_L o)) (win (b_L m)) ↑q < 1023 then 1 else 0 then MC.phi G (win (b_L o)) (win (b_L m)) ↑q else 0) = MC.bw G (win (b_L o)) ↑q * MC.phi G (win (b_L o)) (win (b_L m)) ↑q
  split_ifs <;> first | (exfalso; omega) | simp

#pace
theorem crude_le (hc : ∀ m < b_J, b_stake (2 * m) / b_G (2 * m) ≤ chargeSum G (win (b_L m)) (job m)) (k m : ℕ) : b_crude k t m ≤ ave m := by
  induction k using Nat.strong_induction_on generalizing m with | _ k ih
  --> ih : ∀ m < k, ∀ (m_1 : ℕ), b_crude m t m_1 ≤ ave m_1
  rw [b_crude, ave]
  --> ⊢ (if k = 0 ∨ b_J ≤ m then 0 else b_stake (2 * m) / b_G (2 * m) * rexp (-b_energy t (b_L m)) / (1 - (b_crude (k - 1) t (b_outer m) + b_crude (k - 1) t (b_outer m + 1)))) ≤ if m < b_J then chargeSum G (win (b_L m)) (job m) / chargeSum G (win (b_L m)) 1 else 0
  rcases le_or_gt b_J m with hm | hm
  --> hm : b_J ≤ m
  · rw [if_pos (.inr hm), if_neg hm.not_gt]
  --> hm : m < b_J
  have p0 := MC.Z_pos (h m hm).1 le_rfl
  --> p0 : 0 < chargeSum G (win (b_L m)) 1
  have p1 := (hasSum_job (h m hm).1).nonneg fun _ => mul_nonneg MC.bw_pos.le (job_nonneg _)
  --> p1 : 0 ≤ chargeSum G (win (b_L m)) (job m)
  split_ifs with c
  --> c : k = 0 ∨ b_J ≤ m  ⊢ 0 ≤ chargeSum G (win (b_L m)) (job m) / chargeSum G (win (b_L m)) 1
  · positivity
  --> c : ¬(k = 0 ∨ b_J ≤ m)
  --> ⊢ b_stake (2 * m) / b_G (2 * m) * rexp (-b_energy t (b_L m)) / (1 - (b_crude (k - 1) t (b_outer m) + b_crude (k - 1) t (b_outer m + 1))) ≤ chargeSum G (win (b_L m)) (job m) / chargeSum G (win (b_L m)) 1
  replace ih := ih (k - 1) (by omega)
  --> ih : ∀ (m : ℕ), b_crude (k - 1) t m ≤ ave m
  rw [exp_neg, ← div_eq_mul_inv]
  --> ⊢ b_stake (2 * m) / b_G (2 * m) / rexp (b_energy t (b_L m)) / … ≤ …
  exact (div_le_div₀ (by positivity) (div_le_div_of_nonneg_right (hc m hm) (exp_pos _).le) (by positivity)
    ((Z_le h ht hm).trans (sub_le_sub_left (add_le_add (ih _) (ih _)) _))).trans_eq (div_div_div_cancel_right₀ (exp_ne_zero _) ..)

#pace
/-- McCormick's inequality makes the bound on the sums linear in the expectations. -/
theorem joint_le (hE : ∀ m, b_E m ≤ ave m) (e : t = b_t) (hg : ∀ m < b_J, 0 ≤ b_G (2 * m + 1)) :
    ∑ m ∈ range b_J, (b_G (2 * m + 1) * chargeSum G (win (b_L m)) (job m) - b_worth m * b_E m * (b_E (b_outer m) + b_E (b_outer m + 1))) ≤
      ∑ k ∈ range b_J, (b_worth k * (1 - (b_E (b_outer k) + b_E (b_outer k + 1))) -
        ∑ m ∈ range b_J, b_worth m * b_E m * ((if b_outer m = k then 1 else 0) + if b_outer m + 1 = k then 1 else 0 : ℕ)) * ave k := by
  have h1 (o) : ∑ k ∈ range b_J, ((if o = k then 1 else 0 : ℕ) : ℝ) * ave k = ave o := by
    simpa using fun c : b_J ≤ o => (show ave o = 0 from if_neg c.not_gt).symm
  conv_rhs => simp only [sub_mul, sum_sub_distrib, sum_mul]
  --> ⊢ … ≤ ∑ x ∈ range b_J, b_worth x * (1 - (b_E (b_outer x) + b_E (b_outer x + 1))) * ave x - ∑ x ∈ range b_J, ∑ i ∈ range b_J, b_worth i * b_E i * ↑((if b_outer i = x then 1 else 0) + if b_outer i + 1 = x then 1 else 0) * ave x
  rw [sum_comm, ← sum_sub_distrib]
  --> ⊢ … ≤ ∑ x ∈ range b_J, (… - ∑ x_1 ∈ range b_J, b_worth x * b_E x * ↑((if b_outer x = x_1 then 1 else 0) + if b_outer x + 1 = x_1 then 1 else 0) * ave x_1)
  refine sum_le_sum fun m hm => ?_
  --> m : ℕ;  hm : m ∈ range b_J
  --> ⊢ … - … ≤ b_worth m * (1 - (b_E (b_outer m) + b_E (b_outer m + 1))) * ave m - ∑ x ∈ range b_J, b_worth m * b_E m * ↑((if b_outer m = x then 1 else 0) + if b_outer m + 1 = x then 1 else 0) * ave x
  rw [mem_range] at hm
  --> hm : m < b_J
  simp only [mul_assoc, ← mul_sum, Nat.cast_add, add_mul, sum_add_distrib, h1]
  --> ⊢ … - b_worth m * (b_E m * …) ≤ b_worth m * (… * ave m) - b_worth m * (b_E m * (ave (b_outer m) + ave (b_outer m + 1)))
  have p0 := MC.Z_pos (h m hm).1 le_rfl
  --> p0 : 0 < chargeSum G (win (b_L m)) 1
  have p1 := (hasSum_job (h m hm).1).nonneg fun _ => mul_nonneg MC.bw_pos.le (job_nonneg _)
  --> p1 : 0 ≤ chargeSum G (win (b_L m)) (job m)
  have p2 : 0 ≤ b_worth m := mul_nonneg (hg m hm) (exp_pos _).le
  have h2 : b_G (2 * m + 1) * chargeSum G (win (b_L m)) (job m) ≤ b_worth m * ave m * (1 - (ave (b_outer m) + ave (b_outer m + 1))) := by
    grw [ave, if_pos hm, ← Z_le h ht hm, b_worth, e]
    --> ⊢ … ≤ b_G (2 * m + 1) * rexp (b_energy b_t (b_L m)) * (chargeSum G (win (b_L m)) (job m) / chargeSum G (win (b_L m)) 1) * (chargeSum G (win (b_L m)) 1 / rexp (b_energy b_t (b_L m)))
    exact le_of_eq (by field_simp)
  linear_combination h2 + mul_nonneg p2 (mul_nonneg (sub_nonneg.2 (hE m)) (sub_nonneg.2 (add_le_add (hE (b_outer m)) (hE (b_outer m + 1)))))

end

end DG.Box

end

section -- AllB.Box.Gate


/-! The chance of drawing a given cluster, and a given sign. -/

namespace DG.Box

open Finset Numerics Real Chance

noncomputable section

variable {L n m w j c c' f f' u r : ℕ}

def Gate (f : ℕ → ℕ) : Prop := ∃ A : Finset ℕ, ∀ u, f u ≠ 0 → u ∈ A ∧ #A = f u

#pace
theorem gate_gate (a lo w : ℕ) : Gate (b_gate a lo w) := ⟨Ico lo (lo + a * w), fun u h =>
  have c := (ite_ne_right_iff.1 h).1
  ⟨mem_Ico.2 c, by simp [b_gate, c]⟩⟩

#pace
theorem slice_gate (k s i : ℕ) : Gate (b_slice k s i) := by unfold b_slice; /-> ⊢ Gate fun u => b_gate (b_unit k s) (b_unit k s * (b_C (k + i) - b_C k)) (b_C (k + i + 1) - b_C (k + i)) u -/ exact gate_gate ..

#pace
theorem height_gate (m w c : ℕ) : Gate (b_height m w c) := by unfold b_height; /-> ⊢ Gate fun u => have k := b_pos (w * b_T); b_slice ((m + 1) * b_T + k) (b_pos (w * b_T + b_T) - k) (b_pos (w * b_T + if c < 68719476736 then (c / 262144 + 262144 - c % 262144) % 262144 else 262144 + c / 68719476736) - k) u -/ exact slice_gate ..

#pace
theorem width_gate (m L c : ℕ) : Gate (b_width m L c) := by
  have h {p : Prop} [Decidable p] {f g} (a : Gate f) (b : Gate g) : Gate fun u => if p then f u else g u := by split_ifs <;> assumption
  unfold b_width
  exact h (slice_gate ..) (gate_gate ..)

def cell (k x : ℕ) : Finset ℕ := Ico (x * T31 / k) (x * T31 / k + (T31 / k + 2))

#pace
theorem mem_cell (a k : ℕ) : a ∈ cell (k + 1) (a * (k + 1) / T31) := by
  have h1 := Nat.lt_div_mul_add (a := a * (k + 1) / T31 * T31) k.succ_pos
  --> h1 : a * (k + 1) / 2147483648 * 2147483648 < a * (k + 1) / 2147483648 * 2147483648 / k.succ * k.succ + k.succ
  have h2 := Nat.lt_div_mul_add (a := T31) k.succ_pos
  --> h2 : 2147483648 < 2147483648 / k.succ * k.succ + k.succ
  refine mem_Ico.2 ⟨Nat.div_le_of_le_mul ((Nat.div_mul_le_self ..).trans_eq (mul_comm ..)), Nat.lt_of_mul_lt_mul_right (a := k + 1) ?_⟩
  --> ⊢ a * (k + 1) < (a * (k + 1) / 2147483648 * 2147483648 / (k + 1) + (2147483648 / (k + 1) + 2)) * (k + 1)
  rw [Nat.succ_eq_add_one] at h1 h2
  --> h1 : a * (k + 1) / 2147483648 * 2147483648 < a * (k + 1) / 2147483648 * 2147483648 / (k + 1) * (k + 1) + (k + 1)
  --> h2 : 2147483648 < 2147483648 / (k + 1) * (k + 1) + (k + 1)
  rw [add_mul, add_mul]
  --> ⊢ a * (k + 1) < … * (k + 1) + (2147483648 / (k + 1) * (k + 1) + 2 * (k + 1))
  omega

#pace
theorem fresh_gate (L : ℕ) (hc : c ≠ 0) : ∃ A B : Finset ℕ, (∀ u, ∀ r < T62, b_fresh L u r = c → u ∈ A ∧ r ∈ B) ∧ #A = b_W (typ c) ∧
    #B ≤ (T31 / (room L (b_info (typ c)) + 1) + 2) * (T31 / (room L (b_info (typ c) / 512) + 1) + 2) := by
  obtain ⟨lo, hlo⟩ : ∃ lo, b_C (typ c) % 562949953421312 * 16384 = lo := ⟨_, rfl⟩
  obtain ⟨w, hw⟩ : ∃ w, b_word (typ c) % T55 = w := ⟨_, rfl⟩
  refine ⟨Ico lo (lo + b_W (typ c)), image₂ (· + T31 * ·) (cell (room L (b_info (typ c)) + 1) ((c - w) / 262145 % 720))
    (cell (room L (b_info (typ c) / 512) + 1) ((c - w) / 262145 / 720)), fun u r hr e => ?_, by simp,
    (card_image₂_le ..).trans_eq (by simp only [cell, Nat.card_Ico, Nat.add_sub_cancel_left])⟩
  --> u r : ℕ;  hr : r < 4611686018427387904;  e : b_fresh L u r = c
  --> ⊢ u ∈ Ico lo (lo + b_W (typ c)) ∧ r ∈ image₂ (fun x1 x2 => x1 + 2147483648 * x2) (cell (room L (b_info (typ c)) + 1) ((c - w) / 262145 % 720)) (cell (room L (b_info (typ c) / 512) + 1) ((c - w) / 262145 / 720))
  simp only [b_fresh, keep, ← room_def, ← typ_def] at e
  generalize ite (b_guide _ = 0) _ (_ : ℕ) = t at e
  --> t : ℕ
  obtain ⟨⟨-, ht, hu⟩, e⟩ := (ite_eq_iff.1 e).resolve_right fun h => hc h.2.symm
  --> e : b_word t % 36028797018963968 + (r % 2147483648 * (room L (b_info t) + 1) / 2147483648 + 720 * (r / 2147483648 % 2147483648 * (room L (b_info t / 512) + 1) / 2147483648)) * 262145 = c
  --> ht : typ (b_word t % 36028797018963968 + (r % 2147483648 * (room L (b_info t) + 1) / 2147483648 + 720 * (r / 2147483648 % 2147483648 * (room L (b_info t / 512) + 1) / 2147483648)) * 262145) = t
  --> hu : b_C t % 562949953421312 * 16384 ≤ u ∧ u < b_C t % 562949953421312 * 16384 + b_W t
  rw [e] at ht
  --> ht : typ c = t
  subst ht
  --> e : b_word (typ c) % 36028797018963968 + (r % 2147483648 * (room L (b_info (typ c)) + 1) / 2147483648 + 720 * (r / 2147483648 % 2147483648 * (room L (b_info (typ c) / 512) + 1) / 2147483648)) * 262145 = c
  --> hu : b_C (typ c) % 562949953421312 * 16384 ≤ u ∧ u < b_C (typ c) % 562949953421312 * 16384 + b_W (typ c)
  rw [hw, Nat.mod_eq_of_lt (a := r / T31) (Nat.div_lt_of_lt_mul hr)] at e
  --> e : w + (… + 720 * (r / 2147483648 * (room L (b_info (typ c) / 512) + 1) / 2147483648)) * 262145 = c
  refine ⟨mem_Ico.2 (hlo ▸ hu), ?_⟩
  --> ⊢ r ∈ image₂ (fun x1 x2 => x1 + 2147483648 * x2) (cell (room L (b_info (typ c)) + 1) ((c - w) / 262145 % 720)) (cell (room L (b_info (typ c) / 512) + 1) ((c - w) / 262145 / 720))
  clear * - e
  have l : r % T31 * (room L (b_info (typ c)) + 1) / T31 < 720 := Nat.div_lt_of_lt_mul (Nat.mul_lt_mul'' (by omega) (by rw [room_def]; /-> ⊢ (L % 512 + 511 - b_info (typ c) % 512) % 512 + 1 < 720 -/ omega))
  rw [Nat.sub_eq_of_eq_add' e.symm, Nat.mul_div_cancel _ (by simp), Nat.add_mul_mod_self_left, Nat.add_mul_div_left _ _ (by simp),
    Nat.mod_eq_of_lt l, Nat.div_eq_of_lt l, zero_add]
  --> ⊢ r ∈ image₂ (fun x1 x2 => x1 + 2147483648 * x2) (cell (room L (b_info (typ c)) + 1) (r % 2147483648 * (room L (b_info (typ c)) + 1) / 2147483648)) (cell (room L (b_info (typ c) / 512) + 1) (r / 2147483648 * (room L (b_info (typ c) / 512) + 1) / 2147483648))
  exact mem_image₂.2 ⟨_, mem_cell .., _, mem_cell .., Nat.mod_add_div ..⟩

#pace
theorem Tables.share (t : Tables) (i : ℕ) : b_W i * gw 1 (T48 - b_info i / T18 % 134217728 * 2097152) ≤ 9223372036854775808 := by
  rw [b_W]
  --> ⊢ ↑(b_len (b_info i / 262144 % 134217728)) * … ≤ 9223372036854775808
  generalize _ % 134217728 = l
  --> l : ℕ  ⊢ ↑(b_len l) * gw 1 (281474976710656 - l * 2097152) ≤ 9223372036854775808
  refine (mul_le_mul (t.len l) (gw_le (r := -(l * 2097152)) fun _ => ?_) gw_nonneg (by positivity)).trans_eq ?_
  --> x✝ : 281474976710656 - l * 2097152 < 72057594037927936
  --> ⊢ -(↑l * 2097152) + ↑1 * 281474976710656 ≤ ↑(281474976710656 - l * 2097152)
  · have := (Nat.cast_le (α := ℝ)).2 (le_tsub_add (a := l * 2097152) (b := T48))
    --> this : ↑281474976710656 ≤ ↑(281474976710656 - l * 2097152 + l * 2097152)
    push_cast at this ⊢
    --> this : 281474976710656 ≤ ↑(281474976710656 - l * 2097152) + ↑l * 2097152
    --> ⊢ -(↑l * 2097152) + 1 * 281474976710656 ≤ ↑(281474976710656 - l * 2097152)
    linear_combination this
  --> ⊢ 9223372036854775808 * rexp (-(b_h * 2097152 * ↑l)) * ex (-(↑l * 2097152)) = 9223372036854775808
  · rw [mul_assoc, ex, ← exp_add, (exp_eq_one_iff _).2 (by ring), mul_one]

/-- The first cluster's chance is divided out separately. -/
def extra (m w L j c u r : ℕ) : ℝ := if j = 0 then T62 * b_W (typ c) / (b_height m w c u * b_width m L c r) else 1

#pace
theorem extra_nonneg : 0 ≤ extra m w L j c u r := by unfold extra; /-> ⊢ 0 ≤ if j = 0 then 4611686018427387904 * ↑(b_W (typ c)) / (↑(b_height m w c u) * ↑(b_width m L c r)) else 1 -/ positivity

#pace
theorem cluster_gate (t : Tables) (m w L j u r : ℕ) (hc : c ≠ 0) : ∃ A B : Finset ℕ,
    (∀ u, ∀ r < T62, b_cluster m w L j u r = c → extra m w L j c u r ≠ 0 → u ∈ A ∧ r ∈ B) ∧
      #A / T62 * (#B / T62) * extra m w L j c u r * gw 3 (b_cost L j c) ≤ 2 := by
  have hs := t.share (typ c)
  --> hs : ↑(b_W (typ c)) * gw 1 (281474976710656 - b_info (typ c) / 262144 % 134217728 * 2097152) ≤ 9223372036854775808
  simp only [extra, b_cost, keep, ← room_def, ← typ_def, b_cluster]
  generalize T48 - b_info _ / _ % _ * _ = s at hs ⊢
  --> s : ℕ;  hs : ↑(b_W (typ c)) * gw 1 s ≤ 9223372036854775808  ⊢ (long)
  have s0 := @gw_nonneg s 1
  --> s0 : 0 ≤ gw 1 s  ⊢ (long)
  by_cases hj : j = 0 <;> simp only [hj, if_true, if_false]
  --> hj : j = 0
  --> ⊢ ∃ A B, (∀ (u r : ℕ), r < 4611686018427387904 → (if b_first m w L u r % 262144 < b_first m w L u r / 262144 % 262144 ∧ b_first m w L u r < 36028797018963968 then b_first m w L u r else 0) = c → 4611686018427387904 * ↑(b_W (typ c)) / (↑(b_height m w c u) * ↑(b_width m L c r)) ≠ 0 → u ∈ A ∧ r ∈ B) ∧ … * (4611686018427387904 * ↑(b_W (typ c)) / (↑(b_height m w c u) * ↑(b_width m L c r))) * gw 3 (562949953421312 + s) ≤ 2
  · obtain ⟨A, hA⟩ := height_gate m w c
    --> A : Finset ℕ;  hA : ∀ (u : ℕ), b_height m w c u ≠ 0 → u ∈ A ∧ #A = b_height m w c u
    obtain ⟨B, hB⟩ := width_gate m L c
    --> B : Finset ℕ;  hB : ∀ (u : ℕ), b_width m L c u ≠ 0 → u ∈ B ∧ #B = b_width m L c u
    refine ⟨A, B, fun u r _ _ h => ?_, ?_⟩
    --> x✝¹ : r < 4611686018427387904
    --> x✝ : (if b_first m w L u r % 262144 < b_first m w L u r / 262144 % 262144 ∧ b_first m w L u r < 36028797018963968 then b_first m w L u r else 0) = c
    --> h : 4611686018427387904 * ↑(b_W (typ c)) / (↑(b_height m w c u) * ↑(b_width m L c r)) ≠ 0
    --> ⊢ u ∈ A ∧ r ∈ B
    · simp only [div_ne_zero_iff, mul_ne_zero_iff, Nat.cast_ne_zero] at h
      --> h : (4611686018427387904 ≠ 0 ∧ b_W (typ c) ≠ 0) ∧ b_height m w c u ≠ 0 ∧ b_width m L c r ≠ 0
      exact ⟨(hA u h.2.1).1, (hB r h.2.2).1⟩
    --> ⊢ ↑(#A) / 4611686018427387904 * (↑(#B) / 4611686018427387904) * (4611686018427387904 * ↑(b_W (typ c)) / (↑(b_height m w c u) * ↑(b_width m L c r))) * gw 3 (562949953421312 + s) ≤ 2
    by_cases a : b_height m w c u = 0
    --> a : b_height m w c u = 0
    · simp [a]
    --> a : ¬b_height m w c u = 0
    by_cases b : b_width m L c r = 0
    --> b : b_width m L c r = 0
    · simp [b]
    --> b : ¬b_width m L c r = 0
    grw [(hA u a).2, (hB r b).2, gw_add (n := 3) (x := 562949953421312) 2 1 (gw_le (r := 0) (by norm_num)) le_rfl, ex_zero]
    --> ⊢ ↑(b_height m w c u) / 4611686018427387904 * (↑(b_width m L c r) / 4611686018427387904) * … * (1 * gw 1 s) ≤ 2
    field_simp
    --> ⊢ ↑(b_W (typ c)) * gw 1 s ≤ 4611686018427387904 * 2
    linear_combination hs
  --> hj : ¬j = 0
  --> ⊢ ∃ A B, (∀ (u r : ℕ), r < 4611686018427387904 → (if b_fresh L u r % 262144 < b_fresh L u r / 262144 % 262144 ∧ b_fresh L u r < 36028797018963968 then b_fresh L u r else 0) = c → 1 ≠ 0 → u ∈ A ∧ r ∈ B) ∧ … * 1 * gw 3 (b_lg (4096 + room L (b_info (typ c))) + b_lg (4096 + room L (b_info (typ c) / 512)) + s) ≤ 2
  obtain ⟨A, B, h, hA, hB⟩ := fresh_gate L hc
  --> A B : Finset ℕ;  h : ∀ (u r : ℕ), r < 4611686018427387904 → b_fresh L u r = c → u ∈ A ∧ r ∈ B
  --> hA : #A = b_W (typ c)
  --> hB : #B ≤ (2147483648 / (room L (b_info (typ c)) + 1) + 2) * (2147483648 / (room L (b_info (typ c) / 512) + 1) + 2)
  refine ⟨A, B, fun u r hr e _ => h u r hr ((ite_eq_iff.1 e).resolve_right fun h => hc h.2.symm).2, ?_⟩
  --> ⊢ ↑(#A) / 4611686018427387904 * (↑(#B) / 4611686018427387904) * 1 * gw 3 (b_lg (4096 + room L (b_info (typ c))) + b_lg (4096 + room L (b_info (typ c) / 512)) + s) ≤ 2
  have h1 (e) : gw 1 (b_lg (4096 + room L e)) ≤ T31 / (T31 / (room L e + 1) + 2 : ℕ) := by
    clear * - t
    have : room L e < 512 := by rw [room_def]; /-> ⊢ (L % 512 + 511 - e % 512) % 512 < 512 -/ omega
    refine (t.ratio (by omega)).trans_eq ?_
    --> ⊢ b_ratio (4096 + room L e) = 2147483648 / ↑(2147483648 / (room L e + 1) + 2)
    rw [b_ratio, if_neg (by omega), if_pos (by omega), show _ - 4095 = room L e + 1 by omega]
  grw [gw_add (n := 3) 2 1 (gw_add 1 1 (h1 _) (h1 _)) le_rfl, hA, hB, Nat.cast_mul]
  --> ⊢ ↑(b_W (typ c)) / 4611686018427387904 * (↑(2147483648 / (room L (b_info (typ c)) + 1) + 2) * ↑(2147483648 / (room L (b_info (typ c) / 512) + 1) + 2) / 4611686018427387904) * 1 * (2147483648 / ↑(2147483648 / (room L (b_info (typ c)) + 1) + 2) * (2147483648 / ↑(2147483648 / (room L (b_info (typ c) / 512) + 1) + 2)) * gw 1 s) ≤ 2
  field_simp
  --> ⊢ ↑(b_W (typ c)) * 2147483648 ^ 2 * gw 1 s ≤ 4611686018427387904 ^ 2 * 2
  linear_combination T62 * hs

def pick (f a b : ℕ) : ℕ := (1 - f % 2) * a + f % 2 * b

#pace
theorem pick_eq (f a b : ℕ) : pick f a b = if f % 2 = 0 then a else b := by
  rcases Nat.mod_two_eq_zero_or_one f with h | h <;> simp [pick, h]

def Canon (c : ℕ) : Prop := c < T55 ∧ (c = 0 ∨ c % T18 < c / T18 % T18)

#pace
theorem canon : Canon (b_cluster m w L j u r) := by
  simp only [b_cluster]
  --> ⊢ Canon (if (if j = 0 then b_first m w L u r else b_fresh L u r) % 262144 < (if j = 0 then b_first m w L u r else b_fresh L u r) / 262144 % 262144 ∧ (if j = 0 then b_first m w L u r else b_fresh L u r) < 36028797018963968 then if j = 0 then b_first m w L u r else b_fresh L u r else 0)
  exact iteInduction (fun h => ⟨h.2, .inr h.1⟩) fun _ => ⟨by simp, .inl rfl⟩

#pace
theorem Canon.inj (h : Canon c) (h' : Canon c') (hc : c ≠ 0) (e : pick f' c' (flp c') = pick f c (flp c)) : c' = c ∧ f' % 2 = f % 2 := by
  have a := h.2.resolve_left hc
  --> a : c % 262144 < c / 262144 % 262144
  have b : c' % T18 ≤ c' / T18 % T18 := h'.2.elim (by simp +contextual) le_of_lt
  obtain ⟨s1, s2, s3⟩ := flp_spec c
  --> s1 : flp c % 262144 = c / 262144 % 262144;  s2 : flp c / 262144 % 262144 = c % 262144
  --> s3 : flp c / 68719476736 = c / 68719476736 % 524288
  obtain ⟨t1, t2, t3⟩ := flp_spec c'
  --> t1 : flp c' % 262144 = c' / 262144 % 262144;  t2 : flp c' / 262144 % 262144 = c' % 262144
  --> t3 : flp c' / 68719476736 = c' / 68719476736 % 524288
  have r {c} (h : c < T55) : c = c / T36 % 524288 * T36 + c / T18 % T18 * T18 + c % T18 := by clear * - h; omega
  rw [pick_eq, pick_eq] at e
  --> e : (if f' % 2 = 0 then c' else flp c') = if f % 2 = 0 then c else flp c
  split_ifs at e with i j j
  --> i : f' % 2 = 0;  j : f % 2 = 0;  e : c' = c
  · exact ⟨e, i.trans j.symm⟩
  --> i : f' % 2 = 0;  j : ¬f % 2 = 0;  e : c' = flp c
  · rw [e, s1, s2] at b; /-> b : c / 262144 % 262144 ≤ c % 262144 -/ exact (a.not_ge b).elim
  --> i : ¬f' % 2 = 0;  j : f % 2 = 0;  e : flp c' = c
  · rw [← e, t1, t2] at a; /-> a : c' / 262144 % 262144 < c' % 262144 -/ exact (a.not_ge b).elim
  --> i : ¬f' % 2 = 0;  j : ¬f % 2 = 0;  e : flp c' = flp c
  · exact ⟨(r h'.1).trans (by rw [← t1, ← t2, ← t3, e, s1, s2, s3, ← r h.1]), by clear * - i j; /-> ⊢ f' % 2 = f % 2 -/ omega⟩

/-- The weight in a state of the signs. -/
irreducible_def sw (s : ℕ) : ℝ := if s / T31 < 4294967296 then gw 1 (s / T31 * 131072) else 0

#pace
theorem sw_nonneg : 0 ≤ sw c := sw_def c ▸ ite_nonneg gw_nonneg le_rfl

#pace
theorem sign_gate (t : Tables) {d old e0 e1 ah s : ℕ} (hs : b_sign j d old e0 e1 ah u = s) : ∃ A : Finset ℕ,
    (∀ u < 4096, b_sign j d old e0 e1 ah u % 2 = s % 2 → u ∈ A ∧ b_sign j d old e0 e1 ah u = s) ∧
      sw s ≤ sw old * gw j (pick s e0 e1) * (4096 / #A) := by
  obtain ⟨w, hw, e⟩ : ∃ w ≤ 4094, min (b_bias d (old / 2) e0 e1 ah % 4096) 4094 = w := ⟨_, min_le_right .., rfl⟩
  have h1 (u) : b_sign j d old e0 e1 ah u % 2 = (u % 4096 + 4095 - w) / 4096 := by
    have h {f a b} (h : f < 2) : (f + 2 * a + T31 * b) % 2 = f := by clear * - h; omega
    simp only [b_sign, e]
    exact h (by omega)
  have h2 := h1 u
  --> h2 : b_sign j d old e0 e1 ah u % 2 = (u % 4096 + 4095 - w) / 4096
  rw [hs] at h2
  --> h2 : s % 2 = (u % 4096 + 4095 - w) / 4096
  simp only [b_sign, e, ← h2, keep, ← less_def] at hs
  refine ⟨Ico (pick s 0 (w + 1)) (pick s 0 (w + 1) + (pick s w (4094 - w) + 1)), fun u hu r => ?_, ?_⟩
  --> h2 : s % 2 = (u✝ % 4096 + 4095 - w) / 4096;  hu : u < 4096;  r : b_sign j d old e0 e1 ah u % 2 = s % 2
  --> ⊢ u ∈ Ico (pick s 0 (w + 1)) (pick s 0 (w + 1) + (pick s w (4094 - w) + 1)) ∧ b_sign j d old e0 e1 ah u = s
  · rw [h1] at r
    --> r : (u % 4096 + 4095 - w) / 4096 = s % 2
    refine ⟨?_, by simpa only [b_sign, e, r, keep, ← less_def] using hs⟩
    --> ⊢ u ∈ Ico (pick s 0 (w + 1)) (pick s 0 (w + 1) + (pick s w (4094 - w) + 1))
    clear hs e h2
    simp only [mem_Ico, pick_eq]
    --> ⊢ (if s % 2 = 0 then 0 else w + 1) ≤ u ∧ u < (if s % 2 = 0 then 0 else w + 1) + ((if s % 2 = 0 then w else 4094 - w) + 1)
    split_ifs <;> omega
  --> ⊢ sw s ≤ sw old * gw j (pick s e0 e1) * (4096 / ↑(#(Ico (pick s 0 (w + 1)) (pick s 0 (w + 1) + (pick s w (4094 - w) + 1)))))
  clear e h1 h2
  have h1 (a b) : (s % 2 + 2 * (a % 1073741824) + T31 * b) / T31 = b := by clear hs; omega
  replace hs := congrArg (· / T31) hs
  simp only [h1, add_assoc (_ * 131072) (_ * e0), ← pick.eq_1] at hs
  --> hs : (if max (less (old / 2147483648 * 131072 + pick s e0 e1 + b_lg (pick s w (4094 - w))) (j + 1) / 131072 + 1) (old / 2147483648) < 4294967296 then less (old / 2147483648 * 131072 + pick s e0 e1 + b_lg (pick s w (4094 - w))) (j + 1) / 131072 + 1 else 4294967296) = s / 2147483648
  rw [Nat.card_Ico, Nat.add_sub_cancel_left, sw_def]
  --> ⊢ (if s / 2147483648 < 4294967296 then gw 1 (s / 2147483648 * 131072) else 0) ≤ sw old * gw j (pick s e0 e1) * (4096 / ↑(pick s w (4094 - w) + 1))
  split_ifs with c
  swap
  --> c : ¬s / 2147483648 < 4294967296
  --> ⊢ 0 ≤ sw old * gw j (pick s e0 e1) * (4096 / ↑(pick s w (4094 - w) + 1))
  · exact mul_nonneg (mul_nonneg sw_nonneg gw_nonneg) (by positivity)
  --> c : s / 2147483648 < 4294967296
  --> ⊢ gw 1 (s / 2147483648 * 131072) ≤ sw old * gw j (pick s e0 e1) * (4096 / ↑(pick s w (4094 - w) + 1))
  obtain ⟨a, e⟩ := (ite_eq_iff.1 hs).resolve_right fun h => c.ne' h.2
  --> a : max (less (old / 2147483648 * 131072 + pick s e0 e1 + b_lg (pick s w (4094 - w))) (j + 1) / 131072 + 1) (old / 2147483648) < 4294967296
  --> e : less (old / 2147483648 * 131072 + pick s e0 e1 + b_lg (pick s w (4094 - w))) (j + 1) / 131072 + 1 = s / 2147483648
  rw [sw_def, if_pos (max_lt_iff.1 a).2, ← e]
  --> ⊢ gw 1 ((less (old / 2147483648 * 131072 + pick s e0 e1 + b_lg (pick s w (4094 - w))) (j + 1) / 131072 + 1) * 131072) ≤ gw 1 (old / 2147483648 * 131072) * gw j (pick s e0 e1) * (4096 / ↑(pick s w (4094 - w) + 1))
  clear * - t hw
  have l : pick s w (4094 - w) < 4096 := by rw [pick_eq]; /-> ⊢ (if s % 2 = 0 then w else 4094 - w) < 4096 -/ split_ifs <;> omega
  have h1 {x} : gw 1 ((x / 131072 + 1) * 131072) ≤ gw 1 x := gw_mono (by omega)
  exact h1.trans (gw_less.trans (gw_add (1 + j) 1 (gw_add 1 j le_rfl le_rfl) ((t.ratio (by omega)).trans_eq (if_pos l))))

abbrev signed (y : ℕ → ℕ) (j : ℕ) : ℕ := y (2 * j + 1)

def state (y : ℕ → ℕ) (j : ℕ) : ℕ := if j = 0 then 4611686019501195264 else y (2 * (j - 1))

variable {d : Draw} {z y : ℕ → ℕ} {ah : ℕ → ℕ}

variable [Zone]

#pace
theorem y_odd (h : b_trial.y zone m d z ah = y) (j : ℕ) : signed y j = pick (y (2 * j)) (z j % T55) (flp (z j % T55)) := by
  rw [← h, signed, b_trial.y, if_pos (Nat.mul_add_mod ..)]
  simp only [keep, ← flp_def, pick, show (2 * j + 1) / 2 = j by omega, show (2 * j + 1 - 1) / 2 * 2 = 2 * j by omega, lt_add_one, if_true]

abbrev look (z Q : ℕ → ℕ) (j h : ℕ) : ℕ :=
  let q := z (h / 18014398509481984) % T55
  if h < 18014398509481984 then h else b_blend h (b_bond zone (z j % T55) q) (b_bond zone (z j % T55) (flp q)) (field Q j q) (field Q j (flp q))

#pace
theorem y_even (h : b_trial.y zone m d z ah = y) (j : ℕ) : b_sign j (b_delta m (z j % T55)) (state y j) (field (signed y) j (z j % T55))
    (field (signed y) j (flp (z j % T55))) (look z (signed y) j (ah j)) (randint d (256 + j % 128) 4096) = y (2 * j) := by
  have h1 (x r q) := (b_pair.eq_1 x r q).symm
  simp only [keep, ← pot_def] at h1
  have h2 (i) (hi : i ∈ range j) : 2 * i + 1 < 2 * j := by rw [mem_range] at hi; /-> hi : i < j -/ omega
  have h3 : state y j = if 2 * j = 0 then 4611686019501195264 else if (2 * j - 1) / 2 * 2 < 2 * j then y ((2 * j - 1) / 2 * 2) else 0 :=
    if_ctx_congr (by omega) (fun _ => rfl) fun c => by rw [if_pos (by omega)]; congr 1; /-> c : ¬2 * j = 0  ⊢ 2 * (j - 1) = (2 * j - 1) / 2 * 2 -/ omega
  obtain ⟨a, b⟩ := @quick_eq (z j % T55) j _ (signed y) _ rfl
  rw [← a, ← b, h3, ← congrFun h (2 * j), b_trial.y, if_neg (by omega : ¬2 * j % 2 = 1)]
  simp only [h, keep, ← flp_def, ← pot_def, h1, far_eq, show 2 * j / 2 = j by omega]
  simp +contextual only [h2, if_true, look, field]

end

end DG.Box

end

section -- AllB.Box.Trial



/-! The mean of a sample, without its control variates. -/

namespace DG.Box

open Finset Numerics Real Chance
open MC (Mean)

noncomputable section

variable {n m w i j tilt : ℕ} {d d' : Draw} {z y y' : ℕ → ℕ} {ah : (ℕ → ℕ) → ℕ → ℕ}

irreducible_def uu (d : Draw) (i : ℕ) : ℕ := randint d (i % 256) T62

#pace
theorem uu_eq (d : Draw) (h : i < 256) : uu d i = randint d i T62 := by rw [uu_def, Nat.mod_eq_of_lt h]

abbrev cl (m w : ℕ) (d : Draw) (j : ℕ) : ℕ := b_cluster m w (b_L m) j (uu d (2 * j)) (uu d (2 * j + 1))

irreducible_def zz (m w n : ℕ) (d : Draw) (j : ℕ) : ℕ := if j < n then cl m w d j + T55 * min ((b_delta m (cl m w d j) - 31742) / 4) 511 else 0

#pace
theorem zz_mod (h : j < n) : zz m w n d j % T55 = cl m w d j := by rw [zz_def, if_pos h, Nat.add_mul_mod_self_left, Nat.mod_eq_of_lt canon.1]

variable [Zone]

def level (L n tilt : ℕ) (z y : ℕ → ℕ) : ℕ :=
  less (∑ j ∈ range n, less (alone L (signed y j) + b_cost L j (z j % T55) + tilt) 3 + state y n / T31 * 131072) n

def core (m w n : ℕ) (d : Draw) (y : ℕ → ℕ) : ℝ := if state y n / T31 < 4294967296 ∧ level (b_L m) n (b_tilt m) (zz m w n d) y < T56 ∧ b_rare (signed y 0) = w then
  b_len ((level (b_L m) n (b_tilt m) (zz m w n d) y + 17592186044416 - T48) / 2097152 + 1) *
    (extra m w (b_L m) 0 (cl m w d 0) (uu d 0) (uu d 1) / T62) * (b_mark m (signed y 0) / (∑ j ∈ range n, b_mark m (signed y j) : ℕ)) * obs m n (signed y) else 0

abbrev yy (ah : (ℕ → ℕ) → ℕ → ℕ) (m w n : ℕ) (d : Draw) : ℕ → ℕ := b_trial.y zone m d (zz m w n d) (ah (zz m w n d))

#pace
theorem signs (t : Tables) (h : yy ah m w n d = y) : ∃ A : ℕ → Finset ℕ,
    (∀ k, sw (state y k) ≤ ∏ j ∈ range k, gw j (field (signed y) j (signed y j)) * (4096 / #(A j))) ∧
    ∀ d' y', b_trial.y zone m d' (zz m w n d) (ah (zz m w n d)) = y' → signed y' = signed y → (∀ j < n, y' (2 * j) % 2 = y (2 * j) % 2) →
      ∀ j < n, randint d' (256 + j % 128) 4096 ∈ A j ∧ y' (2 * j) = y (2 * j) := by
  choose A h1 h2 using fun j => sign_gate t (y_even h j)
  --> A : ℕ → Finset ℕ
  --> h2 : ∀ (j : ℕ), sw (y (2 * j)) ≤ sw (state y j) * gw j (pick (y (2 * j)) (field (signed y) j (zz m w n d j % 36028797018963968)) (field (signed y) j (flp (zz m w n d j % 36028797018963968)))) * (4096 / ↑(#(A j)))
  refine ⟨A, fun k => ?_, fun d' y' h' e p j => ?_⟩
  --> k : ℕ  ⊢ sw (state y k) ≤ ∏ j ∈ range k, gw j (field (signed y) j (signed y j)) * (4096 / ↑(#(A j)))
  · induction k with
    --> ⊢ sw (state y 0) ≤ ∏ j ∈ range 0, gw j (field (signed y) j (signed y j)) * (4096 / ↑(#(A j)))
    | zero => norm_num [state, sw_def, gw_def, ex]
    | succ k ih =>
      --> ih : sw (state y k) ≤ ∏ j ∈ range k, gw j (field (signed y) j (signed y j)) * (4096 / ↑(#(A j)))
      --> ⊢ sw (state y (k + 1)) ≤ ∏ j ∈ range (k + 1), gw j (field (signed y) j (signed y j)) * (4096 / ↑(#(A j)))
      have e (f a b) : pick f (field (signed y) k a) (field (signed y) k b) = field (signed y) k (pick f a b) := by
        simp only [pick_eq, apply_ite (field _ _)]
      rw [state, if_neg k.succ_ne_zero, Nat.add_sub_cancel, prod_range_succ]
      --> ⊢ sw (y (2 * k)) ≤ (∏ x ∈ range k, gw x (field (signed y) x (signed y x)) * (4096 / ↑(#(A x)))) * (gw k (field (signed y) k (signed y k)) * (4096 / ↑(#(A k))))
      refine (h2 k).trans ?_
      --> ⊢ sw (state y k) * gw k (pick (y (2 * k)) (field (signed y) k (zz m w n d k % 36028797018963968)) (field (signed y) k (flp (zz m w n d k % 36028797018963968)))) * (4096 / ↑(#(A k))) ≤ …
      rw [e, ← y_odd h, mul_assoc]
      --> ⊢ sw (state y k) * … ≤ (∏ x ∈ range k, gw x (field (signed y) x (signed y x)) * (4096 / ↑(#(A x)))) * (gw k (field (signed y) k (signed y k)) * (4096 / ↑(#(A k))))
      exact mul_le_mul_of_nonneg_right ih (mul_nonneg gw_nonneg (by positivity))
  --> d' : Draw;  y' : ℕ → ℕ;  h' : b_trial.y zone m d' (zz m w n d) (ah (zz m w n d)) = y'
  --> e : signed y' = signed y;  p : ∀ j < n, y' (2 * j) % 2 = y (2 * j) % 2;  j : ℕ
  --> ⊢ j < n → randint d' (256 + j % 128) 4096 ∈ A j ∧ y' (2 * j) = y (2 * j)
  induction j using Nat.strong_induction_on with | _ j ih
  --> ih : ∀ m < j, m < n → randint d' (256 + m % 128) 4096 ∈ A m ∧ y' (2 * m) = y (2 * m)
  intro hj
  --> hj : j < n
  have r := y_even h' j
  --> r : b_sign j (b_delta m (zz m w n d j % 36028797018963968)) (state y' j) (field (signed y') j (zz m w n d j % 36028797018963968)) (field (signed y') j (flp (zz m w n d j % 36028797018963968))) (look (zz m w n d) (signed y') j (ah (zz m w n d) j)) (randint d' (256 + j % 128) 4096) = y' (2 * j)
  rw [e, show state y' j = state y j from if_ctx_congr .rfl (fun _ => rfl) fun c => (ih _ (by omega) (by omega)).2] at r
  --> r : b_sign j … (state y j) (field (signed y) j (zz m w n d j % 36028797018963968)) (field (signed y) j …) (look (zz m w n d) (signed y) j (ah (zz m w n d) j)) (randint d' (256 + j % 128) 4096) = y' (2 * j)
  simpa only [r] using h1 j (randint d' (256 + j % 128) 4096) (randint_lt _ _ (by simp)) (by rw [r, p j hj])

#pace
theorem level_le {L : ℕ} {a : ℕ → ℝ} (h : sw (state y n) ≤ ∏ j ∈ range n, gw j (field (signed y) j (signed y j)) * a j)
    (c : state y n / T31 < 4294967296) :
    gw 1 (level L n tilt z y) ≤ wt L n (signed y) * ∏ j ∈ range n, gw 3 (b_cost L j (z j % T55)) * ex tilt * |a j| := by
  rw [sw_def, if_pos c] at h
  --> h : gw 1 (state y n / 2147483648 * 131072) ≤ ∏ j ∈ range n, gw j (field (signed y) j (signed y j)) * a j
  replace h := h.trans (le_abs_self _)
  --> h : gw 1 (state y n / 2147483648 * 131072) ≤ |∏ j ∈ range n, gw j (field (signed y) j (signed y j)) * a j|
  simp only [abs_prod, abs_mul, abs_of_nonneg gw_nonneg] at h
  --> h : gw 1 (state y n / 2147483648 * 131072) ≤ ∏ x ∈ range n, gw x (field (signed y) x (signed y x)) * |a x|
  refine gw_less.trans ((gw_add n 1 (gw_sum 1 fun j _ => gw_less.trans (gw_add 4 0 (gw_add 1 3 le_rfl le_rfl)
    (gw_le (r := tilt) (by simp)))) h).trans (le_of_eq_of_le ?_ (mul_le_mul_of_nonneg_right le_wt
      (prod_nonneg fun _ _ => mul_nonneg (mul_nonneg gw_nonneg ex_pos.le) (abs_nonneg _)))))
  --> ⊢ (∏ i ∈ range n, gw 1 (alone L (signed y i)) * gw 3 (b_cost L i (z i % 36028797018963968)) * ex ↑tilt) * ∏ x ∈ range n, gw x (field (signed y) x (signed y x)) * |a x| = (∏ j ∈ range n, gw 1 (alone L (signed y j)) * gw j (field (signed y) j (signed y j))) * …
  simp only [← prod_mul_distrib]
  --> ⊢ ∏ x ∈ range n, gw 1 (alone L (signed y x)) * gw 3 (b_cost L x (z x % 36028797018963968)) * ex ↑tilt * (… * |a x|) = ∏ x ∈ range n, gw 1 (alone L (signed y x)) * gw x (field (signed y) x (signed y x)) * (gw 3 (b_cost L x (z x % 36028797018963968)) * ex ↑tilt * |a x|)
  exact prod_congr rfl fun _ _ => by ring

#pace
theorem core_ne (t : Tables) (h : yy ah m w n d = y) (c : core m w n d y ≠ 0) :
    Valid (b_L m) n (signed y) ∧ ∀ j < n, cl m w d j ≠ 0 ∧ extra m w (b_L m) j (cl m w d j) (uu d (2 * j)) (uu d (2 * j + 1)) ≠ 0 := by
  obtain ⟨⟨a, b, -⟩, c⟩ := ite_ne_right_iff.1 c
  --> c : ↑(b_len ((level (b_L m) n (b_tilt m) (zz m w n d) y + 17592186044416 - 281474976710656) / 2097152 + 1)) * (extra m w (b_L m) 0 (cl m w d 0) (uu d 0) (uu d 1) / 4611686018427387904) * (↑(b_mark m (signed y 0)) / ↑(∑ j ∈ range n, b_mark m (signed y j))) * obs m n (signed y) ≠ 0
  --> a : state y n / 2147483648 < 4294967296
  --> b : level (b_L m) n (b_tilt m) (zz m w n d) y < 72057594037927936
  obtain ⟨A, h1, -⟩ := signs t h
  --> A : ℕ → Finset ℕ
  --> h1 : ∀ (k : ℕ), sw (state y k) ≤ ∏ j ∈ range k, gw j (field (signed y) j (signed y j)) * (4096 / ↑(#(A j)))
  have v := valid (left_ne_zero_of_mul ((ex_pos.trans_eq ((gw_def 1 _).trans (if_pos b)).symm).trans_le (level_le (h1 n) a)).ne')
  --> v : Valid (b_L m) n (signed y)
  refine ⟨v, fun j hj => ⟨fun e => ?_, ?_⟩⟩
  --> j : ℕ;  hj : j < n;  e : cl m w d j = 0  ⊢ False
  · have := (bare_spec (v.bare ⟨j, 0⟩ (mem_idx.2 ⟨hj, size_pos _⟩))).1.2.2
    --> this : 8 ≤ pot (ml (signed y) ⟨j, 0⟩) (ml (signed y) ⟨j, 0⟩ / 262144)
    simp [ml, y_odd h, zz_mod hj, e, flp_def, pick, mol_root, t.pot_self] at this
  --> j : ℕ;  hj : j < n  ⊢ extra m w (b_L m) j (cl m w d j) (uu d (2 * j)) (uu d (2 * j + 1)) ≠ 0
  · rcases eq_or_ne j 0 with rfl | e
    --> hj : 0 < n  ⊢ extra m w (b_L m) 0 (cl m w d 0) (uu d (2 * 0)) (uu d (2 * 0 + 1)) ≠ 0
    · exact left_ne_zero_of_mul (right_ne_zero_of_mul (left_ne_zero_of_mul (left_ne_zero_of_mul c)))
    --> e : j ≠ 0
    · exact (if_neg e).trans_ne one_ne_zero

#pace
theorem scale_pos : 0 < b_scale m i := by unfold b_scale; /-> ⊢ 0 < rexp (b_h * ↑(17592186044416 + (i + 1) * b_tilt m)) / (4 * 2 ^ i * ↑i.factorial) -/ positivity

#pace
theorem fibre (J : Job m) (hi : i < 127) (h : yy ah m w (i + 1) d = y) (c : core m w (i + 1) d y ≠ 0) : ∃ s : Set Draw,
    (∀ d' y', yy ah m w (i + 1) d' = y' → core m w (i + 1) d' y' ≠ 0 → signed y' = signed y → d' ∈ s) ∧
      b_scale m i * core m w (i + 1) d y * law.real s ≤ piece m (b_L m) (i + 1) (job m) (signed y) := by
  obtain ⟨v, ne⟩ := core_ne J.1 h c
  --> v : Valid (b_L m) (i + 1) (signed y)
  --> ne : ∀ j < i + 1, cl m w d j ≠ 0 ∧ extra m w (b_L m) j (cl m w d j) (uu d (2 * j)) (uu d (2 * j + 1)) ≠ 0
  obtain ⟨C, h1, h2⟩ := signs J.1 h
  --> C : ℕ → Finset ℕ
  --> h1 : ∀ (k : ℕ), sw (state y k) ≤ ∏ j ∈ range k, gw j (field (signed y) j (signed y j)) * (4096 / ↑(#(C j)))
  --> h2 : ∀ (d' : Draw) (y' : ℕ → ℕ), b_trial.y zone m d' (zz m w (i + 1) d) (ah (zz m w (i + 1) d)) = y' → signed y' = signed y → (∀ j < i + 1, y' (2 * j) % 2 = y (2 * j) % 2) → ∀ j < i + 1, randint d' (256 + j % 128) 4096 ∈ C j ∧ y' (2 * j) = y (2 * j)
  choose! A B h3 h4 using fun j hj => cluster_gate J.1 m w (b_L m) j (uu d (2 * j)) (uu d (2 * j + 1)) (ne j hj).1
  --> A B : ℕ → Finset ℕ
  --> h3 : ∀ j < i + 1, ∀ (u r : ℕ), r < 4611686018427387904 → b_cluster m w (b_L m) j u r = cl m w d j → extra m w (b_L m) j (cl m w d j) u r ≠ 0 → u ∈ A j ∧ r ∈ B j
  --> h4 : ∀ j < i + 1, ↑(#(A j)) / 4611686018427387904 * (↑(#(B j)) / 4611686018427387904) * extra m w (b_L m) j (cl m w d j) (uu d (2 * j)) (uu d (2 * j + 1)) * gw 3 (b_cost (b_L m) j (cl m w d j)) ≤ 2
  have hp := law_box (α := Fin (i + 1) ⊕ Fin (i + 1) ⊕ Fin (i + 1)) (Sum.elim (2 * ·.1) (Sum.elim (2 * ·.1 + 1) (256 + ·.1 % 128)))
    (Sum.elim (fun _ => T62) (Sum.elim (fun _ => T62) fun _ => 4096)) (Sum.elim (A ·.1) (Sum.elim (B ·.1) (C ·.1)))
    (by rintro (a | a | a) (b | b | b) <;> simp [Fin.ext_iff] <;> omega) (by simp)
  refine ⟨_, fun d' y' h' c' e => ?_, (mul_le_mul (mul_le_mul_of_nonneg_left (c := 9223372036854775808 * (ex 17592186044416 *
    (wt (b_L m) (i + 1) (signed y) * ∏ j ∈ range (i + 1), gw 3 (b_cost (b_L m) j (zz m w (i + 1) d j % T55)) * ex (b_tilt m) * |(4096 / #(C j) : ℝ)|)) *
      (extra m w (b_L m) 0 (cl m w d 0) (uu d 0) (uu d 1) / T62) * (b_mark m (signed y 0) / (∑ j ∈ range (i + 1), b_mark m (signed y j) : ℕ)) *
      job m (charges (i + 1) (signed y))) ?_ scale_pos.le) hp MeasureTheory.measureReal_nonneg ?_).trans ?_⟩ <;> clear hp
  --> d' : Draw;  y' : ℕ → ℕ;  h' : yy ah m w (i + 1) d' = y';  c' : core m w (i + 1) d' y' ≠ 0
  --> e : signed y' = signed y
  --> ⊢ d' ∈ {d | ∀ (i_1 : Fin (i + 1) ⊕ Fin (i + 1) ⊕ Fin (i + 1)), randint d (Sum.elim (fun x => 2 * ↑x) (Sum.elim (fun x => 2 * ↑x + 1) fun x => 256 + ↑x % 128) i_1) (Sum.elim (fun x => 4611686018427387904) (Sum.elim (fun x => 4611686018427387904) fun x => 4096) i_1) ∈ Sum.elim (fun x => A ↑x) (Sum.elim (fun x => B ↑x) fun x => C ↑x) i_1}
  · have r (j) (hj : j < i + 1) : cl m w d' j = cl m w d j ∧ y' (2 * j) % 2 = y (2 * j) % 2 :=
      canon.inj canon (ne j hj).1 (by simpa only [y_odd h, y_odd h', zz_mod hj] using congrFun e j)
    replace c' := (core_ne J.1 h' c').2
    --> c' : ∀ j < i + 1, cl m w d' j ≠ 0 ∧ extra m w (b_L m) j (cl m w d' j) (uu d' (2 * j)) (uu d' (2 * j + 1)) ≠ 0
    rw [yy, show zz m w (i + 1) d' = zz m w (i + 1) d by ext; simp +contextual only [zz_def, r]] at h'
    --> h' : b_trial.y zone m d' (zz m w (i + 1) d) (ah (zz m w (i + 1) d)) = y'
    replace h3 (j : Fin (i + 1)) : randint d' (2 * j) T62 ∈ A j ∧ randint d' (2 * j + 1) T62 ∈ B j := by
      rw [← uu_eq _ (by omega), ← uu_eq _ (by omega)]
      --> ⊢ uu d' (2 * ↑j) ∈ A ↑j ∧ uu d' (2 * ↑j + 1) ∈ B ↑j
      exact h3 j j.2 _ _ ((uu_def ..).trans_lt (randint_lt _ _ (by simp))) (r j j.2).1 ((r j j.2).1 ▸ (c' j j.2).2)
    rintro (j | j | j)
    --> j : Fin (i + 1)
    --> ⊢ randint d' (Sum.elim (fun x => 2 * ↑x) … (Sum.inl j)) (Sum.elim (fun x => 4611686018427387904) … (Sum.inl j)) ∈ Sum.elim (fun x => A ↑x) … (Sum.inl j)
    exacts [(h3 j).1, (h3 j).2, (h2 d' y' h' e (fun j hj => (r j hj).2) j j.2).1]
  --> ⊢ core m w (i + 1) d y ≤ 9223372036854775808 * (ex 17592186044416 * (wt (b_L m) (i + 1) (signed y) * ∏ j ∈ range (i + 1), gw 3 (b_cost (b_L m) j (zz m w (i + 1) d j % 36028797018963968)) * ex ↑(b_tilt m) * |4096 / ↑(#(C j))|)) * (extra m w (b_L m) 0 (cl m w d 0) (uu d 0) (uu d 1) / 4611686018427387904) * (↑(b_mark m (signed y 0)) / ↑(∑ j ∈ range (i + 1), b_mark m (signed y j))) * job m (charges (i + 1) (signed y))
  all_goals
    have p0 := @extra_nonneg (b_L m) m w 0 (cl m w d 0) (uu d 0) (uu d 1)
    have p1 := @wt_nonneg (b_L m) (i + 1) (signed y) _
    have p2 := @job_nonneg m (charges (i + 1) (signed y))
    have p3 := @scale_pos m i _
    have p4 := @ex_pos 17592186044416
    generalize hX : ∏ j ∈ range (i + 1), (_ : ℝ) = X
    have p5 : 0 ≤ X := hX ▸ prod_nonneg fun _ _ => mul_nonneg (mul_nonneg gw_nonneg ex_pos.le) (abs_nonneg _)
  --> p0 : 0 ≤ extra m w (b_L m) 0 (cl m w d 0) (uu d 0) (uu d 1);  p1 : 0 ≤ wt (b_L m) (i + 1) (signed y)
  --> p2 : 0 ≤ job m (charges (i + 1) (signed y));  p3 : 0 < b_scale m i;  p4 : 0 < ex 17592186044416
  --> X : ℝ
  --> hX : ∏ j ∈ range (i + 1), gw 3 (b_cost (b_L m) j (zz m w (i + 1) d j % 36028797018963968)) * ex ↑(b_tilt m) * |4096 / ↑(#(C j))| = X
  --> p5 : 0 ≤ X
  --> ⊢ core m w (i + 1) d y ≤ 9223372036854775808 * (ex 17592186044416 * (wt (b_L m) (i + 1) (signed y) * X)) * … * … * job m (charges (i + 1) (signed y))
  · have a := (ite_ne_right_iff.1 c).1
    --> a : state y (i + 1) / 2147483648 < 4294967296 ∧ level (b_L m) (i + 1) (b_tilt m) (zz m w (i + 1) d) y < 72057594037927936 ∧ b_rare (signed y 0) = w
    rw [core, if_pos a]
    refine mul_le_mul ?_ (v.obs_le J).2 (v.obs_le J).1 (by positivity)
    --> ⊢ ↑(b_len ((level (b_L m) (i + 1) (b_tilt m) (zz m w (i + 1) d) y + 17592186044416 - 281474976710656) / 2097152 + 1)) * … * … ≤ 9223372036854775808 * (ex 17592186044416 * (wt (b_L m) (i + 1) (signed y) * X)) * (extra m w (b_L m) 0 (cl m w d 0) (uu d 0) (uu d 1) / 4611686018427387904) * (↑(b_mark m (signed y 0)) / ↑(∑ j ∈ range (i + 1), b_mark m (signed y j)))
    grw [J.len, ← hX, ← level_le (h1 _) a.1, gw_def, if_pos a.2.1, ← ex_add]
    --> ⊢ 9223372036854775808 * rexp (-(b_h * 2097152 * ↑…)) * … * … ≤ 9223372036854775808 * ex (17592186044416 + (↑(level (b_L m) (i + 1) (b_tilt m) (zz m w (i + 1) d) y) - ↑1 * 281474976710656)) * … * …
    gcongr
    --> ⊢ rexp (-(b_h * 2097152 * ↑((level (b_L m) (i + 1) (b_tilt m) (zz m w (i + 1) d) y + 17592186044416 - 281474976710656) / 2097152 + 1))) ≤ ex (17592186044416 + (↑(level (b_L m) (i + 1) (b_tilt m) (zz m w (i + 1) d) y) - ↑1 * 281474976710656))
    rw [mul_assoc]
    --> ⊢ rexp (-(b_h * (2097152 * …))) ≤ …
    generalize level _ _ _ _ _ = l
    --> l : ℕ
    --> ⊢ rexp (-(b_h * (2097152 * ↑((l + 17592186044416 - 281474976710656) / 2097152 + 1)))) ≤ ex (17592186044416 + (↑l - ↑1 * 281474976710656))
    clear * -
    have := (Nat.cast_le (α := ℝ)).2 (by omega : l + 17592186044416 ≤ 2097152 * ((l + 17592186044416 - T48) / 2097152 + 1) + T48)
    --> this : ↑(l + 17592186044416) ≤ ↑(2097152 * ((l + 17592186044416 - 281474976710656) / 2097152 + 1) + 281474976710656)
    generalize _ / 2097152 + 1 = k at this ⊢
    --> k : ℕ;  this : ↑(l + 17592186044416) ≤ ↑(2097152 * k + 281474976710656)
    --> ⊢ rexp (-(b_h * (2097152 * ↑k))) ≤ ex (17592186044416 + (↑l - ↑1 * 281474976710656))
    exact ex_le (by push_cast at this ⊢; /-> this : ↑l + 17592186044416 ≤ 2097152 * ↑k + 281474976710656  ⊢ 17592186044416 + (↑l - 1 * 281474976710656) ≤ 2097152 * ↑k -/ linear_combination this)
  --> p0 : 0 ≤ extra m w (b_L m) 0 (cl m w d 0) (uu d 0) (uu d 1);  p1 : 0 ≤ wt (b_L m) (i + 1) (signed y)
  --> p2 : 0 ≤ job m (charges (i + 1) (signed y));  p3 : 0 < b_scale m i;  p4 : 0 < ex 17592186044416
  --> X : ℝ
  --> hX : ∏ j ∈ range (i + 1), gw 3 (b_cost (b_L m) j (zz m w (i + 1) d j % 36028797018963968)) * ex ↑(b_tilt m) * |4096 / ↑(#(C j))| = X
  --> p5 : 0 ≤ X
  --> ⊢ 0 ≤ b_scale m i * (9223372036854775808 * (ex 17592186044416 * (wt (b_L m) (i + 1) (signed y) * X)) * … * … * job m (charges (i + 1) (signed y)))
  · positivity
  --> p0 : 0 ≤ extra m w (b_L m) 0 (cl m w d 0) (uu d 0) (uu d 1);  p1 : 0 ≤ wt (b_L m) (i + 1) (signed y)
  --> p2 : 0 ≤ job m (charges (i + 1) (signed y));  p3 : 0 < b_scale m i;  p4 : 0 < ex 17592186044416
  --> X : ℝ
  --> hX : ∏ j ∈ range (i + 1), gw 3 (b_cost (b_L m) j (zz m w (i + 1) d j % 36028797018963968)) * ex ↑(b_tilt m) * |4096 / ↑(#(C j))| = X
  --> p5 : 0 ≤ X
  --> ⊢ b_scale m i * (9223372036854775808 * (ex 17592186044416 * (wt (b_L m) (i + 1) (signed y) * X)) * … * … * job m (charges (i + 1) (signed y))) * ∏ i_1, ↑(#(Sum.elim (fun x => A ↑x) (Sum.elim (fun x => B ↑x) fun x => C ↑x) i_1)) / ↑(Sum.elim (fun x => 4611686018427387904) (Sum.elim (fun x => 4611686018427387904) fun x => 4096) i_1) ≤ piece m (b_L m) (i + 1) (job m) (signed y)
  generalize hP : (∏ j : Fin (i + 1) ⊕ Fin (i + 1) ⊕ Fin (i + 1), _ : ℝ) = P
  --> P : ℝ
  --> hP : ∏ j, ↑(#(Sum.elim (fun x => A ↑x) (Sum.elim (fun x => B ↑x) fun x => C ↑x) j)) / ↑(Sum.elim (fun x => 4611686018427387904) (Sum.elim (fun x => 4611686018427387904) fun x => 4096) j) = P
  --> ⊢ b_scale m i * (9223372036854775808 * (ex 17592186044416 * (wt (b_L m) (i + 1) (signed y) * X)) * (extra m w (b_L m) 0 (cl m w d 0) (uu d 0) (uu d 1) / 4611686018427387904) * (↑(b_mark m (signed y 0)) / ↑(∑ j ∈ range (i + 1), b_mark m (signed y j))) * job m (charges (i + 1) (signed y))) * P ≤ piece m (b_L m) (i + 1) (job m) (signed y)
  have key : X * extra m w (b_L m) 0 (cl m w d 0) (uu d 0) (uu d 1) * P ≤ ∏ _ : Fin (i + 1), 2 * ex (b_tilt m) := by
    rw [← show ∏ j ∈ range (i + 1), extra m w (b_L m) j (cl m w d j) (uu d (2 * j)) (uu d (2 * j + 1)) = extra m w _ 0 _ (uu d 0) (uu d 1) from
      prod_eq_single_of_mem 0 (by simp) fun j _ e => if_neg e]
    --> ⊢ (X * ∏ j ∈ range (i + 1), extra m w (b_L m) j (cl m w d j) (uu d (2 * j)) (uu d (2 * j + 1))) * P ≤ ∏ x, 2 * ex ↑(b_tilt m)
    simp only [← hX, ← hP, Fintype.prod_sum_type, Sum.elim_inl, Sum.elim_inr, prod_range, ← prod_mul_distrib, zz_mod (Fin.isLt _), Nat.cast_ofNat]
    --> ⊢ ∏ x, gw 3 (b_cost (b_L m) (↑x) (cl m w d ↑x)) * ex ↑(b_tilt m) * |4096 / ↑(#(C ↑x))| * extra m w (b_L m) (↑x) (cl m w d ↑x) (uu d (2 * ↑x)) (uu d (2 * ↑x + 1)) * (↑(#(A ↑x)) / 4611686018427387904 * (↑(#(B ↑x)) / 4611686018427387904 * (↑(#(C ↑x)) / 4096))) ≤ ∏ x, 2 * ex ↑(b_tilt m)
    have := @ex_pos (b_tilt m)
    --> this : 0 < ex ↑(b_tilt m)
    refine prod_le_prod (fun j _ => mul_nonneg (mul_nonneg (mul_nonneg (mul_nonneg gw_nonneg this.le) (abs_nonneg _)) extra_nonneg)
      (by positivity)) fun j _ => ?_
    --> j : Fin (i + 1);  x✝ : j ∈ univ
    --> ⊢ gw 3 (b_cost (b_L m) (↑j) (cl m w d ↑j)) * ex ↑(b_tilt m) * |4096 / ↑(#(C ↑j))| * extra m w (b_L m) (↑j) (cl m w d ↑j) (uu d (2 * ↑j)) (uu d (2 * ↑j + 1)) * (↑(#(A ↑j)) / 4611686018427387904 * (↑(#(B ↑j)) / 4611686018427387904 * (↑(#(C ↑j)) / 4096))) ≤ 2 * ex ↑(b_tilt m)
    by_cases c : #(C j) = 0
    --> c : #(C ↑j) = 0
    · simp [c, this.le]
    --> c : ¬#(C ↑j) = 0
    rw [abs_of_nonneg (by positivity)]
    --> ⊢ … * (4096 / ↑(#(C ↑j))) * … * … ≤ 2 * ex ↑(b_tilt m)
    exact le_of_eq_of_le (by field_simp) (mul_le_mul_of_nonneg_right (h4 j j.2) this.le)
  --> key : X * extra m w (b_L m) 0 (cl m w d 0) (uu d 0) (uu d 1) * P ≤ ∏ x, 2 * ex ↑(b_tilt m)
  refine le_of_eq_of_le (by ring) ((mul_le_mul_of_nonneg_left key (a := b_scale m i * 2 * ex 17592186044416 *
    (b_mark m (signed y 0) / (∑ j ∈ range (i + 1), b_mark m (signed y j) : ℕ) * (wt (b_L m) (i + 1) (signed y) * job m (charges (i + 1) (signed y)))))
    (by positivity)).trans_eq ((mul_right_comm ..).trans (congrArg (· * _) ?_)))
  --> ⊢ b_scale m i * 2 * ex 17592186044416 * ∏ x, 2 * ex ↑(b_tilt m) = 1 / ↑(i + 1 - 1).factorial
  simp only [b_scale, ex, Fin.prod_const, Nat.cast_add 17592186044416, Nat.cast_mul, Nat.cast_ofNat, mul_add b_h, mul_left_comm b_h, exp_add, exp_nat_mul, exp_neg, mul_pow, inv_pow, Nat.add_sub_cancel]
  --> ⊢ rexp (b_h * 17592186044416) * rexp (b_h * ↑(b_tilt m)) ^ (i + 1) / (4 * 2 ^ i * ↑i.factorial) * 2 * (rexp (b_h * 17592186044416))⁻¹ * (2 ^ (i + 1) * (rexp (b_h * ↑(b_tilt m)) ^ (i + 1))⁻¹) = 1 / ↑i.factorial
  field_simp
  --> ⊢ 2 * 2 ^ (i + 1) = 4 * 2 ^ i
  ring

#pace
theorem yy_congr (e : ∀ t < 384, randint d t T62 = randint d' t T62) : uu d = uu d' ∧ zz m w n d = zz m w n d' ∧ yy ah m w n d = yy ah m w n d' := by
  have h1 : uu d = uu d' := funext fun i => by rw [uu_def, uu_def, e _ (by omega)]
  have h2 : zz m w n d = zz m w n d' := funext fun i => by simp only [zz_def, cl, h1]
  refine ⟨h1, h2, funext fun t => ?_⟩
  --> t : ℕ  ⊢ yy ah m w n d t = yy ah m w n d' t
  rw [yy, yy, h2]
  --> ⊢ b_trial.y zone m d (zz m w n d') (ah (zz m w n d')) t = b_trial.y zone m d' (zz m w n d') (ah (zz m w n d')) t
  induction t using Nat.strong_induction_on with | _ t ih
  --> ih : ∀ m_1 < t, b_trial.y zone m d (zz m w n d') (ah (zz m w n d')) m_1 = b_trial.y zone m d' (zz m w n d') (ah (zz m w n d')) m_1
  rw [b_trial.y, b_trial.y.eq_1 zone m d']
  simp only [keep, fun s => ite_congr (y := 0) rfl (ih s) fun _ => rfl, randint_div, e (256 + t / 2 % 128) (by omega)]

#pace
theorem mean_core (J : Job m) (hi : i < 127) {S : ℝ}
    (hS : HasSum (fun l : List ℕ => if l.length - 1 = i ∧ b_rare (l.getD 0 0) = w then piece m (b_L m) l.length (job m) (l.getD · 0) else 0) S) :
    Mean (fun d => b_scale m i * core m w (i + 1) d (yy ah m w (i + 1) d)) S := by
  have r (d) : (((List.range (i + 1)).map (signed (yy ah m w (i + 1) d))).getD · 0) = signed (yy ah m w (i + 1) d) := funext fun j => by
    --> d : Draw;  j : ℕ
    --> ⊢ (List.map (signed (yy ah m w (i + 1) d)) (List.range (i + 1))).getD j 0 = signed (yy ah m w (i + 1) d) j
    by_cases hj : j < i + 1
    --> hj : j < i + 1
    · simp [List.getElem?_range hj]
    --> hj : ¬j < i + 1
    · rw [List.getD_eq_default _ _ (by simpa using hj), y_odd rfl, zz_def, if_neg hj]
      --> ⊢ 0 = pick (b_trial.y zone m d (zz m w (i + 1) d) (ah (zz m w (i + 1) d)) (2 * j)) (0 % 36028797018963968) (flp (0 % 36028797018963968))
      simp [pick, flp_def]
  refine MC.mean_of_fibres (fun d => (List.range (i + 1)).map (signed (yy ah m w (i + 1) d))) hS
    (fun _ => ite_nonneg (piece_nonneg job_nonneg) le_rfl) (fun d => mul_nonneg scale_pos.le ?_) (T := 384) (R := T62) (by simp)
    (fun d d' e => ?_) fun d c => ?_
  --> d : Draw  ⊢ 0 ≤ core m w (i + 1) d (yy ah m w (i + 1) d)
  · rcases eq_or_ne (core m w (i + 1) d (yy ah m w (i + 1) d)) 0 with c | c
    --> c : core m w (i + 1) d (yy ah m w (i + 1) d) = 0
    · exact c.ge
    --> c : core m w (i + 1) d (yy ah m w (i + 1) d) ≠ 0
    have := @extra_nonneg (b_L m) m w 0 (cl m w d 0) (uu d 0) (uu d 1)
    --> this : 0 ≤ extra m w (b_L m) 0 (cl m w d 0) (uu d 0) (uu d 1)
    exact ite_nonneg (mul_nonneg (by positivity) ((core_ne J.1 rfl c).1.obs_le J).1) le_rfl
  --> d d' : Draw;  e : ∀ t < 384, randint d t 4611686018427387904 = randint d' t 4611686018427387904
  --> ⊢ … = b_scale m i * core m w (i + 1) d' (yy ah m w (i + 1) d') ∧ List.map (signed (yy ah m w (i + 1) d)) (List.range (i + 1)) = List.map (signed (yy ah m w (i + 1) d')) (List.range (i + 1))
  · obtain ⟨a, b, c⟩ := @yy_congr (i + 1) m w d d' ah _ e
    --> a : uu d = uu d';  b : zz m w (i + 1) d = zz m w (i + 1) d'
    --> c : yy ah m w (i + 1) d = yy ah m w (i + 1) d'
    simp only [c]
    --> ⊢ b_scale m i * core m w (i + 1) d (yy ah m w (i + 1) d') = … ∧ True
    simp only [core, cl, a, b, and_self]
  --> d : Draw;  c : b_scale m i * core m w (i + 1) d (yy ah m w (i + 1) d) ≠ 0  ⊢ (long)
  · obtain ⟨s, h1, h2⟩ := fibre J hi rfl (right_ne_zero_of_mul c)
    --> s : Set Draw
    --> h1 : ∀ (d' : Draw) (y' : ℕ → ℕ), yy ah m w (i + 1) d' = y' → core m w (i + 1) d' y' ≠ 0 → signed y' = signed (yy ah m w (i + 1) d) → d' ∈ s
    --> h2 : b_scale m i * core m w (i + 1) d (yy ah m w (i + 1) d) * law.real s ≤ piece m (b_L m) (i + 1) (job m) (signed (yy ah m w (i + 1) d))
    --> ⊢ (long)
    exact ⟨s, fun d' c e => h1 d' _ rfl (right_ne_zero_of_mul c) (by rw [← r, e, r]), by
      --> ⊢ … * law.real s ≤ if (List.map (signed (yy ah m w (i + 1) d)) (List.range (i + 1))).length - 1 = i ∧ b_rare ((List.map (signed (yy ah m w (i + 1) d)) (List.range (i + 1))).getD 0 0) = w then piece m (b_L m) (List.map (signed (yy ah m w (i + 1) d)) (List.range (i + 1))).length (job m) fun x => (List.map (signed (yy ah m w (i + 1) d)) (List.range (i + 1))).getD x 0 else 0
      simpa only [r, congrFun (r d) 0, (ite_ne_right_iff.1 (right_ne_zero_of_mul c)).1.2.2, and_self, List.length_map, List.length_range, Nat.add_sub_cancel, if_true] using h2⟩

end

end DG.Box

end

section -- AllB.Box.Bet


/-! Control variates, their hedges, and the bets. -/

namespace DG.Box

open Finset Numerics Real Chance
open MC (Mean)

noncomputable section

variable {n m w i j kind : ℕ}

irreducible_def offset (rho a r : ℕ) : ℕ := (r % T62 + T62 + rho % 4294967296 / 2 * 2147483649 - a % T62) % T62

irreducible_def gap (o : ℕ) : ℕ := max (o % T31) (o / T31)

def away (m kind o p : ℕ) : ℕ := if kind = 1 then gap o else if m < i_J then min (gap o) (gap p) else min (o % T31) (o / T31)

def near (m n kind c a b u r : ℕ) : ℕ :=
  if away m kind (offset (b_rho m 1) a r) (offset (b_rho m 1) b r) < b_rho m 1 then b_control m n kind c a b u r else b_zero n kind

def ctl (m w n kind u1 r1 u r : ℕ) : ℕ :=
  let c := b_cluster m w (b_L m) kind u1 r1
  near m n kind c (if kind = 0 then b_aim m c else r1) (if kind = 0 then b_aim m (c / T18) else r1) u r

#pace
theorem trial_eq [Zone] (m w i : ℕ) : ∃ ah, ∀ g lam d, b_trial zone m w (b_L m) (i + 1) (b_tilt m) g lam d = g * core m w (i + 1) d (yy ah m w (i + 1) d) +
    lam * (∑ j ∈ range i, (ctl m w (i + 1) 0 (uu d 0) (uu d 1) (uu d (2 * (j + 1))) (uu d (2 * (j + 1) + 1)) + ∑ k ∈ range j,
      ctl m w (i + 1) 1 (uu d (2 * (k + 1))) (uu d (2 * (k + 1) + 1)) (uu d (2 * (j + 1))) (uu d (2 * (j + 1) + 1))) : ℕ) := by
  have e (m w n d j) := (zz_def m w n d j).symm
  --> e : ∀ (m w n : ℕ) (d : Draw) (j : ℕ), (if j < n then cl m w d j + 36028797018963968 * min ((b_delta m (cl m w d j) - 31742) / 4) 511 else 0) = zz m w n d j
  simp only [cl] at e
  --> e : ∀ (m w n : ℕ) (d : Draw) (j : ℕ), (if j < n then b_cluster m w (b_L m) j (uu d (2 * j)) (uu d (2 * j + 1)) + 36028797018963968 * min ((b_delta m (b_cluster m w (b_L m) j (uu d (2 * j)) (uu d (2 * j + 1))) - 31742) / 4) 511 else 0) = zz m w n d j
  have h0 {p q r} [Decidable p] [Decidable q] [Decidable r] {g l w k o a b s : ℝ} {_ : Decidable (p ∧ q ∧ r ∧ a * b * s ≠ 0)} :
      (if p ∧ q ∧ r ∧ a * b * s ≠ 0 then g * l * w * k * o / (a * b * s) else 0) = g * if p ∧ q ∧ r then l * (T62 * w / (a * b) / T62) * (k / s) * o else 0 := by
    rw [mul_ite, show g * (_ * o) = g * l * w * k * o / (a * b * s) by ring]
    --> ⊢ … = if p ∧ q ∧ r then g * l * w * k * o / (a * b * s) else g * 0
    by_cases c : a * b * s = 0 <;> simp only [ne_eq, c, not_false_eq_true, and_true, div_zero, mul_zero, ite_self]
  refine ⟨?ah, fun g lam d => ?eq⟩
  --> ⊢ (ℕ → ℕ) → ℕ → ℕ
  case eq =>
  --> g lam : ℝ;  d : Draw  ⊢ … = g * core m w (i + 1) d (yy ?ah m w (i + 1) d) + …
  simp only [b_trial, keep, ← uu_def, e, ← less_def, ← typ_def, ← alone_def, ← offset_def, ← gap_def, ← inn_def, zz_mod i.succ_pos]
  refine congrArg₂ _ (h0.trans (congrArg _ ?_)) (congrArg _ (congrArg _ (sum_congr rfl fun j hj => congrArg₂ _ ?_ (sum_congr rfl fun k hk => ?_))))
  · simp only [core, level, state, extra, if_true, Nat.succ_ne_zero, if_false]
    delta obs spread tied seen signed yy
    generalize zz m w (i + 1) d = z
    --> z : ℕ → ℕ  ⊢ (long)
    with_reducible exact rfl
  --> j : ℕ;  hj : j ∈ range i  ⊢ (long)
  · simp only [ctl, near, away, if_true, cl, mul_zero, zero_add]
  --> j : ℕ;  hj : j ∈ range i;  k : ℕ;  hk : k ∈ range j  ⊢ (long)
  · rw [mem_range] at hj hk
    --> hj : j < i;  hk : k < j  ⊢ (long)
    simp only [zz_mod (by omega : k + 1 < i + 1), ctl, near, away, if_true, cl, b_cluster, Nat.succ_ne_zero, if_false]

#pace
theorem balance {f ix un : ℕ → ℕ} {R K z : ℕ} (hR : ∀ k, un k < R) (h : ∀ r, f r ≤ z + 4096 ∧ (f r ≠ z → ix r < K ∧ un (ix r) = r)) :
    ∑ r ∈ range R, (f r - z : ℝ) = ∑ k ∈ range K, (4096 - (z + 4096 - if ix (un k) = k then f (un k) else z : ℕ) : ℝ) := by
  have e (k) : (4096 - (z + 4096 - if ix (un k) = k then f (un k) else z : ℕ) : ℝ) = if ix (un k) = k then (f (un k) - z : ℝ) else 0 := by
    split_ifs
    --> h✝ : ix (un k) = k  ⊢ 4096 - ↑(z + 4096 - f (un k)) = ↑(f (un k)) - ↑z
    · push_cast [(h _).1]; /-> ⊢ 4096 - (↑z + 4096 - ↑(f (un k))) = ↑(f (un k)) - ↑z -/ ring
    --> h✝ : ¬ix (un k) = k  ⊢ 4096 - ↑(z + 4096 - z) = 0
    · simp
  have h1 {r} (c : (f r - z : ℝ) ≠ 0) := (h r).2 fun e => c (by rw [e, sub_self])
  --> h1 : ∀ {r : ℕ}, ↑(f r) - ↑z ≠ 0 → ix r < K ∧ un (ix r) = r
  simp only [e]
  --> ⊢ ∑ r ∈ range R, (↑(f r) - ↑z) = ∑ x ∈ range K, if ix (un x) = x then ↑(f (un x)) - ↑z else 0
  exact sum_bij_ne_zero (fun r _ _ => ix r) (fun r _ c => mem_range.2 (h1 c).1) (fun a _ b c _ d e => by rw [← (h1 b).2, e, (h1 d).2])
    (fun k _ c => ⟨un k, mem_range.2 (hR k), (ite_ne_right_iff.1 c).2, (ite_ne_right_iff.1 c).1⟩) fun r _ c => by rw [(h1 c).2, if_pos rfl]

#pace
theorem sum_shift (f : ℕ → ℕ) (K c : ℕ) : ∑ k ∈ range K, f ((k + c) % K) = ∑ k ∈ range K, f k := by
  rcases K with _ | K
  --> ⊢ ∑ k ∈ range 0, f ((k + c) % 0) = ∑ k ∈ range 0, f k
  · rfl
  --> ⊢ ∑ k ∈ range (K + 1), f ((k + c) % (K + 1)) = ∑ k ∈ range (K + 1), f k
  simp only [sum_range]
  --> ⊢ ∑ i, f ((↑i + c) % (K + 1)) = ∑ i, f ↑i
  exact Fintype.sum_equiv (.addRight (Fin.ofNat _ c)) _ _ fun k => by simp [Fin.val_add]

#pace
theorem sum_comb {F : ℕ → ℕ} {f g : ℕ → ℕ} {K P s : ℕ} {x : ℝ} (e : ∀ k, F k = ∑ i ∈ range (P + 1), f ((k + i * s) % K))
    (hx : x = ∑ k ∈ range K, (4096 - g k : ℝ)) (h : ∀ k < K, f k = g k) : x * (P + 1) = ∑ k ∈ range K, (4096 * (P + 1) - F k : ℝ) := by
  simp only [hx, sum_sub_distrib, ← Nat.cast_sum, e]
  --> ⊢ (∑ x ∈ range K, 4096 - ↑(∑ x ∈ range K, g x)) * (↑P + 1) = ∑ x ∈ range K, 4096 * (↑P + 1) - ↑(∑ x ∈ range K, ∑ i ∈ range (P + 1), f ((x + i * s) % K))
  rw [sum_comm]
  --> ⊢ … = ∑ x ∈ range K, 4096 * (↑P + 1) - ↑(∑ y ∈ range (P + 1), ∑ x ∈ range K, f ((x + y * s) % K))
  simp [sum_shift, sum_congr rfl fun k c => h k (mem_range.1 c)]
  --> ⊢ (↑K * 4096 - ∑ x ∈ range K, ↑(g x)) * (↑P + 1) = ↑K * (4096 * (↑P + 1)) - (↑P + 1) * ∑ x ∈ range K, ↑(g x)
  ring

#pace
theorem ctl_balance (m w n kind u1 r1 u : ℕ) : (∑ r ∈ range T62, (ctl m w n kind u1 r1 u r - b_zero n kind : ℝ)) * (b_comb m kind 0 + 1) =
    ∑ k ∈ range (b_near m kind), (4096 * (b_comb m kind 0 + 1) - b_probe m w n kind u1 r1 u k : ℝ) := by
  simp only [b_probe, ctl, ← offset_def, ← gap_def, ← away.eq_1]
  generalize b_cluster m w _ kind u1 r1 = c
  --> c : ℕ  ⊢ (long)
  generalize ite (kind = 0) (b_aim m c) r1 = a, ite (kind = 0) (b_aim m (c / T18)) r1 = b
  --> a b : ℕ  ⊢ (long)
  refine sum_comb (f := fun k => let r := b_unindex m kind (b_rho m kind) a b k % T62
      if b_index m kind (b_rho m kind) a b r = k ∧ away m kind (offset (b_rho m 1) a r) (offset (b_rho m 1) b r) < b_rho m 1 then
        min (b_model m n kind c (b_fresh (b_L m) u r)) (b_zero n kind + 4096) else 4096) (s := b_comb m kind 1) (fun _ => by with_reducible rfl)
    (balance (ix := b_index m kind (b_rho m kind) a b) (un := fun k => b_unindex m kind (b_rho m kind) a b k % T62)
      (fun _ => Nat.mod_lt _ (by simp)) fun r => ?_) fun k hk => ?_ <;> simp only [near, b_control]
  --> r : ℕ  ⊢ (long)
  · split_ifs with i j
    --> i : away m kind (offset (b_rho m 1) a r) (offset (b_rho m 1) b r) < b_rho m 1
    --> j : b_index m kind (b_rho m kind) a b r < b_near m kind ∧ b_unindex m kind (b_rho m kind) a b (b_index m kind (b_rho m kind) a b r) % 4611686018427387904 = r
    --> ⊢ b_zero n kind + 4096 - b_model m n kind c (b_fresh (b_L m) u r) ≤ b_zero n kind + 4096 ∧ (b_zero n kind + 4096 - b_model m n kind c (b_fresh (b_L m) u r) ≠ b_zero n kind → b_index m kind (b_rho m kind) a b r < b_near m kind ∧ b_unindex m kind (b_rho m kind) a b (b_index m kind (b_rho m kind) a b r) % 4611686018427387904 = r)
    exacts [⟨Nat.sub_le .., fun _ => j⟩, ⟨le_self_add, (absurd rfl ·)⟩, ⟨le_self_add, (absurd rfl ·)⟩]
  --> k : ℕ;  hk : k < b_near m kind  ⊢ (long)
  · by_cases e : b_index m kind (b_rho m kind) a b (b_unindex m kind (b_rho m kind) a b k % T62) = k <;>
      simp only [e, hk, true_and, false_and, if_true, if_false, Nat.add_sub_cancel_left]
    --> e : b_index m kind (b_rho m kind) a b (b_unindex m kind (b_rho m kind) a b k % 4611686018427387904) = k
    --> ⊢ (long)
    split_ifs <;> omega

#pace
theorem mean_ctl (m w n kind : ℕ) : ∃ δ, Mean (fun d => b_sample m w n kind d) δ ∧ ∀ a b, a + 1 < b → b < 255 →
    Mean (fun d => ctl m w n kind (uu d a) (uu d (a + 1)) (uu d b) (uu d (b + 1))) (b_zero n kind + (4096 - δ / (b_comb m kind 0 + 1)) * b_near m kind / T62) := by
  have hK : 0 < b_near m kind := by simp only [b_near, Nat.zero_lt_succ]
  have hR : 0 < T62 := by simp
  refine ⟨_, mean_four hR hK (by simp) (b_probe m w n kind), fun a b i j => ?_⟩
  --> a b : ℕ;  i : a + 1 < b;  j : b < 255
  --> ⊢ Mean … (↑(b_zero n kind) + (4096 - (∑ x ∈ range 4611686018427387904 ×ˢ range 4611686018427387904 ×ˢ range 4611686018427387904, ∑ k ∈ range (b_near m kind), ↑(b_probe m w n kind x.1 x.2.1 x.2.2 k)) / ↑4611686018427387904 ^ 3 / ↑(b_near m kind) / (↑(b_comb m kind 0) + 1)) * ↑(b_near m kind) / 4611686018427387904)
  simp (disch := omega) only [uu_eq]
  --> ⊢ Mean (fun d => ↑(ctl m w n kind (randint d a 4611686018427387904) (randint d (a + 1) 4611686018427387904) (randint d b 4611686018427387904) (randint d (b + 1) 4611686018427387904))) …
  refine (mean_four hR hR (by omega) (ctl m w n kind)).mono (le_of_eq ?_)
  --> ⊢ (∑ x ∈ …, ∑ k ∈ range 4611686018427387904, ↑(ctl m w n kind x.1 x.2.1 x.2.2 k)) / ↑4611686018427387904 ^ 3 / ↑4611686018427387904 = ↑(b_zero n kind) + (4096 - (∑ x ∈ range 4611686018427387904 ×ˢ range 4611686018427387904 ×ˢ range 4611686018427387904, …) / ↑4611686018427387904 ^ 3 / ↑(b_near m kind) / (↑(b_comb m kind 0) + 1)) * ↑(b_near m kind) / 4611686018427387904
  have h := ctl_balance m w n kind
  --> h : ∀ (u1 r1 u : ℕ), (∑ r ∈ range 4611686018427387904, (↑(ctl m w n kind u1 r1 u r) - ↑(b_zero n kind))) * (↑(b_comb m kind 0) + 1) = ∑ k ∈ range (b_near m kind), (4096 * (↑(b_comb m kind 0) + 1) - ↑(b_probe m w n kind u1 r1 u k))
  rw [← Nat.cast_ofNat (R := ℝ) (n := T62)]
  --> ⊢ … = ↑(b_zero n kind) + … / ↑(OfNat.ofNat 4611686018427387904)
  generalize (T62 : ℕ) = R at *
  --> R : ℕ;  hR : 0 < R;  h : ∀ (u1 r1 u : ℕ), (∑ r ∈ range R, …) * (↑(b_comb m kind 0) + 1) = …
  --> ⊢ (∑ x ∈ range R ×ˢ range R ×ˢ range R, ∑ k ∈ range R, ↑(ctl m w n kind x.1 x.2.1 x.2.2 k)) / ↑R ^ 3 / ↑R = ↑(b_zero n kind) + (4096 - (∑ x ∈ range R ×ˢ range R ×ˢ range R, …) / ↑R ^ 3 / ↑(b_near m kind) / (↑(b_comb m kind 0) + 1)) * ↑(b_near m kind) / ↑R
  replace h := sum_congr (s₁ := range R ×ˢ range R ×ˢ range R) rfl fun x _ => h x.1 x.2.1 x.2.2
  --> h : ∑ x ∈ range R ×ˢ range R ×ˢ range R, (∑ r ∈ range R, (↑(ctl m w n kind x.1 x.2.1 x.2.2 r) - ↑(b_zero n kind))) * (↑(b_comb m kind 0) + 1) = ∑ x ∈ range R ×ˢ range R ×ˢ range R, ∑ k ∈ range (b_near m kind), (4096 * (↑(b_comb m kind 0) + 1) - ↑(b_probe m w n kind x.1 x.2.1 x.2.2 k))
  simp only [← sum_mul, sum_sub_distrib, sum_const, card_product, card_range, nsmul_eq_mul, Nat.cast_mul] at h
  --> h : (∑ x ∈ range R ×ˢ range R ×ˢ range R, ∑ x_1 ∈ range R, ↑(ctl m w n kind x.1 x.2.1 x.2.2 x_1) - ↑R * (↑R * ↑R) * ↑R * ↑(b_zero n kind)) * (↑(b_comb m kind 0) + 1) = ↑R * (↑R * ↑R) * ↑(b_near m kind) * 4096 * (↑(b_comb m kind 0) + 1) - ∑ x ∈ range R ×ˢ range R ×ˢ range R, ∑ x_1 ∈ range (b_near m kind), ↑(b_probe m w n kind x.1 x.2.1 x.2.2 x_1)
  field_simp
  --> ⊢ … * (↑(b_comb m kind 0) + 1) = ↑R ^ 4 * ↑(b_zero n kind) * (↑(b_comb m kind 0) + 1) + (↑R ^ 3 * 4096 * ↑(b_near m kind) * (↑(b_comb m kind 0) + 1) - ∑ x ∈ range R ×ˢ range R ×ˢ range R, …)
  linear_combination h

#pace
theorem mean_exp {F : ℕ → Draw → ℝ} (b : ℕ → ℝ) (h : ∀ i < n, Mean (F i) (exp (b i))) :
    Mean (fun d => ∏ i ∈ range n, F i (part d i)) (exp (∑ i ∈ range n, b i)) := exp_sum .. ▸ MC.mean_prod h

#pace
theorem mean_hedge {δ lam : ℝ} (k : ℕ) (h : Mean (fun d => b_sample m w (i + 1) kind d) δ) (hl : 0 ≤ lam) : Mean (b_hedge m w i kind k lam)
    (exp (lam * (k * (if kind = 0 then (i : ℝ) else (∑ j ∈ range i, j : ℕ)) * b_near m kind / T62) * (δ / (b_comb m kind 0 + 1) - 4096))) := by
  unfold b_hedge
  generalize e : (_ / T62 : ℝ) = mass
  --> mass : ℝ
  --> e : (↑k * if kind = 0 then ↑i else ↑(∑ j ∈ range i, j)) * ↑(b_near m kind) / 4611686018427387904 = mass
  --> ⊢ Mean (fun dr => have mass := mass; have count := b_floor (mass * (b_rate m w kind + 8192 * lam) + 0.3) 22 + 1; have mu := lam * mass / ↑count; have rest := 1 - mu * b_rate m w (kind + 2); have each := mu / ↑(b_comb m kind 0 + 1); if rest < 0 then 0 else rexp (lam * mass * (b_rate m w (kind + 2) - 4096)) * ∏ a ∈ range count, (rest + each * ↑(b_sample m w (i + 1) kind (part dr a)))) (rexp (lam * mass * …))
  have : 0 ≤ mass := e ▸ by positivity
  refine mean_ite fun c => ((mean_play (h.const_mul (by positivity)) _ _ c).const_mul (exp_nonneg _)).mono ((exp_add ..).ge.trans_eq (congrArg _ ?_))
  --> c : 0 ≤ 1 - lam * mass / ↑(b_floor (mass * (b_rate m w kind + 8192 * lam) + 0.3) 22 + 1) * b_rate m w (kind + 2)
  --> ⊢ lam * mass * (b_rate m w (kind + 2) - 4096) + ↑(… + 1) * (lam * mass / ↑(b_floor (mass * (b_rate m w kind + 8192 * lam) + 0.3) 22 + 1) / ↑(b_comb m kind 0 + 1) * δ - lam * mass / ↑(b_floor (mass * (b_rate m w kind + 8192 * lam) + 0.3) 22 + 1) * b_rate m w (kind + 2)) = lam * mass * …
  push_cast
  --> ⊢ … + (↑(b_floor … 22) + 1) * (lam * mass / (↑(b_floor … 22) + 1) / (↑(b_comb m kind 0) + 1) * δ - lam * mass / (↑(b_floor … 22) + 1) * b_rate m w (kind + 2)) = …
  field_simp
  --> ⊢ lam * mass * ((b_rate m w (kind + 2) - 4096) * (↑(b_comb m kind 0) + 1) + (δ - b_rate m w (kind + 2) * (↑(b_comb m kind 0) + 1))) = lam * mass * (δ - 4096 * (↑(b_comb m kind 0) + 1))
  ring

#pace
theorem mean_game [Zone] (hz : m % 2 * b_inner m = zone) {g lam S : ℝ} (k : ℕ) (hi : i < 127) (h : ∀ ah, Mean (fun d => b_scale m i * core m w (i + 1) d (yy ah m w (i + 1) d)) S)
    (hg : 0 ≤ g) (hl : 0 ≤ lam) : Mean (b_game m w i k (g * b_scale m i) lam) (exp (k * (g * S - 4096 * lam))) := by
  obtain ⟨ah, e⟩ := trial_eq m w i
  --> ah : (ℕ → ℕ) → ℕ → ℕ
  --> e : ∀ (g lam : ℝ) (d : Draw), b_trial zone m w (b_L m) (i + 1) (b_tilt m) g lam d = g * core m w (i + 1) d (yy ah m w (i + 1) d) + lam * ↑(∑ j ∈ range i, (ctl m w (i + 1) 0 (uu d 0) (uu d 1) (uu d (2 * (j + 1))) (uu d (2 * (j + 1) + 1)) + ∑ k ∈ range j, ctl m w (i + 1) 1 (uu d (2 * (k + 1))) (uu d (2 * (k + 1) + 1)) (uu d (2 * (j + 1))) (uu d (2 * (j + 1) + 1))))
  choose δ h1 h2 using mean_ctl m w (i + 1)
  --> δ : ℕ → ℝ;  h1 : ∀ (kind : ℕ), Mean (fun d => ↑(b_sample m w (i + 1) kind d)) (δ kind)
  --> h2 : ∀ (kind a b : ℕ), a + 1 < b → b < 255 → Mean (fun d => ↑(ctl m w (i + 1) kind (uu d a) (uu d (a + 1)) (uu d b) (uu d (b + 1)))) (↑(b_zero (i + 1) kind) + (4096 - δ kind / (↑(b_comb m kind 0) + 1)) * ↑(b_near m kind) / 4611686018427387904)
  have h3 := ((h ah).const_mul hg).add ((mean_sum (n := i) fun j hj => (h2 0 0 (2 * (j + 1)) (by omega) (by omega)).add
    (mean_sum (n := j) fun k hk => h2 1 (2 * (k + 1)) (2 * (j + 1)) (by omega) (by omega))).const_mul hl)
  simp only [← Nat.cast_sum, ← Nat.cast_add, ← mul_assoc g, zero_add, ← e] at h3
  --> h3 : Mean (fun d => b_trial zone m w (b_L m) (i + 1) (b_tilt m) (g * b_scale m i) lam d) (g * S + lam * ∑ i_1 ∈ range i, (↑(b_zero (i + 1) 0) + (4096 - δ 0 / (↑(b_comb m 0 0) + 1)) * ↑(b_near m 0) / 4611686018427387904 + ∑ i_2 ∈ range i_1, (↑(b_zero (i + 1) 1) + (4096 - δ 1 / (↑(b_comb m 1 0) + 1)) * ↑(b_near m 1) / 4611686018427387904)))
  have h4 (kind) := mean_hedge k (h1 kind) hl
  --> h4 : ∀ (kind : ℕ), Mean (b_hedge m w i kind k lam) (rexp (lam * ((↑k * if kind = 0 then ↑i else ↑(∑ j ∈ range i, j)) * ↑(b_near m kind) / 4611686018427387904) * (δ kind / (↑(b_comb m kind 0) + 1) - 4096)))
  generalize eb : g * S + _ = b at h3
  --> b : ℝ
  --> eb : g * S + lam * ∑ i_1 ∈ range i, (↑(b_zero (i + 1) 0) + (4096 - δ 0 / (↑(b_comb m 0 0) + 1)) * ↑(b_near m 0) / 4611686018427387904 + ∑ i_2 ∈ range i_1, (↑(b_zero (i + 1) 1) + (4096 - δ 1 / (↑(b_comb m 1 0) + 1)) * ↑(b_near m 1) / 4611686018427387904)) = b
  --> h3 : Mean (fun d => b_trial zone m w (b_L m) (i + 1) (b_tilt m) (g * b_scale m i) lam d) b
  unfold b_game
  --> ⊢ Mean (fun dr => have rest := 1 - lam * ↑(4096 + i * b_zero (i + 1) 0 + (∑ j ∈ range i, j) * b_zero (i + 1) 1); if rest < 0 then 0 else ∏ kind ∈ range 3, if kind < 2 then b_hedge m w i kind k lam (part dr kind) else ∏ a ∈ range k, (rest + b_trial (m % 2 * b_inner m) m w (b_L m) (i + 1) (b_tilt m) (g * b_scale m i) lam (part (part dr kind) a))) (rexp (↑k * (g * S - 4096 * lam)))
  rw [hz]
  --> ⊢ Mean (fun dr => have rest := …; if rest < 0 then 0 else ∏ kind ∈ range 3, if kind < 2 then … else ∏ a ∈ range k, (rest + b_trial zone m w (b_L m) (i + 1) (b_tilt m) (g * b_scale m i) lam (part (part dr kind) a))) (rexp (↑k * (g * S - 4096 * lam)))
  generalize el : lam * Nat.cast (_ + _) = l
  --> l : ℝ;  el : lam * ↑(4096 + i * b_zero (i + 1) 0 + (∑ j ∈ range i, j) * b_zero (i + 1) 1) = l
  --> ⊢ Mean (fun dr => have rest := 1 - l; …) (rexp (↑k * (g * S - 4096 * lam)))
  refine mean_ite fun c => (mean_exp (F := fun kind d => if kind < 2 then b_hedge m w i kind k lam d else
    ∏ a ∈ range k, (1 - l + b_trial zone m w (b_L m) (i + 1) (b_tilt m) (g * b_scale m i) lam (part d a))) (fun kind => if kind < 2 then
      lam * (k * (if kind = 0 then (i : ℝ) else (∑ j ∈ range i, j : ℕ)) * b_near m kind / T62) * (δ kind / (b_comb m kind 0 + 1) - 4096) else k * (b - l))
    fun kind _ => ?_).mono (le_of_eq (congrArg _ ?_))
  --> c : 0 ≤ 1 - l;  kind : ℕ;  x✝ : kind < 3
  --> ⊢ Mean (fun d => if kind < 2 then b_hedge m w i kind k lam d else ∏ a ∈ range k, (1 - l + b_trial zone m w (b_L m) (i + 1) (b_tilt m) (g * b_scale m i) lam (part d a))) (rexp (if kind < 2 then lam * ((↑k * if kind = 0 then ↑i else ↑(∑ j ∈ range i, j)) * ↑(b_near m kind) / 4611686018427387904) * (δ kind / (↑(b_comb m kind 0) + 1) - 4096) else ↑k * (b - l)))
  · by_cases a : kind < 2 <;> simp only [a, if_true, if_false]
    --> a : kind < 2  ⊢ Mean (fun d => b_hedge m w i kind k lam d) (rexp (… * …))
    exacts [h4 kind, mean_play h3 k l c]
  --> c : 0 ≤ 1 - l
  --> ⊢ (∑ i_1 ∈ range 3, if i_1 < 2 then lam * ((↑k * if i_1 = 0 then ↑i else ↑(∑ j ∈ range i, j)) * ↑(b_near m i_1) / 4611686018427387904) * (δ i_1 / (↑(b_comb m i_1 0) + 1) - 4096) else ↑k * (b - l)) = ↑k * (g * S - 4096 * lam)
  · simp only [← eb, ← el, sum_add_distrib, sum_const, card_range, nsmul_eq_mul, ← sum_mul]
    simp [sum_range_succ]
    ring

#pace
theorem mean_bet (J : Job m) {S : ℝ} (hS : HasSum (fun q : neutral (win (b_L m)) => MC.bw G (win (b_L m)) q * job m q) S)
    {b p : ℕ} (hp : 0 < p) (hg : 0 ≤ b_G b) (hl : ∀ i < 508, 0 ≤ b_lam b i) :
    ∃ e : ℕ → ℝ, (∀ s, Mean (b_bet m b s p) (exp (e s))) ∧ ∑ s ∈ range p, e s ≤ b_G b * S - b_stake b := by
  let _ : Zone := ⟨m % 2 * b_inner m⟩
  have T := total (m := m) J.1 J.side job_nonneg hS
  --> T : ∀ (T : Finset (List ℕ)), (∑ l ∈ T, piece m (b_L m) l.length (job m) fun x => l.getD x 0) ≤ S
  have f0 (l : List ℕ) := @piece_nonneg (b_L m) l.length m (l.getD · 0) _ _ (@job_nonneg m)
  --> f0 : ∀ (l : List ℕ), 0 ≤ piece m (b_L m) l.length (job m) fun x => l.getD x 0
  have f := summable_of_sum_le f0 T
  --> f : Summable fun i => piece m (b_L m) i.length (job m) fun x => i.getD x 0
  have f1 (i) := f.of_nonneg_of_le (fun l => ite_nonneg (p := l.length - 1 = i / 4 ∧ b_rare (l.getD 0 0) = i % 4) (f0 l) le_rfl) fun l => by split_ifs; /-> i : ℕ;  l : List ℕ;  h✝ : l.length - 1 = i / 4 ∧ b_rare (l.getD 0 0) = i % 4  ⊢ (piece m (b_L m) l.length (job m) fun x => l.getD x 0) ≤ piece m (b_L m) l.length (job m) fun x => l.getD x 0 -/ exacts [le_rfl, f0 l]
  --> f1 : ∀ (i : ℕ), Summable fun l => if l.length - 1 = i / 4 ∧ b_rare (l.getD 0 0) = i % 4 then piece m (b_L m) l.length (job m) fun x => l.getD x 0 else 0
  choose x hx using f1
  --> x : ℕ → ℝ
  --> hx : ∀ (i : ℕ), HasSum (fun l => if l.length - 1 = i / 4 ∧ b_rare (l.getD 0 0) = i % 4 then piece m (b_L m) l.length (job m) fun x => l.getD x 0 else 0) (x i)
  have x1 : ∑ i ∈ range 508, x i ≤ S := (hasSum_le (fun l => by
      --> l : List ℕ
      --> ⊢ (∑ i ∈ range 508, if l.length - 1 = i / 4 ∧ b_rare (l.getD 0 0) = i % 4 then piece m (b_L m) l.length (job m) fun x => l.getD x 0 else 0) ≤ piece m (b_L m) l.length (job m) fun x => l.getD x 0
      rw [← sum_filter, sum_const, nsmul_eq_mul]
      --> ⊢ (↑(#({a ∈ range 508 | l.length - 1 = a / 4 ∧ b_rare (l.getD 0 0) = a % 4})) * …) ≤ …
      exact mul_le_of_le_one_left (f0 l) (Nat.cast_le_one.2 (card_le_one.2 fun a ha b hb => by rw [mem_filter] at ha hb; /-> hg : 0 ≤ b_G b✝;  hl : ∀ i < 508, 0 ≤ b_lam b✝ i;  a : ℕ;  ha : a ∈ range 508 ∧ l.length - 1 = a / 4 ∧ b_rare (l.getD 0 0) = a % 4;  hb : b ∈ range 508 ∧ l.length - 1 = b / 4 ∧ b_rare (l.getD 0 0) = b % 4  ⊢ a = b -/ omega)))
    (hasSum_sum fun i _ => hx i) f.hasSum).trans (f.tsum_le_of_sum_le T)
  have key {F e} (h : Mean F (exp e)) := (h.const_mul (exp_nonneg (b_credit b / p))).mono (exp_add ..).ge
  --> key : ∀ {F : Draw → ℝ} {e : ℝ}, Mean F (rexp e) → Mean (fun d => rexp (b_credit b / ↑p) * F d) (rexp (b_credit b / ↑p + e))
  refine ⟨_, fun s => key <| mean_exp (F := fun i d => if b_chunk (b_K b i) p (b + i / 4) s = 0 then 1 else
    b_game m (i % 4) (i / 4) (b_chunk (b_K b i) p (b + i / 4) s) (b_G b / b_K b i * b_scale m (i / 4)) (b_lam b i) d)
    (fun i => b_chunk (b_K b i) p (b + i / 4) s * (b_G b / b_K b i * x i - 4096 * b_lam b i)) fun i hi => ?_, ?_⟩
  --> s i : ℕ;  hi : i < 508
  --> ⊢ Mean (fun d => if b_chunk (b_K b i) p (b + i / 4) s = 0 then 1 else b_game m (i % 4) (i / 4) (b_chunk (b_K b i) p (b + i / 4) s) (b_G b / ↑(b_K b i) * b_scale m (i / 4)) (b_lam b i) d) (rexp (↑(b_chunk (b_K b i) p (b + i / 4) s) * (b_G b / ↑(b_K b i) * x i - 4096 * b_lam b i)))
  · split_ifs with c
    --> c : b_chunk (b_K b i) p (b + i / 4) s = 0  ⊢ Mean (fun d => 1) …
    · simpa [c] using MC.mean_const zero_le_one
    --> c : ¬b_chunk (b_K b i) p (b + i / 4) s = 0  ⊢ Mean (fun d => …) …
    · exact mean_game rfl _ (by omega) (fun _ => mean_core J (by omega) (hx i)) (by positivity) (hl _ (by omega))
  --> ⊢ ∑ s ∈ range p, (b_credit b / ↑p + ∑ i ∈ range 508, ↑(b_chunk (b_K b i) p (b + i / 4) s) * (b_G b / ↑(b_K b i) * x i - 4096 * b_lam b i)) ≤ b_G b * S - b_stake b
  grw [sum_add_distrib, sum_comm, ← x1, b_stake, ← sub_add, mul_sum, ← sum_sub_distrib, sum_const, card_range, nsmul_eq_mul,
    mul_div_cancel₀ _ (Nat.cast_pos.2 hp).ne', add_comm, add_le_add_iff_right]
  --> ⊢ ∑ y ∈ range 508, ∑ x_1 ∈ range p, ↑(b_chunk (b_K b y) p (b + y / 4) x_1) * (b_G b / ↑(b_K b y) * x y - 4096 * b_lam b y) ≤ ∑ x_1 ∈ range 508, (b_G b * x x_1 - ↑(b_K b x_1) * (4096 * b_lam b x_1))
  refine sum_le_sum fun i _ => ?_
  --> i : ℕ;  x✝ : i ∈ range 508
  --> ⊢ ∑ x_1 ∈ range p, ↑(b_chunk (b_K b i) p (b + i / 4) x_1) * (b_G b / ↑(b_K b i) * x i - 4096 * b_lam b i) ≤ b_G b * x i - ↑(b_K b i) * (4096 * b_lam b i)
  rw [← sum_mul, ← Nat.cast_sum, show ∑ s ∈ range p, b_chunk (b_K b i) p _ s = b_K b i by
    simp [b_chunk, sum_add_distrib, Nat.mod_lt _ hp, mul_left_comm p, Nat.div_add_mod']]
  --> ⊢ ↑(b_K b i) * (b_G b / ↑(b_K b i) * x i - 4096 * b_lam b i) ≤ b_G b * x i - ↑(b_K b i) * (4096 * b_lam b i)
  linear_combination mul_le_mul_of_nonneg_left (div_self_le_one (b_K b i : ℝ)) (mul_nonneg hg ((hx i).nonneg fun l => ite_nonneg (f0 l) le_rfl))

end

end DG.Box

end

section -- AllB.Box.Main



/-! Lower bounds on the variance of the charge against the test functions. -/

namespace DG.Box

open Problem Numerics Chance Matrix

#pace
theorem dominates (h : Facts) {W : Finset Site} (hW : ∀ x ∈ W, ∀ y ∈ W, (x - y).1.natAbs < b_R ∧ (x - y).2.natAbs < b_R) : Dominates G W :=
  G_dominates h.1 hW

#pace
open MC MeasureTheory in
theorem mean_stop {F S : Draw → ℝ} (hF : Mean F 1) (hS : Mean S 1) (c : ℝ) :
    Mean (fun d => if c ≤ F (part d 0) then F (part d 0) else F (part d 0) * S (part d 1)) 1 := by
  have m0 : Measurable fun p : Draw × Draw => F p.1 := hF.meas.comp measurable_fst
  have m : Measurable fun p : Draw × Draw => if c ≤ F p.1 then F p.1 else F p.1 * S p.2 :=
    .ite (m0 measurableSet_Ici) m0 (m0.mul (hS.meas.comp measurable_snd))
  have e := (ProbabilityTheory.indepFun_iff_map_prod_eq_prod_map_map (measurable_part 0).aemeasurable (measurable_part 1).aemeasurable).1
    (indep_part.indepFun zero_ne_one)
  --> e : Measure.map (fun ω => (part ω 0, part ω 1)) law = (Measure.map (fun x => part x 0) law).prod (Measure.map (fun x => part x 1) law)
  rw [(law_part 0).map_eq, (law_part 1).map_eq] at e
  --> e : Measure.map (fun ω => (part ω 0, part ω 1)) law = law.prod law
  have p := MeasurePreserving.mk ((measurable_part 0).prodMk (measurable_part 1)) e
  --> p : MeasurePreserving (fun a => (part a 0, part a 1)) law (law.prod law)
  refine ⟨m.comp p.1, fun _ => ite_nonneg (hF.pos _) (mul_nonneg (hF.pos _) (hS.pos _)), zero_le_one,
    (p.lintegral_comp m.ennreal_ofReal).trans_le ((lintegral_prod_le _).trans ((lintegral_mono fun x => ?_).trans hF.le))⟩
  --> x : Draw
  --> ⊢ ∫⁻ (y : Draw), ENNReal.ofReal (if c ≤ F (x, y).1 then F (x, y).1 else F (x, y).1 * S (x, y).2) ∂law ≤ ENNReal.ofReal (F x)
  by_cases h : c ≤ F x
  --> h : c ≤ F x
  · simp [h]
  --> h : ¬c ≤ F x
  · simpa only [h, if_false, mul_one] using (hS.const_mul (hF.pos x)).le

#pace
theorem won {k c i : ℕ} {e : ℝ} {s : Set Draw} (h : MC.Mean (b_stage c) (Real.exp e)) (hp : (1 : ℝ) / 10 ^ 9 < law.real s)
    (hs : ∀ d ∈ s, 1000000000 ≤ b_wealth k c (part d i)) : 0 < e := not_le.1 fun he => by
  --> ⊢ False
  refine ((MC.Mean.comp_part (F := fun d => b_wealth k c d) ?_ i).markov hp hs).false
  --> ⊢ MC.Mean (fun d => b_wealth k c d) 1
  clear hs
  induction k with
  --> ⊢ MC.Mean (fun d => b_wealth 0 c d) 1
  | zero => rw [funext (b_wealth.eq_1 _ c)]; /-> ⊢ MC.Mean (fun d => (fun x => if 0 = 0 ∨ 1000000000 ≤ if 0 = 0 then 1 else b_wealth (0 - 1) c (part x 0) then if 0 = 0 then 1 else b_wealth (0 - 1) c (part x 0) else (if 0 = 0 then 1 else b_wealth (0 - 1) c (part x 0)) * b_stage c (part x 1)) d) 1 -/ simpa using MC.mean_const zero_le_one
  | succ k ih =>
    --> ih : MC.Mean (fun d => b_wealth k c d) 1  ⊢ MC.Mean (fun d => b_wealth (k + 1) c d) 1
    rw [funext (b_wealth.eq_1 _ c)]
    --> ⊢ MC.Mean (fun d => (fun x => if k + 1 = 0 ∨ 1000000000 ≤ if k + 1 = 0 then 1 else b_wealth (k + 1 - 1) c (part x 0) then if k + 1 = 0 then 1 else b_wealth (k + 1 - 1) c (part x 0) else (if k + 1 = 0 then 1 else b_wealth (k + 1 - 1) c (part x 0)) * b_stage c (part x 1)) d) 1
    simpa only [Nat.succ_ne_zero, if_false, false_or, Nat.add_sub_cancel] using mean_stop ih (h.mono (Real.exp_le_one_iff.2 he)) _

#pace
/-- With `Th_zero`, this is `Gain.MCBound`. -/
theorem bound (h : Facts) (t : ℝ) (ht : value - gauss 0 ≤ t) : ∃ o : ℕ → ℝ, (∀ j < i_J, b_low t j ≤ o j ∧
    ∀ v : Site → ℝ, (∀ x y : ℕ, x < i_side j → y < i_side j → v (x, y) = i_v j x y) →
      ∀ Λ, box 512 ⊆ Λ → ∀ M, 0 ≤ M → o j ≤ (fun x : Λ => v x) ⬝ᵥ covM (kap • (lap Λ M)⁻¹) *ᵥ fun x : Λ => v x) ∧
    (t ≤ b_t → b_sum ≤ ∑ j ∈ Finset.range i_J, i_c j * o j) := by
  have hG := @dominates h
  --> hG : ∀ {W : Finset Site}, (∀ x ∈ W, ∀ y ∈ W, (x - y).1.natAbs < b_R ∧ (x - y).2.natAbs < b_R) → Dominates G W
  obtain ⟨-, ⟨t1, t2, t3, t4, hR, hJ⟩, ⟨hm, hv, hk, h0, hs⟩, hp, -⟩ := h
  --> t1 : ∀ i < 8192, ↑(b_e1 i) ≤ 9223372036854775808 * Real.exp (-(b_h * 2097152 * 8192 * ↑i)) ∧ ↑(b_e2 i) ≤ 4294967296 * Real.exp (-(b_h * 2097152 * ↑i))
  --> t2 : ∀ i < 4864, Real.exp (-(b_h * (↑(b_lg i) - 281474976710656))) ≤ b_ratio i
  --> t3 : ∀ k < 524288, b_D k ≤ 281474976710656;  t4 : b_D 262144 = 0;  hR : b_R ≤ 360;  hJ : i_J ≤ b_J
  --> hm : ∀ m < b_J, b_L m < b_R ∧ (∀ i < 508, 0 ≤ b_lam (2 * m) i ∧ 0 ≤ b_lam (2 * m + 1) i) ∧ 0 < b_G (2 * m) ∧ 0 ≤ b_G (2 * m + 1) ∧ 0 < b_L m ∧ (b_J ≤ b_outer m ∨ i_J ≤ b_outer m ∧ b_outer m + 1 < b_J ∧ b_inner (b_outer m) = b_L m ∧ b_inner (b_outer m + 1) = b_L m ∧ b_L (b_outer m + 1) = b_L (b_outer m) ∧ b_L m ≤ b_L (b_outer m) ∧ b_L (b_outer m) ≤ 2 * b_L m)
  --> hv : ∀ m < i_J, b_L m = i_side m ∧ 0 < b_sc m ∧ ∀ a < 262144, (if max (a % 262144 % 720) (a % 262144 / 720) < b_L m then 1 else 0) = 0 ∨ |↑(b_V (262144 * (m % 256) + a) % 17592186044416 / 1024) + 0.5 - b_v m a| ≤ 0.5
  --> hk : ∀ k < b_J, b_worth k * (1 - (b_E (b_outer k) + b_E (b_outer k + 1))) ≤ (if k < i_J then b_odd * i_c k / b_sc k ^ 2 else 0) + ∑ m ∈ Finset.range b_J, b_worth m * b_E m * ↑((if b_outer m = k then 1 else 0) + if b_outer m + 1 = k then 1 else 0)
  --> h0 : 0 < b_odd
  --> hs : b_odd * b_sum ≤ ∑ m ∈ Finset.range b_J, (b_stake (2 * m + 1) - b_worth m * b_E m * (b_E (b_outer m) + b_E (b_outer m + 1)))
  --> hp : 1 / 10 ^ 9 < law.real {d | Passes d}
  choose hL hl g0 g1 ho using hm
  --> hL : ∀ m < b_J, b_L m < b_R;  hl : ∀ m < b_J, ∀ i < 508, 0 ≤ b_lam (2 * m) i ∧ 0 ≤ b_lam (2 * m + 1) i
  --> g0 : ∀ m < b_J, 0 < b_G (2 * m);  g1 : ∀ m < b_J, 0 ≤ b_G (2 * m + 1)
  --> ho : ∀ m < b_J, 0 < b_L m ∧ (b_J ≤ b_outer m ∨ i_J ≤ b_outer m ∧ b_outer m + 1 < b_J ∧ b_inner (b_outer m) = b_L m ∧ b_inner (b_outer m + 1) = b_L m ∧ b_L (b_outer m + 1) = b_L (b_outer m) ∧ b_L m ≤ b_L (b_outer m) ∧ b_L (b_outer m) ≤ 2 * b_L m)
  have J (m) (c : m < b_J) : Job m := ⟨⟨t1, t2, t3, t4⟩, ⟨(hL m c).le, hR⟩, fun c => by simpa only [Rounded, inn_def] using (hv m c).2.2⟩
  replace hv (m c) := (hv m c).imp_right And.left
  --> hv : ∀ m < i_J, b_L m = i_side m ∧ 0 < b_sc m
  clear t1 t2 t3 t4
  have D (m) (c : m < b_J) : Dominates G (win (b_L m)) ∧ Dominates G (wide (b_L m)) ∧ Outer m (b_outer m) := by
    have := hL m c
    --> this : b_L m < b_R
    refine ⟨hG ?_, hG ?_, ho m c⟩ <;> simp only [mem_win, mem_wide, Prod.fst_sub, Prod.snd_sub] <;> omega
  have S (m c) := hasSum_job (D m c).1
  --> S : ∀ m < b_J, HasSum (fun q => MC.bw G (win (b_L m)) ↑q * job m ↑q) (chargeSum G (win (b_L m)) (job m))
  have crude (m) (c : m < b_J) : b_stake (2 * m) / b_G (2 * m) ≤ chargeSum G (win (b_L m)) (job m) := by
    obtain ⟨e, h1, h2⟩ := mean_bet (J m c) (S m c) one_pos (g0 m c).le fun i hi => (hl m c i hi).1
    --> e : ℕ → ℝ;  h1 : ∀ (s : ℕ), MC.Mean (b_bet m (2 * m) s 1) (Real.exp (e s))
    --> h2 : ∑ s ∈ Finset.range 1, e s ≤ b_G (2 * m) * chargeSum G (win (b_L m)) (job m) - b_stake (2 * m)
    rw [Finset.sum_range_one] at h2
    --> h2 : e 0 ≤ b_G (2 * m) * chargeSum G (win (b_L m)) (job m) - b_stake (2 * m)
    rw [div_le_iff₀' (g0 m c)]
    --> ⊢ b_stake (2 * m) ≤ b_G (2 * m) * chargeSum G (win (b_L m)) (job m)
    linear_combination h2 + (won (by unfold b_stage; simpa only [if_pos c] using h1 0) hp (e := e 0) fun d hd => hd.1 m c).le
  refine ⟨fun j => ave j / b_sc j ^ 2, fun j hj => ⟨div_le_div_of_nonneg_right (crude_le D ht crude ..) (sq_nonneg _),
    fun v e Λ hΛ M hM => ?_⟩, fun c => le_of_mul_le_mul_left (hs.trans ?_) h0⟩
  --> j : ℕ;  hj : j < i_J;  v : Site → ℝ
  --> e : ∀ (x y : ℕ), x < i_side j → y < i_side j → v (↑x, ↑y) = i_v j x y;  Λ : Finset Site
  --> hΛ : box 512 ⊆ Λ;  M : ℝ;  hM : 0 ≤ M
  --> ⊢ (fun j => ave j / b_sc j ^ 2) j ≤ (fun x => v ↑x) ⬝ᵥ covM (kap • (lap Λ M)⁻¹) *ᵥ fun x => v ↑x
  · have c := hj.trans_le hJ
    --> c : j < b_J
    have s := (hv j hj).2
    --> s : 0 < b_sc j
    beta_reduce
    --> ⊢ ave j / b_sc j ^ 2 ≤ (fun x => v ↑x) ⬝ᵥ covM (kap • (lap Λ M)⁻¹) *ᵥ fun x => v ↑x
    rw [ave, if_pos c, div_le_iff₀ (by positivity), div_le_iff₀' (MC.Z_pos (D j c).1 le_rfl), ← mul_assoc]
    --> ⊢ chargeSum G (win (b_L j)) (job j) ≤ (chargeSum G (win (b_L j)) 1 * …) * b_sc j ^ 2
    grw [← (D j c).1.window_le (fun x hx => hΛ (Lat.mem_box.2 (by have := hL j c; rw [mem_win] at hx; omega))) hM v]
    --> ⊢ chargeSum G (win (b_L j)) (job j) ≤ (chargeSum G (win (b_L j)) fun q => (∑ x ∈ win (b_L j), ↑(q x) * v x) ^ 2) * b_sc j ^ 2
    refine hasSum_le (fun q => le_of_eq ?_) (S j c) ((hasSum_square (D j c).1 v).mul_right _)
    --> q : ↑(neutral (win (b_L j)))
    --> ⊢ MC.bw G (win (b_L j)) ↑q * job j ↑q = MC.bw G (win (b_L j)) ↑q * (∑ x ∈ win (b_L j), ↑(↑q x) * v x) ^ 2 * b_sc j ^ 2
    rw [job, if_pos hj, mul_assoc, mul_comm (_ ^ 2), Finset.sum_congr rfl fun z hz => ?_]
    --> z : Site;  hz : z ∈ win (b_L j)  ⊢ ↑(↑q z) * test j z = ↑(↑q z) * v z
    rw [mem_win, (hv j hj).1] at hz
    --> hz : 0 ≤ z.1 ∧ z.1 < ↑(i_side j) ∧ 0 ≤ z.2 ∧ z.2 < ↑(i_side j)
    rw [test, ← e _ _ (by omega) (by omega), Int.toNat_of_nonneg hz.1, Int.toNat_of_nonneg hz.2.2.1]
  --> c : t ≤ b_t
  --> ⊢ ∑ m ∈ Finset.range b_J, (b_stake (2 * m + 1) - b_worth m * b_E m * (b_E (b_outer m) + b_E (b_outer m + 1))) ≤ b_odd * ∑ j ∈ Finset.range i_J, i_c j * (fun j => ave j / b_sc j ^ 2) j
  replace ht := ht.trans c
  --> ht : value - gauss 0 ≤ b_t
  choose! e h1 h2 using fun m c => mean_bet (p := 64) (J m c) (S m c) (by simp) (g1 m c) fun i hi => (hl m c i hi).2
  --> e : ℕ → ℕ → ℝ;  h1 : ∀ m < b_J, ∀ (s : ℕ), MC.Mean (b_bet m (2 * m + 1) s 64) (Real.exp (e m s))
  --> h2 : ∀ m < b_J, ∑ s ∈ Finset.range 64, e m s ≤ b_G (2 * m + 1) * chargeSum G (win (b_L m)) (job m) - b_stake (2 * m + 1)
  have h3 := won (e := ∑ s ∈ Finset.range 64, ∑ m ∈ Finset.range b_J, e m s)
    (by unfold b_stage; simpa only [lt_irrefl, if_false] using mean_exp (n := 64) _ fun s _ => mean_exp _ fun m c => h1 m c s) hp fun d hd => hd.2.1
  --> h3 : 0 < ∑ s ∈ Finset.range 64, ∑ m ∈ Finset.range b_J, e m s
  have h4 := Finset.sum_le_sum fun m c => h2 m (Finset.mem_range.1 c)
  --> h4 : ∑ i ∈ Finset.range b_J, ∑ s ∈ Finset.range 64, e i s ≤ ∑ i ∈ Finset.range b_J, (b_G (2 * i + 1) * chargeSum G (win (b_L i)) (job i) - b_stake (2 * i + 1))
  have h5 := (joint_le D ht (crude_le D ht crude _) rfl g1).trans (Finset.sum_le_sum fun k c => have c := Finset.mem_range.1 c
    mul_le_mul_of_nonneg_right (sub_le_iff_le_add.2 (hk k c)) (ite_nonneg (div_nonneg ((S k c).nonneg fun _ => mul_nonneg MC.bw_pos.le (job_nonneg _))
      (MC.Z_pos (D k c).1 le_rfl).le) le_rfl))
  --> h5 : ∑ m ∈ Finset.range b_J, (b_G (2 * m + 1) * chargeSum G (win (b_L m)) (job m) - b_worth m * b_E m * (b_E (b_outer m) + b_E (b_outer m + 1))) ≤ ∑ i ∈ Finset.range b_J, (if i < i_J then b_odd * i_c i / b_sc i ^ 2 else 0) * ave i
  rw [Finset.sum_comm] at h3
  --> h3 : 0 < ∑ y ∈ Finset.range b_J, ∑ x ∈ Finset.range 64, e y x
  rw [Finset.sum_sub_distrib] at h4 h5 ⊢
  --> h4 : … ≤ ∑ x ∈ Finset.range b_J, b_G (2 * x + 1) * chargeSum G (win (b_L x)) (job x) - ∑ x ∈ Finset.range b_J, b_stake (2 * x + 1)
  --> h5 : ∑ x ∈ Finset.range b_J, b_G (2 * x + 1) * chargeSum G (win (b_L x)) (job x) - ∑ x ∈ Finset.range b_J, b_worth x * b_E x * (b_E (b_outer x) + b_E (b_outer x + 1)) ≤ …
  --> ⊢ ∑ x ∈ Finset.range b_J, b_stake (2 * x + 1) - ∑ x ∈ Finset.range b_J, b_worth x * b_E x * (b_E (b_outer x) + b_E (b_outer x + 1)) ≤ …
  refine le_trans (by linear_combination h3.le + h4) (h5.trans_eq ?_)
  --> ⊢ ∑ i ∈ Finset.range b_J, (if i < i_J then b_odd * i_c i / b_sc i ^ 2 else 0) * ave i = …
  rw [← Finset.sum_subset (Finset.range_subset_range.2 hJ) fun k _ c => by rw [if_neg (Finset.mem_range.not.1 c), zero_mul], Finset.mul_sum]
  --> ⊢ ∑ x ∈ Finset.range i_J, (if x < i_J then b_odd * i_c x / b_sc x ^ 2 else 0) * ave x = ∑ i ∈ Finset.range i_J, b_odd * (i_c i * (fun j => ave j / b_sc j ^ 2) i)
  exact Finset.sum_congr rfl fun k c => by rw [if_pos (Finset.mem_range.1 c)]; /-> k : ℕ;  c : k ∈ Finset.range i_J  ⊢ b_odd * i_c k / b_sc k ^ 2 * ave k = b_odd * (i_c k * (fun j => ave j / b_sc j ^ 2) k) -/ ring

end DG.Box

end

section -- IR.Gas


/-! Expectations in a Coulomb gas with pair potential `V` on a finite set of sites. -/

namespace DG.IR

set_option maxHeartbeats 200000

open Problem Real Matrix DG.Lat

noncomputable section

section
variable {ι : Type*} [Fintype ι] {P : Matrix ι ι ℝ} {f g : (ι → ℤ) → ℝ}

attribute [fun_prop] Tame Tame.neg tame_const Tame.mul Tame.add tame_sum Tame.abs

#pace
@[fun_prop] theorem tame_sub (hf : Tame f) (hg : Tame g) : Tame fun q => f q - g q := hf.add hg.neg

#pace
@[fun_prop] theorem tame_div (hf : Tame f) (c : ℝ) : Tame fun q => f q / c := hf.mul (tame_const _)

#pace
@[fun_prop] theorem tame_pow (hf : Tame f) (n : ℕ) : Tame fun q => f q ^ n := n.rec (tame_const 1) fun _ h => h.mul hf

#pace
theorem tame_or (hf : Tame f) (hg : Tame g) {h : (ι → ℤ) → ℝ} (e : ∀ q, h q = f q ∨ h q = g q) : Tame h :=
  (hf.abs.add hg.abs).mono fun q => le_trans (by rcases e q with e | e <;> simp [e]) (le_abs_self _)

#pace
@[fun_prop] theorem tame_ite (p : (ι → ℤ) → Prop) [DecidablePred p] (hf : Tame f) (hg : Tame g) :
    Tame fun q => if p q then f q else g q := tame_or hf hg fun _ => ite_eq_or_eq ..

#pace
@[fun_prop] theorem tame_max (hf : Tame f) (hg : Tame g) : Tame fun q => max (f q) (g q) := tame_or hf hg fun _ => max_choice ..

#pace
@[fun_prop] theorem tame_min (hf : Tame f) (hg : Tame g) : Tame fun q => min (f q) (g q) := tame_or hf hg fun _ => min_choice ..

#pace
theorem tame_le (hf : Tame f) (h0 : ∀ q, 0 ≤ g q) (h : ∀ q, g q ≤ f q) : Tame g := hf.mono fun q => abs_le_abs_of_nonneg (h0 q) (h q)

/-- At most linear growth. -/
@[fun_prop] def Lin (f : (ι → ℤ) → ℝ) : Prop := ∀ c, Tame fun q => exp (c * f q)

#pace
@[fun_prop] theorem Lin.exp (hf : Lin f) : Tame fun q => exp (f q) := by simpa using hf 1

#pace
@[fun_prop] theorem lin_const (c : ℝ) : Lin fun _ : ι → ℤ => c := fun _ => tame_const _

#pace
@[fun_prop] theorem Lin.add (hf : Lin f) (hg : Lin g) : Lin fun q => f q + g q := fun c => by
  --> ⊢ Tame fun q => rexp (c * (fun q => f q + g q) q)
  simpa only [mul_add, exp_add] using (hf c).mul (hg c)

#pace
@[fun_prop] theorem Lin.neg (hf : Lin f) : Lin fun q => -f q := fun c => by simpa using hf (-c)

#pace
@[fun_prop] theorem Lin.sub (hf : Lin f) (hg : Lin g) : Lin fun q => f q - g q := hf.add hg.neg

#pace
@[fun_prop] theorem Lin.div (hf : Lin f) (a : ℝ) : Lin fun q => f q / a := fun c => by
  --> ⊢ Tame fun q => rexp (c * (fun q => f q / a) q)
  simpa only [div_mul_eq_mul_div, mul_div] using hf (c / a)

#pace
/-- Gaussian domination. -/
theorem shifted_le (hP : P.PosDef) (u : ι → ℝ) : ∑' q, exp (-((toR q - u) ⬝ᵥ P *ᵥ (toR q - u))) ≤ theta P := by
  suffices h : ∀ n (P : Matrix (Fin n) (Fin n) ℝ) (u : Fin n → ℝ), P.PosDef → ∑' q, exp (-((toR q - u) ⬝ᵥ P *ᵥ (toR q - u))) ≤ theta P by
    --> h : ∀ (n : ℕ) (P : Matrix (Fin n) (Fin n) ℝ) (u : Fin n → ℝ), P.PosDef → ∑' (q : Fin n → ℤ), rexp (-((toR q - u) ⬝ᵥ P *ᵥ (toR q - u))) ≤ theta P
    let e := (Fintype.equivFin ι).symm
    rw [← theta_equiv e, ← (e.arrowCongr (.refl ℤ)).tsum_eq]
    --> ⊢ ∑' (c : Fin (Fintype.card ι) → ℤ), rexp (-((toR ((e.arrowCongr (Equiv.refl ℤ)) c) - u) ⬝ᵥ P *ᵥ (toR ((e.arrowCongr (Equiv.refl ℤ)) c) - u))) ≤ theta (P.submatrix ⇑e ⇑e)
    exact (tsum_congr fun q => by simp only [quad_eq]; simp [toR, ← e.sum_comp]).trans_le (h _ _ (u ∘ e) (hP.submatrix e.injective))
  intro n P u hP
  --> hP✝ : P✝.PosDef;  n : ℕ;  P : Matrix (Fin n) (Fin n) ℝ;  u : Fin n → ℝ
  have h0 := hP.smul (inv_pos.2 pi_pos)
  --> h0 : (π⁻¹ • P).PosDef
  have h1 := norm_tsum_le_tsum_norm (summable_gs h0.inv fun i => Complex.I * u i)
  --> h1 : ‖∑' (i : Fin n → ℤ), gs (π⁻¹ • P)⁻¹ (fun i => Complex.I * ↑(u i)) i‖ ≤ ∑' (i : Fin n → ℤ), ‖gs (π⁻¹ • P)⁻¹ (fun i => Complex.I * ↑(u i)) i‖
  have h2 (q : Fin n → ℤ) : -π * cq (π⁻¹ • P) (fun i => q i + Complex.I * (Complex.I * u i)) =
      (-((toR q - u) ⬝ᵥ P *ᵥ (toR q - u)) : ℝ) := by
    simp only [cq, quad_eq, ← mul_assoc Complex.I, Complex.I_mul_I, Finset.mul_sum, mul_left_comm (-π : ℂ)]
    --> ⊢ ∑ x, ∑ x_1, (↑(q x) + -1 * ↑(u x)) * (↑(q x_1) + -1 * ↑(u x_1)) * (-↑π * ↑((π⁻¹ • P) x x_1)) = ↑(-∑ i, ∑ j, (toR q - u) i * (toR q - u) j * P i j)
    simp [toR, sub_eq_add_neg]
  have h3 (q) : ‖gs (π⁻¹ • P)⁻¹ (fun i => Complex.I * u i) q‖ = wt (π • (π⁻¹ • P)⁻¹) q := by simp [norm_gs]
  rw [poisson_fin h0.inv, tsum_congr h3, ← theta, poisson_pi h0.inv, nonsing_inv_nonsing_inv _ h0.det_pos.ne'.isUnit] at h1
  --> h1 : ‖(↑√(π⁻¹ • P)⁻¹.det)⁻¹ * ∑' (q : Fin n → ℤ), Complex.exp (-↑π * cq (π⁻¹ • P) fun i => ↑(q i) + Complex.I * (Complex.I * ↑(u i)))‖ ≤ (√(π⁻¹ • P)⁻¹.det)⁻¹ * theta (π • π⁻¹ • P)
  simp only [h2, ← Complex.ofReal_exp, ← Complex.ofReal_tsum, ← Complex.ofReal_inv, ← Complex.ofReal_mul, Complex.norm_real,
    smul_inv_smul₀ pi_ne_zero] at h1
  --> h1 : ‖(√(π⁻¹ • P)⁻¹.det)⁻¹ * ∑' (a : Fin n → ℤ), rexp (-((toR a - u) ⬝ᵥ P *ᵥ (toR a - u)))‖ ≤ (√(π⁻¹ • P)⁻¹.det)⁻¹ * theta P
  exact le_of_mul_le_mul_left (le_of_abs_le h1) (inv_pos.2 (sqrt_pos.2 h0.inv.det_pos))

end

variable {V : Site → ℝ} {Λ : Finset Site} {x y z : Site} {f g : (Λ → ℤ) → ℝ}

/-- The potential at `x`. -/
def pot (V : Site → ℝ) (x : Site) (q : Λ → ℤ) : ℝ := (fun y : Λ => V (x - y)) ⬝ᵥ toR q

#pace
@[fun_prop] theorem lin_pot : Lin fun q : Λ → ℤ => pot V x q := fun c => by
  --> ⊢ Tame fun q => rexp (c * (fun q => pot V x q) q)
  simpa only [pot, ← smul_eq_mul, ← smul_dotProduct] using tame_exp _

#pace
@[fun_prop] theorem tame_pot : Tame fun q : Λ → ℤ => pot V x q := tame_dot _

#pace
@[fun_prop] theorem tame_toR (x : Λ) : Tame fun q : Λ → ℤ => toR q x := tame_apply x

#pace
theorem toR_neg (q : Λ → ℤ) : toR (-q) = -toR q := by ext; /-> x✝ : ↥Λ  ⊢ toR (-q) x✝ = (-toR q) x✝ -/ simp [toR]

#pace
theorem toR_single (q : Λ → ℤ) (x : Λ) : toR (q + Pi.single x 1) = toR q + Pi.single x 1 := by ext; /-> ⊢ toR (q + Pi.single x 1) x✝ = (toR q + Pi.single x 1) x✝ -/ simp [toR, Pi.single_apply]

#pace
theorem pot_neg (q : Λ → ℤ) : pot V x (-q) = -pot V x q := by simp [pot, toR_neg]

#pace
theorem pot_single (q : Λ → ℤ) (y : Λ) : pot V x (q + Pi.single y 1) = pot V x q + V (x - y) := by simp [pot, toR_single]

namespace Gas

variable (G : Gas V Λ)

def E (f : (Λ → ℤ) → ℝ) : ℝ := (∑' q, wt G.P q * f q) / theta G.P

#pace
theorem E_add (hf : Tame f) (hg : Tame g) : G.E (fun q => f q + g q) = G.E f + G.E g := by
  simp only [E, mul_add, (hf.summable G.pd).tsum_add (hg.summable G.pd), add_div]

#pace
theorem E_mul (c : ℝ) : G.E (fun q => c * f q) = c * G.E f := by simp only [E, mul_left_comm _ c, tsum_mul_left, mul_div]

#pace
theorem E_neg : G.E (fun q => -f q) = -G.E f := by simpa using G.E_mul (-1)

#pace
theorem E_sub (hf : Tame f) (hg : Tame g) : G.E (fun q => f q - g q) = G.E f - G.E g :=
  (G.E_add hf hg.neg).trans (congrArg _ G.E_neg)

#pace
theorem E_const (c : ℝ) : G.E (fun _ => c) = c := by
  rw [E, tsum_mul_right, ← theta, mul_div_cancel_left₀ _ (theta_pos G.pd).ne']

#pace
theorem E_sum {α : Type*} (T : Finset α) {f : α → (Λ → ℤ) → ℝ} (hf : ∀ i, Tame (f i)) :
    G.E (fun q => ∑ i ∈ T, f i q) = ∑ i ∈ T, G.E (f i) := by
  simp only [E, Finset.mul_sum, Summable.tsum_finsetSum fun i _ => (hf i).summable G.pd, Finset.sum_div]

#pace
theorem mono (h : ∀ q, f q ≤ g q) (hf : Tame f := by fun_prop) (hg : Tame g := by fun_prop) : G.E f ≤ G.E g :=
  div_le_div_of_nonneg_right ((hf.summable G.pd).tsum_le_tsum (fun q => mul_le_mul_of_nonneg_left (h q) (wt_pos _ _).le)
    (hg.summable G.pd)) (theta_pos G.pd).le

#pace
theorem flip (h : ∀ q, f (-q) = g q) : G.E f = G.E g := by
  rw [E, ← (Equiv.neg _).tsum_eq]
  --> ⊢ (∑' (c : ↥Λ → ℤ), wt G.P ((Equiv.neg (↥Λ → ℤ)) c) * f ((Equiv.neg (↥Λ → ℤ)) c)) / theta G.P = G.E g
  simp [E, h, wt, toR_neg, mulVec_neg]

#pace
theorem mulVec (q : Λ → ℤ) (x : Λ) : (G.P *ᵥ toR q) x = pot V x q / 2 := by
  simp only [Matrix.mulVec, pot, dotProduct, G.eq, div_mul_eq_mul_div, Finset.sum_div]

#pace
theorem shift (x : Λ) (h : ∀ q, f (q + Pi.single x 1) = exp (pot V x q + V 0 / 2) * g q) : G.E f = G.E g := by
  rw [E, ← (Equiv.addRight (Pi.single x 1)).tsum_eq]
  --> ⊢ (∑' (c : ↥Λ → ℤ), wt G.P ((Equiv.addRight (Pi.single x 1)) c) * f ((Equiv.addRight (Pi.single x 1)) c)) / theta G.P = G.E g
  refine congrArg (· / _) (tsum_congr fun q => ?_)
  --> q : ↥Λ → ℤ
  --> ⊢ wt G.P ((Equiv.addRight (Pi.single x 1)) q) * f ((Equiv.addRight (Pi.single x 1)) q) = wt G.P q * g q
  simp only [Equiv.coe_addRight, h, wt, toR_single, mulVec_add, dotProduct_add, add_dotProduct, quad_comm G.pd.1 _ (Pi.single _ _),
    ← mul_assoc, ← exp_add]
  --> ⊢ rexp (-(toR q ⬝ᵥ G.P *ᵥ toR q + Pi.single x 1 ⬝ᵥ G.P *ᵥ toR q + (Pi.single x 1 ⬝ᵥ G.P *ᵥ toR q + Pi.single x 1 ⬝ᵥ G.P *ᵥ Pi.single x 1)) + (pot V (↑x) q + V 0 / 2)) * g q = rexp (-(toR q ⬝ᵥ G.P *ᵥ toR q)) * g q
  congr 2
  --> ⊢ … + (pot V (↑x) q + V 0 / 2) = -(toR q ⬝ᵥ G.P *ᵥ toR q)
  simp [G.mulVec, G.eq]
  --> ⊢ -(V 0 / 2) + -(pot V (↑x) q / 2) + (-(pot V (↑x) q / 2) + -(toR q ⬝ᵥ G.P *ᵥ toR q)) + (pot V (↑x) q + V 0 / 2) = -(toR q ⬝ᵥ G.P *ᵥ toR q)
  ring

#pace
theorem three (x y z : Λ) : G.E (fun q => exp ((pot V x q - V 0) / 2) * (exp ((pot V y q - V 0) / 2) * exp ((pot V z q - V 0) / 2))) ≤
    exp ((V (x - y) + V (x - z) + V (y - z)) / 4 - 9 / 8 * V 0) := by
  rw [E, div_le_iff₀ (theta_pos G.pd)]
  --> ⊢ ∑' (q : ↥Λ → ℤ), wt G.P q * (rexp ((pot V (↑x) q - V 0) / 2) * …) ≤ … * theta G.P
  grw [← shifted_le G.pd ((2⁻¹ : ℝ) • (Pi.single x 1 + Pi.single y 1 + Pi.single z 1)), ← tsum_mul_left]
  --> ⊢ … ≤ ∑' (x_1 : ↥Λ → ℤ), … * rexp (-((toR x_1 - 2⁻¹ • (Pi.single x 1 + Pi.single y 1 + Pi.single z 1)) ⬝ᵥ G.P *ᵥ (toR x_1 - 2⁻¹ • (Pi.single x 1 + Pi.single y 1 + Pi.single z 1))))
  refine (tsum_congr fun q => ?_).le
  --> q : ↥Λ → ℤ  ⊢ … = … * rexp (-((toR q - …) ⬝ᵥ G.P *ᵥ (toR q - …)))
  simp only [wt, ← exp_add, mulVec_sub, dotProduct_sub, sub_dotProduct, quad_comm G.pd.1 (toR q) (_ • _)]
  --> ⊢ rexp (-(toR q ⬝ᵥ G.P *ᵥ toR q) + ((pot V (↑x) q - V 0) / 2 + ((pot V (↑y) q - V 0) / 2 + (pot V (↑z) q - V 0) / 2))) = rexp (… - 9 / 8 * V 0 + -(toR q ⬝ᵥ G.P *ᵥ toR q - … ⬝ᵥ G.P *ᵥ toR q - (… ⬝ᵥ G.P *ᵥ toR q - 2⁻¹ • (Pi.single x 1 + Pi.single y 1 + Pi.single z 1) ⬝ᵥ G.P *ᵥ 2⁻¹ • (Pi.single x 1 + Pi.single y 1 + Pi.single z 1))))
  simp [G.mulVec, G.eq, mulVec_add, mulVec_smul]
  linarith [G.symm x y, G.symm x z, G.symm y z]

#pace
/-- A site with charge `1` is an empty site, up to a known density. -/
theorem fold (x : Λ) {N : ℤ → ℝ → ℝ} {T net : ℝ → ℝ} {C top : ℝ}
    (hN : ∀ (n : (Λ → ℤ) → ℤ) f, Lin f → Tame fun q => N (n q) (f q)) (h0 : ∀ n s, n ≠ 0 → n ≠ 1 → N n s = 0)
    (hT : Tame fun q : Λ → ℤ => T (pot V x q)) (hC : 0 ≤ C) (ht : 0 ≤ top)
    (hn : ∀ s, net s = N 0 s + exp (-s - V 0 / 2) * (N 1 (s + V 0) + C)) (h : ∀ s, T s ≤ top ∧ 2 * T s ≤ net s + net (-s)) :
    G.E (fun q => T (pot V x q)) - (C / 2 + top) * covM G.P x x ≤ G.E fun q => N (q x) (pot V x q) := by
  let A (n : ℤ) (s) := (if n = 0 then net s else 0) - (N n s + if n = 1 then C else 0)
  have t1 (n : (Λ → ℤ) → ℤ) {f} (hf : Lin f) : Tame fun q => A (n q) (f q) := by
    simp only [A, hn]
    --> ⊢ Tame fun q => (if n q = 0 then N 0 (f q) + rexp (-f q - V 0 / 2) * (N 1 (f q + V 0) + C) else 0) - (N (n q) (f q) + if n q = 1 then C else 0)
    exact tame_sub (tame_ite _ ((hN 0 f hf).add (.mul (by fun_prop) ((hN 1 _ (by fun_prop)).add (tame_const _)))) (tame_const _))
      ((hN n f hf).add (by fun_prop))
  have t2 := t1 (· x) (lin_pot (V := V) (x := x))
  --> t2 : Tame fun q => A (q x) (pot V (↑x) q)
  have t3 := t1 (-· x) (lin_pot (V := V) (x := x)).neg
  --> t3 : Tame fun q => A (-q x) (-pot V (↑x) q)
  have t4 := tame_ite (· x = 0) t2 (tame_const 0)
  --> t4 : Tame fun q => if q x = 0 then A (q x) (pot V (↑x) q) else 0
  have e1 : G.E (fun q => (if q x = 0 then A (q x) (pot V x q) else 0) - A (q x) (pot V x q)) =
      G.E fun q => if q x = 0 then A (q x) (pot V x q) else 0 := G.shift x fun q => by
    --> q : ↥Λ → ℤ
    --> ⊢ (if (q + Pi.single x 1) x = 0 then A ((q + Pi.single x 1) x) (pot V (↑x) (q + Pi.single x 1)) else 0) - A ((q + Pi.single x 1) x) (pot V (↑x) (q + Pi.single x 1)) = rexp (pot V (↑x) q + V 0 / 2) * if q x = 0 then A (q x) (pot V (↑x) q) else 0
    by_cases e : q x = 0
    --> e : q x = 0
    · simp [A, e, hn, pot_single, ← mul_assoc, ← exp_add]
    --> e : ¬q x = 0
    by_cases e' : q x + 1 = 0 <;> simp [A, e, e', h0]
  have e2 : G.E (fun q => A (q x) (pot V x q)) = G.E fun q => A (-q x) (-pot V x q) := G.flip fun q => by rw [pot_neg]; /-> q : ↥Λ → ℤ  ⊢ A ((-q) x) (-pot V (↑x) q) = A (-q x) (-pot V (↑x) q) -/ rfl
  have t5 := (tame_const (C / 2 + top)).mul ((tame_apply x).mul (tame_apply x))
  --> t5 : Tame fun q => (C / 2 + top) * (↑(q x) * ↑(q x))
  have t6 := hN (· x) (pot V x) lin_pot
  --> t6 : Tame fun q => N (q x) (pot V (↑x) q)
  have t7 := hN (-· x) _ (lin_pot (V := V) (x := x)).neg
  --> t7 : Tame fun q => N (-q x) (-pot V (↑x) q)
  have e3 : G.E (fun q => N (q x) (pot V x q)) = G.E fun q => N (-q x) (-pot V x q) := G.flip fun q => by rw [pot_neg]; /-> q : ↥Λ → ℤ  ⊢ N ((-q) x) (-pot V (↑x) q) = N (-q x) (-pot V (↑x) q) -/ rfl
  have e4 := G.mono (fun q => ?_) ((tame_const 2).mul (tame_sub hT t5)) ((t2.add t3).add (t6.add t7))
  --> e4 : (G.E fun q => 2 * (T (pot V (↑x) q) - (C / 2 + top) * (↑(q x) * ↑(q x)))) ≤ G.E fun q => A (q x) (pot V (↑x) q) + A (-q x) (-pot V (↑x) q) + (N (q x) (pot V (↑x) q) + N (-q x) (-pot V (↑x) q))
  · rw [G.E_mul, G.E_sub hT t5, G.E_add (t2.add t3) (t6.add t7), G.E_add t6 t7, G.E_add t2 t3, G.E_mul] at e4
    --> e4 : 2 * ((G.E fun q => T (pot V (↑x) q)) - (C / 2 + top) * G.E fun q => ↑(q x) * ↑(q x)) ≤ ((G.E fun q => A (q x) (pot V (↑x) q)) + G.E fun q => A (-q x) (-pot V (↑x) q)) + ((G.E fun q => N (q x) (pot V (↑x) q)) + G.E fun q => N (-q x) (-pot V (↑x) q))
    rw [show covM G.P x x = G.E fun q => q x * q x from rfl]
    --> ⊢ ((G.E fun q => T (pot V (↑x) q)) - (C / 2 + top) * G.E fun q => ↑(q x) * ↑(q x)) ≤ G.E fun q => N (q x) (pot V (↑x) q)
    linarith [G.E_sub t4 t2]
  --> q : ↥Λ → ℤ
  --> ⊢ 2 * (T (pot V (↑x) q) - (C / 2 + top) * (↑(q x) * ↑(q x))) ≤ A (q x) (pot V (↑x) q) + A (-q x) (-pot V (↑x) q) + (N (q x) (pot V (↑x) q) + N (-q x) (-pot V (↑x) q))
  obtain ⟨h1, h2⟩ := h (pot V x q)
  --> h1 : T (pot V (↑x) q) ≤ top;  h2 : 2 * T (pot V (↑x) q) ≤ net (pot V (↑x) q) + net (-pot V (↑x) q)
  by_cases e : q x = 0
  --> e : q x = 0
  · simp [A, e]
    --> ⊢ 2 * T (pot V (↑x) q) ≤ net (pot V (↑x) q) - N 0 (pot V (↑x) q) + (net (-pot V (↑x) q) - N 0 (-pot V (↑x) q)) + (N 0 (pot V (↑x) q) + N 0 (-pot V (↑x) q))
    linarith
  --> e : ¬q x = 0
  grw [← show (1 : ℝ) ≤ q x * q x from mod_cast mul_self_pos.2 e]
  --> ⊢ 2 * (T (pot V (↑x) q) - (C / 2 + top) * 1) ≤ …
  simp only [A, neg_eq_zero, e, if_false]
  --> ⊢ … ≤ 0 - (N (q x) (pot V (↑x) q) + if q x = 1 then C else 0) + (0 - (N (-q x) (-pot V (↑x) q) + if -q x = 1 then C else 0)) + …
  split_ifs <;> linarith

end Gas

end

end DG.IR

end

section -- IR.Rate


/-! A Cramér-Rao bound for the charges. `θ (q x) (pot V x q)` is the rate at which a reversible dynamics removes a charge at `x`. -/

namespace DG.IR

set_option maxHeartbeats 200000

open Problem Real DG.Lat Finset

noncomputable section

#pace
theorem huber {x y R S g a : ℝ} (hR : 0 < R) (hS : 0 < S) (ha : a ≤ 1) : 2 * (x * y) ≤
    (x ^ 2 - a * max (x - g * R) 0 ^ 2) / R * S + (y ^ 2 - a * max (y - g * S) 0 ^ 2) / S * R +
      2 * a * (max (x - g * R) 0 * max (y - g * S) 0) := by
  have h : (max (x - g * R) 0 * S - max (y - g * S) 0 * R) ^ 2 ≤ ((x - g * R) * S - (y - g * S) * R) ^ 2 := by
    rw [sq_le_sq, max_mul_of_nonneg _ _ hS.le, max_mul_of_nonneg _ _ hR.le, zero_mul, zero_mul]
    --> ⊢ |max ((x - g * R) * S) 0 - max ((y - g * S) * R) 0| ≤ |(x - g * R) * S - (y - g * S) * R|
    exact abs_max_sub_max_le_abs ..
  replace h := (mul_le_of_le_one_left (sq_nonneg _) ha).trans h
  --> h : a * (max (x - g * R) 0 * S - max (y - g * S) 0 * R) ^ 2 ≤ ((x - g * R) * S - (y - g * S) * R) ^ 2
  generalize max (x - g * R) 0 = t, max (y - g * S) 0 = u at *
  --> t u : ℝ;  h : a * (t * S - u * R) ^ 2 ≤ ((x - g * R) * S - (y - g * S) * R) ^ 2
  --> ⊢ 2 * (x * y) ≤ (x ^ 2 - a * t ^ 2) / R * S + (y ^ 2 - a * u ^ 2) / S * R + 2 * a * (t * u)
  field_simp
  --> ⊢ 2 * x * y * R * S ≤ (x ^ 2 - a * t ^ 2) * S ^ 2 + R ^ 2 * (y ^ 2 - a * u ^ 2) + 2 * a * t * R * S * u
  linear_combination h

namespace Rate

variable {V : Site → ℝ} {Λ : Finset Site} {f : (Λ → ℤ) → ℝ} {k : (Λ → ℤ) → ℤ} (R : Rate V) (G : Gas V Λ) (d : Site) (n : ℤ) (s : ℝ)

/-- Charges are born on empty sites, at the rate `exp (-V 0 / 2) * B (-s)`. This is the rate of the reverse. -/
def D : ℝ := R.B (-s) * exp s

def θ : ℝ := if n = 0 then exp (-V 0 / 2) * R.B s else if n = 1 then R.D (s - V 0) else 0

#pace
theorem D0 : 0 < R.D s := mul_pos (R.B0 _) (exp_pos _)

#pace
theorem D_lip (u v : ℝ) (h : u ≤ v) : R.D u ≤ R.D v ∧ R.D v ≤ R.D u * exp (v - u) := by
  obtain ⟨h1, h2⟩ := R.lip _ _ (neg_le_neg h)
  --> h1 : R.B (-v) ≤ R.B (-u);  h2 : R.B (-u) ≤ R.B (-v) * rexp (-u - -v)
  constructor <;> rw [D, D] <;> [grw [h2]; grw [h1]] <;> simp [mul_assoc, ← exp_add]

#pace
theorem θ_lip (u v : ℝ) (h : u ≤ v) : R.θ n u ≤ R.θ n v ∧ R.θ n v ≤ R.θ n u * exp (v - u) := by
  unfold θ
  --> ⊢ ((if n = 0 then rexp (-V 0 / 2) * R.B u else if n = 1 then R.D (u - V 0) else 0) ≤ if n = 0 then rexp (-V 0 / 2) * R.B v else if n = 1 then R.D (v - V 0) else 0) ∧ (if n = 0 then rexp (-V 0 / 2) * R.B v else if n = 1 then R.D (v - V 0) else 0) ≤ (if n = 0 then rexp (-V 0 / 2) * R.B u else if n = 1 then R.D (u - V 0) else 0) * rexp (v - u)
  split_ifs
  --> h✝ : n = 0
  --> ⊢ rexp (-V 0 / 2) * R.B u ≤ rexp (-V 0 / 2) * R.B v ∧ rexp (-V 0 / 2) * R.B v ≤ rexp (-V 0 / 2) * R.B u * rexp (v - u)
  · simpa [mul_assoc, exp_pos] using R.lip u v h
  --> h✝¹ : ¬n = 0;  h✝ : n = 1
  --> ⊢ R.D (u - V 0) ≤ R.D (v - V 0) ∧ R.D (v - V 0) ≤ R.D (u - V 0) * rexp (v - u)
  · simpa using R.D_lip _ _ (sub_le_sub_right h (V 0))
  --> h✝¹ : ¬n = 0;  h✝ : ¬n = 1  ⊢ 0 ≤ 0 ∧ 0 ≤ 0 * rexp (v - u)
  · simp

#pace
theorem θ0 : 0 ≤ R.θ n s := ite_nonneg (mul_pos (exp_pos _) (R.B0 _)).le (ite_nonneg (R.D0 _).le le_rfl)

#pace
theorem θ1 : R.θ n s ≤ 1 := by
  refine ite_le_one ?_ (ite_le_one ?_ zero_le_one) <;> [skip; rw [D]] <;> grw [R.B1] <;> simp [← exp_add, neg_div, ← le_neg_iff_add_nonpos_right]

#pace
theorem flip : R.θ (n + 1) (s + V 0) = exp (s + V 0 / 2) * R.θ (-n) (-s) := by
  unfold θ D
  --> ⊢ (if n + 1 = 0 then rexp (-V 0 / 2) * R.B (s + V 0) else if n + 1 = 1 then R.B (-(s + V 0 - V 0)) * rexp (s + V 0 - V 0) else 0) = rexp (s + V 0 / 2) * if -n = 0 then rexp (-V 0 / 2) * R.B (-s) else if -n = 1 then R.B (-(-s - V 0)) * rexp (-s - V 0) else 0
  split_ifs <;> first | omega | simp [mul_comm (R.B _), ← mul_assoc, ← exp_add] <;> ring_nf <;> simp

#pace
theorem θ_zero : R.θ 0 s = exp (-V 0 / 2) * R.B s := if_pos rfl

#pace
theorem θ_one : R.θ 1 (s + V 0) = R.B (-s) * exp s := by simp [θ, D]

#pace
theorem le : R.θ n s - R.g * (exp (s - V 0) + exp (-V 0 / 2)) ≤ R.μ * exp ((s - V 0) / 2) := by
  have := R.g0
  --> this : 0 ≤ R.g
  have := R.μ0
  --> this : 0 ≤ R.μ
  rw [θ, D, sub_le_iff_le_add']
  --> ⊢ (if n = 0 then rexp (-V 0 / 2) * R.B s else if n = 1 then R.B (-(s - V 0)) * rexp (s - V 0) else 0) ≤ … + R.μ * rexp ((s - V 0) / 2)
  split_ifs
  on_goal 3 => positivity
  --> h✝ : n = 0
  --> ⊢ rexp (-V 0 / 2) * R.B s ≤ R.g * (rexp (s - V 0) + rexp (-V 0 / 2)) + R.μ * rexp ((s - V 0) / 2)
  all_goals
    grw [R.B_le]
    simp only [mul_add, add_mul, mul_assoc, mul_left_comm (exp _) R.g, mul_left_comm (exp _) R.μ, ← exp_add]
    exact le_of_eq (by ring_nf)

def θ₂ : ℝ := max (R.θ n s - R.g * (exp (s - V 0) + exp (-V 0 / 2))) 0

def Ψ : ℝ := (R.θ n s ^ 2 - R.a d * max (R.θ n s - R.g * (exp (s - V 0) + R.ε d)) 0 ^ 2) / (exp (s - V 0) + R.ε d)

/-- What a site with potential `s` pays for its correlation with the site at distance `d`. -/
def pay : ℝ := exp (-V 0 / 2) * R.Ψ d n (s + V d) + R.ε d * R.Ψ d n s

def own : ℝ := R.θ n s - R.θ n s * R.θ n s - R.η / 2 * R.θ₂ n s

def Y (x : Λ) (q : Λ → ℤ) : ℝ := R.θ (q x) (pot V x q) - R.θ (-q x) (-pot V x q)

#pace
theorem ε0 : 0 < R.ε d := (exp_pos _).trans_le (R.hε d)

#pace
theorem θ₂0 : 0 ≤ R.θ₂ n s := le_max_right ..

#pace
include R in
theorem mayer0 : 0 ≤ mayer V d := ite_nonneg le_rfl (by simpa using R.V0 d)

#pace
@[fun_prop] theorem tame_θ : Tame fun q => R.θ (k q) (f q) := tame_le (tame_const 1) (fun _ => R.θ0 ..) fun _ => R.θ1 ..

#pace
@[fun_prop] theorem tame_θ₂ (hf : Lin f) : Tame fun q => R.θ₂ (k q) (f q) := by unfold θ₂; /-> ⊢ Tame fun q => max (R.θ (k q) (f q) - R.g * (rexp (f q - V 0) + rexp (-V 0 / 2))) 0 -/ fun_prop

#pace
@[fun_prop] theorem tame_Ψ (hf : Lin f) : Tame fun q => R.Ψ d (k q) (f q) :=
  have := R.ε0 d
  .mul (by fun_prop) (tame_le (tame_const (R.ε d)⁻¹) (fun _ => by positivity) fun _ => inv_anti₀ this (by simp [exp_nonneg]))

#pace
@[fun_prop] theorem tame_pay (hf : Lin f) : Tame fun q => R.pay d (k q) (f q) := by unfold pay; /-> ⊢ Tame fun q => rexp (-V 0 / 2) * R.Ψ d (k q) (f q + V d) + R.ε d * R.Ψ d (k q) (f q) -/ fun_prop

#pace
@[fun_prop] theorem tame_own (hf : Lin f) : Tame fun q => R.own (k q) (f q) := by unfold own; /-> ⊢ Tame fun q => R.θ (k q) (f q) - R.θ (k q) (f q) * R.θ (k q) (f q) - R.η / 2 * R.θ₂ (k q) (f q) -/ fun_prop

#pace
@[fun_prop] theorem tame_Y (x : Λ) : Tame fun q => R.Y x q := by unfold Y; /-> ⊢ Tame fun q => R.θ (q x) (pot V (↑x) q) - R.θ (-q x) (-pot V (↑x) q) -/ fun_prop

#pace
theorem θ_sub : exp (-V d) * R.θ n s ≤ R.θ n (s - V d) := by
  grw [(R.θ_lip n _ _ (sub_le_self s (R.V0 d))).2, mul_left_comm, ← exp_add]
  --> ⊢ R.θ n (s - V d) * rexp (-V d + (s - (s - V d))) ≤ R.θ n (s - V d)
  simp

#pace
theorem E_qY (x y : Λ) : G.E (fun q => R.Y x q * toR q y) = if x = y then G.E fun q => R.θ (q x) (pot V x q) else 0 := by
  have h1 : G.E (fun q => R.θ (q x) (pot V x q) * toR q y) =
      G.E fun q => R.θ (-q x) (-pot V x q) * toR q y + (if x = y then 1 else 0) * R.θ (-q x) (-pot V x q) := G.shift x fun q => by
    --> q : ↥Λ → ℤ
    --> ⊢ R.θ ((q + Pi.single x 1) x) (pot V (↑x) (q + Pi.single x 1)) * toR (q + Pi.single x 1) y = rexp (pot V (↑x) q + V 0 / 2) * (R.θ (-q x) (-pot V (↑x) q) * toR q y + (if x = y then 1 else 0) * R.θ (-q x) (-pot V (↑x) q))
    simp only [pot_single, sub_self, R.flip, toR_single, Pi.add_apply, Pi.single_apply, if_true, eq_comm (a := y)]
    --> ⊢ rexp (pot V (↑x) q + V 0 / 2) * R.θ (-q x) (-pot V (↑x) q) * (toR q y + if x = y then 1 else 0) = …
    ring
  have h2 : G.E (fun q => R.θ (q x) (pot V x q)) = G.E fun q => R.θ (-q x) (-pot V x q) := G.flip fun q => by rw [pot_neg]; /-> q : ↥Λ → ℤ  ⊢ R.θ ((-q) x) (-pot V (↑x) q) = R.θ (-q x) (-pot V (↑x) q) -/ rfl
  simp (disch := fun_prop) only [Y, sub_mul, G.E_sub, h1, G.E_add, G.E_mul, h2]
  --> ⊢ (((G.E fun q => R.θ (-q x) (-pot V (↑x) q) * toR q y) + (if x = y then 1 else 0) * G.E fun q => R.θ (-q x) (-pot V (↑x) q)) - G.E fun q => R.θ (-q x) (-pot V (↑x) q) * toR q y) = if x = y then G.E fun q => R.θ (-q x) (-pot V (↑x) q) else 0
  simp

#pace
theorem E_YY (x y : Λ) : G.E (fun q => R.Y x q * R.Y y q) ≤
    (1 - if x = y then 0 else exp (-V (x - y))) * (2 * G.E fun q => R.θ (q x) (pot V x q) * R.θ (q y) (pot V y q)) := by
  have h1 : G.E (fun q => (if x = y then 0 else exp (-V (x - y))) * (R.θ (q x) (pot V x q) * R.θ (q y) (pot V y q))) ≤
      G.E fun q => R.θ (-q x) (-pot V x q) * R.θ (q y) (pot V y q) := by
    split_ifs with h
    --> h : x = y  ⊢ (G.E fun q => 0 * …) ≤ …
    · exact G.mono fun q => (zero_mul _).trans_le (mul_nonneg (R.θ0 ..) (R.θ0 ..))
    --> h : ¬x = y  ⊢ (G.E fun q => rexp (-V (↑x - ↑y)) * …) ≤ …
    simp only [mul_left_comm (exp _)]
    --> ⊢ (G.E fun q => R.θ (q x) (pot V (↑x) q) * (rexp (-V (↑x - ↑y)) * R.θ (q y) (pot V (↑y) q))) ≤ …
    refine (G.mono fun q => mul_le_mul_of_nonneg_left (R.θ_sub (x - y) (q y) (pot V y q)) (R.θ0 (q x) (pot V x q))).trans_eq (G.shift x fun q => ?_)
    --> q : ↥Λ → ℤ
    --> ⊢ R.θ ((q + Pi.single x 1) x) (pot V (↑x) (q + Pi.single x 1)) * R.θ ((q + Pi.single x 1) y) (pot V (↑y) (q + Pi.single x 1) - V (↑x - ↑y)) = rexp (pot V (↑x) q + V 0 / 2) * (R.θ (-q x) (-pot V (↑x) q) * R.θ (q y) (pot V (↑y) q))
    simp [pot_single, R.flip, G.symm y x, mul_assoc, h]
  have h2 (F : ℤ → ℝ → ℝ) : G.E (fun q => R.θ (q x) (pot V x q) * F (q y) (pot V y q)) =
      G.E fun q => R.θ (-q x) (-pot V x q) * F (-q y) (-pot V y q) := G.flip fun q => by simp only [pot_neg, Pi.neg_apply]
  have h4 := h2 fun n s => R.θ (-n) (-s)
  --> h4 : (G.E fun q => R.θ (q x) (pot V (↑x) q) * R.θ (-q y) (-pot V (↑y) q)) = G.E fun q => R.θ (-q x) (-pot V (↑x) q) * R.θ (- -q y) (- -pot V (↑y) q)
  simp only [G.E_mul, neg_neg] at h1 h4
  --> h1 : (… * G.E fun q => R.θ (q x) (pot V (↑x) q) * R.θ (q y) (pot V (↑y) q)) ≤ …
  --> h4 : … = G.E fun q => R.θ (-q x) (-pot V (↑x) q) * R.θ (q y) (pot V (↑y) q)
  conv_lhs => simp (disch := fun_prop) only [Y, sub_mul, mul_sub, G.E_sub]
  --> ⊢ ((G.E …) - G.E fun q => R.θ (-q x) (-pot V (↑x) q) * R.θ (q y) (pot V (↑y) q)) - ((G.E fun q => R.θ (q x) (pot V (↑x) q) * R.θ (-q y) (-pot V (↑y) q)) - G.E fun q => R.θ (-q x) (-pot V (↑x) q) * R.θ (-q y) (-pot V (↑y) q)) ≤ (1 - if x = y then 0 else rexp (-V (↑x - ↑y))) * (2 * G.E fun q => R.θ (q x) (pot V (↑x) q) * R.θ (q y) (pot V (↑y) q))
  linarith [h2 R.θ]

#pace
theorem E_pay {x y : Λ} (h : x ≠ y) : G.E (fun q => R.Ψ (x - y) (q x) (pot V x q) * (exp (pot V y q - V 0) + R.ε (y - x))) =
    G.E fun q => R.pay (x - y) (q x) (pot V x q) := by
  simp (disch := fun_prop) only [pay, mul_add, G.E_add, (R.symm y x).1, mul_comm _ (R.ε _)]
  --> ⊢ ((G.E fun q => R.Ψ (↑x - ↑y) (q x) (pot V (↑x) q) * rexp (pot V (↑y) q - V 0)) + G.E fun q => R.ε (↑x - ↑y) * R.Ψ (↑x - ↑y) (q x) (pot V (↑x) q)) = (G.E fun q => rexp (-V 0 / 2) * R.Ψ (↑x - ↑y) (q x) (pot V (↑x) q + V (↑x - ↑y))) + G.E fun q => R.ε (↑x - ↑y) * R.Ψ (↑x - ↑y) (q x) (pot V (↑x) q)
  refine congrArg (· + _) (G.shift y fun q => ?_)
  --> q : ↥Λ → ℤ
  --> ⊢ R.Ψ (↑x - ↑y) ((q + Pi.single y 1) x) (pot V (↑x) (q + Pi.single y 1)) * rexp (pot V (↑y) (q + Pi.single y 1) - V 0) = rexp (pot V (↑y) q + V 0 / 2) * (rexp (-V 0 / 2) * …)
  rw [pot_single, pot_single, sub_self, ← mul_assoc, ← exp_add, mul_comm, Pi.add_apply, Pi.single_eq_of_ne h, add_zero]
  --> ⊢ rexp (pot V (↑y) q + V 0 - V 0) * … = rexp (pot V (↑y) q + V 0 / 2 + -V 0 / 2) * R.Ψ (↑x - ↑y) (q x) (pot V (↑x) q + V (↑x - ↑y))
  congr 2
  --> ⊢ pot V (↑y) q + V 0 - V 0 = pot V (↑y) q + V 0 / 2 + -V 0 / 2
  ring

def pair (x y : Λ) : ℝ := mayer V (x - y) *
  ((G.E fun q => R.pay (x - y) (q x) (pot V x q)) + R.a (x - y) * G.E fun q => R.θ₂ (q x) (pot V x q) * R.θ₂ (q y) (pot V y q))

#pace
theorem E_θθ (x y : Λ) : mayer V (x - y) * (2 * G.E fun q => R.θ (q x) (pot V x q) * R.θ (q y) (pot V y q)) ≤ R.pair G x y + R.pair G y x := by
  obtain rfl | e := eq_or_ne x y
  --> ⊢ mayer V (↑x - ↑x) * (2 * G.E fun q => R.θ (q x) (pot V (↑x) q) * R.θ (q x) (pot V (↑x) q)) ≤ R.pair G x x + R.pair G x x
  · simp [pair, mayer]
  --> e : x ≠ y
  have h (n m s t) : 2 * (R.θ n s * R.θ m t) ≤ R.Ψ (x - y) n s * (exp (t - V 0) + R.ε (y - x)) +
      R.Ψ (y - x) m t * (exp (s - V 0) + R.ε (x - y)) + 2 * R.a (x - y) * (R.θ₂ n s * R.θ₂ m t) := by
    have := R.g0
    --> this : 0 ≤ R.g
    have := R.a0 (x - y)
    --> this : 0 ≤ R.a (↑x - ↑y)
    grw [huber (g := R.g) (add_pos (exp_pos (s - V 0)) (R.ε0 (x - y))) (add_pos (exp_pos (t - V 0)) (R.ε0 (y - x))) (R.a1 (x - y)),
      Ψ, Ψ, (R.symm y x).2, θ₂, θ₂]
    gcongr <;> exact R.hε _
  replace h := G.mono fun q => h (q x) (q y) (pot V x q) (pot V y q)
  --> h : (G.E fun q => 2 * (R.θ (q x) (pot V (↑x) q) * R.θ (q y) (pot V (↑y) q))) ≤ G.E fun q => R.Ψ (↑x - ↑y) (q x) (pot V (↑x) q) * (rexp (pot V (↑y) q - V 0) + R.ε (↑y - ↑x)) + R.Ψ (↑y - ↑x) (q y) (pot V (↑y) q) * (rexp (pot V (↑x) q - V 0) + R.ε (↑x - ↑y)) + 2 * R.a (↑x - ↑y) * (R.θ₂ (q x) (pot V (↑x) q) * R.θ₂ (q y) (pot V (↑y) q))
  simp (disch := fun_prop) only [G.E_add, G.E_mul, R.E_pay G e, R.E_pay G e.symm] at h
  --> h : (2 * G.E fun q => R.θ (q x) (pot V (↑x) q) * R.θ (q y) (pot V (↑y) q)) ≤ ((G.E fun q => R.pay (↑x - ↑y) (q x) (pot V (↑x) q)) + G.E fun q => R.pay (↑y - ↑x) (q y) (pot V (↑y) q)) + 2 * R.a (↑x - ↑y) * G.E fun q => R.θ₂ (q x) (pot V (↑x) q) * R.θ₂ (q y) (pot V (↑y) q)
  grw [h, pair, pair, show mayer V (y - x) = mayer V (x - y) by simp only [mayer, sub_eq_zero, eq_comm, G.symm y x]]
  exacts [le_of_eq (by simp only [(R.symm y x).2, mul_comm (R.θ₂ _ (pot V y _))]; ring), R.mayer0 _]

#pace
theorem E_sq (x y : Λ) {k : ℝ} (h0 : 0 ≤ k) (h1 : k ≤ 1) (h2 : x = y → k = 1) :
    k * G.E (fun q => (toR q x - R.Y x q) * (toR q y - R.Y y q)) ≤ k * covM G.P x y + (R.pair G x y + R.pair G y x) -
      if x = y then 2 * ((G.E fun q => R.θ (q x) (pot V x q)) - G.E fun q => R.θ (q x) (pot V x q) * R.θ (q x) (pot V x q)) else 0 := by
  grw [← E_θθ, show covM G.P x y = G.E fun q => toR q x * toR q y from rfl]
  --> ⊢ … ≤ (k * G.E fun q => toR q x * toR q y) + mayer V (↑x - ↑y) * (2 * G.E fun q => R.θ (q x) (pot V (↑x) q) * R.θ (q y) (pot V (↑y) q)) - …
  conv_lhs => simp (disch := fun_prop) only [sub_mul, mul_sub, G.E_sub, mul_comm (toR _ _) (R.Y _ _), E_qY]
  --> ⊢ (… - k * if x = y then G.E fun q => R.θ (q x) (pot V (↑x) q) else 0) - ((k * if y = x then G.E fun q => R.θ (q y) (pot V (↑y) q) else 0) - k * G.E fun q => R.Y x q * R.Y y q) ≤ (k * G.E fun q => toR q x * toR q y) + … - …
  have h3 := R.E_YY G x y
  --> h3 : (G.E fun q => R.Y x q * R.Y y q) ≤ (1 - if x = y then 0 else rexp (-V (↑x - ↑y))) * (2 * G.E fun q => R.θ (q x) (pot V (↑x) q) * R.θ (q y) (pot V (↑y) q))
  by_cases h : x = y
  --> h : x = y
  · subst h
    --> h2 : x = x → k = 1
    --> h3 : (G.E fun q => R.Y x q * R.Y x q) ≤ (1 - if x = x then 0 else rexp (-V (↑x - ↑x))) * (2 * G.E fun q => R.θ (q x) (pot V (↑x) q) * R.θ (q x) (pot V (↑x) q))
    --> ⊢ ((k * G.E fun q => toR q x * toR q x) - k * if x = x then … else 0) - ((k * if x = x then G.E fun q => R.θ (q x) (pot V (↑x) q) else 0) - k * G.E fun q => R.Y x q * R.Y x q) ≤ (k * G.E fun q => toR q x * toR q x) + mayer V (↑x - ↑x) * (2 * …) - if x = x then 2 * ((G.E fun q => R.θ (q x) (pot V (↑x) q)) - G.E fun q => R.θ (q x) (pot V (↑x) q) * R.θ (q x) (pot V (↑x) q)) else 0
    simp only [h2 rfl, mayer, sub_self, if_true] at h3 ⊢
    --> h3 : (G.E fun q => R.Y x q * R.Y x q) ≤ (1 - 0) * …
    --> ⊢ ((1 * G.E fun q => toR q x * toR q x) - 1 * …) - ((1 * …) - 1 * G.E fun q => R.Y x q * R.Y x q) ≤ (1 * G.E fun q => toR q x * toR q x) + 0 * … - …
    linear_combination h3
  --> h : ¬x = y
  · have h4 := G.mono fun q => mul_nonneg (R.mayer0 (x - y)) (mul_nonneg (R.θ0 (q x) (pot V x q)) (R.θ0 (q y) (pot V y q)))
    --> h4 : (G.E fun q => 0) ≤ G.E fun q => mayer V (↑x - ↑y) * (R.θ (q x) (pot V (↑x) q) * R.θ (q y) (pot V (↑y) q))
    simp only [G.E_const, G.E_mul, mayer, sub_eq_zero, Subtype.val_inj, h, Ne.symm h, if_false] at h3 h4 ⊢
    --> h3 : (G.E fun q => R.Y x q * R.Y y q) ≤ (1 - rexp (-V (↑x - ↑y))) * …
    --> h4 : 0 ≤ (1 - rexp (-V (↑x - ↑y))) * G.E fun q => R.θ (q x) (pot V (↑x) q) * R.θ (q y) (pot V (↑y) q)
    --> ⊢ … - k * 0 - (k * 0 - k * G.E fun q => R.Y x q * R.Y y q) ≤ … + (1 - rexp (-V (↑x - ↑y))) * … - 0
    linear_combination k * h3 + 2 * mul_le_mul_of_nonneg_left h1 h4

/-- The cost of the three-point term. -/
def cube (x y z : Site) : ℝ := mayer V (x - y) * R.a (x - y) * (mayer V (x - z) * R.a (x - z)) *
  exp ((V (x - y) + V (x - z) + V (y - z)) / 4 - 9 / 8 * V 0)

#pace
theorem E_θ₂ (T : Finset Λ) (x : Λ) : 2 * ∑ y ∈ T, mayer V (x - y) * R.a (x - y) * G.E (fun q => R.θ₂ (q x) (pot V x q) * R.θ₂ (q y) (pot V y q)) ≤
    R.η * G.E (fun q => R.θ₂ (q x) (pot V x q)) + R.η⁻¹ * ∑ y ∈ T, ∑ z ∈ T, R.μ ^ 3 * R.cube x y z := by
  have := R.η0
  --> this : 0 < R.η
  have := R.μ0
  --> this : 0 ≤ R.μ
  have h (n s W) : 2 * (R.θ₂ n s * W) ≤ R.η * R.θ₂ n s + R.η⁻¹ * (R.θ₂ n s * (W * W)) := by
    have := R.θ₂0 n s
    --> this : 0 ≤ R.θ₂ n s
    field_simp
    --> ⊢ 2 * R.θ₂ n s * W * R.η ≤ R.θ₂ n s * (R.η ^ 2 + W ^ 2)
    linear_combination R.θ₂ n s * sq_nonneg (W - R.η)
  obtain ⟨c, hc⟩ : ∃ c : Λ → ℝ, ∀ y : Λ, mayer V (x - y) * R.a (x - y) = c y := ⟨_, fun _ => rfl⟩
  have c0 (y) : 0 ≤ c y := hc y ▸ mul_nonneg (R.mayer0 _) (R.a0 _)
  replace h := G.mono fun q => h (q x) (pot V x q) (∑ y ∈ T, c y * R.θ₂ (q y) (pot V y q))
  --> h : (G.E fun q => 2 * (R.θ₂ (q x) (pot V (↑x) q) * ∑ y ∈ T, c y * R.θ₂ (q y) (pot V (↑y) q))) ≤ G.E fun q => R.η * R.θ₂ (q x) (pot V (↑x) q) + R.η⁻¹ * (R.θ₂ (q x) (pot V (↑x) q) * ((∑ y ∈ T, c y * R.θ₂ (q y) (pot V (↑y) q)) * ∑ y ∈ T, c y * R.θ₂ (q y) (pot V (↑y) q)))
  rw [G.E_add (by fun_prop) (by fun_prop), G.E_mul, G.E_mul, G.E_mul] at h
  --> h : (2 * G.E fun q => R.θ₂ (q x) (pot V (↑x) q) * …) ≤ (R.η * G.E fun q => R.θ₂ (q x) (pot V (↑x) q)) + R.η⁻¹ * G.E fun q => R.θ₂ (q x) (pot V (↑x) q) * …
  simp only [sum_mul_sum, mul_mul_mul_comm (c _) _ (c _)] at h
  --> h : … ≤ … + R.η⁻¹ * G.E fun q => R.θ₂ (q x) (pot V (↑x) q) * ∑ x ∈ T, ∑ x_1 ∈ T, c x * c x_1 * (R.θ₂ (q x) (pot V (↑x) q) * R.θ₂ (q x_1) (pot V (↑x_1) q))
  simp (disch := fun_prop) only [mul_sum _ _ (R.θ₂ _ _), mul_left_comm (R.θ₂ _ _) (c _), mul_left_comm (R.θ₂ _ _) (_ * _), G.E_sum, G.E_mul] at h
  --> h : (2 * ∑ x_1 ∈ T, c x_1 * G.E fun q => R.θ₂ (q x) (pot V (↑x) q) * R.θ₂ (q x_1) (pot V (↑x_1) q)) ≤ … + R.η⁻¹ * ∑ x_1 ∈ T, ∑ x_2 ∈ T, c x_1 * c x_2 * G.E fun q => R.θ₂ (q x) (pot V (↑x) q) * (R.θ₂ (q x_1) (pot V (↑x_1) q) * R.θ₂ (q x_2) (pot V (↑x_2) q))
  simp only [hc]
  --> ⊢ (2 * ∑ x_1 ∈ T, c x_1 * G.E fun q => R.θ₂ (q x) (pot V (↑x) q) * R.θ₂ (q x_1) (pot V (↑x_1) q)) ≤ …
  grw [h]
  --> ⊢ (… + R.η⁻¹ * ∑ x_1 ∈ T, ∑ x_2 ∈ T, c x_1 * c x_2 * G.E fun q => R.θ₂ (q x) (pot V (↑x) q) * (R.θ₂ (q x_1) (pot V (↑x_1) q) * R.θ₂ (q x_2) (pot V (↑x_2) q))) ≤ (R.η * G.E fun q => R.θ₂ (q x) (pot V (↑x) q)) + …
  gcongr _ + _ * ∑ y ∈ T, ∑ z ∈ T, ?_ with y _ z
  --> y : ↥Λ;  a✝¹ : y ∈ T;  z : ↥Λ;  a✝ : z ∈ T
  --> ⊢ (c y * c z * G.E fun q => R.θ₂ (q x) (pot V (↑x) q) * (R.θ₂ (q y) (pot V (↑y) q) * R.θ₂ (q z) (pot V (↑z) q))) ≤ R.μ ^ 3 * R.cube ↑x ↑y ↑z
  rw [cube, hc, hc, mul_left_comm (_ ^ 3)]
  --> ⊢ … ≤ c y * c z * (R.μ ^ 3 * rexp ((V (↑x - ↑y) + V (↑x - ↑z) + V (↑y - ↑z)) / 4 - 9 / 8 * V 0))
  refine mul_le_mul_of_nonneg_left ?_ (mul_nonneg (c0 _) (c0 _))
  --> ⊢ (G.E …) ≤ R.μ ^ 3 * …
  grw [← G.three, ← G.E_mul]
  --> ⊢ … ≤ G.E fun q => R.μ ^ 3 * (rexp ((pot V (↑x) q - V 0) / 2) * (rexp ((pot V (↑y) q - V 0) / 2) * rexp ((pot V (↑z) q - V 0) / 2)))
  refine G.mono fun q => ?_
  --> q : ↥Λ → ℤ
  --> ⊢ R.θ₂ (q x) (pot V (↑x) q) * (R.θ₂ (q y) (pot V (↑y) q) * R.θ₂ (q z) (pot V (↑z) q)) ≤ R.μ ^ 3 * (rexp ((pot V (↑x) q - V 0) / 2) * (rexp ((pot V (↑y) q - V 0) / 2) * rexp ((pot V (↑z) q - V 0) / 2)))
  have h {n} (s) : ‖R.θ₂ n s‖ ≤ R.μ * exp ((s - V 0) / 2) := (norm_of_nonneg (R.θ₂0 ..)).trans_le (max_le (R.le ..) (by positivity))
  exact (le_of_abs_le (norm_mul_le_of_le (h _) (norm_mul_le_of_le (h _) (h _)))).trans_eq (by ring)

#pace
theorem bound (T : Finset Λ) {k : Λ → Λ → ℝ} (h0 : ∀ x y, 0 ≤ k x y) (h1 : ∀ x y, k x y ≤ 1) (h2 : ∀ x, k x x = 1)
    (hk : ∀ a : Λ → ℝ, 0 ≤ ∑ x ∈ T, ∑ y ∈ T, k x y * (a x * a y)) :
    ∑ x ∈ T, (2 * G.E (fun q => R.own (q x) (pot V x q) - ∑ y ∈ T, mayer V (x - y) * R.pay (x - y) (q x) (pot V x q)) -
      R.η⁻¹ * ∑ y ∈ T, ∑ z ∈ T, R.μ ^ 3 * R.cube x y z) ≤ ∑ x ∈ T, ∑ y ∈ T, k x y * covM G.P x y := by
  have h := G.mono fun q => hk fun x => toR q x - R.Y x q
  --> h : (G.E fun q => 0) ≤ G.E fun q => ∑ x ∈ T, ∑ y ∈ T, k x y * ((toR q x - R.Y x q) * (toR q y - R.Y y q))
  simp (disch := fun_prop) only [G.E_const, G.E_sum, G.E_mul] at h
  --> h : 0 ≤ ∑ x ∈ T, ∑ x_1 ∈ T, k x x_1 * G.E fun q => (toR q x - R.Y x q) * (toR q x_1 - R.Y x_1 q)
  replace h := h.trans (sum_le_sum fun x _ => sum_le_sum fun y _ => R.E_sq G x y (h0 x y) (h1 x y) fun h => h ▸ h2 x)
  --> h : 0 ≤ ∑ i ∈ T, ∑ i_1 ∈ T, (k i i_1 * covM G.P i i_1 + (R.pair G i i_1 + R.pair G i_1 i) - if i = i_1 then 2 * ((G.E fun q => R.θ (q i) (pot V (↑i) q)) - G.E fun q => R.θ (q i) (pot V (↑i) q) * R.θ (q i) (pot V (↑i) q)) else 0)
  simp +contextual only [sum_sub_distrib, sum_add_distrib, sum_ite_eq, if_true] at h
  --> h : 0 ≤ ∑ x ∈ T, ∑ x_1 ∈ T, k x x_1 * covM G.P x x_1 + (∑ x ∈ T, ∑ x_1 ∈ T, R.pair G x x_1 + ∑ x ∈ T, ∑ x_1 ∈ T, R.pair G x_1 x) - ∑ x ∈ T, 2 * ((G.E fun q => R.θ (q x) (pot V (↑x) q)) - G.E fun q => R.θ (q x) (pot V (↑x) q) * R.θ (q x) (pot V (↑x) q))
  rw [sum_comm (f := fun x y : Λ => R.pair G y x), add_sub_assoc, ← neg_le_iff_add_nonneg] at h
  --> h : -(∑ x ∈ T, ∑ x_1 ∈ T, R.pair G x x_1 + ∑ y ∈ T, ∑ x ∈ T, R.pair G y x - …) ≤ ∑ x ∈ T, ∑ x_1 ∈ T, k x x_1 * covM G.P x x_1
  grw [← h, neg_sub, ← sum_add_distrib, ← sum_sub_distrib]
  --> ⊢ … ≤ ∑ x ∈ T, (2 * ((G.E fun q => R.θ (q x) (pot V (↑x) q)) - G.E fun q => R.θ (q x) (pot V (↑x) q) * R.θ (q x) (pot V (↑x) q)) - (∑ x_1 ∈ T, R.pair G x x_1 + ∑ x_1 ∈ T, R.pair G x x_1))
  refine sum_le_sum fun x _ => ?_
  --> x : ↥Λ;  x✝ : x ∈ T
  --> ⊢ (2 * G.E fun q => R.own (q x) (pot V (↑x) q) - ∑ y ∈ T, mayer V (↑x - ↑y) * R.pay (↑x - ↑y) (q x) (pot V (↑x) q)) - R.η⁻¹ * ∑ y ∈ T, ∑ z ∈ T, R.μ ^ 3 * R.cube ↑x ↑y ↑z ≤ 2 * ((G.E fun q => R.θ (q x) (pot V (↑x) q)) - G.E fun q => R.θ (q x) (pot V (↑x) q) * R.θ (q x) (pot V (↑x) q)) - (∑ x_1 ∈ T, R.pair G x x_1 + ∑ x_1 ∈ T, R.pair G x x_1)
  simp (disch := fun_prop) only [own, G.E_sub, G.E_sum, G.E_mul, pair, mul_add, sum_add_distrib, ← mul_assoc]
  linarith [R.E_θ₂ G T x]

end Rate

end

end DG.IR

end

section -- IR.Hausdorff


/-! A bounded sequence with positive Hankel form is nonnegative on polynomials that are nonnegative on `[-1, 1]`. -/

namespace DG.IR

open Filter Topology

open Polynomial

variable {l : ℝ[X] →ₗ[ℝ] ℝ}

#pace
theorem Mom.bdd_mul (h : Mom l) (p : ℝ[X]) : ∃ B, ∀ n, |l (X ^ n * p)| ≤ B := by
  induction p using Polynomial.induction_on' with
  | add p q hp hq =>
    --> q : ℝ[X];  hp : ∃ B, ∀ (n : ℕ), |l (X ^ n * p)| ≤ B;  hq : ∃ B, ∀ (n : ℕ), |l (X ^ n * q)| ≤ B
    --> ⊢ ∃ B, ∀ (n : ℕ), |l (X ^ n * (p + q))| ≤ B
    obtain ⟨a, ha⟩ := hp
    --> a : ℝ;  ha : ∀ (n : ℕ), |l (X ^ n * p)| ≤ a
    obtain ⟨b, hb⟩ := hq
    --> b : ℝ;  hb : ∀ (n : ℕ), |l (X ^ n * q)| ≤ b
    exact ⟨a + b, fun n => by rw [mul_add, map_add]; /-> n : ℕ  ⊢ |l (X ^ n * p) + l (X ^ n * q)| ≤ a + b -/ exact (abs_add_le _ _).trans (add_le_add (ha n) (hb n))⟩
  | monomial k a =>
    --> k : ℕ;  a : ℝ  ⊢ ∃ B, ∀ (n : ℕ), |l (X ^ n * (monomial k) a)| ≤ B
    obtain ⟨B, hB⟩ := h.bdd
    --> B : ℝ;  hB : ∀ (n : ℕ), |l (X ^ n)| ≤ B
    refine ⟨|a| * B, fun n => ?_⟩
    --> n : ℕ  ⊢ |l (X ^ n * (monomial k) a)| ≤ |a| * B
    rw [← smul_X_eq_monomial, mul_smul_comm, ← pow_add, map_smul, smul_eq_mul, abs_mul]
    --> ⊢ |a| * |l (X ^ (n + k))| ≤ |a| * B
    exact mul_le_mul_of_nonneg_left (hB _) (abs_nonneg _)

#pace
theorem Mom.contract (h : Mom l) (p : ℝ[X]) : 0 ≤ l ((1 - X ^ 2) * p ^ 2) := by
  obtain ⟨B, hB⟩ := h.bdd_mul (p ^ 2)
  --> B : ℝ;  hB : ∀ (n : ℕ), |l (X ^ n * p ^ 2)| ≤ B
  have h1 (n : ℕ) : l (X ^ (2 * n) * ((1 - X ^ 2) * p ^ 2)) ≤ l ((1 - X ^ 2) * p ^ 2) := by
    induction n with
    --> ⊢ l (X ^ (2 * 0) * ((1 - X ^ 2) * p ^ 2)) ≤ l ((1 - X ^ 2) * p ^ 2)
    | zero => simp
    | succ n ih =>
      --> ih : l (X ^ (2 * n) * ((1 - X ^ 2) * p ^ 2)) ≤ l ((1 - X ^ 2) * p ^ 2)
      --> ⊢ l (X ^ (2 * (n + 1)) * ((1 - X ^ 2) * p ^ 2)) ≤ l ((1 - X ^ 2) * p ^ 2)
      refine le_trans (sub_nonneg.1 ((h.sq (X ^ n * (1 - X ^ 2) * p)).trans_eq ?_)) ih
      --> ⊢ l ((X ^ n * (1 - X ^ 2) * p) ^ 2) = l (X ^ (2 * n) * ((1 - X ^ 2) * p ^ 2)) - …
      rw [← map_sub]; congr 1; /-> ⊢ (X ^ n * (1 - X ^ 2) * p) ^ 2 = X ^ (2 * n) * ((1 - X ^ 2) * p ^ 2) - X ^ (2 * (n + 1)) * ((1 - X ^ 2) * p ^ 2) -/ ring
  have h2 (n : ℕ) : n * -l ((1 - X ^ 2) * p ^ 2) ≤ l (X ^ (2 * n) * p ^ 2) := by
    induction n with
    --> ⊢ ↑0 * -l ((1 - X ^ 2) * p ^ 2) ≤ l (X ^ (2 * 0) * p ^ 2)
    | zero => simpa using h.sq p
    | succ n ih =>
      --> ih : ↑n * -l ((1 - X ^ 2) * p ^ 2) ≤ l (X ^ (2 * n) * p ^ 2)
      --> ⊢ ↑(n + 1) * -l ((1 - X ^ 2) * p ^ 2) ≤ l (X ^ (2 * (n + 1)) * p ^ 2)
      rw [show X ^ (2 * (n + 1)) * p ^ 2 = X ^ (2 * n) * p ^ 2 - X ^ (2 * n) * ((1 - X ^ 2) * p ^ 2) by ring, map_sub]
      --> ⊢ ↑(n + 1) * -l ((1 - X ^ 2) * p ^ 2) ≤ l (X ^ (2 * n) * p ^ 2) - l (X ^ (2 * n) * ((1 - X ^ 2) * p ^ 2))
      push_cast
      --> ⊢ (↑n + 1) * -l ((1 - X ^ 2) * p ^ 2) ≤ l (X ^ (2 * n) * p ^ 2) - l (X ^ (2 * n) * ((1 - X ^ 2) * p ^ 2))
      linarith [h1 n]
  by_contra! hc
  --> hc : l ((1 - X ^ 2) * p ^ 2) < 0  ⊢ False
  obtain ⟨n, hn⟩ := exists_lt_nsmul (neg_pos.2 hc) B
  --> n : ℕ;  hn : B < n • -l ((1 - X ^ 2) * p ^ 2)
  rw [nsmul_eq_mul] at hn
  --> hn : B < ↑n * -l ((1 - X ^ 2) * p ^ 2)
  linarith [h2 n, (abs_le.1 (hB (2 * n))).2]

def MomPos (p : ℝ[X]) : Prop := ∀ l, Mom l → ∀ r, 0 ≤ l (r ^ 2 * p)

#pace
theorem momPos_lin {e : ℝ[X]} (he : e ^ 2 = X ^ 2) : MomPos (1 + e) := fun l h r => by
  --> ⊢ 0 ≤ l (r ^ 2 * (1 + e))
  have : l (r ^ 2 * (1 + e)) + l (r ^ 2 * (1 + e)) = l ((r * (1 + e)) ^ 2) + l ((1 - X ^ 2) * r ^ 2) := by
    rw [← map_add, ← map_add, ← he]; congr 1; /-> ⊢ r ^ 2 * (1 + e) + r ^ 2 * (1 + e) = (r * (1 + e)) ^ 2 + (1 - e ^ 2) * r ^ 2 -/ ring
  linarith [h.sq (r * (1 + e)), h.contract r]

#pace
theorem nonneg_of_punctured {f : ℝ → ℝ} (hf : Continuous f) {a b c : ℝ} (hab : a ≠ b)
    (h : ∀ x ∈ Set.Ioo a b, x ≠ c → 0 ≤ f x) : ∀ x ∈ Set.Icc a b, 0 ≤ f x := by
  have hc : IsClosed {x | 0 ≤ f x} := isClosed_le continuous_const hf
  rw [← closure_Ioo hab]
  --> ⊢ ∀ x ∈ closure (Set.Ioo a b), 0 ≤ f x
  exact closure_minimal (((dense_compl_singleton c).open_subset_closure_inter isOpen_Ioo).trans
    (closure_minimal (fun x hx => h x hx.1 hx.2) hc)) hc

#pace
theorem Mom.nonneg (h : Mom l) {p : ℝ[X]} (hp : ∀ x ∈ Set.Icc (-1 : ℝ) 1, 0 ≤ p.eval x) : 0 ≤ l p := by
  induction hn : p.natDegree using Nat.strong_induction_on generalizing p l with | _ n ih
  --> n : ℕ
  --> ih : ∀ m < n, ∀ {l : ℝ[X] →ₗ[ℝ] ℝ}, Mom l → ∀ {p : ℝ[X]}, (∀ x ∈ Set.Icc (-1) 1, 0 ≤ eval x p) → p.natDegree = m → 0 ≤ l p
  --> hn : p.natDegree = n
  obtain ⟨a, ha, hm⟩ := isCompact_Icc.exists_isMinOn (s := Set.Icc (-1 : ℝ) 1) (by simp) p.continuousOn
  --> a : ℝ;  ha : a ∈ Set.Icc (-1) 1;  hm : IsMinOn (fun x => eval x p) (Set.Icc (-1) 1) a
  obtain ⟨d, ⟨r, hr⟩, hd, hdeg, hpos⟩ : ∃ d : ℝ[X], d ∣ p - C (p.eval a) ∧ MomPos d ∧ 0 < d.natDegree ∧
      ∀ x ∈ Set.Ioo (-1 : ℝ) 1, x ≠ a → 0 < d.eval x := by
    have h1 := X_sub_C_dvd_sub_C_eval (a := a) (p := p)
    --> h1 : X - C a ∣ p - C (eval a p)
    rcases Set.eq_endpoints_or_mem_Ioo_of_mem_Icc ha with rfl | rfl | hi
    --> ha : -1 ∈ Set.Icc (-1) 1;  hm : IsMinOn (fun x => eval x p) (Set.Icc (-1) 1) (-1)
    --> h1 : X - C (-1) ∣ p - C (eval (-1) p)
    --> ⊢ ∃ d, d ∣ p - C (eval (-1) p) ∧ MomPos d ∧ 0 < d.natDegree ∧ ∀ x ∈ Set.Ioo (-1) 1, x ≠ -1 → 0 < eval x d
    · exact ⟨_, h1, by simpa [add_comm] using momPos_lin rfl, by rw [natDegree_X_sub_C]; /-> ⊢ 0 < 1 -/ simp,
        fun x hx _ => by simpa using sub_pos.2 hx.1⟩
    --> ha : 1 ∈ Set.Icc (-1) 1;  hm : IsMinOn (fun x => eval x p) (Set.Icc (-1) 1) 1
    --> h1 : X - C 1 ∣ p - C (eval 1 p)
    --> ⊢ ∃ d, d ∣ p - C (eval 1 p) ∧ MomPos d ∧ 0 < d.natDegree ∧ ∀ x ∈ Set.Ioo (-1) 1, x ≠ 1 → 0 < eval x d
    · exact ⟨_, h1.neg_left, by simpa [sub_eq_add_neg] using momPos_lin (neg_sq X),
        by rw [natDegree_neg, natDegree_X_sub_C]; simp, fun x hx _ => by simpa using hx.2⟩
    --> hi : a ∈ Set.Ioo (-1) 1
    · refine ⟨(X - C a) ^ 2, ?_, fun l h r => by rw [← mul_pow]; exact h.sq _, by simp,
        fun x _ hx => by simpa [sq_pos_iff, sub_eq_zero] using hx⟩
      --> ⊢ (X - C a) ^ 2 ∣ p - C (eval a p)
      obtain ⟨r, hr⟩ := h1
      --> r : ℝ[X];  hr : p - C (eval a p) = (X - C a) * r
      have h2 := (hm.isLocalMin (Icc_mem_nhds hi.1 hi.2)).hasDerivAt_eq_zero (p.hasDerivAt a)
      --> h2 : eval a (derivative p) = 0
      rw [hr, pow_two]
      --> ⊢ (X - C a) * (X - C a) ∣ (X - C a) * r
      exact mul_dvd_mul_left _ (dvd_iff_isRoot.2 (by simpa [h2] using congr((derivative $hr.symm).eval a)))
  have h0 : 0 ≤ l (C (p.eval a)) := by
    rw [← mul_one (C _), ← smul_eq_C_mul, map_smul]
    --> ⊢ 0 ≤ eval a p • l 1
    exact mul_nonneg (hp a ha) (by simpa using h.sq 1)
  suffices 0 ≤ l (r * d) by rw [mul_comm, ← hr, map_sub] at this; /-> this : 0 ≤ l p - l (C (eval a p)) -/ linarith
  by_cases hr0 : r = 0
  --> hr0 : r = 0
  · simp [hr0]
  --> hr0 : ¬r = 0
  refine ih _ ?_ (l := l ∘ₗ LinearMap.mulRight ℝ d) ⟨hd l h, h.bdd_mul d⟩
    (nonneg_of_punctured r.continuous (c := a) (by norm_num) fun x hx hxa => ?_) rfl
  --> ⊢ r.natDegree < n
  · rw [← hn, ← natDegree_sub_C (p := p) (a := p.eval a), hr, natDegree_mul (ne_zero_of_natDegree_gt hdeg) hr0]
    --> ⊢ r.natDegree < d.natDegree + r.natDegree
    omega
  --> x : ℝ;  hx : x ∈ Set.Ioo (-1) 1;  hxa : x ≠ a  ⊢ 0 ≤ eval x r
  · refine nonneg_of_mul_nonneg_right ?_ (hpos x hx hxa)
    --> ⊢ 0 ≤ eval x d * eval x r
    rw [← eval_mul, ← hr]
    --> ⊢ 0 ≤ eval x (p - C (eval a p))
    simpa using hm (Set.Ioo_subset_Icc_self hx)

#pace
/-- Hausdorff's moment theorem. -/
theorem hankel_nonneg {m : ℕ → ℝ} {B : ℝ} (hB : ∀ n, |m n| ≤ B)
    (hm : ∀ (T : Finset ℕ) (a : ℕ → ℝ), 0 ≤ ∑ i ∈ T, ∑ j ∈ T, a i * a j * m (i + j))
    {α : Type*} (T : Finset α) (c : α → ℝ) (e : α → ℕ) (h : ∀ x ∈ Set.Icc (-1 : ℝ) 1, 0 ≤ ∑ s ∈ T, c s * x ^ e s) :
    0 ≤ ∑ s ∈ T, c s * m (e s) := by
  obtain ⟨l, hl⟩ : ∃ l : ℝ[X] →ₗ[ℝ] ℝ, ∀ n a, l (monomial n a) = a * m n :=
    ⟨lsum fun n => LinearMap.mulRight ℝ (m n), by simp⟩
  have h1 : Mom l := ⟨fun p => ?_, B, by simpa [X_pow_eq_monomial, hl]⟩
  · simpa [hl] using h1.nonneg (p := ∑ s ∈ T, monomial (e s) (c s)) (by simpa only [eval_finsetSum, eval_monomial])
  --> ⊢ 0 ≤ l (p ^ 2)
  · rw [p.as_sum_support, pow_two, Finset.sum_mul_sum]
    --> ⊢ 0 ≤ l (∑ i ∈ p.support, ∑ j ∈ p.support, (monomial i) (p.coeff i) * (monomial j) (p.coeff j))
    simpa only [map_sum, monomial_mul_monomial, hl] using hm _ _

end DG.IR

end

section -- IR.Moment


/-! A bounded sequence `m` with positive Hankel form has `0 ≤ ∑ (s⁴ - s²) q^(s²) m s`.

By Hausdorff's theorem it is enough to take `m s = x ^ |s|`, and by Jacobi's triple product `q^(s²)` is a mixture
of binomial coefficients. -/

namespace DG.IR

open Filter Topology

def jstep (a : ℝ) (W : ℤ → ℝ) (s : ℤ) : ℝ := (1 + a ^ 2) * W s + a * (W (s - 1) + W (s + 1))

/-- Coefficients of the finite Jacobi triple product. -/
def jac (q : ℝ) : ℕ → ℤ → ℝ
  | 0 => fun s => if s = 0 then 1 else 0
  | N + 1 => jstep (q ^ (2 * N + 1)) (jac q N)

#pace
theorem jac_out (q : ℝ) (N : ℕ) : ∀ s ∉ Finset.Icc (-N : ℤ) N, jac q N s = 0 := by
  induction N with
  --> ⊢ ∀ s ∉ Finset.Icc (-↑0) ↑0, jac q 0 s = 0
  | zero => simp [jac]
  | succ N ih =>
    --> ih : ∀ s ∉ Finset.Icc (-↑N) ↑N, jac q N s = 0
    --> ⊢ ∀ s ∉ Finset.Icc (-↑(N + 1)) ↑(N + 1), jac q (N + 1) s = 0
    intro s hs
    --> s : ℤ;  hs : s ∉ Finset.Icc (-↑(N + 1)) ↑(N + 1)
    rw [jac, jstep, ih, ih, ih]
    --> ⊢ (1 + (q ^ (2 * N + 1)) ^ 2) * 0 + q ^ (2 * N + 1) * (0 + 0) = 0
    · simp
    --> ⊢ s + 1 ∉ Finset.Icc (-↑N) ↑N
    all_goals rw [Finset.mem_Icc] at hs ⊢; omega

#pace
theorem jac_neg (q : ℝ) (N : ℕ) (s : ℤ) : jac q N (-s) = jac q N s := by
  induction N generalizing s with
  --> ⊢ jac q 0 (-s) = jac q 0 s
  | zero => simp [jac]
  --> ih : ∀ (s : ℤ), jac q N (-s) = jac q N s  ⊢ jac q (N + 1) (-s) = jac q (N + 1) s
  | succ N ih => rw [jac, jstep, jstep, ih, ← ih (s - 1), ← ih (s + 1)]; /-> ⊢ (1 + (q ^ (2 * N + 1)) ^ 2) * jac q N s + q ^ (2 * N + 1) * (jac q N (-s - 1) + jac q N (-s + 1)) = (1 + (q ^ (2 * N + 1)) ^ 2) * jac q N s + q ^ (2 * N + 1) * (jac q N (-(s - 1)) + jac q N (-(s + 1))) -/ ring_nf

#pace
theorem jac_nonneg {q : ℝ} (hq : 0 ≤ q) (N : ℕ) (s : ℤ) : 0 ≤ jac q N s := by
  induction N generalizing s with
  --> ⊢ 0 ≤ jac q 0 s
  | zero => simp only [jac]; positivity
  --> ih : ∀ (s : ℤ), 0 ≤ jac q N s  ⊢ 0 ≤ jac q (N + 1) s
  | succ N ih => rw [jac, jstep]; have := ih s; have := ih (s - 1); have := ih (s + 1); /-> this✝¹ : 0 ≤ jac q N s;  this✝ : 0 ≤ jac q N (s - 1);  this : 0 ≤ jac q N (s + 1)  ⊢ 0 ≤ (1 + (q ^ (2 * N + 1)) ^ 2) * jac q N s + q ^ (2 * N + 1) * (jac q N (s - 1) + jac q N (s + 1)) -/ positivity

#pace
theorem jac_pos {q : ℝ} (hq : 0 ≤ q) (N : ℕ) : 0 < jac q N 0 := by
  induction N with
  --> ⊢ 0 < jac q 0 0
  | zero => simp [jac]
  --> ih : 0 < jac q N 0  ⊢ 0 < jac q (N + 1) 0
  | succ N ih => rw [jac, jstep]; have := jac_nonneg hq N (0 - 1); have := jac_nonneg hq N (0 + 1); /-> this✝ : 0 ≤ jac q N (0 - 1);  this : 0 ≤ jac q N (0 + 1)  ⊢ 0 < (1 + (q ^ (2 * N + 1)) ^ 2) * jac q N 0 + q ^ (2 * N + 1) * (jac q N (0 - 1) + jac q N (0 + 1)) -/ positivity

noncomputable def jsum (q : ℝ) (N : ℕ) (W : ℤ → ℝ) : ℝ := ∑ s ∈ Finset.Icc (-N : ℤ) N, jac q N s * W s

#pace
theorem hasSum_jac (q : ℝ) (N : ℕ) (W : ℤ → ℝ) : HasSum (fun s => jac q N s * W s) (jsum q N W) :=
  hasSum_sum_of_ne_finset_zero fun s hs => by rw [jac_out q N s hs, zero_mul]

#pace
theorem jsum_zero (q : ℝ) (W : ℤ → ℝ) : jsum q 0 W = W 0 := by simp [jsum, jac]

#pace
theorem jsum_succ (q : ℝ) (N : ℕ) (W : ℤ → ℝ) : jsum q (N + 1) W = jsum q N (jstep (q ^ (2 * N + 1)) W) := by
  have h (d : ℤ) := ((Equiv.addRight d).hasSum_iff.2 (hasSum_jac q N fun s => W (s - d))).sub
    (hasSum_jac q N fun s => W (s - d))
  --> h : ∀ (d : ℤ), HasSum (fun b => ((fun s => jac q N s * W (s - d)) ∘ ⇑(Equiv.addRight d)) b - jac q N b * W (b - d)) ((jsum q N fun s => W (s - d)) - jsum q N fun s => W (s - d))
  have := (hasSum_jac q N (jstep (q ^ (2 * N + 1)) W)).add (((h 1).add (h (-1))).mul_left (q ^ (2 * N + 1)))
  simp only [sub_self, add_zero, mul_zero] at this
  --> this : HasSum (fun b => jac q N b * jstep (q ^ (2 * N + 1)) W b + q ^ (2 * N + 1) * (((fun s => jac q N s * W (s - 1)) ∘ ⇑(Equiv.addRight 1)) b - jac q N b * W (b - 1) + (((fun s => jac q N s * W (s - -1)) ∘ ⇑(Equiv.addRight (-1))) b - jac q N b * W (b - -1)))) (jsum q N (jstep (q ^ (2 * N + 1)) W))
  refine (hasSum_jac _ _ _).unique (this.congr_fun fun s => ?_)
  --> s : ℤ
  --> ⊢ jac q (N + 1) s * W s = jac q N s * jstep (q ^ (2 * N + 1)) W s + q ^ (2 * N + 1) * (((fun s => jac q N s * W (s - 1)) ∘ ⇑(Equiv.addRight 1)) s - jac q N s * W (s - 1) + (((fun s => jac q N s * W (s - -1)) ∘ ⇑(Equiv.addRight (-1))) s - jac q N s * W (s - -1)))
  simp only [jac, jstep, Function.comp_apply, Equiv.coe_addRight]
  --> ⊢ ((1 + (q ^ (2 * N + 1)) ^ 2) * jac q N s + q ^ (2 * N + 1) * (jac q N (s - 1) + jac q N (s + 1))) * W s = jac q N s * ((1 + (q ^ (2 * N + 1)) ^ 2) * W s + q ^ (2 * N + 1) * (W (s - 1) + W (s + 1))) + q ^ (2 * N + 1) * (jac q N (s + 1) * W (s + 1 - 1) - jac q N s * W (s - 1) + (jac q N (s + -1) * W (s + -1 - -1) - jac q N s * W (s - -1)))
  ring_nf

#pace
theorem jac_ratio {q : ℝ} (hq : q ≠ 0) (N : ℕ) (s : ℤ) :
    jac q N (s + 1) * (1 - q ^ (2 * N + 1) * (q * (q ^ s) ^ 2)) = jac q N s * (q * (q ^ s) ^ 2 - q ^ (2 * N + 1)) := by
  induction N generalizing s with
  | zero =>
    --> ⊢ jac q 0 (s + 1) * (1 - q ^ (2 * 0 + 1) * (q * (q ^ s) ^ 2)) = jac q 0 s * (q * (q ^ s) ^ 2 - q ^ (2 * 0 + 1))
    by_cases h : s = 0
    --> h : s = 0
    · simp [jac, h]
    --> h : ¬s = 0
    by_cases h' : s = -1
    --> h' : s = -1
    · simp [jac, h', field]
    --> h' : ¬s = -1
    · simp [jac, h, add_eq_zero_iff_eq_neg, h']
  | succ N ih =>
    --> ih : ∀ (s : ℤ), jac q N (s + 1) * (1 - q ^ (2 * N + 1) * (q * (q ^ s) ^ 2)) = jac q N s * (q * (q ^ s) ^ 2 - q ^ (2 * N + 1))
    --> ⊢ jac q (N + 1) (s + 1) * (1 - q ^ (2 * (N + 1) + 1) * (q * (q ^ s) ^ 2)) = jac q (N + 1) s * (q * (q ^ s) ^ 2 - q ^ (2 * (N + 1) + 1))
    obtain ⟨s, rfl⟩ : ∃ t, s = t + 1 := ⟨s - 1, by simp⟩
    --> ⊢ jac q (N + 1) (s + 1 + 1) * (1 - q ^ (2 * (N + 1) + 1) * (q * (q ^ (s + 1)) ^ 2)) = jac q (N + 1) (s + 1) * (q * (q ^ (s + 1)) ^ 2 - q ^ (2 * (N + 1) + 1))
    have h1 := ih (s + 1)
    --> h1 : jac q N (s + 1 + 1) * (1 - q ^ (2 * N + 1) * (q * (q ^ (s + 1)) ^ 2)) = jac q N (s + 1) * (q * (q ^ (s + 1)) ^ 2 - q ^ (2 * N + 1))
    have h2 := ih (s + 1 + 1)
    --> h2 : jac q N (s + 1 + 1 + 1) * (1 - q ^ (2 * N + 1) * (q * (q ^ (s + 1 + 1)) ^ 2)) = jac q N (s + 1 + 1) * (q * (q ^ (s + 1 + 1)) ^ 2 - q ^ (2 * N + 1))
    simp only [jac, jstep, zpow_add_one₀ hq, add_sub_cancel_right] at h1 h2 ⊢
    --> h1 : jac q N (s + 1 + 1) * (1 - q ^ (2 * N + 1) * (q * (q ^ s * q) ^ 2)) = jac q N (s + 1) * (q * (q ^ s * q) ^ 2 - q ^ (2 * N + 1))
    --> h2 : jac q N (s + 1 + 1 + 1) * (1 - q ^ (2 * N + 1) * (q * (q ^ s * q * q) ^ 2)) = jac q N (s + 1 + 1) * (q * (q ^ s * q * q) ^ 2 - q ^ (2 * N + 1))
    --> ⊢ ((1 + (q ^ (2 * N + 1)) ^ 2) * jac q N (s + 1 + 1) + q ^ (2 * N + 1) * (jac q N (s + 1) + jac q N (s + 1 + 1 + 1))) * (1 - q ^ (2 * (N + 1) + 1) * (q * (q ^ s * q) ^ 2)) = ((1 + (q ^ (2 * N + 1)) ^ 2) * jac q N (s + 1) + q ^ (2 * N + 1) * (jac q N s + jac q N (s + 1 + 1))) * (q * (q ^ s * q) ^ 2 - q ^ (2 * (N + 1) + 1))
    linear_combination q ^ (2 * N + 3) * ih s + (1 + q ^ (4 * N + 4)) * h1 + q ^ (2 * N + 1) * h2

#pace
theorem jac_one_ratio (N : ℕ) (s : ℤ) : jac 1 N (s + 1) * (N + s + 1) = jac 1 N s * (N - s) := by
  induction N generalizing s with
  --> ⊢ jac 1 0 (s + 1) * (↑0 + ↑s + 1) = jac 1 0 s * (↑0 - ↑s)
  | zero => simp +contextual only [jac, add_eq_zero_iff_eq_neg, ite_mul]; /-> ⊢ (if s = -1 then 1 * (↑0 + ↑(-1) + 1) else 0 * (↑0 + ↑s + 1)) = if s = 0 then 1 * (↑0 - ↑0) else 0 * (↑0 - ↑s) -/ simp
  | succ N ih =>
    --> ih : ∀ (s : ℤ), jac 1 N (s + 1) * (↑N + ↑s + 1) = jac 1 N s * (↑N - ↑s)
    --> ⊢ jac 1 (N + 1) (s + 1) * (↑(N + 1) + ↑s + 1) = jac 1 (N + 1) s * (↑(N + 1) - ↑s)
    have h1 := ih (s - 1)
    --> h1 : jac 1 N (s - 1 + 1) * (↑N + ↑(s - 1) + 1) = jac 1 N (s - 1) * (↑N - ↑(s - 1))
    have h2 := ih (s + 1)
    --> h2 : jac 1 N (s + 1 + 1) * (↑N + ↑(s + 1) + 1) = jac 1 N (s + 1) * (↑N - ↑(s + 1))
    simp only [jac, jstep, sub_add_cancel, add_sub_cancel_right, one_pow] at h1 h2 ⊢
    --> h1 : jac 1 N s * (↑N + ↑(s - 1) + 1) = jac 1 N (s - 1) * (↑N - ↑(s - 1))
    --> ⊢ ((1 + 1) * jac 1 N (s + 1) + 1 * (jac 1 N s + jac 1 N (s + 1 + 1))) * (↑(N + 1) + ↑s + 1) = ((1 + 1) * jac 1 N s + 1 * (jac 1 N (s - 1) + jac 1 N (s + 1))) * (↑(N + 1) - ↑s)
    push_cast at h1 h2 ⊢
    --> h1 : jac 1 N s * (↑N + (↑s - 1) + 1) = jac 1 N (s - 1) * (↑N - (↑s - 1))
    --> h2 : jac 1 N (s + 1 + 1) * (↑N + (↑s + 1) + 1) = jac 1 N (s + 1) * (↑N - (↑s + 1))
    --> ⊢ … * (↑N + 1 + ↑s + 1) = … * (↑N + 1 - ↑s)
    linear_combination 2 * ih s + h1 + h2

#pace
theorem jac_one_sq (N : ℕ) (s : ℤ) :
    s ^ 2 * jac 1 (N + 1) s = (N + 1) ^ 2 * jac 1 (N + 1) s - (2 * N + 2) * (2 * N + 1) * jac 1 N s := by
  have h1 := jac_one_ratio N (s - 1)
  --> h1 : jac 1 N (s - 1 + 1) * (↑N + ↑(s - 1) + 1) = jac 1 N (s - 1) * (↑N - ↑(s - 1))
  simp only [jac, jstep, sub_add_cancel, one_pow] at h1 ⊢
  --> h1 : jac 1 N s * (↑N + ↑(s - 1) + 1) = jac 1 N (s - 1) * (↑N - ↑(s - 1))
  --> ⊢ ↑s ^ 2 * ((1 + 1) * jac 1 N s + 1 * (jac 1 N (s - 1) + jac 1 N (s + 1))) = (↑N + 1) ^ 2 * ((1 + 1) * jac 1 N s + 1 * (jac 1 N (s - 1) + jac 1 N (s + 1))) - …
  push_cast at h1
  --> h1 : jac 1 N s * (↑N + (↑s - 1) + 1) = jac 1 N (s - 1) * (↑N - (↑s - 1))
  linear_combination (N + 1 + s) * h1 - (N + 1 - s) * jac_one_ratio N s

def quart (s : ℤ) : ℝ := (s : ℝ) ^ 4 - (s : ℝ) ^ 2

#pace
theorem quart_small {s : ℤ} (h : s.natAbs < 2) : quart s = 0 := by
  obtain rfl | rfl | rfl : s = 0 ∨ s = 1 ∨ s = -1 := by omega
  --> ⊢ quart 0 = 0
  all_goals norm_num [quart]

#pace
theorem quart_nonneg (s : ℤ) : 0 ≤ quart s := by
  have := Int.le_self_sq (s ^ 2)
  --> this : s ^ 2 ≤ (s ^ 2) ^ 2
  rw [← pow_mul] at this
  --> this : s ^ 2 ≤ s ^ (2 * 2)
  exact sub_nonneg.2 (by exact_mod_cast this)

#pace
theorem integral_cos_int (s : ℤ) (c : ℝ) :
    ∫ k in -Real.pi..Real.pi, Real.cos (s * k + c) = if s = 0 then 2 * Real.pi * Real.cos c else 0 := by
  split_ifs with h
  --> h : s = 0  ⊢ ∫ (k : ℝ) in -Real.pi..Real.pi, Real.cos (↑s * k + c) = 2 * Real.pi * Real.cos c
  · simp [h, two_mul]
  --> h : ¬s = 0  ⊢ ∫ (k : ℝ) in -Real.pi..Real.pi, Real.cos (↑s * k + c) = 0
  · rw [intervalIntegral.integral_comp_mul_add _ (Int.cast_ne_zero.2 h)]
    --> ⊢ (↑s)⁻¹ • ∫ (x : ℝ) in ↑s * -Real.pi + c..↑s * Real.pi + c, Real.cos x = 0
    simp [Real.sin_add]

#pace
/-- The Fourier coefficients of `(2 + 2 cos k) ^ j` times a Poisson kernel. -/
theorem exists_poisson {x : ℝ} (h1 : -1 < x) (h0 : x < 0) : ∃ (a : ℝ) (I : ℕ → ℤ → ℝ), 0 < a ∧ 0 < I 0 0 ∧
    (∀ j, jstep 1 (I j) = I (j + 1)) ∧ (∀ s, s ≠ 0 → I 1 s = -a * I 0 s) ∧ (∀ s, I 0 s = x ^ s.natAbs * I 0 0) ∧
    ∀ n K (Q : Fin K → ℝ), 0 ≤ ∑ i : Fin K × Fin K, Q i.1 * Q i.2 * I (n + i.1 + i.2) 0 := by
  obtain ⟨a, ha, hax⟩ : ∃ a : ℝ, 0 < a ∧ a * -x = (x + 1) ^ 2 :=
    ⟨_, div_pos (pow_pos (by linarith) 2) (neg_pos.2 h0), div_mul_cancel₀ _ (neg_pos.2 h0).ne'⟩
  have hc (k) : 0 ≤ 2 + 2 * Real.cos k := by linarith [Real.neg_one_le_cos k]
  have hd (k) : 0 < 2 + 2 * Real.cos k + a := by linarith [hc k]
  let f (j : ℕ) (s : ℤ) (k : ℝ) := (2 + 2 * Real.cos k) ^ j * Real.cos (s * k) / (2 + 2 * Real.cos k + a)
  have hf (j s) : IntervalIntegrable (f j s) MeasureTheory.volume (-Real.pi) Real.pi :=
    (Continuous.div (by fun_prop) (by fun_prop) fun k => (hd k).ne').intervalIntegrable _ _
  let I (j s) := ∫ k in -Real.pi..Real.pi, f j s k
  have e1 (j) : jstep 1 (I j) = I (j + 1) := by
    ext s
    --> s : ℤ  ⊢ jstep 1 (I j) s = I (j + 1) s
    rw [jstep, one_mul, ← intervalIntegral.integral_const_mul, ← intervalIntegral.integral_add (hf _ _) (hf _ _),
      ← intervalIntegral.integral_add ((hf _ _).const_mul _) ((hf _ _).add (hf _ _))]
    --> ⊢ ∫ (x : ℝ) in -Real.pi..Real.pi, (1 + 1 ^ 2) * f j s x + (f j (s - 1) x + f j (s + 1) x) = I (j + 1) s
    refine intervalIntegral.integral_congr fun k _ => ?_
    --> k : ℝ;  x✝ : k ∈ Set.uIcc (-Real.pi) Real.pi
    --> ⊢ (1 + 1 ^ 2) * f j s k + (f j (s - 1) k + f j (s + 1) k) = f (j + 1) s k
    simp only [f, Int.cast_add, Int.cast_sub, Int.cast_one, add_one_mul, sub_one_mul, Real.cos_add, Real.cos_sub]
    --> ⊢ (1 + 1 ^ 2) * ((2 + 2 * Real.cos k) ^ j * Real.cos (↑s * k) / (2 + 2 * Real.cos k + a)) + ((2 + 2 * Real.cos k) ^ j * (Real.cos (↑s * k) * Real.cos k + Real.sin (↑s * k) * Real.sin k) / (2 + 2 * Real.cos k + a) + (2 + 2 * Real.cos k) ^ j * (Real.cos (↑s * k) * Real.cos k - Real.sin (↑s * k) * Real.sin k) / (2 + 2 * Real.cos k + a)) = (2 + 2 * Real.cos k) ^ (j + 1) * Real.cos (↑s * k) / (2 + 2 * Real.cos k + a)
    ring
  have e2 (s) (hs : s ≠ 0) : I 1 s = -a * I 0 s := by
    rw [← sub_eq_zero, ← (integral_cos_int s 0).trans (if_neg hs), ← intervalIntegral.integral_const_mul,
      ← intervalIntegral.integral_sub (hf _ _) ((hf _ _).const_mul _)]
    --> ⊢ ∫ (x : ℝ) in -Real.pi..Real.pi, f 1 s x - -a * f 0 s x = ∫ (k : ℝ) in -Real.pi..Real.pi, Real.cos (↑s * k + 0)
    refine intervalIntegral.integral_congr fun k _ => ?_
    --> k : ℝ;  x✝ : k ∈ Set.uIcc (-Real.pi) Real.pi  ⊢ f 1 s k - -a * f 0 s k = Real.cos (↑s * k + 0)
    simp only [f, add_zero]
    --> ⊢ (2 + 2 * Real.cos k) ^ 1 * Real.cos (↑s * k) / (2 + 2 * Real.cos k + a) - -a * ((2 + 2 * Real.cos k) ^ 0 * Real.cos (↑s * k) / (2 + 2 * Real.cos k + a)) = Real.cos (↑s * k)
    linear_combination Real.cos (s * k) * mul_inv_cancel₀ (hd k).ne'
  have hb (s) : ‖I 0 s‖ ≤ I 0 0 := by
    refine intervalIntegral.norm_integral_le_of_norm_le (neg_le_self Real.pi_pos.le) (.of_forall fun k _ => ?_) (hf _ _)
    --> k : ℝ;  x✝ : k ∈ Set.Ioc (-Real.pi) Real.pi  ⊢ ‖f 0 s k‖ ≤ f 0 0 k
    simpa [f, abs_of_pos (hd k)] using div_le_div_of_nonneg_right (Real.abs_cos_le_one (s * k)) (hd k).le
  have e3 (n s : ℕ) : I 0 (s + 1) - x * I 0 s = x ^ n * (I 0 (s + n + 1) - x * I 0 (s + n)) := by
    induction n with
    --> ⊢ I 0 (↑s + 1) - x * I 0 ↑s = x ^ 0 * (I 0 (↑s + ↑0 + 1) - x * I 0 (↑s + ↑0))
    | zero => simp
    | succ n ih =>
      --> ih : I 0 (↑s + 1) - x * I 0 ↑s = x ^ n * (I 0 (↑s + ↑n + 1) - x * I 0 (↑s + ↑n))
      --> ⊢ I 0 (↑s + 1) - x * I 0 ↑s = x ^ (n + 1) * (I 0 (↑s + ↑(n + 1) + 1) - x * I 0 (↑s + ↑(n + 1)))
      have := e2 (s + n + 1) (by omega)
      --> this : I 1 (↑s + ↑n + 1) = -a * I 0 (↑s + ↑n + 1)
      rw [← e1, jstep, add_sub_cancel_right] at this
      --> this : (1 + 1 ^ 2) * I 0 (↑s + ↑n + 1) + 1 * (I 0 (↑s + ↑n) + I 0 (↑s + ↑n + 1 + 1)) = -a * I 0 (↑s + ↑n + 1)
      rw [ih, Nat.cast_succ, ← add_assoc]
      --> ⊢ x ^ n * (I 0 (↑s + ↑n + 1) - x * I 0 (↑s + ↑n)) = x ^ (n + 1) * (I 0 (↑s + ↑n + 1 + 1) - x * I 0 (↑s + ↑n + 1))
      linear_combination -x ^ (n + 1) * this - x ^ n * I 0 (s + n + 1) * hax
  have e4 (s : ℕ) : I 0 s = x ^ s * I 0 0 := by
    induction s with
    --> ⊢ I 0 ↑0 = x ^ 0 * I 0 0
    | zero => simp
    | succ s ih =>
      --> ih : I 0 ↑s = x ^ s * I 0 0  ⊢ I 0 ↑(s + 1) = x ^ (s + 1) * I 0 0
      have := (tendsto_pow_atTop_nhds_zero_of_abs_lt_one (abs_lt.2 ⟨h1, by linarith⟩)).zero_mul_isBoundedUnder_le
        (g := fun n : ℕ => I 0 (s + n + 1) - x * I 0 (s + n))
        (isBoundedUnder_of ⟨_, fun n => norm_sub_le_of_le (hb _) (norm_mul_le_of_le le_rfl (hb _))⟩)
      --> this : Tendsto (fun x_1 => x ^ x_1 * (I 0 (↑s + ↑x_1 + 1) - x * I 0 (↑s + ↑x_1))) atTop (𝓝 0)
      simp only [← e3, tendsto_const_nhds_iff] at this
      --> this : I 0 (↑s + 1) - x * I 0 ↑s = 0
      push_cast
      --> ⊢ I 0 (↑s + 1) = x ^ (s + 1) * I 0 0
      linear_combination this + x * ih
  refine ⟨a, I, ha, ?_, e1, e2, fun s => ?_, fun n K Q => ?_⟩
  --> ⊢ 0 < I 0 0
  · exact intervalIntegral.intervalIntegral_pos_of_pos (hf _ _) (by simpa [f] using hd) (neg_lt_self Real.pi_pos)
  --> s : ℤ  ⊢ I 0 s = x ^ s.natAbs * I 0 0
  · obtain ⟨s, rfl | rfl⟩ := s.eq_nat_or_neg
    --> s : ℕ  ⊢ I 0 ↑s = x ^ (↑s).natAbs * I 0 0
    · exact e4 s
    --> s : ℕ  ⊢ I 0 (-↑s) = x ^ (-↑s).natAbs * I 0 0
    · simpa [I, f] using e4 s
  --> n K : ℕ;  Q : Fin K → ℝ
  · simp only [I, ← intervalIntegral.integral_const_mul]
    --> ⊢ 0 ≤ ∑ x, ∫ (x_1 : ℝ) in -Real.pi..Real.pi, Q x.1 * Q x.2 * f (n + ↑x.1 + ↑x.2) 0 x_1
    rw [← intervalIntegral.integral_finsetSum fun _ _ => (hf _ _).const_mul _]
    --> ⊢ 0 ≤ ∫ (x : ℝ) in -Real.pi..Real.pi, ∑ i, Q i.1 * Q i.2 * f (n + ↑i.1 + ↑i.2) 0 x
    refine intervalIntegral.integral_nonneg (neg_le_self Real.pi_pos.le) fun k _ => ?_
    --> k : ℝ;  x✝ : k ∈ Set.Icc (-Real.pi) Real.pi  ⊢ 0 ≤ ∑ i, Q i.1 * Q i.2 * f (n + ↑i.1 + ↑i.2) 0 k
    refine (mul_nonneg (mul_self_nonneg (∑ i, Q i * (2 + 2 * Real.cos k) ^ i.1))
      (div_nonneg (pow_nonneg (hc k) n) (hd k).le)).trans_eq ?_
    --> ⊢ ((∑ i, Q i * (2 + 2 * Real.cos k) ^ ↑i) * ∑ i, Q i * (2 + 2 * Real.cos k) ^ ↑i) * ((2 + 2 * Real.cos k) ^ n / (2 + 2 * Real.cos k + a)) = …
    rw [Finset.sum_mul_sum, ← Fintype.sum_prod_type', Finset.sum_mul]
    --> ⊢ ∑ i, Q i.1 * (2 + 2 * Real.cos k) ^ ↑i.1 * (Q i.2 * (2 + 2 * Real.cos k) ^ ↑i.2) * … = …
    refine Finset.sum_congr rfl fun i _ => ?_
    --> i : Fin K × Fin K;  x✝ : i ∈ Finset.univ
    --> ⊢ Q i.1 * (2 + 2 * Real.cos k) ^ ↑i.1 * (Q i.2 * (2 + 2 * Real.cos k) ^ ↑i.2) * ((2 + 2 * Real.cos k) ^ n / (2 + 2 * Real.cos k + a)) = Q i.1 * Q i.2 * f (n + ↑i.1 + ↑i.2) 0 k
    simp only [f, Int.cast_zero, zero_mul, Real.cos_zero]
    --> ⊢ … = Q i.1 * Q i.2 * ((2 + 2 * Real.cos k) ^ (n + ↑i.1 + ↑i.2) * 1 / (2 + 2 * Real.cos k + a))
    ring

#pace
theorem jsum_comb {K n N : ℕ} {Q : Fin K → ℝ} {P : ℤ → ℝ} (e : ∀ s, ∑ i, Q i * jac 1 (n + i) s = jac 1 N s * P s) (W : ℤ → ℝ) :
    jsum 1 N (fun s => P s * W s) = ∑ i, Q i * jsum 1 (n + i) W :=
  (hasSum_jac ..).unique <| (hasSum_sum fun i _ => (hasSum_jac ..).mul_left _).congr_fun fun s => by
    --> ⊢ jac 1 N s * (P s * W s) = ∑ i, Q i * (jac 1 (n + ↑i) s * W s)
    simp only [← mul_assoc, ← Finset.sum_mul, e]

#pace
theorem pade {x : ℝ} (h1 : -1 < x) (h0 : x < 0) {K n N : ℕ} {Q : Fin (K + 1) → ℝ} {P : ℤ → ℝ}
    (e : ∀ s, ∑ i, Q i * jac 1 (n + i) s = jac 1 N s * P s) (hP : ∀ s, s.natAbs < K → P s = 0)
    (hQ : ∀ i, 0 < Q i * (-1) ^ (i + K)) : 0 ≤ jsum 1 N fun s => P s * x ^ (s.natAbs - K) := by
  obtain ⟨a, I, ha, hI, e1, e2, e3, hp⟩ := exists_poisson h1 h0
  --> a : ℝ;  I : ℕ → ℤ → ℝ;  ha : 0 < a;  hI : 0 < I 0 0;  e1 : ∀ (j : ℕ), jstep 1 (I j) = I (j + 1)
  --> e2 : ∀ (s : ℤ), s ≠ 0 → I 1 s = -a * I 0 s;  e3 : ∀ (s : ℤ), I 0 s = x ^ s.natAbs * I 0 0
  --> hp : ∀ (n K : ℕ) (Q : Fin K → ℝ), 0 ≤ ∑ i, Q i.1 * Q i.2 * I (n + ↑i.1 + ↑i.2) 0
  have e4 (n j) : jsum 1 n (I j) = I (n + j) 0 := by
    induction n generalizing j with
    --> e : ∀ (s : ℤ), ∑ i, Q i * jac 1 (n + ↑i) s = jac 1 N s * P s  ⊢ jsum 1 0 (I j) = I (0 + j) 0
    | zero => simp [jsum_zero]
    --> ih : ∀ (j : ℕ), jsum 1 n (I j) = I (n + j) 0  ⊢ jsum 1 (n + 1) (I j) = I (n + 1 + j) 0
    | succ n ih => rw [jsum_succ, one_pow, e1, ih, add_right_comm, add_assoc]
  have e5 (j) (s : ℤ) (hs : j ≤ s.natAbs) : I j s = (-a) ^ j * I 0 s := by
    induction j generalizing s with
    --> hs : 0 ≤ s.natAbs  ⊢ I 0 s = (-a) ^ 0 * I 0 s
    | zero => simp
    | succ j ih =>
      --> ih : ∀ (s : ℤ), j ≤ s.natAbs → I j s = (-a) ^ j * I 0 s;  hs : j + 1 ≤ s.natAbs
      --> ⊢ I (j + 1) s = (-a) ^ (j + 1) * I 0 s
      rw [pow_succ, mul_assoc, ← e2 s (by omega), ← e1, ← e1, jstep, jstep, ih _ (by omega), ih _ (by omega), ih _ (by omega)]
      --> ⊢ (1 + 1 ^ 2) * ((-a) ^ j * I 0 s) + 1 * ((-a) ^ j * I 0 (s - 1) + (-a) ^ j * I 0 (s + 1)) = (-a) ^ j * ((1 + 1 ^ 2) * I 0 s + 1 * (I 0 (s - 1) + I 0 (s + 1)))
      ring
  refine nonneg_of_mul_nonneg_right (a := ∑ i, Q i * (-1) ^ (i + K) * (a ^ i.1 * (-x) ^ K * I 0 0)) ((hp n _ Q).trans_eq ?_)
    (Finset.sum_pos (fun i _ => mul_pos (hQ i) (by have := neg_pos.2 h0; positivity)) Finset.univ_nonempty)
  --> ⊢ ∑ i, Q i.1 * Q i.2 * I (n + ↑i.1 + ↑i.2) 0 = (∑ i, Q i * (-1) ^ (↑i + K) * (a ^ ↑i * (-x) ^ K * I 0 0)) * …
  rw [Fintype.sum_prod_type_right, Finset.sum_mul]
  --> ⊢ ∑ y, ∑ x, Q (x, y).1 * Q (x, y).2 * I (n + ↑(x, y).1 + ↑(x, y).2) 0 = ∑ i, … * …
  refine Finset.sum_congr rfl fun j _ => ?_
  --> j : Fin (K + 1);  x✝ : j ∈ Finset.univ
  --> ⊢ ∑ x, Q (x, j).1 * Q (x, j).2 * I (n + ↑(x, j).1 + ↑(x, j).2) 0 = Q j * (-1) ^ (↑j + K) * (a ^ ↑j * (-x) ^ K * I 0 0) * …
  simp only [← e4 _ j, mul_right_comm _ (Q j) (jsum ..), ← Finset.sum_mul, ← jsum_comb e]
  --> ⊢ (jsum 1 N fun s => P s * I (↑j) s) * Q j = …
  rw [jsum, jsum, Finset.sum_mul, Finset.mul_sum]
  --> ⊢ ∑ i ∈ Finset.Icc (-↑N) ↑N, jac 1 N i * (P i * I (↑j) i) * Q j = ∑ i ∈ Finset.Icc (-↑N) ↑N, … * (jac 1 N i * (P i * x ^ (i.natAbs - K)))
  refine Finset.sum_congr rfl fun s _ => ?_
  --> s : ℤ;  x✝ : s ∈ Finset.Icc (-↑N) ↑N
  --> ⊢ jac 1 N s * (P s * I (↑j) s) * Q j = … * (jac 1 N s * (P s * x ^ (s.natAbs - K)))
  rcases lt_or_ge s.natAbs K with hs | hs
  --> hs : s.natAbs < K
  · simp [hP s hs]
  --> hs : K ≤ s.natAbs
  rw [e5 j s (by omega), e3, ← pow_sub_mul_pow x hs, show x ^ K = (-1) ^ K * (-x) ^ K by simp [← mul_pow]]
  --> ⊢ jac 1 N s * (P s * ((-a) ^ ↑j * (x ^ (s.natAbs - K) * ((-1) ^ K * (-x) ^ K) * I 0 0))) * Q j = …
  generalize -x = y
  --> y : ℝ
  --> ⊢ jac 1 N s * (P s * ((-a) ^ ↑j * (x ^ (s.natAbs - K) * ((-1) ^ K * y ^ K) * I 0 0))) * Q j = Q j * (-1) ^ (↑j + K) * (a ^ ↑j * y ^ K * I 0 0) * …
  ring

#pace
theorem jac_quart (n : ℕ) (s : ℤ) : ∑ i, (n + 2) * (n + 1) * ![(4 : ℝ) * (2 * n + 3) * (2 * n + 1), -(4 * (n + 2) * (2 * n + 3)),
    (n + 2) * (n + 3)] i * jac 1 (n + i) s = jac 1 (n + 2) s * quart s := by
  have := jac_one_sq (n + 1) s
  --> this : ↑s ^ 2 * jac 1 (n + 1 + 1) s = (↑(n + 1) + 1) ^ 2 * jac 1 (n + 1 + 1) s - (2 * ↑(n + 1) + 2) * (2 * ↑(n + 1) + 1) * jac 1 (n + 1) s
  push_cast at this
  --> this : ↑s ^ 2 * jac 1 (n + 1 + 1) s = (↑n + 1 + 1) ^ 2 * jac 1 (n + 1 + 1) s - (2 * (↑n + 1) + 2) * (2 * (↑n + 1) + 1) * jac 1 (n + 1) s
  simp [Fin.sum_univ_three, quart]
  --> ⊢ (↑n + 2) * (↑n + 1) * (4 * (2 * ↑n + 3) * (2 * ↑n + 1)) * jac 1 n s + -((↑n + 2) * (↑n + 1) * (4 * (↑n + 2) * (2 * ↑n + 3)) * jac 1 (n + 1) s) + (↑n + 2) * (↑n + 1) * ((↑n + 2) * (↑n + 3)) * jac 1 (n + 2) s = jac 1 (n + 2) s * (↑s ^ 4 - ↑s ^ 2)
  linear_combination (1 - (s : ℝ) ^ 2 - (n + 2) ^ 2) * this + (2 * n + 4) * (2 * n + 3) * jac_one_sq n s

def sext (c : ℝ) (s : ℤ) : ℝ := quart s * (s ^ 2 + c)

#pace
theorem jac_sext (n : ℕ) (s : ℤ) : ∑ i, (n + 3) * (n + 2) * (n + 1) * ![-((8 : ℝ) * (2 * n + 5) * (2 * n + 3) * (2 * n + 1)),
    12 * (2 * n + 5) * (2 * n + 3) * (n + 3), -(6 * (2 * n + 5) * (n + 3) * (n + 4)), (n + 3) * (n + 4) * (n + 5)] i * jac 1 (n + i) s =
      jac 1 (n + 3) s * sext (-4) s := by
  linear_combination (norm := (simp [Fin.sum_univ_succ, sext]; ring_nf)) (n + 1) * (n + 5) * jac_quart (n + 1) s -
    (2 * n + 6) * (2 * n + 5) * jac_quart n s - quart s * jac_one_sq (n + 2) s

#pace
theorem jsum_pow {x : ℝ} (h1 : -1 < x) (h0 : x < 0) : ∀ N, 0 ≤ jsum 1 N fun s => quart s * x ^ (s.natAbs - 2)
  | 0 | 1 => Finset.sum_nonneg fun s hs => by simp [quart_small (s := s) (by rw [Finset.mem_Icc] at hs; omega)]
  | n + 2 => pade h1 h0 (jac_quart n) (fun _ => quart_small) fun i => by fin_cases i <;> norm_num <;> positivity

#pace
theorem jsum_sext {x c : ℝ} (h1 : -1 < x) (h0 : x < 0) (hc : 8 ≤ c) (n : ℕ) : 0 ≤ jsum 1 (n + 6) fun s => sext c s * x ^ (s.natAbs - 2) := by
  have hs (s : ℤ) (hs : s.natAbs < 3) : sext (-4) s = 0 := by
    obtain rfl | rfl | h : s = 2 ∨ s = -2 ∨ s.natAbs < 2 := by omega
    --> ⊢ sext (-4) 2 = 0
    exacts [by norm_num [sext], by norm_num [sext], mul_eq_zero_of_left (quart_small h) _]
  have h2 := pade h1 h0 (jac_sext (n + 2)) hs fun i => by fin_cases i <;> norm_num <;> positivity
  --> h2 : 0 ≤ jsum 1 (n + 2 + 3) fun s => sext (-4) s * x ^ (s.natAbs - 3)
  have e (N) {P : ℤ → ℝ} (hP : ∀ s, s.natAbs < 2 → P s = 0) :
      jsum 1 N (fun s => P s * x ^ s.natAbs) = jsum 1 N (fun s => P s * x ^ (s.natAbs - 2)) * x ^ 2 := by
    simp only [jsum, Finset.sum_mul, mul_assoc]
    --> ⊢ ∑ x_1 ∈ Finset.Icc (-↑N) ↑N, jac 1 N x_1 * (P x_1 * x ^ x_1.natAbs) = ∑ x_1 ∈ Finset.Icc (-↑N) ↑N, jac 1 N x_1 * (P x_1 * (x ^ (x_1.natAbs - 2) * x ^ 2))
    exact Finset.sum_congr rfl fun s _ => (lt_or_ge s.natAbs 2).elim (fun h => by simp [hP s h]) fun h => by rw [pow_sub_mul_pow x h]
  have e1 := (e _ fun _ => quart_small).symm.trans (jsum_comb (jac_quart (n + 4)) _)
  --> e1 : (jsum 1 (n + 4 + 2) fun s => quart s * x ^ (s.natAbs - 2)) * x ^ 2 = ∑ i, (↑(n + 4) + 2) * (↑(n + 4) + 1) * ![4 * (2 * ↑(n + 4) + 3) * (2 * ↑(n + 4) + 1), -(4 * (↑(n + 4) + 2) * (2 * ↑(n + 4) + 3)), (↑(n + 4) + 2) * (↑(n + 4) + 3)] i * jsum 1 (n + 4 + ↑i) fun s => x ^ s.natAbs
  have e2 := (e _ fun s h => hs s (by omega)).symm.trans (jsum_comb (jac_sext (n + 3)) _)
  --> e2 : (jsum 1 (n + 3 + 3) fun s => sext (-4) s * x ^ (s.natAbs - 2)) * x ^ 2 = ∑ i, (↑(n + 3) + 3) * (↑(n + 3) + 2) * (↑(n + 3) + 1) * ![-(8 * (2 * ↑(n + 3) + 5) * (2 * ↑(n + 3) + 3) * (2 * ↑(n + 3) + 1)), 12 * (2 * ↑(n + 3) + 5) * (2 * ↑(n + 3) + 3) * (↑(n + 3) + 3), -(6 * (2 * ↑(n + 3) + 5) * (↑(n + 3) + 3) * (↑(n + 3) + 4)), (↑(n + 3) + 3) * (↑(n + 3) + 4) * (↑(n + 3) + 5)] i * jsum 1 (n + 3 + ↑i) fun s => x ^ s.natAbs
  have e3 := (mul_nonneg h2 (sq_nonneg (x * (1 + x)))).trans_eq <| (Finset.sum_mul ..).trans <| Eq.trans (Finset.sum_congr rfl fun s _ => by
    --> s : ℤ;  x✝ : s ∈ Finset.Icc (-↑(n + 2 + 3)) ↑(n + 2 + 3)
    --> ⊢ jac 1 (n + 2 + 3) s * (fun s => sext (-4) s * x ^ (s.natAbs - 3)) s * (x * (1 + x)) ^ 2 = jac 1 (n + 2 + 3) s * (fun s => sext (-4) s * jstep 1 (fun s => x ^ s.natAbs) s) s
    rcases lt_or_ge s.natAbs 3 with h | h
    --> h : s.natAbs < 3
    · simp [hs s h]
    --> h : 3 ≤ s.natAbs
    obtain ⟨k, h⟩ := Nat.exists_eq_add_of_le' h
    --> k : ℕ;  h : s.natAbs = k + 3
    obtain h' | h' : (s - 1).natAbs = k + 2 ∧ (s + 1).natAbs = k + 4 ∨ (s - 1).natAbs = k + 4 ∧ (s + 1).natAbs = k + 2 := by omega
    all_goals simp only [jstep, h, h', Nat.add_sub_cancel]; ring) (jsum_comb (jac_sext (n + 2)) (jstep 1 fun s => x ^ s.natAbs))
  --> e3 : 0 ≤ ∑ i, (↑(n + 2) + 3) * (↑(n + 2) + 2) * (↑(n + 2) + 1) * ![-(8 * (2 * ↑(n + 2) + 5) * (2 * ↑(n + 2) + 3) * (2 * ↑(n + 2) + 1)), 12 * (2 * ↑(n + 2) + 5) * (2 * ↑(n + 2) + 3) * (↑(n + 2) + 3), -(6 * (2 * ↑(n + 2) + 5) * (↑(n + 2) + 3) * (↑(n + 2) + 4)), (↑(n + 2) + 3) * (↑(n + 2) + 4) * (↑(n + 2) + 5)] i * jsum 1 (n + 2 + ↑i) (jstep 1 fun s => x ^ s.natAbs)
  have e4 (n W) := (one_pow (M := ℝ) _ ▸ jsum_succ 1 n W :).symm
  --> e4 : ∀ (n : ℕ) (W : ℤ → ℝ), jsum 1 n (jstep 1 W) = jsum 1 (n + 1) W
  simp only [e4, Fin.sum_univ_succ, Fin.sum_univ_zero, Matrix.cons_val_succ, Matrix.cons_val_zero, Fin.val_succ, Fin.val_zero, add_assoc,
    Nat.reduceAdd, Nat.cast_add, Nat.cast_ofNat] at e1 e2 e3
  --> e1 : (jsum 1 (n + 6) …) * x ^ 2 = ((↑n + (4 + 2)) * (↑n + (4 + 1)) * (4 * (2 * (↑n + 4) + 3) * (2 * (↑n + 4) + 1)) * jsum 1 (n + 4) fun s => x ^ s.natAbs) + (((↑n + (4 + 2)) * (↑n + (4 + 1)) * -(4 * (↑n + (4 + 2)) * (2 * (↑n + 4) + 3)) * jsum 1 (n + 5) fun s => x ^ s.natAbs) + (((↑n + (4 + 2)) * (↑n + (4 + 1)) * ((↑n + (4 + 2)) * (↑n + (4 + 3))) * jsum 1 (n + 6) fun s => x ^ s.natAbs) + 0))
  have e5 (W : ℤ → ℝ) : jsum 1 (n + 6) (fun s => sext c s * W s) =
      jsum 1 (n + 6) (fun s => sext (-4) s * W s) + (c + 4) * jsum 1 (n + 6) fun s => quart s * W s := by
    simp only [jsum, Finset.mul_sum, ← Finset.sum_add_distrib, sext]
    --> ⊢ ∑ s ∈ Finset.Icc (-↑(n + 6)) ↑(n + 6), jac 1 (n + 6) s * (quart s * (↑s ^ 2 + c) * W s) = ∑ x ∈ Finset.Icc (-↑(n + 6)) ↑(n + 6), (jac 1 (n + 6) x * (quart x * (↑x ^ 2 + -4) * W x) + (c + 4) * (jac 1 (n + 6) x * (quart x * W x)))
    exact Finset.sum_congr rfl fun _ _ => by ring
  have h3 := jsum_pow h1 h0 (n + 6)
  --> h3 : 0 ≤ jsum 1 (n + 6) fun s => quart s * x ^ (s.natAbs - 2)
  have := h0.ne
  --> this : x ≠ 0
  grw [e5, ← hc]
  --> ⊢ 0 ≤ (jsum 1 (n + 6) fun s => sext (-4) s * x ^ (s.natAbs - 2)) + (8 + 4) * jsum 1 (n + 6) fun s => quart s * x ^ (s.natAbs - 2)
  exact nonneg_of_mul_nonneg_right (a := x ^ 2 * (n + 3) * (2 * n + 5))
    (by linear_combination (n + 6) * (2 * n + 11) * e3 - (n + 3) * (2 * n + 5) * e2 - 15 * (n + 3) * (n + 4) * e1 + 9 * n * (n + 3) * x ^ 2 * h3)
    (by positivity)

#pace
theorem jsum_jstep (a : ℝ) (n : ℕ) (W : ℤ → ℝ) : jsum 1 n (jstep a W) = (1 - a) ^ 2 * jsum 1 n W + a * jsum 1 (n + 1) W := by
  rw [jsum_succ]
  --> ⊢ jsum 1 n (jstep a W) = (1 - a) ^ 2 * jsum 1 n W + a * jsum 1 n (jstep (1 ^ (2 * n + 1)) W)
  simp only [jsum, Finset.mul_sum, ← Finset.sum_add_distrib, jstep, one_pow]
  --> ⊢ ∑ s ∈ Finset.Icc (-↑n) ↑n, jac 1 n s * ((1 + a ^ 2) * W s + a * (W (s - 1) + W (s + 1))) = ∑ x ∈ Finset.Icc (-↑n) ↑n, ((1 - a) ^ 2 * (jac 1 n x * W x) + a * (jac 1 n x * ((1 + 1) * W x + 1 * (W (x - 1) + W (x + 1)))))
  exact Finset.sum_congr rfl fun s _ => by ring

#pace
/-- The first few binomials have little weight in the mixture. -/
theorem jsum_ge {q ε : ℝ} (hq : 0 < q) (h1 : q ≤ 1) (K N : ℕ) {W D : ℤ → ℝ} (hε : 0 ≤ ε) (h0 : ∀ n, 0 ≤ jsum 1 n D)
    (hD : ∀ n, 2 * jsum 1 n D ≤ jsum 1 (n + 1) D) (hW : ∀ n, -(ε / 4 ^ n * jsum 1 n D) ≤ jsum 1 n W) :
    -(ε / (4 * q ^ min N K) ^ min N K * jsum q N D) ≤ jsum q N W := by
  induction N generalizing W D ε with
  --> ⊢ -(ε / (4 * q ^ min 0 K) ^ min 0 K * jsum q 0 D) ≤ jsum q 0 W
  | zero => simpa [jsum_zero] using hW 0
  | succ N ih =>
    --> ih : ∀ {ε : ℝ} {W D : ℤ → ℝ}, 0 ≤ ε → (∀ (n : ℕ), 0 ≤ jsum 1 n D) → (∀ (n : ℕ), 2 * jsum 1 n D ≤ jsum 1 (n + 1) D) → (∀ (n : ℕ), -(ε / 4 ^ n * jsum 1 n D) ≤ jsum 1 n W) → -(ε / (4 * q ^ min N K) ^ min N K * jsum q N D) ≤ jsum q N W
    --> ⊢ -(ε / (4 * q ^ min (N + 1) K) ^ min (N + 1) K * jsum q (N + 1) D) ≤ jsum q (N + 1) W
    have a0 := pow_pos hq (2 * N + 1)
    --> a0 : 0 < q ^ (2 * N + 1)
    have a1 := pow_le_one₀ (n := 2 * N + 1) hq.le h1
    --> a1 : q ^ (2 * N + 1) ≤ 1
    obtain ⟨f, hf, e⟩ : ∃ f, (f = 1 ∨ f = 4 * q ^ (2 * N + 1)) ∧ (4 * q ^ min (N + 1) K) ^ min (N + 1) K = f * (4 * q ^ min N K) ^ min N K :=
      (le_or_gt K N).elim (fun h => ⟨_, .inl rfl, by simp [h, h.trans]⟩) fun h => ⟨_, .inr rfl, by rw [min_eq_left h, min_eq_left h.le]; /-> h : N < K  ⊢ (4 * q ^ (N + 1)) ^ (N + 1) = 4 * q ^ (2 * N + 1) * (4 * q ^ N) ^ N -/ ring⟩
    have f0 : 0 < f := by rcases hf with rfl | rfl <;> positivity
    rw [jsum_succ, jsum_succ, e, ← div_div]
    --> ⊢ -(ε / f / (4 * q ^ min N K) ^ min N K * jsum q N (jstep (q ^ (2 * N + 1)) D)) ≤ jsum q N (jstep (q ^ (2 * N + 1)) W)
    generalize q ^ (2 * N + 1) = a at *
    --> a : ℝ;  a0 : 0 < a;  a1 : a ≤ 1;  hf : f = 1 ∨ f = 4 * a
    --> ⊢ -(ε / f / (4 * q ^ min N K) ^ min N K * jsum q N (jstep a D)) ≤ jsum q N (jstep a W)
    refine ih (by positivity) (fun n => ?_) (fun n => ?_) fun n => ?_ <;> simp only [jsum_jstep]
    --> n : ℕ  ⊢ 0 ≤ (1 - a) ^ 2 * jsum 1 n D + a * jsum 1 (n + 1) D
    · linear_combination (1 - a) ^ 2 * h0 n + a * h0 (n + 1)
    --> n : ℕ
    --> ⊢ 2 * ((1 - a) ^ 2 * jsum 1 n D + a * jsum 1 (n + 1) D) ≤ (1 - a) ^ 2 * jsum 1 (n + 1) D + a * jsum 1 (n + 1 + 1) D
    · linear_combination (1 - a) ^ 2 * hD n + a * hD (n + 1)
    --> n : ℕ
    --> ⊢ -(ε / f / 4 ^ n * ((1 - a) ^ 2 * jsum 1 n D + a * jsum 1 (n + 1) D)) ≤ (1 - a) ^ 2 * jsum 1 n W + a * jsum 1 (n + 1) W
    suffices h : (1 - a) ^ 2 * jsum 1 n D + a / 4 * jsum 1 (n + 1) D ≤ ((1 - a) ^ 2 * jsum 1 n D + a * jsum 1 (n + 1) D) / f by
      --> h : (1 - a) ^ 2 * jsum 1 n D + a / 4 * jsum 1 (n + 1) D ≤ ((1 - a) ^ 2 * jsum 1 n D + a * jsum 1 (n + 1) D) / f
      linear_combination (1 - a) ^ 2 * hW n + a * hW (n + 1) + ε / 4 ^ n * h
    rw [le_div_iff₀ f0]
    --> ⊢ ((1 - a) ^ 2 * jsum 1 n D + a / 4 * jsum 1 (n + 1) D) * f ≤ (1 - a) ^ 2 * jsum 1 n D + a * jsum 1 (n + 1) D
    have := sub_nonneg.2 a1
    --> this : 0 ≤ 1 - a
    rcases hf with rfl | rfl
    --> e : (4 * q ^ min (N + 1) K) ^ min (N + 1) K = 1 * (4 * q ^ min N K) ^ min N K;  f0 : 0 < 1
    --> ⊢ ((1 - a) ^ 2 * jsum 1 n D + a / 4 * jsum 1 (n + 1) D) * 1 ≤ (1 - a) ^ 2 * jsum 1 n D + a * jsum 1 (n + 1) D
    · linear_combination 3 / 4 * a * h0 (n + 1)
    --> e : (4 * q ^ min (N + 1) K) ^ min (N + 1) K = 4 * a * (4 * q ^ min N K) ^ min N K;  f0 : 0 < 4 * a
    --> ⊢ ((1 - a) ^ 2 * jsum 1 n D + a / 4 * jsum 1 (n + 1) D) * (4 * a) ≤ (1 - a) ^ 2 * jsum 1 n D + a * jsum 1 (n + 1) D
    · linear_combination a * (1 - a) * hD n + (1 - a) * ((1 - 2 * a) ^ 2 + a) * h0 n

#pace
theorem jsum_nonneg {q : ℝ} (hq : 0 ≤ q) (N : ℕ) {W : ℤ → ℝ} (hW : ∀ n, 0 ≤ jsum 1 n W) : 0 ≤ jsum q N W := by
  induction N generalizing W with
  --> ⊢ 0 ≤ jsum q 0 W
  | zero => exact hW 0
  | succ N ih =>
    --> ih : ∀ {W : ℤ → ℝ}, (∀ (n : ℕ), 0 ≤ jsum 1 n W) → 0 ≤ jsum q N W  ⊢ 0 ≤ jsum q (N + 1) W
    rw [jsum_succ]
    --> ⊢ 0 ≤ jsum q N (jstep (q ^ (2 * N + 1)) W)
    exact ih fun n => (add_nonneg (mul_nonneg (sq_nonneg _) (hW n)) (mul_nonneg (pow_nonneg hq _) (hW _))).trans (jsum_jstep ..).ge

#pace
theorem jac_limit {q : ℝ} (h0 : 0 < q) (h1 : q < 1) (s : ℕ) : (∀ N, jac q N s / jac q N 0 ≤ q ^ s ^ 2) ∧
    Tendsto (fun N => jac q N s / jac q N 0) atTop (𝓝 (q ^ s ^ 2)) := by
  induction s with
  --> ⊢ (∀ (N : ℕ), jac q N ↑0 / jac q N 0 ≤ q ^ 0 ^ 2) ∧ Tendsto (fun N => jac q N ↑0 / jac q N 0) atTop (𝓝 (q ^ 0 ^ 2))
  | zero => simp [(jac_pos h0.le _).ne']
  | succ s ih =>
    --> ih : (∀ (N : ℕ), jac q N ↑s / jac q N 0 ≤ q ^ s ^ 2) ∧ Tendsto (fun N => jac q N ↑s / jac q N 0) atTop (𝓝 (q ^ s ^ 2))
    --> ⊢ (∀ (N : ℕ), jac q N ↑(s + 1) / jac q N 0 ≤ q ^ (s + 1) ^ 2) ∧ Tendsto (fun N => jac q N ↑(s + 1) / jac q N 0) atTop (𝓝 (q ^ (s + 1) ^ 2))
    have hl (N : ℕ) : q ^ (2 * N + 1) < 1 := pow_lt_one₀ h0.le h1 (by simp)
    have hd (N : ℕ) : 0 < 1 - q ^ (2 * N + 1) * q ^ (2 * s + 1) :=
      sub_pos.2 (mul_lt_one_of_nonneg_of_lt_one_left (by positivity) (hl N) (hl s).le)
    have e (N) : jac q N (s + 1 : ℕ) / jac q N 0 = jac q N s / jac q N 0 *
        ((q ^ (2 * s + 1) - q ^ (2 * N + 1)) / (1 - q ^ (2 * N + 1) * q ^ (2 * s + 1))) := by
      have := jac_ratio h0.ne' N s
      --> this : jac q N (↑s + 1) * (1 - q ^ (2 * N + 1) * (q * (q ^ ↑s) ^ 2)) = jac q N ↑s * (q * (q ^ ↑s) ^ 2 - q ^ (2 * N + 1))
      rw [zpow_natCast] at this
      --> this : jac q N (↑s + 1) * (1 - q ^ (2 * N + 1) * (q * (q ^ s) ^ 2)) = jac q N ↑s * (q * (q ^ s) ^ 2 - q ^ (2 * N + 1))
      rw [div_mul_eq_mul_div, ← mul_div_assoc, Nat.cast_succ]
      --> ⊢ jac q N (↑s + 1) / jac q N 0 = jac q N ↑s * (q ^ (2 * s + 1) - q ^ (2 * N + 1)) / … / jac q N 0
      congr 1
      --> ⊢ jac q N (↑s + 1) = jac q N ↑s * (q ^ (2 * s + 1) - q ^ (2 * N + 1)) / (1 - q ^ (2 * N + 1) * q ^ (2 * s + 1))
      rw [eq_div_iff (hd N).ne']
      --> ⊢ jac q N (↑s + 1) * (1 - q ^ (2 * N + 1) * q ^ (2 * s + 1)) = jac q N ↑s * (q ^ (2 * s + 1) - q ^ (2 * N + 1))
      linear_combination this
    rw [show q ^ (s + 1) ^ 2 = q ^ s ^ 2 * q ^ (2 * s + 1) by ring]
    --> ⊢ (∀ (N : ℕ), jac q N ↑(s + 1) / jac q N 0 ≤ q ^ s ^ 2 * q ^ (2 * s + 1)) ∧ Tendsto … atTop (𝓝 (q ^ s ^ 2 * q ^ (2 * s + 1)))
    simp only [e]
    --> ⊢ (∀ (N : ℕ), jac q N ↑s / jac q N 0 * ((q ^ (2 * s + 1) - q ^ (2 * N + 1)) / (1 - q ^ (2 * N + 1) * q ^ (2 * s + 1))) ≤ q ^ s ^ 2 * q ^ (2 * s + 1)) ∧ Tendsto (fun N => jac q N ↑s / jac q N 0 * ((q ^ (2 * s + 1) - q ^ (2 * N + 1)) / (1 - q ^ (2 * N + 1) * q ^ (2 * s + 1)))) atTop (𝓝 (q ^ s ^ 2 * q ^ (2 * s + 1)))
    refine ⟨fun N => mul_le_mul_of_nonneg (ih.1 N) ?_ (div_nonneg (jac_nonneg h0.le _ _) (jac_nonneg h0.le _ _)) (by positivity),
      ih.2.mul ?_⟩
    --> N : ℕ
    --> ⊢ (q ^ (2 * s + 1) - q ^ (2 * N + 1)) / (1 - q ^ (2 * N + 1) * q ^ (2 * s + 1)) ≤ q ^ (2 * s + 1)
    · rw [div_le_iff₀ (hd N)]
      --> ⊢ q ^ (2 * s + 1) - q ^ (2 * N + 1) ≤ q ^ (2 * s + 1) * (1 - q ^ (2 * N + 1) * q ^ (2 * s + 1))
      linear_combination q ^ (2 * N + 1) * (hd s).le
    --> ⊢ Tendsto (fun N => (q ^ (2 * s + 1) - q ^ (2 * N + 1)) / …) atTop (𝓝 (q ^ (2 * s + 1)))
    · have : Tendsto (fun N : ℕ => q ^ (2 * N + 1)) atTop (𝓝 0) :=
        (tendsto_pow_atTop_nhds_zero_of_lt_one h0.le h1).comp (tendsto_atTop_mono (fun n => by simp; omega) tendsto_id)
      simpa [Pi.div_def] using (this.const_sub (q ^ (2 * s + 1))).div ((this.mul_const (q ^ (2 * s + 1))).const_sub 1) (by simp)

#pace
theorem summable_pow_gauss {τ : ℝ} (hτ : 0 < τ) (j : ℕ) : Summable fun s : ℤ => ((s : ℝ) ^ 2) ^ j * Real.exp (-τ * s ^ 2) := by
  refine (summable_pow_mul_jacobiTheta₂_term_bound 0 (div_pos hτ Real.pi_pos) (2 * j)).congr fun s => ?_
  --> s : ℤ  ⊢ ↑|s| ^ (2 * j) * Real.exp (-Real.pi * (τ / Real.pi * ↑s ^ 2 - 2 * 0 * ↑|s|)) = …
  simp [pow_mul, field]

#pace
theorem tendsto_jsum {W : ℤ → ℝ} {B τ : ℝ} {j : ℕ} (hB : ∀ s, |W s| ≤ ((s : ℝ) ^ 2) ^ j * B) (hτ : 0 < τ) :
    Tendsto (fun N => jsum (Real.exp (-τ)) N W / jac (Real.exp (-τ)) N 0) atTop (𝓝 (∑' s : ℤ, Real.exp (-τ * s ^ 2) * W s)) := by
  have h0 := Real.exp_pos (-τ)
  --> h0 : 0 < Real.exp (-τ)
  have hl (s : ℤ) := jac_limit h0 (by simpa using hτ) s.natAbs
  --> hl : ∀ (s : ℤ), (∀ (N : ℕ), jac (Real.exp (-τ)) N ↑s.natAbs / jac (Real.exp (-τ)) N 0 ≤ Real.exp (-τ) ^ s.natAbs ^ 2) ∧ Tendsto (fun N => jac (Real.exp (-τ)) N ↑s.natAbs / jac (Real.exp (-τ)) N 0) atTop (𝓝 (Real.exp (-τ) ^ s.natAbs ^ 2))
  have e (q N) (s : ℤ) : jac q N s.natAbs = jac q N s := by obtain ⟨s, rfl | rfl⟩ := s.eq_nat_or_neg <;> simp [jac_neg]
  have e' (s : ℤ) : Real.exp (-τ) ^ s.natAbs ^ 2 = Real.exp (-τ * s ^ 2) := by simp [← Real.exp_nat_mul, mul_comm]
  simp only [e, e'] at hl
  --> hl : ∀ (s : ℤ), (∀ (N : ℕ), jac (Real.exp (-τ)) N s / jac (Real.exp (-τ)) N 0 ≤ Real.exp (-τ * ↑s ^ 2)) ∧ Tendsto (fun N => jac (Real.exp (-τ)) N s / jac (Real.exp (-τ)) N 0) atTop (𝓝 (Real.exp (-τ * ↑s ^ 2)))
  refine (tendsto_tsum_of_dominated_convergence ((summable_pow_gauss hτ j).mul_right B)
    (fun s => (hl s).2.mul_const (W s)) (.of_forall fun N s => ?_)).congr fun N => ?_
  --> N : ℕ;  s : ℤ
  --> ⊢ ‖jac (Real.exp (-τ)) N s / jac (Real.exp (-τ)) N 0 * W s‖ ≤ (↑s ^ 2) ^ j * Real.exp (-τ * ↑s ^ 2) * B
  · rw [mul_comm _ (Real.exp _), mul_assoc]
    --> ⊢ ‖jac (Real.exp (-τ)) N s / jac (Real.exp (-τ)) N 0 * W s‖ ≤ Real.exp (-τ * ↑s ^ 2) * ((↑s ^ 2) ^ j * B)
    exact norm_mul_le_of_le ((abs_of_nonneg (div_nonneg (jac_nonneg h0.le _ _) (jac_nonneg h0.le _ _))).trans_le ((hl s).1 N)) (hB _)
  --> N : ℕ  ⊢ ∑' (k : ℤ), jac (Real.exp (-τ)) N k / jac (Real.exp (-τ)) N 0 * W k = …
  · simpa only [div_mul_eq_mul_div] using ((hasSum_jac _ _ _).div_const _).tsum_eq

#pace
theorem poly_quart : Poly quart :=
  ⟨fun _ => quart_small, quart_nonneg, fun s => by rw [quart]; /-> ⊢ ↑s ^ 4 - ↑s ^ 2 ≤ (↑s ^ 2) ^ 3 * 5 -/ linarith [show (0 : ℝ) ≤ s ^ 2 * ((s ^ 2 - 1) ^ 2 + s ^ 2 + 4 * s ^ 4) by positivity]⟩

#pace
theorem poly_sext {c : ℝ} (h0 : 8 ≤ c) (h1 : c ≤ 15) : Poly (sext c) :=
  ⟨fun _ h => mul_eq_zero_of_left (quart_small h) _, fun s => mul_nonneg (quart_nonneg s) (by positivity), fun s => by
    --> ⊢ sext c s ≤ (↑s ^ 2) ^ 3 * 5
    have := quart_nonneg s
    --> this : 0 ≤ quart s
    grw [sext, h1, quart]
    --> ⊢ (↑s ^ 4 - ↑s ^ 2) * (↑s ^ 2 + 15) ≤ (↑s ^ 2) ^ 3 * 5
    linarith [show (0 : ℝ) ≤ s ^ 2 * ((4 * s ^ 2 - 7) ^ 2 + 11) by positivity]⟩

variable {m : ℕ → ℝ} {P : ℤ → ℝ} {B τ c : ℝ}

#pace
theorem Poly.abs (h : Poly P) (s : ℤ) (hc : |c| ≤ B) : |P s * c| ≤ ((s : ℝ) ^ 2) ^ 3 * (5 * B) :=
  (norm_mul_le_of_le (α := ℝ) ((abs_of_nonneg (h.nonneg s)).trans_le (h.le s)) hc).trans_eq (mul_assoc ..)

#pace
theorem Hankel.jsum (h : Hankel m B) (hP : Poly P) {n : ℕ} (h1 : ∀ x, -1 < x → x < 0 → 0 ≤ jsum 1 n fun s => P s * x ^ (s.natAbs - 2)) :
    0 ≤ jsum 1 n fun s => P s * m (s.natAbs - 2) := by
  simp only [IR.jsum, ← mul_assoc] at h1 ⊢
  --> h1 : ∀ (x : ℝ), -1 < x → x < 0 → 0 ≤ ∑ x_1 ∈ Finset.Icc (-↑n) ↑n, jac 1 n x_1 * P x_1 * x ^ (x_1.natAbs - 2)
  --> ⊢ 0 ≤ ∑ x ∈ Finset.Icc (-↑n) ↑n, jac 1 n x * P x * m (x.natAbs - 2)
  refine hankel_nonneg h.bdd h.pos _ _ _ fun x hx => ?_
  --> x : ℝ;  hx : x ∈ Set.Icc (-1) 1
  --> ⊢ 0 ≤ ∑ s ∈ Finset.Icc (-↑n) ↑n, jac 1 n s * P s * x ^ (s.natAbs - 2)
  rcases le_total 0 x with h | h
  --> h : 0 ≤ x
  · exact Finset.sum_nonneg fun s _ => mul_nonneg (mul_nonneg (jac_nonneg zero_le_one _ _) (hP.nonneg s)) (pow_nonneg h _)
  --> h : x ≤ 0
  · exact (nonneg_of_punctured (c := 0) (by fun_prop) (by norm_num) (fun x hx _ => h1 x hx.1 hx.2) x ⟨hx.1, h⟩ :)

#pace
theorem Hankel.quart (h : Hankel m B) (hτ : 0 < τ) : 0 ≤ ∑' s : ℤ, Real.exp (-τ * s ^ 2) * (quart s * m (s.natAbs - 2)) :=
  ge_of_tendsto' (tendsto_jsum (fun s => poly_quart.abs s (h.bdd _)) hτ) fun N => div_nonneg
    (jsum_nonneg (Real.exp_nonneg _) N fun n => h.jsum poly_quart fun _ h1 h0 => jsum_pow h1 h0 n) (jac_nonneg (Real.exp_nonneg _) _ _)

#pace
theorem Hankel.sext (h : Hankel m (1 / τ)) (hτ : 0 < τ) (h64 : τ ≤ 1 / 64) (h0 : 8 ≤ c) (h1 : c ≤ 15) :
    -0.01 ≤ ∑' s : ℤ, Real.exp (-τ * s ^ 2) * (sext c s * m (s.natAbs - 2)) := by
  have hP := poly_sext h0 h1
  --> hP : Poly (IR.sext c)
  obtain ⟨K, k1, k2⟩ : ∃ K : ℕ, K ≤ 0.69 / τ ∧ 0.69 / τ < K + 1 := ⟨_, Nat.floor_le (by positivity), Nat.lt_floor_add_one _⟩
  refine ge_of_tendsto (tendsto_jsum (fun s => hP.abs s (h.bdd _)) hτ) ((eventually_ge_atTop K).mono fun N hN => ?_)
  --> N : ℕ;  hN : K ≤ N
  --> ⊢ -1e-2 ≤ (IR.jsum (Real.exp (-τ)) N fun s => IR.sext c s * m (s.natAbs - 2)) / jac (Real.exp (-τ)) N 0
  have e (q n) : IR.jsum q n (fun s => if s = 0 then 1 else 0) = jac q n 0 := by simp [IR.jsum]
  have j0 := jac_nonneg zero_le_one
  --> j0 : ∀ (N : ℕ) (s : ℤ), 0 ≤ jac 1 N s
  have j2 (n) : 2 * jac 1 n 0 ≤ jac 1 (n + 1) 0 := by rw [jac, jstep, one_pow]; /-> ⊢ 2 * jac 1 n 0 ≤ (1 + 1 ^ 2) * jac 1 n 0 + 1 * (jac 1 n (0 - 1) + jac 1 n (0 + 1)) -/ linarith [j0 n (0 - 1), j0 n (0 + 1)]
  have := jac_pos (Real.exp_nonneg (-τ)) N
  --> this : 0 < jac (Real.exp (-τ)) N 0
  grw [← jsum_ge (ε := 78125 * 8 ^ 5 / τ) (D := fun s => if s = 0 then 1 else 0) (Real.exp_pos (-τ)) (by simpa using hτ.le) K N (by positivity)
    (by simp only [e, j0, implies_true]) (by simpa only [e]) fun n => ?_, e, min_eq_right hN, neg_div, mul_div_cancel_right₀ _ this.ne']
  --> ⊢ -1e-2 ≤ -(78125 * 8 ^ 5 / τ / (4 * Real.exp (-τ) ^ K) ^ K)
  · grw [← show 2⁻¹ ≤ Real.exp (-τ) ^ K by
      rw [← Real.exp_nat_mul, ← Real.log_le_iff_le_exp (by norm_num), Real.log_inv]
      --> ⊢ -Real.log 2 ≤ ↑K * -τ
      linarith [(le_div_iff₀ hτ).1 k1, Real.log_two_gt_d9]]
    --> ⊢ -1e-2 ≤ -(78125 * 8 ^ 5 / τ / (4 * 2⁻¹) ^ K)
    have k3 : ∀ K ≥ 44, ((K : ℕ) + 1 : ℝ) ≤ 45 / 2 ^ 44 * (4 * 2⁻¹) ^ K :=
      Nat.le_induction (by norm_num) fun K _ h => by push_cast; /-> k1 : ↑K✝ ≤ 0.69 / τ;  k2 : 0.69 / τ < ↑K✝ + 1;  hN : K✝ ≤ N;  x✝ : 44 ≤ K;  h : ↑K + 1 ≤ 45 / 2 ^ 44 * (4 * 2⁻¹) ^ K  ⊢ ↑K + 1 + 1 ≤ 45 / 2 ^ 44 * (4 * 2⁻¹) ^ (K + 1) -/ linear_combination 2 * h + K.cast_nonneg (α := ℝ)
    rw [neg_le_neg_iff, div_le_iff₀ (by positivity)]
    --> ⊢ 78125 * 8 ^ 5 / τ ≤ 1e-2 * (4 * 2⁻¹) ^ K
    have k4 := inv_anti₀ hτ h64
    --> k4 : (1 / 64)⁻¹ ≤ τ⁻¹
    simp only [div_eq_mul_inv _ τ] at k2 ⊢
    --> k2 : 0.69 * τ⁻¹ < ↑K + 1  ⊢ 78125 * 8 ^ 5 * τ⁻¹ ≤ 1e-2 * (4 * 2⁻¹) ^ K
    linarith [k3 K ((Nat.cast_lt (α := ℝ)).1 (by push_cast; /-> ⊢ 43 < ↑K -/ linarith))]
  --> n : ℕ  ⊢ -(78125 * 8 ^ 5 / τ / 4 ^ n * IR.jsum 1 n fun s => if s = 0 then 1 else 0) ≤ IR.jsum 1 n …
  rw [e]
  --> ⊢ -(78125 * 8 ^ 5 / τ / 4 ^ n * jac 1 n 0) ≤ IR.jsum 1 n fun s => IR.sext c s * m (s.natAbs - 2)
  rcases le_or_gt 6 n with hn | hn
  --> hn : 6 ≤ n
  · obtain ⟨n, rfl⟩ := Nat.exists_eq_add_of_le' hn
    --> hn : 6 ≤ n + 6  ⊢ -(78125 * 8 ^ 5 / τ / 4 ^ (n + 6) * jac 1 (n + 6) 0) ≤ IR.jsum 1 (n + 6) …
    exact (neg_nonpos.2 (mul_nonneg (by positivity) (j0 ..))).trans (h.jsum hP fun _ h2 h3 => jsum_sext h2 h3 h0 n)
  --> hn : n < 6
  have e1 (n) (c : ℝ) : IR.jsum 1 n (fun _ => c) = 4 ^ n * c := by
    induction n generalizing c with
    --> hn : n < 6  ⊢ (IR.jsum 1 0 fun x => c) = 4 ^ 0 * c
    | zero => simp [jsum_zero]
    --> ih : ∀ (c : ℝ), (IR.jsum 1 n fun x => c) = 4 ^ n * c
    --> ⊢ (IR.jsum 1 (n + 1) fun x => c) = 4 ^ (n + 1) * c
    | succ n ih => exact (jsum_succ ..).trans ((ih (jstep _ (fun _ => c) 0)).trans (by rw [jstep]; /-> ⊢ 4 ^ n * ((1 + (1 ^ (2 * n + 1)) ^ 2) * c + 1 ^ (2 * n + 1) * (c + c)) = 4 ^ (n + 1) * c -/ ring))
  --> e1 : ∀ (n : ℕ) (c : ℝ), (IR.jsum 1 n fun x => c) = 4 ^ n * c
  refine le_trans ?_ ((e1 n (-((5 ^ 2) ^ 3 * (5 * (1 / τ))))).ge.trans (Finset.sum_le_sum fun s hs =>
    mul_le_mul_of_nonneg_left (neg_le_of_abs_le ((hP.abs s (h.bdd _)).trans ?_)) (j0 ..)))
  --> ⊢ -(78125 * 8 ^ 5 / τ / 4 ^ n * jac 1 n 0) ≤ 4 ^ n * -((5 ^ 2) ^ 3 * (5 * (1 / τ)))
  · grw [← geom_le (u := (jac 1 · 0)) zero_le_two n fun n _ => j2 n, show jac 1 0 0 = 1 from rfl]
    --> ⊢ -(78125 * 8 ^ 5 / τ / 4 ^ n * (2 ^ n * 1)) ≤ 4 ^ n * -((5 ^ 2) ^ 3 * (5 * (1 / τ)))
    field_simp
    --> ⊢ -(78125 * 8 ^ 5 * 2 ^ n) ≤ -((4 ^ n) ^ 2 * 5 ^ 7)
    interval_cases n <;> norm_num
  --> s : ℤ;  hs : s ∈ Finset.Icc (-↑n) ↑n  ⊢ (↑s ^ 2) ^ 3 * (5 * (1 / τ)) ≤ (5 ^ 2) ^ 3 * (5 * (1 / τ))
  · rw [← sq_abs]
    --> ⊢ (|↑s| ^ 2) ^ 3 * (5 * (1 / τ)) ≤ (5 ^ 2) ^ 3 * (5 * (1 / τ))
    gcongr
    --> ⊢ |↑s| ≤ 5
    exact_mod_cast (abs_le.2 (Finset.mem_Icc.1 hs)).trans (by omega)

end DG.IR

end

section -- IR.Concave



/-! `∑ S x * y ^ |x|²` is concave in `y`, because `6 (|x|⁴ - |x|²)` is a sum of `s⁴ - s²` over the four mirror directions. -/

namespace DG.IR

open Filter Topology Problem Real

noncomputable section

variable {γ τ B M : ℝ} {F : Site → ℝ}

def gsum (γ : ℝ) : ℝ := (∑' d : ℤ, ((d : ℝ) ^ 2) ^ 0 * exp (-(γ / 2) * d ^ 2)) * exp γ

#pace
theorem gauss_shift (hγ : 0 < γ) (z : ℝ) : ∃ r ≤ gsum γ, HasSum (fun d : ℤ => exp (-γ * (d + z) ^ 2)) r := by
  have hC : HasSum _ (gsum γ) := (summable_pow_gauss (half_pos hγ) 0).hasSum.mul_right (exp γ)
  --> hC : HasSum (fun i => (↑i ^ 2) ^ 0 * rexp (-(γ / 2) * ↑i ^ 2) * rexp γ) (gsum γ)
  have h1 := (Equiv.addRight ⌊z⌋).hasSum_iff.2 hC
  --> h1 : HasSum ((fun i => (↑i ^ 2) ^ 0 * rexp (-(γ / 2) * ↑i ^ 2) * rexp γ) ∘ ⇑(Equiv.addRight ⌊z⌋)) (gsum γ)
  simp only [Function.comp_def, pow_zero, one_mul, ← exp_add, Equiv.coe_addRight, Int.cast_add] at h1
  --> h1 : HasSum (fun x => rexp (-(γ / 2) * (↑x + ↑⌊z⌋) ^ 2 + γ)) (gsum γ)
  have h2 (d : ℤ) : exp (-γ * (d + z) ^ 2) ≤ exp (-(γ / 2) * (d + ⌊z⌋) ^ 2 + γ) := by
    have : (z - ⌊z⌋) ^ 2 ≤ 1 := pow_le_one₀ (Int.fract_nonneg z) (Int.fract_lt_one z).le
    rw [exp_le_exp]
    --> ⊢ -γ * (↑d + z) ^ 2 ≤ -(γ / 2) * (↑d + ↑⌊z⌋) ^ 2 + γ
    linear_combination γ * this + γ / 2 * sq_nonneg (d + 2 * z - ⌊z⌋)
  have h3 := (h1.summable.of_nonneg_of_le (fun _ => (exp_pos _).le) h2).hasSum
  --> h3 : HasSum (fun x => rexp (-γ * (↑x + z) ^ 2)) (∑' (b : ℤ), rexp (-γ * (↑b + z) ^ 2))
  exact ⟨_, hasSum_le h2 h3 h1, h3⟩

#pace
theorem hasSum_rexp (x : ℝ) : HasSum (fun n : ℕ => x ^ n / n.factorial) (exp x) :=
  exp_eq_exp_ℝ ▸ NormedSpace.expSeries_div_hasSum_exp x

#pace
theorem schur_gauss {α : Type*} {T : Finset α} {k : α → α → ℝ} (h : ∀ a : α → ℝ, ∑ i ∈ T, ∑ j ∈ T, a i * a j * k i j ≤ 0)
    (hγ : 0 < γ) (D a : α → ℝ) : ∑ i ∈ T, ∑ j ∈ T, a i * a j * (k i j * exp (-γ * (D i - D j) ^ 2)) ≤ 0 := by
  refine HasSum.nonpos (fun n : ℕ => mul_nonpos_of_nonneg_of_nonpos (a := (2 * γ) ^ n / n.factorial) (by positivity)
    (h fun i => a i * exp (-γ * D i ^ 2) * D i ^ n)) (L := .unconditional _) ?_
  --> ⊢ HasSum (fun n => (2 * γ) ^ n / ↑n.factorial * ∑ i ∈ T, ∑ j ∈ T, a i * rexp (-γ * D i ^ 2) * D i ^ n * (a j * rexp (-γ * D j ^ 2) * D j ^ n) * k i j) (∑ i ∈ T, …)
  simp only [Finset.mul_sum]
  --> ⊢ HasSum (fun n => ∑ x ∈ T, ∑ i ∈ T, (2 * γ) ^ n / ↑n.factorial * (a x * rexp (-γ * D x ^ 2) * D x ^ n * (a i * rexp (-γ * D i ^ 2) * D i ^ n) * k x i)) …
  refine hasSum_sum fun i _ => hasSum_sum fun j _ => ?_
  --> i : α;  x✝¹ : i ∈ T;  j : α;  x✝ : j ∈ T
  --> ⊢ HasSum (fun n => (2 * γ) ^ n / ↑n.factorial * (a i * rexp (-γ * D i ^ 2) * D i ^ n * (a j * rexp (-γ * D j ^ 2) * D j ^ n) * k i j)) (a i * a j * …)
  rw [show -γ * (D i - D j) ^ 2 = -γ * D i ^ 2 + -γ * D j ^ 2 + 2 * γ * D i * D j by ring]
  --> ⊢ HasSum … (a i * a j * (k i j * rexp (-γ * D i ^ 2 + -γ * D j ^ 2 + 2 * γ * D i * D j)))
  simp only [exp_add, ← mul_assoc]
  --> ⊢ HasSum (fun n => (2 * γ) ^ n / ↑n.factorial * a i * rexp (-γ * D i ^ 2) * D i ^ n * a j * rexp (-γ * D j ^ 2) * D j ^ n * k i j) (a i * a j * k i j * rexp (-γ * D i ^ 2) * rexp (-γ * D j ^ 2) * rexp (2 * γ * D i * D j))
  exact ((hasSum_rexp _).mul_left _).congr_fun fun n => by ring

#pace
theorem RP.gauss {b : ℤ} (h : RP F b) (he : ∀ x, F (-x) = F x) (hB : ∀ x, |F x| ≤ B) (hγ : 0 < γ) :
    ∃ m, Hankel m (B * gsum γ) ∧ ∀ s : ℤ, 2 ≤ s.natAbs → ∑' d : ℤ, F (s, d) * exp (-γ * (d + b * s / 2) ^ 2) = -m (s.natAbs - 2) := by
  have (s : ℤ) : ∃ m, |m| ≤ B * gsum γ ∧ HasSum (fun d : ℤ => F (s, d) * exp (-γ * (d + b * s / 2) ^ 2)) m := by
    obtain ⟨r, hr, h1⟩ := gauss_shift hγ (b * s / 2)
    --> r : ℝ;  hr : r ≤ gsum γ;  h1 : HasSum (fun d => rexp (-γ * (↑d + ↑b * ↑s / 2) ^ 2)) r
    have h2 (d : ℤ) := norm_mul_le_of_le (α := ℝ) (hB (s, d)) (abs_exp (-γ * (d + b * s / 2) ^ 2)).le
    --> h2 : ∀ (d : ℤ), ‖F (s, d) * rexp (-γ * (↑d + ↑b * ↑s / 2) ^ 2)‖ ≤ B * rexp (-γ * (↑d + ↑b * ↑s / 2) ^ 2)
    exact ⟨_, (tsum_of_norm_bounded (h1.mul_left B) h2).trans (mul_le_mul_of_nonneg_left hr ((abs_nonneg _).trans (hB 0))),
      ((h1.mul_left B).summable.of_norm_bounded h2).hasSum⟩
  choose m hm1 hm using this
  --> m : ℤ → ℝ;  hm1 : ∀ (s : ℤ), |m s| ≤ B * gsum γ
  --> hm : ∀ (s : ℤ), HasSum (fun d => F (s, d) * rexp (-γ * (↑d + ↑b * ↑s / 2) ^ 2)) (m s)
  have hn (s : ℤ) : m (-s) = m s := (hm _).unique <| ((Equiv.neg ℤ).hasSum_iff.2 (hm s)).congr_fun fun d => by
    --> s d : ℤ  ⊢ F (-s, d) * rexp (-γ * (↑d + ↑b * ↑(-s) / 2) ^ 2) = ((fun d => …) ∘ ⇑(Equiv.neg ℤ)) d
    rw [← he]
    --> ⊢ F (-(-s, d)) * … = …
    simp only [Prod.neg_mk, neg_neg, Function.comp_apply, Equiv.neg_apply, Int.cast_neg]
    --> ⊢ F (s, -d) * rexp (-γ * (↑d + ↑b * -↑s / 2) ^ 2) = F (s, -d) * rexp (-γ * (-↑d + ↑b * ↑s / 2) ^ 2)
    ring_nf
  refine ⟨fun n => -m (n + 2), ⟨fun n => (abs_neg _).trans_le (hm1 _), fun T a => ?_⟩, fun s h2 => ?_⟩
  swap
  --> s : ℤ;  h2 : 2 ≤ s.natAbs
  --> ⊢ ∑' (d : ℤ), F (s, d) * rexp (-γ * (↑d + ↑b * ↑s / 2) ^ 2) = -(fun n => -m (↑n + 2)) (s.natAbs - 2)
  · rw [(hm _).tsum_eq, neg_neg]
    --> ⊢ m s = m (↑(s.natAbs - 2) + 2)
    obtain hs | hs : (s.natAbs - 2 : ℕ) + 2 = s ∨ (s.natAbs - 2 : ℕ) + 2 = -s := by omega
    · rw [hs]
    · rw [hs, hn]
  --> T : Finset ℕ;  a : ℕ → ℝ  ⊢ 0 ≤ ∑ i ∈ T, ∑ j ∈ T, a i * a j * -m (↑(i + j) + 2)
  simp only [mul_neg, Finset.sum_neg_distrib, neg_nonneg]
  --> ⊢ ∑ x ∈ T, ∑ x_1 ∈ T, a x * a x_1 * m (↑(x + x_1) + 2) ≤ 0
  refine fejer (hasSum_sum fun i _ => hasSum_sum fun (j : ℕ) _ =>
    ((Equiv.subRight (b * (j + 1))).hasSum_iff.2 (hm _)).mul_left _) fun A => ?_
  --> A : Finset ℤ
  --> ⊢ ∑ x ∈ A, ∑ y ∈ A, ∑ i ∈ T, ∑ i_1 ∈ T, a i * a i_1 * ((fun d => F (↑(i + i_1) + 2, d) * rexp (-γ * (↑d + ↑b * ↑(↑(i + i_1) + 2) / 2) ^ 2)) ∘ ⇑(Equiv.subRight (b * (↑i_1 + 1)))) (x - y) ≤ 0
  refine le_of_eq_of_le ?_ (schur_gauss (h (T ×ˢ A)) hγ (fun i => i.2 + b * (i.1 + 1) / 2) fun i => a i.1)
  --> ⊢ … = ∑ i ∈ T ×ˢ A, ∑ j ∈ T ×ˢ A, a i.1 * a j.1 * (F (↑i.1 + ↑j.1 + 2, i.2 - j.2 - b * (↑j.1 + 1)) * rexp (-γ * (↑i.2 + ↑b * (↑i.1 + 1) / 2 - (↑j.2 + ↑b * (↑j.1 + 1) / 2)) ^ 2))
  simp only [Finset.sum_product_right, Function.comp_apply, Equiv.subRight_apply]
  --> ⊢ ∑ x ∈ A, ∑ x_1 ∈ A, ∑ x_2 ∈ T, ∑ x_3 ∈ T, a x_2 * a x_3 * (F (↑(x_2 + x_3) + 2, x - x_1 - b * (↑x_3 + 1)) * rexp (-γ * (↑(x - x_1 - b * (↑x_3 + 1)) + ↑b * ↑(↑(x_2 + x_3) + 2) / 2) ^ 2)) = ∑ x ∈ A, ∑ x_1 ∈ T, ∑ x_2 ∈ A, ∑ x_3 ∈ T, a x_1 * a x_3 * (F (↑x_1 + ↑x_3 + 2, x - x_2 - b * (↑x_3 + 1)) * rexp (-γ * (↑x + ↑b * (↑x_1 + 1) / 2 - (↑x_2 + ↑b * (↑x_3 + 1) / 2)) ^ 2))
  refine Finset.sum_congr rfl fun x _ => Finset.sum_comm.trans <| Finset.sum_congr rfl fun i _ =>
    Finset.sum_congr rfl fun y _ => Finset.sum_congr rfl fun j _ => ?_
  --> x : ℤ;  x✝³ : x ∈ A;  i : ℕ;  x✝² : i ∈ T;  y : ℤ;  x✝¹ : y ∈ A;  j : ℕ;  x✝ : j ∈ T
  --> ⊢ a i * a j * (F (↑(i + j) + 2, x - y - b * (↑j + 1)) * rexp (-γ * (↑(x - y - b * (↑j + 1)) + ↑b * ↑(↑(i + j) + 2) / 2) ^ 2)) = a i * a j * (F (↑i + ↑j + 2, x - y - b * (↑j + 1)) * rexp (-γ * (↑x + ↑b * (↑i + 1) / 2 - (↑y + ↑b * (↑j + 1) / 2)) ^ 2))
  push_cast
  --> ⊢ a i * a j * (… * rexp (-γ * (↑x - ↑y - ↑b * (↑j + 1) + ↑b * (↑i + ↑j + 2) / 2) ^ 2)) = a i * a j * (F (↑i + ↑j + 2, x - y - b * (↑j + 1)) * …)
  congr 4
  --> ⊢ (↑x - ↑y - ↑b * (↑j + 1) + ↑b * (↑i + ↑j + 2) / 2) ^ 2 = (↑x + ↑b * (↑i + 1) / 2 - (↑y + ↑b * (↑j + 1) / 2)) ^ 2
  ring

def nsq (x : Site) : ℝ := (x.1 : ℝ) ^ 2 + (x.2 : ℝ) ^ 2

#pace
theorem nsq_nonneg (x : Site) : 0 ≤ nsq x := by unfold nsq; /-> ⊢ 0 ≤ ↑x.1 ^ 2 + ↑x.2 ^ 2 -/ positivity

section
variable {α : Type*} {F a : α → ℝ}

def mom (F a : α → ℝ) (j : ℕ) (τ : ℝ) : ℝ := ∑' x, F x * (a x ^ j * exp (-τ * a x))

def Grows (a : α → ℝ) : Prop := (∀ x, 0 ≤ a x) ∧ ∀ τ, 0 < τ → Summable fun x => exp (-τ * a x)

#pace
theorem Grows.summable (h : Grows a) (hτ : 0 < τ) (j : ℕ) : Summable fun x => a x ^ j * exp (-τ * a x) := by
  refine ((h.2 _ (half_pos hτ)).mul_left (j.factorial / (τ / 2) ^ j)).of_nonneg_of_le (fun x => ?_) fun x => ?_ <;> have := h.1 x
  --> x : α;  this : 0 ≤ a x  ⊢ 0 ≤ a x ^ j * rexp (-τ * a x)
  · positivity
  --> x : α;  this : 0 ≤ a x
  --> ⊢ a x ^ j * rexp (-τ * a x) ≤ ↑j.factorial / (τ / 2) ^ j * rexp (-(τ / 2) * a x)
  grw [show -(τ / 2) * a x = τ / 2 * a x + -τ * a x by ring, exp_add, ← pow_div_factorial_le_exp (τ / 2 * a x) (by positivity) j, mul_pow]
  --> ⊢ a x ^ j * rexp (-τ * a x) ≤ ↑j.factorial / (τ / 2) ^ j * ((τ / 2) ^ j * a x ^ j / ↑j.factorial * rexp (-τ * a x))
  exact le_of_eq (by field)

#pace
theorem Grows.norm (h : Grows a) (hB : ∀ x, |F x| ≤ B) (j : ℕ) (x : α) (h1 : γ ≤ τ) :
    ‖F x * (a x ^ j * exp (-τ * a x))‖ ≤ B * (a x ^ j * exp (-γ * a x)) := by
  have := h.1 x
  --> this : 0 ≤ a x
  refine norm_mul_le_of_le (hB x) ?_
  --> ⊢ ‖a x ^ j * rexp (-τ * a x)‖ ≤ a x ^ j * rexp (-γ * a x)
  rw [norm_of_nonneg (by positivity)]
  --> ⊢ a x ^ j * rexp (-τ * a x) ≤ a x ^ j * rexp (-γ * a x)
  gcongr

#pace
theorem Grows.hasSum (h : Grows a) (hB : ∀ x, |F x| ≤ B) (hτ : 0 < τ) (j : ℕ) :
    HasSum (fun x => F x * (a x ^ j * exp (-τ * a x))) (mom F a j τ) :=
  (((h.summable hτ j).mul_left B).of_norm_bounded fun x => h.norm hB j x le_rfl).hasSum

#pace
theorem Grows.deriv (h : Grows a) (hB : ∀ x, |F x| ≤ B) (hτ : 0 < τ) (j : ℕ) : HasDerivAt (mom F a j) (-mom F a (j + 1) τ) τ := by
  rw [mom, ← tsum_neg]
  --> ⊢ HasDerivAt (mom F a j) (∑' (b : α), -(F b * (a b ^ (j + 1) * rexp (-τ * a b)))) τ
  refine hasDerivAt_tsum_of_isPreconnected (g' := fun x τ => -(F x * (a x ^ (j + 1) * exp (-τ * a x))))
    ((h.summable (half_pos hτ) (j + 1)).mul_left B) isOpen_Ioi isPreconnected_Ioi (fun x t _ => ?_)
    (fun x t ht => (norm_neg _).trans_le (h.norm hB _ x (le_of_lt ht))) (half_lt_self hτ)
    (h.hasSum hB hτ j).summable (half_lt_self hτ)
  --> x : α;  t : ℝ;  x✝ : t ∈ Set.Ioi (τ / 2)
  --> ⊢ HasDerivAt (fun z => F x * (a x ^ j * rexp (-z * a x))) (-(F x * (a x ^ (j + 1) * rexp (-t * a x)))) t
  exact ((((hasDerivAt_neg' t).mul_const _).exp.const_mul _).const_mul _).congr_deriv (by ring)

end

def Phi (F : Site → ℝ) : ℕ → ℝ → ℝ := mom F nsq

#pace
theorem grows_sq : Grows fun n : ℤ => (n : ℝ) ^ 2 := ⟨fun _ => sq_nonneg _, fun _ h => by simpa using summable_pow_gauss h 0⟩

#pace
theorem grows_nsq : Grows nsq := ⟨nsq_nonneg, fun τ h => by
  --> ⊢ Summable fun x => rexp (-τ * nsq x)
  simpa only [nsq, mul_add, exp_add] using (Lat.hasSum_mul (grows_sq.2 τ h) (grows_sq.2 τ h)).summable⟩

#pace
theorem hasSum_Phi (hB : ∀ x, |F x| ≤ B) (hτ : 0 < τ) (j : ℕ) :
    HasSum (fun x => F x * (nsq x ^ j * exp (-τ * nsq x))) (Phi F j τ) := grows_nsq.hasSum hB hτ j

#pace
theorem refl_covS (hM : 0 ≤ M) : Refl (covS M) (covS M 0) :=
  (exists_spec hM).elim fun _ h => ⟨h.neg, h.bdd, fun c b h1 h2 => covS_rp hM c b (h1 M) (h2 M)⟩

def Along (F : Site → ℝ) (B τ : ℝ) (b : ℕ) (l : Site → ℤ) : Prop := ∃ m, Hankel m (B * gsum (τ * (1 + b))) ∧ ∀ P, Poly P →
  HasSum (fun x => F x * (P (l x) * exp (-τ * nsq x))) (-∑' s : ℤ, exp (-(τ / (1 + b)) * s ^ 2) * (P s * m (s.natAbs - 2)))

#pace
theorem Refl.along (h : Refl F B) (hτ : 0 < τ) :
    Along F B τ 0 (·.1) ∧ Along F B τ 0 (·.2) ∧ Along F B τ 1 (fun x => x.1 + x.2) ∧ Along F B τ 1 fun x => x.1 - x.2 := by
  have key (c : Site ≃+ Site) (b : ℕ) (h1 : ∀ M s n, lapK M (c (-s, n + b * s)) = lapK M (c (s, n)))
      (h2 : ∀ M (x : Site), x.1 ≤ -2 → lapK M (c x) = 0)
      (h3 : ∀ x : Site, nsq (c x) = x.1 ^ 2 / (1 + b) + (1 + b) * (x.2 + b * x.1 / 2) ^ 2) : Along F B τ b fun x => (c.symm x).1 := by
    obtain ⟨m, hm, e⟩ := (h.rp c b h1 h2).gauss (by simp [h.neg, -Prod.forall]) (fun _ => h.bdd _) (γ := τ * (1 + b)) (by positivity)
    --> m : ℕ → ℝ;  hm : Hankel m (B * gsum (τ * (1 + ↑b)))
    --> e : ∀ (s : ℤ), 2 ≤ s.natAbs → ∑' (d : ℤ), F (c (s, d)) * rexp (-(τ * (1 + ↑b)) * (↑d + ↑↑b * ↑s / 2) ^ 2) = -m (s.natAbs - 2)
    refine ⟨m, hm, fun P hP => c.toEquiv.hasSum_iff.1 ?_⟩
    --> P : ℤ → ℝ;  hP : Poly P
    --> ⊢ HasSum ((fun x => F x * (P ((fun x => (c.symm x).1) x) * rexp (-τ * nsq x))) ∘ ⇑c.toEquiv) (-∑' (s : ℤ), rexp (-(τ / (1 + ↑b)) * ↑s ^ 2) * (P s * m (s.natAbs - 2)))
    simp only [Function.comp_def, AddEquiv.toEquiv_eq_coe, EquivLike.coe_coe, c.symm_apply_apply]
    --> ⊢ HasSum (fun x => F (c x) * (P x.1 * rexp (-τ * nsq (c x)))) …
    have hs : Summable fun x => F (c x) * (P x.1 * exp (-τ * nsq (c x))) := by
      refine ((((grows_nsq.summable hτ 3).comp_injective c.injective).mul_left (5 * (1 + b) ^ 3 : ℝ)).mul_left B).of_norm_bounded
        fun x => norm_mul_le_of_le (h.bdd _) ((norm_mul_le_of_le ?_ (abs_exp _).le).trans (mul_assoc ..).le)
      --> x : Site  ⊢ ‖P x.1‖ ≤ 5 * (1 + ↑b) ^ 3 * nsq (c x) ^ 3
      grw [norm_of_nonneg (hP.nonneg _), hP.le, mul_comm, mul_assoc, ← mul_pow, h3, mul_add, mul_div_cancel₀ _ (by positivity)]
      --> ⊢ 5 * (↑x.1 ^ 2) ^ 3 ≤ 5 * (↑x.1 ^ 2 + (1 + ↑b) * ((1 + ↑b) * (↑x.2 + ↑b * ↑x.1 / 2) ^ 2)) ^ 3
      gcongr
      --> ⊢ ↑x.1 ^ 2 ≤ ↑x.1 ^ 2 + (1 + ↑b) * ((1 + ↑b) * (↑x.2 + ↑b * ↑x.1 / 2) ^ 2)
      exact le_add_of_nonneg_right (by positivity)
    rw [hs.hasSum_iff, hs.tsum_prod, ← tsum_neg]
    --> ⊢ ∑' (b : ℤ) (c_1 : ℤ), F (c (b, c_1)) * (P (b, c_1).1 * rexp (-τ * nsq (c (b, c_1)))) = ∑' (b_1 : ℤ), -(rexp (-(τ / (1 + ↑b)) * ↑b_1 ^ 2) * (P b_1 * m (b_1.natAbs - 2)))
    refine tsum_congr fun s => (lt_or_ge s.natAbs 2).elim (fun h => by simp [hP.small s h]) fun h => ?_
    --> s : ℤ;  h : 2 ≤ s.natAbs
    --> ⊢ ∑' (c_1 : ℤ), F (c (s, c_1)) * (P (s, c_1).1 * rexp (-τ * nsq (c (s, c_1)))) = -(rexp (-(τ / (1 + ↑b)) * ↑s ^ 2) * (P s * m (s.natAbs - 2)))
    rw [← mul_neg, ← mul_neg, ← e s h, ← tsum_mul_left, ← tsum_mul_left]
    --> ⊢ … = ∑' (x : ℤ), rexp (-(τ / (1 + ↑b)) * ↑s ^ 2) * (P s * (F (c (s, x)) * rexp (-(τ * (1 + ↑b)) * (↑x + ↑↑b * ↑s / 2) ^ 2)))
    refine tsum_congr fun d => ?_
    --> d : ℤ
    --> ⊢ F (c (s, d)) * (P (s, d).1 * rexp (-τ * nsq (c (s, d)))) = rexp (-(τ / (1 + ↑b)) * ↑s ^ 2) * (P s * (F (c (s, d)) * rexp (-(τ * (1 + ↑b)) * (↑d + ↑↑b * ↑s / 2) ^ 2)))
    rw [h3, mul_add, exp_add]
    --> ⊢ F (c (s, d)) * (P (s, d).1 * (rexp (-τ * (↑(s, d).1 ^ 2 / (1 + ↑b))) * rexp (-τ * ((1 + ↑b) * (↑(s, d).2 + ↑b * ↑(s, d).1 / 2) ^ 2)))) = …
    push_cast
    --> ⊢ F (c (s, d)) * (P s * (rexp (-τ * (↑s ^ 2 / (1 + ↑b))) * rexp (-τ * ((1 + ↑b) * (↑d + ↑b * ↑s / 2) ^ 2)))) = rexp (-(τ / (1 + ↑b)) * ↑s ^ 2) * (P s * (F (c (s, d)) * rexp (-(τ * (1 + ↑b)) * (↑d + ↑b * ↑s / 2) ^ 2)))
    ring_nf
  refine ⟨key ⟨⟨fun x => x, fun x => x, fun _ => rfl, fun _ => rfl⟩, fun _ _ => rfl⟩ 0 ?_ ?_ fun x => by simp [nsq],
    key ⟨⟨fun x => (x.2, x.1), fun x => (x.2, x.1), fun _ => rfl, fun _ => rfl⟩, fun _ _ => rfl⟩ 0 ?_ ?_
      fun x => by simp [nsq, add_comm],
    key ⟨⟨fun x => (x.1 + x.2, -x.2), fun x => (x.1 + x.2, -x.2), fun _ => by simp, fun _ => by simp⟩,
      fun _ _ => by simp; omega⟩ 1 ?_ ?_ fun x => by simp [nsq]; /-> x : Site  ⊢ (↑x.1 + ↑x.2) ^ 2 + ↑x.2 ^ 2 = ↑x.1 ^ 2 / (1 + 1) + (1 + 1) * (↑x.2 + ↑x.1 / 2) ^ 2 -/ ring,
    key ⟨⟨fun x => (x.1 + x.2, x.2), fun x => (x.1 - x.2, x.2), fun _ => by simp, fun _ => by simp⟩,
      fun _ _ => by simp; omega⟩ 1 ?_ ?_ fun x => by simp [nsq]; ring⟩
  --> ⊢ ∀ (M : ℝ) (s n : ℤ), lapK M ({ toFun := fun x => x, invFun := fun x => x, left_inv := ⋯, right_inv := ⋯, map_add' := ⋯ } (-s, n + ↑0 * s)) = lapK M ({ toFun := fun x => x, invFun := fun x => x, left_inv := ⋯, right_inv := ⋯, map_add' := ⋯ } (s, n))
  all_goals
    intro M x y
    simp only [AddEquiv.coe_mk, Equiv.coe_fn_mk]
    first | refine if_congr ?_ rfl (if_congr ?_ rfl rfl) | refine (if_neg ?_).trans (if_neg ?_)
    all_goals simp only [Prod.ext_iff, Prod.fst_zero, Prod.snd_zero]; omega

#pace
theorem Along.quart {b l} (h : Along F B τ b l) (hτ : 0 < τ) : ∃ r ≤ 0, HasSum (fun x => F x * (quart (l x) * exp (-τ * nsq x))) r :=
  h.elim fun _ h => ⟨_, neg_nonpos.2 (h.1.quart (by positivity)), h.2 _ poly_quart⟩

#pace
theorem Refl.axes (h : Refl F B) (hτ : 0 < τ) : ∃ r ≤ 0, 3 / 2 * (Phi F 2 τ - Phi F 1 τ) ≤ r ∧
    HasSum (fun x => F x * ((quart x.1 + quart x.2) * exp (-τ * nsq x))) r := by
  obtain ⟨h1, h2, h3, h4⟩ := h.along hτ
  --> h1 : Along F B τ 0 fun x => x.1;  h2 : Along F B τ 0 fun x => x.2
  --> h3 : Along F B τ 1 fun x => x.1 + x.2;  h4 : Along F B τ 1 fun x => x.1 - x.2
  rcases h1.quart hτ, h2.quart hτ, h3.quart hτ, h4.quart hτ with ⟨⟨r1, p1, h1⟩, ⟨r2, p2, h2⟩, ⟨r3, p3, h3⟩, r4, p4, h4⟩
  --> r1 : ℝ;  p1 : r1 ≤ 0;  h1 : HasSum (fun x => F x * (quart x.1 * rexp (-τ * nsq x))) r1;  r2 : ℝ
  --> p2 : r2 ≤ 0;  h2 : HasSum (fun x => F x * (quart x.2 * rexp (-τ * nsq x))) r2;  r3 : ℝ;  p3 : r3 ≤ 0
  --> h3 : HasSum (fun x => F x * (quart (x.1 + x.2) * rexp (-τ * nsq x))) r3;  r4 : ℝ;  p4 : r4 ≤ 0
  --> h4 : HasSum (fun x => F x * (quart (x.1 - x.2) * rexp (-τ * nsq x))) r4
  have := (((h1.add h2).mul_left 4).add (h3.add h4)).unique <|
    (((hasSum_Phi h.bdd hτ 2).sub (hasSum_Phi h.bdd hτ 1)).mul_left 6).congr_fun fun x => by simp [quart, nsq]; /-> x : Site  ⊢ (long) -/ ring
  --> this : 4 * (r1 + r2) + (r3 + r4) = 6 * (Phi F 2 τ - Phi F 1 τ)
  exact ⟨_, add_nonpos p1 p2, by linarith, (h1.add h2).congr_fun fun _ => by ring⟩

#pace
theorem Refl.two (h : Refl F B) (hτ : 0 < τ) : Phi F 2 τ ≤ Phi F 1 τ := (h.axes hτ).elim fun _ h => by linarith [h.1, h.2.1]

#pace
theorem Refl.concave (h : Refl F B) : ConcaveOn ℝ (Set.Ioo 0 1) fun y => Phi F 0 (-log y) := by
  have hd (j y) (hy : y ∈ Set.Ioo (0 : ℝ) 1) : HasDerivAt (fun y => Phi F j (-log y)) (Phi F (j + 1) (-log y) / y) y :=
    ((grows_nsq.deriv h.bdd (neg_pos.2 (log_neg hy.1 hy.2)) j).comp y (hasDerivAt_log hy.1.ne').fun_neg :).congr_deriv (by rw [Phi]; /-> j : ℕ;  y : ℝ;  hy : y ∈ Set.Ioo 0 1  ⊢ -mom F nsq (j + 1) (-log y) * -y⁻¹ = mom F nsq (j + 1) (-log y) / y -/ ring)
  refine concaveOn_of_hasDerivWithinAt2_nonpos (convex_Ioo 0 1) (fun y hy => (hd 0 y hy).continuousAt.continuousWithinAt)
    (fun y hy => (hd 0 y (interior_subset hy)).hasDerivWithinAt)
    (fun y hy => ((hd 1 y (interior_subset hy)).fun_div (hasDerivAt_id' y) (interior_subset hy).1.ne').hasDerivWithinAt)
    fun y hy => div_nonpos_of_nonpos_of_nonneg ?_ (sq_nonneg _)
  --> y : ℝ;  hy : y ∈ interior (Set.Ioo 0 1)  ⊢ Phi F (1 + 1) (-log y) / y * y - Phi F 1 (-log y) * 1 ≤ 0
  replace hy := interior_subset hy
  --> hy : y ∈ Set.Ioo 0 1
  simpa [hy.1.ne'] using h.two (neg_pos.2 (log_neg hy.1 hy.2))

#pace
/-- Here `ρ` is any lower bound on the structure factor. -/
theorem Refl.ratio (hF : Refl F B) {ρ : ℝ} (hρ : ∀ τ, 0 < τ → ρ ≤ Phi F 0 τ) (hτ : 0 < τ) (h : τ ≤ γ) :
    (1 - exp (-τ)) * (Phi F 0 γ - ρ) ≤ (1 - exp (-γ)) * (Phi F 0 τ - ρ) := by
  rcases h.eq_or_lt with rfl | h
  --> h : τ ≤ τ  ⊢ (1 - rexp (-τ)) * (Phi F 0 τ - ρ) ≤ (1 - rexp (-τ)) * (Phi F 0 τ - ρ)
  · rfl
  --> h : τ < γ
  have h1 : exp (-τ) < 1 := by simpa
  have h2 : exp (-γ) < exp (-τ) := by simpa
  rw [← sub_nonneg]
  --> ⊢ 0 ≤ (1 - rexp (-γ)) * (Phi F 0 τ - ρ) - (1 - rexp (-τ)) * (Phi F 0 γ - ρ)
  refine nonneg_of_punctured (f := fun y => (y - exp (-γ)) * (Phi F 0 τ - ρ) - (y - exp (-τ)) * (Phi F 0 γ - ρ))
    (c := 0) (by fun_prop) h1.ne (fun y hy _ => ?_) 1 ⟨h1.le, le_rfl⟩
  --> y : ℝ;  hy : y ∈ Set.Ioo (rexp (-τ)) 1;  x✝ : y ≠ 0
  --> ⊢ 0 ≤ (y - rexp (-γ)) * (Phi F 0 τ - ρ) - (y - rexp (-τ)) * (Phi F 0 γ - ρ)
  have h0 := (exp_pos _).trans hy.1
  --> h0 : 0 < y
  have := hF.concave.slope_anti_adjacent ⟨exp_pos _, h2.trans h1⟩ ⟨h0, hy.2⟩ h2 hy.1
  --> this : (Phi F 0 (-log y) - Phi F 0 (-log (rexp (-τ)))) / (y - rexp (-τ)) ≤ (Phi F 0 (-log (rexp (-τ))) - Phi F 0 (-log (rexp (-γ)))) / (rexp (-τ) - rexp (-γ))
  simp only [log_exp, neg_neg] at this
  --> this : (Phi F 0 (-log y) - Phi F 0 τ) / (y - rexp (-τ)) ≤ (Phi F 0 τ - Phi F 0 γ) / (rexp (-τ) - rexp (-γ))
  rw [div_le_div_iff₀ (sub_pos.2 hy.1) (sub_pos.2 h2)] at this
  --> this : (Phi F 0 (-log y) - Phi F 0 τ) * (rexp (-τ) - rexp (-γ)) ≤ (Phi F 0 τ - Phi F 0 γ) * (y - rexp (-τ))
  linarith [mul_le_mul_of_nonneg_left (hρ _ (neg_pos.2 (log_neg h0 hy.2))) (sub_pos.2 h2).le]

end

end DG.IR

end

section -- IR.Free



/-! A lower bound on the density of free charges, from inequalities in one real variable. -/

namespace DG.IR

set_option maxHeartbeats 200000

open Problem Real DG.Lat Finset Filter Topology

noncomputable section

variable {V f g : Site → ℝ} {Λ : Finset Site} {b c M ρ : ℝ}

#pace
theorem SumLe.sub (h : SumLe f b) (T : Finset Λ) (x : Site) : ∑ y ∈ T, f (x - y) ≤ b :=
  (sum_image (sub_right_injective.comp Subtype.val_injective).injOn).ge.trans (h _)

#pace
theorem SumLe.nonneg (h : SumLe f b) : 0 ≤ b := h ∅

#pace
theorem SumLe.mul (h : SumLe f b) (h0 : ∀ d, 0 ≤ f d) (hg : SumLe g c) (T : Finset Λ) (x : Site) (p : Λ → Site) :
    ∑ y ∈ T, ∑ z ∈ T, f (x - y) * g (p y - z) ≤ b * c := by
  refine (sum_le_sum fun y _ => ?_).trans ((sum_mul ..).ge.trans (mul_le_mul_of_nonneg_right (h.sub T x) hg.nonneg))
  --> y : ↥Λ;  x✝ : y ∈ T  ⊢ ∑ z ∈ T, f (x - ↑y) * g (p y - ↑z) ≤ f (x - ↑y) * c
  exact (mul_sum ..).ge.trans (mul_le_mul_of_nonneg_left (hg.sub T _) (h0 _))

#pace
theorem fejer₂ (hf : HasSum f b) (h : ∀ T : Finset Site, #T * ρ ≤ ∑ x ∈ T, ∑ y ∈ T, f (x - y)) : ρ ≤ b := by
  refine le_trans (ge_of_tendsto' (tendsto_tsum_of_dominated_convergence (hf.summable.norm.mul_left 1)
    (fun d => (tendsto_ov_box d).mul_const (f d)) (.of_forall fun n d => norm_mul_le_of_le ?_ le_rfl)) fun n => ?_) (by simp [hf.tsum_eq])
  --> n : ℕ;  d : Site  ⊢ ‖ov (Problem.box n) d / (2 * ↑n + 1) ^ 2‖ ≤ 1
  · rw [ov_box, ov_Icc, ov_Icc, Real.norm_of_nonneg (by positivity), div_le_one (by positivity), sq]
    --> ⊢ ↑(2 * n + 1 - d.1.natAbs) * ↑(2 * n + 1 - d.2.natAbs) ≤ (2 * ↑n + 1) * (2 * ↑n + 1)
    exact_mod_cast Nat.mul_le_mul (Nat.sub_le _ _) (Nat.sub_le _ _)
  --> n : ℕ  ⊢ ρ ≤ ∑' (k : Site), ov (Problem.box n) k / (2 * ↑n + 1) ^ 2 * f k
  · simp only [div_mul_eq_mul_div]
    --> ⊢ ρ ≤ ∑' (k : Site), ov (Problem.box n) k * f k / (2 * ↑n + 1) ^ 2
    rw [((hasSum_ov _ f).div_const _).tsum_eq, le_div_iff₀' (by positivity)]
    --> ⊢ (2 * ↑n + 1) ^ 2 * ρ ≤ ∑ x ∈ Problem.box n, ∑ y ∈ Problem.box n, f (x - y)
    simpa [Lat.card_box] using h (Problem.box n)

/-- `V` is above the pair potential of the charges, as a quadratic form. -/
def Above (V : Site → ℝ) (M : ℝ) : Prop := ∀ Λ, ∃ G : Gas V Λ, (G.P - kap • (lap Λ M)⁻¹).PosSemidef

#pace
theorem gauss_psd (T : Finset Λ) (hc : 0 < c) (a : Λ → ℝ) : 0 ≤ ∑ x ∈ T, ∑ y ∈ T, exp (-c * nsq (x - y)) * (a x * a y) := by
  have := schur_gauss (schur_gauss (T := T) (k := fun _ _ => -1) (fun a => by simp [← sum_mul_sum, mul_self_nonneg]) hc
    fun x => x.1.1) hc (fun x => x.1.2) a
  --> this : ∑ i ∈ T, ∑ j ∈ T, a i * a j * (-1 * rexp (-c * (↑(↑i).1 - ↑(↑j).1) ^ 2) * rexp (-c * (↑(↑i).2 - ↑(↑j).2) ^ 2)) ≤ 0
  simpa [nsq, mul_add, exp_add, mul_comm (a _ * a _)] using this

#pace
theorem Above.Phi (hV : Above V M) (hM : 0 ≤ M) (hc : 0 < c) (h : ∀ W : Finset Site, ∀ᶠ Λ in atTop, ∀ (G : Gas V Λ) (T : Finset Λ),
    (∀ x ∈ T, x.1 ∈ W) → #T * ρ ≤ ∑ x ∈ T, ∑ y ∈ T, exp (-c * nsq (x - y)) * covM G.P x y) : ρ ≤ Phi (covS M) 0 c := by
  obtain ⟨ν, hν⟩ := exists_spec hM
  --> ν : MeasureTheory.Measure (ℝ × ℝ);  hν : Spec (covS M) ν
  refine fejer₂ (hasSum_Phi hν.bdd hc 0) fun W => ge_of_tendsto
    (tendsto_finsetSum W fun x _ => tendsto_finsetSum W fun y _ => (tendsto_covS hM x y).mul_const _) ?_
  --> W : Finset Site
  --> ⊢ ∀ᶠ (c_1 : Finset Site) in atTop, ↑(#W) * ρ ≤ ∑ c_2 ∈ W, ∑ c_3 ∈ W, ((bil c_1 M) (dl c_2)) (dl c_3) * (nsq (c_2 - c_3) ^ 0 * rexp (-c * nsq (c_2 - c_3)))
  filter_upwards [h W, eventually_ge_atTop W] with Λ h hW
  --> Λ : Finset Site
  --> h : ∀ (G : Gas V Λ) (T : Finset ↥Λ), (∀ x ∈ T, ↑x ∈ W) → ↑(#T) * ρ ≤ ∑ x ∈ T, ∑ y ∈ T, rexp (-c * nsq (↑x - ↑y)) * covM G.P x y
  --> hW : W ⊆ Λ
  --> ⊢ ↑(#W) * ρ ≤ ∑ c_1 ∈ W, ∑ c_2 ∈ W, ((bil Λ M) (dl c_1)) (dl c_2) * (nsq (c_1 - c_2) ^ 0 * rexp (-c * nsq (c_1 - c_2)))
  obtain ⟨G, hG⟩ := hV Λ
  --> G : Gas V Λ;  hG : (G.P - kap • (lap Λ M)⁻¹).PosSemidef
  obtain ⟨T, rfl⟩ : ∃ T : Finset Λ, T.map (.subtype _) = W := ⟨_, subtype_map_of_mem hW⟩
  --> T : Finset ↥Λ
  --> h : ∀ (G : Gas V Λ) (T_1 : Finset ↥Λ), (∀ x ∈ T_1, ↑x ∈ Finset.map (Function.Embedding.subtype fun x => x ∈ Λ) T) → ↑(#T_1) * ρ ≤ ∑ x ∈ T_1, ∑ y ∈ T_1, …
  --> hW : Finset.map (Function.Embedding.subtype fun x => x ∈ Λ) T ⊆ Λ
  --> ⊢ ↑(#(Finset.map (Function.Embedding.subtype fun x => x ∈ Λ) T)) * ρ ≤ ∑ c_1 ∈ Finset.map (Function.Embedding.subtype fun x => x ∈ Λ) T, ∑ c_2 ∈ Finset.map (Function.Embedding.subtype fun x => x ∈ Λ) T, …
  have h1 := covM_anti ((lap_posDef Λ hM).inv.smul kap_pos) hG
  --> h1 : (covM (kap • (lap Λ M)⁻¹) - covM G.P).PosSemidef
  have h2 : (Matrix.of fun x y : Λ => exp (-c * nsq (x - y))).PosSemidef :=
    psd_of_quad (herm_of_apply fun x y => by simp [nsq, sub_sq_comm (x.1.1 : ℝ), sub_sq_comm (x.1.2 : ℝ)]) fun a => by
      --> a : ↥Λ → ℝ  ⊢ 0 ≤ a ⬝ᵥ (Matrix.of fun x y => rexp (-c * nsq (↑x - ↑y))).mulVec a
      simpa only [quad_eq, Matrix.of_apply, mul_comm (exp _)] using gauss_psd univ hc a
  have h3 := psd_quad (h1.hadamard h2) fun x => if x ∈ T then 1 else 0
  --> h3 : 0 ≤ (fun x => if x ∈ T then 1 else 0) ⬝ᵥ ((covM (kap • (lap Λ M)⁻¹) - covM G.P).hadamard (Matrix.of fun x y => rexp (-c * nsq (↑x - ↑y)))).mulVec fun x => if x ∈ T then 1 else 0
  simp only [quad_eq, mul_assoc, ← mul_sum] at h3
  --> h3 : 0 ≤ ∑ x, (if x ∈ T then 1 else 0) * ∑ i, (if i ∈ T then 1 else 0) * … … x i
  simp only [boole_mul, sum_ite_mem, univ_inter] at h3
  --> h3 : 0 ≤ ∑ x ∈ T, ∑ x_1 ∈ T, … … x x_1
  grw [card_map, h G T fun x => mem_map_of_mem _]
  --> ⊢ ∑ x ∈ T, ∑ y ∈ T, rexp (-c * nsq (↑x - ↑y)) * covM G.P x y ≤ …
  simpa [bil_eq, dl, Matrix.mulVec, dotProduct, sub_mul, mul_comm (exp _)] using h3

#pace
theorem young {a b c : ℝ} (ha : 0 ≤ a) (hb : 0 ≤ b) (hc : 0 ≤ c) : a * b * c ≤ (√a ^ 3 * √b ^ 3 + √a ^ 3 * √c ^ 3 + √b ^ 3 * √c ^ 3) / 3 := by
  conv_lhs => rw [← sq_sqrt ha, ← sq_sqrt hb, ← sq_sqrt hc]
  --> ⊢ √a ^ 2 * √b ^ 2 * √c ^ 2 ≤ (√a ^ 3 * √b ^ 3 + √a ^ 3 * √c ^ 3 + √b ^ 3 * √c ^ 3) / 3
  linear_combination (√a * √b + √a * √c + √b * √c) / 6 * (sq_nonneg (√a * √b - √a * √c) + sq_nonneg (√a * √b - √b * √c) + sq_nonneg (√a * √c - √b * √c))

namespace Rate

variable (R : Rate V) {S₀ S₁ S₂ S₃ C : ℝ} {S : ℕ → ℝ}

def link (k : ℕ) (d : Site) : ℝ := R.a d * exp ((V d - V 0) / 8) ^ 2 * (1.7 / ((1 + exp (-V d / 4)) * (1 + exp (-V d / 4) ^ 2))) ^ k

#pace
theorem link0 (k : ℕ) (d : Site) : 0 ≤ R.link k d := mul_nonneg (mul_nonneg (R.a0 d) (sq_nonneg _)) (by positivity)

#pace
theorem sum_cube (G : Gas V Λ) (h0 : SumLe (fun d => mayer V d * R.a d * exp ((V d - V 0) / 8) ^ 2) S₀)
    (h1 : ∀ k, SumLe (fun d => √(mayer V d * R.link k d) ^ 3) (S k))
    (h4 : SumLe (fun d => mayer V d * R.a d * exp ((V d - V 0) / 8) ^ 4) S₃)
    (h2 : SumLe (fun d => mayer V d * ((1 - R.a d) * exp ((V d - V 0) / 8) ^ 2)) S₂) (T : Finset Λ) (x : Λ) : ∑ y ∈ T, ∑ z ∈ T, R.cube x y z ≤
      exp (-V 0 / 2) * (exp (-V 0 / 8) * (S₀ * S₀) + exp (V 0 / 8) * ((S 0 * S 0 + S 0 * S 1 + S 0 * S 1) / 3 / 1.7 + S₃ * (S₂ + 1))) := by
  have ha (d) : 0 ≤ mayer V d * R.a d ∧ mayer V d * R.a d ≤ 1 :=
    ⟨mul_nonneg (R.mayer0 d) (R.a0 d), mul_le_one₀ (ite_le_one zero_le_one (sub_le_self _ (exp_nonneg _))) (R.a0 d) (R.a1 d)⟩
  have h3 : SumLe (fun d => (mayer V d * (1 - R.a d) + dl 0 d) * exp ((V d - V 0) / 8) ^ 2) (S₂ + 1) := fun T => by
    --> T : Finset Site
    --> ⊢ ∑ d ∈ T, (fun d => (mayer V d * (1 - R.a d) + dl 0 d) * rexp ((V d - V 0) / 8) ^ 2) d ≤ S₂ + 1
    simp only [add_mul, mul_assoc, sum_add_distrib]
    --> ⊢ ∑ x ∈ T, mayer V x * ((1 - R.a x) * rexp ((V x - V 0) / 8) ^ 2) + ∑ x ∈ T, dl 0 x * rexp ((V x - V 0) / 8) ^ 2 ≤ S₂ + 1
    exact add_le_add (h2 T) (by simp [dl, ite_le_one])
  have hp (n d) := mul_nonneg (ha d).1 (pow_nonneg (exp_nonneg ((V d - V 0) / 8)) n)
  --> hp : ∀ (n : ℕ) (d : Site), 0 ≤ mayer V d * R.a d * rexp ((V d - V 0) / 8) ^ n
  have a (k) := (h1 0).mul (fun _ => by positivity) (h1 k) T x
  --> a : ∀ (k : ℕ) (p : ↥Λ → Site), ∑ y ∈ T, ∑ z ∈ T, √(mayer V (↑x - ↑y) * R.link 0 (↑x - ↑y)) ^ 3 * √(mayer V (p y - ↑z) * R.link k (p y - ↑z)) ^ 3 ≤ S 0 * S k
  have l0 {k d} := mul_nonneg (R.mayer0 d) (R.link0 k d)
  --> l0 : ∀ {k : ℕ} {d : Site}, 0 ≤ mayer V d * R.link k d
  have b := h4.mul (hp 4) h3 T x (↑)
  --> b : ∑ y ∈ T, ∑ z ∈ T, mayer V (↑x - ↑y) * R.a (↑x - ↑y) * rexp ((V (↑x - ↑y) - V 0) / 8) ^ 4 * ((mayer V (↑y - ↑z) * (1 - R.a (↑y - ↑z)) + dl 0 (↑y - ↑z)) * rexp ((V (↑y - ↑z) - V 0) / 8) ^ 2) ≤ S₃ * (S₂ + 1)
  grw [← add_self_div_two (S₃ * _), ← h0.mul (hp 2) h0 T x fun _ => x,
    ← add_le_add_three (a 0 fun _ => x) (a 1 (↑)) (sum_comm.trans_le (a 1 (↑))), ← add_le_add b (sum_comm.trans_le b)]
  simp only [← sum_add_distrib, sum_div, mul_sum]
  refine sum_le_sum fun y _ => sum_le_sum fun z _ => ?_
  --> y : ↥Λ;  x✝¹ : y ∈ T;  z : ↥Λ;  x✝ : z ∈ T  ⊢ (long)
  have e : mayer V (z - y) = mayer V (y - z) ∧ dl 0 (z - y) = dl 0 (y - z) := by simp only [mayer, dl, sub_eq_zero, eq_comm, G.symm z y, and_self]
  have sq (d e) {u v : ℝ} := mul_le_mul_of_nonneg_right (show mayer V d * R.a d * u ^ 2 * (mayer V e * R.a e * v ^ 2) ≤
      (mayer V d * R.a d * u ^ 4 + mayer V e * R.a e * v ^ 4) / 2 by
    obtain ⟨⟨_, h1⟩, _, h2⟩ := And.intro (ha d) (ha e)
    --> left✝¹ : 0 ≤ mayer V d * R.a d;  h1 : mayer V d * R.a d ≤ 1;  left✝ : 0 ≤ mayer V e * R.a e
    --> h2 : mayer V e * R.a e ≤ 1
    generalize mayer V d * R.a d = s, mayer V e * R.a e = t at *
    --> s t : ℝ;  left✝¹ : 0 ≤ s;  h1 : s ≤ 1;  left✝ : 0 ≤ t;  h2 : t ≤ 1
    --> ⊢ s * u ^ 2 * (t * v ^ 2) ≤ (s * u ^ 4 + t * v ^ 4) / 2
    linear_combination (s * t * sq_nonneg (u ^ 2 - v ^ 2) + s * u ^ 4 * h2 + t * v ^ 4 * h1) / 2)
    (add_nonneg (b := dl 0 (y - z)) (mul_nonneg (R.mayer0 (y - z)) (sub_nonneg.2 (R.a1 (y - z)))) (ite_nonneg zero_le_one le_rfl))
  --> sq : ∀ (d e : Site) {u v : ℝ}, mayer V d * R.a d * u ^ 2 * (mayer V e * R.a e * v ^ 2) * (mayer V (↑y - ↑z) * (1 - R.a (↑y - ↑z)) + dl 0 (↑y - ↑z)) ≤ (mayer V d * R.a d * u ^ 4 + mayer V e * R.a e * v ^ 4) / 2 * (mayer V (↑y - ↑z) * (1 - R.a (↑y - ↑z)) + dl 0 (↑y - ↑z))
  --> ⊢ (long)
  grw [e.1, e.2, G.symm z y, (R.symm z y).2, show R.link 1 (z - y) = R.link 1 (y - z) by simp only [link, G.symm z y, R.symm z y], ← young l0 l0 l0, ← add_mul,
    mul_div_right_comm _ _ 2, ← mul_assoc (_ / 2), ← sq]
  have h5 (d) : R.link 1 d * mayer V d / 1.7 + (mayer V d * (1 - R.a d) + dl 0 d) * exp ((V d - V 0) / 8) ^ 2 ≥
      (1 - exp (-V d / 4)) * exp ((V d - V 0) / 8) ^ 2 := by
    unfold mayer dl link
    --> ⊢ (R.a d * rexp ((V d - V 0) / 8) ^ 2 * (1.7 / ((1 + rexp (-V d / 4)) * (1 + rexp (-V d / 4) ^ 2))) ^ 1 * if d = 0 then 0 else 1 - rexp (-V d)) / 1.7 + ((if d = 0 then 0 else 1 - rexp (-V d)) * (1 - R.a d) + if d = 0 then 1 else 0) * rexp ((V d - V 0) / 8) ^ 2 ≥ …
    split_ifs
    --> h✝ : d = 0  ⊢ … * 0 / 1.7 + (0 * (1 - R.a d) + 1) * rexp ((V d - V 0) / 8) ^ 2 ≥ …
    · simp [‹d = 0›, exp_nonneg]
    --> h✝ : ¬d = 0
    --> ⊢ … * (1 - rexp (-V d)) / 1.7 + ((1 - rexp (-V d)) * (1 - R.a d) + 0) * rexp ((V d - V 0) / 8) ^ 2 ≥ …
    have : exp (-V d) ≤ exp (-V d / 4) := exp_le_exp.2 (by linarith only [R.V0 d])
    rw [show exp (-V d) = exp (-V d / 4) ^ 4 by simp [← exp_nat_mul, mul_div_cancel₀]] at this ⊢
    --> this : rexp (-V d / 4) ^ 4 ≤ rexp (-V d / 4)
    --> ⊢ … * (1 - rexp (-V d / 4) ^ 4) / 1.7 + ((1 - rexp (-V d / 4) ^ 4) * (1 - R.a d) + 0) * rexp ((V d - V 0) / 8) ^ 2 ≥ …
    linear_combination (norm := exact le_of_eq (by field)) exp ((V d - V 0) / 8) ^ 2 * mul_le_mul_of_nonneg_left this (sub_nonneg.2 (R.a1 d))
  linear_combination (norm := skip) exp (-V 0 / 2) * exp (V 0 / 8) * mul_le_mul_of_nonneg_left (h5 (y - z)) (mul_nonneg (hp 2 (x - y)) (hp 2 (x - z)))
  simp only [cube, link.eq_1 R 0]
  rw [show exp (_ - 9 / 8 * V 0) = exp (-V 0 / 2) * exp (V 0 / 8) * (exp ((V (x - y) - V 0) / 8) * exp ((V (x - z) - V 0) / 8) * exp ((V (y - z) - V 0) / 8)) ^ 2 from ?_,
    show exp (-V 0 / 8) = exp (V 0 / 8) * exp (-V (y - z) / 4) * exp ((V (y - z) - V 0) / 8) ^ 2 by simp only [pow_two, ← exp_add]; /-> ⊢ rexp (-V 0 / 8) = rexp (V 0 / 8 + -V (↑y - ↑z) / 4 + ((V (↑y - ↑z) - V 0) / 8 + (V (↑y - ↑z) - V 0) / 8)) -/ ring_nf]
  · exact le_of_eq (by ring)
  --> ⊢ rexp ((V (↑x - ↑y) + V (↑x - ↑z) + V (↑y - ↑z)) / 4 - 9 / 8 * V 0) = rexp (-V 0 / 2) * rexp (V 0 / 8) * (rexp ((V (↑x - ↑y) - V 0) / 8) * rexp ((V (↑x - ↑z) - V 0) / 8) * rexp ((V (↑y - ↑z) - V 0) / 8)) ^ 2
  simp only [pow_two, ← exp_add]
  --> ⊢ … = rexp (-V 0 / 2 + V 0 / 8 + ((V (↑x - ↑y) - V 0) / 8 + (V (↑x - ↑z) - V 0) / 8 + (V (↑y - ↑z) - V 0) / 8 + ((V (↑x - ↑y) - V 0) / 8 + (V (↑x - ↑z) - V 0) / 8 + (V (↑y - ↑z) - V 0) / 8)))
  ring_nf

def Pay (n : ℤ) (s b : ℝ) : Prop := SumLe (fun d => mayer V d * R.pay d n s) b

/-- `b` is a lower bound on what an empty site with potential `s` earns. -/
def Net (C s b : ℝ) : Prop :=
  ∃ x y, R.Pay 0 s x ∧ R.Pay 1 (s + V 0) y ∧ b ≤ R.own 0 s - x + exp (-s - V 0 / 2) * (R.own 1 (s + V 0) - y + C)

#pace
theorem pay_le (d : Site) (n : ℤ) (s : ℝ) : R.pay d n s ≤ (exp (V d) + 1) * R.θ n s := by
  have := R.ε0 d
  --> this : 0 < R.ε d
  have := R.a0 d
  --> this : 0 ≤ R.a d
  have := R.θ0 n s
  --> this : 0 ≤ R.θ n s
  have h (s) : R.Ψ d n s ≤ R.θ n s / R.ε d := div_le_div₀ (R.θ0 ..)
    ((sub_le_self _ (by positivity)).trans (pow_le_of_le_one (R.θ0 ..) (R.θ1 ..) two_ne_zero)) (R.ε0 d) (by simp [exp_nonneg])
  grw [pay, h, h, (R.θ_lip n s _ (le_add_of_nonneg_right (R.V0 d))).2, R.hε d, add_sub_cancel_left]
  --> ⊢ R.ε d * (R.θ n s * rexp (V d) / R.ε d) + R.ε d * (R.θ n s / R.ε d) ≤ (rexp (V d) + 1) * R.θ n s
  exact le_of_eq (by field)

#pace
theorem net_far (h : SumLe (fun d => mayer V d * (exp (V d) + 1)) b) (s : ℝ) : R.Net C s (exp (-s - V 0 / 2) * C - 2 * (R.η + b)) := by
  have := R.η0
  --> this : 0 < R.η
  have := R.g0
  --> this : 0 ≤ R.g
  have := h.nonneg
  --> this : 0 ≤ b
  have h1 (n s) : R.Pay n s (b * R.θ n s) := fun T => by
    --> n : ℤ;  T : Finset Site  ⊢ ∑ d ∈ T, (fun d => mayer V d * R.pay d n s) d ≤ b * R.θ n s
    have := R.θ0 n s
    --> this : 0 ≤ R.θ n s
    grw [← h T, sum_mul]
    --> ⊢ ∑ d ∈ T, (fun d => mayer V d * R.pay d n s) d ≤ ∑ i ∈ T, mayer V i * (rexp (V i) + 1) * R.θ n s
    exact sum_le_sum fun d _ => (mul_le_mul_of_nonneg_left (R.pay_le ..) (R.mayer0 d)).trans (mul_assoc ..).ge
  have h2 (n s) : -(R.η * R.θ n s) ≤ R.own n s := by
    have h2 : R.θ₂ n s ≤ R.θ n s := max_le (sub_le_self _ (by positivity)) (R.θ0 ..)
    rw [own]
    --> ⊢ -(R.η * R.θ n s) ≤ R.θ n s - R.θ n s * R.θ n s - R.η / 2 * R.θ₂ n s
    linear_combination R.η / 2 * (h2 + R.θ0 n s) + mul_le_of_le_one_left (R.θ0 n s) (R.θ1 n s)
  have h3 : exp (-s - V 0 / 2) * R.θ 1 (s + V 0) ≤ 1 := by simp [show R.θ 1 _ = _ from R.flip 0 s, ← mul_assoc, ← exp_add, R.θ1]
  refine ⟨_, _, h1 _ _, h1 _ _, ?_⟩
  --> ⊢ rexp (-s - V 0 / 2) * C - 2 * (R.η + b) ≤ R.own 0 s - b * R.θ 0 s + rexp (-s - V 0 / 2) * (R.own 1 (s + V 0) - b * R.θ 1 (s + V 0) + C)
  grw [← h2, ← h2]
  --> ⊢ … ≤ -(R.η * R.θ 0 s) - b * R.θ 0 s + rexp (-s - V 0 / 2) * (-(R.η * R.θ 1 (s + V 0)) - b * R.θ 1 (s + V 0) + C)
  linear_combination (R.η + b) * (h3 + R.θ1 0 s)

#pace
theorem free (hV : Above V M) (hM : 0 ≤ M) {F : ℝ → ℝ} {top κ : ℝ} (he : ∀ s, F (-s) = F s) (hC : 0 ≤ C) (ht : 0 ≤ top)
    (hF : ∀ x, ∃ W : Finset Site, ∀ Λ ⊇ W, ∀ (G : Gas V Λ) n, 0 ≤ n → (∀ w : Λ, w.1 ∈ W → covM G.P w w ≤ n) →
      (Tame fun q : Λ → ℤ => F (pot V x q)) ∧ ρ - κ * n ≤ G.E fun q => F (pot V x q))
    (h1 : ∀ s, 0 ≤ s → F s ≤ top ∧ ∃ b b', R.Net C s b ∧ R.Net C (-s) b' ∧ 2 * F s ≤ b + b')
    (h3 : ∀ {Λ} (_ : Gas V Λ) (T : Finset Λ) (x : Λ), ∑ y ∈ T, ∑ z ∈ T, R.cube x y z ≤ b) (hc : 0 < c) :
    2 * (ρ - (κ + C / 2 + top) * (covS M 0 + 1 / 1000000)) - R.μ ^ 3 / R.η * b ≤ Phi (covS M) 0 c := by
  choose X hF using hF
  --> X : Site → Finset Site
  --> hF : ∀ (x : Site), ∀ Λ ⊇ X x, ∀ (G : Gas V Λ) (n : ℝ), 0 ≤ n → (∀ (w : ↥Λ), ↑w ∈ X x → covM G.P w w ≤ n) → …
  have h0 : covS M 0 < covS M 0 + 1 / 1000000 := by simp
  generalize covS M 0 + _ = n at h0 ⊢
  --> n : ℝ;  h0 : covS M 0 < n  ⊢ 2 * (ρ - (κ + C / 2 + top) * n) - R.μ ^ 3 / R.η * b ≤ Phi (covS M) 0 c
  obtain ⟨ν, hν⟩ := exists_spec hM
  --> ν : MeasureTheory.Measure (ℝ × ℝ);  hν : Spec (covS M) ν
  have h2 (w) : ∀ᶠ Λ in atTop, w ∈ Λ ∧ ∀ (G : Gas V Λ) h, covM G.P ⟨w, h⟩ ⟨w, h⟩ ≤ n := by
    filter_upwards [(tendsto_covS hM w w).eventually_le_const (sub_self w ▸ h0), eventually_ge_atTop {w}] with Λ h hw
    --> Λ : Finset Site;  h : ((bil Λ M) (dl w)) (dl w) ≤ n;  hw : {w} ⊆ Λ
    refine ⟨by simpa using hw, fun G hw => le_trans ?_ h⟩
    --> G : Gas V Λ;  hw : w ∈ Λ  ⊢ covM G.P ⟨w, hw⟩ ⟨w, hw⟩ ≤ ((bil Λ M) (dl w)) (dl w)
    obtain ⟨G', hG⟩ := hV Λ
    --> G' : Gas V Λ;  hG : (G'.P - kap • (lap Λ M)⁻¹).PosSemidef
    rw [bil_eq, show (fun x : Λ => dl w x) = Pi.single ⟨w, hw⟩ 1 by ext; /-> x✝ : ↥Λ  ⊢ dl w ↑x✝ = Pi.single ⟨w, hw⟩ 1 x✝ -/ simp [dl, Pi.single_apply, Subtype.ext_iff],
      show G.P = G'.P by ext; /-> i✝ j✝ : ↥Λ  ⊢ G.P i✝ j✝ = G'.P i✝ j✝ -/ rw [G.eq, G'.eq]]
    --> ⊢ covM G'.P ⟨w, hw⟩ ⟨w, hw⟩ ≤ Pi.single ⟨w, hw⟩ 1 ⬝ᵥ (covM (kap • (lap Λ M)⁻¹)).mulVec (Pi.single ⟨w, hw⟩ 1)
    simpa using (covM_anti ((lap_posDef Λ hM).inv.smul kap_pos) hG).diag_nonneg
  refine hV.Phi hM hc fun W => (W.eventually_all.2 fun x _ => (h2 x).and ((X x).eventually_all.2 fun w _ => h2 w)).mono fun Λ h G T hT => ?_
  --> W Λ : Finset Site
  --> h : ∀ i ∈ W, (i ∈ Λ ∧ ∀ (G : Gas V Λ) (h : i ∈ Λ), covM G.P ⟨i, h⟩ ⟨i, h⟩ ≤ n) ∧ ∀ i_1 ∈ X i, i_1 ∈ Λ ∧ ∀ (G : Gas V Λ) (h : i_1 ∈ Λ), covM G.P ⟨i_1, h⟩ ⟨i_1, h⟩ ≤ n
  --> G : Gas V Λ;  T : Finset ↥Λ;  hT : ∀ x ∈ T, ↑x ∈ W
  --> ⊢ ↑(#T) * (2 * (ρ - (κ + C / 2 + top) * n) - R.μ ^ 3 / R.η * b) ≤ ∑ x ∈ T, ∑ y ∈ T, rexp (-c * nsq (↑x - ↑y)) * covM G.P x y
  refine le_trans ?_ (R.bound G T (fun _ _ => exp_nonneg _) (fun _ _ => by simp [hc, nsq_nonneg]) (by simp [nsq]) (gauss_psd T hc))
  --> ⊢ … ≤ ∑ x ∈ T, ((2 * G.E fun q => R.own (q x) (pot V (↑x) q) - ∑ y ∈ T, mayer V (↑x - ↑y) * R.pay (↑x - ↑y) (q x) (pot V (↑x) q)) - R.η⁻¹ * ∑ y ∈ T, ∑ z ∈ T, R.μ ^ 3 * R.cube ↑x ↑y ↑z)
  rw [← nsmul_eq_mul]
  --> ⊢ #T • (2 * (ρ - (κ + C / 2 + top) * n) - R.μ ^ 3 / R.η * b) ≤ ∑ x ∈ T, ((2 * G.E fun q => R.own (q x) (pot V (↑x) q) - ∑ y ∈ T, mayer V (↑x - ↑y) * R.pay (↑x - ↑y) (q x) (pot V (↑x) q)) - R.η⁻¹ * ∑ y ∈ T, ∑ z ∈ T, R.μ ^ 3 * R.cube ↑x ↑y ↑z)
  refine card_nsmul_le_sum _ _ _ fun x hx => sub_le_sub (mul_le_mul_of_nonneg_left ?_ zero_le_two) ?_
  --> x : ↥Λ;  hx : x ∈ T  ⊢ ρ - (κ + C / 2 + top) * n ≤ …
  · specialize h x (hT x hx)
    --> h : (↑x ∈ Λ ∧ ∀ (G : Gas V Λ) (h : ↑x ∈ Λ), covM G.P ⟨↑x, h⟩ ⟨↑x, h⟩ ≤ n) ∧ ∀ i ∈ X ↑x, i ∈ Λ ∧ …
    obtain ⟨h4, h5⟩ := hF x Λ (fun w hw => (h.2 w hw).1) G n (le_trans (by simp [← hν.mass]) h0.le) fun w hw => (h.2 w hw).2 G w.2
    --> h4 : Tame fun q => F (pot V (↑x) q);  h5 : ρ - κ * n ≤ G.E fun q => F (pot V (↑x) q)
    refine le_trans (by linear_combination h5 + (C / 2 + top) * h.1.2 G x.2)
      (G.fold x (N := fun n s => R.own n s - ∑ y ∈ T, mayer V (x - y) * R.pay (x - y) n s)
        (fun n f hf => by fun_prop) (fun n s n0 n1 => ?_) h4 hC ht (fun _ => rfl) fun s => ?_)
    --> h0 : covS M 0 < n✝
    --> h2 : ∀ (w : Site), ∀ᶠ (Λ : Finset Site) in atTop, w ∈ Λ ∧ ∀ (G : Gas V Λ) (h : w ∈ Λ), covM G.P ⟨w, h⟩ ⟨w, h⟩ ≤ n✝
    --> h : (↑x ∈ Λ ∧ ∀ (G : Gas V Λ) (h : ↑x ∈ Λ), covM G.P ⟨↑x, h⟩ ⟨↑x, h⟩ ≤ n✝) ∧ ∀ i ∈ X ↑x, i ∈ Λ ∧ ∀ (G : Gas V Λ) (h : i ∈ Λ), covM G.P ⟨i, h⟩ ⟨i, h⟩ ≤ n✝
    --> h5 : ρ - κ * n✝ ≤ G.E fun q => F (pot V (↑x) q);  n : ℤ;  s : ℝ;  n0 : n ≠ 0;  n1 : n ≠ 1
    --> ⊢ R.own n s - ∑ y ∈ T, mayer V (↑x - ↑y) * R.pay (↑x - ↑y) n s = 0
    · have {a} (h : 0 < a) (s) := max_eq_right (neg_nonpos.2 (mul_nonneg R.g0 (add_pos (exp_pos s) h).le))
      --> this : ∀ {a : ℝ}, 0 < a → ∀ (s : ℝ), max (-(R.g * (rexp s + a))) 0 = 0
      simp [own, pay, Ψ, θ₂, θ, n0, n1, this (exp_pos _), this (R.ε0 _)]
    --> s : ℝ
    --> ⊢ F s ≤ top ∧ 2 * F s ≤ R.own 0 s - ∑ y ∈ T, mayer V (↑x - ↑y) * R.pay (↑x - ↑y) 0 s + rexp (-s - V 0 / 2) * (R.own 1 (s + V 0) - ∑ y ∈ T, mayer V (↑x - ↑y) * R.pay (↑x - ↑y) 1 (s + V 0) + C) + (R.own 0 (-s) - ∑ y ∈ T, mayer V (↑x - ↑y) * R.pay (↑x - ↑y) 0 (-s) + rexp (- -s - V 0 / 2) * (R.own 1 (-s + V 0) - ∑ y ∈ T, mayer V (↑x - ↑y) * R.pay (↑x - ↑y) 1 (-s + V 0) + C))
    wlog hs : 0 ≤ s generalizing s
    --> this : ∀ (s : ℝ), 0 ≤ s → F s ≤ top ∧ 2 * F s ≤ R.own 0 s - ∑ y ∈ T, mayer V (↑x - ↑y) * R.pay (↑x - ↑y) 0 s + rexp (-s - V 0 / 2) * (R.own 1 (s + V 0) - ∑ y ∈ T, mayer V (↑x - ↑y) * R.pay (↑x - ↑y) 1 (s + V 0) + C) + (R.own 0 (-s) - ∑ y ∈ T, mayer V (↑x - ↑y) * R.pay (↑x - ↑y) 0 (-s) + rexp (- -s - V 0 / 2) * (R.own 1 (-s + V 0) - ∑ y ∈ T, mayer V (↑x - ↑y) * R.pay (↑x - ↑y) 1 (-s + V 0) + C))
    --> hs : ¬0 ≤ s
    · specialize this (-s) (neg_nonneg.2 (le_of_not_ge hs))
      --> this : F (-s) ≤ top ∧ 2 * F (-s) ≤ … + … + (R.own 0 (- -s) - ∑ y ∈ T, mayer V (↑x - ↑y) * R.pay (↑x - ↑y) 0 (- -s) + rexp (- - -s - V 0 / 2) * (R.own 1 (- -s + V 0) - ∑ y ∈ T, mayer V (↑x - ↑y) * R.pay (↑x - ↑y) 1 (- -s + V 0) + C))
      simp only [he, neg_neg] at this ⊢
      --> this : F s ≤ top ∧ 2 * F s ≤ … + rexp (s - V 0 / 2) * … + (R.own 0 s - ∑ x_1 ∈ T, mayer V (↑x - ↑x_1) * R.pay (↑x - ↑x_1) 0 s + rexp (-s - V 0 / 2) * (R.own 1 (s + V 0) - ∑ x_1 ∈ T, mayer V (↑x - ↑x_1) * R.pay (↑x - ↑x_1) 1 (s + V 0) + C))
      --> ⊢ F s ≤ top ∧ 2 * F s ≤ … + (… + rexp (s - V 0 / 2) * …)
      exact this.imp_right (·.trans_eq (add_comm ..))
    --> hs : 0 ≤ s
    obtain ⟨h6, b, b', ⟨_, _, a1, a2, a3⟩, ⟨_, _, b1, b2, b3⟩, h7⟩ := h1 s hs
    --> h3 : ∀ {Λ : Finset Site} (x : Gas V Λ) (T : Finset ↥Λ) (x : ↥Λ), ∑ y ∈ T, ∑ z ∈ T, R.cube ↑x ↑y ↑z ≤ b✝
    --> h6 : F s ≤ top;  b' : ℝ;  a1 : R.Pay 0 s w✝³;  a2 : R.Pay 1 (s + V 0) w✝²
    --> a3 : b ≤ R.own 0 s - w✝³ + rexp (-s - V 0 / 2) * (R.own 1 (s + V 0) - w✝² + C);  h7 : 2 * F s ≤ b + b'
    --> b1 : R.Pay 0 (-s) w✝¹;  b2 : R.Pay 1 (-s + V 0) w✝
    --> b3 : b' ≤ R.own 0 (-s) - w✝¹ + rexp (- -s - V 0 / 2) * (R.own 1 (-s + V 0) - w✝ + C)
    exact ⟨h6, by grw [a1.sub, a2.sub, b1.sub, b2.sub, h7, a3, b3]⟩
  --> x : ↥Λ;  hx : x ∈ T  ⊢ R.η⁻¹ * ∑ y ∈ T, ∑ z ∈ T, R.μ ^ 3 * R.cube ↑x ↑y ↑z ≤ R.μ ^ 3 / R.η * b
  · have := R.η0
    --> this : 0 < R.η
    have := R.μ0
    --> this : 0 ≤ R.μ
    simp only [← mul_sum]
    --> ⊢ R.η⁻¹ * (R.μ ^ 3 * ∑ i ∈ T, ∑ i_1 ∈ T, R.cube ↑x ↑i ↑i_1) ≤ R.μ ^ 3 / R.η * b
    linear_combination R.μ ^ 3 / R.η * h3 G T x

end Rate

end

end DG.IR

end

section -- IR.Kernel



/-! A pair potential of finite range, slightly above the true one. -/

namespace DG.IR

set_option maxHeartbeats 200000

open Problem Real DG.Lat Finset MeasureTheory Matrix
open DG.Green (pw pe pb kw kb)

noncomputable section

variable {K : Site → ℝ} {σ : ℝ → ℝ} {M M' : ℝ} {α : Type*}

#pace
theorem Symb.form (h : Symb K σ) (T : Finset α) (p : α → Site) (v : α → ℝ) :
    ∫ k, amp T p v k * σ (uu k) ∂leb = 4 * π ^ 2 * ∑ i ∈ T, ∑ j ∈ T, v i * v j * K (p i - p j) := by
  have := h.cont
  --> this : Continuous σ
  simp only [amp_eq, sum_mul, mul_assoc _ (cos _)]
  --> ⊢ ∫ (k : ℝ × ℝ), ∑ x ∈ T, ∑ x_1 ∈ T, v x * v x_1 * (cos (ph k (p x - p x_1)) * σ (uu k)) ∂leb = …
  rw [spec_leb.sum₂ _ _ (by fun_prop)]
  --> ⊢ ∑ i ∈ T, ∑ j ∈ T, v i * v j * ∫ (k : ℝ × ℝ), cos (ph k (p i - p j)) * σ (uu k) ∂leb = …
  simp only [h.eq, mul_sum, mul_left_comm _ (4 * π ^ 2)]

#pace
theorem Symb.symm (h : Symb K σ) (x y : Site) : K (x - y) = K (y - x) :=
  mul_left_cancel₀ (a := 4 * π ^ 2) (by positivity) (by simp only [← h.eq, ← neg_sub x, ph_neg, cos_neg])

#pace
theorem Symb.sum {K : α → Site → ℝ} {σ : α → ℝ → ℝ} (T : Finset α) (c : α → ℝ) (h : ∀ i, Symb (K i) (σ i)) :
    Symb (fun x => ∑ i ∈ T, c i * K i x) fun u => ∑ i ∈ T, c i * σ i u := by
  have hc (i) := (h i).cont
  --> hc : ∀ (i : α), Continuous (σ i)
  refine ⟨by fun_prop, fun x => ?_⟩
  --> x : Site
  --> ⊢ ∫ (k : ℝ × ℝ), cos (ph k x) * ∑ i ∈ T, c i * σ i (uu k) ∂leb = 4 * π ^ 2 * ∑ i ∈ T, c i * K i x
  simp only [mul_sum, mul_left_comm _ (c _), ← (h _).eq]
  --> ⊢ ∫ (k : ℝ × ℝ), ∑ x_1 ∈ T, c x_1 * (cos (ph k x) * σ x_1 (uu k)) ∂leb = ∑ x_1 ∈ T, c x_1 * ∫ (k : ℝ × ℝ), cos (ph k x) * σ x_1 (uu k) ∂leb
  exact spec_leb.sum _ _ (by fun_prop)

#pace
theorem symb_one : Symb (dl 0) fun _ => 1 := ⟨continuous_const, fun x => by simp [spec_leb.eq, dl]⟩

#pace
theorem cos_uu (k : ℝ × ℝ) (x : Site) : cos (ph k x) * (1 - uu k / 4) =
    ∑ i, 4⁻¹ * cos (ph k (x - ![(1, 0), (-1, 0), (0, 1), (0, -1)] i)) := by
  simp only [ph_sub, cos_sub]
  --> ⊢ cos (ph k x) * (1 - uu k / 4) = ∑ x_1, 4⁻¹ * (cos (ph k x) * cos (ph k (![(1, 0), (-1, 0), (0, 1), (0, -1)] x_1)) + sin (ph k x) * sin (ph k (![(1, 0), (-1, 0), (0, 1), (0, -1)] x_1)))
  simp [Fin.sum_univ_four, ph, uu]
  ring

#pace
theorem kw_zero (x : Site) : kw 0 x = dl 0 x := by
  simp only [dl, kw, pw, ite_zero_mul_ite_zero, Prod.ext_iff, mul_one, Prod.fst_zero, Prod.snd_zero]
  --> ⊢ (if x.1 + x.2 = 0 ∧ x.1 - x.2 = 0 then 1 else 0) = if x.1 = 0 ∧ x.2 = 0 then 1 else 0
  exact if_congr (by omega) rfl rfl

#pace
theorem kw_succ (n : ℕ) (x : Site) : kw (n + 1) x = ∑ i, 4⁻¹ * kw n (x - ![(1, 0), (-1, 0), (0, 1), (0, -1)] i) := by
  simp [Fin.sum_univ_four, kw, pw]
  --> ⊢ (pw n (x.1 + x.2 - 1) + pw n (x.1 + x.2 + 1)) / 2 * ((pw n (x.1 - x.2 - 1) + pw n (x.1 - x.2 + 1)) / 2) = 4⁻¹ * (pw n (x.1 - 1 + x.2) * pw n (x.1 - 1 - x.2)) + 4⁻¹ * (pw n (x.1 + 1 + x.2) * pw n (x.1 + 1 - x.2)) + 4⁻¹ * (pw n (x.1 + (x.2 - 1)) * pw n (x.1 - (x.2 - 1))) + 4⁻¹ * (pw n (x.1 + (x.2 + 1)) * pw n (x.1 - (x.2 + 1)))
  ring_nf

#pace
theorem symb_kw (n : ℕ) : Symb (kw n) fun u => (1 - u / 4) ^ n := by
  refine ⟨by fun_prop, fun x => ?_⟩
  --> x : Site  ⊢ ∫ (k : ℝ × ℝ), cos (ph k x) * (1 - uu k / 4) ^ n ∂leb = 4 * π ^ 2 * kw n x
  induction n generalizing x with
  --> ⊢ ∫ (k : ℝ × ℝ), cos (ph k x) * (1 - uu k / 4) ^ 0 ∂leb = 4 * π ^ 2 * kw 0 x
  | zero => exact kw_zero x ▸ symb_one.eq x
  | succ n ih =>
    --> ih : ∀ (x : Site), ∫ (k : ℝ × ℝ), cos (ph k x) * (1 - uu k / 4) ^ n ∂leb = 4 * π ^ 2 * kw n x
    --> ⊢ ∫ (k : ℝ × ℝ), cos (ph k x) * (1 - uu k / 4) ^ (n + 1) ∂leb = 4 * π ^ 2 * kw (n + 1) x
    simp only [pow_succ' _ n, ← mul_assoc (cos _), cos_uu, sum_mul, mul_assoc (4⁻¹ : ℝ)]
    --> ⊢ ∫ (k : ℝ × ℝ), ∑ x_1, 4⁻¹ * (cos (ph k (x - ![(1, 0), (-1, 0), (0, 1), (0, -1)] x_1)) * (1 - uu k / 4) ^ n) ∂leb = 4 * π ^ 2 * kw (n + 1) x
    rw [spec_leb.sum _ _ (by fun_prop)]
    --> ⊢ ∑ i, 4⁻¹ * ∫ (k : ℝ × ℝ), cos (ph k (x - ![(1, 0), (-1, 0), (0, 1), (0, -1)] i)) * (1 - uu k / 4) ^ n ∂leb = 4 * π ^ 2 * kw (n + 1) x
    simp only [ih, kw_succ, mul_sum, mul_left_comm]

#pace
theorem Symb.above (h : Symb K σ) (hM : 0 ≤ M) (hσ : ∀ u, 0 ≤ u → u ≤ 8 → 2 * kap ≤ σ u * (u + M)) : Above K M := fun Λ => by
  --> ⊢ ∃ G, (G.P - kap • (lap Λ M)⁻¹).PosSemidef
  have hL := lap_posDef Λ hM
  --> hL : (lap Λ M).PosDef
  have hP := hL.inv.smul kap_pos
  --> hP : (kap • (lap Λ M)⁻¹).PosDef
  suffices h1 : ((of fun x y : Λ => K (x - y) / 2) - kap • (lap Λ M)⁻¹).PosSemidef from
    ⟨⟨_, fun _ _ => rfl, pd_of_le hP h1, h.symm⟩, h1⟩
  --> ⊢ ((of fun x y => K (↑x - ↑y) / 2) - kap • (lap Λ M)⁻¹).PosSemidef
  refine psd_of_quad ((herm_of_apply fun x y => congrArg (· / 2) (h.symm _ _)).sub hP.1) fun q => ?_
  --> q : ↥Λ → ℝ  ⊢ 0 ≤ q ⬝ᵥ ((of fun x y => K (↑x - ↑y) / 2) - kap • (lap Λ M)⁻¹) *ᵥ q
  obtain ⟨φ, hφ⟩ : ∃ φ, (lap Λ M)⁻¹ *ᵥ q = φ := ⟨_, rfl⟩
  have e1 (v : Λ → ℝ) : ∫ k, amp univ Subtype.val v k ∂leb = 4 * π ^ 2 * (v ⬝ᵥ v) := by
    simp [spec_leb.amp, sub_eq_zero, dotProduct, mul_sum, mul_comm (_ * _) (4 * π ^ 2)]
  have e2 := (integral_amp_uu univ Subtype.val φ).trans (congrArg _ (quad_eq (lap Λ 0) φ φ).symm)
  --> e2 : ∫ (k : ℝ × ℝ), amp univ Subtype.val φ k * uu k ∂leb = 4 * π ^ 2 * φ ⬝ᵥ lap Λ 0 *ᵥ φ
  have e3 := congrArg (φ ⬝ᵥ ·) (mulVec_inv hL q)
  --> e3 : φ ⬝ᵥ lap Λ M *ᵥ (lap Λ M)⁻¹ *ᵥ q = φ ⬝ᵥ q
  rw [hφ, lap_eq] at e3
  --> e3 : φ ⬝ᵥ (lap Λ 0 + M • 1) *ᵥ φ = φ ⬝ᵥ q
  have := h.cont
  --> this : Continuous σ
  have e4 := spec_leb.mono (g := fun k => amp univ Subtype.val q k * σ (uu k)) (f := fun k => 2 * kap * (amp univ Subtype.val (q + φ) k -
    amp univ Subtype.val q k - (1 + M) * amp univ Subtype.val φ k - amp univ Subtype.val φ k * uu k)) fun k => by
      --> k : ℝ × ℝ
      --> ⊢ 2 * kap * (amp univ Subtype.val (q + φ) k - amp univ Subtype.val q k - (1 + M) * amp univ Subtype.val φ k - amp univ Subtype.val φ k * uu k) ≤ amp univ Subtype.val q k * σ (uu k)
      have h1 := hσ _ (uu_nonneg k) (uu_le k)
      --> h1 : 2 * kap ≤ σ (uu k) * (uu k + M)
      have h2 := pos_of_mul_pos_left ((mul_pos two_pos kap_pos).trans_le h1) (add_nonneg (uu_nonneg k) hM)
      --> h2 : 0 < σ (uu k)
      have := kap_pos
      --> this : 0 < kap
      have h3 (a b : ℝ) : 2 * kap * ((a + b) ^ 2 - a ^ 2 - (1 + M + uu k) * b ^ 2) ≤ a ^ 2 * σ (uu k) :=
        le_of_mul_le_mul_left (by linear_combination sq_nonneg (a * σ (uu k) - 2 * kap * b) + 2 * kap * b ^ 2 * h1) h2
      simp only [amp, Pi.add_apply, add_mul, sum_add_distrib]
      exact le_of_eq_of_le (by ring) (add_le_add (h3 _ (∑ i, φ i * cos (ph k i))) (h3 _ (∑ i, φ i * sin (ph k i))))
  --> e4 : ∫ (k : ℝ × ℝ), 2 * kap * (amp univ Subtype.val (q + φ) k - amp univ Subtype.val q k - (1 + M) * amp univ Subtype.val φ k - amp univ Subtype.val φ k * uu k) ∂leb ≤ ∫ (k : ℝ × ℝ), amp univ Subtype.val q k * σ (uu k) ∂leb
  rw [integral_const_mul, integral_sub, integral_sub, integral_sub, integral_const_mul, e1, e1, e1, e2, h.form] at e4
  --> e4 : 2 * kap * (4 * π ^ 2 * (q + φ) ⬝ᵥ (q + φ) - 4 * π ^ 2 * q ⬝ᵥ q - (1 + M) * (4 * π ^ 2 * φ ⬝ᵥ φ) - 4 * π ^ 2 * φ ⬝ᵥ lap Λ 0 *ᵥ φ) ≤ 4 * π ^ 2 * ∑ i, ∑ j, q i * q j * K (↑i - ↑j)
  · rw [sub_mulVec, dotProduct_sub, quad_eq]
    --> ⊢ 0 ≤ ∑ i, ∑ j, q i * q j * of (fun x y => K (↑x - ↑y) / 2) i j - q ⬝ᵥ (kap • (lap Λ M)⁻¹) *ᵥ q
    simp only [of_apply, mul_div, ← sum_div, add_mulVec, smul_mulVec, hφ, one_mulVec, dotProduct_add, add_dotProduct, dotProduct_smul,
      smul_eq_mul, dotProduct_comm q φ] at e3 e4 ⊢
    --> e3 : φ ⬝ᵥ lap Λ 0 *ᵥ φ + M * φ ⬝ᵥ φ = φ ⬝ᵥ q
    --> e4 : 2 * kap * (4 * π ^ 2 * (q ⬝ᵥ q + φ ⬝ᵥ q + (φ ⬝ᵥ q + φ ⬝ᵥ φ)) - 4 * π ^ 2 * q ⬝ᵥ q - (1 + M) * (4 * π ^ 2 * φ ⬝ᵥ φ) - 4 * π ^ 2 * φ ⬝ᵥ lap Λ 0 *ᵥ φ) ≤ …
    --> ⊢ 0 ≤ (∑ i, ∑ i_1, q i * q i_1 * K (↑i - ↑i_1)) / 2 - kap * φ ⬝ᵥ q
    exact le_of_mul_le_mul_left (a := 8 * π ^ 2) (by linear_combination e4 + 8 * π ^ 2 * kap * e3) (by positivity)
  --> e4 : 2 * kap * (∫ (a : ℝ × ℝ), amp univ Subtype.val (q + φ) a - amp univ Subtype.val q a ∂leb - ∫ (a : ℝ × ℝ), (1 + M) * amp univ Subtype.val φ a ∂leb - ∫ (a : ℝ × ℝ), amp univ Subtype.val φ a * uu a ∂leb) ≤ …
  --> ⊢ Integrable (amp univ Subtype.val (q + φ)) leb
  all_goals exact spec_leb.int (by fun_prop)

#pace
theorem pb_anti (j : ℕ) : Antitone (pb j) := fun s t h => by
  --> ⊢ pb j t ≤ pb j s
  have : Antitone (pe j) := antitone_nat_of_succ_le fun i => by
    --> i : ℕ  ⊢ pe j (i + 1) ≤ pe j i
    rw [Green.pe_succ, div_le_iff₀ (by positivity)]
    --> ⊢ pe j i * (↑j - ↑i) ≤ pe j i * (↑j + ↑i + 1)
    exact mul_le_mul_of_nonneg_left (by linarith [i.cast_nonneg (α := ℝ)]) (Green.pw_nonneg _ _)
  exact div_le_div_of_nonneg_right (add_le_add (this (by omega)) (this (by omega))) zero_le_two

#pace
theorem pe_eq (j i : ℕ) : pe j i = if j < i then 0 else ((2 * j).factorial : ℝ) / ((j + i).factorial * (j - i).factorial * 4 ^ j) := by
  induction i with
  --> ⊢ pe j 0 = if j < 0 then 0 else ↑(2 * j).factorial / (↑(j + 0).factorial * ↑(j - 0).factorial * 4 ^ j)
  | zero => simp [Green.pe_zero, sq]
  | succ i ih =>
    --> ih : pe j i = if j < i then 0 else ↑(2 * j).factorial / (↑(j + i).factorial * ↑(j - i).factorial * 4 ^ j)
    --> ⊢ pe j (i + 1) = if j < i + 1 then 0 else ↑(2 * j).factorial / (↑(j + (i + 1)).factorial * ↑(j - (i + 1)).factorial * 4 ^ j)
    rw [Green.pe_succ, ih]
    --> ⊢ (if j < i then 0 else ↑(2 * j).factorial / (↑(j + i).factorial * ↑(j - i).factorial * 4 ^ j)) * (↑j - ↑i) / (↑j + ↑i + 1) = …
    rcases lt_trichotomy j i with h | rfl | h
    --> h : j < i
    · simp [h, h.le]
    --> ih : pe j j = if j < j then 0 else ↑(2 * j).factorial / (↑(j + j).factorial * ↑(j - j).factorial * 4 ^ j)
    --> ⊢ (if j < j then 0 else ↑(2 * j).factorial / (↑(j + j).factorial * ↑(j - j).factorial * 4 ^ j)) * (↑j - ↑j) / (↑j + ↑j + 1) = if j < j + 1 then 0 else ↑(2 * j).factorial / (↑(j + (j + 1)).factorial * ↑(j - (j + 1)).factorial * 4 ^ j)
    · simp
    --> h : i < j
    obtain ⟨k, rfl⟩ := Nat.exists_eq_add_of_lt h
    --> k : ℕ
    --> ih : pe (i + k + 1) i = if i + k + 1 < i then 0 else ↑(2 * (i + k + 1)).factorial / (↑(i + k + 1 + i).factorial * ↑(i + k + 1 - i).factorial * 4 ^ (i + k + 1))
    --> h : i < i + k + 1
    --> ⊢ (if i + k + 1 < i then 0 else ↑(2 * (i + k + 1)).factorial / (↑(i + k + 1 + i).factorial * ↑(i + k + 1 - i).factorial * 4 ^ (i + k + 1))) * (↑(i + k + 1) - ↑i) / (↑(i + k + 1) + ↑i + 1) = if i + k + 1 < i + 1 then 0 else ↑(2 * (i + k + 1)).factorial / (↑(i + k + 1 + (i + 1)).factorial * ↑(i + k + 1 - (i + 1)).factorial * 4 ^ (i + k + 1))
    rw [if_neg (by omega), if_neg (by omega), show i + k + 1 - i = k + 1 by omega, ← add_assoc, Nat.factorial_succ, Nat.factorial_succ]
    --> ⊢ ↑(2 * (i + k + 1)).factorial / (↑(i + k + 1 + i).factorial * ↑((k + 1) * k.factorial) * 4 ^ (i + k + 1)) * (↑(i + k + 1) - ↑i) / (↑(i + k + 1) + ↑i + 1) = ↑(2 * (i + k + 1)).factorial / (↑((i + k + 1 + i + 1) * (i + k + 1 + i).factorial) * ↑(i + k + 1 - (i + 1)).factorial * 4 ^ (i + k + 1))
    simp
    --> ⊢ ↑(2 * (i + k + 1)).factorial / (↑(i + k + 1 + i).factorial * ((↑k + 1) * ↑k.factorial) * 4 ^ (i + k + 1)) * (↑i + ↑k + 1 - ↑i) / (↑i + ↑k + 1 + ↑i + 1) = ↑(2 * (i + k + 1)).factorial / ((↑i + ↑k + 1 + ↑i + 1) * ↑(i + k + 1 + i).factorial * ↑k.factorial * 4 ^ (i + k + 1))
    field

#pace
theorem exists_cell [LinearOrder α] (a : ℕ → α) {s : α} {n : ℕ} (hn : 0 < n) (h0 : a 0 ≤ s) :
    ∃ c < n, a c ≤ s ∧ (s < a (c + 1) ∨ c + 1 = n) := by
  induction n, hn using Nat.le_induction with
  --> ⊢ ∃ c < Nat.succ 0, a c ≤ s ∧ (s < a (c + 1) ∨ c + 1 = Nat.succ 0)
  | base => simpa
  | succ n _ ih =>
    --> hmn✝ : Nat.succ 0 ≤ n;  ih : ∃ c < n, a c ≤ s ∧ (s < a (c + 1) ∨ c + 1 = n)
    --> ⊢ ∃ c < n + 1, a c ≤ s ∧ (s < a (c + 1) ∨ c + 1 = n + 1)
    obtain ⟨c, hc, h1, h2⟩ := ih
    --> c : ℕ;  hc : c < n;  h1 : a c ≤ s;  h2 : s < a (c + 1) ∨ c + 1 = n
    exact (le_or_gt (a n) s).elim (fun h => ⟨n, by simp [h]⟩) fun h => ⟨c, by omega, h1, .inl (h2.elim id (· ▸ h))⟩

#pace
theorem exists_cell' (a : ℕ → ℝ) {s : ℝ} {n : ℕ} (hn : 0 < n) (h0 : a 0 ≤ s) (h1 : s ≤ a n) : ∃ c < n, a c ≤ s ∧ s ≤ a (c + 1) :=
  (exists_cell a hn h0).imp fun _ h => ⟨h.1, h.2.1, h.2.2.elim le_of_lt (· ▸ h1)⟩

namespace Quad

variable (Q : Quad) {s t s' t' : ℕ}

def U (M : ℝ) (s t : ℕ) : ℝ := ∑ i ∈ range Q.n, Q.co M i * (pb (Q.j i) s * pb (Q.j i) t)

def F (y : ℝ) : ℝ := ∑ i ∈ range Q.n, Q.C i * y ^ Q.j i

def tangent (m y : ℝ) : ℝ := ∑ i ∈ range Q.n, Q.C i * m ^ Q.j i * (1 + Q.j i * (y / m - 1))

#pace
theorem symb (M : ℝ) : Symb (Q.V M) fun u => kap / 2 * (2 + (M - u) / 4) * Q.F (((1 - u / 4) / (1 + M / 4)) ^ 2) := by
  convert Symb.sum (range Q.n) (Q.co M) fun i => Symb.sum univ ![1 + M / 4, 1] fun k => symb_kw (2 * Q.j i + k) using 2
  --> x✝ : Site
  --> ⊢ Q.V M x✝ = ∑ i ∈ range Q.n, Q.co M i * ∑ i_1, ![1 + M / 4, 1] i_1 * kw (2 * Q.j i + ↑i_1) x✝
  · simp [V]
  --> ⊢ kap / 2 * (2 + (M - x✝) / 4) * Q.F (((1 - x✝ / 4) / (1 + M / 4)) ^ 2) = ∑ i ∈ range Q.n, Q.co M i * ∑ i_1, ![1 + M / 4, 1] i_1 * (1 - x✝ / 4) ^ (2 * Q.j i + ↑i_1)
  · simp only [F, mul_sum _ _ (_ * _), ← pow_mul]
    --> ⊢ ∑ i ∈ range Q.n, kap / 2 * (2 + (M - x✝) / 4) * (Q.C i * ((1 - x✝ / 4) / (1 + M / 4)) ^ (2 * Q.j i)) = …
    exact sum_congr rfl fun i _ => by simp [co, div_pow]; /-> i : ℕ;  x✝ : i ∈ range Q.n  ⊢ kap / 2 * (2 + (M - x✝¹) / 4) * (Q.C i * ((1 - x✝¹ / 4) ^ (2 * Q.j i) / (1 + M / 4) ^ (2 * Q.j i))) = kap / 2 * Q.C i / (1 + M / 4) ^ (2 * Q.j i) * ((1 + M / 4) * (1 - x✝¹ / 4) ^ (2 * Q.j i) + (1 - x✝¹ / 4) ^ (2 * Q.j i + 1)) -/ ring

#pace
theorem F_cell {a b m y : ℝ} (hm : 0 < m) (ha : 1 / (1 - a) ≤ Q.tangent m a) (hb : 1 / (1 - b) ≤ Q.tangent m b) (h1 : b < 1)
    (h0 : 0 ≤ y) (hy : a ≤ y ∧ y ≤ b) : 1 / (1 - y) ≤ Q.F y := by
  trans Q.tangent m y
  --> ⊢ 1 / (1 - y) ≤ Q.tangent m y
  · obtain ⟨p, q, hp, hq, e, rfl⟩ := Icc_subset_segment hy
    --> p q : ℝ;  hp : 0 ≤ p;  hq : 0 ≤ q;  e : p + q = 1;  h0 : 0 ≤ p • a + q • b
    --> hy : a ≤ p • a + q • b ∧ p • a + q • b ≤ b  ⊢ 1 / (1 - (p • a + q • b)) ≤ Q.tangent m (p • a + q • b)
    have := (convexOn_zpow (𝕜 := ℝ) (-1)).2 (sub_pos.2 ((hy.1.trans hy.2).trans_lt h1)) (sub_pos.2 h1) hp hq e
    --> this : (fun x => x ^ (-1)) (p • (1 - a) + q • (1 - b)) ≤ p • (fun x => x ^ (-1)) (1 - a) + q • (fun x => x ^ (-1)) (1 - b)
    simp only [smul_eq_mul, _root_.zpow_neg_one, ← one_div] at this ⊢
    --> this : 1 / (p * (1 - a) + q * (1 - b)) ≤ p * (1 / (1 - a)) + q * (1 / (1 - b))
    --> ⊢ 1 / (1 - (p * a + q * b)) ≤ Q.tangent m (p * a + q * b)
    grw [ha, hb] at this
    --> this : 1 / (p * (1 - a) + q * (1 - b)) ≤ p * Q.tangent m a + q * Q.tangent m b
    obtain rfl := eq_sub_of_add_eq e
    --> hp : 0 ≤ 1 - q;  e : 1 - q + q = 1;  h0 : 0 ≤ (1 - q) • a + q • b
    --> hy : a ≤ (1 - q) • a + q • b ∧ (1 - q) • a + q • b ≤ b
    --> this : 1 / ((1 - q) * (1 - a) + q * (1 - b)) ≤ (1 - q) * Q.tangent m a + q * Q.tangent m b
    --> ⊢ 1 / (1 - ((1 - q) * a + q * b)) ≤ Q.tangent m ((1 - q) * a + q * b)
    refine le_of_eq_of_le (by ring) (this.trans_eq ?_)
    --> ⊢ (1 - q) * Q.tangent m a + q * Q.tangent m b = Q.tangent m ((1 - q) * a + q * b)
    simp only [tangent, mul_sum, ← sum_add_distrib]
    --> ⊢ ∑ x ∈ range Q.n, ((1 - q) * (Q.C x * m ^ Q.j x * (1 + ↑(Q.j x) * (a / m - 1))) + q * (Q.C x * m ^ Q.j x * (1 + ↑(Q.j x) * (b / m - 1)))) = ∑ i ∈ range Q.n, Q.C i * m ^ Q.j i * (1 + ↑(Q.j i) * (((1 - q) * a + q * b) / m - 1))
    exact sum_congr rfl fun _ _ => by ring
  --> ⊢ Q.tangent m y ≤ Q.F y
  · refine sum_le_sum fun i _ => ?_
    --> i : ℕ;  x✝ : i ∈ range Q.n  ⊢ Q.C i * m ^ Q.j i * (1 + ↑(Q.j i) * (y / m - 1)) ≤ Q.C i * y ^ Q.j i
    have := Q.C0 i
    --> this : 0 ≤ Q.C i
    grw [one_add_mul_sub_le_pow (neg_one_lt_zero.le.trans (by positivity))]
    --> ⊢ Q.C i * m ^ Q.j i * (y / m) ^ Q.j i ≤ Q.C i * y ^ Q.j i
    exact le_of_eq (by rw [div_pow]; /-> ⊢ Q.C i * m ^ Q.j i * (y ^ Q.j i / m ^ Q.j i) = Q.C i * y ^ Q.j i -/ field)

#pace
theorem above (hM : 0 < M) (h : ∀ y, 0 ≤ y → y ≤ 1 / (1 + M / 4) ^ 2 → 1 / (1 - y) ≤ Q.F y) : Above (Q.V M) M := by
  refine (Q.symb M).above hM.le fun u h0 h8 => ?_
  --> u : ℝ;  h0 : 0 ≤ u;  h8 : u ≤ 8
  --> ⊢ 2 * kap ≤ kap / 2 * (2 + (M - u) / 4) * Q.F (((1 - u / 4) / (1 + M / 4)) ^ 2) * (u + M)
  have := kap_pos
  --> this : 0 < kap
  have h1 : 0 < 2 + (M - u) / 4 := by linarith
  grw [← h _ (sq_nonneg _) (by rw [div_pow]; gcongr; /-> ⊢ (1 - u / 4) ^ 2 ≤ 1 -/ linear_combination u / 16 * h8),
    show 1 - ((1 - u / 4) / (1 + M / 4)) ^ 2 = (2 + (M - u) / 4) * (u + M) / 4 / (1 + M / 4) ^ 2 by field]
  --> ⊢ 2 * kap ≤ kap / 2 * (2 + (M - u) / 4) * (1 / ((2 + (M - u) / 4) * (u + M) / 4 / (1 + M / 4) ^ 2)) * (u + M)
  generalize 2 + (M - u) / 4 = t at h1
  --> t : ℝ;  h1 : 0 < t  ⊢ 2 * kap ≤ kap / 2 * t * (1 / (t * (u + M) / 4 / (1 + M / 4) ^ 2)) * (u + M)
  field_simp
  --> ⊢ 2 ^ 2 * 4 ≤ (4 + M) ^ 2
  linarith [sq_nonneg M]

#pace
theorem co0 (hM : 0 ≤ M) (i : ℕ) : 0 ≤ Q.co M i := div_nonneg (mul_nonneg (half_pos kap_pos).le (Q.C0 i)) (by positivity)

#pace
theorem co_anti (hM : 0 ≤ M) (h : M ≤ M') (i : ℕ) : Q.co M' i ≤ Q.co M i :=
  div_le_div_of_nonneg_left (mul_nonneg (half_pos kap_pos).le (Q.C0 i)) (by positivity) (by gcongr)

def Le (s s' : ℕ) : Prop := ∀ i ∈ range Q.n, pb (Q.j i) s' ≤ pb (Q.j i) s

#pace
theorem le (h : s ≤ s') : Q.Le s s' := fun _ _ => pb_anti _ h

#pace
theorem U_anti (hM : 0 ≤ M) (h : M ≤ M') (hs : Q.Le s s') (ht : Q.Le t t') : Q.U M' s' t' ≤ Q.U M s t :=
  sum_le_sum fun i hi => mul_le_mul (Q.co_anti hM h i) (mul_le_mul (hs i hi) (ht i hi) (Green.pb_nonneg ..) (Green.pb_nonneg ..))
    (mul_nonneg (Green.pb_nonneg ..) (Green.pb_nonneg ..)) (Q.co0 hM i)

#pace
theorem U_sub (hM : 0 ≤ M) (h : M ≤ M') (s t : ℕ) : Q.U M' 0 0 - Q.U M' s t ≤ Q.U M 0 0 - Q.U M s t := by
  simp only [U, ← sum_sub_distrib, ← mul_sub]
  --> ⊢ ∑ x ∈ range Q.n, Q.co M' x * (pb (Q.j x) 0 * pb (Q.j x) 0 - pb (Q.j x) s * pb (Q.j x) t) ≤ ∑ x ∈ range Q.n, Q.co M x * (pb (Q.j x) 0 * pb (Q.j x) 0 - pb (Q.j x) s * pb (Q.j x) t)
  exact sum_le_sum fun i _ => mul_le_mul_of_nonneg_right (Q.co_anti hM h i)
    (sub_nonneg.2 (mul_le_mul (pb_anti _ s.zero_le) (pb_anti _ t.zero_le) (Green.pb_nonneg ..) (Green.pb_nonneg ..)))

#pace
theorem U0 (hM : 0 ≤ M) (s t : ℕ) : 0 ≤ Q.U M s t :=
  sum_nonneg fun i _ => mul_nonneg (Q.co0 hM i) (mul_nonneg (Green.pb_nonneg ..) (Green.pb_nonneg ..))

#pace
theorem V_zero (M : ℝ) : Q.V M 0 = (1 + M / 4) * Q.U M 0 0 := by
  rw [U, mul_sum]
  --> ⊢ Q.V M 0 = ∑ i ∈ range Q.n, (1 + M / 4) * (Q.co M i * (pb (Q.j i) 0 * pb (Q.j i) 0))
  refine sum_congr rfl fun i _ => ?_
  --> i : ℕ;  x✝ : i ∈ range Q.n  ⊢ Q.co M i * ((1 + M / 4) * kw (2 * Q.j i) 0 + kw (2 * Q.j i + 1) 0) = …
  rw [show pb _ 0 * pb _ 0 = _ from Green.kb_eq (Q.j i) 0, show kw (2 * Q.j i + 1) 0 = 0 from mul_eq_zero_of_left (Green.pw_parity (by simp)) _]
  --> ⊢ Q.co M i * ((1 + M / 4) * kw (2 * Q.j i) 0 + 0) = (1 + M / 4) * (Q.co M i * (kw (2 * Q.j i) 0 + 0))
  ring

#pace
theorem V_le (hM : 0 ≤ M) (x : Site) : Q.U M (x.1 + x.2).natAbs (x.1 - x.2).natAbs ≤ Q.V M x ∧
    Q.V M x ≤ (1 + M / 4) * Q.U M (x.1 + x.2).natAbs (x.1 - x.2).natAbs := by
  have h (n) : 0 ≤ kw n x := mul_nonneg (Green.pw_nonneg ..) (Green.pw_nonneg ..)
  rw [U, mul_sum]
  --> ⊢ ∑ i ∈ range Q.n, Q.co M i * (pb (Q.j i) (x.1 + x.2).natAbs * pb (Q.j i) (x.1 - x.2).natAbs) ≤ Q.V M x ∧ Q.V M x ≤ ∑ i ∈ range Q.n, (1 + M / 4) * (Q.co M i * (pb (Q.j i) (x.1 + x.2).natAbs * pb (Q.j i) (x.1 - x.2).natAbs))
  constructor <;> refine sum_le_sum fun i _ => ?_ <;> rw [← kb, Green.kb_eq] <;> have := Q.co0 hM i
  --> i : ℕ;  x✝ : i ∈ range Q.n;  this : 0 ≤ Q.co M i
  --> ⊢ Q.co M i * (kw (2 * Q.j i) x + kw (2 * Q.j i + 1) x) ≤ Q.co M i * ((1 + M / 4) * kw (2 * Q.j i) x + kw (2 * Q.j i + 1) x)
  · linear_combination Q.co M i * M / 4 * h (2 * Q.j i)
  --> i : ℕ;  x✝ : i ∈ range Q.n;  this : 0 ≤ Q.co M i
  --> ⊢ Q.co M i * ((1 + M / 4) * kw (2 * Q.j i) x + kw (2 * Q.j i + 1) x) ≤ (1 + M / 4) * (Q.co M i * (kw (2 * Q.j i) x + kw (2 * Q.j i + 1) x))
  · linear_combination Q.co M i * M / 4 * h (2 * Q.j i + 1)

#pace
theorem V0 (hM : 0 ≤ M) (x : Site) : 0 ≤ Q.V M x := (Q.U0 hM ..).trans (Q.V_le hM x).1

#pace
theorem V_rect {L : ℝ} {x : Site} (h0 : 0 ≤ L) (h1 : L ≤ M) (h2 : M ≤ M') (hs : s ≤ (x.1 + x.2).natAbs) (ht : t ≤ (x.1 - x.2).natAbs)
    (hs' : Q.Le (x.1 + x.2).natAbs s') (ht' : Q.Le (x.1 - x.2).natAbs t') : Q.V M x ≤ (1 + M' / 4) * Q.U L s t ∧
      Q.U M' 0 0 - Q.U M' s t ≤ Q.V M 0 - Q.V M x ∧ Q.V M 0 - Q.V M x ≤ (1 + M' / 4) * Q.U L 0 0 - Q.U L s' t' := by
  have hM := h0.trans h1
  --> hM : 0 ≤ M
  have := hM.trans h2
  --> this : 0 ≤ M'
  obtain ⟨h3, h4⟩ := Q.V_le hM x
  --> h3 : Q.U M (x.1 + x.2).natAbs (x.1 - x.2).natAbs ≤ Q.V M x
  --> h4 : Q.V M x ≤ (1 + M / 4) * Q.U M (x.1 + x.2).natAbs (x.1 - x.2).natAbs
  grw [← Q.U_anti hM le_rfl hs' ht'] at h3
  --> h3 : Q.U M s' t' ≤ Q.V M x
  grw [Q.U_anti hM le_rfl (Q.le hs) (Q.le ht)] at h4
  --> h4 : Q.V M x ≤ (1 + M / 4) * Q.U M s t
  have h5 (s t) := Q.U_anti h0 h1 (Q.le (le_refl s)) (Q.le (le_refl t))
  --> h5 : ∀ (s t : ℕ), Q.U M s t ≤ Q.U L s t
  refine ⟨h4.trans (mul_le_mul (by gcongr) (h5 ..) (Q.U0 hM ..) (by positivity)), ?_, ?_⟩ <;> rw [V_zero]
  --> ⊢ Q.U M' 0 0 - Q.U M' s t ≤ (1 + M / 4) * Q.U M 0 0 - Q.V M x
  · linear_combination h4 + Q.U_sub hM h2 s t + M / 4 * Q.U_anti hM le_rfl (Q.le s.zero_le) (Q.le t.zero_le)
  --> ⊢ (1 + M / 4) * Q.U M 0 0 - Q.V M x ≤ (1 + M' / 4) * Q.U L 0 0 - Q.U L s' t'
  · linear_combination h3 + Q.U_sub h0 h1 s' t' + mul_le_mul h2 (h5 0 0) (Q.U0 hM ..) this / 4

end Quad

/-- The number of integers `s ≡ p` with `a ≤ |s| < b`. -/
def ring (a b p : ℕ) : ℕ := b - (b + p + 1) % 2 - (a - (a + p + 1) % 2)

#pace
theorem exists_ring (a b p : ℕ) : ∃ T : Finset ℤ, #T ≤ ring a b p ∧ ∀ s : ℤ, a ≤ s.natAbs ∧ s.natAbs < b ∧ s % 2 = p → s ∈ T := by
  refine ⟨(Ico ((a + 1 - p) / 2) ((b + 1 - p) / 2)).image (fun i : ℕ => 2 * i + p) ∪
    (Ico ((max a 1 + 1 - p) / 2) ((b + 1 - p) / 2)).image (fun i : ℕ => -(2 * i + p)), ?_, fun s h => ?_⟩
  --> ⊢ #(image (fun i => 2 * ↑i + ↑p) (Ico ((a + 1 - p) / 2) ((b + 1 - p) / 2)) ∪ image (fun i => -(2 * ↑i + ↑p)) (Ico ((max a 1 + 1 - p) / 2) ((b + 1 - p) / 2))) ≤ ring a b p
  · grw [card_union_le, card_image_le, card_image_le, Nat.card_Ico, Nat.card_Ico, ring]
    --> ⊢ (b + 1 - p) / 2 - (a + 1 - p) / 2 + ((b + 1 - p) / 2 - (max a 1 + 1 - p) / 2) ≤ b - (b + p + 1) % 2 - (a - (a + p + 1) % 2)
    omega
  --> s : ℤ;  h : a ≤ s.natAbs ∧ s.natAbs < b ∧ s % 2 = ↑p
  --> ⊢ s ∈ image (fun i => 2 * ↑i + ↑p) (Ico ((a + 1 - p) / 2) ((b + 1 - p) / 2)) ∪ image (fun i => -(2 * ↑i + ↑p)) (Ico ((max a 1 + 1 - p) / 2) ((b + 1 - p) / 2))
  · exact mem_union.2 ((le_or_gt 0 s).imp (fun _ => mem_image.2 ⟨s.natAbs / 2, mem_Ico.2 (by omega), by omega⟩)
      fun _ => mem_image.2 ⟨s.natAbs / 2, mem_Ico.2 (by omega), by omega⟩)

#pace
theorem card_rect {a b c d : ℕ} {T : Finset Site}
    (h : ∀ x ∈ T, (a ≤ (x.1 + x.2).natAbs ∧ (x.1 + x.2).natAbs < b) ∧ c ≤ (x.1 - x.2).natAbs ∧ (x.1 - x.2).natAbs < d) :
    #T ≤ ∑ p ∈ range 2, ring a b p * ring c d p := by
  choose S h1 h2 using exists_ring
  --> S : ℕ → ℕ → ℕ → Finset ℤ;  h1 : ∀ (a b p : ℕ), #(S a b p) ≤ ring a b p
  --> h2 : ∀ (a b p : ℕ) (s : ℤ), a ≤ s.natAbs ∧ s.natAbs < b ∧ s % 2 = ↑p → s ∈ S a b p
  refine (card_le_card_of_injOn (t := (range 2).biUnion fun p => S a b p ×ˢ S c d p) (fun x => (x.1 + x.2, x.1 - x.2))
    (fun x hx => ?_) fun x _ y _ e => ?_).trans (card_biUnion_le.trans (sum_le_sum fun p _ => by grw [card_product, h1, h1]))
  --> x : Site;  hx : x ∈ ↑T
  --> ⊢ (fun x => (x.1 + x.2, x.1 - x.2)) x ∈ ↑((range 2).biUnion fun p => S a b p ×ˢ S c d p)
  · have := h x hx
    --> this : (a ≤ (x.1 + x.2).natAbs ∧ (x.1 + x.2).natAbs < b) ∧ c ≤ (x.1 - x.2).natAbs ∧ (x.1 - x.2).natAbs < d
    exact mem_biUnion.2 ⟨((x.1 + x.2) % 2).toNat, mem_range.2 (by omega), mk_mem_product (h2 _ _ _ _ (by omega)) (h2 _ _ _ _ (by omega))⟩
  --> x : Site;  x✝¹ : x ∈ ↑T;  y : Site;  x✝ : y ∈ ↑T
  --> e : (fun x => (x.1 + x.2, x.1 - x.2)) x = (fun x => (x.1 + x.2, x.1 - x.2)) y  ⊢ x = y
  · have := Prod.mk.inj e
    --> this : x.1 + x.2 = y.1 + y.2 ∧ x.1 - x.2 = y.1 - y.2
    ext <;> omega

end

end DG.IR

end

section -- AllB.Gain.Rho



/-! The pair potential and its histogram. -/

namespace DG.Gain

set_option maxHeartbeats 200000

open Problem Real Finset Numerics IR

noncomputable section

variable {r i : ℕ} {M : ℝ}

#pace
theorem Range.r0 (h : Range r M) : i_r 0 = 0 := h.facts.2.1.2.1

#pace
theorem Range.rest (h : Range r M) : 0 < i_M (r + 1) ∧ 0 < i_M i_R ∧ i_M i_R ≤ M ∧ M ≤ i_M 0 ∧ i_M 0 ≤ 0.001 :=
  have ⟨_, _, _, _, h1, h2, _, h3⟩ := h.facts.2.1
  have ⟨h3, h4⟩ := h3 r h.lt
  ⟨h1.trans_le h3, h1, h3.trans h.lo, h.hi.trans h4, h2⟩

#pace
theorem i_binom_eq : i_binom = Green.pb := by ext; /-> x✝¹ x✝ : ℕ  ⊢ i_binom x✝¹ x✝ = Green.pb x✝¹ x✝ -/ simp only [i_binom, i_pe, Green.pb, pe_eq]

#pace
theorem i_pb_eq (a e i : ℕ) : i_pb a e i = Green.pb (i_j i) (i_r (a + e) - e) := by simp only [i_pb, i_binom_eq]

#pace
theorem i_U_eq (a b e r : ℕ) : i_U a b e r = quad.U (i_M r) (i_r (a + e) - e) (i_r (b + e) - e) := by
  simp only [i_U, i_pb_eq]
  --> ⊢ ∑ x ∈ range i_terms, i_cor r x * (Green.pb (i_j x) (i_r (a + e) - e) * Green.pb (i_j x) (i_r (b + e) - e)) = …
  rfl

#pace
theorem Range.pos (h : Range r M) : 0 < M := h.rest.1.trans_le h.lo

#pace
theorem Range.V0 (h : Range r M) : i_U 0 0 0 r ≤ quad.V M 0 ∧ quad.V M 0 ≤ i_Vhi 0 0 r := by
  rw [i_Vhi, i_U_eq, i_U_eq, h.r0]
  --> ⊢ quad.U (i_M r) (0 - 0) (0 - 0) ≤ quad.V M 0 ∧ quad.V M 0 ≤ (1 + i_M r / 4) * quad.U (i_M (r + 1)) (0 - 0) (0 - 0)
  exact ⟨(quad.U_anti h.pos.le h.hi (quad.le le_rfl) (quad.le le_rfl)).trans (quad.V_le h.pos.le 0).1,
    (quad.V_rect h.rest.1.le h.lo h.hi le_rfl le_rfl (quad.le le_rfl) (quad.le le_rfl)).1⟩

#pace
theorem Range.n_le (h : Range r M) (i : ℕ) : (∑ a ∈ range i_G, ∑ b ∈ range i_G, if i_cls a b r = i then i_mayer a b r else 0) ≤ i_n i r := by
  refine sum_le_sum fun a ha => ?_
  --> a : ℕ;  ha : a ∈ range i_G
  --> ⊢ (∑ b ∈ range i_G, …) ≤ ∑ b ∈ range (i_from a (i + 1) r - i_from a i r), i_mayer a (i_from a i r + b) r
  rw [← sum_filter, ← sum_Ico_eq_sum_range (i_mayer a · r)]
  --> ⊢ ∑ a_1 ∈ range i_G with i_cls a a_1 r = i, i_mayer a a_1 r ≤ ∑ k ∈ Ico (i_from a i r) (i_from a (i + 1) r), i_mayer a k r
  refine sum_le_sum_of_subset_of_nonneg (fun b hb => ?_) fun _ _ _ => by unfold i_mayer i_count; /-> x✝¹ : x✝² ∈ Ico (i_from a i r) (i_from a (i + 1) r);  x✝ : x✝² ∉ {a_1 ∈ range i_G | i_cls a a_1 r = i}  ⊢ 0 ≤ (if i_r (a + 1) ≤ 1 ∧ i_r (x✝² + 1) ≤ 1 then 0 else ∑ p ∈ range 2, ↑(i_ring (i_r a) (i_r (a + 1)) p) * ↑(i_ring (i_r x✝²) (i_r (x✝² + 1)) p)) * |1 - rexp (-i_Vhi a x✝² r)| -/ positivity
  --> b : ℕ;  hb : b ∈ {a_1 ∈ range i_G | i_cls a a_1 r = i}  ⊢ b ∈ Ico (i_from a i r) (i_from a (i + 1) r)
  obtain ⟨hG, rfl⟩ := mem_filter.1 hb
  --> hG : b ∈ range i_G;  hb : b ∈ {a_1 ∈ range i_G | i_cls a a_1 r = i_cls a b r}
  --> ⊢ b ∈ Ico (i_from a (i_cls a b r) r) (i_from a (i_cls a b r + 1) r)
  exact mem_Ico.2 (h.facts.2.1.2.2.2.1 a (mem_range.1 ha) b (mem_range.1 hG) r h.lt).2.2.2

#pace
theorem Range.zero (h : Range r M) {t : ℕ} (ht : i_r i_G - 1 ≤ t) (hi : i ∈ range quad.n) : Green.pb (quad.j i) t = 0 := by
  have : 2 * quad.j i + 2 < _ := h.facts.2.1.2.2.1 i (mem_range.1 hi)
  --> this : 2 * quad.j i + 2 < i_r i_G
  rw [Green.pb, pe_eq, pe_eq, if_pos (by omega), if_pos (by omega), add_zero, zero_div]

#pace
theorem Range.cell (h : Range r M) (s : ℕ) : ∃ a < i_G, i_r a ≤ s ∧ (s < i_r (a + 1) ∨ a + 1 = i_G) ∧ quad.Le s (i_r (a + 1) - 1) := by
  obtain ⟨a, h1, h2, h3⟩ := exists_cell i_r (n := i_G) (Nat.succ_pos _) (h.r0.trans_le s.zero_le)
  --> a : ℕ;  h1 : a < i_G;  h2 : i_r a ≤ s;  h3 : s < i_r (a + 1) ∨ a + 1 = i_G
  exact ⟨a, h1, h2, h3, fun i hi => (le_or_gt (i_r (a + 1)) s).elim
    (fun hs => (h.zero (by rw [h3.resolve_left hs.not_gt]) hi).trans_le (Green.pb_nonneg ..)) fun hs => pb_anti _ (by omega)⟩

#pace
theorem Range.hist (h : Range r M) : Nonempty (Hist r M) := by
  have cls (a ha b hb) := h.facts.2.1.2.2.2.1 a ha b hb r h.lt
  --> cls : ∀ a < i_G, ∀ b < i_G, i_cls a b r < i_I ∧ (i_lo (i_cls a b r) ≤ 0 ∨ i_lo (i_cls a b r) ≤ i_U 0 0 0 r - i_U a b 0 r) ∧ i_Vhi 0 0 r - i_U a b 1 (r + 1) ≤ i_hi r (i_cls a b r) ∧ i_from a (i_cls a b r) r ≤ b ∧ b < i_from a (i_cls a b r + 1) r
  choose a h1 h2 h3 h4 using h.cell
  --> a : ℕ → ℕ;  h1 : ∀ (s : ℕ), a s < i_G;  h2 : ∀ (s : ℕ), i_r (a s) ≤ s
  --> h3 : ∀ (s : ℕ), s < i_r (a s + 1) ∨ a s + 1 = i_G;  h4 : ∀ (s : ℕ), quad.Le s (i_r (a s + 1) - 1)
  have h5 (d : Site) := quad.V_rect (x := d) h.rest.1.le h.lo h.hi (h2 _) (h2 _) (h4 _) (h4 _)
  --> h5 : ∀ (d : Site), quad.V M d ≤ (1 + i_M r / 4) * quad.U (i_M (r + 1)) (i_r (a (d.1 + d.2).natAbs)) (i_r (a (d.1 - d.2).natAbs)) ∧ quad.U (i_M r) 0 0 - quad.U (i_M r) (i_r (a (d.1 + d.2).natAbs)) (i_r (a (d.1 - d.2).natAbs)) ≤ quad.V M 0 - quad.V M d ∧ quad.V M 0 - quad.V M d ≤ (1 + i_M r / 4) * quad.U (i_M (r + 1)) 0 0 - quad.U (i_M (r + 1)) (i_r (a (d.1 + d.2).natAbs + 1) - 1) (i_r (a (d.1 - d.2).natAbs + 1) - 1)
  have h6 (s t) := cls _ (h1 s) _ (h1 t)
  --> h6 : ∀ (s t : ℕ), i_cls (a s) (a t) r < i_I ∧ (i_lo (i_cls (a s) (a t) r) ≤ 0 ∨ i_lo (i_cls (a s) (a t) r) ≤ i_U 0 0 0 r - i_U (a s) (a t) 0 r) ∧ i_Vhi 0 0 r - i_U (a s) (a t) 1 (r + 1) ≤ i_hi r (i_cls (a s) (a t) r) ∧ i_from (a s) (i_cls (a s) (a t) r) r ≤ a t ∧ a t < i_from (a s) (i_cls (a s) (a t) r + 1) r
  simp only [i_Vhi, i_U_eq, add_zero, Nat.sub_zero, h.r0] at h6
  --> h6 : ∀ (s t : ℕ), i_cls (a s) (a t) r < i_I ∧ (i_lo (i_cls (a s) (a t) r) ≤ 0 ∨ i_lo (i_cls (a s) (a t) r) ≤ quad.U (i_M r) 0 0 - quad.U (i_M r) (i_r (a s)) (i_r (a t))) ∧ (1 + i_M r / 4) * quad.U (i_M (r + 1)) 0 0 - quad.U (i_M (r + 1)) (i_r (a s + 1) - 1) (i_r (a t + 1) - 1) ≤ i_hi r (i_cls (a s) (a t) r) ∧ …
  let p (d : Site) := (a (d.1 + d.2).natAbs, a (d.1 - d.2).natAbs)
  refine ⟨h, fun d => i_cls (p d).1 (p d).2 r, fun x y => ?_, fun d => ⟨?_, (h5 d).2.2.trans (h6 _ _).2.2.1⟩, fun {f} b hb T => ?_⟩
  --> x y : Site  ⊢ i_cls (p (x - y)).1 (p (x - y)).2 r = i_cls (p (y - x)).1 (p (y - x)).2 r
  · simp only [p, Prod.fst_sub, Prod.snd_sub]
    --> ⊢ i_cls (a (x.1 - y.1 + (x.2 - y.2)).natAbs) (a (x.1 - y.1 - (x.2 - y.2)).natAbs) r = i_cls (a (y.1 - x.1 + (y.2 - x.2)).natAbs) (a (y.1 - x.1 - (y.2 - x.2)).natAbs) r
    congr 2 <;> omega
  --> d : Site  ⊢ i_lo (i_cls (p d).1 (p d).2 r) ≤ quad.V M 0 - quad.V M d
  · exact le_trans ((h6 _ _).2.1.elim (·.trans (sub_nonneg.2 (quad.U_anti (h.pos.le.trans h.hi) le_rfl
      (quad.le (Nat.zero_le _)) (quad.le (Nat.zero_le _))))) id) (h5 d).2.1
  --> f : Site → ℝ;  b : ℕ → ℝ;  hb : ∀ (d : Site), f d ≤ b (i_cls (p d).1 (p d).2 r);  T : Finset Site
  --> ⊢ ∑ d ∈ T, (fun d => mayer (quad.V M) d * f d) d ≤ ∑ i ∈ range i_I, i_n i r * |b i|
  refine le_trans ?_ (sum_le_sum fun i _ => mul_le_mul_of_nonneg_right (h.n_le i) (abs_nonneg _))
  --> ⊢ … ≤ ∑ i ∈ range i_I, (∑ a ∈ range i_G, ∑ b ∈ range i_G, if i_cls a b r = i then i_mayer a b r else 0) * |b i|
  simp only [i_mayer, sum_mul, ← sum_product' (range i_G)]
  --> ⊢ ∑ x ∈ T, mayer (quad.V M) x * f x ≤ ∑ x ∈ range i_I, ∑ i ∈ range i_G ×ˢ range i_G, (if i_cls i.1 i.2 r = x then i_count i.1 i.2 * |1 - rexp (-i_Vhi i.1 i.2 r)| else 0) * |b x|
  rw [sum_comm, ← sum_fiberwise_of_maps_to (g := p) fun _ _ => mk_mem_product (mem_range.2 (h1 _)) (mem_range.2 (h1 _))]
  --> ⊢ ∑ j ∈ range i_G ×ˢ range i_G, ∑ i ∈ T with p i = j, mayer (quad.V M) i * f i ≤ ∑ y ∈ range i_G ×ˢ range i_G, ∑ x ∈ range i_I, (if i_cls y.1 y.2 r = x then i_count y.1 y.2 * |1 - rexp (-i_Vhi y.1 y.2 r)| else 0) * |b x|
  refine sum_le_sum fun c hc => ?_
  --> c : ℕ × ℕ;  hc : c ∈ range i_G ×ˢ range i_G
  --> ⊢ ∑ i ∈ T with p i = c, mayer (quad.V M) i * f i ≤ ∑ x ∈ range i_I, (if i_cls c.1 c.2 r = x then i_count c.1 c.2 * |1 - rexp (-i_Vhi c.1 c.2 r)| else 0) * |b x|
  simp only [mem_product, mem_range] at hc
  --> hc : c.1 < i_G ∧ c.2 < i_G
  simp only [ite_mul, zero_mul, sum_ite_eq, mem_range, (cls _ hc.1 _ hc.2).1, if_true, mul_assoc]
  --> ⊢ … ≤ i_count c.1 c.2 * (|1 - rexp (-i_Vhi c.1 c.2 r)| * |b (i_cls c.1 c.2 r)|)
  rw [← sum_filter_of_ne (p := fun d => mayer (quad.V M) d ≠ 0) fun _ _ => left_ne_zero_of_mul, filter_filter]
  --> ⊢ ∑ x ∈ T with p x = c ∧ mayer (quad.V M) x ≠ 0, mayer (quad.V M) x * f x ≤ …
  refine (sum_le_card_nsmul _ _ _ fun d hd => ?_).trans ((nsmul_eq_mul ..).trans_le (mul_le_mul_of_nonneg_right ?_ (by positivity)))
  --> d : Site;  hd : d ∈ {a ∈ T | p a = c ∧ mayer (quad.V M) a ≠ 0}
  --> ⊢ mayer (quad.V M) d * f d ≤ |1 - rexp (-i_Vhi c.1 c.2 r)| * |b (i_cls c.1 c.2 r)|
  · obtain ⟨-, rfl, hm⟩ := mem_filter.1 hd
    --> hm : mayer (quad.V M) d ≠ 0;  hc : (p d).1 < i_G ∧ (p d).2 < i_G
    --> hd : d ∈ {a ∈ T | p a = p d ∧ mayer (quad.V M) a ≠ 0}
    --> ⊢ mayer (quad.V M) d * f d ≤ |1 - rexp (-i_Vhi (p d).1 (p d).2 r)| * |b (i_cls (p d).1 (p d).2 r)|
    refine mul_le_mul_of_nonneg (le_trans ?_ (le_abs_self _)) ((hb d).trans (le_abs_self _))
      (ite_nonneg le_rfl (by simpa using quad.V0 h.pos.le d)) (abs_nonneg _)
    --> ⊢ mayer (quad.V M) d ≤ 1 - rexp (-i_Vhi (p d).1 (p d).2 r)
    rw [mayer, if_neg (ite_ne_left_iff.1 hm).1, i_Vhi, i_U_eq]
    --> ⊢ 1 - rexp (-quad.V M d) ≤ 1 - rexp (-((1 + i_M r / 4) * quad.U (i_M (r + 1)) (i_r ((p d).1 + 0) - 0) (i_r ((p d).2 + 0) - 0)))
    gcongr
    --> ⊢ quad.V M d ≤ (1 + i_M r / 4) * quad.U (i_M (r + 1)) (i_r ((p d).1 + 0) - 0) (i_r ((p d).2 + 0) - 0)
    exact (h5 d).1
  --> ⊢ ↑(#({a ∈ T | p a = c ∧ mayer (quad.V M) a ≠ 0})) ≤ i_count c.1 c.2
  have h7 (d) (hd : d ∈ {d ∈ T | p d = c ∧ mayer (quad.V M) d ≠ 0}) : (i_r c.1 ≤ (d.1 + d.2).natAbs ∧ (d.1 + d.2).natAbs < i_r (c.1 + 1)) ∧
      i_r c.2 ≤ (d.1 - d.2).natAbs ∧ (d.1 - d.2).natAbs < i_r (c.2 + 1) := by
    obtain ⟨-, rfl, hm⟩ := mem_filter.1 hd
    --> hm : mayer (quad.V M) d ≠ 0;  hc : (p d).1 < i_G ∧ (p d).2 < i_G
    --> hd : d ∈ {d_1 ∈ T | p d_1 = p d ∧ mayer (quad.V M) d_1 ≠ 0}
    --> ⊢ (i_r (p d).1 ≤ (d.1 + d.2).natAbs ∧ (d.1 + d.2).natAbs < i_r ((p d).1 + 1)) ∧ i_r (p d).2 ≤ (d.1 - d.2).natAbs ∧ (d.1 - d.2).natAbs < i_r ((p d).2 + 1)
    obtain ⟨i, hi, e⟩ := exists_ne_zero_of_sum_ne_zero (right_ne_zero_of_mul
      (((quad.V0 h.pos.le d).lt_of_ne' fun e => hm (by simp [mayer, e])).trans_le (quad.V_le h.pos.le d).2).ne')
    --> i : ℕ;  hi : i ∈ range quad.n
    --> e : quad.co M i * (Green.pb (quad.j i) (d.1 + d.2).natAbs * Green.pb (quad.j i) (d.1 - d.2).natAbs) ≠ 0
    have h0 {s} (hs : i_r (a s + 1) ≤ s) := h.zero (t := s) ((Nat.sub_le ..).trans ((h3 s).resolve_left hs.not_gt ▸ hs)) hi
    --> h0 : ∀ {s : ℕ}, i_r (a s + 1) ≤ s → Green.pb (quad.j i) s = 0
    refine ⟨⟨h2 _, ?_⟩, h2 _, ?_⟩ <;> exact not_le.1 fun hs => e (by simp [h0 hs])
  unfold i_count
  --> ⊢ … ≤ if i_r (c.1 + 1) ≤ 1 ∧ i_r (c.2 + 1) ≤ 1 then 0 else ∑ p ∈ range 2, ↑(i_ring (i_r c.1) (i_r (c.1 + 1)) p) * ↑(i_ring (i_r c.2) (i_r (c.2 + 1)) p)
  split_ifs with h8
  --> h8 : i_r (c.1 + 1) ≤ 1 ∧ i_r (c.2 + 1) ≤ 1  ⊢ ↑(#({a ∈ T | p a = c ∧ mayer (quad.V M) a ≠ 0})) ≤ 0
  · rw [Nat.cast_nonpos, card_eq_zero, eq_empty_iff_forall_notMem]
    --> ⊢ ∀ (x : Site), x ∉ {a ∈ T | p a = c ∧ mayer (quad.V M) a ≠ 0}
    refine fun d hd => (ite_ne_left_iff.1 (mem_filter.1 hd).2.2).1 ?_
    --> d : Site;  hd : d ∈ {a ∈ T | p a = c ∧ mayer (quad.V M) a ≠ 0}  ⊢ d = 0
    have := h7 d hd
    --> this : (i_r c.1 ≤ (d.1 + d.2).natAbs ∧ (d.1 + d.2).natAbs < i_r (c.1 + 1)) ∧ i_r c.2 ≤ (d.1 - d.2).natAbs ∧ (d.1 - d.2).natAbs < i_r (c.2 + 1)
    ext <;> change _ = (0 : ℤ) <;> omega
  --> h8 : ¬(i_r (c.1 + 1) ≤ 1 ∧ i_r (c.2 + 1) ≤ 1)
  --> ⊢ ↑(#({a ∈ T | p a = c ∧ mayer (quad.V M) a ≠ 0})) ≤ ∑ p ∈ range 2, ↑(i_ring (i_r c.1) (i_r (c.1 + 1)) p) * ↑(i_ring (i_r c.2) (i_r (c.2 + 1)) p)
  · exact_mod_cast card_rect h7

#pace
theorem Range.F (h : Range r M) (y : ℝ) (h0 : 0 ≤ y) (h1 : y ≤ 1 / (1 + M / 4) ^ 2) : 1 / (1 - y) ≤ quad.F y ∧ (1 - y) * quad.F y ≤ 1.01 := by
  obtain ⟨h2, -, -, -, _, -, h3, -⟩ := h.facts.2.1
  --> h2 : ∀ c < i_dim 5 + 1, 0 < i_mid c ∧ 1 / (1 - i_y c) ≤ i_tangent (i_mid c) (i_y c) ∧ 1 / (1 - i_y (c + 1)) ≤ i_tangent (i_mid c) (i_y (c + 1)) ∧ i_y (c + 1) < 1 ∧ (1 - i_y c) * ∑ i ∈ range i_terms, |i_C i| * i_y (c + 1) ^ i_j i ≤ 1.01
  --> left✝ : 0 < i_M i_R;  h3 : 1 / (1 + i_M i_R / 4) ^ 2 ≤ i_y (i_dim 5 + 1)
  grw [← h.rest.2.2.1, h3] at h1
  --> h1 : y ≤ i_y (i_dim 5 + 1)
  obtain ⟨c, hc, hy⟩ := exists_cell' i_y (Nat.succ_pos _) (by simpa [i_y]) h1
  --> c : ℕ;  hc : c < (i_dim 5).succ;  hy : i_y c ≤ y ∧ y ≤ i_y (c + 1)
  obtain ⟨h2, h3, h4, h5, h6⟩ := h2 c hc
  --> h2 : 0 < i_mid c;  h3 : 1 / (1 - i_y c) ≤ i_tangent (i_mid c) (i_y c)
  --> h4 : 1 / (1 - i_y (c + 1)) ≤ i_tangent (i_mid c) (i_y (c + 1));  h5 : i_y (c + 1) < 1
  --> h6 : (1 - i_y c) * ∑ i ∈ range i_terms, |i_C i| * i_y (c + 1) ^ i_j i ≤ 1.01
  exact ⟨quad.F_cell h2 h3 h4 h5 h0 hy, le_trans (mul_le_mul (sub_le_sub_left hy.1 _) (sum_le_sum fun i _ =>
    mul_le_mul_of_nonneg_left (pow_le_pow_left₀ h0 hy.2 _) (abs_nonneg _)) (sum_nonneg fun i _ => mul_nonneg (abs_nonneg _) (pow_nonneg h0 _)) (by linarith)) h6⟩

end

end DG.Gain

end

section -- IR.Dipole


/-! Short dipoles keep the potential from concentrating: a Cramér-Rao bound for its truncated variance.
A dipole is born at the Metropolis rate, and only if its neighbourhood is empty. -/

namespace DG.IR

set_option maxHeartbeats 200000

open Problem Real DG.Lat Finset

noncomputable section

variable {V : Site → ℝ} {Λ : Finset Site} {i j : Site × Site} {a s t δ : ℝ} {g : (Λ → ℤ) → ℝ} {p : (Λ → ℤ) → Λ → ℤ}

def bend (s : ℝ) : ℝ := exp s - 1 - s

#pace
theorem bend0 (s : ℝ) : 0 ≤ bend s := by rw [bend]; /-> ⊢ 0 ≤ rexp s - 1 - s -/ linarith [add_one_le_exp s]

#pace
theorem hasSum_bend (s : ℝ) : HasSum (fun n => s ^ (n + 2) / (n + 2).factorial) (bend s) := by
  simpa [bend, sum_range_succ, sub_sub, exp_eq_exp_ℝ] using (hasSum_nat_add_iff' 2).2 (NormedSpace.expSeries_div_hasSum_exp s)

#pace
theorem bend_le (h : |s| ≤ t) : bend s ≤ bend t / t ^ 2 * s ^ 2 := by
  obtain rfl | ht := eq_or_ne t 0
  --> h : |s| ≤ 0  ⊢ bend s ≤ bend 0 / 0 ^ 2 * s ^ 2
  · simp [abs_nonpos_iff.1 h, bend]
  --> ht : t ≠ 0
  refine hasSum_le (fun n => ?_) (hasSum_bend s) (((hasSum_bend t).div_const _).mul_right _)
  --> n : ℕ  ⊢ s ^ (n + 2) / ↑(n + 2).factorial ≤ t ^ (n + 2) / ↑(n + 2).factorial / t ^ 2 * s ^ 2
  grw [pow_add, le_abs_self (s ^ n), abs_pow, h]
  --> ⊢ t ^ n * s ^ 2 / ↑(n + 2).factorial ≤ t ^ (n + 2) / ↑(n + 2).factorial / t ^ 2 * s ^ 2
  exact le_of_eq (by field)

#pace
theorem bend_sum {α : Type*} {T : Finset α} {f : α → ℝ} (h : ∑ i ∈ T, f i ^ 2 ≤ t) : ∑ i ∈ T, bend (f i) ≤ bend √t := by
  grw [sum_le_sum fun i hi => bend_le (abs_le_sqrt ((single_le_sum (fun i _ => sq_nonneg (f i)) hi).trans h)), ← mul_sum, div_mul_comm]
  --> ⊢ (∑ i ∈ T, f i ^ 2) / √t ^ 2 * bend √t ≤ bend √t
  exact mul_le_of_le_one_left (bend0 _) (div_le_one_of_le₀ (by simp [sq_sqrt', h]) (sq_nonneg _))

#pace
theorem bend_mono (h : |s| ≤ t) : bend s ≤ bend t := by
  have := bend_sum (T := {s}) (f := id) (t := t ^ 2) (by simpa using pow_le_pow_left₀ (abs_nonneg s) h 2)
  --> this : ∑ i ∈ {s}, bend (id i) ≤ bend √(t ^ 2)
  rwa [sum_singleton, sqrt_sq ((abs_nonneg s).trans h)] at this

#pace
theorem abs_mul_le (h : |s| ≤ a) (h' : |t| ≤ δ) : |s * t| ≤ a * δ := norm_mul_le_of_le (α := ℝ) h h'

def metro (s : ℝ) : ℝ := exp (-max s 0)

#pace
theorem metro0 (s : ℝ) : 0 ≤ metro s := exp_nonneg _

#pace
theorem metro1 (s : ℝ) : metro s ≤ 1 := by simp [metro]

#pace
theorem metro_pair (s t J : ℝ) : |exp J * (metro (s + J) * metro (t + J)) - metro s * metro (t + J) - metro t * metro (s + J) +
    (1 - J) * (metro s * metro t)| ≤ bend |J| := by
  have key (s) : ∃ u, 0 ≤ u ∧ u ≤ 1 ∧ metro (s + J) = (u + (1 - u) * exp (-J)) * metro s := by
    have : metro (s + J) ∈ segment ℝ (metro s) (exp (-J) * metro s) := by
      simp only [segment_eq_uIcc, Set.mem_uIcc, metro, ← exp_add, exp_le_exp]
      --> ⊢ -max s 0 ≤ -max (s + J) 0 ∧ -max (s + J) 0 ≤ -J + -max s 0 ∨ -J + -max s 0 ≤ -max (s + J) 0 ∧ -max (s + J) 0 ≤ -max s 0
      grind
    obtain ⟨u, v, hu, hv, e, e'⟩ := this
    --> u v : ℝ;  hu : 0 ≤ u;  hv : 0 ≤ v;  e : u + v = 1
    --> e' : u • metro s + v • (rexp (-J) * metro s) = metro (s + J)
    exact ⟨u, hu, by linarith, by simp [← e', ← e, add_mul, mul_assoc]⟩
  obtain ⟨⟨u, u0, u1, e⟩, v, v0, v1, e'⟩ := And.intro (key s) (key t)
  --> u : ℝ;  u0 : 0 ≤ u;  u1 : u ≤ 1;  e : metro (s + J) = (u + (1 - u) * rexp (-J)) * metro s;  v : ℝ
  --> v0 : 0 ≤ v;  v1 : v ≤ 1;  e' : metro (t + J) = (v + (1 - v) * rexp (-J)) * metro t
  have h1 := mul_le_one₀ u1 v0 v1
  --> h1 : u * v ≤ 1
  have h2 := abs_sub_le_of_nonneg_of_le (mul_nonneg (mul_nonneg u0 v0) (bend0 J)) ((mul_le_of_le_one_left (bend0 _) h1).trans (bend_mono le_rfl))
    (mul_nonneg (sub_nonneg.2 h1) (bend0 (-J))) ((mul_le_of_le_one_left (bend0 _) (sub_le_self _ (mul_nonneg u0 v0))).trans (bend_mono (abs_neg _).le))
  --> h2 : |u * v * bend J - (1 - u * v) * bend (-J)| ≤ bend |J|
  have h3 (s) : ‖metro s‖ ≤ 1 := (norm_of_nonneg (metro0 s)).trans_le (metro1 s)
  refine le_of_eq_of_le (congrArg _ ?_) ((norm_mul_le_of_le (h3 s) (norm_mul_le_of_le (h3 t) h2)).trans (by simp))
  --> ⊢ … = metro s * (metro t * (u * v * bend J - (1 - u * v) * bend (-J)))
  simp only [e, e', bend, exp_neg]
  --> ⊢ rexp J * ((u + (1 - u) * (rexp J)⁻¹) * metro s * ((v + (1 - v) * (rexp J)⁻¹) * metro t)) - metro s * ((v + (1 - v) * (rexp J)⁻¹) * metro t) - metro t * ((u + (1 - u) * (rexp J)⁻¹) * metro s) + (1 - J) * (metro s * metro t) = metro s * (metro t * (u * v * (rexp J - 1 - J) - (1 - u * v) * ((rexp J)⁻¹ - 1 - -J)))
  field

def clip (a s : ℝ) : ℝ := max (-a) (min s a)

#pace
theorem clip_neg (ha : 0 ≤ a) (s : ℝ) : clip a (-s) = -clip a s := by unfold clip; /-> ⊢ max (-a) (min (-s) a) = -max (-a) (min s a) -/ grind

def clips (b : ℕ → ℝ) (s : ℝ) : ℝ := ∑ k ∈ range 28, |b k| * clip ((k + 8 : ℕ) / 8) s

#pace
theorem clips_neg {b} : clips b (-s) = -clips b s := by simp (disch := positivity) only [clips, clip_neg, mul_neg, sum_neg_distrib]

#pace
theorem clips0 {b} (h : 0 ≤ s) : 0 ≤ clips b s := by unfold clips clip; /-> ⊢ 0 ≤ ∑ k ∈ range 28, |b k| * max (-(↑(k + 8) / 8)) (min s (↑(k + 8) / 8)) -/ positivity

/-- What a dipole earns that changes the potential from `s` by `± t`. -/
def earn (b : ℕ → ℝ) (t s : ℝ) : ℝ := clips b t * (min (clips b (s + t) - clips b s) (clips b t) + min (clips b (-s + t) - clips b (-s)) (clips b t) - clips b t)

#pace
theorem earn_le (b : ℕ → ℝ) (t : ℝ) : ∃ c, c ^ 2 = clips b |t| ^ 2 ∧
    ∀ s, earn b |t| s + c ^ 2 ≤ min (c * (clips b (s + t) - clips b s)) (c ^ 2) + min (c * (clips b (-s + t) - clips b (-s))) (c ^ 2) := by
  wlog ht : 0 ≤ t generalizing t
  --> this : ∀ (t : ℝ), 0 ≤ t → ∃ c, c ^ 2 = clips b |t| ^ 2 ∧ ∀ (s : ℝ), earn b |t| s + c ^ 2 ≤ min (c * (clips b (s + t) - clips b s)) (c ^ 2) + min (c * (clips b (-s + t) - clips b (-s))) (c ^ 2)
  --> ht : ¬0 ≤ t
  · obtain ⟨c, e, h⟩ := this (-t) (by linarith)
    --> c : ℝ;  e : c ^ 2 = clips b |(-t)| ^ 2
    --> h : ∀ (s : ℝ), earn b |(-t)| s + c ^ 2 ≤ min (c * (clips b (s + -t) - clips b s)) (c ^ 2) + min (c * (clips b (-s + -t) - clips b (-s))) (c ^ 2)
    refine ⟨-c, by simpa using e, fun s => ?_⟩
    --> s : ℝ
    --> ⊢ earn b |t| s + (-c) ^ 2 ≤ min (-c * (clips b (s + t) - clips b s)) ((-c) ^ 2) + min (-c * (clips b (-s + t) - clips b (-s))) ((-c) ^ 2)
    grw [neg_sq, ← abs_neg, h, add_comm, ← neg_add, show s + -t = -(-s + t) by ring]
    --> ⊢ min (c * (clips b (-(s + t)) - clips b (-s))) (c ^ 2) + min (c * (clips b (-(-s + t)) - clips b s)) (c ^ 2) ≤ min … (c ^ 2) + min … (c ^ 2)
    simp only [clips_neg]
    --> ⊢ min (c * (-clips b (s + t) - -clips b s)) (c ^ 2) + min (c * (-clips b (-s + t) - clips b s)) (c ^ 2) ≤ … + min (-c * (clips b (-s + t) - -clips b s)) (c ^ 2)
    exact le_of_eq (by ring_nf)
  --> ht : 0 ≤ t
  refine ⟨_, rfl, fun s => ?_⟩
  --> s : ℝ
  --> ⊢ earn b |t| s + clips b |t| ^ 2 ≤ min (clips b |t| * (clips b (s + t) - clips b s)) (clips b |t| ^ 2) + min (clips b |t| * (clips b (-s + t) - clips b (-s))) (clips b |t| ^ 2)
  simp only [abs_of_nonneg ht, sq, ← mul_min_of_nonneg _ _ (clips0 ht), earn, ← mul_add, sub_add_cancel, le_rfl]

def l1 (x : Site) : ℕ := max (x.1 + x.2).natAbs (x.1 - x.2).natAbs

#pace
theorem l1_comm (x y : Site) : l1 (x - y) = l1 (y - x) := by simp only [l1, Prod.fst_sub, Prod.snd_sub]; /-> ⊢ max (x.1 - y.1 + (x.2 - y.2)).natAbs (x.1 - y.1 - (x.2 - y.2)).natAbs = max (y.1 - x.1 + (y.2 - x.2)).natAbs (y.1 - x.1 - (y.2 - x.2)).natAbs -/ congr 1 <;> omega

def away (i : Site × Site) (w : Site) : ℕ := min (l1 (w - i.1)) (l1 (w - i.2))

def dp (V : Site → ℝ) (i : Site × Site) (w : Site) : ℝ := V (w - i.1) - V (w - i.2)

def JJ (V : Site → ℝ) (i j : Site × Site) : ℝ := dp V i j.1 - dp V i j.2

def act (V : Site → ℝ) (i : Site × Site) : ℝ := exp (-(V 0 - V (i.2 - i.1)))

/-- Nearby dipoles exclude each other, so we are free to change their interaction. -/
def core (d : Site) : ℝ := if l1 d = 0 then 8.6 else if l1 d = 1 then 1.2 else 0

def cost (V : Site → ℝ) (i j : Site × Site) : ℝ :=
  if min (away i j.1) (away i j.2) ≤ max (l1 (i.2 - i.1)) (l1 (j.2 - j.1)) then 1 + |JJ (V - core) i j| else bend |JJ V i j|

#pace
theorem cost0 : 0 ≤ cost V i j := ite_nonneg (by positivity) (bend0 _)

def put (i : Site × Site) (q : Λ → ℤ) (w : Λ) : ℤ := q w + ((if w = i.1 then 1 else 0) - if w = i.2 then 1 else 0)

def Inside (Λ : Finset Site) (i : Site × Site) : Prop := i.1 ∈ Λ ∧ i.2 ∈ Λ ∧ i.1 ≠ i.2

#pace
theorem Inside.put (h : Inside Λ i) (q : Λ → ℤ) : put i q + Pi.single ⟨_, h.2.1⟩ 1 = q + Pi.single ⟨_, h.1⟩ 1 := by
  ext w
  --> w : ↥Λ  ⊢ (IR.put i q + Pi.single ⟨i.2, ⋯⟩ 1) w = (q + Pi.single ⟨i.1, ⋯⟩ 1) w
  simp [IR.put, Pi.single_apply, Subtype.ext_iff, add_assoc]

#pace
theorem Inside.pot (h : Inside Λ i) (x : Site) (q : Λ → ℤ) : pot V x (IR.put i q) = pot V x q + dp V i x := by
  have := congrArg (IR.pot V x) (h.put q)
  --> this : IR.pot V x (IR.put i q + Pi.single ⟨i.2, ⋯⟩ 1) = IR.pot V x (q + Pi.single ⟨i.1, ⋯⟩ 1)
  rw [pot_single, pot_single] at this
  --> this : IR.pot V x (IR.put i q) + V (x - ↑⟨i.2, ⋯⟩) = IR.pot V x q + V (x - ↑⟨i.1, ⋯⟩)
  rw [dp]
  --> ⊢ IR.pot V x (IR.put i q) = IR.pot V x q + (V (x - i.1) - V (x - i.2))
  linear_combination this

def fld (V : Site → ℝ) (i : Site × Site) (q : Λ → ℤ) : ℝ := pot V i.1 q - pot V i.2 q

#pace
theorem Inside.fld (h : Inside Λ i) (j : Site × Site) (q : Λ → ℤ) : fld V j (IR.put i q) = fld V j q + JJ V i j := by
  simp only [IR.fld, h.pot, JJ, add_sub_add_comm]

abbrev Void (i : Site × Site) (q : Λ → ℤ) : Prop := ∀ w : Λ, away i w ≤ l1 (i.2 - i.1) → q w = 0

def birth (V : Site → ℝ) (i : Site × Site) (q : Λ → ℤ) : ℝ := if Void i q then metro (fld V i q) else 0

#pace
theorem birth0 {q : Λ → ℤ} : 0 ≤ birth V i q := ite_nonneg (metro0 _) le_rfl

#pace
theorem birth1 {q : Λ → ℤ} : birth V i q ≤ 1 := ite_le_one (metro1 _) zero_le_one

#pace
@[fun_prop] theorem tame_birth : Tame fun q => birth V i (p q) := tame_le (tame_const 1) (fun _ => birth0) fun _ => birth1

#pace
@[fun_prop] theorem lin_fld : Lin fun q : Λ → ℤ => fld V i q := lin_pot.sub lin_pot

#pace
@[fun_prop] theorem tame_clip (h : Tame g) : Tame fun q => clip a (g q) := by unfold clip; /-> ⊢ Tame fun q => max (-a) (min (g q) a) -/ fun_prop

#pace
@[fun_prop] theorem tame_clips {b} (h : Tame g) : Tame fun q => clips b (g q) := by unfold clips; /-> ⊢ Tame fun q => ∑ k ∈ range 28, |b k| * clip (↑(k + 8) / 8) (g q) -/ fun_prop

#pace
@[fun_prop] theorem tame_earn {b} (h : Tame g) : Tame fun q => earn b t (g q) := by unfold earn; /-> ⊢ Tame fun q => clips b t * (min (clips b (g q + t) - clips b (g q)) (clips b t) + min (clips b (-g q + t) - clips b (-g q)) (clips b t) - clips b t) -/ fun_prop

def death (V : Site → ℝ) (i : Site × Site) (q : Λ → ℤ) : ℝ := exp (fld V i q - JJ V i i) * birth V i (put i.swap q)

#pace
@[fun_prop] theorem tame_death : Tame fun q : Λ → ℤ => death V i q := .mul (by fun_prop) tame_birth

#pace
theorem ends_eq {α : Type*} [DecidableEq α] {x y u v : α} (h : u ≠ v) (e : (u = x ∨ u = y) ∨ v = x ∨ v = y)
    (h1 : (v = x ∨ v = y) → ((if u = u then 1 else 0) - if u = v then 1 else 0 : ℤ) = (if u = x then 1 else 0) - if u = y then 1 else 0)
    (h2 : (u = x ∨ u = y) → ((if v = u then 1 else 0) - if v = v then 1 else 0 : ℤ) = (if v = x then 1 else 0) - if v = y then 1 else 0) :
    x = u ∧ y = v := by grind

#pace
theorem clash (hi : Inside Λ i) (hj : Inside Λ j) {q : Λ → ℤ} (h1 : Void i (put j q)) (h2 : Void j (put i q))
    (h : min (away i j.1) (away i j.2) ≤ max (l1 (i.2 - i.1)) (l1 (j.2 - j.1))) : i = j := by
  wlog e : l1 (j.2 - j.1) ≤ l1 (i.2 - i.1) generalizing i j
  --> this : ∀ {i j : Site × Site}, Inside Λ i → Inside Λ j → Void i (put j q) → Void j (put i q) → min (away i j.1) (away i j.2) ≤ max (l1 (i.2 - i.1)) (l1 (j.2 - j.1)) → l1 (j.2 - j.1) ≤ l1 (i.2 - i.1) → i = j
  --> e : ¬l1 (j.2 - j.1) ≤ l1 (i.2 - i.1)
  · refine (this hj hi h2 h1 ?_ (le_of_not_ge e)).symm
    --> ⊢ min (away j i.1) (away j i.2) ≤ max (l1 (j.2 - j.1)) (l1 (i.2 - i.1))
    simpa only [away, l1_comm, min_min_min_comm, max_comm] using h
  --> e : l1 (j.2 - j.1) ≤ l1 (i.2 - i.1)
  have h0 {i : Site × Site} {w n} (h : w = i.1 ∨ w = i.2) : away i w ≤ n := by
    obtain rfl | rfl := h <;> simp [away, show l1 0 = 0 from rfl]
  have key (w hw b a) := add_left_cancel ((h1 ⟨w, hw⟩ a).trans (h2 ⟨w, hw⟩ (h0 b)).symm)
  --> key : ∀ (w : Site) (hw : w ∈ Λ), ↑⟨w, hw⟩ = j.1 ∨ ↑⟨w, hw⟩ = j.2 → away i ↑⟨w, hw⟩ ≤ l1 (i.2 - i.1) → ((if ↑⟨w, hw⟩ = j.1 then 1 else 0) - if ↑⟨w, hw⟩ = j.2 then 1 else 0) = (if ↑⟨w, hw⟩ = i.1 then 1 else 0) - if ↑⟨w, hw⟩ = i.2 then 1 else 0
  have k1 := key _ hj.1 (.inl rfl)
  --> k1 : away i ↑⟨j.1, ⋯⟩ ≤ l1 (i.2 - i.1) → ((if ↑⟨j.1, ⋯⟩ = j.1 then 1 else 0) - if ↑⟨j.1, ⋯⟩ = j.2 then 1 else 0) = (if ↑⟨j.1, ⋯⟩ = i.1 then 1 else 0) - if ↑⟨j.1, ⋯⟩ = i.2 then 1 else 0
  have k2 := key _ hj.2.1 (.inr rfl)
  --> k2 : away i ↑⟨j.2, ⋯⟩ ≤ l1 (i.2 - i.1) → ((if ↑⟨j.2, ⋯⟩ = j.1 then 1 else 0) - if ↑⟨j.2, ⋯⟩ = j.2 then 1 else 0) = (if ↑⟨j.2, ⋯⟩ = i.1 then 1 else 0) - if ↑⟨j.2, ⋯⟩ = i.2 then 1 else 0
  refine Prod.ext_iff.2 (ends_eq hj.2.2 ?_ (fun h => k1 (le_trans ?_ e)) fun h => k2 (le_trans ?_ e))
  --> ⊢ (j.1 = i.1 ∨ j.1 = i.2) ∨ j.2 = i.1 ∨ j.2 = i.2
  · by_contra! c
    --> c : (j.1 ≠ i.1 ∧ j.1 ≠ i.2) ∧ j.2 ≠ i.1 ∧ j.2 ≠ i.2  ⊢ False
    rw [max_eq_left e, min_le_iff] at h
    --> h : away i j.1 ≤ l1 (i.2 - i.1) ∨ away i j.2 ≤ l1 (i.2 - i.1)
    simpa [c, hj.2.2, hj.2.2.symm] using h.imp k1 k2
  --> h : j.2 = i.1 ∨ j.2 = i.2  ⊢ away i ↑⟨j.1, ⋯⟩ ≤ l1 (j.2 - j.1)
  all_goals obtain h | h := h <;> simp [away, h, l1_comm]

namespace Gas

variable (G : Gas V Λ)
include G

#pace
theorem JJ_comm (i j : Site × Site) : JJ V i j = JJ V j i := by simp only [JJ, dp, G.symm]; /-> ⊢ V (i.1 - j.1) - V (j.1 - i.2) - (V (i.1 - j.2) - V (i.2 - j.2)) = V (i.1 - j.1) - V (i.1 - j.2) - (V (j.1 - i.2) - V (i.2 - j.2)) -/ ring

#pace
theorem JJ_comm' (i j : Site × Site) : JJ (V - core) i j = JJ (V - core) j i := by simp only [JJ, dp, Pi.sub_apply, core, l1_comm, G.symm]; ring

#pace
theorem pair_le (hi : Inside Λ i) (hj : Inside Λ j) (q : Λ → ℤ) :
    |(if i = j then 0 else exp (JJ V i j)) * (birth V i (put j q) * birth V j (put i q)) - birth V i q * birth V j (put i q) -
      birth V j q * birth V i (put j q) + (1 - JJ (V - core) i j) * (birth V i q * birth V j q)| ≤ cost V i j := by
  refine iteInduction (fun h => ?_) fun h => ?_
  --> h : min (away i j.1) (away i j.2) ≤ max (l1 (i.2 - i.1)) (l1 (j.2 - j.1))
  --> ⊢ … ≤ 1 + |JJ (V - core) i j|
  · rw [show ite _ _ _ * (birth V i (put j q) * _) = 0 by
      by_cases e : i = j
      --> e : i = j
      · simp [e]
      --> e : ¬i = j
      obtain e | e := not_and_or.1 fun a : _ ∧ _ => e (clash (q := q) hi hj a.1 a.2 h)
      --> e : ¬Void i (put j q)
      all_goals simp only [birth, if_neg e, mul_zero, zero_mul]]
    --> ⊢ |0 - birth V i q * birth V j (put i q) - birth V j q * birth V i (put j q) + …| ≤ 1 + |JJ (V - core) i j|
    have h (i j) (p : Λ → ℤ) : 0 ≤ birth V i q * birth V j p ∧ birth V i q * birth V j p ≤ 1 := ⟨mul_nonneg birth0 birth0, mul_le_one₀ birth1 birth0 birth1⟩
    have := abs_le.1 (abs_mul_le (le_refl |JJ (V - core) i j|) ((abs_of_nonneg (h i j q).1).trans_le (h i j q).2))
    --> this : -(|JJ (V - core) i j| * 1) ≤ JJ (V - core) i j * (birth V i q * birth V j q) ∧ JJ (V - core) i j * (birth V i q * birth V j q) ≤ |JJ (V - core) i j| * 1
    have key {i j} (hj : Inside Λ j) (h : min (away i j.1) (away i j.2) ≤ l1 (i.2 - i.1)) : birth V i q = 0 ∨ birth V i (put j q) = 0 := by
      refine (not_and_or.1 fun a : _ ∧ _ => ?_).imp (if_neg ·) (if_neg ·)
      --> a : Void i q ∧ Void i (put j q)  ⊢ False
      have k (w hw e) := (a.2 ⟨w, hw⟩ e).trans (a.1 ⟨w, hw⟩ e).symm
      --> k : ∀ (w : Site) (hw : w ∈ Λ), away i ↑⟨w, hw⟩ ≤ l1 (i.2 - i.1) → put j q ⟨w, hw⟩ = q ⟨w, hw⟩
      simpa [put, hj.2.2, hj.2.2.symm] using (min_le_iff.1 h).imp (k _ hj.1) (k _ hj.2.1)
    replace h := And.intro (h i j q) (And.intro (h i j (put i q)) (h j i (put j q)))
    --> h : (0 ≤ birth V i q * birth V j q ∧ birth V i q * birth V j q ≤ 1) ∧ (0 ≤ birth V i q * birth V j (put i q) ∧ birth V i q * birth V j (put i q) ≤ 1) ∧ 0 ≤ birth V j q * birth V i (put j q) ∧ birth V j q * birth V i (put j q) ≤ 1
    obtain (e | e) | e | e := (le_max_iff.1 ‹_›).imp (key hj) fun h => @key j i hi (by simpa only [away, l1_comm, min_min_min_comm] using h)
    --> e : birth V i q = 0
    all_goals rw [e] at h ⊢; refine abs_le.2 ⟨?_, ?_⟩ <;> linarith only [h, this, abs_nonneg (JJ (V - core) i j)]
  --> h : ¬min (away i j.1) (away i j.2) ≤ max (l1 (i.2 - i.1)) (l1 (j.2 - j.1))  ⊢ … ≤ bend |JJ V i j|
  have key {i j} (h : ¬min (away i j.1) (away i j.2) ≤ max (l1 (i.2 - i.1)) (l1 (j.2 - j.1))) : Void i (put j q) ↔ Void i q :=
    forall₂_congr fun w hw => by rw [put, if_neg fun e => h (by simp [← e, hw]), if_neg fun e => h (by simp [← e, hw]), sub_self, add_zero]
  have h0 : ∀ x, max (l1 (i.2 - i.1)) (l1 (j.2 - j.1)) < l1 x → core x = 0 := fun x h => by
    --> x : Site;  h : max (l1 (i.2 - i.1)) (l1 (j.2 - j.1)) < l1 x  ⊢ core x = 0
    have : l1 (i.2 - i.1) ≠ 0 := fun e => hi.2.2 (by rw [l1, Prod.fst_sub, Prod.snd_sub] at e; clear * - e; /-> e : max (i.2.1 - i.1.1 + (i.2.2 - i.1.2)).natAbs (i.2.1 - i.1.1 - (i.2.2 - i.1.2)).natAbs = 0  ⊢ i.1 = i.2 -/ ext <;> omega)
    rw [core, if_neg (by omega), if_neg (by omega)]
  have h1 := not_le.1 h
  --> h1 : max (l1 (i.2 - i.1)) (l1 (j.2 - j.1)) < min (away i j.1) (away i j.2)
  simp only [away, lt_min_iff] at h1
  --> h1 : (… < l1 (j.1 - i.1) ∧ max (l1 (i.2 - i.1)) (l1 (j.2 - j.1)) < l1 (j.1 - i.2)) ∧ max (l1 (i.2 - i.1)) (l1 (j.2 - j.1)) < l1 (j.2 - i.1) ∧ max (l1 (i.2 - i.1)) (l1 (j.2 - j.1)) < l1 (j.2 - i.2)
  rw [show JJ (V - core) i j = JJ V i j by simp only [JJ, dp, Pi.sub_apply, h0, h1, sub_zero], if_neg (by rintro rfl; /-> hj : Inside Λ i;  h : ¬min (away i i.1) (away i i.2) ≤ max (l1 (i.2 - i.1)) (l1 (i.2 - i.1));  h0 : ∀ (x : Site), max (l1 (i.2 - i.1)) (l1 (i.2 - i.1)) < l1 x → core x = 0;  h1 : (max (l1 (i.2 - i.1)) (l1 (i.2 - i.1)) < l1 (i.1 - i.1) ∧ max (l1 (i.2 - i.1)) (l1 (i.2 - i.1)) < l1 (i.1 - i.2)) ∧ max (l1 (i.2 - i.1)) (l1 (i.2 - i.1)) < l1 (i.2 - i.1) ∧ max (l1 (i.2 - i.1)) (l1 (i.2 - i.1)) < l1 (i.2 - i.2)  ⊢ False -/ simp [away, show l1 0 = 0 from rfl] at h)]
  --> ⊢ |rexp (JJ V i j) * … - birth V i q * birth V j (put i q) - birth V j q * birth V i (put j q) + (1 - JJ V i j) * (birth V i q * birth V j q)| ≤ bend |JJ V i j|
  simp only [birth, key h, @key j i (by simpa only [away, l1_comm, min_min_min_comm, max_comm] using h), hi.fld, hj.fld, G.JJ_comm j i]
  split_ifs
  --> h✝¹ : Void i q;  h✝ : Void j q
  --> ⊢ |rexp (JJ V i j) * (metro (fld V i q + JJ V i j) * metro (fld V j q + JJ V i j)) - metro (fld V i q) * metro (fld V j q + JJ V i j) - metro (fld V j q) * metro (fld V i q + JJ V i j) + (1 - JJ V i j) * (metro (fld V i q) * metro (fld V j q))| ≤ bend |JJ V i j|
  · exact metro_pair ..
  --> h✝¹ : Void i q;  h✝ : ¬Void j q
  --> ⊢ |rexp (JJ V i j) * (metro (fld V i q + JJ V i j) * 0) - metro (fld V i q) * 0 - 0 * metro (fld V i q + JJ V i j) + (1 - JJ V i j) * (metro (fld V i q) * 0)| ≤ bend |JJ V i j|
  all_goals simp [bend0]

#pace
theorem E_put (hi : Inside Λ i) : G.E (fun q => exp (fld V i q - JJ V i i) * g q) = act V i * G.E fun q => g (put i q) := by
  rw [← E_mul]
  --> ⊢ (G.E fun q => rexp (fld V i q - JJ V i i) * g q) = G.E fun q => act V i * g (put i q)
  refine (G.shift (g := fun q => exp (V (i.2 - i.1) - 3 / 2 * V 0 - pot V i.2 q) * g (q + Pi.single ⟨_, hi.1⟩ 1)) ⟨_, hi.1⟩ fun q => ?_).trans
    (G.shift ⟨_, hi.2.1⟩ fun q => ?_).symm <;> rw [← mul_assoc, ← exp_add]
  --> q : ↥Λ → ℤ
  --> ⊢ rexp (fld V i (q + Pi.single ⟨i.1, ⋯⟩ 1) - JJ V i i) * g (q + Pi.single ⟨i.1, ⋯⟩ 1) = rexp (pot V (↑⟨i.1, ⋯⟩) q + V 0 / 2 + (V (i.2 - i.1) - 3 / 2 * V 0 - pot V i.2 q)) * g (q + Pi.single ⟨i.1, ⋯⟩ 1)
  · congr 2
    --> ⊢ fld V i (q + Pi.single ⟨i.1, ⋯⟩ 1) - JJ V i i = pot V (↑⟨i.1, ⋯⟩) q + V 0 / 2 + …
    simp only [fld, pot_single, JJ, dp, sub_self, G.symm]
    --> ⊢ pot V i.1 q + V 0 - (pot V i.2 q + V (i.1 - i.2)) - (V 0 - V (i.1 - i.2) - (V (i.1 - i.2) - V 0)) = pot V i.1 q + V 0 / 2 + (V (i.1 - i.2) - 3 / 2 * V 0 - pot V i.2 q)
    ring
  --> q : ↥Λ → ℤ
  --> ⊢ act V i * g (put i (q + Pi.single ⟨i.2, ⋯⟩ 1)) = rexp (pot V (↑⟨i.2, ⋯⟩) q + V 0 / 2 + (V (i.2 - i.1) - 3 / 2 * V 0 - pot V i.2 q)) * g (q + Pi.single ⟨i.1, ⋯⟩ 1)
  · rw [act, ← hi.put]
    --> ⊢ rexp (-(V 0 - V (i.2 - i.1))) * … = … * g (put i q + Pi.single ⟨i.2, ⋯⟩ 1)
    congr 2
    --> ⊢ -(V 0 - V (i.2 - i.1)) = pot V (↑⟨i.2, ⋯⟩) q + V 0 / 2 + (V (i.2 - i.1) - 3 / 2 * V 0 - pot V i.2 q)
    exacts [by ring, funext fun w => add_right_comm ..]

#pace
theorem E_death (hi : Inside Λ i) : G.E (fun q => death V i q * g q) = act V i * G.E fun q => birth V i q * g (put i q) := by
  simp only [death, mul_assoc, G.E_put hi, show ∀ q : Λ → ℤ, put i.swap (put i q) = q from fun q => by ext; /-> q : ↥Λ → ℤ;  x✝ : ↥Λ  ⊢ put i.swap (put i q) x✝ = q x✝ -/ simp [put, add_assoc]]

#pace
theorem E_flux (hi : Inside Λ i) (hj : Inside Λ j) (c : Site × Site → ℝ) :
    c i * c j * G.E (fun q => (death V i q - act V i * birth V i q) * (death V j q - act V j * birth V j q)) ≤
      act V i * (act V j * (JJ (V - core) i j * G.E fun q => c i * birth V i q * (c j * birth V j q))) +
      (act V i * (c i ^ 2 * (act V j * cost V i j)) + act V j * (c j ^ 2 * (act V i * cost V j i))) / 2 +
      if i = j then act V i * (c i ^ 2 * G.E fun q => birth V i q * (birth V i q * exp (fld V i q))) else 0 := by
  have h0 {i j} (q : Λ → ℤ) : put j.swap (put i (put j q)) = put i q ∧ put j.swap (put j q) = q := by
    constructor <;> ext <;> simp only [put, Prod.swap] <;> ring
  have h1 : G.E (fun q => birth V i q * death V j (put i q)) = (if i = j then G.E fun q => birth V i q * (birth V i q * exp (fld V i q)) else 0) +
      act V j * ((if i = j then 0 else exp (JJ V i j)) * G.E fun q => birth V i (put j q) * birth V j (put i q)) := by
    split_ifs with e
    --> e : i = j  ⊢ … = (G.E …) + act V j * (0 * …)
    · simp [← e, death, hi.fld, @h0 i i, mul_comm]
    --> e : ¬i = j  ⊢ … = 0 + act V j * (rexp (JJ V i j) * …)
    have := G.E_put (g := fun q => exp (JJ V i j) * (birth V i q * birth V j (put j.swap (put i q)))) hj
    --> this : (G.E fun q => rexp (fld V j q - JJ V j j) * (rexp (JJ V i j) * (birth V i q * birth V j (put j.swap (put i q))))) = act V j * G.E fun q => rexp (JJ V i j) * (birth V i (put j q) * birth V j (put j.swap (put i (put j q))))
    simp only [(h0 _).1, E_mul] at this
    --> this : … = act V j * (rexp (JJ V i j) * G.E fun q => birth V i (put j q) * birth V j (put i q))
    simp only [← this, zero_add, death, hi.fld, add_sub_right_comm, exp_add]
    --> ⊢ (G.E fun q => birth V i q * (rexp (fld V j q - JJ V j j) * rexp (JJ V i j) * birth V j (put j.swap (put i q)))) = G.E fun q => rexp (fld V j q - JJ V j j) * (rexp (JJ V i j) * (birth V i q * birth V j (put j.swap (put i q))))
    exact congrArg _ (funext fun _ => by ring)
  have h2 := abs_le.2 ⟨(G.E_const _).ge.trans (G.mono fun q => neg_le_of_abs_le (G.pair_le hi hj q)),
    (G.mono fun q => le_of_abs_le (G.pair_le hi hj q)).trans_eq (G.E_const _)⟩
  --> h2 : |G.E fun q => (if i = j then 0 else rexp (JJ V i j)) * (birth V i (put j q) * birth V j (put i q)) - birth V i q * birth V j (put i q) - birth V j q * birth V i (put j q) + (1 - JJ (V - core) i j) * (birth V i q * birth V j q)| ≤ cost V i j
  replace h2 := le_of_abs_le (abs_mul_le (show |c i * c j| ≤ (c i ^ 2 + c j ^ 2) / 2 from
    abs_le.2 ⟨by linarith only [sq_nonneg (c i + c j)], by linarith only [sq_nonneg (c i - c j)]⟩) h2)
  --> h2 : (c i * c j * …) ≤ (c i ^ 2 + c j ^ 2) / 2 * cost V i j
  generalize e : 1 - JJ (V - core) i j = t at h2
  --> t : ℝ;  e : 1 - JJ (V - core) i j = t
  --> h2 : (c i * c j * G.E fun q => … + t * (birth V i q * birth V j q)) ≤ …
  simp only [mul_comm (birth ..) (death ..)] at h1
  --> h1 : (G.E fun q => death V j (put i q) * birth V i q) = …
  simp (disch := fun_prop) only [sub_mul, mul_sub (death ..), mul_sub (birth ..), mul_assoc (act ..), mul_left_comm (birth ..) (act ..), mul_comm (birth ..) (death ..),
    mul_mul_mul_comm (c i) (birth ..), E_add, E_sub, E_mul, G.E_death hi, G.E_death hj, h1] at h2 ⊢
  --> h2 : c i * c j * ((((… * G.E fun q => birth V i (put j q) * birth V j (put i q)) - G.E fun q => birth V i q * birth V j (put i q)) - G.E fun q => birth V j q * birth V i (put j q)) + t * G.E fun q => birth V i q * birth V j q) ≤ …
  --> ⊢ (long)
  rw [show cost V j i = cost V i j by simp only [cost, G.JJ_comm, G.JJ_comm', away, l1_comm, min_min_min_comm, max_comm]]
  subst e
  --> h2 : c i * c j * (… + (1 - JJ (V - core) i j) * …) ≤ …  ⊢ (long)
  have : 0 < act V i := exp_pos _
  have : 0 < act V j := exp_pos _
  split_ifs at h2 ⊢ with e
  --> e : i = j;  h2 : c i * c j * ((((0 * …) - …) - …) + …) ≤ …  ⊢ (long)
  on_goal 1 => subst e; linear_combination act V i * act V i * h2
  --> e : ¬i = j;  h2 : c i * c j * ((((rexp (JJ V i j) * …) - …) - …) + …) ≤ …  ⊢ (long)
  linear_combination act V i * act V j * h2

#pace
theorem E_earn (b : ℕ → ℝ) (hi : Inside Λ i) (x : Site) {c : ℝ} (h : ∀ s, earn b t s + c ^ 2 ≤
    min (c * (clips b (s + dp V i x) - clips b s)) (c ^ 2) + min (c * (clips b (-s + dp V i x) - clips b (-s))) (c ^ 2)) :
    act V i * (G.E (fun q => earn b t (pot V x q)) - c ^ 2 * ∑ w : Λ with away i w.1 ≤ l1 (i.2 - i.1), covM G.P w w +
      c ^ 2 * G.E fun q => birth V i q * (birth V i q * exp (fld V i q))) ≤
      2 * (c * G.E fun q => (death V i q - act V i * birth V i q) * clips b (pot V x q)) := by
  let A (q : Λ → ℤ) := 2 * c * (birth V i q * clips b (pot V x q + dp V i x) - birth V i q * clips b (pot V x q)) - earn b t (pot V x q) +
    c ^ 2 * (∑ w : Λ with away i w.1 ≤ l1 (i.2 - i.1), toR q w * toR q w - birth V i q * (birth V i q * exp (fld V i q)))
  have hA : Tame A := by fun_prop
  have hB : Tame fun q => A (-q) := hA.imp fun _ => .imp fun _ h q => by simpa using h (-q)
  have h1 := G.mono (fun q => ?_) (tame_const 0) (hA.add hB)
  --> h1 : (G.E fun x => 0) ≤ G.E fun q => A q + A (-q)
  · rw [G.E_add hA hB, ← G.flip fun _ => rfl] at h1
    --> h1 : (G.E fun x => 0) ≤ G.E A + G.E A
    simp (disch := fun_prop) only [A, sub_mul, mul_assoc (act ..), E_const, E_add, E_sub, E_mul, E_sum, G.E_death hi, hi.pot,
      show ∀ w, covM G.P w w = G.E fun q => toR q w * toR q w from fun _ => rfl] at h1 ⊢
    --> ⊢ act V i * (((G.E fun q => earn b t (pot V x q)) - c ^ 2 * ∑ x with away i ↑x ≤ l1 (i.2 - i.1), G.E fun q => toR q x * toR q x) + …) ≤ 2 * (c * ((act V i * G.E fun q => birth V i q * clips b (pot V x q + dp V i x)) - act V i * G.E fun q => birth V i q * clips b (pot V x q)))
    have : 0 < act V i := exp_pos _
    linear_combination act V i / 2 * h1
  --> q : ↥Λ → ℤ  ⊢ 0 ≤ A q + A (-q)
  have h2 (γ f) : c ^ 2 * (metro f - 1) + min γ (c ^ 2) ≤ metro f * γ := by
    linear_combination mul_le_mul_of_nonneg_left (min_le_left γ (c ^ 2)) (metro0 f) + mul_le_mul_of_nonneg_left (min_le_right γ (c ^ 2)) (sub_nonneg.2 (metro1 f))
  have h3 (f) : metro f * (2 - metro f * exp f) + metro (-f) * (2 - metro (-f) * exp (-f)) = 2 := by
    obtain e | e := le_total f 0 <;> simp [metro, e, ← exp_add] <;> ring
  specialize h (pot V x q)
  --> h : earn b t (pot V x q) + c ^ 2 ≤ min (c * (clips b (pot V x q + dp V i x) - clips b (pot V x q))) (c ^ 2) + min (c * (clips b (-pot V x q + dp V i x) - clips b (-pot V x q))) (c ^ 2)
  simp only [A, pot_neg, show earn b t (-pot V x q) = earn b t (pot V x q) by rw [earn, earn, neg_neg, add_comm], birth, Void, toR_neg, Pi.neg_apply, neg_eq_zero, neg_mul_neg,
    show fld V i (-q) = -fld V i q by simp only [fld, pot_neg, neg_sub']]
  split_ifs with e
  --> e : ∀ (w : ↥Λ), away i ↑w ≤ l1 (i.2 - i.1) → q w = 0  ⊢ (long)
  · grw [← sum_nonneg fun _ _ => mul_self_nonneg _]
    --> ⊢ 0 ≤ 2 * c * (metro (fld V i q) * clips b (pot V x q + dp V i x) - metro (fld V i q) * clips b (pot V x q)) - earn b t (pot V x q) + c ^ 2 * (0 - metro (fld V i q) * (metro (fld V i q) * rexp (fld V i q))) + (2 * c * (metro (-fld V i q) * clips b (-pot V x q + dp V i x) - metro (-fld V i q) * clips b (-pot V x q)) - earn b t (pot V x q) + c ^ 2 * (0 - metro (-fld V i q) * (metro (-fld V i q) * rexp (-fld V i q))))
    linear_combination 2 * (h + h2 (c * (clips b (pot V x q + dp V i x) - clips b (pot V x q))) (fld V i q) +
      h2 (c * (clips b (-pot V x q + dp V i x) - clips b (-pot V x q))) (-fld V i q)) - c ^ 2 * h3 (fld V i q)
  --> e : ¬∀ (w : ↥Λ), away i ↑w ≤ l1 (i.2 - i.1) → q w = 0
  --> ⊢ 0 ≤ 2 * c * (0 * clips b (pot V x q + dp V i x) - 0 * clips b (pot V x q)) - earn b t (pot V x q) + c ^ 2 * (∑ w with away i ↑w ≤ l1 (i.2 - i.1), toR q w * toR q w - 0 * (0 * rexp (fld V i q))) + (2 * c * (0 * clips b (-pot V x q + dp V i x) - 0 * clips b (-pot V x q)) - earn b t (pot V x q) + c ^ 2 * (∑ x with away i ↑x ≤ l1 (i.2 - i.1), toR q x * toR q x - 0 * (0 * rexp (-fld V i q))))
  obtain ⟨w, h4, h5⟩ := not_forall₂.1 e
  --> w : ↥Λ;  h4 : away i ↑w ≤ l1 (i.2 - i.1);  h5 : ¬q w = 0
  grw [min_le_right, min_le_right] at h
  --> h : earn b t (pot V x q) + c ^ 2 ≤ c ^ 2 + c ^ 2
  grw [← single_le_sum (fun w _ => mul_self_nonneg (toR q w)) (mem_filter.2 ⟨mem_univ w, h4⟩), toR, ← show (1 : ℝ) ≤ q w * q w from mod_cast mul_self_pos.2 h5]
  --> ⊢ 0 ≤ … + c ^ 2 * (1 - 0 * (0 * rexp (fld V i q))) + (… + c ^ 2 * (1 - 0 * (0 * rexp (-fld V i q))))
  linear_combination 2 * h

#pace
theorem dipoles {I : Finset (Site × Site)} (hI : ∀ i ∈ I, Inside Λ i) (b : ℕ → ℝ) (h0 : 0 ≤ δ) (x : Site)
    (hδ : ∀ f : _ → ℝ, ∑ i ∈ I, ∑ j ∈ I, act V i * (act V j * (JJ (V - core) i j * (f i * f j))) ≤ δ * ∑ i ∈ I, act V i * f i ^ 2) :
    ∑ i ∈ I, act V i * (G.E (fun q => earn b |dp V i x| (pot V x q)) - clips b |dp V i x| ^ 2 *
      (δ + ∑ j ∈ I, act V j * cost V i j + ∑ w : Λ with away i w.1 ≤ l1 (i.2 - i.1), covM G.P w w)) ≤ G.E fun q => clips b (pot V x q) ^ 2 := by
  choose c e hc using fun i => earn_le b (dp V i x)
  --> c : Site × Site → ℝ;  e : ∀ (i : Site × Site), c i ^ 2 = clips b |dp V i x| ^ 2
  --> hc : ∀ (i : Site × Site) (s : ℝ), earn b |dp V i x| s + c i ^ 2 ≤ min (c i * (clips b (s + dp V i x) - clips b s)) (c i ^ 2) + min (c i * (clips b (-s + dp V i x) - clips b (-s))) (c i ^ 2)
  have h1 := G.mono fun q => sq_nonneg (∑ i ∈ I, c i * (death V i q - act V i * birth V i q) - clips b (pot V x q))
  --> h1 : (G.E fun q => 0) ≤ G.E fun q => (∑ i ∈ I, c i * (death V i q - act V i * birth V i q) - clips b (pot V x q)) ^ 2
  have h2 := G.mono fun q => (hδ fun i => c i * birth V i q).trans (c := δ * ∑ i ∈ I, act V i * c i ^ 2) (by
    --> q : ↥Λ → ℤ  ⊢ δ * ∑ i ∈ I, act V i * (c i * birth V i q) ^ 2 ≤ δ * ∑ i ∈ I, act V i * c i ^ 2
    unfold act
    --> ⊢ δ * ∑ i ∈ I, rexp (-(V 0 - V (i.2 - i.1))) * (c i * birth V i q) ^ 2 ≤ δ * ∑ i ∈ I, rexp (-(V 0 - V (i.2 - i.1))) * c i ^ 2
    gcongr _ * ∑ i ∈ I, _ * ?_
    --> i : Site × Site;  a✝ : i ∈ I  ⊢ (c i * birth V i q) ^ 2 ≤ c i ^ 2
    grw [mul_pow, pow_le_one₀ birth0 birth1, mul_one])
  --> h2 : (G.E fun q => ∑ i ∈ I, ∑ j ∈ I, act V i * (act V j * (JJ (V - core) i j * (c i * birth V i q * (c j * birth V j q))))) ≤ G.E fun q => δ * ∑ i ∈ I, act V i * c i ^ 2
  have h3 := sum_le_sum fun i hi => sum_le_sum fun j hj => G.E_flux (hI i hi) (hI j hj) c
  have h4 := sum_le_sum fun i hi => G.E_earn b (hI i hi) x (hc i)
  --> h4 : ∑ i ∈ I, act V i * ((G.E fun q => earn b |dp V i x| (pot V x q)) - c i ^ 2 * ∑ w with away i ↑w ≤ l1 (i.2 - i.1), covM G.P w w + c i ^ 2 * G.E fun q => birth V i q * (birth V i q * rexp (fld V i q))) ≤ ∑ i ∈ I, 2 * (c i * G.E fun q => (death V i q - act V i * birth V i q) * clips b (pot V x q))
  simp only [sub_sq, sq (∑ i ∈ I, _), sum_mul_sum, mul_mul_mul_comm (c _) (_ - _)] at h1
  --> h1 : (G.E fun q => 0) ≤ G.E fun q => ∑ x ∈ I, ∑ x_1 ∈ I, c x * c x_1 * ((death V x q - act V x * birth V x q) * (death V x_1 q - act V x_1 * birth V x_1 q)) - (2 * …) * clips b (pot V x q) + clips b (pot V x q) ^ 2
  simp (disch := fun_prop) only [mul_assoc (2 : ℝ), sum_mul, mul_assoc (c _) (_ - _), E_add, E_sub, E_mul, E_sum, E_const] at h1 h2
  --> h1 : 0 ≤ ((∑ x ∈ I, ∑ x_1 ∈ I, c x * c x_1 * G.E fun q => … * …) - 2 * ∑ x_1 ∈ I, c x_1 * G.E fun q => (death V x_1 q - act V x_1 * birth V x_1 q) * clips b (pot V x q)) + G.E fun q => clips b (pot V x q) ^ 2
  --> h2 : ∑ x ∈ I, ∑ x_1 ∈ I, act V x * (act V x_1 * (JJ (V - core) x x_1 * G.E fun q => c x * birth V x q * (c x_1 * birth V x_1 q))) ≤ δ * ∑ x ∈ I, act V x * c x ^ 2
  simp +contextual only [← e, mul_add, mul_sub (act ..), sum_add_distrib, sum_sub_distrib, sum_ite_eq, if_true, ← sum_div] at h3 h4 ⊢
  --> h4 : (∑ x_1 ∈ I, act V x_1 * G.E fun q => earn b |dp V x_1 x| (pot V x q)) - ∑ x ∈ I, act V x * (c x ^ 2 * ∑ w with away x ↑w ≤ l1 (x.2 - x.1), covM G.P w w) + ∑ x ∈ I, act V x * (c x ^ 2 * G.E fun q => birth V x q * (birth V x q * rexp (fld V x q))) ≤ …
  --> ⊢ (∑ x_1 ∈ I, act V x_1 * G.E fun q => earn b |dp V x_1 x| (pot V x q)) - (∑ x ∈ I, act V x * (c x ^ 2 * δ) + ∑ x ∈ I, act V x * (c x ^ 2 * ∑ j ∈ I, act V j * cost V x j) + ∑ x ∈ I, act V x * (c x ^ 2 * ∑ w with away x ↑w ≤ l1 (x.2 - x.1), covM G.P w w)) ≤ …
  rw [sum_comm (f := fun i j => act V j * (_ * (_ * cost V j i)))] at h3
  simp only [← mul_sum, ← mul_assoc _ _ δ, ← sum_mul] at h1 h2 h3 h4 ⊢
  --> h2 : ∑ x ∈ I, act V x * ∑ i ∈ I, act V i * (JJ (V - core) x i * G.E fun q => c x * birth V x q * (c i * birth V i q)) ≤ δ * ∑ x ∈ I, act V x * c x ^ 2
  --> h4 : … ≤ 2 * ∑ i ∈ I, c i * …  ⊢ … - ((∑ i ∈ I, act V i * c i ^ 2) * δ + … + …) ≤ …
  linear_combination h1 + h2 + h3 + h4

end Gas

end

end DG.IR

end

section -- IR.Square



/-! Norms of the differences of the pair potential. -/

namespace DG.IR

set_option maxHeartbeats 200000

open Problem Real Finset MeasureTheory
open DG.Green (pw pb kw kb)

noncomputable section

variable {K K' S : Site → ℝ} {σ σ' : ℝ → ℝ} {M M' a a' c u : ℝ} {α : Type*}

def grad (e : Site) (K : Site → ℝ) (x : Site) : ℝ := K x - K (x - e)

def curv (e : Site) (K : Site → ℝ) (x : Site) : ℝ := grad e K x - (K (x + e) - K x)

def Sq (K S : Site → ℝ) : Prop := ∀ x, HasSum (fun d => K d * K (d - x)) (S x)

#pace
theorem Sq.grad (h : Sq K S) (e : Site) : Sq (grad e K) (curv e S) := fun x => by
  --> ⊢ HasSum (fun d => IR.grad e K d * IR.grad e K (d - x)) (curv e S x)
  have k (x) := (h x).sub ((Equiv.subRight e).hasSum_iff.2 (h (x - e)))
  --> k : ∀ (x : Site), HasSum (fun b => K b * K (b - x) - ((fun d => K d * K (d - (x - e))) ∘ ⇑(Equiv.subRight e)) b) (S x - S (x - e))
  have := (k x).sub (k (x + e))
  --> this : HasSum (fun b => K b * K (b - x) - ((fun d => K d * K (d - (x - e))) ∘ ⇑(Equiv.subRight e)) b - (K b * K (b - (x + e)) - ((fun d => K d * K (d - (x + e - e))) ∘ ⇑(Equiv.subRight e)) b)) (S x - S (x - e) - (S (x + e) - S (x + e - e)))
  rw [add_sub_cancel_right] at this
  --> this : HasSum (fun b => … - (K b * K (b - (x + e)) - ((fun d => K d * K (d - x)) ∘ ⇑(Equiv.subRight e)) b)) (S x - S (x - e) - (S (x + e) - S x))
  exact this.congr_fun fun d => by simp only [IR.grad, Function.comp, Equiv.subRight_apply]; /-> d : Site  ⊢ (K d - K (d - e)) * (K (d - x) - K (d - x - e)) = K d * K (d - x) - K (d - e) * K (d - e - (x - e)) - (K d * K (d - (x + e)) - K (d - e) * K (d - e - x)) -/ ring_nf

/-- `K ≤ K'` as quadratic forms. -/
def Below (K K' : Site → ℝ) : Prop := ∀ (α : Type) [Fintype α] (p : α → Site) (v : α → ℝ),
  ∑ i, ∑ j, v i * v j * K (p i - p j) ≤ ∑ i, ∑ j, v i * v j * K' (p i - p j)

#pace
theorem Symb.below (h : Symb K σ) (h' : Symb K' σ') (e : ∀ u, 0 ≤ u → u ≤ 8 → σ u ≤ σ' u) : Below K K' := fun _ _ p v => by
  --> ⊢ ∑ i, ∑ j, v i * v j * K (p i - p j) ≤ ∑ i, ∑ j, v i * v j * K' (p i - p j)
  have := h.cont
  --> this : Continuous σ
  have := h'.cont
  --> this : Continuous σ'
  refine le_of_mul_le_mul_left (a := 4 * π ^ 2) ?_ (by positivity)
  --> ⊢ 4 * π ^ 2 * ∑ i, ∑ j, v i * v j * K (p i - p j) ≤ 4 * π ^ 2 * ∑ i, ∑ j, v i * v j * K' (p i - p j)
  rw [← h.form, ← h'.form]
  --> ⊢ ∫ (k : ℝ × ℝ), amp univ p v k * σ (uu k) ∂leb ≤ ∫ (k : ℝ × ℝ), amp univ p v k * σ' (uu k) ∂leb
  exact spec_leb.mono fun k => mul_le_mul_of_nonneg_left (e _ (uu_nonneg k) (uu_le k)) (amp_nonneg ..)

#pace
theorem Below.curv (h : Below K K') (e : Site) : Below (curv e K) (curv e K') := fun α _ p v => by
  --> ⊢ ∑ i, ∑ j, v i * v j * IR.curv e K (p i - p j) ≤ ∑ i, ∑ j, v i * v j * IR.curv e K' (p i - p j)
  convert h (α ⊕ α) (Sum.elim p (p · + e)) (Sum.elim v (-v ·)) using 1 <;>
  · simp only [Fintype.sum_sum_type, ← sum_add_distrib, Sum.elim_inl, Sum.elim_inr, IR.curv, grad, add_sub_add_right_eq_sub]
    exact sum_congr rfl fun _ _ => sum_congr rfl fun _ _ => by rw [sub_sub (p _), add_sub_right_comm (p _)]; ring

#pace
theorem Below.zero (h : Below K K') : K 0 ≤ K' 0 := by simpa using h Unit 0 1

def expI (t : ℝ) : ℂ := Complex.exp (t * Complex.I)

#pace
theorem expI_add (s t : ℝ) : expI (s + t) = expI s * expI t := by simp [expI, add_mul, Complex.exp_add]

#pace
theorem ph_add (k : ℝ × ℝ) (x y : Site) : ph k (x + y) = ph k x + ph k y := by simpa [ph_neg] using ph_sub k x (-y)

#pace
theorem amp_expI (T : Finset α) (p : α → Site) (v : α → ℝ) (k : ℝ × ℝ) : amp T p v k = ‖∑ i ∈ T, v i * expI (ph k (p i))‖ ^ 2 := by
  simp [Complex.sq_norm, Complex.normSq_apply, expI, amp, ← sq]

def along (x : Site) : ℝ := (‖x.1‖ + ‖x.2‖) * ‖x.1‖

#pace
theorem norm_expI (k : ℝ × ℝ) (x : Site) : ‖1 - expI (ph k x)‖ ^ 2 ≤ (2 - 2 * cos k.1) * along x + (2 - 2 * cos k.2) * along x.swap := by
  have h1 (s t) : ‖1 - expI (s + t)‖ ≤ ‖1 - expI s‖ + ‖1 - expI t‖ := by
    grw [norm_sub_le_norm_sub_add_norm_sub _ (expI s), expI_add, ← mul_one_sub, norm_mul, expI, Complex.norm_exp_ofReal_mul_I, one_mul]
  have h2 (t) : ‖1 - expI t‖ ^ 2 = 2 - 2 * cos t := by
    simp [Complex.sq_norm, Complex.normSq_apply, expI]
    --> ⊢ (1 - cos t) * (1 - cos t) + sin t * sin t = 2 - 2 * cos t
    linear_combination sin_sq_add_cos_sq t
  have h3 (n : ℤ) (t) : ‖1 - expI (n * t)‖ ≤ ‖n‖ * ‖1 - expI t‖ := zsmul_eq_mul t n ▸ @norm_zsmul_le ℝ (AddGroupSeminorm.toSeminormedAddCommGroup
    ⟨(‖1 - expI ·‖), by simp [expI], h1, fun t => (sq_eq_sq₀ (norm_nonneg _) (norm_nonneg _)).1 (by simp only [h2, cos_neg])⟩) n t
  grw [ph, h1, h3, h3, ← h2, ← h2, along, along, Prod.fst_swap, Prod.snd_swap]
  --> ⊢ (‖x.1‖ * ‖1 - expI k.1‖ + ‖x.2‖ * ‖1 - expI k.2‖) ^ 2 ≤ ‖1 - expI k.1‖ ^ 2 * ((‖x.1‖ + ‖x.2‖) * ‖x.1‖) + ‖1 - expI k.2‖ ^ 2 * ((‖x.2‖ + ‖x.1‖) * ‖x.2‖)
  linear_combination ‖x.1‖ * ‖x.2‖ * sq_nonneg (‖1 - expI k.2‖ - ‖1 - expI k.1‖)

#pace
theorem Symb.op (h : Symb K σ) (hσ : ∀ u, 0 ≤ u → u ≤ 8 → ∃ s, σ u ≤ s ∧ 0 ≤ s ∧ s * u ≤ c) (E : Finset α) (X : Finset Site) (e : α → Site)
    {z : α → ℝ} (hz : ∀ i, 0 ≤ z i) (x : Site) (f : α × Site → ℝ) :
    ∑ i ∈ E ×ˢ X, ∑ j ∈ E ×ˢ X, z i.1 * (z j.1 * (JJ K (x - i.2, x - i.2 + e i.1) (x - j.2, x - j.2 + e j.1) * (f i * f j))) ≤
      c * max (∑ i ∈ E, z i * along (e i)) (∑ i ∈ E, z i * along (e i).swap) * ∑ i ∈ E ×ˢ X, z i.1 * f i ^ 2 := by
  have := h.cont
  --> this : Continuous σ
  generalize hd : max (α := ℝ) _ _ = δ
  --> δ : ℝ;  hd : max (∑ i ∈ E, z i * along (e i)) (∑ i ∈ E, z i * along (Prod.swap (e i))) = δ
  --> ⊢ … ≤ c * δ * ∑ i ∈ E ×ˢ X, z i.1 * f i ^ 2
  have h1 := spec_leb.mono (f := fun k => amp ((E ×ˢ X) ×ˢ univ) (fun i => x - i.1.2 + cond i.2 0 (e i.1.1)) (fun i => z i.1.1 * f i.1 * cond i.2 1 (-1)) k * σ (uu k))
    (g := fun k => c * δ * ∑ i ∈ E, z i * amp X (x - ·) (fun d => f (i, d)) k) fun k => ?_
  --> h1 : ∫ (k : ℝ × ℝ), amp ((E ×ˢ X) ×ˢ univ) (fun i => x - i.1.2 + bif i.2 then 0 else e i.1.1) (fun i => z i.1.1 * f i.1 * bif i.2 then 1 else -1) k * σ (uu k) ∂leb ≤ ∫ (k : ℝ × ℝ), c * δ * ∑ i ∈ E, z i * amp X (fun x_1 => x - x_1) (fun d => f (i, d)) k ∂leb
  · rw [h.form, integral_const_mul, spec_leb.sum _ _ (by fun_prop)] at h1
    --> h1 : 4 * π ^ 2 * ∑ i ∈ (E ×ˢ X) ×ˢ univ, ∑ j ∈ (E ×ˢ X) ×ˢ univ, (z i.1.1 * f i.1 * bif i.2 then 1 else -1) * (z j.1.1 * f j.1 * bif j.2 then 1 else -1) * K ((x - i.1.2 + bif i.2 then 0 else e i.1.1) - (x - j.1.2 + bif j.2 then 0 else e j.1.1)) ≤ c * δ * ∑ i ∈ E, z i * ∫ (k : ℝ × ℝ), … ∂leb
    simp +contextual only [spec_leb.amp, sub_eq_zero, sub_right_inj, mul_ite, mul_zero, sum_ite_eq, if_true,
      mul_comm (4 * π ^ 2), sum_product (E ×ˢ X), Fintype.sum_bool, ← sum_add_distrib] at h1
    refine le_of_mul_le_mul_right (a := 4 * π ^ 2) (le_of_eq_of_le (congrArg (· * _) ?_) (h1.trans_eq ?_)) (by positivity)
    · exact sum_congr rfl fun _ _ => sum_congr rfl fun _ _ => by simp only [JJ, dp, cond, add_zero, h.symm]; /-> x✝³ : α × Site;  x✝² : x✝³ ∈ E ×ˢ X;  x✝¹ : α × Site;  x✝ : x✝¹ ∈ E ×ˢ X  ⊢ (long) -/ ring
    --> ⊢ c * δ * ∑ x ∈ E, z x * ∑ x_1 ∈ X, f (x, x_1) * f (x, x_1) * (4 * π ^ 2) = (c * δ * ∑ i ∈ E ×ˢ X, z i.1 * f i ^ 2) * (4 * π ^ 2)
    · generalize ∑ i ∈ E, z i * (c * nsq (e i)) = A
      --> A : ℝ
      simp only [sum_product, mul_sum, sum_mul, sq, mul_assoc]
  --> k : ℝ × ℝ
  --> ⊢ amp ((E ×ˢ X) ×ˢ univ) (fun i => x - i.1.2 + bif i.2 then 0 else e i.1.1) (fun i => z i.1.1 * f i.1 * bif i.2 then 1 else -1) k * σ (uu k) ≤ c * δ * ∑ i ∈ E, z i * amp X (fun x_1 => x - x_1) (fun d => f (i, d)) k
  obtain ⟨s, hs, h2, h3⟩ := hσ _ (uu_nonneg k) (uu_le k)
  --> s : ℝ;  hs : σ (uu k) ≤ s;  h2 : 0 ≤ s;  h3 : s * uu k ≤ c
  have h4 := sum_sq_le_sum_mul_sum_of_sq_le_mul E (r := fun i => ‖z i * (1 - expI (ph k (e i))) * ∑ d ∈ X, f (i, d) * expI (ph k (x - d))‖)
    (fun i _ => mul_nonneg (hz i) ((sq_nonneg _).trans (norm_expI k (e i)))) (fun i _ => mul_nonneg (hz i) (amp_nonneg X (x - ·) (fun d => f (i, d)) k))
    fun i _ => by
      --> i : α;  x✝ : i ∈ E
      --> ⊢ ‖↑(z i) * (1 - expI (ph k (e i))) * ∑ d ∈ X, ↑(f (i, d)) * expI (ph k (x - d))‖ ^ 2 ≤ z i * ((2 - 2 * cos k.1) * along (e i) + (2 - 2 * cos k.2) * along (Prod.swap (e i))) * (z i * …)
      grw [norm_mul, norm_mul, mul_pow, mul_pow, norm_expI, amp_expI, Complex.norm_of_nonneg (hz i)]
      --> ⊢ z i ^ 2 * … * ‖∑ d ∈ X, ↑(f (i, d)) * expI (ph k (x - d))‖ ^ 2 ≤ z i * ((2 - 2 * cos k.1) * along (e i) + (2 - 2 * cos k.2) * along (Prod.swap (e i))) * (z i * ‖∑ i_1 ∈ X, ↑(f (i, i_1)) * expI (ph k (x - i_1))‖ ^ 2)
      exact le_of_eq (by ring)
  --> h4 : (∑ i ∈ E, ‖↑(z i) * (1 - expI (ph k (e i))) * ∑ d ∈ X, ↑(f (i, d)) * expI (ph k (x - d))‖) ^ 2 ≤ (∑ i ∈ E, z i * ((2 - 2 * cos k.1) * along (e i) + (2 - 2 * cos k.2) * along (Prod.swap (e i)))) * ∑ i ∈ E, z i * amp X (fun x_1 => x - x_1) (fun d => f (i, d)) k
  grw [← norm_sum_le] at h4
  --> h4 : ‖∑ i ∈ E, …‖ ^ 2 ≤ …
  refine (mul_le_mul_of_nonneg (le_of_eq_of_le ?_ h4) hs (amp_nonneg ..) h2).trans ?_
  --> ⊢ … = ‖∑ i ∈ E, ↑(z i) * (1 - expI (ph k (e i))) * ∑ d ∈ X, ↑(f (i, d)) * expI (ph k (x - d))‖ ^ 2
  · simp only [amp_expI, sum_product, mul_sum]
    --> ⊢ ‖∑ x_1 ∈ E, ∑ x_2 ∈ X, ∑ x_3, ↑(z x_1 * f (x_1, x_2) * bif x_3 then 1 else -1) * expI (ph k (x - x_2 + bif x_3 then 0 else e x_1))‖ ^ 2 = ‖∑ x_1 ∈ E, ∑ i ∈ X, ↑(z x_1) * (1 - expI (ph k (e x_1))) * (↑(f (x_1, i)) * expI (ph k (x - i)))‖ ^ 2
    congr! 4
    --> x✝¹ : α;  a✝¹ : x✝¹ ∈ E;  a✝ : x✝ ∈ X
    --> ⊢ ∑ x_1, ↑(z x✝¹ * f (x✝¹, x✝) * bif x_1 then 1 else -1) * expI (ph k (x - x✝ + bif x_1 then 0 else e x✝¹)) = ↑(z x✝¹) * (1 - expI (ph k (e x✝¹))) * (↑(f (x✝¹, x✝)) * expI (ph k (x - x✝)))
    simp [ph_add, expI_add, show expI (ph k 0) = 1 by simp [expI, ph]]
    --> ⊢ ↑(z x✝¹) * ↑(f (x✝¹, x✝)) * expI (ph k (x - x✝)) + -(↑(z x✝¹) * ↑(f (x✝¹, x✝)) * (expI (ph k (x - x✝)) * expI (ph k (e x✝¹)))) = …
    ring
  --> ⊢ ((∑ i ∈ E, z i * ((2 - 2 * cos k.1) * along (e i) + (2 - 2 * cos k.2) * along (Prod.swap (e i)))) * …) * s ≤ c * δ * ∑ i ∈ E, z i * amp X (fun x_1 => x - x_1) (fun d => f (i, d)) k
  · rw [mul_right_comm]
    --> ⊢ (∑ i ∈ E, z i * ((2 - 2 * cos k.1) * along (e i) + (2 - 2 * cos k.2) * along (Prod.swap (e i)))) * s * ∑ i ∈ E, z i * amp X (fun x_1 => x - x_1) (fun d => f (i, d)) k ≤ c * δ * ∑ i ∈ E, z i * amp X (fun x_1 => x - x_1) (fun d => f (i, d)) k
    refine mul_le_mul_of_nonneg_right ?_ (sum_nonneg fun i _ => mul_nonneg (hz i) (amp_nonneg ..))
    --> ⊢ (∑ i ∈ E, z i * ((2 - 2 * cos k.1) * along (e i) + (2 - 2 * cos k.2) * along (Prod.swap (e i)))) * s ≤ c * δ
    obtain ⟨d1, d2⟩ := max_le_iff.1 hd.le
    --> d1 : ∑ i ∈ E, z i * along (e i) ≤ δ;  d2 : ∑ i ∈ E, z i * along (Prod.swap (e i)) ≤ δ
    have : 0 ≤ δ := (sum_nonneg fun i _ => mul_nonneg (hz i) (by unfold along; positivity)).trans d1
    have p (t) {s} (h : s ≤ δ) := mul_le_mul_of_nonneg_left h (sub_nonneg.2 (cos_le_one t))
    --> p : ∀ (t : ℝ) {s : ℝ}, s ≤ δ → (1 - cos t) * s ≤ (1 - cos t) * δ
    simp only [mul_add, sum_add_distrib, mul_left_comm (z _), ← mul_sum]
    --> ⊢ ((2 - 2 * cos k.1) * ∑ i ∈ E, z i * along (e i) + (2 - 2 * cos k.2) * ∑ i ∈ E, z i * along (Prod.swap (e i))) * s ≤ c * δ
    linear_combination δ * h3 + 2 * s * (p k.1 d1 + p k.2 d2) - δ * s * uu.eq_1 k

#pace
theorem hasSum_kw (n m : ℕ) (x : Site) : HasSum (fun d => kw n d * kw m (d - x)) (kw (n + m) x) := by
  induction m generalizing x with
  --> ⊢ HasSum (fun d => kw n d * kw 0 (d - x)) (kw (n + 0) x)
  | zero => simpa +contextual [kw_zero, dl, sub_eq_zero] using hasSum_ite_eq x (kw n x)
  | succ m ih =>
    --> ih : ∀ (x : Site), HasSum (fun d => kw n d * kw m (d - x)) (kw (n + m) x)
    --> ⊢ HasSum (fun d => kw n d * kw (m + 1) (d - x)) (kw (n + (m + 1)) x)
    convert! (hasSum_sum (s := univ) fun i _ => (ih (x + ![(1, 0), (-1, 0), (0, 1), (0, -1)] i)).mul_left 4⁻¹) using 1
    --> ⊢ … = fun b => ∑ i, 4⁻¹ * (kw n b * kw m (b - (x + ![(1, 0), (-1, 0), (0, 1), (0, -1)] i)))
    · simp only [kw_succ, mul_sum, mul_left_comm (kw ..), sub_sub]
    --> ⊢ kw (n + (m + 1)) x = ∑ i, 4⁻¹ * kw (n + m) (x + ![(1, 0), (-1, 0), (0, 1), (0, -1)] i)
    · simp [← add_assoc, kw_succ, Fin.sum_univ_four, sub_eq_add_neg]; /-> ⊢ 4⁻¹ * kw (n + m) (x + (-1, 0)) + 4⁻¹ * kw (n + m) (x + (1, 0)) + 4⁻¹ * kw (n + m) (x + (0, -1)) + 4⁻¹ * kw (n + m) (x + (0, 1)) = 4⁻¹ * kw (n + m) (x + (1, 0)) + 4⁻¹ * kw (n + m) (x + (-1, 0)) + 4⁻¹ * kw (n + m) (x + (0, 1)) + 4⁻¹ * kw (n + m) (x + (0, -1)) -/ ring

#pace
theorem core_eq (x : Site) : core x = 8.6 * kw 0 x + 4.8 * kw 1 x := by
  have h (s t : ℤ) (h : s % 2 = t % 2) :
      (if max s.natAbs t.natAbs = 0 then 8.6 else if max s.natAbs t.natAbs = 1 then 1.2 else 0) = 8.6 * (pw 0 s * pw 0 t) + 4.8 * (pw 1 s * pw 1 t) := by
    simp only [pw]
    --> ⊢ … = 8.6 * ((if s = 0 then 1 else 0) * if t = 0 then 1 else 0) + 4.8 * (((if s - 1 = 0 then 1 else 0) + if s + 1 = 0 then 1 else 0) / 2 * (((if t - 1 = 0 then 1 else 0) + if t + 1 = 0 then 1 else 0) / 2))
    grind (splits := 30)
  exact h _ _ (by omega)

namespace Quad

variable (Q : Quad)

def mix (M a : ℝ) (f : ℕ → ℝ) : ℝ := ∑ i ∈ range Q.n, Q.co M i * (a * f (2 * Q.j i) + f (2 * Q.j i + 1))

#pace
theorem mix_mul (f : ℕ → ℝ) : c * Q.mix M a f = Q.mix M a (c * f ·) := (mul_sum ..).trans (sum_congr rfl fun _ _ => by ring)

#pace
theorem mix_mix (f g : ℕ → ℝ) : Q.mix M a f * Q.mix M a g = Q.mix M a fun n => Q.mix M a (f n * g ·) := by
  simp only [← mix_mul, mul_comm _ (Q.mix M a g)]

def V2 (M a : ℝ) (x : Site) : ℝ := Q.mix M a fun n => Q.mix M a fun m => kw (n + m) x

#pace
theorem sq_V (M : ℝ) : Sq (Q.V M) (Q.V2 M (1 + M / 4)) := fun x => by
  --> ⊢ HasSum (fun d => Q.V M d * Q.V M (d - x)) (Q.V2 M (1 + M / 4) x)
  have h {a} {f : ℕ → Site → ℝ} {g : ℕ → ℝ} (h : ∀ n, HasSum (f n) (g n)) : HasSum (fun d => Q.mix M a (f · d)) (Q.mix M a g) :=
    hasSum_sum fun _ _ => (((h _).mul_left _).add (h _)).mul_left _
  exact (h fun n => h (hasSum_kw n · x)).congr_fun fun d => Q.mix_mix (kw · d) (kw · (d - x))

#pace
theorem symb_V2 (M a : ℝ) : Symb (Q.V2 M a) fun u => Q.mix M a ((1 - u / 4) ^ ·) ^ 2 := by
  have h {K : ℕ → Site → ℝ} {σ : ℕ → ℝ → ℝ} (h : ∀ n, Symb (K n) (σ n)) : Symb (fun x => Q.mix M a (K · x)) fun u => Q.mix M a (σ · u) := by
    simpa [mix] using Symb.sum (range Q.n) (Q.co M) fun i => Symb.sum univ ![a, 1] fun k => h (2 * Q.j i + k)
  simp only [sq, mix_mix, ← pow_add]
  --> ⊢ Symb (Q.V2 M a) fun u => Q.mix M a fun n => Q.mix M a fun x => (1 - u / 4) ^ (n + x)
  exact h fun _ => h fun _ => symb_kw _

#pace
theorem mix_le (h0 : 0 ≤ M') (hM : M' ≤ M) (h1 : 1 ≤ a) (ha : a ≤ a') (hu : u ≤ 8) :
    0 ≤ Q.mix M a ((1 - u / 4) ^ ·) ∧ Q.mix M a ((1 - u / 4) ^ ·) ≤ Q.mix M' a' ((1 - u / 4) ^ ·) := by
  have : 0 ≤ a + (1 - u / 4) := by linarith
  simp only [mix, pow_succ' _ (2 * _), ← add_mul, pow_mul]
  --> ⊢ 0 ≤ ∑ x ∈ range Q.n, Q.co M x * ((a + (1 - u / 4)) * ((1 - u / 4) ^ 2) ^ Q.j x) ∧ ∑ x ∈ range Q.n, Q.co M x * ((a + (1 - u / 4)) * ((1 - u / 4) ^ 2) ^ Q.j x) ≤ ∑ x ∈ range Q.n, Q.co M' x * ((a' + (1 - u / 4)) * ((1 - u / 4) ^ 2) ^ Q.j x)
  exact ⟨sum_nonneg fun i _ => mul_nonneg (Q.co0 (h0.trans hM) i) (by positivity),
    sum_le_sum fun i _ => mul_le_mul (Q.co_anti h0 hM i) (by gcongr) (by positivity) (Q.co0 h0 i)⟩

#pace
theorem below (h0 : 0 ≤ M') (hM : M' ≤ M) (h1 : 1 ≤ a) (ha : a ≤ a') : Below (Q.V2 M a) (Q.V2 M' a') :=
  (Q.symb_V2 ..).below (Q.symb_V2 ..) fun _ _ hu => (Q.mix_le h0 hM h1 ha hu).elim (pow_le_pow_left₀ · · 2)

def U2 (M : ℝ) (k : ℕ) (x : Site) : ℝ := ∑ i ∈ range Q.n, Q.co M i * ∑ j ∈ range Q.n, Q.co M j * kb (Q.j i + Q.j j + k) x

#pace
theorem V2_eq (M a : ℝ) (x : Site) : Q.V2 M a x = if (x.1 + x.2).natAbs % 2 = 0 then a * a * Q.U2 M 0 x + Q.U2 M 1 x else 2 * a * Q.U2 M 0 x := by
  have h (n) (h : n % 2 ≠ (x.1 + x.2).natAbs % 2) : kw n x = 0 := mul_eq_zero_of_left (Green.pw_parity (by omega)) _
  split_ifs <;>
  · simp only [V2, mix, U2, mul_sum, ← sum_add_distrib, Green.kb_eq]
    refine sum_congr rfl fun _ _ => sum_congr rfl fun _ _ => ?_
    simp (disch := omega) only [h]
    ring_nf

#pace
theorem symb_le (hM : 0 < M) (h1 : M ≤ 0.001) (h : ∀ y, 0 ≤ y → y ≤ 1 / (1 + M / 4) ^ 2 → (1 - y) * Q.F y ≤ 1.01) :
    ∃ σ, Symb (Q.V M - core) σ ∧ ∀ u, 0 ≤ u → u ≤ 8 → ∃ s, σ u ≤ s ∧ 0 ≤ s ∧ s * u ≤ 36.4 := by
  have sub {K σ} (h : Symb K σ) (c : ℝ) (n) : Symb (fun x => K x - c * kw n x) fun u => σ u - c * (1 - u / 4) ^ n := by
    simpa [← sub_eq_add_neg] using Symb.sum (K := ![K, kw n]) (σ := ![σ, _]) univ ![1, -c] (Fin.forall_fin_two.2 ⟨h, symb_kw n⟩)
  simp only [Pi.sub_def, core_eq, ← sub_sub]
  --> ⊢ ∃ σ, Symb (fun i => Q.V M i - 8.6 * kw 0 i - 4.8 * kw 1 i) σ ∧ …
  refine ⟨_, sub (sub (Q.symb M) ..) .., fun u h0 h8 => ⟨_, (sub_sub ..).trans_le (sub_le_self _ (by linarith)), ?_⟩⟩
  --> u : ℝ;  h0 : 0 ≤ u;  h8 : u ≤ 8
  --> ⊢ 0 ≤ kap / 2 * (2 + (M - u) / 4) * Q.F (((1 - u / 4) / (1 + M / 4)) ^ 2) ∧ kap / 2 * (2 + (M - u) / 4) * Q.F (((1 - u / 4) / (1 + M / 4)) ^ 2) * u ≤ 36.4
  have := kap_pos
  --> this : 0 < kap
  have h2 : kap ≤ 18 := by grw [kap, beta, pi_lt_d4]; /-> ⊢ 3.1416 ^ 2 / (11 / 20) ≤ 18 -/ norm_num
  have h3 : 0 < 2 + (M - u) / 4 := by linarith
  specialize h (((1 - u / 4) / (1 + M / 4)) ^ 2) (sq_nonneg _) (by rw [div_pow]; gcongr; linear_combination u / 16 * h8)
  --> h : (1 - ((1 - u / 4) / (1 + M / 4)) ^ 2) * Q.F (((1 - u / 4) / (1 + M / 4)) ^ 2) ≤ 1.01
  generalize e : Q.F _ = F at h
  --> F : ℝ;  e : Q.F (((1 - u / 4) / (1 + M / 4)) ^ 2) = F
  --> h : (1 - ((1 - u / 4) / (1 + M / 4)) ^ 2) * F ≤ 1.01
  --> ⊢ 0 ≤ kap / 2 * (2 + (M - u) / 4) * F ∧ kap / 2 * (2 + (M - u) / 4) * F * u ≤ 36.4
  have h4 : 0 ≤ F := e ▸ sum_nonneg fun i _ => mul_nonneg (Q.C0 i) (by positivity)
  refine ⟨by positivity, le_trans (b := 2 * kap * (1 + M / 4) ^ 2 * 1.01) ?_ (by grw [h2, h1]; /-> ⊢ 2 * 18 * (1 + 1e-3 / 4) ^ 2 * 1.01 ≤ 36.4 -/ norm_num)⟩
  --> ⊢ kap / 2 * (2 + (M - u) / 4) * F * u ≤ 2 * kap * (1 + M / 4) ^ 2 * 1.01
  grw [← h]
  --> ⊢ kap / 2 * (2 + (M - u) / 4) * F * u ≤ 2 * kap * (1 + M / 4) ^ 2 * ((1 - ((1 - u / 4) / (1 + M / 4)) ^ 2) * F)
  exact (mul_le_mul_of_nonneg_left (le_add_of_nonneg_right hM.le) (by positivity)).trans_eq (by field)

#pace
theorem V_sub (h0 : 0 ≤ a) (h1 : a ≤ M) (h2 : M ≤ M') {s t s' t' : ℕ} {x y : Site} (hs' : Q.Le (y.1 + y.2).natAbs s') (ht' : Q.Le (y.1 - y.2).natAbs t')
    (hs : s ≤ (x.1 + x.2).natAbs ∧ s ≤ (y.1 + y.2).natAbs) (ht : t ≤ (x.1 - x.2).natAbs ∧ t ≤ (y.1 - y.2).natAbs) :
    Q.V M x - Q.V M y ≤ (1 + M' / 4) * Q.U a s t - Q.U a s' t' := by
  have hM := h0.trans h1
  --> hM : 0 ≤ M
  have h3 : Q.U M s t - Q.U M s' t' ≤ Q.U a s t - Q.U a s' t' := by
    simp only [U, ← sum_sub_distrib, ← mul_sub]
    --> ⊢ ∑ x ∈ range Q.n, Q.co M x * (pb (Q.j x) s * pb (Q.j x) t - pb (Q.j x) s' * pb (Q.j x) t') ≤ ∑ x ∈ range Q.n, Q.co a x * (pb (Q.j x) s * pb (Q.j x) t - pb (Q.j x) s' * pb (Q.j x) t')
    exact sum_le_sum fun i hi => mul_le_mul_of_nonneg_right (Q.co_anti h0 h1 i) (sub_nonneg.2
      (mul_le_mul ((hs' i hi).trans (pb_anti _ hs.2)) ((ht' i hi).trans (pb_anti _ ht.2)) (Green.pb_nonneg ..) (Green.pb_nonneg ..)))
  linear_combination (Q.V_le hM x).2 + (Q.V_le hM y).1 + (1 + M / 4) * Q.U_anti hM le_rfl (Q.le hs.1) (Q.le ht.1) + Q.U_anti hM le_rfl hs' ht' + h3 +
    mul_le_mul h2 (Q.U_anti h0 h1 (Q.le le_rfl) (Q.le le_rfl)) (Q.U0 hM s t) (hM.trans h2) / 4

end Quad

end

end DG.IR

end

section -- AllB.Gain.Spread



/-! `Gas.dipoles` in numbers. -/

namespace DG.Gain

set_option maxHeartbeats 200000

open Problem Real Finset Numerics IR

noncomputable section

variable {r e f k c : ℕ} {M a s t x y : ℝ} {d : Site} {g g' : Site → ℝ} {b : ℕ → ℝ} {X : Finset Site}

def pt (p : ℕ) : Site := ((p / i_row : ℕ) - i_rad, (p % i_row : ℕ) - i_rad)

#pace
theorem pt_mk (h : f < i_row) : pt (i_row * e + f) = ((e : ℤ) - i_rad, (f : ℤ) - i_rad) := by
  rw [pt, Nat.mul_add_div (by omega), Nat.mul_add_mod, Nat.div_eq_of_lt h, Nat.mod_eq_of_lt h, add_zero]

#pace
theorem pt_o : pt i_o = 0 := (pt_mk (by rw [i_row]; omega)).trans (by simp)

def site : ℕ ↪ Site := ⟨pt, fun _ _ h => Nat.ext_div_mod (Int.ofNat_inj.1 (sub_left_injective (Prod.mk.inj h).1))
  (Int.ofNat_inj.1 (sub_left_injective (Prod.mk.inj h).2))⟩

#pace
theorem mem_near (h : l1 d ≤ i_rad) : d ∈ (range i_box).map site := by
  rw [l1] at h
  --> h : max (d.1 + d.2).natAbs (d.1 - d.2).natAbs ≤ i_rad
  have h1 : (d.1 + i_rad).toNat < i_row ∧ (d.2 + i_rad).toNat < i_row := by rw [i_row]; /-> ⊢ (d.1 + ↑i_rad).toNat < 2 * i_rad + 1 ∧ (d.2 + ↑i_rad).toNat < 2 * i_rad + 1 -/ omega
  exact mem_map.2 ⟨_, mem_range.2 (Nat.mul_add_lt_mul_of_lt_of_lt h1.1 h1.2), (pt_mk h1.2).trans (by ext <;> simp only <;> omega)⟩

#pace
theorem sum_near (h0 : ∀ d, 0 ≤ g d) (h1 : ∀ p, g (pt p) ≤ b p) (h2 : ∀ d, i_rad < l1 d → g d = 0) : SumLe g (∑ p ∈ range i_box, b p) := fun T =>
  (sum_le_hasSum (L := .unconditional _) T (fun d _ => h0 d) (hasSum_sum_of_ne_finset_zero fun d h => h2 d (not_le.1 (mt mem_near h)))).trans
    ((sum_map ..).trans_le (sum_le_sum fun p _ => h1 p))

#pace
theorem sum_far (h : HasSum g' s) (hs : s ≤ t) (h0 : ∀ d, 0 ≤ g d ∧ g d ≤ g' d) (h1 : ∀ p, b p ≤ g' (pt p) - g (pt p)) :
    SumLe g (t - ∑ p ∈ range i_box, b p) := fun T => by
  --> ⊢ ∑ d ∈ T, g d ≤ t - ∑ p ∈ range i_box, b p
  obtain ⟨x, hx⟩ := h.summable.of_nonneg_of_le (h0 · |>.1) (h0 · |>.2)
  --> x : ℝ;  hx : HasSum g x
  linear_combination sum_le_hasSum T (fun d _ => (h0 d).1) hx + hs + (sum_le_sum fun p _ => h1 p).trans
    ((sum_map (range i_box) site _).ge.trans (sum_le_hasSum _ (fun d _ => sub_nonneg.2 (h0 d).2) (h.sub hx)))

#pace
theorem sum_inj {α : Type*} (h : SumLe g s) {p : α → Site} (hp : p.Injective) (T : Finset α) : ∑ i ∈ T, g (p i) ≤ s :=
  (sum_image hp.injOn).ge.trans (h _)

#pace
theorem plus_eq (p q s : ℕ) : i_plus p q s = ((pt p + pt q - pt s).1 + (pt p + pt q - pt s).2).natAbs ∧
    i_minus p q s = ((pt p + pt q - pt s).1 - (pt p + pt q - pt s).2).natAbs := by
  have h (x y : ℕ) : i_dist x y = (x - y : ℤ).natAbs := by rw [i_dist]; /-> ⊢ x - y + (y - x) = (↑x - ↑y).natAbs -/ omega
  constructor <;> refine (h ..).trans (congrArg _ ?_) <;> simp [pt] <;> ring

#pace
theorem l1_eq (p q s : ℕ) : i_l1 p q s = l1 (pt p + pt q - pt s) := congrArg₂ max (plus_eq ..).1 (plus_eq ..).2

#pace
theorem i_abs_le (h : x ≤ s) (h' : s ≤ y) : i_abs x y 0 ^ 2 ≤ s ^ 2 ∧ |s| ≤ i_abs x y 1 :=
  ⟨sq_abs s ▸ pow_le_pow_left₀ (le_max_left ..) (max_le (abs_nonneg s) (max_le_max h (neg_le_neg h'))) 2, max_le_max h' (neg_le_neg h)⟩

#pace
theorem total_eq (p q s : ℕ) : i_total r a p q s = 2 * (quad.V2 (i_M r) a 0 - quad.V2 (i_M r) a (pt p + pt q - pt s)) := by
  simp only [i_total, i_V2, i_U2, i_pb2, i_binom_eq, plus_eq, pt_o, add_zero, sub_zero, Quad.V2_eq]
  rfl

#pace
theorem V2_neg : quad.V2 M a (-d) = quad.V2 M a d := by simpa using (quad.symb_V2 M a).symm 0 d

#pace
theorem curv_eq : curv (pt e) (quad.V2 (i_M r) a) 0 = i_total r a e i_o i_o := by simp [total_eq, pt_o, curv, grad, V2_neg]; /-> ⊢ quad.V2 (i_M r) a 0 - quad.V2 (i_M r) a (pt e) - (quad.V2 (i_M r) a (pt e) - quad.V2 (i_M r) a 0) = 2 * (quad.V2 (i_M r) a 0 - quad.V2 (i_M r) a (pt e)) -/ ring

#pace
theorem hasSum_sq (h : Sq g g') : HasSum (g · ^ 2) (g' 0) := by simpa [sq] using h 0

#pace
theorem l1_sub (x y : Site) : l1 x ≤ l1 (x - y) + l1 y ∧ l1 (x - y) ≤ l1 x + l1 y := by
  simp only [l1, Prod.fst_sub, Prod.snd_sub]
  --> ⊢ max (x.1 + x.2).natAbs (x.1 - x.2).natAbs ≤ max (x.1 - y.1 + (x.2 - y.2)).natAbs (x.1 - y.1 - (x.2 - y.2)).natAbs + max (y.1 + y.2).natAbs (y.1 - y.2).natAbs ∧ max (x.1 - y.1 + (x.2 - y.2)).natAbs (x.1 - y.1 - (x.2 - y.2)).natAbs ≤ max (x.1 + x.2).natAbs (x.1 - x.2).natAbs + max (y.1 + y.2).natAbs (y.1 - y.2).natAbs
  constructor <;> refine le_trans (max_le_max ?_ ?_) max_add_add_le_max_add_max <;> omega

#pace
theorem away_ge (e d : Site) : l1 d ≤ away (0, e) d + l1 e := by simp only [away, sub_zero]; have := (l1_sub d e).1; /-> this : l1 d ≤ l1 (d - e) + l1 e  ⊢ l1 d ≤ min (l1 d) (l1 (d - e)) + l1 e -/ omega

#pace
theorem min_scale (h0 : 0 ≤ s) (h : s ≤ t) (ha : 0 ≤ a) : s / t * min t a ≤ min s a := by
  have := h0.trans h
  --> this : 0 ≤ t
  refine le_min ?_ ?_
  --> ⊢ s / t * min t a ≤ s
  · grw [min_le_left, div_mul_comm, div_self_le_one, one_mul]
  --> ⊢ s / t * min t a ≤ a
  · grw [min_le_right, div_le_one_of_le₀ h this, one_mul]

#pace
theorem unit_mem : 0 ≤ i_unit x ∧ i_unit x ≤ 1 := ⟨le_max_left .., max_le zero_le_one (min_le_left ..)⟩

#pace
theorem clips_eq (h : 0 ≤ t) : clips i_clip t = i_clips t :=
  sum_congr rfl fun _ _ => by rw [clip, max_eq_right (le_trans (neg_nonpos.2 ?_) ?_)] <;> positivity

#pace
theorem i_clips0 (h : 0 ≤ t) : 0 ≤ i_clips t := clips_eq h ▸ clips0 h

#pace
theorem excess_eq : i_excess t x = i_steep * t ^ 2 - i_clips t * min t x := by
  have (h : t ≤ 1) : i_clips t = i_steep * t := (sum_congr rfl fun k _ => by rw [min_eq_left (by push_cast; linarith [k.cast_nonneg (α := ℝ)])]).trans (sum_mul ..).symm
  rw [i_excess]
  --> ⊢ (if t ≤ min x 1 then 0 else i_steep * t ^ 2 - (if t ≤ 1 then i_steep * t else i_clips t) * min t x) = …
  grind

#pace
theorem excess_mono (h0 : 0 ≤ s) (h : s ≤ t) (hx : 0 ≤ x) : i_excess s x ≤ i_excess t x := by
  have h1 (a) : min t a ≤ min s a + (t - s) := by grind
  simp only [excess_eq, i_steep, i_clips, sum_mul, ← sum_sub_distrib, mul_assoc, ← mul_sub]
  --> ⊢ ∑ x_1 ∈ range 28, |i_clip x_1| * (s ^ 2 - min s (↑(x_1 + 8) / 8) * min s x) ≤ ∑ x_1 ∈ range 28, |i_clip x_1| * (t ^ 2 - min t (↑(x_1 + 8) / 8) * min t x)
  gcongr ∑ k ∈ _, _ * ?_ with k
  --> k : ℕ;  a✝ : k ∈ range 28
  --> ⊢ s ^ 2 - min s (↑(k + 8) / 8) * min s x ≤ t ^ 2 - min t (↑(k + 8) / 8) * min t x
  have := h0.trans h
  --> this : 0 ≤ t
  have := sub_nonneg.2 h
  --> this : 0 ≤ t - s
  grw [h1, h1 x]
  --> ⊢ s ^ 2 - min s (↑(k + 8) / 8) * min s x ≤ t ^ 2 - (min s (↑(k + 8) / 8) + (t - s)) * (min s x + (t - s))
  linear_combination (t - s) * (min_le_left s x + min_le_left s ((k + 8 : ℕ) / 8))

#pace
theorem excess0 (h0 : 0 ≤ t) (hx : 0 ≤ x) : 0 ≤ i_excess t x := le_trans (by simp [i_excess, hx]) (excess_mono le_rfl h0 hx)

def wage (k j : ℕ) (w : ℝ) (lo hi : ℕ → ℝ) : ℝ :=
  if j ≤ k + 8 then (1 - w) * lo (k + 8 - j) + w * lo (k + 8 - j + 1) else (if j < 49 then lo j - hi (j - (k + 8)) else 0) - hi (k + 8)

#pace
theorem wage_le (ht : 0 ≤ t) (h0 : 0 ≤ s) (h1 : c < 49 → s ≤ (c - y) / 8) (hy : 0 ≤ y ∧ y ≤ 1) :
    i_clips t * ∑ k ∈ range 28, |i_clip k| * wage k c y (min t <| · / 8) (min t <| · / 8) ≤ earn i_clip t s := by
  have h2 (s) : ∑ k ∈ range 28, |i_clip k| * min (clip ((k + 8 : ℕ) / 8) (s + t) - clip ((k + 8 : ℕ) / 8) s) (min t ((k + 8 : ℕ) / 8)) ≤
      min (clips i_clip (s + t) - clips i_clip s) (i_clips t) :=
    le_min (by grw [min_le_left]; simp [clips, mul_sub]) (by grw [min_le_right, i_clips])
  have := i_clips0 ht
  --> this : 0 ≤ i_clips t
  grw [earn, clips_eq ht, ← h2, ← h2]
  --> ⊢ … ≤ i_clips t * (∑ k ∈ range 28, |i_clip k| * min (clip (↑(k + 8) / 8) (s + t) - clip (↑(k + 8) / 8) s) (min t (↑(k + 8) / 8)) + ∑ k ∈ range 28, |i_clip k| * min (clip (↑(k + 8) / 8) (-s + t) - clip (↑(k + 8) / 8) (-s)) (min t (↑(k + 8) / 8)) - i_clips t)
  gcongr
  --> ⊢ (∑ k ∈ range 28, …) ≤ … - i_clips t
  simp only [i_clips, ← sum_add_distrib, ← sum_sub_distrib, ← mul_add, ← mul_sub]
  --> ⊢ … ≤ ∑ x ∈ range 28, |i_clip x| * (min (clip (↑(x + 8) / 8) (s + t) - clip (↑(x + 8) / 8) s) (min t (↑(x + 8) / 8)) + min (clip (↑(x + 8) / 8) (-s + t) - clip (↑(x + 8) / 8) (-s)) (min t (↑(x + 8) / 8)) - min t (↑(x + 8) / 8))
  gcongr with k hk
  --> k : ℕ;  hk : k ∈ range 28
  --> ⊢ (wage k c y (fun x => min t (↑x / 8)) fun x => min t (↑x / 8)) ≤ min (clip (↑(k + 8) / 8) (s + t) - clip (↑(k + 8) / 8) s) (min t (↑(k + 8) / 8)) + min (clip (↑(k + 8) / 8) (-s + t) - clip (↑(k + 8) / 8) (-s)) (min t (↑(k + 8) / 8)) - min t (↑(k + 8) / 8)
  have ha : (0 : ℝ) ≤ (k + 8 : ℕ) / 8 := by positivity
  simp +contextual only [wage, Nat.cast_succ (_ - _), Nat.cast_sub, le_of_not_ge, not_false_eq_true, sub_div]
  --> ⊢ (if c ≤ k + 8 then (1 - y) * min t (↑(k + 8) / 8 - ↑c / 8) + y * min t ((↑(k + 8) - ↑c + 1) / 8) else (if c < 49 then min t (↑c / 8) - min t (↑c / 8 - ↑(k + 8) / 8) else 0) - min t (↑(k + 8) / 8)) ≤ …
  generalize e : ((k + 8 : ℕ) : ℝ) / 8 = a at ha
  --> a : ℝ;  e : ↑(k + 8) / 8 = a;  ha : 0 ≤ a
  --> ⊢ (if c ≤ k + 8 then (1 - y) * min t (a - ↑c / 8) + y * min t ((↑(k + 8) - ↑c + 1) / 8) else (if c < 49 then min t (↑c / 8) - min t (↑c / 8 - a) else 0) - min t a) ≤ min (clip a (s + t) - clip a s) (min t a) + min (clip a (-s + t) - clip a (-s)) (min t a) - min t a
  push_cast at e
  --> e : (↑k + 8) / 8 = a
  have A {x} (h : s ≤ x) : min t (max (a - x) 0) ≤ min (clip a (s + t) - clip a s) (min t a) := by
    clear * - h h0 ht ha; unfold clip; /-> ⊢ min t (max (a - x) 0) ≤ min (max (-a) (min (s + t) a) - max (-a) (min s a)) (min t a) -/ grind (splits := 20)
  have B {x} (h : s ≤ x) (h' : a ≤ x) : min t x - min t (x - a) ≤ min (clip a (-s + t) - clip a (-s)) (min t a) := by
    clear * - h h' h0 ht ha; unfold clip; /-> ⊢ min t x - min t (x - a) ≤ min (max (-a) (min (-s + t) a) - max (-a) (min (-s) a)) (min t a) -/ grind (splits := 20)
  split_ifs with h3 h4
  --> h3 : c ≤ k + 8
  --> ⊢ (1 - y) * min t (a - ↑c / 8) + y * min t ((↑(k + 8) - ↑c + 1) / 8) ≤ min (clip a (s + t) - clip a s) (min t a) + min (clip a (-s + t) - clip a (-s)) (min t a) - min t a
  · grw [mem_range] at hk
    --> hk : k < 28
    specialize h1 (by omega)
    --> h1 : s ≤ (↑c - y) / 8
    rify at h3
    --> h3 : ↑c ≤ ↑k + 8
    grw [← A h1, ← B (by linarith) le_rfl, ← le_max_left, sub_self, min_eq_right ht, sub_zero, add_sub_cancel_right]
    --> ⊢ (1 - y) * min t (a - ↑c / 8) + y * min t ((↑(k + 8) - ↑c + 1) / 8) ≤ min t (a - (↑c - y) / 8)
    exact (((concaveOn_const t convex_univ).inf (concaveOn_id convex_univ)).2 trivial trivial (sub_nonneg.2 hy.2) hy.1 (by simp)).trans_eq
      (congrArg (min t) (by simp [← e]; /-> ⊢ (1 - y) * ((↑k + 8) / 8 - ↑c / 8) + y * ((↑k + 8 - ↑c + 1) / 8) = (↑k + 8) / 8 - (↑c - y) / 8 -/ ring))
  --> h3 : ¬c ≤ k + 8;  h4 : c < 49  ⊢ min t (↑c / 8) - min t (↑c / 8 - a) - min t a ≤ …
  all_goals grw [← A le_rfl, ← le_max_right, min_eq_right ht, zero_add]
  --> ⊢ min t (↑c / 8) - min t (↑c / 8 - a) - min t a ≤ min (clip a (-s + t) - clip a (-s)) (min t a) - min t a
  · rify at h3
    --> h3 : ¬↑c ≤ ↑k + 8
    grw [B] <;> linarith [h1 h4]
  --> h4 : ¬c < 49  ⊢ 0 - min t a ≤ min (clip a (-s + t) - clip a (-s)) (min t a) - min t a
  · grw [← B (le_max_left s a) (le_max_right ..), sub_le_self (max s a) ha, sub_self]

abbrev ev (e : ℕ) : Site := pt (i_e e)

def want (M : ℝ) (X : Finset Site) (s : ℝ) : ℝ :=
  clips i_clip s ^ 2 - ∑ e ∈ range i_E, act (quad.V M) (0, ev e) * ∑ d ∈ X, earn i_clip |grad (ev e) (quad.V M) d| s

def jump (M : ℝ) (X : Finset Site) (e j : ℕ) : ℝ :=
  act (quad.V M) (0, ev e) * ∑ d ∈ X, i_clips |grad (ev e) (quad.V M) d| * min |grad (ev e) (quad.V M) d| (j / 8)

namespace Range

variable (h : Range r M)
include h

#pace
theorem D (p q s : ℕ) : i_D p q s 0 ≤ quad.V M 0 - quad.V M (pt p + pt q - pt s) ∧ quad.V M 0 - quad.V M (pt p + pt q - pt s) ≤ i_D p q s 1 := by
  simp only [i_D, i_Ds, i_Us, i_pbs, i_binom_eq, plus_eq]
  exact (quad.V_rect h.rest.2.1.le h.rest.2.2.1 h.rest.2.2.2.1 le_rfl le_rfl (quad.le le_rfl) (quad.le le_rfl)).2

#pace
theorem act_le : i_act e 0 ≤ act (quad.V M) (0, ev e) ∧ act (quad.V M) (0, ev e) ≤ i_act e 1 := by
  simpa only [act, i_act, exp_le_exp, neg_le_neg_iff, pt_o, add_zero] using (h.D (i_e e) i_o i_o).symm

#pace
theorem grad_le (p : ℕ) : i_grad e p 0 ^ 2 ≤ grad (ev e) (quad.V M) (pt p) ^ 2 ∧ |grad (ev e) (quad.V M) (pt p)| ≤ i_grad e p 1 := by
  have := And.intro (h.D p i_o (i_e e)) (h.D p i_o i_o)
  --> this : (i_D p i_o (i_e e) 0 ≤ quad.V M 0 - quad.V M (pt p + pt i_o - pt (i_e e)) ∧ quad.V M 0 - quad.V M (pt p + pt i_o - pt (i_e e)) ≤ i_D p i_o (i_e e) 1) ∧ i_D p i_o i_o 0 ≤ quad.V M 0 - quad.V M (pt p + pt i_o - pt i_o) ∧ quad.V M 0 - quad.V M (pt p + pt i_o - pt i_o) ≤ i_D p i_o i_o 1
  simp only [pt_o, add_zero, sub_zero] at this
  --> this : (i_D p i_o (i_e e) 0 ≤ quad.V M 0 - quad.V M (pt p - pt (i_e e)) ∧ quad.V M 0 - quad.V M (pt p - pt (i_e e)) ≤ i_D p i_o (i_e e) 1) ∧ i_D p i_o i_o 0 ≤ quad.V M 0 - quad.V M (pt p) ∧ quad.V M 0 - quad.V M (pt p) ≤ i_D p i_o i_o 1
  refine i_abs_le ?_ ?_ <;> rw [grad] <;> linarith

#pace
theorem short (he : e ∈ range i_E) : 3 * i_reach ≤ i_rad ∧ 0 < l1 (ev e) ∧ l1 (ev e) ≤ i_reach ∧ i_far e ≤ 1 ∧ ∀ f < i_E, e = f ∨ 0 < l1 (ev e - ev f) := by
  simpa only [l1_eq, pt_o, add_zero, sub_zero] using h.facts.2.2.1.imp_right (·.1 e (mem_range.1 he))

#pace
theorem far (he : e ∈ range i_E) (hd : i_rad < l1 d) : |grad (ev e) (quad.V M) d| ≤ i_far e := by
  have key (x y) (h1 : l1 (x - y) = l1 (ev e)) (h2 : i_rad < l1 y + l1 (ev e)) : quad.V M x - quad.V M y ≤ i_far e := by
    obtain ⟨⟨a, ha, a1, a2, a3⟩, b, hb, b1, b2, b3⟩ := And.intro (h.cell (y.1 + y.2).natAbs) (h.cell (y.1 - y.2).natAbs)
    --> a : ℕ;  ha : a < i_G;  a1 : i_r a ≤ (y.1 + y.2).natAbs
    --> a2 : (y.1 + y.2).natAbs < i_r (a + 1) ∨ a + 1 = i_G
    --> a3 : quad.Le (y.1 + y.2).natAbs (i_r (a + 1) - 1);  b : ℕ;  hb : b < i_G
    --> b1 : i_r b ≤ (y.1 - y.2).natAbs;  b2 : (y.1 - y.2).natAbs < i_r (b + 1) ∨ b + 1 = i_G
    --> b3 : quad.Le (y.1 - y.2).natAbs (i_r (b + 1) - 1)
    have := (h.facts.2.2.1.2.2 a ha b hb _ (Nat.lt_succ_of_le (h.short he).2.2.1)).resolve_left (by rw [l1] at h2; /-> h2 : i_rad < max (y.1 + y.2).natAbs (y.1 - y.2).natAbs + l1 (ev e)  ⊢ ¬(max (i_r (a + 1)) (i_r (b + 1)) + l1 (ev e) ≤ i_rad + 1 ∧ max a b + 1 < i_G) -/ omega)
    --> this : (1 + i_M 0 / 4) * i_Ul (l1 (ev e)) a b - i_U a b 1 i_R ≤ i_slope (l1 (ev e))
    simp only [i_Ul, i_pbl, i_binom_eq, i_U_eq] at this
    --> this : (1 + i_M 0 / 4) * ∑ x ∈ range i_terms, i_cor i_R x * (Green.pb (i_j x) (i_r a - l1 (ev e)) * Green.pb (i_j x) (i_r b - l1 (ev e))) - quad.U (i_M i_R) (i_r (a + 1) - 1) (i_r (b + 1) - 1) ≤ i_slope (l1 (ev e))
    grw [i_far, l1_eq, add_sub_cancel_right, ← this]
    --> ⊢ quad.V M x - quad.V M y ≤ (1 + i_M 0 / 4) * ∑ x ∈ range i_terms, i_cor i_R x * (Green.pb (i_j x) (i_r a - l1 (ev e)) * Green.pb (i_j x) (i_r b - l1 (ev e))) - quad.U (i_M i_R) (i_r (a + 1) - 1) (i_r (b + 1) - 1)
    rw [l1, Prod.fst_sub, Prod.snd_sub] at h1
    --> h1 : max (x.1 - y.1 + (x.2 - y.2)).natAbs (x.1 - y.1 - (x.2 - y.2)).natAbs = l1 (ev e)
    exact quad.V_sub h.rest.2.1.le h.rest.2.2.1 h.rest.2.2.2.1 a3 b3 (by clear * - a1 h1; omega) (by clear * - b1 h1; /-> ⊢ i_r b - l1 (ev e) ≤ (x.1 - x.2).natAbs ∧ i_r b - l1 (ev e) ≤ (y.1 - y.2).natAbs -/ omega)
  exact abs_sub_le_iff.2 ⟨key _ _ (by rw [sub_sub_cancel]) (hd.trans_le (l1_sub ..).1), key _ _ (by rw [l1_comm, sub_sub_cancel]) (by omega)⟩

#pace
theorem below (h0 : 0 < a) (h1 : a ≤ M) : Below (quad.V2 M (1 + M / 4)) (quad.V2 a (1 + i_M 0 / 4)) :=
  quad.below h0.le h1 (by linarith) (by grw [h.rest.2.2.2.1])

#pace
theorem cost_le (he : e ∈ range i_E) (hf : f ∈ range i_E) : SumLe (fun d => cost (quad.V M) (0, ev e) (d, d + ev f)) (i_cost (i_e e) (i_e f)) := fun T => by
  --> ⊢ ∑ d ∈ T, (fun d => cost (quad.V M) (0, ev e) (d, d + ev f)) d ≤ i_cost (i_e e) (i_e f)
  obtain ⟨⟨h0, -, he, -⟩, -, -, hf, -⟩ := And.intro (h.short he) (h.short hf)
  --> h0 : 3 * i_reach ≤ i_rad;  he : l1 (ev e) ≤ i_reach;  hf : l1 (ev f) ≤ i_reach
  unfold ev at *
  --> he : l1 (pt (i_e e)) ≤ i_reach;  hf : l1 (pt (i_e f)) ≤ i_reach
  --> ⊢ ∑ d ∈ T, (fun d => cost (quad.V M) (0, pt (i_e e)) (d, d + pt (i_e f))) d ≤ i_cost (i_e e) (i_e f)
  generalize i_e e = e, i_e f = f at *
  --> he✝ : e✝ ∈ range i_E;  hf✝ : f✝ ∈ range i_E;  he : l1 (pt e) ≤ i_reach;  hf : l1 (pt f) ≤ i_reach
  --> ⊢ ∑ d ∈ T, (fun d => cost (quad.V M) (0, pt e) (d, d + pt f)) d ≤ i_cost e f
  obtain ⟨J, hJ⟩ : ∃ J, grad (-pt f) (grad (pt e) (quad.V M)) = J := ⟨_, rfl⟩
  have h1 (d) : JJ (quad.V M) (0, pt e) (d, d + pt f) = J d := by simp [← hJ, JJ, dp, grad]
  have h2 (p x) : i_size e f p x 0 ^ 2 ≤ (J (pt p) - x) ^ 2 ∧ |J (pt p) - x| ≤ i_size e f p x 1 := by
    have := And.intro (And.intro (h.D p i_o e) (h.D p i_o i_o)) (And.intro (h.D p f e) (h.D p f i_o))
    simp only [pt_o, add_zero, sub_zero] at this
    refine i_abs_le ?_ ?_ <;> simp only [← hJ, grad, sub_neg_eq_add, i_pair, Nat.sub_zero, Nat.sub_self] <;> linarith
  refine le_of_eq_of_le ((sum_congr rfl fun d _ => ?_).trans sum_add_distrib) (add_le_add
    (sum_near (g := fun d => if l1 d ≤ 3 * i_reach then cost (quad.V M) (0, pt e) (d, d + pt f) else 0)
      (fun _ => ite_nonneg cost0 le_rfl) (fun p => ?_) (fun _ _ => if_neg (by omega)) T)
    (bend_sum (f := fun d => if l1 d ≤ 3 * i_reach then 0 else |J d|) (sum_far (hasSum_sq (hJ ▸ ((quad.sq_V M).grad (pt e)).grad (-pt f)))
      ((((h.below h.rest.2.1 h.rest.2.2.1).curv _).curv _).zero.trans_eq ?_) (fun d => ?_) (fun p => ?_) T)))
  --> d : Site;  x✝ : d ∈ T
  --> ⊢ … = (if l1 d ≤ 3 * i_reach then cost (quad.V M) (0, pt e) (d, d + pt f) else 0) + bend (if l1 d ≤ 3 * i_reach then 0 else |J d|)
  · split_ifs
    --> h✝ : l1 d ≤ 3 * i_reach
    --> ⊢ (fun d => cost (quad.V M) (0, pt e) (d, d + pt f)) d = cost (quad.V M) (0, pt e) (d, d + pt f) + bend 0
    · simp [bend]
    --> h✝ : ¬l1 d ≤ 3 * i_reach  ⊢ (fun d => cost (quad.V M) (0, pt e) (d, d + pt f)) d = 0 + bend |J d|
    have := away_ge (pt e) (d + pt f)
    --> this : l1 (d + pt f) ≤ away (0, pt e) (d + pt f) + l1 (pt e)
    have := l1_sub (d + pt f) (pt f)
    --> this : l1 (d + pt f) ≤ l1 (d + pt f - pt f) + l1 (pt f) ∧ l1 (d + pt f - pt f) ≤ l1 (d + pt f) + l1 (pt f)
    simp only [zero_add, ← h1]
    --> ⊢ cost (quad.V M) (0, pt e) (d, d + pt f) = bend |JJ (quad.V M) (0, pt e) (d, d + pt f)|
    refine if_neg ?_
    --> ⊢ ¬min (away (0, pt e) (d, d + pt f).1) (away (0, pt e) (d, d + pt f).2) ≤ max (l1 ((0, pt e).2 - (0, pt e).1)) (l1 ((d, d + pt f).2 - (d, d + pt f).1))
    simp only [sub_zero, add_sub_cancel_left, add_sub_cancel_right] at this ⊢
    --> this : l1 (d + pt f) ≤ l1 d + l1 (pt f) ∧ l1 d ≤ l1 (d + pt f) + l1 (pt f)
    --> ⊢ ¬min (away (0, pt e) d) (away (0, pt e) (d + pt f)) ≤ max (l1 (pt e)) (l1 (pt f))
    have := away_ge (pt e) d
    --> this : l1 d ≤ away (0, pt e) d + l1 (pt e)
    omega
  --> p : ℕ
  --> ⊢ (if l1 (pt p) ≤ 3 * i_reach then cost (quad.V M) (0, pt e) (pt p, pt p + pt f) else 0) ≤ if i_l1 p i_o i_o ≤ 3 * i_reach then if min (i_away e p i_o) (i_away e p f) ≤ max (i_l1 e i_o i_o) (i_l1 f i_o i_o) then 1 + i_size e f p (i_cores e i_o p - i_cores e f p) 1 else i_bend (i_size e f p 0 1) else 0
  · simp only [cost, h1, away, i_away, l1_eq, pt_o, add_zero, sub_zero, add_sub_cancel_left]
    split_ifs
    --> h✝¹ : l1 (pt p) ≤ 3 * i_reach
    --> h✝ : min (min (l1 (pt p)) (l1 (pt p - pt e))) (min (l1 (pt p + pt f)) (l1 (pt p + pt f - pt e))) ≤ max (l1 (pt e)) (l1 (pt f))
    --> ⊢ 1 + |JJ (quad.V M - core) (0, pt e) (pt p, pt p + pt f)| ≤ …
    · grw [← (h2 p _).2, ← h1]
      --> ⊢ … ≤ 1 + |JJ (quad.V M) (0, pt e) (pt p, pt p + pt f) - (i_cores e i_o p - i_cores e f p)|
      simp only [JJ, dp, Pi.sub_apply, i_cores, l1_eq, pt_o, add_zero, show ∀ d, i_core (l1 d) = core d from fun _ => rfl]
      exact le_of_eq (by congr 2; /-> ⊢ quad.V M (pt p - 0) - core (pt p - 0) - (quad.V M (pt p - pt e) - core (pt p - pt e)) - (quad.V M (pt p + pt f - 0) - core (pt p + pt f - 0) - (quad.V M (pt p + pt f - pt e) - core (pt p + pt f - pt e))) = quad.V M (pt p - 0) - quad.V M (pt p - pt e) - (quad.V M (pt p + pt f - 0) - quad.V M (pt p + pt f - pt e)) - (core (pt p - 0) - core (pt p - pt e) - (core (pt p + pt f - 0) - core (pt p + pt f - pt e))) -/ ring)
    --> h✝¹ : l1 (pt p) ≤ 3 * i_reach
    --> h✝ : ¬min (min (l1 (pt p)) (l1 (pt p - pt e))) (min (l1 (pt p + pt f)) (l1 (pt p + pt f - pt e))) ≤ max (l1 (pt e)) (l1 (pt f))
    --> ⊢ bend |J (pt p)| ≤ i_bend (i_size e f p 0 1)
    exacts [bend_mono (by simpa using (h2 p 0).2), le_rfl]
  --> ⊢ curv (-pt f) (curv (pt e) (quad.V2 (i_M i_R) (1 + i_M 0 / 4))) 0 = 2 * i_total i_R (1 + i_M 0 / 4) e i_o i_o + 2 * i_total i_R (1 + i_M 0 / 4) f i_o i_o - i_total i_R (1 + i_M 0 / 4) f e i_o - i_total i_R (1 + i_M 0 / 4) f i_o e
  · have := (quad.symb_V2 (i_M i_R) (1 + i_M 0 / 4)).symm (pt e) (pt f)
    --> this : quad.V2 (i_M i_R) (1 + i_M 0 / 4) (pt e - pt f) = quad.V2 (i_M i_R) (1 + i_M 0 / 4) (pt f - pt e)
    simp [total_eq, pt_o, curv, grad, V2_neg, ← neg_add', -neg_add_rev, neg_add_eq_sub, this]
    ring
  --> d : Site
  --> ⊢ 0 ≤ (if l1 d ≤ 3 * i_reach then 0 else |J d|) ^ 2 ∧ (if l1 d ≤ 3 * i_reach then 0 else |J d|) ^ 2 ≤ J d ^ 2
  · split_ifs <;> simp [sq_nonneg]
  --> p : ℕ
  --> ⊢ (if i_l1 p i_o i_o ≤ 3 * i_reach then i_size e f p 0 0 ^ 2 else 0) ≤ J (pt p) ^ 2 - (if l1 (pt p) ≤ 3 * i_reach then 0 else |J (pt p)|) ^ 2
  · simp only [l1_eq, add_sub_cancel_right]
    --> ⊢ (if l1 (pt p) ≤ 3 * i_reach then i_size e f p 0 0 ^ 2 else 0) ≤ …
    split_ifs <;> simp [sub_zero (J _) ▸ (h2 p 0).1]

#pace
theorem jump_le : jump M X e k ≤ i_jump r e 1 k := by
  have h0 (t) := mul_nonneg (i_clips0 (abs_nonneg t)) (show 0 ≤ min |t| (k / 8) by positivity)
  --> h0 : ∀ (t : ℝ), 0 ≤ i_clips |t| * min |t| (↑k / 8)
  refine mul_le_mul h.act_le.2 (sum_far ((hasSum_sq ((quad.sq_V M).grad (ev e))).mul_left i_steep) (mul_le_mul_of_nonneg_left
    (((h.below h.rest.1 h.lo).curv _).zero.trans_eq curv_eq) (by unfold i_steep; positivity)) (fun d => ⟨h0 _, ?_⟩) (fun p => ?_) X)
    (sum_nonneg fun _ _ => h0 _) (exp_nonneg _)
  --> d : Site
  --> ⊢ i_clips |grad (ev e) (quad.V M) d| * min |grad (ev e) (quad.V M) d| (↑k / 8) ≤ i_steep * grad (ev e) (quad.V M) d ^ 2
  · rw [← sub_nonneg, ← sq_abs, ← excess_eq]
    --> ⊢ 0 ≤ i_excess |grad (ev e) (quad.V M) d| (↑k / 8)
    apply excess0 <;> positivity
  --> p : ℕ
  --> ⊢ (if i_grad e p (1 - 1) ≤ min (if 1 = 0 then max (i_far e) (↑k / 8) else ↑k / 8) 1 then 0 else i_steep * i_grad e p (1 - 1) ^ 2 - i_soft e (1 - 1) p * min (i_grad e p (1 - 1)) (if 1 = 0 then max (i_far e) (↑k / 8) else ↑k / 8)) ≤ i_steep * grad (ev e) (quad.V M) (pt p) ^ 2 - i_clips |grad (ev e) (quad.V M) (pt p)| * min |grad (ev e) (quad.V M) (pt p)| (↑k / 8)
  · rw [← sq_abs (grad ..), ← excess_eq]
    --> ⊢ … ≤ i_excess |grad (ev e) (quad.V M) (pt p)| (↑k / 8)
    exact excess_mono (le_max_left ..) (le_of_abs_le (sq_le_sq.1 (h.grad_le p).1)) (x := k / 8) (by positivity)

#pace
theorem le_jump : ∃ X, ∀ k, ∀ e ∈ range i_E, i_jump r e 0 k ≤ jump M X e k := by
  obtain ⟨X, hX⟩ := ((range i_E).eventually_all.2 fun e _ => (hasSum_sq ((quad.sq_V M).grad (ev e))).eventually_const_le
    ((sub_lt_self _ (show (0 : ℝ) < 0.01 by norm_num)).trans_le ((quad.below h.pos.le h.hi le_rfl (by linarith [h.pos])).curv _).zero)).exists
  --> X : Finset Site
  --> hX : ∀ i ∈ range i_E, curv (ev i) (quad.V2 (i_M r) 1) 0 - 1e-2 ≤ ∑ b ∈ X, (fun x => grad (ev i) (quad.V M) x ^ 2) b
  refine ⟨X, fun k e he => mul_le_mul_of_nonneg h.act_le.1 ?_ (exp_nonneg _) (sum_nonneg fun _ _ => mul_nonneg (i_clips0 (abs_nonneg _)) (by positivity))⟩
  --> k e : ℕ;  he : e ∈ range i_E
  --> ⊢ (if 0 = 0 then ↑k / 8 / max (i_far e) (↑k / 8) * (i_steep * (i_total r 1 (i_e e) i_o i_o - 1e-2) - i_over e k 0) else i_steep * i_total (r + 1) (1 + i_M 0 / 4) (i_e e) i_o i_o - i_over e k 1) ≤ ∑ d ∈ X, i_clips |grad (ev e) (quad.V M) d| * min |grad (ev e) (quad.V M) d| (↑k / 8)
  have : 0 ≤ i_steep := by unfold i_steep; /-> ⊢ 0 ≤ ∑ k ∈ range 28, |i_clip k| -/ positivity
  have h0 : 0 ≤ max (i_far e) (k / 8) := by positivity
  have h1 : _ ≤ i_over e k 0 := sum_near (fun d => excess0 (abs_nonneg (grad (ev e) (quad.V M) d)) h0) (fun p => excess_mono (abs_nonneg _) (h.grad_le p).2 h0)
    (fun d hd => if_pos ((h.far he hd).trans (le_min (le_max_left ..) (h.short he).2.2.2.1))) X
  --> h1 : ∑ d ∈ X, i_excess |grad (ev e) (quad.V M) d| (max (i_far e) (↑k / 8)) ≤ i_over e k 0
  grw [if_pos rfl, ← curv_eq, hX e he, ← h1]
  --> ⊢ ↑k / 8 / max (i_far e) (↑k / 8) * (i_steep * ∑ b ∈ X, (fun x => grad (ev e) (quad.V M) x ^ 2) b - ∑ d ∈ X, i_excess |grad (ev e) (quad.V M) d| (max (i_far e) (↑k / 8))) ≤ …
  simp only [excess_eq, sq_abs, mul_sum, sum_sub_distrib, sub_sub_cancel]
  --> ⊢ ∑ i ∈ X, ↑k / 8 / max (i_far e) (↑k / 8) * (i_clips |grad (ev e) (quad.V M) i| * min |grad (ev e) (quad.V M) i| (max (i_far e) (↑k / 8))) ≤ …
  refine sum_le_sum fun d _ => (mul_left_comm ..).trans_le (mul_le_mul_of_nonneg_left ?_ (i_clips0 (abs_nonneg _)))
  --> d : Site;  x✝ : d ∈ X
  --> ⊢ ↑k / 8 / max (i_far e) (↑k / 8) * min |grad (ev e) (quad.V M) d| (max (i_far e) (↑k / 8)) ≤ …
  simp only [min_comm |_|]
  --> ⊢ ↑k / 8 / max (i_far e) (↑k / 8) * min (max (i_far e) (↑k / 8)) |grad (ev e) (quad.V M) d| ≤ min (↑k / 8) |grad (ev e) (quad.V M) d|
  exact min_scale (by positivity) (le_max_right ..) (abs_nonneg _)

#pace
theorem spoil {n : ℕ} : ∑ e ∈ range i_E, act (quad.V M) (0, ev e) * (∑ d ∈ X, clips i_clip |grad (ev e) (quad.V M) d| ^ 2) * i_loss e n ≤ i_spoil r n := by
  refine sum_le_sum fun e he => mul_le_mul_of_nonneg ?_ (le_abs_self _) (mul_nonneg (exp_nonneg _) (by positivity)) (abs_nonneg _)
  --> e : ℕ;  he : e ∈ range i_E
  --> ⊢ act (quad.V M) (0, ev e) * … ≤ ∑ k ∈ range 28, |i_clip k| * i_jump r e 1 (k + 8)
  grw [← h.jump_le (X := X)]
  --> ⊢ … ≤ ∑ k ∈ range 28, |i_clip k| * jump M X e (k + 8)
  simp only [jump, mul_sum X, sum_comm (t := X), mul_left_comm |i_clip _|]
  --> ⊢ ∑ i ∈ X, act (quad.V M) (0, ev e) * clips i_clip |grad (ev e) (quad.V M) i| ^ 2 ≤ ∑ y ∈ X, ∑ x ∈ range 28, act (quad.V M) (0, ev e) * (i_clips |grad (ev e) (quad.V M) y| * (|i_clip x| * min |grad (ev e) (quad.V M) y| (↑(x + 8) / 8)))
  simp [← mul_sum, clips_eq, sq, i_clips]

#pace
theorem spread : ∃ X, ∀ (c : ℕ) (s t : ℝ), 0 ≤ s → min s 5 ≤ t → (c < 49 → s ≤ t ∧ 8 * s ≤ c) → want M X s ≤ i_want r c t := by
  obtain ⟨X, hX⟩ := h.le_jump
  --> X : Finset Site;  hX : ∀ (k e : ℕ), e ∈ range i_E → i_jump r e 0 k ≤ jump M X e k
  refine ⟨X, fun c s t h0 ht hc => sub_le_sub (pow_le_pow_left₀ (clips0 h0) ((clips_eq h0).trans_le (sum_le_sum fun k hk => ?_)) 2) ?_⟩
  --> c : ℕ;  s t : ℝ;  h0 : 0 ≤ s;  ht : min s 5 ≤ t;  hc : c < 49 → s ≤ t ∧ 8 * s ≤ ↑c;  k : ℕ
  --> hk : k ∈ range 28  ⊢ |i_clip k| * min s (↑(k + 8) / 8) ≤ |i_clip k| * min t (↑(k + 8) / 8)
  · grw [← ht, min_assoc, min_eq_right (a := 5) (by grw [mem_range.1 hk]; /-> ⊢ ↑(28 + 8) / 8 ≤ 5 -/ norm_num)]
  --> c : ℕ;  s t : ℝ;  h0 : 0 ≤ s;  ht : min s 5 ≤ t;  hc : c < 49 → s ≤ t ∧ 8 * s ≤ ↑c
  --> ⊢ (∑ k ∈ range 28, |i_clip k| * if c ≤ k + 8 then (1 - i_unit (↑c - 8 * t)) * i_jumps r 0 (k + 8 - c) + i_unit (↑c - 8 * t) * i_jumps r 0 (k + 8 - c + 1) else (if c < 49 then i_jumps r 0 c - i_jumps r 1 (c - (k + 8)) else 0) - i_jumps r 1 (k + 8)) ≤ ∑ e ∈ range i_E, act (quad.V M) (0, ev e) * ∑ d ∈ X, earn i_clip |grad (ev e) (quad.V M) d| s
  have h1 (e : c < 49) : s ≤ (c - i_unit (c - 8 * t)) / 8 := by specialize hc e; clear * - hc; unfold i_unit; /-> hc : s ≤ t ∧ 8 * s ≤ ↑c  ⊢ s ≤ (↑c - max 0 (min 1 (↑c - 8 * t))) / 8 -/ grind
  have h2 := @unit_mem (c - 8 * t)
  --> h2 : 0 ≤ i_unit (↑c - 8 * t) ∧ i_unit (↑c - 8 * t) ≤ 1
  change ∑ k ∈ _, _ * wage k c _ (i_jumps r 0) (i_jumps r 1) ≤ _
  --> ⊢ ∑ k ∈ range 28, |i_clip k| * wage k c (i_unit (↑c - 8 * t)) (i_jumps r 0) (i_jumps r 1) ≤ …
  generalize i_unit _ = w at h1 h2
  --> w : ℝ;  h1 : c < 49 → s ≤ (↑c - w) / 8;  h2 : 0 ≤ w ∧ w ≤ 1
  --> ⊢ ∑ k ∈ range 28, |i_clip k| * wage k c w (i_jumps r 0) (i_jumps r 1) ≤ …
  refine le_trans ?_ (sum_le_sum fun e _ => mul_le_mul_of_nonneg_left (sum_le_sum fun d _ => wage_le (abs_nonneg _) h0 h1 h2) (exp_nonneg _))
  --> ⊢ … ≤ ∑ i ∈ range i_E, act (quad.V M) (0, ev i) * ∑ i_1 ∈ X, i_clips |grad (ev i) (quad.V M) i_1| * ∑ k ∈ range 28, |i_clip k| * wage k c w (fun x => min |grad (ev i) (quad.V M) i_1| (↑x / 8)) fun x => min |grad (ev i) (quad.V M) i_1| (↑x / 8)
  simp only [mul_sum (range 28), sum_comm (s := X), sum_comm (s := range i_E), mul_left_comm _ |i_clip _|]
  --> ⊢ … ≤ ∑ y ∈ range 28, ∑ x ∈ range i_E, act (quad.V M) (0, ev x) * ∑ x_1 ∈ X, |i_clip y| * (i_clips |grad (ev x) (quad.V M) x_1| * wage y c w (fun x_2 => min |grad (ev x) (quad.V M) x_1| (↑x_2 / 8)) fun x_2 => min |grad (ev x) (quad.V M) x_1| (↑x_2 / 8))
  simp only [← mul_sum X, mul_left_comm _ |i_clip _|, ← mul_sum (range i_E)]
  --> ⊢ … ≤ ∑ x ∈ range 28, |i_clip x| * ∑ i ∈ range i_E, act (quad.V M) (0, ev i) * ∑ i_1 ∈ X, i_clips |grad (ev i) (quad.V M) i_1| * wage x c w (fun x => min |grad (ev i) (quad.V M) i_1| (↑x / 8)) fun x => min |grad (ev i) (quad.V M) i_1| (↑x / 8)
  gcongr with k
  --> k : ℕ;  a✝ : k ∈ range 28
  --> ⊢ … ≤ ∑ i ∈ range i_E, act (quad.V M) (0, ev i) * ∑ i_1 ∈ X, … * wage k c w … …
  have lo (k) : i_jumps r 0 k ≤ _ := sum_le_sum (hX k)
  --> lo : ∀ (k : ℕ), i_jumps r 0 k ≤ ∑ i ∈ range i_E, jump M X i k
  have hi (k) : _ ≤ i_jumps r 1 k := sum_le_sum fun _ _ => h.jump_le (X := X)
  --> hi : ∀ (k : ℕ), ∑ i ∈ range i_E, jump M X i k ≤ i_jumps r 1 k
  have := h2.1
  --> this : 0 ≤ w
  have := sub_nonneg.2 h2.2
  --> this : 0 ≤ 1 - w
  unfold wage
  split_ifs <;> [grw [lo, lo]; grw [lo, ← hi, ← hi]; grw [← hi]] <;>
    simp only [mul_add, mul_sub, mul_left_comm _ w, mul_left_comm _ (1 - w), sum_add_distrib, sum_sub_distrib, ← mul_sum, mul_zero, sum_const_zero] <;> rfl

#pace
theorem mean (X : Finset Site) (x : Site) : ∃ W : Finset Site, ∀ Λ ⊇ W, ∀ (G : Gas (quad.V M) Λ) n, 0 ≤ n →
    (∀ w : Λ, w.1 ∈ W → covM G.P w w ≤ n) → -(i_spoil r 0 + i_spoil r 1 * n) ≤ G.E fun q => want M X (pot (quad.V M) x q) := by
  obtain ⟨W, hW⟩ : ∃ W : Finset Site, ∀ d ∈ X, ∀ y, l1 (y - (x - d)) ≤ i_rad → y ∈ W :=
    ⟨image₂ (fun d y => y + (x - d)) X _, fun d hd y hy => mem_image₂.2 ⟨d, hd, _, mem_near hy, sub_add_cancel ..⟩⟩
  refine ⟨W, fun Λ hΛ G n n0 hn => ?_⟩
  --> Λ : Finset Site;  hΛ : Λ ⊇ W;  G : Gas (quad.V M) Λ;  n : ℝ;  n0 : 0 ≤ n
  --> hn : ∀ (w : ↥Λ), ↑w ∈ W → covM G.P w w ≤ n
  obtain ⟨σ, h1, h2⟩ := quad.symb_le h.pos (h.rest.2.2.2.elim le_trans) (h.F · · · |>.2)
  --> σ : ℝ → ℝ;  h1 : Symb (quad.V M - core) σ
  --> h2 : ∀ (u : ℝ), 0 ≤ u → u ≤ 8 → ∃ s, σ u ≤ s ∧ 0 ≤ s ∧ s * u ≤ 36.4
  let m (i : ℕ × Site) := (x - i.2, x - i.2 + ev i.1)
  have hm : Set.InjOn m (range i_E ×ˢ X : Finset _) := fun i hi j hj e => by
    --> i : ℕ × Site;  hi : i ∈ ↑(range i_E ×ˢ X);  j : ℕ × Site;  hj : j ∈ ↑(range i_E ×ˢ X);  e : m i = m j
    --> ⊢ i = j
    obtain ⟨e1, e2⟩ := Prod.mk.inj e
    --> e1 : x - i.2 = x - j.2;  e2 : x - i.2 + ev i.1 = x - j.2 + ev j.1
    rw [e1, add_right_inj] at e2
    --> e2 : ev i.1 = ev j.1
    exact Prod.ext (((h.short (mem_product.1 hi).1).2.2.2.2 _ (mem_range.1 (mem_product.1 hj).1)).resolve_right (by simp [e2, l1])) (sub_right_injective e1)
  --> hm : Set.InjOn m ↑(range i_E ×ˢ X)
  have hz (i) : act (quad.V M) (m i) = act (quad.V M) (0, ev i.1) := by simp [act, m]
  have a0 (x) : 0 ≤ along x := by unfold along; /-> ⊢ 0 ≤ (‖x.1‖ + ‖x.2‖) * ‖x.1‖ -/ positivity
  have z0 (e) : 0 ≤ act (quad.V M) (0, ev e) := exp_nonneg _
  have h3 := G.dipoles (I := (range i_E ×ˢ X).image m) (forall_mem_image.2 fun i hi => ?_) i_clip
    (mul_nonneg (by norm_num) (le_max_of_le_left (sum_nonneg fun e _ => mul_nonneg (z0 e) (a0 (ev e))))) x fun f =>
      le_of_eq_of_le (by simp only [sum_image hm, hz]; rfl) ((h1.op h2 (range i_E) X ev z0 x (f ∘ m)).trans_eq (congrArg _ (by simp only [sum_image hm, hz]; /-> f : Site × Site → ℝ  ⊢ ∑ i ∈ range i_E ×ˢ X, act (quad.V M) (0, ev i.1) * (f ∘ m) i ^ 2 = ∑ x ∈ range i_E ×ˢ X, act (quad.V M) (0, ev x.1) * f (m x) ^ 2 -/ rfl)))
  swap
  --> i : ℕ × Site;  hi : i ∈ range i_E ×ˢ X  ⊢ Inside Λ (m i)
  · obtain ⟨he, hd⟩ := mem_product.1 hi
    --> he : i.1 ∈ range i_E;  hd : i.2 ∈ X
    obtain ⟨_, h3, _, -⟩ := h.short he
    --> left✝¹ : 3 * i_reach ≤ i_rad;  h3 : 0 < l1 (ev i.1);  left✝ : l1 (ev i.1) ≤ i_reach
    exact ⟨hΛ (hW _ hd _ (by simp [m, l1])), hΛ (hW _ hd _ (by rw [add_sub_cancel_left]; omega)), fun e => by simp [left_eq_add.1 e, l1] at h3⟩
  simp (disch := fun_prop) only [want, G.E_sub, G.E_sum, G.E_mul]
  --> ⊢ -(i_spoil r 0 + i_spoil r 1 * n) ≤ (G.E fun q => clips i_clip (pot (quad.V M) x q) ^ 2) - ∑ x_1 ∈ range i_E, act (quad.V M) (0, ev x_1) * ∑ i ∈ X, G.E fun q => earn i_clip |grad (ev x_1) (quad.V M) i| (pot (quad.V M) x q)
  grw [← h3, ← h.spoil (X := X) (n := 1), ← h.spoil (X := X), sum_image hm, sum_product,
    sum_mul, ← sum_add_distrib, ← sum_neg_distrib, ← sum_sub_distrib]
  refine sum_le_sum fun e he => ?_
  --> e : ℕ;  he : e ∈ range i_E  ⊢ (long)
  simp only [mul_sum X, sum_mul X, ← sum_add_distrib (s := X), ← sum_neg_distrib, ← sum_sub_distrib (s := X)]
  refine sum_le_sum fun d hd => ?_
  --> d : Site;  hd : d ∈ X  ⊢ (long)
  have h4 (w) : away (m (e, d)) w = away (0, ev e) (w - (x - d)) := by simp [away, m, sub_sub]
  have h5 (d) (hd : away (0, ev e) d ≤ l1 (ev e)) : l1 d ≤ i_rad := by linarith [h.short he, away_ge (ev e) d, i_reach.zero_le]
  have := z0 e
  --> this : 0 ≤ act (quad.V M) (0, ev e)  ⊢ (long)
  grw [hz, show dp _ (m (e, d)) x = grad (ev e) (quad.V M) d by simp [dp, grad, m, ← sub_sub],
    show ∑ w : Λ with _, covM G.P w w ≤ i_loss e 1 * n from ?_, show _ + ∑ j ∈ image m _, _ ≤ i_loss e 0 from ?_]
  · exact le_of_eq (by ring)
  --> ⊢ 36.4 * max (∑ i ∈ range i_E, act (quad.V M) (0, ev i) * along (ev i)) (∑ i ∈ range i_E, act (quad.V M) (0, ev i) * along (Prod.swap (ev i))) + ∑ j ∈ image m (range i_E ×ˢ X), act (quad.V M) j * cost (quad.V M) (m (e, d)) j ≤ i_loss e 0
  · rw [sum_image hm, sum_product]
    --> ⊢ … + ∑ x ∈ range i_E, ∑ y ∈ X, act (quad.V M) (m (x, y)) * cost (quad.V M) (m (e, d)) (m (x, y)) ≤ i_loss e 0
    refine add_le_add (mul_le_mul_of_nonneg_left (max_le_max ?_ ?_) (by norm_num)) (sum_le_sum fun f hf => ?_)
    --> ⊢ ∑ i ∈ range i_E, … ≤ ∑ e ∈ range i_E, i_act e 1 * i_along (i_e e / i_row) (i_e e % i_row)
    iterate 2 exact sum_le_sum fun e _ => (mul_le_mul_of_nonneg_right h.act_le.2 (a0 _)).trans_eq (by
      simp only [along, i_along, pt, Prod.swap, Int.norm_eq_abs, Int.cast_sub, Int.cast_natCast])
    --> f : ℕ;  hf : f ∈ range i_E
    --> ⊢ ∑ y ∈ X, act (quad.V M) (m (f, y)) * cost (quad.V M) (m (e, d)) (m (f, y)) ≤ i_act f 1 * i_cost (i_e e) (i_e f)
    simp only [hz, ← mul_sum]
    --> ⊢ act (quad.V M) (0, ev f) * ∑ i ∈ X, cost (quad.V M) (m (e, d)) (m (f, i)) ≤ i_act f 1 * i_cost (i_e e) (i_e f)
    have h6 := h.cost_le he hf
    --> h6 : SumLe (fun d => cost (quad.V M) (0, ev e) (d, d + ev f)) (i_cost (i_e e) (i_e f))
    refine mul_le_mul_of_nonneg h.act_le.2 (le_of_eq_of_le (sum_congr rfl fun y _ => ?_) (sum_inj h6 (sub_right_injective (b := d)) X)) (z0 f) h6.nonneg
    --> y : Site;  x✝ : y ∈ X
    --> ⊢ cost (quad.V M) (m (e, d)) (m (f, y)) = cost (quad.V M) (0, ev e) (d - y, d - y + ev f)
    simp only [cost, JJ, dp, away, m, sub_zero, ← sub_sub, add_sub_cancel_left, add_sub_right_comm _ _ (x - d), sub_sub_sub_cancel_left, sub_self, zero_add]
  --> ⊢ ∑ w with away (m (e, d)) ↑w ≤ l1 ((m (e, d)).2 - (m (e, d)).1), covM G.P w w ≤ i_loss e 1 * n
  refine le_trans ?_ (mul_le_mul_of_nonneg_right (sum_inj (sum_near (g := fun d => if away (0, ev e) d ≤ l1 (ev e) then 1 else 0) (fun _ => by positivity)
    (fun p => by simp [away, i_away, l1_eq, pt_o]) fun d hd => if_neg (mt (h5 d) hd.not_ge)) ((sub_left_injective (b := x - d)).comp Subtype.val_injective) (univ (α := Λ))) n0)
  --> ⊢ … ≤ (∑ i, if away (0, ev e) (((fun a => a - (x - d)) ∘ Subtype.val) i) ≤ l1 (ev e) then 1 else 0) * n
  simp only [sum_mul, boole_mul, h4, m, add_sub_cancel_left]
  --> ⊢ ∑ x with away (0, ev e) (↑x - (x - d)) ≤ l1 (ev e), covM G.P x x ≤ ∑ x_1, if away (0, ev e) (… x_1) ≤ l1 (ev e) then n else 0
  exact (sum_le_sum fun w hw => hn w (hW d hd _ (h5 _ (mem_filter.1 hw).2))).trans_eq (sum_filter ..)

end Range

end

end DG.Gain

end

section -- AllB.Gain.Net


/-! The numerical certificate for the density of free charges. -/

namespace DG.Gain

set_option maxHeartbeats 200000

open Problem Real Finset Numerics IR

noncomputable section

variable {r : ℕ} {M a e g o s t u v x y : ℝ}

#pace
@[gcongr] theorem birth_mono {u' v' x' y'} (h1 : u' ≤ u) (h2 : v ≤ v') (h3 : x' ≤ x) (h4 : y ≤ y') : i_birth r u v x y ≤ i_birth r u' v' x' y' := by
  have ramp {k c u v} (h0 : 0 ≤ c) (h : u ≤ v) : i_ramp k c u ≤ i_ramp k c v := mul_le_mul_of_nonneg_left (by
    --> h1 : u' ≤ u✝;  h2 : v✝ ≤ v';  k : ℕ;  c : ℝ;  h0 : 0 ≤ c;  h : u ≤ v
    --> ⊢ min u (i_knot (k + 1)) - min u (i_knot k) ≤ min v (i_knot (k + 1)) - min v (i_knot k)
    have : i_knot k ≤ i_knot (k + 1) := by unfold i_knot; /-> ⊢ max (↑k / 4) (2 * ↑k - 14) ≤ max (↑(k + 1) / 4) (2 * ↑(k + 1) - 14) -/ gcongr <;> simp
    grind) (by unfold i_half; /-> h1 : u' ≤ u✝;  h2 : v✝ ≤ v';  k : ℕ;  c : ℝ;  h0 : 0 ≤ c;  h : u ≤ v  ⊢ 0 ≤ min c 0.5 -/ positivity)
  refine exp_le_exp.2 (min_le_min (sum_le_sum fun k _ => ?_) (by gcongr))
  --> k : ℕ;  x✝ : k ∈ range 32
  --> ⊢ (if 0 ≤ i_par r (18 + k) then i_ramp k (i_par r (18 + k)) (i_warp r v x) else -i_ramp k (-i_par r (18 + k)) (i_warp r u y)) ≤ if 0 ≤ i_par r (18 + k) then i_ramp k (i_par r (18 + k)) (i_warp r v' x') else -i_ramp k (-i_par r (18 + k)) (i_warp r u' y')
  unfold i_warp
  --> ⊢ (if 0 ≤ i_par r (18 + k) then i_ramp k (i_par r (18 + k)) (max (min v 23) (i_U 0 0 0 r - x)) else -i_ramp k (-i_par r (18 + k)) (max (min u 23) (i_U 0 0 0 r - y))) ≤ if 0 ≤ i_par r (18 + k) then i_ramp k (i_par r (18 + k)) (max (min v' 23) (i_U 0 0 0 r - x')) else -i_ramp k (-i_par r (18 + k)) (max (min u' 23) (i_U 0 0 0 r - y'))
  split_ifs with e
  --> e : 0 ≤ i_par r (18 + k)
  --> ⊢ i_ramp k (i_par r (18 + k)) (max (min v 23) (i_U 0 0 0 r - x)) ≤ i_ramp k (i_par r (18 + k)) (max (min v' 23) (i_U 0 0 0 r - x'))
  exacts [ramp e (by gcongr), neg_le_neg (ramp (by linarith) (by gcongr))]

#pace
theorem line_lip (h : u ≤ v) : |i_line r v v - i_line r u u| ≤ (v - u) / 2 := by
  let δ (k) := min v (i_knot k) - min u (i_knot k)
  have ramp {k c} (h0 : 0 ≤ c) : |i_ramp k c v - i_ramp k c u| ≤ (δ (k + 1) - δ k) / 2 := by
    have : i_knot k ≤ i_knot (k + 1) := by unfold i_knot; gcongr <;> simp
    have : 0 ≤ δ (k + 1) - δ k := by grind
    grw [i_ramp, i_ramp, ← mul_sub, sub_sub_sub_comm, abs_of_nonneg (mul_nonneg (by unfold i_half; positivity) this), min_le_right c, i_half]
    --> ⊢ 0.5 * (δ (k + 1) - δ k) ≤ (δ (k + 1) - δ k) / 2
    linarith
  grw [← show δ 32 - δ 0 ≤ v - u by clear ramp; grind, ← sum_range_sub, sum_div, i_line, i_line, ← sum_sub_distrib, abs_sum_le_sum_abs]
  --> ⊢ ∑ i ∈ range 32, |(if 0 ≤ i_par r (18 + i) then i_ramp i (i_par r (18 + i)) v else -i_ramp i (-i_par r (18 + i)) v) - if 0 ≤ i_par r (18 + i) then i_ramp i (i_par r (18 + i)) u else -i_ramp i (-i_par r (18 + i)) u| ≤ ∑ i ∈ range 32, (δ (i + 1) - δ i) / 2
  gcongr
  --> i : ℕ;  a✝ : i ∈ range 32  ⊢ … ≤ (δ (i + 1) - δ i) / 2
  split_ifs with e
  --> e : 0 ≤ i_par r (18 + i)
  --> ⊢ |i_ramp i (i_par r (18 + i)) v - i_ramp i (i_par r (18 + i)) u| ≤ (δ (i + 1) - δ i) / 2
  exacts [ramp e, by grw [neg_sub_neg, abs_sub_comm, ramp (by linarith)]]

def born (r : ℕ) (a u : ℝ) : ℝ := min (exp (u / 2) * i_birth r u u (a - u) (a - u)) (i_x r 0 * (1 + exp (-a / 2) * exp u) + i_x r 1 * exp (u / 2))

#pace
theorem birth_le : i_birth r u v x y ≤ exp (min v y / 2) := exp_le_exp.2 (min_le_right ..)

#pace
theorem birth_lip (u v : ℝ) (h : u ≤ v) : born r a u ≤ born r a v ∧ born r a v ≤ born r a u * exp (v - u) := by
  have h1 := abs_le.1 (line_lip (r := r) (show i_warp r u (a - u) ≤ i_warp r v (a - v) by unfold i_warp; /-> ⊢ max (min u 23) (i_U 0 0 0 r - (a - u)) ≤ max (min v 23) (i_U 0 0 0 r - (a - v)) -/ gcongr))
  --> h1 : -((i_warp r v (a - v) - i_warp r u (a - u)) / 2) ≤ i_line r (i_warp r v (a - v)) (i_warp r v (a - v)) - i_line r (i_warp r u (a - u)) (i_warp r u (a - u)) ∧ i_line r (i_warp r v (a - v)) (i_warp r v (a - v)) - i_line r (i_warp r u (a - u)) (i_warp r u (a - u)) ≤ (i_warp r v (a - v) - i_warp r u (a - u)) / 2
  grw [show i_warp r v (a - v) - i_warp r u (a - u) ≤ v - u by clear h1; unfold i_warp; grind] at h1
  --> h1 : -((v - u) / 2) ≤ … ∧ … ≤ (v - u) / 2
  have h3 := one_le_exp (sub_nonneg.2 h)
  --> h3 : 1 ≤ rexp (v - u)
  simp only [born, i_birth, i_x, min_mul_of_nonneg _ _ (exp_nonneg _), mul_add, add_mul, mul_one, ← exp_add]
  refine ⟨min_le_min (exp_le_exp.2 (by grind)) (by gcongr), min_le_min (exp_le_exp.2 (by grind)) ?_⟩
  --> ⊢ rexp (i_par r 0) + rexp (i_par r 0 + (-a / 2 + v)) + rexp (i_par r 1 + v / 2) ≤ rexp (i_par r 0 + (v - u)) + rexp (i_par r 0 + (-a / 2 + u) + (v - u)) + rexp (i_par r 1 + u / 2 + (v - u))
  gcongr exp ?_ + exp ?_ + exp ?_ <;> linarith only [h]

#pace
theorem huber_le (hs : 0 < s) (hu : 0 < u) (he : 0 < e) (hg : 0 ≤ g) (ha : 0 ≤ a ∧ a ≤ 1) (h1 : s ≤ t) (h2 : s / u ≤ o) :
    (s ^ 2 - a * max (s - g * (u + e)) 0 ^ 2) / (u + e) ≤ i_huber g a e t o := by
  have := hs.trans_le h1
  --> this : 0 < t
  have := (div_pos hs hu).trans_le h2
  --> this : 0 < o
  have h3 : s / (u + e) ≤ t * o / (t + e * o) := by convert show 1 / (1 / (s / u) + e / s) ≤ 1 / (1 / o + e / t) by gcongr using 1 <;> field
  have h4 := add_pos hu he
  --> h4 : 0 < u + e
  have h5 := div_pos hs h4
  --> h5 : 0 < s / (u + e)
  rw [show s - _ = (s / (u + e) - g) * (u + e) by field, ← zero_mul (u + e), ← max_mul_of_nonneg _ _ h4.le, i_huber,
    ite_eq_right_iff.2 fun h => by obtain h | h := h <;> simp [h]]
  --> ⊢ (s ^ 2 - a * (max (s / (u + e) - g) 0 * (u + e)) ^ 2) / (u + e) ≤ t * (t * o / (t + e * o) - a * (max (t * o / (t + e * o) - g) 0 ^ 2 / (t * o / (t + e * o))))
  refine le_of_eq_of_le (b := s * (s / (u + e) - a * (max (s / (u + e) - g) 0 ^ 2 / (s / (u + e))))) (by generalize max _ (0 : ℝ) = m; field) ?_
  --> ⊢ s * (s / (u + e) - a * (max (s / (u + e) - g) 0 ^ 2 / (s / (u + e)))) ≤ …
  generalize s / (u + e) = x, t * o / _ = y at h3 h5
  --> x y : ℝ;  h3 : x ≤ y;  h5 : 0 < x
  --> ⊢ s * (x - a * (max (x - g) 0 ^ 2 / x)) ≤ t * (y - a * (max (y - g) 0 ^ 2 / y))
  have := h5.trans_le h3
  --> this : 0 < y
  refine mul_le_mul h1 ?_ (by grw [ha.2, max_le (sub_le_self x hg) h5.le]; simp [sq]) (by positivity)
  --> ⊢ x - a * (max (x - g) 0 ^ 2 / x) ≤ y - a * (max (y - g) 0 ^ 2 / y)
  suffices h6 : max (y - g) 0 ^ 2 / y ≤ max (x - g) 0 ^ 2 / x + (y - x) by
    --> h6 : max (y - g) 0 ^ 2 / y ≤ max (x - g) 0 ^ 2 / x + (y - x)
    linear_combination mul_le_mul_of_nonneg_left h6 ha.1 + mul_le_of_le_one_left (sub_nonneg.2 h3) ha.2
  grw [show max (y - g) 0 ≤ max (x - g) 0 + (y - x) by rw [← max_add_add_right]; /-> ⊢ max (y - g) 0 ≤ max (x - g + (y - x)) (0 + (y - x)) -/ gcongr <;> linarith]
  --> ⊢ (max (x - g) 0 + (y - x)) ^ 2 / y ≤ max (x - g) 0 ^ 2 / x + (y - x)
  generalize max _ (0 : ℝ) = m
  --> m : ℝ  ⊢ (m + (y - x)) ^ 2 / y ≤ m ^ 2 / x + (y - x)
  field_simp
  --> ⊢ x * (m + (y - x)) ^ 2 ≤ y * (m ^ 2 + x * (y - x))
  linear_combination (m - x) ^ 2 * h3

def In (s p m : ℝ) : Prop := s ≤ p ∧ -s ≤ m

#pace
theorem earn_neg : earn i_clip t (-s) = earn i_clip t s := by rw [earn, earn, neg_neg, add_comm]

#pace
theorem SumLe.trans {f} (h : SumLe f x) (e : x ≤ y) : SumLe f y := (h · |>.trans e)

#pace
theorem at_in {j l m p : ℕ} (h1 : i_at j ≤ s) (h2 : s ≤ i_at l) (h : m ≤ j ∧ l ≤ p) : In s (i_at p) (i_at (20000 - m)) := by
  have : (20000 : ℝ) ≤ (20000 - m : ℕ) + m := mod_cast le_tsub_add
  rify at h
  --> h : ↑m ≤ ↑j ∧ ↑l ≤ ↑p
  unfold i_at at *
  --> h1 : ↑j / 40 - 250 ≤ s;  h2 : s ≤ ↑l / 40 - 250  ⊢ In s (↑p / 40 - 250) (↑(20000 - m) / 40 - 250)
  constructor <;> linarith

namespace Hist

variable (H : Hist r M)

def rate : Rate (quad.V M) where
  B := born r (quad.V M 0)
  g := i_x r 0
  μ := i_x r 1
  η := i_x r 2
  ε d := i_eps r (H.cl d)
  a d := i_a r (H.cl d)
  V0 := quad.V0 H.range.pos.le
  B0 _ := by unfold born i_birth i_x; /-> ⊢ 0 < min (rexp (x✝ / 2) * rexp (min (i_line r (i_warp r x✝ (quad.V M 0 - x✝)) (i_warp r x✝ (quad.V M 0 - x✝))) (min x✝ (quad.V M 0 - x✝) / 2))) (rexp (i_par r 0) * (1 + rexp (-quad.V M 0 / 2) * rexp x✝) + rexp (i_par r 1) * rexp (x✝ / 2)) -/ positivity
  B1 u := by grw [born, min_le_left, birth_le, ← exp_add, exp_le_exp]; /-> ⊢ u / 2 + min u (quad.V M 0 - u) / 2 ≤ min u (quad.V M 0 / 2) -/ grind
  lip := birth_lip
  B_le _ := min_le_right ..
  g0 := exp_nonneg _
  μ0 := exp_nonneg _
  η0 := exp_pos _
  hε _ := le_max_of_le_left (by grw [H.range.V0.1])
  a0 _ := unit_mem.1
  a1 _ := unit_mem.2
  symm x y := by simp [H.symm x y]

#pace
theorem rate_le {n : ℕ} (hn : n < 2) : H.rate.θ n (x + quad.V M 0) ≤ exp (x / 2) * i_theta r n x := by
  obtain ⟨h1, h2⟩ := H.range.V0
  --> h1 : i_U 0 0 0 r ≤ quad.V M 0;  h2 : quad.V M 0 ≤ i_Vhi 0 0 r
  obtain rfl | rfl : n = 0 ∨ n = 1 := by omega
  --> ⊢ H.rate.θ (↑0) (x + quad.V M 0) ≤ rexp (x / 2) * i_theta r 0 x
  all_goals
    simp only [Nat.cast_zero, Nat.cast_one, Rate.θ_zero, Rate.θ_one, mul_comm (Rate.B ..), i_theta, one_ne_zero, if_true, if_false]
    grw [show H.rate.B _ ≤ _ from min_le_left .., ← mul_assoc, ← exp_add]
    refine mul_le_mul (exp_le_exp.2 (by linarith)) ?_ (exp_nonneg _) (exp_nonneg _)
    split_ifs <;> [(grw [birth_le, exp_le_exp]; grind); (gcongr <;> linarith)]

#pace
theorem psi (d : Site) {n p m : ℕ} (hn : n < 2) (h : In s (i_at p) (i_at m)) : H.rate.Ψ d n (s + quad.V M 0) ≤ i_psi r (H.cl d) n p m := by
  refine huber_le ?_ (exp_pos _) (H.rate.ε0 d) H.rate.g0 unit_mem ((H.rate.θ_lip _ _ _ (by grw [h.1])).1.trans (H.rate_le hn (x := i_at p))) ?_
  --> ⊢ 0 < H.rate.θ (↑n) (s + quad.V M 0)
  · obtain rfl | rfl : n = 0 ∨ n = 1 := by omega
    --> ⊢ 0 < H.rate.θ (↑0) (s + quad.V M 0)
    exacts [mul_pos (exp_pos _) (H.rate.B0 _), H.rate.D0 _]
  --> ⊢ H.rate.θ (↑n) (s + quad.V M 0) / rexp (s + quad.V M 0 - quad.V M 0) ≤ i_rate r n 1 m
  grw [(H.rate.θ_lip n (-i_at m + quad.V M 0) _ (by linarith [h.2])).2, H.rate_le hn]
  --> ⊢ rexp (-i_at m / 2) * i_theta r n (-i_at m) * rexp (s + quad.V M 0 - (-i_at m + quad.V M 0)) / rexp (s + quad.V M 0 - quad.V M 0) ≤ i_rate r n 1 m
  simp [i_rate, i_exp, mul_div_assoc, ← exp_sub]

def Paid (n e : ℕ) (s b : ℝ) : Prop :=
  SumLe (fun d => mayer (quad.V M) d * if e = 0 then H.rate.Ψ d n (s + quad.V M d) else H.rate.ε d * H.rate.Ψ d (1 - n : ℕ) (-s + quad.V M 0)) b

#pace
theorem charge {n e p m : ℕ} (hn : n < 2) (h : In s (i_at p) (i_at m)) : H.Paid n e s (i_charge r n e p m) := H.sum _ fun d => by
  --> ⊢ (if e = 0 then H.rate.Ψ d (↑n) (s + quad.V M d) else H.rate.ε d * H.rate.Ψ d (↑(1 - n)) (-s + quad.V M 0)) ≤ if e = 0 then i_psi r (H.cl d) n (p - i_low (H.cl d)) (m + (i_low (H.cl d) + i_width r (H.cl d))) else i_eps r (H.cl d) * i_psi r (H.cl d) (1 - n) m p
  split_ifs
  swap
  --> h✝ : ¬e = 0
  --> ⊢ H.rate.ε d * H.rate.Ψ d (↑(1 - n)) (-s + quad.V M 0) ≤ i_eps r (H.cl d) * i_psi r (H.cl d) (1 - n) m p
  · exact mul_le_mul_of_nonneg_left (H.psi d (by omega) ⟨h.2, by simp [h.1]⟩) (H.rate.ε0 d).le
  --> h✝ : e = 0  ⊢ H.rate.Ψ d (↑n) (s + quad.V M d) ≤ …
  rw [← sub_add_cancel (s + _) (quad.V M 0)]
  --> ⊢ H.rate.Ψ d (↑n) (s + quad.V M d - quad.V M 0 + quad.V M 0) ≤ …
  refine H.psi d hn ?_
  --> ⊢ In (s + quad.V M d - quad.V M 0) (i_at (p - i_low (H.cl d))) (i_at …)
  have h1 := H.bound d
  --> h1 : i_lo (H.cl d) ≤ quad.V M 0 - quad.V M d ∧ quad.V M 0 - quad.V M d ≤ i_hi r (H.cl d)
  have : (p : ℝ) ≤ (p - i_low (H.cl d) : ℕ) + i_low (H.cl d) := mod_cast le_tsub_add
  simp only [In, i_at, i_lo, i_hi, Nat.cast_add] at h h1 ⊢
  --> h : s ≤ ↑p / 40 - 250 ∧ -s ≤ ↑m / 40 - 250
  --> h1 : ↑(i_low (H.cl d)) / 40 ≤ quad.V M 0 - quad.V M d ∧ quad.V M 0 - quad.V M d ≤ (↑(i_low (H.cl d)) + ↑(i_width r (H.cl d))) / 40
  --> ⊢ s + quad.V M d - quad.V M 0 ≤ ↑(p - i_low (H.cl d)) / 40 - 250 ∧ -(s + quad.V M d - quad.V M 0) ≤ (↑m + (↑(i_low (H.cl d)) + ↑(i_width r (H.cl d)))) / 40 - 250
  constructor <;> linarith

def Span (j k : ℕ) (s : ℝ) : Prop := i_at j ≤ s ∧ s ≤ i_at (j + k + 1)

#pace
theorem most {n j k : ℕ} (hn : n < 2) (e : ℕ) (h : Span j k s) : H.Paid n e s (i_most r n e j k) := by
  have one {j} (h : Span j 0 s) : H.Paid n e s (i_pays r n e j) :=
    iteInduction (fun e => H.charge hn (at_in h.1 h.2 e)) fun _ => H.charge hn (at_in h.1 h.2 (by simp))
  induction k with rw [i_most]
  --> h : Span j 0 s
  --> ⊢ H.Paid n e s (if 0 = 0 then i_pays r n e j else max (i_most r n e j (0 - 1)) (i_pays r n e (j + 0)))
  | zero => exact one h
  --> ih : Span j k s → H.Paid n e s (i_most r n e j k);  h : Span j (k + 1) s
  --> ⊢ H.Paid n e s (if k + 1 = 0 then i_pays r n e j else max (i_most r n e j (k + 1 - 1)) (i_pays r n e (j + (k + 1))))
  | succ k ih => exact (le_total ..).elim (fun e => SumLe.trans (ih ⟨h.1, e⟩) (le_max_left ..)) fun e => SumLe.trans (one ⟨e, h.2⟩) (le_max_right ..)

#pace
theorem pay {n m : ℕ} (h : H.Paid n 0 s x) (h' : H.Paid m 1 t y) (e : 1 - m = n) (e' : -t + quad.V M 0 = s) :
    H.rate.Pay n s (exp (-quad.V M 0 / 2) * x + y) := fun T => by
  --> ⊢ ∑ d ∈ T, (fun d => mayer (quad.V M) d * H.rate.pay d (↑n) s) d ≤ rexp (-quad.V M 0 / 2) * x + y
  grw [← h T, ← h' T, e, e']
  --> ⊢ … ≤ rexp (-quad.V M 0 / 2) * ∑ d ∈ T, (fun d => mayer (quad.V M) d * if 0 = 0 then H.rate.Ψ d (↑n) (s + quad.V M d) else H.rate.ε d * H.rate.Ψ d (↑(1 - n)) (-s + quad.V M 0)) d + ∑ d ∈ T, (fun d => mayer (quad.V M) d * if 1 = 0 then H.rate.Ψ d (↑m) (t + quad.V M d) else H.rate.ε d * H.rate.Ψ d (↑n) s) d
  simp [Rate.pay, mul_add, sum_add_distrib, mul_sum, mul_left_comm]

#pace
theorem net {j k l m : ℕ} (h : Span j k s) (h' : Span l m (quad.V M 0 - s)) (hu : u ≤ s) (hv : s ≤ v) :
    ∃ x y, H.rate.Pay 0 s x ∧ H.rate.Pay 1 (-s + quad.V M 0) y ∧ exp (-quad.V M 0 / 2) * i_net r u v j k l m ≤
      H.rate.own 0 s - x + exp (s - quad.V M 0 / 2) * (H.rate.own 1 (-s + quad.V M 0) - y + exp (-quad.V M 0 / 2) * i_x r 3) := by
  have A := (H.most two_pos · h)
  --> A : ∀ (x : ℕ), H.Paid 0 x s (i_most r 0 x j k)
  have B := (H.most one_lt_two · h')
  --> B : ∀ (x : ℕ), H.Paid 1 x (quad.V M 0 - s) (i_most r 1 x l m)
  refine ⟨_, _, H.pay (A 0) (B 1) rfl (by simp), neg_add_eq_sub s _ ▸ H.pay (B 0) (A 1) rfl (by ring), ?_⟩
  --> ⊢ … ≤ H.rate.own 0 s - (rexp (-quad.V M 0 / 2) * i_most r 0 0 j k + i_most r 1 1 l m) + rexp (s - quad.V M 0 / 2) * (H.rate.own 1 (-s + quad.V M 0) - (rexp (-quad.V M 0 / 2) * i_most r 1 0 l m + i_most r 0 1 j k) + rexp (-quad.V M 0 / 2) * i_x r 3)
  obtain ⟨⟨_, _⟩, _, _⟩ := And.intro (And.intro (A 0).nonneg (A 1).nonneg) (And.intro (B 0).nonneg (B 1).nonneg)
  --> left✝¹ : 0 ≤ i_most r 0 0 j k;  right✝¹ : 0 ≤ i_most r 0 1 j k;  left✝ : 0 ≤ i_most r 1 0 l m
  --> right✝ : 0 ≤ i_most r 1 1 l m
  obtain ⟨_, _, _, _⟩ : 0 < i_x r 0 ∧ 0 < i_x r 1 ∧ 0 < i_x r 2 ∧ 0 < i_x r 3 := by simp [i_x, exp_pos]
  obtain ⟨h1, h2⟩ := h'
  --> h1 : i_at l ≤ quad.V M 0 - s;  h2 : quad.V M 0 - s ≤ i_at (l + m + 1)
  clear A B
  let x := exp (-s / 2)
  let z := exp (-(quad.V M 0 - s) / 2)
  obtain ⟨b, hb⟩ : ∃ b, min (i_birth r s s (quad.V M 0 - s) (quad.V M 0 - s)) (i_x r 0 * (x + z) + i_x r 1) = b := ⟨_, rfl⟩
  have b0 : 0 ≤ b := by rw [← hb, i_birth]; /-> ⊢ 0 ≤ min (rexp (min (i_line r (i_warp r s (quad.V M 0 - s)) (i_warp r s (quad.V M 0 - s))) (min s (quad.V M 0 - s) / 2))) (i_x r 0 * (x + z) + i_x r 1) -/ positivity
  have b1 (t) (h : min s (quad.V M 0 - s) ≤ t) : b * exp (-t / 2) ≤ 1 := by grw [← hb, min_le_left, birth_le, h]; /-> ⊢ rexp (t / 2) * rexp (-t / 2) ≤ 1 -/ simp [← exp_add, neg_div]
  have b2 : b ≤ i_birth r u v (i_at l) (i_at (l + m + 1)) := hb ▸ min_le_of_left_le (by gcongr)
  have := b0.trans b2
  --> this : 0 ≤ i_birth r u v (i_at l) (i_at (l + m + 1))
  have h3 (t) : min (t / exp (-u / 2)) (t / exp (-v / 2)) ≤ t / x :=
    min_le_iff.2 ((le_total 0 t).imp (mul_le_mul_of_nonneg_left (by grw [hu])) (mul_le_mul_of_nonpos_left (by grw [← hv])))
  grw [show i_net r u v j k l m ≤ (b * (2 - b * (x + z)) - i_x r 2 * max (b - i_x r 0 * (x + z)) 0 - x * i_most r 0 0 j k - i_most r 0 1 j k / x -
    z * i_most r 1 0 l m - i_most r 1 1 l m / z + i_x r 3 * z) / x from (h3 _).trans ?_]
  --> ⊢ rexp (-quad.V M 0 / 2) * ((b * (2 - b * (x + z)) - i_x r 2 * max (b - i_x r 0 * (x + z)) 0 - x * i_most r 0 0 j k - i_most r 0 1 j k / x - z * i_most r 1 0 l m - i_most r 1 1 l m / z + i_x r 3 * z) / x) ≤ …
  · have e : exp (-quad.V M 0 / 2) = x * z ∧ exp (s - quad.V M 0) = z * z ∧ exp (s - quad.V M 0 / 2) = z * x⁻¹ ∧ exp (-s) = x * x ∧
        exp s = (x * x)⁻¹ ∧ exp (s / 2) = x⁻¹ := by
      simp only [x, z, ← exp_add, ← exp_neg, exp_eq_exp]
      --> ⊢ -quad.V M 0 / 2 = -s / 2 + -(quad.V M 0 - s) / 2 ∧ s - quad.V M 0 = -(quad.V M 0 - s) / 2 + -(quad.V M 0 - s) / 2 ∧ s - quad.V M 0 / 2 = -(quad.V M 0 - s) / 2 + -(-s / 2) ∧ -s = -s / 2 + -s / 2 ∧ s = -(-s / 2 + -s / 2) ∧ s / 2 = -(-s / 2)
      and_intros <;> ring
    have hx : 0 < x := exp_pos _
    have hz : 0 < z := exp_pos _
    clear_value x z
    have e1 : H.rate.B s = x⁻¹ * b := by
      simp only [rate, born, e, ← hb, mul_min_of_nonneg _ _ (inv_pos.2 hx).le]
      --> ⊢ min (x⁻¹ * i_birth r s s (quad.V M 0 - s) (quad.V M 0 - s)) (i_x r 0 * (1 + x * z * (x * x)⁻¹) + i_x r 1 * x⁻¹) = min (x⁻¹ * i_birth r s s (quad.V M 0 - s) (quad.V M 0 - s)) (x⁻¹ * (i_x r 0 * (x + z) + i_x r 1))
      exact congrArg _ (by field)
    have e2 {c a} (hc : 0 < c) (e : a = c * (b - i_x r 0 * (x + z))) : max a 0 = c * (b - i_x r 0 * (x + z))⁺ := by
      rw [e, posPart_def, mul_max_of_nonneg _ _ hc.le, mul_zero]
    simp only [Rate.own, Rate.θ₂, Rate.θ_zero, Rate.θ_one, add_sub_cancel_right, neg_neg, e, e1]
    --> ⊢ x * z * … ≤ x * z * (x⁻¹ * b) - x * z * (x⁻¹ * b) * (x * z * (x⁻¹ * b)) - H.rate.η / 2 * max (x * z * (x⁻¹ * b) - H.rate.g * (z * z + x * z)) 0 - (x * z * i_most r 0 0 j k + i_most r 1 1 l m) + z * x⁻¹ * (x⁻¹ * b * (x * x) - x⁻¹ * b * (x * x) * (x⁻¹ * b * (x * x)) - H.rate.η / 2 * max (x⁻¹ * b * (x * x) - H.rate.g * (x * x + x * z)) 0 - (x * z * i_most r 1 0 l m + i_most r 0 1 j k) + x * z * i_x r 3)
    simp only [rate]
    --> ⊢ … ≤ … - i_x r 2 / 2 * max (x * z * (x⁻¹ * b) - i_x r 0 * (z * z + x * z)) 0 - … + z * x⁻¹ * (… - i_x r 2 / 2 * max (x⁻¹ * b * (x * x) - i_x r 0 * (x * x + x * z)) 0 - … + x * z * i_x r 3)
    rw [← posPart_def, e2 hz (by field), e2 hx (by field)]
    --> ⊢ x * z * ((b * (2 - b * (x + z)) - i_x r 2 * (b - i_x r 0 * (x + z))⁺ - x * i_most r 0 0 j k - i_most r 0 1 j k / x - z * i_most r 1 0 l m - i_most r 1 1 l m / z + i_x r 3 * z) / x) ≤ … - i_x r 2 / 2 * (z * (b - i_x r 0 * (x + z))⁺) - … + z * x⁻¹ * (… - i_x r 2 / 2 * (x * (b - i_x r 0 * (x + z))⁺) - … + x * z * i_x r 3)
    exact le_of_eq (by field)
  unfold x z
  gcongr (?_ - ?_ - ?_ - ?_ - ?_ - ?_ + ?_) / _
  --> ⊢ min (i_birth r v u (i_at (l + m + 1)) (i_at l)) (i_x r 0 * (rexp (-v / 2) + rexp (-i_at (l + m + 1) / 2)) + i_x r 1) * (2 - i_birth r u v (i_at l) (i_at (l + m + 1)) * (rexp (-u / 2) + rexp (-i_at l / 2))) ≤ b * (2 - b * (rexp (-s / 2) + rexp (-(quad.V M 0 - s) / 2)))
  · refine mul_le_mul_of_nonneg (by rw [← hb]; unfold x z; gcongr) (by gcongr) (by unfold i_birth; positivity) ?_
    --> ⊢ 0 ≤ 2 - b * (rexp (-s / 2) + rexp (-(quad.V M 0 - s) / 2))
    linear_combination b1 _ (min_le_left ..) + b1 _ (min_le_right ..)
  --> ⊢ i_x r 2 * max (b - i_x r 0 * (rexp (-s / 2) + rexp (-(quad.V M 0 - s) / 2))) 0 ≤ i_x r 2 * max (i_birth r u v (i_at l) (i_at (l + m + 1)) - i_x r 0 * (rexp (-v / 2) + rexp (-i_at (l + m + 1) / 2))) 0
  all_goals gcongr

#pace
theorem moment (p e : ℕ) : SumLe (fun d => mayer (quad.V M) d * (H.rate.a d ^ e * exp ((quad.V M d - quad.V M 0) / 8) ^ p)) (i_S r p e) :=
  H.sum _ fun d => mul_le_mul_of_nonneg_left (by grw [(H.bound d).1, neg_sub]) (pow_nonneg (H.rate.a0 d) e)

#pace
theorem root (k : ℕ) : SumLe (fun d => √(mayer (quad.V M) d * H.rate.link k d) ^ 3) (∑ i ∈ Finset.range i_I, i_n i r * |i_root r i k|) := by
  simp only [pow_succ _ 2, sq_sqrt (mul_nonneg (H.rate.mayer0 _) (H.rate.link0 ..)), mul_assoc]
  --> ⊢ SumLe (fun d => mayer (quad.V M) d * (H.rate.link k d * …)) …
  refine H.sum _ fun d => ?_
  --> d : Site  ⊢ H.rate.link k d * √(mayer (quad.V M) d * H.rate.link k d) ≤ i_root r (H.cl d) k
  have h1 := (H.bound d).1
  --> h1 : i_lo (H.cl d) ≤ quad.V M 0 - quad.V M d
  have h2 : quad.V M d ≤ i_Vhi 0 0 r - i_lo (H.cl d) := by linarith [H.range.V0.2]
  have h0 := H.rate.link0 k d
  --> h0 : 0 ≤ H.rate.link k d
  have := H.rate.a0 d
  --> this : 0 ≤ H.rate.a d
  have key {x y} (a : H.rate.link k d ≤ x) (b : mayer (quad.V M) d ≤ y) :=
    mul_le_mul a (sqrt_le_sqrt ((mul_le_mul b a h0 ((H.rate.mayer0 d).trans b)).trans (le_abs_self _))) (sqrt_nonneg _) (h0.trans a)
  --> key : ∀ {x y : ℝ}, H.rate.link k d ≤ x → mayer (quad.V M) d ≤ y → H.rate.link k d * √(mayer (quad.V M) d * H.rate.link k d) ≤ x * √|y * x|
  refine key (mul_le_mul_of_nonneg (mul_le_mul_of_nonneg_left (by grw [h1, neg_sub]) this) (by gcongr) (by positivity) (by positivity)) ?_
  --> ⊢ mayer (quad.V M) d ≤ 1 - rexp (-(i_Vhi 0 0 r - i_lo (H.cl d)) / 4) ^ 4
  grw [← h2, ← exp_nat_mul, mayer]
  --> ⊢ (if d = 0 then 0 else 1 - rexp (-quad.V M d)) ≤ 1 - rexp (↑4 * (-quad.V M d / 4))
  split_ifs <;> simp [mul_div_cancel₀, H.rate.V0]

#pace
theorem cube {Λ} (G : Gas (quad.V M) Λ) (T : Finset Λ) (x : Λ) : ∑ y ∈ T, ∑ z ∈ T, H.rate.cube x y z ≤ exp (-quad.V M 0 / 2) * i_cube r := by
  have := (H.moment 2 1).nonneg
  --> this : 0 ≤ i_S r 2 1
  have := (H.root 0).nonneg
  --> this : 0 ≤ ∑ i ∈ Finset.range i_I, i_n i r * |i_root r i 0|
  have := (H.root 1).nonneg
  --> this : 0 ≤ ∑ i ∈ Finset.range i_I, i_n i r * |i_root r i 1|
  have := (H.moment 4 1).nonneg
  --> this : 0 ≤ i_S r 4 1
  have h := (H.moment · 1)
  --> h : ∀ (x : ℕ), SumLe (fun d => mayer (quad.V M) d * (H.rate.a d ^ 1 * rexp ((quad.V M d - quad.V M 0) / 8) ^ x)) (i_S r x 1)
  simp only [pow_one, ← mul_assoc] at h
  --> h : ∀ (x : ℕ), SumLe (fun d => mayer (quad.V M) d * H.rate.a d * …) (i_S r x 1)
  have h1 := H.sum (f := fun d => (1 - H.rate.a d) * exp ((quad.V M d - quad.V M 0) / 8) ^ 2) (fun i => (1 - i_a r i) * exp (-i_lo i / 8) ^ 2)
    fun d => mul_le_mul_of_nonneg_left (by grw [(H.bound d).1, neg_sub]) (sub_nonneg.2 (H.rate.a1 d))
  --> h1 : SumLe (fun d => mayer (quad.V M) d * ((1 - H.rate.a d) * rexp ((quad.V M d - quad.V M 0) / 8) ^ 2)) (∑ i ∈ Finset.range i_I, i_n i r * |(1 - i_a r i) * rexp (-i_lo i / 8) ^ 2|)
  have := h1.nonneg
  --> this : 0 ≤ ∑ i ∈ Finset.range i_I, i_n i r * |(1 - i_a r i) * rexp (-i_lo i / 8) ^ 2|
  refine (H.rate.sum_cube G (h 2) H.root (h 4) h1 T x).trans ?_
  grw [i_cube, H.range.V0.1, ← H.range.V0.2]

end Hist

#pace
open Hist in
theorem margin {a b : ℕ} (h : i_margin r a b u v = 0) (hs : a / 40 ≤ s ∧ s ≤ b / 40) (h1 : i_cut r 0 / 40 ≤ t) (h2 : t ≤ i_cut r 1 / 40) :
    ∃ j k l m j' l' m', Span j k s ∧ Span l m (t - s) ∧ Span j' k (-s) ∧ Span l' m' (t - -s) ∧
      2 * (i_par r 50 + |i_par r 5| * i_want r ((b + 4) / 5) v) - i_net r (-v) (-u) j' k l' m' ≤ i_net r u v j k l m := by
  rw [i_margin] at h
  have h3 : b ≤ a + (b - a - 1) + 1 := by omega
  generalize b - a - 1 = k at h h3
  --> k : ℕ
  --> h : (∑ w ∈ Finset.range ((if 800 ≤ a ∧ a < 3600 then k + i_cut r 1 - i_cut r 0 else 0) + 1), if b ≤ 10000 ∧ 2 * (i_par r 50 + |i_par r 5| * i_want r ((b + 4) / 5) v) - i_net r (-v) (-u) (10000 - b) k (10000 + i_cut r 0 + a) (k + i_cut r 1 - i_cut r 0) ≤ i_net r u v (10000 + a) k (10000 + i_cut r 0 - b + w) (k + i_cut r 1 - i_cut r 0 - if 800 ≤ a ∧ a < 3600 then k + i_cut r 1 - i_cut r 0 else 0) then 0 else 1) = 0
  --> h3 : b ≤ a + k + 1
  have h4 := le_tsub_add (b := k + i_cut r 1) (a := i_cut r 0)
  --> h4 : k + i_cut r 1 ≤ k + i_cut r 1 - i_cut r 0 + i_cut r 0
  generalize k + _ - _ = n at h h4
  --> n : ℕ
  --> h : (∑ w ∈ Finset.range ((if 800 ≤ a ∧ a < 3600 then n else 0) + 1), if b ≤ 10000 ∧ … - i_net r (-v) (-u) (10000 - b) k (10000 + i_cut r 0 + a) n ≤ i_net r u v (10000 + a) k (10000 + i_cut r 0 - b + w) (n - if 800 ≤ a ∧ a < 3600 then n else 0) then 0 else 1) = 0
  --> h4 : k + i_cut r 1 ≤ n + i_cut r 0
  generalize ite (800 ≤ a ∧ a < 3600) n 0 = W at h
  --> W : ℕ
  --> h : (∑ w ∈ Finset.range (W + 1), if b ≤ 10000 ∧ … ≤ i_net r u v (10000 + a) k (10000 + i_cut r 0 - b + w) (n - W) then 0 else 1) = 0
  simp only [sum_eq_zero_iff, zero_ne_one.ite_eq_left_iff, mem_range] at h
  --> h : ∀ i < W + 1, b ≤ 10000 ∧ … ≤ i_net r u v (10000 + a) k (10000 + i_cut r 0 - b + i) (n - W)
  have hb := (h 0 W.succ_pos).1
  --> hb : b ≤ 10000
  have h5 := le_tsub_add (b := n) (a := W)
  --> h5 : n ≤ n - W + W
  have h6 := Nat.sub_add_cancel hb
  --> h6 : 10000 - b + b = 10000
  rw [Nat.sub_add_comm hb] at h
  --> h : ∀ i < W + 1, b ≤ 10000 ∧ … ≤ i_net r u v (10000 + a) k (10000 - b + i_cut r 0 + i) (n - W)
  generalize n - W = m, 10000 - b = j at h h5 h6
  --> m j : ℕ
  --> h : ∀ i < W + 1, b ≤ 10000 ∧ … - i_net r (-v) (-u) j k (10000 + i_cut r 0 + a) n ≤ i_net r u v (10000 + a) k (j + i_cut r 0 + i) m
  --> h5 : n ≤ m + W;  h6 : j + b = 10000
  rify at h3 h4 h5 h6
  --> h3 : ↑b ≤ ↑a + ↑k + 1;  h4 : ↑k + ↑(i_cut r 1) ≤ ↑n + ↑(i_cut r 0);  h5 : ↑n ≤ ↑m + ↑W
  --> h6 : ↑j + ↑b = 10000
  obtain ⟨w, hw, h7, h8⟩ := exists_cell (fun w => i_at (j + i_cut r 0 + w)) (s := t - s) W.succ_pos (by rw [i_at]; push_cast; /-> ⊢ (↑j + ↑(i_cut r 0) + 0) / 40 - 250 ≤ t - s -/ linarith)
  --> w : ℕ;  hw : w < W.succ;  h7 : i_at (j + i_cut r 0 + w) ≤ t - s
  --> h8 : t - s < i_at (j + i_cut r 0 + (w + 1)) ∨ w + 1 = W.succ
  refine ⟨_, _, _, _, _, _, _, ?_, ⟨h7, ?_⟩, ?_, ?_, (h w hw).2⟩ <;> simp only [Span, i_at, Nat.succ_inj] at h8 ⊢ <;> push_cast at h8 ⊢
  on_goal 2 => obtain h8 | rfl := h8
  --> h8 : t - s < (↑j + ↑(i_cut r 0) + (↑w + 1)) / 40 - 250 ∨ w = W
  --> ⊢ (10000 + ↑a) / 40 - 250 ≤ s ∧ s ≤ (10000 + ↑a + ↑k + 1) / 40 - 250
  all_goals and_intros <;> linarith [m.cast_nonneg (α := ℝ)]

#pace
theorem Range.rho (h : Range r M) (ht : 0 < t) : exp (-i_V0 M / 2) * i_rho r 0 - exp (-i_V0 M / 2) * i_rho r 1 * covS M 0 ≤ Phi (covS M) 0 t := by
  obtain ⟨H⟩ := h.hist
  --> H : Hist r M
  obtain ⟨X, hX⟩ := h.spread
  --> X : Finset Site
  --> hX : ∀ (c : ℕ) (s t : ℝ), 0 ≤ s → min s 5 ≤ t → (c < 49 → s ≤ t ∧ 8 * s ≤ ↑c) → want M X s ≤ i_want r c t
  obtain ⟨h1, h2, h3⟩ := h.facts.2.2.2.1
  --> h1 : i_check 0 = 0
  --> h2 : ∀ c < i_N, ∀ f < i_fine c, ∀ r < i_R, i_margin r (i_check c) (i_check (c + 1)) (i_s c f) (i_s c (f + 1)) = 0
  --> h3 : ∀ r < i_R, ↑(i_cut r 0) / 40 ≤ i_U 0 0 0 r ∧ i_Vhi 0 0 r ≤ ↑(i_cut r 1) / 40 ∧ 2 * i_top r + 4 * (i_x r 2 + (rexp (i_Vhi 0 0 r) * i_S r 8 0 + i_S r 0 0)) ≤ i_x r 3 * rexp (↑(i_check i_N) / 40 - i_Vhi 0 0 r)
  have hz := exp_nonneg (-quad.V M 0 / 2)
  --> hz : 0 ≤ rexp (-quad.V M 0 / 2)
  have hC : 0 ≤ i_x r 3 := exp_nonneg _
  refine le_of_eq_of_le ?_ (H.rate.free (ρ := exp (-quad.V M 0 / 2) * (i_par r 50 - |i_par r 5| * i_spoil r 0)) (κ := exp (-quad.V M 0 / 2) * (|i_par r 5| * i_spoil r 1))
    (F := fun s => exp (-quad.V M 0 / 2) * (i_par r 50 + |i_par r 5| * want M X s)) (top := _ * i_top r)
    (quad.above h.pos (h.F · · · |>.1)) h.pos.le (fun _ => by simp only [want, earn_neg, clips_neg, neg_sq]) (mul_nonneg hz hC) (mul_nonneg hz (abs_nonneg _))
    (fun x => (h.mean X x).imp fun W hW Λ hΛ G n n0 hn => ?_) (fun s s0 => ?_) H.cube ht)
  --> ⊢ … = 2 * (rexp (-quad.V M 0 / 2) * (i_par r 50 - |i_par r 5| * i_spoil r 0) - (rexp (-quad.V M 0 / 2) * (|i_par r 5| * i_spoil r 1) + rexp (-quad.V M 0 / 2) * i_x r 3 / 2 + rexp (-quad.V M 0 / 2) * i_top r) * (covS M 0 + 1 / 1000000)) - H.rate.μ ^ 3 / H.rate.η * (rexp (-quad.V M 0 / 2) * i_cube r)
  · rw [show i_V0 M = quad.V M 0 by simp only [quad.V_zero, i_V0, i_pb_eq, add_zero, h.r0]; /-> ⊢ (1 + M / 4) * ∑ x ∈ range i_terms, i_co M x * (Green.pb (i_j x) (0 - 0) * Green.pb (i_j x) (0 - 0)) = (1 + M / 4) * quad.U M 0 0 -/ rfl]
    --> ⊢ rexp (-quad.V M 0 / 2) * i_rho r 0 - rexp (-quad.V M 0 / 2) * i_rho r 1 * covS M 0 = …
    simp only [i_rho, Hist.rate, one_ne_zero, if_true, if_false]
    --> ⊢ rexp (-quad.V M 0 / 2) * (2 * … - i_x r 1 ^ 3 / i_x r 2 * i_cube r - (i_x r 3 + 2 * (i_top r + |i_par r 5| * i_spoil r 1)) / 1000000) - rexp (-quad.V M 0 / 2) * (i_x r 3 + 2 * (i_top r + |i_par r 5| * i_spoil r 1)) * covS M 0 = 2 * (rexp (-quad.V M 0 / 2) * (i_par r 50 - |i_par r 5| * i_spoil r 0) - …) - i_x r 1 ^ 3 / i_x r 2 * (rexp (-quad.V M 0 / 2) * i_cube r)
    ring
  --> x : Site;  W : Finset Site
  --> hW : ∀ Λ ⊇ W, ∀ (G : Gas (quad.V M) Λ) (n : ℝ), 0 ≤ n → (∀ (w : ↥Λ), ↑w ∈ W → covM G.P w w ≤ n) → -(i_spoil r 0 + i_spoil r 1 * n) ≤ G.E fun q => want M X (pot (quad.V M) x q)
  --> Λ : Finset Site;  hΛ : Λ ⊇ W;  G : Gas (quad.V M) Λ;  n : ℝ;  n0 : 0 ≤ n
  --> hn : ∀ (w : ↥Λ), ↑w ∈ W → covM G.P w w ≤ n
  --> ⊢ (Lat.Tame fun q => rexp (-quad.V M 0 / 2) * (i_par r 50 + |i_par r 5| * want M X (pot (quad.V M) x q))) ∧ rexp (-quad.V M 0 / 2) * (i_par r 50 - |i_par r 5| * i_spoil r 0) - rexp (-quad.V M 0 / 2) * (|i_par r 5| * i_spoil r 1) * n ≤ G.E fun q => rexp (-quad.V M 0 / 2) * (i_par r 50 + |i_par r 5| * want M X (pot (quad.V M) x q))
  · have : Lat.Tame fun q : Λ → ℤ => |i_par r 5| * want M X (pot (quad.V M) x q) := by unfold want; /-> ⊢ Lat.Tame fun q => |i_par r 5| * (clips i_clip (pot (quad.V M) x q) ^ 2 - ∑ e ∈ range i_E, act (quad.V M) (0, ev e) * ∑ d ∈ X, earn i_clip |grad (ev e) (quad.V M) d| (pot (quad.V M) x q)) -/ fun_prop
    refine ⟨(Lat.tame_const _).mul ((Lat.tame_const _).add this), ?_⟩
    --> ⊢ rexp (-quad.V M 0 / 2) * (i_par r 50 - |i_par r 5| * i_spoil r 0) - rexp (-quad.V M 0 / 2) * (|i_par r 5| * i_spoil r 1) * n ≤ G.E fun q => rexp (-quad.V M 0 / 2) * (i_par r 50 + |i_par r 5| * want M X (pot (quad.V M) x q))
    grw [G.E_mul, G.E_add (Lat.tame_const _) this, G.E_const, G.E_mul, ← hW Λ hΛ G n n0 hn]
    --> ⊢ … ≤ rexp (-quad.V M 0 / 2) * (i_par r 50 + |i_par r 5| * -(i_spoil r 0 + i_spoil r 1 * n))
    exact le_of_eq (by ring)
  --> s : ℝ;  s0 : 0 ≤ s
  --> ⊢ rexp (-quad.V M 0 / 2) * (i_par r 50 + |i_par r 5| * want M X s) ≤ rexp (-quad.V M 0 / 2) * i_top r ∧ ∃ b b', H.rate.Net (rexp (-quad.V M 0 / 2) * i_x r 3) s b ∧ H.rate.Net (rexp (-quad.V M 0 / 2) * i_x r 3) (-s) b' ∧ 2 * (rexp (-quad.V M 0 / 2) * (i_par r 50 + |i_par r 5| * want M X s)) ≤ b + b'
  have h4 : i_par r 50 + |i_par r 5| * want M X s ≤ i_top r := le_trans (by grw [hX 49 s 5 s0 (by simp) (by simp)]) (le_abs_self _)
  refine ⟨mul_le_mul_of_nonneg_left h4 hz, ?_⟩
  --> ⊢ ∃ b b', H.rate.Net (rexp (-quad.V M 0 / 2) * i_x r 3) s b ∧ H.rate.Net (rexp (-quad.V M 0 / 2) * i_x r 3) (-s) b' ∧ 2 * (rexp (-quad.V M 0 / 2) * (i_par r 50 + |i_par r 5| * want M X s)) ≤ b + b'
  obtain s1 | s1 := le_total s (i_check i_N / 40)
  --> s1 : s ≤ ↑(i_check i_N) / 40
  · obtain ⟨c, hc, hs⟩ := exists_cell' (i_check · / 40) (n := i_N) (Nat.succ_pos _) (by simpa [h1]) s1
    --> c : ℕ;  hc : c < i_N;  hs : ↑(i_check c) / 40 ≤ s ∧ s ≤ ↑(i_check (c + 1)) / 40
    have h0 : 0 < i_fine c := Nat.succ_pos _
    obtain ⟨f, hf, u, v⟩ := exists_cell' (i_s c) (s := s) h0 (by simpa [i_s] using hs.1) (by simpa [i_s, h0.ne'] using hs.2)
    --> f : ℕ;  hf : f < i_fine c;  u : i_s c f ≤ s;  v : s ≤ i_s c (f + 1)
    obtain ⟨j, k, l, m, j', l', m', a, b, a', b', h5⟩ := margin (h2 c hc f hf r h.lt) hs ((h3 r h.lt).1.trans h.V0.1) (h.V0.2.trans (h3 r h.lt).2.1)
    --> j k l m j' l' m' : ℕ;  a : Hist.Span j k s;  b : Hist.Span l m (quad.V M 0 - s)
    --> a' : Hist.Span j' k (-s);  b' : Hist.Span l' m' (quad.V M 0 - -s)
    --> h5 : 2 * (i_par r 50 + |i_par r 5| * i_want r ((i_check (c + 1) + 4) / 5) (i_s c (f + 1))) - i_net r (-i_s c (f + 1)) (-i_s c f) j' k l' m' ≤ i_net r (i_s c f) (i_s c (f + 1)) j k l m
    obtain ⟨x, y, p0, p1, p⟩ := H.net a b u v
    --> x y : ℝ;  p0 : H.rate.Pay 0 s x;  p1 : H.rate.Pay 1 (-s + quad.V M 0) y
    --> p : rexp (-quad.V M 0 / 2) * i_net r (i_s c f) (i_s c (f + 1)) j k l m ≤ H.rate.own 0 s - x + rexp (s - quad.V M 0 / 2) * (H.rate.own 1 (-s + quad.V M 0) - y + rexp (-quad.V M 0 / 2) * i_x r 3)
    obtain ⟨x', y', m0, m1, m⟩ := H.net a' b' (neg_le_neg v) (neg_le_neg u)
    --> b : Hist.Span l m✝ (quad.V M 0 - s);  h5 : … ≤ i_net r (i_s c f) (i_s c (f + 1)) j k l m✝
    --> p : rexp (-quad.V M 0 / 2) * i_net r (i_s c f) (i_s c (f + 1)) j k l m✝ ≤ …;  x' y' : ℝ
    --> m0 : H.rate.Pay 0 (-s) x';  m1 : H.rate.Pay 1 (- -s + quad.V M 0) y'
    --> m : rexp (-quad.V M 0 / 2) * i_net r (-i_s c (f + 1)) (-i_s c f) j' k l' m' ≤ H.rate.own 0 (-s) - x' + rexp (-s - quad.V M 0 / 2) * (H.rate.own 1 (- -s + quad.V M 0) - y' + rexp (-quad.V M 0 / 2) * i_x r 3)
    rw [neg_neg] at m m1
    --> m1 : H.rate.Pay 1 (s + quad.V M 0) y'
    --> m : … ≤ H.rate.own 0 (-s) - x' + rexp (-s - quad.V M 0 / 2) * (H.rate.own 1 (s + quad.V M 0) - y' + rexp (-quad.V M 0 / 2) * i_x r 3)
    refine ⟨_, _, ⟨_, _, p0, m1, le_rfl⟩, ⟨_, _, m0, p1, le_rfl⟩, ?_⟩
    --> ⊢ … ≤ H.rate.own 0 s - x + rexp (-s - quad.V M 0 / 2) * (H.rate.own 1 (s + quad.V M 0) - y' + rexp (-quad.V M 0 / 2) * i_x r 3) + (H.rate.own 0 (-s) - x' + rexp (- -s - quad.V M 0 / 2) * (H.rate.own 1 (-s + quad.V M 0) - y + rexp (-quad.V M 0 / 2) * i_x r 3))
    have h6 (p : ℕ) : (p : ℝ) ≤ 5 * ((p + 4) / 5 : ℕ) := by clear * -; norm_cast; /-> ⊢ p ≤ 5 * ((p + 4) / 5) -/ omega
    grw [hX ((i_check (c + 1) + 4) / 5) s _ s0 (min_le_of_left_le v) fun _ => ⟨v, by linarith only [hs, h6 (i_check (c + 1))]⟩, neg_neg]
    --> ⊢ 2 * (rexp (-quad.V M 0 / 2) * (i_par r 50 + |i_par r 5| * i_want r ((i_check (c + 1) + 4) / 5) (i_s c (f + 1)))) ≤ … + (H.rate.own 0 (-s) - x' + rexp (s - quad.V M 0 / 2) * …)
    linear_combination exp (-quad.V M 0 / 2) * h5 + p + m
  --> s1 : ↑(i_check i_N) / 40 ≤ s
  have h5 : SumLe (fun d => mayer (quad.V M) d * (exp (quad.V M d) + 1)) (exp (i_Vhi 0 0 r) * i_S r 8 0 + i_S r 0 0) := fun T => by
    --> T : Finset Site
    --> ⊢ ∑ d ∈ T, (fun d => mayer (quad.V M) d * (rexp (quad.V M d) + 1)) d ≤ rexp (i_Vhi 0 0 r) * i_S r 8 0 + i_S r 0 0
    have := (H.moment 8 0).nonneg
    --> this : 0 ≤ i_S r 8 0
    grw [← h.V0.2, ← H.moment 8 0 T, ← H.moment 0 0 T, mul_sum, ← sum_add_distrib]
    --> ⊢ … ≤ ∑ x ∈ T, (rexp (quad.V M 0) * (mayer (quad.V M) x * (H.rate.a x ^ 0 * rexp ((quad.V M x - quad.V M 0) / 8) ^ 8)) + mayer (quad.V M) x * (H.rate.a x ^ 0 * rexp ((quad.V M x - quad.V M 0) / 8) ^ 0))
    simp [← exp_nat_mul, mul_div_cancel₀, mul_left_comm (exp _), ← exp_add, mul_add]
  refine ⟨_, _, H.rate.net_far h5 _, H.rate.net_far h5 _, ?_⟩
  --> ⊢ … ≤ rexp (-s - quad.V M 0 / 2) * (rexp (-quad.V M 0 / 2) * i_x r 3) - 2 * (H.rate.η + (rexp (i_Vhi 0 0 r) * i_S r 8 0 + i_S r 0 0)) + (rexp (- -s - quad.V M 0 / 2) * (rexp (-quad.V M 0 / 2) * i_x r 3) - 2 * (H.rate.η + (rexp (i_Vhi 0 0 r) * i_S r 8 0 + i_S r 0 0)))
  replace h3 := (h3 r h.lt).2.2.trans (c := i_x r 3 * (exp (- -s - quad.V M 0 / 2) * exp (-quad.V M 0 / 2))) (by rw [← exp_add]; gcongr; /-> ⊢ ↑(i_check i_N) / 40 - i_Vhi 0 0 r ≤ - -s - quad.V M 0 / 2 + -quad.V M 0 / 2 -/ linarith [h.V0.2])
  --> h3 : … ≤ i_x r 3 * (rexp (- -s - quad.V M 0 / 2) * rexp (-quad.V M 0 / 2))
  rw [Hist.rate]
  linear_combination exp (-quad.V M 0 / 2) * (2 * h4 + i_x r 3 * exp_nonneg (-s - quad.V M 0 / 2)) + h3 +
    2 * mul_le_of_le_one_left (b := i_top r) (abs_nonneg _) (exp_le_one_iff.2 (show -quad.V M 0 / 2 ≤ 0 by linarith [quad.V0 h.pos.le 0]))

end

end DG.Gain

end

section -- IR.Defs


/-! Definitions that appear in the statements of the IR part. -/

namespace DG.IR

open Real

noncomputable section

def pois (t : ℝ) (n : ℤ) : ℝ := if n < 0 then 0 else exp (-t) * t ^ n.toNat / n.toNat.factorial

def bump (t : ℝ) (n : ℤ) : ℝ := exp (-(n - 1 / 4) ^ 2 / (2 * t))

/-- `r` is a lower bound on the variance of `q ⬝ v`, for every `v` that agrees with `H` on some window. -/
def Low (H : Problem.Site → ℝ) (r : ℝ) : Prop :=
  ∃ W, ∀ M, 0 ≤ M → ∀ v : Problem.Site → ℝ, (∀ x ∈ W, v x = H x) → ∀ Λ : Finset Problem.Site, W ⊆ Λ →
    r ≤ (fun x : Λ => v x) ⬝ᵥ (covM (kap • (lap Λ M)⁻¹)).mulVec fun x : Λ => v x

end

end DG.IR

end

section -- IR.Test



/-! Poisson and Gaussian test functions. -/

namespace DG.IR

set_option maxHeartbeats 200000

open Filter Topology Problem Real MeasureTheory

noncomputable section

def cis (a : ℝ) : ℂ := Complex.exp (a * Complex.I)

#pace
theorem norm_cis (a : ℝ) : ‖cis a‖ = 1 := Complex.norm_exp_ofReal_mul_I a

#pace
theorem cis_add (a b : ℝ) : cis (a + b) = cis a * cis b := by simp [cis, add_mul, Complex.exp_add]

#pace
theorem norm_mul_cis (v a : ℝ) : ‖v * cis a‖ = ‖v‖ := by simp [norm_cis]

#pace
theorem summable_cis {α : Type*} {v : α → ℝ} (hv : Summable v) (a : α → ℝ) : Summable fun x => ‖v x * cis (a x)‖ := by
  simpa only [norm_mul_cis] using hv.norm

def ft (v : ℤ → ℝ) (k : ℝ) : ℂ := ∑' n, v n * cis (n * k)

def ft2 (v : Site → ℝ) (k : ℝ × ℝ) : ℂ := ∑' x, v x * cis (ph k x)

variable {v w : ℤ → ℝ} {H S : Site → ℝ} {ν : Measure (ℝ × ℝ)} {t M r : ℝ} {a b : ℤ}

#pace
theorem ft2_mul (hv : Summable v) (hw : Summable w) (k : ℝ × ℝ) : ft2 (fun x => v x.1 * w x.2) k = ft v k.1 * ft w k.2 := by
  rw [ft, ft, tsum_mul_tsum_of_summable_norm (summable_cis hv _) (summable_cis hw _)]
  --> ⊢ ft2 (fun x => v x.1 * w x.2) k = ∑' (z : ℤ × ℤ), ↑(v z.1) * cis (↑z.1 * k.1) * (↑(w z.2) * cis (↑z.2 * k.2))
  exact tsum_congr fun x => by rw [ph, cis_add, Complex.ofReal_mul]; /-> x : Site  ⊢ ↑(v x.1) * ↑(w x.2) * (cis (↑x.1 * k.1) * cis (↑x.2 * k.2)) = ↑(v x.1) * cis (↑x.1 * k.1) * (↑(w x.2) * cis (↑x.2 * k.2)) -/ ring

#pace
theorem hasSum_cos {α : Type*} {v : α → ℝ} (hv : Summable v) (a : α → ℝ) :
    HasSum (fun x => cos (a x) * v x) (∑' x, v x * cis (a x)).re :=
  (Complex.hasSum_re (summable_cis hv _).of_norm.hasSum).congr_fun fun x => by simp [cis, mul_comm (v x)]

def ker (ν : Measure (ℝ × ℝ)) (g : ℝ × ℝ → ℝ) (x : Site) : ℝ := ∫ k, cos (ph k x) * g k ∂ν

#pace
@[fun_prop] theorem continuous_res (hM : 0 < M) : Continuous fun k => (uu k + M)⁻¹ :=
  .inv₀ (by fun_prop) fun k => by linarith [uu_nonneg k]

#pace
theorem Spec.ker_one (h : Spec S ν) : ker ν (fun _ => 1) = S := by ext; /-> x✝ : Site  ⊢ ker ν (fun x => 1) x✝ = S x✝ -/ simp [ker, h.eq]

#pace
theorem Spec.hasSum (h : Spec S ν) (hH : Summable H) {g : ℝ × ℝ → ℝ} (hg : Continuous g) :
    HasSum (fun x => ker ν g x * H x) (∫ k, (ft2 H k).re * g k ∂ν) := by
  simp only [ker, ← integral_mul_const, mul_right_comm _ (g _)]
  --> ⊢ HasSum (fun x => ∫ (a : ℝ × ℝ), cos (ph a x) * H x * g a ∂ν) (∫ (k : ℝ × ℝ), (ft2 H k).re * g k ∂ν)
  exact hasSum_integral_of_dominated_convergence (fun x k => 1 * ‖H x‖ * ‖g k‖) (fun x => Continuous.aestronglyMeasurable (by fun_prop))
    (fun x => .of_forall fun k => norm_mul_le_of_le (norm_mul_le_of_le (abs_cos_le_one _) le_rfl) le_rfl)
    (.of_forall fun _ => (hH.norm.mul_left 1).mul_right _) (h.int (by simp only [tsum_mul_right]; /-> ⊢ Continuous fun a => (∑' (x : Site), 1 * ‖H x‖) * ‖g a‖ -/ fun_prop))
    (.of_forall fun k => (hasSum_cos hH _).mul_right _)

#pace
theorem Spec.tendsto (h : Spec S ν) (hH : Summable H) :
    Tendsto (fun T => ∑ x ∈ T, ∑ y ∈ T, H x * H y * S (x - y)) atTop (𝓝 (∫ k, ‖ft2 H k‖ ^ 2 ∂ν)) := by
  have := h.fin
  --> this : IsFiniteMeasure ν
  have e (T k) : IR.amp T id H k = ‖∑ x ∈ T, H x * cis (ph k x)‖ ^ 2 := by
    rw [Complex.sq_norm, Complex.normSq_apply]
    --> ⊢ IR.amp T id H k = (∑ x ∈ T, ↑(H x) * cis (ph k x)).re * (∑ x ∈ T, ↑(H x) * cis (ph k x)).re + (∑ x ∈ T, ↑(H x) * cis (ph k x)).im * (∑ x ∈ T, ↑(H x) * cis (ph k x)).im
    simp [IR.amp, cis, sq]
  refine (tendsto_integral_filter_of_dominated_convergence (fun _ => (∑' x, ‖H x‖) ^ 2)
    (.of_forall fun T => (continuous_amp ..).aestronglyMeasurable) (.of_forall fun T => .of_forall fun k => ?_)
    (integrable_const _) (.of_forall fun k => ?_)).congr fun T => h.amp T id H <;> simp only [e, norm_pow, norm_norm]
  --> T : Finset Site;  k : ℝ × ℝ  ⊢ ‖∑ x ∈ T, ↑(H x) * cis (ph k x)‖ ^ 2 ≤ (∑' (x : Site), ‖H x‖) ^ 2
  · gcongr
    --> ⊢ ‖∑ x ∈ T, ↑(H x) * cis (ph k x)‖ ≤ ∑' (x : Site), ‖H x‖
    exact (norm_sum_le_of_le _ fun x _ => (norm_mul_cis _ _).le).trans (hH.norm.sum_le_tsum _ fun _ _ => norm_nonneg _)
  --> k : ℝ × ℝ  ⊢ Tendsto (fun n => ‖∑ x ∈ n, ↑(H x) * cis (ph k x)‖ ^ 2) atTop (𝓝 (‖ft2 H k‖ ^ 2))
  · exact (Tendsto.norm (summable_cis hH _).of_norm.hasSum).pow 2

#pace
open Matrix in
theorem ft_mono {ν₀} (h0 : Spec (covS 0) ν₀) (hM : 0 ≤ M) (h : Spec (covS M) ν) (hv : Summable v) :
    ∫ k, ‖ft v k.1‖ ^ 2 * ‖ft v k.2‖ ^ 2 ∂ν₀ ≤ ∫ k, ‖ft v k.1‖ ^ 2 * ‖ft v k.2‖ ^ 2 ∂ν := by
  have hH := (Lat.hasSum_mul hv hv).summable
  --> hH : Summable fun p => v p.1 * v p.2
  simp only [← mul_pow, ← norm_mul, ← ft2_mul hv hv]
  --> ⊢ ∫ (k : ℝ × ℝ), ‖ft2 (fun x => v x.1 * v x.2) k‖ ^ 2 ∂ν₀ ≤ ∫ (k : ℝ × ℝ), ‖ft2 (fun x => v x.1 * v x.2) k‖ ^ 2 ∂ν
  refine le_of_tendsto_of_tendsto' (h0.tendsto hH) (h.tendsto hH) fun T =>
    le_of_tendsto_of_tendsto' (tendsto_bil le_rfl T _ id id) (tendsto_bil hM T _ id id) fun Λ => ?_
  --> T Λ : Finset Site
  --> ⊢ ((bil Λ 0) (∑ i ∈ T, (v i.1 * v i.2) • dl (id i))) (∑ i ∈ T, (v i.1 * v i.2) • dl (id i)) ≤ ((bil Λ M) (∑ i ∈ T, (v i.1 * v i.2) • dl (id i))) (∑ i ∈ T, (v i.1 * v i.2) • dl (id i))
  have hP {M} (hM : 0 ≤ M) := (lap_posDef Λ hM).inv.smul kap_pos
  --> hP : ∀ {M : ℝ}, 0 ≤ M → (kap • (lap Λ M)⁻¹).PosDef
  rw [bil_eq, bil_eq, ← sub_nonneg, ← dotProduct_sub, ← sub_mulVec]
  --> ⊢ 0 ≤ (fun x => … ↑x) ⬝ᵥ (covM (kap • (lap Λ M)⁻¹) - covM (kap • (lap Λ 0)⁻¹)) *ᵥ fun x => … ↑x
  refine Lat.psd_quad (covM_anti (hP hM) (Lat.psd_of_quad ((hP le_rfl).1.sub (hP hM).1) fun q => ?_)) _
  --> q : ↥Λ → ℝ  ⊢ 0 ≤ q ⬝ᵥ (kap • (lap Λ 0)⁻¹ - kap • (lap Λ M)⁻¹) *ᵥ q
  have h1 := Lat.legendre (lap_posDef Λ le_rfl) ((lap Λ M)⁻¹ *ᵥ q) q
  --> h1 : 2 * (lap Λ M)⁻¹ *ᵥ q ⬝ᵥ q - q ⬝ᵥ (lap Λ 0)⁻¹ *ᵥ q ≤ (lap Λ M)⁻¹ *ᵥ q ⬝ᵥ lap Λ 0 *ᵥ (lap Λ M)⁻¹ *ᵥ q
  have h2 := Lat.mulVec_inv (lap_posDef Λ hM) q
  --> h2 : lap Λ M *ᵥ (lap Λ M)⁻¹ *ᵥ q = q
  simp only [sub_mulVec, smul_mulVec]
  --> ⊢ 0 ≤ q ⬝ᵥ (kap • (lap Λ 0)⁻¹ *ᵥ q - kap • (lap Λ M)⁻¹ *ᵥ q)
  generalize (lap Λ M)⁻¹ *ᵥ q = φ at *
  --> φ : ↥Λ → ℝ;  h1 : 2 * φ ⬝ᵥ q - q ⬝ᵥ (lap Λ 0)⁻¹ *ᵥ q ≤ φ ⬝ᵥ lap Λ 0 *ᵥ φ;  h2 : lap Λ M *ᵥ φ = q
  --> ⊢ 0 ≤ q ⬝ᵥ (kap • (lap Λ 0)⁻¹ *ᵥ q - kap • φ)
  rw [Lat.lap_eq] at h2
  --> h2 : (lap Λ 0 + M • 1) *ᵥ φ = q
  replace h2 := congrArg (φ ⬝ᵥ ·) h2
  --> h2 : φ ⬝ᵥ (lap Λ 0 + M • 1) *ᵥ φ = φ ⬝ᵥ q
  simp only [add_mulVec, smul_mulVec, one_mulVec, dotProduct_add, dotProduct_sub, dotProduct_smul, smul_eq_mul, dotProduct_comm q φ] at h2 ⊢
  --> h2 : φ ⬝ᵥ lap Λ 0 *ᵥ φ + M * φ ⬝ᵥ φ = φ ⬝ᵥ q  ⊢ 0 ≤ kap * q ⬝ᵥ (lap Λ 0)⁻¹ *ᵥ q - kap * φ ⬝ᵥ q
  have := kap_pos
  --> this : 0 < kap
  linear_combination kap * (h1 + h2 + M * Lat.dot_self_nonneg φ)

#pace
theorem Low.ft (hL : Low H r) (hM : 0 ≤ M) (h : Spec (covS M) ν) (hH : Summable H) : r ≤ ∫ k, ‖ft2 H k‖ ^ 2 ∂ν := by
  obtain ⟨W, hW⟩ := hL
  --> W : Finset Site
  --> hW : ∀ (M : ℝ), 0 ≤ M → ∀ (v : Site → ℝ), (∀ x ∈ W, v x = H x) → ∀ (Λ : Finset Site), W ⊆ Λ → r ≤ (fun x => v ↑x) ⬝ᵥ (covM (kap • (lap Λ M)⁻¹)).mulVec fun x => v ↑x
  refine ge_of_tendsto (h.tendsto hH) ((eventually_ge_atTop W).mono fun T hT => ?_)
  --> T : Finset Site;  hT : W ⊆ T  ⊢ r ≤ ∑ x ∈ T, ∑ y ∈ T, H x * H y * covS M (x - y)
  refine ge_of_tendsto (tendsto_bil hM T H id id) ((eventually_ge_atTop W).mono fun Λ hΛ => ?_)
  --> Λ : Finset Site;  hΛ : W ⊆ Λ  ⊢ r ≤ ((bil Λ M) (∑ i ∈ T, H i • dl (id i))) (∑ i ∈ T, H i • dl (id i))
  rw [bil_eq]
  --> ⊢ r ≤ (fun x => (∑ i ∈ T, H i • dl (id i)) ↑x) ⬝ᵥ (covM (kap • (lap Λ M)⁻¹)).mulVec fun x => (∑ i ∈ T, H i • dl (id i)) ↑x
  exact hW M hM _ (fun x hx => by simp [dl, hT hx]) Λ hΛ

#pace
theorem norm_ft_shift (v : ℤ → ℝ) (z : ℤ) (k : ℝ) : ‖ft (fun n => v (n - z)) k‖ = ‖ft v k‖ := by
  rw [ft, ← (Equiv.addRight z).tsum_eq]
  --> ⊢ ‖∑' (c : ℤ), ↑(v ((Equiv.addRight z) c - z)) * cis (↑((Equiv.addRight z) c) * k)‖ = ‖ft v k‖
  simp [add_mul, cis_add, ← mul_assoc, tsum_mul_right, norm_cis, ft]

#pace
theorem Low.prod (hL : Low (fun x => v (x.1 - a) * v (x.2 - b)) r) (hM : 0 ≤ M) (h : Spec (covS M) ν) (hv : Summable v) :
    r ≤ ∫ k, ‖IR.ft v k.1‖ ^ 2 * ‖IR.ft v k.2‖ ^ 2 ∂ν := by
  have hs (a) : Summable fun n => v (n - a) := hv.comp_injective sub_left_injective
  simpa only [ft2_mul (hs a) (hs b), norm_mul, mul_pow, norm_ft_shift] using
    hL.ft hM h (Lat.hasSum_mul (hs a) (hs b)).summable

#pace
theorem hasSum_pois (t k : ℝ) : HasSum (fun n => pois t n * cis (n * k)) (exp (-t) * Complex.exp (t * cis k)) := by
  have h : HasSum (fun n : ℕ => (t * cis k) ^ n / n.factorial) (Complex.exp (t * cis k)) :=
    Complex.exp_eq_exp_ℂ ▸ NormedSpace.expSeries_div_hasSum_exp _
  refine ((Nat.cast_injective (R := ℤ)).hasSum_iff fun n hn => by simp_all [pois]).1 ((h.mul_left _).congr_fun fun n => ?_)
  --> n : ℕ
  --> ⊢ ((fun n => ↑(pois t n) * cis (↑n * k)) ∘ Nat.cast) n = ↑(rexp (-t)) * ((↑t * cis k) ^ n / ↑n.factorial)
  simp [pois, (Int.natCast_nonneg n).not_gt, cis, mul_assoc, Complex.exp_nat_mul]
  --> ⊢ Complex.exp (-↑t) * ↑t ^ n / ↑n.factorial * Complex.exp (↑k * Complex.I) ^ n = Complex.exp (-↑t) * ((↑t * Complex.exp (↑k * Complex.I)) ^ n / ↑n.factorial)
  ring

def heat (ν : Measure (ℝ × ℝ)) (t : ℝ) : ℝ := ∫ k, exp (-t * uu k) ∂ν

#pace
theorem summable_pois (t : ℝ) : Summable (pois t) := by simpa [cis] using (hasSum_pois t 0).summable

#pace
theorem heat_eq : ∫ k, ‖ft (pois t) k.1‖ ^ 2 * ‖ft (pois t) k.2‖ ^ 2 ∂ν = heat ν t := by
  refine congrArg _ (funext fun k => ?_)
  --> k : ℝ × ℝ  ⊢ ‖ft (pois t) k.1‖ ^ 2 * ‖ft (pois t) k.2‖ ^ 2 = rexp (-t * uu k)
  simp only [IR.ft, (hasSum_pois _ _).tsum_eq, norm_mul, Complex.norm_real, Complex.norm_exp]
  --> ⊢ (‖rexp (-t)‖ * rexp (↑t * cis k.1).re) ^ 2 * (‖rexp (-t)‖ * rexp (↑t * cis k.2).re) ^ 2 = rexp (-t * uu k)
  simp [cis, sq, ← exp_add, uu]
  --> ⊢ -t + t * cos k.1 + (-t + t * cos k.1) + (-t + t * cos k.2 + (-t + t * cos k.2)) = -(t * (4 - 2 * cos k.1 - 2 * cos k.2))
  ring

#pace
theorem Low.pois (hL : Low (fun x => pois t (x.1 - a) * pois t (x.2 - b)) r) (hM : 0 ≤ M) (h : Spec (covS M) ν) : r ≤ heat ν t :=
  (hL.prod hM h (summable_pois t)).trans_eq heat_eq

/-- Bounds the tails of the theta functions. -/
def tl : ℝ := 1 + 1 / 10 ^ 7

#pace
theorem tl_pos : 0 < tl := by unfold tl; /-> ⊢ 0 < 1 + 1 / 10 ^ 7 -/ positivity

#pace
theorem tail_le {E : Type*} [NormedAddCommGroup E] {f : ℤ → E} {a : ℝ} (h : ∀ n, ‖f n‖ ≤ exp (a - 20 * |(n : ℝ)|)) :
    ‖∑' n, f n‖ ≤ exp a * tl := by
  have h1 := hasSum_geometric_of_lt_one (r := (2 / 5) ^ 20) (by norm_num) (by norm_num)
  --> h1 : HasSum (fun n => ((2 / 5) ^ 20) ^ n) (1 - (2 / 5) ^ 20)⁻¹
  have h2 := HasSum.of_nat_of_neg (f := fun n : ℤ => ((2 / 5 : ℝ) ^ 20) ^ n.natAbs) h1 (h1.congr_fun (by simp))
  --> h2 : HasSum (fun n => ((2 / 5) ^ 20) ^ n.natAbs) ((1 - (2 / 5) ^ 20)⁻¹ + (1 - (2 / 5) ^ 20)⁻¹ - ((2 / 5) ^ 20) ^ Int.natAbs 0)
  refine (tsum_of_norm_bounded (h2.mul_left (exp a)) fun n => (h n).trans ?_).trans (by gcongr; /-> ⊢ (1 - (2 / 5) ^ 20)⁻¹ + (1 - (2 / 5) ^ 20)⁻¹ - ((2 / 5) ^ 20) ^ Int.natAbs 0 ≤ tl -/ norm_num [tl])
  --> n : ℤ  ⊢ rexp (a - 20 * |↑n|) ≤ rexp a * ((2 / 5) ^ 20) ^ n.natAbs
  calc _ = exp a * (exp (-1) ^ 20) ^ n.natAbs := by simp [← exp_nat_mul, ← exp_add]; /-> ⊢ a - 20 * |↑n| = a + -(|↑n| * 20) -/ ring
    _ ≤ _ := by gcongr; /-> ⊢ rexp (-1) ≤ 2 / 5 -/ linarith [exp_neg_one_lt_d9]

def gs (t : ℝ) (n : ℤ) : ℝ := exp (-(1 / (4 * t)) * n ^ 2)

#pace
theorem summable_gs (ht : 0 < t) : Summable (gs t) :=
  (summable_pow_gauss (τ := 1 / (4 * t)) (by positivity) 0).congr (by simp [gs])

#pace
theorem ft_gs (ht : 0 < t) (k : ℝ) : ft (gs t) k = (√(4 * π * t) * ∑' n : ℤ, exp (-t * (2 * π * n - k) ^ 2) : ℝ) := by
  have h0 : 0 < (4 * π * t)⁻¹ := by positivity
  have h1 : (t : ℂ) ≠ 0 := by simpa using ht.ne'
  refine Eq.trans (tsum_congr fun n => ?_) ((Complex.tsum_exp_neg_quadratic (a := ((4 * π * t)⁻¹ : ℝ)) h0
    (Complex.I * (k / (2 * π)))).trans ?_)
  --> n : ℤ
  --> ⊢ ↑(gs t n) * cis (↑n * k) = Complex.exp (-↑π * ↑(4 * π * t)⁻¹ * ↑n ^ 2 + 2 * ↑π * (Complex.I * (↑k / (2 * ↑π))) * ↑n)
  · rw [gs, cis, Complex.ofReal_exp, ← Complex.exp_add]
    --> ⊢ Complex.exp (↑(-(1 / (4 * t)) * ↑n ^ 2) + ↑(↑n * k) * Complex.I) = …
    congr 1
    --> ⊢ ↑(-(1 / (4 * t)) * ↑n ^ 2) + ↑(↑n * k) * Complex.I = -↑π * ↑(4 * π * t)⁻¹ * ↑n ^ 2 + …
    push_cast
    --> ⊢ -(1 / (4 * ↑t)) * ↑n ^ 2 + ↑n * ↑k * Complex.I = -↑π * (4 * ↑π * ↑t)⁻¹ * ↑n ^ 2 + …
    field
  --> ⊢ 1 / ↑(4 * π * t)⁻¹ ^ (1 / 2) * ∑' (n : ℤ), Complex.exp (-↑π / ↑(4 * π * t)⁻¹ * (↑n + Complex.I * (Complex.I * (↑k / (2 * ↑π)))) ^ 2) = …
  · rw [Complex.ofReal_mul, Complex.ofReal_tsum]
    --> ⊢ … = ↑√(4 * π * t) * ∑' (a : ℤ), ↑(rexp (-t * (2 * π * ↑a - k) ^ 2))
    congr 1
    --> ⊢ 1 / ↑(4 * π * t)⁻¹ ^ (1 / 2) = ↑√(4 * π * t)
    · rw [← inv_inv √_, ← sqrt_inv, sqrt_eq_rpow, Complex.ofReal_inv (_ ^ _), Complex.ofReal_cpow h0.le]
      --> ⊢ 1 / ↑(4 * π * t)⁻¹ ^ (1 / 2) = (↑(4 * π * t)⁻¹ ^ ↑(1 / 2))⁻¹
      simp
    --> ⊢ ∑' (n : ℤ), Complex.exp (-↑π / ↑(4 * π * t)⁻¹ * (↑n + Complex.I * (Complex.I * (↑k / (2 * ↑π)))) ^ 2) = ∑' (a : ℤ), ↑(rexp (-t * (2 * π * ↑a - k) ^ 2))
    · refine tsum_congr fun n => ?_
      --> n : ℤ  ⊢ … = ↑(rexp (-t * (2 * π * ↑n - k) ^ 2))
      rw [Complex.ofReal_exp, ← mul_assoc, Complex.I_mul_I]
      --> ⊢ Complex.exp (-↑π / ↑(4 * π * t)⁻¹ * (↑n + -1 * (↑k / (2 * ↑π))) ^ 2) = Complex.exp ↑(-t * (2 * π * ↑n - k) ^ 2)
      congr 1
      --> ⊢ -↑π / ↑(4 * π * t)⁻¹ * (↑n + -1 * (↑k / (2 * ↑π))) ^ 2 = ↑(-t * (2 * π * ↑n - k) ^ 2)
      push_cast
      --> ⊢ -↑π / (4 * ↑π * ↑t)⁻¹ * (↑n + -1 * (↑k / (2 * ↑π))) ^ 2 = -↑t * (2 * ↑π * ↑n - ↑k) ^ 2
      field

#pace
theorem ft_gs_real (ht : 0 < t) (k : ℝ) : ft (gs t) k = (‖ft (gs t) k‖ : ℝ) := by
  rw [ft_gs ht, Complex.norm_of_nonneg (by positivity)]

#pace
theorem abs_le_sq (n : ℤ) : |(n : ℝ)| ≤ (n : ℝ) ^ 2 := by exact_mod_cast sq_abs n ▸ Int.le_self_sq |n|

#pace
theorem exists_red (k : ℝ) : ∃ y, |y| ≤ π ∧ cos k = cos y ∧ ∀ v, ft v k = ft v y := by
  have hp : Function.Periodic (fun k => (cos k, (ft · k))) (2 * π) := fun k => by
    --> ⊢ (fun k => (cos k, fun x => ft x k)) (k + 2 * π) = (fun k => (cos k, fun x => ft x k)) k
    simp only [ft, mul_add, cis_add, cos_add_two_pi, show ∀ n : ℤ, cis (n * (2 * π)) = 1 from fun n => by
      --> n : ℤ  ⊢ cis (↑n * (2 * π)) = 1
      simpa [cis, mul_assoc] using Complex.exp_int_mul_two_pi_mul_I n, mul_one]
  obtain ⟨y, hy, e⟩ := hp.exists_mem_Ico two_pi_pos k (-π)
  --> y : ℝ;  hy : y ∈ Set.Ico (-π) (-π + 2 * π);  e : (cos k, fun x => ft x k) = (cos y, fun x => ft x y)
  exact ⟨y, abs_le.2 ⟨hy.1, by linarith [hy.2]⟩, (Prod.mk.inj e).1, congrFun (Prod.mk.inj e).2⟩

#pace
theorem far_sq {y : ℝ} (h2 : |y| ≤ π) {n : ℤ} (hn : n ≠ 0) : 1 ≤ |(n : ℝ)| ∧ 9 * |(n : ℝ)| ≤ (2 * π * n - y) ^ 2 := by
  have h1 : 1 ≤ |(n : ℝ)| := by exact_mod_cast Int.one_le_abs hn
  have h3 := abs_sub_abs_le_abs_sub (2 * π * n) y
  --> h3 : |2 * π * ↑n| - |y| ≤ |2 * π * ↑n - y|
  rw [abs_mul, abs_of_pos two_pi_pos] at h3
  --> h3 : 2 * π * |↑n| - |y| ≤ |2 * π * ↑n - y|
  have h4 : (3 * |(n : ℝ)|) ^ 2 ≤ |2 * π * n - y| ^ 2 := by
    gcongr
    --> ⊢ 3 * |↑n| ≤ |2 * π * ↑n - y|
    linear_combination h3 + h2 + π * h1 + |(n : ℝ)| * pi_gt_three.le
  rw [mul_pow, sq_abs, sq_abs] at h4
  --> h4 : 3 ^ 2 * ↑n ^ 2 ≤ (2 * π * ↑n - y) ^ 2
  exact ⟨h1, by linarith [abs_le_sq n]⟩

#pace
theorem ft_gs_le (ht : 4 ≤ t) (k : ℝ) : ‖ft (gs t) k‖ ≤ √(4 * π * t) * (exp (-t * (2 - 2 * cos k)) * tl) := by
  obtain ⟨y, hy, e1, e2⟩ := exists_red k
  --> y : ℝ;  hy : |y| ≤ π;  e1 : cos k = cos y;  e2 : ∀ (v : ℤ → ℝ), ft v k = ft v y
  have h0 : 0 < t := by linarith
  rw [e1, e2, ft_gs h0, Complex.norm_real, norm_mul, norm_of_nonneg (sqrt_nonneg _)]
  --> ⊢ √(4 * π * t) * ‖∑' (n : ℤ), rexp (-t * (2 * π * ↑n - y) ^ 2)‖ ≤ √(4 * π * t) * (rexp (-t * (2 - 2 * cos y)) * tl)
  refine mul_le_mul_of_nonneg_left (tail_le fun n => (abs_exp _).trans_le (exp_le_exp.2 ?_)) (sqrt_nonneg _)
  --> n : ℤ  ⊢ -t * (2 * π * ↑n - y) ^ 2 ≤ -t * (2 - 2 * cos y) - 20 * |↑n|
  suffices h : 2 - 2 * cos y + 5 * |(n : ℝ)| ≤ (2 * π * n - y) ^ 2 by linear_combination t * h + 5 * |(n : ℝ)| * ht
  rcases eq_or_ne n 0 with rfl | hn
  --> ⊢ 2 - 2 * cos y + 5 * |↑0| ≤ (2 * π * ↑0 - y) ^ 2
  · simp
    --> ⊢ 2 ≤ y ^ 2 + 2 * cos y
    linarith [one_sub_sq_div_two_le_cos (x := y)]
  --> hn : n ≠ 0
  · linarith [(far_sq hy hn).1, (far_sq hy hn).2, neg_one_le_cos y]

def th (t : ℝ) (k : ℝ × ℝ) : ℝ := ‖ft (gs t) k.1‖ * ‖ft (gs t) k.2‖

#pace
theorem th_nonneg (t : ℝ) (k : ℝ × ℝ) : 0 ≤ th t k := by unfold th; /-> ⊢ 0 ≤ ‖ft (gs t) k.1‖ * ‖ft (gs t) k.2‖ -/ positivity

#pace
@[fun_prop] theorem continuous_ft (v : ℤ → ℝ) : Continuous (ft v) := by
  by_cases h : Summable v
  --> h : Summable v
  · exact continuous_tsum (by unfold cis; fun_prop) h.norm fun _ _ => (norm_mul_cis ..).le
  --> h : ¬Summable v
  · exact continuous_const.congr fun k => (tsum_eq_zero_of_not_summable fun e => h (.of_norm (e.norm.congr fun _ => norm_mul_cis ..))).symm

#pace
@[fun_prop] theorem continuous_th (t : ℝ) : Continuous (th t) := by unfold th; /-> ⊢ Continuous fun k => ‖ft (gs t) k.1‖ * ‖ft (gs t) k.2‖ -/ fun_prop

#pace
theorem ft2_gs (ht : 0 < t) (k : ℝ × ℝ) : ft2 (fun x => gs t x.1 * gs t x.2) k = th t k := by
  rw [ft2_mul (summable_gs ht) (summable_gs ht), th, Complex.ofReal_mul, ← ft_gs_real ht, ← ft_gs_real ht]

#pace
theorem Spec.Phi_ker (h : Spec S ν) (ht : 0 < t) {g : ℝ × ℝ → ℝ} (hg : Continuous g) :
    HasSum (fun x => ker ν g x * (nsq x ^ 0 * exp (-(1 / (4 * t)) * nsq x))) (∫ k, th t k * g k ∂ν) := by
  have := h.hasSum (Lat.hasSum_mul (summable_gs ht) (summable_gs ht)).summable hg
  --> this : HasSum (fun x => ker ν g x * (gs t x.1 * gs t x.2)) (∫ (k : ℝ × ℝ), (ft2 (fun p => gs t p.1 * gs t p.2) k).re * g k ∂ν)
  simp only [ft2_gs ht, Complex.ofReal_re] at this
  --> this : HasSum (fun x => ker ν g x * (gs t x.1 * gs t x.2)) (∫ (k : ℝ × ℝ), th t k * g k ∂ν)
  simpa only [pow_zero, one_mul, gs, nsq, mul_add, exp_add]

#pace
theorem Spec.Phi (h : Spec S ν) (ht : 0 < t) : Phi S 0 (1 / (4 * t)) = ∫ k, th t k ∂ν := by
  simpa only [h.ker_one, mul_one, IR.Phi, mom] using (h.Phi_ker ht (continuous_const (y := 1))).tsum_eq

#pace
theorem Spec.Phi_nonneg (h : Spec S ν) (τ : ℝ) (hτ : 0 < τ) : 0 ≤ IR.Phi S 0 τ := by
  rw [show τ = 1 / (4 * (1 / (4 * τ))) by field, h.Phi (by positivity)]
  --> ⊢ 0 ≤ ∫ (k : ℝ × ℝ), th (1 / (4 * τ)) k ∂ν
  exact integral_nonneg (th_nonneg _)

#pace
theorem th_le (ht : 4 ≤ t) (k : ℝ × ℝ) : th t k ≤ 4 * π * t * tl ^ 2 * exp (-t * uu k) := by
  refine ((norm_mul _ _).ge.trans (norm_mul_le_of_le (ft_gs_le ht _) (ft_gs_le ht _))).trans_eq ?_
  --> ⊢ √(4 * π * t) * (rexp (-t * (2 - 2 * cos k.1)) * tl) * (√(4 * π * t) * (rexp (-t * (2 - 2 * cos k.2)) * tl)) = …
  rw [mul_mul_mul_comm, mul_self_sqrt (by positivity), mul_mul_mul_comm (exp _), ← exp_add]
  --> ⊢ 4 * π * t * (rexp (-t * (2 - 2 * cos k.1) + -t * (2 - 2 * cos k.2)) * (tl * tl)) = …
  simp only [uu]
  --> ⊢ … = 4 * π * t * tl ^ 2 * rexp (-t * (4 - 2 * cos k.1 - 2 * cos k.2))
  ring_nf

#pace
theorem Spec.Phi_le (h : Spec S ν) (ht : 4 ≤ t) : IR.Phi S 0 (1 / (4 * t)) ≤ 4 * π * t * tl ^ 2 * heat ν t := by
  rw [h.Phi (by linarith), heat, ← integral_const_mul]
  --> ⊢ ∫ (k : ℝ × ℝ), th t k ∂ν ≤ ∫ (a : ℝ × ℝ), 4 * π * t * tl ^ 2 * rexp (-t * uu a) ∂ν
  exact h.mono (th_le ht)

def bumpSq (t : ℝ) : ℝ := ∑' n : ℤ, exp (-(n - 1 / 4) ^ 2 / t)

#pace
theorem bumpSq_le (ht : 4 ≤ t) : bumpSq t ^ 2 ≤ π * t * tl ^ 2 := by
  have h0 : 0 < t := by linarith
  have h1 : ‖ft (gs (1 / (4 * π ^ 2 * t))) (π / 2)‖ ≤ exp 0 * tl := by
    refine tail_le fun n => (norm_mul_cis _ _).trans_le ((abs_exp _).trans_le (exp_le_exp.2 ?_))
    --> n : ℤ  ⊢ -(1 / (4 * (1 / (4 * π ^ 2 * t)))) * ↑n ^ 2 ≤ 0 - 20 * |↑n|
    rw [show 1 / (4 * (1 / (4 * π ^ 2 * t))) = π ^ 2 * t by field]
    --> ⊢ -(π ^ 2 * t) * ↑n ^ 2 ≤ 0 - 20 * |↑n|
    have : 3 ^ 2 * 4 * |(n : ℝ)| ≤ π ^ 2 * t * n ^ 2 := by gcongr; /-> ⊢ 3 ≤ π -/ exacts [pi_gt_three.le, abs_le_sq n]
    linarith [abs_nonneg (n : ℝ)]
  replace h1 := pow_le_pow_left₀ (norm_nonneg _) h1 2
  --> h1 : ‖ft (gs (1 / (4 * π ^ 2 * t))) (π / 2)‖ ^ 2 ≤ (rexp 0 * tl) ^ 2
  rw [ft_gs (by positivity), Complex.norm_real, norm_eq_abs, sq_abs, mul_pow, sq_sqrt (by positivity), exp_zero, one_mul] at h1
  --> h1 : 4 * π * (1 / (4 * π ^ 2 * t)) * (∑' (n : ℤ), rexp (-(1 / (4 * π ^ 2 * t)) * (2 * π * ↑n - π / 2) ^ 2)) ^ 2 ≤ tl ^ 2
  simp only [show ∀ n : ℝ, -(1 / (4 * π ^ 2 * t)) * (2 * π * n - π / 2) ^ 2 = -(n - 1 / 4) ^ 2 / t from fun n => by field] at h1
  --> h1 : 4 * π * (1 / (4 * π ^ 2 * t)) * (∑' (n : ℤ), rexp (-(↑n - 1 / 4) ^ 2 / t)) ^ 2 ≤ tl ^ 2
  grw [← h1, ← bumpSq]
  --> ⊢ bumpSq t ^ 2 ≤ π * t * (4 * π * (1 / (4 * π ^ 2 * t)) * bumpSq t ^ 2)
  exact le_of_eq (by field)

#pace
theorem summable_bump (ht : 0 < t) : Summable (bump t) := by
  obtain ⟨r, -, h⟩ := gauss_shift (γ := 1 / (2 * t)) (by positivity) (-(1 / 4))
  --> r : ℝ;  h : HasSum (fun d => rexp (-(1 / (2 * t)) * (↑d + -(1 / 4)) ^ 2)) r
  exact h.summable.congr fun n => congrArg exp (by ring)

#pace
theorem bump_auto (t : ℝ) (d : ℤ) : ∑' n, bump t (n + d) * bump t n = bumpSq t * gs t d := by
  rw [bumpSq, ← tsum_mul_right]
  --> ⊢ ∑' (n : ℤ), bump t (n + d) * bump t n = ∑' (x : ℤ), rexp (-(↑x - 1 / 4) ^ 2 / t) * gs t d
  obtain ⟨j, rfl | rfl⟩ := Int.even_or_odd' d
  --> j : ℤ
  --> ⊢ ∑' (n : ℤ), bump t (n + 2 * j) * bump t n = ∑' (x : ℤ), rexp (-(↑x - 1 / 4) ^ 2 / t) * gs t (2 * j)
  on_goal 1 => rw [← (Equiv.subRight j).tsum_eq]
  on_goal 2 => rw [← (Equiv.subLeft (-j)).tsum_eq]
  --> ⊢ ∑' (c : ℤ), bump t ((Equiv.subRight j) c + 2 * j) * bump t ((Equiv.subRight j) c) = …
  all_goals exact tsum_congr fun n => by simp [bump, gs, ← exp_add]; ring

#pace
theorem ft_bump (ht : 0 < t) (k : ℝ) : ‖ft (bump t) k‖ ^ 2 = bumpSq t * ‖ft (gs t) k‖ := by
  have hs (k : ℝ) := summable_cis (summable_bump ht) fun n => n * k
  --> hs : ∀ (k : ℝ), Summable fun x => ‖↑(bump t x) * cis (↑x * k)‖
  have h1 : starRingEnd ℂ (ft (bump t) k) = ft (bump t) (-k) := by simp [ft, Complex.conj_tsum, cis, ← Complex.exp_conj]
  let e : Site ≃ Site := ⟨fun x => (x.2 + x.1, x.2), fun x => (x.1 - x.2, x.2), fun _ => by simp, fun _ => by simp⟩
  rw [← Complex.ofReal_inj, Complex.ofReal_mul, ← ft_gs_real ht, Complex.ofReal_pow, ← Complex.mul_conj', h1, ft, ft, ft,
    tsum_mul_tsum_of_summable_norm (hs _) (hs _), ← e.tsum_eq, ← tsum_mul_left]
  --> ⊢ ∑' (c : Site), ↑(bump t (e c).1) * cis (↑(e c).1 * k) * (↑(bump t (e c).2) * cis (↑(e c).2 * -k)) = ∑' (x : ℤ), ↑(bumpSq t) * (↑(gs t x) * cis (↑x * k))
  refine (e.summable_iff.2 (summable_mul_of_summable_norm (hs k) (hs (-k)))).tsum_prod.trans (tsum_congr fun d => ?_)
  --> d : ℤ
  --> ⊢ ∑' (c : ℤ), ((fun x => ↑(bump t x.1) * cis (↑x.1 * k) * (↑(bump t x.2) * cis (↑x.2 * -k))) ∘ ⇑e) (d, c) = ↑(bumpSq t) * (↑(gs t d) * cis (↑d * k))
  rw [← mul_assoc, ← Complex.ofReal_mul, ← bump_auto, Complex.ofReal_tsum, ← tsum_mul_right]
  --> ⊢ … = ∑' (x : ℤ), ↑(bump t (x + d) * bump t x) * cis (↑d * k)
  refine tsum_congr fun n => ?_
  --> n : ℤ  ⊢ … (d, n) = ↑(bump t (n + d) * bump t n) * cis (↑d * k)
  rw [show d * k = (n + d) * k + n * -k by ring, cis_add]
  --> ⊢ … = ↑(bump t (n + d) * bump t n) * (cis ((↑n + ↑d) * k) * cis (↑n * -k))
  simp [e]
  --> ⊢ ↑(bump t (n + d)) * cis ((↑n + ↑d) * k) * (↑(bump t n) * cis (-(↑n * k))) = ↑(bump t (n + d)) * ↑(bump t n) * (cis ((↑n + ↑d) * k) * cis (-(↑n * k)))
  ring

#pace
theorem Spec.bump (h : Spec S ν) (h0 : 0 < t) :
    ∫ k, ‖ft (bump t) k.1‖ ^ 2 * ‖ft (bump t) k.2‖ ^ 2 ∂ν = bumpSq t ^ 2 * IR.Phi S 0 (1 / (4 * t)) := by
  simp only [ft_bump h0, mul_mul_mul_comm (bumpSq t) ‖_‖, integral_const_mul, h.Phi h0, th, ← sq]

#pace
theorem Phi_mono (hM : 0 ≤ M) (ht : 0 < t) : Phi (covS 0) 0 (1 / (4 * t)) ≤ Phi (covS M) 0 (1 / (4 * t)) := by
  rcases exists_spec le_rfl, exists_spec hM, gauss_shift (inv_pos.2 ht) (-(1 / 4)) with ⟨⟨_, h0⟩, ⟨_, h⟩, _, -, h1⟩
  --> w✝² : Measure (ℝ × ℝ);  h0 : Spec (covS 0) w✝²;  w✝¹ : Measure (ℝ × ℝ);  h : Spec (covS M) w✝¹
  --> h1 : HasSum (fun d => rexp (-t⁻¹ * (↑d + -(1 / 4)) ^ 2)) w✝
  have := ft_mono h0 hM h (summable_bump ht)
  --> this : ∫ (k : ℝ × ℝ), ‖ft (bump t) k.1‖ ^ 2 * ‖ft (bump t) k.2‖ ^ 2 ∂w✝² ≤ ∫ (k : ℝ × ℝ), ‖ft (bump t) k.1‖ ^ 2 * ‖ft (bump t) k.2‖ ^ 2 ∂w✝¹
  rw [h.bump ht, h0.bump ht] at this
  --> this : bumpSq t ^ 2 * Phi (covS 0) 0 (1 / (4 * t)) ≤ bumpSq t ^ 2 * Phi (covS M) 0 (1 / (4 * t))
  exact le_of_mul_le_mul_left this (pow_pos ((h1.summable.congr fun n => congrArg exp (by ring)).tsum_pos (fun _ => exp_nonneg _) 0 (exp_pos _)) 2)

#pace
theorem Low.bump (hL : Low (fun x => bump t (x.1 - a) * bump t (x.2 - b)) r) (hM : 0 ≤ M) (ht : 4 ≤ t) :
    r ≤ π * t * tl ^ 2 * Phi (covS M) 0 (1 / (4 * t)) := by
  have h0 : 0 < t := by linarith
  obtain ⟨ν, h⟩ := exists_spec hM
  --> ν : Measure (ℝ × ℝ);  h : Spec (covS M) ν
  refine (hL.prod hM h (summable_bump h0)).trans ?_
  --> ⊢ ∫ (k : ℝ × ℝ), ‖IR.ft (IR.bump t) k.1‖ ^ 2 * ‖IR.ft (IR.bump t) k.2‖ ^ 2 ∂ν ≤ …
  rw [h.bump h0]
  --> ⊢ bumpSq t ^ 2 * Phi (covS M) 0 (1 / (4 * t)) ≤ π * t * tl ^ 2 * Phi (covS M) 0 (1 / (4 * t))
  exact mul_le_mul_of_nonneg_right (bumpSq_le ht) (h.Phi_nonneg _ (by positivity))

end

end DG.IR

end

section -- IR.Theta


/-! Heat kernels and sums of Gaussians in terms of `Phi`, and a third-order inequality for `Phi`. -/

namespace DG.IR

set_option maxHeartbeats 200000

open Filter Topology Problem Real MeasureTheory

noncomputable section

variable {F : Site → ℝ} {ν : Measure (ℝ × ℝ)} {s t τ y p p' T T' ε B M r : ℝ}

#pace
open Matrix in
theorem cov_diag {Λ : Finset Site} (hM : 0 ≤ M) (x : Λ) : covM (kap • (lap Λ M)⁻¹) x x ≤ (1 + M) / 2 := by
  have h1 := dual_quad (lap_posDef Λ hM) (Pi.single x 1) (Pi.single x 1)
  --> h1 : Pi.single x 1 ⬝ᵥ covM (kap • (lap Λ M)⁻¹) *ᵥ Pi.single x 1 = (Pi.single x 1 ⬝ᵥ lap Λ M *ᵥ Pi.single x 1 / 2 - beta * lap Λ M *ᵥ Pi.single x 1 ⬝ᵥ covM (beta • lap Λ M) *ᵥ lap Λ M *ᵥ Pi.single x 1) / kap
  have h2 := mul_nonneg beta_pos.le (Lat.psd_quad (covM_posSemidef ((lap_posDef Λ hM).smul beta_pos)) (lap Λ M *ᵥ Pi.single x 1))
  --> h2 : 0 ≤ beta * lap Λ M *ᵥ Pi.single x 1 ⬝ᵥ covM (beta • lap Λ M) *ᵥ lap Λ M *ᵥ Pi.single x 1
  have h3 : 4 ≤ kap := by grw [kap, beta, ← two_le_pi]; /-> ⊢ 4 ≤ 2 ^ 2 / (11 / 20) -/ norm_num
  simp only [mulVec_single_one, single_one_dotProduct, col_apply, show lap Λ M x x = 4 + M from if_pos (sub_self _)] at h1 h2
  --> h1 : covM (kap • (lap Λ M)⁻¹) x x = ((4 + M) / 2 - beta * (lap Λ M).col x ⬝ᵥ covM (beta • lap Λ M) *ᵥ (lap Λ M).col x) / kap
  --> h2 : 0 ≤ beta * (lap Λ M).col x ⬝ᵥ covM (beta • lap Λ M) *ᵥ (lap Λ M).col x
  rw [h1, div_le_iff₀ kap_pos]
  --> ⊢ (4 + M) / 2 - beta * (lap Λ M).col x ⬝ᵥ covM (beta • lap Λ M) *ᵥ (lap Λ M).col x ≤ (1 + M) / 2 * kap
  linear_combination h2 + (1 + M) / 2 * h3 + 3 / 2 * hM

variable (hM : 0 ≤ M ∧ M ≤ 1)

#pace
include hM in
theorem covS_zero : covS M 0 ≤ 1 := by
  simpa using (covS_le (Λ := {0}) hM.1 (Pi.single default 1)).trans
    (le_of_eq_of_le (by simp [-Finset.default_singleton]) ((cov_diag (Λ := {0}) hM.1 default).trans (show _ ≤ 1 by linarith)))

#pace
include hM in
theorem Spec.le_add (h : Spec (covS M) ν) {f g : ℝ × ℝ → ℝ} (hε : 0 ≤ ε) (hfg : ∀ k, f k ≤ g k + ε) (hf : Continuous f := by fun_prop)
    (hg : Continuous g := by fun_prop) : ∫ k, f k ∂ν ≤ ∫ k, g k ∂ν + ε := by
  grw [h.mono hfg, integral_add (h.int hg) (h.int continuous_const), integral_const, h.mass, smul_eq_mul, covS_zero hM, one_mul]

#pace
theorem gsum_le (ht : 16 ≤ t) : gsum (1 / (2 * t)) ≤ 2 * t := by
  have h : ∑' n, gs t n ≤ √(4 * π * t) * tl := le_of_abs_le (by simpa [ft, cis, ← Complex.ofReal_tsum] using ft_gs_le (t := t) (by linarith) 0)
  have := tl_pos
  --> this : 0 < tl
  grw [gsum, tsum_congr (g := gs t) fun _ => by rw [gs]; ring_nf, h, sqrt_le_iff.2 ⟨by positivity, show _ ≤ t ^ 2 by linear_combination t * (ht + 4 * pi_le_four)⟩,
    show 1 / (2 * t) ≤ 1 / (2 * 16) by gcongr, exp_bound_div_one_sub_of_interval (by norm_num) (by norm_num), tl]
  --> ⊢ t * (1 + 1 / 10 ^ 7) * (1 / (1 - 1 / (2 * 16))) ≤ 2 * t
  linarith

#pace
include hM in
theorem Along.sext {b l} (h : Along (covS M) 1 τ b l) (hτ : 0 < τ) (h64 : τ ≤ 1 / 64) (hb : (b : ℝ) ≤ 1 := by simp) :
    ∃ r ≤ 0.01, HasSum (fun x => covS M x * (sext (8 + 7 * b) (l x) * exp (-τ * nsq x))) r := by
  obtain ⟨m, h1, h2⟩ := h
  --> m : ℕ → ℝ;  h1 : Hankel m (1 * gsum (τ * (1 + ↑b)))
  --> h2 : ∀ (P : ℤ → ℝ), Poly P → HasSum (fun x => covS M x * (P (l x) * rexp (-τ * nsq x))) (-∑' (s : ℤ), rexp (-(τ / (1 + ↑b)) * ↑s ^ 2) * (P s * m (s.natAbs - 2)))
  refine ⟨_, neg_le.1 (Hankel.sext ⟨fun n => (h1.bdd n).trans ?_, h1.pos⟩ (by positivity)
    ((div_le_self hτ.le (by simp)).trans h64) (by simp) (by linarith)), h2 _ (poly_sext (by simp) (by linarith))⟩
  --> n : ℕ  ⊢ 1 * gsum (τ * (1 + ↑b)) ≤ 1 / (τ / (1 + ↑b))
  grw [show τ * (1 + b) = 1 / (2 * (1 / (2 * τ * (1 + b)))) by field, gsum_le (by grw [h64, hb]; /-> ⊢ 16 ≤ 1 / (2 * (1 / 64) * (1 + 1)) -/ norm_num)]
  --> ⊢ 1 * (2 * (1 / (2 * τ * (1 + ↑b)))) ≤ 1 / (τ / (1 + ↑b))
  field_simp
  --> ⊢ 1 ≤ (1 + ↑b) ^ 2
  exact one_le_pow₀ (by simp)

#pace
include hM in
theorem Phi_three (hτ : 0 < τ) (h : τ ≤ 1 / 64) : Phi (covS M) 3 τ + 8.4 * Phi (covS M) 2 τ - 9.4 * Phi (covS M) 1 τ ≤ 0.018 := by
  have hF : Refl (covS M) 1 := { refl_covS hM.1 with bdd x := ((refl_covS hM.1).bdd x).trans (covS_zero hM) }
  obtain ⟨h1, h2, h3, h4⟩ := hF.along hτ
  --> h1 : Along (covS M) 1 τ 0 fun x => x.1;  h2 : Along (covS M) 1 τ 0 fun x => x.2
  --> h3 : Along (covS M) 1 τ 1 fun x => x.1 + x.2;  h4 : Along (covS M) 1 τ 1 fun x => x.1 - x.2
  rcases h1.sext hM hτ h, h2.sext hM hτ h, h3.sext hM hτ h, h4.sext hM hτ h with ⟨⟨r1, p1, h1⟩, ⟨r2, p2, h2⟩, ⟨r3, p3, h3⟩, r4, p4, h4⟩
  --> r1 : ℝ;  p1 : r1 ≤ 1e-2
  --> h1 : HasSum (fun x => covS M x * (sext (8 + 7 * ↑0) x.1 * rexp (-τ * nsq x))) r1;  r2 : ℝ
  --> p2 : r2 ≤ 1e-2;  h2 : HasSum (fun x => covS M x * (sext (8 + 7 * ↑0) x.2 * rexp (-τ * nsq x))) r2
  --> r3 : ℝ;  p3 : r3 ≤ 1e-2
  --> h3 : HasSum (fun x => covS M x * (sext (8 + 7 * ↑1) (x.1 + x.2) * rexp (-τ * nsq x))) r3;  r4 : ℝ
  --> p4 : r4 ≤ 1e-2
  --> h4 : HasSum (fun x => covS M x * (sext (8 + 7 * ↑1) (x.1 - x.2) * rexp (-τ * nsq x))) r4
  have e (j c) := (hasSum_Phi hF.bdd hτ j).mul_left c
  --> e : ∀ (j : ℕ) (c : ℝ), HasSum (fun i => c * (covS M i * (nsq i ^ j * rexp (-τ * nsq i)))) (c * Phi (covS M) j τ)
  linarith [(((h1.add h2).mul_left 8).add (h3.add h4)).unique <|
    (((e 3 10).add (e 2 84)).sub (e 1 94)).congr_fun fun x => by simp [sext, quart, nsq]; ring]

def Near (T p ε : ℝ) : Prop := 0 ≤ p ∧ p ≤ 1 ∧ p ≤ T ∧ T ≤ p + ε

#pace
theorem Near.mul (h : Near T p ε) (h' : Near T' p' ε) (hε : ε ≤ 1 := by norm_num) : Near (T * T') (p * p') (3 * ε) := by
  rcases h, h' with ⟨⟨a, b, c, d⟩, a', b', c', d'⟩
  --> a : 0 ≤ p;  b : p ≤ 1;  c : p ≤ T;  d : T ≤ p + ε;  a' : 0 ≤ p';  b' : p' ≤ 1;  c' : p' ≤ T'
  --> d' : T' ≤ p' + ε
  have := a'.trans c'
  --> this : 0 ≤ T'
  have : 0 ≤ ε := by linarith
  exact ⟨by positivity, mul_le_one₀ b a' b', mul_le_mul c c' a' (a.trans c), by linear_combination T' * d + (p + ε) * d' + ε * (b + b' + hε)⟩

def wrap (y : ℝ) : ℕ → ℝ → ℝ := mom (fun _ => 1) fun n : ℤ => (2 * π * n - y) ^ 2

#pace
theorem grows_wrap (y : ℝ) : Grows fun n : ℤ => (2 * π * n - y) ^ 2 := ⟨fun _ => sq_nonneg _, fun τ h =>
  (gauss_shift (γ := τ * (2 * π) ^ 2) (by positivity) (-y / (2 * π))).elim fun _ h => h.2.summable.congr fun _ => congrArg exp (by field)⟩

#pace
theorem near_wrap (hy : |y| ≤ π) (ht : 16 ≤ t) (j : ℕ) (hj : (j : ℝ) ≤ 2 := by simp) :
    Near (wrap y j t) ((y ^ 2) ^ j * exp (-t * y ^ 2)) (1 / 10 ^ 30) := by
  have h (a : ℝ) : (a ^ 2) ^ j * exp (-t * a ^ 2) ≤ exp (-14 * a ^ 2) := by
    grw [pow_le_pow_left₀ (sq_nonneg a) ((lt_add_one _).le.trans (add_one_le_exp _)) j, ← exp_nat_mul, ← exp_add, exp_le_exp]
    --> ⊢ ↑j * a ^ 2 + -t * a ^ 2 ≤ -14 * a ^ 2
    linear_combination a ^ 2 * (ht + hj)
  have := (grows_wrap y).hasSum (fun _ => abs_one.le) (τ := t) (by positivity) j
  --> this : HasSum (fun x => 1 * (((2 * π * ↑x - y) ^ 2) ^ j * rexp (-t * (2 * π * ↑x - y) ^ 2))) (mom (fun x => 1) (fun n => (2 * π * ↑n - y) ^ 2) j t)
  rw [wrap, mom, this.summable.tsum_eq_add_tsum_ite 0]
  --> ⊢ Near (1 * (((2 * π * ↑0 - y) ^ 2) ^ j * rexp (-t * (2 * π * ↑0 - y) ^ 2)) + ∑' (n : ℤ), if n = 0 then 0 else 1 * (((2 * π * ↑n - y) ^ 2) ^ j * rexp (-t * (2 * π * ↑n - y) ^ 2))) ((y ^ 2) ^ j * rexp (-t * y ^ 2)) (1 / 10 ^ 30)
  simp only [one_mul, Int.cast_zero, mul_zero, zero_sub, neg_sq]
  --> ⊢ Near ((y ^ 2) ^ j * rexp (-t * y ^ 2) + ∑' (n : ℤ), if n = 0 then 0 else ((2 * π * ↑n - y) ^ 2) ^ j * rexp (-t * (2 * π * ↑n - y) ^ 2)) ((y ^ 2) ^ j * rexp (-t * y ^ 2)) (1 / 10 ^ 30)
  refine ⟨by positivity, (h y).trans (by simp [sq_nonneg]), le_add_of_nonneg_right (by positivity),
    add_le_add le_rfl ((le_of_abs_le (tail_le (E := ℝ) (a := (106 : ℕ) * -1) fun n => ?_)).trans ?_)⟩
  --> n : ℤ  ⊢ ‖…‖ ≤ rexp (↑106 * -1 - 20 * |↑n|)
  · split_ifs with hn
    --> hn : n = 0  ⊢ ‖0‖ ≤ rexp (↑106 * -1 - 20 * |↑n|)
    · simp [exp_nonneg]
    --> hn : ¬n = 0
    --> ⊢ ‖((2 * π * ↑n - y) ^ 2) ^ j * rexp (-t * (2 * π * ↑n - y) ^ 2)‖ ≤ rexp (↑106 * -1 - 20 * |↑n|)
    · grw [norm_of_nonneg (by positivity), h, exp_le_exp]
      --> ⊢ -14 * (2 * π * ↑n - y) ^ 2 ≤ ↑106 * -1 - 20 * |↑n|
      push_cast
      --> ⊢ -14 * (2 * π * ↑n - y) ^ 2 ≤ 106 * -1 - 20 * |↑n|
      linarith [(far_sq hy hn).1, (far_sq hy hn).2]
  --> ⊢ rexp (↑106 * -1) * tl ≤ 1 / 10 ^ 30
  · grw [exp_nat_mul, tl, exp_neg_one_lt_half]
    --> ⊢ (1 / 2) ^ 106 * (1 + 1 / 10 ^ 7) ≤ 1 / 10 ^ 30
    norm_num

#pace
theorem norm_gs (ht : 0 < t) (y : ℝ) : ‖ft (gs t) y‖ = √(4 * π * t) * wrap y 0 t := by
  rw [ft_gs ht, Complex.norm_of_nonneg (by positivity)]
  --> ⊢ √(4 * π * t) * ∑' (n : ℤ), rexp (-t * (2 * π * ↑n - y) ^ 2) = √(4 * π * t) * wrap y 0 t
  simp only [wrap, mom, pow_zero, one_mul]

#pace
theorem th_mul (hs : 16 ≤ s) (ht : 16 ≤ t) (k : ℝ × ℝ) : |th s k * th t k - 4 * π * s * t / (s + t) * th (s + t) k| ≤ s * t / 10 ^ 26 := by
  rcases exists_red k.1, exists_red k.2 with ⟨⟨x, hx, -, e1⟩, y, hy, -, e2⟩
  --> x : ℝ;  hx : |x| ≤ π;  e1 : ∀ (v : ℤ → ℝ), ft v k.1 = ft v x;  y : ℝ;  hy : |y| ≤ π
  --> e2 : ∀ (v : ℤ → ℝ), ft v k.2 = ft v y
  have h {t} (ht : 16 ≤ t) : ∃ T, th t k = 4 * π * t * T ∧ Near T (exp (-t * x ^ 2) * exp (-t * y ^ 2)) (3 * (1 / 10 ^ 30)) := by
    refine ⟨_, ?_, by simpa only [pow_zero, one_mul] using (near_wrap hx ht 0).mul (near_wrap hy ht 0)⟩
    --> ⊢ th t k = 4 * π * t * (wrap x 0 t * wrap y 0 t)
    rw [th, e1, e2, norm_gs (by positivity), norm_gs (by positivity), mul_mul_mul_comm, mul_self_sqrt (by positivity)]
  rcases h hs, h ht, h (t := s + t) (by linarith) with ⟨⟨a, ea, ha⟩, ⟨b, eb, hb⟩, c, ec, -, -, h1, h2⟩
  --> a : ℝ;  ea : th s k = 4 * π * s * a
  --> ha : Near a (rexp (-s * x ^ 2) * rexp (-s * y ^ 2)) (3 * (1 / 10 ^ 30));  b : ℝ
  --> eb : th t k = 4 * π * t * b;  hb : Near b (rexp (-t * x ^ 2) * rexp (-t * y ^ 2)) (3 * (1 / 10 ^ 30))
  --> c : ℝ;  ec : th (s + t) k = 4 * π * (s + t) * c
  --> h1 : rexp (-(s + t) * x ^ 2) * rexp (-(s + t) * y ^ 2) ≤ c
  --> h2 : c ≤ rexp (-(s + t) * x ^ 2) * rexp (-(s + t) * y ^ 2) + 3 * (1 / 10 ^ 30)
  obtain ⟨-, -, h3, h4⟩ := ha.mul hb
  --> h3 : rexp (-s * x ^ 2) * rexp (-s * y ^ 2) * (rexp (-t * x ^ 2) * rexp (-t * y ^ 2)) ≤ a * b
  --> h4 : a * b ≤ rexp (-s * x ^ 2) * rexp (-s * y ^ 2) * (rexp (-t * x ^ 2) * rexp (-t * y ^ 2)) + 3 * (3 * (1 / 10 ^ 30))
  simp only [neg_add, add_mul, exp_add] at h1 h2
  --> h1 : rexp (-s * x ^ 2) * rexp (-t * x ^ 2) * (rexp (-s * y ^ 2) * rexp (-t * y ^ 2)) ≤ c
  --> h2 : c ≤ rexp (-s * x ^ 2) * rexp (-t * x ^ 2) * (rexp (-s * y ^ 2) * rexp (-t * y ^ 2)) + 3 * (1 / 10 ^ 30)
  have : |a * b - c| ≤ 9 / 10 ^ 30 := abs_le.2 ⟨by linarith, by linarith⟩
  calc _ = |s * t * (4 * π) ^ 2 * (a * b - c)| := congrArg _ (by rw [ea, eb, ec]; /-> ⊢ 4 * π * s * a * (4 * π * t * b) - 4 * π * s * t / (s + t) * (4 * π * (s + t) * c) = s * t * (4 * π) ^ 2 * (a * b - c) -/ field)
    _ ≤ _ := by grw [abs_mul, abs_of_pos (by positivity), this, pi_le_four]; /-> ⊢ s * t * (4 * 4) ^ 2 * (9 / 10 ^ 30) ≤ s * t / 10 ^ 26 -/ linarith [show 0 < s * t by positivity]

#pace
include hM in
theorem Low.sum {α : Type*} {T : Finset α} {β t : α → ℝ} {z : ℤ} (ht : ∀ a ∈ T, 16 ≤ t a)
    (hL : Low (fun x => ∑ a ∈ T, β a * (gs (t a) (x.1 - z) * gs (t a) (x.2 - z))) r) :
    r ≤ ∑ a ∈ T, ∑ b ∈ T, (β a * β b * (4 * π * t a * t b / (t a + t b)) * Phi (covS M) 0 (1 / (4 * (t a + t b))) +
      |β a * β b| * (t a * t b / 10 ^ 26)) := by
  obtain ⟨ν, h⟩ := exists_spec hM.1
  --> ν : Measure (ℝ × ℝ);  h : Spec (covS M) ν
  have h0 {a} (ha : a ∈ T) : 0 < t a := by linarith [ht a ha]
  have hs {a} (ha : a ∈ T) := (Lat.hasSum_mul (summable_gs (h0 ha)) (summable_gs (h0 ha))).summable
  --> hs : ∀ {a : α}, a ∈ T → Summable fun p => gs (t a) p.1 * gs (t a) p.2
  refine (hL.ft hM.1 h (summable_sum fun a ha => ((hs ha).comp_injective (sub_left_injective (b := (z, z)))).mul_left _)).trans ?_
  --> ⊢ ∫ (k : ℝ × ℝ), ‖ft2 (fun x => ∑ a ∈ T, β a * (gs (t a) (x.1 - z) * gs (t a) (x.2 - z))) k‖ ^ 2 ∂ν ≤ …
  rw [integral_congr_ae (g := fun k => ∑ a ∈ T, ∑ b ∈ T, β a * β b * (th (t a) k * th (t b) k)) (.of_forall fun k => ?_), h.sum₂ _ _ (by fun_prop)]
  --> ⊢ ∑ i ∈ T, ∑ j ∈ T, β i * β j * ∫ (k : ℝ × ℝ), th (t i) k * th (t j) k ∂ν ≤ …
  · refine Finset.sum_le_sum fun a ha => Finset.sum_le_sum fun b hb => ?_
    --> a : α;  ha : a ∈ T;  b : α;  hb : b ∈ T
    --> ⊢ β a * β b * ∫ (k : ℝ × ℝ), th (t a) k * th (t b) k ∂ν ≤ … + |β a * β b| * (t a * t b / 10 ^ 26)
    have := h0 ha
    --> this : 0 < t a
    have := h0 hb
    --> this : 0 < t b
    rw [h.Phi (by positivity), ← integral_const_mul, ← integral_const_mul]
    --> ⊢ ∫ (a_1 : ℝ × ℝ), β a * β b * (th (t a) a_1 * th (t b) a_1) ∂ν ≤ ∫ (a_1 : ℝ × ℝ), … * th (t a + t b) a_1 ∂ν + |β a * β b| * (t a * t b / 10 ^ 26)
    refine h.le_add hM (by positivity) fun k => ?_
    --> k : ℝ × ℝ
    --> ⊢ β a * β b * (th (t a) k * th (t b) k) ≤ … * th (t a + t b) k + |β a * β b| * (t a * t b / 10 ^ 26)
    linarith [le_of_abs_le (norm_mul_le_of_le (α := ℝ) (le_refl |β a * β b|) (th_mul (ht a ha) (ht b hb) k))]
  --> k : ℝ × ℝ  ⊢ … = (fun k => ∑ a ∈ T, ∑ b ∈ T, β a * β b * (th (t a) k * th (t b) k)) k
  have := ((hasSum_sum fun a ha => ((summable_cis (hs ha) (ph k)).of_norm.hasSum_iff.2 (ft2_gs (h0 ha) k)).mul_left
    (β a : ℂ)).mul_right (cis (ph k (z, z)))).tsum_eq
  --> this : ∑' (b : ℤ × ℤ), (∑ i ∈ T, ↑(β i) * (↑(gs (t i) b.1 * gs (t i) b.2) * cis (ph k b))) * cis (ph k (z, z)) = (∑ i ∈ T, ↑(β i) * ↑(th (t i) k)) * cis (ph k (z, z))
  simp only [← Complex.ofReal_mul, ← Complex.ofReal_sum] at this
  --> this : … = ↑(∑ i ∈ T, β i * th (t i) k) * cis (ph k (z, z))
  simp only [mul_mul_mul_comm _ (β _), ← Finset.sum_mul_sum]
  --> ⊢ … = (∑ i ∈ T, β i * th (t i) k) * ∑ i ∈ T, β i * th (t i) k
  rw [← sq, ← sq_abs (∑ _ ∈ _, _), ← norm_eq_abs, ← norm_mul_cis _ (ph k (z, z)), ← this, ft2, ← (Equiv.addRight (z, z)).tsum_eq]
  --> ⊢ ‖∑' (c : ℤ × ℤ), ↑(∑ a ∈ T, β a * (gs (t a) (((Equiv.addRight (z, z)) c).1 - z) * gs (t a) (((Equiv.addRight (z, z)) c).2 - z))) * cis (ph k ((Equiv.addRight (z, z)) c))‖ ^ 2 = ‖∑' (b : ℤ × ℤ), (∑ i ∈ T, ↑(β i) * (↑(gs (t i) b.1 * gs (t i) b.2) * cis (ph k b))) * cis (ph k (z, z))‖ ^ 2
  congr 3 with x
  --> x : ℤ × ℤ
  --> ⊢ ↑(∑ a ∈ T, β a * (gs (t a) (((Equiv.addRight (z, z)) x).1 - z) * gs (t a) (((Equiv.addRight (z, z)) x).2 - z))) * cis (ph k ((Equiv.addRight (z, z)) x)) = (∑ i ∈ T, ↑(β i) * (↑(gs (t i) x.1 * gs (t i) x.2) * cis (ph k x))) * cis (ph k (z, z))
  rw [show ph k (Equiv.addRight (z, z) x) = ph k x + ph k (z, z) by simp [ph]; /-> ⊢ (↑x.1 + ↑z) * k.1 + (↑x.2 + ↑z) * k.2 = ↑x.1 * k.1 + ↑x.2 * k.2 + (↑z * k.1 + ↑z * k.2) -/ ring]
  --> ⊢ … * cis (ph k x + ph k (z, z)) = …
  simp [cis_add, Finset.sum_mul, mul_assoc]

def herm (t : ℝ) (n : ℤ) : ℝ := (n ^ 4 - 12 * t * n ^ 2 + 12 * t ^ 2) * gs t n

#pace
theorem hasSum_herm (ht : 0 < t) (y : ℝ) : HasSum (fun n : ℤ => cos (n * y) * herm t n) (16 * t ^ 4 * (√(4 * π * t) * wrap y 2 t)) := by
  let f (j t) := mom (fun n : ℤ => cos (n * y)) (fun n => (n : ℝ) ^ 2) j (1 / (4 * t))
  have hs {t} (ht : 0 < t) (j) : HasSum _ (f j t) := grows_sq.hasSum (fun _ => abs_cos_le_one _) (by positivity) j
  --> hs : ∀ {t : ℝ}, 0 < t → ∀ (j : ℕ), HasSum (fun x => cos (↑x * y) * ((↑x ^ 2) ^ j * rexp (-(1 / (4 * t)) * ↑x ^ 2))) (f j t)
  have step {j} {g g' : ℝ → ℝ} (h : ∀ t, 0 < t → f j t = √(4 * π * t) * g t) (hg : ∀ t, 0 < t → HasDerivAt g (g' t) t) (t) (ht : 0 < t) :
      f (j + 1) t = √(4 * π * t) * (2 * t * (g t + 2 * t * g' t)) := by
    have := ((grows_sq.deriv (fun n => abs_cos_le_one (n * y)) (by positivity) j).comp t
      ((hasDerivAt_const t 1).fun_div (hasDerivAt_const_mul 4) (by positivity))).unique <|
        (((hasDerivAt_const_mul (4 * π)).sqrt (by positivity)).fun_mul (hg t ht)).congr_of_eventuallyEq ((lt_mem_nhds ht).mono h)
    --> this : -mom (fun n => cos (↑n * y)) (fun n => ↑n ^ 2) (j + 1) (1 / (4 * t)) * ((0 * (4 * t) - 1 * 4) / (4 * t) ^ 2) = 4 * π / (2 * √(4 * π * t)) * g t + √(4 * π * t) * g' t
    rw [← div_div _ 2, div_eq_mul_inv _ √_, ← sqrt_div_self] at this
    --> this : … = 4 * π / 2 * (√(4 * π * t) / (4 * π * t)) * g t + √(4 * π * t) * g' t
    linear_combination (norm := (simp only [f]; field)) 4 * t ^ 2 * this
  have h0 (t) (ht : 0 < t) : f 0 t = √(4 * π * t) * wrap y 0 t := by
    rw [← norm_gs ht, ← Complex.ofReal_re ‖_‖, ← ft_gs_real ht]
    --> ⊢ f 0 t = (ft (gs t) y).re
    exact (hs ht 0).unique ((hasSum_cos (summable_gs ht) _).congr_fun (by simp [gs]))
  have d (j t) (ht : 0 < t) : HasDerivAt (wrap y j) (-wrap y (j + 1) t) t := (grows_wrap y).deriv (fun _ => le_rfl) ht j
  have h1 := step h0 (d 0)
  --> h1 : ∀ (t : ℝ), 0 < t → f (0 + 1) t = √(4 * π * t) * (2 * t * (wrap y 0 t + 2 * t * -wrap y (0 + 1) t))
  have h2 := step h1 fun t ht => (hasDerivAt_const_mul 2).fun_mul ((d 0 t ht).fun_add ((hasDerivAt_const_mul 2).fun_mul (d 1 t ht).fun_neg))
  --> h2 : ∀ (t : ℝ), 0 < t → f (0 + 1 + 1) t = √(4 * π * t) * (2 * t * (2 * t * (wrap y 0 t + 2 * t * -wrap y (0 + 1) t) + 2 * t * (2 * (wrap y 0 t + 2 * t * -wrap y (0 + 1) t) + 2 * t * (-wrap y (0 + 1) t + (2 * -wrap y (0 + 1) t + 2 * t * - -wrap y (1 + 1) t)))))
  rw [show _ * (_ * _) = f 2 t - 12 * t * f 1 t + 12 * t ^ 2 * f 0 t by rw [h0 t ht, h1 t ht, h2 t ht]; /-> ⊢ … = √(4 * π * t) * (2 * t * (2 * t * (wrap y 0 t + 2 * t * -wrap y (0 + 1) t) + 2 * t * (2 * (wrap y 0 t + 2 * t * -wrap y (0 + 1) t) + 2 * t * (-wrap y (0 + 1) t + (2 * -wrap y (0 + 1) t + 2 * t * - -wrap y (1 + 1) t))))) - 12 * t * (√(4 * π * t) * (2 * t * (wrap y 0 t + 2 * t * -wrap y (0 + 1) t))) + 12 * t ^ 2 * (√(4 * π * t) * wrap y 0 t) -/ ring]
  --> ⊢ HasSum (fun n => cos (↑n * y) * herm t n) (f 2 t - 12 * t * f 1 t + 12 * t ^ 2 * f 0 t)
  exact (((hs ht 2).sub ((hs ht 1).mul_left _)).add ((hs ht 0).mul_left _)).congr_fun fun n => by rw [herm, gs]; /-> n : ℤ  ⊢ cos (↑n * y) * ((↑n ^ 4 - 12 * t * ↑n ^ 2 + 12 * t ^ 2) * rexp (-(1 / (4 * t)) * ↑n ^ 2)) = cos (↑n * y) * ((↑n ^ 2) ^ 2 * rexp (-(1 / (4 * t)) * ↑n ^ 2)) - 12 * t * (cos (↑n * y) * ((↑n ^ 2) ^ 1 * rexp (-(1 / (4 * t)) * ↑n ^ 2))) + 12 * t ^ 2 * (cos (↑n * y) * ((↑n ^ 2) ^ 0 * rexp (-(1 / (4 * t)) * ↑n ^ 2))) -/ ring

#pace
theorem gauss_le_heat (hy : |y| ≤ π) (ht : 16 ≤ t) : exp (-t * y ^ 2) * (1 + 0.0831 * t * y ^ 4) ≤ exp (-t * (2 - 2 * cos y)) := by
  have h1 := neg_le_of_abs_le ((Complex.abs_re_le_norm _).trans (Complex.exp_bound' (x := y * Complex.I) (n := 8) (by simp; /-> ⊢ |y| / 9 ≤ 2⁻¹ -/ linarith [pi_le_four])))
  --> h1 : -(‖↑y * Complex.I‖ ^ 8 / ↑(Nat.factorial 8) * 2) ≤ (Complex.exp (↑y * Complex.I) - ∑ m ∈ Finset.range 8, (↑y * Complex.I) ^ m / ↑m.factorial).re
  have h2 : y ^ 2 ≤ 10 := by grw [← sq_abs, hy, pi_lt_d2]; /-> ⊢ 3.15 ^ 2 ≤ 10 -/ norm_num
  rw [norm_mul, Complex.norm_I, mul_one, Complex.norm_real, norm_eq_abs, Even.pow_abs (by decide)] at h1
  --> h1 : -(y ^ 8 / ↑(Nat.factorial 8) * 2) ≤ …
  simp [Finset.sum_range_succ, pow_succ, Nat.factorial] at h1
  --> h1 : 1 + -(y * y) / 2 + y * y * y * y / 24 + -(y * y * y * y * y * y) / 720 ≤ cos y + y * y * y * y * y * y * y * y / 40320 * 2
  grw [show -t * (2 - 2 * cos y) ≥ -t * y ^ 2 + t * (y ^ 4 / 264 * (22 - y ^ 2)) by
    linear_combination t * (2 * h1 + y ^ 6 / 10080 * h2 + (1 / 264 - 1 / 360 - 1 / 1008) * sq_nonneg (y ^ 3)), exp_add]
  --> ⊢ rexp (-t * y ^ 2) * (1 + 831e-4 * t * y ^ 4) ≤ rexp (-t * y ^ 2) * rexp (t * (y ^ 4 / 264 * (22 - y ^ 2)))
  have h3 : 12 ≤ 22 - y ^ 2 := by linarith
  grw [← quadratic_le_exp_of_nonneg (x := t * _) (by positivity), ← show t * 16 * (y ^ 4 / 264 * 12) ^ 2 ≤ (t * (y ^ 4 / 264 * (22 - y ^ 2))) ^ 2 by
    rw [mul_pow t, sq t]; /-> ⊢ t * 16 * (y ^ 4 / 264 * 12) ^ 2 ≤ t * t * (y ^ 4 / 264 * (22 - y ^ 2)) ^ 2 -/ gcongr]
  --> ⊢ … ≤ rexp (-t * y ^ 2) * (1 + t * (y ^ 4 / 264 * (22 - y ^ 2)) + t * 16 * (y ^ 4 / 264 * 12) ^ 2 / 2)
  gcongr _ * ?_
  --> ⊢ 1 + 831e-4 * t * y ^ 4 ≤ 1 + t * (y ^ 4 / 264 * (22 - y ^ 2)) + t * 16 * (y ^ 4 / 264 * 12) ^ 2 / 2
  linarith [show 0 ≤ t * y ^ 4 * ((y ^ 2 - 11 / 96) ^ 2) by positivity, show 0 ≤ t * y ^ 4 by positivity]

#pace
include hM in
theorem Spec.heat_ge (h : Spec (covS M) ν) (ht : 16 ≤ t) : (IR.Phi (covS M) 0 (1 / (4 * t)) + 0.0831 / (16 * t ^ 3) *
    (24 * t ^ 2 * IR.Phi (covS M) 0 (1 / (4 * t)) - (12 * t + 0.5) * IR.Phi (covS M) 1 (1 / (4 * t)) + 1.5 * IR.Phi (covS M) 2 (1 / (4 * t)))) / (4 * π * t) ≤
      heat ν t + t / 10 ^ 26 := by
  have h0 : 0 < t := by positivity
  obtain ⟨r, -, h1, h2⟩ := (refl_covS hM.1).axes (τ := 1 / (4 * t)) (by positivity)
  --> r : ℝ;  h1 : 3 / 2 * (IR.Phi (covS M) 2 (1 / (4 * t)) - IR.Phi (covS M) 1 (1 / (4 * t))) ≤ r
  --> h2 : HasSum (fun x => covS M x * ((quart x.1 + quart x.2) * rexp (-(1 / (4 * t)) * nsq x))) r
  have e (j) := hasSum_Phi h.bdd (τ := 1 / (4 * t)) (by positivity) j
  --> e : ∀ (j : ℕ), HasSum (fun x => covS M x * (nsq x ^ j * rexp (-(1 / (4 * t)) * nsq x))) (IR.Phi (covS M) j (1 / (4 * t)))
  have s1 := summable_gs h0
  --> s1 : Summable (gs t)
  have s2 : Summable (herm t) := by simpa using (hasSum_herm h0 0).summable
  have key {v w} (hv : Summable v) (hw : Summable w) : HasSum (fun x => covS M x * (v x.1 * w x.2)) (∫ k, (ft v k.1 * ft w k.2).re ∂ν) := by
    simpa only [h.ker_one, mul_one, ft2_mul hv hw] using h.hasSum (Lat.hasSum_mul hv hw).summable (continuous_const (y := 1))
  have h3 := ((key s1 s1).add (((key s1 s2).add (key s2 s1)).mul_left (0.0831 / (16 * t ^ 3)))).unique <| ((e 0).add
    (((((e 0).mul_left (24 * t ^ 2)).add ((e 1).mul_left (1 - 12 * t))).add h2).mul_left (0.0831 / (16 * t ^ 3)))).congr_fun fun x => by
      --> x : Site  ⊢ (long)
      simp only [herm, gs, nsq, quart, mul_add (-(1 / (4 * t))), exp_add]
      ring
  --> h3 : ∫ (k : ℝ × ℝ), (ft (gs t) k.1 * ft (gs t) k.2).re ∂ν + 831e-4 / (16 * t ^ 3) * (∫ (k : ℝ × ℝ), (ft (gs t) k.1 * ft (herm t) k.2).re ∂ν + ∫ (k : ℝ × ℝ), (ft (herm t) k.1 * ft (gs t) k.2).re ∂ν) = IR.Phi (covS M) 0 (1 / (4 * t)) + 831e-4 / (16 * t ^ 3) * (24 * t ^ 2 * IR.Phi (covS M) 0 (1 / (4 * t)) + (1 - 12 * t) * IR.Phi (covS M) 1 (1 / (4 * t)) + r)
  rw [← integral_add (h.int (by fun_prop)) (h.int (by fun_prop)), ← integral_const_mul, ← integral_add (h.int (by fun_prop)) (h.int (by fun_prop))] at h3
  --> h3 : ∫ (a : ℝ × ℝ), (ft (gs t) a.1 * ft (gs t) a.2).re + 831e-4 / (16 * t ^ 3) * ((ft (gs t) a.1 * ft (herm t) a.2).re + (ft (herm t) a.1 * ft (gs t) a.2).re) ∂ν = …
  refine (div_le_div_of_nonneg_right (le_of_le_of_eq (by linear_combination 0.0831 / (16 * t ^ 3) * h1) h3.symm) (by positivity)).trans ?_
  --> ⊢ (∫ (a : ℝ × ℝ), (ft (gs t) a.1 * ft (gs t) a.2).re + 831e-4 / (16 * t ^ 3) * ((ft (gs t) a.1 * ft (herm t) a.2).re + (ft (herm t) a.1 * ft (gs t) a.2).re) ∂ν) / (4 * π * t) ≤ heat ν t + t / 10 ^ 26
  rw [← integral_div]
  --> ⊢ ∫ (a : ℝ × ℝ), ((ft (gs t) a.1 * ft (gs t) a.2).re + …) / (4 * π * t) ∂ν ≤ heat ν t + t / 10 ^ 26
  refine h.le_add hM (by positivity) fun k => ?_
  --> k : ℝ × ℝ
  --> ⊢ ((ft (gs t) k.1 * ft (gs t) k.2).re + 831e-4 / (16 * t ^ 3) * ((ft (gs t) k.1 * ft (herm t) k.2).re + (ft (herm t) k.1 * ft (gs t) k.2).re)) / (4 * π * t) ≤ rexp (-t * uu k) + t / 10 ^ 26
  rcases exists_red k.1, exists_red k.2 with ⟨⟨x, hx, c1, e1⟩, y, hy, c2, e2⟩
  --> x : ℝ;  hx : |x| ≤ π;  c1 : cos k.1 = cos x;  e1 : ∀ (v : ℤ → ℝ), ft v k.1 = ft v x;  y : ℝ
  --> hy : |y| ≤ π;  c2 : cos k.2 = cos y;  e2 : ∀ (v : ℤ → ℝ), ft v k.2 = ft v y
  have e3 (y) : (ft (herm t) y).re = _ := (hasSum_cos s2 _).unique (hasSum_herm h0 y)
  --> e3 : ∀ (y : ℝ), (ft (herm t) y).re = 16 * t ^ 4 * (√(4 * π * t) * wrap y 2 t)
  have e4 (y) := (ft_gs_real h0 y).trans (congrArg _ (norm_gs h0 y))
  --> e4 : ∀ (y : ℝ), ft (gs t) y = ↑(√(4 * π * t) * wrap y 0 t)
  have h4 := mul_le_mul (gauss_le_heat hx ht) (gauss_le_heat hy ht) (by positivity) (by positivity)
  --> h4 : rexp (-t * x ^ 2) * (1 + 831e-4 * t * x ^ 4) * (rexp (-t * y ^ 2) * (1 + 831e-4 * t * y ^ 4)) ≤ rexp (-t * (2 - 2 * cos x)) * rexp (-t * (2 - 2 * cos y))
  rw [← exp_add, show _ * _ + _ = -t * uu k by rw [uu, c1, c2]; ring] at h4
  --> h4 : … ≤ rexp (-t * uu k)
  simp only [e1, e2, e4, Complex.re_ofReal_mul, Complex.re_mul_ofReal, e3, Complex.ofReal_re]
  --> ⊢ (√(4 * π * t) * wrap x 0 t * (√(4 * π * t) * wrap y 0 t) + 831e-4 / (16 * t ^ 3) * (√(4 * π * t) * wrap x 0 t * (16 * t ^ 4 * (√(4 * π * t) * wrap y 2 t)) + 16 * t ^ 4 * (√(4 * π * t) * wrap x 2 t) * (√(4 * π * t) * wrap y 0 t))) / (4 * π * t) ≤ rexp (-t * uu k) + t / 10 ^ 26
  have h5 := sq_sqrt (x := 4 * π * t) (by positivity)
  --> h5 : √(4 * π * t) ^ 2 = 4 * π * t
  generalize √_ = a at h5
  --> a : ℝ;  h5 : a ^ 2 = 4 * π * t
  --> ⊢ (a * wrap x 0 t * (a * wrap y 0 t) + 831e-4 / (16 * t ^ 3) * (a * wrap x 0 t * (16 * t ^ 4 * (a * wrap y 2 t)) + 16 * t ^ 4 * (a * wrap x 2 t) * (a * wrap y 0 t))) / (4 * π * t) ≤ rexp (-t * uu k) + t / 10 ^ 26
  rw [div_le_iff₀ (by positivity), ← h5]
  --> ⊢ a * wrap x 0 t * (a * wrap y 0 t) + … ≤ (rexp (-t * uu k) + t / 10 ^ 26) * a ^ 2
  have h6 : 3 / 10 ^ 30 + 0.0831 * t * 6 / 10 ^ 30 ≤ t / 10 ^ 26 := by linarith only [ht]
  linear_combination (norm := exact le_of_eq (by field)) a ^ 2 * (h4 + h6 + ((near_wrap hx ht 0).mul (near_wrap hy ht 0)).2.2.2 +
    0.0831 * t * (((near_wrap hx ht 0).mul (near_wrap hy ht 2)).2.2.2 + ((near_wrap hx ht 2).mul (near_wrap hy ht 0)).2.2.2) +
    exp (-t * x ^ 2) * exp (-t * y ^ 2) * sq_nonneg (0.0831 * t * x ^ 2 * y ^ 2))

end

end DG.IR

end

section -- IR.Screen



/-! Reflection positivity of `(-Δ + M - D) h`. For the best `D`, this accounts for the screening of dipoles by each other. -/

namespace DG.IR

set_option maxHeartbeats 200000

open Filter Topology Problem Real MeasureTheory Matrix

noncomputable section

variable {S K K' : Site → ℝ} {ν : Measure (ℝ × ℝ)} {g : ℝ × ℝ → ℝ} {s t ε ρ B D M : ℝ} {Λ : Finset Site} {x y : Site}
  {A A' : ∀ Λ : Finset Site, Matrix Λ Λ ℝ}

def stencil (M : ℝ) (f : Site → ℝ) (x : Site) : ℝ := (4 + M) * f x - f (x + (1, 0)) - f (x - (1, 0)) - f (x + (0, 1)) - f (x - (0, 1))

#pace
theorem max_principle {α : Type*} {l : Filter α} {f : α → Site → ℝ} (hM : 0 < M) (hε : 0 ≤ ε) (ht : ε < t) (hB : ∀ i x, |f i x| ≤ B)
    (h : ∀ x, ∀ᶠ i in l, f i x = 0 ∨ |stencil M (f i) x| ≤ M * ε) (x : Site) : ∀ᶠ i in l, |f i x| < t := by
  obtain ⟨n, hn⟩ := (((tendsto_pow_atTop_nhds_zero_of_lt_one (r := 4 / (4 + M)) (by positivity)
    ((div_lt_one (by positivity)).2 (by simpa))).mul_const B).add_const ε |>.eventually_lt_const (u := t) (by simpa)).exists
  --> n : ℕ;  hn : (4 / (4 + M)) ^ n * B + ε < t
  refine Eventually.mono ?_ fun _ => hn.trans_le'
  --> ⊢ ∀ᶠ (x_1 : α) in l, |f x_1 x| ≤ (4 / (4 + M)) ^ n * B + ε
  clear hn
  induction n generalizing x with
  --> ⊢ ∀ᶠ (x_1 : α) in l, |f x_1 x| ≤ (4 / (4 + M)) ^ 0 * B + ε
  | zero => exact .of_forall fun i => by linarith [hB i x]
  | succ n ih =>
    --> ih : ∀ (x : Site), ∀ᶠ (x_1 : α) in l, |f x_1 x| ≤ (4 / (4 + M)) ^ n * B + ε
    --> ⊢ ∀ᶠ (x_1 : α) in l, |f x_1 x| ≤ (4 / (4 + M)) ^ (n + 1) * B + ε
    filter_upwards [h x, ih (x + (1, 0)), ih (x - (1, 0)), ih (x + (0, 1)), ih (x - (0, 1))] with i h h1 h2 h3 h4
    --> i : α;  h : f i x = 0 ∨ |stencil M (f i) x| ≤ M * ε
    --> h1 : |f i (x + (1, 0))| ≤ (4 / (4 + M)) ^ n * B + ε
    --> h2 : |f i (x - (1, 0))| ≤ (4 / (4 + M)) ^ n * B + ε
    --> h3 : |f i (x + (0, 1))| ≤ (4 / (4 + M)) ^ n * B + ε
    --> h4 : |f i (x - (0, 1))| ≤ (4 / (4 + M)) ^ n * B + ε  ⊢ |f i x| ≤ (4 / (4 + M)) ^ (n + 1) * B + ε
    have := (abs_nonneg _).trans (hB i x)
    --> this : 0 ≤ B
    rcases h with h | h
    --> h : f i x = 0
    · rw [h, abs_zero]; /-> ⊢ 0 ≤ (4 / (4 + M)) ^ (n + 1) * B + ε -/ positivity
    --> h : |stencil M (f i) x| ≤ M * ε
    have h0 : 0 < 4 + M := by positivity
    refine le_of_mul_le_mul_left (le_of_eq_of_le ?_ ((norm_add_le_of_le (E := ℝ) h
      (norm_add_le_of_le (norm_add_le_of_le h1 h2) (norm_add_le_of_le h3 h4))).trans_eq (by rw [pow_succ]; field))) h0
    --> ⊢ (4 + M) * |f i x| = ‖stencil M (f i) x + (f i (x + (1, 0)) + f i (x - (1, 0)) + (f i (x + (0, 1)) + f i (x - (0, 1))))‖
    rw [← abs_of_pos h0, ← abs_mul, stencil]
    --> ⊢ |(4 + M) * f i x| = ‖(4 + M) * f i x - f i (x + (1, 0)) - f i (x - (1, 0)) - f i (x + (0, 1)) - f i (x - (0, 1)) + …‖
    exact congrArg abs (by ring)

#pace
theorem dl_dot (v : Λ → ℝ) (x : Site) : (fun z : Λ => dl x z) ⬝ᵥ v = if h : x ∈ Λ then v ⟨x, h⟩ else 0 := by
  split_ifs with h
  --> h : x ∈ Λ  ⊢ (fun z => dl x ↑z) ⬝ᵥ v = v ⟨x, h⟩
  · lift x to Λ using h
    --> x : ↥Λ;  h : ↑x ∈ Λ  ⊢ (fun z => dl ↑x ↑z) ⬝ᵥ v = v ⟨↑x, h⟩
    simp [dl, dotProduct]
  --> h : x ∉ Λ  ⊢ (fun z => dl x ↑z) ⬝ᵥ v = 0
  · exact Finset.sum_eq_zero fun z _ => mul_eq_zero_of_left (if_neg (ne_of_mem_of_not_mem z.2 h)) _

#pace
theorem ent_le {A : Matrix Λ Λ ℝ} (h0 : 0 ≤ B) (h : ∀ x y, |A x y| ≤ B) (x y : Site) : |ent A x y| ≤ B := by
  simp only [ent, dl_dot, mulVec, dotProduct_comm _ fun z : Λ => dl y z]
  --> ⊢ |if h : x ∈ Λ then if h_1 : y ∈ Λ then A ⟨x, h⟩ ⟨y, h_1⟩ else 0 else 0| ≤ B
  split_ifs <;> simp only [h, abs_zero, h0]

#pace
theorem ent_inv (hM : 0 < M) (A : Matrix Λ Λ ℝ) (hx : x ∈ Λ) (y : Site) : stencil M (ent ((lap Λ M)⁻¹ * A) · y) x = ent A x y := by
  simp only [ent, ← mulVec_mulVec]
  --> ⊢ stencil M (fun x => (fun z => dl x ↑z) ⬝ᵥ (lap Λ M)⁻¹ *ᵥ A *ᵥ fun z => dl y ↑z) x = (fun z => dl x ↑z) ⬝ᵥ A *ᵥ fun z => dl y ↑z
  generalize A *ᵥ _ = v
  --> v : ↥Λ → ℝ  ⊢ stencil M (fun x => (fun z => dl x ↑z) ⬝ᵥ (lap Λ M)⁻¹ *ᵥ v) x = (fun z => dl x ↑z) ⬝ᵥ v
  refine (Lat.sum_lapK (Λ := Λ) (fun _ h => (dl_dot ..).trans (dif_neg h)) M x).symm.trans ?_
  --> ⊢ ∑ y ∈ Λ, (fun z => dl y ↑z) ⬝ᵥ (lap Λ M)⁻¹ *ᵥ v * lapK M (x - y) = (fun z => dl x ↑z) ⬝ᵥ v
  conv_rhs => rw [← Lat.mulVec_inv (lap_posDef Λ hM.le) v, dl_dot, dif_pos hx]
  --> ⊢ ∑ y ∈ Λ, (fun z => dl y ↑z) ⬝ᵥ (lap Λ M)⁻¹ *ᵥ v * lapK M (x - y) = (lap Λ M *ᵥ (lap Λ M)⁻¹ *ᵥ v) ⟨x, hx⟩
  rw [← Finset.sum_coe_sort]
  --> ⊢ ∑ i, (fun z => dl ↑i ↑z) ⬝ᵥ (lap Λ M)⁻¹ *ᵥ v * lapK M (x - ↑i) = (lap Λ M *ᵥ (lap Λ M)⁻¹ *ᵥ v) ⟨x, hx⟩
  exact Finset.sum_congr rfl fun z _ => by rw [dl_dot, dif_pos z.2, mul_comm]; /-> z : ↥Λ;  x✝ : z ∈ Finset.univ  ⊢ lapK M (x - ↑z) * ((lap Λ M)⁻¹ *ᵥ v) ⟨↑z, ⋯⟩ = (fun j => lap Λ M ⟨x, hx⟩ j) z * ((lap Λ M)⁻¹ *ᵥ v) z -/ rfl

#pace
theorem Conv.inv (h : Conv A (stencil M K)) (hM : 0 < M) (hK : ∀ x, |K x| ≤ t) : Conv (fun Λ => (lap Λ M)⁻¹ * A Λ) K := by
  obtain ⟨B, hB⟩ := h.bdd
  --> B : ℝ;  hB : ∀ (Λ : Finset Site) (x y : Site), |ent (A Λ) x y| ≤ B
  have := (abs_nonneg _).trans (hB ∅ 0 0)
  --> this : 0 ≤ B
  have h1 (Λ x y) : |ent ((lap Λ M)⁻¹ * A Λ) x y| ≤ B / M + 1 := by
    obtain ⟨C, hC⟩ := Finite.exists_le fun p : Λ × Λ => |((lap Λ M)⁻¹ * A Λ) p.1 p.2|
    --> C : ℝ;  hC : ∀ (i : ↥Λ × ↥Λ), |((lap Λ M)⁻¹ * A Λ) i.1 i.2| ≤ C
    refine le_of_lt (eventually_pure.1 (max_principle (l := pure ()) hM (by positivity) (lt_add_one _)
      (fun _ x => ent_le (abs_nonneg C) (fun x y => (hC (x, y)).trans (le_abs_self C)) x y) (fun x => .of_forall fun _ => ?_) x))
    --> x✝ : Unit
    --> ⊢ ent (fun x y => ((lap Λ M)⁻¹ * A Λ) (x, y).1 (x, y).2) x y = 0 ∨ |stencil M (fun x => ent (fun x y => ((lap Λ M)⁻¹ * A Λ) (x, y).1 (x, y).2) x y) x| ≤ M * (B / M)
    refine (em' (x ∈ Λ)).imp (fun h => (dl_dot ..).trans (dif_neg h)) fun h => ?_
    --> h : x ∈ Λ
    --> ⊢ |stencil M (fun x => ent (fun x y => ((lap Λ M)⁻¹ * A Λ) (x, y).1 (x, y).2) x y) x| ≤ M * (B / M)
    grw [ent_inv hM _ h, hB, mul_div_cancel₀ _ hM.ne']
  refine ⟨⟨_, h1⟩, fun x y => Metric.tendsto_nhds.2 fun ε hε =>
    max_principle hM (half_pos hε).le (half_lt_self hε) (fun Λ x => norm_sub_le_of_le (E := ℝ) (h1 Λ x y) (hK (x - y))) (fun x => ?_) x⟩
  --> x✝ y : Site;  ε : ℝ;  hε : ε > 0;  x : Site
  --> ⊢ ∀ᶠ (i : Finset Site) in atTop, ent ((lap i M)⁻¹ * A i) x y - K (x - y) = 0 ∨ |stencil M (fun x => ent ((lap i M)⁻¹ * A i) x y - K (x - y)) x| ≤ M * (ε / 2)
  filter_upwards [Metric.tendsto_nhds.1 (h.lim x y) _ (mul_pos hM (half_pos hε)), eventually_ge_atTop {x}] with Λ h2 hx
  --> Λ : Finset Site;  h2 : dist (ent (A Λ) x y) (stencil M K (x - y)) < M * (ε / 2);  hx : {x} ⊆ Λ
  --> ⊢ ent ((lap Λ M)⁻¹ * A Λ) x y - K (x - y) = 0 ∨ |stencil M (fun x => ent ((lap Λ M)⁻¹ * A Λ) x y - K (x - y)) x| ≤ M * (ε / 2)
  rw [← ent_inv hM _ (by simpa using hx)] at h2
  --> h2 : dist (stencil M (fun x => ent ((lap Λ M)⁻¹ * A Λ) x y) x) (stencil M K (x - y)) < M * (ε / 2)
  refine .inr ((congrArg abs ?_).trans_le h2.le)
  --> ⊢ … = stencil M (fun x => ent ((lap Λ M)⁻¹ * A Λ) x y) x - stencil M K (x - y)
  simp only [stencil, add_sub_right_comm x, sub_right_comm x _ y]
  ring

#pace
theorem Conv.sub (h : Conv A K) (h' : Conv A' K') (c : ℝ) : Conv (fun Λ => A Λ - c • A' Λ) fun x => K x - c * K' x := by
  rcases h.bdd, h'.bdd with ⟨⟨B, hB⟩, C, hC⟩
  --> B : ℝ;  hB : ∀ (Λ : Finset Site) (x y : Site), |ent (A Λ) x y| ≤ B;  C : ℝ
  --> hC : ∀ (Λ : Finset Site) (x y : Site), |ent (A' Λ) x y| ≤ C
  constructor <;> simp only [ent, sub_mulVec, smul_mulVec, dotProduct_sub, dotProduct_smul]
  --> ⊢ ∃ B, ∀ (Λ : Finset Site) (x y : Site), |((fun z => dl x ↑z) ⬝ᵥ A Λ *ᵥ fun z => dl y ↑z) - c • ((fun z => dl x ↑z) ⬝ᵥ A' Λ *ᵥ fun z => dl y ↑z)| ≤ B
  exacts [⟨_, fun Λ x y => norm_sub_le_of_le (E := ℝ) (hB Λ x y) (norm_mul_le_of_le le_rfl (hC Λ x y))⟩,
    fun x y => (h.lim x y).sub ((h'.lim x y).const_mul c)]

#pace
theorem ker_neg (x : Site) : ker ν g (-x) = ker ν g x := by simp only [ker, ph_neg, cos_neg]

#pace
theorem Conv.res (h : Conv A (ker ν g)) (hν : Spec S ν) (hM : 0 < M) (hg : Continuous g) :
    Conv (fun Λ => (lap Λ M)⁻¹ * A Λ) (ker ν fun k => (uu k + M)⁻¹ * g k) := by
  have hf := (continuous_res hM).fun_mul hg
  --> hf : Continuous fun i => (uu i + M)⁻¹ * g i
  have e (k) : g k = (uu k + M) * (fun k => (uu k + M)⁻¹ * g k) k := by have := uu_nonneg k; field
  generalize (fun k => _ * g k) = f at *
  --> f : ℝ × ℝ → ℝ;  hf : Continuous f;  e : ∀ (k : ℝ × ℝ), g k = (uu k + M) * f k
  --> ⊢ Conv (fun Λ => (lap Λ M)⁻¹ * A Λ) (ker ν f)
  refine Conv.inv (t := ∫ k, 1 * ‖f k‖ ∂ν) ?_ hM fun x => norm_integral_le_of_norm_le (G := ℝ) (hν.int (by fun_prop))
    (.of_forall fun k => norm_mul_le_of_le (abs_cos_le_one _) le_rfl)
  --> ⊢ Conv A (stencil M (ker ν f))
  convert h using 1 with x
  --> ⊢ stencil M (ker ν f) = ker ν g
  ext x
  --> x : Site  ⊢ stencil M (ker ν f) x = ker ν g x
  simp (disch := exact hν.int (by fun_prop)) only [stencil, ker, ← integral_const_mul, ← integral_sub]
  --> ⊢ ∫ (a : ℝ × ℝ), (4 + M) * (cos (ph a x) * f a) - cos (ph a (x + (1, 0))) * f a - cos (ph a (x - (1, 0))) * f a - cos (ph a (x + (0, 1))) * f a - cos (ph a (x - (0, 1))) * f a ∂ν = ∫ (k : ℝ × ℝ), cos (ph k x) * g k ∂ν
  congr with k
  --> k : ℝ × ℝ
  --> ⊢ (4 + M) * (cos (ph k x) * f k) - cos (ph k (x + (1, 0))) * f k - cos (ph k (x - (1, 0))) * f k - cos (ph k (x + (0, 1))) * f k - cos (ph k (x - (0, 1))) * f k = cos (ph k x) * g k
  simp only [← sub_neg_eq_add x, ph_sub, cos_sub, e]
  --> ⊢ (4 + M) * (cos (ph k x) * f k) - (cos (ph k x) * cos (ph k (-(1, 0))) + sin (ph k x) * sin (ph k (-(1, 0)))) * f k - (cos (ph k x) * cos (ph k (1, 0)) + sin (ph k x) * sin (ph k (1, 0))) * f k - (cos (ph k x) * cos (ph k (-(0, 1))) + sin (ph k x) * sin (ph k (-(0, 1)))) * f k - (cos (ph k x) * cos (ph k (0, 1)) + sin (ph k x) * sin (ph k (0, 1))) * f k = cos (ph k x) * ((uu k + M) * f k)
  simp [ph, uu]
  ring

def scr (M D : ℝ) (k : ℝ × ℝ) : ℝ := 1 - D * (uu k + M)⁻¹

#pace
theorem continuous_scr (hM : 0 < M) (D : ℝ) : Continuous (scr M D) := continuous_const.sub ((continuous_res hM).const_mul D)

#pace
theorem Conv.scr (h : Conv A (ker ν g)) (hν : Spec S ν) (hM : 0 < M) (hg : Continuous g) (D : ℝ) :
    Conv (fun Λ => ((1 - D • (lap Λ M)⁻¹) * A Λ)ᵀ) (ker ν fun k => scr M D k * g k) := by
  obtain ⟨⟨B, hB⟩, h⟩ := h.sub (h.res hν hM hg) D
  --> h : ∀ (x y : Site), Tendsto (fun Λ => ent (A Λ - D • ((lap Λ M)⁻¹ * A Λ)) x y) atTop (𝓝 (ker ν g (x - y) - D * ker ν (fun k => (uu k + M)⁻¹ * g k) (x - y)))
  --> B : ℝ;  hB : ∀ (Λ : Finset Site) (x y : Site), |ent (A Λ - D • ((lap Λ M)⁻¹ * A Λ)) x y| ≤ B
  have e {Λ : Finset Site} (A : Matrix Λ Λ ℝ) (x y) : ent Aᵀ x y = ent A y x := dotProduct_transpose_mulVec ..
  simp only [sub_mul, one_mul, Matrix.smul_mul]
  --> ⊢ Conv (fun Λ => (A Λ - D • ((lap Λ M)⁻¹ * A Λ))ᵀ) (ker ν fun k => IR.scr M D k * g k)
  refine ⟨⟨B, by simp only [e, hB, implies_true]⟩, fun x y => ?_⟩
  --> x y : Site
  --> ⊢ Tendsto (fun Λ => ent (A Λ - D • ((lap Λ M)⁻¹ * A Λ))ᵀ x y) atTop (𝓝 (ker ν (fun k => IR.scr M D k * g k) (x - y)))
  rw [← ker_neg, neg_sub]
  --> ⊢ Tendsto … atTop (𝓝 (ker ν (fun k => IR.scr M D k * g k) (y - x)))
  convert h y x using 2
  --> x✝ : Finset Site
  --> ⊢ ent (A x✝ - D • ((lap x✝ M)⁻¹ * A x✝))ᵀ x y = ent (A x✝ - D • ((lap x✝ M)⁻¹ * A x✝)) y x
  · exact e ..
  --> ⊢ ker ν (fun k => IR.scr M D k * g k) (y - x) = ker ν g (y - x) - D * ker ν (fun k => (uu k + M)⁻¹ * g k) (y - x)
  rw [ker, ker, ker, ← integral_const_mul, ← integral_sub (hν.int (by fun_prop))
    (hν.int ((Continuous.fun_mul (by fun_prop) ((continuous_res hM).fun_mul hg)).const_mul D))]
  --> ⊢ ∫ (k : ℝ × ℝ), cos (ph k (y - x)) * (IR.scr M D k * g k) ∂ν = ∫ (a : ℝ × ℝ), cos (ph a (y - x)) * g a - D * (cos (ph a (y - x)) * ((uu a + M)⁻¹ * g a)) ∂ν
  congr with k
  --> k : ℝ × ℝ  ⊢ … = cos (ph k (y - x)) * g k - D * (cos (ph k (y - x)) * ((uu k + M)⁻¹ * g k))
  rw [IR.scr]
  --> ⊢ cos (ph k (y - x)) * ((1 - D * (uu k + M)⁻¹) * g k) = …
  ring

#pace
theorem conv_covS (hM : 0 ≤ M) : Conv (fun Λ => covM (kap • (lap Λ M)⁻¹)) (covS M) := by
  refine ⟨⟨1 + M, fun Λ => ent_le (by positivity) fun x y => ?_⟩, fun x y => (tendsto_covS hM x y).congr fun _ => bil_eq⟩
  --> Λ : Finset Site;  x y : ↥Λ  ⊢ |covM (kap • (lap Λ M)⁻¹) x y| ≤ 1 + M
  have h (c) := Lat.psd_quad (cov_psd Λ hM) (Pi.single x 1 + Pi.single y c)
  --> h : ∀ (c : ℝ), 0 ≤ (Pi.single x 1 + Pi.single y c) ⬝ᵥ covM (kap • (lap Λ M)⁻¹) *ᵥ (Pi.single x 1 + Pi.single y c)
  simp [mulVec_add, Lat.covM_symm _ y x] at h
  --> h : ∀ (c : ℝ), 0 ≤ covM (kap • (lap Λ M)⁻¹) x x + c * covM (kap • (lap Λ M)⁻¹) x y + c * (covM (kap • (lap Λ M)⁻¹) x y + c * covM (kap • (lap Λ M)⁻¹) y y)
  refine abs_le.2 ⟨?_, ?_⟩ <;> linarith [h 1, h (-1), cov_diag hM x, cov_diag hM y]

#pace
theorem conv_one : Conv (fun _ => (4 * π ^ 2) • 1) (ker leb fun _ => 1) := by
  refine ⟨⟨|4 * π ^ 2|, fun Λ => ent_le (abs_nonneg _) fun x y => by by_cases h : x = y <;> simp [h, sq_nonneg]⟩,
    fun x y => tendsto_const_nhds.congr' ((eventually_ge_atTop {x}).mono fun Λ h => ?_)⟩
  --> x y : Site;  Λ : Finset Site;  h : {x} ⊆ Λ
  --> ⊢ ker leb (fun x => 1) (x - y) = (fun Λ => ent ((4 * π ^ 2) • 1) x y) Λ
  simp only [spec_leb.ker_one, ent, dl_dot]
  --> ⊢ (if x - y = 0 then 4 * π ^ 2 else 0) = if h : x ∈ Λ then (((4 * π ^ 2) • 1) *ᵥ fun z => dl y ↑z) ⟨x, h⟩ else 0
  simp [Finset.singleton_subset_iff.1 h, smul_mulVec, dl, sub_eq_zero]

#pace
theorem Conv.refl (h : Conv A K) (he : ∀ x, K (-x) = K x) (hA : ∀ Λ θ l, (∀ M, Mirror (lap Λ M) θ l) →
    ∀ v : Λ → ℝ, (∀ i, l i ≤ 0 → v i = 0) → v ⬝ᵥ A Λ *ᵥ (v ∘ θ) ≤ 0) : ∃ B, Refl K B := by
  refine h.bdd.imp fun B hB => ⟨he, fun x => sub_zero x ▸ le_of_tendsto' (h.lim x 0).abs fun _ => hB _ _ _, fun c b h1 h2 T a => ?_⟩
  --> B : ℝ;  hB : ∀ (Λ : Finset Site) (x y : Site), |ent (A Λ) x y| ≤ B;  c : Site ≃+ Site;  b : ℤ
  --> h1 : ∀ (M : ℝ) (s n : ℤ), lapK M (c (-s, n + b * s)) = lapK M (c (s, n))
  --> h2 : ∀ (M : ℝ) (x : Site), x.1 ≤ -2 → lapK M (c x) = 0;  T : Finset (ℕ × ℤ);  a : ℕ × ℤ → ℝ
  --> ⊢ ∑ i ∈ T, ∑ j ∈ T, a i * a j * (fun x => K (c x)) (↑i.1 + ↑j.1 + 2, i.2 - j.2 - b * (↑j.1 + 1)) ≤ 0
  obtain ⟨θ, hθ⟩ : ∃ θ : Site → Site, ∀ x, θ (c x) = c (-x.1, x.2 + b * x.1) :=
    ⟨(fun x : Site => c (-x.1, x.2 + b * x.1)) ∘ c.symm, by simp⟩
  have hi : θ.Involutive := c.surjective.forall.2 fun x => by simp [hθ]
  refine le_trans (le_of_eq ?_) (le_of_tendsto_of_frequently (tendsto_finsetSum T fun i _ => tendsto_finsetSum T fun j _ =>
    (h.lim (c (i.1 + 1, i.2)) (θ (c (j.1 + 1, j.2)))).const_mul (a i * a j)) (frequently_atTop.2 fun W => ?_))
  --> ⊢ … = ∑ c_1 ∈ T, ∑ c_2 ∈ T, a c_1 * a c_2 * K (c (↑c_1.1 + 1, c_1.2) - θ (c (↑c_2.1 + 1, c_2.2)))
  · simp only [hθ, ← map_sub, Prod.mk_sub_mk]
    --> ⊢ ∑ x ∈ T, ∑ x_1 ∈ T, a x * a x_1 * K (c (↑x.1 + ↑x_1.1 + 2, x.2 - x_1.2 - b * (↑x_1.1 + 1))) = ∑ x ∈ T, ∑ x_1 ∈ T, a x * a x_1 * K (c (↑x.1 + 1 - -(↑x_1.1 + 1), x.2 - (x_1.2 + b * (↑x_1.1 + 1))))
    congr! 6 <;> ring
  --> W : Finset Site
  --> ⊢ ∃ b, W ⊆ b ∧ ∑ c_1 ∈ T, ∑ c_2 ∈ T, a c_1 * a c_2 * ent (A b) (c (↑c_1.1 + 1, c_1.2)) (θ (c (↑c_2.1 + 1, c_2.2))) ≤ 0
  obtain ⟨Λ, hW, hΛ⟩ : ∃ Λ, W ⊆ Λ ∧ ∀ x ∈ Λ, θ x ∈ Λ := by
    refine ⟨W ∪ W.image θ, Finset.subset_union_left, ?_⟩
    --> ⊢ ∀ x ∈ W ∪ Finset.image θ W, θ x ∈ W ∪ Finset.image θ W
    simp +contextual only [Finset.forall_mem_union, Finset.forall_mem_image, hi _]
    --> ⊢ (∀ a ∈ W, θ a ∈ W ∪ Finset.image θ W) ∧ ∀ ⦃x : Site⦄, x ∈ W → x ∈ W ∪ Finset.image θ W
    exact ⟨fun x hx => Finset.mem_union_right _ (Finset.mem_image_of_mem _ hx), fun x => Finset.mem_union_left _⟩
  have hm (M) : Mirror (lap Λ M) (fun x : Λ => ⟨θ x, hΛ x x.2⟩) fun x : Λ => (c.symm x).1 := by
    refine ⟨fun x => Subtype.ext (hi x), ?_, ?_, ?_, ?_⟩
    --> ⊢ ∀ (i : ↥Λ), (c.symm ↑⟨θ ↑i, ⋯⟩).1 = -(c.symm ↑i).1
    all_goals rintro ⟨x, hx⟩; obtain ⟨x, rfl⟩ := c.surjective x
    --> x : Site;  hx : c x ∈ Λ  ⊢ (c.symm ↑⟨θ ↑⟨c x, hx⟩, ⋯⟩).1 = -(c.symm ↑⟨c x, hx⟩).1
    · simp [hθ]
    --> x : Site;  hx : c x ∈ Λ  ⊢ (c.symm ↑⟨c x, hx⟩).1 = 0 → ⟨θ ↑⟨c x, hx⟩, ⋯⟩ = ⟨c x, hx⟩
    · simp +contextual [hθ, Prod.ext_iff (y := x)]
    --> x : Site;  hx : c x ∈ Λ  ⊢ ∀ (j : ↥Λ), lap Λ M ⟨θ ↑⟨c x, hx⟩, ⋯⟩ ⟨θ ↑j, ⋯⟩ = lap Λ M ⟨c x, hx⟩ j
    all_goals rintro ⟨y, hy⟩; obtain ⟨y, rfl⟩ := c.surjective y; simp only [lap, of_apply, hθ, ← map_sub, c.symm_apply_apply]
    --> y : Site;  hy : c y ∈ Λ
    --> ⊢ lapK M (c ((-x.1, x.2 + b * x.1) - (-y.1, y.2 + b * y.1))) = lapK M (c (x - y))
    · refine Eq.trans ?_ (h1 M (x.1 - y.1) (x.2 - y.2))
      --> ⊢ … = lapK M (c (-(x.1 - y.1), x.2 - y.2 + b * (x.1 - y.1)))
      rw [Prod.mk_sub_mk]
      --> ⊢ lapK M (c (-x.1 - -y.1, x.2 + b * x.1 - (y.2 + b * y.1))) = …
      congr 3 <;> ring
    --> y : Site;  hy : c y ∈ Λ  ⊢ x.1 + 2 ≤ y.1 → lapK M (c (x - y)) = 0
    · exact fun h => h2 M _ (by rw [Prod.fst_sub]; omega)
  refine ⟨Λ, hW, le_of_eq_of_le ?_ (hA Λ _ _ hm (∑ i ∈ T, a i • fun x : Λ => dl (c (i.1 + 1, i.2)) x) fun x hx => ?_)⟩
  --> ⊢ ∑ c_1 ∈ T, ∑ c_2 ∈ T, a c_1 * a c_2 * ent (A Λ) (c (↑c_1.1 + 1, c_1.2)) (θ (c (↑c_2.1 + 1, c_2.2))) = (∑ i ∈ T, a i • fun x => dl (c (↑i.1 + 1, i.2)) ↑x) ⬝ᵥ A Λ *ᵥ (∑ i ∈ T, a i • fun x => dl (c (↑i.1 + 1, i.2)) ↑x) ∘ fun x => ⟨θ ↑x, ⋯⟩
  · rw [show (_ ∘ _ : Λ → ℝ) = ∑ i ∈ T, a i • fun x : Λ => dl (θ (c (i.1 + 1, i.2))) x from funext fun x => ?_, sum_dotProduct]
    --> ⊢ … = ∑ i ∈ T, (a i • fun x => dl (c (↑i.1 + 1, i.2)) ↑x) ⬝ᵥ A Λ *ᵥ ∑ i ∈ T, a i • fun x => dl (θ (c (↑i.1 + 1, i.2))) ↑x
    · simp only [ent, smul_dotProduct, mulVec_sum, mulVec_smul, dotProduct_sum, dotProduct_smul, smul_eq_mul]
      --> ⊢ (∑ c_1 ∈ T, ∑ c_2 ∈ T, a c_1 * a c_2 * (fun z => dl (c (↑c_1.1 + 1, c_1.2)) ↑z) ⬝ᵥ A Λ *ᵥ fun z => dl (θ (c (↑c_2.1 + 1, c_2.2))) ↑z) = ∑ x ∈ T, ∑ x_1 ∈ T, a x_1 * (a x * (fun x_2 => dl (c (↑x.1 + 1, x.2)) ↑x_2) ⬝ᵥ A Λ *ᵥ fun x => dl (θ (c (↑x_1.1 + 1, x_1.2))) ↑x)
      congr! 2
      --> x✝¹ : ℕ × ℤ;  a✝¹ : x✝¹ ∈ T;  x✝ : ℕ × ℤ;  a✝ : x✝ ∈ T
      --> ⊢ (a x✝¹ * a x✝ * (fun z => dl (c (↑x✝¹.1 + 1, x✝¹.2)) ↑z) ⬝ᵥ A Λ *ᵥ fun z => dl (θ (c (↑x✝.1 + 1, x✝.2))) ↑z) = a x✝ * (a x✝¹ * (fun x => dl (c (↑x✝¹.1 + 1, x✝¹.2)) ↑x) ⬝ᵥ A Λ *ᵥ fun x => dl (θ (c (↑x✝.1 + 1, x✝.2))) ↑x)
      ring
    --> x : ↥Λ  ⊢ (… ∘ fun x => ⟨θ ↑x, ⋯⟩) x = (∑ i ∈ T, a i • fun x => dl (θ (c (↑i.1 + 1, i.2))) ↑x) x
    · simp only [Function.comp_def, Finset.sum_apply, Pi.smul_apply, dl, hi.eq_iff]
  --> x : ↥Λ;  hx : (c.symm ↑x).1 ≤ 0  ⊢ (∑ i ∈ T, a i • fun x => dl (c (↑i.1 + 1, i.2)) ↑x) x = 0
  · rw [Finset.sum_apply]
    --> ⊢ ∑ c_1 ∈ T, (a c_1 • fun x => dl (c (↑c_1.1 + 1, c_1.2)) ↑x) x = 0
    refine Finset.sum_eq_zero fun i _ => mul_eq_zero_of_right _ (if_neg fun h => ?_)
    --> i : ℕ × ℤ;  x✝ : i ∈ T;  h : ↑x = c (↑i.1 + 1, i.2)  ⊢ False
    rw [h, c.symm_apply_apply] at hx
    --> hx : (↑i.1 + 1, i.2).1 ≤ 0
    simp only at hx
    --> hx : ↑i.1 + 1 ≤ 0
    omega

#pace
theorem refl_scr (hν : Spec (covS M) ν) (hM : 0 < M) (D : ℝ) : ∃ B,
    Refl (fun x => ker ν (fun k => scr M D k ^ 2) x - D ^ 2 / (2 * kap) / (4 * π ^ 2) * ker leb (fun k => (uu k + M)⁻¹) x) B := by
  have h := (hν.ker_one.symm ▸ conv_covS hM.le).scr hν hM continuous_const D
  --> h : Conv (fun Λ => ((1 - D • (lap Λ M)⁻¹) * covM (kap • (lap Λ M)⁻¹))ᵀ) (ker ν fun k => scr M D k * 1)
  simp only [mul_one] at h
  --> h : Conv (fun Λ => ((1 - D • (lap Λ M)⁻¹) * covM (kap • (lap Λ M)⁻¹))ᵀ) (ker ν fun k => scr M D k)
  replace h := (h.scr hν hM (continuous_scr hM D) D).sub (conv_one.res spec_leb hM continuous_const) (D ^ 2 / (2 * kap) / (4 * π ^ 2))
  --> h : Conv (fun Λ => ((1 - D • (lap Λ M)⁻¹) * …)ᵀ - (D ^ 2 / (2 * kap) / (4 * π ^ 2)) • ((lap Λ M)⁻¹ * (4 * π ^ 2) • 1)) fun x => ker ν (fun k => scr M D k * scr M D k) x - D ^ 2 / (2 * kap) / (4 * π ^ 2) * ker leb (fun k => (uu k + M)⁻¹ * 1) x
  simp only [mul_one, ← sq] at h
  --> h : Conv … fun x => ker ν (fun k => scr M D k ^ 2) x - D ^ 2 / (2 * kap) / (4 * π ^ 2) * ker leb (fun k => (uu k + M)⁻¹) x
  refine h.refl (by simp [ker_neg, -Prod.forall]) fun Λ θ l hm v hv => ?_
  --> Λ : Finset Site;  θ : ↥Λ → ↥Λ;  l : ↥Λ → ℤ;  hm : ∀ (M : ℝ), Mirror (lap Λ M) θ l;  v : ↥Λ → ℝ
  --> hv : ∀ (i : ↥Λ), l i ≤ 0 → v i = 0
  --> ⊢ v ⬝ᵥ (((1 - D • (lap Λ M)⁻¹) * ((1 - D • (lap Λ M)⁻¹) * covM (kap • (lap Λ M)⁻¹))ᵀ)ᵀ - (D ^ 2 / (2 * kap) / (4 * π ^ 2)) • ((lap Λ M)⁻¹ * (4 * π ^ 2) • 1)) *ᵥ v ∘ θ ≤ 0
  have hL := lap_posDef Λ hM.le
  --> hL : (lap Λ M).PosDef
  have h1 : Mirror (beta • lap Λ M) θ l := { hm M with symm := fun i j => congrArg (beta * ·) ((hm M).symm i j), far := fun i j h => by simp [(hm M).far i j h] }
  have e (v) : lap Λ M *ᵥ ((1 - D • (lap Λ M)⁻¹) *ᵥ v) = lap Λ (M - D) *ᵥ v := by
    simp only [sub_mulVec, smul_mulVec, mulVec_sub, mulVec_smul, Lat.mulVec_inv hL]
    --> ⊢ lap Λ M *ᵥ 1 *ᵥ v - D • v = lap Λ (M - D) *ᵥ v
    simp only [Lat.lap_eq Λ M, Lat.lap_eq Λ (M - D), add_mulVec, sub_mulVec, smul_mulVec, one_mulVec, sub_smul, add_sub_assoc]
  have hR := isHermitian_one.sub (hL.inv.1.smul (.all D))
  --> hR : (1 - D • (lap Λ M)⁻¹).IsHermitian
  have h2 := h1.cov (hL.smul beta_pos) ((hm (M - D)).supp hv)
  --> h2 : 0 ≤ lap Λ (M - D) *ᵥ v ⬝ᵥ covM (beta • lap Λ M) *ᵥ (lap Λ (M - D) *ᵥ v) ∘ θ
  have h3 := h1.orth ((hm M).supp hv) hv
  --> h3 : lap Λ M *ᵥ v ⬝ᵥ v ∘ θ = 0
  have h4 := h1.orth (fun i h => hv i h.le) hv
  --> h4 : v ⬝ᵥ v ∘ θ = 0
  rw [← (hm _).mulVec, ← e, ← e] at h2
  --> h2 : 0 ≤ lap Λ M *ᵥ (1 - D • (lap Λ M)⁻¹) *ᵥ v ⬝ᵥ covM (beta • lap Λ M) *ᵥ lap Λ M *ᵥ (1 - D • (lap Λ M)⁻¹) *ᵥ v ∘ θ
  rw [dotProduct_comm, Lat.quad_comm hL.1] at h3
  --> h3 : v ⬝ᵥ lap Λ M *ᵥ v ∘ θ = 0
  rw [sub_mulVec, dotProduct_sub, transpose_mul, transpose_transpose, (isHermitian_iff_isSymm.1 hR).eq, ← mulVec_mulVec, ← mulVec_mulVec,
    Lat.quad_comm hR, dotProduct_comm, dual_quad hL]
  --> ⊢ ((1 - D • (lap Λ M)⁻¹) *ᵥ v ⬝ᵥ lap Λ M *ᵥ (1 - D • (lap Λ M)⁻¹) *ᵥ v ∘ θ / 2 - beta * lap Λ M *ᵥ (1 - D • (lap Λ M)⁻¹) *ᵥ v ⬝ᵥ covM (beta • lap Λ M) *ᵥ lap Λ M *ᵥ (1 - D • (lap Λ M)⁻¹) *ᵥ v ∘ θ) / kap - v ⬝ᵥ ((D ^ 2 / (2 * kap) / (4 * π ^ 2)) • ((lap Λ M)⁻¹ * (4 * π ^ 2) • 1)) *ᵥ v ∘ θ ≤ 0
  have := kap_pos
  --> this : 0 < kap
  have := beta_pos
  --> this : 0 < beta
  have h5 (w) : (lap Λ M)⁻¹ *ᵥ (lap Λ M *ᵥ w) = w := mulVec_injective_of_isUnit hL.isUnit (Lat.mulVec_inv hL _)
  grw [← h2]
  --> ⊢ (… - beta * 0) / kap - … ≤ 0
  simp only [sub_mulVec, smul_mulVec, mulVec_sub, mulVec_smul, one_mulVec, Lat.mulVec_inv hL, h5, ← mulVec_mulVec, dotProduct_sub, sub_dotProduct,
    dotProduct_smul, smul_dotProduct, smul_eq_mul, dotProduct_comm (_ *ᵥ v), Lat.quad_comm hL.inv.1 _ v, h3, h4]
  --> ⊢ ((0 - D * 0 - D * (0 - D * v ⬝ᵥ (lap Λ M)⁻¹ *ᵥ v ∘ θ)) / 2 - beta * 0) / kap - D ^ 2 / (2 * kap) / (4 * π ^ 2) * (4 * π ^ 2 * v ⬝ᵥ (lap Λ M)⁻¹ *ᵥ v ∘ θ) ≤ 0
  exact le_of_eq (by field)

#pace
theorem integral_th (ht : 0 < t) : ∫ k, th t k ∂leb = 4 * π ^ 2 := by simp [← spec_leb.Phi ht, Phi, mom, nsq]

def lam (s t : ℝ) : ℝ := (1 - exp (-(1 / (4 * t)))) / (1 - exp (-(1 / (4 * s))))

#pace
theorem lam_pos (hs : 0 < s) (ht : 0 < t) : 0 < lam s t := div_pos (by simpa) (by simpa)

#pace
theorem screened (hν : Spec (covS M) ν) (hM : 0 < M) (h0 : 0 ≤ D) (hD : D ≤ M) (hρ : ∀ τ, 0 < τ → ρ ≤ Phi (covS M) 0 τ) (hs : 0 < s) (ht : s ≤ t) :
    lam s t * ∫ k, th s k * scr M D k ^ 2 ∂ν + ((1 - lam s t) * (ρ * (1 - D / M) ^ 2) -
      D ^ 2 / (2 * kap) * (1 / M - (∫ k, th t k * (uu k + M)⁻¹ ∂leb) / (4 * π ^ 2))) ≤ ∫ k, th t k * scr M D k ^ 2 ∂ν := by
  obtain ⟨B, h⟩ := refl_scr hν hM D
  --> B : ℝ
  --> h : Refl (fun x => ker ν (fun k => scr M D k ^ 2) x - D ^ 2 / (2 * kap) / (4 * π ^ 2) * ker leb (fun k => (uu k + M)⁻¹) x) B
  have c1 := (continuous_scr hM D).fun_pow 2
  --> c1 : Continuous fun i => scr M D i ^ 2
  have c2 := continuous_res hM
  --> c2 : Continuous fun k => (uu k + M)⁻¹
  have := kap_pos
  --> this : 0 < kap
  have e {t} (ht : 0 < t) := ((hν.Phi_ker ht c1).sub ((spec_leb.Phi_ker ht c2).mul_left (D ^ 2 / (2 * kap) / (4 * π ^ 2)))).tsum_eq
  --> e : ∀ {t : ℝ}, 0 < t → ∑' (b : Site), (ker ν (fun i => scr M D i ^ 2) b * (nsq b ^ 0 * rexp (-(1 / (4 * t)) * nsq b)) - D ^ 2 / (2 * kap) / (4 * π ^ 2) * (ker leb (fun k => (uu k + M)⁻¹) b * (nsq b ^ 0 * rexp (-(1 / (4 * t)) * nsq b)))) = ∫ (k : ℝ × ℝ), th t k * scr M D k ^ 2 ∂ν - D ^ 2 / (2 * kap) / (4 * π ^ 2) * ∫ (k : ℝ × ℝ), th t k * (uu k + M)⁻¹ ∂leb
  simp only [← mul_assoc _ (ker ..), ← sub_mul] at e
  --> e : ∀ {t : ℝ}, 0 < t → ∑' (b : Site), (ker ν (fun i => scr M D i ^ 2) b - D ^ 2 / (2 * kap) / (4 * π ^ 2) * ker leb (fun k => (uu k + M)⁻¹) b) * … = …
  have h1 (k) : (uu k + M)⁻¹ ≤ M⁻¹ := inv_anti₀ hM (by simp [uu_nonneg])
  have h2 {t} (ht : 0 < t) : ∫ k, th t k * (uu k + M)⁻¹ ∂leb ≤ 4 * π ^ 2 * M⁻¹ := by
    rw [← integral_th ht, ← integral_mul_const]
    --> ⊢ ∫ (k : ℝ × ℝ), th t k * (uu k + M)⁻¹ ∂leb ≤ ∫ (a : ℝ × ℝ), th t a * M⁻¹ ∂leb
    exact spec_leb.mono (fun k => mul_le_mul_of_nonneg_left (h1 k) (th_nonneg ..)) ((continuous_th _).mul c2)
  replace h := h.ratio (ρ := ρ * (1 - D / M) ^ 2 - D ^ 2 / (2 * kap) / (4 * π ^ 2) * (4 * π ^ 2 * M⁻¹)) (τ := 1 / (4 * t)) (γ := 1 / (4 * s))
    (fun τ hτ => by
      --> τ : ℝ;  hτ : 0 < τ
      --> ⊢ ρ * (1 - D / M) ^ 2 - D ^ 2 / (2 * kap) / (4 * π ^ 2) * (4 * π ^ 2 * M⁻¹) ≤ Phi (fun x => ker ν (fun k => scr M D k ^ 2) x - D ^ 2 / (2 * kap) / (4 * π ^ 2) * ker leb (fun k => (uu k + M)⁻¹) x) 0 τ
      have ht : 0 < 1 / (4 * τ) := by positivity
      grw [hρ τ hτ, show τ = 1 / (4 * (1 / (4 * τ))) by field, hν.Phi ht, Phi, mom, e ht, ← integral_mul_const]
      --> ⊢ ∫ (a : ℝ × ℝ), th (1 / (4 * τ)) a * (1 - D / M) ^ 2 ∂ν - … ≤ ∫ (k : ℝ × ℝ), th (1 / (4 * τ)) k * scr M D k ^ 2 ∂ν - D ^ 2 / (2 * kap) / (4 * π ^ 2) * ∫ (k : ℝ × ℝ), th (1 / (4 * τ)) k * (uu k + M)⁻¹ ∂leb
      gcongr ?_ - _ * ?_
      --> ⊢ ∫ (a : ℝ × ℝ), th (1 / (4 * τ)) a * (1 - D / M) ^ 2 ∂ν ≤ ∫ (k : ℝ × ℝ), th (1 / (4 * τ)) k * scr M D k ^ 2 ∂ν
      · exact hν.mono (fun k => mul_le_mul_of_nonneg_left (pow_le_pow_left₀ (by simpa [div_le_one hM]) (by grw [scr, h1]; rfl) 2)
          (th_nonneg ..)) (hg := (continuous_th _).mul c1)
      --> ⊢ ∫ (k : ℝ × ℝ), th (1 / (4 * τ)) k * (uu k + M)⁻¹ ∂leb ≤ 4 * π ^ 2 * M⁻¹
      · exact h2 ht)
    (by have := hs.trans_le ht; positivity) (by gcongr)
  --> h : (1 - rexp (-(1 / (4 * t)))) * (Phi … 0 (1 / (4 * s)) - (ρ * (1 - D / M) ^ 2 - D ^ 2 / (2 * kap) / (4 * π ^ 2) * (4 * π ^ 2 * M⁻¹))) ≤ (1 - rexp (-(1 / (4 * s)))) * (Phi (fun x => ker ν (fun k => scr M D k ^ 2) x - D ^ 2 / (2 * kap) / (4 * π ^ 2) * ker leb (fun k => (uu k + M)⁻¹) x) 0 (1 / (4 * t)) - (ρ * (1 - D / M) ^ 2 - D ^ 2 / (2 * kap) / (4 * π ^ 2) * (4 * π ^ 2 * M⁻¹)))
  rw [← div_le_iff₀' (by simpa), mul_div_right_comm, ← lam, Phi, mom, mom, e hs, e (hs.trans_le ht)] at h
  --> h : lam s t * (∫ (k : ℝ × ℝ), th s k * scr M D k ^ 2 ∂ν - D ^ 2 / (2 * kap) / (4 * π ^ 2) * ∫ (k : ℝ × ℝ), th s k * (uu k + M)⁻¹ ∂leb - …) ≤ ∫ (k : ℝ × ℝ), th t k * scr M D k ^ 2 ∂ν - D ^ 2 / (2 * kap) / (4 * π ^ 2) * ∫ (k : ℝ × ℝ), th t k * (uu k + M)⁻¹ ∂leb - …
  replace h2 := mul_le_mul_of_nonneg_left (h2 hs) (lam_pos hs (hs.trans_le ht)).le
  --> h2 : lam s t * ∫ (k : ℝ × ℝ), th s k * (uu k + M)⁻¹ ∂leb ≤ lam s t * (4 * π ^ 2 * M⁻¹)
  generalize ∫ k, th s k * _⁻¹ ∂leb = a, ∫ k, th t k * _⁻¹ ∂leb = b at *
  --> a b : ℝ
  --> h : lam s t * (… - D ^ 2 / (2 * kap) / (4 * π ^ 2) * a - …) ≤ … - D ^ 2 / (2 * kap) / (4 * π ^ 2) * b - …
  --> h2 : lam s t * a ≤ lam s t * (4 * π ^ 2 * M⁻¹)
  --> ⊢ … + (… - D ^ 2 / (2 * kap) * (1 / M - b / (4 * π ^ 2))) ≤ …
  linear_combination (norm := exact le_of_eq (by field)) h + D ^ 2 / (2 * kap) / (4 * π ^ 2) * h2

#pace
theorem th_heat (hs : 16 ≤ s) (ht : 16 ≤ t) : (t / (s + t) - t / 10 ^ 26) / tl ^ 2 * (4 * π ^ 2) ≤ ∫ k, th t k * exp (-s * uu k) ∂leb := by
  have := tl_pos
  --> this : 0 < tl
  have h0 : 0 < s := by positivity
  refine le_of_eq_of_le ?_ (spec_leb.mono (f := fun k => (t / (s + t) * th (s + t) k - t / 10 ^ 26) / tl ^ 2) fun k => ?_)
  --> ⊢ … = ∫ (k : ℝ × ℝ), (t / (s + t) * th (s + t) k - t / 10 ^ 26) / tl ^ 2 ∂leb
  · rw [integral_div, integral_sub (spec_leb.int (by fun_prop)) (spec_leb.int continuous_const), integral_const_mul,
      integral_th (by positivity), integral_const, spec_leb.mass, if_pos rfl, smul_eq_mul]
    --> ⊢ … = (t / (s + t) * (4 * π ^ 2) - 4 * π ^ 2 * (t / 10 ^ 26)) / tl ^ 2
    ring
  --> k : ℝ × ℝ  ⊢ (t / (s + t) * th (s + t) k - t / 10 ^ 26) / tl ^ 2 ≤ th t k * rexp (-s * uu k)
  rw [div_le_iff₀ (by positivity)]
  --> ⊢ t / (s + t) * th (s + t) k - t / 10 ^ 26 ≤ th t k * rexp (-s * uu k) * tl ^ 2
  have h1 : 1 ≤ 4 * π := by linarith [two_le_pi]
  exact le_of_mul_le_mul_left (a := 4 * π * s) (by
    --> ⊢ 4 * π * s * (t / (s + t) * th (s + t) k - t / 10 ^ 26) ≤ 4 * π * s * (th t k * rexp (-s * uu k) * tl ^ 2)
    linear_combination neg_le_of_abs_le (th_mul hs ht k) + s * t / 10 ^ 26 * h1 +
      mul_le_mul_of_nonneg_right (th_le (t := s) (by linarith) k) (th_nonneg t k)) (by positivity)

end

end DG.IR

end

section -- IR.Trace



/-! The gain in a box, from Jensen's inequality in the eigenbasis of the Laplacian. -/

namespace DG.IR

set_option maxHeartbeats 200000

open Filter Topology Problem Real MeasureTheory Matrix

noncomputable section

variable {Λ : Finset Site} {e : Λ → Λ → ℝ} {u f : Λ → ℝ} {M M' t : ℝ} {A : Matrix Λ Λ ℝ} {ν : Measure (ℝ × ℝ)}

#pace
theorem Eig.heat {n : ℕ} {e u} (h : Eig (box n) e u) (hM : 0 ≤ M) (hν : Spec (covS M) ν) (ht : 0 ≤ t) :
    (2 * n + 1) ^ 2 * (1 - 4 * t / (2 * n + 1)) * heat ν t ≤
      ∑ i, exp (-t * u i) * (e i ⬝ᵥ covM (kap • (lap (box n) M)⁻¹) *ᵥ e i) := by
  refine le_trans ?_ (Finset.sum_le_sum fun i _ => mul_le_mul_of_nonneg_left (covS_le hM (e i)) (exp_pos _).le)
  --> ⊢ … ≤ ∑ i, rexp (-t * u i) * ∑ i_1, ∑ j, e i i_1 * e i j * covS M (↑i_1 - ↑j)
  simp only [← hν.amp]
  --> ⊢ … ≤ ∑ x, rexp (-t * u x) * ∫ (k : ℝ × ℝ), IR.amp Finset.univ Subtype.val (e x) k ∂ν
  rw [← hν.sum _ _ (by fun_prop), IR.heat, ← integral_const_mul]
  --> ⊢ ∫ (a : ℝ × ℝ), … * rexp (-t * uu a) ∂ν ≤ ∫ (k : ℝ × ℝ), ∑ i, rexp (-t * u i) * IR.amp Finset.univ Subtype.val (e i) k ∂ν
  refine hν.mono fun k => ?_
  --> k : ℝ × ℝ  ⊢ … * rexp (-t * uu k) ≤ …
  have h1 := h.amp (h.eig 0) k
  --> h1 : ∑ i, (u i + 0) * IR.amp Finset.univ Subtype.val (e i) k = ∑ x, ∑ y, lap (box n) 0 x y * cos (ph k (↑y - ↑x))
  have h2 := box_wave n k
  --> h2 : ∑ x ∈ box n, ∑ y ∈ box n, lapK 0 (x - y) * cos (ph k (y - x)) = (2 * ↑n + 1) * (2 * ↑n * uu k + 4)
  simp only [← Finset.sum_coe_sort (box n)] at h2
  --> h2 : ∑ i, ∑ i_1, lapK 0 (↑i - ↑i_1) * cos (ph k (↑i_1 - ↑i)) = (2 * ↑n + 1) * (2 * ↑n * uu k + 4)
  simp only [lap, of_apply, h2, add_zero] at h1
  --> h1 : ∑ x, u x * IR.amp Finset.univ Subtype.val (e x) k = (2 * ↑n + 1) * (2 * ↑n * uu k + 4)
  calc _ ≤ ∑ i, exp (-t * uu k) * (t * uu k + 1 - t * u i) * IR.amp .univ Subtype.val (e i) k := by
        simp only [mul_assoc (exp _), sub_mul (t * uu k + 1), mul_assoc t, ← Finset.mul_sum, Finset.sum_sub_distrib, h1, h.sum_amp,
          Lat.card_box]
        --> ⊢ … ≤ rexp (-t * uu k) * ((t * uu k + 1) * ↑((2 * n + 1) ^ 2) - t * ((2 * ↑n + 1) * (2 * ↑n * uu k + 4)))
        push_cast
        --> ⊢ … ≤ rexp (-t * uu k) * ((t * uu k + 1) * (2 * ↑n + 1) ^ 2 - …)
        field_simp
        --> ⊢ 2 * ↑n + 1 - 4 * t ≤ (2 * ↑n + 1) * (t * uu k + 1) - t * (2 * ↑n * uu k + 4)
        linear_combination t * uu_nonneg k
    _ ≤ _ := by
      refine Finset.sum_le_sum fun i _ => mul_le_mul_of_nonneg_right ?_ (amp_nonneg ..)
      --> i : ↥(box n);  x✝ : i ∈ Finset.univ  ⊢ rexp (-t * uu k) * (t * uu k + 1 - t * u i) ≤ rexp (-t * u i)
      rw [← le_div_iff₀' (exp_pos _), ← exp_sub]
      --> ⊢ t * uu k + 1 - t * u i ≤ rexp (-t * u i - -t * uu k)
      exact le_trans (by linarith) (add_one_le_exp _)

#pace
theorem fBox_gain (hg : ContinuousWithinAt gauss (Set.Ici 0) 0) (h0 : 0 ≤ M) (hM : M < M') (hν : Spec (covS M) ν)
    {α : Type*} {T : Finset α} {c t : α → ℝ} (hc : ∀ j ∈ T, 0 ≤ c j ∧ 0 ≤ t j)
    (hu : ∀ u, 0 < u → ∑ j ∈ T, c j * exp (-t j * u) ≤ (u + M)⁻¹ - (u + M')⁻¹) (n : ℕ) :
    fBox M n ≤ fBox M' n + (gauss M - gauss M') - kap * ∑ j ∈ T, c j * ((1 - 4 * t j / (2 * n + 1)) * heat ν (t j)) := by
  obtain ⟨e, u, h⟩ := exists_eig (box n)
  --> e : ↥(box n) → ↥(box n) → ℝ;  u : ↥(box n) → ℝ;  h : Eig (box n) e u
  have h0' := h0.trans hM.le
  --> h0' : 0 ≤ M'
  have h1 : ∑ i, (log (u i + M') - log (u i + M)) ≤ 2 * (box n).card * (gauss M - gauss M') := by
    rcases h0.eq_or_lt with rfl | h0
    --> h0 : 0 ≤ 0;  hM : 0 < M';  hν : Spec (covS 0) ν
    --> hu : ∀ (u : ℝ), 0 < u → ∑ j ∈ T, c j * rexp (-t j * u) ≤ (u + 0)⁻¹ - (u + M')⁻¹
    --> ⊢ ∑ i, (log (u i + M') - log (u i + 0)) ≤ 2 * ↑(box n).card * (gauss 0 - gauss M')
    · refine le_of_tendsto_of_tendsto (b := 𝓝[>] 0) (ContinuousAt.continuousWithinAt (f := fun M => ∑ i, (log (u i + M') - log (u i + M))) ?_)
        (((hg.mono Set.Ioi_subset_Ici_self).tendsto.sub_const _).const_mul _) ?_
      --> ⊢ ContinuousAt (fun M => ∑ i, (log (u i + M') - log (u i + M))) 0
      · exact tendsto_finsetSum _ fun i _ => ((tendsto_id.const_add _).log (by simpa using (h.pos i).ne')).const_sub _
      --> ⊢ (fun M => ∑ i, (log (u i + M') - log (u i + M))) ≤ᶠ[𝓝[>] 0] fun x => 2 * ↑(box n).card * (gauss x - gauss M')
      · filter_upwards [Ioo_mem_nhdsGT hM] with x hx using h.gauss hx.1 hx.2.le
    --> h0 : 0 < M
    · exact h.gauss h0 hM.le
  have h2 := log_theta_sub_le ((lap_posDef (box n) h0).inv.smul kap_pos) ((lap_posDef (box n) h0').inv.smul kap_pos)
  --> h2 : log (theta (kap • (lap (box n) M)⁻¹)) - log (theta (kap • (lap (box n) M')⁻¹)) ≤ ((kap • (lap (box n) M')⁻¹ - kap • (lap (box n) M)⁻¹) * covM (kap • (lap (box n) M)⁻¹)).trace
  rw [← smul_sub, ← neg_sub (lap _ M)⁻¹, Matrix.smul_mul, neg_mul, trace_smul, trace_neg,
    h.trace (f := fun i => (u i + M)⁻¹ - (u i + M')⁻¹) fun i => by rw [sub_mulVec, h.inv h0, h.inv h0', sub_smul], smul_eq_mul] at h2
  --> h2 : … ≤ kap * -∑ i, ((u i + M)⁻¹ - (u i + M')⁻¹) * e i ⬝ᵥ covM (kap • (lap (box n) M)⁻¹) *ᵥ e i
  have h3 := Finset.sum_le_sum (s := .univ) fun i _ =>
    mul_le_mul_of_nonneg_right (hu _ (h.pos i)) (Lat.psd_quad (cov_psd _ h0) (e i))
  --> h3 : ∑ i, (∑ j ∈ T, c j * rexp (-t j * u i)) * e i ⬝ᵥ covM (kap • (lap (box n) M)⁻¹) *ᵥ e i ≤ ∑ i, ((u i + M)⁻¹ - (u i + M')⁻¹) * e i ⬝ᵥ covM (kap • (lap (box n) M)⁻¹) *ᵥ e i
  have h4 := Finset.sum_le_sum fun j hj => mul_le_mul_of_nonneg_left (h.heat h0 hν (hc j hj).2) (hc j hj).1
  --> h4 : ∑ i ∈ T, c i * ((2 * ↑n + 1) ^ 2 * (1 - 4 * t i / (2 * ↑n + 1)) * heat ν (t i)) ≤ ∑ i ∈ T, c i * ∑ i_1, rexp (-t i * u i_1) * e i_1 ⬝ᵥ covM (kap • (lap (box n) M)⁻¹) *ᵥ e i_1
  simp only [Finset.sum_mul] at h3
  --> h3 : ∑ x, ∑ i ∈ T, c i * rexp (-t i * u x) * e x ⬝ᵥ covM (kap • (lap (box n) M)⁻¹) *ᵥ e x ≤ …
  rw [Finset.sum_comm] at h3
  --> h3 : ∑ y ∈ T, ∑ x, c y * rexp (-t y * u x) * … ≤ …
  simp only [mul_assoc, mul_left_comm (c _) (_ ^ 2), ← Finset.mul_sum] at h3 h4
  --> h3 : ∑ x ∈ T, c x * ∑ i, rexp (-t x * u i) * … ≤ ∑ i, ((u i + M)⁻¹ - (u i + M')⁻¹) * e i ⬝ᵥ covM (kap • (lap (box n) M)⁻¹) *ᵥ e i
  --> h4 : (2 * ↑n + 1) ^ 2 * ∑ i ∈ T, c i * ((1 - 4 * t i / (2 * ↑n + 1)) * heat ν (t i)) ≤ …
  rw [Finset.sum_sub_distrib, Lat.card_box] at h1
  --> h1 : ∑ x, log (u x + M') - ∑ x, log (u x + M) ≤ 2 * ↑((2 * n + 1) ^ 2) * (gauss M - gauss M')
  push_cast at h1
  --> h1 : ∑ x, log (u x + M') - ∑ x, log (u x + M) ≤ 2 * (2 * ↑n + 1) ^ 2 * (gauss M - gauss M')
  rw [fBox, fBox, div_le_iff₀ (by positivity), sub_mul, add_mul, div_mul_cancel₀ _ (by positivity), h.log_theta h0, h.log_theta h0']
  --> ⊢ (↑(box n).card * (log π - log beta) - ∑ i, log (u i + M)) / 2 + log (theta (kap • (lap (box n) M)⁻¹)) ≤ (↑(box n).card * (log π - log beta) - ∑ i, log (u i + M')) / 2 + log (theta (kap • (lap (box n) M')⁻¹)) + (gauss M - gauss M') * (2 * ↑n + 1) ^ 2 - (kap * …) * (2 * ↑n + 1) ^ 2
  linear_combination h1 / 2 + h2 + mul_le_mul_of_nonneg_left (h4.trans h3) kap_pos.le

end

end DG.IR

end

section -- Ladder.Cone



/-! Griffiths' inequality, two replicas, and power sums. -/

namespace DG.Ladder

open Filter Topology Real Finset

noncomputable section

variable {α ι : Type} {K : Set (α → ℝ)} {f g : α → ℝ} {c s : ℝ}

abbrev Sg (s : ℝ) : Prop := s = 1 ∨ s = -1

#pace
theorem sgP : Sg 1 := .inl rfl

#pace
theorem sgA : Sg (-1) := .inr rfl

#pace
theorem Gen.dual (h : Gen K f) (hK : ∀ f ∈ K, ∀ g ∈ K, f * g ∈ K) (T : Finset α) :
    ∀ μ : α → ℝ, (∀ g ∈ K, 0 ≤ ∑ a ∈ T, μ a * g a) → ∀ g ∈ K, 0 ≤ ∑ a ∈ T, μ a * f a * g a := by
  induction h <;> intro μ hμ g hg
  --> a✝ : f✝ ∈ K;  μ : α → ℝ;  hμ : ∀ g ∈ K, 0 ≤ ∑ a ∈ T, μ a * g a;  g : α → ℝ;  hg : g ∈ K
  --> ⊢ 0 ≤ ∑ a ∈ T, μ a * f✝ a * g a
  case base h => simpa only [mul_assoc, Pi.mul_apply] using hμ _ (hK _ h g hg)
  --> c✝ : ℝ;  a✝ : 0 ≤ c✝;  μ : α → ℝ;  hμ : ∀ g ∈ K, 0 ≤ ∑ a ∈ T, μ a * g a;  g : α → ℝ;  hg : g ∈ K
  --> ⊢ 0 ≤ ∑ a ∈ T, μ a * (fun x => c✝) a * g a
  case const c h => simpa only [sum_mul, mul_right_comm _ c] using mul_nonneg (hμ g hg) h
  --> a✝¹ : Gen K f✝;  a✝ : Gen K g✝
  --> a_ih✝¹ : ∀ (μ : α → ℝ), (∀ g ∈ K, 0 ≤ ∑ a ∈ T, μ a * g a) → ∀ g ∈ K, 0 ≤ ∑ a ∈ T, μ a * f✝ a * g a
  --> a_ih✝ : ∀ (μ : α → ℝ), (∀ g ∈ K, 0 ≤ ∑ a ∈ T, μ a * g a) → ∀ g ∈ K, 0 ≤ ∑ a ∈ T, μ a * g✝ a * g a
  --> μ : α → ℝ;  hμ : ∀ g ∈ K, 0 ≤ ∑ a ∈ T, μ a * g a;  g : α → ℝ;  hg : g ∈ K
  --> ⊢ 0 ≤ ∑ a ∈ T, μ a * (fun a => f✝ a * g✝ a) a * g a
  case mul h1 h2 => simpa only [mul_assoc] using h2 _ (h1 μ hμ) g hg
  --> f✝ : β✝ → α → ℝ;  a✝¹ : ∀ (n : β✝), Gen K (f✝ n);  a✝ : ∀ (a : α), HasSum (fun x => f✝ x a) (g✝ a)
  --> a_ih✝ : ∀ (n : β✝) (μ : α → ℝ), (∀ g ∈ K, 0 ≤ ∑ a ∈ T, μ a * g a) → ∀ g ∈ K, 0 ≤ ∑ a ∈ T, μ a * f✝ n a * g a
  --> μ : α → ℝ;  hμ : ∀ g ∈ K, 0 ≤ ∑ a ∈ T, μ a * g a;  g : α → ℝ;  hg : g ∈ K
  --> ⊢ 0 ≤ ∑ a ∈ T, μ a * g✝ a * g a
  case hasSum h ih => exact (hasSum_sum fun a _ => ((h a).mul_left _).mul_right _).nonneg fun n => ih n μ hμ g hg

#pace
theorem Gen.nonneg (h : Gen K f) (T : Finset α) (h1 : 1 ∈ K) (hK : ∀ f ∈ K, ∀ g ∈ K, f * g ∈ K)
    (h0 : ∀ g ∈ K, 0 ≤ ∑ a ∈ T, g a) : 0 ≤ ∑ a ∈ T, f a := by
  simpa using h.dual hK T 1 (by simpa using h0) 1 h1

#pace
theorem Gen.congr (h : Gen K f) (e : ∀ a, f a = g a) : Gen K g := funext e ▸ h

#pace
theorem Gen.sum [Fintype ι] {f : ι → α → ℝ} (h : ∀ i, Gen K (f i)) : Gen K fun a => ∑ i, f i a :=
  .hasSum h fun _ => hasSum_fintype _

#pace
theorem Gen.add (hf : Gen K f) (hg : Gen K g) : Gen K fun a => f a + g a :=
  (Gen.sum (f := ![f, g]) (Fin.forall_fin_two.2 ⟨hf, hg⟩)).congr fun _ => Fin.sum_univ_two _

#pace
theorem Gen.pow (h : Gen K f) : ∀ n : ℕ, Gen K fun a => f a ^ n
  | 0 => (Gen.const zero_le_one).congr fun _ => (pow_zero _).symm
  | n + 1 => ((h.pow n).mul h).congr fun _ => (pow_succ ..).symm

#pace
theorem Gen.cosh (h : Gen K f) (hs : |s| ≤ 1) : Gen K fun a => exp (f a) + s * exp (-f a) := by
  have e (x : ℝ) : HasSum (fun n : ℕ => x ^ n / n.factorial) (exp x) := exp_eq_exp_ℝ ▸ NormedSpace.expSeries_div_hasSum_exp x
  refine .hasSum (fun n => .mul (.const (c := (1 + s * (-1) ^ n) / n.factorial) (div_nonneg ?_ (by simp))) (h.pow n))
    fun a => ((e _).add ((e _).mul_left s)).congr_fun fun n => by rw [neg_pow (f a)]; /-> a : α;  n : ℕ  ⊢ (1 + s * (-1) ^ n) / ↑n.factorial * f a ^ n = f a ^ n / ↑n.factorial + s * ((-1) ^ n * f a ^ n / ↑n.factorial) -/ ring
  --> n : ℕ  ⊢ 0 ≤ 1 + s * (-1) ^ n
  rcases neg_one_pow_eq_or ℝ n with e | e <;> rw [e] <;> linarith [abs_le.1 hs]

#pace
theorem Gen.exp (h : Gen K f) : Gen K fun a => exp (f a) := (h.cosh (s := 0) (by simp)).congr (by simp)

variable [Fintype ι]

#pace
theorem gauss_psd [Fintype α] (hc : 0 ≤ c) (w : α → ℝ) (v : α → ι → ℝ) :
    (Matrix.of fun a b => w a * w b * exp (c * ∑ i, v a i * v b i)).PosSemidef := by
  refine Lat.psd_of_quad (Lat.herm_of_apply fun a b => by simp only [Matrix.of_apply, mul_comm]) fun x => ?_
  --> x : α → ℝ  ⊢ 0 ≤ x ⬝ᵥ (Matrix.of fun a b => w a * w b * rexp (c * ∑ i, v a i * v b i)).mulVec x
  rw [Lat.quad_eq, ← Fintype.sum_prod_type']
  --> ⊢ 0 ≤ ∑ x_1, x x_1.1 * x x_1.2 * Matrix.of (fun a b => w a * w b * rexp (c * ∑ i, v a i * v b i)) x_1.1 x_1.2
  refine Gen.nonneg (K := .range fun (f : α → ℝ) (p : α × α) => f p.1 * f p.2)
    (.mul (.base ⟨x, rfl⟩) (.mul (.base ⟨w, rfl⟩) (.exp (.mul (.const hc) (.sum fun i => .base ⟨(v · i), rfl⟩))))) _
    ⟨1, funext fun _ => mul_one _⟩ ?_ ?_
  --> ⊢ ∀ f ∈ Set.range fun f p => f p.1 * f p.2, ∀ g ∈ Set.range fun f p => f p.1 * f p.2, f * g ∈ Set.range fun f p => f p.1 * f p.2
  · rintro _ ⟨f, rfl⟩ _ ⟨g, rfl⟩
    --> f g : α → ℝ
    --> ⊢ (fun f p => f p.1 * f p.2) f * (fun f p => f p.1 * f p.2) g ∈ Set.range fun f p => f p.1 * f p.2
    exact ⟨f * g, funext fun _ => mul_mul_mul_comm ..⟩
  --> ⊢ ∀ g ∈ Set.range fun f p => f p.1 * f p.2, 0 ≤ ∑ a, g a
  · rintro _ ⟨f, rfl⟩
    --> f : α → ℝ  ⊢ 0 ≤ ∑ a, (fun f p => f p.1 * f p.2) f a
    simp only [Fintype.sum_prod_type, ← sum_mul_sum, mul_self_nonneg]

def Mono (ι : Type) [Fintype ι] : Set ((ι → ℤ) → ℝ) :=
  (fun f u => ∏ i, f i (u i)) '' {f : ι → ℤ → ℝ | ∀ i k, 0 ≤ k → |f i (-k)| ≤ f i k}

#pace
theorem gen_even {f : ι → ℤ → ℝ} (h : ∀ i k, f i (-k) = f i k) (h0 : ∀ i k, 0 ≤ f i k) :
    Gen (Mono ι) fun u => ∏ i, f i (u i) := .base ⟨f, fun i k _ => by rw [h, abs_of_nonneg (h0 ..)], rfl⟩

variable [DecidableEq ι]

#pace
theorem gen_apply (i : ι) : Gen (Mono ι) fun u => toR u i :=
  .base ⟨fun j k => if j = i then k else 1, fun j k hk => by dsimp only; split_ifs <;> simp [abs_le, hk], by simp [toR]⟩

def cut (n : ℕ) : Finset ℤ := Icc (-n) n

#pace
theorem neg_mem_cut {n : ℕ} {k : ℤ} : -k ∈ cut n ↔ k ∈ cut n := by simp only [cut, mem_Icc]; /-> ⊢ -↑n ≤ -k ∧ -k ≤ ↑n ↔ -↑n ≤ k ∧ k ≤ ↑n -/ omega

#pace
theorem mem_cut (k : ℤ) : ∀ᶠ n in atTop, k ∈ cut n := (eventually_ge_atTop k.natAbs).mono fun n _ => mem_Icc.2 (by omega)

#pace
theorem tendsto_cut {F : (ι → ℤ) → ℝ} (h : HasSum F c) :
    Tendsto (fun n => ∑ u ∈ Fintype.piFinset fun _ => cut n, F u) atTop (𝓝 c) :=
  h.comp (tendsto_atTop.2 fun T => (eventually_all_finset T).2 fun u _ =>
    (eventually_all.2 fun i => mem_cut (u i)).mono fun _ => Fintype.mem_piFinset.2)

#pace
/-- Griffiths' first inequality. -/
theorem Gen.griffiths {F : (ι → ℤ) → ℝ} (h : Gen (Mono ι) F) (hF : HasSum F c) : 0 ≤ c := by
  refine ge_of_tendsto' (tendsto_cut hF) fun n => h.nonneg _ ⟨1, by simp, by ext; simp⟩ ?_ ?_
  --> n : ℕ  ⊢ ∀ f ∈ Mono ι, ∀ g ∈ Mono ι, f * g ∈ Mono ι
  · rintro _ ⟨f, hf, rfl⟩ _ ⟨g, hg, rfl⟩
    --> f : ι → ℤ → ℝ;  hf : f ∈ {f | ∀ (i : ι) (k : ℤ), 0 ≤ k → |f i (-k)| ≤ f i k};  g : ι → ℤ → ℝ
    --> hg : g ∈ {f | ∀ (i : ι) (k : ℤ), 0 ≤ k → |f i (-k)| ≤ f i k}
    --> ⊢ (fun f u => ∏ i, f i (u i)) f * (fun f u => ∏ i, f i (u i)) g ∈ Mono ι
    exact ⟨f * g, fun i k hk => (abs_mul ..).trans_le
      (mul_le_mul (hf i k hk) (hg i k hk) (abs_nonneg _) ((abs_nonneg _).trans (hf i k hk))), funext fun _ => prod_mul_distrib⟩
  --> n : ℕ  ⊢ ∀ g ∈ Mono ι, 0 ≤ ∑ a ∈ Fintype.piFinset fun x => cut n, g a
  rintro _ ⟨f, hf, rfl⟩
  --> f : ι → ℤ → ℝ;  hf : f ∈ {f | ∀ (i : ι) (k : ℤ), 0 ≤ k → |f i (-k)| ≤ f i k}
  --> ⊢ 0 ≤ ∑ a ∈ Fintype.piFinset fun x => cut n, (fun f u => ∏ i, f i (u i)) f a
  rw [← prod_univ_sum]
  --> ⊢ 0 ≤ ∏ i, ∑ j ∈ cut n, f i j
  refine prod_nonneg fun i _ => ?_
  --> i : ι;  x✝ : i ∈ univ  ⊢ 0 ≤ ∑ j ∈ cut n, f i j
  have e : ∑ k ∈ cut n, f i (-k) = ∑ k ∈ cut n, f i k := sum_equiv (.neg _) (fun _ => neg_mem_cut.symm) fun _ _ => rfl
  suffices 0 ≤ ∑ k ∈ cut n, (f i k + f i (-k)) by rw [sum_add_distrib] at this; /-> this : 0 ≤ ∑ x ∈ cut n, f i x + ∑ x ∈ cut n, f i (-x) -/ linarith
  refine sum_nonneg fun k _ => ?_
  --> k : ℤ;  x✝ : k ∈ cut n  ⊢ 0 ≤ f i k + f i (-k)
  rcases show 0 ≤ k ∨ 0 ≤ -k by omega with hk | hk <;> linarith [abs_le.1 (hf i _ hk), congrArg (f i) (neg_neg k)]

/-- The indicator of a parity class. -/
def par (p : ι → ZMod 2) (u : ι → ℤ) : ℝ := ∏ i, if u i = p i then 1 else 0

#pace
theorem par_eq (p : ι → ZMod 2) (u : ι → ℤ) : par p u = if (fun i => (u i : ZMod 2)) = p then 1 else 0 := by
  simp [par, prod_boole, funext_iff]

#pace
theorem gen_par (p : ι → ZMod 2) : Gen (Mono ι) (par p) :=
  gen_even (f := fun i k => if k = p i then 1 else 0) (by simp) fun _ _ => by positivity

#pace
theorem summable_par {F : (ι → ℤ) → ℝ} (h : Summable F) (p : ι → ZMod 2) : Summable fun u => par p u * F u :=
  h.norm.of_norm_bounded fun u => by rw [par_eq]; /-> ⊢ ‖(if (fun i => ↑(u i)) = p then 1 else 0) * F u‖ ≤ ‖F u‖ -/ split_ifs <;> simp

#pace
theorem replica {F G : (ι → ℤ) → ℝ} (hF : Summable F) (hG : Summable G) :
    ∑' u : (ι → ℤ) × (ι → ℤ), F (u.1 + u.2) * G (u.1 - u.2) = ∑ p, (∑' u, par p u * F u) * ∑' u, par p u * G u := by
  rw [← (hasSum_sum fun p _ => Lat.hasSum_mul (summable_par hF p) (summable_par hG p)).tsum_eq, eq_comm]
  --> ⊢ ∑' (b : (ι → ℤ) × (ι → ℤ)), ∑ i, par i b.1 * F b.1 * (par i b.2 * G b.2) = …
  simp only [par_eq, ite_mul, mul_ite, one_mul, zero_mul, mul_zero, sum_ite_eq, mem_univ, if_true]
  --> ⊢ (∑' (b : (ι → ℤ) × (ι → ℤ)), if (fun i => ↑(b.1 i)) = fun i => ↑(b.2 i) then F b.1 * G b.2 else 0) = …
  simp only [funext_iff, ZMod.intCast_eq_intCast_iff']
  --> ⊢ (∑' (b : (ι → ℤ) × (ι → ℤ)), if ∀ (x : ι), b.1 x % ↑2 = b.2 x % ↑2 then F b.1 * G b.2 else 0) = …
  have hi : Function.Injective fun p : (ι → ℤ) × (ι → ℤ) => (p.1 + p.2, p.1 - p.2) := fun p p' e => by
    --> p p' : (ι → ℤ) × (ι → ℤ)
    --> e : (fun p => (p.1 + p.2, p.1 - p.2)) p = (fun p => (p.1 + p.2, p.1 - p.2)) p'  ⊢ p = p'
    simp only [Prod.ext_iff, funext_iff, Pi.add_apply, Pi.sub_apply, ← forall_and] at e ⊢
    --> e : ∀ (x : ι), p.1 x + p.2 x = p'.1 x + p'.2 x ∧ p.1 x - p.2 x = p'.1 x - p'.2 x
    --> ⊢ ∀ (x : ι), p.1 x = p'.1 x ∧ p.2 x = p'.2 x
    exact fun i => by have := e i; omega
  rw [← hi.tsum_eq fun p hp => ⟨(fun i => (p.1 i + p.2 i) / 2, fun i => (p.1 i - p.2 i) / 2), ?_⟩]
  --> ⊢ (∑' (c : (ι → ℤ) × (ι → ℤ)), if ∀ (x : ι), (c.1 + c.2, c.1 - c.2).1 x % ↑2 = (c.1 + c.2, c.1 - c.2).2 x % ↑2 then F (c.1 + c.2, c.1 - c.2).1 * G (c.1 + c.2, c.1 - c.2).2 else 0) = …
  · exact tsum_congr fun p => if_pos fun i => by simp only [Pi.add_apply, Pi.sub_apply]; /-> p : (ι → ℤ) × (ι → ℤ);  i : ι  ⊢ (p.1 i + p.2 i) % ↑2 = (p.1 i - p.2 i) % ↑2 -/ omega
  --> p : (ι → ℤ) × (ι → ℤ)
  --> hp : p ∈ Function.support fun b => if ∀ (x : ι), b.1 x % ↑2 = b.2 x % ↑2 then F b.1 * G b.2 else 0
  --> ⊢ (fun p => (p.1 + p.2, p.1 - p.2)) (fun i => (p.1 i + p.2 i) / 2, fun i => (p.1 i - p.2 i) / 2) = p
  · simp only [Prod.ext_iff, funext_iff, Pi.add_apply, Pi.sub_apply, ← forall_and]
    --> ⊢ ∀ (x : ι), (p.1 x + p.2 x) / 2 + (p.1 x - p.2 x) / 2 = p.1 x ∧ (p.1 x + p.2 x) / 2 - (p.1 x - p.2 x) / 2 = p.2 x
    exact fun i => by have := (ite_ne_right_iff.1 hp).1 i; /-> i : ι;  this : p.1 i % ↑2 = p.2 i % ↑2  ⊢ (p.1 i + p.2 i) / 2 + (p.1 i - p.2 i) / 2 = p.1 i ∧ (p.1 i + p.2 i) / 2 - (p.1 i - p.2 i) / 2 = p.2 i -/ omega

/-- `z` is a limit of power sums of nonnegative numbers. -/
def Pow (z : ℕ → ℝ) : Prop := ∃ (α : ℕ → Type) (T : ∀ n, Finset (α n)) (x : ∀ n, α n → ℝ),
  (∀ n i, 0 ≤ x n i) ∧ ∀ L, 0 < L → Tendsto (fun n => ∑ i ∈ T n, x n i ^ L) atTop (𝓝 (z L))

variable {z : ℕ → ℝ} {L N : ℕ}

#pace
theorem Pow.nonneg (h : Pow z) (hL : 0 < L) : 0 ≤ z L :=
  have ⟨_, _, _, h0, h⟩ := h
  ge_of_tendsto' (h L hL) fun n => sum_nonneg fun i _ => pow_nonneg (h0 n i) _

#pace
theorem Pow.anti (h : Pow z) (hL : 0 < L) (hN : L ≤ N) : z N ^ L ≤ z L ^ N := by
  obtain ⟨_, T, x, h0, h⟩ := h
  --> w✝ : ℕ → Type;  T : (n : ℕ) → Finset (w✝ n);  x : (n : ℕ) → w✝ n → ℝ
  --> h0 : ∀ (n : ℕ) (i : w✝ n), 0 ≤ x n i
  --> h : ∀ (L : ℕ), 0 < L → Tendsto (fun n => ∑ i ∈ T n, x n i ^ L) atTop (𝓝 (z L))
  refine le_of_tendsto_of_tendsto' ((h N (by omega)).pow _) ((h L hL).pow _) fun n => ?_
  --> n : ℕ  ⊢ (∑ i ∈ T n, x n i ^ N) ^ L ≤ (∑ i ∈ T n, x n i ^ L) ^ N
  obtain ⟨k, rfl⟩ := Nat.exists_eq_add_of_le hN
  --> k : ℕ;  hN : L ≤ L + k  ⊢ (∑ i ∈ T n, x n i ^ (L + k)) ^ L ≤ (∑ i ∈ T n, x n i ^ L) ^ (L + k)
  have p (L) : ∀ i ∈ T n, 0 ≤ x n i ^ L := fun i _ => pow_nonneg (h0 n i) L
  obtain ⟨r, r0, hr⟩ : ∃ r, 0 ≤ r ∧ r ^ L = ∑ i ∈ T n, x n i ^ L :=
    ⟨_, rpow_nonneg (sum_nonneg (p L)) _, rpow_inv_natCast_pow (sum_nonneg (p L)) hL.ne'⟩
  rw [← hr, pow_right_comm, pow_add r, hr, sum_mul]
  --> ⊢ (∑ i ∈ T n, x n i ^ (L + k)) ^ L ≤ (∑ i ∈ T n, x n i ^ L * r ^ k) ^ L
  refine pow_le_pow_left₀ (sum_nonneg (p _)) (sum_le_sum fun i hi => (pow_add ..).trans_le ?_) _
  --> i : w✝ n;  hi : i ∈ T n  ⊢ x n i ^ L * x n i ^ k ≤ x n i ^ L * r ^ k
  exact mul_le_mul_of_nonneg_left (pow_le_pow_left₀ (h0 ..)
    (le_of_pow_le_pow_left₀ hL.ne' r0 (hr ▸ single_le_sum (p L) hi)) _) (p L i hi)

#pace
theorem Pow.sq (h : Pow z) (hL : 0 < L) : z (L + L) ≤ z L ^ 2 :=
  le_of_pow_le_pow_left₀ hL.ne' (sq_nonneg _) ((h.anti hL (by omega)).trans_eq (by ring))

#pace
theorem Pow.three (h : Pow z) (hL : 0 < L) : z (L + L) ^ 2 - z (L + L + (L + L)) ≤ (z L ^ 2 - z (L + L)) ^ 2 / 2 := by
  obtain ⟨_, T, x, h0, h⟩ := h
  --> w✝ : ℕ → Type;  T : (n : ℕ) → Finset (w✝ n);  x : (n : ℕ) → w✝ n → ℝ
  --> h0 : ∀ (n : ℕ) (i : w✝ n), 0 ≤ x n i
  --> h : ∀ (L : ℕ), 0 < L → Tendsto (fun n => ∑ i ∈ T n, x n i ^ L) atTop (𝓝 (z L))
  refine le_of_tendsto_of_tendsto' (((h _ (by omega)).pow _).sub (h _ (by omega)))
    (((((h L hL).pow _).sub (h _ (by omega))).pow _).div_const _) fun n => ?_
  --> n : ℕ
  --> ⊢ (∑ i ∈ T n, x n i ^ (L + L)) ^ 2 - ∑ i ∈ T n, x n i ^ (L + L + (L + L)) ≤ ((∑ i ∈ T n, x n i ^ L) ^ 2 - ∑ i ∈ T n, x n i ^ (L + L)) ^ 2 / 2
  simp only [← mul_two, pow_mul]
  --> ⊢ (∑ x_1 ∈ T n, (x n x_1 ^ L) ^ 2) ^ 2 - ∑ x_1 ∈ T n, ((x n x_1 ^ L) ^ 2) ^ 2 ≤ ((∑ i ∈ T n, x n i ^ L) ^ 2 - ∑ x_1 ∈ T n, (x n x_1 ^ L) ^ 2) ^ 2 / 2
  induction T n using Finset.cons_induction with
  --> ⊢ (∑ x_1 ∈ ∅, (x n x_1 ^ L) ^ 2) ^ 2 - ∑ x_1 ∈ ∅, ((x n x_1 ^ L) ^ 2) ^ 2 ≤ ((∑ i ∈ ∅, x n i ^ L) ^ 2 - ∑ x_1 ∈ ∅, (x n x_1 ^ L) ^ 2) ^ 2 / 2
  | empty => simp
  | cons a T _ ih =>
    --> h : ∀ (L : ℕ), 0 < L → Tendsto (fun n => ∑ i ∈ T✝ n, x n i ^ L) atTop (𝓝 (z L));  a : w✝ n
    --> T : Finset (w✝ n);  h✝ : a ∉ T
    --> ih : (∑ x_1 ∈ T, (x n x_1 ^ L) ^ 2) ^ 2 - ∑ x_1 ∈ T, ((x n x_1 ^ L) ^ 2) ^ 2 ≤ ((∑ i ∈ T, x n i ^ L) ^ 2 - ∑ x_1 ∈ T, (x n x_1 ^ L) ^ 2) ^ 2 / 2
    --> ⊢ (∑ x_1 ∈ cons a T h✝, (x n x_1 ^ L) ^ 2) ^ 2 - ∑ x_1 ∈ cons a T h✝, ((x n x_1 ^ L) ^ 2) ^ 2 ≤ ((∑ i ∈ cons a T h✝, x n i ^ L) ^ 2 - ∑ x_1 ∈ cons a T h✝, (x n x_1 ^ L) ^ 2) ^ 2 / 2
    have p : ∀ i ∈ T, 0 ≤ x n i ^ L := fun i _ => pow_nonneg (h0 n i) L
    have e := mul_nonneg (sub_nonneg.2 (sum_sq_le_sq_sum_of_nonneg p)) (pow_nonneg (h0 n a) L)
    --> e : 0 ≤ ((∑ i ∈ T, x n i ^ L) ^ 2 - ∑ i ∈ T, (x n i ^ L) ^ 2) * x n a ^ L
    simp only [sum_cons]
    --> ⊢ ((x n a ^ L) ^ 2 + ∑ x_1 ∈ T, (x n x_1 ^ L) ^ 2) ^ 2 - (((x n a ^ L) ^ 2) ^ 2 + ∑ x_1 ∈ T, ((x n x_1 ^ L) ^ 2) ^ 2) ≤ ((x n a ^ L + ∑ i ∈ T, x n i ^ L) ^ 2 - ((x n a ^ L) ^ 2 + ∑ x_1 ∈ T, (x n x_1 ^ L) ^ 2)) ^ 2 / 2
    linarith [mul_nonneg e (sum_nonneg p), mul_nonneg e (pow_nonneg (h0 n a) L)]

#pace
theorem pow_of_psd {α : ℕ → Type} [∀ n, Fintype (α n)] [∀ n, DecidableEq (α n)] {T : ∀ n, Matrix (α n) (α n) ℝ}
    (hT : ∀ n, (T n).PosSemidef) (h : ∀ L, 0 < L → Tendsto (fun n => (T n ^ L).trace) atTop (𝓝 (z L))) : Pow z :=
  have e (n) := MPS.eigen (MPS.herm_iff.1 (hT n).1)
  ⟨α, fun _ => univ, fun n => (e n).val, fun n i => (Lat.psd_quad (hT n) _).trans_eq ((e n).quad_vec i),
    fun L hL => (h L hL).congr fun n => (e n).trace_pow L⟩

end

end DG.Ladder

end

section -- Gauss.Box


/-! The torus as a lattice Gaussian, and its comparison with the box. -/

namespace DG.Gauss

open Matrix Problem DG.Lat

noncomputable section

section
variable {ι ι' : Type*} [Fintype ι] [Fintype ι'] {P : Matrix ι ι ℝ} {e : ι' → ι} {c : ℝ}

#pace
theorem hasSum_pi {f : ℤ → ℝ} (hf : Summable f) : HasSum (fun q : ι → ℤ => ∏ i, f (q i)) ((∑' n, f n) ^ Fintype.card ι) := by
  refine Fintype.induction_empty_option (P := fun ι _ => HasSum (fun q : ι → ℤ => ∏ i, f (q i)) ((∑' n, f n) ^ Fintype.card ι))
    (fun α β _ e h => ?_) ?_ (fun α _ h => ?_) ι
  --> α β : Type u_1;  x✝ : Fintype β;  e : α ≃ β
  --> h : HasSum (fun q => ∏ i, f (q i)) ((∑' (n : ℤ), f n) ^ Fintype.card α)
  --> ⊢ HasSum (fun q => ∏ i, f (q i)) ((∑' (n : ℤ), f n) ^ Fintype.card β)
  · let _ := Fintype.ofEquiv β e.symm
    rw [← Fintype.card_congr e, ← (e.arrowCongr (.refl ℤ)).hasSum_iff]
    --> ⊢ HasSum ((fun q => ∏ i, f (q i)) ∘ ⇑(e.arrowCongr (Equiv.refl ℤ))) ((∑' (n : ℤ), f n) ^ Fintype.card α)
    exact h.congr_fun fun q => e.symm.prod_comp fun i => f (q i)
  --> ⊢ HasSum (fun q => ∏ i, f (q i)) ((∑' (n : ℤ), f n) ^ Fintype.card PEmpty.{u_1 + 1})
  · simp
  --> α : Type u_1;  x✝ : Fintype α
  --> h : HasSum (fun q => ∏ i, f (q i)) ((∑' (n : ℤ), f n) ^ Fintype.card α)
  --> ⊢ HasSum (fun q => ∏ i, f (q i)) ((∑' (n : ℤ), f n) ^ Fintype.card (Option α))
  · rw [Fintype.card_option, pow_succ', ← h.tsum_eq, ← (Equiv.piOptionEquivProd (β := fun _ => ℤ)).symm.hasSum_iff]
    --> ⊢ HasSum ((fun q => ∏ i, f (q i)) ∘ ⇑Equiv.piOptionEquivProd.symm) ((∑' (n : ℤ), f n) * ∑' (b : α → ℤ), ∏ i, f (b i))
    exact (hasSum_mul hf h.summable).congr_fun fun q => Fintype.prod_option _

#pace
theorem theta_scalar [DecidableEq ι] (hc : 0 < c) :
    theta (c • 1 : Matrix ι ι ℝ) = (∑' n : ℤ, Real.exp (-(c * (n * n)))) ^ Fintype.card ι := by
  refine ((hasSum_pi (by simpa using summable_one hc 0)).congr_fun fun q => ?_).tsum_eq
  --> q : ι → ℤ  ⊢ wt (c • 1) q = ∏ i, Real.exp (-(c * (↑(q i) * ↑(q i))))
  rw [wt, smul_mulVec, one_mulVec, dotProduct_smul, ← Real.exp_sum, Finset.sum_neg_distrib, ← Finset.mul_sum]
  --> ⊢ Real.exp (-(c • (toR q ⬝ᵥ toR q))) = Real.exp (-(c * ∑ i, ↑(q i) * ↑(q i)))
  rfl

#pace
theorem theta_submatrix (he : e.Injective) : theta (P.submatrix e e) = pinned P (Set.range e)ᶜ := by
  have z (q : ι' → ℤ) : ∀ i ∈ (Set.range e)ᶜ, e.extend q 0 i = 0 := Function.extend_apply' q _
  refine Eq.trans (tsum_congr fun q => ?_) ((Function.extend_injective he (0 : ι → ℤ)).tsum_eq fun q hq => ⟨q ∘ e, ?_⟩)
  --> q : ι' → ℤ
  --> ⊢ wt (P.submatrix e e) q = wt P (Function.extend e q 0) * if ∀ i ∈ (Set.range e)ᶜ, Function.extend e q 0 i = 0 then 1 else 0
  · rw [if_pos (z q), mul_one, wt, wt]
    --> ⊢ Real.exp (-(toR q ⬝ᵥ P.submatrix e e *ᵥ toR q)) = Real.exp (-(toR (Function.extend e q 0) ⬝ᵥ P *ᵥ toR (Function.extend e q 0)))
    congr 2
    --> ⊢ toR q ⬝ᵥ P.submatrix e e *ᵥ toR q = toR (Function.extend e q 0) ⬝ᵥ P *ᵥ toR (Function.extend e q 0)
    refine Fintype.sum_of_injective e he _ _ (fun i hi => by simp [toR, z q i hi]) fun i => ?_
    --> i : ι'
    --> ⊢ toR q i * (P.submatrix e e *ᵥ toR q) i = toR (Function.extend e q 0) (e i) * (P *ᵥ toR (Function.extend e q 0)) (e i)
    congr 1
    --> ⊢ toR q i = toR (Function.extend e q 0) (e i)
    · simp [toR, he.extend_apply]
    --> ⊢ (P.submatrix e e *ᵥ toR q) i = (P *ᵥ toR (Function.extend e q 0)) (e i)
    · exact Fintype.sum_of_injective e he _ _ (fun i hi => by simp [toR, z q i hi]) fun i => by simp [toR, he.extend_apply]
  --> q : ι → ℤ;  hq : q ∈ Function.support fun q => wt P q * if ∀ i ∈ (Set.range e)ᶜ, q i = 0 then 1 else 0
  --> ⊢ (fun g => Function.extend e g 0) (q ∘ e) = q
  · ext i
    --> i : ι  ⊢ (fun g => Function.extend e g 0) (q ∘ e) i = q i
    by_cases hi : i ∈ Set.range e
    --> hi : i ∈ Set.range e
    · obtain ⟨i, rfl⟩ := hi; /-> i : ι'  ⊢ (fun g => Function.extend e g 0) (q ∘ e) (e i) = q (e i) -/ exact he.extend_apply ..
    --> hi : i ∉ Set.range e
    · exact (z _ i hi).trans (by_contra fun h => right_ne_zero_of_mul hq (if_neg fun m => h (m i hi).symm))

#pace
theorem theta_submatrix_le (hP : P.PosDef) (he : e.Injective) : theta (P.submatrix e e) ≤ theta P :=
  (theta_submatrix he).trans_le ((pinned_anti hP (Set.empty_subset _)).trans_eq (by simp [pinned, theta]))

#pace
/-- Pinning costs less in a larger form. -/
theorem theta_le_submatrix {Q : Matrix ι ι ℝ} (hP : P.PosDef) (hQ : Q.PosSemidef) (he : e.Injective) :
    theta (P + Q) * theta (P.submatrix e e) ≤ theta P * theta ((P + Q).submatrix e e) := by
  rw [theta_submatrix he, theta_submatrix he]
  --> ⊢ theta (P + Q) * pinned P (Set.range e)ᶜ ≤ theta P * pinned (P + Q) (Set.range e)ᶜ
  simp only [theta, pinned, wt_add]
  --> ⊢ ((∑' (q : ι → ℤ), wt P q * wt Q q) * ∑' (q : ι → ℤ), wt P q * if ∀ i ∈ (Set.range e)ᶜ, q i = 0 then 1 else 0) ≤ (∑' (q : ι → ℤ), wt P q) * ∑' (q : ι → ℤ), wt P q * wt Q q * if ∀ i ∈ (Set.range e)ᶜ, q i = 0 then 1 else 0
  exact (lim_wt P).super hP ⟨fun _ => Q, fun _ => hQ, by simp⟩ (lim_pin _)

end

variable {L N : ℕ} {M : ℝ}

section
variable {ι : Type*} [DecidableEq ι] (σ : Equiv.Perm ι)

variable [Fintype ι]

#pace
theorem dif_mulVec (v : ι → ℝ) (x : ι) : (dif σ *ᵥ v) x = 2 * v x - v (σ x) - v (σ.symm x) := by
  simp [dif, mulVec, dotProduct, sub_mul, ← σ.symm_apply_eq (x := x)]

#pace
theorem dif_quad (v : ι → ℝ) : v ⬝ᵥ dif σ *ᵥ v = ∑ x, (v (σ x) - v x) ^ 2 := by
  refine add_right_cancel (b := ∑ x, v x * (v (σ.symm x) - v x)) ?_
  --> ⊢ v ⬝ᵥ dif σ *ᵥ v + ∑ x, v x * (v ((Equiv.symm σ) x) - v x) = ∑ x, (v (σ x) - v x) ^ 2 + ∑ x, v x * (v ((Equiv.symm σ) x) - v x)
  nth_rw 2 [← Equiv.sum_comp σ fun x => v x * _]
  --> ⊢ … = ∑ x, (v (σ x) - v x) ^ 2 + ∑ i, v (σ i) * (v ((Equiv.symm σ) (σ i)) - v (σ i))
  simp only [dotProduct, dif_mulVec, ← Finset.sum_add_distrib, σ.symm_apply_apply]
  --> ⊢ ∑ x, (v x * (2 * v x - v (σ x) - v ((Equiv.symm σ) x)) + v x * (v ((Equiv.symm σ) x) - v x)) = ∑ x, ((v (σ x) - v x) ^ 2 + v (σ x) * (v x - v (σ x)))
  exact Finset.sum_congr rfl fun x _ => by ring

#pace
theorem dif_psd : (dif σ).PosSemidef :=
  psd_of_quad (herm_of_apply fun x y => by simp only [dif, of_apply, eq_comm (a := x) (b := y)]; ring) fun v => by
    --> ⊢ 0 ≤ v ⬝ᵥ dif σ *ᵥ v
    rw [dif_quad]; /-> ⊢ 0 ≤ ∑ x, (v (σ x) - v x) ^ 2 -/ positivity

end

#pace
theorem torLap_posDef (hM : 0 < M) (L N : ℕ) : (torLap M L N).PosDef :=
  (PosDef.one.smul hM).add_posSemidef ((dif_psd _).add (dif_psd _))

#pace
theorem torLap_quad (v : Fin L × Fin N → ℝ) : v ⬝ᵥ torLap M L N *ᵥ v =
    ∑ x, ((v (finRotate L x.1, x.2) - v x) ^ 2 + (v (x.1, finRotate N x.2) - v x) ^ 2 + M * v x ^ 2) := by
  simp only [torLap, add_mulVec, dotProduct_add, dif_quad, Finset.sum_add_distrib, smul_mulVec, one_mulVec, dotProduct_smul,
    ← Finset.mul_sum, sq (v _)]
  --> ⊢ M • (v ⬝ᵥ v) + (∑ x, (v ((rot₁ L N) x) - v x) ^ 2 + ∑ x, (v ((rot₂ L N) x) - v x) ^ 2) = ∑ x, … + ∑ x, … + M * ∑ i, v i * v i
  exact add_comm ..

#pace
theorem tor_eq_theta (M : ℝ) (L N : ℕ) : tor M L N = theta (beta • torLap M L N) :=
  tsum_congr fun h => by rw [wt, smul_mulVec, dotProduct_smul, torLap_quad, neg_mul]; /-> ⊢ Real.exp (-(beta * ∑ x, ((↑(h ((finRotate L) x.1, x.2)) - ↑(h x)) ^ 2 + (↑(h (x.1, (finRotate N) x.2)) - ↑(h x)) ^ 2 + M * ↑(h x) ^ 2))) = Real.exp (-(beta • ∑ x, ((toR h ((finRotate L) x.1, x.2) - toR h x) ^ 2 + (toR h (x.1, (finRotate N) x.2) - toR h x) ^ 2 + M * toR h x ^ 2))) -/ rfl

#pace
theorem one_le_tor (hM : 0 < M) (L N : ℕ) : 1 ≤ tor M L N := tor_eq_theta .. ▸ one_le_theta ((torLap_posDef hM ..).smul beta_pos)

#pace
theorem eq_finRotate {x y : Fin N} : y = finRotate N x ↔ y.1 = x + 1 ∨ y.1 = 0 ∧ x + 1 = N := by
  obtain ⟨n, rfl⟩ := Nat.exists_eq_add_of_le' x.pos
  --> n : ℕ;  x y : Fin (n + Nat.succ 0)
  --> ⊢ y = (finRotate (n + Nat.succ 0)) x ↔ ↑y = ↑x + 1 ∨ ↑y = 0 ∧ ↑x + 1 = n + Nat.succ 0
  simp only [Fin.ext_iff, coe_finRotate, Fin.val_last]
  --> ⊢ (↑y = if ↑x = n then 0 else ↑x + 1) ↔ ↑y = ↑x + 1 ∨ ↑y = 0 ∧ ↑x + 1 = n + Nat.succ 0
  split_ifs <;> omega

#pace
theorem exists_box_torus (M : ℝ) (n : ℕ) : ∃ e : box n → Fin (2 * n + 2) × Fin (2 * n + 2),
    e.Injective ∧ (torLap M _ _).submatrix e e = lap (box n) M := by
  choose e he using fun x : box n => show ∃ y : Fin (2 * n + 2) × Fin (2 * n + 2), y.1.1 = x.1.1 + n ∧ y.2.1 = x.1.2 + n from
    have := mem_box.1 x.2
    ⟨(⟨(x.1.1 + n).toNat, by omega⟩, ⟨(x.1.2 + n).toNat, by omega⟩), by dsimp only; /-> x : ↥(box n);  this : (-↑n ≤ (↑x).1 ∧ (↑x).1 ≤ ↑n) ∧ -↑n ≤ (↑x).2 ∧ (↑x).2 ≤ ↑n  ⊢ ↑((↑x).1 + ↑n).toNat = (↑x).1 + ↑n ∧ ↑((↑x).2 + ↑n).toNat = (↑x).2 + ↑n -/ omega⟩
  --> e : ↥(box n) → Fin (2 * n + 2) × Fin (2 * n + 2)
  --> he : ∀ (x : ↥(box n)), ↑↑(e x).1 = (↑x).1 + ↑n ∧ ↑↑(e x).2 = (↑x).2 + ↑n
  have i (x y) : e x = e y ↔ x.1 = y.1 := by
    have := he x; have := he y
    --> this✝ : ↑↑(e x).1 = (↑x).1 + ↑n ∧ ↑↑(e x).2 = (↑x).2 + ↑n
    --> this : ↑↑(e y).1 = (↑y).1 + ↑n ∧ ↑↑(e y).2 = (↑y).2 + ↑n
    simp only [Prod.ext_iff, Fin.ext_iff]; /-> ⊢ ↑(e x).1 = ↑(e y).1 ∧ ↑(e x).2 = ↑(e y).2 ↔ (↑x).1 = (↑y).1 ∧ (↑x).2 = (↑y).2 -/ omega
  have r (x y) : (e x = rot₁ _ _ (e y) ↔ x.1 = y.1 + (1, 0)) ∧ (e x = rot₂ _ _ (e y) ↔ x.1 = y.1 + (0, 1)) := by
    have := he x; have := he y; have := mem_box.1 y.2
    --> this✝¹ : ↑↑(e x).1 = (↑x).1 + ↑n ∧ ↑↑(e x).2 = (↑x).2 + ↑n
    --> this✝ : ↑↑(e y).1 = (↑y).1 + ↑n ∧ ↑↑(e y).2 = (↑y).2 + ↑n
    --> this : (-↑n ≤ (↑y).1 ∧ (↑y).1 ≤ ↑n) ∧ -↑n ≤ (↑y).2 ∧ (↑y).2 ≤ ↑n
    simp only [Prod.ext_iff, rot₁, rot₂, Equiv.prodCongr_apply, Prod.map_fst, Prod.map_snd, eq_finRotate]
    --> ⊢ ((↑(e x).1 = ↑(e y).1 + 1 ∨ ↑(e x).1 = 0 ∧ ↑(e y).1 + 1 = 2 * n + 2) ∧ (e x).2 = (Equiv.refl (Fin (2 * n + 2))) (e y).2 ↔ (↑x).1 = (↑y + (1, 0)).1 ∧ (↑x).2 = (↑y + (1, 0)).2) ∧ ((e x).1 = (Equiv.refl (Fin (2 * n + 2))) (e y).1 ∧ (↑(e x).2 = ↑(e y).2 + 1 ∨ ↑(e x).2 = 0 ∧ ↑(e y).2 + 1 = 2 * n + 2) ↔ (↑x).1 = (↑y + (0, 1)).1 ∧ (↑x).2 = (↑y + (0, 1)).2)
    simp only [Fin.ext_iff, Equiv.refl_apply, Prod.fst_add, Prod.snd_add]
    --> ⊢ (… ∧ ↑(e x).2 = ↑(e y).2 ↔ (↑x).1 = (↑y).1 + 1 ∧ (↑x).2 = (↑y).2 + 0) ∧ (↑(e x).1 = ↑(e y).1 ∧ … ↔ (↑x).1 = (↑y).1 + 0 ∧ (↑x).2 = (↑y).2 + 1)
    constructor <;> omega
  --> r : ∀ (x y : ↥(box n)), (e x = (rot₁ (2 * n + 2) (2 * n + 2)) (e y) ↔ ↑x = ↑y + (1, 0)) ∧ (e x = (rot₂ (2 * n + 2) (2 * n + 2)) (e y) ↔ ↑x = ↑y + (0, 1))
  refine ⟨e, fun x y h => Subtype.ext ((i x y).1 h), ext fun x y => ?_⟩
  --> x y : ↥(box n)  ⊢ (torLap M (2 * n + 2) (2 * n + 2)).submatrix e e x y = lap (box n) M x y
  simp only [lap, of_apply, lapK_eq, torLap, submatrix_apply, Matrix.add_apply, Matrix.smul_apply, one_apply, dif, i, r,
    smul_eq_mul, eq_sub_iff_add_eq (a := y.1), eq_comm (a := x.1)]
  ring

#pace
theorem log_tor_box (hM : 0 < M) : ∃ C : ℝ, ∀ n : ℕ,
    Real.log (tor M (2 * n + 2) (2 * n + 2)) - Real.log (theta (beta • lap (box n) M)) ∈ Set.Icc 0 ((4 * n + 3) * C) := by
  refine ⟨Real.log (∑' n : ℤ, Real.exp (-(beta * M * (n * n)))), fun n => ?_⟩
  --> n : ℕ  ⊢ … ∈ Set.Icc 0 ((4 * ↑n + 3) * Real.log (∑' (n : ℤ), Real.exp (-(beta * M * (↑n * ↑n)))))
  obtain ⟨e, he, h⟩ := exists_box_torus M n
  --> e : ↥(box n) → Fin (2 * n + 2) × Fin (2 * n + 2);  he : Function.Injective e
  --> h : (torLap M (2 * n + 2) (2 * n + 2)).submatrix e e = lap (box n) M
  have hP := (torLap_posDef hM (2 * n + 2) (2 * n + 2)).smul beta_pos
  --> hP : (beta • torLap M (2 * n + 2) (2 * n + 2)).PosDef
  have p := theta_pos ((lap_posDef (box n) hM.le).smul beta_pos)
  --> p : 0 < theta (beta • lap (box n) M)
  have c := mul_pos beta_pos hM
  --> c : 0 < beta * M
  have q (ι : Type) [Fintype ι] [DecidableEq ι] := theta_pos ((PosDef.one (n := ι)).smul c)
  --> q : ∀ (ι : Type) [inst : Fintype ι] [inst_1 : DecidableEq ι], 0 < theta ((beta * M) • 1)
  have h1 := theta_submatrix_le hP he
  --> h1 : theta ((beta • torLap M (2 * n + 2) (2 * n + 2)).submatrix e e) ≤ theta (beta • torLap M (2 * n + 2) (2 * n + 2))
  have h2 := theta_le_submatrix ((PosDef.one.smul hM).smul beta_pos) (((dif_psd (rot₁ _ _)).add (dif_psd (rot₂ _ _))).smul beta_pos.le) he
  --> h2 : theta (beta • M • 1 + beta • (dif (rot₁ (2 * n + 2) (2 * n + 2)) + dif (rot₂ (2 * n + 2) (2 * n + 2)))) * theta ((beta • M • 1).submatrix e e) ≤ theta (beta • M • 1) * theta ((beta • M • 1 + beta • (dif (rot₁ (2 * n + 2) (2 * n + 2)) + dif (rot₂ (2 * n + 2) (2 * n + 2)))).submatrix e e)
  rw [← smul_add, ← torLap] at h2
  --> h2 : theta (beta • torLap M (2 * n + 2) (2 * n + 2)) * … ≤ theta (beta • M • 1) * theta ((beta • torLap M (2 * n + 2) (2 * n + 2)).submatrix e e)
  simp only [submatrix_smul, Pi.smul_apply, h, submatrix_one _ he, smul_smul] at h1 h2
  --> h1 : theta (beta • lap (box n) M) ≤ theta (beta • torLap M (2 * n + 2) (2 * n + 2))
  --> h2 : … * theta ((beta * M) • 1) ≤ theta ((beta * M) • 1) * theta (beta • lap (box n) M)
  replace h2 := Real.log_le_log (mul_pos (theta_pos hP) (q _)) h2
  --> h2 : Real.log (… * theta ((beta * M) • 1)) ≤ Real.log (theta ((beta * M) • 1) * theta (beta • lap (box n) M))
  rw [Real.log_mul (theta_pos hP).ne' (q _).ne', Real.log_mul (q _).ne' p.ne'] at h2
  --> h2 : Real.log (theta …) + Real.log (theta ((beta * M) • 1)) ≤ Real.log (theta ((beta * M) • 1)) + Real.log (theta (beta • lap (box n) M))
  simp only [theta_scalar c, Real.log_pow, Fintype.card_coe, card_box, Fintype.card_prod, Fintype.card_fin] at h2
  --> h2 : … + ↑((2 * n + 1) ^ 2) * Real.log (∑' (n : ℤ), Real.exp (-(beta * M * (↑n * ↑n)))) ≤ ↑((2 * n + 2) * (2 * n + 2)) * Real.log (∑' (n : ℤ), Real.exp (-(beta * M * (↑n * ↑n)))) + …
  push_cast at h2
  --> h2 : … + (2 * ↑n + 1) ^ 2 * … ≤ (2 * ↑n + 2) * (2 * ↑n + 2) * … + …
  rw [tor_eq_theta]
  --> ⊢ Real.log (theta (beta • torLap M (2 * n + 2) (2 * n + 2))) - … ∈ …
  exact ⟨sub_nonneg.2 (Real.log_le_log p h1), by linarith⟩

#pace
open Filter Topology in
theorem tendsto_box (hM : 0 < M) (h : ∀ L N K : ℕ, L < K → N < K →
    Real.log (tor M K K) / (K * K) ≤ Real.log (tor M (L + 1) (N + 1)) / ((L + 1) * (N + 1))) :
    Tendsto (fun n : ℕ => Real.log (theta (beta • lap (box n) M)) / (2 * n + 1) ^ 2) atTop (𝓝 (fTor M)) := by
  obtain ⟨C, hC⟩ := log_tor_box hM
  --> C : ℝ
  --> hC : ∀ (n : ℕ), Real.log (tor M (2 * n + 2) (2 * n + 2)) - Real.log (theta (beta • lap (box n) M)) ∈ Set.Icc 0 ((4 * ↑n + 3) * C)
  have t : Tendsto (fun n : ℕ => (2 * n + 1 : ℝ)⁻¹) atTop (𝓝 0) :=
    (tendsto_atTop_add_const_right _ _ (tendsto_natCast_atTop_atTop.const_mul_atTop two_pos)).inv_tendsto_atTop
  have h1 : Tendsto (fun n : ℕ => Real.log (tor M (2 * n + 2) (2 * n + 2)) / ((2 * n + 2 : ℕ) * (2 * n + 2 : ℕ))) atTop (𝓝 (fTor M)) := by
    refine tendsto_order.2 ⟨fun a ha => .of_forall fun n => ha.trans_le ?_, fun a ha => ?_⟩
    --> a : ℝ;  ha : a < fTor M;  n : ℕ
    --> ⊢ fTor M ≤ Real.log (tor M (2 * n + 2) (2 * n + 2)) / (↑(2 * n + 2) * ↑(2 * n + 2))
    · exact ciInf_le_of_le ⟨0, Set.forall_mem_range.2 fun p => div_nonneg (Real.log_nonneg (one_le_tor hM ..)) (by positivity)⟩
        (2 * n + 1, 2 * n + 1) (by rw [← Nat.cast_succ])
    --> a : ℝ;  ha : a > fTor M
    --> ⊢ ∀ᶠ (b : ℕ) in atTop, Real.log (tor M (2 * b + 2) (2 * b + 2)) / (↑(2 * b + 2) * ↑(2 * b + 2)) < a
    · obtain ⟨p, hp⟩ := exists_lt_of_ciInf_lt ha
      --> p : ℕ × ℕ;  hp : Real.log (tor M (p.1 + 1) (p.2 + 1)) / ((↑p.1 + 1) * (↑p.2 + 1)) < a
      exact (eventually_ge_atTop (p.1 + p.2)).mono fun n hn => (h _ _ _ (by omega) (by omega)).trans_lt hp
  have h2 := h1.mul ((t.const_add 1).pow 2)
  --> h2 : Tendsto (fun x => Real.log (tor M (2 * x + 2) (2 * x + 2)) / (↑(2 * x + 2) * ↑(2 * x + 2)) * (1 + (2 * ↑x + 1)⁻¹) ^ 2) atTop (𝓝 (fTor M * (1 + 0) ^ 2))
  simp only [add_zero, one_pow, mul_one] at h2
  --> h2 : Tendsto … atTop (𝓝 (fTor M))
  have h3 := h2.sub ((t.mul (t.const_add 2)).mul_const C)
  --> h3 : Tendsto (fun x => Real.log (tor M (2 * x + 2) (2 * x + 2)) / (↑(2 * x + 2) * ↑(2 * x + 2)) * (1 + (2 * ↑x + 1)⁻¹) ^ 2 - (2 * ↑x + 1)⁻¹ * (2 + (2 * ↑x + 1)⁻¹) * C) atTop (𝓝 (fTor M - 0 * (2 + 0) * C))
  simp only [zero_mul, sub_zero] at h3
  --> h3 : Tendsto … atTop (𝓝 (fTor M))
  refine h3.squeeze h2 (fun n => ?_) fun n => ?_
  --> n : ℕ
  --> ⊢ (fun x => Real.log (tor M (2 * x + 2) (2 * x + 2)) / (↑(2 * x + 2) * ↑(2 * x + 2)) * (1 + (2 * ↑x + 1)⁻¹) ^ 2 - (2 * ↑x + 1)⁻¹ * (2 + (2 * ↑x + 1)⁻¹) * C) n ≤ …
  · grw [← sub_le_comm.1 (hC n).2]
    --> ⊢ … ≤ (Real.log (tor M (2 * n + 2) (2 * n + 2)) - (4 * ↑n + 3) * C) / (2 * ↑n + 1) ^ 2
    exact le_of_eq (by push_cast; /-> ⊢ … / ((2 * ↑n + 2) * (2 * ↑n + 2)) * (1 + (2 * ↑n + 1)⁻¹) ^ 2 - (2 * ↑n + 1)⁻¹ * (2 + (2 * ↑n + 1)⁻¹) * C = (Real.log (tor M (2 * n + 2) (2 * n + 2)) - (4 * ↑n + 3) * C) / (2 * ↑n + 1) ^ 2 -/ field)
  --> n : ℕ
  --> ⊢ … ≤ Real.log (tor M (2 * n + 2) (2 * n + 2)) / (↑(2 * n + 2) * ↑(2 * n + 2)) * (1 + (2 * ↑n + 1)⁻¹) ^ 2
  · grw [sub_nonneg.1 (hC n).1]
    --> ⊢ … / (2 * ↑n + 1) ^ 2 ≤ Real.log (tor M (2 * n + 2) (2 * n + 2)) / (↑(2 * n + 2) * ↑(2 * n + 2)) * (1 + (2 * ↑n + 1)⁻¹) ^ 2
    exact le_of_eq (by push_cast; /-> ⊢ … = … / ((2 * ↑n + 2) * (2 * ↑n + 2)) * (1 + (2 * ↑n + 1)⁻¹) ^ 2 -/ field)
end

end DG.Gauss

end

section -- Ladder.Twist



/-! Tori on which the heights change sign across one or both seams. -/

namespace DG.Ladder

open Filter Topology Real Finset

noncomputable section

variable {L N : ℕ} {M b s t σ τ : ℝ}

def hop (s : ℝ) (x y : Fin L) : ℝ := (if y.1 = x + 1 then 1 else 0) + s * if y.1 = 0 ∧ x + 1 = L then 1 else 0

/-- The energy of a ring. -/
def cyc (M s : ℝ) (v : Fin L → ℝ) : ℝ := (2 + M / 2) * ∑ x, v x ^ 2 - 2 * ∑ x, ∑ y, hop s x y * (v x * v y)

#pace
theorem cyc_par (u v : Fin L → ℝ) : cyc M s u + cyc M s v = (cyc M s (u + v) + cyc M s (u - v)) / 2 := by
  simp only [cyc, mul_sum, ← sum_sub_distrib, ← sum_add_distrib, sum_div, sub_add_sub_comm, sub_div, Pi.add_apply, Pi.sub_apply]
  --> ⊢ ∑ x, ((2 + M / 2) * u x ^ 2 + (2 + M / 2) * v x ^ 2 - ∑ x_1, (2 * (hop s x x_1 * (u x * u x_1)) + 2 * (hop s x x_1 * (v x * v x_1)))) = ∑ x, (((2 + M / 2) * (u x + v x) ^ 2 + (2 + M / 2) * (u x - v x) ^ 2) / 2 - ∑ i, (2 * (hop s x i * ((u x + v x) * (u i + v i))) + 2 * (hop s x i * ((u x - v x) * (u i - v i)))) / 2)
  exact sum_congr rfl fun _ _ => congrArg₂ _ (by ring) (sum_congr rfl fun _ _ => by ring)

#pace
theorem cyc_double (w : Fin (L + L) → ℝ) : cyc M 1 w =
    (cyc M 1 (fun x => w (.castAdd L x) + w (.natAdd L x)) + cyc M (-1) fun x => w (.castAdd L x) - w (.natAdd L x)) / 2 := by
  simp only [cyc, Fin.sum_univ_add]
  simp only [mul_sum, ← sum_sub_distrib, ← sum_add_distrib, sum_div, sub_add_sub_comm, sub_div]
  refine sum_congr rfl fun x _ => congrArg₂ _ (by ring) (sum_congr rfl fun y _ => ?_)
  --> x : Fin L;  x✝¹ : x ∈ univ;  y : Fin L;  x✝ : y ∈ univ  ⊢ (long)
  have : ¬x + 1 = L + L ∧ ¬L + y = 0 ∧ ¬y = L + x + 1 ∧ (L + y = x + 1 ↔ y.1 = 0 ∧ x + 1 = L) ∧
    (L + x + 1 = L + L ↔ x + 1 = L) ∧ (L + y = L + x + 1 ↔ y.1 = x + 1) := by omega
  simp only [hop, Fin.val_castAdd, Fin.val_natAdd, this, and_false, false_and, if_false]
  ring

def tw (s : ℝ) (x : Fin L) : ℝ := if x + 1 = L then s else 1

#pace
theorem cyc_eq (v : Fin L → ℝ) : cyc M s v =
    ∑ x, ((1 + M / 4) * (v x ^ 2 + v (finRotate L x) ^ 2) - 2 * (v x * (tw s x * v (finRotate L x)))) := by
  have e (x y : Fin L) : hop s x y = if y = finRotate L x then tw s x else 0 := by
    simp only [hop, tw, Gauss.eq_finRotate]
    --> ⊢ ((if ↑y = ↑x + 1 then 1 else 0) + s * if ↑y = 0 ∧ ↑x + 1 = L then 1 else 0) = if ↑y = ↑x + 1 ∨ ↑y = 0 ∧ ↑x + 1 = L then if ↑x + 1 = L then s else 1 else 0
    split_ifs <;> first | omega | simp
  simp only [cyc, e, ite_mul, zero_mul, sum_ite_eq', mem_univ, if_true, sum_sub_distrib, ← mul_sum, sum_add_distrib,
    Equiv.sum_comp (finRotate L) fun x => v x ^ 2, mul_left_comm (tw s _)]
  --> ⊢ (2 + M / 2) * ∑ x, v x ^ 2 - 2 * ∑ x, v x * (tw s x * v ((finRotate L) x)) = (1 + M / 4) * (∑ x, v x ^ 2 + ∑ x, v x ^ 2) - 2 * ∑ i, v i * (tw s i * v ((finRotate L) i))
  ring

#pace
theorem le_cyc (hs : Sg s) (v : Fin L → ℝ) : M / 2 * ∑ x, v x ^ 2 ≤ cyc M s v := by
  suffices 0 ≤ cyc 0 s v by unfold cyc at *; /-> this : 0 ≤ (2 + 0 / 2) * ∑ x, v x ^ 2 - 2 * ∑ x, ∑ y, hop s x y * (v x * v y)  ⊢ M / 2 * ∑ x, v x ^ 2 ≤ (2 + M / 2) * ∑ x, v x ^ 2 - 2 * ∑ x, ∑ y, hop s x y * (v x * v y) -/ linarith
  refine cyc_eq v ▸ sum_nonneg fun x _ => (sq_nonneg (v x - tw s x * v (finRotate L x))).trans_eq ?_
  --> x : Fin L;  x✝ : x ∈ univ
  --> ⊢ (v x - tw s x * v ((finRotate L) x)) ^ 2 = (1 + 0 / 4) * (v x ^ 2 + v ((finRotate L) x) ^ 2) - 2 * (v x * (tw s x * v ((finRotate L) x)))
  rcases hs with rfl | rfl <;> unfold tw <;> split_ifs <;> ring

def en (M s t : ℝ) (v : Fin L × Fin N → ℝ) : ℝ := ∑ y, cyc M s (fun x => v (x, y)) + ∑ x, cyc M t fun y => v (x, y)

def Z (M : ℝ) (L N : ℕ) (s t : ℝ) : ℝ := ∑' h : Fin L × Fin N → ℤ, exp (-beta * en M s t (toR h))

#pace
theorem Z_nonneg : 0 ≤ Z M L N s t := tsum_nonneg fun _ => (exp_pos _).le

#pace
theorem Z_symm : Z M L N s t = Z M N L t s := by
  rw [Z, ← ((Equiv.prodComm ..).arrowCongr (.refl ℤ)).tsum_eq]
  --> ⊢ ∑' (c : Fin N × Fin L → ℤ), rexp (-beta * en M s t (toR (((Equiv.prodComm (Fin N) (Fin L)).arrowCongr (Equiv.refl ℤ)) c))) = Z M N L t s
  exact tsum_congr fun _ => congrArg (exp <| -beta * ·) (add_comm ..)

#pace
theorem tor_eq_Z : tor M L N = Z M L N 1 1 := by
  have e {L} (v : Fin L → ℝ) : cyc M 1 v = ∑ x, ((v (finRotate L x) - v x) ^ 2 + M / 2 * v x ^ 2) := by
    simp only [cyc_eq, tw, ite_self, one_mul, sub_sq, sum_sub_distrib, ← mul_sum, sum_add_distrib, mul_assoc,
      Equiv.sum_comp (finRotate L) fun x => v x ^ 2, mul_comm (v (finRotate L _))]
    --> ⊢ (1 + M / 4) * (∑ x, v x ^ 2 + ∑ x, v x ^ 2) - 2 * ∑ i, v i * v ((finRotate L) i) = ∑ x, v x ^ 2 - 2 * ∑ i, v i * v ((finRotate L) i) + ∑ x, v x ^ 2 + M / 2 * ∑ x, v x ^ 2
    ring
  refine tsum_congr fun h => congrArg (exp <| -beta * ·) ?_
  --> h : Fin L × Fin N → ℤ
  --> ⊢ ∑ x, ((↑(h ((finRotate L) x.1, x.2)) - ↑(h x)) ^ 2 + (↑(h (x.1, (finRotate N) x.2)) - ↑(h x)) ^ 2 + M * ↑(h x) ^ 2) = en M 1 1 (toR h)
  simp only [en, e]
  --> ⊢ … = ∑ x, ∑ x_1, ((toR h ((finRotate L) x_1, x) - toR h (x_1, x)) ^ 2 + M / 2 * toR h (x_1, x) ^ 2) + ∑ x, ∑ x_1, ((toR h (x, (finRotate N) x_1) - toR h (x, x_1)) ^ 2 + M / 2 * toR h (x, x_1) ^ 2)
  rw [sum_comm, ← Fintype.sum_prod_type', ← Fintype.sum_prod_type', ← sum_add_distrib]
  --> ⊢ … = ∑ x, ((toR h ((finRotate L) x.1, x.2) - toR h (x.1, x.2)) ^ 2 + M / 2 * toR h (x.1, x.2) ^ 2 + ((toR h (x.1, (finRotate N) x.2) - toR h (x.1, x.2)) ^ 2 + M / 2 * toR h (x.1, x.2) ^ 2))
  exact sum_congr rfl fun x _ => by simp only [toR]; /-> x : Fin L × Fin N;  x✝ : x ∈ univ  ⊢ … + M * ↑(h x) ^ 2 = (↑(h ((finRotate L) x.1, x.2)) - ↑(h (x.1, x.2))) ^ 2 + M / 2 * ↑(h (x.1, x.2)) ^ 2 + ((↑(h (x.1, (finRotate N) x.2)) - ↑(h (x.1, x.2))) ^ 2 + M / 2 * ↑(h (x.1, x.2)) ^ 2) -/ ring

#pace
theorem summable_en (hM : 0 < M) (hb : 0 < b) (hs : Sg s) (ht : Sg t) :
    Summable fun h : Fin L × Fin N → ℤ => exp (-b * en M s t (toR h)) := by
  refine (summable_wt (Matrix.PosDef.one.smul (mul_pos hb hM))).of_nonneg_of_le (fun _ => (exp_pos _).le) fun h => exp_le_exp.2 ?_
  --> h : Fin L × Fin N → ℤ  ⊢ -b * en M s t (toR h) ≤ -(toR h ⬝ᵥ ((b * M) • 1).mulVec (toR h))
  grw [neg_mul, en, ← le_cyc hs, ← le_cyc ht]
  --> ⊢ -(b * (∑ y, M / 2 * ∑ x, toR h (x, y) ^ 2 + ∑ x, M / 2 * ∑ x_1, toR h (x, x_1) ^ 2)) ≤ …
  simp only [← mul_sum, Matrix.smul_mulVec, Matrix.one_mulVec, dotProduct_smul, sq]
  --> ⊢ -(b * (M / 2 * ∑ i, ∑ x, toR h (x, i) * toR h (x, i) + M / 2 * ∑ i, ∑ x, toR h (i, x) * toR h (i, x))) ≤ -((b * M) • (toR h ⬝ᵥ toR h))
  rw [sum_comm, dotProduct, Fintype.sum_prod_type, smul_eq_mul]
  --> ⊢ -(b * (M / 2 * ∑ y, ∑ x, toR h (y, x) * toR h (y, x) + …)) ≤ -(b * M * ∑ x, ∑ y, toR h (x, y) * toR h (x, y))
  exact le_of_eq (by ring)

#pace
theorem griffiths {g : (Fin L × Fin N → ℤ) → ℝ} (hg : Gen (Mono _) g) (hb : 0 < b) {z : ℝ → ℝ → ℝ}
    (h : ∀ {s t}, Sg s → Sg t → HasSum (fun u => g u * exp (-b * en M s t (toR u))) (z s t)) (hσ : |σ| ≤ 1) (hτ : |τ| ≤ 1) :
    0 ≤ z 1 1 + σ * z (-1) 1 + τ * (z 1 (-1) + σ * z (-1) (-1)) := by
  have k {K J} (e : Fin K → Fin J → Fin L × Fin N) : ∃ W X, Gen (Mono _) W ∧ Gen (Mono _) X ∧ ∀ s u,
      exp (-b * ∑ y, cyc M s fun x => toR u (e x y)) = W u * exp (s * X u) := by
    have p (r : Fin K → Fin K → Prop) [DecidableRel r] : Gen (Mono _) fun u =>
        2 * b * ∑ j, ∑ x, ∑ y, (if r x y then 1 else 0) * (toR u (e x j) * toR u (e y j)) :=
      .mul (.const (by positivity)) (.sum fun _ => .sum fun _ => .sum fun _ =>
        .mul (.const (by positivity)) (.mul (gen_apply _) (gen_apply _)))
    --> p : ∀ (r : Fin K → Fin K → Prop) [inst : DecidableRel r], Gen (Mono (Fin L × Fin N)) fun u => 2 * b * ∑ j, ∑ x, ∑ y, (if r x y then 1 else 0) * (toR u (e x j) * toR u (e y j))
    have q := gen_even (f := fun i k => exp (∑ y, ∑ x, if e x y = i then -b * (2 + M / 2) * k ^ 2 else 0)) (by simp)
      fun _ _ => (exp_pos _).le
    --> q : Gen (Mono (Fin L × Fin N)) fun u => ∏ i, rexp (∑ y, ∑ x, if e x y = i then -b * (2 + M / 2) * ↑(u i) ^ 2 else 0)
    refine ⟨_, _, q.mul (p fun x y => y.1 = x + 1).exp, p fun x y => y.1 = 0 ∧ x + 1 = K, fun s u => ?_⟩
    --> s : ℝ;  u : Fin L × Fin N → ℤ
    --> ⊢ … = (∏ i, rexp (∑ y, ∑ x, if e x y = i then -b * (2 + M / 2) * ↑(u i) ^ 2 else 0)) * rexp (2 * b * ∑ j, ∑ x, ∑ y, (if ↑y = ↑x + 1 then 1 else 0) * (toR u (e x j) * toR u (e y j))) * rexp (s * (2 * b * ∑ j, ∑ x, ∑ y, (if ↑y = 0 ∧ ↑x + 1 = K then 1 else 0) * (toR u (e x j) * toR u (e y j))))
    simp only [← exp_sum, ← exp_add, sum_comm (γ := Fin L × Fin N), sum_ite_eq, mem_univ, if_true]
    --> ⊢ … = rexp (∑ x, ∑ x_1, -b * (2 + M / 2) * ↑(u (e x_1 x)) ^ 2 + 2 * b * … + s * …)
    simp only [cyc, hop, add_mul (ite ..), mul_assoc s, sum_add_distrib, sum_sub_distrib, ← mul_sum, toR]
    exact congrArg exp (by ring)
  --> k : ∀ {K J : ℕ} (e : Fin K → Fin J → Fin L × Fin N), ∃ W X, Gen (Mono (Fin L × Fin N)) W ∧ Gen (Mono (Fin L × Fin N)) X ∧ ∀ (s : ℝ) (u : Fin L × Fin N → ℤ), rexp (-b * ∑ y, cyc M s fun x => toR u (e x y)) = W u * rexp (s * X u)
  obtain ⟨W, X, hW, hX, e1⟩ := k Prod.mk
  --> W X : (Fin L × Fin N → ℤ) → ℝ;  hW : Gen (Mono (Fin L × Fin N)) W;  hX : Gen (Mono (Fin L × Fin N)) X
  --> e1 : ∀ (s : ℝ) (u : Fin L × Fin N → ℤ), rexp (-b * ∑ y, cyc M s fun x => toR u (x, y)) = W u * rexp (s * X u)
  obtain ⟨V, Y, hV, hY, e2⟩ := k fun y x => (x, y)
  --> V Y : (Fin L × Fin N → ℤ) → ℝ;  hV : Gen (Mono (Fin L × Fin N)) V;  hY : Gen (Mono (Fin L × Fin N)) Y
  --> e2 : ∀ (s : ℝ) (u : Fin L × Fin N → ℤ), rexp (-b * ∑ y, cyc M s fun x => toR u (y, x)) = V u * rexp (s * Y u)
  refine ((hg.mul (hW.mul hV)).mul ((hX.cosh hσ).mul (hY.cosh hτ))).griffiths ((((h sgP sgP).add ((h sgA sgP).mul_left _)).add
    (((h sgP sgA).add ((h sgA sgA).mul_left _)).mul_left _)).congr_fun fun u => ?_)
  --> u : Fin L × Fin N → ℤ
  --> ⊢ g u * (W u * V u) * ((rexp (X u) + σ * rexp (-X u)) * (rexp (Y u) + τ * rexp (-Y u))) = g u * rexp (-b * en M 1 1 (toR u)) + σ * (g u * rexp (-b * en M (-1) 1 (toR u))) + τ * (g u * rexp (-b * en M 1 (-1) (toR u)) + σ * (g u * rexp (-b * en M (-1) (-1) (toR u))))
  simp only [en, mul_add (-b), exp_add, e1, e2, one_mul, neg_one_mul]
  --> ⊢ … = g u * (W u * rexp (X u) * (V u * rexp (Y u))) + σ * (g u * (W u * rexp (-X u) * (V u * rexp (Y u)))) + τ * (g u * (W u * rexp (X u) * (V u * rexp (-Y u))) + σ * (g u * (W u * rexp (-X u) * (V u * rexp (-Y u)))))
  ring

#pace
theorem Z_griffiths (hM : 0 < M) : Z M L N (-1) 1 + Z M L N 1 (-1) ≤ Z M L N 1 1 + Z M L N (-1) (-1) := by
  have := griffiths (z := Z M L N) (σ := -1) (τ := -1) (.const zero_le_one) beta_pos
    (fun hs ht => (summable_en hM beta_pos hs ht).hasSum.congr_fun fun _ => one_mul _) (by simp) (by simp)
  --> this : 0 ≤ Z M L N 1 1 + -1 * Z M L N (-1) 1 + -1 * (Z M L N 1 (-1) + -1 * Z M L N (-1) (-1))
  linarith

/-- The partition function of the sum or the difference of two replicas, given its parities. -/
def Zp (M s t : ℝ) (p : Fin L × Fin N → ZMod 2) : ℝ := ∑' u, par p u * exp (-(beta / 2) * en M s t (toR u))

#pace
theorem Zp_nonneg (p : Fin L × Fin N → ZMod 2) : 0 ≤ Zp M s t p := tsum_nonneg fun _ => by rw [par]; /-> ⊢ 0 ≤ (∏ i, if ↑(x✝ i) = p i then 1 else 0) * rexp (-(beta / 2) * en M s t (toR x✝)) -/ positivity

#pace
theorem Zp_griffiths (hM : 0 < M) (p : Fin L × Fin N → ZMod 2) :
    |Zp M 1 (-1) p - Zp M (-1) (-1) p| ≤ Zp M 1 1 p - Zp M (-1) 1 p := by
  have h (τ) := griffiths (z := (Zp M · · p)) (σ := -1) (τ := τ) (gen_par p) (half_pos beta_pos)
    (fun hs ht => (summable_par (summable_en hM (half_pos beta_pos) hs ht) p).hasSum) (by simp)
  --> h : ∀ (τ : ℝ), |τ| ≤ 1 → 0 ≤ Zp M 1 1 p + -1 * Zp M (-1) 1 p + τ * (Zp M 1 (-1) p + -1 * Zp M (-1) (-1) p)
  exact abs_le.2 ⟨by linarith [h 1 (by simp)], by linarith [h (-1) (by simp)]⟩

#pace
theorem Zp_mul (hM : 0 < M) (hs : Sg s) (hσ : Sg σ) (ht : Sg t) : ∑ p : Fin L × Fin N → _, Zp M s t p * Zp M σ t p =
    ∑' u : (Fin L × Fin N → ℤ) × (Fin L × Fin N → ℤ), exp (-beta * ((en M s t (toR u.1 + toR u.2) + en M σ t (toR u.1 - toR u.2)) / 2)) := by
  refine (replica (summable_en hM (half_pos beta_pos) hs ht) (summable_en hM (half_pos beta_pos) hσ ht)).symm.trans (tsum_congr fun u => ?_)
  --> u : (Fin L × Fin N → ℤ) × (Fin L × Fin N → ℤ)
  --> ⊢ rexp (-(beta / 2) * en M s t (toR (u.1 + u.2))) * rexp (-(beta / 2) * en M σ t (toR (u.1 - u.2))) = …
  rw [show toR (u.1 + u.2) = toR u.1 + toR u.2 from funext fun _ => Int.cast_add ..,
    show toR (u.1 - u.2) = toR u.1 - toR u.2 from funext fun _ => Int.cast_sub .., ← exp_add]
  --> ⊢ rexp (-(beta / 2) * en M s t (toR u.1 + toR u.2) + -(beta / 2) * en M σ t (toR u.1 - toR u.2)) = …
  exact congrArg exp (by ring)

#pace
theorem Z_sq (hM : 0 < M) (hs : Sg s) (ht : Sg t) : Z M L N s t ^ 2 = ∑ p : Fin L × Fin N → _, Zp M s t p ^ 2 := by
  simp only [sq, Zp_mul hM hs hs ht]
  --> ⊢ Z M L N s t * Z M L N s t = ∑' (u : (Fin L × Fin N → ℤ) × (Fin L × Fin N → ℤ)), rexp (-beta * ((en M s t (toR u.1 + toR u.2) + en M s t (toR u.1 - toR u.2)) / 2))
  refine (Lat.hasSum_mul (summable_en hM beta_pos hs ht) (summable_en hM beta_pos hs ht)).tsum_eq.symm.trans (tsum_congr fun u => ?_)
  --> u : (Fin L × Fin N → ℤ) × (Fin L × Fin N → ℤ)
  --> ⊢ rexp (-beta * en M s t (toR u.1)) * rexp (-beta * en M s t (toR u.2)) = …
  simp only [← exp_add, ← mul_add, en]
  --> ⊢ rexp (-beta * (((∑ y, cyc M s fun x => toR u.1 (x, y)) + ∑ x, cyc M t fun y => toR u.1 (x, y)) + ((∑ y, cyc M s fun x => toR u.2 (x, y)) + ∑ x, cyc M t fun y => toR u.2 (x, y)))) = rexp (-beta * ((((∑ y, cyc M s fun x => (toR u.1 + toR u.2) (x, y)) + ∑ x, cyc M t fun y => (toR u.1 + toR u.2) (x, y)) + ((∑ y, cyc M s fun x => (toR u.1 - toR u.2) (x, y)) + ∑ x, cyc M t fun y => (toR u.1 - toR u.2) (x, y))) / 2))
  rw [add_add_add_comm, eq_comm, add_add_add_comm, add_div]
  --> ⊢ rexp (-beta * ((… + ∑ y, …) / 2 + ((∑ x, cyc M t fun y => (toR u.1 + toR u.2) (x, y)) + …) / 2)) = rexp (-beta * (((∑ y, cyc M s fun x => toR u.1 (x, y)) + ∑ y, cyc M s fun x => toR u.2 (x, y)) + ((∑ x, cyc M t fun y => toR u.1 (x, y)) + ∑ x, cyc M t fun y => toR u.2 (x, y))))
  simp only [← sum_add_distrib, sum_div]
  --> ⊢ rexp (-beta * (∑ i, ((cyc M s fun x => (toR u.1 + toR u.2) (x, i)) + cyc M s fun x => (toR u.1 - toR u.2) (x, i)) / 2 + ∑ i, ((cyc M t fun y => (toR u.1 + toR u.2) (i, y)) + cyc M t fun y => (toR u.1 - toR u.2) (i, y)) / 2)) = rexp (-beta * (∑ x, ((cyc M s fun x_1 => toR u.1 (x_1, x)) + cyc M s fun x_1 => toR u.2 (x_1, x)) + ∑ x, ((cyc M t fun y => toR u.1 (x, y)) + cyc M t fun y => toR u.2 (x, y))))
  congr 3 <;> exact sum_congr rfl fun _ _ => (cyc_par ..).symm

#pace
theorem Z_double (hM : 0 < M) (ht : Sg t) : Z M (L + L) N 1 t = ∑ p : Fin L × Fin N → _, Zp M 1 t p * Zp M (-1) t p := by
  rw [Zp_mul hM sgP sgA ht, ← ((((Equiv.sumProdDistrib ..).symm.trans (finSumFinEquiv.prodCongr (.refl _))).symm.arrowCongr
    (.refl ℤ)).trans (Equiv.sumArrowEquivProdArrow ..)).tsum_eq]
  refine tsum_congr fun h => congrArg (exp <| -beta * ·) ?_
  --> h : Fin (L + L) × Fin N → ℤ  ⊢ (long)
  rw [en, en, en, add_add_add_comm, add_div, Fin.sum_univ_add]
  simp only [← sum_add_distrib, sum_div]
  exact congrArg₂ _ (sum_congr rfl fun _ _ => cyc_double _) (sum_congr rfl fun _ _ => cyc_par ..)

#pace
theorem Z_upper (hM : 0 < M) (ht : Sg t) : Z M (L + L) N 1 t ≤ Z M L N 1 t * Z M L N (-1) t := by
  refine le_of_sq_le_sq ?_ (mul_nonneg Z_nonneg Z_nonneg)
  --> ⊢ Z M (L + L) N 1 t ^ 2 ≤ (Z M L N 1 t * Z M L N (-1) t) ^ 2
  rw [Z_double hM ht, mul_pow, Z_sq hM sgP ht, Z_sq hM sgA ht]
  --> ⊢ (∑ p, Zp M 1 t p * Zp M (-1) t p) ^ 2 ≤ (∑ p, Zp M 1 t p ^ 2) * ∑ p, Zp M (-1) t p ^ 2
  exact sum_mul_sq_le_sq_mul_sq ..

#pace
theorem Z_lower (hM : 0 < M) : Z M L N (-1) 1 ^ 2 ≤ Z M (L + L) N 1 1 := by
  rw [Z_double hM sgP, Z_sq hM sgA sgP]
  --> ⊢ ∑ p, Zp M (-1) 1 p ^ 2 ≤ ∑ p, Zp M 1 1 p * Zp M (-1) 1 p
  exact sum_le_sum fun p _ => (sq _).trans_le
    (mul_le_mul_of_nonneg_right (sub_nonneg.1 ((abs_nonneg _).trans (Zp_griffiths hM p))) (Zp_nonneg p))

#pace
theorem Z_diff (hM : 0 < M) : 2 * (Z M (L + L) N 1 1 - Z M (L + L) N 1 (-1)) ≤
    Z M L N 1 1 ^ 2 + Z M L N (-1) 1 ^ 2 - Z M L N 1 (-1) ^ 2 - Z M L N (-1) (-1) ^ 2 := by
  simp only [Z_double hM, Z_sq hM, sgA, sgP, ← sum_sub_distrib, ← sum_add_distrib, mul_sum]
  --> ⊢ ∑ i, 2 * (Zp M 1 1 i * Zp M (-1) 1 i - Zp M 1 (-1) i * Zp M (-1) (-1) i) ≤ ∑ x, (Zp M 1 1 x ^ 2 + Zp M (-1) 1 x ^ 2 - Zp M 1 (-1) x ^ 2 - Zp M (-1) (-1) x ^ 2)
  exact sum_le_sum fun p _ => by linarith [sq_le_sq.2 ((Zp_griffiths hM p).trans (le_abs_self _))]

end

end DG.Ladder

end

section -- Ladder.Transfer



/-! The twisted partition functions as traces. -/

namespace DG.Ladder

open Filter Topology Real Finset Matrix

noncomputable section

variable {L N K : ℕ} {M s t : ℝ} {S : Finset ℤ}

def half (M t : ℝ) (u : Fin N → ℝ) : ℝ := exp (-beta * ((1 + M / 4) * ∑ y, u y ^ 2 + cyc M t u / 2))

def ker (M t : ℝ) (u v : Fin N → ℝ) : ℝ := half M t u * half M t v * exp (2 * beta * ∑ y, u y * v y)

def vec (a : Fin N → S) : Fin N → ℝ := fun y => (a y : ℤ)

def TM (M t : ℝ) (S : Finset ℤ) (N : ℕ) : Matrix (Fin N → S) (Fin N → S) ℝ := of fun a b => ker M t (vec a) (vec b)

#pace
theorem TM_psd : (TM M t S N).PosSemidef := gauss_psd (mul_pos two_pos beta_pos).le _ _

#pace
theorem rowT_eq : rowT M S N = TM M 1 S N := by
  ext a b
  --> a b : Fin N → ↥S  ⊢ rowT M S N a b = TM M 1 S N a b
  simp only [rowT, TM, ker, half, of_apply, sbond, bond, ← exp_add, ← exp_sum, cyc_eq, tw, ite_self, mul_sum, sum_div,
    ← sum_add_distrib, vec]
  exact congrArg exp (sum_congr rfl fun _ _ => by ring)

#pace
theorem half_smul (hs : Sg s) (u : Fin N → ℝ) : half M t (s • u) = half M t u := by
  rcases hs with rfl | rfl <;> simp [half, cyc]

#pace
theorem exp_en (hs : Sg s) (v : Fin L → Fin N → ℝ) :
    exp (-beta * en M s t fun p => v p.1 p.2) = ∏ x, ker M t (v x) (tw s x • v (finRotate L x)) := by
  have e (x : Fin L) : Sg (tw s x) := by unfold tw; split_ifs; /-> h✝ : ↑x + 1 = L  ⊢ Sg s -/ exacts [hs, sgP]
  simp only [ker, half_smul (e _), en, cyc_eq (s := s)]
  --> ⊢ rexp (-beta * (∑ x, ∑ x_1, ((1 + M / 4) * (v x_1 x ^ 2 + v ((finRotate L) x_1) x ^ 2) - 2 * (v x_1 x * (tw s x_1 * v ((finRotate L) x_1) x))) + ∑ x, cyc M t fun y => v x y)) = ∏ x, half M t (v x) * half M t (v ((finRotate L) x)) * rexp (2 * beta * ∑ y, v x y * (tw s x • v ((finRotate L) x)) y)
  rw [sum_comm, ← add_halves (∑ x, cyc M t (v x))]
  --> ⊢ rexp (-beta * (∑ y, ∑ x, ((1 + M / 4) * (v y x ^ 2 + v ((finRotate L) y) x ^ 2) - 2 * (v y x * (tw s y * v ((finRotate L) y) x))) + ((∑ x, cyc M t (v x)) / 2 + (∑ x, cyc M t (v x)) / 2))) = …
  nth_rw 2 [← Equiv.sum_comp (finRotate L) fun x => cyc M t (v x)]
  --> ⊢ rexp (-beta * (… + ((∑ x, cyc M t (v x)) / 2 + (∑ i, cyc M t (v ((finRotate L) i))) / 2))) = …
  simp only [half, ← exp_add, ← exp_sum, sum_add_distrib, sum_sub_distrib, ← mul_sum, ← sum_div, Pi.smul_apply, smul_eq_mul]
  --> ⊢ rexp (-beta * ((1 + M / 4) * (∑ x, ∑ x_1, v x x_1 ^ 2 + ∑ x, ∑ x_1, v ((finRotate L) x) x_1 ^ 2) - 2 * ∑ i, ∑ i_1, v i i_1 * (tw s i * v ((finRotate L) i) i_1) + …)) = rexp (-beta * ((1 + M / 4) * ∑ i, ∑ y, v i y ^ 2 + (∑ x, cyc M t (v x)) / 2) + -beta * ((1 + M / 4) * ∑ i, ∑ y, v ((finRotate L) i) y ^ 2 + (∑ i, cyc M t (v ((finRotate L) i))) / 2) + 2 * beta * ∑ i, ∑ x, v i x * (tw s i * v ((finRotate L) i) x))
  exact congrArg exp (by ring)

#pace
theorem tendsto_Z (hM : 0 < M) (hs : Sg s) (ht : Sg t) (hL : 0 < L) (F : ∀ n, (Fin N → cut n) → Fin N → cut n)
    (hF : ∀ n a, vec (F n a) = s • vec a) : Tendsto (fun n => ∑ a, (TM M t (cut n) N ^ L) a (F n a)) atTop (𝓝 (Z M L N s t)) := by
  refine (tendsto_cut (summable_en hM beta_pos hs ht).hasSum).congr fun n => ?_
  --> n : ℕ
  --> ⊢ ∑ u ∈ Fintype.piFinset fun x => cut n, rexp (-beta * en M s t (toR u)) = ∑ a, (TM M t (cut n) N ^ L) a (F n a)
  trans ∑ h : Fin L → Fin N → cut n, exp (-beta * en M s t fun p => vec (h p.1) p.2)
  --> ⊢ … = ∑ h, rexp (-beta * en M s t fun p => vec (h p.1) p.2)
  · exact sum_bij' (fun u hu x y => ⟨u (x, y), Fintype.mem_piFinset.1 hu _⟩) (fun h _ p => h p.1 p.2) (fun _ _ => mem_univ _)
      (fun _ _ => Fintype.mem_piFinset.2 fun _ => Subtype.prop _) (fun _ _ => rfl) (fun _ _ => rfl) fun _ _ => rfl
  --> ⊢ ∑ h, rexp (-beta * en M s t fun p => vec (h p.1) p.2) = ∑ a, (TM M t (cut n) N ^ L) a (F n a)
  obtain ⟨L, rfl⟩ := Nat.exists_eq_add_one_of_ne_zero hL.ne'
  --> hL : 0 < L + 1
  --> ⊢ ∑ h, rexp (-beta * en M s t fun p => vec (h p.1) p.2) = ∑ a, (TM M t (cut n) N ^ (L + 1)) a (F n a)
  rw [← (Fin.consEquiv fun _ => _).sum_comp, Fintype.sum_prod_type]
  --> ⊢ ∑ x, ∑ y, rexp (-beta * en M s t fun p => vec ((Fin.consEquiv fun x => Fin N → ↥(cut n)) (x, y) p.1) p.2) = …
  simp only [MPS.pow_succ_apply]
  --> ⊢ … = ∑ x, ∑ p, ∏ x_1, TM M t (cut n) N (Fin.cons x p x_1) (Fin.snoc p (F n x) x_1)
  refine sum_congr rfl fun a _ => sum_congr rfl fun p _ =>
    (exp_en hs fun x => vec ((Fin.cons a p : _ → Fin N → cut n) x)).trans (prod_congr rfl fun x _ => congrArg (ker M t _) ?_)
  --> a : Fin N → ↥(cut n);  x✝² : a ∈ univ;  p : Fin L → Fin N → ↥(cut n);  x✝¹ : p ∈ univ
  --> x : Fin (L + 1);  x✝ : x ∈ univ
  --> ⊢ tw s x • vec (Fin.cons a p ((finRotate (L + 1)) x)) = vec (Fin.snoc p (F n a) x)
  induction x using Fin.lastCases with
  --> x✝ : Fin.last L ∈ univ
  --> ⊢ tw s (Fin.last L) • vec (Fin.cons a p ((finRotate (L + 1)) (Fin.last L))) = vec (Fin.snoc p (F n a) (Fin.last L))
  | last => simp [tw, hF]
  --> x : Fin L;  x✝ : x.castSucc ∈ univ
  --> ⊢ tw s x.castSucc • vec (Fin.cons a p ((finRotate (L + 1)) x.castSucc)) = vec (Fin.snoc p (F n a) x.castSucc)
  | cast x => simp [tw, x.2.ne]

#pace
theorem tendsto_trace (hM : 0 < M) (ht : Sg t) (hL : 0 < L) :
    Tendsto (fun n => (TM M t (cut n) N ^ L).trace) atTop (𝓝 (Z M L N 1 t)) :=
  tendsto_Z hM sgP ht hL (fun _ a => a) (by simp)

#pace
theorem pow_Z (hM : 0 < M) (hs : Sg s) (ht : Sg t) (N : ℕ) : Pow fun L => (Z M L N 1 t + s * Z M L N (-1) t) / 2 := by
  let F (n) (a : Fin N → cut n) (y) : cut n := ⟨-a y, neg_mem_cut.2 (a y).2⟩
  have hF (n a) : vec (F n a) = (-1 : ℝ) • vec a := by ext; /-> x✝ : Fin N  ⊢ vec (F n a) x✝ = (-1 • vec a) x✝ -/ simp [vec, F]
  have i (n) : (F n).Involutive := fun a => by simp [F]
  let Q (n) : Matrix (Fin N → cut n) _ ℝ := of fun a b => ((if a = b then 1 else 0) + if a = F n b then s else 0) / 2
  have r (n) (X : Matrix (Fin N → cut n) _ ℝ) (a b) : (X * Q n) a b = (X a b + s * X a (F n b)) / 2 := by
    simp [mul_apply, Q, mul_div, ← sum_div, mul_add, sum_add_distrib, mul_comm s]
  have sy (n) : (Q n)ᵀ = Q n := by ext a b; /-> a b : Fin N → ↥(cut n)  ⊢ (Q n)ᵀ a b = Q n a b -/ simp only [Q, transpose_apply, of_apply, eq_comm (a := b), (i n).eq_iff]
  have id (n) : Q n * Q n = Q n := by
    ext a b
    --> a b : Fin N → ↥(cut n)  ⊢ (Q n * Q n) a b = Q n a b
    rw [r]
    --> ⊢ (Q n a b + s * Q n a (F n b)) / 2 = Q n a b
    simp only [Q, of_apply, i n b]
    --> ⊢ (((if a = b then 1 else 0) + if a = F n b then s else 0) / 2 + s * (((if a = F n b then 1 else 0) + if a = b then s else 0) / 2)) / 2 = ((if a = b then 1 else 0) + if a = F n b then s else 0) / 2
    rcases hs with rfl | rfl <;> split_ifs <;> norm_num
  have co (n) : Q n * TM M t (cut n) N = TM M t (cut n) N * Q n := by
    ext a b
    --> a b : Fin N → ↥(cut n)  ⊢ (Q n * TM M t (cut n) N) a b = (TM M t (cut n) N * Q n) a b
    rw [← transpose_apply (Q n * _), transpose_mul, sy, MPS.herm_iff.1 TM_psd.1, r, r]
    --> ⊢ (TM M t (cut n) N b a + s * TM M t (cut n) N b (F n a)) / 2 = (TM M t (cut n) N a b + s * TM M t (cut n) N a (F n b)) / 2
    simp only [TM, ker, of_apply, hF, half_smul sgA, Pi.smul_apply, mul_smul_comm, smul_mul_assoc, mul_comm (vec b _), mul_comm (half M t (vec b))]
  refine pow_of_psd (fun n => (TM_psd (M := M) (t := t)).mul_mul_conjTranspose_same (Q n)) fun L hL =>
    (((tendsto_trace hM ht hL).add ((tendsto_Z hM sgA ht hL F hF).const_mul s)).div_const 2).congr fun n => ?_
  --> L : ℕ;  hL : 0 < L;  n : ℕ
  --> ⊢ ((TM M t (cut n) N ^ L).trace + s * ∑ a, (TM M t (cut n) N ^ L) a (F n a)) / 2 = ((Q n * TM M t (cut n) N * (Q n)ᴴ) ^ L).trace
  rw [conjTranspose_eq_transpose_of_trivial, sy, co, mul_assoc, id, Commute.mul_pow (co n).symm, IsIdempotentElem.pow_eq (id n) hL.ne']
  --> ⊢ … = (TM M t (cut n) N ^ L * Q n).trace
  simp only [trace, diag_apply, r, ← sum_div, sum_add_distrib, mul_sum]

#pace
theorem tor_symm : tor M L N = tor M N L := by rw [tor_eq_Z, tor_eq_Z, Z_symm]

#pace
theorem tor_pos (hM : 0 < M) : 0 < tor M L N := one_pos.trans_le (Gauss.one_le_tor hM ..)

#pace
theorem log_tor_anti (hM : 0 < M) (hL : 0 < L) (h : L ≤ K) : log (tor M K N) / (K * N) ≤ log (tor M L N) / (L * N) := by
  have e := (pow_of_psd (fun _ => TM_psd) fun _ => tendsto_trace (N := N) hM sgP).anti hL h
  --> e : Z M K N 1 1 ^ L ≤ Z M L N 1 1 ^ K
  simp only [← tor_eq_Z] at e
  --> e : tor M K N ^ L ≤ tor M L N ^ K
  rw [← div_div, ← div_div]
  --> ⊢ log (tor M K N) / ↑K / ↑N ≤ log (tor M L N) / ↑L / ↑N
  gcongr ?_ / _
  --> ⊢ log (tor M K N) / ↑K ≤ log (tor M L N) / ↑L
  rw [div_le_div_iff₀ (mod_cast hL.trans_le h) (mod_cast hL)]
  --> ⊢ log (tor M K N) * ↑L ≤ log (tor M L N) * ↑K
  simpa [mul_comm] using log_le_log (pow_pos (tor_pos hM) _) e

#pace
theorem log_tor_le (hM : 0 < M) (L N K : ℕ) (hL : L < K) (hN : N < K) :
    log (tor M K K) / (K * K) ≤ log (tor M (L + 1) (N + 1)) / ((L + 1) * (N + 1)) := by
  grw [log_tor_anti hM N.succ_pos hN, tor_symm, mul_comm, log_tor_anti hM L.succ_pos hL]
  --> ⊢ log (tor M L.succ N.succ) / (↑L.succ * ↑N.succ) ≤ log (tor M (L + 1) (N + 1)) / ((↑L + 1) * (↑N + 1))
  simp

#pace
theorem fTor_le (hM : 0 < M) (hL : 0 < L) (hN : 0 < N) : fTor M ≤ log (tor M L N) / (L * N) :=
  ciInf_le_of_le ⟨0, Set.forall_mem_range.2 fun p => div_nonneg (log_nonneg (Gauss.one_le_tor hM ..)) (by positivity)⟩
    (L - 1, N - 1) (by simp [hL, hN, Nat.sub_add_cancel hL, Nat.sub_add_cancel hN])

#pace
theorem tendsto_tor (hM : 0 < M) : Tendsto (fun L : ℕ => log (tor M L L) / (L * L)) atTop (𝓝 (fTor M)) :=
  tendsto_order.2 ⟨fun _ h => (eventually_gt_atTop 0).mono fun _ hL => h.trans_le (fTor_le hM hL hL), fun _ h =>
    have ⟨p, hp⟩ := exists_lt_of_ciInf_lt h
    (eventually_gt_atTop (p.1 + p.2)).mono fun _ _ => (log_tor_le hM _ _ _ (by omega) (by omega)).trans_lt hp⟩

end

end DG.Ladder

end

section -- IR.Ext




/-! Results from other parts. -/

namespace DG.IR

open Filter Topology

#pace
theorem ext_gauss : ContinuousWithinAt gauss (Set.Ici 0) 0 := Gauss.gauss_continuous 0 Set.self_mem_Ici

#pace
theorem ext_fBox {M : ℝ} (hM : 0 < M) : Tendsto (fBox M) atTop (𝓝 (fTor M)) := Gauss.tendsto_box hM (Ladder.log_tor_le hM)

end DG.IR

end

section -- IR.Gain


/-! Lower bounds on `Th M' - Th M`. -/

namespace DG.IR

set_option maxHeartbeats 200000

open Filter Topology Problem Real MeasureTheory

noncomputable section

variable {M M' : ℝ} {ν : Measure (ℝ × ℝ)} {α : Type*} {T : Finset α} {w t : α → ℝ}

#pace
theorem Th_zero : Th 0 = value - gauss 0 := if_pos rfl

#pace
theorem Th_pos (h : 0 < M) : Th M = Theta M := if_neg h.ne'

#pace
theorem Th_heat (h0 : 0 ≤ M) (hM : M < M') (hν : Spec (covS M) ν) (hw : ∀ j ∈ T, 0 ≤ w j ∧ 0 ≤ t j)
    (hu : ∀ u, 0 < u → ∑ j ∈ T, w j * exp (-t j * u) ≤ (u + M)⁻¹ - (u + M')⁻¹) :
    Th M + kap * ∑ j ∈ T, w j * heat ν (t j) ≤ Th M' := by
  have h1 := fBox_gain ext_gauss h0 hM hν hw hu
  --> h1 : ∀ (n : ℕ), fBox M n ≤ fBox M' n + (gauss M - gauss M') - kap * ∑ j ∈ T, w j * ((1 - 4 * t j / (2 * ↑n + 1)) * heat ν (t j))
  have h2 := ((ext_fBox (h0.trans_lt hM)).add_const (gauss M - gauss M')).sub <| (tendsto_finsetSum T fun j _ =>
    (((tendsto_side (4 * t j)).const_sub 1).mul_const (heat ν (t j))).const_mul (w j)).const_mul kap
  --> h2 : Tendsto (fun x => fBox M' x + (gauss M - gauss M') - kap * ∑ c ∈ T, w c * ((1 - 4 * t c / (2 * ↑x + 1)) * heat ν (t c))) atTop (𝓝 (fTor M' + (gauss M - gauss M') - kap * ∑ c ∈ T, w c * ((1 - 0) * heat ν (t c))))
  simp only [sub_zero, one_mul] at h2
  --> h2 : Tendsto … atTop (𝓝 (fTor M' + (gauss M - gauss M') - kap * ∑ x ∈ T, w x * heat ν (t x)))
  rw [Th_pos (h0.trans_lt hM), Theta]
  --> ⊢ Th M + kap * ∑ j ∈ T, w j * heat ν (t j) ≤ fTor M' - gauss M'
  rcases h0.eq_or_lt with rfl | h0
  --> h0 : 0 ≤ 0;  hM : 0 < M';  hν : Spec (covS 0) ν
  --> hu : ∀ (u : ℝ), 0 < u → ∑ j ∈ T, w j * rexp (-t j * u) ≤ (u + 0)⁻¹ - (u + M')⁻¹
  --> h1 : ∀ (n : ℕ), fBox 0 n ≤ fBox M' n + (gauss 0 - gauss M') - …
  --> h2 : Tendsto (fun x => fBox M' x + (gauss 0 - gauss M') - …) atTop (𝓝 (fTor M' + (gauss 0 - gauss M') - kap * ∑ x ∈ T, w x * heat ν (t x)))
  --> ⊢ Th 0 + kap * ∑ j ∈ T, w j * heat ν (t j) ≤ fTor M' - gauss M'
  · have := limsup_le_limsup (.of_forall h1) (isCoboundedUnder_le_of_le _ fun n =>
      div_nonneg (log_nonneg (one_le_theta ((lap_posDef _ h0).smul beta_pos))) (sq_nonneg _)) h2.isBoundedUnder_le
    --> this : limsup (fBox 0) atTop ≤ limsup (fun x => fBox M' x + (gauss 0 - gauss M') - kap * ∑ j ∈ T, w j * ((1 - 4 * t j / (2 * ↑x + 1)) * heat ν (t j))) atTop
    rw [h2.limsup_eq, show limsup (fBox 0) atTop = value by simp only [value, partition_eq_theta]; rfl] at this
    --> this : value ≤ fTor M' + (gauss 0 - gauss M') - kap * ∑ x ∈ T, w x * heat ν (t x)
    linarith [Th_zero]
  --> h0 : 0 < M
  · rw [Th_pos h0, Theta]
    --> ⊢ fTor M - gauss M + kap * ∑ j ∈ T, w j * heat ν (t j) ≤ fTor M' - gauss M'
    linarith [le_of_tendsto_of_tendsto' (ext_fBox h0) h2 h1]

#pace
theorem exp_sum_int (hw : ∀ j ∈ T, 0 ≤ w j ∧ 0 < t j) (hu : ∀ u, 0 < u → ∑ j ∈ T, w j * exp (-t j * u) ≤ 1 / u ^ 2) (hM : M ≤ M')
    {u : ℝ} (h0 : 0 < u + M) : ∑ j ∈ T, w j / t j * (exp (-t j * M) - exp (-t j * M')) * exp (-t j * u) ≤ (u + M)⁻¹ - (u + M')⁻¹ := by
  have hd (x) (hx : M ≤ x) := (((hasDerivAt_id' x).const_add u).fun_inv (by linarith)).fun_sub
    (.fun_sum (u := T) fun j _ => (((hasDerivAt_id' x).const_add u).const_mul (-t j)).exp.const_mul (w j / t j))
  --> hd : ∀ (x : ℝ), M ≤ x → HasDerivAt (fun i => (u + i)⁻¹ - ∑ i_1 ∈ T, w i_1 / t i_1 * rexp (-t i_1 * (u + i))) (-1 / (u + x) ^ 2 - ∑ i ∈ T, w i / t i * (rexp (-t i * (u + x)) * (-t i * 1))) x
  have := antitoneOn_of_hasDerivWithinAt_nonpos (convex_Ici M) (fun x hx => (hd x hx).continuousAt.continuousWithinAt)
    (fun x hx => (hd x (interior_subset (s := .Ici M) hx)).hasDerivWithinAt) (fun x hx => ?_) Set.self_mem_Ici hM hM
  --> this : (fun i => (u + i)⁻¹ - ∑ i_1 ∈ T, w i_1 / t i_1 * rexp (-t i_1 * (u + i))) M' ≤ (fun i => (u + i)⁻¹ - ∑ i_1 ∈ T, w i_1 / t i_1 * rexp (-t i_1 * (u + i))) M
  · simp only [mul_add, exp_add, mul_comm (exp (_ * u))] at this
    --> this : (u + M')⁻¹ - ∑ x ∈ T, w x / t x * (rexp (-t x * M') * rexp (-t x * u)) ≤ (u + M)⁻¹ - ∑ x ∈ T, w x / t x * (rexp (-t x * M) * rexp (-t x * u))
    simp only [mul_sub, sub_mul, Finset.sum_sub_distrib, mul_assoc]
    --> ⊢ ∑ x ∈ T, w x / t x * (rexp (-t x * M) * rexp (-t x * u)) - ∑ x ∈ T, w x / t x * (rexp (-t x * M') * rexp (-t x * u)) ≤ (u + M)⁻¹ - (u + M')⁻¹
    linarith
  --> x : ℝ;  hx : x ∈ interior (Set.Ici M)
  --> ⊢ -1 / (u + x) ^ 2 - ∑ i ∈ T, w i / t i * (rexp (-t i * (u + x)) * (-t i * 1)) ≤ 0
  · rw [Finset.sum_congr (g := fun j => -(w j * exp (-t j * (u + x)))) rfl fun j hj => by have := (hw j hj).2; /-> j : α;  hj : j ∈ T;  this : 0 < t j  ⊢ w j / t j * (rexp (-t j * (u + x)) * (-t j * 1)) = -(w j * rexp (-t j * (u + x))) -/ field,
      Finset.sum_neg_distrib]
    --> ⊢ -1 / (u + x) ^ 2 - -∑ x_1 ∈ T, w x_1 * rexp (-t x_1 * (u + x)) ≤ 0
    linear_combination hu (u + x) (by linarith [Set.mem_Ici.1 (interior_subset hx)])

#pace
theorem Th_gain (h0 : 0 ≤ M) (hM : M ≤ M') (hw : ∀ j ∈ T, 0 ≤ w j ∧ 0 < t j)
    (hu : ∀ u, 0 < u → ∑ j ∈ T, w j * exp (-t j * u) ≤ 1 / u ^ 2) {r : α → ℝ}
    (hr : ∀ ν, Spec (covS M) ν → ∀ j ∈ T, r j ≤ heat ν (t j)) :
    Th M + kap * ∑ j ∈ T, w j / t j * (exp (-t j * M) - exp (-t j * M')) * r j ≤ Th M' := by
  rcases hM.eq_or_lt with rfl | h1
  --> hM : M ≤ M  ⊢ Th M + kap * ∑ j ∈ T, w j / t j * (rexp (-t j * M) - rexp (-t j * M)) * r j ≤ Th M
  · simp
  --> h1 : M < M'
  obtain ⟨ν, hν⟩ := exists_spec h0
  --> ν : Measure (ℝ × ℝ);  hν : Spec (covS M) ν
  have hc (j) (hj : j ∈ T) : 0 ≤ w j / t j * (exp (-t j * M) - exp (-t j * M')) ∧ 0 ≤ t j := by
    obtain ⟨h2, h3⟩ := hw j hj
    --> h2 : 0 ≤ w j;  h3 : 0 < t j
    exact ⟨mul_nonneg (by positivity) (by simpa [h3]), h3.le⟩
  refine le_trans ?_ (Th_heat h0 h1 hν hc fun u hu0 => exp_sum_int hw hu hM (by positivity))
  --> ⊢ … ≤ Th M + kap * ∑ j ∈ T, w j / t j * (rexp (-t j * M) - rexp (-t j * M')) * heat ν (t j)
  gcongr with j hj
  --> ⊢ 0 ≤ kap
  exacts [kap_pos.le, (hc j hj).1, hr ν hν j hj]

#pace
theorem Th_mono (h0 : 0 ≤ M) (hM : M ≤ M') : Th M ≤ Th M' := by
  simpa using Th_gain (T := (∅ : Finset ℕ)) (w := 0) (t := 0) (r := 0) h0 hM (by simp) (fun u _ => by simp [sq_nonneg]) (by simp)

#pace
theorem Th_sq (h0 : 0 < M) (hM : M ≤ M') (hν : Spec (covS M) ν) :
    Th M + kap * ((M' - M) * ∫ k, (uu k + (M + M') / 2)⁻¹ ^ 2 ∂ν) ≤ Th M' := by
  have h1 := h0.trans_le hM
  --> h1 : 0 < M'
  rw [← sub_nonneg, ← integral_const_mul]
  --> ⊢ 0 ≤ Th M' - (Th M + kap * ∫ (a : ℝ × ℝ), (M' - M) * (uu a + (M + M') / 2)⁻¹ ^ 2 ∂ν)
  refine le_of_le_of_eq (nonneg_of_punctured (c := 0) (f := fun h => Th M' - (Th M + kap * (∫ k, (M' - M) * (uu k + (M + M') / 2)⁻¹ ^ 2 ∂ν -
    ν.real .univ • (2 * h)))) (by fun_prop) zero_ne_one (fun h ⟨hh, _⟩ _ => ?_) 0 (by simp)) (by simp)
  --> h : ℝ;  x✝¹ : h ∈ Set.Ioo 0 1;  x✝ : h ≠ 0;  hh : 0 < h;  right✝ : h < 1
  --> ⊢ 0 ≤ Th M' - (Th M + kap * (∫ (k : ℝ × ℝ), (M' - M) * (uu k + (M + M') / 2)⁻¹ ^ 2 ∂ν - ν.real Set.univ • (2 * h)))
  have hy {x} (hx : 0 < x) : exp (-h * x) < 1 := by simpa [hh]
  have e (n : ℕ) (x) : exp (-((n + 1) * h) * x) = exp (-h * x) ^ (n + 1) := by rw [← exp_nat_mul]; push_cast; /-> ⊢ rexp (-((↑n + 1) * h) * x) = rexp ((↑n + 1) * (-h * x)) -/ ring_nf
  obtain ⟨N, hN⟩ := exists_pow_lt_of_lt_one (mul_pos hh h0) (hy h0)
  --> N : ℕ;  hN : rexp (-h * M) ^ N < h * M
  have hw (n) (_ : n ∈ Finset.range N) : 0 ≤ (n + 1) * h * h ∧ 0 < (n + 1) * h := ⟨by positivity, by positivity⟩
  rcases hM.eq_or_lt with rfl | h2
  --> hM : M ≤ M;  h1 : 0 < M
  --> ⊢ 0 ≤ Th M - (Th M + kap * (∫ (k : ℝ × ℝ), (M - M) * (uu k + (M + M) / 2)⁻¹ ^ 2 ∂ν - ν.real Set.univ • (2 * h)))
  · simp [kap_pos, hh]
  --> h2 : M < M'
  grw [← Th_heat h0.le h2 hν (fun n hn => ⟨mul_nonneg (by positivity) (by simpa [(hw n hn).2]), (hw n hn).2.le⟩)
    fun u hu => exp_sum_int hw (fun x hx => ?_) hM (by positivity), sub_nonneg]
  --> ⊢ Th M + … ≤ Th M + kap * ∑ j ∈ Finset.range N, (↑j + 1) * h * h / ((↑j + 1) * h) * (rexp (-((↑j + 1) * h) * M) - rexp (-((↑j + 1) * h) * M')) * heat ν ((↑j + 1) * h)
  · unfold heat
    --> ⊢ … ≤ Th M + kap * ∑ j ∈ Finset.range N, … * ∫ (k : ℝ × ℝ), rexp (-((↑j + 1) * h) * uu k) ∂ν
    rw [← hν.sum _ _ (by fun_prop), ← integral_const, ← integral_sub (hν.int (by fun_prop (disch := positivity))) (hν.int continuous_const)]
    --> ⊢ Th M + kap * ∫ (a : ℝ × ℝ), (M' - M) * (uu a + (M + M') / 2)⁻¹ ^ 2 - 2 * h ∂ν ≤ Th M + kap * ∫ (k : ℝ × ℝ), ∑ i ∈ Finset.range N, (↑i + 1) * h * h / ((↑i + 1) * h) * (rexp (-((↑i + 1) * h) * M) - rexp (-((↑i + 1) * h) * M')) * rexp (-((↑i + 1) * h) * uu k) ∂ν
    refine add_le_add le_rfl (mul_le_mul_of_nonneg_left (hν.mono (fun k => ?_) (by fun_prop (disch := positivity))) kap_pos.le)
    --> k : ℝ × ℝ  ⊢ (M' - M) * (uu k + (M + M') / 2)⁻¹ ^ 2 - 2 * h ≤ …
    have hu := uu_nonneg k
    --> hu : 0 ≤ uu k
    generalize uu k = u at hu
    --> u : ℝ;  hu : 0 ≤ u
    --> ⊢ (M' - M) * (u + (M + M') / 2)⁻¹ ^ 2 - 2 * h ≤ ∑ i ∈ Finset.range N, … * rexp (-((↑i + 1) * h) * u)
    have g {x} (hx : M ≤ x) : x⁻¹ - 2 * h ≤ h * ∑ n ∈ Finset.range N, exp (-((n + 1) * h) * x) ∧ h * ∑ n ∈ Finset.range N, exp (-((n + 1) * h) * x) ≤ x⁻¹ := by
      have x0 := h0.trans_le hx
      --> x0 : 0 < x
      have h3 := add_one_le_exp (-h * x)
      --> h3 : -h * x + 1 ≤ rexp (-h * x)
      have h4 : (h * x + 1) * exp (-h * x) ≤ 1 := by grw [add_one_le_exp]; /-> ⊢ rexp (h * x) * rexp (-h * x) ≤ 1 -/ simp [← exp_add]
      have h5 := geom_sum_mul (exp (-h * x)) N
      --> h5 : (∑ i ∈ Finset.range N, rexp (-h * x) ^ i) * (rexp (-h * x) - 1) = rexp (-h * x) ^ N - 1
      have h6 := (hy x0).le
      --> h6 : rexp (-h * x) ≤ 1
      grw [show exp (-h * M) ≥ exp (-h * x) by simpa [hh]] at hN
      --> hN : rexp (-h * x) ^ N < h * M
      simp only [e, pow_succ, ← Finset.sum_mul]
      --> ⊢ x⁻¹ - 2 * h ≤ h * ((∑ i ∈ Finset.range N, rexp (-h * x) ^ i) * rexp (-h * x)) ∧ h * ((∑ i ∈ Finset.range N, rexp (-h * x) ^ i) * rexp (-h * x)) ≤ x⁻¹
      have y0 := exp_nonneg (-h * x)
      --> y0 : 0 ≤ rexp (-h * x)
      generalize exp (-h * x) = y at h3 h4 h5 h6 hN y0
      --> y : ℝ;  h3 : -h * x + 1 ≤ y;  h4 : (h * x + 1) * y ≤ 1
      --> h5 : (∑ i ∈ Finset.range N, y ^ i) * (y - 1) = y ^ N - 1;  h6 : y ≤ 1;  hN : y ^ N < h * M
      --> y0 : 0 ≤ y
      --> ⊢ x⁻¹ - 2 * h ≤ h * ((∑ i ∈ Finset.range N, y ^ i) * y) ∧ h * ((∑ i ∈ Finset.range N, y ^ i) * y) ≤ x⁻¹
      field_simp
      --> ⊢ 1 - x * 2 * h ≤ (x * h * ∑ i ∈ Finset.range N, y ^ i) * y ∧ (x * h * ∑ i ∈ Finset.range N, y ^ i) * y ≤ 1
      exact ⟨by linear_combination (1 + y * ∑ n ∈ .range N, y ^ n) * h3 + y * h5 + y ^ N * h6 + hN.le + h * hx,
        by linear_combination (∑ n ∈ .range N, y ^ n) * h4 - h5 + pow_nonneg y0 N⟩
    rw [Finset.sum_congr (g := fun n : ℕ => h * exp (-((n + 1) * h) * (u + M)) - h * exp (-((n + 1) * h) * (u + M'))) rfl
      fun n _ => by rw [mul_add, mul_add, exp_add, exp_add, mul_div_cancel_left₀ _ (by positivity)]; /-> n : ℕ;  x✝ : n ∈ Finset.range N  ⊢ h * (rexp (-((↑n + 1) * h) * M) - rexp (-((↑n + 1) * h) * M')) * rexp (-((↑n + 1) * h) * u) = h * (rexp (-((↑n + 1) * h) * u) * rexp (-((↑n + 1) * h) * M)) - h * (rexp (-((↑n + 1) * h) * u) * rexp (-((↑n + 1) * h) * M')) -/ ring,
      Finset.sum_sub_distrib, ← Finset.mul_sum, ← Finset.mul_sum]
    --> ⊢ … ≤ h * ∑ i ∈ Finset.range N, rexp (-((↑i + 1) * h) * (u + M)) - h * ∑ i ∈ Finset.range N, rexp (-((↑i + 1) * h) * (u + M'))
    have : (M' - M) * (u + (M + M') / 2)⁻¹ ^ 2 ≤ (u + M)⁻¹ - (u + M')⁻¹ := by
      field_simp
      --> ⊢ (M' - M) * 2 ^ 2 * (u + M) * (u + M') ≤ (u * 2 + (M + M')) ^ 2 * (u + M' - (u + M))
      linear_combination (M' - M) ^ 2 * hM
    linarith [(g (x := u + M) (by linarith)).1, (g (x := u + M') (by linarith)).2]
  --> u : ℝ;  hu : 0 < u;  x : ℝ;  hx : 0 < x
  --> ⊢ ∑ j ∈ Finset.range N, (↑j + 1) * h * h * rexp (-((↑j + 1) * h) * x) ≤ 1 / x ^ 2
  have h3 := ((hasSum_choose_mul_geometric_of_norm_lt_one (𝕜 := ℝ) 1 ((abs_exp _).trans_lt (hy hx))).mul_left (h * h * exp (-h * x)))
  --> h3 : HasSum (fun i => h * h * rexp (-h * x) * (↑((i + 1).choose 1) * rexp (-h * x) ^ i)) (h * h * rexp (-h * x) * (1 / (1 - rexp (-h * x)) ^ (1 + 1)))
  refine (Finset.sum_congr rfl fun n _ => by rw [e]; simp; ring).trans_le ((sum_le_hasSum _ (fun _ _ => by positivity) h3).trans ?_)
  --> ⊢ h * h * rexp (-h * x) * (1 / (1 - rexp (-h * x)) ^ (1 + 1)) ≤ 1 / x ^ 2
  have h4 := self_le_sinh_iff.2 (show 0 ≤ h * x / 2 by positivity)
  --> h4 : h * x / 2 ≤ sinh (h * x / 2)
  rw [show -h * x = -(h * x / 2) + -(h * x / 2) by ring, exp_add]
  --> ⊢ h * h * (rexp (-(h * x / 2)) * rexp (-(h * x / 2))) * (1 / (1 - rexp (-(h * x / 2)) * rexp (-(h * x / 2))) ^ (1 + 1)) ≤ 1 / x ^ 2
  rw [sinh_eq, exp_neg] at h4
  --> h4 : h * x / 2 ≤ (rexp (h * x / 2) - (rexp (h * x / 2))⁻¹) / 2
  have y0 := exp_pos (h * x / 2)
  --> y0 : 0 < rexp (h * x / 2)
  rw [exp_neg]
  --> ⊢ h * h * ((rexp (h * x / 2))⁻¹ * (rexp (h * x / 2))⁻¹) * (1 / (1 - (rexp (h * x / 2))⁻¹ * (rexp (h * x / 2))⁻¹) ^ (1 + 1)) ≤ 1 / x ^ 2
  generalize exp _ = y at h4 y0
  --> y : ℝ;  h4 : h * x / 2 ≤ (y - y⁻¹) / 2;  y0 : 0 < y
  --> ⊢ h * h * (y⁻¹ * y⁻¹) * (1 / (1 - y⁻¹ * y⁻¹) ^ (1 + 1)) ≤ 1 / x ^ 2
  grw [← show h * x / y ≤ 1 - y⁻¹ * y⁻¹ by linear_combination 2 / y * h4 + mul_inv_cancel₀ y0.ne', one_add_one_eq_two]
  --> ⊢ h * h * (y⁻¹ * y⁻¹) * (1 / (h * x / y) ^ 2) ≤ 1 / x ^ 2
  exact le_of_eq (by field)

#pace
theorem value_le_Theta (h : 0 < M) : value - gauss 0 ≤ Theta M := Th_zero ▸ Th_pos h ▸ Th_mono le_rfl h.le

#pace
/-- A finite check of the quadrature inequality: chords on the left, tangents on the right. -/
theorem exp_sum_le (hw : ∀ j ∈ T, 0 ≤ w j ∧ 0 < t j) {F : ℝ → ℝ} (hF : ∀ u, F u = ∑ j ∈ T, w j * exp (-t j * u))
    {a : ℕ → ℝ} {n : ℕ} (h0 : F 0 ≤ 1 / a 0 ^ 2)
    (h1 : ∀ c < n, F (a c) ≤ (3 * a (c + 1) - 2 * a c) / a (c + 1) ^ 3 ∧ F (a (c + 1)) ≤ 1 / a (c + 1) ^ 2)
    (hn : 0 < n) (ha : 0 < a n) (h2 : ∀ j ∈ T, 2 ≤ t j * a n) (u : ℝ) (hu : 0 < u) : F u ≤ 1 / u ^ 2 := by
  rcases le_total (a n) u with h | h
  --> h : a n ≤ u
  · have h3 := (h1 (n - 1) (by omega)).2
    --> h3 : F (a (n - 1 + 1)) ≤ 1 / a (n - 1 + 1) ^ 2
    rw [Nat.sub_add_cancel hn] at h3
    --> h3 : F (a n) ≤ 1 / a n ^ 2
    refine le_trans ?_ ((div_le_div_of_nonneg_right h3 (sq_nonneg (u / a n))).trans_eq (by field))
    --> ⊢ F u ≤ F (a n) / (u / a n) ^ 2
    rw [le_div_iff₀ (by positivity), hF, hF, Finset.sum_mul]
    --> ⊢ ∑ i ∈ T, w i * rexp (-t i * u) * (u / a n) ^ 2 ≤ ∑ j ∈ T, w j * rexp (-t j * a n)
    refine Finset.sum_le_sum fun j hj => ?_
    --> j : α;  hj : j ∈ T  ⊢ w j * rexp (-t j * u) * (u / a n) ^ 2 ≤ w j * rexp (-t j * a n)
    have := (hw j hj).1
    --> this : 0 ≤ w j
    grw [show (u / a n) ^ 2 ≤ exp (u / a n - 1) ^ 2 by gcongr; /-> ⊢ u / a n ≤ rexp (u / a n - 1) -/ simpa using add_one_le_exp (u / a n - 1)]
    --> ⊢ w j * rexp (-t j * u) * rexp (u / a n - 1) ^ 2 ≤ w j * rexp (-t j * a n)
    rw [mul_assoc, ← exp_nat_mul, ← exp_add]
    --> ⊢ w j * rexp (-t j * u + ↑2 * (u / a n - 1)) ≤ w j * rexp (-t j * a n)
    gcongr
    --> ⊢ -t j * u + ↑2 * (u / a n - 1) ≤ -t j * a n
    field_simp
    --> ⊢ -(t j * u * a n) + ↑2 * (u - a n) ≤ -(t j * a n ^ 2)
    linear_combination mul_le_mul_of_nonneg_right (h2 j hj) (sub_nonneg.2 h)
  --> h : u ≤ a n
  clear hn ha h2
  induction n with
  | zero =>
    --> h1 : ∀ c < 0, F (a c) ≤ (3 * a (c + 1) - 2 * a c) / a (c + 1) ^ 3 ∧ F (a (c + 1)) ≤ 1 / a (c + 1) ^ 2
    --> h : u ≤ a 0
    refine le_trans ?_ (h0.trans (by gcongr))
    --> ⊢ F u ≤ F 0
    rw [hF, hF]
    --> ⊢ ∑ j ∈ T, w j * rexp (-t j * u) ≤ ∑ j ∈ T, w j * rexp (-t j * 0)
    exact Finset.sum_le_sum fun j hj => mul_le_mul_of_nonneg_left (by simpa using (mul_pos (hw j hj).2 hu).le) (hw j hj).1
  | succ n ih =>
    --> ih : (∀ c < n, F (a c) ≤ (3 * a (c + 1) - 2 * a c) / a (c + 1) ^ 3 ∧ F (a (c + 1)) ≤ 1 / a (c + 1) ^ 2) → u ≤ a n → F u ≤ 1 / u ^ 2
    --> h1 : ∀ c < n + 1, F (a c) ≤ (3 * a (c + 1) - 2 * a c) / a (c + 1) ^ 3 ∧ F (a (c + 1)) ≤ 1 / a (c + 1) ^ 2
    --> h : u ≤ a (n + 1)
    rcases le_total u (a n) with h' | h'
    --> h' : u ≤ a n
    · exact ih (fun c hc => h1 c (by omega)) h'
    --> h' : a n ≤ u
    have hb := hu.trans_le h
    --> hb : 0 < a (n + 1)
    trans (3 * a (n + 1) - 2 * u) / a (n + 1) ^ 3
    --> ⊢ F u ≤ (3 * a (n + 1) - 2 * u) / a (n + 1) ^ 3
    · obtain ⟨p, q, hp, hq, e, rfl⟩ := Icc_subset_segment ⟨h', h⟩
      --> p q : ℝ;  hp : 0 ≤ p;  hq : 0 ≤ q;  e : p + q = 1;  hu : 0 < p • a n + q • a (n + 1)
      --> ih : … → p • a n + q • a (n + 1) ≤ a n → F (p • a n + q • a (n + 1)) ≤ 1 / (p • a n + q • a (n + 1)) ^ 2
      --> h : p • a n + q • a (n + 1) ≤ a (n + 1);  h' : a n ≤ p • a n + q • a (n + 1)
      --> ⊢ F (p • a n + q • a (n + 1)) ≤ (3 * a (n + 1) - 2 * (p • a n + q • a (n + 1))) / a (n + 1) ^ 3
      trans p * F (a n) + q * F (a (n + 1))
      --> ⊢ F (p • a n + q • a (n + 1)) ≤ p * F (a n) + q * F (a (n + 1))
      · simp only [hF, Finset.mul_sum, ← Finset.sum_add_distrib]
        --> ⊢ ∑ j ∈ T, w j * rexp (-t j * (p • a n + q • a (n + 1))) ≤ ∑ x ∈ T, (p * (w x * rexp (-t x * a n)) + q * (w x * rexp (-t x * a (n + 1))))
        refine Finset.sum_le_sum fun j hj => ?_
        --> j : α;  hj : j ∈ T  ⊢ … ≤ p * (w j * rexp (-t j * a n)) + q * (w j * rexp (-t j * a (n + 1)))
        have := convexOn_exp.2 (Set.mem_univ (-t j * a n)) (Set.mem_univ (-t j * a (n + 1))) hp hq e
        --> this : rexp (p • (-t j * a n) + q • (-t j * a (n + 1))) ≤ p • rexp (-t j * a n) + q • rexp (-t j * a (n + 1))
        simp only [smul_eq_mul] at this ⊢
        --> this : rexp (p * (-t j * a n) + q * (-t j * a (n + 1))) ≤ p * rexp (-t j * a n) + q * rexp (-t j * a (n + 1))
        --> ⊢ w j * rexp (-t j * (p * a n + q * a (n + 1))) ≤ …
        rw [mul_add, mul_left_comm _ p, mul_left_comm _ q]
        --> ⊢ w j * rexp (p * (-t j * a n) + q * (-t j * a (n + 1))) ≤ …
        linear_combination mul_le_mul_of_nonneg_left this (hw j hj).1
      --> ⊢ p * F (a n) + q * F (a (n + 1)) ≤ (3 * a (n + 1) - 2 * (p • a n + q • a (n + 1))) / a (n + 1) ^ 3
      · grw [(h1 n n.lt_succ_self).1, (h1 n n.lt_succ_self).2, eq_sub_of_add_eq e, smul_eq_mul, smul_eq_mul]
        --> ⊢ (1 - q) * ((3 * a (n + 1) - 2 * a n) / a (n + 1) ^ 3) + q * (1 / a (n + 1) ^ 2) ≤ (3 * a (n + 1) - 2 * ((1 - q) * a n + q * a (n + 1))) / a (n + 1) ^ 3
        exact le_of_eq (by field)
    --> ⊢ (3 * a (n + 1) - 2 * u) / a (n + 1) ^ 3 ≤ 1 / u ^ 2
    · rw [div_le_div_iff₀ (by positivity) (by positivity)]
      --> ⊢ (3 * a (n + 1) - 2 * u) * u ^ 2 ≤ 1 * a (n + 1) ^ 3
      linear_combination (a (n + 1) + 2 * u) * sq_nonneg (a (n + 1) - u)

def transfer (s t : ℝ) : ℝ := (1 - exp (-(1 / (4 * t)))) / (1 - exp (-(1 / (4 * s)))) / (4 * π ^ 2 * t * s) * 0.999999

#pace
theorem heat_nonneg (ν : Measure (ℝ × ℝ)) (t : ℝ) : 0 ≤ heat ν t := by unfold heat; /-> ⊢ 0 ≤ ∫ (k : ℝ × ℝ), rexp (-t * uu k) ∂ν -/ positivity

#pace
theorem Low.transfer {s t r : ℝ} {a b : ℤ} (hL : Low (fun x => IR.bump s (x.1 - a) * IR.bump s (x.2 - b)) r) (hM : 0 ≤ M)
    (hν : Spec (covS M) ν) (hs : 4 ≤ s) (ht : s ≤ t) : transfer s t * r ≤ heat ν t := by
  have h0 : 0 < s := by linarith
  have h1 := h0.trans_le ht
  --> h1 : 0 < t
  have h2 : 0 < 1 - exp (-(1 / (4 * s))) := by simpa
  have h3 : 0 < 1 - exp (-(1 / (4 * t))) := by simpa
  have h4 := (refl_covS hM).ratio (τ := 1 / (4 * t)) (γ := 1 / (4 * s)) hν.Phi_nonneg (by positivity) (by gcongr)
  --> h4 : (1 - rexp (-(1 / (4 * t)))) * (Phi (covS M) 0 (1 / (4 * s)) - 0) ≤ (1 - rexp (-(1 / (4 * s)))) * (Phi (covS M) 0 (1 / (4 * t)) - 0)
  rw [sub_zero, sub_zero, ← le_div_iff₀' h3] at h4
  --> h4 : Phi (covS M) 0 (1 / (4 * s)) ≤ (1 - rexp (-(1 / (4 * s)))) * Phi (covS M) 0 (1 / (4 * t)) / (1 - rexp (-(1 / (4 * t))))
  grw [IR.transfer, hL.bump hM hs, h4, hν.Phi_le (hs.trans ht)]
  --> ⊢ (1 - rexp (-(1 / (4 * t)))) / (1 - rexp (-(1 / (4 * s)))) / (4 * π ^ 2 * t * s) * 0.999999 * (π * s * tl ^ 2 * ((1 - rexp (-(1 / (4 * s)))) * (4 * π * t * tl ^ 2 * heat ν t) / (1 - rexp (-(1 / (4 * t)))))) ≤ heat ν t
  exact le_of_eq_of_le (by field) (mul_le_of_le_one_left (a := tl ^ 4 * 0.999999) (heat_nonneg ν t) (by norm_num [tl]))

#pace
theorem Low.mono {H : Site → ℝ} {r r' : ℝ} (h : Low H r) (hr : r' ≤ r) : Low H r' :=
  h.imp fun _ h M hM v hv Λ hΛ => hr.trans (h M hM v hv Λ hΛ)

end

end DG.IR

end

section -- AllB.Gain.Step




/-! The gain below `i_M 0`, in many small steps, in terms of the covariance at mass `0`. -/

namespace DG.Gain

set_option maxHeartbeats 200000

open Problem Real Finset MeasureTheory Numerics IR

noncomputable section

variable {k n : ℕ} {M N D t c : ℝ} {ν ν₀ : Measure (ℝ × ℝ)}

def drain (ν : Measure (ℝ × ℝ)) (M t : ℝ) : ℝ := ∫ p, exp (-t * uu p) * (uu p + M)⁻¹ ∂ν

#pace
theorem leak {f : ℝ × ℝ → ℝ} (hν : Spec (covS M) ν) (hM : 0 < M) (hD : 0 ≤ D) (h0 : ∀ p, 0 ≤ f p) (h : ∀ p, f p ≤ c * exp (-t * uu p))
    (hf : Continuous f := by fun_prop) : ∫ p, f p ∂ν ≤ ∫ p, f p * scr M D p ^ 2 ∂ν + 2 * D * c * drain ν M t := by
  have := continuous_scr hM D
  --> this : Continuous (scr M D)
  rw [drain, ← integral_const_mul, ← integral_add (hν.int (by fun_prop)) (hν.int (by fun_prop (disch := assumption)))]
  --> ⊢ ∫ (p : ℝ × ℝ), f p ∂ν ≤ ∫ (a : ℝ × ℝ), f a * scr M D a ^ 2 + 2 * D * c * (rexp (-t * uu a) * (uu a + M)⁻¹) ∂ν
  refine hν.mono (fun p => ?_) hf (by fun_prop (disch := assumption))
  --> p : ℝ × ℝ  ⊢ f p ≤ f p * scr M D p ^ 2 + 2 * D * c * (rexp (-t * uu p) * (uu p + M)⁻¹)
  have := uu_nonneg p
  --> this : 0 ≤ uu p
  specialize h0 p
  --> h0 : 0 ≤ f p
  rw [scr]
  --> ⊢ f p ≤ f p * (1 - D * (uu p + M)⁻¹) ^ 2 + 2 * D * c * (rexp (-t * uu p) * (uu p + M)⁻¹)
  linear_combination 2 * D * (uu p + M)⁻¹ * h p + f p * sq_nonneg (D * (uu p + M)⁻¹)

#pace
theorem drain_le (hν : Spec (covS M) ν) (hM : 0 < M) (hN : M < N) (ht : 0 < t) :
    drain ν M t ≤ N / M * (0.368 / t + N) * ∫ p, (uu p + N)⁻¹ ^ 2 ∂ν := by
  have h1 := hM.trans hN
  --> h1 : 0 < N
  rw [← integral_const_mul]
  --> ⊢ drain ν M t ≤ ∫ (a : ℝ × ℝ), N / M * (0.368 / t + N) * (uu a + N)⁻¹ ^ 2 ∂ν
  refine hν.mono (fun p => ?_) (by fun_prop (disch := assumption)) (by fun_prop (disch := assumption))
  --> p : ℝ × ℝ  ⊢ rexp (-t * uu p) * (uu p + M)⁻¹ ≤ N / M * (0.368 / t + N) * (uu p + N)⁻¹ ^ 2
  have hu := uu_nonneg p
  --> hu : 0 ≤ uu p
  generalize uu p = u at *
  --> u : ℝ;  hu : 0 ≤ u  ⊢ rexp (-t * u) * (u + M)⁻¹ ≤ N / M * (0.368 / t + N) * (u + N)⁻¹ ^ 2
  have h2 : u + N ≤ exp (t * u) * (0.368 / t + N) := by
    have h2 := add_one_le_exp (t * u + -1)
    --> h2 : t * u + -1 + 1 ≤ rexp (t * u + -1)
    grw [exp_add, exp_neg_one_lt_d9.trans (show _ < 0.368 by norm_num)] at h2
    --> h2 : t * u + -1 + 1 < rexp (t * u) * 0.368
    linear_combination (norm := exact le_of_eq (by field)) h2 / t + N * one_le_exp (mul_nonneg ht.le hu)
  have h3 : (u + M)⁻¹ ≤ N / M * (u + N) * (u + N)⁻¹ ^ 2 := by field_simp; /-> ⊢ M * (u + N) ≤ (u + M) * N -/ linear_combination u * hN
  rw [neg_mul, exp_neg, inv_mul_le_iff₀ (exp_pos _)]
  --> ⊢ (u + M)⁻¹ ≤ rexp (t * u) * (N / M * (0.368 / t + N) * (u + N)⁻¹ ^ 2)
  linear_combination N / M * (u + N)⁻¹ ^ 2 * h2 + h3

def base (M : ℝ) (ν : Measure (ℝ × ℝ)) (n : ℕ) : ℝ :=
  if n < i_n2 then heat ν (i_t n) else i_lam n / i_area n * Phi (covS M) 0 (1 / (4 * i_ts))

def dens (M : ℝ) (ν : Measure (ℝ × ℝ)) : ℝ := ∑ n ∈ range i_nodes, i_pay n * base M ν n

variable (h : Facts)
include h

#pace
theorem nodes (n : ℕ) (hn : n ∈ range i_nodes) : 0 ≤ i_w n ∧ 0 < i_t n := h.1.1 n (mem_range.1 hn)

#pace
theorem mass_pos (k : ℕ) : 0 < i_mass k := mul_pos h.2.2.2.2.1.1 (by positivity)

#pace
theorem mass_lt (k : ℕ) : i_mass k < i_mass (k + 1) := mul_lt_mul_of_pos_left (by gcongr; simp) h.2.2.2.2.1.1

#pace
theorem del_mem (k : ℕ) : 0 ≤ i_del k ∧ i_del k ≤ i_mass k := ⟨le_min (mass_pos h k).le (abs_nonneg _), min_le_left ..⟩

#pace
theorem grid_ge : ∀ c < i_P + 1, 16 ≤ i_grid c := h.2.2.2.2.1.2.2.2.2.2.2.2.2.2.1

#pace
theorem ts_ge : 16 ≤ i_ts := (grid_ge h 0 (Nat.succ_pos _)).trans_eq h.2.2.2.2.1.2.2.2.1

#pace
theorem spare_le (v : ℝ) (hv : 0 < v) : i_Fs v ≤ 1 / v ^ 2 := by
  obtain ⟨-, h1, h2, h3, h4, h5, -⟩ := h.1
  --> h1 : i_Fs 0 ≤ 1 / i_u 0 ^ 2
  --> h2 : ∀ c < i_cells, i_Fu c ≤ (3 * i_u (c + 1) - 2 * i_u c) / i_u (c + 1) ^ 3 ∧ i_Fu (c + 1) ≤ 1 / i_u (c + 1) ^ 2
  --> h3 : 0 < i_cells;  h4 : 0 < i_u i_cells;  h5 : ∀ n < i_nodes, 2 ≤ i_t n * i_u i_cells
  obtain ⟨p0, p1, p2, e, p3, -⟩ := h.2.2.2.2.2.1
  --> p0 : 0 < i_u0;  p1 : 0 ≤ i_step;  p2 : 0 ≤ i_spare 0;  e : i_spare 1 = i_ts
  --> p3 : 2 ≤ i_ts * i_u i_cells
  have := (ts_ge h).trans e.ge
  --> this : 16 ≤ i_spare 1
  have key (u) (hu : 0 ≤ u) : i_spare 0 * exp (v / (v + i_u0)) / (v + i_u0) * exp (-(i_spare 1 + (v + i_u0)⁻¹) * u) + i_F u ≤ i_Fs u := by
    grw [i_Fs, show -i_spare 1 * u = v / (v + i_u0) + -(i_spare 1 + (v + i_u0)⁻¹) * u + (u - v) / (v + i_u0) by ring, exp_add, exp_add,
      ← add_one_le_exp ((u - v) / _)]
    --> ⊢ … ≤ i_spare 0 * (rexp (v / (v + i_u0)) * rexp (-(i_spare 1 + (v + i_u0)⁻¹) * u) * ((u - v) / (v + i_u0) + 1)) / (u + i_u0) + i_F u
    exact le_of_eq (by generalize exp _ = a; generalize exp _ = b; /-> a b : ℝ  ⊢ i_spare 0 * a / (v + i_u0) * b + i_F u = i_spare 0 * (a * b * ((u - v) / (v + i_u0) + 1)) / (u + i_u0) + i_F u -/ field)
  have p (c) : 0 ≤ i_u c := by unfold i_u; /-> ⊢ 0 ≤ i_u0 * (1 + i_step) ^ c -/ positivity
  refine le_of_eq_of_le ?_ (exp_sum_le (T := insertNone (range i_nodes)) (w := (·.elim (i_spare 0 * exp (v / (v + i_u0)) / (v + i_u0)) i_w))
    (t := (·.elim (i_spare 1 + (v + i_u0)⁻¹) i_t)) (forall_mem_insertNone.2 ⟨by constructor <;> dsimp <;> positivity, nodes h⟩)
    (fun _ => (sum_insertNone ..).symm) ((key 0 le_rfl).trans h1) (fun c hc => (h2 c hc).imp (key _ (p _)).trans (key _ (p _)).trans) h3 h4
    (forall_mem_insertNone.2 ⟨p3.trans (by gcongr; simp [e]; positivity), fun n hn => h5 n (mem_range.1 hn)⟩) v hv)
  --> ⊢ i_Fs v = none.elim (i_spare 0 * rexp (v / (v + i_u0)) / (v + i_u0)) i_w * rexp (-none.elim (i_spare 1 + (v + i_u0)⁻¹) i_t * v) + ∑ x ∈ range i_nodes, (some x).elim (i_spare 0 * rexp (v / (v + i_u0)) / (v + i_u0)) i_w * rexp (-(some x).elim (i_spare 1 + (v + i_u0)⁻¹) i_t * v)
  refine congrArg (· + i_F v) ?_
  --> ⊢ i_spare 0 * rexp (-i_spare 1 * v) / (v + i_u0) = …
  simp only [Option.elim, div_mul_eq_mul_div, mul_assoc, ← exp_add]
  --> ⊢ … = i_spare 0 * rexp (v / (v + i_u0) + -(i_spare 1 + (v + i_u0)⁻¹) * v) / (v + i_u0)
  congr 3
  --> ⊢ -i_spare 1 * v = v / (v + i_u0) + -(i_spare 1 + (v + i_u0)⁻¹) * v
  ring

#pace
theorem quadrature (u : ℝ) (hu : 0 < u) : i_F u ≤ 1 / u ^ 2 :=
  have ⟨_, _, _, _⟩ := h.2.2.2.2.2.1
  (le_add_of_nonneg_left (by positivity)).trans (spare_le h u hu)

#pace
theorem paid_le (hν : Spec (covS M) ν) (hM : 0 < M) (hN : M < N) (d0 : 0 ≤ D) (d1 : D ≤ M) : i_paid M N D * drain ν M i_ts +
    ∑ n ∈ range i_nodes, i_w n * exp (-i_t n * (N - D)) * ∫ p, exp (-i_t n * uu p) * scr M D p ^ 2 ∂ν ≤ ∫ p, (uu p + N)⁻¹ ^ 2 ∂ν := by
  obtain ⟨p0, -, p2, e, -⟩ := h.2.2.2.2.2.1
  --> p0 : 0 < i_u0;  p2 : 0 ≤ i_spare 0;  e : i_spare 1 = i_ts
  have := continuous_scr hM D
  --> this : Continuous (scr M D)
  have := hM.trans hN
  --> this : 0 < N
  rw [drain, ← integral_const_mul, ← hν.sum _ _ (by fun_prop), ← integral_add (hν.int (by fun_prop (disch := assumption))) (hν.int (by fun_prop))]
  --> ⊢ ∫ (a : ℝ × ℝ), i_paid M N D * (rexp (-i_ts * uu a) * (uu a + M)⁻¹) + ∑ i ∈ range i_nodes, i_w i * rexp (-i_t i * (N - D)) * (rexp (-i_t i * uu a) * scr M D a ^ 2) ∂ν ≤ ∫ (p : ℝ × ℝ), (uu p + N)⁻¹ ^ 2 ∂ν
  refine hν.mono (fun p => ?_) (by fun_prop (disch := assumption)) (by fun_prop (disch := assumption))
  --> p : ℝ × ℝ
  --> ⊢ i_paid M N D * (rexp (-i_ts * uu p) * (uu p + M)⁻¹) + ∑ i ∈ range i_nodes, i_w i * rexp (-i_t i * (N - D)) * (rexp (-i_t i * uu p) * scr M D p ^ 2) ≤ (uu p + N)⁻¹ ^ 2
  have hu := uu_nonneg p
  --> hu : 0 ≤ uu p
  have := sub_nonneg.2 d1
  --> this : 0 ≤ M - D
  have := sub_pos.2 (d1.trans_lt hN)
  --> this : 0 < N - D
  have := ts_ge h
  --> this : 16 ≤ i_ts
  simp only [← mul_assoc, ← sum_mul, scr]
  --> ⊢ i_paid M N D * rexp (-i_ts * uu p) * (uu p + M)⁻¹ + (∑ i ∈ range i_nodes, i_w i * rexp (-i_t i * (N - D)) * rexp (-i_t i * uu p)) * (1 - D * (uu p + M)⁻¹) ^ 2 ≤ (uu p + N)⁻¹ ^ 2
  simp only [mul_assoc (i_w _), ← exp_add, ← mul_add]
  --> ⊢ … + (∑ x ∈ range i_nodes, i_w x * rexp (-i_t x * (N - D + uu p))) * (1 - D * (uu p + M)⁻¹) ^ 2 ≤ (uu p + N)⁻¹ ^ 2
  generalize uu p = u at *
  --> u : ℝ;  hu : 0 ≤ u
  --> ⊢ i_paid M N D * rexp (-i_ts * u) * (u + M)⁻¹ + (∑ x ∈ range i_nodes, i_w x * rexp (-i_t x * (N - D + u))) * (1 - D * (u + M)⁻¹) ^ 2 ≤ (u + N)⁻¹ ^ 2
  refine le_trans ?_ ((mul_le_mul_of_nonneg_right (spare_le h (N - D + u) (by positivity)) (sq_nonneg (1 - D * (u + M)⁻¹))).trans ?_)
  --> ⊢ … ≤ i_Fs (N - D + u) * (1 - D * (u + M)⁻¹) ^ 2
  · grw [i_Fs, add_mul, e, ← show -i_ts * N + -i_ts * u ≤ -i_ts * (N - D + u) by linear_combination i_ts * d0, exp_add,
      show N - D + u + i_u0 ≤ (N + i_u0) * (u + M) / M by rw [le_div_iff₀ hM]; /-> ⊢ (N - D + u + i_u0) * M ≤ (N + i_u0) * (u + M) -/ linear_combination M * d0 + u * (hN.le + p0.le)]
    --> ⊢ … ≤ i_spare 0 * (rexp (-i_ts * N) * rexp (-i_ts * u)) / ((N + i_u0) * (u + M) / M) * (1 - D * (u + M)⁻¹) ^ 2 + i_F (N - D + u) * (1 - D * (u + M)⁻¹) ^ 2
    refine add_le_add (le_of_eq_of_le ?_ (mul_le_mul_of_nonneg_left (pow_le_pow_left₀ (a := 1 - D * (0 + M)⁻¹)
      (by simpa [mul_inv_le_iff₀ hM]) (by gcongr) 2) (by positivity))) le_rfl
    --> ⊢ … = … * (1 - D * (0 + M)⁻¹) ^ 2
    rw [i_paid, div_div_eq_mul_div, ← div_div]
    --> ⊢ i_spare 0 * rexp (-i_ts * N) * (M / (N + i_u0)) * (1 - D / M) ^ 2 * rexp (-i_ts * u) * (u + M)⁻¹ = … * M / (N + i_u0) / (u + M) * (1 - D * (0 + M)⁻¹) ^ 2
    ring
  --> ⊢ 1 / (N - D + u) ^ 2 * (1 - D * (u + M)⁻¹) ^ 2 ≤ (u + N)⁻¹ ^ 2
  rw [one_div, ← inv_pow, ← mul_pow]
  --> ⊢ ((N - D + u)⁻¹ * (1 - D * (u + M)⁻¹)) ^ 2 ≤ (u + N)⁻¹ ^ 2
  refine pow_le_pow_left₀ ?_ ?_ 2 <;> field_simp
  --> ⊢ 0 * (N - D + u) * (u + M) ≤ u + M - D
  exacts [by linarith, by linear_combination D * hN.le]

#pace
theorem dens_ge (hν : Spec (covS M) ν) : |covS M 0| ≤ dens M ν := by
  obtain ⟨h1, h2, -⟩ := h.2.2.2.2.2.2.1
  --> h1 : ∀ n < i_nodes, n < i_n2 ∨ i_pay n = 0
  --> h2 : ∀ c < 2000, 1 ≤ ∑ n ∈ range i_nodes, min (i_pay n * rexp (-i_t n * (↑(c + 1) / 250))) (i_pay n * rexp (-i_t n * (↑c / 250)))
  refine le_of_eq_of_le (by simp [← hν.mass, abs_of_nonneg]) ((hν.mono (f := fun _ => 1) (g := fun p => ∑ n ∈ range i_nodes, i_pay n * exp (-i_t n * uu p))
    fun p => ?_).trans_eq ((hν.sum _ _ (by fun_prop)).trans (sum_congr rfl fun n hn => ?_)))
  --> p : ℝ × ℝ  ⊢ 1 ≤ ∑ n ∈ range i_nodes, i_pay n * rexp (-i_t n * uu p)
  · obtain ⟨c, hc, u1, u2⟩ := exists_cell' (fun c : ℕ => (c / 250 : ℝ)) (n := 2000) (s := uu p) (by simp) (by simp [uu_nonneg]) ((uu_le p).trans (by norm_num))
    --> c : ℕ;  hc : c < 2000;  u1 : ↑c / 250 ≤ uu p;  u2 : uu p ≤ ↑(c + 1) / 250
    refine (h2 c hc).trans (sum_le_sum fun n hn => ?_)
    --> n : ℕ;  hn : n ∈ range i_nodes
    --> ⊢ min (i_pay n * rexp (-i_t n * (↑(c + 1) / 250))) (i_pay n * rexp (-i_t n * (↑c / 250))) ≤ i_pay n * rexp (-i_t n * uu p)
    have k {a b} (e : a ≤ b) := exp_le_exp.2 (mul_le_mul_of_nonpos_left e (neg_nonpos.2 (nodes h n hn).2.le))
    --> k : ∀ {a b : ℝ}, a ≤ b → rexp (-i_t n * b) ≤ rexp (-i_t n * a)
    exact min_le_iff.2 ((le_total 0 _).imp (mul_le_mul_of_nonneg_left (k u2)) (mul_le_mul_of_nonpos_left (k u1)))
  --> n : ℕ;  hn : n ∈ range i_nodes
  --> ⊢ i_pay n * ∫ (k : ℝ × ℝ), rexp (-i_t n * uu k) ∂ν = i_pay n * base M ν n
  · obtain e | e := h1 n (mem_range.1 hn) <;> simp only [base, heat, e, if_true, zero_mul]

#pace
theorem free_le (hν : Spec (covS (i_mass k)) ν) (τ : ℝ) (hτ : 0 < τ) : i_free k 0 - i_fee k * dens (i_mass k) ν ≤ Phi (covS (i_mass k)) 0 τ := by
  grw [i_fee, ← dens_ge h hν, ← abs_mul, ← le_abs_self]
  --> ⊢ i_free k 0 - i_free k 1 * covS (i_mass k) 0 ≤ Phi (covS (i_mass k)) 0 τ
  simp only [i_free]
  split_ifs with c
  --> c : (∑ s ∈ range i_R, if i_mass k < i_M (s + 1) then 1 else 0) < i_R ∧ i_M ((∑ s ∈ range i_R, if i_mass k < i_M (s + 1) then 1 else 0) + 1) ≤ i_mass k ∧ i_mass k ≤ i_M (∑ s ∈ range i_R, if i_mass k < i_M (s + 1) then 1 else 0)
  --> ⊢ rexp (-i_V0 (i_mass k) / 2) * i_rho (∑ s ∈ range i_R, if i_mass k < i_M (s + 1) then 1 else 0) 0 - rexp (-i_V0 (i_mass k) / 2) * i_rho (∑ s ∈ range i_R, if i_mass k < i_M (s + 1) then 1 else 0) 1 * covS (i_mass k) 0 ≤ Phi (covS (i_mass k)) 0 τ
  · exact Range.rho ⟨c.2.1, c.2.2, c.1, h⟩ hτ
  --> c : ¬((∑ s ∈ range i_R, if i_mass k < i_M (s + 1) then 1 else 0) < i_R ∧ i_M ((∑ s ∈ range i_R, if i_mass k < i_M (s + 1) then 1 else 0) + 1) ≤ i_mass k ∧ i_mass k ≤ i_M (∑ s ∈ range i_R, if i_mass k < i_M (s + 1) then 1 else 0))
  --> ⊢ 0 - 0 * covS (i_mass k) 0 ≤ Phi (covS (i_mass k)) 0 τ
  · simpa using hν.Phi_nonneg τ hτ

#pace
theorem green_le (k : ℕ) (ht : 16 ≤ i_t n) :
    ∑ m ∈ range i_nodes, i_wg k m * i_ov n m ≤ (∫ p, th (i_t n) p * (uu p + i_mass k)⁻¹ ∂leb) / (4 * π ^ 2) := by
  have hM := mass_pos h k
  --> hM : 0 < i_mass k
  grw [← spec_leb.mono (f := fun p => ∑ m ∈ range i_nodes, i_wg k m * (th (i_t n) p * exp (-i_t m * uu p))) (fun p => ?_)
    (hg := (continuous_th _).fun_mul (continuous_res hM))]
  --> ⊢ … ≤ (∫ (k_1 : ℝ × ℝ), ∑ m ∈ range i_nodes, i_wg k m * (th (i_t n) k_1 * rexp (-i_t m * uu k_1)) ∂leb) / (4 * π ^ 2)
  · rw [spec_leb.sum _ _ (by fun_prop), sum_div]
    --> ⊢ … ≤ ∑ i ∈ range i_nodes, (i_wg k i * ∫ (k : ℝ × ℝ), th (i_t n) k * rexp (-i_t i * uu k) ∂leb) / (4 * π ^ 2)
    refine sum_le_sum fun m hm => ?_
    --> m : ℕ;  hm : m ∈ range i_nodes
    --> ⊢ i_wg k m * i_ov n m ≤ (i_wg k m * ∫ (k : ℝ × ℝ), th (i_t n) k * rexp (-i_t m * uu k) ∂leb) / (4 * π ^ 2)
    obtain ⟨h1, h2⟩ := nodes h m hm
    --> h1 : 0 ≤ i_w m;  h2 : 0 < i_t m
    rw [mul_div_assoc, i_ov]
    --> ⊢ (i_wg k m * if i_t m < 16 then 0 else (i_t n / (i_t m + i_t n) - i_t n / 10 ^ 26) / i_tl ^ 2) ≤ i_wg k m * ((∫ (k : ℝ × ℝ), th (i_t n) k * rexp (-i_t m * uu k) ∂leb) / (4 * π ^ 2))
    refine mul_le_mul_of_nonneg_left ?_ (mul_nonneg (by positivity) (by simp [h2]))
    --> ⊢ (if i_t m < 16 then 0 else …) ≤ … / (4 * π ^ 2)
    split_ifs with h3
    --> h3 : i_t m < 16  ⊢ 0 ≤ (∫ (k : ℝ × ℝ), th (i_t n) k * rexp (-i_t m * uu k) ∂leb) / (4 * π ^ 2)
    · unfold th; /-> ⊢ 0 ≤ (∫ (k : ℝ × ℝ), ‖ft (gs (i_t n)) k.1‖ * ‖ft (gs (i_t n)) k.2‖ * rexp (-i_t m * uu k) ∂leb) / (4 * π ^ 2) -/ positivity
    --> h3 : ¬i_t m < 16
    --> ⊢ (i_t n / (i_t m + i_t n) - i_t n / 10 ^ 26) / i_tl ^ 2 ≤ (∫ (k : ℝ × ℝ), th (i_t n) k * rexp (-i_t m * uu k) ∂leb) / (4 * π ^ 2)
    · exact (le_div_iff₀ (by positivity)).2 (th_heat (not_lt.1 h3) ht)
  --> p : ℝ × ℝ
  --> ⊢ ∑ m ∈ range i_nodes, i_wg k m * (th (i_t n) p * rexp (-i_t m * uu p)) ≤ th (i_t n) p * (uu p + i_mass k)⁻¹
  have := uu_nonneg p
  --> this : 0 ≤ uu p
  simp only [mul_left_comm _ (th ..), ← mul_sum]
  --> ⊢ th (i_t n) p * ∑ i ∈ range i_nodes, i_wg k i * rexp (-i_t i * uu p) ≤ th (i_t n) p * (uu p + i_mass k)⁻¹
  exact mul_le_mul_of_nonneg_left ((exp_sum_int (nodes h) (quadrature h) (lt_add_one _).le (by positivity)).trans
    (sub_le_self _ (by positivity))) (th_nonneg ..)

#pace
theorem node_le (hν : Spec (covS (i_mass k)) ν) (hn : n ∈ range i_nodes) :
    base (i_mass k) ν n + i_more k n - i_share k n * i_fee k * dens (i_mass k) ν ≤ ∫ p, exp (-i_t n * uu p) * scr (i_mass k) (i_del k) p ^ 2 ∂ν +
      i_less k n * ∫ p, (uu p + (i_mass k + i_mass (k + 1)) / 2)⁻¹ ^ 2 ∂ν + i_out n * (2 * i_del k * i_area i_n2 * drain ν (i_mass k) i_ts) := by
  have hM := mass_pos h k
  --> hM : 0 < i_mass k
  have hN := left_lt_add_div_two.2 (mass_lt h k)
  --> hN : i_mass k < (i_mass k + i_mass (k + 1)) / 2
  have ht := (nodes h n hn).2
  --> ht : 0 < i_t n
  have hs := ts_ge h
  --> hs : 16 ≤ i_ts
  obtain ⟨d0, d1⟩ := del_mem h k
  --> d0 : 0 ≤ i_del k;  d1 : i_del k ≤ i_mass k
  unfold base i_more i_share i_less i_out
  split_ifs with h1
  --> h1 : n < i_n2
  --> ⊢ heat ν (i_t n) + (0 * i_free k 0 - 0) - 0 * i_fee k * dens (i_mass k) ν ≤ … + 2 * i_del k * i_leak k (i_t n) * … + 0 * …
  · rw [heat, i_leak]
    --> ⊢ ∫ (k : ℝ × ℝ), rexp (-i_t n * uu k) ∂ν + (0 * i_free k 0 - 0) - 0 * i_fee k * dens (i_mass k) ν ≤ … + 2 * i_del k * ((i_mass k + i_mass (k + 1)) / 2 / i_mass k * (0.368 / i_t n + (i_mass k + i_mass (k + 1)) / 2)) * … + …
    linear_combination leak (t := i_t n) hν hM d0 (fun _ => exp_nonneg _) (fun _ => (one_mul _).ge) + 2 * i_del k * drain_le hν hM hN ht
  --> h1 : ¬n < i_n2
  --> ⊢ i_lam n / i_area n * Phi (covS (i_mass k)) 0 (1 / (4 * i_ts)) + ((1 - i_lam n) * (1 - i_del k / i_mass k) ^ 2 / i_area n * i_free k 0 - i_del k ^ 2 / (2 * i_kap) * (1 / i_mass k - ∑ m ∈ range i_nodes, i_wg k m * i_ov n m) / i_area n) - (1 - i_lam n) * (1 - i_del k / i_mass k) ^ 2 / i_area n * i_fee k * dens (i_mass k) ν ≤ … + 0 * … + i_lam n / i_area n * …
  replace h1 := (h.2.2.2.2.1.2.2.2.2.1 n (mem_range.1 hn)).2.1.resolve_left h1
  --> h1 : i_ts ≤ i_t n
  have s0 : 0 < i_ts := by positivity
  have := continuous_scr hM (i_del k)
  --> this : Continuous (scr (i_mass k) (i_del k))
  have : 0 < i_lam n := lam_pos s0 ht
  have : 0 < i_area n := by unfold i_area i_tl; /-> ⊢ 0 < 4 * π * i_t n * (1 + 1 / 10 ^ 7) ^ 2 -/ positivity
  have h2 := (screened hν hM d0 d1 (free_le h hν) s0 h1).trans <| hν.mono (g := fun p => i_area n * (exp (-i_t n * uu p) * scr _ _ p ^ 2))
    fun p => (mul_le_mul_of_nonneg_right (th_le (by linarith) p) (sq_nonneg _)).trans_eq (mul_assoc ..)
  --> h2 : lam i_ts (i_t n) * ∫ (k_1 : ℝ × ℝ), th i_ts k_1 * scr (i_mass k) (i_del k) k_1 ^ 2 ∂ν + ((1 - lam i_ts (i_t n)) * ((i_free k 0 - i_fee k * dens (i_mass k) ν) * (1 - i_del k / i_mass k) ^ 2) - i_del k ^ 2 / (2 * kap) * (1 / i_mass k - (∫ (k_1 : ℝ × ℝ), th (i_t n) k_1 * (uu k_1 + i_mass k)⁻¹ ∂leb) / (4 * π ^ 2))) ≤ ∫ (k_1 : ℝ × ℝ), i_area n * (rexp (-i_t n * uu k_1) * scr (i_mass k) (i_del k) k_1 ^ 2) ∂ν
  have h3 := (hν.Phi s0).trans_le <| leak (c := i_area i_n2) hν hM d0 (th_nonneg _) (th_le (by linarith))
  --> h3 : Phi (covS (i_mass k)) 0 (1 / (4 * i_ts)) ≤ ∫ (p : ℝ × ℝ), th i_ts p * scr (i_mass k) (i_del k) p ^ 2 ∂ν + 2 * i_del k * i_area i_n2 * drain ν (i_mass k) i_ts
  rw [integral_const_mul, show lam _ _ = i_lam n from rfl] at h2
  --> h2 : i_lam n * … + ((1 - i_lam n) * … - …) ≤ i_area n * ∫ (a : ℝ × ℝ), rexp (-i_t n * uu a) * scr (i_mass k) (i_del k) a ^ 2 ∂ν
  have := kap_pos
  --> this : 0 < kap
  rw [show i_kap = kap from rfl]
  --> ⊢ … + (… - i_del k ^ 2 / (2 * kap) * … / i_area n) - … ≤ …
  linear_combination (norm := skip) (h2 + i_lam n * h3 + i_del k ^ 2 / (2 * kap) * green_le h k (hs.trans h1)) / i_area n
  iterate 4 generalize integral (G := ℝ) _ _ = x
  --> x✝² x✝¹ x✝ x : ℝ  ⊢ (long)
  exact le_of_eq (by field)

#pace
theorem step (hν : Spec (covS (i_mass k)) ν) :
    i_len k * ∑ n ∈ range i_nodes, i_wk k n * (base (i_mass k) ν n + i_more k n - i_share k n * i_fee k * dens (i_mass k) ν) ≤ Th (i_mass (k + 1)) - Th (i_mass k) := by
  have hM := mass_pos h k
  --> hM : 0 < i_mass k
  have hN := left_lt_add_div_two.2 (mass_lt h k)
  --> hN : i_mass k < (i_mass k + i_mass (k + 1)) / 2
  have h0 : 0 ≤ drain ν (i_mass k) i_ts := integral_nonneg fun p => by have := uu_nonneg p; /-> p : ℝ × ℝ;  this : 0 ≤ uu p  ⊢ 0 p ≤ rexp (-i_ts * uu p) * (uu p + i_mass k)⁻¹ -/ positivity
  suffices h1 : ∑ n ∈ range i_nodes, i_wk k n * (base (i_mass k) ν n + i_more k n - i_share k n * i_fee k * dens (i_mass k) ν) ≤ (1 + i_lost k) * ∫ p, (uu p + (i_mass k + i_mass (k + 1)) / 2)⁻¹ ^ 2 ∂ν by
    --> h1 : ∑ n ∈ range i_nodes, i_wk k n * (base (i_mass k) ν n + i_more k n - i_share k n * i_fee k * dens (i_mass k) ν) ≤ (1 + i_lost k) * ∫ (p : ℝ × ℝ), (uu p + (i_mass k + i_mass (k + 1)) / 2)⁻¹ ^ 2 ∂ν
    have := kap_pos
    --> this : 0 < kap
    have := sub_pos.2 (mass_lt h k)
    --> this : 0 < i_mass (k + 1) - i_mass k
    grw [le_abs_self (i_lost k)] at h1
    --> h1 : … ≤ (1 + |i_lost k|) * …
    grw [i_len, show i_kap = kap from rfl, h1, ← mul_assoc, div_mul_cancel₀ _ (by positivity), ← Th_sq hM (mass_lt h k).le hν, add_sub_cancel_left, mul_assoc]
  have h1 := sum_le_sum fun n hn => mul_le_mul_of_nonneg_left (a := i_wk k n) (node_le h hν hn) (mul_nonneg (nodes h n hn).1 (exp_nonneg _))
  --> h1 : ∑ i ∈ range i_nodes, i_wk k i * (base (i_mass k) ν i + i_more k i - i_share k i * i_fee k * dens (i_mass k) ν) ≤ ∑ i ∈ range i_nodes, i_wk k i * (∫ (p : ℝ × ℝ), rexp (-i_t i * uu p) * scr (i_mass k) (i_del k) p ^ 2 ∂ν + i_less k i * ∫ (p : ℝ × ℝ), (uu p + (i_mass k + i_mass (k + 1)) / 2)⁻¹ ^ 2 ∂ν + i_out i * (2 * i_del k * i_area i_n2 * drain ν (i_mass k) i_ts))
  conv_rhs at h1 => simp only [mul_add, sum_add_distrib, ← mul_assoc, ← sum_mul]
  --> h1 : … ≤ ∑ x ∈ range i_nodes, i_wk k x * ∫ (p : ℝ × ℝ), rexp (-i_t x * uu p) * scr (i_mass k) (i_del k) p ^ 2 ∂ν + (∑ i ∈ range i_nodes, i_wk k i * i_less k i) * … + (∑ i ∈ range i_nodes, i_wk k i * i_out i) * 2 * i_del k * i_area i_n2 * drain ν (i_mass k) i_ts
  have h2 := paid_le h hν hM hN (del_mem h k).1 (del_mem h k).2
  --> h2 : i_paid (i_mass k) ((i_mass k + i_mass (k + 1)) / 2) (i_del k) * drain ν (i_mass k) i_ts + ∑ n ∈ range i_nodes, i_w n * rexp (-i_t n * ((i_mass k + i_mass (k + 1)) / 2 - i_del k)) * ∫ (p : ℝ × ℝ), rexp (-i_t n * uu p) * scr (i_mass k) (i_del k) p ^ 2 ∂ν ≤ ∫ (p : ℝ × ℝ), (uu p + (i_mass k + i_mass (k + 1)) / 2)⁻¹ ^ 2 ∂ν
  simp only [← i_wk.eq_1] at h2
  --> h2 : … + ∑ x ∈ range i_nodes, i_wk k x * ∫ (p : ℝ × ℝ), rexp (-i_t x * uu p) * scr (i_mass k) (i_del k) p ^ 2 ∂ν ≤ …
  rw [i_lost, i_leak]
  --> ⊢ … ≤ (1 + (∑ n ∈ range i_nodes, i_wk k n * i_less k n + (i_mass k + i_mass (k + 1)) / 2 / i_mass k * (0.368 / i_ts + (i_mass k + i_mass (k + 1)) / 2) * max 0 (2 * i_del k * i_area i_n2 * ∑ n ∈ range i_nodes, i_wk k n * i_out n - i_paid (i_mass k) ((i_mass k + i_mass (k + 1)) / 2) (i_del k)))) * …
  generalize e : _ - i_paid .. = x
  --> x : ℝ
  --> e : 2 * i_del k * i_area i_n2 * ∑ n ∈ range i_nodes, i_wk k n * i_out n - i_paid (i_mass k) ((i_mass k + i_mass (k + 1)) / 2) (i_del k) = x
  --> ⊢ … ≤ (1 + (… + … * max 0 x)) * …
  linear_combination h1 + h2 + drain ν (i_mass k) i_ts * (e + le_max_right 0 x) + max 0 x * drain_le hν hM hN ((ts_ge h).trans_lt' (by simp))

#pace
theorem left_le (h0 : Spec (covS 0) ν₀) (hν : Spec (covS (i_mass k)) ν) (hk : k < i_K) :
    0 ≤ ∑ n ∈ range i_nodes, i_left k n * (base (i_mass k) ν n - base 0 ν₀ n) := by
  obtain ⟨-, -, h1, h2⟩ := h.2.2.2.2.2.1.2.2.2.2.2.2 k hk
  --> h1 : ∀ n < i_n2, 0 ≤ i_left k n;  h2 : 0 ≤ ∑ n ∈ range i_nodes, i_left k n * i_out n
  have hM := (mass_pos h k).le
  --> hM : 0 ≤ i_mass k
  refine (mul_nonneg h2 (sub_nonneg.2 (Phi_mono hM ((ts_ge h).trans_lt' (by simp))))).trans ((sum_mul ..).trans_le (sum_le_sum fun n _ => ?_))
  --> n : ℕ;  x✝ : n ∈ range i_nodes
  --> ⊢ i_left k n * i_out n * (Phi (covS (i_mass k)) 0 (1 / (4 * i_ts)) - Phi (covS 0) 0 (1 / (4 * i_ts))) ≤ …
  unfold i_out base
  --> ⊢ (i_left k n * if n < i_n2 then 0 else i_lam n / i_area n) * … ≤ i_left k n * ((if n < i_n2 then heat ν (i_t n) else i_lam n / i_area n * Phi (covS (i_mass k)) 0 (1 / (4 * i_ts))) - if n < i_n2 then heat ν₀ (i_t n) else i_lam n / i_area n * Phi (covS 0) 0 (1 / (4 * i_ts)))
  split_ifs with c
  --> c : n < i_n2  ⊢ i_left k n * 0 * … ≤ i_left k n * (heat ν (i_t n) - heat ν₀ (i_t n))
  · simpa only [heat_eq, mul_zero, zero_mul] using mul_nonneg (h1 n c) (sub_nonneg.2 (ft_mono h0 hM hν (summable_pois (i_t n))))
  --> c : ¬n < i_n2  ⊢ i_left k n * (i_lam n / i_area n) * … ≤ i_left k n * (… - …)
  · exact le_of_eq (by ring)

#pace
theorem steps (H : ∀ M ρ ν, 0 ≤ M ∧ M ≤ 1 → (∀ τ, 0 < τ → ρ ≤ Phi (covS M) 0 τ) → Spec (covS M) ν →
    c + i_zero * ρ ≤ ∑ n ∈ range i_nodes, i_all n * base M ν n) : Th 0 + c + i_extra + i_bonus ≤ Th (i_M 0) := by
  obtain ⟨ν₀, h0⟩ := exists_spec le_rfl
  --> ν₀ : Measure (ℝ × ℝ);  h0 : Spec (covS 0) ν₀
  obtain ⟨h1, h2⟩ := h.2.2.2.2.2.1.2.2.2.2.2
  --> h1 : ∑ k ∈ range i_K, i_mix k ≤ 1
  --> h2 : ∀ k < i_K, 0 ≤ i_mix k ∧ i_mass k ≤ 1 ∧ (∀ n < i_n2, 0 ≤ i_left k n) ∧ 0 ≤ ∑ n ∈ range i_nodes, i_left k n * i_out n
  have h3 := mul_le_mul_of_nonneg_left (H 0 0 ν₀ (by simp) h0.Phi_nonneg h0) (sub_nonneg.2 h1)
  --> h3 : (1 - ∑ k ∈ range i_K, i_mix k) * (c + i_zero * 0) ≤ (1 - ∑ k ∈ range i_K, i_mix k) * ∑ n ∈ range i_nodes, i_all n * base 0 ν₀ n
  have := (sum_le_sum (f := fun k => ∑ n ∈ range i_nodes, i_kept k n * base 0 ν₀ n + i_len k * ∑ n ∈ range i_nodes, i_wk k n * i_more k n +
    i_zero * (i_mix k * i_free k 0) + i_mix k * (c - ∑ n ∈ range i_nodes, i_all n * base 0 ν₀ n)) fun k hk => ?_).trans_eq (sum_range_sub (Th <| i_mass ·) i_K)
  --> this : ∑ i ∈ range i_K, (∑ n ∈ range i_nodes, i_kept i n * base 0 ν₀ n + i_len i * ∑ n ∈ range i_nodes, i_wk i n * i_more i n + i_zero * (i_mix i * i_free i 0) + i_mix i * (c - ∑ n ∈ range i_nodes, i_all n * base 0 ν₀ n)) ≤ Th (i_mass i_K) - Th (i_mass 0)
  · rw [i_mass, div_self (by positivity), one_pow, mul_one, sum_add_distrib, sum_add_distrib, sum_add_distrib, sum_comm, ← mul_sum, ← i_bonus, ← i_extra] at this
    --> this : ∑ y ∈ range i_nodes, ∑ x ∈ range i_K, i_kept x y * base 0 ν₀ y + i_extra + i_bonus + ∑ x ∈ range i_K, i_mix x * … ≤ Th (i_M 0) - Th (i_mass 0)
    simp only [← sum_mul, ← i_all.eq_1] at this
    --> this : ∑ x ∈ range i_nodes, i_all x * base 0 ν₀ x + i_extra + i_bonus + (∑ i ∈ range i_K, i_mix i) * … ≤ Th (i_M 0) - Th (i_mass 0)
    linear_combination this + h3 + Th_mono le_rfl (mass_pos h 0).le
  --> k : ℕ;  hk : k ∈ range i_K
  --> ⊢ ∑ n ∈ range i_nodes, i_kept k n * base 0 ν₀ n + i_len k * ∑ n ∈ range i_nodes, i_wk k n * i_more k n + i_zero * (i_mix k * i_free k 0) + i_mix k * (c - ∑ n ∈ range i_nodes, i_all n * base 0 ν₀ n) ≤ Th (i_mass (k + 1)) - Th (i_mass k)
  obtain ⟨ν, hν⟩ := exists_spec (mass_pos h k).le
  --> ν : Measure (ℝ × ℝ);  hν : Spec (covS (i_mass k)) ν
  obtain ⟨p0, p1, -⟩ := h2 k (mem_range.1 hk)
  --> p0 : 0 ≤ i_mix k;  p1 : i_mass k ≤ 1
  obtain ⟨t0, t1, t2⟩ := h.2.2.2.2.2.2.1
  --> t0 : ∀ n < i_nodes, n < i_n2 ∨ i_pay n = 0
  --> t1 : ∀ c < 2000, 1 ≤ ∑ n ∈ range i_nodes, min (i_pay n * rexp (-i_t n * (↑(c + 1) / 250))) (i_pay n * rexp (-i_t n * (↑c / 250)))
  --> t2 : ∀ k < i_K, i_fee k * (i_len k * ∑ n ∈ range i_nodes, i_wk k n * i_share k n + i_mix k * i_zero) ≤ i_toll k
  have e : ∑ n ∈ range i_nodes, i_kept k n * base (i_mass k) ν n = ∑ n ∈ range i_nodes, i_len k * i_wk k n * base (i_mass k) ν n - i_toll k * dens (i_mass k) ν := by
    simp only [i_kept, dens, sub_mul, sum_sub_distrib, mul_sum, mul_assoc]
  have h4 := step h hν
  --> h4 : i_len k * ∑ n ∈ range i_nodes, i_wk k n * (base (i_mass k) ν n + i_more k n - i_share k n * i_fee k * dens (i_mass k) ν) ≤ Th (i_mass (k + 1)) - Th (i_mass k)
  simp only [mul_sub, sum_sub_distrib, ← mul_assoc, ← sum_mul] at h4
  --> h4 : i_len k * ∑ x ∈ range i_nodes, i_wk k x * (base (i_mass k) ν x + i_more k x) - (i_len k * ∑ i ∈ range i_nodes, i_wk k i * i_share k i) * i_fee k * dens (i_mass k) ν ≤ Th (i_mass (k + 1)) - Th (i_mass k)
  linear_combination (norm := skip) h4 + e + mul_le_mul_of_nonneg_left (a := dens (i_mass k) ν) (t2 k (mem_range.1 hk)) ((abs_nonneg _).trans (dens_ge h hν)) +
    left_le h h0 hν (mem_range.1 hk) + i_mix k * H _ _ ν ⟨(mass_pos h k).le, p1⟩ (free_le h hν) hν
  simp only [i_left, mul_add, mul_sub, sub_mul, sum_add_distrib, sum_sub_distrib, mul_assoc, ← mul_sum]
  exact le_of_eq (by ring)

end

end DG.Gain

end

section -- IR.Chain



/-! Certificates for the differential inequality `Phi_three`: piecewise solutions of the adjoint equation. -/

namespace DG.IR

set_option maxHeartbeats 200000

open Real Finset

noncomputable section

variable {A B C a b τ M ρ : ℝ}

#pace
theorem le_of_derivs {f f' : ℝ → ℝ} (h : a ≤ b) (hd : ∀ x ∈ Set.Icc a b, HasDerivAt f (f' x) x) (h0 : ∀ x ∈ Set.Icc a b, f' x ≤ 0) : f b ≤ f a :=
  antitoneOn_of_hasDerivWithinAt_nonpos (convex_Icc a b) (fun x hx => (hd x hx).continuousAt.continuousWithinAt)
    (fun x hx => (hd x (interior_subset hx)).hasDerivWithinAt) (fun x hx => h0 x (interior_subset hx)) ⟨le_rfl, h⟩ ⟨h, le_rfl⟩ h

def adj (A B C τ : ℝ) : ℝ := -A / 9.4 + B / 10.4 * exp τ + C / 97.76 * exp (-9.4 * τ)

/-- The conserved quantity of `(Phi (covS M) 0 τ - ρ) - 0.002 * τ`. -/
def cons (M ρ A B C τ : ℝ) : ℝ := adj A B C τ * Phi (covS M) 2 τ + adj (8.4 * A) (9.4 * B) (-C) τ * (Phi (covS M) 1 τ + 0.002) +
  A * ((Phi (covS M) 0 τ - ρ) - 0.002 * τ)

#pace
theorem adj_deriv (A B C τ : ℝ) : HasDerivAt (adj A B C) (adj 0 B (-9.4 * C) τ) τ :=
  ((((hasDerivAt_exp τ).const_mul _).const_add _).add ((hasDerivAt_const_mul _).exp.const_mul _)).congr_deriv (by rw [adj]; /-> ⊢ B / 10.4 * rexp τ + C / 97.76 * (rexp (-9.4 * τ) * -9.4) = -0 / 9.4 + B / 10.4 * rexp τ + -9.4 * C / 97.76 * rexp (-9.4 * τ) -/ ring)

#pace
theorem cons_anti (hM : 0 ≤ M ∧ M ≤ 1) (ha : 0 < a) (h : a ≤ b) (hb : b ≤ 1 / 64) (h0 : ∀ τ ∈ Set.Icc a b, adj A B C τ ≤ 0) : cons M ρ A B C b ≤ cons M ρ A B C a := by
  refine le_of_derivs h (fun τ hτ => ?_) fun τ hτ => mul_nonpos_of_nonpos_of_nonneg (h0 τ hτ)
    (sub_nonneg.2 ((Phi_three hM (ha.trans_le hτ.1) (hτ.2.trans hb)).trans (show _ ≤ 0.0188 by norm_num)))
  --> τ : ℝ;  hτ : τ ∈ Set.Icc a b
  --> ⊢ HasDerivAt (cons M ρ A B C) (adj A B C τ * (188e-4 - (Phi (covS M) 3 τ + 8.4 * Phi (covS M) 2 τ - 9.4 * Phi (covS M) 1 τ))) τ
  have d (j) := grows_nsq.deriv (refl_covS hM.1).bdd (ha.trans_le hτ.1) j
  --> d : ∀ (j : ℕ), HasDerivAt (mom (covS M) nsq j) (-mom (covS M) nsq (j + 1) τ) τ
  refine ((((adj_deriv ..).mul (d 2)).add ((adj_deriv ..).mul ((d 1).add_const _))).add
    ((((d 0).sub_const ρ).sub (hasDerivAt_const_mul _)).const_mul A)).congr_deriv ?_
  --> ⊢ adj 0 B (-9.4 * C) τ * mom (covS M) nsq 2 τ + adj A B C τ * -mom (covS M) nsq (2 + 1) τ + (adj 0 (9.4 * B) (-9.4 * -C) τ * (mom (covS M) nsq 1 τ + 2e-3) + adj (8.4 * A) (9.4 * B) (-C) τ * -mom (covS M) nsq (1 + 1) τ) + A * (-mom (covS M) nsq (0 + 1) τ - 2e-3) = adj A B C τ * …
  simp only [adj, Phi]
  ring

#pace
theorem cons_eq (τ : ℝ) : cons M ρ 1 (exp (-τ)) (exp (9.4 * τ)) τ = (Phi (covS M) 0 τ - ρ) - 0.002 * τ := by
  simp only [cons, adj, neg_mul, exp_neg]
  --> ⊢ (-1 / 9.4 + (rexp τ)⁻¹ / 10.4 * rexp τ + rexp (9.4 * τ) / 97.76 * (rexp (9.4 * τ))⁻¹) * Phi (covS M) 2 τ + (-(8.4 * 1) / 9.4 + 9.4 * (rexp τ)⁻¹ / 10.4 * rexp τ + -rexp (9.4 * τ) / 97.76 * (rexp (9.4 * τ))⁻¹) * (Phi (covS M) 1 τ + 2e-3) + 1 * (Phi (covS M) 0 τ - ρ - 2e-3 * τ) = Phi (covS M) 0 τ - ρ - 2e-3 * τ
  field

variable (hM : 0 ≤ M ∧ M ≤ 1) (hρ : ∀ τ, 0 < τ → ρ ≤ Phi (covS M) 0 τ)
include hρ

#pace
theorem Phi_nonneg (h : 0 < τ) : 0 ≤ Phi (covS M) 0 τ - ρ := sub_nonneg.2 (hρ τ h)

include hM

#pace
theorem cons_one (h0 : 0 < τ) (h : τ ≤ 1 / 64) : 0 ≤ cons M ρ 1 1 1 τ := by
  refine le_of_le_of_eq (nonneg_of_punctured (c := 0) (f := fun a => cons M ρ 1 (exp (-a)) (exp (9.4 * a)) τ + 0.002 * a)
    (by unfold cons adj; fun_prop) h0.ne (fun a ha _ => ?_) 0 ⟨le_rfl, h0.le⟩) (by simp)
  --> a : ℝ;  ha : a ∈ Set.Ioo 0 τ;  x✝ : a ≠ 0  ⊢ 0 ≤ cons M ρ 1 (rexp (-a)) (rexp (9.4 * a)) τ + 2e-3 * a
  have := cons_anti (ρ := ρ) hM (A := -1) (B := -exp (-a)) (C := -exp (9.4 * a)) ha.1 ha.2.le h fun x _ => by
    --> x : ℝ;  x✝ : x ∈ Set.Icc a τ  ⊢ adj (-1) (-rexp (-a)) (-rexp (9.4 * a)) x ≤ 0
    linear_combination (norm := (simp only [adj, exp_add]; /-> ⊢ - -1 / 9.4 + -rexp (-a) / 10.4 * rexp x + -rexp (9.4 * a) / 97.76 * rexp (-9.4 * x) + (rexp (-a) * rexp x / 10.4 + rexp (9.4 * a) * rexp (-9.4 * x) / 97.76) - (0 + ((-a + x + 1) / 10.4 + (9.4 * a + -9.4 * x + 1) / 97.76)) ≤ 0 -/ exact le_of_eq (by ring)))
      add_one_le_exp (-a + x) / 10.4 + add_one_le_exp (9.4 * a + -9.4 * x) / 97.76
  --> this : cons M ρ (-1) (-rexp (-a)) (-rexp (9.4 * a)) τ ≤ cons M ρ (-1) (-rexp (-a)) (-rexp (9.4 * a)) a
  have e := @cons_eq M ρ a
  --> e : cons M ρ 1 (rexp (-a)) (rexp (9.4 * a)) a = Phi (covS M) 0 a - ρ - 2e-3 * a
  simp only [cons, adj] at e this ⊢
  --> e : (-1 / 9.4 + rexp (-a) / 10.4 * rexp a + rexp (9.4 * a) / 97.76 * rexp (-9.4 * a)) * Phi (covS M) 2 a + (-(8.4 * 1) / 9.4 + 9.4 * rexp (-a) / 10.4 * rexp a + -rexp (9.4 * a) / 97.76 * rexp (-9.4 * a)) * (Phi (covS M) 1 a + 2e-3) + 1 * (Phi (covS M) 0 a - ρ - 2e-3 * a) = Phi (covS M) 0 a - ρ - 2e-3 * a
  --> ⊢ 0 ≤ (-1 / 9.4 + rexp (-a) / 10.4 * rexp τ + rexp (9.4 * a) / 97.76 * rexp (-9.4 * τ)) * Phi (covS M) 2 τ + (-(8.4 * 1) / 9.4 + 9.4 * rexp (-a) / 10.4 * rexp τ + -rexp (9.4 * a) / 97.76 * rexp (-9.4 * τ)) * (Phi (covS M) 1 τ + 2e-3) + 1 * (Phi (covS M) 0 τ - ρ - 2e-3 * τ) + 2e-3 * a
  linear_combination Phi_nonneg hρ ha.1 + this - e

#pace
theorem cons_ge {y : ℝ} (h0 : 0 < τ) (h : τ ≤ 1 / 64) (e : y = (A - B) / (1 - exp (-τ))) (hy : 0 ≤ y) (hx : y ≤ A)
    (hz : 0 ≤ A - y + y * exp (9.4 * τ) - C) : 0.002 * ((A - y + y * exp (9.4 * τ) - C) / 97.76 * exp (-9.4 * τ) - y * τ) ≤ cons M ρ A B C τ := by
  obtain rfl : B = A - y * (1 - exp (-τ)) := by rw [e, div_mul_cancel₀ _ (ne_of_gt (by simpa)), sub_sub_cancel]
  --> ⊢ … ≤ cons M ρ A (A - y * (1 - rexp (-τ))) C τ
  have h1 := mul_nonneg (sub_nonneg.2 hx) (cons_one hM hρ h0 h)
  --> h1 : 0 ≤ (A - y) * cons M ρ 1 1 1 τ
  have h2 := @cons_eq M ρ τ
  --> h2 : cons M ρ 1 (rexp (-τ)) (rexp (9.4 * τ)) τ = Phi (covS M) 0 τ - ρ - 2e-3 * τ
  simp only [cons, adj] at h1 h2 ⊢
  --> h1 : 0 ≤ (A - y) * ((-1 / 9.4 + 1 / 10.4 * rexp τ + 1 / 97.76 * rexp (-9.4 * τ)) * Phi (covS M) 2 τ + (-(8.4 * 1) / 9.4 + 9.4 * 1 / 10.4 * rexp τ + -1 / 97.76 * rexp (-9.4 * τ)) * (Phi (covS M) 1 τ + 2e-3) + 1 * (Phi (covS M) 0 τ - ρ - 2e-3 * τ))
  --> h2 : (-1 / 9.4 + rexp (-τ) / 10.4 * rexp τ + rexp (9.4 * τ) / 97.76 * rexp (-9.4 * τ)) * Phi (covS M) 2 τ + (-(8.4 * 1) / 9.4 + 9.4 * rexp (-τ) / 10.4 * rexp τ + -rexp (9.4 * τ) / 97.76 * rexp (-9.4 * τ)) * (Phi (covS M) 1 τ + 2e-3) + 1 * (Phi (covS M) 0 τ - ρ - 2e-3 * τ) = Phi (covS M) 0 τ - ρ - 2e-3 * τ
  --> ⊢ … ≤ (-A / 9.4 + (A - y * (1 - rexp (-τ))) / 10.4 * rexp τ + C / 97.76 * rexp (-9.4 * τ)) * Phi (covS M) 2 τ + (-(8.4 * A) / 9.4 + 9.4 * (A - y * (1 - rexp (-τ))) / 10.4 * rexp τ + -C / 97.76 * rexp (-9.4 * τ)) * (Phi (covS M) 1 τ + 2e-3) + A * (Phi (covS M) 0 τ - ρ - 2e-3 * τ)
  linear_combination h1 + y * Phi_nonneg hρ h0 - y * h2 + exp (-9.4 * τ) / 97.76 * mul_le_mul_of_nonneg_left ((refl_covS hM.1).two h0) hz

#pace
omit hM hρ in
theorem adj_le (h : a ≤ τ ∧ τ ≤ b) :
    adj A B C τ ≤ adj A B C a + max 0 (B - min (C * exp (-10.4 * a)) (C * exp (-10.4 * b))) / 10.4 * (exp b - exp a) := by
  have h0 := le_max_left 0 (B - min (C * exp (-10.4 * a)) (C * exp (-10.4 * b)))
  --> h0 : 0 ≤ max 0 (B - min (C * rexp (-10.4 * a)) (C * rexp (-10.4 * b)))
  have h1 := le_max_right 0 (B - min (C * exp (-10.4 * a)) (C * exp (-10.4 * b)))
  --> h1 : B - min (C * rexp (-10.4 * a)) (C * rexp (-10.4 * b)) ≤ max 0 (B - min (C * rexp (-10.4 * a)) (C * rexp (-10.4 * b)))
  generalize max (0 : ℝ) _ = m at *
  --> m : ℝ;  h0 : 0 ≤ m;  h1 : B - min (C * rexp (-10.4 * a)) (C * rexp (-10.4 * b)) ≤ m
  --> ⊢ adj A B C τ ≤ adj A B C a + m / 10.4 * (rexp b - rexp a)
  linear_combination m / 10.4 * exp_le_exp.2 h.2 + le_of_derivs h.1 (fun x _ => (adj_deriv A B C x).fun_sub ((hasDerivAt_exp x).const_mul (m / 10.4))) fun x hx => by
    --> x : ℝ;  hx : x ∈ Set.Icc a τ  ⊢ adj 0 B (-9.4 * C) x - m / 10.4 * rexp x ≤ 0
    have h2 : min (C * exp (-10.4 * a)) (C * exp (-10.4 * b)) ≤ C * exp (-10.4 * x) := min_le_iff.2 <| (le_total C 0).imp
      (mul_le_mul_of_nonpos_left (exp_le_exp.2 (by linarith [hx.1]))) (mul_le_mul_of_nonneg_left (exp_le_exp.2 (by linarith [hx.2, h.2])))
    rw [adj, show -9.4 * x = x + -10.4 * x by ring, exp_add]
    --> ⊢ -0 / 9.4 + B / 10.4 * rexp x + -9.4 * C / 97.76 * (rexp x * rexp (-10.4 * x)) - m / 10.4 * rexp x ≤ 0
    linear_combination exp x / 10.4 * (h1 + h2)

#pace
theorem chain {τ a₀ a₁ a₂ : ℕ → ℝ} {A : ℕ → ℝ → ℝ} {P : ℕ} (h0 : 0 ≤ a)
    (hA : ∀ c l, A c l = ∑ i ∈ range (c + 1), (a₀ i + a₁ i * l + a₂ i * l ^ 2) * exp (-l * τ i) - a) (hτ : ∀ c < P + 1, 0 < τ c ∧ τ c ≤ 1 / 64)
    (h : ∀ c < P, τ c ≤ τ (c + 1) ∧ ∀ x ∈ Set.Icc (τ c) (τ (c + 1)), adj (A c 0) (A c 1) (A c (-9.4)) x ≤ 0) :
    cons M ρ (A P 0) (A P 1) (A P (-9.4)) (τ P) + 0.002 * ∑ c ∈ range (P + 1), (a₀ c * τ c - a₁ c) ≤
      ∑ c ∈ range (P + 1), (a₀ c * (Phi (covS M) 0 (τ c) - ρ) + a₁ c * Phi (covS M) 1 (τ c) + a₂ c * Phi (covS M) 2 (τ c)) := by
  induction P with
  | zero =>
    --> hτ : ∀ c < 0 + 1, 0 < τ c ∧ τ c ≤ 1 / 64
    --> h : ∀ c < 0, τ c ≤ τ (c + 1) ∧ ∀ x ∈ Set.Icc (τ c) (τ (c + 1)), adj (A c 0) (A c 1) (A c (-9.4)) x ≤ 0
    --> ⊢ cons M ρ (A 0 0) (A 0 1) (A 0 (-9.4)) (τ 0) + 2e-3 * ∑ c ∈ range (0 + 1), (a₀ c * τ c - a₁ c) ≤ ∑ c ∈ range (0 + 1), …
    linear_combination (norm := skip) a * cons_one hM hρ (hτ 0 one_pos).1 (hτ 0 one_pos).2
    --> ⊢ … + a * cons M ρ 1 1 1 (τ 0) - (… + a * 0) ≤ 0
    simp only [hA, cons, adj, neg_mul, exp_neg, zero_add, sum_range_one, zero_mul, one_mul, exp_zero]
    exact le_of_eq (by field)
  | succ P ih =>
    --> ih : (∀ c < P + 1, 0 < τ c ∧ τ c ≤ 1 / 64) → (∀ c < P, τ c ≤ τ (c + 1) ∧ ∀ x ∈ Set.Icc (τ c) (τ (c + 1)), adj (A c 0) (A c 1) (A c (-9.4)) x ≤ 0) → cons M ρ (A P 0) (A P 1) (A P (-9.4)) (τ P) + 2e-3 * ∑ c ∈ range (P + 1), (a₀ c * τ c - a₁ c) ≤ ∑ c ∈ range (P + 1), (a₀ c * (Phi (covS M) 0 (τ c) - ρ) + a₁ c * Phi (covS M) 1 (τ c) + a₂ c * Phi (covS M) 2 (τ c))
    --> hτ : ∀ c < P + 1 + 1, 0 < τ c ∧ τ c ≤ 1 / 64
    --> h : ∀ c < P + 1, τ c ≤ τ (c + 1) ∧ ∀ x ∈ Set.Icc (τ c) (τ (c + 1)), adj (A c 0) (A c 1) (A c (-9.4)) x ≤ 0
    --> ⊢ cons M ρ (A (P + 1) 0) (A (P + 1) 1) (A (P + 1) (-9.4)) (τ (P + 1)) + 2e-3 * ∑ c ∈ range (P + 1 + 1), (a₀ c * τ c - a₁ c) ≤ ∑ c ∈ range (P + 1 + 1), …
    linear_combination (norm := skip) ih (fun c _ => hτ c (by omega)) (fun c _ => h c (by omega)) +
      cons_anti (ρ := ρ) hM (hτ P (by omega)).1 (h P (by omega)).1 (hτ _ (by omega)).2 (h P (by omega)).2
    --> ⊢ … + (∑ c ∈ range (P + 1), … + cons M ρ (A P 0) (A P 1) (A P (-9.4)) (τ P)) - (∑ c ∈ range (P + 1 + 1), (a₀ c * (Phi (covS M) 0 (τ c) - ρ) + a₁ c * Phi (covS M) 1 (τ c) + a₂ c * Phi (covS M) 2 (τ c)) + (cons M ρ (A P 0) (A P 1) (A P (-9.4)) (τ P) + 2e-3 * ∑ c ∈ range (P + 1), (a₀ c * τ c - a₁ c) + cons M ρ (A P 0) (A P 1) (A P (-9.4)) (τ (P + 1)))) ≤ 0
    simp only [hA (P + 1), sum_range_succ _ (P + 1), add_sub_right_comm _ _ a, ← hA P]
    simp only [cons, adj, neg_mul, exp_neg, zero_mul, one_mul, exp_zero]
    exact le_of_eq (by field)

end

end DG.IR

end

section -- AllB.Gain.Main



/-! The IR gain in terms of the observables. Build it with tools/merge.py. -/

namespace DG.Gain

set_option maxHeartbeats 200000

open Problem Real MeasureTheory Numerics IR
open Finset hiding box

noncomputable section

open Matrix in
def Obs (j : ℕ) (o : ℝ) : Prop := ∀ v : Site → ℝ, (∀ x y : ℕ, x < i_side j → y < i_side j → v (x, y) = i_v j x y) →
  ∀ Λ, box 512 ⊆ Λ → ∀ M, 0 ≤ M → o ≤ (fun x : Λ => v x) ⬝ᵥ covM (kap • (lap Λ M)⁻¹) *ᵥ fun x : Λ => v x

/-- What the Monte Carlo part proves. -/
def MCBound : Prop := ∀ t, Th 0 ≤ t → ∃ o : ℕ → ℝ, (∀ j < i_J, b_low t j ≤ o j ∧ Obs j (o j)) ∧ (t ≤ b_t → b_sum ≤ ∑ j ∈ range i_J, i_c j * o j)

variable {j : ℕ} {θ M M' r : ℝ} {ν : Measure (ℝ × ℝ)} {o : ℕ → ℝ}

#pace
theorem Obs.low (h : Obs j r) {H : Site → ℝ} (e : ∀ x y : ℕ, H (x, y) = i_v j x y) : Low H r :=
  ⟨box 512 ∪ box (i_side j), fun M hM v hv Λ hΛ => h v (fun x y _ _ => (hv _ (mem_union_right _ (Lat.mem_box.2 (by simp only; omega)))).trans (e x y))
    Λ (union_subset_left hΛ) M hM⟩

#pace
theorem Obs.pois (h : Obs j r) (hj : j < i_J0) (hM : 0 ≤ M) (hν : Spec (covS M) ν) : r ≤ heat ν (i_t j) := by
  have e (a : ℕ) : IR.pois (i_t j) (a - (256 - i_z j)) = i_p j a := by
    rw [i_p, if_pos hj, IR.pois, show (a - (256 - i_z j) : ℤ).toNat = a + i_z j - 256 by omega]
    --> ⊢ (if ↑a - (256 - ↑(i_z j)) < 0 then 0 else rexp (-i_t j) * i_t j ^ (a + i_z j - 256) / ↑(a + i_z j - 256).factorial) = if a + i_z j < 256 then 0 else i_pois (i_t j) (a + i_z j - 256)
    exact if_congr (by omega) rfl rfl
  exact Low.pois (h.low fun x y => by rw [i_v, if_pos hj.le, ← e, ← e]) hM hν

#pace
theorem collect {f : ℕ → ℝ} (i n : ℕ) (a : ℝ) : ∑ c ∈ range n, (if i = c then a else 0) * f c = if i < n then a * f i else 0 := by simp

#pace
theorem collect_sum {f : ℕ → ℝ} {a : ℕ → ℕ → ℝ} (S T : Finset ℕ) : ∑ c ∈ S, (∑ i ∈ T, a c i) * f c = ∑ i ∈ T, ∑ c ∈ S, a c i * f c := by
  simp only [sum_mul]
  --> ⊢ ∑ x ∈ S, ∑ i ∈ T, a x i * f x = ∑ i ∈ T, ∑ c ∈ S, a c i * f c
  exact sum_comm

variable (h : Facts)
include h

#pace
theorem gain (mc : MCBound) (hθ : Th 0 ≤ θ) (h0 : 0 ≤ M) (hM : M ≤ M') : Th M + (i_gain θ M' - i_gain θ M) ≤ Th M' := by
  obtain ⟨o, ho, -⟩ := mc θ hθ
  --> o : ℕ → ℝ;  ho : ∀ j < i_J, b_low θ j ≤ o j ∧ Obs j (o j)
  obtain ⟨-, -, -, -, -, -, h1, h2⟩ := h.1
  --> h1 : 4 ≤ i_t i_J0;  h2 : ∀ n < i_nodes, n < i_J0 ∨ i_t i_J0 ≤ i_t n
  replace ho (j) (hj : j ≤ i_J0) := ho j (by rw [i_J]; /-> j : ℕ;  hj : j ≤ i_J0  ⊢ j < i_J0 + 1 + i_J1 -/ omega)
  --> ho : ∀ j ≤ i_J0, b_low θ j ≤ o j ∧ Obs j (o j)
  refine le_of_eq_of_le ?_ (Th_gain (r := i_heat θ) h0 hM (nodes h) (quadrature h) fun ν hν j hj => max_le (heat_nonneg _ _) ?_)
  --> ⊢ Th M + (i_gain θ M' - i_gain θ M) = Th M + kap * ∑ j ∈ range i_nodes, i_w j / i_t j * (rexp (-i_t j * M) - rexp (-i_t j * M')) * i_heat θ j
  · rw [i_gain, i_gain, ← mul_sub, ← sum_sub_distrib]
    --> ⊢ Th M + π ^ 2 / (11 / 20) * ∑ x ∈ range i_nodes, (i_w x / i_t x * (1 - rexp (-i_t x * M')) * i_heat θ x - i_w x / i_t x * (1 - rexp (-i_t x * M)) * i_heat θ x) = …
    exact congrArg (_ + kap * ·) (sum_congr rfl fun _ _ => by ring)
  --> ν : Measure (ℝ × ℝ);  hν : Spec (covS M) ν;  j : ℕ;  hj : j ∈ range i_nodes
  --> ⊢ (if j < i_J0 then b_low θ j else i_transfer (i_t i_J0) (i_t j) * b_low θ i_J0) ≤ heat ν (i_t j)
  split_ifs with hJ
  --> hJ : j < i_J0  ⊢ b_low θ j ≤ heat ν (i_t j)
  · exact (ho j hJ.le).1.trans ((ho j hJ.le).2.pois hJ h0 hν)
  --> hJ : ¬j < i_J0  ⊢ i_transfer (i_t i_J0) (i_t j) * b_low θ i_J0 ≤ heat ν (i_t j)
  refine Low.transfer (a := 256 - i_z i_J0) (b := 256 - i_z i_J0) (((ho _ le_rfl).2.low fun x y => ?_).mono (ho _ le_rfl).1) h0 hν h1
    ((h2 j (mem_range.1 hj)).resolve_left hJ)
  --> x y : ℕ
  --> ⊢ bump (i_t i_J0) ((↑x, ↑y).1 - (256 - ↑(i_z i_J0))) * bump (i_t i_J0) ((↑x, ↑y).2 - (256 - ↑(i_z i_J0))) = i_v i_J0 x y
  simp only [i_v, i_p, bump, le_refl, lt_irrefl, if_true, if_false]
  --> ⊢ rexp (-(↑(↑x - (256 - ↑(i_z i_J0))) - 1 / 4) ^ 2 / (2 * i_t i_J0)) * rexp (-(↑(↑y - (256 - ↑(i_z i_J0))) - 1 / 4) ^ 2 / (2 * i_t i_J0)) = rexp (-(↑(x + i_z i_J0) - 256.25) ^ 2 / (2 * i_t i_J0)) * rexp (-(↑(y + i_z i_J0) - 256.25) ^ 2 / (2 * i_t i_J0))
  congr 5 <;> norm_num <;> ring

section

variable {ρ : ℝ} (hM : 0 ≤ M ∧ M ≤ 1) (hρ : ∀ τ, 0 < τ → ρ ≤ Phi (covS M) 0 τ)
include hM hρ

#pace
theorem certificate : 0.002 * (i_ez / 97.76 * exp (-9.4 * i_tau i_P) - i_ey * i_tau i_P) + 0.002 * ∑ c ∈ range (i_P + 1), (i_src 0 c * i_tau c - i_src 1 c) ≤
    ∑ c ∈ range (i_P + 1), (i_src 0 c * (Phi (covS M) 0 (i_tau c) - ρ) + i_src 1 c * Phi (covS M) 1 (i_tau c) + i_src 2 c * Phi (covS M) 2 (i_tau c)) := by
  obtain ⟨-, -, h0, -, -, -, -, -, -, h1, h2, h3, h4, h5⟩ := h.2.2.2.2.1
  --> h0 : 0 ≤ i_x0;  h1 : ∀ c < i_P + 1, 16 ≤ i_grid c
  --> h2 : ∀ c < i_P, i_tau c ≤ i_tau (c + 1) ∧ ∀ f < 16, i_adj (i_A c 0) (i_A c 1) (i_A c (-9.4)) (i_sub c f) (i_sub c (f + 1)) ≤ 0
  --> h3 : 0 ≤ i_ey;  h4 : i_ey ≤ i_A i_P 0;  h5 : 0 ≤ i_ez
  have hτ (c) (hc : c < i_P + 1) : 0 < i_tau c ∧ i_tau c ≤ 1 / 64 := have := h1 c hc
    ⟨by unfold i_tau; positivity, one_div_le_one_div_of_le (by simp) (by linarith)⟩
  refine le_trans (add_le_add (cons_ge hM hρ (hτ _ (lt_add_one _)).1 (hτ _ (lt_add_one _)).2 rfl h3 h4 h5) le_rfl)
    (chain hM hρ (A := i_A) h0 (fun _ _ => rfl) hτ fun c hc => ⟨(h2 c hc).1, fun x hx => ?_⟩)
  --> c : ℕ;  hc : c < i_P;  x : ℝ;  hx : x ∈ Set.Icc (i_tau c) (i_tau (c + 1))
  --> ⊢ adj (i_A c 0) (i_A c 1) (i_A c (-9.4)) x ≤ 0
  obtain ⟨f, hf, e⟩ := exists_cell' (i_sub c) (s := x) (n := 16) (by simp) (by simpa [i_sub] using hx.1) (by simpa [i_sub] using hx.2)
  --> f : ℕ;  hf : f < 16;  e : i_sub c f ≤ x ∧ x ≤ i_sub c (f + 1)
  exact (adj_le e).trans ((h2 c hc).2 f hf)

#pace
theorem rest_ge (hν : Spec (covS M) ν) (ho : ∀ j < i_J, Obs j (o j)) :
    ∑ j ∈ range i_J1, i_c (i_J0 + 1 + j) * o (i_J0 + 1 + j) + i_slack + i_zero * ρ ≤ ∑ n ∈ range i_nodes, i_rest n * base M ν n := by
  obtain ⟨-, -, -, h0, h1, h2, -, h3, h4, h5, -⟩ := h.2.2.2.2.1
  --> h0 : i_grid 0 = i_ts
  --> h1 : ∀ n < i_nodes, 0 ≤ i_rest n ∧ (n < i_n2 ∨ i_ts ≤ i_t n) ∧ (¬n < i_n2 ∨ ¬i_idx (i_t n) < i_P + 1 ∨ i_grid (i_idx (i_t n)) = i_t n)
  --> h2 : ∀ j < i_J, 0 ≤ i_c j;  h3 : ∀ a < i_B, 16 ≤ i_tb a
  --> h4 : ∀ a < i_B, ∀ b < i_B, i_idx (i_tb a + i_tb b) < i_P + 1 ∧ i_grid (i_idx (i_tb a + i_tb b)) = i_tb a + i_tb b
  --> h5 : ∀ c < i_P + 1, 16 ≤ i_grid c
  simp only [← mem_range (n := i_B), ← mem_range (n := i_nodes)] at h1 h3 h4
  --> h1 : ∀ n ∈ range i_nodes, …;  h3 : ∀ a ∈ range i_B, 16 ≤ i_tb a
  --> h4 : ∀ a ∈ range i_B, ∀ b ∈ range i_B, …
  obtain ⟨H, hH, e⟩ : ∃ H : ℕ → ℝ, (∀ c < i_P + 1, H c ≤ heat ν (i_grid c)) ∧ ∀ c, i_src 0 c * Phi (covS M) 0 (i_tau c) +
      i_src 1 c * Phi (covS M) 1 (i_tau c) + i_src 2 c * Phi (covS M) 2 (i_tau c) = i_gw c * Phi (covS M) 0 (i_tau c) + i_hw c * H c + i_hw c * (i_grid c / 10 ^ 26) :=
    ⟨_, fun c hc => sub_le_iff_le_add.2 (hν.heat_ge hM (h5 c hc)), fun c => by simp only [i_src, i_tau, reduceCtorEq, if_true, if_false, one_ne_zero, OfNat.ofNat_ne_one]; /-> c : ℕ  ⊢ (long) -/ ring⟩
  have a1 := certificate h hM hρ
  --> a1 : 2e-3 * (i_ez / 97.76 * rexp (-9.4 * i_tau i_P) - i_ey * i_tau i_P) + 2e-3 * ∑ c ∈ range (i_P + 1), (i_src 0 c * i_tau c - i_src 1 c) ≤ ∑ c ∈ range (i_P + 1), (i_src 0 c * (Phi (covS M) 0 (i_tau c) - ρ) + i_src 1 c * Phi (covS M) 1 (i_tau c) + i_src 2 c * Phi (covS M) 2 (i_tau c))
  simp only [mul_sub _ _ ρ, sub_add_eq_add_sub _ (_ * ρ), e, sum_sub_distrib _ (fun c => _ * ρ), ← sum_mul _ _ ρ, sum_add_distrib] at a1
  --> a1 : … ≤ ∑ x ∈ range (i_P + 1), i_gw x * Phi (covS M) 0 (i_tau x) + ∑ x ∈ range (i_P + 1), i_hw x * H x + ∑ x ∈ range (i_P + 1), i_hw x * (i_grid x / 10 ^ 26) - (∑ i ∈ range (i_P + 1), i_src 0 i) * ρ
  have a2 := sum_le_sum (s := range i_J1) fun j hj => have hj := Nat.add_lt_add_left (mem_range.1 hj) (i_J0 + 1)
    mul_le_mul_of_nonneg_left (Low.sum hM (β := i_beta j) (z := 256 - i_z (i_J0 + 1 + j)) h3 ((ho _ hj).low fun x y => by
      --> j : ℕ;  hj✝ : j ∈ range i_J1;  hj : i_J0 + 1 + j < i_J0 + 1 + i_J1;  x y : ℕ
      --> ⊢ ∑ a ∈ range i_B, i_beta j a * (gs (i_tb a) ((↑x, ↑y).1 - (256 - ↑(i_z (i_J0 + 1 + j)))) * gs (i_tb a) ((↑x, ↑y).2 - (256 - ↑(i_z (i_J0 + 1 + j))))) = i_v (i_J0 + 1 + j) x y
      rw [i_v, if_neg (by omega)]
      --> ⊢ … = ∑ a ∈ range i_B, i_beta (i_J0 + 1 + j - (i_J0 + 1)) a * (i_g a (x + i_z (i_J0 + 1 + j)) * i_g a (y + i_z (i_J0 + 1 + j)))
      simp [i_g, gs, sub_sub_eq_add_sub])) (h2 _ hj)
  --> a2 : ∑ i ∈ range i_J1, i_c (i_J0 + 1 + i) * o (i_J0 + 1 + i) ≤ ∑ i ∈ range i_J1, i_c (i_J0 + 1 + i) * ∑ a ∈ range i_B, ∑ b ∈ range i_B, (i_beta i a * i_beta i b * (4 * π * i_tb a * i_tb b / (i_tb a + i_tb b)) * Phi (covS M) 0 (1 / (4 * (i_tb a + i_tb b))) + |i_beta i a * i_beta i b| * (i_tb a * i_tb b / 10 ^ 26))
  suffices a3 : ∑ c ∈ range (i_P + 1), i_gw c * Phi (covS M) 0 (i_tau c) + ∑ j ∈ range i_J1, ∑ a ∈ range i_B, ∑ b ∈ range i_B,
      i_cross j a b * Phi (covS M) 0 (1 / (4 * (i_tb a + i_tb b))) + ∑ c ∈ range (i_P + 1), i_hw c * H c ≤ ∑ n ∈ range i_nodes, i_rest n * base M ν n by
    --> a3 : ∑ c ∈ range (i_P + 1), i_gw c * Phi (covS M) 0 (i_tau c) + ∑ j ∈ range i_J1, ∑ a ∈ range i_B, ∑ b ∈ range i_B, i_cross j a b * Phi (covS M) 0 (1 / (4 * (i_tb a + i_tb b))) + ∑ c ∈ range (i_P + 1), i_hw c * H c ≤ ∑ n ∈ range i_nodes, i_rest n * base M ν n
    simp only [mul_sum, mul_add (i_c _), sum_add_distrib, ← mul_assoc (i_c _) _ (Phi ..)] at a2
    --> a2 : … ≤ ∑ x ∈ range i_J1, ∑ x_1 ∈ range i_B, ∑ x_2 ∈ range i_B, i_c (i_J0 + 1 + x) * (i_beta x x_1 * i_beta x x_2 * (4 * π * i_tb x_1 * i_tb x_2 / (i_tb x_1 + i_tb x_2))) * Phi (covS M) 0 (1 / (4 * (i_tb x_1 + i_tb x_2))) + ∑ x ∈ range i_J1, ∑ x_1 ∈ range i_B, ∑ i ∈ range i_B, i_c (i_J0 + 1 + x) * (|i_beta x x_1 * i_beta x i| * (i_tb x_1 * i_tb i / 10 ^ 26))
    unfold i_cross at a3
    --> a3 : … + ∑ j ∈ range i_J1, ∑ a ∈ range i_B, ∑ b ∈ range i_B, i_c (i_J0 + 1 + j) * (i_beta j a * i_beta j b * (4 * π * i_tb a * i_tb b / (i_tb a + i_tb b))) * … + ∑ c ∈ range (i_P + 1), i_hw c * H c ≤ …
    rw [i_slack, i_zero]
    --> ⊢ … + (2e-3 * (i_ez / 97.76 * rexp (-9.4 * i_tau i_P) - i_ey * i_tau i_P) + 2e-3 * ∑ c ∈ range (i_P + 1), (i_src 0 c * i_tau c - i_src 1 c) - ∑ c ∈ range (i_P + 1), i_hw c * (i_grid c / 10 ^ 26) - ∑ j ∈ range i_J1, ∑ a ∈ range i_B, ∑ b ∈ range i_B, i_c (i_J0 + 1 + j) * (|i_beta j a * i_beta j b| * (i_tb a * i_tb b / 10 ^ 26))) + (∑ c ∈ range (i_P + 1), i_src 0 c) * ρ ≤ …
    linear_combination a1 + a2 + a3
  simp +contextual only [i_gw, i_hw, sub_mul, sum_sub_distrib, collect_sum, ite_and, collect, h4, i_tau, if_true, Nat.succ_pos, h0, sub_add_cancel]
  --> ⊢ (∑ x ∈ range i_nodes, (if ¬x < i_n2 then i_rest x * (i_lam x / i_area x) else 0) * Phi (covS M) 0 (1 / (4 * i_ts)) + ∑ x ∈ range i_nodes, if i_idx (i_t x) < i_P + 1 then (if x < i_n2 then i_rest x else 0) * H (i_idx (i_t x)) else 0) ≤ …
  refine sum_add_distrib.ge.trans (sum_le_sum fun n hn => ?_)
  --> n : ℕ;  hn : n ∈ range i_nodes
  --> ⊢ ((if ¬n < i_n2 then i_rest n * (i_lam n / i_area n) else 0) * Phi (covS M) 0 (1 / (4 * i_ts)) + if i_idx (i_t n) < i_P + 1 then (if n < i_n2 then i_rest n else 0) * H (i_idx (i_t n)) else 0) ≤ i_rest n * base M ν n
  obtain ⟨r0, -, r1⟩ := h1 n hn
  --> r0 : 0 ≤ i_rest n;  r1 : ¬n < i_n2 ∨ ¬i_idx (i_t n) < i_P + 1 ∨ i_grid (i_idx (i_t n)) = i_t n
  by_cases c1 : n < i_n2 <;> simp [base, c1, mul_assoc]
  --> c1 : n < i_n2
  --> ⊢ (if i_idx (i_t n) ≤ i_P then i_rest n * H (i_idx (i_t n)) else 0) ≤ i_rest n * heat ν (i_t n)
  split_ifs with c2
  --> c2 : i_idx (i_t n) ≤ i_P  ⊢ i_rest n * H (i_idx (i_t n)) ≤ i_rest n * heat ν (i_t n)
  · grw [hH _ (by omega), (r1.resolve_left (by omega)).resolve_left (by omega)]
  --> c2 : ¬i_idx (i_t n) ≤ i_P  ⊢ 0 ≤ i_rest n * heat ν (i_t n)
  · exact mul_nonneg r0 (heat_nonneg ..)

#pace
theorem all_ge (hν : Spec (covS M) ν) (ho : ∀ j < i_J, Obs j (o j)) (h1 : b_sum ≤ ∑ j ∈ range i_J, i_c j * o j) :
    b_sum + i_slack + i_zero * ρ ≤ ∑ n ∈ range i_nodes, i_all n * base M ν n := by
  obtain ⟨-, h2, -, -, -, h3, h4, -⟩ := h.2.2.2.2.1
  --> h2 : i_J0 ≤ i_nodes;  h3 : ∀ j < i_J, 0 ≤ i_c j;  h4 : i_c i_J0 = 0
  rw [i_J, sum_range_add, sum_range_succ, h4] at h1
  --> h1 : b_sum ≤ ∑ x ∈ range i_J0, i_c x * o x + 0 * o i_J0 + ∑ x ∈ range i_J1, i_c (i_J0 + 1 + x) * o (i_J0 + 1 + x)
  have h5 := rest_ge h hM hρ hν ho
  --> h5 : ∑ j ∈ range i_J1, i_c (i_J0 + 1 + j) * o (i_J0 + 1 + j) + i_slack + i_zero * ρ ≤ ∑ n ∈ range i_nodes, i_rest n * base M ν n
  simp only [i_rest, sub_mul, sum_sub_distrib] at h5
  --> h5 : … ≤ ∑ x ∈ range i_nodes, i_all x * base M ν x - ∑ x ∈ range i_nodes, (if x < i_J0 then i_c x else 0) * base M ν x
  rw [← sum_subset (f := fun n => ite _ _ _ * _) (range_subset_range.2 h2) fun n _ hn => by rw [if_neg (mem_range.not.1 hn), zero_mul]] at h5
  --> h5 : … ≤ … - ∑ x ∈ range i_J0, …
  linear_combination h1 + h5 + sum_le_sum (s := range i_J0) (f := fun n => i_c n * o n)
    (g := fun n => (if n < i_J0 then i_c n else 0) * base M ν n) fun n hn => by
      --> n : ℕ;  hn : n ∈ range i_J0  ⊢ i_c n * o n ≤ (if n < i_J0 then i_c n else 0) * base M ν n
      rw [mem_range] at hn
      --> hn : n < i_J0
      have : n < i_J := by rw [i_J]; /-> ⊢ n < i_J0 + 1 + i_J1 -/ omega
      rw [if_pos hn, base, if_pos (by rw [i_n2]; /-> ⊢ n < i_J0 + i_sizes 4 -/ omega)]
      --> ⊢ i_c n * o n ≤ i_c n * heat ν (i_t n)
      exact mul_le_mul_of_nonneg_left ((ho n this).pois hn hM.1 hν) (h3 n this)

end

#pace
theorem sharp (mc : MCBound) (hθ : Th 0 ≤ b_t) : Th 0 + (b_sum + i_extra + i_slack + i_bonus) ≤ Th (i_M 0) := by
  obtain ⟨o, ho, h1⟩ := mc _ hθ
  --> o : ℕ → ℝ;  ho : ∀ j < i_J, b_low b_t j ≤ o j ∧ Obs j (o j)
  --> h1 : b_t ≤ b_t → b_sum ≤ ∑ j ∈ range i_J, i_c j * o j
  linear_combination steps h fun _ _ _ hM hρ hν => all_ge h hM hρ hν (fun j hj => (ho j hj).2) (h1 le_rfl)

#pace
theorem final (mc : MCBound) (hM : 0 < M) (hθ : Theta M ≤ θ) : value ≤ gauss 0 + i_final θ M := by
  rw [← Th_pos hM] at hθ
  --> hθ : Th M ≤ θ
  have h1 {x} (h1 : Th 0 ≤ x) : Th 0 ≤ θ - i_gain x M := by linarith [gain h mc h1 le_rfl hM.le, show i_gain x 0 = 0 by simp [i_gain]]
  replace h1 := h1 (h1 ((Th_mono le_rfl hM.le).trans hθ))
  --> h1 : Th 0 ≤ θ - i_gain (θ - i_gain θ M) M
  rw [← sub_le_iff_le_add', ← Th_zero]
  --> ⊢ Th 0 ≤ i_final θ M
  exact iteInduction (fun c => le_min h1 (by linarith [sharp h mc (h1.trans c.2), gain h mc h1 h.2.2.2.2.1.1.le c.1])) fun _ => h1

end

end DG.Gain

end

section -- AllB.Box.Api



/-! Build this with tools/merge.py. -/

#pace
theorem DG.Box.mcBound (h : Facts) : DG.Gain.MCBound := fun t ht => DG.Box.bound h t (DG.IR.Th_zero ▸ ht)

end

section -- Seed.Tree


/-! Summing a lattice Gaussian one coordinate at a time. -/

namespace DG.Seed

open Real Finset

noncomputable section

section
variable {d s : ℝ}

#pace
theorem summable_line (hd : 0 < d) (s : ℝ) : Summable fun t : ℤ => exp (-d * (s + t) ^ 2) :=
  (Lat.summable_one hd |2 * d * s|).of_nonneg_of_le (fun _ => (exp_pos _).le) fun t => exp_le_exp.2 (by
    --> ⊢ -d * (s + ↑t) ^ 2 ≤ -(d * (↑t * ↑t)) + |2 * d * s| * |↑t|
    linarith [neg_le_abs (2 * d * s * t), abs_mul (2 * d * s) t, mul_nonneg hd.le (sq_nonneg s)])

#pace
theorem line_le_centred (hd : 0 < d) (s : ℝ) :
    ∑' t : ℤ, exp (-d * (s + t) ^ 2) ≤ ∑' t : ℤ, exp (-d * (0 + t) ^ 2) := by
  obtain ⟨a, ha, rfl⟩ : ∃ a, 0 < a ∧ π / a = d := ⟨π / d, by positivity, by field_simp⟩
  --> ⊢ ∑' (t : ℤ), rexp (-(π / a) * (s + ↑t) ^ 2) ≤ ∑' (t : ℤ), rexp (-(π / a) * (0 + ↑t) ^ 2)
  have key (s : ℝ) : ‖1 / (a : ℂ) ^ (1 / 2 : ℂ)‖ * ∑' t : ℤ, exp (-(π / a) * (s + t) ^ 2) =
      ‖∑' t : ℤ, exp (-(π * a) * (0 + t) ^ 2) * Complex.exp ((-2 * π * s * t : ℝ) * Complex.I)‖ := by
    rw [← Complex.norm_of_nonneg (tsum_nonneg fun _ => (exp_pos _).le), ← norm_mul]
    --> ⊢ ‖1 / ↑a ^ (1 / 2) * ↑(∑' (i : ℤ), rexp (-(π / a) * (s + ↑i) ^ 2))‖ = …
    push_cast
    --> ⊢ ‖1 / ↑a ^ (1 / 2) * ∑' (a_1 : ℤ), Complex.exp (-(↑π / ↑a) * (↑s + ↑a_1) ^ 2)‖ = ‖∑' (t : ℤ), Complex.exp (-(↑π * ↑a) * (0 + ↑t) ^ 2) * Complex.exp (-2 * ↑π * ↑s * ↑t * Complex.I)‖
    simp only [← Complex.exp_add]
    --> ⊢ … = ‖∑' (t : ℤ), Complex.exp (-(↑π * ↑a) * (0 + ↑t) ^ 2 + -2 * ↑π * ↑s * ↑t * Complex.I)‖
    convert congrArg norm (Complex.tsum_exp_neg_quadratic (a := a) ha (-Complex.I * s)).symm using 5
    --> x✝ : ℤ
    --> ⊢ Complex.exp (-(↑π / ↑a) * (↑s + ↑x✝) ^ 2) = Complex.exp (-↑π / ↑a * (↑x✝ + Complex.I * (-Complex.I * ↑s)) ^ 2)
    · simp [← mul_assoc, neg_div, add_comm]
    --> x✝ : ℤ
    --> ⊢ -(↑π * ↑a) * (0 + ↑x✝) ^ 2 + -2 * ↑π * ↑s * ↑x✝ * Complex.I = -↑π * ↑a * ↑x✝ ^ 2 + 2 * ↑π * (-Complex.I * ↑s) * ↑x✝
    · ring
  refine le_of_mul_le_mul_left ((key s).trans_le (le_trans ?_ (key 0).ge)) (by simp [ha.ne'])
  --> ⊢ ‖∑' (t : ℤ), ↑(rexp (-(π * a) * (0 + ↑t) ^ 2)) * Complex.exp (↑(-2 * π * s * ↑t) * Complex.I)‖ ≤ ‖∑' (t : ℤ), ↑(rexp (-(π * a) * (0 + ↑t) ^ 2)) * Complex.exp (↑(-2 * π * 0 * ↑t) * Complex.I)‖
  refine (tsum_of_norm_bounded (summable_line (mul_pos pi_pos ha) 0).hasSum fun t => ?_).trans ?_
  --> t : ℤ  ⊢ ‖…‖ ≤ rexp (-(π * a) * (0 + ↑t) ^ 2)
  · rw [norm_mul, Complex.norm_exp_ofReal_mul_I, mul_one, Complex.norm_of_nonneg (exp_pos _).le]
  --> ⊢ ∑' (b : ℤ), rexp (-(π * a) * (0 + ↑b) ^ 2) ≤ …
  · simp only [mul_zero, zero_mul, Complex.ofReal_zero, Complex.exp_zero, mul_one, ← Complex.ofReal_tsum,
      Complex.norm_real, le_norm_self]

#pace
theorem line_le (hd : 0 < d) (s : ℝ) : ∑' t : ℤ, exp (-d * (s + t) ^ 2) ≤ 2 / (1 - exp (-d)) - 1 := by
  have g := hasSum_geometric_of_lt_one (exp_pos (-d)).le (by simpa)
  --> g : HasSum (fun n => rexp (-d) ^ n) (1 - rexp (-d))⁻¹
  refine (line_le_centred hd s).trans ((hasSum_le (fun t => ?_) (summable_line hd 0).hasSum
    (.of_nat_of_neg (f := fun t => exp (-d) ^ t.natAbs) g (by simpa only [Int.natAbs_neg, Int.natAbs_natCast]))).trans_eq ?_)
  --> t : ℤ  ⊢ rexp (-d * (0 + ↑t) ^ 2) ≤ rexp (-d) ^ t.natAbs
  · rw [← exp_nat_mul, exp_le_exp, mul_comm, zero_add]
    --> ⊢ ↑t ^ 2 * -d ≤ ↑t.natAbs * -d
    exact mul_le_mul_of_nonpos_right (by simpa using (Int.cast_le (R := ℝ)).2 (Int.natAbs_le_self_sq t)) (by linarith)
  --> ⊢ (1 - rexp (-d))⁻¹ + (1 - rexp (-d))⁻¹ - rexp (-d) ^ Int.natAbs 0 = 2 / (1 - rexp (-d)) - 1
  · simp; /-> ⊢ (1 - rexp (-d))⁻¹ + (1 - rexp (-d))⁻¹ = 2 / (1 - rexp (-d)) -/ ring

#pace
/-- The terms with `2 ≤ |t|` are below two shifted Gaussians. -/
theorem line_tail (hd : 0 < d) (hs : |s| < 2) {f : ℤ → ℝ} {z w : ℝ} (hw : 0 ≤ w) (hf : HasSum f z)
    (h : ∀ t, f t ≤ w * exp (-d * (s + t) ^ 2)) :
    z ≤ w * (exp (-d * (s - 2) ^ 2) + exp (-d * (s + 2) ^ 2)) * (2 / (1 - exp (-d)) - 1) + f (-1) + f 0 + f 1 := by
  have g (x : ℝ) := (summable_line hd (-x)).hasSum.mul_left (w * exp (-d * (s + x) ^ 2))
  --> g : ∀ (x : ℝ), HasSum (fun i => w * rexp (-d * (s + x) ^ 2) * rexp (-d * (-x + ↑i) ^ 2)) (w * rexp (-d * (s + x) ^ 2) * ∑' (b : ℤ), rexp (-d * (-x + ↑b) ^ 2))
  have e (t : ℤ) := hasSum_ite_eq t (f t)
  --> e : ∀ (t : ℤ), HasSum (fun b' => if b' = t then f t else 0) (f t)
  refine (hasSum_le (fun t => ?_) hf (((g (-2)).add (g 2)).add (((e (-1)).add (e 0)).add (e 1)))).trans ?_
  --> t : ℤ
  --> ⊢ f t ≤ w * rexp (-d * (s + -2) ^ 2) * rexp (-d * (- -2 + ↑t) ^ 2) + w * rexp (-d * (s + 2) ^ 2) * rexp (-d * (-2 + ↑t) ^ 2) + (((if t = -1 then f (-1) else 0) + if t = 0 then f 0 else 0) + if t = 1 then f 1 else 0)
  · have tail (x : ℝ) (hx : 0 ≤ (s + x) * (-x + t)) : f t ≤ w * exp (-d * (s + x) ^ 2) * exp (-d * (-x + t) ^ 2) := by
      grw [h t, mul_assoc, ← exp_add]
      --> ⊢ w * rexp (-d * (s + ↑t) ^ 2) ≤ w * rexp (-d * (s + x) ^ 2 + -d * (-x + ↑t) ^ 2)
      exact mul_le_mul_of_nonneg_left (exp_le_exp.2 (by linarith [mul_nonneg hd.le hx])) hw
    rw [abs_lt] at hs
    --> hs : -2 < s ∧ s < 2
    by_cases ht : t = -1 ∨ t = 0 ∨ t = 1
    --> ht : t = -1 ∨ t = 0 ∨ t = 1
    · exact le_add_of_nonneg_of_le (by positivity) (by rcases ht with rfl | rfl | rfl <;> simp)
    --> ht : ¬(t = -1 ∨ t = 0 ∨ t = 1)
    rw [if_neg (by omega), if_neg (by omega), if_neg (by omega), add_zero, add_zero, add_zero]
    --> ⊢ f t ≤ w * rexp (-d * (s + -2) ^ 2) * rexp (-d * (- -2 + ↑t) ^ 2) + w * rexp (-d * (s + 2) ^ 2) * rexp (-d * (-2 + ↑t) ^ 2)
    obtain ht | ht : (t : ℝ) + 2 ≤ 0 ∨ 2 ≤ (t : ℝ) := by norm_cast; /-> ⊢ t + 2 ≤ 0 ∨ 2 ≤ t -/ omega
    · exact le_add_of_le_of_nonneg (tail _ (mul_nonneg_of_nonpos_of_nonpos (by linarith) (by linarith))) (by positivity)
    · exact le_add_of_nonneg_of_le (by positivity) (tail _ (mul_nonneg (by linarith) (by linarith)))
  --> ⊢ w * rexp (-d * (s + -2) ^ 2) * ∑' (b : ℤ), rexp (-d * (- -2 + ↑b) ^ 2) + w * rexp (-d * (s + 2) ^ 2) * ∑' (b : ℤ), rexp (-d * (-2 + ↑b) ^ 2) + (f (-1) + f 0 + f 1) ≤ …
  · grw [line_le hd, line_le hd, sub_eq_add_neg s]
    --> ⊢ w * rexp (-d * (s + -2) ^ 2) * (2 / (1 - rexp (-d)) - 1) + w * rexp (-d * (s + 2) ^ 2) * (2 / (1 - rexp (-d)) - 1) + (f (-1) + f 0 + f 1) ≤ w * (rexp (-d * (s + -2) ^ 2) + rexp (-d * (s + 2) ^ 2)) * (2 / (1 - rexp (-d)) - 1) + f (-1) + f 0 + f 1
    exact le_of_eq (by ring)

end

variable (d : ℕ → ℝ) (l : ℕ → ℕ → ℝ) (n : ℕ) (S : Finset (ℕ → ℤ))

def shift (i j : ℕ) (q : ℕ → ℤ) : ℝ := ∑ k ∈ range j, l i k * q k

/-- The weight of the first `i` coordinates. -/
def weight (i : ℕ) (q : ℕ → ℤ) : ℝ := ∏ k ∈ range i, exp (-d k * (shift l k k q + q k) ^ 2)

/-- The weight of the configurations in `S` that start like `p`. -/
def branch (i : ℕ) (p : ℕ → ℤ) : ℝ := ∑ q ∈ S, if ∀ j < i, q j = p j then weight d l n q else 0

variable {d l n S} {i : ℕ} {p q : ℕ → ℤ}

#pace
theorem weight_nonneg : 0 ≤ weight d l i q := prod_nonneg fun _ _ => (exp_pos _).le

#pace
theorem shift_congr {k : ℕ} (h : ∀ j < i, q j = p j) (hk : k ≤ i) : shift l k k q = shift l k k p :=
  sum_congr rfl fun j hj => by rw [h j ((mem_range.1 hj).trans_le hk)]

#pace
theorem weight_congr (h : ∀ j < i, q j = p j) : weight d l i q = weight d l i p :=
  prod_congr rfl fun k hk => by rw [h k (mem_range.1 hk), shift_congr h (mem_range.1 hk).le]

#pace
theorem update_lt (p : ℕ → ℤ) (t : ℤ) (j) (h : j < i) : Function.update p i t j = p j :=
  Function.update_of_ne h.ne _ _

#pace
theorem weight_update (t : ℤ) :
    weight d l (i + 1) (Function.update p i t) = weight d l i p * exp (-d i * (shift l i i p + t) ^ 2) := by
  rw [weight, prod_range_succ, ← weight, weight_congr (update_lt p t), shift_congr (update_lt p t) le_rfl,
    Function.update_self]

#pace
theorem hasSum_branch : HasSum (fun t => branch d l n S (i + 1) (Function.update p i t)) (branch d l n S i p) := by
  refine hasSum_sum fun q _ => (hasSum_ite_eq (q i) _).congr_fun fun t => ?_
  --> q : ℕ → ℤ;  x✝ : q ∈ S;  t : ℤ
  --> ⊢ (if ∀ j < i + 1, q j = Function.update p i t j then weight d l n q else 0) = if t = q i then if ∀ j < i, q j = p j then weight d l n q else 0 else 0
  rw [← ite_and]
  --> ⊢ … = if t = q i ∧ ∀ j < i, q j = p j then weight d l n q else 0
  refine if_congr ?_ rfl rfl
  --> ⊢ (∀ j < i + 1, q j = Function.update p i t j) ↔ t = q i ∧ ∀ j < i, q j = p j
  simp +contextual only [Nat.forall_lt_succ_right, update_lt, Function.update_self, and_comm, eq_comm]

#pace
theorem branch_last (hS : ∀ q ∈ S, ∀ j, n ≤ j → q j = 0) : branch d l n S n p ≤ weight d l n p := by
  rw [branch, ← sum_filter]
  --> ⊢ ∑ a ∈ S with ∀ j < n, a j = p j, weight d l n a ≤ weight d l n p
  refine (sum_le_card_nsmul _ _ _ fun q hq => (weight_congr (mem_filter.1 hq).2).le).trans ?_
  --> ⊢ #({q ∈ S | ∀ j < n, q j = p j}) • weight d l n p ≤ weight d l n p
  refine (nsmul_le_nsmul_left weight_nonneg (card_le_one.2 fun q hq r hr => funext fun j => ?_)).trans_eq (one_nsmul _)
  --> q : ℕ → ℤ;  hq : q ∈ {q ∈ S | ∀ j < n, q j = p j};  r : ℕ → ℤ;  hr : r ∈ {q ∈ S | ∀ j < n, q j = p j}
  --> j : ℕ  ⊢ q j = r j
  rw [mem_filter] at hq hr
  --> hq : q ∈ S ∧ ∀ j < n, q j = p j;  hr : r ∈ S ∧ ∀ j < n, r j = p j
  obtain h | h := le_or_gt n j
  --> h : n ≤ j
  · rw [hS q hq.1 j h, hS r hr.1 j h]
  --> h : j < n
  · rw [hq.2 j h, hr.2 j h]

end

end DG.Seed

end

section -- Gauss.Torus



/-! Fourier analysis on the torus: determinant and Green function. -/

namespace DG.Gauss

open Real Finset Matrix DG.Lat

noncomputable section

variable {L N : ℕ} {M a : ℝ}

#pace
theorem cast_finRotate (x : Fin N) : (finRotate N x : ℝ) = x + 1 ∨ (finRotate N x : ℝ) = 0 ∧ (x + 1 : ℝ) = N := by
  exact_mod_cast eq_finRotate.1 rfl

#pace
theorem apply_finRotate {f : ℝ → ℝ} (h : f N = f 0) (x : Fin N) : f (finRotate N x) = f (x + 1) := by
  rcases cast_finRotate x with e | e
  --> e : ↑↑((finRotate N) x) = ↑↑x + 1
  · rw [e]
  --> e : ↑↑((finRotate N) x) = 0 ∧ ↑↑x + 1 = ↑N
  · rw [e.1, e.2, h]

#pace
theorem dif_cos (l : ℤ) (s : ℝ) (x : Fin N) : (dif (finRotate N) *ᵥ fun x => cos (2 * π * l / N * x + s)) x =
    (2 - 2 * cos (2 * π * l / N)) * cos (2 * π * l / N * x + s) := by
  have h (s) := apply_finRotate (N := N) (f := fun x => cos (2 * π * l / N * x + s)) (by
    --> ⊢ cos (2 * π * ↑l / ↑N * ↑N + s) = cos (2 * π * ↑l / ↑N * 0 + s)
    rw [div_mul_cancel₀ _ (Nat.cast_pos.2 x.pos).ne', ← cos_sub_int_mul_two_pi _ l]; /-> ⊢ cos (2 * π * ↑l + s - ↑l * (2 * π)) = cos (2 * π * ↑l / ↑N * 0 + s) -/ ring_nf)
  --> h : ∀ (s : ℝ) (x : Fin N), cos (2 * π * ↑l / ↑N * ↑↑((finRotate N) x) + s) = cos (2 * π * ↑l / ↑N * (↑↑x + 1) + s)
  have h' := h (s - 2 * π * l / N) ((finRotate N).symm x)
  --> h' : cos (2 * π * ↑l / ↑N * ↑↑((finRotate N) ((Equiv.symm (finRotate N)) x)) + (s - 2 * π * ↑l / ↑N)) = cos (2 * π * ↑l / ↑N * (↑↑((Equiv.symm (finRotate N)) x) + 1) + (s - 2 * π * ↑l / ↑N))
  rw [Equiv.apply_symm_apply, mul_add_one, add_add_sub_cancel, ← add_sub_assoc] at h'
  --> h' : cos (2 * π * ↑l / ↑N * ↑↑x + s - 2 * π * ↑l / ↑N) = cos (2 * π * ↑l / ↑N * ↑↑((Equiv.symm (finRotate N)) x) + s)
  rw [dif_mulVec, h, ← h', mul_add_one, add_right_comm, cos_add (_ + s), cos_sub]
  --> ⊢ 2 * cos (2 * π * ↑l / ↑N * ↑↑x + s) - (cos (2 * π * ↑l / ↑N * ↑↑x + s) * cos (2 * π * ↑l / ↑N) - sin (2 * π * ↑l / ↑N * ↑↑x + s) * sin (2 * π * ↑l / ↑N)) - (cos (2 * π * ↑l / ↑N * ↑↑x + s) * cos (2 * π * ↑l / ↑N) + sin (2 * π * ↑l / ↑N * ↑↑x + s) * sin (2 * π * ↑l / ↑N)) = …
  ring

#pace
theorem sum_cos (hN : 0 < N) (d : ℤ) (s : ℝ) :
    ∑ l : Fin N, cos (2 * π * d / N * l + s) = if (N : ℤ) ∣ d then N * cos s else 0 := by
  have h0 : (N : ℝ) ≠ 0 := by positivity
  split_ifs with h
  --> h : ↑N ∣ d  ⊢ ∑ l, cos (2 * π * ↑d / ↑N * ↑↑l + s) = ↑N * cos s
  · obtain ⟨n, rfl⟩ := h
    --> n : ℤ  ⊢ ∑ l, cos (2 * π * ↑(↑N * n) / ↑N * ↑↑l + s) = ↑N * cos s
    refine (sum_congr rfl fun l _ => Eq.trans ?_ (cos_add_int_mul_two_pi s (n * l.1))).trans (by simp)
    --> l : Fin N;  x✝ : l ∈ univ  ⊢ cos (2 * π * ↑(↑N * n) / ↑N * ↑↑l + s) = cos (s + ↑(n * ↑↑l) * (2 * π))
    exact congrArg _ (by push_cast; /-> ⊢ 2 * π * (↑N * ↑n) / ↑N * ↑↑l + s = s + ↑n * ↑↑l * (2 * π) -/ field)
  --> h : ¬↑N ∣ d  ⊢ ∑ l, cos (2 * π * ↑d / ↑N * ↑↑l + s) = 0
  have e := sum_congr (s₁ := univ) rfl fun (x : Fin N) _ => dif_cos d s x
  --> e : univ.sum (dif (finRotate N) *ᵥ fun x => cos (2 * π * ↑d / ↑N * ↑↑x + s)) = ∑ x, (2 - 2 * cos (2 * π * ↑d / ↑N)) * cos (2 * π * ↑d / ↑N * ↑↑x + s)
  simp only [dif_mulVec, sum_sub_distrib, ← mul_sum, Equiv.sum_comp _ fun x : Fin N => cos (2 * π * d / N * x + s)] at e
  --> e : 2 * ∑ x, cos (2 * π * ↑d / ↑N * ↑↑x + s) - ∑ x, cos (2 * π * ↑d / ↑N * ↑↑x + s) - ∑ x, cos (2 * π * ↑d / ↑N * ↑↑x + s) = (2 - 2 * cos (2 * π * ↑d / ↑N)) * ∑ x, cos (2 * π * ↑d / ↑N * ↑↑x + s)
  refine (mul_eq_zero.1 (e.symm.trans (by ring))).resolve_left fun e => h ?_
  --> e : 2 - 2 * cos (2 * π * ↑d / ↑N) = 0  ⊢ ↑N ∣ d
  obtain ⟨n, hn⟩ := (cos_eq_one_iff (2 * π * d / N)).1 (by linarith)
  --> n : ℤ;  hn : ↑n * (2 * π) = 2 * π * ↑d / ↑N
  field_simp at hn
  --> hn : ↑n * ↑N = ↑d
  exact ⟨n, by rw [mul_comm]; /-> ⊢ d = n * ↑N -/ exact_mod_cast hn.symm⟩

#pace
theorem sum_cos_sub (x y : Fin N) (s : ℝ) :
    ∑ l : Fin N, cos (2 * π * l / N * x + (s - 2 * π * l / N * y)) = if x = y then N * cos s else 0 := by
  convert sum_cos x.pos (x - y) s using 2
  --> a✝ : x✝ ∈ univ
  --> ⊢ cos (2 * π * ↑↑x✝ / ↑N * ↑↑x + (s - 2 * π * ↑↑x✝ / ↑N * ↑↑y)) = cos (2 * π * ↑(↑↑x - ↑↑y) / ↑N * ↑↑x✝ + s)
  · exact congrArg _ (by push_cast; /-> ⊢ 2 * π * ↑↑x✝ / ↑N * ↑↑x + (s - 2 * π * ↑↑x✝ / ↑N * ↑↑y) = 2 * π * (↑↑x - ↑↑y) / ↑N * ↑↑x✝ + s -/ ring)
  --> ⊢ x = y ↔ ↑N ∣ ↑↑x - ↑↑y
  · rw [← Nat.modEq_iff_dvd, Nat.ModEq, Nat.mod_eq_of_lt x.2, Nat.mod_eq_of_lt y.2]
    --> ⊢ x = y ↔ ↑y = ↑x
    omega

#pace
theorem torLap_mul (f : Fin L → ℝ) (g : Fin N → ℝ) (x : Fin L × Fin N) : (torLap M L N *ᵥ fun x => f x.1 * g x.2) x =
    (dif (finRotate L) *ᵥ f) x.1 * g x.2 + f x.1 * (M * g x.2 + (dif (finRotate N) *ᵥ g) x.2) := by
  simp [torLap, add_mulVec, smul_mulVec, dif_mulVec, rot₁, rot₂]
  --> ⊢ M * (f x.1 * g x.2) + (2 * (f x.1 * g x.2) - f (x.1 + 1) * g x.2 - f (x.1 - 1) * g x.2 + (2 * (f x.1 * g x.2) - f x.1 * g (x.2 + 1) - f x.1 * g (x.2 - 1))) = (2 * f x.1 - f (x.1 + 1) - f (x.1 - 1)) * g x.2 + f x.1 * (M * g x.2 + (2 * g x.2 - g (x.2 + 1) - g (x.2 - 1)))
  ring

#pace
theorem dif_cos_nat (l : ℕ) (s : ℝ) (x : Fin N) : (dif (finRotate N) *ᵥ fun x => cos (2 * π * l / N * x + s)) x =
    (2 - 2 * cos (2 * π * l / N)) * cos (2 * π * l / N * x + s) := dif_cos l s x

#pace
theorem sum_hartley (x y : Fin N) : ∑ l : Fin N, cos (2 * π * l / N * x + π / 4) * cos (2 * π * y / N * l + π / 4) =
    if x = y then (N / 2 : ℝ) else 0 := by
  have h := congrArg₂ (fun a b => (a + b) / 2) (sum_cos_sub x y 0) (sum_cos x.pos (x + y) (π / 2))
  --> h : (∑ l, cos (2 * π * ↑↑l / ↑N * ↑↑x + (0 - 2 * π * ↑↑l / ↑N * ↑↑y)) + ∑ l, cos (2 * π * ↑(↑↑x + ↑↑y) / ↑N * ↑↑l + π / 2)) / 2 = ((if x = y then ↑N * cos 0 else 0) + if ↑N ∣ ↑↑x + ↑↑y then ↑N * cos (π / 2) else 0) / 2
  simp only [cos_pi_div_two, cos_zero, mul_zero, ite_self, add_zero, mul_one, ite_div, zero_div, ← sum_add_distrib, sum_div] at h
  --> h : ∑ i, (cos (2 * π * ↑↑i / ↑N * ↑↑x + (0 - 2 * π * ↑↑i / ↑N * ↑↑y)) + cos (2 * π * ↑(↑↑x + ↑↑y) / ↑N * ↑↑i + π / 2)) / 2 = if x = y then ↑N / 2 else 0
  refine (sum_congr rfl fun l _ => ?_).trans h
  --> l : Fin N;  x✝ : l ∈ univ
  --> ⊢ … = (cos (2 * π * ↑↑l / ↑N * ↑↑x + (0 - 2 * π * ↑↑l / ↑N * ↑↑y)) + cos (2 * π * ↑(↑↑x + ↑↑y) / ↑N * ↑↑l + π / 2)) / 2
  rw [eq_div_iff two_ne_zero, ← mul_rotate, two_mul_cos_mul_cos]
  --> ⊢ cos (2 * π * ↑↑l / ↑N * ↑↑x + π / 4 - (2 * π * ↑↑y / ↑N * ↑↑l + π / 4)) + cos (2 * π * ↑↑l / ↑N * ↑↑x + π / 4 + (2 * π * ↑↑y / ↑N * ↑↑l + π / 4)) = … + …
  push_cast
  --> ⊢ … = … + cos (2 * π * (↑↑x + ↑↑y) / ↑N * ↑↑l + π / 2)
  ring_nf

#pace
theorem det_torLap (hL : 0 < L) (hN : 0 < N) : (torLap M L N).det =
    ∏ k : Fin L × Fin N, (2 - 2 * cos (2 * π * k.2 / N) + (2 - 2 * cos (2 * π * k.1 / L) + M)) := by
  let H := of fun x k : Fin L × Fin N => cos (2 * π * k.1 / L * x.1 + π / 4) * cos (2 * π * k.2 / N * x.2 + π / 4)
  have h : H * H = diagonal fun _ => L / 2 * (N / 2 : ℝ) := by
    ext x y
    --> x y : Fin L × Fin N  ⊢ (H * H) x y = diagonal (fun x => ↑L / 2 * (↑N / 2)) x y
    simp only [diagonal_apply, Prod.ext_iff, ← ite_zero_mul_ite_zero, ← sum_hartley, sum_mul_sum, mul_apply, Fintype.sum_prod_type]
    --> ⊢ ∑ x_1, ∑ y_1, H x (x_1, y_1) * H (x_1, y_1) y = ∑ i, ∑ j, cos (2 * π * ↑↑i / ↑L * ↑↑x.1 + π / 4) * cos (2 * π * ↑↑y.1 / ↑L * ↑↑i + π / 4) * (cos (2 * π * ↑↑j / ↑N * ↑↑x.2 + π / 4) * cos (2 * π * ↑↑y.2 / ↑N * ↑↑j + π / 4))
    exact sum_congr rfl fun _ _ => sum_congr rfl fun _ _ => mul_mul_mul_comm ..
  --> h : H * H = diagonal fun x => ↑L / 2 * (↑N / 2)
  refine mul_right_cancel₀ (b := H.det) (left_ne_zero_of_mul (b := H.det) (by rw [← det_mul, h, det_diagonal]; positivity)) ?_
  --> ⊢ (torLap M L N).det * H.det = (∏ k, …) * H.det
  rw [← det_diagonal, ← det_mul, mul_comm, ← det_mul]
  --> ⊢ (torLap M L N * H).det = (H * diagonal fun k => 2 - 2 * cos (2 * π * ↑↑k.2 / ↑N) + …).det
  congr 1
  --> ⊢ torLap M L N * H = H * …
  ext x k
  --> x k : Fin L × Fin N  ⊢ (torLap M L N * H) x k = (H * …) x k
  refine (torLap_mul (fun x => cos (2 * π * k.1 / L * x + π / 4)) (fun x => cos (2 * π * k.2 / N * x + π / 4)) x).trans ?_
  --> ⊢ (dif (finRotate L) *ᵥ fun x => cos (2 * π * ↑↑k.1 / ↑L * ↑↑x + π / 4)) x.1 * cos (2 * π * ↑↑k.2 / ↑N * ↑↑x.2 + π / 4) + cos (2 * π * ↑↑k.1 / ↑L * ↑↑x.1 + π / 4) * (M * cos (2 * π * ↑↑k.2 / ↑N * ↑↑x.2 + π / 4) + (dif (finRotate N) *ᵥ fun x => cos (2 * π * ↑↑k.2 / ↑N * ↑↑x + π / 4)) x.2) = …
  rw [dif_cos_nat, dif_cos_nat, mul_diagonal]
  --> ⊢ (2 - 2 * cos (2 * π * ↑↑k.1 / ↑L)) * … * … + cos (2 * π * ↑↑k.1 / ↑L * ↑↑x.1 + π / 4) * (M * cos (2 * π * ↑↑k.2 / ↑N * ↑↑x.2 + π / 4) + (2 - 2 * cos (2 * π * ↑↑k.2 / ↑N)) * cos (2 * π * ↑↑k.2 / ↑N * ↑↑x.2 + π / 4)) = H x k * (2 - 2 * cos (2 * π * ↑↑k.2 / ↑N) + …)
  simp only [H, of_apply]
  --> ⊢ … = cos (2 * π * ↑↑k.1 / ↑L * ↑↑x.1 + π / 4) * cos (2 * π * ↑↑k.2 / ↑N * ↑↑x.2 + π / 4) * …
  ring

/-- The Green function of `-f'' + a f` on a ring, where `w = om a`. -/
def ringG (w : ℝ) (N d : ℕ) : ℝ := (exp (-(d * w)) + exp ((d - N) * w)) / ((exp w - exp (-w)) * (1 - exp (-(N * w))))

def green (M : ℝ) (L x y : ℕ) : ℝ :=
  (∑ l ∈ range L, cos (2 * π * l / L * x) * ringG (om (2 - 2 * cos (2 * π * l / L) + M)) L y) / L

#pace
theorem ringG_congr {d e : ℕ} (h : d = e ∨ d + e = N) : ringG a N d = ringG a N e := by
  rcases h with rfl | rfl
  --> ⊢ ringG a N d = ringG a N d
  · rfl
  --> ⊢ ringG a (d + e) d = ringG a (d + e) e
  · simp only [ringG, Nat.cast_add]; /-> ⊢ (rexp (-(↑d * a)) + rexp ((↑d - (↑d + ↑e)) * a)) / ((rexp a - rexp (-a)) * (1 - rexp (-((↑d + ↑e) * a)))) = (rexp (-(↑e * a)) + rexp ((↑e - (↑d + ↑e)) * a)) / ((rexp a - rexp (-a)) * (1 - rexp (-((↑d + ↑e) * a)))) -/ ring_nf

#pace
theorem dif_ringG (ha : 0 < a) (x y : Fin N) :
    (dif (finRotate N) *ᵥ fun x => ringG (om a) N (x - y).1) x = (if x = y then 1 else 0) - a * ringG (om a) N (x - y).1 := by
  have : NeZero N := ⟨x.pos.ne'⟩
  have hw := om_pos ha
  --> hw : 0 < om a
  have h1 : exp (om a) - exp (-om a) ≠ 0 := (sub_pos.2 (exp_lt_exp.2 (neg_lt_self hw))).ne'
  have h2 : 1 - exp (-(N * om a)) ≠ 0 := (sub_pos.2 (by simpa [hw] using x.pos)).ne'
  obtain ⟨z, hz⟩ := (finRotate N).surjective (x - y)
  --> z : Fin N;  hz : (finRotate N) z = x - y
  have e1 : finRotate N x - y = finRotate N (x - y) := by simp [sub_add_eq_add_sub]
  have e2 : (finRotate N).symm x - y = z := (finRotate N).injective (by rw [hz]; /-> ⊢ (finRotate N) ((Equiv.symm (finRotate N)) x - y) = x - y -/ simp [sub_add_eq_add_sub])
  simp only [dif_mulVec, e1, e2, ← sub_eq_zero (a := x), ← Fin.val_eq_zero_iff]
  --> ⊢ 2 * ringG (om a) N ↑(x - y) - ringG (om a) N ↑((finRotate N) (x - y)) - ringG (om a) N ↑z = (if ↑(x - y) = 0 then 1 else 0) - a * ringG (om a) N ↑(x - y)
  generalize x - y = d at hz
  --> d : Fin N;  hz : (finRotate N) z = d
  --> ⊢ 2 * ringG (om a) N ↑d - ringG (om a) N ↑((finRotate N) d) - ringG (om a) N ↑z = (if ↑d = 0 then 1 else 0) - a * ringG (om a) N ↑d
  rw [ringG_congr (d := finRotate N d) (e := d + 1) (by have := eq_finRotate.1 (refl (finRotate N d)); /-> this : ↑((finRotate N) d) = ↑d + 1 ∨ ↑((finRotate N) d) = 0 ∧ ↑d + 1 = N  ⊢ ↑((finRotate N) d) = ↑d + 1 ∨ ↑((finRotate N) d) + (↑d + 1) = N -/ omega)]
  --> ⊢ 2 * ringG (om a) N ↑d - ringG (om a) N (↑d + 1) - ringG (om a) N ↑z = …
  have ea := eq_sub_of_add_eq' (exp_om ha.le).symm
  --> ea : a = rexp (om a) + rexp (-om a) - 2
  generalize om a = w at ea h1 h2
  --> w : ℝ;  ea : a = rexp w + rexp (-w) - 2;  h1 : rexp w - rexp (-w) ≠ 0;  h2 : 1 - rexp (-(↑N * w)) ≠ 0
  --> ⊢ 2 * ringG w N ↑d - ringG w N (↑d + 1) - ringG w N ↑z = (if ↑d = 0 then 1 else 0) - a * ringG w N ↑d
  rcases eq_finRotate.1 hz.symm with e | ⟨e, e'⟩
  on_goal 2 => rw [ringG_congr (.inr e')]
  --> e : ↑d = ↑z + 1
  all_goals
    simp only [e, ringG, ea, Nat.succ_ne_zero, if_true, if_false, Nat.cast_add, Nat.cast_one, Nat.cast_zero]
    refine mul_right_cancel₀ (mul_ne_zero h1 h2) ?_
    simp only [sub_mul _ _ (_ * _), mul_assoc _ (_ / _), div_mul_cancel₀ _ (mul_ne_zero h1 h2)]
    simp only [add_mul, sub_mul, exp_neg, exp_add, exp_sub, one_mul, zero_mul, exp_zero]
    field

#pace
theorem torLap_inv (hM : 0 < M) (x y : Fin L × Fin L) :
    (torLap M L L)⁻¹ x y = green M L (max x.1.1 y.1 - min x.1.1 y.1) (max x.2.1 y.2 - min x.2.1 y.2) := by
  let f (y l x : Fin L) := cos (2 * π * l / L * x + (0 - 2 * π * l / L * y))
  let g (y l x : Fin L) := ringG (om (2 - 2 * cos (2 * π * l / L) + M)) L (x - y).1
  rw [inv_eq_right_inv (B := of fun x y => (∑ l, f y.1 l x.1 * g y.2 l x.2) / L), of_apply, green, sum_range]
  --> ⊢ (∑ l, f y.1 l x.1 * g y.2 l x.2) / ↑L = (∑ i, cos (2 * π * ↑↑i / ↑L * ↑(max ↑x.1 ↑y.1 - min ↑x.1 ↑y.1)) * ringG (om (2 - 2 * cos (2 * π * ↑↑i / ↑L) + M)) L (max ↑x.2 ↑y.2 - min ↑x.2 ↑y.2)) / ↑L
  · refine congrArg (· / _) (sum_congr rfl fun l _ => congrArg₂ _ ?_ (ringG_congr ?_))
    --> l : Fin L;  x✝ : l ∈ univ  ⊢ f y.1 l x.1 = cos (2 * π * ↑↑l / ↑L * ↑(max ↑x.1 ↑y.1 - min ↑x.1 ↑y.1))
    · rcases le_total x.1.1 y.1 with h | h
      --> h : ↑x.1 ≤ ↑y.1
      on_goal 1 => rw [← cos_neg]
      --> ⊢ f y.1 l x.1 = cos (-(2 * π * ↑↑l / ↑L * ↑(max ↑x.1 ↑y.1 - min ↑x.1 ↑y.1)))
      all_goals exact congrArg cos (by simp [h]; ring)
    --> l : Fin L;  x✝ : l ∈ univ
    --> ⊢ ↑(x.2 - y.2) = max ↑x.2 ↑y.2 - min ↑x.2 ↑y.2 ∨ ↑(x.2 - y.2) + (max ↑x.2 ↑y.2 - min ↑x.2 ↑y.2) = L
    · rcases le_or_gt y.2 x.2 with h | h
      --> h : y.2 ≤ x.2
      · rw [Fin.coe_sub_iff_le.2 h]; /-> ⊢ ↑x.2 - ↑y.2 = max ↑x.2 ↑y.2 - min ↑x.2 ↑y.2 ∨ ↑x.2 - ↑y.2 + (max ↑x.2 ↑y.2 - min ↑x.2 ↑y.2) = L -/ omega
      --> h : x.2 < y.2
      · rw [Fin.coe_sub_iff_lt.2 h]; /-> ⊢ L + ↑x.2 - ↑y.2 = max ↑x.2 ↑y.2 - min ↑x.2 ↑y.2 ∨ L + ↑x.2 - ↑y.2 + (max ↑x.2 ↑y.2 - min ↑x.2 ↑y.2) = L -/ omega
  --> ⊢ (torLap M L L * of fun x y => (∑ l, f y.1 l x.1 * g y.2 l x.2) / ↑L) = 1
  ext x y
  --> ⊢ (torLap M L L * of fun x y => (∑ l, f y.1 l x.1 * g y.2 l x.2) / ↑L) x y = 1 x y
  have h (l) : ∑ z, torLap M L L x z * (f y.1 l z.1 * g y.2 l z.2) = f y.1 l x.1 * if x.2 = y.2 then 1 else 0 := by
    refine (torLap_mul _ _ x).trans ?_
    --> ⊢ (dif (finRotate L) *ᵥ f y.1 l) x.1 * g y.2 l x.2 + f y.1 l x.1 * (M * g y.2 l x.2 + (dif (finRotate L) *ᵥ g y.2 l) x.2) = …
    rw [dif_cos_nat, dif_ringG (add_pos_of_nonneg_of_pos (sym_nonneg _) hM)]
    --> ⊢ (2 - 2 * cos (2 * π * ↑↑l / ↑L)) * cos (2 * π * ↑↑l / ↑L * ↑↑x.1 + (0 - 2 * π * ↑↑l / ↑L * ↑↑y.1)) * g y.2 l x.2 + f y.1 l x.1 * (M * g y.2 l x.2 + ((if x.2 = y.2 then 1 else 0) - (2 - 2 * cos (2 * π * ↑↑l / ↑L) + M) * ringG (om (2 - 2 * cos (2 * π * ↑↑l / ↑L) + M)) L ↑(x.2 - y.2))) = …
    simp only [f, g]
    --> ⊢ … * … + cos (2 * π * ↑↑l / ↑L * ↑↑x.1 + (0 - 2 * π * ↑↑l / ↑L * ↑↑y.1)) * (M * ringG (om (2 - 2 * cos (2 * π * ↑↑l / ↑L) + M)) L ↑(x.2 - y.2) + ((if x.2 = y.2 then 1 else 0) - (2 - 2 * cos (2 * π * ↑↑l / ↑L) + M) * ringG (om (2 - 2 * cos (2 * π * ↑↑l / ↑L) + M)) L ↑(x.2 - y.2))) = cos (2 * π * ↑↑l / ↑L * ↑↑x.1 + (0 - 2 * π * ↑↑l / ↑L * ↑↑y.1)) * if x.2 = y.2 then 1 else 0
    ring
  simp only [mul_apply, of_apply, ← mul_div_assoc, mul_sum, ← sum_div]
  --> ⊢ (∑ i, ∑ i_1, torLap M L L x i * (f y.1 i_1 i.1 * g y.2 i_1 i.2)) / ↑L = 1 x y
  rw [sum_comm, sum_congr rfl fun l _ => h l, ← sum_mul, sum_cos_sub, ite_zero_mul_ite_zero]
  --> ⊢ (if x.1 = y.1 ∧ x.2 = y.2 then ↑L * cos 0 * 1 else 0) / ↑L = 1 x y
  simp [one_apply, Prod.ext_iff, ite_div, x.1.pos.ne']

#pace
theorem green_fold {x y : ℕ} (hx : x ≤ L) (hy : y ≤ L) : green M L (min x (L - x)) (min y (L - y)) = green M L x y := by
  refine congrArg (· / _) (sum_congr rfl fun l hl => congrArg₂ _ ?_ (ringG_congr (by omega)))
  --> l : ℕ;  hl : l ∈ range L  ⊢ cos (2 * π * ↑l / ↑L * ↑(min x (L - x))) = cos (2 * π * ↑l / ↑L * ↑x)
  have : 0 < L := (mem_range.1 hl).pos
  rcases min_choice x (L - x) with h | h <;> rw [h]
  --> h : min x (L - x) = L - x  ⊢ cos (2 * π * ↑l / ↑L * ↑(L - x)) = cos (2 * π * ↑l / ↑L * ↑x)
  rw [← cos_nat_mul_two_pi_sub _ l, Nat.cast_sub hx]
  --> ⊢ cos (↑l * (2 * π) - 2 * π * ↑l / ↑L * (↑L - ↑x)) = cos (2 * π * ↑l / ↑L * ↑x)
  exact congrArg _ (by field)

#pace
theorem torLap_inv_anti {M' : ℝ} (hM : 0 < M) (h : M ≤ M') : ((torLap M L N)⁻¹ - (torLap M' L N)⁻¹).PosSemidef := by
  have h1 := torLap_posDef hM L N
  --> h1 : (torLap M L N).PosDef
  have h2 := torLap_posDef (hM.trans_le h) L N
  --> h2 : (torLap M' L N).PosDef
  refine psd_of_quad (h1.inv.1.sub h2.inv.1) fun v => ?_
  --> v : Fin L × Fin N → ℝ  ⊢ 0 ≤ v ⬝ᵥ ((torLap M L N)⁻¹ - (torLap M' L N)⁻¹) *ᵥ v
  have e := mulVec_inv h2 v
  --> e : torLap M' L N *ᵥ (torLap M' L N)⁻¹ *ᵥ v = v
  rw [sub_mulVec, dotProduct_sub]
  --> ⊢ 0 ≤ v ⬝ᵥ (torLap M L N)⁻¹ *ᵥ v - v ⬝ᵥ (torLap M' L N)⁻¹ *ᵥ v
  generalize (torLap M' L N)⁻¹ *ᵥ v = u at e
  --> u : Fin L × Fin N → ℝ;  e : torLap M' L N *ᵥ u = v  ⊢ 0 ≤ v ⬝ᵥ (torLap M L N)⁻¹ *ᵥ v - v ⬝ᵥ u
  have : u ⬝ᵥ torLap M L N *ᵥ u ≤ u ⬝ᵥ v := by rw [← e, torLap_quad, torLap_quad]; /-> ⊢ ∑ x, ((u ((finRotate L) x.1, x.2) - u x) ^ 2 + (u (x.1, (finRotate N) x.2) - u x) ^ 2 + M * u x ^ 2) ≤ ∑ x, ((u ((finRotate L) x.1, x.2) - u x) ^ 2 + (u (x.1, (finRotate N) x.2) - u x) ^ 2 + M' * u x ^ 2) -/ gcongr
  linarith [legendre h1 u v, dotProduct_comm u v]

end

end DG.Gauss

end

section -- Ladder.Defs



/-! The quantities in the ladder's hypotheses. See ./docs/Ladder.md. -/

namespace DG.Ladder

open Real Gauss

noncomputable section

/-- The Gaussian part of `log (tor M L L)`. -/
def lz (M : ℝ) (L : ℕ) : ℝ := (L ^ 2 * log (π / beta) - ∑ l ∈ Finset.range L,
  log (exp (L * om (2 - 2 * cos (2 * π * l / L) + M)) + exp (-(L * om (2 - 2 * cos (2 * π * l / L) + M))) - 2)) / 2

end

end DG.Ladder

end

section -- AllB.Seed.Main





/-! The base of the ladder. -/

namespace DG.Seed

open Real Finset Numerics

variable {S : Finset (ℕ → ℤ)}

def code (p : ℕ → ℤ) : ℕ → ℕ → Prop
  | 0, _ => True
  | j + 1, c => (c % 3 : ℕ) = p j + 1 ∧ code p j (c / 3)

#pace
theorem code_update {p : ℕ → ℤ} {i j c : ℕ} (h : code p j c) (hj : j ≤ i) (t : ℤ) :
    code (Function.update p i t) j c := by
  induction j generalizing c with
  --> h : code p 0 c;  hj : 0 ≤ i  ⊢ code (Function.update p i t) 0 c
  | zero => trivial
  --> ih : ∀ {c : ℕ}, code p j c → j ≤ i → code (Function.update p i t) j c;  h : code p (j + 1) c
  --> hj : j + 1 ≤ i  ⊢ code (Function.update p i t) (j + 1) c
  | succ j ih => exact ⟨by rw [update_lt p t j hj, h.1], ih h.2 (by omega)⟩

#pace
theorem shift_eq {p : ℕ → ℤ} {j c : ℕ} (h : code p j c) (i : ℕ) : s_shift j i c = shift s_l i j p := by
  induction j generalizing c with
  --> h : code p 0 c  ⊢ s_shift 0 i c = shift s_l i 0 p
  | zero => rw [s_shift]; /-> ⊢ (if 0 = 0 then 0 else if c % 3 = 1 then s_shift (0 - 1) i (c / 3) else s_shift (0 - 1) i (c / 3) + s_l i (0 - 1) * (↑(c % 3) - 1)) = shift s_l i 0 p -/ rfl
  | succ j ih =>
    --> ih : ∀ {c : ℕ}, code p j c → s_shift j i c = shift s_l i j p;  h : code p (j + 1) c
    --> ⊢ s_shift (j + 1) i c = shift s_l i (j + 1) p
    rw [s_shift, if_neg j.succ_ne_zero, Nat.add_sub_cancel, ih h.2, shift, shift, sum_range_succ,
      eq_sub_of_add_eq h.1.symm, Int.cast_sub, Int.cast_natCast]
    --> ⊢ (if c % 3 = 1 then ∑ k ∈ range j, s_l i k * ↑(p k) else ∑ k ∈ range j, s_l i k * ↑(p k) + s_l i j * (↑(c % 3) - 1)) = ∑ x ∈ range j, s_l i x * ↑(p x) + s_l i j * (↑(c % 3) - ↑1)
    simp +contextual

section
variable (hd : ∀ i < s_n, 0 < s_d i) (hS : ∀ q ∈ S, ∀ j, s_n ≤ j → q j = 0)
include hd hS

#pace
theorem branch_le_rest (k i : ℕ) (h : i + k = s_n) :
    0 ≤ s_rest k ∧ ∀ p, branch s_d s_l s_n S i p ≤ s_rest k * weight s_d s_l i p := by
  induction k generalizing i with
  --> h : i + 0 = s_n
  --> ⊢ 0 ≤ s_rest 0 ∧ ∀ (p : ℕ → ℤ), branch s_d s_l s_n S i p ≤ s_rest 0 * weight s_d s_l i p
  | zero => rw [s_rest, show i = s_n from h]; /-> ⊢ (0 ≤ if 0 = 0 then 1 else (2 / (1 - rexp (-s_d (s_n - 0))) - 1) * s_rest (0 - 1)) ∧ ∀ (p : ℕ → ℤ), branch s_d s_l s_n S s_n p ≤ (if 0 = 0 then 1 else (2 / (1 - rexp (-s_d (s_n - 0))) - 1) * s_rest (0 - 1)) * weight s_d s_l s_n p -/ simp [branch_last hS]
  | succ k ih =>
    --> ih : ∀ (i : ℕ), i + k = s_n → 0 ≤ s_rest k ∧ ∀ (p : ℕ → ℤ), branch s_d s_l s_n S i p ≤ s_rest k * weight s_d s_l i p
    --> h : i + (k + 1) = s_n
    --> ⊢ 0 ≤ s_rest (k + 1) ∧ ∀ (p : ℕ → ℤ), branch s_d s_l s_n S i p ≤ s_rest (k + 1) * weight s_d s_l i p
    obtain ⟨h0, ih⟩ := ih (i + 1) (by omega)
    --> h0 : 0 ≤ s_rest k
    --> ih : ∀ (p : ℕ → ℤ), branch s_d s_l s_n S (i + 1) p ≤ s_rest k * weight s_d s_l (i + 1) p
    have hi := hd i (by omega)
    --> hi : 0 < s_d i
    rw [s_rest, if_neg k.succ_ne_zero, Nat.add_sub_cancel, Nat.sub_eq_of_eq_add h.symm]
    --> ⊢ 0 ≤ (2 / (1 - rexp (-s_d i)) - 1) * s_rest k ∧ ∀ (p : ℕ → ℤ), branch s_d s_l s_n S i p ≤ (2 / (1 - rexp (-s_d i)) - 1) * s_rest k * weight s_d s_l i p
    refine ⟨mul_nonneg (le_trans (by positivity) (line_le hi 0)) h0, fun p => ?_⟩
    --> p : ℕ → ℤ
    refine (hasSum_le (fun t => ?_) hasSum_branch
      ((summable_line hi (shift s_l i i p)).hasSum.mul_left (s_rest k * weight s_d s_l i p))).trans ?_
    --> t : ℤ
    --> ⊢ branch s_d s_l s_n S (i + 1) (Function.update p i t) ≤ s_rest k * weight s_d s_l i p * rexp (-s_d i * (shift s_l i i p + ↑t) ^ 2)
    · grw [ih, weight_update, mul_assoc]
    --> ⊢ s_rest k * weight s_d s_l i p * ∑' (b : ℤ), rexp (-s_d i * (shift s_l i i p + ↑b) ^ 2) ≤ …
    · exact (mul_le_mul_of_nonneg_left (line_le hi _) (mul_nonneg h0 weight_nonneg)).trans_eq (by ring)

#pace
theorem branch_le_tree (k i c : ℕ) (p : ℕ → ℤ) (h : i + k = s_n) (hc : code p i c) :
    branch s_d s_l s_n S i p ≤ s_tree k c (weight s_d s_l i p) := by
  induction k generalizing i c p with
  --> h : i + 0 = s_n  ⊢ branch s_d s_l s_n S i p ≤ s_tree 0 c (weight s_d s_l i p)
  | zero => rw [s_tree]; simpa [mul_comm] using (branch_le_rest hd hS _ _ h).2 p
  | succ k ih =>
    --> ih : ∀ (i c : ℕ) (p : ℕ → ℤ), i + k = s_n → code p i c → branch s_d s_l s_n S i p ≤ s_tree k c (weight s_d s_l i p)
    --> h : i + (k + 1) = s_n  ⊢ branch s_d s_l s_n S i p ≤ s_tree (k + 1) c (weight s_d s_l i p)
    have e := Nat.sub_eq_of_eq_add h.symm
    --> e : s_n - (k + 1) = i
    rw [s_tree]
    simp only [e, shift_eq hc, Nat.add_sub_cancel, k.succ_ne_zero, false_or]
    generalize hs : ite (0 < k + 1 ∧ s_cut (k + 1) < weight s_d s_l i p) (shift s_l i i p) 2 = s
    --> s : ℝ;  hs : (if 0 < k + 1 ∧ s_cut (k + 1) < weight s_d s_l i p then shift s_l i i p else 2) = s
    --> ⊢ branch s_d s_l s_n S i p ≤ if 2 ≤ |s| then weight s_d s_l i p * s_rest (k + 1) else (weight s_d s_l i p * rexp (-s_d i * (s - 2) ^ 2) + weight s_d s_l i p * rexp (-s_d i * (s + 2) ^ 2)) * s_rest (k + 1) + s_tree k (3 * c) (weight s_d s_l i p * rexp (-s_d i * (s - 1) ^ 2)) + s_tree k (3 * c + 1) (weight s_d s_l i p * rexp (-s_d i * s ^ 2)) + s_tree k (3 * c + 2) (weight s_d s_l i p * rexp (-s_d i * (s + 1) ^ 2))
    split_ifs with h2
    --> h2 : 2 ≤ |s|  ⊢ branch s_d s_l s_n S i p ≤ weight s_d s_l i p * s_rest (k + 1)
    · exact ((branch_le_rest hd hS _ _ h).2 p).trans_eq (mul_comm _ _)
    --> h2 : ¬2 ≤ |s|  ⊢ branch s_d s_l s_n S i p ≤ …
    split_ifs at hs <;> subst hs
    on_goal 2 => exact (h2 (le_abs_self _)).elim
    --> h✝ : 0 < k + 1 ∧ s_cut (k + 1) < weight s_d s_l i p;  h2 : ¬2 ≤ |shift s_l i i p|  ⊢ (long)
    obtain ⟨h0, h1⟩ := branch_le_rest hd hS k (i + 1) (by omega)
    --> h0 : 0 ≤ s_rest k
    --> h1 : ∀ (p : ℕ → ℤ), branch s_d s_l s_n S (i + 1) p ≤ s_rest k * weight s_d s_l (i + 1) p  ⊢ (long)
    have step (t : ℤ) (x : ℕ) (hx : (x % 3 : ℕ) = t + 1 ∧ x / 3 = c) := ih (i + 1) x (Function.update p i t) (by omega)
      ⟨by rw [Function.update_self, hx.1], hx.2 ▸ code_update hc le_rfl t⟩
    --> step : ∀ (t : ℤ) (x : ℕ), ↑(x % 3) = t + 1 ∧ x / 3 = c → branch s_d s_l s_n S (i + 1) (Function.update p i t) ≤ s_tree k x (weight s_d s_l (i + 1) (Function.update p i t))
    --> ⊢ (long)
    grw [line_tail (hd i (by omega)) (not_le.1 h2) (mul_nonneg h0 (@weight_nonneg s_d s_l i p)) hasSum_branch
      fun t => by grw [h1, weight_update (p := p), mul_assoc],
      step (-1) (3 * c) (by omega), step 0 (3 * c + 1) (by omega), step 1 (3 * c + 2) (by omega)]
    rw [s_rest.eq_1 (k + 1), if_neg k.succ_ne_zero, Nat.add_sub_cancel, e]
    simp only [weight_update, Int.cast_neg, Int.cast_one, Int.cast_zero, add_zero, ← sub_eq_add_neg]
    exact le_of_eq (by congr 3; /-> ⊢ s_rest k * weight s_d s_l i p * (rexp (-s_d i * (shift s_l i i p - 2) ^ 2) + rexp (-s_d i * (shift s_l i i p + 2) ^ 2)) * (2 / (1 - rexp (-s_d i)) - 1) = (weight s_d s_l i p * rexp (-s_d i * (shift s_l i i p - 2) ^ 2) + weight s_d s_l i p * rexp (-s_d i * (shift s_l i i p + 2) ^ 2)) * ((2 / (1 - rexp (-s_d i)) - 1) * s_rest k) -/ ring)

end

#pace
theorem form_le {n : ℕ} {G : ℕ → ℕ → ℝ}
    (h : psd n fun i j => G i j - ∑ k ∈ range n, s_d k * s_unit k i * s_unit k j) (q : ℕ → ℤ) :
    exp (-∑ i ∈ range n, ∑ j ∈ range n, q i * G i j * q j) ≤ weight s_d s_l n q := by
  have e (k) (hk : k ∈ range n) : shift s_l k k q + q k = ∑ i ∈ range n, s_unit k i * q i := by
    rw [← sum_subset (range_subset_range.2 (mem_range.1 hk)), sum_range_succ, shift]
    --> ⊢ ∑ k_1 ∈ range k, s_l k k_1 * ↑(q k_1) + ↑(q k) = ∑ x ∈ range k, s_unit k x * ↑(q x) + s_unit k k * ↑(q k)
    · exact congrArg₂ _ (sum_congr rfl fun i hi => by rw [s_unit, if_pos (mem_range.1 hi)]) (by simp [s_unit])
    --> ⊢ ∀ x ∈ range n, x ∉ range k.succ → s_unit k x * ↑(q x) = 0
    · intro i _ hi
      --> i : ℕ;  a✝ : i ∈ range n;  hi : i ∉ range k.succ  ⊢ s_unit k i * ↑(q i) = 0
      rw [mem_range] at hi
      --> hi : ¬i < k.succ
      rw [s_unit, if_neg (by omega), if_neg (by omega), Nat.cast_zero, zero_mul]
  replace h := h fun i => q i
  --> h : 0 ≤ ∑ i ∈ range n, ∑ j ∈ range n, ↑(q i) * (fun i j => …) i j * ↑(q j)
  simp only [mul_sub, sub_mul, sum_sub_distrib, sub_nonneg] at h
  --> h : ∑ x ∈ range n, ∑ x_1 ∈ range n, (↑(q x) * ∑ k ∈ range n, s_d k * s_unit k x * s_unit k x_1) * ↑(q x_1) ≤ ∑ x ∈ range n, ∑ x_1 ∈ range n, ↑(q x) * G x x_1 * ↑(q x_1)
  grw [← h, weight, prod_congr rfl fun k hk => by rw [e k hk], ← exp_sum]
  --> ⊢ rexp (-∑ x ∈ range n, ∑ x_1 ∈ range n, (↑(q x) * ∑ k ∈ range n, s_d k * s_unit k x * s_unit k x_1) * ↑(q x_1)) ≤ rexp (∑ x ∈ range n, -s_d x * (∑ i ∈ range n, s_unit x i * ↑(q i)) ^ 2)
  simp only [neg_mul, sum_neg_distrib, sq, sum_mul, mul_sum]
  --> ⊢ rexp (-∑ x ∈ range n, ∑ x_1 ∈ range n, ∑ i ∈ range n, ↑(q x) * (s_d i * s_unit i x * s_unit i x_1) * ↑(q x_1)) ≤ rexp (-∑ x ∈ range n, ∑ x_1 ∈ range n, ∑ x_2 ∈ range n, s_d x * (s_unit x x_2 * ↑(q x_2) * (s_unit x x_1 * ↑(q x_1))))
  rw [sum_comm_cycle]
  --> ⊢ rexp (-∑ z ∈ range n, ∑ x ∈ range n, ∑ y ∈ range n, ↑(q x) * (s_d z * s_unit z x * s_unit z y) * ↑(q y)) ≤ …
  exact le_of_eq (by congr! 5; /-> a✝² : x✝² ∈ range n;  a✝¹ : x✝¹ ∈ range n;  a✝ : x✝ ∈ range n  ⊢ ↑(q x✝¹) * (s_d x✝² * s_unit x✝² x✝¹ * s_unit x✝² x✝) * ↑(q x✝) = s_d x✝² * (s_unit x✝² x✝ * ↑(q x✝) * (s_unit x✝² x✝¹ * ↑(q x✝¹))) -/ ring)

#pace
theorem base (h : Facts) : Ladder.ZC s_M s_L ≤ s_Z := by
  obtain ⟨⟨hM, hd⟩, hp, hZ, -⟩ := h
  --> hM : 0 < s_M;  hd : ∀ i < s_n, 0 < s_d i
  --> hp : psd s_n fun i j => π ^ 2 / (11 / 20) * s_green (i / s_L) (i % s_L) (j / s_L) (j % s_L) - ∑ k ∈ range s_n, s_d k * s_unit k i * s_unit k j
  --> hZ : s_tree s_n 0 1 ≤ s_Z
  refine Real.tsum_le_of_sum_le (fun _ => (exp_pos _).le) fun s => le_trans ?_ hZ
  --> s : Finset (Fin s_L × Fin s_L → ℤ)
  --> ⊢ ∑ x ∈ s, wt (kap • (Gauss.torLap s_M s_L s_L)⁻¹) x ≤ s_tree s_n 0 1
  let e : Fin s_n ≃ Fin s_L × Fin s_L := finProdFinEquiv.symm
  let φ : (Fin s_L × Fin s_L → ℤ) ↪ (ℕ → ℤ) := ⟨fun q j => if h : j < s_n then q (e ⟨j, h⟩) else 0,
    fun q r h => funext fun x => by simpa using congrFun h (e.symm x)⟩
  refine le_trans ?_ (branch_le_tree (S := s.map φ) hd (forall_mem_map.2 fun q _ j hj => dif_neg hj.not_gt)
    s_n 0 0 0 (zero_add _) trivial)
  --> ⊢ ∑ x ∈ s, wt (kap • (Gauss.torLap s_M s_L s_L)⁻¹) x ≤ branch s_d s_l s_n (map φ s) 0 0
  rw [branch, sum_map]
  --> ⊢ … ≤ ∑ x ∈ s, if ∀ j < 0, φ x j = 0 j then weight s_d s_l s_n (φ x) else 0
  refine sum_le_sum fun q _ => ?_
  --> q : Fin s_L × Fin s_L → ℤ;  x✝ : q ∈ s
  --> ⊢ wt (kap • (Gauss.torLap s_M s_L s_L)⁻¹) q ≤ if ∀ j < 0, φ q j = 0 j then weight s_d s_l s_n (φ q) else 0
  grw [if_pos (by simp), ← form_le hp, wt, Lat.quad_eq]
  --> ⊢ rexp (-∑ i, ∑ j, toR q i * toR q j * … i j) ≤ rexp (-∑ i ∈ range s_n, ∑ j ∈ range s_n, ↑(φ q i) * (π ^ 2 / (11 / 20) * s_green (i / s_L) (i % s_L) (j / s_L) (j % s_L)) * ↑(φ q j))
  simp only [← e.sum_comp, sum_range]
  --> ⊢ rexp (-∑ i, ∑ i_1, toR q (e i) * toR q (e i_1) * … (e i) (e i_1)) ≤ rexp (-∑ i, ∑ i_1, ↑(φ q ↑i) * (π ^ 2 / (11 / 20) * s_green (↑i / s_L) (↑i % s_L) (↑i_1 / s_L) (↑i_1 % s_L)) * ↑(φ q ↑i_1))
  refine le_of_eq ?_
  --> ⊢ rexp (-∑ i, ∑ i_1, toR q (e i) * toR q (e i_1) * (kap • (Gauss.torLap s_M s_L s_L)⁻¹) (e i) (e i_1)) = rexp (-∑ i, ∑ i_1, ↑(φ q ↑i) * (π ^ 2 / (11 / 20) * s_green (↑i / s_L) (↑i % s_L) (↑i_1 / s_L) (↑i_1 % s_L)) * ↑(φ q ↑i_1))
  congr! 4 with i - j
  --> i j : Fin s_n;  a✝ : j ∈ univ
  --> ⊢ toR q (e i) * toR q (e j) * … (e i) (e j) = ↑(φ q ↑i) * (π ^ 2 / (11 / 20) * s_green (↑i / s_L) (↑i % s_L) (↑j / s_L) (↑j % s_L)) * ↑(φ q ↑j)
  have (i : Fin s_n) : φ q i = q (e i) := dif_pos i.2
  rw [this, this, mul_right_comm, Matrix.smul_apply, Gauss.torLap_inv hM]
  --> ⊢ toR q (e i) * kap • Gauss.green s_M s_L (max ↑(e i).1 ↑(e j).1 - min ↑(e i).1 ↑(e j).1) (max ↑(e i).2 ↑(e j).2 - min ↑(e i).2 ↑(e j).2) * toR q (e j) = ↑(q (e i)) * … * ↑(q (e j))
  rfl

end DG.Seed

end

section -- Ladder.Tower


/-! Consequences of the inequalities between tori whose sides double. -/

namespace DG.Ladder

open Filter Topology Real

noncomputable section

def qq (δ : ℝ) : ℝ := (1 - δ) * (1 - 3 * δ)

def nx (δ : ℝ) : ℝ := δ ^ 2 * (1 + δ * (1 - δ) / qq δ) / qq δ

variable {P A C : ℕ → ℕ → ℝ} {δ : ℝ} {n j k : ℕ}

#pace
theorem qq_pos (h : δ ≤ 1 / 5) : 0 < qq δ := mul_pos (by linarith) (by linarith)

#pace
theorem nx_mem (h0 : 0 ≤ δ) (h : δ ≤ 1 / 5) : 0 ≤ nx δ ∧ nx δ ≤ δ := by
  have q : 8 / 25 ≤ qq δ := by grw [qq, h] <;> linarith
  have : 0 ≤ 1 - δ := by linarith
  refine ⟨by rw [nx]; positivity, ?_⟩
  --> ⊢ nx δ ≤ δ
  grw [nx, ← q, ← q, show δ * (1 - δ) ≤ 4 / 25 by nlinarith]
  --> ⊢ δ ^ 2 * (1 + 4 / 25 / (8 / 25)) / (8 / 25) ≤ δ
  nlinarith

#pace
theorem tangent {p v w : ℝ} (hp : 0 ≤ p) (hv : 0 ≤ v) (h : w ^ 2 ≤ v ^ 2 * (p ^ 2 - 2 * p * v - v ^ 2)) : w ≤ v * (31 / 30 * p - 7 / 5 * v) := by
  have pv := mul_nonneg hp hv
  --> pv : 0 ≤ p * v
  refine le_of_sq_le_sq ?_ (mul_nonneg hv (not_lt.1 fun c => ((sq_nonneg w).trans h).not_gt (mul_neg_of_pos_of_neg (pow_pos (by linarith) 2) ?_)))
  --> ⊢ w ^ 2 ≤ (v * (31 / 30 * p - 7 / 5 * v)) ^ 2
  · grw [h, mul_pow]
    --> ⊢ v ^ 2 * (p ^ 2 - 2 * p * v - v ^ 2) ≤ v ^ 2 * (31 / 30 * p - 7 / 5 * v) ^ 2
    gcongr _ * ?_
    --> ⊢ p ^ 2 - 2 * p * v - v ^ 2 ≤ (31 / 30 * p - 7 / 5 * v) ^ 2
    linarith [sq_nonneg (v - 0.151 * p), sq_nonneg p]
  --> c : 31 / 30 * p - 7 / 5 * v < 0  ⊢ p ^ 2 - 2 * p * v - v ^ 2 < 0
  · have e : p < 2 * v := by linarith
    linarith [mul_le_mul_of_nonneg_left e.le hp, pow_pos (hp.trans_lt e) 2]

#pace
theorem two_steps {p v q w e : ℝ} (hp : 0 ≤ p) (hv : 0 ≤ v) (hq : 0 ≤ q) (hw : 0 ≤ w) (he : 0 ≤ e) (h1 : q ≤ p ^ 2 - 2 * p * v)
    (h2 : w ^ 2 ≤ v ^ 2 * (q - v ^ 2)) (h3 : e ≤ q ^ 2 - 2 * q * w - w ^ 2) : w ^ 2 * e ≤ (0.0681 * (p ^ 2) ^ 2) ^ 2 := by
  have a := tangent (w := w) hp hv (by grw [h2, h1])
  --> a : w ≤ v * (31 / 30 * p - 7 / 5 * v)
  have b := tangent (w := √(w ^ 2 * e)) hq hw (by grw [sq_sqrt (by positivity), h3])
  --> b : √(w ^ 2 * e) ≤ w * (31 / 30 * q - 7 / 5 * w)
  have c : 0.9166 * q + 2.9 * w ≤ p ^ 2 := by linarith only [a, h1, sq_nonneg (v - 0.1433 * p), sq_nonneg p, mul_nonneg hp hv]
  grw [← sqrt_le_left (by positivity), ← c]
  --> ⊢ √(w ^ 2 * e) ≤ 681e-4 * (0.9166 * q + 2.9 * w) ^ 2
  linarith only [b, sq_nonneg (w - 0.1702 * q), sq_nonneg q, mul_nonneg hq hw]

namespace Tower

variable (T : Tower P A C)
include T

#pace
theorem pos (i j) : 0 < P i j := one_pos.trans_le (T.one_le i j)

#pace
theorem D_nonneg (i j) : 0 ≤ P i j - A i j := by linarith [T.griff i j, T.C_le i j]

#pace
theorem wide (i j) : P i (j + 1) - A i (j + 1) ≤ (P i j - A i j) * P i j + (A j i - C i j) * A j i := by
  have h := T.diff j i
  --> h : 2 * (P (j + 1) i - A i (j + 1)) ≤ P j i ^ 2 + A j i ^ 2 - A i j ^ 2 - C j i ^ 2
  rw [T.symm, T.symm j, T.symmC] at h
  --> h : 2 * (P i (j + 1) - A i (j + 1)) ≤ P i j ^ 2 + A j i ^ 2 - A i j ^ 2 - C i j ^ 2
  linarith [sq_nonneg (P i j - A i j), sq_nonneg (A j i - C i j)]

#pace
theorem wide' (i j) : P i (j + 1) - A i (j + 1) ≤ (P i j - A i j) * (P i j + A j i) := by
  linarith [T.wide i j, mul_le_mul_of_nonneg_right (T.griff i j) (T.A_nonneg j i)]

#pace
theorem V_le (n) : P (n + 1) n - A n (n + 1) ≤ (P n n - C n n) * (P n n + C n n) / 2 := by linarith [T.diff n n]

#pace
theorem V_le' (h : P n n - A n n ≤ δ * P n n) (h5 : δ ≤ 1 / 5) : P (n + 1) n - A n (n + 1) ≤ 2 * (δ * (1 - δ) * P n n ^ 2) := by
  have : ((1 - 2 * δ) * P n n) ^ 2 ≤ C n n ^ 2 :=
    pow_le_pow_left₀ (mul_nonneg (by linarith) (T.pos n n).le) (by linarith [T.griff n n]) 2
  linarith [T.diff n n]

#pace
theorem le_B (h : P n n - A n n ≤ δ * P n n) (h5 : δ ≤ 1 / 5) : qq δ * P n n ^ 2 ≤ A n (n + 1) := by
  have : ((1 - δ) * P n n) ^ 2 ≤ A n n ^ 2 := pow_le_pow_left₀ (mul_nonneg (by linarith) (T.pos n n).le) (by linarith) 2
  rw [qq]
  --> ⊢ (1 - δ) * (1 - 3 * δ) * P n n ^ 2 ≤ A n (n + 1)
  linarith [T.V_le' h h5, T.lower n n]

#pace
theorem next (h : P n n - A n n ≤ δ * P n n) (h0 : 0 ≤ δ) (h5 : δ ≤ 1 / 5) :
    P (n + 1) (n + 1) - A (n + 1) (n + 1) ≤ nx δ * P (n + 1) (n + 1) := by
  have q := qq_pos h5; have := T.pos (n + 1) n; have := T.A_nonneg n (n + 1); have := T.D_nonneg n n
  --> q : 0 < qq δ;  this✝¹ : 0 < P (n + 1) n;  this✝ : 0 ≤ A n (n + 1);  this : 0 ≤ P n n - A n n
  have : 0 ≤ 1 - δ := by linarith
  refine le_trans ?_ (mul_le_mul_of_nonneg_left (T.lower ..) (nx_mem h0 h5).1)
  --> ⊢ P (n + 1) (n + 1) - A (n + 1) (n + 1) ≤ nx δ * A n (n + 1) ^ 2
  grw [T.wide', T.odd, h, sub_le_iff_le_add.1 (T.V_le' h h5), mul_pow]
  --> ⊢ δ ^ 2 * P n n ^ 2 / 2 * (2 * (δ * (1 - δ) * P n n ^ 2) + A n (n + 1) + A n (n + 1)) ≤ nx δ * A n (n + 1) ^ 2
  repeat grw [(le_div_iff₀' q).2 (T.le_B h h5)]
  --> ⊢ δ ^ 2 * (A n (n + 1) / qq δ) / 2 * (2 * (δ * (1 - δ) * (A n (n + 1) / qq δ)) + A n (n + 1) + A n (n + 1)) ≤ nx δ * A n (n + 1) ^ 2
  exact le_of_eq (by rw [nx]; /-> ⊢ … = δ ^ 2 * (1 + δ * (1 - δ) / qq δ) / qq δ * A n (n + 1) ^ 2 -/ ring)

#pace
theorem tail (h : P n n - A n n ≤ δ * P n n) (h0 : 0 ≤ δ) (h5 : δ ≤ 1 / 5) : P n n ≤ exp (-log (qq δ) / 3) ^ 2 := by
  have q := qq_pos h5
  --> q : 0 < qq δ
  have l : log (qq δ) ≤ 0 := log_nonpos q.le (by rw [qq]; /-> ⊢ (1 - δ) * (1 - 3 * δ) ≤ 1 -/ nlinarith only [h0, h5])
  have key : ∀ k ≥ n, P k k - A k k ≤ δ * P k k ∧
      (log (P n n) + 2 / 3 * log (qq δ)) / 4 ^ n ≤ (log (P k k) + 2 / 3 * log (qq δ)) / 4 ^ k := by
    refine Nat.le_induction ⟨h, le_rfl⟩ fun k _ ih =>
      ⟨(T.next ih.1 h0 h5).trans (mul_le_mul_of_nonneg_right (nx_mem h0 h5).2 (T.pos ..).le), ih.2.trans ?_⟩
    --> k : ℕ;  x✝ : n ≤ k
    --> ih : P k k - A k k ≤ δ * P k k ∧ (log (P n n) + 2 / 3 * log (qq δ)) / 4 ^ n ≤ (log (P k k) + 2 / 3 * log (qq δ)) / 4 ^ k
    --> ⊢ (log (P k k) + 2 / 3 * log (qq δ)) / 4 ^ k ≤ (log (P (k + 1) (k + 1)) + 2 / 3 * log (qq δ)) / 4 ^ (k + 1)
    have p := pow_pos (T.pos k k) 2
    --> p : 0 < P k k ^ 2
    have e := log_le_log (by positivity) ((pow_le_pow_left₀ (by positivity) (T.le_B ih.1 h5) 2).trans (T.lower ..))
    --> e : log ((qq δ * P k k ^ 2) ^ 2) ≤ log (P (k + 1) (k + 1))
    rw [log_pow, log_mul q.ne' p.ne', log_pow, Nat.cast_two] at e
    --> e : 2 * (log (qq δ) + 2 * log (P k k)) ≤ log (P (k + 1) (k + 1))
    rw [pow_succ', ← div_div]
    --> ⊢ (log (P k k) + 2 / 3 * log (qq δ)) / 4 ^ k ≤ (log (P (k + 1) (k + 1)) + 2 / 3 * log (qq δ)) / 4 / 4 ^ k
    gcongr
    --> ⊢ log (P k k) + 2 / 3 * log (qq δ) ≤ (log (P (k + 1) (k + 1)) + 2 / 3 * log (qq δ)) / 4
    linarith
  have e := ge_of_tendsto T.lim (eventually_atTop.2 ⟨n, fun k hk => (key k hk).2.trans (by gcongr; /-> k : ℕ;  hk : n ≤ k  ⊢ log (P k k) + 2 / 3 * log (qq δ) ≤ log (P k k) -/ linarith)⟩)
  --> e : (log (P n n) + 2 / 3 * log (qq δ)) / 4 ^ n ≤ 0
  rw [div_le_iff₀ (by positivity)] at e
  --> e : log (P n n) + 2 / 3 * log (qq δ) ≤ 0 * 4 ^ n
  rw [sq, ← exp_add, ← log_le_iff_le_exp (T.pos ..)]
  --> ⊢ log (P n n) ≤ -log (qq δ) / 3 + -log (qq δ) / 3
  linarith

#pace
theorem cell {p d d' e e' : ℝ} (hp : P n n ≤ p) (hd : (P n n - A n n) / P n n ∈ Set.Icc d d')
    (he : (A n n - C n n) / P n n ∈ Set.Icc e e') :
    P (n + 1) n * A n (n + 1) ≤ p ^ 4 * ((1 - d) ^ 2 * (1 - d - e)) ∧
    P (n + 1) (n + 1) - A (n + 1) (n + 1) ≤ p ^ 4 * ((1 - d) * (d' ^ 2 + e' ^ 2 * (1 - d - e)) / 2) ∧
    P (n + 1) n - A n (n + 1) ≤ p ^ 2 * ((d' + e') * (2 - d - e) / 2) := by
  have p0 := T.pos n n; have := T.A_nonneg n n; have := T.C_nonneg n n; have := T.A_nonneg n (n + 1)
  --> p0 : 0 < P n n;  this✝¹ : 0 ≤ A n n;  this✝ : 0 ≤ C n n;  this : 0 ≤ A n (n + 1)
  have := T.pos (n + 1) n; have := T.D_nonneg n n; have := sub_nonneg.2 (T.C_le n n); have := p0.trans_le hp
  --> this✝² : 0 < P (n + 1) n;  this✝¹ : 0 ≤ P n n - A n n;  this✝ : 0 ≤ A n n - C n n;  this : 0 < p
  have : 0 ≤ d' := hd.2.trans' (by positivity)
  have : 0 ≤ e' := he.2.trans' (by positivity)
  rw [Set.mem_Icc, le_div_iff₀ p0, div_le_iff₀ p0] at hd he
  --> hd : d * P n n ≤ P n n - A n n ∧ P n n - A n n ≤ d' * P n n
  --> he : e * P n n ≤ A n n - C n n ∧ A n n - C n n ≤ e' * P n n
  have a : A n n ≤ (1 - d) * P n n := by linarith
  have c : C n n ≤ (1 - d - e) * P n n := by linarith
  have : 0 ≤ 1 - d := nonneg_of_mul_nonneg_left (a.trans' ‹_›) p0
  have : 0 ≤ 1 - d - e := nonneg_of_mul_nonneg_left (c.trans' ‹_›) p0
  have : 0 ≤ 2 - d - e := by linarith only [this]
  refine ⟨?_, ?_, ?_⟩
  --> ⊢ P (n + 1) n * A n (n + 1) ≤ p ^ 4 * ((1 - d) ^ 2 * (1 - d - e))
  · grw [T.upper, T.upper', a, a, c, ← hp]
    --> ⊢ P n n * ((1 - d) * P n n) * ((1 - d) * P n n * ((1 - d - e) * P n n)) ≤ P n n ^ 4 * ((1 - d) ^ 2 * (1 - d - e))
    exact le_of_eq (by ring)
  --> ⊢ P (n + 1) (n + 1) - A (n + 1) (n + 1) ≤ p ^ 4 * ((1 - d) * (d' ^ 2 + e' ^ 2 * (1 - d - e)) / 2)
  · grw [T.wide, T.odd, T.odd', hd.2, he.2, T.upper, T.upper', a, c, ← hp]
    --> ⊢ (d' * P n n) ^ 2 / 2 * (P n n * ((1 - d) * P n n)) + (e' * P n n) ^ 2 / 2 * ((1 - d) * P n n * ((1 - d - e) * P n n)) ≤ P n n ^ 4 * …
    exact le_of_eq (by ring)
  --> ⊢ P (n + 1) n - A n (n + 1) ≤ p ^ 2 * ((d' + e') * (2 - d - e) / 2)
  · grw [T.V_le, show P n n - C n n ≤ (d' + e') * P n n by linarith, c, ← hp]
    --> ⊢ (d' + e') * P n n * (P n n + (1 - d - e) * P n n) / 2 ≤ P n n ^ 2 * ((d' + e') * (2 - d - e) / 2)
    exact le_of_eq (by ring)

#pace
theorem finish {u D V t : ℝ} (hu : P (n + 1) n * A n (n + 1) ≤ u) (hD : P (n + 1) (n + 1) - A (n + 1) (n + 1) ≤ D)
    (hV : P (n + 1) n - A n (n + 1) ≤ V) (h : u ≤ t ∨ 5 * D < t ∧ exp (-log (qq (nx (D / t))) / 3) ≤
      max ((t - D) * (t - 3 * D)) ((t - 3 / 2 * D) ^ 2 - (u + V ^ 2 / 4 + D / 2 - t) ^ 2 / 2)) : P (n + 1) (n + 1) ≤ t := by
  rw [T.symm] at hu hV
  --> hu : P n (n + 1) * A n (n + 1) ≤ u;  hV : P n (n + 1) - A n (n + 1) ≤ V
  obtain h | ⟨h5, h⟩ := h
  --> h : u ≤ t
  · exact (T.upper ..).trans (hu.trans h)
  --> h5 : 5 * D < t
  --> h : rexp (-log (qq (nx (D / t))) / 3) ≤ max ((t - D) * (t - 3 * D)) ((t - 3 / 2 * D) ^ 2 - (u + V ^ 2 / 4 + D / 2 - t) ^ 2 / 2)
  have e := T.even n (n + 1); have e' := sub_nonneg.2 (T.even' n (n + 1))
  --> e : ((P (n + 1) (n + 1) + A (n + 1) (n + 1)) / 2) ^ 2 - (P (n + 1 + 1) (n + 1) + A (n + 1 + 1) (n + 1)) / 2 ≤ (((P n (n + 1) + A n (n + 1)) / 2) ^ 2 - (P (n + 1) (n + 1) + A (n + 1) (n + 1)) / 2) ^ 2 / 2
  --> e' : 0 ≤ ((P n (n + 1) + A n (n + 1)) / 2) ^ 2 - (P (n + 1) (n + 1) + A (n + 1) (n + 1)) / 2
  replace hV := pow_le_pow_left₀ (T.D_nonneg ..) hV 2
  --> hV : (P n (n + 1) - A n (n + 1)) ^ 2 ≤ V ^ 2
  generalize n + 1 = k at *
  --> k : ℕ;  hu : P n k * A n k ≤ u;  hD : P k k - A k k ≤ D
  --> e : ((P k k + A k k) / 2) ^ 2 - (P (k + 1) k + A (k + 1) k) / 2 ≤ (((P n k + A n k) / 2) ^ 2 - (P k k + A k k) / 2) ^ 2 / 2
  --> e' : 0 ≤ ((P n k + A n k) / 2) ^ 2 - (P k k + A k k) / 2;  hV : (P n k - A n k) ^ 2 ≤ V ^ 2
  --> ⊢ P k k ≤ t
  by_contra! ht
  --> ht : t < P k k  ⊢ False
  have D0 := (T.D_nonneg ..).trans hD; have p0 := T.pos k k
  --> D0 : 0 ≤ D;  p0 : 0 < P k k
  have t0 : 0 < t := by linarith only [D0, h5]
  have d5 : D / t ≤ 1 / 5 := (div_le_iff₀ t0).2 (by linarith only [h5])
  have d : (P k k - A k k) / P k k ≤ D / t := by gcongr
  have m := nx_mem (by positivity) d5
  --> m : 0 ≤ nx (D / t) ∧ nx (D / t) ≤ D / t
  replace h := (le_of_sq_le_sq ((T.lower ..).trans (T.tail (T.next ((div_le_iff₀ p0).1 d) (by positivity) d5) m.1 (m.2.trans d5)))
    (exp_pos _).le).trans h
  --> h : A k (k + 1) ≤ max ((t - D) * (t - 3 * D)) ((t - 3 / 2 * D) ^ 2 - (u + V ^ 2 / 4 + D / 2 - t) ^ 2 / 2)
  have v : P (k + 1) k - A k (k + 1) ≤ 2 * (P k k - A k k) * A k k :=
    (T.V_le' ((div_le_iff₀ p0).1 le_rfl) (d.trans d5)).trans_eq (by field)
  obtain h | h := le_max_iff.1 h
  --> h : A k (k + 1) ≤ (t - D) * (t - 3 * D)
  · have : (t - D) * (t - 3 * D) < A k k * (3 * A k k - 2 * P k k) := by apply mul_lt_mul'' <;> linarith only [ht, hD, h5, D0]
    linarith only [this, h, v, T.lower k k]
  --> h : A k (k + 1) ≤ (t - 3 / 2 * D) ^ 2 - (u + V ^ 2 / 4 + D / 2 - t) ^ 2 / 2
  · have : (t - 3 / 2 * D) ^ 2 < (P k k - 3 / 2 * (P k k - A k k)) ^ 2 := 
      pow_lt_pow_left₀ (by linear_combination ht + 3 / 2 * hD) (by linear_combination h5 + 7 / 2 * D0) two_ne_zero
    linarith only [this, h, v, e, T.D_nonneg (k + 1) k,
      pow_le_pow_left₀ (b := u + V ^ 2 / 4 + D / 2 - t) e' (by linarith only [hu, hV, hD, ht]) 2]

#pace
theorem le_A {g : ℝ} (h : P n n ≤ exp g) : exp (-g / 3) ≤ A n n := by
  have := T.A_nonneg n n; have := T.A_nonneg n (n + 1); have := T.pos n n
  --> this✝¹ : 0 ≤ A n n;  this✝ : 0 ≤ A n (n + 1);  this : 0 < P n n
  refine le_of_pow_le_pow_left₀ three_ne_zero ‹_› (le_of_mul_le_mul_left ?_ (exp_pos g))
  --> ⊢ rexp g * rexp (-g / 3) ^ 3 ≤ rexp g * A n n ^ 3
  trans 1
  --> ⊢ rexp g * rexp (-g / 3) ^ 3 ≤ 1
  · rw [← exp_nat_mul, ← exp_add, exp_le_one_iff]; push_cast; /-> ⊢ g + 3 * (-g / 3) ≤ 0 -/ linarith
  --> ⊢ 1 ≤ rexp g * A n n ^ 3
  · grw [T.one_le (n + 1) (n + 1), T.upper, T.symm, T.upper, T.upper', T.C_le, h]
    --> ⊢ rexp g * A n n * (A n n * A n n) ≤ rexp g * A n n ^ 3
    exact le_of_eq (by ring)

#pace
theorem grid {g h : ℝ} (hg : P n n ≤ exp g) (h0 : 0 < h) (hk : 4 / 3 * g < k * h) : ∃ i < k, ∃ j < i + 1,
    (P n n - A n n) / P n n ∈ Set.Icc (i * h) (i * h + h) ∧ (A n n - C n n) / P n n ∈ Set.Icc (j * h) (j * h + h) := by
  have f {x} (hx : 0 ≤ x) : x ∈ Set.Icc (⌊x / h⌋₊ * h) (⌊x / h⌋₊ * h + h) :=
    ⟨(le_div_iff₀ h0).1 (Nat.floor_le (by positivity)), by linarith [(div_lt_iff₀ h0).1 (Nat.lt_floor_add_one (x / h))]⟩
  have p := T.pos n n; have d := div_nonneg (T.D_nonneg n n) p.le
  --> p : 0 < P n n;  d : 0 ≤ (P n n - A n n) / P n n
  refine ⟨_, (Nat.floor_lt (div_nonneg d h0.le)).2 ((div_lt_iff₀ h0).2 (hk.trans_le' ?_)), _, Nat.lt_succ_of_le ?_,
    f d, f (div_nonneg (sub_nonneg.2 (T.C_le ..)) p.le)⟩
  --> ⊢ (P n n - A n n) / P n n ≤ 4 / 3 * g
  · grw [← one_sub_div p.ne', ← T.le_A hg, hg, ← exp_sub, ← add_one_le_exp]
    --> ⊢ 1 - (-g / 3 - g + 1) ≤ 4 / 3 * g
    linarith
  --> ⊢ ⌊(A n n - C n n) / P n n / h⌋₊ ≤ ⌊(P n n - A n n) / P n n / h⌋₊
  · gcongr ⌊?_ / _ / _⌋₊
    --> ⊢ A n n - C n n ≤ P n n - A n n
    linarith [T.griff n n]

#pace
omit T in
theorem squares {x : ℕ → ℝ} {r : ℝ} (h0 : ∀ i, 0 ≤ x i) (h : ∀ i, x (i + 1) ≤ x i ^ 2) (hk : x k ≤ exp r) :
    ∀ᶠ i in atTop, x i ≤ exp (2 ^ i * (r / 2 ^ k)) :=
  eventually_atTop.2 ⟨k, Nat.le_induction (hk.trans_eq (by field_simp)) fun i _ ih =>
    (h i).trans ((pow_le_pow_left₀ (h0 i) ih 2).trans_eq (by rw [← exp_nat_mul]; congr 1; /-> ⊢ ↑2 * (2 ^ i * (r / 2 ^ k)) = 2 ^ (i + 1) * (r / 2 ^ k) -/ ring))⟩

/-- The odd eigenvalues of ring `j` are at most `exp (r / L)`. -/
def Decay (P A : ℕ → ℕ → ℝ) (j : ℕ) (r : ℝ) : Prop := ∀ᶠ i in atTop, P i j - A i j ≤ 2 ^ (j + 3) * exp (2 ^ i * r)

#pace
theorem decay_succ {r g s : ℝ} (h : Decay P A j r) (hg : P k j ≤ exp g) (hs : r + g / 2 ^ k ≤ s) : Decay P A (j + 1) s := by
  filter_upwards [h, squares (fun i => (T.pos i j).le) (fun i => by
    --> i : ℕ  ⊢ P (i + 1) j ≤ P i j ^ 2
    linarith [T.upper i j, mul_nonneg (T.pos i j).le (T.D_nonneg i j)]) hg] with i h1 h2
  --> i : ℕ;  h1 : P i j - A i j ≤ 2 ^ (j + 3) * rexp (2 ^ i * r);  h2 : P i j ≤ rexp (2 ^ i * (g / 2 ^ k))
  --> ⊢ P i (j + 1) - A i (j + 1) ≤ 2 ^ (j + 1 + 3) * rexp (2 ^ i * s)
  have := T.D_nonneg i j
  --> this : 0 ≤ P i j - A i j
  grw [T.wide', sub_nonneg.1 (T.D_nonneg j i), T.symm j, add_le_add h2 h2, h1, ← hs, mul_add _ r, exp_add]
  --> ⊢ 2 ^ (j + 3) * rexp (2 ^ i * r) * (rexp (2 ^ i * (g / 2 ^ k)) + rexp (2 ^ i * (g / 2 ^ k))) ≤ 2 ^ (j + 1 + 3) * (rexp (2 ^ i * r) * rexp (2 ^ i * (g / 2 ^ k)))
  exact le_of_eq (by ring)

#pace
omit T in
theorem squares' {x : ℕ → ℝ} (h0 : ∀ i, 0 ≤ x i) (h : ∀ i, x (i + 1) ≤ x i ^ 2) : ∀ i, x (i + 1) ≤ x 1 ^ 2 ^ i
  | 0 => by simp
  | i + 1 => (h _).trans ((pow_le_pow_left₀ (h0 _) (squares' h0 h i) 2).trans_eq (pow_mul ..).symm)

/-- The odd eigenvalues of ring `j` are at most `r ^ (1 / 2L)`. -/
def Small (P A : ℕ → ℕ → ℝ) (j : ℕ) (r : ℝ) : Prop := 0 ≤ r ∧ ∀ i, (P (i + 1) j - A (i + 1) j) / 2 ≤ 4 ^ j * r ^ 2 ^ i

#pace
theorem small (j) : Small P A j ((P 1 j - A 1 j) / 2) :=
  have o (i) := div_nonneg (T.D_nonneg i j) two_pos.le
  ⟨o 1, fun i => (squares' o (fun i => by linarith [T.odd i j]) i).trans (le_mul_of_one_le_left (pow_nonneg (o 1) _) (one_le_pow₀ (by simp)))⟩

#pace
theorem E_nonneg (j i) : 0 ≤ (P i j + A i j) / 2 := by linarith [T.pos i j, T.A_nonneg i j]

#pace
theorem small_succ {r : ℝ} (h : Small P A j r) : Small P A (j + 1) (r * ((P 1 j + A 1 j) / 2)) := by
  refine ⟨mul_nonneg h.1 (T.E_nonneg ..), fun i => ?_⟩
  --> i : ℕ
  --> ⊢ (P (i + 1) (j + 1) - A (i + 1) (j + 1)) / 2 ≤ 4 ^ (j + 1) * (r * ((P 1 j + A 1 j) / 2)) ^ 2 ^ i
  have := h.1
  --> this : 0 ≤ r
  rw [mul_pow, pow_succ]
  --> ⊢ (P (i + 1) (j + 1) - A (i + 1) (j + 1)) / 2 ≤ 4 ^ j * 4 * (r ^ 2 ^ i * ((P 1 j + A 1 j) / 2) ^ 2 ^ i)
  linarith [mul_le_mul (h.2 i) (squares' (T.E_nonneg j) (T.even' · j) i) (T.E_nonneg ..) (by positivity), T.wide' (i + 1) j,
    mul_nonneg (T.D_nonneg (i + 1) j) (T.A_nonneg (i + 1) j), mul_nonneg (T.D_nonneg (i + 1) j) (T.symm j (i + 1) ▸ T.D_nonneg j (i + 1))]

#pace
theorem upper_odd {v : ℝ} (h : v ^ 2 ≤ (P 1 j - A 1 j) / 2) : P 1 j ≤ P 0 j ^ 2 - 2 * P 0 j * v := by
  have e : 2 * v ≤ P 0 j - A 0 j := le_of_sq_le_sq (by linarith [T.odd 0 j]) (T.D_nonneg ..)
  linarith [T.upper 0 j, mul_le_mul_of_nonneg_left e (T.pos 0 j).le]

#pace
/-- A large odd eigenvalue leaves less room for the top eigenvalues of the first two rings. -/
theorem decay_large {g : ℝ} (h : P 0 0 ≤ exp g) : Decay P A 2 (4 * g + log 0.0681) := by
  have m := min_rec' (Small P A 1) (T.small_succ (T.small 0)) (T.small 1)
  --> m : Small P A 1 (min ((P 1 0 - A 1 0) / 2 * ((P 1 0 + A 1 0) / 2)) ((P 1 1 - A 1 1) / 2))
  have v := sq_sqrt (T.small 0).1
  --> v : √((P 1 0 - A 1 0) / 2) ^ 2 = (P 1 0 - A 1 0) / 2
  obtain ⟨w0, w1⟩ := le_min_iff.1 (sq_sqrt m.1).le
  --> w0 : √(min ((P 1 0 - A 1 0) / 2 * ((P 1 0 + A 1 0) / 2)) ((P 1 1 - A 1 1) / 2)) ^ 2 ≤ (P 1 0 - A 1 0) / 2 * ((P 1 0 + A 1 0) / 2)
  --> w1 : √(min ((P 1 0 - A 1 0) / 2 * ((P 1 0 + A 1 0) / 2)) ((P 1 1 - A 1 1) / 2)) ^ 2 ≤ (P 1 1 - A 1 1) / 2
  have p := (T.pos 0 0).le
  --> p : 0 ≤ P 0 0
  have e := two_steps p (sqrt_nonneg _) (T.pos 1 0).le (sqrt_nonneg _) (T.E_nonneg 1 1) (T.upper_odd v.le)
    (w0.trans_eq (by rw [v]; ring)) (by have u := T.upper_odd w1; rw [T.symm 0 1] at u; /-> u : P 1 1 ≤ P 1 0 ^ 2 - 2 * P 1 0 * √(min ((P 1 0 - A 1 0) / 2 * ((P 1 0 + A 1 0) / 2)) ((P 1 1 - A 1 1) / 2))  ⊢ (P 1 1 + A 1 1) / 2 ≤ P 1 0 ^ 2 - 2 * P 1 0 * √(min ((P 1 0 - A 1 0) / 2 * ((P 1 0 + A 1 0) / 2)) ((P 1 1 - A 1 1) / 2)) - √(min ((P 1 0 - A 1 0) / 2 * ((P 1 0 + A 1 0) / 2)) ((P 1 1 - A 1 1) / 2)) ^ 2 -/ linarith only [u, w1])
  --> e : √(min ((P 1 0 - A 1 0) / 2 * ((P 1 0 + A 1 0) / 2)) ((P 1 1 - A 1 1) / 2)) ^ 2 * ((P 1 1 + A 1 1) / 2) ≤ (681e-4 * (P 0 0 ^ 2) ^ 2) ^ 2
  grw [sq_sqrt m.1, h] at e
  --> e : min … ((P 1 1 - A 1 1) / 2) * ((P 1 1 + A 1 1) / 2) ≤ (681e-4 * (rexp g ^ 2) ^ 2) ^ 2
  obtain ⟨s0, s⟩ := T.small_succ m
  --> s0 : 0 ≤ min ((P 1 0 - A 1 0) / 2 * ((P 1 0 + A 1 0) / 2)) ((P 1 1 - A 1 1) / 2) * ((P 1 1 + A 1 1) / 2)
  --> s : ∀ (i : ℕ), (P (i + 1) (1 + 1) - A (i + 1) (1 + 1)) / 2 ≤ 4 ^ (1 + 1) * (min ((P 1 0 - A 1 0) / 2 * ((P 1 0 + A 1 0) / 2)) ((P 1 1 - A 1 1) / 2) * ((P 1 1 + A 1 1) / 2)) ^ 2 ^ i
  refine eventually_atTop.2 ⟨1, fun | i + 1, _ => ?_⟩
  --> i : ℕ;  x✝ : 1 ≤ i + 1
  --> ⊢ P (i + 1) 2 - A (i + 1) 2 ≤ 2 ^ (2 + 3) * rexp (2 ^ (i + 1) * (4 * g + log 681e-4))
  grw [(div_le_iff₀ two_pos).1 (s i), e]
  --> ⊢ 4 ^ (1 + 1) * ((681e-4 * (rexp g ^ 2) ^ 2) ^ 2) ^ 2 ^ i * 2 ≤ …
  rw [show 2 ^ (i + 1) * (4 * g + log 0.0681) = (2 * 2 ^ i : ℕ) * (log 0.0681 + (2 * 2 : ℕ) * g) by push_cast; /-> ⊢ 2 ^ (i + 1) * (4 * g + log 681e-4) = 2 * 2 ^ i * (log 681e-4 + 4 * g) -/ ring,
    exp_nat_mul, exp_add, exp_nat_mul, exp_log (by norm_num), pow_mul, pow_mul]
  --> ⊢ … ≤ 2 ^ (2 + 3) * ((681e-4 * (rexp g ^ 2) ^ 2) ^ 2) ^ 2 ^ i
  linarith only

#pace
theorem decay {g g₁ g₂ : ℝ} (h : P 0 0 ≤ exp g) (h1 : P 1 1 ≤ exp g₁) (h2 : ∀ n, P (n + 2) (n + 2) ≤ exp g₂) (h0 : 0 < g) (j : ℕ) :
    Decay P A (j + 2) (min (4 * g + log 0.0681) (log ((exp g ^ 2 - exp (-g / 3) ^ 2) / 4) + g₁ / 2) + g₂ / 2 - g₂ / 2 ^ (j + 1)) := by
  induction j with
  --> ih : Decay P A (j + 2) (min (4 * g + log 681e-4) (log ((rexp g ^ 2 - rexp (-g / 3) ^ 2) / 4) + g₁ / 2) + g₂ / 2 - g₂ / 2 ^ (j + 1))
  --> ⊢ Decay P A (j + 1 + 2) (… - g₂ / 2 ^ (j + 1 + 1))
  | succ j ih => exact T.decay_succ ih (h2 j) (le_of_eq (by ring))
  | zero =>
  --> ⊢ Decay P A (0 + 2) (… - g₂ / 2 ^ (0 + 1))
  rw [pow_one, add_sub_cancel_right]
  --> ⊢ Decay P A (0 + 2) (min (4 * g + log 681e-4) (log ((rexp g ^ 2 - rexp (-g / 3) ^ 2) / 4) + g₁ / 2))
  refine min_rec' _ (T.decay_large h) ?_
  --> ⊢ Decay P A (0 + 2) (log ((rexp g ^ 2 - rexp (-g / 3) ^ 2) / 4) + g₁ / 2)
  have r0 : 0 < exp g ^ 2 - exp (-g / 3) ^ 2 := sub_pos.2 (by gcongr; /-> ⊢ -g / 3 < g -/ linarith)
  have p := T.pos 1 0; have := T.pos 0 0; have := T.A_nonneg 0 0; have := T.D_nonneg 0 0
  --> p : 0 < P 1 0;  this✝¹ : 0 < P 0 0;  this✝ : 0 ≤ A 0 0;  this : 0 ≤ P 0 0 - A 0 0
  refine T.decay_succ (T.decay_succ ?_ (exp_log p).ge (sub_add_cancel (log ((exp g ^ 2 - exp (-g / 3) ^ 2) / 4)) _).le) h1
    (le_of_eq (by ring))
  --> ⊢ Decay P A 0 (log ((rexp g ^ 2 - rexp (-g / 3) ^ 2) / 4) - log (P 1 0) / 2 ^ 1)
  have e : exp (log (P 1 0) / 2) ≤ (P 0 0 + A 0 0) / 2 := le_of_sq_le_sq (by
    --> ⊢ rexp (log (P 1 0) / 2) ^ 2 ≤ ((P 0 0 + A 0 0) / 2) ^ 2
    rw [sq, ← exp_add, add_halves, exp_log p]; linarith [T.upper 0 0, sq_nonneg (P 0 0 - A 0 0)]) (by positivity)
  have w : (P 0 0 - A 0 0) / 2 ≤ exp (log ((exp g ^ 2 - exp (-g / 3) ^ 2) / 4) - log (P 1 0) / 2) := by
    grw [exp_sub, exp_log (div_pos r0 four_pos), le_div_iff₀ (exp_pos _), e, ← h, T.le_A h]
    --> ⊢ (P 0 0 - A 0 0) / 2 * ((P 0 0 + A 0 0) / 2) ≤ (P 0 0 ^ 2 - A 0 0 ^ 2) / 4
    exact le_of_eq (by ring)
  filter_upwards [squares (fun i => div_nonneg (T.D_nonneg i 0) two_pos.le) (fun i => by linarith [T.odd i 0]) w] with i h
  --> i : ℕ
  --> h : (P i 0 - A i 0) / 2 ≤ rexp (2 ^ i * ((log ((rexp g ^ 2 - rexp (-g / 3) ^ 2) / 4) - log (P 1 0) / 2) / 2 ^ 0))
  --> ⊢ P i 0 - A i 0 ≤ 2 ^ (0 + 3) * rexp (2 ^ i * …)
  rw [pow_zero, div_one] at h
  --> h : (P i 0 - A i 0) / 2 ≤ rexp (2 ^ i * (log ((rexp g ^ 2 - rexp (-g / 3) ^ 2) / 4) - log (P 1 0) / 2))
  linarith only [h, T.D_nonneg i 0]

#pace
theorem gap {r s a : ℝ} (h : Decay P A j r) (hs : r < s) (ha : a < 0) :
    ∃ i, P i j ^ 2 - P (i + 1) j < 2 * exp (2 ^ i * s) * (P i j - exp (2 ^ i * a)) := by
  have t {a : ℝ} (h : a < 0) (k : ℕ) : ∀ᶠ i : ℕ in atTop, exp (2 ^ i * a) ≤ 1 / 2 ^ k := (tendsto_exp_atBot.comp
    ((tendsto_pow_atTop_atTop_of_one_lt one_lt_two).atTop_mul_const_of_neg h)).eventually_le_const (by positivity)
  obtain ⟨i, h1, h2, h3⟩ := (h.and ((t ha 2).and (t (sub_neg.2 hs) (j + 3 + 1)))).exists
  --> i : ℕ;  h1 : P i j - A i j ≤ 2 ^ (j + 3) * rexp (2 ^ i * r);  h2 : rexp (2 ^ i * a) ≤ 1 / 2 ^ 2
  --> h3 : rexp (2 ^ i * (r - s)) ≤ 1 / 2 ^ (j + 3 + 1)
  have d : P i j - A i j ≤ exp (2 ^ i * s) / 2 := by
    grw [h1, ← sub_add_cancel r s, mul_add, exp_add, h3]
    --> ⊢ 2 ^ (j + 3) * (1 / 2 ^ (j + 3 + 1) * rexp (2 ^ i * s)) ≤ rexp (2 ^ i * s) / 2
    exact le_of_eq (by field)
  refine ⟨i, ?_⟩
  --> ⊢ P i j ^ 2 - P (i + 1) j < 2 * rexp (2 ^ i * s) * (P i j - rexp (2 ^ i * a))
  linarith [T.lower i j, sq_nonneg (P i j - A i j), mul_le_mul_of_nonneg_left d (T.pos i j).le,
    mul_pos (exp_pos (2 ^ i * s)) (show 0 < P i j - 2 * exp (2 ^ i * a) by linarith [T.one_le i j])]

end Tower

end

end DG.Ladder

end

section -- Ladder.Temple



/-! The gap of the transfer matrix, and Temple's inequality. -/

namespace DG.Ladder

open Filter Topology Real Finset Matrix

noncomputable section

variable {L N j : ℕ} {M γ : ℝ}

def dy (L i : ℕ) : ℕ := 2 ^ i * L

#pace
theorem dy_succ (i : ℕ) : dy L (i + 1) = dy L i + dy L i := by rw [dy, dy]; /-> ⊢ 2 ^ (i + 1) * L = 2 ^ i * L + 2 ^ i * L -/ ring

#pace
theorem dy_pos (hL : 0 < L) (i : ℕ) : 0 < dy L i := by rw [dy]; /-> ⊢ 0 < 2 ^ i * L -/ positivity

#pace
theorem dy_cast (i : ℕ) : (dy L i : ℝ) = 2 ^ i * L := by simp [dy]

def nrm (M : ℝ) (L i j : ℕ) : ℝ := exp (dy L i * dy L j * fTor M)

#pace
theorem nrm_succ (i j : ℕ) : nrm M L (i + 1) j = nrm M L i j ^ 2 := by simp only [nrm, dy_succ, Nat.cast_add, add_mul, exp_add, sq]

def zz (M : ℝ) (L : ℕ) (s t : ℝ) (i j : ℕ) : ℝ := Z M (dy L i) (dy L j) s t / nrm M L i j

#pace
theorem log_zz (hM : 0 < M) (i j : ℕ) : log (zz M L 1 1 i j) = log (tor M (dy L i) (dy L j)) - dy L i * dy L j * fTor M := by
  rw [zz, ← tor_eq_Z, nrm, log_div (tor_pos hM).ne' (exp_ne_zero _), log_exp]

#pace
theorem tower (hM : 0 < M) (hL : 0 < L) : Tower (zz M L 1 1) (zz M L (-1) 1) (zz M L (-1) (-1)) := by
  have d := dy_pos hL
  --> d : ∀ (i : ℕ), 0 < dy L i
  have p (i j) : 0 < nrm M L i j := exp_pos _
  have sy (s t i j) : zz M L s t i j = zz M L t s j i := by rw [zz, zz, Z_symm, nrm, nrm, mul_comm (dy L i : ℝ)]
  have m (i j k) {a b} (h : a ≤ b) := div_le_div_of_nonneg_right h (pow_pos (p i j) k).le
  --> m : ∀ (i j k : ℕ) {a b : ℝ}, a ≤ b → a / nrm M L i j ^ k ≤ b / nrm M L i j ^ k
  refine ⟨sy _ _, sy _ _, fun i j => ?_, fun i j => div_nonneg Z_nonneg (p i j).le, fun i j => div_nonneg Z_nonneg (p i j).le,
    ?_, ?_, ?_, ?_, ?_, ?_, ?_, ?_, ?_, ?_, ?lim⟩
  --> i j : ℕ  ⊢ 1 ≤ zz M L 1 1 i j
  · rw [zz, one_le_div (p i j), ← tor_eq_Z, nrm, ← le_log_iff_exp_le (tor_pos hM)]
    --> ⊢ ↑(dy L i) * ↑(dy L j) * fTor M ≤ log (tor M (dy L i) (dy L j))
    exact (le_div_iff₀' (mod_cast mul_pos (d i) (d j))).1 (fTor_le hM (d i) (d j))
  case lim =>
    --> ⊢ Tendsto (fun n => log (zz M L 1 1 n n) / 4 ^ n) atTop (𝓝 0)
    have t := (tendsto_sub_nhds_zero_iff.2 ((tendsto_tor hM).comp
      (strictMono_nat_of_lt_succ (f := dy L) fun i => by simp [dy_succ, d]).tendsto_atTop)).mul_const (L ^ 2 : ℝ)
    --> t : Tendsto (fun x => (((fun L => log (tor M L L) / (↑L * ↑L)) ∘ dy L) x - fTor M) * ↑L ^ 2) atTop (𝓝 (0 * ↑L ^ 2))
    rw [zero_mul] at t
    --> t : Tendsto (fun x => (((fun L => log (tor M L L) / (↑L * ↑L)) ∘ dy L) x - fTor M) * ↑L ^ 2) atTop (𝓝 0)
    refine t.congr fun n => ?_
    --> n : ℕ
    --> ⊢ (((fun L => log (tor M L L) / (↑L * ↑L)) ∘ dy L) n - fTor M) * ↑L ^ 2 = log (zz M L 1 1 n n) / 4 ^ n
    rw [log_zz hM, Function.comp, dy_cast, show (4 : ℝ) = 2 * 2 by norm_num, mul_pow]
    --> ⊢ (log (tor M (dy L n) (dy L n)) / (2 ^ n * ↑L * (2 ^ n * ↑L)) - fTor M) * ↑L ^ 2 = (log (tor M (dy L n) (dy L n)) - 2 ^ n * ↑L * (2 ^ n * ↑L) * fTor M) / (2 ^ n * 2 ^ n)
    field
  --> ⊢ ∀ (i j : ℕ), zz M L (-1) (-1) i j ≤ zz M L (-1) 1 j i
  all_goals intro i j; simp only [sy _ _ j, zz.eq_1 _ _ _ _ _ j, nrm_succ, dy_succ]
  --> i j : ℕ  ⊢ Z M (dy L i) (dy L j) (-1) (-1) / nrm M L i j ≤ Z M (dy L i) (dy L j) 1 (-1) / nrm M L i j
  · linear_combination 2 * m i j 1 ((pow_Z hM sgA sgA (dy L j)).nonneg (d i))
  --> i j : ℕ
  --> ⊢ Z M (dy L i) (dy L j) (-1) 1 / nrm M L i j + Z M (dy L i) (dy L j) 1 (-1) / nrm M L i j ≤ Z M (dy L i) (dy L j) 1 1 / nrm M L i j + Z M (dy L i) (dy L j) (-1) (-1) / nrm M L i j
  · linear_combination m i j 1 (@Z_griffiths (dy L i) (dy L j) M hM)
  --> i j : ℕ
  --> ⊢ (Z M (dy L i) (dy L j) (-1) 1 / nrm M L i j) ^ 2 ≤ Z M (dy L i + dy L i) (dy L j) 1 1 / nrm M L i j ^ 2
  · linear_combination m i j 2 (@Z_lower (dy L i) (dy L j) M hM)
  --> i j : ℕ
  --> ⊢ Z M (dy L i + dy L i) (dy L j) 1 1 / nrm M L i j ^ 2 ≤ Z M (dy L i) (dy L j) 1 1 / nrm M L i j * (Z M (dy L i) (dy L j) (-1) 1 / nrm M L i j)
  · linear_combination m i j 2 (@Z_upper (dy L i) (dy L j) M _ hM sgP)
  --> i j : ℕ
  --> ⊢ Z M (dy L i + dy L i) (dy L j) 1 (-1) / nrm M L i j ^ 2 ≤ Z M (dy L i) (dy L j) 1 (-1) / nrm M L i j * (Z M (dy L i) (dy L j) (-1) (-1) / nrm M L i j)
  · linear_combination m i j 2 (@Z_upper (dy L i) (dy L j) M _ hM sgA)
  --> i j : ℕ
  --> ⊢ 2 * (Z M (dy L i + dy L i) (dy L j) 1 1 / nrm M L i j ^ 2 - Z M (dy L i + dy L i) (dy L j) 1 (-1) / nrm M L i j ^ 2) ≤ (Z M (dy L i) (dy L j) 1 1 / nrm M L i j) ^ 2 + (Z M (dy L i) (dy L j) (-1) 1 / nrm M L i j) ^ 2 - (Z M (dy L i) (dy L j) 1 (-1) / nrm M L i j) ^ 2 - (Z M (dy L i) (dy L j) (-1) (-1) / nrm M L i j) ^ 2
  · linear_combination m i j 2 (@Z_diff (dy L i) (dy L j) M hM)
  --> i j : ℕ
  --> ⊢ Z M (dy L i + dy L i) (dy L j) 1 1 / nrm M L i j ^ 2 - Z M (dy L i + dy L i) (dy L j) (-1) 1 / nrm M L i j ^ 2 ≤ (Z M (dy L i) (dy L j) 1 1 / nrm M L i j - Z M (dy L i) (dy L j) (-1) 1 / nrm M L i j) ^ 2 / 2
  · linear_combination 2 * m i j 2 ((pow_Z hM sgA sgP (dy L j)).sq (d i))
  --> i j : ℕ
  --> ⊢ Z M (dy L i + dy L i) (dy L j) 1 (-1) / nrm M L i j ^ 2 - Z M (dy L i + dy L i) (dy L j) (-1) (-1) / nrm M L i j ^ 2 ≤ (Z M (dy L i) (dy L j) 1 (-1) / nrm M L i j - Z M (dy L i) (dy L j) (-1) (-1) / nrm M L i j) ^ 2 / 2
  · linear_combination 2 * m i j 2 ((pow_Z hM sgA sgA (dy L j)).sq (d i))
  --> i j : ℕ  ⊢ (long)
  · linear_combination m i j 4 ((pow_Z hM sgP sgP (dy L j)).three (d i))
  --> i j : ℕ
  --> ⊢ (Z M (dy L i + dy L i) (dy L j) 1 1 / nrm M L i j ^ 2 + Z M (dy L i + dy L i) (dy L j) (-1) 1 / nrm M L i j ^ 2) / 2 ≤ ((Z M (dy L i) (dy L j) 1 1 / nrm M L i j + Z M (dy L i) (dy L j) (-1) 1 / nrm M L i j) / 2) ^ 2
  · linear_combination m i j 2 ((pow_Z hM sgP sgP (dy L j)).sq (d i))

#pace
theorem lo_le {lo hi V D g : ℝ} (hM : 0 < M) (hc : RingCert M lo hi V D g) (hg : 0 < g) : lo ≤ fTor M := by
  obtain ⟨c, c1, -, S, hS⟩ := hc
  --> c : ℝ;  c1 : lo ≤ c;  S : Finset ℤ
  --> hS : ∀ (S_1 : Finset ℤ), S ⊆ S_1 → ∀ (N : ℕ), 0 < N → Even N → ∃ ψ, ψ ⬝ᵥ ψ ≤ 1 + D * rexp (-g * ↑N) ∧ rexp (↑N * c) ≤ ψ ⬝ᵥ rowT M S_1 N *ᵥ ψ ∧ rowT M S_1 N *ᵥ ψ ⬝ᵥ rowT M S_1 N *ᵥ ψ ≤ rexp (2 * ↑N * c) * (rexp (↑N * V) + D * rexp (-g * ↑N))
  have t := (tendsto_tor hM).add (tendsto_const_div_atTop_nhds_zero_nat (log (1 + |D|)))
  --> t : Tendsto (fun x => log (tor M x x) / (↑x * ↑x) + log (1 + |D|) / ↑x) atTop (𝓝 (fTor M + 0))
  rw [add_zero] at t
  --> t : Tendsto (fun x => log (tor M x x) / (↑x * ↑x) + log (1 + |D|) / ↑x) atTop (𝓝 (fTor M))
  refine c1.trans (ge_of_tendsto_of_frequently t ((Nat.frequently_even.and_eventually (eventually_gt_atTop 0)).mono fun N ⟨h2, h0⟩ => ?_))
  --> N : ℕ;  x✝ : Even N ∧ 0 < N;  h2 : Even N;  h0 : 0 < N
  --> ⊢ c ≤ log (tor M N N) / (↑N * ↑N) + log (1 + |D|) / ↑N
  suffices exp (N * c - log (1 + |D|)) ^ N ≤ tor M N N by grw [← this, log_pow, log_exp]; /-> this : rexp (↑N * c - log (1 + |D|)) ^ N ≤ tor M N N  ⊢ c ≤ ↑N * (↑N * c - log (1 + |D|)) / (↑N * ↑N) + log (1 + |D|) / ↑N -/ exact le_of_eq (by field)
  refine ge_of_tendsto (tor_eq_Z ▸ tendsto_trace hM sgP h0) (((eventually_all_finset S).2 fun k _ => mem_cut k).mono fun n hs => ?_)
  --> n : ℕ;  hs : ∀ i ∈ S, i ∈ cut n  ⊢ rexp (↑N * c - log (1 + |D|)) ^ N ≤ (TM M 1 (cut n) N ^ N).trace
  obtain ⟨ψ, m0, m1, -⟩ := hS (cut n) hs N h0 h2
  --> ψ : (Fin N → ↥(cut n)) → ℝ;  m0 : ψ ⬝ᵥ ψ ≤ 1 + D * rexp (-g * ↑N)
  --> m1 : rexp (↑N * c) ≤ ψ ⬝ᵥ rowT M (cut n) N *ᵥ ψ
  refine MPS.pow_le_trace (MPS.herm_iff.1 TM_psd.1) h2 (exp_pos _).le (x := ψ) (fun e => (exp_pos _).not_ge (m1.trans (by simp [e]))) ?_
  --> ⊢ rexp (↑N * c - log (1 + |D|)) * ψ ⬝ᵥ ψ ≤ ψ ⬝ᵥ TM M 1 (cut n) N *ᵥ ψ
  grw [← rowT_eq, ← m1, m0, exp_sub, exp_log (by positivity), mul_le_mul (le_abs_self D)
    (exp_le_one_iff.2 (by simp; positivity : -g * N ≤ 0)) (exp_pos _).le (abs_nonneg _)]
  --> ⊢ rexp (↑N * c) / (1 + |D|) * (1 + |D| * 1) ≤ rexp (↑N * c)
  exact le_of_eq (by field)

def Gap (M : ℝ) (N : ℕ) (γ : ℝ) : Prop := ∀ a < N * fTor M, ∀ᶠ n in atTop, ∀ (e : MPS.Eigen (TM M 1 (cut n) N)) k,
  e.val k ≤ exp (N * fTor M - γ) ∨ exp a ≤ e.val k

#pace
theorem gap_of_decay (hM : 0 < M) (hL : 0 < L) {r s : ℝ} (h : Tower.Decay (zz M L 1 1) (zz M L (-1) 1) j r) (hs : r < s) :
    Gap M (dy L j) (-s / L) := fun a ha => by
  --> ⊢ ∀ᶠ (n : ℕ) in atTop, ∀ (e : MPS.Eigen (TM M 1 (cut n) (dy L j))) (k : Fin (dy L j) → ↥(cut n)), e.val k ≤ rexp (↑(dy L j) * fTor M - -s / ↑L) ∨ rexp a ≤ e.val k
  obtain ⟨i, hi⟩ := (tower hM hL).gap h hs (mul_neg_of_neg_of_pos (sub_neg.2 ha) (Nat.cast_pos.2 hL))
  --> i : ℕ
  --> hi : zz M L 1 1 i j ^ 2 - zz M L 1 1 (i + 1) j < 2 * rexp (2 ^ i * s) * (zz M L 1 1 i j - rexp (2 ^ i * ((a - ↑(dy L j) * fTor M) * ↑L)))
  have e1 : exp (2 ^ i * s) = exp (dy L j * fTor M - -s / L) ^ dy L i / nrm M L i j := by
    rw [nrm, ← exp_nat_mul, ← exp_sub, dy_cast i]; congr 1; /-> ⊢ 2 ^ i * s = 2 ^ i * ↑L * (↑(dy L j) * fTor M - -s / ↑L) - 2 ^ i * ↑L * ↑(dy L j) * fTor M -/ field
  have e2 : exp (2 ^ i * ((a - dy L j * fTor M) * L)) = exp a ^ dy L i / nrm M L i j := by
    rw [nrm, ← exp_nat_mul, ← exp_sub, dy_cast i]; congr 1; /-> ⊢ 2 ^ i * ((a - ↑(dy L j) * fTor M) * ↑L) = 2 ^ i * ↑L * a - 2 ^ i * ↑L * ↑(dy L j) * fTor M -/ ring
  rw [e1, e2, zz, zz, nrm_succ, div_pow, ← sub_div, ← sub_div, mul_div 2, div_mul_div_comm, ← sq,
    div_lt_div_iff_of_pos_right (by rw [nrm]; positivity)] at hi
  --> hi : Z M (dy L i) (dy L j) 1 1 ^ 2 - Z M (dy L (i + 1)) (dy L j) 1 1 < 2 * rexp (↑(dy L j) * fTor M - -s / ↑L) ^ dy L i * (Z M (dy L i) (dy L j) 1 1 - rexp a ^ dy L i)
  have t (i) := tendsto_trace (N := dy L j) hM sgP (dy_pos hL i)
  --> t : ∀ (i : ℕ), Tendsto (fun n => (TM M 1 (cut n) (dy L j) ^ dy L i).trace) atTop (𝓝 (Z M (dy L i) (dy L j) 1 1))
  refine ((((t i).pow 2).sub (t (i + 1))).eventually_lt (((t i).sub_const _).const_mul _) hi).mono fun n hn e k => ?_
  --> n : ℕ
  --> hn : (TM M 1 (cut n) (dy L j) ^ dy L i).trace ^ 2 - (TM M 1 (cut n) (dy L j) ^ dy L (i + 1)).trace < 2 * rexp (↑(dy L j) * fTor M - -s / ↑L) ^ dy L i * ((TM M 1 (cut n) (dy L j) ^ dy L i).trace - rexp a ^ dy L i)
  --> e : MPS.Eigen (TM M 1 (cut n) (dy L j));  k : Fin (dy L j) → ↥(cut n)
  have p (k) : 0 ≤ e.val k := (Lat.psd_quad TM_psd _).trans_eq (e.quad_vec k)
  have q : ∀ l ∈ univ.erase k, 0 ≤ e.val l ^ dy L i := fun l _ => pow_nonneg (p l) _
  simp only [e.trace_pow, dy_succ, ← mul_two, pow_mul (e.val _), ← add_sum_erase _ _ (mem_univ k)] at hn
  --> hn : (e.val k ^ dy L i + ∑ k ∈ univ.erase k, e.val k ^ dy L i) ^ 2 - ((e.val k ^ dy L i) ^ 2 + ∑ x ∈ univ.erase k, (e.val x ^ dy L i) ^ 2) < … * (e.val k ^ dy L i + ∑ k ∈ univ.erase k, e.val k ^ dy L i - rexp a ^ dy L i)
  by_contra! c
  --> c : rexp (↑(dy L j) * fTor M - -s / ↑L) < e.val k ∧ e.val k < rexp a  ⊢ False
  linarith only [hn, sum_sq_le_sq_sum_of_nonneg q,
    mul_le_mul_of_nonneg_right (pow_le_pow_left₀ (exp_pos _).le c.1.le (dy L i)) (sum_nonneg q),
    mul_le_mul_of_nonneg_right (pow_le_pow_left₀ (p k) c.2.le (dy L i)) (pow_pos (exp_pos (dy L j * fTor M - -s / L)) (dy L i)).le]

#pace
theorem Gap.temple {lo hi V D g u ε b : ℝ} (hg : Gap M N γ) (hc : RingCert M lo hi V D g) (h0 : 0 < N) (h2 : Even N)
    (hu : fTor M ≤ u) (hε : D * exp (-g * N) = ε) (hb : exp (N * (u - lo) - γ) = b) (h : b * (1 + ε) < 1) :
    fTor M ≤ hi + log (max b (1 + (exp (N * V) - 1 + ε * (1 + b)) / (1 - b * (1 + ε)))) / N := by
  obtain ⟨c, c1, c2, S, hS⟩ := hc
  --> c : ℝ;  c1 : lo ≤ c;  c2 : c ≤ hi;  S : Finset ℤ
  --> hS : ∀ (S_1 : Finset ℤ), S ⊆ S_1 → ∀ (N : ℕ), 0 < N → Even N → ∃ ψ, ψ ⬝ᵥ ψ ≤ 1 + D * rexp (-g * ↑N) ∧ rexp (↑N * c) ≤ ψ ⬝ᵥ rowT M S_1 N *ᵥ ψ ∧ rowT M S_1 N *ᵥ ψ ⬝ᵥ rowT M S_1 N *ᵥ ψ ≤ rexp (2 * ↑N * c) * (rexp (↑N * V) + D * rexp (-g * ↑N))
  have b0 : 0 < b := hb ▸ exp_pos _
  grw [← c2, ← sub_le_iff_le_add', le_div_iff₀' (mod_cast h0)]
  --> ⊢ ↑N * (fTor M - c) ≤ log (max b (1 + (rexp (↑N * V) - 1 + ε * (1 + b)) / (1 - b * (1 + ε))))
  refine le_of_forall_lt_imp_le_of_dense fun a ha => ?_
  --> a : ℝ;  ha : a < ↑N * (fTor M - c)
  --> ⊢ a ≤ log (max b (1 + (rexp (↑N * V) - 1 + ε * (1 + b)) / (1 - b * (1 + ε))))
  rw [le_log_iff_exp_le (lt_max_of_lt_left b0), le_max_iff, ← sub_le_iff_le_add', le_div_iff₀ (sub_pos.2 h)]
  --> ⊢ rexp a ≤ b ∨ (rexp a - 1) * (1 - b * (1 + ε)) ≤ rexp (↑N * V) - 1 + ε * (1 + b)
  refine (le_total (exp a) b).imp_right fun ab => ?_
  --> ab : b ≤ rexp a  ⊢ (rexp a - 1) * (1 - b * (1 + ε)) ≤ rexp (↑N * V) - 1 + ε * (1 + b)
  obtain ⟨n, hn, hs⟩ := ((hg (a + N * c) (by linarith only [ha])).and ((eventually_all_finset S).2 fun k _ => mem_cut k)).exists
  --> n : ℕ
  --> hn : ∀ (e : MPS.Eigen (TM M 1 (cut n) N)) (k : Fin N → ↥(cut n)), e.val k ≤ rexp (↑N * fTor M - γ) ∨ rexp (a + ↑N * c) ≤ e.val k
  --> hs : ∀ i ∈ S, i ∈ cut n
  obtain ⟨ψ, m0, m1, m2⟩ := hS (cut n) hs N h0 h2
  --> ψ : (Fin N → ↥(cut n)) → ℝ;  m0 : ψ ⬝ᵥ ψ ≤ 1 + D * rexp (-g * ↑N)
  --> m1 : rexp (↑N * c) ≤ ψ ⬝ᵥ rowT M (cut n) N *ᵥ ψ
  --> m2 : rowT M (cut n) N *ᵥ ψ ⬝ᵥ rowT M (cut n) N *ᵥ ψ ≤ rexp (2 * ↑N * c) * (rexp (↑N * V) + D * rexp (-g * ↑N))
  have e : MPS.Eigen (TM M 1 (cut n) N) := MPS.eigen (MPS.herm_iff.1 TM_psd.1)
  have l : exp (N * fTor M - γ) ≤ b * exp (N * c) := by grw [← hb, ← exp_add, hu, c1]; /-> ⊢ rexp (↑N * u - γ) ≤ rexp (↑N * (u - c) - γ + ↑N * c) -/ exact le_of_eq (by ring_nf)
  simp only [rowT_eq, hε, two_mul, add_mul, exp_add] at m0 m1 m2 hn
  --> m0 : ψ ⬝ᵥ ψ ≤ 1 + ε;  m1 : rexp (↑N * c) ≤ ψ ⬝ᵥ TM M 1 (cut n) N *ᵥ ψ
  --> m2 : TM M 1 (cut n) N *ᵥ ψ ⬝ᵥ TM M 1 (cut n) N *ᵥ ψ ≤ rexp (↑N * c) * rexp (↑N * c) * (rexp (↑N * V) + ε)
  --> hn : ∀ (e : MPS.Eigen (TM M 1 (cut n) N)) (k : Fin N → ↥(cut n)), e.val k ≤ rexp (↑N * fTor M - γ) ∨ rexp a * rexp (↑N * c) ≤ e.val k
  have μ0 := exp_pos (N * c); have a0 := exp_pos a
  --> μ0 : 0 < rexp (↑N * c);  a0 : 0 < rexp a
  generalize exp (N * c) = μ, exp a = a at *
  --> ha : a✝ < ↑N * (fTor M - c);  μ : ℝ;  ab : b ≤ a;  l : rexp (↑N * fTor M - γ) ≤ b * μ
  --> m1 : μ ≤ ψ ⬝ᵥ TM M 1 (cut n) N *ᵥ ψ
  --> m2 : TM M 1 (cut n) N *ᵥ ψ ⬝ᵥ TM M 1 (cut n) N *ᵥ ψ ≤ μ * μ * (rexp (↑N * V) + ε)
  --> hn : ∀ (e : MPS.Eigen (TM M 1 (cut n) N)) (k : Fin N → ↥(cut n)), e.val k ≤ rexp (↑N * fTor M - γ) ∨ a * μ ≤ e.val k
  --> μ0 : 0 < μ;  a0 : 0 < a  ⊢ (a - 1) * (1 - b * (1 + ε)) ≤ rexp (↑N * V) - 1 + ε * (1 + b)
  have key : (a + b) * μ * (ψ ⬝ᵥ TM M 1 _ N *ᵥ ψ) ≤ TM M 1 _ N *ᵥ ψ ⬝ᵥ TM M 1 _ N *ᵥ ψ + a * b * μ ^ 2 * (ψ ⬝ᵥ ψ) := by
    rw [e.quad, e.norm_sq, e.norm_sq ψ, mul_sum, mul_sum, ← sum_add_distrib]
    --> ⊢ ∑ i, (a + b) * μ * (e.val i * (e.vec i ⬝ᵥ ψ) ^ 2) ≤ ∑ x, ((e.vec x ⬝ᵥ TM M 1 (cut n) N *ᵥ ψ) ^ 2 + a * b * μ ^ 2 * (e.vec x ⬝ᵥ ψ) ^ 2)
    refine sum_le_sum fun k _ => ?_
    --> k : Fin N → ↥(cut n);  x✝ : k ∈ univ
    --> ⊢ (a + b) * μ * (e.val k * (e.vec k ⬝ᵥ ψ) ^ 2) ≤ (e.vec k ⬝ᵥ TM M 1 (cut n) N *ᵥ ψ) ^ 2 + a * b * μ ^ 2 * (e.vec k ⬝ᵥ ψ) ^ 2
    have o := mul_le_mul_of_nonneg_right ab μ0.le
    --> o : b * μ ≤ a * μ
    have : 0 ≤ (e.val k - a * μ) * (e.val k - b * μ) := by
      simp only [mul_nonneg_iff, sub_nonneg, sub_nonpos]
      --> ⊢ a * μ ≤ e.val k ∧ b * μ ≤ e.val k ∨ e.val k ≤ a * μ ∧ e.val k ≤ b * μ
      exact (hn e k).symm.imp (fun h => ⟨h, o.trans h⟩) fun h => ⟨(h.trans l).trans o, h.trans l⟩
    rw [e.coeff]
    --> ⊢ … ≤ (e.val k * e.vec k ⬝ᵥ ψ) ^ 2 + a * b * μ ^ 2 * (e.vec k ⬝ᵥ ψ) ^ 2
    linear_combination (e.vec k ⬝ᵥ ψ) ^ 2 * this
  --> key : (a + b) * μ * ψ ⬝ᵥ TM M 1 (cut n) N *ᵥ ψ ≤ TM M 1 (cut n) N *ᵥ ψ ⬝ᵥ TM M 1 (cut n) N *ᵥ ψ + a * b * μ ^ 2 * ψ ⬝ᵥ ψ
  grw [← m1, m2, m0] at key
  --> key : (a + b) * μ * μ ≤ μ * μ * (rexp (↑N * V) + ε) + a * b * μ ^ 2 * (1 + ε)
  exact le_of_mul_le_mul_left (by linear_combination key) (mul_pos μ0 μ0)

end

end DG.Ladder

end

section -- Gauss.Det



namespace DG.Gauss

open Real

#pace
theorem log_tor {M : ℝ} {L : ℕ} (hM : 0 < M) (hL : 0 < L) : log (tor M L L) = Ladder.lz M L + log (Ladder.ZC M L) := by
  have hP := torLap_posDef hM L L
  --> hP : (torLap M L L).PosDef
  have hb := beta_pos.ne'
  --> hb : beta ≠ 0
  have h (s) := add_pos_of_nonneg_of_pos (sym_nonneg s) hM
  --> h : ∀ (s : ℝ), 0 < 2 - 2 * cos s + M
  have e (s) := sum_log hL (h s) 0
  --> e : ∀ (s : ℝ), ∑ l ∈ Finset.range L, log (2 - 2 * cos (0 + 2 * π * ↑l / ↑L) + (2 - 2 * cos s + M)) = log (rexp (↑L * om (2 - 2 * cos s + M)) + rexp (-(↑L * om (2 - 2 * cos s + M))) - 2 * cos (↑L * 0))
  simp only [zero_add, mul_zero, cos_zero, mul_one, Finset.sum_range] at e
  --> e : ∀ (s : ℝ), ∑ i, log (2 - 2 * cos (2 * π * ↑↑i / ↑L) + (2 - 2 * cos s + M)) = log (… - 2)
  rw [tor_eq_theta, Lat.log_theta_poisson (hP.smul beta_pos), Lat.smul_inv hP hb, smul_smul, Matrix.det_smul,
    log_mul (pow_ne_zero _ hb) hP.det_pos.ne', det_torLap hL hL, log_prod fun _ _ => (add_pos_of_nonneg_of_pos (sym_nonneg _) (h _)).ne',
    log_pow, Fintype.sum_prod_type, Ladder.lz, log_div pi_ne_zero hb, Finset.sum_range]
  simp only [e, Fintype.card_prod, Fintype.card_fin, Nat.cast_mul]
  --> ⊢ (↑L * ↑L * log π - (↑L * ↑L * log beta + ∑ x, log (rexp (↑L * om (2 - 2 * cos (2 * π * ↑↑x / ↑L) + M)) + rexp (-(↑L * om (2 - 2 * cos (2 * π * ↑↑x / ↑L) + M))) - 2))) / 2 + log (theta ((π ^ 2 * beta⁻¹) • (torLap M L L)⁻¹)) = (↑L ^ 2 * (log π - log beta) - ∑ i, log (rexp (↑L * om (2 - 2 * cos (2 * π * ↑↑i / ↑L) + M)) + rexp (-(↑L * om (2 - 2 * cos (2 * π * ↑↑i / ↑L) + M))) - 2)) / 2 + log (Ladder.ZC M L)
  exact congrArg₂ _ (by ring) rfl

end DG.Gauss

end

section -- MC.Match


/-! A configuration has at most one sorted, stable list of molecules; and chains of arithmetic-coded choices. -/

namespace DG.MC

open Chance

variable {key : ℕ → ℕ → ℕ} {g n n' i k : ℕ} {P N P' N' : ℕ → ℕ}

#pace
theorem Stable.symm (h : Stable key g n P N) : Stable (fun a b => key b a) g n N P :=
  ⟨fun i hi => (h.low i hi).symm, fun i hi a b => (h.high i hi b a).symm,
    fun i hi k hk e a b => (h.block k hk i hi e.symm b a).symm⟩

#pace
theorem Stable.key_le (h : Stable key g n P N) (hi : i < n) (hk : k < n) (hg : P i ≠ g) (e : P k = P i) :
    key (P i) (N i) ≤ key (P k) (N k) := by
  rw [e]
  --> ⊢ key (P i) (N i) ≤ key (P i) (N k)
  by_cases a : N i = N k
  --> a : N i = N k
  · rw [a]
  --> a : ¬N i = N k
  by_cases b : N k = g
  --> b : N k = g
  · exact b ▸ (h.high i hi hg (b ▸ a)).1.le
  --> b : ¬N k = g
  · exact ((h.block i hi k hk (fun m => a (m ▸ rfl)) hg b).resolve_right (by simp [e])).le

#pace
theorem Stable.exists_end (h : Stable key g n P N) (hi : i < n) (hg : P i ≠ g)
    (e : charge n P N (P i) = charge n' P' N' (P i)) : ∃ k < n', P' k = P i := by
  have h1 (k) (hk : k < n) : N k ≠ P i := fun m => by
    --> k : ℕ;  hk : k < n;  m : N k = P i  ⊢ False
    have a := (h.low i hi).1
    --> a : key (P i) (P i) < key (P i) (N i)
    have b := (h.low k hk).2
    --> b : key (N k) (N k) < key (P k) (N k)
    have c := h.block i hi k hk (by rintro rfl; simp [m] at a) hg (m ▸ hg)
    --> c : key (P i) (N i) < key (P i) (N k) ∨ key (P k) (N k) < key (P i) (N k)
    rw [m] at b c
    --> b : key (P i) (P i) < key (P k) (P i)
    --> c : key (P i) (N i) < key (P i) (P i) ∨ key (P k) (P i) < key (P i) (P i)
    omega
  by_contra! h2
  --> h2 : ∀ k < n', P' k ≠ P i  ⊢ False
  refine e.not_gt ((Finset.sum_nonpos fun k hk => ?_).trans_lt
    (Finset.sum_pos' (fun k hk => ?_) ⟨i, Finset.mem_range.2 hi, by simp [h1 i hi]⟩))
  --> k : ℕ;  hk : k ∈ Finset.range n'  ⊢ ((if P' k = P i then 1 else 0) - if N' k = P i then 1 else 0) ≤ 0
  · rw [if_neg (h2 k (Finset.mem_range.1 hk))]; /-> ⊢ (0 - if N' k = P i then 1 else 0) ≤ 0 -/ split_ifs <;> simp
  --> k : ℕ;  hk : k ∈ Finset.range n  ⊢ 0 ≤ (if P k = P i then 1 else 0) - if N k = P i then 1 else 0
  · rw [if_neg (h1 k (Finset.mem_range.1 hk))]; /-> ⊢ 0 ≤ (if P k = P i then 1 else 0) - 0 -/ split_ifs <;> simp

#pace
theorem Stable.unique (h : Stable key g n P N) (h' : Stable key g n' P' N')
    (e : ∀ a ≠ g, charge n P N a = charge n' P' N' a) (hi : i < n) : ∃ k < n', P' k = P i ∧ N' k = N i := by
  induction hK : key (P i) (N i) using Nat.strong_induction_on generalizing n P N n' P' N' i with | _ K ih
  --> K : ℕ
  --> ih : ∀ m < K, ∀ {n n' i : ℕ} {P N P' N' : ℕ → ℕ}, Stable key g n P N → Stable key g n' P' N' → (∀ (a : ℕ), a ≠ g → charge n P N a = charge n' P' N' a) → i < n → key (P i) (N i) = m → ∃ k < n', P' k = P i ∧ N' k = N i
  --> hK : key (P i) (N i) = K
  subst hK
  --> ih : ∀ m < key (P i) (N i), …
  have h1 (k) (hk : k < n') (m : P i ≠ g ∧ P' k = P i ∨ N i ≠ g ∧ N' k = N i) :
      ¬key (P' k) (N' k) < key (P i) (N i) := fun l => by
    --> k : ℕ;  hk : k < n';  m : P i ≠ g ∧ P' k = P i ∨ N i ≠ g ∧ N' k = N i
    --> l : key (P' k) (N' k) < key (P i) (N i)  ⊢ False
    obtain ⟨j, hj, a, b⟩ := ih _ l h' h (fun a ha => (e a ha).symm) hk rfl
    --> j : ℕ;  hj : j < n;  a : P j = P' k;  b : N j = N' k
    rw [← a, ← b] at m l
    --> l : key (P j) (N j) < key (P i) (N i);  m : P i ≠ g ∧ P j = P i ∨ N i ≠ g ∧ N j = N i
    exact l.not_ge (m.elim (fun m => h.key_le hi hj m.1 m.2) fun m => h.symm.key_le hi hj m.1 m.2)
  have hP (m : P i ≠ g) := h.exists_end hi m (e _ m)
  --> hP : P i ≠ g → ∃ k < n', P' k = P i
  have hN (m : N i ≠ g) : ∃ k < n', N' k = N i := h.symm.exists_end (N' := P') hi m (by
    --> m : N i ≠ g  ⊢ charge n N P (N i) = charge n' N' P' (N i)
    have := e _ m
    --> this : charge n P N (N i) = charge n' P' N' (N i)
    simp only [charge, Finset.sum_sub_distrib] at this ⊢
    --> this : ((∑ x ∈ Finset.range n, if P x = N i then 1 else 0) - ∑ x ∈ Finset.range n, if N x = N i then 1 else 0) = (∑ x ∈ Finset.range n', if P' x = N i then 1 else 0) - ∑ x ∈ Finset.range n', if N' x = N i then 1 else 0
    --> ⊢ ((∑ x ∈ Finset.range n, if N x = N i then 1 else 0) - ∑ x ∈ Finset.range n, if P x = N i then 1 else 0) = (∑ x ∈ Finset.range n', if N' x = N i then 1 else 0) - ∑ x ∈ Finset.range n', if P' x = N i then 1 else 0
    omega)
  by_cases a : P i = g <;> by_cases b : N i = g
  --> a : P i = g;  b : N i = g
  · simpa [a, b] using h.low i hi
  --> a : P i = g;  b : ¬N i = g
  · obtain ⟨k, hk, m⟩ := hN b
    --> k : ℕ;  hk : k < n';  m : N' k = N i
    exact ⟨k, hk, by_contra fun c => h1 k hk (.inr ⟨b, m⟩) (a ▸ m ▸ (h'.high k hk (a ▸ c) (m ▸ b)).2), m⟩
  --> a : ¬P i = g;  b : N i = g
  · obtain ⟨k, hk, m⟩ := hP a
    --> k : ℕ;  hk : k < n';  m : P' k = P i
    exact ⟨k, hk, m, by_contra fun c => h1 k hk (.inl ⟨a, m⟩) (b ▸ m ▸ (h'.high k hk (m ▸ a) (b ▸ c)).1)⟩
  --> a : ¬P i = g;  b : ¬N i = g
  · obtain ⟨k, hk, m⟩ := hP a
    --> k : ℕ;  hk : k < n';  m : P' k = P i
    obtain ⟨l, hl, r⟩ := hN b
    --> l : ℕ;  hl : l < n';  r : N' l = N i
    refine ⟨k, hk, m, by_contra fun c => ?_⟩
    --> c : ¬N' k = N i  ⊢ False
    rcases h'.block k hk l hl (fun s => c (s ▸ r)) (m ▸ a) (r ▸ b) with s | s
    --> s : key (P' k) (N' k) < key (P' k) (N' l)
    · exact h1 k hk (.inl ⟨a, m⟩) (by rwa [← m, ← r])
    --> s : key (P' l) (N' l) < key (P' k) (N' l)
    · exact h1 l hl (.inr ⟨b, r⟩) (by rwa [← m, ← r])

#pace
theorem sorted_le (h : ∀ i < n, P i < P (i + 1)) (h' : ∀ i < n', P' i < P' (i + 1))
    (e : ∀ i < n, ∃ k < n', P' k = P i) (hi : i ≤ n) (m : P' k = P i) : i ≤ k := by
  induction i generalizing k with
  --> hi : 0 ≤ n;  m : P' k = P 0  ⊢ 0 ≤ k
  | zero => simp
  | succ i ih =>
    --> ih : ∀ {k : ℕ}, i ≤ n → P' k = P i → i ≤ k;  hi : i + 1 ≤ n;  m : P' k = P (i + 1)  ⊢ i + 1 ≤ k
    obtain ⟨l, hl, r⟩ := e i hi
    --> l : ℕ;  hl : l < n';  r : P' l = P i
    refine (ih (by omega) r).trans_lt (lt_of_not_ge fun c => ?_)
    --> c : k ≤ l  ⊢ False
    have := (strictMonoOn_Iic_of_lt_succ (ψ := P') h').monotoneOn (c.trans hl.le) hl.le c
    --> this : P' k ≤ P' l
    have := h i hi
    --> this : P i < P (i + 1)
    omega

variable {len : ℕ → ℕ} {S : ℕ → Prop}

#pace
theorem good_fail : Good len S fun _ => 2097151 := fun _ h => ⟨0, 0, fun _ e => (h e.symm).elim⟩

#pace
theorem good_ite {p : Prop} [Decidable p] {f f' : ℕ → ℕ} (h : p → Good len S f) (h' : Good len S f') :
    Good len S fun u => if p then f u else f' u := by
  by_cases m : p
  --> m : p
  · simpa only [if_pos m] using h m
  --> m : ¬p
  · simpa only [if_neg m] using h'

#pace
theorem good_emit {c lo l m : ℕ} (h : S c) : Good len S fun u =>
    if c < 2097152 ∧ lo ≤ u ∧ u < lo + len (16 * (l % 262144)) then c + 2097152 * (l % 262144 + 262144 * m) else 2097151 := by
  refine fun a ha => ⟨c + 2097152 * (l % 262144 + 262144 * m), lo, fun u e => ?_⟩
  --> a : ℕ;  ha : a ≠ 2097151;  u : ℕ
  --> e : (fun u => if c < 2097152 ∧ lo ≤ u ∧ u < lo + len (16 * (l % 262144)) then c + 2097152 * (l % 262144 + 262144 * m) else 2097151) u % 2097152 = a
  --> ⊢ S a ∧ (fun u => …) u = c + 2097152 * (l % 262144 + 262144 * m) ∧ lo ≤ u ∧ u < lo + len (16 * ((c + 2097152 * (l % 262144 + 262144 * m)) / 2097152 % 262144))
  dsimp only at e ⊢
  --> e : (if … then … else 2097151) % 2097152 = a  ⊢ S a ∧ (if … then … else 2097151) = … ∧ …
  split_ifs at e ⊢ with r
  --> r : c < 2097152 ∧ lo ≤ u ∧ u < lo + len (16 * (l % 262144))
  --> e : (c + 2097152 * (l % 262144 + 262144 * m)) % 2097152 = a
  --> ⊢ S a ∧ c + 2097152 * (l % 262144 + 262144 * m) = c + 2097152 * (l % 262144 + 262144 * m) ∧ lo ≤ u ∧ u < lo + len (16 * ((c + 2097152 * (l % 262144 + 262144 * m)) / 2097152 % 262144))
  · rw [show a = c by omega, show (c + 2097152 * (l % 262144 + 262144 * m)) / 2097152 % 262144 = l % 262144 by omega]
    --> ⊢ S c ∧ … ∧ lo ≤ u ∧ u < lo + len (16 * (l % 262144))
    exact ⟨h, rfl, r.2⟩
  --> r : ¬(c < 2097152 ∧ lo ≤ u ∧ u < lo + len (16 * (l % 262144)));  e : 2097151 % 2097152 = a
  --> ⊢ S a ∧ 2097151 = … ∧ …
  · exact (ha e.symm).elim

#pace
theorem good_comp (π : ℕ → ℕ) (F : ℕ → ℕ → ℕ) (h : ∀ p, Good len (fun c => S c ∧ π c = p) (F p)) :
    Good len S fun u => F (P u) u := fun c hc => by
  --> ⊢ ∃ w lo, ∀ (u : ℕ), (fun u => F (P u) u) u % 2097152 = c → S c ∧ (fun u => F (P u) u) u = w ∧ lo ≤ u ∧ u < lo + len (16 * (w / 2097152 % 262144))
  obtain ⟨w, lo, m⟩ := h (π c) c hc
  --> w lo : ℕ
  --> m : ∀ (u : ℕ), F (π c) u % 2097152 = c → (fun c_1 => S c_1 ∧ π c_1 = π c) c ∧ F (π c) u = w ∧ lo ≤ u ∧ u < lo + len (16 * (w / 2097152 % 262144))
  refine ⟨w, lo, fun u e => ?_⟩
  --> u : ℕ;  e : (fun u => F (P u) u) u % 2097152 = c
  obtain ⟨_, _, r⟩ := h (P u) c hc
  --> r : ∀ (u_1 : ℕ), F (P u) u_1 % 2097152 = c → (fun c => S c ∧ π c = P u) c ∧ F (P u) u_1 = w✝¹ ∧ w✝ ≤ u_1 ∧ u_1 < w✝ + len (16 * (w✝¹ / 2097152 % 262144))
  rw [(r u e).1.2] at m
  --> m : ∀ (u_1 : ℕ), F (P u) u_1 % 2097152 = c → (fun c => S c ∧ π c = P u) c ∧ F (P u) u_1 = w ∧ lo ≤ u_1 ∧ u_1 < …
  exact ⟨(m u e).1.1, (m u e).2⟩

variable {z : Draw → ℕ → ℕ}

#pace
theorem IsChain.congr (h : IsChain len z) {d d' : Draw}
    (e : ∀ t < 2048, randint d t 9223372036854775808 = randint d' t 9223372036854775808) : z d' = z d := by
  ext t
  --> t : ℕ  ⊢ z d' t = z d t
  induction t using Nat.strong_induction_on with | _ t ih
  --> ih : ∀ m < t, z d' m = z d m
  by_cases m : t < 8
  --> m : t < 8
  · exact h.init _ _ t m
  --> m : ¬t < 8
  obtain ⟨f, hf, -⟩ := h.step d t m
  --> f : ℕ → ℕ
  --> hf : ∀ (d' : Draw), (∀ s < t, z d' s = z d s) → z d' t = f (randint d' (t % 2048) 9223372036854775808)
  rw [hf d' ih, hf d fun _ _ => rfl, e _ (by omega)]

#pace
theorem IsChain.prob (h : IsChain len z) (d : Draw) (hn : n ≤ 2040) (ok : ∀ i < n, z d (i + 8) % 2097152 ≠ 2097151) :
    law.real {d' | ∀ i < n, z d' (i + 8) % 2097152 = z d (i + 8) % 2097152} ≤
      ∏ i ∈ Finset.range n, (len (16 * (z d (i + 8) / 2097152 % 262144)) / 9223372036854775808 : ℝ) := by
  choose f hf good using fun i => h.step d (i + 8) (by omega)
  --> f : ℕ → ℕ → ℕ
  --> hf : ∀ (i : ℕ) (d' : Draw), (∀ s < i + 8, z d' s = z d s) → z d' (i + 8) = f i (randint d' ((i + 8) % 2048) 9223372036854775808)
  --> good : ∀ (i : ℕ), Good len (fun x => True) (f i)
  choose! w lo hw using fun i hi => good i _ (ok i hi)
  --> w lo : ℕ → ℕ
  --> hw : ∀ i < n, ∀ (u : ℕ), f i u % 2097152 = z d (i + 8) % 2097152 → (fun x => True) (z d (i + 8) % 2097152) ∧ f i u = w i ∧ lo i ≤ u ∧ u < lo i + len (16 * (w i / 2097152 % 262144))
  refine (MeasureTheory.measureReal_mono fun d' e => ?_).trans ((law_cylinder (R := 9223372036854775808) (by omega) n 8
    fun i => .Ico (lo i) (lo i + len (16 * (z d (i + 8) / 2097152 % 262144)))).trans_eq (by simp))
  --> d' : Draw;  e : d' ∈ {d' | ∀ i < n, z d' (i + 8) % 2097152 = z d (i + 8) % 2097152}
  --> ⊢ d' ∈ {d_1 | ∀ i < n, randint d_1 (i + 8) 9223372036854775808 ∈ Finset.Ico (lo i) (lo i + len …)}
  have h1 (i) (hi : i < n) : z d (i + 8) = w i :=
    have m := hf i d fun _ _ => rfl
    m.trans (hw i hi _ (by rw [m])).2.1
  have h2 (s) : s < n + 8 → z d' s = z d s := by
    induction s using Nat.strong_induction_on with | _ s ih
    --> ih : ∀ m < s, m < n + 8 → z d' m = z d m
    intro hs
    --> hs : s < n + 8
    by_cases m : s < 8
    --> m : s < 8
    · exact h.init _ _ s m
    --> m : ¬s < 8
    obtain ⟨i, rfl⟩ := Nat.exists_eq_add_of_le' (not_lt.1 m)
    --> i : ℕ;  ih : ∀ m < i + 8, m < n + 8 → z d' m = z d m;  hs : i + 8 < n + 8;  m : ¬i + 8 < 8
    --> ⊢ z d' (i + 8) = z d (i + 8)
    have hi : i < n := by omega
    have m := hf i d' fun s r => ih s r (r.trans hs)
    --> m : z d' (i + 8) = f i (randint d' ((i + 8) % 2048) 9223372036854775808)
    rw [h1 i hi, m, (hw i hi _ (by rw [← m, e i hi])).2.1]
  intro i hi
  --> i : ℕ;  hi : i < n  ⊢ randint d' (i + 8) 9223372036854775808 ∈ …
  have m := hf i d' fun s r => h2 s (by omega)
  --> m : z d' (i + 8) = f i (randint d' ((i + 8) % 2048) 9223372036854775808)
  rw [Nat.mod_eq_of_lt (by omega)] at m
  --> m : z d' (i + 8) = f i (randint d' (i + 8) 9223372036854775808)
  rw [h1 i hi]
  --> ⊢ randint d' (i + 8) 9223372036854775808 ∈ Finset.Ico (lo i) (lo i + len (16 * (w i / 2097152 % 262144)))
  exact Finset.mem_Ico.2 (hw i hi _ (by rw [← m, e i hi])).2.2

end DG.MC

end

section -- MC.Job



/-! The importance sampler of mc/sampler.py, for any tables and any observable. -/

namespace DG.MC

open Chance

noncomputable section

#pace
theorem dst_comm (a b : ℕ) : dst a b = dst b a := by unfold dst; /-> ⊢ max a b - min a b = max b a - min b a -/ omega

variable {L N n a b i k : ℕ} {Q : ℕ → ℕ}

#pace
theorem code_mod (x : Fin L × Fin N) : code x % (2 * L) = x.1 := by
  rw [code, Nat.mul_add_mod, Nat.mod_eq_of_lt (by omega)]

#pace
theorem code_div (x : Fin L × Fin N) : code x / (2 * L) = x.2 := by
  have := x.1.2
  --> this : ↑x.1 < L
  rw [code, Nat.mul_add_div (by omega), Nat.div_eq_of_lt (by omega)]; /-> ⊢ ↑x.2 + 0 = ↑x.2 -/ rfl

#pace
theorem code_lt (x : Fin L × Fin N) : code x < 2 * L * N := by
  have := x.1.2
  --> this : ↑x.1 < L
  rw [mul_comm, ← Nat.div_lt_iff_lt_mul (by omega), code_div]; /-> ⊢ ↑x.2 < N -/ exact x.2.2

#pace
theorem code_inj {x y : Fin L × Fin N} : code x = code y ↔ x = y :=
  ⟨fun e => by ext <;> [rw [← code_mod, e, code_mod]; rw [← code_div, e, code_div]], congrArg _⟩

#pace
theorem exists_code (h : a % (2 * L) < L) (h' : a < 2 * L * N) : ∃ x : Fin L × Fin N, code x = a :=
  ⟨(⟨_, h⟩, ⟨_, Nat.div_lt_of_lt_mul h'⟩), Nat.div_add_mod ..⟩

#pace
theorem dst_code (x y : Fin L × Fin N) : dst x.1 y.1 < L ∧ dst x.2 y.2 < N ∧
    (dst (code x) (code y) = 2 * L * dst x.2 y.2 + dst x.1 y.1 ∨ dst (code x) (code y) = dst (2 * L * dst x.2 y.2) (dst x.1 y.1)) := by
  wlog m : x.2.1 ≤ y.2 generalizing x y
  --> this : ∀ (x y : Fin L × Fin N), ↑x.2 ≤ ↑y.2 → dst ↑x.1 ↑y.1 < L ∧ dst ↑x.2 ↑y.2 < N ∧ (dst (code x) (code y) = 2 * L * dst ↑x.2 ↑y.2 + dst ↑x.1 ↑y.1 ∨ dst (code x) (code y) = dst (2 * L * dst ↑x.2 ↑y.2) (dst ↑x.1 ↑y.1))
  --> m : ¬↑x.2 ≤ ↑y.2
  · rw [dst_comm, dst_comm x.2, dst_comm (code x)]; /-> ⊢ dst ↑y.1 ↑x.1 < L ∧ dst ↑y.2 ↑x.2 < N ∧ (dst (code y) (code x) = 2 * L * dst ↑y.2 ↑x.2 + dst ↑y.1 ↑x.1 ∨ dst (code y) (code x) = dst (2 * L * dst ↑y.2 ↑x.2) (dst ↑y.1 ↑x.1)) -/ exact this y x (by omega)
  --> m : ↑x.2 ≤ ↑y.2
  have h2 : 2 * L * y.2 = 2 * L * x.2 + 2 * L * dst x.2 y.2 := by rw [← mul_add]; congr 1; unfold dst; /-> ⊢ ↑y.2 = ↑x.2 + (max ↑x.2 ↑y.2 - min ↑x.2 ↑y.2) -/ omega
  generalize 2 * L * dst x.2 y.2 = t at *
  --> t : ℕ;  h2 : 2 * L * ↑y.2 = 2 * L * ↑x.2 + t
  --> ⊢ dst ↑x.1 ↑y.1 < L ∧ dst ↑x.2 ↑y.2 < N ∧ (dst (code x) (code y) = t + dst ↑x.1 ↑y.1 ∨ dst (code x) (code y) = dst t (dst ↑x.1 ↑y.1))
  refine ⟨Nat.sub_lt_of_lt (max_lt x.1.2 y.1.2), Nat.sub_lt_of_lt (max_lt x.2.2 y.2.2), (le_total x.1.1 y.1).imp ?_ ?_⟩ <;>
    unfold dst code <;> omega

#pace
theorem Inside.sum (h : Inside L N n Q) (g : ℕ → ℝ)
    (h0 : ∀ i < n, Q i % 4194304 = 2097152 ∨ Q i / 4194304 = 2097152 → g 2097152 = 0) :
    ∑ x, cfg L N n Q x * g (code x) = ∑ i ∈ Finset.range n, (g (Q i % 4194304) - g (Q i / 4194304)) := by
  have h1 {a} (ha : IsEnd L N a) (h0 : a = 2097152 → g 2097152 = 0) :
      ∑ x : Fin L × Fin N, (if a = code x then 1 else 0) * g (code x) = g a := by
    rcases ha with rfl | ⟨y, rfl⟩
    --> h0 : 2097152 = 2097152 → g 2097152 = 0
    --> ⊢ ∑ x, (if 2097152 = code x then 1 else 0) * g (code x) = g 2097152
    · rw [h0 rfl]
      --> ⊢ ∑ x, (if 2097152 = code x then 1 else 0) * g (code x) = 0
      exact Finset.sum_eq_zero fun x _ => by rw [if_neg (by have := (code_lt x).trans h.top; omega), zero_mul]
    --> y : Fin L × Fin N;  h0 : code y = 2097152 → g 2097152 = 0
    --> ⊢ ∑ x, (if code y = code x then 1 else 0) * g (code x) = g (code y)
    · simp [code_inj]
  simp only [cfg, charge, Int.cast_sum, Finset.sum_mul]
  --> ⊢ ∑ x, ∑ i ∈ Finset.range n, ↑((if Q i % 4194304 = code x then 1 else 0) - if Q i / 4194304 = code x then 1 else 0) * g (code x) = …
  refine Finset.sum_comm.trans (Finset.sum_congr rfl fun i hi => ?_)
  --> i : ℕ;  hi : i ∈ Finset.range n  ⊢ ∑ x, … = g (Q i % 4194304) - g (Q i / 4194304)
  rw [Finset.mem_range] at hi
  --> hi : i < n
  push_cast
  --> ⊢ ∑ x, … * g (code x) = …
  simp only [sub_mul, Finset.sum_sub_distrib, h1 (h.pos i hi) (h0 i hi ∘ .inl), h1 (h.neg i hi) (h0 i hi ∘ .inr)]

#pace
theorem Inside.sum₂ (h : Inside L N n Q) (g : ℕ → ℕ → ℝ)
    (h0 : ∀ a, IsEnd L N a → g a 2097152 = 0 ∧ g 2097152 a = 0) :
    ∑ x, ∑ y, cfg L N n Q x * cfg L N n Q y * g (code x) (code y) = ∑ i ∈ Finset.range n, ∑ k ∈ Finset.range n,
      (g (Q i % 4194304) (Q k % 4194304) - g (Q i % 4194304) (Q k / 4194304) -
        (g (Q i / 4194304) (Q k % 4194304) - g (Q i / 4194304) (Q k / 4194304))) := by
  simp only [mul_assoc, ← Finset.mul_sum, fun x : Fin L × Fin N => h.sum (g (code x)) fun _ _ _ => (h0 _ (.inr ⟨x, rfl⟩)).1]
  --> ⊢ ∑ x, ↑(cfg L N n Q x) * ∑ i ∈ Finset.range n, (g (code x) (Q i % 4194304) - g (code x) (Q i / 4194304)) = …
  refine (h.sum (fun a => ∑ k ∈ Finset.range n, (g a (Q k % 4194304) - g a (Q k / 4194304)))
    fun _ _ _ => Finset.sum_eq_zero fun k hk => ?_).trans (Finset.sum_congr rfl fun i _ => (Finset.sum_sub_distrib ..).symm)
  --> x✝¹ : x✝² < n;  x✝ : Q x✝² % 4194304 = 2097152 ∨ Q x✝² / 4194304 = 2097152;  k : ℕ
  --> hk : k ∈ Finset.range n  ⊢ g 2097152 (Q k % 4194304) - g 2097152 (Q k / 4194304) = 0
  rw [Finset.mem_range] at hk
  --> hk : k < n
  rw [(h0 _ (h.pos k hk)).2, (h0 _ (h.neg k hk)).2, sub_self]

#pace
theorem sum_triangle {X : ℕ → ℕ → ℝ} (h : ∀ i k, X i k = X k i) (n : ℕ) : ∑ i ∈ Finset.range n, ∑ k ∈ Finset.range n, X i k =
    ∑ i ∈ Finset.range n, (X i i + 2 * ∑ k ∈ Finset.range i, X i k) := by
  induction n with
  --> ⊢ ∑ i ∈ Finset.range 0, ∑ k ∈ Finset.range 0, X i k = ∑ i ∈ Finset.range 0, …
  | zero => rfl
  --> ih : ∑ i ∈ Finset.range n, ∑ k ∈ Finset.range n, X i k = ∑ i ∈ Finset.range n, (X i i + 2 * ∑ k ∈ Finset.range i, X i k)
  --> ⊢ ∑ i ∈ Finset.range (n + 1), ∑ k ∈ Finset.range (n + 1), X i k = ∑ i ∈ Finset.range (n + 1), …
  | succ n ih => simp only [Finset.sum_range_succ]; rw [← ih]; simp only [Finset.sum_add_distrib, h _ n]; /-> ⊢ ∑ x ∈ Finset.range n, ∑ k ∈ Finset.range n, X x k + ∑ x ∈ Finset.range n, X n x + (∑ x ∈ Finset.range n, X n x + X n n) = ∑ x ∈ Finset.range n, ∑ k ∈ Finset.range n, X x k + (X n n + 2 * ∑ x ∈ Finset.range n, X n x) -/ ring

#pace
theorem Inside.charge_eq {n' : ℕ} {Q' : ℕ → ℕ} (h : Inside L N n Q) (h' : Inside L N n' Q') (e : cfg L N n Q = cfg L N n' Q')
    (a) (ha : a ≠ 2097152) : charge n (Q · % 4194304) (Q · / 4194304) a = charge n' (Q' · % 4194304) (Q' · / 4194304) a := by
  by_cases m : IsEnd L N a
  --> m : IsEnd L N a
  · obtain ⟨x, rfl⟩ := m.resolve_left ha
    --> x : Fin L × Fin N;  ha : code x ≠ 2097152;  m : IsEnd L N (code x)
    --> ⊢ charge n (fun x => Q x % 4194304) (fun x => Q x / 4194304) (code x) = charge n' (fun x => Q' x % 4194304) (fun x => Q' x / 4194304) (code x)
    exact congrFun e x
  --> m : ¬IsEnd L N a
  have h1 {n Q} (h : Inside L N n Q) : charge n (Q · % 4194304) (Q · / 4194304) a = 0 := Finset.sum_eq_zero fun i hi => by
    --> h✝ : Inside L N n✝ Q✝;  e : cfg L N n✝ Q✝ = cfg L N n' Q';  i : ℕ;  hi : i ∈ Finset.range n
    --> ⊢ ((if (fun x => Q x % 4194304) i = a then 1 else 0) - if (fun x => Q x / 4194304) i = a then 1 else 0) = 0
    rw [Finset.mem_range] at hi
    --> hi : i < n
    rw [if_neg fun e : _ = a => m (e ▸ h.pos i hi), if_neg fun e : _ = a => m (e ▸ h.neg i hi), sub_self]
  rw [h1 h, h1 h']

namespace Job

variable (J : Job) (z : ℕ → ℕ)

def eval (obs : ℕ → (ℕ → ℕ) → ℝ) : ℝ :=
  if J.total z < 576460752303423488 then
    J.len (J.level (J.total z) (J.count z) (net (J.count z) (J.mols z)) + J.k -
      16 * ∑ i ∈ Finset.range (2 * J.count z + 1), z (i + 8) / 2097152 % 262144) * obs (J.count z) (J.mols z)
  else 0

variable {J z}

#pace
theorem E_comm (a b : ℕ) : J.E a b = J.E b a := by rw [E, dst_comm, E]

#pace
theorem pot_comm (a b : ℕ) : J.pot a b = J.pot b a := by rw [pot, E_comm, pot]

#pace
theorem Ok.E_self (h : J.Ok) (a : ℕ) : J.E a a = 0 := by simp [E, dst, h.zero]

#pace
theorem Ok.pot_self (h : J.Ok) (a : ℕ) : J.pot a a = 0 := by simp [pot, h.E_self]

#pace
theorem Ok.pot_ghost (h : J.Ok) (ha : a < 1048576) : J.pot a 2097152 = J.R := by
  rw [pot, E, min_eq_right (by have := h.top; unfold dst; omega), R]

#pace
theorem Ok.pot_code (h : J.Ok) (x y : Fin J.L × Fin J.N) : J.pot (code x) (code y) = J.A (dst x.1 y.1) (dst x.2 y.2) := by
  obtain ⟨h1, h2, e⟩ := dst_code x y
  --> h1 : dst ↑x.1 ↑y.1 < J.L;  h2 : dst ↑x.2 ↑y.2 < J.N
  --> e : dst (code x) (code y) = 2 * J.L * dst ↑x.2 ↑y.2 + dst ↑x.1 ↑y.1 ∨ dst (code x) (code y) = dst (2 * J.L * dst ↑x.2 ↑y.2) (dst ↑x.1 ↑y.1)
  rw [pot, E, min_eq_left (by have := code_lt x; have := code_lt y; unfold dst; /-> this✝ : code x < 2 * J.L * J.N;  this : code y < 2 * J.L * J.N  ⊢ max (code x) (code y) - min (code x) (code y) ≤ 2 * J.L * J.N -/ omega)]
  --> ⊢ J.D (dst (code x) (code y)) / 8388608 = J.A (dst ↑x.1 ↑y.1) (dst ↑x.2 ↑y.2)
  rcases e with e | e <;> rw [e]
  --> e : dst (code x) (code y) = 2 * J.L * dst ↑x.2 ↑y.2 + dst ↑x.1 ↑y.1
  --> ⊢ J.D (2 * J.L * dst ↑x.2 ↑y.2 + dst ↑x.1 ↑y.1) / 8388608 = J.A (dst ↑x.1 ↑y.1) (dst ↑x.2 ↑y.2)
  exacts [(h.tab _ h1 _ h2).1, (h.tab _ h1 _ h2).2]

#pace
theorem mol_spec {c after q : ℕ} (hc : c < 2097152) (e : J.mol a c after = q) (h : q ≠ 0) :
    IsEnd J.L J.N (q % 4194304) ∧ IsEnd J.L J.N (q / 4194304) ∧ a < after ∧
      (J.Ok → J.Rep a c (q % 4194304) (q / 4194304)) ∨ ¬J.Ok := by
  refine or_iff_not_imp_right.2 fun hJ => ?_
  --> hJ : ¬¬J.Ok
  --> ⊢ IsEnd J.L J.N (q % 4194304) ∧ IsEnd J.L J.N (q / 4194304) ∧ a < after ∧ (J.Ok → J.Rep a c (q % 4194304) (q / 4194304))
  have top := (not_not.1 hJ).top
  --> top : 2 * J.L * J.N < 1048576
  obtain ⟨m, -⟩ := ite_ne_right_iff.1 (e ▸ h : J.mol a c after ≠ 0)
  --> m : a % (2 * J.L) < J.L ∧ c % 1048576 % (2 * J.L) < J.L ∧ a < 2 * J.L * J.N ∧ c % 1048576 < 2 * J.L * J.N ∧ a < after ∧ (J.E a (c % 1048576) / 2097152 % 2 = if a ≤ c % 1048576 then 0 else 1) ∧ J.pot a (c % 1048576) < J.R
  rw [mol, if_pos m] at e
  --> e : (if c < 1048576 then a + 4194304 * if a = c % 1048576 then 2097152 else c % 1048576 else (if a = c % 1048576 then 2097152 else c % 1048576) + 4194304 * a) = q
  obtain ⟨b, hb⟩ : ∃ b, c % 1048576 = b := ⟨_, rfl⟩
  rw [hb] at e m
  --> m : a % (2 * J.L) < J.L ∧ b % (2 * J.L) < J.L ∧ a < 2 * J.L * J.N ∧ b < 2 * J.L * J.N ∧ a < after ∧ (J.E a b / 2097152 % 2 = if a ≤ b then 0 else 1) ∧ J.pot a b < J.R
  --> e : (if c < 1048576 then a + 4194304 * if a = b then 2097152 else b else (if a = b then 2097152 else b) + 4194304 * a) = q
  obtain ⟨m1, m2, m3, m4, m5, m6, m7⟩ := m
  --> m1 : a % (2 * J.L) < J.L;  m2 : b % (2 * J.L) < J.L;  m3 : a < 2 * J.L * J.N;  m4 : b < 2 * J.L * J.N
  --> m5 : a < after;  m6 : J.E a b / 2097152 % 2 = if a ≤ b then 0 else 1;  m7 : J.pot a b < J.R
  have ea : IsEnd J.L J.N a := .inr (exists_code m1 m3)
  have eb : IsEnd J.L J.N (if a = b then 2097152 else b) := by split_ifs; /-> h✝ : a = b  ⊢ IsEnd J.L J.N 2097152 -/ exacts [.inl rfl, .inr (exists_code m2 m4)]
  clear m1 m2
  have m8 : a ≤ b ↔ J.E a b / 2097152 % 2 = 0 := by rw [m6]; /-> ⊢ a ≤ b ↔ (if a ≤ b then 0 else 1) = 0 -/ simp
  have m9 := ite_eq_iff.1 (Eq.refl (if a = b then 2097152 else b))
  --> m9 : (a = b ∧ 2097152 = if a = b then 2097152 else b) ∨ ¬a = b ∧ b = if a = b then 2097152 else b
  generalize (if a = b then 2097152 else b) = g at *
  --> g : ℕ;  e : (if c < 1048576 then a + 4194304 * g else g + 4194304 * a) = q;  eb : IsEnd J.L J.N g
  --> m9 : a = b ∧ 2097152 = g ∨ ¬a = b ∧ b = g
  clear m6
  split_ifs at e with r
  --> r : c < 1048576;  e : a + 4194304 * g = q
  · rw [show q % 4194304 = a by omega, show q / 4194304 = g by omega]
    --> ⊢ IsEnd J.L J.N a ∧ IsEnd J.L J.N g ∧ a < after ∧ (J.Ok → J.Rep a c a g)
    refine ⟨ea, eb, m5, fun _ => ⟨b, by omega, by omega, ?_⟩⟩
    --> x✝ : J.Ok
    --> ⊢ a = b ∧ (c = b ∧ a = a ∧ g = 2097152 ∨ c = b + 1048576 ∧ a = 2097152 ∧ g = a) ∨ J.pot a g < J.R ∧ (a < b ↔ J.E a g / 2097152 % 2 = 0) ∧ a ≠ b ∧ (c = b ∧ a = a ∧ g = b ∨ c = b + 1048576 ∧ a = b ∧ g = a)
    rcases m9 with m | ⟨m, rfl⟩
    --> m : a = b ∧ 2097152 = g
    exacts [.inl (by omega), .inr (by omega)]
  --> r : ¬c < 1048576;  e : g + 4194304 * a = q
  · rw [show q % 4194304 = g by omega, show q / 4194304 = a by omega]
    --> ⊢ IsEnd J.L J.N g ∧ IsEnd J.L J.N a ∧ a < after ∧ (J.Ok → J.Rep a c g a)
    refine ⟨eb, ea, m5, fun _ => ⟨b, by omega, by omega, ?_⟩⟩
    --> x✝ : J.Ok
    --> ⊢ a = b ∧ (c = b ∧ g = a ∧ a = 2097152 ∨ c = b + 1048576 ∧ g = 2097152 ∧ a = a) ∨ J.pot g a < J.R ∧ (a < b ↔ J.E g a / 2097152 % 2 = 0) ∧ a ≠ b ∧ (c = b ∧ g = a ∧ a = b ∨ c = b + 1048576 ∧ g = b ∧ a = a)
    rw [E_comm, pot_comm]
    --> ⊢ … ∨ J.pot a g < J.R ∧ (a < b ↔ J.E a g / 2097152 % 2 = 0) ∧ …
    rcases m9 with m | ⟨m, rfl⟩
    --> m : a = b ∧ 2097152 = g
    exacts [.inl (by omega), .inr (by omega)]

#pace
theorem Rep.unique {c a' c' p n : ℕ} (h : J.Rep a c p n) (h' : J.Rep a' c' p n) : a' = a ∧ c' = c := by
  obtain ⟨b, _, _, ⟨_, h⟩ | ⟨-, _, _, h⟩⟩ := h <;> obtain ⟨b', _, _, ⟨_, h'⟩ | ⟨-, _, _, h'⟩⟩ := h' <;> omega

#pace
theorem pair_spec {p n k a b : ℕ} (h : J.pair p n k a b < 4503599627370496) :
    ((min k (J.key a b) < J.key p b ∨ p = 2097152 ∨ b = 2097152) ∧
      (min k (J.key a b) < J.key a n ∨ a = 2097152 ∨ n = 2097152)) ∧
    J.pot p b + J.pot a n + 4398046511104 ≤ J.pair p n k a b + (J.pot p a + J.pot n b) := by
  obtain ⟨m, -⟩ := ite_ne_right_iff.1 h.ne
  --> m : k < min (J.E p b) (J.E a n) ∨ (if (min k (J.key a b) < J.key p b ∨ p = 2097152 ∨ b = 2097152) ∧ (min k (J.key a b) < J.key a n ∨ a = 2097152 ∨ n = 2097152) then 1 else 0) = 1
  refine ⟨m.elim (fun m => ?_) fun m => (ite_ne_right_iff.1 (m.trans_ne one_ne_zero)).1, ?_⟩
  --> m : k < min (J.E p b) (J.E a n)
  --> ⊢ (min k (J.key a b) < J.key p b ∨ p = 2097152 ∨ b = 2097152) ∧ (min k (J.key a b) < J.key a n ∨ a = 2097152 ∨ n = 2097152)
  · constructor <;> left <;> unfold key <;> omega
  --> ⊢ J.pot p b + J.pot a n + 4398046511104 ≤ J.pair p n k a b + (J.pot p a + J.pot n b)
  · rw [pair, if_pos m]; /-> ⊢ … ≤ J.pot p b + J.pot a n + 4398046511104 - (J.pot p a + J.pot n b) + (J.pot p a + J.pot n b) -/ exact le_tsub_add

#pace
theorem Ok.form_eq (h : J.Ok) (hQ : Inside J.L J.N n Q) : 2 ^ 39 * form J.H J.A (cfg J.L J.N n Q) =
    (J.H - J.R) * net n Q ^ 2 + ∑ i ∈ Finset.range n, (J.pot (Q i % 4194304) (Q i / 4194304) + ∑ k ∈ Finset.range i,
      (J.pot (Q i % 4194304) (Q k / 4194304) + J.pot (Q k % 4194304) (Q i / 4194304) -
        (J.pot (Q i % 4194304) (Q k % 4194304) + J.pot (Q i / 4194304) (Q k / 4194304)) : ℝ)) := by
  obtain ⟨r, hr⟩ : ∃ r : ℕ → ℝ, ∀ a, (a / 2097152 : ℕ) = r a := ⟨_, fun _ => rfl⟩
  have lt (x : Fin J.L × Fin J.N) := (code_lt x).trans h.top
  --> lt : ∀ (x : Fin J.L × Fin J.N), code x < 1048576
  have r0 (x : Fin J.L × Fin J.N) : r (code x) = 0 := by rw [← hr, Nat.div_eq_of_lt (by have := lt x; omega), Nat.cast_zero]
  have r1 : r 2097152 = 1 := by simp [← hr]
  have h1 := hQ.sum₂ (fun a b => (J.H - J.R) * (1 - r a) * (1 - r b) + (J.R * (2 - r a - r b) - J.pot a b) / 2) (by
    --> ⊢ ∀ (a : ℕ), IsEnd J.L J.N a → (↑J.H - ↑J.R) * (1 - r a) * (1 - r 2097152) + (↑J.R * (2 - r a - r 2097152) - ↑(J.pot a 2097152)) / 2 = 0 ∧ (↑J.H - ↑J.R) * (1 - r 2097152) * (1 - r a) + (↑J.R * (2 - r 2097152 - r a) - ↑(J.pot 2097152 a)) / 2 = 0
    rintro a (rfl | ⟨x, rfl⟩)
    --> ⊢ (↑J.H - ↑J.R) * (1 - r 2097152) * (1 - r 2097152) + (↑J.R * (2 - r 2097152 - r 2097152) - ↑(J.pot 2097152 2097152)) / 2 = 0 ∧ (↑J.H - ↑J.R) * (1 - r 2097152) * (1 - r 2097152) + (↑J.R * (2 - r 2097152 - r 2097152) - ↑(J.pot 2097152 2097152)) / 2 = 0
    · norm_num [r1, h.pot_self]
    --> x : Fin J.L × Fin J.N
    --> ⊢ (↑J.H - ↑J.R) * (1 - r (code x)) * (1 - r 2097152) + (↑J.R * (2 - r (code x) - r 2097152) - ↑(J.pot (code x) 2097152)) / 2 = 0 ∧ (↑J.H - ↑J.R) * (1 - r 2097152) * (1 - r (code x)) + (↑J.R * (2 - r 2097152 - r (code x)) - ↑(J.pot 2097152 (code x))) / 2 = 0
    · norm_num [r0, r1, pot_comm 2097152, h.pot_ghost (lt x)])
  have h2 : (net n Q : ℝ) ^ 2 = (∑ i ∈ Finset.range n, (r (Q i / 4194304) - r (Q i % 4194304))) ^ 2 := by
    have e (a b) : (dst a b : ℝ) ^ 2 = (a - b) ^ 2 := by
      rw [dst, Nat.cast_sub min_le_max, Nat.cast_max, Nat.cast_min, max_sub_min_eq_abs', sq_abs]
    rw [net, e, Nat.cast_sum, Finset.sum_congr rfl (g := fun i => r (Q i / 4194304) - r (Q i % 4194304) + 1) fun i hi => ?_]
    --> ⊢ (∑ i ∈ Finset.range n, (r (Q i / 4194304) - r (Q i % 4194304) + 1) - ↑n) ^ 2 = …
    · rw [Finset.sum_add_distrib]; /-> ⊢ (∑ x ∈ Finset.range n, (r (Q x / 4194304) - r (Q x % 4194304)) + ∑ x ∈ Finset.range n, 1 - ↑n) ^ 2 = … -/ simp
    --> i : ℕ;  hi : i ∈ Finset.range n
    --> ⊢ ↑(1 + Q i / 8796093022208 - Q i / 2097152 % 2) = r (Q i / 4194304) - r (Q i % 4194304) + 1
    rw [Nat.cast_sub (by omega), ← hr, ← hr, Nat.div_div_eq_div_mul, show Q i / 2097152 % 2 = Q i % 4194304 / 2097152 by omega]
    --> ⊢ ↑(1 + Q i / 8796093022208) - ↑(Q i % 4194304 / 2097152) = ↑(Q i / (4194304 * 2097152)) - ↑(Q i % 4194304 / 2097152) + 1
    push_cast; /-> ⊢ 1 + ↑(Q i / 8796093022208) - ↑(Q i % 4194304 / 2097152) = ↑(Q i / 8796093022208) - ↑(Q i % 4194304 / 2097152) + 1 -/ ring
  have h3 := sum_triangle (X := fun i k => (J.pot (Q i % 4194304) (Q k / 4194304) + J.pot (Q k % 4194304) (Q i / 4194304) -
    (J.pot (Q i % 4194304) (Q k % 4194304) + J.pot (Q i / 4194304) (Q k / 4194304))) / 2)
    (fun i k => by rw [pot_comm (Q i % _) (Q k % _), pot_comm (Q i / _) (Q k / _), add_comm]) n
  simp only [h.pot_self, Nat.cast_zero, add_zero, sub_zero, add_self_div_two, Finset.mul_sum, mul_div_cancel₀ _ (two_ne_zero' ℝ)] at h3
  rw [← h3, h2, sq, Finset.sum_mul_sum]
  --> ⊢ … = (↑J.H - ↑J.R) * ∑ i ∈ Finset.range n, ∑ j ∈ Finset.range n, (r (Q i / 4194304) - r (Q i % 4194304)) * (r (Q j / 4194304) - r (Q j % 4194304)) + ∑ i ∈ Finset.range n, ∑ k ∈ Finset.range n, … / 2
  simp only [form, Finset.mul_sum, ← Finset.sum_add_distrib]
  refine Eq.trans ?_ (h1.trans ?_) <;> refine Finset.sum_congr rfl fun x _ => Finset.sum_congr rfl fun y _ => ?_
  --> x : Fin J.L × Fin J.N;  x✝¹ : x ∈ Finset.univ;  y : Fin J.L × Fin J.N;  x✝ : y ∈ Finset.univ
  --> ⊢ 2 ^ 39 * (↑(cfg J.L J.N n Q x) * ↑(cfg J.L J.N n Q y) * ((2 * ↑J.H - ↑(J.A (dst ↑x.1 ↑y.1) (dst ↑x.2 ↑y.2))) / 2 ^ 40)) = ↑(cfg J.L J.N n Q x) * ↑(cfg J.L J.N n Q y) * ((↑J.H - ↑J.R) * (1 - r (code x)) * (1 - r (code y)) + (↑J.R * (2 - r (code x) - r (code y)) - ↑(J.pot (code x) (code y))) / 2)
  · rw [r0, r0, h.pot_code]; /-> ⊢ … = … * ((↑J.H - ↑J.R) * (1 - 0) * (1 - 0) + (↑J.R * (2 - 0 - 0) - ↑(J.A (dst ↑x.1 ↑y.1) (dst ↑x.2 ↑y.2))) / 2) -/ ring
  --> x : ℕ;  x✝¹ : x ∈ Finset.range n;  y : ℕ;  x✝ : y ∈ Finset.range n  ⊢ (long)
  · rw [pot_comm (Q y % _)]; ring

#pace
theorem Ok.valid (h : J.Ok) (hz : J.total z < 576460752303423488) : J.Valid z := by
  obtain ⟨stop, -⟩ := ite_ne_right_iff.1 hz.ne
  --> stop : z (2 * J.count z + 8) % 2097152 = 1048576 ∧ J.count z < 1000
  have hT : J.total z = _ := if_pos stop
  --> hT : J.total z = ∑ i ∈ Finset.range (J.count z), J.row (J.count z) (fun x => J.mols z x % 4194304) (fun x => J.mols z x / 4194304) i
  have row (i) (hi : i < J.count z) := (ite_ne_right_iff.1 ((Finset.single_le_sum (f := J.row _ _ _) (fun _ _ => Nat.zero_le _)
    (Finset.mem_range.2 hi)).trans_lt (hT ▸ hz)).ne).1
  --> row : ∀ i < J.count z, 8388608 ≤ J.E (J.mols z i % 4194304) (J.mols z i / 4194304) ∧ J.inner (fun x => J.mols z x % 4194304) (fun x => J.mols z x / 4194304) i < 4503599627370496
  have pr (i) (hi : i < J.count z) (k) (hk : k < i) := pair_spec ((Finset.single_le_sum
    (f := fun k => J.pair _ _ _ (J.mols z k % 4194304) (J.mols z k / 4194304))
    (fun _ _ => Nat.zero_le _) (Finset.mem_range.2 hk)).trans_lt (row i hi).2)
  have ml (i) (hi : i < J.count z) := (mol_spec (q := J.mols z i) (Nat.mod_lt _ (by omega)) rfl
    fun e => by simpa [e, h.E_self] using (row i hi).1).resolve_right (not_not.2 h)
  --> ml : ∀ i < J.count z, IsEnd J.L J.N (J.mols z i % 4194304) ∧ IsEnd J.L J.N (J.mols z i / 4194304) ∧ z (2 * i + 8) % 2097152 < z (2 * i + 10) % 2097152 ∧ (J.Ok → J.Rep (z (2 * i + 8) % 2097152) (z (2 * i + 9) % 2097152) (J.mols z i % 4194304) (J.mols z i / 4194304))
  have ins : Inside J.L J.N (J.count z) (J.mols z) := ⟨h.top, fun i hi => (ml i hi).1, fun i hi => (ml i hi).2.1⟩
  refine ⟨ins, ⟨fun i hi => ?_, fun i hi a b => ?_, fun i hi k hk e a b => ?_⟩, fun i hi => (ml i hi).2.2.2 h,
    fun i hi => (ml i hi).2.2.1, stop, ?_⟩ <;> clear hz stop
  --> i : ℕ;  hi : i < J.count z
  --> ⊢ J.key (J.mols z i % 4194304) (J.mols z i % 4194304) < J.key (J.mols z i % 4194304) (J.mols z i / 4194304) ∧ J.key (J.mols z i / 4194304) (J.mols z i / 4194304) < J.key (J.mols z i % 4194304) (J.mols z i / 4194304)
  · obtain ⟨b, m⟩ := (ml i hi).2.2.2 h
    --> b : ℕ
    have := (row i hi).1
    --> this : 8388608 ≤ J.E (J.mols z i % 4194304) (J.mols z i / 4194304)
    simp only [key, h.E_self] at this ⊢
    --> ⊢ 0 + (J.mols z i % 4194304 + J.mols z i % 4194304) < J.E (J.mols z i % 4194304) (J.mols z i / 4194304) + (J.mols z i % 4194304 + J.mols z i / 4194304) ∧ 0 + (J.mols z i / 4194304 + J.mols z i / 4194304) < J.E (J.mols z i % 4194304) (J.mols z i / 4194304) + (J.mols z i % 4194304 + J.mols z i / 4194304)
    generalize J.mols z i % 4194304 = p, J.mols z i / 4194304 = n at *
    --> p n : ℕ;  this : 8388608 ≤ J.E p n
    --> ⊢ 0 + (p + p) < J.E p n + (p + n) ∧ 0 + (n + n) < J.E p n + (p + n)
    omega
  --> i : ℕ;  hi : i < J.count z;  a : J.mols z i % 4194304 ≠ 2097152;  b : J.mols z i / 4194304 ≠ 2097152
  --> ⊢ J.key (J.mols z i % 4194304) (J.mols z i / 4194304) < J.key (J.mols z i % 4194304) 2097152 ∧ J.key (J.mols z i % 4194304) (J.mols z i / 4194304) < J.key 2097152 (J.mols z i / 4194304)
  · obtain ⟨c, m⟩ := (ml i hi).2.2.2 h
    --> c : ℕ
    generalize J.mols z i % 4194304 = p, J.mols z i / 4194304 = n at *
    --> p n : ℕ;  a : p ≠ 2097152;  b : n ≠ 2097152
    --> ⊢ J.key p n < J.key p 2097152 ∧ J.key p n < J.key 2097152 n
    replace m : p < 1048576 ∧ n < 1048576 ∧ J.pot p n < J.R := by omega
    have h1 := h.pot_ghost m.1
    --> h1 : J.pot p 2097152 = J.R
    have h2 := (pot_comm ..).trans (h.pot_ghost m.2.1)
    --> h2 : J.pot 2097152 n = J.R
    simp only [key, pot] at m h1 h2 ⊢
    --> m : p < 1048576 ∧ n < 1048576 ∧ J.E p n / 8388608 < J.R;  h1 : J.E p 2097152 / 8388608 = J.R
    --> h2 : J.E 2097152 n / 8388608 = J.R
    --> ⊢ J.E p n + (p + n) < J.E p 2097152 + (p + 2097152) ∧ J.E p n + (p + n) < J.E 2097152 n + (2097152 + n)
    omega
  --> i : ℕ;  hi : i < J.count z;  k : ℕ;  hk : k < J.count z;  e : i ≠ k
  --> a : J.mols z i % 4194304 ≠ 2097152;  b : J.mols z k / 4194304 ≠ 2097152
  --> ⊢ J.key (J.mols z i % 4194304) (J.mols z i / 4194304) < J.key (J.mols z i % 4194304) (J.mols z k / 4194304) ∨ J.key (J.mols z k % 4194304) (J.mols z k / 4194304) < J.key (J.mols z i % 4194304) (J.mols z k / 4194304)
  · rcases e.lt_or_gt with m | m
    --> m : i < k
    · exact (min_lt_iff.1 ((pr k hk i m).1.2.resolve_right (not_or_intro a b))).symm
    --> m : k < i
    · exact min_lt_iff.1 ((pr i hi k m).1.1.resolve_right (not_or_intro a b))
  --> ⊢ 1048576 * form J.H J.A (cfg J.L J.N (J.count z) (J.mols z)) ≤ ↑(J.level (J.total z) (J.count z) (net (J.count z) (J.mols z)))
  generalize J.mols z = Q, J.count z = n, J.total z = T at *
  --> Q : ℕ → ℕ;  n T : ℕ
  --> hT : T = ∑ i ∈ Finset.range n, J.row n (fun x => Q x % 4194304) (fun x => Q x / 4194304) i
  --> row : ∀ i < n, 8388608 ≤ J.E (Q i % 4194304) (Q i / 4194304) ∧ J.inner (fun x => Q x % 4194304) (fun x => Q x / 4194304) i < 4503599627370496
  --> ml : ∀ i < n, IsEnd J.L J.N (Q i % 4194304) ∧ IsEnd J.L J.N (Q i / 4194304) ∧ … ∧ (J.Ok → J.Rep (z (2 * i + 8) % 2097152) (z (2 * i + 9) % 2097152) (Q i % 4194304) (Q i / 4194304))
  --> ins : Inside J.L J.N n Q  ⊢ 1048576 * form J.H J.A (cfg J.L J.N n Q) ≤ ↑(J.level T n (net n Q))
  have h1 : T + J.H * (net n Q * net n Q) ≤ 524288 * J.level T n (net n Q) + (n * n * 4398046511104 + J.R * (net n Q * net n Q)) :=
    tsub_le_iff_right.1 (Nat.lt_mul_div_succ _ (by omega)).le
  have h2 : 2 ^ 39 * form J.H J.A (cfg J.L J.N n Q) - (J.H - J.R) * net n Q ^ 2 ≤
      ∑ i ∈ Finset.range n, (J.row n (Q · % 4194304) (Q · / 4194304) i - n * 4398046511104 : ℝ) := by
    rw [h.form_eq ins, add_sub_cancel_left]
    --> ⊢ ∑ i ∈ Finset.range n, (↑(J.pot (Q i % 4194304) (Q i / 4194304)) + ∑ k ∈ Finset.range i, (↑(J.pot (Q i % 4194304) (Q k / 4194304)) + ↑(J.pot (Q k % 4194304) (Q i / 4194304)) - (↑(J.pot (Q i % 4194304) (Q k % 4194304)) + ↑(J.pot (Q i / 4194304) (Q k / 4194304))))) ≤ …
    refine Finset.sum_le_sum fun i hi => ?_
    --> i : ℕ;  hi : i ∈ Finset.range n  ⊢ … + … ≤ … - ↑n * 4398046511104
    rw [Finset.mem_range] at hi
    --> hi : i < n
    refine (add_le_add le_rfl (Finset.sum_le_sum (g := fun k => (J.pair (Q i % 4194304) (Q i / 4194304)
      (J.key (Q i % 4194304) (Q i / 4194304)) (Q k % 4194304) (Q k / 4194304) - 4398046511104 : ℝ)) fun k hk => ?_)).trans_eq ?_
    --> k : ℕ;  hk : k ∈ Finset.range i
    --> ⊢ … - … ≤ ↑(J.pair (Q i % 4194304) (Q i / 4194304) (J.key (Q i % 4194304) (Q i / 4194304)) (Q k % 4194304) (Q k / 4194304)) - 4398046511104
    · have := (Nat.cast_le (α := ℝ)).2 (pr i hi k (Finset.mem_range.1 hk)).2
      --> this : ↑(J.pot ((fun x => Q x % 4194304) i) (Q k / 4194304) + J.pot (Q k % 4194304) ((fun x => Q x / 4194304) i) + 4398046511104) ≤ ↑(J.pair ((fun x => Q x % 4194304) i) ((fun x => Q x / 4194304) i) (J.key ((fun x => Q x % 4194304) i) ((fun x => Q x / 4194304) i)) (Q k % 4194304) (Q k / 4194304) + (J.pot ((fun x => Q x % 4194304) i) (Q k % 4194304) + J.pot ((fun x => Q x / 4194304) i) (Q k / 4194304)))
      push_cast at this
      --> this : ↑(J.pot (Q i % 4194304) (Q k / 4194304)) + ↑(J.pot (Q k % 4194304) (Q i / 4194304)) + 4398046511104 ≤ ↑(J.pair (Q i % 4194304) (Q i / 4194304) (J.key (Q i % 4194304) (Q i / 4194304)) (Q k % 4194304) (Q k / 4194304)) + (↑(J.pot (Q i % 4194304) (Q k % 4194304)) + ↑(J.pot (Q i / 4194304) (Q k / 4194304)))
      linarith only [this]
    --> ⊢ … + ∑ i_1 ∈ Finset.range i, (↑(J.pair (Q i % 4194304) (Q i / 4194304) (J.key (Q i % 4194304) (Q i / 4194304)) (Q i_1 % 4194304) (Q i_1 / 4194304)) - 4398046511104) = …
    · rw [Job.row, if_pos (row i hi), inner, Finset.sum_sub_distrib, Finset.sum_const, Finset.card_range]
      --> ⊢ … + (∑ x ∈ Finset.range i, ↑(J.pair (Q i % 4194304) (Q i / 4194304) … (Q x % 4194304) (Q x / 4194304)) - i • 4398046511104) = ↑(J.pot (Q i % 4194304) (Q i / 4194304) + (n - i) * 4398046511104 + ∑ k ∈ Finset.range i, J.pair (Q i % 4194304) (Q i / 4194304) (J.key (Q i % 4194304) (Q i / 4194304)) (Q k % 4194304) (Q k / 4194304)) - ↑n * 4398046511104
      push_cast [Nat.cast_sub hi.le]
      --> ⊢ … = ↑(J.pot (Q i % 4194304) (Q i / 4194304)) + (↑n - ↑i) * 4398046511104 + ∑ x ∈ Finset.range i, ↑(J.pair (Q i % 4194304) (Q i / 4194304) … (Q x % 4194304) (Q x / 4194304)) - ↑n * 4398046511104
      ring
  rw [Finset.sum_sub_distrib, ← Nat.cast_sum, ← hT, Finset.sum_const, Finset.card_range, nsmul_eq_mul] at h2
  --> h2 : 2 ^ 39 * form J.H J.A (cfg J.L J.N n Q) - (↑J.H - ↑J.R) * ↑(net n Q) ^ 2 ≤ ↑T - ↑n * (↑n * 4398046511104)
  replace h1 := (Nat.cast_le (α := ℝ)).2 h1
  --> h1 : ↑(T + J.H * (net n Q * net n Q)) ≤ ↑(524288 * J.level T n (net n Q) + …)
  push_cast at h1
  --> h1 : ↑T + ↑J.H * (↑(net n Q) * ↑(net n Q)) ≤ 524288 * ↑(J.level T n (net n Q)) + (↑n * ↑n * 4398046511104 + ↑J.R * (↑(net n Q) * ↑(net n Q)))
  linarith only [h1, h2]

#pace
theorem Valid.exists_eq {z' : ℕ → ℕ} (h : J.Valid z) (h' : J.Valid z')
    (e : cfg J.L J.N (J.count z) (J.mols z) = cfg J.L J.N (J.count z') (J.mols z')) (hi : i < J.count z) :
    ∃ k < J.count z', z' (2 * k + 8) % 2097152 = z (2 * i + 8) % 2097152 ∧ z' (2 * k + 9) % 2097152 = z (2 * i + 9) % 2097152 := by
  obtain ⟨k, hk, a, b⟩ := h.stable.unique h'.stable (h.inside.charge_eq h'.inside e) hi
  --> k : ℕ;  hk : k < J.count z';  a : J.mols z' k % 4194304 = J.mols z i % 4194304
  --> b : J.mols z' k / 4194304 = J.mols z i / 4194304
  exact ⟨k, hk, (h.rep i hi).unique (a ▸ b ▸ h'.rep k hk)⟩

#pace
theorem Valid.unique {z' : ℕ → ℕ} (h : J.Valid z) (h' : J.Valid z')
    (e : cfg J.L J.N (J.count z) (J.mols z) = cfg J.L J.N (J.count z') (J.mols z')) (t) (ht : t < 2 * J.count z + 1) :
    z' (t + 8) % 2097152 = z (t + 8) % 2097152 ∧ z (t + 8) % 2097152 ≠ 2097151 := by
  have h1 {i k} (hi : i ≤ J.count z) (hk : k ≤ J.count z') (m : z' (2 * k + 8) % 2097152 = z (2 * i + 8) % 2097152) : i = k :=
    have le {z z' i k} (h : J.Valid z) (h' : J.Valid z') (e) := sorted_le (i := i) (k := k) (P := fun i => z (2 * i + 8) % 2097152)
      (P' := fun i => z' (2 * i + 8) % 2097152) h.sorted h'.sorted fun i hi => (h.exists_eq h' e hi).imp fun _ m => ⟨m.1, m.2.1⟩
    (le h h' e hi m).antisymm (le h' h e.symm hk m.symm)
  rcases Nat.lt_succ_iff_lt_or_eq.1 ht with m | rfl
  --> m : t < 2 * J.count z
  · obtain ⟨i, r⟩ := t.even_or_odd'
    --> i : ℕ;  r : t = 2 * i ∨ t = 2 * i + 1
    have hi : i < J.count z := by omega
    obtain ⟨k, hk, a, b⟩ := h.exists_eq h' e hi
    --> k : ℕ;  hk : k < J.count z';  a : z' (2 * k + 8) % 2097152 = z (2 * i + 8) % 2097152
    --> b : z' (2 * k + 9) % 2097152 = z (2 * i + 9) % 2097152
    obtain rfl := h1 hi.le hk.le a
    --> hk : i < J.count z';  a : z' (2 * i + 8) % 2097152 = z (2 * i + 8) % 2097152
    --> b : z' (2 * i + 9) % 2097152 = z (2 * i + 9) % 2097152
    obtain ⟨c, hc⟩ := h.rep i hi
    --> c : ℕ
    rcases r with rfl | rfl
    --> ht : 2 * i < 2 * J.count z + 1;  m : 2 * i < 2 * J.count z
    --> ⊢ z' (2 * i + 8) % 2097152 = z (2 * i + 8) % 2097152 ∧ z (2 * i + 8) % 2097152 ≠ 2097151
    · exact ⟨a, by omega⟩
    --> ht : 2 * i + 1 < 2 * J.count z + 1;  m : 2 * i + 1 < 2 * J.count z
    --> ⊢ z' (2 * i + 1 + 8) % 2097152 = z (2 * i + 1 + 8) % 2097152 ∧ z (2 * i + 1 + 8) % 2097152 ≠ 2097151
    · exact ⟨b, show z (2 * i + 9) % _ ≠ _ by omega⟩
  --> ht : 2 * J.count z < 2 * J.count z + 1
  --> ⊢ z' (2 * J.count z + 8) % 2097152 = z (2 * J.count z + 8) % 2097152 ∧ z (2 * J.count z + 8) % 2097152 ≠ 2097151
  · rw [h.stop.1, h1 le_rfl le_rfl (h'.stop.1.trans h.stop.1.symm)]
    --> ⊢ z' (2 * J.count z' + 8) % 2097152 = 1048576 ∧ 1048576 ≠ 2097151
    exact ⟨h'.stop.1, by omega⟩

#pace
theorem Ok.mean (h : J.Ok) {z : Draw → ℕ → ℕ} (hz : IsChain J.len z) {obs : ℕ → (ℕ → ℕ) → ℝ}
    {f : (Fin J.L × Fin J.N → ℤ) → ℝ} {S : ℝ} (hf : HasSum f S) (h0 : ∀ q, 0 ≤ f q)
    (ho : ∀ n Q, Inside J.L J.N n Q →
      0 ≤ obs n Q ∧ Real.exp (-kap * form J.H J.A (cfg J.L J.N n Q)) * obs n Q ≤ f (cfg J.L J.N n Q)) :
    Mean (fun d => J.eval (z d) obs) (9223372036854775808 * Real.exp (-(kap / 1048576 * J.k)) * S) := by
  have ok {z} (m : J.eval z obs ≠ 0) := (ite_ne_right_iff.1 m).1
  --> ok : ∀ {z : ℕ → ℕ}, J.eval z obs ≠ 0 → J.total z < 576460752303423488
  refine mean_of_fibres (fun d => cfg J.L J.N (J.count (z d)) (J.mols (z d))) (hf.mul_left _)
    (fun q => mul_nonneg (by positivity) (h0 q)) (fun d => ?_) (T := 2048) (R := 9223372036854775808) (by omega)
    (fun d d' e => by rw [hz.congr e]; exact ⟨rfl, rfl⟩) fun d hd => ?_
  --> d : Draw  ⊢ 0 ≤ J.eval (z d) obs
  · unfold eval
    --> ⊢ 0 ≤ if J.total (z d) < 576460752303423488 then ↑(J.len (J.level (J.total (z d)) (J.count (z d)) (net (J.count (z d)) (J.mols (z d))) + J.k - 16 * ∑ i ∈ Finset.range (2 * J.count (z d) + 1), z d (i + 8) / 2097152 % 262144)) * obs (J.count (z d)) (J.mols (z d)) else 0
    split_ifs with m
    --> m : J.total (z d) < 576460752303423488
    --> ⊢ 0 ≤ ↑(J.len (J.level (J.total (z d)) (J.count (z d)) (net (J.count (z d)) (J.mols (z d))) + J.k - 16 * ∑ i ∈ Finset.range (2 * J.count (z d) + 1), z d (i + 8) / 2097152 % 262144)) * obs (J.count (z d)) (J.mols (z d))
    exacts [mul_nonneg (Nat.cast_nonneg _) (ho _ _ (h.valid m).inside).1, le_rfl]
  --> d : Draw;  hd : J.eval (z d) obs ≠ 0
  --> ⊢ ∃ s, (∀ (d' : Draw), J.eval (z d') obs ≠ 0 → cfg J.L J.N (J.count (z d')) (J.mols (z d')) = cfg J.L J.N (J.count (z d)) (J.mols (z d)) → d' ∈ s) ∧ J.eval (z d) obs * law.real s ≤ … * f (cfg J.L J.N (J.count (z d)) (J.mols (z d)))
  have v := h.valid (ok hd)
  --> v : J.Valid (z d)
  obtain ⟨o1, o2⟩ := ho _ _ v.inside
  --> o1 : 0 ≤ obs (J.count (z d)) (J.mols (z d))
  --> o2 : Real.exp (-kap * form J.H J.A (cfg J.L J.N (J.count (z d)) (J.mols (z d)))) * obs (J.count (z d)) (J.mols (z d)) ≤ f (cfg J.L J.N (J.count (z d)) (J.mols (z d)))
  have h1 := (hz.prob d (by have := v.stop.2; omega) fun t ht => (v.unique v rfl t ht).2).trans
    (Finset.prod_le_prod (fun _ _ => by positivity) fun i _ => (div_le_iff₀' (by norm_num)).2 (h.len _))
  --> h1 : law.real {d' | ∀ i < 2 * J.count (z d) + 1, z d' (i + 8) % 2097152 = z d (i + 8) % 2097152} ≤ ∏ i ∈ Finset.range (2 * J.count (z d) + 1), Real.exp (-(kap / 1048576 * ↑(16 * (z d (i + 8) / 2097152 % 262144))))
  rw [← Real.exp_sum, Finset.sum_neg_distrib, ← Finset.mul_sum, ← Nat.cast_sum, ← Finset.mul_sum] at h1
  --> h1 : … ≤ Real.exp (-(kap / 1048576 * ↑(16 * ∑ i ∈ …, z d (i + 8) / 2097152 % 262144)))
  refine ⟨{d' | ∀ i < 2 * J.count (z d) + 1, z d' (i + 8) % 2097152 = z d (i + 8) % 2097152},
    fun d' m e t ht => (v.unique (h.valid (ok m)) e.symm t ht).1, ?_⟩
  --> ⊢ J.eval (z d) obs * law.real {d' | ∀ i < 2 * J.count (z d) + 1, z d' (i + 8) % 2097152 = z d (i + 8) % 2097152} ≤ …
  have h2 := v.energy
  --> h2 : 1048576 * form J.H J.A (cfg J.L J.N (J.count (z d)) (J.mols (z d))) ≤ ↑(J.level (J.total (z d)) (J.count (z d)) (net (J.count (z d)) (J.mols (z d))))
  rw [eval, if_pos (ok hd)]
  --> ⊢ ↑(J.len (J.level (J.total (z d)) (J.count (z d)) (net (J.count (z d)) (J.mols (z d))) + J.k - 16 * ∑ i ∈ Finset.range (2 * J.count (z d) + 1), z d (i + 8) / 2097152 % 262144)) * obs (J.count (z d)) (J.mols (z d)) * … ≤ …
  generalize J.level _ _ _ = l, 16 * ∑ i ∈ Finset.range (2 * J.count (z d) + 1), z d (i + 8) / 2097152 % 262144 = s at h1 h2 ⊢
  --> l s : ℕ;  h1 : … ≤ Real.exp (-(kap / 1048576 * ↑s))
  --> h2 : 1048576 * form J.H J.A (cfg J.L J.N (J.count (z d)) (J.mols (z d))) ≤ ↑l
  --> ⊢ ↑(J.len (l + J.k - s)) * obs (J.count (z d)) (J.mols (z d)) * … ≤ …
  have h3 : (l + J.k : ℝ) ≤ (l + J.k - s : ℕ) + s := by exact_mod_cast le_tsub_add
  refine (mul_le_mul (mul_le_mul_of_nonneg_right (h.len _) o1) h1 MeasureTheory.measureReal_nonneg (by positivity)).trans
    (le_trans ?_ (mul_le_mul_of_nonneg_left o2 (by positivity)))
  --> ⊢ 9223372036854775808 * Real.exp (-(kap / 1048576 * ↑(l + J.k - s))) * obs (J.count (z d)) (J.mols (z d)) * Real.exp (-(kap / 1048576 * ↑s)) ≤ … * (Real.exp (-kap * form J.H J.A …) * obs (J.count (z d)) (J.mols (z d)))
  rw [mul_right_comm, ← mul_assoc, mul_assoc _ (Real.exp _) (Real.exp _), mul_assoc _ (Real.exp _) (Real.exp _),
    ← Real.exp_add, ← Real.exp_add]
  --> ⊢ 9223372036854775808 * Real.exp (-(kap / 1048576 * ↑(l + J.k - s)) + -(kap / 1048576 * ↑s)) * obs (J.count (z d)) (J.mols (z d)) ≤ 9223372036854775808 * Real.exp (-(kap / 1048576 * ↑J.k) + -kap * …) * obs (J.count (z d)) (J.mols (z d))
  refine mul_le_mul_of_nonneg_right (mul_le_mul_of_nonneg_left (Real.exp_le_exp.2 ?_) (by norm_num)) o1
  --> ⊢ -(kap / 1048576 * ↑(l + J.k - s)) + -(kap / 1048576 * ↑s) ≤ -(kap / 1048576 * ↑J.k) + …
  linarith only [mul_le_mul_of_nonneg_left (add_le_add h2 h3) kap_pos.le]

end Job

#pace
/-- Removes the branches that only steer the C++ compiler. -/
theorem keep (p : Prop) [Decidable p] (y x : ℕ) : (if p then y else y + x % 1) = y := by simp [Nat.mod_one]

#pace
theorem len_le {e1 e2 : ℕ → ℕ} {h : ℝ} (he : ∀ i < 2048, e1 i ≤ 9223372036854775808 * Real.exp (-(h * 2048 * i)) ∧
    e2 i ≤ 4294967296 * Real.exp (-(h * i))) (l : ℕ) :
    ((if l < 4194304 then e1 (l / 2048 % 2048) / 4294967296 * e2 (l % 2048) +
      e1 (l / 2048 % 2048) % 4294967296 * e2 (l % 2048) / 4294967296 else 0 : ℕ) : ℝ) ≤
      9223372036854775808 * Real.exp (-(h * l)) := …  -- left out, as it's much like another proof

end

end DG.MC

end

section -- Cell.Wave



/-! The structure factor on the torus, and what it says about the dependence on the mass. -/

namespace DG.Cell

open Real Finset Matrix DG.Lat DG.Gauss

noncomputable section

variable {L : ℕ} {M M' k l : ℝ}

#pace
theorem covM_equiv {ι : Type} [Fintype ι] {P : Matrix ι ι ℝ} (e : ι ≃ ι) (h : P.submatrix e e = P) (i j : ι) :
    covM P (e i) (e j) = covM P i j := by
  rw [covM, of_apply, of_apply, eq_comm, ← (e.symm.arrowCongr (.refl ℤ)).tsum_eq]
  --> ⊢ (∑' (c : ι → ℤ), wt P ((e.symm.arrowCongr (Equiv.refl ℤ)) c) * (↑((e.symm.arrowCongr (Equiv.refl ℤ)) c i) * ↑((e.symm.arrowCongr (Equiv.refl ℤ)) c j))) / theta P = (∑' (q : ι → ℤ), wt P q * (↑(q (e i)) * ↑(q (e j)))) / theta P
  refine congrArg (· / _) (tsum_congr fun q => congrArg₂ _ ?_ rfl)
  --> q : ι → ℤ  ⊢ wt P ((e.symm.arrowCongr (Equiv.refl ℤ)) q) = wt P q
  conv_lhs => rw [← h]
  --> ⊢ wt (P.submatrix ⇑e ⇑e) ((e.symm.arrowCongr (Equiv.refl ℤ)) q) = wt P q
  rw [wt, wt, quad_eq, quad_eq]
  --> ⊢ rexp (-∑ i, ∑ j, toR … i * toR ((e.symm.arrowCongr (Equiv.refl ℤ)) q) j * P.submatrix (⇑e) (⇑e) i j) = rexp (-∑ i, ∑ j, toR q i * toR q j * P i j)
  exact congrArg (exp <| -·) (Fintype.sum_equiv e _ _ fun i => Fintype.sum_equiv e _ _ fun j => rfl)

#pace
theorem yy_nonneg (k : ℝ) : 0 ≤ yy k := sym_nonneg k

#pace
theorem yy_zero : yy 0 = 0 := by simp [yy]

def wave (L : ℕ) (k l : ℝ) : Matrix (Fin L × Fin L) (Fin L × Fin L) ℝ := of fun x y => cos (k * x.1 - k * y.1) * cos (l * x.2 - l * y.2)

def spec (P : Matrix (Fin L × Fin L) (Fin L × Fin L) ℝ) (k l : ℝ) : ℝ := (wave L k l * covM P).trace

def SS (M : ℝ) (L : ℕ) : ℝ → ℝ → ℝ := spec (kap • (torLap M L L)⁻¹)

def dressed (L : ℕ) (e : ℕ → ℝ) (k l : ℝ) : Matrix (Fin L × Fin L) (Fin L × Fin L) ℝ :=
  of fun x y => e x.1 * e y.1 * cos (k * x.1 - k * y.1) * (e x.2 * e y.2 * cos (l * x.2 - l * y.2))

def mode (e : ℕ → ℝ) (k l : ℝ) (a b : ℕ) (i : Bool × Bool) (x : Fin L × Fin L) : ℝ :=
  e x.1 * e x.2 * (cond i.1 cos sin (k * (x.1 + a : ℕ)) * cond i.2 cos sin (l * (x.2 + b : ℕ)))

#pace
theorem dressed_eq {e : ℕ → ℝ} (a b : ℕ) : dressed L e k l = ∑ i, vecMulVec (mode e k l a b i) (mode e k l a b i) := by
  ext x y
  --> x y : Fin L × Fin L
  --> ⊢ dressed L e k l x y = (∑ i, vecMulVec (mode e k l a b i) (mode e k l a b i)) x y
  rw [dressed, of_apply, ← add_sub_add_right_eq_sub _ _ (k * a), ← add_sub_add_right_eq_sub (l * x.2) _ (l * b), cos_sub, cos_sub]
  --> ⊢ e ↑x.1 * e ↑y.1 * (cos (k * ↑↑x.1 + k * ↑a) * cos (k * ↑↑y.1 + k * ↑a) + sin (k * ↑↑x.1 + k * ↑a) * sin (k * ↑↑y.1 + k * ↑a)) * (e ↑x.2 * e ↑y.2 * (cos (l * ↑↑x.2 + l * ↑b) * cos (l * ↑↑y.2 + l * ↑b) + sin (l * ↑↑x.2 + l * ↑b) * sin (l * ↑↑y.2 + l * ↑b))) = …
  simp only [Fintype.sum_prod_type, Fintype.sum_bool, Matrix.add_apply, vecMulVec_apply, mode, cond, Nat.cast_add, mul_add k, mul_add l]
  ring

#pace
theorem inv_posDef (hM : 0 < M) (L : ℕ) : (kap • (torLap M L L)⁻¹).PosDef := (torLap_posDef hM ..).inv.smul kap_pos

#pace
theorem SS_nonneg (hM : 0 < M) : 0 ≤ SS M L k l := by
  rw [SS, spec, show wave L k l = dressed L 1 k l by simp [wave, dressed], dressed_eq 0 0, Finset.sum_mul, trace_sum]
  --> ⊢ 0 ≤ ∑ i, (vecMulVec (mode 1 k l 0 0 i) (mode 1 k l 0 0 i) * covM (kap • (torLap M L L)⁻¹)).trace
  exact sum_nonneg fun _ _ => (trace_outer ..).trans_ge (psd_quad (covM_posSemidef (inv_posDef hM L)) _)

#pace
theorem torLap_shift [NeZero L] (z : Fin L × Fin L) : (torLap M L L).submatrix (Equiv.addLeft z) (Equiv.addLeft z) = torLap M L L := by
  ext x y
  --> x y : Fin L × Fin L
  --> ⊢ (torLap M L L).submatrix (⇑(Equiv.addLeft z)) (⇑(Equiv.addLeft z)) x y = torLap M L L x y
  simp [torLap, dif, rot₁, rot₂, one_apply, Prod.ext_iff, add_assoc]

#pace
theorem SS_symm (k l : ℝ) : SS M L k l = SS M L l k := by
  refine Fintype.sum_equiv (.prodComm ..) _ _ fun x => Fintype.sum_equiv (.prodComm ..) _ _ fun y =>
    congrArg₂ _ (mul_comm ..) (covM_equiv _ ?_ _ _).symm
  --> x y : Fin L × Fin L
  --> ⊢ (kap • (torLap M L L)⁻¹).submatrix ⇑(Equiv.prodComm (Fin L) (Fin L)) ⇑(Equiv.prodComm (Fin L) (Fin L)) = kap • (torLap M L L)⁻¹
  simp only [submatrix_smul, Pi.smul_apply, ← inv_submatrix_equiv]
  --> ⊢ kap • ((torLap M L L).submatrix ⇑(Equiv.prodComm (Fin L) (Fin L)) ⇑(Equiv.prodComm (Fin L) (Fin L)))⁻¹ = kap • (torLap M L L)⁻¹
  refine congrArg (kap • ·⁻¹) (ext fun x y => ?_)
  --> ⊢ (torLap M L L).submatrix (⇑(Equiv.prodComm (Fin L) (Fin L))) (⇑(Equiv.prodComm (Fin L) (Fin L))) x y = torLap M L L x y
  rw [submatrix_apply, torLap]
  --> ⊢ (M • 1 + (dif (rot₁ L L) + dif (rot₂ L L))) ((Equiv.prodComm (Fin L) (Fin L)) x) ((Equiv.prodComm (Fin L) (Fin L)) y) = (M • 1 + (dif (rot₁ L L) + dif (rot₂ L L))) x y
  nth_rw 1 [add_comm (dif _)]
  --> ⊢ (M • 1 + (dif (rot₂ L L) + dif (rot₁ L L))) … … = …
  simp [dif, rot₁, rot₂, one_apply, Prod.ext_iff, and_comm]

#pace
theorem sum_wave : ∑ k : Fin L, ∑ l : Fin L, wave L (2 * π * k / L) (2 * π * l / L) = (L * L : ℝ) • 1 := by
  have e (x y : Fin L) := sum_cos_sub x y 0
  --> e : ∀ (x y : Fin L), ∑ l, cos (2 * π * ↑↑l / ↑L * ↑↑x + (0 - 2 * π * ↑↑l / ↑L * ↑↑y)) = if x = y then ↑L * cos 0 else 0
  simp only [add_sub, add_zero] at e
  --> e : ∀ (x y : Fin L), ∑ x_1, cos (2 * π * ↑↑x_1 / ↑L * ↑↑x - 2 * π * ↑↑x_1 / ↑L * ↑↑y) = if x = y then ↑L * cos 0 else 0
  ext x y
  --> x y : Fin L × Fin L
  --> ⊢ (∑ k, ∑ l, wave L (2 * π * ↑↑k / ↑L) (2 * π * ↑↑l / ↑L)) x y = ((↑L * ↑L) • 1) x y
  simp only [wave, Matrix.sum_apply, of_apply, ← sum_mul_sum, e, ite_zero_mul_ite_zero]
  --> ⊢ (if x.1 = y.1 ∧ x.2 = y.2 then ↑L * cos 0 * (↑L * cos 0) else 0) = ((↑L * ↑L) • 1) x y
  simp [Prod.ext_iff, one_apply]

#pace
theorem torLap_wave (hk : Mom L k) (hl : Mom L l) : torLap M L L * wave L k l = (yy k + yy l + M) • wave L k l := by
  obtain ⟨⟨a, ha⟩, b, hb⟩ := And.intro hk hl
  --> a : ℕ;  ha : k = 2 * π * ↑a / ↑L;  b : ℕ;  hb : l = 2 * π * ↑b / ↑L
  refine ext fun x y => (torLap_mul (fun x => cos (k * x + -(k * y.1))) (fun x => cos (l * x + -(l * y.2))) x).trans ?_
  --> x y : Fin L × Fin L
  --> ⊢ (dif (finRotate L) *ᵥ fun x => cos (k * ↑↑x + -(k * ↑↑y.1))) x.1 * cos (l * ↑↑x.2 + -(l * ↑↑y.2)) + cos (k * ↑↑x.1 + -(k * ↑↑y.1)) * (M * cos (l * ↑↑x.2 + -(l * ↑↑y.2)) + (dif (finRotate L) *ᵥ fun x => cos (l * ↑↑x + -(l * ↑↑y.2))) x.2) = ((yy k + yy l + M) • wave L k l) x y
  simp only [ha, hb, dif_cos_nat, Matrix.smul_apply, wave, of_apply, smul_eq_mul, yy, sub_eq_add_neg]
  ring

#pace
theorem trace_inv (hM : 0 < M) (P : Matrix _ _ ℝ) : L * L * ((torLap M L L)⁻¹ * covM P).trace =
    ∑ k ∈ range L, ∑ l ∈ range L, (yy (2 * π * k / L) + yy (2 * π * l / L) + M)⁻¹ * spec P (2 * π * k / L) (2 * π * l / L) := by
  rw [← smul_eq_mul, ← trace_smul, ← smul_mul, ← mul_smul_one (L * L : ℝ) (_ : Matrix _ _ ℝ)⁻¹, ← sum_wave]
  --> ⊢ (((torLap M L L)⁻¹ * ∑ k, ∑ l, wave L (2 * π * ↑↑k / ↑L) (2 * π * ↑↑l / ↑L)) * covM P).trace = …
  simp only [Finset.mul_sum, Finset.sum_mul, trace_sum, sum_range]
  --> ⊢ ∑ x, ∑ i, ((torLap M L L)⁻¹ * wave L (2 * π * ↑↑x / ↑L) (2 * π * ↑↑i / ↑L) * covM P).trace = ∑ i, ∑ i_1, (yy (2 * π * ↑↑i / ↑L) + yy (2 * π * ↑↑i_1 / ↑L) + M)⁻¹ * spec P (2 * π * ↑↑i / ↑L) (2 * π * ↑↑i_1 / ↑L)
  refine sum_congr rfl fun k _ => sum_congr rfl fun l _ => ?_
  --> k : Fin L;  x✝¹ : k ∈ univ;  l : Fin L;  x✝ : l ∈ univ
  --> ⊢ ((torLap M L L)⁻¹ * wave L (2 * π * ↑↑k / ↑L) (2 * π * ↑↑l / ↑L) * covM P).trace = (yy (2 * π * ↑↑k / ↑L) + yy (2 * π * ↑↑l / ↑L) + M)⁻¹ * spec P (2 * π * ↑↑k / ↑L) (2 * π * ↑↑l / ↑L)
  rw [eq_inv_mul_iff_mul_eq₀ (add_pos_of_nonneg_of_pos (add_nonneg (yy_nonneg _) (yy_nonneg _)) hM).ne', ← smul_eq_mul, ← trace_smul,
    ← smul_mul, ← Matrix.mul_smul, ← torLap_wave ⟨_, rfl⟩ ⟨_, rfl⟩, nonsing_inv_mul_cancel_left _ _ (torLap_posDef hM L L).det_pos.ne'.isUnit, spec]

#pace
theorem tor_gain (hM : 0 < M) (hM' : 0 < M') : kap * (M' - M) * ∑ k ∈ range L, ∑ l ∈ range L, SS M L (2 * π * k / L) (2 * π * l / L) *
    ((yy (2 * π * k / L) + yy (2 * π * l / L) + M) * (yy (2 * π * k / L) + yy (2 * π * l / L) + M'))⁻¹ ≤
      L * L * (log (Ladder.ZC M' L) - log (Ladder.ZC M L)) := by
  have e (k l s) : (M' - M) * (s * ((yy k + yy l + M) * (yy k + yy l + M'))⁻¹) = (yy k + yy l + M)⁻¹ * s - (yy k + yy l + M')⁻¹ * s := by
    have := yy_nonneg k; have := yy_nonneg l; /-> this✝ : 0 ≤ yy k;  this : 0 ≤ yy l -/ field
  have h := log_theta_sub_le (inv_posDef hM L) (inv_posDef hM' L)
  --> h : log (theta (kap • (torLap M L L)⁻¹)) - log (theta (kap • (torLap M' L L)⁻¹)) ≤ ((kap • (torLap M' L L)⁻¹ - kap • (torLap M L L)⁻¹) * covM (kap • (torLap M L L)⁻¹)).trace
  simp only [sub_mul, trace_sub, smul_mul, trace_smul, smul_eq_mul] at h
  --> h : … ≤ kap * ((torLap M' L L)⁻¹ * covM (kap • (torLap M L L)⁻¹)).trace - kap * ((torLap M L L)⁻¹ * covM (kap • (torLap M L L)⁻¹)).trace
  simp only [mul_assoc kap, Finset.mul_sum _ _ (M' - M), e, sum_sub_distrib, ← trace_inv hM, ← trace_inv hM', Ladder.ZC, SS]
  --> ⊢ kap * (↑L * ↑L * ((torLap M L L)⁻¹ * covM (kap • (torLap M L L)⁻¹)).trace - ↑L * ↑L * ((torLap M' L L)⁻¹ * covM (kap • (torLap M L L)⁻¹)).trace) ≤ ↑L * ↑L * (log (theta (kap • (torLap M' L L)⁻¹)) - log (theta (kap • (torLap M L L)⁻¹)))
  linear_combination L * L * h

end

end DG.Cell

end

section -- Cell.Block


/-! Cutting the torus into cells with free boundaries lowers the covariance of the charges. -/

namespace DG.Cell

open Finset Matrix DG.Lat DG.Gauss

noncomputable section

section
variable {ι κ o : Type} [Fintype ι] [Fintype κ] [Fintype o] [DecidableEq o] {B : Matrix ι ι ℝ} {A : Matrix κ κ ℝ}

#pace
theorem quad_block (B : Matrix ι ι ℝ) (v : ι × o → ℝ) :
    v ⬝ᵥ (blockDiagonal fun _ => B) *ᵥ v = ∑ c, (fun x => v (x, c)) ⬝ᵥ B *ᵥ fun x => v (x, c) := by
  simp only [quad_eq, blockDiagonal_apply, Fintype.sum_prod_type, mul_ite, mul_zero, sum_ite_eq, mem_univ, if_true]
  --> ⊢ ∑ x, ∑ x_1, ∑ x_2, v (x, x_1) * v (x_2, x_1) * B x x_2 = ∑ x, ∑ i, ∑ j, v (i, x) * v (j, x) * B i j
  exact sum_comm

#pace
theorem cov_block (hB : B.PosDef) (hD : (blockDiagonal fun _ : o => B).PosDef) :
    covM (blockDiagonal fun _ : o => B) = blockDiagonal fun _ => covM B := by
  have w (Q : ι × o → ℤ) : wt (blockDiagonal fun _ => B) Q = ∏ c, wt B fun x => Q (x, c) := by
    rw [wt, quad_block, ← sum_neg_distrib, Real.exp_sum]; /-> ⊢ ∏ x, Real.exp (-((fun x_1 => toR Q (x_1, x)) ⬝ᵥ B *ᵥ fun x_1 => toR Q (x_1, x))) = ∏ c, wt B fun x => Q (x, c) -/ rfl
  --> w : ∀ (Q : ι × o → ℤ), wt (blockDiagonal fun x => B) Q = ∏ c, wt B fun x => Q (x, c)
  ext ⟨x, c⟩ ⟨y, d⟩
  --> x : ι;  c : o;  y : ι;  d : o
  --> ⊢ covM (blockDiagonal fun x => B) (x, c) (y, d) = blockDiagonal (fun x => covM B) (x, c) (y, d)
  let put (Q : ι × o → ℤ) (q : ι → ℤ) (p : ι × o) := if p.2 = c then q p.1 else Q p
  have k (Q q) : wt (blockDiagonal fun _ => B) (put Q q) * wt B (fun x => Q (x, c)) = wt (blockDiagonal fun _ => B) Q * wt B q := by
    simp only [w, ← prod_erase_mul _ _ (mem_univ c)]
    --> ⊢ (((∏ c ∈ univ.erase c, wt B fun x => put Q q (x, c)) * wt B fun x => put Q q (x, c)) * wt B fun x => Q (x, c)) = ((∏ c ∈ univ.erase c, wt B fun x => Q (x, c)) * wt B fun x => Q (x, c)) * wt B q
    rw [mul_right_comm]
    --> ⊢ ((… * wt B fun x => Q (x, c)) * wt B fun x => put Q q (x, c)) = …
    exact congrArg₂ (· * _ * ·) (prod_congr rfl fun _ h => by simp only [put, ne_of_mem_erase h, if_false]) (by simp only [put, if_true])
  --> k : ∀ (Q : ι × o → ℤ) (q : ι → ℤ), (wt (blockDiagonal fun x => B) (put Q q) * wt B fun x => Q (x, c)) = wt (blockDiagonal fun x => B) Q * wt B q
  have i (Q q) : put (put Q q) (fun x => Q (x, c)) = Q := funext fun ⟨_, _⟩ => by simp +contextual [put]
  have j (Q q x) : put Q q (x, c) = q x := if_pos rfl
  have t {α : Type} (f : α → α) (h : f.Involutive) (F : α → ℝ) : ∑' x, F x = ∑' x, F (f x) := (Equiv.tsum_eq (h.toPerm f) F).symm
  rw [blockDiagonal_apply', covM, of_apply, div_eq_iff (theta_pos hD).ne']
  --> ⊢ ∑' (q : ι × o → ℤ), wt (blockDiagonal fun x => B) q * (↑(q (x, c)) * ↑(q (y, d))) = (if c = d then covM B x y else 0) * theta (blockDiagonal fun x => B)
  split_ifs with e
  --> e : c = d  ⊢ … = covM B x y * theta (blockDiagonal fun x => B)
  · rw [← e, covM, of_apply, mul_comm, mul_div, eq_div_iff (theta_pos hB).ne', theta, theta,
      ← (hasSum_mul (((tame_apply _).mul (tame_apply _)).summable hD) (summable_wt hB)).tsum_eq,
      ← (hasSum_mul (summable_wt hD) (((tame_apply _).mul (tame_apply _)).summable hB)).tsum_eq,
      t (fun p : _ × _ => (put p.1 p.2, fun x => p.1 (x, c))) fun p => by simp only [i, j]]
    --> ⊢ ∑' (x_1 : (ι × o → ℤ) × (ι → ℤ)), wt (blockDiagonal fun x => B) (put x_1.1 x_1.2, fun x => x_1.1 (x, c)).1 * (↑((put x_1.1 x_1.2, fun x => x_1.1 (x, c)).1 (x, c)) * ↑((put x_1.1 x_1.2, fun x => x_1.1 (x, c)).1 (y, c))) * wt B (put x_1.1 x_1.2, fun x => x_1.1 (x, c)).2 = ∑' (b : (ι × o → ℤ) × (ι → ℤ)), wt (blockDiagonal fun x => B) b.1 * (wt B b.2 * (↑(b.2 x) * ↑(b.2 y)))
    refine tsum_congr fun p => ?_
    --> p : (ι × o → ℤ) × (ι → ℤ)
    --> ⊢ wt (blockDiagonal fun x => B) (put p.1 p.2, fun x => p.1 (x, c)).1 * (↑((put p.1 p.2, fun x => p.1 (x, c)).1 (x, c)) * ↑((put p.1 p.2, fun x => p.1 (x, c)).1 (y, c))) * wt B (put p.1 p.2, fun x => p.1 (x, c)).2 = wt (blockDiagonal fun x => B) p.1 * (wt B p.2 * (↑(p.2 x) * ↑(p.2 y)))
    simp only [j]
    --> ⊢ (wt (blockDiagonal fun x => B) (put p.1 p.2) * (↑(p.2 x) * ↑(p.2 y)) * wt B fun x => p.1 (x, c)) = …
    rw [mul_right_comm, k, mul_assoc]
  --> e : ¬c = d  ⊢ … = 0 * theta (blockDiagonal fun x => B)
  · rw [zero_mul, ← self_eq_neg, ← tsum_neg, t (fun Q => put Q fun x => -Q (x, c)) fun p => by simp only [i, j, neg_neg]]
    --> ⊢ ∑' (x_1 : ι × o → ℤ), wt (blockDiagonal fun x => B) (put x_1 fun x => -x_1 (x, c)) * (↑(put x_1 (fun x => -x_1 (x, c)) (x, c)) * ↑(put x_1 (fun x => -x_1 (x, c)) (y, d))) = ∑' (b : ι × o → ℤ), -(wt (blockDiagonal fun x => B) b * (↑(b (x, c)) * ↑(b (y, d))))
    refine tsum_congr fun Q => ?_
    --> Q : ι × o → ℤ
    --> ⊢ wt (blockDiagonal fun x => B) (put Q fun x => -Q (x, c)) * (↑(put Q (fun x => -Q (x, c)) (x, c)) * ↑(put Q (fun x => -Q (x, c)) (y, d))) = -(wt (blockDiagonal fun x => B) Q * (↑(Q (x, c)) * ↑(Q (y, d))))
    have n (q : ι → ℤ) : wt B (fun x => -q x) = wt B q := by simp [wt, quad_eq, toR]
    rw [mul_right_cancel₀ (wt_pos ..).ne' ((k ..).trans (congrArg _ (n _)))]
    --> ⊢ wt (blockDiagonal fun x => B) Q * … = …
    simp [put, Ne.symm e]

#pace
theorem cov_cells (hA : A.PosDef) (hB : B.PosDef) {e : ι × o → κ} (he : e.Injective)
    (h : ∀ v, v ⬝ᵥ A.submatrix e e *ᵥ v ≤ ∑ c, (fun x => v (x, c)) ⬝ᵥ B *ᵥ fun x => v (x, c)) (v : κ → ℝ) :
    ∑ c, (fun x => v (e (x, c))) ⬝ᵥ covM B *ᵥ (fun x => v (e (x, c))) ≤ v ⬝ᵥ covM A *ᵥ v := by
  have p : ((blockDiagonal fun _ => B) - A.submatrix e e).PosSemidef :=
    psd_of_quad (.sub (by rw [IsHermitian, blockDiagonal_conjTranspose, hB.1.eq]) (hA.1.submatrix e)) fun v => by
      --> v : ι × o → ℝ  ⊢ 0 ≤ v ⬝ᵥ ((blockDiagonal fun x => B) - A.submatrix e e) *ᵥ v
      rw [sub_mulVec, dotProduct_sub, quad_block]; /-> ⊢ 0 ≤ (∑ c, (fun x => v (x, c)) ⬝ᵥ B *ᵥ fun x => v (x, c)) - v ⬝ᵥ A.submatrix e e *ᵥ v -/ exact sub_nonneg.2 (h v)
  --> p : ((blockDiagonal fun x => B) - A.submatrix e e).PosSemidef
  have q := psd_quad (covM_anti (hA.submatrix he) p) (v ∘ e)
  --> q : 0 ≤ v ∘ e ⬝ᵥ (covM (A.submatrix e e) - covM (blockDiagonal fun x => B)) *ᵥ v ∘ e
  rw [sub_mulVec, dotProduct_sub, cov_block hB (pd_of_le (hA.submatrix he) p), quad_block, sub_nonneg] at q
  --> q : (∑ c, (fun x => (v ∘ e) (x, c)) ⬝ᵥ covM B *ᵥ fun x => (v ∘ e) (x, c)) ≤ v ∘ e ⬝ᵥ covM (A.submatrix e e) *ᵥ v ∘ e
  exact q.trans (covM_submatrix_le hA he v)

#pace
theorem inv_quad_le [DecidableEq κ] (hA : A.PosDef) (e : ι → κ) {v : ι → ℝ} {r : ℝ}
    (h : ∀ φ, 2 * (v ⬝ᵥ (φ ∘ e)) ≤ r + φ ⬝ᵥ A *ᵥ φ) : v ⬝ᵥ A⁻¹.submatrix e e *ᵥ v ≤ r := by
  obtain ⟨q, hq⟩ : ∃ q, ∀ φ, φ ⬝ᵥ q = (φ ∘ e) ⬝ᵥ v := ⟨∑ i, Pi.single (e i) (v i), fun φ => by
    --> φ : κ → ℝ  ⊢ φ ⬝ᵥ ∑ i, Pi.single (e i) (v i) = φ ∘ e ⬝ᵥ v
    simp only [dotProduct_sum, dotProduct_single]; /-> ⊢ ∑ x, φ (e x) * v x = φ ∘ e ⬝ᵥ v -/ rfl⟩
  have k := h (A⁻¹ *ᵥ q)
  --> k : 2 * v ⬝ᵥ (A⁻¹ *ᵥ q) ∘ e ≤ r + A⁻¹ *ᵥ q ⬝ᵥ A *ᵥ A⁻¹ *ᵥ q
  rwa [mulVec_inv hA, hq, show (A⁻¹ *ᵥ q) ∘ e = A⁻¹.submatrix e e *ᵥ v from funext fun _ => hq _, dotProduct_comm _ v, two_mul,
    add_le_add_iff_right] at k

end

variable {R L : ℕ} {μ M : ℝ} {g : ℕ → ℕ → ℝ}

def nxt (x : Fin R) : Fin R := ⟨min (x + 1) (R - 1), by have := x.2; /-> this : ↑x < R  ⊢ min (↑x + 1) (R - 1) < R -/ omega⟩

def fld (z : Fin (R + R)) : Fin R := ⟨min z (R + R - (z + 1)), by omega⟩

def cd (x y : Fin L) : ℕ := min (max x.1 y - min x.1 y) (L - (max x.1 y - min x.1 y))

/-- The sum of `f` over the distances from `x` to `y` and to its mirror image. -/
def img (R : ℕ) (f : ℕ → ℝ) (x y : ℕ) : ℝ := f (max x y - min x y) + f (min (x + y + 1) (R + R - (x + y + 1)))

def neu (g : ℕ → ℕ → ℝ) (R : ℕ) : Matrix (Fin R × Fin R) (Fin R × Fin R) ℝ :=
  of fun x y => img R (fun a => img R (g a) x.2 y.2) x.1 y.1

def Dom (g : ℕ → ℕ → ℝ) (μ : ℝ) (L : ℕ) : Prop :=
  0 < μ ∧ ∀ v, v ⬝ᵥ (torLap μ L L)⁻¹ *ᵥ v ≤ ∑ x, ∑ y, v x * v y * g (cd x.1 y.1) (cd x.2 y.2)

#pace
theorem sum_fld (F : Fin R → Fin (R + R) → ℝ) : ∑ z, F (fld z) z = ∑ x, (F x (.castAdd R x) + F x (.natAdd R x.rev)) := by
  rw [Fin.sum_univ_add, sum_add_distrib]
  --> ⊢ ∑ i, F (fld (Fin.castAdd R i)) (Fin.castAdd R i) + ∑ i, F (fld (Fin.natAdd R i)) (Fin.natAdd R i) = ∑ x, F x (Fin.castAdd R x) + ∑ x, F x (Fin.natAdd R x.rev)
  nth_rw 2 [← Equiv.sum_comp Fin.revPerm]
  --> ⊢ … + ∑ i, F (fld (Fin.natAdd R (Fin.revPerm i))) (Fin.natAdd R (Fin.revPerm i)) = …
  refine congrArg₂ _ ?_ ?_ <;> exact sum_congr rfl fun x _ => congrArg (F · _) (Fin.ext (by dsimp [fld, Fin.revPerm]; omega))

#pace
theorem sum_img (F : Fin R → Fin R → ℕ → ℝ) : ∑ z, ∑ w, F (fld z) (fld w) (cd z w) = 2 * ∑ x, ∑ y, img R (F x y) x y := by
  have e (x z) := sum_fld fun y w => F x y (cd z w)
  --> e : ∀ (x : Fin R) (z : Fin (R + R)), ∑ z_1, F x (fld z_1) (cd z z_1) = ∑ x_1, (F x x_1 (cd z (Fin.castAdd R x_1)) + F x x_1 (cd z (Fin.natAdd R x_1.rev)))
  rw [sum_fld fun x z => ∑ w, F x (fld w) (cd z w)]
  --> ⊢ ∑ x, (∑ w, F x (fld w) (cd (Fin.castAdd R x) w) + ∑ w, F x (fld w) (cd (Fin.natAdd R x.rev) w)) = 2 * ∑ x, ∑ y, img R (F x y) ↑x ↑y
  simp only [e, two_mul, ← sum_add_distrib, img]
  refine sum_congr rfl fun x _ => sum_congr rfl fun y _ => congrArg₂ _ ?_ ((add_comm ..).trans ?_) <;>
    refine congrArg₂ (F x y · + F x y ·) ?_ ?_ <;> dsimp [cd] <;> omega

#pace
theorem sum_nxt (f : Fin R → ℝ) : ∑ z, (f (fld (finRotate _ z)) - f (fld z)) ^ 2 = 2 * ∑ x, (f (nxt x) - f x) ^ 2 := by
  have e (z : Fin (R + R)) := eq_finRotate.1 (refl (finRotate _ z))
  --> e : ∀ (z : Fin (R + R)), ↑((finRotate (R + R)) z) = ↑z + 1 ∨ ↑((finRotate (R + R)) z) = 0 ∧ ↑z + 1 = R + R
  rw [sum_fld fun x z => (f (fld (finRotate _ z)) - f x) ^ 2, sum_add_distrib, two_mul]
  --> ⊢ ∑ x, (f (fld ((finRotate (R + R)) (Fin.castAdd R x))) - f x) ^ 2 + ∑ x, (f (fld ((finRotate (R + R)) (Fin.natAdd R x.rev))) - f x) ^ 2 = ∑ x, (f (nxt x) - f x) ^ 2 + ∑ x, (f (nxt x) - f x) ^ 2
  nth_rw 2 [← Equiv.sum_comp (finRotate R)]
  --> ⊢ … + ∑ i, (f (fld ((finRotate (R + R)) (Fin.natAdd R ((finRotate R) i).rev))) - f ((finRotate R) i)) ^ 2 = …
  refine congrArg₂ _ (sum_congr rfl fun x _ => ?_) (sum_congr rfl fun x _ => ?_)
  --> x : Fin R;  x✝ : x ∈ univ
  --> ⊢ (f (fld ((finRotate (R + R)) (Fin.castAdd R x))) - f x) ^ 2 = (f (nxt x) - f x) ^ 2
  · rw [show fld _ = nxt x from Fin.ext (by have := e (.castAdd R x); dsimp [fld, nxt] at this ⊢; /-> this : ↑((finRotate (R + R)) (Fin.castAdd R x)) = ↑x + 1 ∨ ↑((finRotate (R + R)) (Fin.castAdd R x)) = 0 ∧ ↑x + 1 = R + R  ⊢ min (↑…) (R + R - (↑((finRotate (R + R)) (Fin.castAdd R x)) + 1)) = min (↑x + 1) (R - 1) -/ omega)]
  --> x : Fin R;  x✝ : x ∈ univ
  --> ⊢ (f (fld ((finRotate (R + R)) (Fin.natAdd R ((finRotate R) x).rev))) - f ((finRotate R) x)) ^ 2 = (f (nxt x) - f x) ^ 2
  have h := And.intro (eq_finRotate.1 (refl (finRotate _ x))) (e (.natAdd R (finRotate R x).rev))
  --> h : (↑((finRotate R) x) = ↑x + 1 ∨ ↑((finRotate R) x) = 0 ∧ ↑x + 1 = R) ∧ (↑((finRotate (R + R)) (Fin.natAdd R ((finRotate R) x).rev)) = ↑(Fin.natAdd R ((finRotate R) x).rev) + 1 ∨ ↑((finRotate (R + R)) (Fin.natAdd R ((finRotate R) x).rev)) = 0 ∧ ↑(Fin.natAdd R ((finRotate R) x).rev) + 1 = R + R)
  generalize finRotate (R + R) _ = z at h
  --> z : Fin (R + R);  h : … ∧ (↑z = … ∨ ↑z = 0 ∧ …)
  --> ⊢ (f (fld z) - f ((finRotate R) x)) ^ 2 = (f (nxt x) - f x) ^ 2
  generalize finRotate R x = y at h
  --> y : Fin R
  --> h : (↑y = ↑x + 1 ∨ ↑y = 0 ∧ ↑x + 1 = R) ∧ (↑z = ↑(Fin.natAdd R y.rev) + 1 ∨ ↑z = 0 ∧ ↑(Fin.natAdd R y.rev) + 1 = R + R)
  --> ⊢ (f (fld z) - f y) ^ 2 = (f (nxt x) - f x) ^ 2
  obtain ⟨a, b⟩ | ⟨a, b⟩ : fld z = x ∧ nxt x = y ∨ fld z = y ∧ nxt x = x := by simp only [Fin.ext_iff, fld, nxt]; dsimp at h; /-> h : (↑y = ↑x + 1 ∨ ↑y = 0 ∧ ↑x + 1 = R) ∧ (↑z = R + (R - (↑y + 1)) + 1 ∨ ↑z = 0 ∧ R + (R - (↑y + 1)) + 1 = R + R)  ⊢ min (↑z) (R + R - (↑z + 1)) = ↑x ∧ min (↑x + 1) (R - 1) = ↑y ∨ min (↑z) (R + R - (↑z + 1)) = ↑y ∧ min (↑x + 1) (R - 1) = ↑x -/ omega
  all_goals rw [a, b]; ring

#pace
theorem Dom.legendre (h : Dom g μ (R + R)) (v φ : Fin R × Fin R → ℝ) : 2 * (v ⬝ᵥ φ) ≤
    v ⬝ᵥ neu g R *ᵥ v + ∑ x, ((φ (nxt x.1, x.2) - φ x) ^ 2 + (φ (x.1, nxt x.2) - φ x) ^ 2 + μ * φ x ^ 2) := by
  have k := sub_le_iff_le_add'.1 ((sub_le_sub_left (h.2 fun x => v (fld x.1, fld x.2)) _).trans
    (Lat.legendre (torLap_posDef h.1 ..) (fun x => φ (fld x.1, fld x.2)) _))
  --> k : (2 * (fun x => φ (fld x.1, fld x.2)) ⬝ᵥ fun x => v (fld x.1, fld x.2)) ≤ ∑ x, ∑ y, v (fld x.1, fld x.2) * v (fld y.1, fld y.2) * g (cd x.1 y.1) (cd x.2 y.2) + (fun x => φ (fld x.1, fld x.2)) ⬝ᵥ torLap μ (R + R) (R + R) *ᵥ fun x => φ (fld x.1, fld x.2)
  have s (f : Fin R → ℝ) : ∑ z, f (fld z) = 2 * ∑ x, f x := by rw [sum_fld fun x _ => f x, sum_add_distrib, two_mul]
  have t (F : Fin R → Fin (R + R) → ℝ) {G : Fin R → ℝ} (h : ∀ x, ∑ w, F x w = 2 * G x) : ∑ z, ∑ w, F (fld z) w = 2 * (2 * ∑ x, G x) := by
    simp only [h, ← mul_sum, s]
  have q : ∑ z, ∑ z', ∑ w, ∑ w', v (fld z, fld z') * v (fld w, fld w') * g (cd z w) (cd z' w') = 2 * (2 * (v ⬝ᵥ neu g R *ᵥ v)) := by
    refine ((sum_congr rfl fun _ _ => sum_comm).trans (sum_img fun x y a => ∑ z, ∑ w, v (x, fld z) * v (y, fld w) * g a (cd z w))).trans ?_
    --> ⊢ 2 * ∑ x, ∑ y, img R (fun a => ∑ z, ∑ w, v (x, fld z) * v (y, fld w) * g a (cd z w)) ↑x ↑y = 2 * (2 * v ⬝ᵥ neu g R *ᵥ v)
    have e (x y a) := sum_img fun z w b => v (x, z) * v (y, w) * g a b
    --> e : ∀ (x y : Fin R) (a : ℕ), ∑ z, ∑ w, v (x, fld z) * v (y, fld w) * g a (cd z w) = 2 * ∑ x_1, ∑ y_1, img R (fun b => v (x, x_1) * v (y, y_1) * g a b) ↑x_1 ↑y_1
    simp only [e, quad_eq, Fintype.sum_prod_type, neu, of_apply, img, ← mul_add, ← sum_add_distrib, ← mul_sum]
    exact congrArg _ (congrArg _ (sum_congr rfl fun _ _ => sum_comm))
  rw [torLap_quad, dotProduct] at k
  --> k : 2 * ∑ i, φ (fld i.1, fld i.2) * v (fld i.1, fld i.2) ≤ … + ∑ x, ((φ (fld ((finRotate (R + R)) x.1, x.2).1, fld ((finRotate (R + R)) x.1, x.2).2) - φ (fld x.1, fld x.2)) ^ 2 + (φ (fld (x.1, (finRotate (R + R)) x.2).1, fld (x.1, (finRotate (R + R)) x.2).2) - φ (fld x.1, fld x.2)) ^ 2 + μ * φ (fld x.1, fld x.2) ^ 2)
  rw [dotProduct_comm, dotProduct]
  --> ⊢ 2 * ∑ i, φ i * v i ≤ …
  simp only [sum_add_distrib, Fintype.sum_prod_type] at k ⊢
  --> k : 2 * ∑ x, ∑ x_1, φ (fld x, fld x_1) * v (fld x, fld x_1) ≤ ∑ x, ∑ x_1, ∑ x_2, ∑ x_3, v (fld x, fld x_1) * v (fld x_2, fld x_3) * g (cd x x_2) (cd x_1 x_3) + (∑ x, ∑ x_1, (φ (fld ((finRotate (R + R)) x), fld x_1) - φ (fld x, fld x_1)) ^ 2 + ∑ x, ∑ x_1, (φ (fld x, fld ((finRotate (R + R)) x_1)) - φ (fld x, fld x_1)) ^ 2 + ∑ x, ∑ x_1, μ * φ (fld x, fld x_1) ^ 2)
  --> ⊢ 2 * ∑ x, ∑ y, φ (x, y) * v (x, y) ≤ v ⬝ᵥ neu g R *ᵥ v + (∑ x, ∑ x_1, (φ (nxt x, x_1) - φ (x, x_1)) ^ 2 + ∑ x, ∑ x_1, (φ (x, nxt x_1) - φ (x, x_1)) ^ 2 + ∑ x, ∑ y, μ * φ (x, y) ^ 2)
  linear_combination (k + q - 2 * t _ (fun x => s fun y => φ (x, y) * v (x, y)) + t _ (fun x => s fun y => μ * φ (x, y) ^ 2) +
    t _ (fun x => sum_nxt fun y => φ (x, y)) + (sum_comm.trans (t _ fun y => sum_nxt fun x => φ (x, y))).trans (congrArg _ (congrArg _ sum_comm))) / 4

#pace
theorem Dom.cells {o : Type} [Fintype o] (h : Dom g μ (R + R)) (hM : μ ≤ M) {e : (Fin R × Fin R) × o → Fin L × Fin L}
    (he : e.Injective) (a b : o → ℕ) (ha : ∀ p, (e p).1.1 = p.1.1 + a p.2) (hb : ∀ p, (e p).2.1 = p.1.2 + b p.2) (v : _ → ℝ) :
    v ⬝ᵥ (kap • (torLap M L L)⁻¹).submatrix e e *ᵥ v ≤ ∑ c, (fun x => v (x, c)) ⬝ᵥ (kap • neu g R) *ᵥ fun x => v (x, c) := by
  have M0 := h.1.trans_le hM
  --> M0 : 0 < M
  simp only [submatrix_smul, Pi.smul_apply, smul_mulVec, dotProduct_smul, ← smul_sum]
  --> ⊢ kap • (v ⬝ᵥ (torLap M L L)⁻¹.submatrix e e *ᵥ v) ≤ kap • ∑ x, (fun x_1 => v (x_1, x)) ⬝ᵥ neu g R *ᵥ fun x_1 => v (x_1, x)
  refine mul_le_mul_of_nonneg_left (inv_quad_le (torLap_posDef M0 ..) e fun φ => ?_) kap_pos.le
  --> φ : Fin L × Fin L → ℝ
  --> ⊢ 2 * v ⬝ᵥ φ ∘ e ≤ (∑ x, (fun x_1 => v (x_1, x)) ⬝ᵥ neu g R *ᵥ fun x_1 => v (x_1, x)) + φ ⬝ᵥ torLap M L L *ᵥ φ
  rw [dotProduct, Fintype.sum_prod_type_right, mul_sum, torLap_quad]
  --> ⊢ ∑ i, 2 * ∑ x, v (x, i) * (φ ∘ e) (x, i) ≤ … + ∑ x, ((φ ((finRotate L) x.1, x.2) - φ x) ^ 2 + (φ (x.1, (finRotate L) x.2) - φ x) ^ 2 + M * φ x ^ 2)
  refine le_trans ?_ (add_le_add le_rfl (sum_le_univ_sum_of_nonneg (s := .map ⟨e, he⟩ univ) fun _ => by positivity))
  --> ⊢ … ≤ … + ∑ x ∈ Finset.map { toFun := e, inj' := he } univ, …
  rw [sum_map, Fintype.sum_prod_type_right, ← sum_add_distrib]
  refine sum_le_sum fun c _ => (h.legendre ..).trans (add_le_add le_rfl (sum_le_sum fun x _ => ?_))
  --> c : o;  x✝¹ : c ∈ univ;  x : Fin R × Fin R;  x✝ : x ∈ univ  ⊢ (long)
  have k {x y z} (h : y = z ∨ y = x) : (φ y - φ x) ^ 2 ≤ (φ z - φ x) ^ 2 := by rcases h with rfl | rfl <;> simp [sq_nonneg]
  refine add_le_add_three (k ?_) (k ?_) (mul_le_mul_of_nonneg_right hM (sq_nonneg _))
  --> ⊢ e ((nxt x.1, x.2), c) = ((finRotate L) ({ toFun := e, inj' := he } (x, c)).1, ({ toFun := e, inj' := he } (x, c)).2) ∨ e ((nxt x.1, x.2), c) = e (x, c)
  all_goals simp only [Prod.ext_iff, eq_finRotate]; simp only [Fin.ext_iff, Function.Embedding.coeFn_mk, ha, hb, nxt, and_true, true_and]; omega

#pace
theorem Dom.one (h : Dom g μ (R + R)) (hM : μ ≤ M) : (kap • neu g R - kap • (torLap M R R)⁻¹).PosSemidef := by
  refine psd_of_quad ((herm_of_apply fun x y => ?_).sub (inv_posDef (h.1.trans_le hM) _).1) fun v => ?_
  --> x y : Fin R × Fin R  ⊢ (kap • neu g R) x y = (kap • neu g R) y x
  · have e (f x y) : img R f x y = img R f y x := by rw [img, max_comm, min_comm, add_comm x, img]
    simp only [Matrix.smul_apply, neu, of_apply, e _ x.1 y.1, e _ x.2 y.2]
  --> v : Fin R × Fin R → ℝ  ⊢ 0 ≤ v ⬝ᵥ (kap • neu g R - kap • (torLap M R R)⁻¹) *ᵥ v
  rw [sub_mulVec, dotProduct_sub, sub_nonneg]
  --> ⊢ v ⬝ᵥ (kap • (torLap M R R)⁻¹) *ᵥ v ≤ v ⬝ᵥ (kap • neu g R) *ᵥ v
  simpa only [quad_eq, Fintype.sum_prod_type (α₂ := Unit), Fintype.sum_unique (ι := Unit), submatrix_apply] using
    h.cells (o := Unit) hM Prod.fst_injective 0 0 (fun _ => rfl) (fun _ => rfl) (v ·.1)

#pace
theorem Dom.posDef (h : Dom g μ (R + R)) : (kap • neu g R).PosDef :=
  pd_of_le (inv_posDef h.1 _) (h.one le_rfl)

#pace
theorem Dom.waves (h : Dom g μ (R + R)) (hM : μ ≤ M) (L : ℕ) (w : ZMod R → ℝ) (k l : ℝ) :
    (L / R : ℕ) ^ 2 * (dressed R (w ·) k l * covM (kap • neu g R)).trace ≤ (dressed L (w ·) k l * covM (kap • (torLap M L L)⁻¹)).trace := by
  let i (x : Fin R) (c : Fin (L / R)) : Fin L := (finProdFinEquiv (c, x)).castLE (L.div_mul_le_self R)
  let e (p : (Fin R × Fin R) × _ × _) := (i p.1.1 p.2.1, i p.1.2 p.2.2)
  have he : e.Injective := fun p q => by simp +contextual only [e, i, Prod.ext_iff, Fin.castLE_inj, Equiv.apply_eq_iff_eq, and_self, implies_true]
  have n (a : ℝ) : (L / R : ℕ) ^ 2 * a = ∑ _ : Fin (L / R) × Fin (L / R), a := by simp [sq]
  --> n : ∀ (a : ℝ), ↑(L / R) ^ 2 * a = ∑ x, a
  rw [n, sum_congr rfl fun c _ => by rw [dressed_eq (R * c.1) (R * c.2)], dressed_eq 0 0]
  --> ⊢ ∑ c, ((∑ i, vecMulVec (mode (fun x => w ↑x) k l (R * ↑c.1) (R * ↑c.2) i) (mode (fun x => w ↑x) k l (R * ↑c.1) (R * ↑c.2) i)) * covM (kap • neu g R)).trace ≤ ((∑ i, vecMulVec (mode (fun x => w ↑x) k l 0 0 i) (mode (fun x => w ↑x) k l 0 0 i)) * covM (kap • (torLap M L L)⁻¹)).trace
  simp only [Finset.sum_mul, trace_sum, trace_outer]
  --> ⊢ ∑ x, ∑ x_1, mode (fun x => w ↑x) k l (R * ↑x.1) (R * ↑x.2) x_1 ⬝ᵥ covM (kap • neu g R) *ᵥ mode (fun x => w ↑x) k l (R * ↑x.1) (R * ↑x.2) x_1 ≤ ∑ x, mode (fun x => w ↑x) k l 0 0 x ⬝ᵥ covM (kap • (torLap M L L)⁻¹) *ᵥ mode (fun x => w ↑x) k l 0 0 x
  refine sum_comm.trans_le (sum_le_sum fun j _ => (cov_cells (inv_posDef (h.1.trans_le hM) _) h.posDef he
    (h.cells hM he (R * ·.1) (R * ·.2) (fun _ => rfl) fun _ => rfl) _).trans_eq' ?_)
  --> j : Bool × Bool;  x✝ : j ∈ univ
  --> ⊢ (∑ c, (fun x => mode (fun x => w ↑x) k l 0 0 j (e (x, c))) ⬝ᵥ covM (kap • neu g R) *ᵥ fun x => mode (fun x => w ↑x) k l 0 0 j (e (x, c))) = ∑ x, mode (fun x => w ↑x) k l (R * ↑x.1) (R * ↑x.2) j ⬝ᵥ covM (kap • neu g R) *ᵥ mode (fun x => w ↑x) k l (R * ↑x.1) (R * ↑x.2) j
  have r (x c) : ((i x c).1 : ZMod R) = x.1 := by simp [i]
  simp only [mode, e, r]
  --> ⊢ (∑ x, (fun x_1 => w ↑↑x_1.1 * w ↑↑x_1.2 * ((bif j.1 then Real.cos else Real.sin) (k * ↑(↑(i x_1.1 x.1) + 0)) * (bif j.2 then Real.cos else Real.sin) (l * ↑(↑(i x_1.2 x.2) + 0)))) ⬝ᵥ covM (kap • neu g R) *ᵥ fun x_1 => w ↑↑x_1.1 * w ↑↑x_1.2 * ((bif j.1 then Real.cos else Real.sin) (k * ↑(↑(i x_1.1 x.1) + 0)) * (bif j.2 then Real.cos else Real.sin) (l * ↑(↑(i x_1.2 x.2) + 0)))) = …
  rfl

end

end DG.Cell

end

section -- Cell.Form



/-! Quadratic forms in the charges, and their rounding. -/

namespace DG.Cell

open Matrix Finset DG.MC DG.Lat

def qf {ι : Type} [Fintype ι] (q : ι → ℝ) (K : ι → ι → ℝ) : ℝ := ∑ x, ∑ y, q x * q y * K x y

#pace
theorem rounded {ι : Type} [Fintype ι] [DecidableEq ι] {K K' : ι → ι → ℝ} {s c : ℝ} (hs : s = 1 ∨ s = -1) (hc : 0 < c)
    (h : ∀ x y, |K' x y - (c * K x y + s * (if x = y then Fintype.card ι else 0 : ℕ))| ≤ 1) (q : ι → ℝ) :
    s * qf q K ≤ s * qf q (K' · · / c) := by
  have h1 (x y) : s * (c * (q x * q y * K x y)) + (if x = y then Fintype.card ι else 0 : ℕ) * (q x * q y) ≤
      s * (q x * q y * K' x y) + (q x * q x + q y * q y) / 2 := by
    obtain ⟨a, b⟩ := abs_le.1 (h x y)
    --> a : -1 ≤ K' x y - (c * K x y + s * ↑(if x = y then Fintype.card ι else 0))
    --> b : K' x y - (c * K x y + s * ↑(if x = y then Fintype.card ι else 0)) ≤ 1
    linear_combination (norm := rcases hs with rfl | rfl <;> exact le_of_eq (by ring)) (q x + s * q y) ^ 2 / 4 * a + (q x - s * q y) ^ 2 / 4 * b
  simp only [qf, mul_div, ← sum_div, le_div_iff₀' hc, mul_left_comm c]
  --> ⊢ s * (c * ∑ x, ∑ y, q x * q y * K x y) ≤ s * ∑ i, ∑ i_1, q i * q i_1 * K' i i_1
  simpa [sum_add_distrib, ← sum_div, ← mul_sum] using sum_le_sum (s := univ) fun x _ => sum_le_sum (s := univ) fun y _ => h1 x y

variable {L N n : ℕ} {Q : ℕ → ℕ}

#pace
theorem sum_like (h : Inside L N n Q) (D : ℕ → ℕ → ℕ → ℕ → ℕ) (hD : ∀ x y u v, D x y u v = D u v x y) (C : ℕ) :
    let g (a b) := if max a b = 2097152 then C else D (a % (2 * L)) (a / (2 * L)) (b % (2 * L)) (b / (2 * L))
    let X (i a b) : ℕ := g a (Q i % 4194304) + g b (Q i / 4194304) + 2 * ∑ k ∈ range i, (g a (Q k % 4194304) + g b (Q k / 4194304))
    ∑ i ∈ range n, (X i (Q i % 4194304) (Q i / 4194304) - X i (Q i / 4194304) (Q i % 4194304) : ℝ) =
      qf (toR (cfg L N n Q)) fun x y => D x.1 x.2 y.1 y.2 - C := by
  intro g X
  --> g : ℕ → ℕ → ℕ;  X : ℕ → ℕ → ℕ → ℕ
  --> ⊢ ∑ i ∈ range n, (↑(X i (Q i % 4194304) (Q i / 4194304)) - ↑(X i (Q i / 4194304) (Q i % 4194304))) = qf (toR (cfg L N n Q)) fun x y => ↑(D ↑x.1 ↑x.2 ↑y.1 ↑y.2) - ↑C
  have s (a b) : g a b = g b a := by simp only [g, max_comm a, hD (a % _)]
  have lt (x : Fin L × Fin N) : code x < 2097152 := by have := (code_lt x).trans h.top; /-> this : code x < 1048576 -/ omega
  refine Eq.trans ?_ ((h.sum₂ (g · · - C) fun a ha => ?_).symm.trans ?_)
  --> ⊢ … = ∑ i ∈ range n, ∑ k ∈ range n, (↑(g (Q i % 4194304) (Q k % 4194304)) - ↑C - (↑(g (Q i % 4194304) (Q k / 4194304)) - ↑C) - (↑(g (Q i / 4194304) (Q k % 4194304)) - ↑C - (↑(g (Q i / 4194304) (Q k / 4194304)) - ↑C)))
  · clear_value g
    rw [sum_triangle fun i k => by simp only [s (Q k % _), s (Q k / _)]; /-> i k : ℕ  ⊢ … - … = ↑(g (Q i % 4194304) (Q k % 4194304)) - ↑C - (↑(g (Q i / 4194304) (Q k % 4194304)) - ↑C) - (↑(g (Q i % 4194304) (Q k / 4194304)) - ↑C - (↑(g (Q i / 4194304) (Q k / 4194304)) - ↑C)) -/ ring]
    --> ⊢ … = ∑ i ∈ range n, (↑(g (Q i % 4194304) (Q i % 4194304)) - ↑C - (↑(g (Q i % 4194304) (Q i / 4194304)) - ↑C) - (↑(g (Q i / 4194304) (Q i % 4194304)) - ↑C - (↑(g (Q i / 4194304) (Q i / 4194304)) - ↑C)) + 2 * ∑ k ∈ range i, …)
    simp only [X, Nat.cast_sum, Nat.cast_add, Nat.cast_mul, Nat.cast_ofNat, sum_add_distrib, sum_sub_distrib, ← mul_sum]
    ring
  --> a : ℕ;  ha : IsEnd L N a  ⊢ ↑(g a 2097152) - ↑C = 0 ∧ ↑(g 2097152 a) - ↑C = 0
  · rw [s _ a, show g a _ = C from if_pos (max_eq_right (ha.elim le_of_eq fun ⟨x, e⟩ => e ▸ (lt x).le)), and_self, sub_self]
  --> ⊢ ∑ x, ∑ y, ↑(cfg L N n Q x) * ↑(cfg L N n Q y) * (↑(g (code x) (code y)) - ↑C) = …
  · simp only [g, (max_lt (lt _) (lt _)).ne, if_false, code_mod, code_div]
    --> ⊢ ∑ x, ∑ x_1, ↑(cfg L N n Q x) * ↑(cfg L N n Q x_1) * (↑(D ↑x.1 ↑x.2 ↑x_1.1 ↑x_1.2) - ↑C) = …
    rfl

#pace
theorem cd_lt (x y : Fin L) : cd x y < L / 2 + 1 := by unfold cd; /-> ⊢ min (max ↑x ↑y - min ↑x ↑y) (L - (max ↑x ↑y - min ↑x ↑y)) < L / 2 + 1 -/ omega

#pace
theorem cd_zero (x y : Fin L) : cd x y = 0 ↔ x = y := by unfold cd; /-> ⊢ min (max ↑x ↑y - min ↑x ↑y) (L - (max ↑x ↑y - min ↑x ↑y)) = 0 ↔ x = y -/ omega

#pace
theorem inv_cd {M : ℝ} (hM : 0 < M) (x y : Fin L × Fin L) : (Gauss.torLap M L L)⁻¹ x y = Gauss.green M L (cd x.1 y.1) (cd x.2 y.2) :=
  (Gauss.torLap_inv hM x y).trans (Gauss.green_fold (dst_code x y).1.le (dst_code x y).2.1.le).symm

#pace
theorem cos_dst (k : ℝ) (a b : ℕ) : Real.cos (k * dst a b) = Real.cos (k * a - k * b) := by
  rw [← Real.cos_abs, ← Real.cos_abs (_ - _), ← mul_sub, dst, Nat.cast_sub min_le_max, Nat.cast_max, Nat.cast_min, max_sub_min_eq_abs', abs_mul, abs_abs, abs_mul]

end DG.Cell

end

section -- Cell.Mirror



/-! Reflection positivity on the torus: the structure factor is concave in each `cos k`. -/

namespace DG.Cell

open Filter Topology Real Finset Matrix DG.Lat DG.Gauss DG.Ladder DG.MPS

noncomputable section

variable {ι : Type} [Fintype ι] [DecidableEq ι] {A : Matrix ι ι ℝ} {L : ℕ} {M a b j k l m : ℝ}

#pace
theorem path_insert (g : ι → ℝ) (n : ℕ) (d : Fin (n + 1)) (a b : ι) :
    ∑ p : Fin n → ι, (∏ x, A ((Fin.cons a p : _ → ι) x) ((Fin.snoc p b : _ → ι) x)) * g ((Fin.cons a p : _ → ι) d) =
      (A ^ d.1 * diagonal g * A ^ (n + 1 - d)) a b := by
  induction d using Fin.cases with
  --> ⊢ ∑ p, … * g (Fin.cons a p 0) = (A ^ ↑0 * diagonal g * A ^ (n + 1 - ↑0)) a b
  | zero => simp only [Fin.cons_zero, ← sum_mul, ← pow_succ_apply]; /-> ⊢ (A ^ (n + 1)) a b * g a = (A ^ ↑0 * diagonal g * A ^ (n + 1 - ↑0)) a b -/ simp [mul_comm]
  | succ d =>
    --> d : Fin n
    --> ⊢ ∑ p, … * g (Fin.cons a p d.succ) = (A ^ ↑d.succ * diagonal g * A ^ (n + 1 - ↑d.succ)) a b
    cases n with
    --> d : Fin 0  ⊢ … = (A ^ ↑d.succ * diagonal g * A ^ (0 + 1 - ↑d.succ)) a b
    | zero => exact d.elim0
    | succ n =>
      --> d : Fin (n + 1)  ⊢ … = (A ^ ↑d.succ * diagonal g * A ^ (n + 1 + 1 - ↑d.succ)) a b
      rw [Fin.val_succ, pow_succ', mul_assoc A, mul_assoc A, Nat.add_sub_add_right, mul_apply,
        ← (Fin.consEquiv fun _ => ι).sum_comp, Fintype.sum_prod_type]
      --> ⊢ ∑ x, ∑ y, (∏ x_1, A (Fin.cons a ((Fin.consEquiv fun x => ι) (x, y)) x_1) (Fin.snoc ((Fin.consEquiv fun x => ι) (x, y)) b x_1)) * g (Fin.cons a ((Fin.consEquiv fun x => ι) (x, y)) d.succ) = ∑ j, A a j * (A ^ ↑d * diagonal g * A ^ (n + 1 - ↑d)) j b
      refine sum_congr rfl fun c _ => ?_
      --> c : ι;  x✝ : c ∈ univ
      --> ⊢ ∑ y, (∏ x, A (Fin.cons a ((Fin.consEquiv fun x => ι) (c, y)) x) (Fin.snoc ((Fin.consEquiv fun x => ι) (c, y)) b x)) * g (Fin.cons a ((Fin.consEquiv fun x => ι) (c, y)) d.succ) = A a c * … c b
      rw [← path_insert g n, mul_sum]
      --> ⊢ … = ∑ i, A a c * ((∏ x, A (Fin.cons c i x) (Fin.snoc i b x)) * g (Fin.cons c i d))
      refine sum_congr rfl fun p _ => ?_
      --> p : Fin n → ι;  x✝ : p ∈ univ
      --> ⊢ (∏ x, A (Fin.cons a ((Fin.consEquiv fun x => ι) (c, p)) x) (Fin.snoc ((Fin.consEquiv fun x => ι) (c, p)) b x)) * g (Fin.cons a ((Fin.consEquiv fun x => ι) (c, p)) d.succ) = A a c * ((∏ x, A (Fin.cons c p x) (Fin.snoc p b x)) * g (Fin.cons c p d))
      rw [Fin.prod_univ_succ, show (Fin.consEquiv fun _ => ι) (c, p) = Fin.cons c p from rfl, ← Fin.cons_snoc_eq_snoc_cons]
      --> ⊢ (A (Fin.cons a (Fin.cons c p) 0) (Fin.cons c (Fin.snoc p b) 0) * ∏ i, A (Fin.cons a (Fin.cons c p) i.succ) (Fin.cons c (Fin.snoc p b) i.succ)) * g (Fin.cons a (Fin.cons c p) d.succ) = …
      exact mul_assoc ..

#pace
theorem pow_apply (e : Eigen A) (n : ℕ) (a b : ι) : (A ^ n) a b = ∑ k, e.vec k a * (e.val k ^ n * e.vec k b) := by
  have h : SemiconjBy (of e.vec)ᵀ (diagonal e.val) A := ext fun i k => by rw [mul_diagonal, mul_comm]; /-> i k : ι  ⊢ e.val k * (of e.vec)ᵀ i k = (A * (of e.vec)ᵀ) i k -/ exact (congrFun (e.eig k) i).symm
  rw [← mul_one (A ^ n), ← e.complete, ← mul_assoc, ← (h.pow_right n).eq, diagonal_pow, mul_assoc, mul_apply]
  --> ⊢ ∑ j, (of e.vec)ᵀ a j * (diagonal (e.val ^ n) * of e.vec) j b = ∑ k, e.vec k a * (e.val k ^ n * e.vec k b)
  simp only [diagonal_mul]
  --> ⊢ ∑ x, (of e.vec)ᵀ a x * ((e.val ^ n) x * of e.vec x b) = ∑ k, e.vec k a * (e.val k ^ n * e.vec k b)
  rfl

def therm (L : ℕ) (a b : ℝ) (d : ℕ) : ℝ := a ^ d * b ^ (L - d) + b ^ d * a ^ (L - d)

#pace
theorem two_point [NeZero L] (e : Eigen A) (f g : ι → ℝ) (d : Fin L) : 2 * ∑ h : Fin L → ι, ringProd A h * (f (h 0) * g (h d)) =
    ∑ i : ι × ι, (∑ a, f a * (e.vec i.1 a * e.vec i.2 a)) * (∑ a, g a * (e.vec i.1 a * e.vec i.2 a)) * therm L (e.val i.1) (e.val i.2) d := by
  simp only [therm, mul_add, sum_add_distrib]
  --> ⊢ … = ∑ x, ((∑ a, f a * (e.vec x.1 a * e.vec x.2 a)) * ∑ a, g a * (e.vec x.1 a * e.vec x.2 a)) * (e.val x.1 ^ ↑d * e.val x.2 ^ (L - ↑d)) + ∑ x, ((∑ a, f a * (e.vec x.1 a * e.vec x.2 a)) * ∑ a, g a * (e.vec x.1 a * e.vec x.2 a)) * (e.val x.2 ^ ↑d * e.val x.1 ^ (L - ↑d))
  nth_rw 2 [← (Equiv.prodComm ι ι).sum_comp]
  --> ⊢ … = … + ∑ i, ((∑ a, f a * (e.vec ((Equiv.prodComm ι ι) i).1 a * e.vec ((Equiv.prodComm ι ι) i).2 a)) * ∑ a, g a * (e.vec ((Equiv.prodComm ι ι) i).1 a * e.vec ((Equiv.prodComm ι ι) i).2 a)) * (e.val ((Equiv.prodComm ι ι) i).2 ^ ↑d * e.val ((Equiv.prodComm ι ι) i).1 ^ (L - ↑d))
  simp only [Equiv.prodComm_apply, Prod.fst_swap, Prod.snd_swap, mul_comm (e.vec (Prod.snd _) _) (e.vec (Prod.fst _) _), ← two_mul]
  --> ⊢ 2 * ∑ h, ringProd A h * (f (h 0) * g (h d)) = 2 * ∑ x, ((∑ a, f a * (e.vec x.1 a * e.vec x.2 a)) * ∑ a, g a * (e.vec x.1 a * e.vec x.2 a)) * (e.val x.1 ^ ↑d * e.val x.2 ^ (L - ↑d))
  obtain ⟨n, rfl⟩ := Nat.exists_eq_add_one_of_ne_zero (NeZero.ne L)
  --> n : ℕ;  d : Fin (n + 1)  ⊢ … = 2 * ∑ x, … * (e.val x.1 ^ ↑d * e.val x.2 ^ (n + 1 - ↑d))
  refine congrArg _ (Eq.trans (b := ∑ a, f a * (A ^ d.1 * diagonal g * A ^ (n + 1 - d)) a a) ?_ ?_)
  --> ⊢ ∑ h, ringProd A h * (f (h 0) * g (h d)) = ∑ a, f a * (A ^ ↑d * diagonal g * A ^ (n + 1 - ↑d)) a a
  · rw [← (Fin.consEquiv fun _ => ι).sum_comp, Fintype.sum_prod_type]
    --> ⊢ ∑ x, ∑ y, ringProd A ((Fin.consEquiv fun x => ι) (x, y)) * (f ((Fin.consEquiv fun x => ι) (x, y) 0) * g ((Fin.consEquiv fun x => ι) (x, y) d)) = …
    simp only [← path_insert, mul_sum, Fin.snoc_eq_cons_rotate]
    --> ⊢ … = ∑ x, ∑ i, f x * ((∏ x_1, A (Fin.cons x i x_1) (Fin.cons x i ((finRotate (n + 1)) x_1))) * g (Fin.cons x i d))
    exact sum_congr rfl fun _ _ => sum_congr rfl fun _ _ => mul_left_comm ..
  --> ⊢ ∑ a, f a * (A ^ ↑d * diagonal g * A ^ (n + 1 - ↑d)) a a = …
  · simp only [mul_apply (M := _ * _), mul_diagonal, pow_apply e, sum_mul_sum]
    --> ⊢ ∑ x, f x * ∑ x_1, (∑ k, e.vec k x * (e.val k ^ ↑d * e.vec k x_1)) * g x_1 * ∑ k, e.vec k x_1 * (e.val k ^ (n + 1 - ↑d) * e.vec k x) = ∑ x, (∑ i, ∑ j, f i * (e.vec x.1 i * e.vec x.2 i) * (g j * (e.vec x.1 j * e.vec x.2 j))) * …
    simp only [sum_mul, sum_comm (γ := ι × ι)]
    --> ⊢ ∑ x, f x * ∑ x_1, ∑ i, e.vec i x * (e.val i ^ ↑d * e.vec i x_1) * g x_1 * … = ∑ x, ∑ y, ∑ x_1, f x * (e.vec x_1.1 x * e.vec x_1.2 x) * (g y * (e.vec x_1.1 y * e.vec x_1.2 y)) * (e.val x_1.1 ^ ↑d * e.val x_1.2 ^ (n + 1 - ↑d))
    simp only [mul_sum, Fintype.sum_prod_type]
    --> ⊢ ∑ x, ∑ x_1, ∑ x_2, ∑ i, f x * (e.vec x_2 x * (e.val x_2 ^ ↑d * e.vec x_2 x_1) * g x_1 * (e.vec i x_1 * (e.val i ^ (n + 1 - ↑d) * e.vec i x))) = ∑ x, ∑ x_1, ∑ x_2, ∑ x_3, f x * (e.vec x_2 x * e.vec x_3 x) * (g x_1 * (e.vec x_2 x_1 * e.vec x_3 x_1)) * (e.val x_2 ^ ↑d * e.val x_3 ^ (n + 1 - ↑d))
    iterate 4 refine sum_congr rfl fun _ _ => ?_
    --> x✝⁷ : ι;  x✝⁶ : x✝⁷ ∈ univ;  x✝⁵ : ι;  x✝⁴ : x✝⁵ ∈ univ;  x✝³ : ι;  x✝² : x✝³ ∈ univ;  x✝¹ : ι
    --> x✝ : x✝¹ ∈ univ
    --> ⊢ f x✝⁷ * (e.vec x✝³ x✝⁷ * (e.val x✝³ ^ ↑d * e.vec x✝³ x✝⁵) * g x✝⁵ * (e.vec x✝¹ x✝⁵ * (e.val x✝¹ ^ (n + 1 - ↑d) * e.vec x✝¹ x✝⁷))) = f x✝⁷ * (e.vec x✝³ x✝⁷ * e.vec x✝¹ x✝⁷) * (g x✝⁵ * (e.vec x✝³ x✝⁵ * e.vec x✝¹ x✝⁵)) * (e.val x✝³ ^ ↑d * e.val x✝¹ ^ (n + 1 - ↑d))
    ring

def pole (L : ℕ) (a b l : ℝ) : ℝ := ∑ d : Fin L, therm L a b d * cos (l * d)

#pace
theorem pole_congr (h : yy l = yy k) : pole L a b l = pole L a b k := sum_congr rfl fun d _ => by
  --> ⊢ therm L a b ↑d * cos (l * ↑↑d) = therm L a b ↑d * cos (k * ↑↑d)
  have e (k) := Polynomial.Chebyshev.T_real_cos k d.1
  --> e : ∀ (k : ℝ), Polynomial.eval (cos k) (Polynomial.Chebyshev.T ℝ ↑↑d) = cos (↑↑↑d * k)
  simp only [Int.cast_natCast, mul_comm] at e
  --> e : ∀ (k : ℝ), Polynomial.eval (cos k) (Polynomial.Chebyshev.T ℝ ↑↑d) = cos (k * ↑↑d)
  rw [← e, ← e, mul_left_cancel₀ two_ne_zero (sub_right_inj.1 h)]

#pace
theorem pole_eq [NeZero L] (a b : ℝ) (hl : Mom L l) : ((a - b) ^ 2 + yy l * (a * b)) * pole L a b l = (b ^ 2 - a ^ 2) * (b ^ L - a ^ L) := by
  obtain ⟨l, rfl⟩ := hl
  --> l : ℕ
  --> ⊢ ((a - b) ^ 2 + yy (2 * π * ↑l / ↑L) * (a * b)) * pole L a b (2 * π * ↑l / ↑L) = (b ^ 2 - a ^ 2) * (b ^ L - a ^ L)
  have h (a b k : ℝ) (n : ℕ) : ((a - b) ^ 2 + a * b * (2 - 2 * cos k)) * ∑ d : Fin n, a ^ d.1 * b ^ (n - d) * cos (k * d) =
      b * (b ^ n * (b - a * cos k) - a ^ n * (b * cos (k * n) - a * cos (k * n - k))) := by
    induction n with
    --> ⊢ … * ∑ d, a ^ ↑d * b ^ (0 - ↑d) * cos (k * ↑↑d) = b * (b ^ 0 * (b - a * cos k) - a ^ 0 * (b * cos (k * ↑0) - a * cos (k * ↑0 - k)))
    | zero => simp
    | succ n ih =>
      --> ih : ((a - b) ^ 2 + a * b * (2 - 2 * cos k)) * ∑ d, a ^ ↑d * b ^ (n - ↑d) * cos (k * ↑↑d) = b * (b ^ n * (b - a * cos k) - a ^ n * (b * cos (k * ↑n) - a * cos (k * ↑n - k)))
      --> ⊢ … * ∑ d, a ^ ↑d * b ^ (n + 1 - ↑d) * cos (k * ↑↑d) = b * (b ^ (n + 1) * (b - a * cos k) - a ^ (n + 1) * (b * cos (k * ↑(n + 1)) - a * cos (k * ↑(n + 1) - k)))
      simp only [Fin.sum_univ_castSucc, Fin.val_castSucc, Fin.val_last, Nat.add_sub_cancel_left, Nat.sub_add_comm (Fin.is_le'), pow_succ b,
        ← mul_assoc, mul_right_comm _ b (cos _), ← sum_mul, Nat.cast_succ, mul_add_one, add_sub_cancel_right, cos_add]
      --> ⊢ … * ((∑ i, a ^ ↑i * b ^ (n - ↑i) * cos (k * ↑↑i)) * b + a ^ n * b ^ 0 * cos (k * ↑n) * b) = b * (b ^ n * b * (b - a * cos k) - a ^ (n + 1) * (b * (cos (k * ↑n) * cos k - sin (k * ↑n) * sin k) - a * cos (k * ↑n)))
      rw [cos_sub] at ih
      --> ih : … = b * (b ^ n * (b - a * cos k) - a ^ n * (b * cos (k * ↑n) - a * (cos (k * ↑n) * cos k + sin (k * ↑n) * sin k)))
      linear_combination b * ih
  have h1 := h a b (2 * π * l / L) L; have h2 := h b a (2 * π * l / L) L
  --> h1 : ((a - b) ^ 2 + a * b * (2 - 2 * cos (2 * π * ↑l / ↑L))) * ∑ d, a ^ ↑d * b ^ (L - ↑d) * cos (2 * π * ↑l / ↑L * ↑↑d) = b * (b ^ L * (b - a * cos (2 * π * ↑l / ↑L)) - a ^ L * (b * cos (2 * π * ↑l / ↑L * ↑L) - a * cos (2 * π * ↑l / ↑L * ↑L - 2 * π * ↑l / ↑L)))
  --> h2 : ((b - a) ^ 2 + b * a * (2 - 2 * cos (2 * π * ↑l / ↑L))) * ∑ d, b ^ ↑d * a ^ (L - ↑d) * cos (2 * π * ↑l / ↑L * ↑↑d) = a * (a ^ L * (a - b * cos (2 * π * ↑l / ↑L)) - b ^ L * (a * cos (2 * π * ↑l / ↑L * ↑L) - b * cos (2 * π * ↑l / ↑L * ↑L - 2 * π * ↑l / ↑L)))
  rw [(div_mul_cancel₀ _ (NeZero.ne (L : ℝ))).trans (mul_comm ..), cos_nat_mul_two_pi, cos_nat_mul_two_pi_sub] at h1 h2
  --> h1 : … = b * (… - a ^ L * (b * 1 - a * cos (2 * π * ↑l / ↑L)))
  --> h2 : … = a * (… - b ^ L * (a * 1 - b * cos (2 * π * ↑l / ↑L)))
  simp only [pole, therm, add_mul, sum_add_distrib, yy]
  --> ⊢ (a - b) ^ 2 * (∑ x, a ^ ↑x * b ^ (L - ↑x) * cos (2 * π * ↑l / ↑L * ↑↑x) + ∑ x, b ^ ↑x * a ^ (L - ↑x) * cos (2 * π * ↑l / ↑L * ↑↑x)) + (2 - 2 * cos (2 * π * ↑l / ↑L)) * (a * b) * (∑ x, a ^ ↑x * b ^ (L - ↑x) * cos (2 * π * ↑l / ↑L * ↑↑x) + ∑ x, b ^ ↑x * a ^ (L - ↑x) * cos (2 * π * ↑l / ↑L * ↑↑x)) = (b ^ 2 - a ^ 2) * (b ^ L - a ^ L)
  linear_combination h1 + h2

#pace
theorem pole_convex [NeZero L] (ha : 0 ≤ a) (hb : 0 ≤ b) (z : ℝ) (hm : Mom L m) (hl : Mom L l) (hk : Mom L k) (h0 : yy m ≤ yy l) (h : yy l ≤ yy k) :
    (yy k - yy m) * (yy l + z) ^ 2 * pole L a b l ≤
      (yy l - yy m) * (yy k + z) ^ 2 * pole L a b k + (yy k - yy l) * (yy m + z) ^ 2 * pole L a b m := by
  rcases h0.eq_or_lt with e | h0
  --> e : yy m = yy l
  · rw [e, pole_congr e, sub_self, zero_mul, zero_mul, zero_add]
  --> h0 : yy m < yy l
  have p0 : 0 ≤ pole L a b 0 := by simp only [pole, therm, zero_mul, cos_zero]; /-> ⊢ 0 ≤ ∑ d, (a ^ ↑d * b ^ (L - ↑d) + b ^ ↑d * a ^ (L - ↑d)) * 1 -/ positivity
  have e {l} (h : Mom L l) := (pole_eq a b h).trans (pole_eq (l := 0) a b ⟨0, by simp⟩).symm
  --> e : ∀ {l : ℝ}, Mom L l → ((a - b) ^ 2 + yy l * (a * b)) * pole L a b l = ((a - b) ^ 2 + yy 0 * (a * b)) * pole L a b 0
  have m0 := yy_nonneg m; have l0 := m0.trans_lt h0; have k0 := l0.trans_le h
  --> m0 : 0 ≤ yy m;  l0 : 0 < yy l;  k0 : 0 < yy k
  have := sub_pos.2 h0; have := sub_nonneg.2 h; have := sub_pos.2 (h0.trans_le h)
  --> this✝¹ : 0 < yy l - yy m;  this✝ : 0 ≤ yy k - yy l;  this : 0 < yy k - yy m
  rw [yy_zero] at e
  --> e : ∀ {l : ℝ}, Mom L l → … = ((a - b) ^ 2 + 0 * (a * b)) * pole L a b 0
  rcases eq_or_ne a b with rfl | n
  --> hb : 0 ≤ a;  p0 : 0 ≤ pole L a a 0
  --> e : ∀ {l : ℝ}, Mom L l → ((a - a) ^ 2 + yy l * (a * a)) * pole L a a l = ((a - a) ^ 2 + 0 * (a * a)) * pole L a a 0
  --> ⊢ (yy k - yy m) * (yy l + z) ^ 2 * pole L a a l ≤ (yy l - yy m) * (yy k + z) ^ 2 * pole L a a k + (yy k - yy l) * (yy m + z) ^ 2 * pole L a a m
  · rcases eq_or_ne a 0 with rfl | n
    --> ha hb : 0 ≤ 0;  p0 : 0 ≤ pole L 0 0 0
    --> e : ∀ {l : ℝ}, Mom L l → ((0 - 0) ^ 2 + yy l * (0 * 0)) * pole L 0 0 l = ((0 - 0) ^ 2 + 0 * (0 * 0)) * pole L 0 0 0
    --> ⊢ (yy k - yy m) * (yy l + z) ^ 2 * pole L 0 0 l ≤ (yy l - yy m) * (yy k + z) ^ 2 * pole L 0 0 k + (yy k - yy l) * (yy m + z) ^ 2 * pole L 0 0 m
    · simp [pole, therm, ← pow_add, NeZero.ne]
    --> n : a ≠ 0
    replace e {l} (h : Mom L l) : yy l = 0 ∨ pole L a a l = 0 := by simpa [n] using e h
    have : 0 ≤ pole L a a m := (e hm).elim (fun h => p0.trans_eq (pole_congr (yy_zero.trans h.symm))) ge_of_eq
    rw [(e hl).resolve_left l0.ne', (e hk).resolve_left k0.ne', mul_zero]
    --> ⊢ 0 ≤ (yy l - yy m) * (yy k + z) ^ 2 * 0 + (yy k - yy l) * (yy m + z) ^ 2 * pole L a a m
    positivity
  --> n : a ≠ b
  have p := sq_pos_iff.2 (sub_ne_zero.2 n); have q := mul_nonneg ha hb
  --> p : 0 < (a - b) ^ 2;  q : 0 ≤ a * b
  generalize (a - b) ^ 2 = P, a * b = Q at e p q
  --> P Q : ℝ;  e : ∀ {l : ℝ}, Mom L l → (P + yy l * Q) * pole L a b l = (P + 0 * Q) * pole L a b 0
  --> p : 0 < P;  q : 0 ≤ Q
  replace e {l} (h : Mom L l) := (eq_inv_mul_iff_mul_eq₀ (add_pos_of_pos_of_nonneg p (mul_nonneg (yy_nonneg l) q)).ne').2 (e h)
  --> e : ∀ {l : ℝ}, Mom L l → pole L a b l = (P + yy l * Q)⁻¹ * ((P + 0 * Q) * pole L a b 0)
  rw [e hl, e hk, e hm, ← sub_nonneg]
  --> ⊢ 0 ≤ (yy l - yy m) * (yy k + z) ^ 2 * ((P + yy k * Q)⁻¹ * ((P + 0 * Q) * pole L a b 0)) + (yy k - yy l) * (yy m + z) ^ 2 * ((P + yy m * Q)⁻¹ * ((P + 0 * Q) * pole L a b 0)) - (yy k - yy m) * (yy l + z) ^ 2 * ((P + yy l * Q)⁻¹ * ((P + 0 * Q) * pole L a b 0))
  exact le_of_le_of_eq (b := P * pole L a b 0 * (yy l - yy m) * (yy k - yy m) * (yy k - yy l) * (P - Q * z) ^ 2 /
    (P + yy m * Q) / (P + yy l * Q) / (P + yy k * Q)) (by positivity) (by field)

#pace
theorem spec_rows [NeZero L] (hk : Mom L k) : spec (beta • torLap M L L) k l =
    L * ∑ d, ∑ x, ∑ y, wave L k l (d, x) (0, y) * covM (beta • torLap M L L) (0, y) (d, x) := by
  have s (z : Fin L × Fin L) := covM_equiv (P := beta • torLap M L L) (.addLeft z) (congrArg (beta • ·) (torLap_shift z))
  --> s : ∀ (z i j : Fin L × Fin L), covM (beta • torLap M L L) ((Equiv.addLeft z) i) ((Equiv.addLeft z) j) = covM (beta • torLap M L L) i j
  rw [← nsmul_eq_mul, ← Fin.sum_const, spec]
  --> ⊢ (wave L k l * covM (beta • torLap M L L)).trace = ∑ _i, …
  simp only [trace, diag_apply, mul_apply, Fintype.sum_prod_type]
  --> ⊢ ∑ x, ∑ y, ∑ x_1, ∑ y_1, wave L k l (x, y) (x_1, y_1) * covM (beta • torLap M L L) (x_1, y_1) (x, y) = …
  rw [sum_comm_cycle]
  --> ⊢ ∑ z, ∑ x, ∑ y, ∑ y_1, wave L k l (x, y) (z, y_1) * covM (beta • torLap M L L) (z, y_1) (x, y) = …
  refine sum_congr rfl fun z _ => (Fintype.sum_equiv (.addLeft z) _ _ fun d => sum_congr rfl fun x _ => sum_congr rfl fun y _ => ?_).symm
  --> z : Fin L;  x✝² : z ∈ univ;  d x : Fin L;  x✝¹ : x ∈ univ;  y : Fin L;  x✝ : y ∈ univ
  --> ⊢ … = wave L k l ((Equiv.addLeft z) d, x) (z, y) * covM (beta • torLap M L L) (z, y) ((Equiv.addLeft z) d, x)
  obtain ⟨k, rfl⟩ := hk
  --> k : ℕ
  --> ⊢ wave L (2 * π * ↑k / ↑L) l (d, x) (0, y) * … = wave L (2 * π * ↑k / ↑L) l ((Equiv.addLeft z) d, x) (z, y) * …
  have e := eq_sub_of_add_eq (show ((z + d).1 + L * ((z.1 + d) / L : ℕ) : ℝ) = z + d from mod_cast Nat.mod_add_div ..)
  --> e : ↑↑(z + d) = ↑↑z + ↑↑d - ↑L * ↑((↑z + ↑d) / L)
  rw [← s (z, 0), wave, of_apply, ← cos_sub_nat_mul_two_pi _ (k * ((z.1 + d) / L))]
  --> ⊢ cos (2 * π * ↑k / ↑L * ↑↑(d, x).1 - 2 * π * ↑k / ↑L * ↑↑(0, y).1 - ↑(k * ((↑z + ↑d) / L)) * (2 * π)) * cos (l * ↑↑(d, x).2 - l * ↑↑(0, y).2) * covM (beta • torLap M L L) ((Equiv.addLeft (z, 0)) (0, y)) ((Equiv.addLeft (z, 0)) (d, x)) = of (fun x y => cos (2 * π * ↑k / ↑L * ↑↑x.1 - 2 * π * ↑k / ↑L * ↑↑y.1) * cos (l * ↑↑x.2 - l * ↑↑y.2)) ((Equiv.addLeft z) d, x) (z, y) * …
  simp only [of_apply, Equiv.coe_addLeft, Prod.mk_add_mk, add_zero, zero_add, e, Nat.cast_mul, Fin.val_zero]
  --> ⊢ cos (2 * π * ↑k / ↑L * ↑↑d - 2 * π * ↑k / ↑L * ↑0 - ↑k * ↑((↑z + ↑d) / L) * (2 * π)) * cos (l * ↑↑x - l * ↑↑y) * covM (beta • torLap M L L) (z, y) (z + d, x) = cos (2 * π * ↑k / ↑L * (↑↑z + ↑↑d - ↑L * ↑((↑z + ↑d) / L)) - 2 * π * ↑k / ↑L * ↑↑z) * cos (l * ↑↑x - l * ↑↑y) * covM (beta • torLap M L L) (z, y) (z + d, x)
  exact congrArg (cos · * _ * _) (by field [NeZero.ne L])

#pace
theorem wt_eq_en {N : ℕ} (h : Fin L × Fin N → ℤ) : wt (beta • torLap M L N) h = exp (-beta * en M 1 1 (toR h)) := by
  have e {L} (v : Fin L → ℝ) : cyc M 1 v = ∑ x, ((v (finRotate L x) - v x) ^ 2 + M / 2 * v x ^ 2) := by
    simp only [cyc_eq, tw, ite_self, one_mul, sub_sq, sum_sub_distrib, ← mul_sum, sum_add_distrib, mul_assoc,
      Equiv.sum_comp (finRotate L) fun x => v x ^ 2, mul_comm (v (finRotate L _))]
    --> ⊢ (1 + M / 4) * (∑ x, v x ^ 2 + ∑ x, v x ^ 2) - 2 * ∑ i, v i * v ((finRotate L) i) = ∑ x, v x ^ 2 - 2 * ∑ i, v i * v ((finRotate L) i) + ∑ x, v x ^ 2 + M / 2 * ∑ x, v x ^ 2
    ring
  rw [wt, smul_mulVec, dotProduct_smul, torLap_quad, ← neg_smul]
  --> ⊢ rexp (-beta • ∑ x, ((toR h ((finRotate L) x.1, x.2) - toR h x) ^ 2 + (toR h (x.1, (finRotate N) x.2) - toR h x) ^ 2 + M * toR h x ^ 2)) = rexp (-beta * en M 1 1 (toR h))
  refine congrArg (exp <| -beta * ·) ?_
  --> ⊢ … = en M 1 1 (toR h)
  simp only [en, e]
  --> ⊢ … = ∑ x, ∑ x_1, ((toR h ((finRotate L) x_1, x) - toR h (x_1, x)) ^ 2 + M / 2 * toR h (x_1, x) ^ 2) + ∑ x, ∑ x_1, ((toR h (x, (finRotate N) x_1) - toR h (x, x_1)) ^ 2 + M / 2 * toR h (x, x_1) ^ 2)
  rw [sum_comm, ← Fintype.sum_prod_type', ← Fintype.sum_prod_type', ← sum_add_distrib]
  --> ⊢ … = ∑ x, ((toR h ((finRotate L) x.1, x.2) - toR h (x.1, x.2)) ^ 2 + M / 2 * toR h (x.1, x.2) ^ 2 + ((toR h (x.1, (finRotate N) x.2) - toR h (x.1, x.2)) ^ 2 + M / 2 * toR h (x.1, x.2) ^ 2))
  exact sum_congr rfl fun x _ => by simp only [toR]; /-> x : Fin L × Fin N;  x✝ : x ∈ univ  ⊢ (↑(h ((finRotate L) x.1, x.2)) - ↑(h x)) ^ 2 + (↑(h (x.1, (finRotate N) x.2)) - ↑(h x)) ^ 2 + M * ↑(h x) ^ 2 = (↑(h ((finRotate L) x.1, x.2)) - ↑(h (x.1, x.2))) ^ 2 + M / 2 * ↑(h (x.1, x.2)) ^ 2 + ((↑(h (x.1, (finRotate N) x.2)) - ↑(h (x.1, x.2))) ^ 2 + M / 2 * ↑(h (x.1, x.2)) ^ 2) -/ ring

#pace
theorem sum_cut {N n : ℕ} (F : (Fin L × Fin N → ℤ) → ℝ) :
    ∑ u ∈ Fintype.piFinset fun _ => cut n, F u = ∑ h : Fin L → Fin N → cut n, F fun p => h p.1 p.2 :=
  sum_bij' (fun u hu x y => ⟨u (x, y), Fintype.mem_piFinset.1 hu _⟩) (fun h _ p => h p.1 p.2) (fun _ _ => mem_univ _)
    (fun _ _ => Fintype.mem_piFinset.2 fun _ => Subtype.prop _) (fun _ _ => rfl) (fun _ _ => rfl) fun _ _ => rfl

#pace
theorem spec_convex [NeZero L] (hM : 0 < M) (z j : ℝ) (hm : Mom L m) (hl : Mom L l) (hk : Mom L k) (h0 : yy m ≤ yy l) (h : yy l ≤ yy k) :
    let c (l) := spec (beta • torLap M L L) l j
    (yy k - yy m) * (yy l + z) ^ 2 * c l ≤ (yy l - yy m) * (yy k + z) ^ 2 * c k + (yy k - yy l) * (yy m + z) ^ 2 * c m := by
  have hP := (torLap_posDef hM L L).smul beta_pos
  --> hP : (beta • torLap M L L).PosDef
  have e (n) : Eigen (TM M 1 (cut n) L) := eigen (herm_iff.1 TM_psd.1)
  have p (n k) : 0 ≤ (e n).val k := (psd_quad TM_psd _).trans_eq ((e n).quad_vec k)
  obtain ⟨O, t⟩ : ∃ O : ∀ n, _ × _ → Fin L → ℝ, ∀ d x y : Fin L, Tendsto (fun n => (∑ i, O n i y * O n i x *
      therm L ((e n).val i.1) ((e n).val i.2) d) / 2 / theta (beta • torLap M L L)) atTop (𝓝 (covM (beta • torLap M L L) (0, y) (d, x))) := by
    refine ⟨fun n i y => ∑ a, Ladder.vec a y * ((e n).vec i.1 a * (e n).vec i.2 a), fun d x y =>
      ((tendsto_cut (((tame_apply _).mul (tame_apply _)).summable hP).hasSum).congr fun n => ?_).div_const _⟩
    --> d x y : Fin L;  n : ℕ
    --> ⊢ ∑ u ∈ Fintype.piFinset fun x => cut n, wt (beta • torLap M L L) u * (↑(u (0, y)) * ↑(u (d, x))) = (∑ i, (fun n i y => ∑ a, Ladder.vec a y * ((e n).vec i.1 a * (e n).vec i.2 a)) n i y * (fun n i y => ∑ a, Ladder.vec a y * ((e n).vec i.1 a * (e n).vec i.2 a)) n i x * …) / 2
    rw [← two_point (e n), mul_div_cancel_left₀ _ two_ne_zero, sum_cut]
    --> ⊢ ∑ h, (wt (beta • torLap M L L) fun p => ↑(h p.1 p.2)) * (↑((fun p => ↑(h p.1 p.2)) (0, y)) * ↑((fun p => ↑(h p.1 p.2)) (d, x))) = ∑ h, ringProd (TM M 1 (cut n) L) h * (Ladder.vec (h 0) y * Ladder.vec (h d) x)
    refine sum_congr rfl fun h _ => congrArg (· * _) (((wt_eq_en _).trans (exp_en sgP (Ladder.vec <| h ·))).trans ?_)
    --> h : Fin L → Fin L → ↥(cut n);  x✝ : h ∈ univ
    --> ⊢ ∏ x, Ladder.ker M 1 (Ladder.vec (h x)) (tw 1 x • Ladder.vec (h ((finRotate L) x))) = ringProd (TM M 1 (cut n) L) h
    simp only [tw, ite_self, one_smul]
    --> ⊢ ∏ x, Ladder.ker M 1 (Ladder.vec (h x)) (Ladder.vec (h ((finRotate L) x))) = ringProd (TM M 1 (cut n) L) h
    rfl
  --> O : (n : ℕ) → (Fin L → ↥(cut n)) × (Fin L → ↥(cut n)) → Fin L → ℝ
  --> t : ∀ (d x y : Fin L), Tendsto (fun n => (∑ i, O n i y * O n i x * therm L ((e n).val i.1) ((e n).val i.2) ↑d) / 2 / theta (beta • torLap M L L)) atTop (𝓝 (covM (beta • torLap M L L) (0, y) (d, x)))
  have t {l} (hl : Mom L l) (c : ℝ) : Tendsto (fun n => ∑ i, L / 2 / theta (beta • torLap M L L) * c * pole L ((e n).val i.1) ((e n).val i.2) l *
      ∑ x, ∑ y, O n i x * O n i y * cos (j * x - j * y)) atTop (𝓝 (c * spec (beta • torLap M L L) l j)) := by
    rw [spec_rows hl]
    --> ⊢ Tendsto … atTop (𝓝 (c * (↑L * ∑ d, ∑ x, ∑ y, wave L l j (d, x) (0, y) * covM (beta • torLap M L L) (0, y) (d, x))))
    refine (((tendsto_finsetSum _ fun d _ => tendsto_finsetSum _ fun x _ => tendsto_finsetSum _ fun y _ =>
      (t d x y).const_mul _).const_mul _).const_mul c).congr fun n => ?_
    --> n : ℕ
    --> ⊢ c * (↑L * ∑ c, ∑ c_1, ∑ c_2, wave L l j (c, c_1) (0, c_2) * ((∑ i, O n i c_2 * O n i c_1 * therm L ((e n).val i.1) ((e n).val i.2) ↑c) / 2 / theta (beta • torLap M L L))) = …
    simp only [pole, mul_sum _ (fun d : Fin L => therm _ _ _ d * _), sum_mul]
    --> ⊢ … = ∑ x, ∑ i, … * (therm L ((e n).val x.1) ((e n).val x.2) ↑i * cos (l * ↑↑i)) * ∑ x_1, ∑ y, O n x x_1 * O n x y * cos (j * ↑↑x_1 - j * ↑↑y)
    simp only [mul_sum, sum_div, sum_comm (γ := _ × _)]
    --> ⊢ ∑ x, ∑ x_1, ∑ x_2, ∑ i, c * (↑L * (wave L l j (x, x_1) (0, x_2) * (O n i x_2 * O n i x_1 * therm L ((e n).val i.1) ((e n).val i.2) ↑x / 2 / theta (beta • torLap M L L)))) = ∑ x, ∑ x_1, ∑ y, ∑ x_2, … * (therm L ((e n).val x_2.1) ((e n).val x_2.2) ↑x * cos (l * ↑↑x)) * (O n x_2 x_1 * O n x_2 y * cos (j * ↑↑x_1 - j * ↑↑y))
    iterate 4 refine sum_congr rfl fun _ _ => ?_
    --> x✝⁷ : Fin L;  x✝⁶ : x✝⁷ ∈ univ;  x✝⁵ : Fin L;  x✝⁴ : x✝⁵ ∈ univ;  x✝³ : Fin L;  x✝² : x✝³ ∈ univ
    --> x✝¹ : (Fin L → ↥(cut n)) × (Fin L → ↥(cut n));  x✝ : x✝¹ ∈ univ
    --> ⊢ c * (↑L * (wave L l j (x✝⁷, x✝⁵) (0, x✝³) * (O n x✝¹ x✝³ * O n x✝¹ x✝⁵ * therm L ((e n).val x✝¹.1) ((e n).val x✝¹.2) ↑x✝⁷ / 2 / theta (beta • torLap M L L)))) = … * (therm L ((e n).val x✝¹.1) ((e n).val x✝¹.2) ↑x✝⁷ * cos (l * ↑↑x✝⁷)) * (O n x✝¹ x✝⁵ * O n x✝¹ x✝³ * cos (j * ↑↑x✝⁵ - j * ↑↑x✝³))
    simp only [wave, of_apply, Fin.val_zero, Nat.cast_zero, mul_zero, sub_zero]
    --> ⊢ c * (↑L * (cos (l * ↑↑x✝⁷) * cos (j * ↑↑x✝⁵ - j * ↑↑x✝³) * …)) = …
    ring
  refine le_of_tendsto_of_tendsto' (t hl _) ((t hk _).add (t hm _)) fun n => ?_
  --> n : ℕ  ⊢ (long)
  rw [← sum_add_distrib]
  refine sum_le_sum fun i _ => ?_
  --> i : (Fin L → ↥(cut n)) × (Fin L → ↥(cut n));  x✝ : i ∈ univ  ⊢ (long)
  have := theta_pos hP
  --> this : 0 < theta (beta • torLap M L L)  ⊢ (long)
  rw [← add_mul]
  refine mul_le_mul_of_nonneg_right (by linear_combination L / 2 / theta (beta • torLap M L L) * pole_convex (p n i.1) (p n i.2) z hm hl hk h0 h) ?_
  --> ⊢ 0 ≤ ∑ x, ∑ y, O n i x * O n i y * cos (j * ↑↑x - j * ↑↑y)
  simp only [cos_sub, mul_add, sum_add_distrib, mul_mul_mul_comm (O ..) (O ..), ← sum_mul_sum]
  --> ⊢ 0 ≤ (∑ i_1, O n i i_1 * cos (j * ↑↑i_1)) * ∑ i_1, O n i i_1 * cos (j * ↑↑i_1) + (∑ i_1, O n i i_1 * sin (j * ↑↑i_1)) * ∑ i_1, O n i i_1 * sin (j * ↑↑i_1)
  exact add_nonneg (mul_self_nonneg _) (mul_self_nonneg _)

#pace
theorem SS_eq (hM : 0 < M) (hk : Mom L k) (hl : Mom L l) : SS M L k l =
    kap⁻¹ / 2 * L ^ 2 * (yy k + yy l + M) - (π / kap) ^ 2 * (yy k + yy l + M) ^ 2 * spec (beta • torLap M L L) k l := by
  have hP := torLap_posDef hM L L
  --> hP : (torLap M L L).PosDef
  have h1 := torLap_wave (M := M) hk hl
  --> h1 : torLap M L L * wave L k l = (yy k + yy l + M) • wave L k l
  have h2 := congrArg transpose h1
  --> h2 : (torLap M L L * wave L k l)ᵀ = ((yy k + yy l + M) • wave L k l)ᵀ
  rw [transpose_mul, transpose_smul, herm_iff.1 hP.1, herm_iff.1 (herm_of_apply (P := wave L k l) fun x y => by
    --> h2 : (wave L k l)ᵀ * torLap M L L = (yy k + yy l + M) • (wave L k l)ᵀ;  x y : Fin L × Fin L
    --> ⊢ wave L k l x y = wave L k l y x
    simp only [wave, of_apply, cos_sub, mul_comm])] at h2
  --> h2 : wave L k l * torLap M L L = (yy k + yy l + M) • wave L k l
  rw [SS, spec, spec, covM_poisson (inv_posDef hM L), Lat.smul_inv hP.inv kap_pos.ne', nonsing_inv_nonsing_inv _ hP.det_pos.ne'.isUnit,
    smul_smul (π ^ 2), show π ^ 2 * kap⁻¹ = beta by rw [kap]; /-> ⊢ π ^ 2 * (π ^ 2 / beta)⁻¹ = beta -/ field]
  --> ⊢ (wave L k l * ((1 / 2) • kap⁻¹ • torLap M L L - π ^ 2 • (kap⁻¹ • torLap M L L * covM (beta • torLap M L L) * kap⁻¹ • torLap M L L))).trace = … - … * (wave L k l * covM (beta • torLap M L L)).trace
  simp only [mul_sub, Matrix.mul_smul, smul_mul, ← mul_assoc, trace_sub, trace_smul, trace_mul_cycle _ _ (torLap M L L), h1, h2, smul_eq_mul]
  --> ⊢ 1 / 2 * kap⁻¹ * (yy k + yy l + M) * (wave L k l).trace - π ^ 2 * kap⁻¹ * kap⁻¹ * (yy k + yy l + M) * (yy k + yy l + M) * … = kap⁻¹ / 2 * ↑L ^ 2 * (yy k + yy l + M) - (π / kap) ^ 2 * (yy k + yy l + M) ^ 2 * (wave L k l * covM (beta • torLap M L L)).trace
  rw [show (wave L k l).trace = L * L by simp [trace, wave]]
  --> ⊢ 1 / 2 * kap⁻¹ * (yy k + yy l + M) * (↑L * ↑L) - … = …
  ring

#pace
theorem SS_concave [NeZero L] (hM : 0 < M) (hj : Mom L j) (hm : Mom L m) (hl : Mom L l) (hk : Mom L k) (h0 : yy m ≤ yy l) (h : yy l ≤ yy k) :
    (yy l - yy m) * SS M L k j + (yy k - yy l) * SS M L m j ≤ (yy k - yy m) * SS M L l j := by
  rw [SS_eq hM hk hj, SS_eq hM hm hj, SS_eq hM hl hj]
  --> ⊢ (yy l - yy m) * (kap⁻¹ / 2 * ↑L ^ 2 * (yy k + yy j + M) - (π / kap) ^ 2 * (yy k + yy j + M) ^ 2 * spec (beta • torLap M L L) k j) + (yy k - yy l) * (kap⁻¹ / 2 * ↑L ^ 2 * (yy m + yy j + M) - (π / kap) ^ 2 * (yy m + yy j + M) ^ 2 * spec (beta • torLap M L L) m j) ≤ (yy k - yy m) * (kap⁻¹ / 2 * ↑L ^ 2 * (yy l + yy j + M) - (π / kap) ^ 2 * (yy l + yy j + M) ^ 2 * spec (beta • torLap M L L) l j)
  linear_combination (π / kap) ^ 2 * spec_convex hM (yy j + M) j hm hl hk h0 h

end

end DG.Cell

end

section -- Cell.Grid


/-! The structure factor lies above its bilinear interpolation. Sums over momenta go by blocks, with a tangent on each. -/

namespace DG.Cell

open Real Finset

noncomputable section

variable {L n N : ℕ} {M M' j l : ℝ} {k : ℕ → ℝ}

def hat (k : ℕ → ℝ) (n a : ℕ) (y : ℝ) : ℝ := max 0 (min (if a = 0 then 1 else (y - yy (k (a - 1))) / (yy (k a) - yy (k (a - 1))))
  (if a = n then 1 else (yy (k (a + 1)) - y) / (yy (k (a + 1)) - yy (k a))))

#pace
theorem Nodes.interp [NeZero L] (h : Nodes L n k) (hM : 0 < M) (hl : Mom L l) (hj : Mom L j) :
    ∑ a ∈ range (n + 1), hat k n a (yy l) * SS M L (k a) j ≤ SS M L l j := by
  obtain ⟨b, hb, h1, h2⟩ : ∃ b < n, yy (k b) ≤ yy l ∧ yy l ≤ yy (k (b + 1)) := by
    have t : yy l ≤ yy (k n) := by rw [h.last, yy, yy, cos_pi]; /-> ⊢ 2 - 2 * cos l ≤ 2 - 2 * -1 -/ linear_combination 2 * neg_one_le_cos l
    have n0 : n ≠ 0 := fun e => pi_ne_zero (by rw [← h.last, e, h.zero])
    obtain ⟨b, h1, -, h2⟩ := Nat.exists_not_and_succ_of_not_zero_of_exists (p := fun b => b ≠ 0 ∧ (b < n → yy l ≤ yy (k b))) (·.1 rfl) ⟨n, n0, fun _ => t⟩
    --> b : ℕ;  h1 : ¬(b ≠ 0 ∧ (b < n → yy l ≤ yy (k b)));  h2 : b + 1 < n → yy l ≤ yy (k (b + 1))
    have := yy_nonneg l; have := (congrArg yy h.zero).trans yy_zero
    --> this✝ : 0 ≤ yy l;  this : yy (k 0) = 0
    exact ⟨b, by grind, by grind, if e : b + 1 = n then e ▸ t else by grind⟩
  have le {a b} (ha : a ≤ b) (hb : b < n + 1) : yy (k a) ≤ yy (k b) := ha.eq_or_lt.elim (· ▸ le_rfl) fun e => (h.lt b hb a e).le
  have p := sub_pos.2 (h.lt _ (by omega) b b.lt_add_one)
  --> p : 0 < yy (k (b + 1)) - yy (k b)
  rw [sum_eq_add_of_mem (b + 1) b (mem_range.2 (by omega)) (mem_range.2 (by omega)) b.succ_ne_self fun a ha e => ?_]
  --> ⊢ hat k n (b + 1) (yy l) * SS M L (k (b + 1)) j + hat k n b (yy l) * SS M L (k b) j ≤ SS M L l j
  · refine le_trans ?_ ((div_le_iff₀' p).2 (SS_concave hM hj (h.mom _) hl (h.mom _) h1 h2))
    --> ⊢ … ≤ ((yy l - yy (k b)) * SS M L (k (b + 1)) j + (yy (k (b + 1)) - yy l) * SS M L (k b) j) / (yy (k (b + 1)) - yy (k b))
    rw [add_div, mul_div_right_comm, mul_div_right_comm]
    --> ⊢ … ≤ (yy l - yy (k b)) / (yy (k (b + 1)) - yy (k b)) * SS M L (k (b + 1)) j + (yy (k (b + 1)) - yy l) / (yy (k (b + 1)) - yy (k b)) * SS M L (k b) j
    refine add_le_add ?_ ?_ <;> refine mul_le_mul_of_nonneg_right (max_le (div_nonneg (sub_nonneg.2 ‹_›) p.le) ?_) (SS_nonneg hM)
    --> ⊢ min (if b + 1 = 0 then 1 else (yy l - yy (k (b + 1 - 1))) / (yy (k (b + 1)) - yy (k (b + 1 - 1)))) (if b + 1 = n then 1 else (yy (k (b + 1 + 1)) - yy l) / (yy (k (b + 1 + 1)) - yy (k (b + 1)))) ≤ …
    exacts [min_le_of_left_le (if_neg b.succ_ne_zero).le, min_le_of_right_le (if_neg hb.ne).le]
  --> a : ℕ;  ha : a ∈ range (n + 1);  e : a ≠ b + 1 ∧ a ≠ b  ⊢ hat k n a (yy l) * SS M L (k a) j = 0
  rw [mem_range] at ha
  --> ha : a < n + 1
  refine mul_eq_zero_of_left (max_eq_left (min_le_iff.2 (e.2.gt_or_lt.imp ?_ ?_))) _ <;>
    refine fun _ => (if_neg (by omega)).trans_le (div_nonpos_of_nonpos_of_nonneg (sub_nonpos.2 ?_) (sub_nonneg.2 (le (by omega) (by omega))))
  --> x✝ : b < a  ⊢ yy l ≤ yy (k (a - 1))
  exacts [h2.trans (le (by omega) (by omega)), (le (by omega) (by omega)).trans h1]

#pace
theorem Nodes.interp₂ [NeZero L] (h : Nodes L n k) (hM : 0 < M) (hl : Mom L l) (hj : Mom L j) :
    ∑ a ∈ range (n + 1), hat k n a (yy l) * ∑ b ∈ range (n + 1), hat k n b (yy j) * SS M L (k a) (k b) ≤ SS M L l j :=
  (h.interp hM hl hj).trans' (sum_le_sum fun a _ => mul_le_mul_of_nonneg_left
    (by simpa only [SS_symm (k a)] using h.interp hM hj (h.mom a)) (le_max_left ..))

def bend (k : ℕ → ℝ) (i a : ℕ) : ℝ := (if a = i + 1 then yy (k (i + 2)) - yy (k i) else 0) -
  ((if a = i + 2 then yy (k (i + 1)) - yy (k i) else 0) + if a = i then yy (k (i + 2)) - yy (k (i + 1)) else 0)

#pace
theorem Nodes.bend [NeZero L] (h : Nodes L n k) (hM : 0 < M) (t : ℕ → ℕ → ℝ) :
    0 ≤ ∑ a ∈ range (n + 1), ∑ b ∈ range (n + 1), (∑ i ∈ range (n - 1), |t i b| * bend k i a) * SS M L (k a) (k b) := by
  simp only [sum_mul, mul_assoc]
  --> ⊢ 0 ≤ ∑ x ∈ range (n + 1), ∑ x_1 ∈ range (n + 1), ∑ x_2 ∈ range (n - 1), |t x_2 x_1| * (Cell.bend k x_2 x * SS M L (k x) (k x_1))
  refine sum_comm_cycle.subst (sum_nonneg fun b _ => sum_nonneg fun i hi => ?_)
  --> b : ℕ;  x✝ : b ∈ range (n + 1);  i : ℕ;  hi : i ∈ range (n - 1)
  --> ⊢ 0 ≤ ∑ z ∈ range (n + 1), |t i b| * (Cell.bend k i z * SS M L (k z) (k b))
  rw [mem_range] at hi
  --> hi : i < n - 1
  simp only [← mul_sum, Cell.bend, sub_mul (ite ..), add_mul, ite_mul, zero_mul, sum_sub_distrib, sum_add_distrib, sum_ite_eq', mem_range]
  --> ⊢ 0 ≤ |t i b| * ((if i + 1 < n + 1 then (yy (k (i + 2)) - yy (k i)) * SS M L (k (i + 1)) (k b) else 0) - ((if i + 2 < n + 1 then (yy (k (i + 1)) - yy (k i)) * SS M L (k (i + 2)) (k b) else 0) + if i < n + 1 then (yy (k (i + 2)) - yy (k (i + 1))) * SS M L (k i) (k b) else 0))
  rw [if_pos (by omega), if_pos (by omega), if_pos (by omega)]
  --> ⊢ 0 ≤ |t i b| * (… - (… + …))
  exact mul_nonneg (abs_nonneg _) (sub_nonneg.2 (SS_concave hM (h.mom _) (h.mom _) (h.mom _) (h.mom _)
    (h.lt _ (by omega) _ (by omega)).le (h.lt _ (by omega) _ (by omega)).le))

#pace
theorem sum_symm (v : ℕ → ℕ → ℝ) : ∑ a ∈ range n, ∑ b ∈ range n, v a b * SS M L (k a) (k b) =
    ∑ a ∈ range n, ∑ b ∈ range n, (v a b + v b a) / 2 * SS M L (k a) (k b) := by
  simp only [div_mul_eq_mul_div, ← sum_div, add_mul, sum_add_distrib]
  --> ⊢ … = (∑ x ∈ range n, ∑ x_1 ∈ range n, v x x_1 * SS M L (k x) (k x_1) + ∑ x ∈ range n, ∑ x_1 ∈ range n, v x_1 x * SS M L (k x) (k x_1)) / 2
  nth_rw 3 [sum_comm]
  --> ⊢ … = (… + ∑ y ∈ range n, ∑ x ∈ range n, v y x * SS M L (k x) (k y)) / 2
  simp only [SS_symm, add_self_div_two]

/-- The terms of the momenta `e` and `L - e`. -/
def both (L : ℕ) (F : ℝ → ℝ) (e : ℕ) : ℝ := if 2 * e ≤ L then (if e = 0 ∨ 2 * e = L then 1 else 2 : ℕ) * F (2 * π * e / L) else 0

#pace
theorem both_eq [NeZero L] {F : ℝ → ℝ} (h : ∀ l, F (2 * π - l) = F l) (e : ℕ) : both L F e = ∑ l ∈ range L with min l (L - l) = e, F (2 * π * l / L) := by
  have := NeZero.pos L
  --> this : 0 < L
  have s (t : Finset ℕ) (h : ∀ l, l < L ∧ min l (L - l) = e ↔ l ∈ t) : {l ∈ range L | min l (L - l) = e} = t := by ext; /-> ⊢ a✝ ∈ {l ∈ range L | min l (L - l) = e} ↔ a✝ ∈ t -/ simp only [mem_filter, mem_range, h]
  rw [both]
  --> ⊢ (if 2 * e ≤ L then ↑(if e = 0 ∨ 2 * e = L then 1 else 2) * F (2 * π * ↑e / ↑L) else 0) = …
  split_ifs
  --> h✝¹ : 2 * e ≤ L;  h✝ : e = 0 ∨ 2 * e = L
  --> ⊢ ↑1 * F (2 * π * ↑e / ↑L) = ∑ l ∈ range L with min l (L - l) = e, F (2 * π * ↑l / ↑L)
  · rw [s {e} fun l => by rw [mem_singleton]; omega, sum_singleton, Nat.cast_one, one_mul]
  --> h✝¹ : 2 * e ≤ L;  h✝ : ¬(e = 0 ∨ 2 * e = L)
  --> ⊢ ↑2 * F (2 * π * ↑e / ↑L) = ∑ l ∈ range L with min l (L - l) = e, F (2 * π * ↑l / ↑L)
  · rw [s {L - e, e} fun l => by rw [mem_insert, mem_singleton]; omega, sum_pair (by omega), Nat.cast_sub (by omega), mul_sub, sub_div,
      mul_div_cancel_right₀ _ (NeZero.ne _), h, Nat.cast_two, two_mul]
  --> h✝ : ¬2 * e ≤ L  ⊢ 0 = ∑ l ∈ range L with min l (L - l) = e, F (2 * π * ↑l / ↑L)
  · rw [s ∅ fun l => iff_of_false (by omega) (notMem_empty _), sum_empty]

def moment (L : ℕ) (H : ℝ → ℝ) (e p : ℕ) : ℝ := ∑ i ∈ range (e / 32 + 1), both L (fun l => H (yy l) * yy l ^ p) (e + i)

#pace
theorem sum_moment [NeZero L] {H G : ℝ → ℝ} {e : ℕ → ℕ} {α β : ℕ → ℝ} (he : ∀ B, e (B + 1) = e B + (e B / 32 + 1))
    (hH : ∀ y, 0 ≤ H y) (hG : ∀ l, 0 ≤ G (yy l)) (h : ∀ B l, α B - β B * yy l ≤ G (yy l)) :
    ∑ B ∈ range N, (α B * moment L H (e B) 0 - β B * moment L H (e B) 1) ≤ ∑ l ∈ range L, H (yy (2 * π * l / L)) * G (yy (2 * π * l / L)) := by
  have p (l) := mul_nonneg (hH (yy l)) (hG l)
  --> p : ∀ (l : ℝ), 0 ≤ H (yy l) * G (yy l)
  have b := both_eq (L := L) (F := fun l => H (yy l) * G (yy l)) fun l => by simp only [yy, cos_two_pi_sub]
  --> b : ∀ (e : ℕ), both L (fun l => H (yy l) * G (yy l)) e = ∑ l ∈ range L with min l (L - l) = e, H (yy (2 * π * ↑l / ↑L)) * G (yy (2 * π * ↑l / ↑L))
  refine le_trans ?_ (sum_fiberwise_le_sum_of_sum_fiber_nonneg (t := range (e N)) (g := fun l => min l (L - l)) fun _ _ => sum_nonneg fun _ _ => p _)
  --> ⊢ … ≤ ∑ y ∈ range (e N), ∑ x ∈ range L with min x (L - x) = y, H (yy (2 * π * ↑x / ↑L)) * G (yy (2 * π * ↑x / ↑L))
  induction N with
  --> ⊢ ∑ B ∈ range 0, … ≤ ∑ y ∈ range (e 0), …
  | zero => exact sum_nonneg fun _ _ => sum_nonneg fun _ _ => p _
  | succ N ih =>
    --> ih : ∑ B ∈ range N, (α B * moment L H (e B) 0 - β B * moment L H (e B) 1) ≤ ∑ y ∈ range (e N), ∑ x ∈ range L with min x (L - x) = y, H (yy (2 * π * ↑x / ↑L)) * G (yy (2 * π * ↑x / ↑L))
    --> ⊢ ∑ B ∈ range (N + 1), … ≤ ∑ y ∈ range (e (N + 1)), …
    rw [sum_range_succ, he, sum_range_add, moment, moment, mul_sum, mul_sum, ← sum_sub_distrib]
    --> ⊢ ∑ x ∈ range N, (α x * moment L H (e x) 0 - β x * moment L H (e x) 1) + ∑ x ∈ range (e N / 32 + 1), (α N * both L (fun l => H (yy l) * yy l ^ 0) (e N + x) - β N * both L (fun l => H (yy l) * yy l ^ 1) (e N + x)) ≤ ∑ x ∈ range (e N), ∑ x ∈ range L with min x (L - x) = x, … + ∑ x ∈ range (e N / 32 + 1), ∑ x ∈ range L with min x (L - x) = e N + x, H (yy (2 * π * ↑x / ↑L)) * G (yy (2 * π * ↑x / ↑L))
    refine add_le_add ih (sum_le_sum fun i _ => ?_)
    --> i : ℕ;  x✝ : i ∈ range (e N / 32 + 1)
    --> ⊢ α N * both L (fun l => H (yy l) * yy l ^ 0) (e N + i) - β N * both L (fun l => H (yy l) * yy l ^ 1) (e N + i) ≤ ∑ x ∈ range L with min x (L - x) = e N + i, …
    simp only [← b, both]
    generalize (if e N + i = 0 ∨ 2 * (e N + i) = L then 1 else 2) = c
    --> c : ℕ
    --> ⊢ ((α N * if 2 * (e N + i) ≤ L then ↑c * (H (yy (2 * π * ↑(e N + i) / ↑L)) * yy (2 * π * ↑(e N + i) / ↑L) ^ 0) else 0) - β N * if 2 * (e N + i) ≤ L then ↑c * (H (yy (2 * π * ↑(e N + i) / ↑L)) * yy (2 * π * ↑(e N + i) / ↑L) ^ 1) else 0) ≤ if 2 * (e N + i) ≤ L then ↑c * (H (yy (2 * π * ↑(e N + i) / ↑L)) * G (yy (2 * π * ↑(e N + i) / ↑L))) else 0
    split_ifs
    --> h✝ : 2 * (e N + i) ≤ L  ⊢ α N * (↑c * …) - β N * (↑c * …) ≤ …
    · have := hH (yy (2 * π * (e N + i : ℕ) / L))
      --> this : 0 ≤ H (yy (2 * π * ↑(e N + i) / ↑L))
      linear_combination c * H (yy (2 * π * (e N + i : ℕ) / L)) * h N (2 * π * (e N + i : ℕ) / L)
    --> h✝ : ¬2 * (e N + i) ≤ L  ⊢ α N * 0 - β N * 0 ≤ 0
    · simp

def slope (M M' U : ℝ) : ℝ := (U + M + (U + M')) / ((U + M) * (U + M')) ^ 2

def offset (M M' U : ℝ) : ℝ := 1 / ((U + M) * (U + M')) + slope M M' U * U

#pace
theorem tangent {u U : ℝ} (hM : 0 < M) (hM' : 0 < M') (hu : 0 ≤ u) (hU : 0 ≤ U) : offset M M' U - slope M M' U * u ≤ ((u + M) * (u + M'))⁻¹ := by
  rw [← sub_nonneg, offset, slope]
  --> ⊢ 0 ≤ ((u + M) * (u + M'))⁻¹ - (1 / ((U + M) * (U + M')) + (U + M + (U + M')) / ((U + M) * (U + M')) ^ 2 * U - (U + M + (U + M')) / ((U + M) * (U + M')) ^ 2 * u)
  exact le_of_le_of_eq (b := (u - U) ^ 2 * ((U + M) * (u + M + U + M') + (U + M') * (u + M')) / ((U + M) * (U + M')) ^ 2 / (u + M) / (u + M'))
    (by positivity) (by field)

def weight (M M' : ℝ) (N N' : ℕ) (c d : ℕ → ℝ) (H K : ℕ → ℕ → ℝ) : ℝ := ∑ A ∈ range N,
  ((∑ B ∈ range N', (offset M M' (yy (c A) + yy (d B)) * K B 0 - slope M M' (yy (c A) + yy (d B)) * K B 1)) * H A 0 -
    (∑ B ∈ range N', slope M M' (yy (c A) + yy (d B)) * K B 0) * H A 1)

#pace
theorem weight_symm (c d : ℕ → ℝ) (H K : ℕ → ℕ → ℝ) : weight M M' n N c d H K = weight M M' N n d c K H := by
  simp only [weight, sum_mul, ← sum_sub_distrib, add_comm (yy (d _))]
  --> ⊢ ∑ x ∈ range n, ∑ x_1 ∈ range N, ((offset M M' (yy (c x) + yy (d x_1)) * K x_1 0 - slope M M' (yy (c x) + yy (d x_1)) * K x_1 1) * H x 0 - slope M M' (yy (c x) + yy (d x_1)) * K x_1 0 * H x 1) = ∑ x ∈ range N, ∑ x_1 ∈ range n, ((offset M M' (yy (c x_1) + yy (d x)) * H x_1 0 - slope M M' (yy (c x_1) + yy (d x)) * H x_1 1) * K x 0 - slope M M' (yy (c x_1) + yy (d x)) * H x_1 0 * K x 1)
  exact sum_comm.trans (sum_congr rfl fun _ _ => sum_congr rfl fun _ _ => by ring)

#pace
theorem Nodes.gain [NeZero L] (h : Nodes L n k) (hM : 0 < M) (hm : M ≤ M') {e : ℕ → ℕ → ℕ} {N : ℕ → ℕ}
    (he : ∀ a B, e a (B + 1) = e a B + (e a B / 32 + 1)) {c w : ℕ → ℕ → ℝ} (hw : ∀ a < n + 1, ∀ b < a + 1,
      (w a b + w b a) / 2 ≤ weight M M' (N a) (N b) (c a) (c b) (moment L (hat k n a) <| e a ·) (moment L (hat k n b) <| e b ·)) :
    kap * (M' - M) * ∑ a ∈ range (n + 1), ∑ b ∈ range (n + 1), w a b * SS M L (k a) (k b) ≤ L * L * (log (Ladder.ZC M' L) - log (Ladder.ZC M L)) := by
  replace hw (a ha b hb) := (le_total b a).elim (hw a ha b <| Nat.lt_succ_of_le ·) fun e => by
    --> he : ∀ (a B : ℕ), e✝ a (B + 1) = e✝ a B + (e✝ a B / 32 + 1)
    --> hw : ∀ a < n + 1, ∀ b < a + 1, (w a b + w b a) / 2 ≤ weight M M' (N a) (N b) (c a) (c b) (fun x => moment L (hat k n a) (e✝ a x)) fun x => moment L (hat k n b) (e✝ b x)
    --> a : ℕ;  ha : a < n + 1;  b : ℕ;  hb : ?m.136 a ha b;  e : a ≤ b
    --> ⊢ (w a b + w b a) / 2 ≤ weight M M' (N a) (N b) (c a) (c b) (fun x => moment L (hat k n a) (e✝ a x)) fun x => moment L (hat k n b) (e✝ b x)
    rw [add_comm, weight_symm]; /-> ⊢ (w b a + w a b) / 2 ≤ weight M M' (N b) (N a) (c b) (c a) (fun x => moment L (hat k n b) (e✝ b x)) fun x => moment L (hat k n a) (e✝ a x) -/ exact hw b hb a (Nat.lt_succ_of_le e)
  --> hw : ∀ a < n + 1, ∀ b < n + 1, …
  rw [sum_symm]
  --> ⊢ kap * (M' - M) * ∑ a ∈ range (n + 1), ∑ b ∈ range (n + 1), (w a b + w b a) / 2 * SS M L (k a) (k b) ≤ …
  have hM' := hM.trans_le hm
  --> hM' : 0 < M'
  have u (l j) := add_nonneg (yy_nonneg l) (yy_nonneg j)
  --> u : ∀ (l j : ℝ), 0 ≤ yy l + yy j
  let K (u : ℝ) := ((u + M) * (u + M'))⁻¹
  have p (l j) : 0 ≤ K (yy l + yy j) := by have := u l j; /-> this : 0 ≤ yy l + yy j -/ positivity
  have q (a y) : 0 ≤ hat k n a y := le_max_left ..
  refine (mul_le_mul_of_nonneg_left ?_ (mul_nonneg kap_pos.le (sub_nonneg.2 hm))).trans (tor_gain hM hM')
  --> ⊢ … ≤ ∑ k ∈ range L, ∑ l ∈ range L, SS M L (2 * π * ↑k / ↑L) (2 * π * ↑l / ↑L) * ((yy (2 * π * ↑k / ↑L) + yy (2 * π * ↑l / ↑L) + M) * (yy (2 * π * ↑k / ↑L) + yy (2 * π * ↑l / ↑L) + M'))⁻¹
  refine le_trans ?_ (sum_le_sum fun l _ => sum_le_sum fun j _ => mul_le_mul_of_nonneg_right (h.interp₂ hM ⟨_, rfl⟩ ⟨_, rfl⟩) (p ..))
  --> ⊢ … ≤ ∑ i ∈ range L, ∑ i_1 ∈ range L, (∑ a ∈ range (n + 1), hat k n a (yy (2 * π * ↑i / ↑L)) * ∑ b ∈ range (n + 1), hat k n b (yy (2 * π * ↑i_1 / ↑L)) * SS M L (k a) (k b)) * ((yy (2 * π * ↑i / ↑L) + yy (2 * π * ↑i_1 / ↑L) + M) * (yy (2 * π * ↑i / ↑L) + yy (2 * π * ↑i_1 / ↑L) + M'))⁻¹
  refine (sum_le_sum fun a ha => sum_le_sum fun b hb => mul_le_mul_of_nonneg_right ((hw a (mem_range.1 ha) b (mem_range.1 hb)).trans
    (sum_moment (G := fun y => ∑ j ∈ range L, hat k n b (yy (2 * π * j / L)) * K (y + yy (2 * π * j / L))) (he a) (q a)
      (fun _ => sum_nonneg fun _ _ => mul_nonneg (q ..) (p ..)) fun A l => ?_)) (SS_nonneg hM)).trans_eq ?_
  --> a : ℕ;  ha : a ∈ range (n + 1);  b : ℕ;  hb : b ∈ range (n + 1);  A : ℕ;  l : ℝ
  --> ⊢ ∑ B ∈ range (N b), (offset M M' (yy (c a A) + yy (c b B)) * (fun x => moment L (hat k n b) (e b x)) B 0 - slope M M' (yy (c a A) + yy (c b B)) * (fun x => moment L (hat k n b) (e b x)) B 1) - (∑ B ∈ range (N b), slope M M' (yy (c a A) + yy (c b B)) * (fun x => moment L (hat k n b) (e b x)) B 0) * yy l ≤ ∑ j ∈ range L, hat k n b (yy (2 * π * ↑j / ↑L)) * K (yy l + yy (2 * π * ↑j / ↑L))
  · rw [sum_mul, ← sum_sub_distrib]
    --> ⊢ ∑ x ∈ range (N b), (offset M M' (yy (c a A) + yy (c b x)) * … x 0 - slope M M' (yy (c a A) + yy (c b x)) * … x 1 - slope M M' (yy (c a A) + yy (c b x)) * … x 0 * yy l) ≤ …
    refine (sum_congr rfl fun _ _ => ?_).trans_le (sum_moment (G := fun y => K (yy l + y)) (he b) (q b) (p l) fun B j =>
      ((sub_sub ..).trans (congrArg _ (mul_add ..).symm)).trans_le (tangent hM hM' (u ..) (u (c a A) (c b B))))
    --> x✝ : x✝¹ ∈ range (N b)
    --> ⊢ offset M M' (yy (c a A) + yy (c b x✝¹)) * … x✝¹ 0 - slope M M' (yy (c a A) + yy (c b x✝¹)) * … x✝¹ 1 - slope M M' (yy (c a A) + yy (c b x✝¹)) * … x✝¹ 0 * yy l = (offset M M' (yy (c a A) + yy (c b x✝¹)) - slope M M' (yy (c a A) + yy (c b x✝¹)) * yy l) * moment L (hat k n b) (e b x✝¹) 0 - slope M M' (yy (c a A) + yy (c b x✝¹)) * moment L (hat k n b) (e b x✝¹) 1
    ring
  --> ⊢ ∑ i ∈ range (n + 1), ∑ i_1 ∈ range (n + 1), (∑ l ∈ range L, hat k n i (yy (2 * π * ↑l / ↑L)) * ∑ j ∈ range L, hat k n i_1 (yy (2 * π * ↑j / ↑L)) * K (yy (2 * π * ↑l / ↑L) + yy (2 * π * ↑j / ↑L))) * SS M L (k i) (k i_1) = …
  · simp only [mul_sum, sum_mul, sum_comm (s := range (n + 1)) (t := range L)]
    iterate 4 refine sum_congr rfl fun _ _ => ?_
    --> x✝⁶ : x✝⁷ ∈ range L;  x✝⁴ : x✝⁵ ∈ range L;  x✝² : x✝³ ∈ range (n + 1);  x✝ : x✝¹ ∈ range (n + 1)
    --> ⊢ hat k n x✝³ (yy (2 * π * ↑x✝⁷ / ↑L)) * (hat k n x✝¹ (yy (2 * π * ↑x✝⁵ / ↑L)) * K (yy (2 * π * ↑x✝⁷ / ↑L) + yy (2 * π * ↑x✝⁵ / ↑L))) * SS M L (k x✝³) (k x✝¹) = hat k n x✝³ (yy (2 * π * ↑x✝⁷ / ↑L)) * (hat k n x✝¹ (yy (2 * π * ↑x✝⁵ / ↑L)) * SS M L (k x✝³) (k x✝¹)) * ((yy (2 * π * ↑x✝⁷ / ↑L) + yy (2 * π * ↑x✝⁵ / ↑L) + M) * (yy (2 * π * ↑x✝⁷ / ↑L) + yy (2 * π * ↑x✝⁵ / ↑L) + M'))⁻¹
    change _ = _ * K _
    --> ⊢ … = … * K (yy (2 * π * ↑x✝⁷ / ↑L) + yy (2 * π * ↑x✝⁵ / ↑L))
    ring

end

end DG.Cell

end

section -- Cell.Mix


/-! Averaged over translations, a wave with a periodic envelope is a mixture of waves. -/

namespace DG.Cell

open Real Finset Matrix DG.Lat DG.Gauss

noncomputable section

variable {R L : ℕ} [NeZero R] {M k l : ℝ}

#pace
theorem sum_zmod (f : ZMod R → ℝ) : ∑ u, f u = ∑ u ∈ range R, f u :=
  sum_nbij' (·.val) (↑) (fun u _ => mem_range.2 u.val_lt) (by simp) (by simp) (fun _ h => ZMod.val_cast_of_lt (mem_range.1 h)) (by simp)

#pace
theorem cos_val (hk : Mom R k) (a : ℤ) : cos (k * (a : ZMod R).val) = cos (k * a) := by
  obtain ⟨n, rfl⟩ := hk
  --> n : ℕ  ⊢ cos (2 * π * ↑n / ↑R * ↑(↑a).val) = cos (2 * π * ↑n / ↑R * ↑a)
  rw [← Int.cast_natCast (ZMod.val _), ZMod.val_intCast, Int.emod_def, ← cos_add_int_mul_two_pi _ (n * (a / R))]
  --> ⊢ cos (2 * π * ↑n / ↑R * ↑(a - ↑R * (a / ↑R)) + ↑(↑n * (a / ↑R)) * (2 * π)) = cos (2 * π * ↑n / ↑R * ↑a)
  exact congrArg cos (by push_cast; /-> ⊢ 2 * π * ↑n / ↑R * (↑a - ↑R * ↑(a / ↑R)) + ↑n * ↑(a / ↑R) * (2 * π) = 2 * π * ↑n / ↑R * ↑a -/ field [NeZero.ne R])

def coef (f : ZMod R → ℝ) (l : ℝ) : ℝ := (∑ d, f d * cos (l * d.val)) / R

#pace
theorem sum_coef {f : ZMod R → ℝ} (h : ∀ d, f (-d) = f d) (a : ℤ) : ∑ s ∈ range (R / 2 + 1), both R (coef f) s * cos (2 * π * s / R * a) = f a := by
  have c (l : ℝ) (a : ℤ) : cos ((2 * π - l) * a) = cos (l * a) := by rw [sub_mul, mul_comm, cos_int_mul_two_pi_sub]
  have b := both_eq (L := R) (F := fun l => coef f l * cos (l * a)) fun l => by simp only [coef, ← Int.cast_natCast (R := ℝ), c]
  --> b : ∀ (e : ℕ), both R (fun l => coef f l * cos (l * ↑a)) e = ∑ l ∈ range R with min l (R - l) = e, coef f (2 * π * ↑l / ↑R) * cos (2 * π * ↑l / ↑R * ↑a)
  have o (a : ℤ) : ∑ s ∈ range R, cos (2 * π * s / R * a) = if (a : ZMod R) = 0 then (R : ℝ) else 0 := by
    simpa only [sum_range, ZMod.intCast_zmod_eq_zero_iff_dvd, add_zero, cos_zero, mul_one, div_mul_eq_mul_div, mul_right_comm _ (a : ℝ)] using
      Gauss.sum_cos (NeZero.pos R) a 0
  have p (l : ℝ) (d : ℕ) : cos (l * d) * cos (l * a) = (cos (l * (d - a : ℤ)) + cos (l * (d + a : ℤ))) / 2 := by
    push_cast [mul_add, mul_sub, cos_add, cos_sub]; /-> ⊢ cos (l * ↑d) * cos (l * ↑a) = (cos (l * ↑d) * cos (l * ↑a) + sin (l * ↑d) * sin (l * ↑a) + (cos (l * ↑d) * cos (l * ↑a) - sin (l * ↑d) * sin (l * ↑a))) / 2 -/ ring
  refine (sum_congr rfl fun s _ => .trans (by simp only [both, ite_mul, zero_mul, mul_assoc]) (b s)).trans ?_
  --> ⊢ ∑ s ∈ range (R / 2 + 1), ∑ l ∈ range R with min l (R - l) = s, coef f (2 * π * ↑l / ↑R) * cos (2 * π * ↑l / ↑R * ↑a) = f ↑a
  rw [sum_fiberwise_of_maps_to fun _ _ => mem_range.2 (by omega)]
  --> ⊢ ∑ i ∈ range R, coef f (2 * π * ↑i / ↑R) * cos (2 * π * ↑i / ↑R * ↑a) = f ↑a
  simp only [coef, div_mul_eq_mul_div (Finset.sum _ _), Finset.sum_mul, mul_assoc (f _), p, ← sum_div]
  --> ⊢ (∑ i ∈ range R, ∑ x, f x * ((cos (2 * π * ↑i / ↑R * ↑(↑x.val - a)) + cos (2 * π * ↑i / ↑R * ↑(↑x.val + a))) / 2)) / ↑R = f ↑a
  rw [sum_comm]
  --> ⊢ (∑ y, ∑ x ∈ range R, f y * ((cos (2 * π * ↑x / ↑R * ↑(↑y.val - a)) + cos (2 * π * ↑x / ↑R * ↑(↑y.val + a))) / 2)) / ↑R = f ↑a
  simp only [← Finset.mul_sum, ← sum_div, sum_add_distrib, o]
  --> ⊢ (∑ x, f x * (((if ↑(↑x.val - a) = 0 then ↑R else 0) + if ↑(↑x.val + a) = 0 then ↑R else 0) / 2)) / ↑R = f ↑a
  simp [sub_eq_zero, add_eq_zero_iff_eq_neg, mul_div, mul_add, ← sum_div, sum_add_distrib, h, NeZero.ne]

def auto (w : ZMod R → ℝ) (d : ZMod R) : ℝ := (∑ u, w (u + d) * w u) / R

#pace
theorem auto_sub (w : ZMod R → ℝ) (x y : ZMod R) : auto w (x - y) = (∑ u, w (u + x) * w (u + y)) / R := by
  rw [auto, ← Equiv.sum_comp (.addRight y)]
  --> ⊢ (∑ i, w ((Equiv.addRight y) i + (x - y)) * w ((Equiv.addRight y) i)) / ↑R = (∑ u, w (u + x) * w (u + y)) / ↑R
  simp only [Equiv.coe_addRight, add_add_sub_cancel]

def mix (w : ZMod R → ℝ) (k : ℝ) : ℕ → ℝ := both R fun l => (∑ d ∈ range R, auto w d * cos (k * d) * cos (l * d)) / R

variable [NeZero L] (hL : R ∣ L) (w : ZMod R → ℝ)
include hL

#pace
theorem sum_shift (hk : Mom R k) (x y : Fin L) : ∑ z, w (z + x).1 * w (z + y).1 * cos (k * (z + x).1 - k * (z + y).1) =
    L * ∑ s ∈ range (R / 2 + 1), mix w k s * cos (2 * π * s / R * x - 2 * π * s / R * y) := by
  have c (x y : ℕ) : cos (k * (x - y)) = cos (k * (x - y : ZMod R).val) := by exact_mod_cast (cos_val hk (x - y)).symm
  have a (z x : Fin L) : ((z + x).1 : ZMod R) = z.1 + x.1 := mod_cast (ZMod.natCast_eq_natCast_iff ..).2 ((Nat.mod_modEq ..).of_dvd hL)
  have m : mix w k = both R (coef fun d => auto w d * cos (k * d.val)) := congrArg _ (funext fun l => by
    --> l : ℝ
    --> ⊢ (∑ d ∈ range R, auto w ↑d * cos (k * ↑d) * cos (l * ↑d)) / ↑R = coef (fun d => auto w d * cos (k * ↑d.val)) l
    simp +contextual only [coef, sum_zmod, ZMod.val_cast_of_lt, ← mem_range])
  have e := sum_coef (f := fun d => auto w d * cos (k * d.val)) (fun d => by
    --> d : ZMod R  ⊢ auto w (-d) * cos (k * ↑(-d).val) = auto w d * cos (k * ↑d.val)
    rw [← ZMod.natCast_zmod_val d, ← sub_zero (d.val : ZMod R), neg_sub, auto_sub, auto_sub, ← Nat.cast_zero, ← c, ← c, ← neg_sub, mul_neg, cos_neg]
    --> ⊢ (∑ u, w (u + ↑0) * w (u + ↑d.val)) / ↑R * cos (k * (↑d.val - ↑0)) = (∑ u, w (u + ↑d.val) * w (u + ↑0)) / ↑R * cos (k * (↑d.val - ↑0))
    simp only [mul_comm (w (_ + (0 : ℕ)))]) (x - y)
  --> e : ∑ s ∈ range (R / 2 + 1), both R (coef fun d => auto w d * cos (k * ↑d.val)) s * cos (2 * π * ↑s / ↑R * ↑(↑↑x - ↑↑y)) = auto w ↑(↑↑x - ↑↑y) * cos (k * ↑(↑(↑↑x - ↑↑y)).val)
  push_cast at e
  --> e : ∑ x_1 ∈ range (R / 2 + 1), both R … x_1 * cos (2 * π * ↑x_1 / ↑R * (↑↑x - ↑↑y)) = auto w (↑↑x - ↑↑y) * cos (k * ↑(↑↑x - ↑↑y).val)
  simp only [← mul_sub, m, e]
  --> ⊢ ∑ x_1, w ↑↑(x_1 + x) * w ↑↑(x_1 + y) * cos (k * (↑↑(x_1 + x) - ↑↑(x_1 + y))) = ↑L * (auto w (↑↑x - ↑↑y) * cos (k * ↑(↑↑x - ↑↑y).val))
  simp only [c, a, add_sub_add_left_eq_sub, ← Finset.sum_mul, ← mul_assoc, auto_sub, sum_zmod]
  --> ⊢ (∑ i, w (↑↑i + ↑↑x) * w (↑↑i + ↑↑y)) * cos (k * ↑(↑↑x - ↑↑y).val) = ↑L * ((∑ u ∈ range R, w (↑u + ↑↑x) * w (↑u + ↑↑y)) / ↑R) * cos (k * ↑(↑↑x - ↑↑y).val)
  rw [← sum_range fun z => w (z + x.1) * w (z + y.1)]
  --> ⊢ (∑ i ∈ range L, w (↑i + ↑↑x) * w (↑i + ↑↑y)) * cos (k * ↑(↑↑x - ↑↑y).val) = …
  refine congrArg (· * _) ?_
  --> ⊢ ∑ i ∈ range L, w (↑i + ↑↑x) * w (↑i + ↑↑y) = ↑L * ((∑ u ∈ range R, w (↑u + ↑↑x) * w (↑u + ↑↑y)) / ↑R)
  generalize x.1 = i, y.1 = j
  --> i j : ℕ
  --> ⊢ ∑ i_1 ∈ range L, w (↑i_1 + ↑i) * w (↑i_1 + ↑j) = ↑L * ((∑ u ∈ range R, w (↑u + ↑i) * w (↑u + ↑j)) / ↑R)
  obtain ⟨N, rfl⟩ := hL
  --> N : ℕ;  x y : Fin (R * N);  a : ∀ (z x : Fin (R * N)), ↑↑(z + x) = ↑↑z + ↑↑x
  --> ⊢ ∑ i_1 ∈ range (R * N), w (↑i_1 + ↑i) * w (↑i_1 + ↑j) = ↑(R * N) * …
  rw [Nat.cast_mul, mul_right_comm, mul_div_cancel₀ _ (NeZero.ne _)]
  --> ⊢ ∑ i_1 ∈ range (R * N), w (↑i_1 + ↑i) * w (↑i_1 + ↑j) = (∑ u ∈ range R, w (↑u + ↑i) * w (↑u + ↑j)) * ↑N
  clear * -
  induction N <;> simp [mul_add, sum_range_add, *]

#pace
theorem trace_dressed (hk : Mom R k) (hl : Mom R l) : (dressed L (w ·) k l * covM (kap • (torLap M L L)⁻¹)).trace =
    ∑ s ∈ range (R / 2 + 1), ∑ t ∈ range (R / 2 + 1), mix w k s * mix w l t * SS M L (2 * π * s / R) (2 * π * t / R) := by
  have s (z : Fin L × Fin L) := covM_equiv (P := kap • (torLap M L L)⁻¹) (.addLeft z) (by
    --> z : Fin L × Fin L
    --> ⊢ (kap • (torLap M L L)⁻¹).submatrix ⇑(Equiv.addLeft z) ⇑(Equiv.addLeft z) = kap • (torLap M L L)⁻¹
    simp only [submatrix_smul, Pi.smul_apply, ← inv_submatrix_equiv, torLap_shift])
  --> s : ∀ (z i j : Fin L × Fin L), covM (kap • (torLap M L L)⁻¹) ((Equiv.addLeft z) i) ((Equiv.addLeft z) j) = covM (kap • (torLap M L L)⁻¹) i j
  simp only [SS, spec]
  --> ⊢ … = ∑ s ∈ range (R / 2 + 1), ∑ t ∈ range (R / 2 + 1), mix w k s * mix w l t * (wave L (2 * π * ↑s / ↑R) (2 * π * ↑t / ↑R) * covM (kap • (torLap M L L)⁻¹)).trace
  generalize covM (kap • (torLap M L L)⁻¹) = C at s ⊢
  --> C : Matrix (Fin L × Fin L) (Fin L × Fin L) ℝ
  --> s : ∀ (z i j : Fin L × Fin L), C ((Equiv.addLeft z) i) ((Equiv.addLeft z) j) = C i j
  --> ⊢ (dressed L (fun x => w ↑x) k l * C).trace = ∑ s ∈ range (R / 2 + 1), ∑ t ∈ range (R / 2 + 1), mix w k s * mix w l t * (… * C).trace
  have t (K : Matrix _ _ ℝ) (z) : (K * C).trace = (K.submatrix (z + ·) (z + ·) * C).trace :=
    .symm (Fintype.sum_equiv (.addLeft z) _ _ fun x => Fintype.sum_equiv (.addLeft z) _ _ fun y => congrArg (K _ _ * ·) (s ..).symm)
  apply nsmul_right_injective (Fintype.card_ne_zero (α := Fin L × Fin L))
  --> ⊢ (fun a => Fintype.card (Fin L × Fin L) • a) … = (fun a => Fintype.card (Fin L × Fin L) • a) (∑ s ∈ range (R / 2 + 1), …)
  refine (sum_eq_card_nsmul fun z _ => (t _ z).symm).symm.trans ?_
  --> ⊢ ∑ a, (((dressed L (fun x => w ↑x) k l).submatrix (fun x => a + x) fun x => a + x) * C).trace = …
  simp only [← smul_eq_mul _ (trace _), ← trace_smul, ← trace_sum, ← smul_mul, ← Finset.sum_mul]
  --> ⊢ ((∑ i, … (fun x => i + x) fun x => i + x) * C).trace = ((Fintype.card (Fin L × Fin L) • ∑ i ∈ range (R / 2 + 1), ∑ i_1 ∈ range (R / 2 + 1), (mix w k i * mix w l i_1) • wave L (2 * π * ↑i / ↑R) (2 * π * ↑i_1 / ↑R)) * C).trace
  refine congrArg (trace <| · * C) (ext fun x y => ?_)
  --> x y : Fin L × Fin L
  --> ⊢ (∑ i, (dressed L (fun x => w ↑x) k l).submatrix (fun x => i + x) fun x => i + x) x y = (Fintype.card (Fin L × Fin L) • ∑ i ∈ range (R / 2 + 1), ∑ i_1 ∈ range (R / 2 + 1), (mix w k i * mix w l i_1) • wave L (2 * π * ↑i / ↑R) (2 * π * ↑i_1 / ↑R)) x y
  simp only [Matrix.sum_apply, submatrix_apply, dressed, of_apply, Fintype.sum_prod_type, Prod.fst_add, Prod.snd_add, ← sum_mul_sum, sum_shift hL w hk,
    sum_shift hL w hl, Matrix.smul_apply, wave, smul_eq_mul, mul_mul_mul_comm (mix ..) (mix ..), Fintype.card_prod, Fintype.card_fin]
  --> ⊢ (↑L * ∑ s ∈ range (R / 2 + 1), mix w k s * cos (2 * π * ↑s / ↑R * ↑↑x.1 - 2 * π * ↑s / ↑R * ↑↑y.1)) * (↑L * ∑ s ∈ range (R / 2 + 1), mix w l s * cos (2 * π * ↑s / ↑R * ↑↑x.2 - 2 * π * ↑s / ↑R * ↑↑y.2)) = (L * L) • ((∑ i ∈ range (R / 2 + 1), mix w k i * cos (2 * π * ↑i / ↑R * ↑↑x.1 - 2 * π * ↑i / ↑R * ↑↑y.1)) * ∑ j ∈ range (R / 2 + 1), mix w l j * cos (2 * π * ↑j / ↑R * ↑↑x.2 - 2 * π * ↑j / ↑R * ↑↑y.2))
  rw [nsmul_eq_mul, Nat.cast_mul, mul_mul_mul_comm]

end

end DG.Cell

end

section -- AllB.Cell.Sampler



/-! Written by cell/build.py from cell/Sampler.lean. -/

namespace DG.Cell

open Numerics Chance DG.MC

/-- The sampler's assertion, one of the conjuncts of `Facts`. -/
def t_Checks : Prop := ((∀ «i» : ℕ, «i» < (2048 : ℕ) → (((Nat.cast (Numerics.«t_e1» «i») : ℝ) ≤ ((9223372036854775808 : ℝ) * (Real.exp (-((Numerics.«t_h» * (2048 : ℝ)) * (Nat.cast «i» : ℝ)))))) ∧ ((Nat.cast (Numerics.«t_e2» «i») : ℝ) … (the rest restates the numerics in Lean)

/-- The program's `observable`. -/
noncomputable def t_obs (m n : ℕ) (Q : ℕ → ℕ) : ℝ := (let «base» : ℕ := (Numerics.«t_base» «m»); let «L» : ℕ := (Numerics.«t_L» «m»); let «N» : ℕ := (Numerics.«t_N» «m»); let «W» : ℕ := ((2 : ℕ) * «L»); let «top» : ℕ := («W» * «N»); let «line» («j» : ℕ) («C» : ℕ) … (the rest restates the numerics in Lean)

noncomputable def t_theJob (m : ℕ) : Job := ⟨t_L m, t_N m, t_cap m, t_k m, t_H m, t_A m, fun a => t_D (t_base m + a), t_len⟩

#pace
theorem t_dist_eq (a b : ℕ) : t_dist a b = dst a b := (rfl)

#pace
theorem t_h_eq : t_h = kap / 1048576 := by unfold t_h kap beta; /-> ⊢ Real.pi * Real.pi / 0.55 / 1048576 = Real.pi ^ 2 / (11 / 20) / 1048576 -/ ring

#pace
theorem t_mol_eq (m a c e : ℕ) :
    t_mol (t_base m) (t_L m) (2 * t_L m * t_N m) (t_D (t_base m + 2 * t_L m * t_N m) / 8388608) a c e = (t_theJob m).mol a c e := by
  simp only [t_mol, keep, t_dist_eq]
  delta Job.mol Job.pot Job.E Job.R t_theJob
  with_reducible rfl

#pace
theorem t_pair_eq (m p n k q : ℕ) :
    t_pair (t_base m) (2 * t_L m * t_N m) p n k q = (t_theJob m).pair p n k (q % 4194304) (q / 4194304) := by
  simp only [t_pair, keep, t_dist_eq]
  delta Job.pair Job.key Job.pot Job.E t_theJob
  with_reducible rfl

#pace
theorem t_trial_eq (m : ℕ) (d : Draw) : t_trial m d =
    (t_theJob m).eval (t_trial.z d (t_base m) (t_cbase m) (t_N m) (2 * t_L m) (t_signed m)) (t_obs m) := by
  delta t_obs
  simp only [t_trial, t_pair_eq, t_mol_eq, keep, t_dist_eq]
  delta Job.eval Job.level Job.net Job.total Job.row Job.inner Job.mols Job.count Job.key Job.pot Job.E Job.R t_theJob
  with_reducible rfl

#pace
theorem t_emit_good {S : ℕ → Prop} {c lo w m : ℕ} (h : S c) : Good t_len S (t_emit c lo w m) := by
  unfold t_emit
  exact good_emit h

#pace
theorem t_first2_good (P : ℕ → ℕ) {a0 a1 a2 a3 a4 a5 a6 a7 a8 a9 a10 a11 : ℕ} : Good t_len (fun _ => True) fun u => t_first2 (P u) a0 a1 a2 a3 a4 a5 a6 a7 a8 a9 a10 a11 u :=
  good_comp id (fun p => t_first2 p a0 a1 a2 a3 a4 a5 a6 a7 a8 a9 a10 a11) fun p => by unfold t_first2; exact t_emit_good ⟨trivial, rfl⟩

#pace
theorem t_second3_good {b lo w0 w1 m : ℕ} : Good t_len (fun c => True ∧ c % 1048576 = b) (t_second3 b lo w0 w1 m) := by
  unfold t_second3
  --> ⊢ Good t_len (fun c => True ∧ c % 1048576 = b) fun u => have s := if u < lo + w0 then 0 else 1; if b < 1048576 then t_emit (b + 1048576 * s) (lo + s * w0) (if s = 0 then w0 else w1) m u else 2097151
  exact good_ite (fun h => good_comp (· / 1048576) (fun s => t_emit (b + 1048576 * s) (lo + s * w0) (if s = 0 then w0 else w1) m)
    fun s => t_emit_good ⟨⟨trivial, by omega⟩, by omega⟩) good_fail

#pace
theorem t_second2_good (P : ℕ → ℕ) {a0 a1 a2 a3 a4 a5 a6 a7 a8 a9 a10 a11 a12 a13 a14 a15 a16 : ℕ} : Good t_len (fun _ => True) fun u => t_second2 (P u) a0 a1 a2 a3 a4 a5 a6 a7 a8 a9 a10 a11 a12 a13 a14 a15 a16 u :=
  good_comp (· % 1048576) (fun p => t_second2 p a0 a1 a2 a3 a4 a5 a6 a7 a8 a9 a10 a11 a12 a13 a14 a15 a16) fun p => by unfold t_second2; exact t_second3_good

#pace
theorem t_chain {base cbase N W signed : ℕ} : MC.IsChain t_len fun d => t_trial.z d base cbase N W signed := by
  refine ⟨fun d d' t h => by rw [t_trial.z, if_pos h, t_trial.z, if_pos h], fun d t h => ⟨?f, fun d' e => ?eq, ?good⟩⟩
  --> d : Draw;  t : ℕ;  h : ¬t < 8  ⊢ ℕ → ℕ
  case eq =>
    --> d : Draw;  t : ℕ;  h : ¬t < 8;  d' : Draw
    --> e : ∀ s < t, t_trial.z d' base cbase N W signed s = t_trial.z d base cbase N W signed s
    --> ⊢ t_trial.z d' base cbase N W signed t = ?f (randint d' (t % 2048) 9223372036854775808)
    rw [t_trial.z, if_neg h, e (min _ _) (by omega), e (min _ _) (by omega), e (t - 1) (by omega), e (t - 2) (by omega),
      e (t - 3) (by omega), e (t - 4) (by omega), e (t - 5) (by omega), e (t - 6) (by omega), e (t - 7) (by omega)]
    generalize randint d' _ _ = u
    --> u : ℕ  ⊢ (long)
    exact rfl
  --> d : Draw;  t : ℕ;  h : ¬t < 8  ⊢ (long)
  refine good_ite (fun _ => good_ite (fun _ => good_fail) ?_) (good_ite (fun _ => good_fail) ?_)
  --> x✝ : t % 2 = 0
  --> ⊢ Good t_len (fun x => True) (t_first base cbase W N signed t (t_trial.z d base cbase N W signed (t - 2)) (t_trial.z d base cbase N W signed (t - 1)) (t_trial.z d base cbase N W signed (t - 3)) (t_trial.z d base cbase N W signed (t - 5)) (t_trial.z d base cbase N W signed (t - 7)) (t_trial.z d base cbase N W signed (min (t_trial.z d base cbase N W signed (t - 2) / 18014398509481984 * 2 + 1) (t - 1))))
  · unfold t_first
    exact t_first2_good _
  --> ⊢ Good t_len (fun x => True) (t_second base W N signed (t_trial.z d base cbase N W signed (t - 1)) (t_trial.z d base cbase N W signed (t - 2)) (t_trial.z d base cbase N W signed (t - 4)) (t_trial.z d base cbase N W signed (t - 6)) (t_trial.z d base cbase N W signed (min (t_trial.z d base cbase N W signed (t - 1) / 18014398509481984 * 2 + 1) (t - 1))))
  · unfold t_second
    exact t_second2_good _

#pace
theorem t_bet_mean (hc : t_Checks) {m : ℕ} (hm : m < t_J) {f : (Fin (t_L m) × Fin (t_N m) → ℤ) → ℝ} {S : ℝ}
    (hf : HasSum f S) (h0 : ∀ q, 0 ≤ f q) (ho : ∀ n Q, Inside (t_L m) (t_N m) n Q → 0 ≤ t_obs m n Q ∧
      Real.exp (-kap * form (t_H m) (t_A m) (cfg (t_L m) (t_N m) n Q)) * t_obs m n Q ≤ f (cfg (t_L m) (t_N m) n Q)) :
    Mean (t_bet m) (Real.exp (t_B m * t_lam m * (S / t_d m - 1))) ∧ 0 < t_B m * t_lam m ∧ 0 < t_d m := by
  obtain ⟨top, zero, l0, l1, d0, n0, B0, tab⟩ := hc.2 m hm
  --> top : t_top m < 1048576;  zero : t_D (t_base m) = 0;  l0 : 0 < t_lam m;  l1 : t_lam m ≤ 1
  --> d0 : 0 < t_d m;  n0 : 0 < t_n m;  B0 : 0 < t_B m
  --> tab : ∀ x < t_L m, ∀ y < t_N m, t_D (t_base m + (2 * t_L m * y + x)) / 8388608 = t_A m x y ∧ t_D (t_base m + t_dist (2 * t_L m * y) x) / 8388608 = t_A m x y
  have ok : (t_theJob m).Ok := ⟨top, zero, tab, fun l => by
    --> l : ℕ  ⊢ ↑((t_theJob m).len l) ≤ 9223372036854775808 * Real.exp (-(kap / 1048576 * ↑l))
    simp only [t_theJob, t_len, keep, ← t_h_eq]
    --> ⊢ ↑(if l < 4194304 then t_e1 (l / 2048 % 2048) / 4294967296 * t_e2 (l % 2048) + t_e1 (l / 2048 % 2048) % 4294967296 * t_e2 (l % 2048) / 4294967296 else 0) ≤ 9223372036854775808 * Real.exp (-(t_h * ↑l))
    exact len_le hc.1 l⟩
  have h : Mean (t_trial m) (9223372036854775808 * Real.exp (-(t_h * t_k m)) * S) := by
    rw [funext (t_trial_eq m), t_h_eq]
    --> ⊢ Mean (fun x => (t_theJob m).eval (t_trial.z x (t_base m) (t_cbase m) (t_N m) (2 * t_L m) (t_signed m)) (t_obs m)) (9223372036854775808 * Real.exp (-(kap / 1048576 * ↑(t_k m))) * S)
    exact ok.mean t_chain hf h0 ho
  refine ⟨(h.bet _ _ l1 (by positivity)).mono (le_of_eq (congrArg _ ?_)), by positivity, d0⟩
  --> ⊢ ↑(t_B m) * (t_lam m * Real.exp (t_h * ↑(t_k m)) / (9223372036854775808 * t_d m * ↑(t_n m)) * (↑(t_n m) * (9223372036854775808 * Real.exp (-(t_h * ↑(t_k m))) * S)) - t_lam m) = ↑(t_B m) * t_lam m * (S / t_d m - 1)
  rw [Real.exp_neg]
  --> ⊢ ↑(t_B m) * (… * (↑(t_n m) * (9223372036854775808 * (Real.exp (t_h * ↑(t_k m)))⁻¹ * S)) - t_lam m) = …
  field_simp

#pace
theorem t_lt_sum (hc : t_Checks) {m : ℕ} (hm : m < t_J) {f : (Fin (t_L m) × Fin (t_N m) → ℤ) → ℝ} {S : ℝ}
    (hf : HasSum f S) (h0 : ∀ q, 0 ≤ f q) (ho : ∀ n Q, Inside (t_L m) (t_N m) n Q → 0 ≤ t_obs m n Q ∧
      Real.exp (-kap * form (t_H m) (t_A m) (cfg (t_L m) (t_N m) n Q)) * t_obs m n Q ≤ f (cfg (t_L m) (t_N m) n Q))
    {s : Set Draw} (hp : (1 : ℝ) / 10 ^ 9 < law.real s) (i : ℕ) (hs : ∀ d ∈ s, 1000000000 ≤ t_bet m (part d i)) : t_d m < S := by
  obtain ⟨h, h1, h2⟩ := t_bet_mean hc hm hf h0 ho
  --> h : Mean (t_bet m) (Real.exp (↑(t_B m) * t_lam m * (S / t_d m - 1)));  h1 : 0 < ↑(t_B m) * t_lam m
  --> h2 : 0 < t_d m
  exact (one_lt_div h2).1 (sub_pos.1 (pos_of_mul_pos_right (Real.one_lt_exp_iff.1 ((h.comp_part i).markov hp hs)) h1.le))

end DG.Cell

end

section -- AllB.Cell.Main




/-! What the Monte Carlo jobs on small tori prove. -/

namespace DG.Cell

open Real Matrix Finset Numerics DG.MC DG.Lat DG.Gauss DG.Ladder

variable {m c L : ℕ} {M : ℝ}

noncomputable def gg (m c x y : ℕ) : ℝ := t_g x y m c / 549755813888

noncomputable def tested (q : Fin L × Fin L → ℤ) : ℝ :=
  qf (fun x => q x * (t_env x.1 * t_env x.2)) fun x y => (t_fold (dst x.1 y.1) (dst x.2 y.2) 0 2 - 68719476736) / 140737488355328

#pace
theorem t_value_eq {x y : ℕ} (hc : c < 2) (hx : x < t_side m c / 2 + 1) (hy : y < t_side m c / 2 + 1) :
    t_value x y m c = green (t_M m c) (t_side m c) x y := by
  rw [t_value, if_pos hc]
  --> ⊢ (∑ l ∈ range (t_side m c), t_mode x m c l 0 * t_mode y m c l 1) / ↑(t_side m c) = green (t_M m c) (t_side m c) x y
  refine congrArg (· / _) (sum_congr rfl fun l hl => ?_)
  --> l : ℕ;  hl : l ∈ range (t_side m c)
  --> ⊢ t_mode x m c l 0 * t_mode y m c l 1 = cos (2 * π * ↑l / ↑(t_side m c) * ↑x) * ringG (om (2 - 2 * cos (2 * π * ↑l / ↑(t_side m c)) + t_M m c)) (t_side m c) y
  simp only [t_mode, mem_range.1 hl, hx, hy, and_self, if_true]
  --> ⊢ (… * if 1 = 0 then cos (2 * π * ↑l / ↑(t_side m c) * ↑y) else (rexp (-(↑y * t_om l m c 0)) + rexp ((↑y - ↑(t_side m c)) * t_om l m c 0)) / t_om l m c 1) = cos (2 * π * ↑l / ↑(t_side m c) * ↑x) * …
  rfl

#pace
theorem t_fold_eq (x y : Fin (t_L 0) × Fin (t_L 0)) (hc : c ≠ 0) :
    t_fold (dst x.1 y.1) (dst x.2 y.2) 0 c = t_g (dst x.1 y.1) (dst x.2 y.2) 0 c := by
  obtain ⟨_, _, -⟩ := dst_code x y
  --> left✝¹ : dst ↑x.1 ↑y.1 < t_L 0;  left✝ : dst ↑x.2 ↑y.2 < t_L 0
  rw [t_fold, t_side, if_pos ⟨rfl, hc⟩, min_eq_left (by omega), min_eq_left (by omega)]

variable (h : Facts)
include h

#pace
theorem t_g_near (hm : m < t_J) (hc : c < 3) {x y : ℕ} (hx : x < t_side m c / 2 + 1) (hy : y < t_side m c / 2 + 1) :
    |t_g x y m c - t_padded x y m c| ≤ 1 := by
  have e := (h.2.2.1 m hm).2.2.2 c hc x hx y hy
  --> e : t_g x y m c ≠ 0
  simp only [t_g, if_pos (max_lt hx hy), t_round] at e ⊢
  --> e : (if |↑(t_int (t_padded x y m c + 0.5) 60) - t_padded x y m c| ≤ 1 then t_int (t_padded x y m c + 0.5) 60 else 0) ≠ 0
  --> ⊢ |↑(if |↑(t_int (t_padded x y m c + 0.5) 60) - t_padded x y m c| ≤ 1 then t_int (t_padded x y m c + 0.5) 60 else 0) - t_padded x y m c| ≤ 1
  replace e := (ite_ne_right_iff.1 e).1
  --> e : |↑(t_int (t_padded x y m c + 0.5) 60) - t_padded x y m c| ≤ 1
  rwa [if_pos e]

#pace
theorem green_le (hm : m < t_J) (hc : c < 2) (hM : 0 < t_M m c) (e : t_side m c = L) (q : Fin L × Fin L → ℝ) :
    let s : ℝ := if c = 0 ∨ m + c = 1 then 1 else -1
    s * (q ⬝ᵥ (torLap (t_M m c) L L)⁻¹ *ᵥ q) ≤ s * qf q fun x y => gg m c (cd x.1 y.1) (cd x.2 y.2) := by
  subst e
  --> q : Fin (t_side m c) × Fin (t_side m c) → ℝ
  --> ⊢ let s := if c = 0 ∨ m + c = 1 then 1 else -1; s * q ⬝ᵥ (torLap (t_M m c) (t_side m c) (t_side m c))⁻¹ *ᵥ q ≤ …
  rw [quad_eq]
  --> ⊢ let s := if c = 0 ∨ m + c = 1 then 1 else -1; s * ∑ i, ∑ j, q i * q j * … i j ≤ …
  refine rounded (ite_eq_or_eq ..) (by norm_num) (fun x y => ?_) q
  --> x y : Fin (t_side m c) × Fin (t_side m c)
  --> ⊢ |↑(t_g (cd x.1 y.1) (cd x.2 y.2) m c) - (549755813888 * … x y + (if c = 0 ∨ m + c = 1 then 1 else -1) * ↑(if x = y then Fintype.card (Fin (t_side m c) × Fin (t_side m c)) else 0))| ≤ 1
  simpa only [t_padded, t_value_eq hc (cd_lt ..) (cd_lt ..), inv_cd hM, Nat.add_eq_zero_iff, cd_zero, Prod.ext_iff, Fintype.card_prod,
    Fintype.card_fin, Nat.mod_eq_of_lt hc] using t_g_near h hm (hc.trans (by omega)) (cd_lt x.1 y.1) (cd_lt x.2 y.2)

#pace
theorem job (hm : m < t_J) {F : (Fin (t_L m) × Fin (t_L m) → ℤ) → ℝ} {S : ℝ} (hF : HasSum F S) (G : _ → _ → ℝ)
    (hG : ∀ x y : Fin (t_L m) × Fin (t_L m), ((t_fold (dst x.1 y.1) (dst x.2 y.2) m 1 + if m = 0 then t_fold (dst x.1 y.1) (x.2 + y.2 + 1) 0 1 +
      (t_fold (x.1 + y.1 + 1) (dst x.2 y.2) 0 1 + t_fold (x.1 + y.1 + 1) (x.2 + y.2 + 1) 0 1) else 0 : ℕ) : ℝ) / 549755813888 = G x y)
    (h0 : ∀ q, 0 ≤ wt (kap • (torLap (t_M m 0) _ _)⁻¹) q + F q) (h1 : ∀ q, exp (-kap * qf (toR q) G) * ((if m = 0 then tested q else 0) - 1) ≤ F q) :
    t_d m < ZC (t_M m 0) (t_L m) + S := by
  obtain ⟨M1, hM, hH, -⟩ := h.2.2.1 m hm
  --> M1 : 0 < t_M m 1;  hM : t_M m 1 ≤ t_M m 0;  hH : ∀ x < t_L m, ∀ y < t_L m, t_fold x y m 0 ≤ t_H m
  have M0 := M1.trans_le hM
  --> M0 : 0 < t_M m 0
  refine t_lt_sum h.1 hm ((summable_wt (inv_posDef M0 _)).hasSum.add hF) h0 (fun n Q (hQ : Inside (t_L m) (t_L m) n Q) => ?_) h.2.2.2.1 m fun d hd => hd.1 m hm
  --> n : ℕ;  Q : ℕ → ℕ;  hQ : Inside (t_L m) (t_L m) n Q
  --> ⊢ 0 ≤ t_obs m n Q ∧ rexp (-kap * form (t_H m) (t_A m) (cfg (t_L m) (t_N m) n Q)) * t_obs m n Q ≤ wt (kap • (torLap (t_M m 0) (t_L m) (t_L m))⁻¹) (cfg (t_L m) (t_N m) n Q) + F (cfg (t_L m) (t_N m) n Q)
  have s (j) := sum_like hQ (t_kern j) fun x y u v => by simp only [t_kern, max_comm x, min_comm x, max_comm y, min_comm y, add_comm x, add_comm y, mul_comm (t_env x * _)]
  have d (q : Fin (t_L m) × Fin (t_L m) → ℝ) (K c) : qf q K / c = qf q (K · · / c) := by simp only [qf, sum_div, mul_div]
  simp only [t_obs, t_like, t_two, s, t_h_eq, d, div_mul_cancel₀ kap (OfNat.ofNat_ne_zero _), mul_max_of_nonneg _ _ (exp_nonneg _), mul_zero]
  refine ⟨le_max_left .., max_le (h0 _) ?_⟩
  --> ⊢ … * (1 + rexp (-kap * qf (toR (cfg (t_L m) (t_L m) n Q)) fun x1 x2 => (↑(t_kern (m + 2) ↑x1.1 ↑x1.2 ↑x2.1 ↑x2.2) - ↑(t_H m)) / 549755813888) * ((if m = 0 then qf (toR (cfg (t_L m) (t_L m) n Q)) fun x1 x2 => (↑(t_kern 0 ↑x1.1 ↑x1.2 ↑x2.1 ↑x2.2) - ↑36028797018963968) / 549755813888 / 256 else 0) - 1)) ≤ …
  delta t_N
  --> ⊢ rexp (-kap * form (t_H m) (t_A m) (cfg (t_L m) (t_L m) n Q)) * … ≤ wt … (cfg (t_L m) (t_L m) n Q) + F (cfg (t_L m) (t_L m) n Q)
  generalize cfg _ _ n Q = q
  --> q : Fin (t_L m) × Fin (t_L m) → ℤ
  --> ⊢ rexp (-kap * form (t_H m) (t_A m) q) * (1 + rexp (-kap * qf (toR q) …) * ((if m = 0 then qf (toR q) … else 0) - 1)) ≤ wt … q + F q
  have e : form (t_H m) (t_A m) q = qf (toR q) fun x y => t_fold (dst x.1 y.1) (dst x.2 y.2) m 0 / 549755813888 :=
    sum_congr rfl fun x _ => sum_congr rfl fun y _ => by rw [t_A, Nat.cast_mul, Nat.cast_sub (hH _ (dst_code x y).1 _ (dst_code x y).2.1), toR, toR]; /-> x : Fin (t_L m) × Fin (t_L m);  x✝¹ : x ∈ univ;  y : Fin (t_L m) × Fin (t_L m);  x✝ : y ∈ univ  ⊢ ↑(q x) * ↑(q y) * ((2 * ↑(t_H m) - ↑2 * (↑(t_H m) - ↑(t_fold (dst ↑x.1 ↑y.1) (dst ↑x.2 ↑y.2) m 0))) / 2 ^ 40) = ↑(q x) * ↑(q y) * (fun x y => ↑(t_fold (dst ↑x.1 ↑y.1) (dst ↑x.2 ↑y.2) m 0) / 549755813888) x y -/ ring
  rw [mul_one_add, ← mul_assoc, ← exp_add, ← mul_add, e]
  --> ⊢ rexp (-kap * qf (toR q) fun x y => ↑(t_fold (dst ↑x.1 ↑y.1) (dst ↑x.2 ↑y.2) m 0) / 549755813888) + rexp (-kap * ((qf (toR q) fun x y => ↑(t_fold (dst ↑x.1 ↑y.1) (dst ↑x.2 ↑y.2) m 0) / 549755813888) + …)) * … ≤ …
  refine add_le_add (exp_le_exp.2 ?_) ((h1 q).trans_eq' (congrArg₂ (fun a b => exp (-kap * a) * (b - 1)) ?_ (if_ctx_congr .rfl ?_ fun _ => rfl)))
  --> ⊢ … ≤ -(toR q ⬝ᵥ … *ᵥ toR q)
  · have e : t_side m 0 = t_L m := if_neg (·.2 rfl)
    simp only [smul_mulVec, dotProduct_smul, neg_mul, t_fold, e]
    --> ⊢ -(kap * qf (toR q) fun x y => ↑(t_g (min (dst ↑x.1 ↑y.1) (t_L m - dst ↑x.1 ↑y.1)) (min (dst ↑x.2 ↑y.2) (t_L m - dst ↑x.2 ↑y.2)) m 0) / 549755813888) ≤ -(kap • (toR q ⬝ᵥ … *ᵥ toR q))
    exact neg_le_neg (mul_le_mul_of_nonneg_left (le_of_mul_le_mul_left (green_le h hm two_pos M0 e _) one_pos) kap_pos.le)
  --> ⊢ qf (toR q) G = … + …
  · simp only [qf, ← sum_add_distrib, ← mul_add, ← add_div, ← hG]
    refine sum_congr rfl fun x _ => sum_congr rfl fun y _ => congrArg _ (congrArg (· / _) ?_)
    --> x : Fin (t_L m) × Fin (t_L m);  x✝¹ : x ∈ univ;  y : Fin (t_L m) × Fin (t_L m);  x✝ : y ∈ univ
    --> ⊢ ↑(t_fold (dst ↑x.1 ↑y.1) (dst ↑x.2 ↑y.2) m 1 + if m = 0 then t_fold (dst ↑x.1 ↑y.1) (↑x.2 + ↑y.2 + 1) 0 1 + (t_fold (↑x.1 + ↑y.1 + 1) (dst ↑x.2 ↑y.2) 0 1 + t_fold (↑x.1 + ↑y.1 + 1) (↑x.2 + ↑y.2 + 1) 0 1) else 0) = … + (↑(t_kern (m + 2) ↑x.1 ↑x.2 ↑y.1 ↑y.2) - ↑(t_H m))
    have := hH _ (dst_code x y).1 _ (dst_code x y).2.1
    --> this : t_fold (dst ↑x.1 ↑y.1) (dst ↑x.2 ↑y.2) m 0 ≤ t_H m
    rw [← add_sub_assoc, eq_sub_iff_add_eq, ← Nat.cast_add, ← Nat.cast_add, Nat.cast_inj]
    --> ⊢ … + t_H m = t_fold (dst ↑x.1 ↑y.1) (dst ↑x.2 ↑y.2) m 0 + t_kern (m + 2) ↑x.1 ↑x.2 ↑y.1 ↑y.2
    simp only [t_kern, t_K, dst, Nat.add_eq_right, Nat.add_sub_cancel, Nat.reduceSub, (m + 1).add_one_ne_zero, (Nat.le_add_left 2 m).not_gt, one_lt_two, if_true, if_false] at this ⊢
    --> this : t_fold (max ↑x.1 ↑y.1 - min ↑x.1 ↑y.1) (max ↑x.2 ↑y.2 - min ↑x.2 ↑y.2) m 0 ≤ t_H m  ⊢ (long)
    omega
  --> ⊢ m = 0 → tested q = …
  · rintro rfl
    --> hm : 0 < t_J;  F : (Fin (t_L 0) × Fin (t_L 0) → ℤ) → ℝ
    --> G : Fin (t_L 0) × Fin (t_L 0) → Fin (t_L 0) × Fin (t_L 0) → ℝ
    --> hG : ∀ (x y : Fin (t_L 0) × Fin (t_L 0)), ↑(t_fold (dst ↑x.1 ↑y.1) (dst ↑x.2 ↑y.2) 0 1 + if 0 = 0 then … else 0) / 549755813888 = G x y
    --> h0 : ∀ (q : Fin (t_L 0) × Fin (t_L 0) → ℤ), 0 ≤ wt (kap • (torLap (t_M 0 0) (t_L 0) (t_L 0))⁻¹) q + F q
    --> h1 : ∀ (q : Fin (t_L 0) × Fin (t_L 0) → ℤ), rexp (-kap * qf (toR q) G) * ((if 0 = 0 then tested q else 0) - 1) ≤ F q
    --> M1 : 0 < t_M 0 1;  hM : t_M 0 1 ≤ t_M 0 0;  hH : ∀ x < t_L 0, ∀ y < t_L 0, t_fold x y 0 0 ≤ t_H 0
    --> M0 : 0 < t_M 0 0;  hQ : Inside (t_L 0) (t_L 0) n Q
    --> d : ∀ (q : Fin (t_L 0) × Fin (t_L 0) → ℝ) (K : Fin (t_L 0) × Fin (t_L 0) → Fin (t_L 0) × Fin (t_L 0) → ℝ) (c : ℝ), …
    --> q : Fin (t_L 0) × Fin (t_L 0) → ℤ
    --> e : form (t_H 0) (t_A 0) q = qf (toR q) fun x y => ↑(t_fold (dst ↑x.1 ↑y.1) (dst ↑x.2 ↑y.2) 0 0) / 549755813888
    refine sum_congr rfl fun x _ => sum_congr rfl fun y _ => ?_
    --> x : Fin (t_L 0) × Fin (t_L 0);  x✝¹ : x ∈ univ;  y : Fin (t_L 0) × Fin (t_L 0);  x✝ : y ∈ univ
    --> ⊢ (fun x => ↑(q x) * (↑(t_env ↑x.1) * ↑(t_env ↑x.2))) x * (fun x => ↑(q x) * (↑(t_env ↑x.1) * ↑(t_env ↑x.2))) y * (fun x y => (↑(t_fold (dst ↑x.1 ↑y.1) (dst ↑x.2 ↑y.2) 0 2) - 68719476736) / 140737488355328) x y = toR q x * toR q y * (fun x1 x2 => …) x y
    have b (x : Fin (t_L 0) × Fin (t_L 0)) := Nat.mul_le_mul (h.2.1.2.2.2.1 _ x.1.2) (h.2.1.2.2.2.1 _ x.2.2)
    --> b : ∀ (x : Fin (t_L 0) × Fin (t_L 0)), t_env ↑x.1 * t_env ↑x.2 ≤ 26 * 26
    simp only [t_kern, t_K, two_pos, if_true, Nat.cast_add, Nat.cast_mul, dst, toR,
      Nat.cast_sub ((Nat.mul_le_mul (b x) (b y)).trans (show _ ≤ 524288 by decide))]
    ring

#pace
theorem torus (hm : m + 1 < t_J) : ZC (t_M (m + 1) 1) (t_L (m + 1)) ≤ ZC (t_M (m + 1) 0) (t_L (m + 1)) - t_d (m + 1) := by
  obtain ⟨M1, hM, -⟩ := h.2.2.1 _ hm
  --> M1 : 0 < t_M (m + 1) 1;  hM : t_M (m + 1) 1 ≤ t_M (m + 1) 0
  refine le_sub_comm.1 (job h hm (summable_wt (inv_posDef M1 _)).hasSum.neg (fun x y => gg (m + 1) 1 (cd x.1 y.1) (cd x.2 y.2))
    (fun _ _ => rfl) (fun q => sub_nonneg.2 (exp_le_exp.2 (neg_le_neg ?_))) fun q => ?_).le
  --> q : Fin (t_L (m + 1)) × Fin (t_L (m + 1)) → ℤ
  --> ⊢ toR q ⬝ᵥ (kap • (torLap (t_M (m + 1) 0) (t_L (m + 1)) (t_L (m + 1)))⁻¹) *ᵥ toR q ≤ toR q ⬝ᵥ (kap • (torLap (t_M (m + 1) 1) (t_L (m + 1)) (t_L (m + 1)))⁻¹) *ᵥ toR q
  · simpa only [smul_sub, sub_mulVec, dotProduct_sub, sub_nonneg] using psd_quad ((torLap_inv_anti M1 hM).smul kap_pos.le) (toR q)
  --> q : Fin (t_L (m + 1)) × Fin (t_L (m + 1)) → ℤ
  --> ⊢ rexp (-kap * qf (toR q) fun x y => gg (m + 1) 1 (cd x.1 y.1) (cd x.2 y.2)) * ((if m + 1 = 0 then tested q else 0) - 1) ≤ -wt (kap • (torLap (t_M (m + 1) 1) (t_L (m + 1)) (t_L (m + 1)))⁻¹) q
  · have e := green_le h hm one_lt_two M1 (if_neg (m.succ_ne_zero ·.1)) (toR q)
    --> e : have s := if 1 = 0 ∨ m + 1 + 1 = 1 then 1 else -1; s * toR q ⬝ᵥ (torLap (t_M (m + 1) 1) (t_L (m + 1)) (t_L (m + 1)))⁻¹ *ᵥ toR q ≤ s * qf (toR q) fun x y => gg (m + 1) 1 (cd x.1 y.1) (cd x.2 y.2)
    rw [if_neg (by omega)] at e ⊢
    --> e : have s := -1; …
    --> ⊢ rexp (-kap * qf (toR q) fun x y => gg (m + 1) 1 (cd x.1 y.1) (cd x.2 y.2)) * (0 - 1) ≤ -wt (kap • (torLap (t_M (m + 1) 1) (t_L (m + 1)) (t_L (m + 1)))⁻¹) q
    rw [zero_sub, mul_neg_one, neg_le_neg_iff, wt, exp_le_exp, smul_mulVec, dotProduct_smul, smul_eq_mul]
    --> ⊢ -(kap * toR q ⬝ᵥ … *ᵥ toR q) ≤ -kap * qf (toR q) fun x y => gg (m + 1) 1 (cd x.1 y.1) (cd x.2 y.2)
    linear_combination mul_le_mul_of_nonneg_left e kap_pos.le

#pace
theorem cell [NeZero L] (hZ : ZC (t_M 0 0) (t_L 0) ≤ t_d 0) (hM : t_M 0 1 ≤ M) (hL : t_L 0 ∣ L) :
    (L / t_L 0 : ℕ) ^ 2 ≤ ∑ a ∈ range (t_last + 1), ∑ b ∈ range (t_last + 1), t_weight a b * SS M L (t_mom a) (t_mom b) := by
  have : NeZero (t_L 0) := ⟨ne_zero_of_dvd_ne_zero (NeZero.ne L) hL⟩
  let w (x : ZMod (t_L 0)) : ℝ := t_env x.val
  have hm := h.2.1.1
  --> hm : 0 < t_J
  obtain ⟨M1, M0, -⟩ := h.2.2.1 _ hm
  --> M1 : 0 < t_M 0 1;  M0 : t_M 0 1 ≤ t_M 0 0
  have D : Dom (gg 0 1) (t_M 0 1) (t_L 0 + t_L 0) := ⟨M1, fun v => le_of_mul_le_mul_left (green_le h hm one_lt_two M1 rfl v) one_pos⟩
  let X := ∑ a ∈ range (t_last + 1), ∑ b ∈ range (t_last + 1), t_w a b • dressed (t_L 0) (w ·) (t_mom a) (t_mom b)
  have e := hZ.trans_lt (job h hm (((tame_quad X).summable D.posDef).hasSum.sub (summable_wt D.posDef).hasSum) (neu (gg 0 1) _) ?_ ?_ ?_)
  --> e : ZC (t_M 0 0) (t_L 0) < ZC (t_M 0 0) (t_L 0) + (∑' (b : Fin (t_L 0) × Fin (t_L 0) → ℤ), wt (kap • neu (gg 0 1) (t_L 0)) b * toR b ⬝ᵥ X *ᵥ toR b - ∑' (b : Fin (t_L 0) × Fin (t_L 0) → ℤ), wt (kap • neu (gg 0 1) (t_L 0)) b)
  · rw [lt_add_iff_pos_right, sub_pos, ← theta, ← one_lt_div (theta_pos D.posDef), ← trace_covM D.posDef] at e
    --> e : 1 < (X * covM (kap • neu (gg 0 1) (t_L 0))).trace
    refine (le_mul_of_one_le_right (sq_nonneg _) e.le).trans ?_
    --> ⊢ ↑(L / t_L 0) ^ 2 * (X * covM (kap • neu (gg 0 1) (t_L 0))).trace ≤ …
    simp only [X, Finset.sum_mul, trace_sum, smul_mul, trace_smul, Finset.mul_sum, mul_smul_comm]
    --> ⊢ ∑ x ∈ range (t_last + 1), ∑ x_1 ∈ range (t_last + 1), t_w x x_1 • (↑(L / t_L 0) ^ 2 * (dressed (t_L 0) (fun x => w ↑x) (t_mom x) (t_mom x_1) * covM (kap • neu (gg 0 1) (t_L 0))).trace) ≤ …
    refine (sum_le_sum fun a ha => sum_le_sum fun b hb => mul_le_mul_of_nonneg_left (D.waves hM L w ..)
      (h.2.1.2.2.2.2.2 a (mem_range.1 ha) b (mem_range.1 hb))).trans_eq ?_
    --> ⊢ ∑ i ∈ range (t_last + 1), ∑ i_1 ∈ range (t_last + 1), t_w i i_1 * (dressed L (fun x => w ↑x) (t_mom i) (t_mom i_1) * covM (kap • (torLap M L L)⁻¹)).trace = …
    have m (a s) : mix w (t_mom a) s = t_mix a s := by simp only [mix, auto, sum_zmod, w, ← Nat.cast_add, ZMod.val_natCast]; /-> ⊢ both (t_L 0) (fun l => (∑ x ∈ range (t_L 0), (∑ x_1 ∈ range (t_L 0), ↑(t_env ((x_1 + x) % t_L 0)) * ↑(t_env (x_1 % t_L 0))) / ↑(t_L 0) * cos (t_mom a * ↑x) * cos (l * ↑x)) / ↑(t_L 0)) s = t_mix a s -/ rfl
    have d (a b) := trace_dressed (M := M) (k := t_mom a) (l := t_mom b) hL w ⟨_, rfl⟩ ⟨_, rfl⟩
    --> d : ∀ (a b : ℕ), (dressed L (fun x => w ↑x) (t_mom a) (t_mom b) * covM (kap • (torLap M L L)⁻¹)).trace = ∑ s ∈ range (t_L 0 / 2 + 1), ∑ t ∈ range (t_L 0 / 2 + 1), mix w (t_mom a) s * mix w (t_mom b) t * SS M L (2 * π * ↑s / ↑(t_L 0)) (2 * π * ↑t / ↑(t_L 0))
    simp only [d, m, t_weight, t_mixed, Finset.mul_sum, Finset.sum_mul]
    --> ⊢ ∑ x ∈ range (t_last + 1), ∑ x_1 ∈ range (t_last + 1), ∑ x_2 ∈ range (t_L 0 / 2 + 1), ∑ i ∈ range (t_L 0 / 2 + 1), t_w x x_1 * (t_mix x x_2 * t_mix x_1 i * SS M L (2 * π * ↑x_2 / ↑(t_L 0)) (2 * π * ↑i / ↑(t_L 0))) = ∑ x ∈ range (t_last + 1), ∑ x_1 ∈ range (t_last + 1), ∑ x_2 ∈ range (t_last + 1), ∑ i ∈ range (t_last + 1), t_mix x_2 x * (t_w x_2 i * t_mix i x_1) * SS M L (t_mom x) (t_mom x_1)
    refine sum_comm_cycle.trans (sum_congr rfl fun _ _ => sum_comm_cycle.trans ?_)
    --> x✝ : x✝¹ ∈ range (t_last + 1)
    --> ⊢ ∑ z ∈ range (t_L 0 / 2 + 1), ∑ x ∈ range (t_last + 1), ∑ y ∈ range (t_last + 1), t_w x y * (t_mix x x✝¹ * t_mix y z * SS M L (2 * π * ↑x✝¹ / ↑(t_L 0)) (2 * π * ↑z / ↑(t_L 0))) = ∑ x ∈ range (t_last + 1), ∑ x_1 ∈ range (t_last + 1), ∑ i ∈ range (t_last + 1), t_mix x_1 x✝¹ * (t_w x_1 i * t_mix i x) * SS M L (t_mom x✝¹) (t_mom x)
    iterate 3 refine sum_congr rfl fun _ _ => ?_
    --> x✝⁶ : x✝⁷ ∈ range (t_last + 1);  x✝⁴ : x✝⁵ ∈ range (t_last + 1);  x✝² : x✝³ ∈ range (t_last + 1)
    --> ⊢ t_w x✝³ x✝¹ * (t_mix x✝³ x✝⁷ * t_mix x✝¹ x✝⁵ * SS M L (2 * π * ↑x✝⁷ / ↑(t_L 0)) (2 * π * ↑x✝⁵ / ↑(t_L 0))) = t_mix x✝³ x✝⁷ * (t_w x✝³ x✝¹ * t_mix x✝¹ x✝⁵) * SS M L (t_mom x✝⁷) (t_mom x✝⁵)
    rw [t_mom, t_mom]
    --> ⊢ … = … * SS M L (2 * π * ↑x✝⁷ / ↑(t_L 0)) (2 * π * ↑x✝⁵ / ↑(t_L 0))
    ring
  --> ⊢ ∀ (x y : Fin (t_L 0) × Fin (t_L 0)), ↑(t_fold (dst ↑x.1 ↑y.1) (dst ↑x.2 ↑y.2) 0 1 + if 0 = 0 then t_fold (dst ↑x.1 ↑y.1) (↑x.2 + ↑y.2 + 1) 0 1 + (t_fold (↑x.1 + ↑y.1 + 1) (dst ↑x.2 ↑y.2) 0 1 + t_fold (↑x.1 + ↑y.1 + 1) (↑x.2 + ↑y.2 + 1) 0 1) else 0) / 549755813888 = neu (gg 0 1) (t_L 0) x y
  · intro x y
    --> x y : Fin (t_L 0) × Fin (t_L 0)
    have e (x y : Fin (t_L 0)) : min (dst x y) (t_L 0 + t_L 0 - dst x y) = max x.1 y - min x.1 y := by unfold dst; /-> ⊢ min (max ↑x ↑y - min ↑x ↑y) (t_L 0 + t_L 0 - (max ↑x ↑y - min ↑x ↑y)) = max ↑x ↑y - min ↑x ↑y -/ omega
    simp only [t_fold, show t_side 0 1 = t_L 0 + t_L 0 from rfl, e, Nat.cast_add, add_div, if_true, ← add_assoc (G := ℝ) (_ / _) (_ / _) (_ + _)]
    rfl
  --> ⊢ ∀ (q : Fin (t_L 0) × Fin (t_L 0) → ℤ), 0 ≤ wt (kap • (torLap (t_M 0 0) (t_L 0) (t_L 0))⁻¹) q + (wt (kap • neu (gg 0 1) (t_L 0)) q * toR q ⬝ᵥ X *ᵥ toR q - wt (kap • neu (gg 0 1) (t_L 0)) q)
  · intro q
    --> q : Fin (t_L 0) × Fin (t_L 0) → ℤ
    have e := psd_quad (D.one M0) (toR q)
    --> e : 0 ≤ toR q ⬝ᵥ (kap • neu (gg 0 1) (t_L 0) - kap • (torLap (t_M 0 0) (t_L 0) (t_L 0))⁻¹) *ᵥ toR q
    rw [sub_mulVec, dotProduct_sub, sub_nonneg] at e
    --> e : toR q ⬝ᵥ (kap • …) *ᵥ toR q ≤ toR q ⬝ᵥ (kap • neu (gg 0 1) (t_L 0)) *ᵥ toR q
    rw [add_sub_left_comm]
    --> ⊢ 0 ≤ … + (wt (kap • (torLap (t_M 0 0) (t_L 0) (t_L 0))⁻¹) q - wt (kap • neu (gg 0 1) (t_L 0)) q)
    refine add_nonneg (mul_nonneg (wt_pos ..).le (psd_quad (posSemidef_sum _ fun a ha => posSemidef_sum _ fun b hb => ?_) _)) (sub_nonneg.2 (exp_le_exp.2 (neg_le_neg e)))
    --> a : ℕ;  ha : a ∈ range (t_last + 1);  b : ℕ;  hb : b ∈ range (t_last + 1)
    --> ⊢ (t_w a b • dressed (t_L 0) (fun x => w ↑x) (t_mom a) (t_mom b)).PosSemidef
    rw [dressed_eq 0 0]
    --> ⊢ (t_w a b • ∑ i, vecMulVec (mode (fun x => w ↑x) (t_mom a) (t_mom b) 0 0 i) (mode (fun x => w ↑x) (t_mom a) (t_mom b) 0 0 i)).PosSemidef
    exact (posSemidef_sum _ fun _ _ => posSemidef_vecMulVec_self_star _).smul (h.2.1.2.2.2.2.2 a (mem_range.1 ha) b (mem_range.1 hb))
  --> ⊢ ∀ (q : Fin (t_L 0) × Fin (t_L 0) → ℤ), rexp (-kap * qf (toR q) (neu (gg 0 1) (t_L 0))) * ((if 0 = 0 then tested q else 0) - 1) ≤ wt (kap • neu (gg 0 1) (t_L 0)) q * toR q ⬝ᵥ X *ᵥ toR q - wt (kap • neu (gg 0 1) (t_L 0)) q
  · intro q
    --> q : Fin (t_L 0) × Fin (t_L 0) → ℤ
    rw [if_pos rfl, ← mul_sub_one, wt, smul_mulVec, dotProduct_smul, quad_eq, neg_mul, show toR q ⬝ᵥ X *ᵥ toR q = qf (fun x => q x * (t_env x.1 * t_env x.2))
      fun x y => ∑ a ∈ range (t_last + 1), t_cos a (dst x.1 y.1) * t_waves a (dst x.2 y.2) by
        simp only [quad_eq, qf, X, Matrix.sum_apply, Matrix.smul_apply, smul_eq_mul, dressed, of_apply, t_waves, t_cos, cos_dst, Finset.mul_sum,
          toR, w, ZMod.val_cast_of_lt (Fin.is_lt _)]
        iterate 4 refine sum_congr rfl fun _ _ => ?_
        --> x✝⁷ : Fin (t_L 0) × Fin (t_L 0);  x✝⁶ : x✝⁷ ∈ univ;  x✝⁵ : Fin (t_L 0) × Fin (t_L 0)
        --> x✝⁴ : x✝⁵ ∈ univ;  x✝² : x✝³ ∈ range (t_last + 1);  x✝ : x✝¹ ∈ range (t_last + 1)  ⊢ (long)
        ring]
    --> ⊢ rexp (-(kap * qf (toR q) (neu (gg 0 1) (t_L 0)))) * (tested q - 1) ≤ rexp (-(kap • ∑ i, ∑ j, toR q i * toR q j * neu (gg 0 1) (t_L 0) i j)) * ((qf (fun x => ↑(q x) * (↑(t_env ↑x.1) * ↑(t_env ↑x.2))) fun x y => ∑ a ∈ range (t_last + 1), t_cos a (dst ↑x.1 ↑y.1) * t_waves a (dst ↑x.2 ↑y.2)) - 1)
    refine mul_le_mul_of_nonneg_left (sub_le_sub_right ((mul_le_mul_left_of_neg neg_one_lt_zero).1
      (rounded (.inr rfl) (by norm_num) (fun x y => ?_) _)) _) (exp_nonneg _)
    --> x y : Fin (t_L 0) × Fin (t_L 0)
    --> ⊢ |↑(t_fold (dst ↑x.1 ↑y.1) (dst ↑x.2 ↑y.2) 0 2) - 68719476736 - (140737488355328 * … + -1 * ↑(if x = y then Fintype.card (Fin (t_L 0) × Fin (t_L 0)) else 0))| ≤ 1
    obtain ⟨_, _, -⟩ := dst_code x y
    --> left✝¹ : dst ↑x.1 ↑y.1 < t_L 0;  left✝ : dst ↑x.2 ↑y.2 < t_L 0
    have s : t_side 0 2 = t_L 0 + t_L 0 := rfl
    refine (t_g_near h hm (c := 2) (x := dst x.1 y.1) (y := dst x.2 y.2) (by omega) (by omega) (by omega)).trans_eq' (congrArg _ ?_)
    --> ⊢ ↑(t_g (dst ↑x.1 ↑y.1) (dst ↑x.2 ↑y.2) 0 2) - t_padded (dst ↑x.1 ↑y.1) (dst ↑x.2 ↑y.2) 0 2 = …
    have e (a b : Fin (t_L 0)) : dst a b = 0 ↔ a = b := by unfold dst; /-> ⊢ max ↑a ↑b - min ↑a ↑b = 0 ↔ a = b -/ omega
    rw [t_fold_eq x y two_ne_zero, t_padded, t_value, if_neg (lt_irrefl _), if_neg (by decide), show t_side 0 (2 % 2) = t_L 0 from rfl]
    --> ⊢ … - (549755813888 * ((∑ a ∈ range (t_last + 1), …) * 256 + 1 / 8) + -1 * ↑(if dst ↑x.1 ↑y.1 + dst ↑x.2 ↑y.2 = 0 then t_L 0 * t_L 0 else 0)) = ↑(t_g (dst ↑x.1 ↑y.1) (dst ↑x.2 ↑y.2) 0 2) - 68719476736 - (140737488355328 * ∑ a ∈ range (t_last + 1), t_cos a (dst ↑x.1 ↑y.1) * t_waves a (dst ↑x.2 ↑y.2) + …)
    simp only [Nat.add_eq_zero_iff, e, Prod.ext_iff, Fintype.card_prod, Fintype.card_fin]
    --> ⊢ … - (… + -1 * ↑(if x.1 = y.1 ∧ x.2 = y.2 then t_L 0 * t_L 0 else 0)) = … - (… + -1 * ↑(if x.1 = y.1 ∧ x.2 = y.2 then t_L 0 * t_L 0 else 0))
    ring

#pace
theorem nodes [NeZero L] (hL : t_L 0 ∣ L) : Nodes L t_last t_mom := by
  obtain ⟨-, p, z, -, lt, -⟩ := h.2.1
  --> p : 0 < t_last;  z : t_L 0 = 2 * t_last
  --> lt : ∀ b < t_last + 1, ∀ a < b, cos (t_mom b) < cos (t_mom a)
  obtain ⟨n, e⟩ := hL
  --> n : ℕ;  e : L = t_L 0 * n
  refine ⟨fun a => ⟨a * n, ?_⟩, by simp [t_mom], by rw [t_mom, z]; push_cast; field, fun b hb a ha => ?_⟩
  --> a : ℕ  ⊢ t_mom a = 2 * π * ↑(a * n) / ↑L
  · rw [eq_div_iff (NeZero.ne _), e, t_mom, z]; push_cast; /-> ⊢ 2 * π * ↑a / (2 * ↑t_last) * (2 * ↑t_last * ↑n) = 2 * π * (↑a * ↑n) -/ field
  --> b : ℕ;  hb : b < t_last + 1;  a : ℕ;  ha : a < b  ⊢ yy (t_mom a) < yy (t_mom b)
  · rw [yy, yy]; /-> ⊢ 2 - 2 * cos (t_mom a) < 2 - 2 * cos (t_mom b) -/ linear_combination 2 * lt b hb a ha

end DG.Cell

end

section -- AllB.Ladder.Main






/-! The ladder, in terms of the numerics. Build it with tools/merge.py. -/

namespace DG.Ladder

open Real Finset Numerics Gauss

variable {L N r j : ℕ} {M g z u y θ : ℝ}

#pace
theorem cyl_eq (s : ℝ) : l_cyl M N s = cyl M N s := rfl

#pace
theorem lz_eq : l_lz M L = lz M L := rfl

#pace
theorem Tower.step {P A C} (T : Tower P A C) (hc : 0 < l_cells) (h0 : 0 < g) (h : l_step g = 0) (hg : P j j ≤ exp g) :
    P (j + 1) (j + 1) ≤ exp (l_phi g) := by
  obtain ⟨i, hi, k, hk, hd, he⟩ := T.grid (h := 4 / 3 * g / l_cells) (k := l_cells + 1) hg (by positivity)
    (by rw [mul_div, lt_div_iff₀' (by positivity)]; gcongr; /-> ⊢ l_cells < l_cells + 1 -/ omega)
  --> i : ℕ;  hi : i < l_cells + 1;  k : ℕ;  hk : k < i + 1
  --> hd : (P j j - A j j) / P j j ∈ Set.Icc (↑i * (4 / 3 * g / ↑l_cells)) (↑i * (4 / 3 * g / ↑l_cells) + 4 / 3 * g / ↑l_cells)
  --> he : (A j j - C j j) / P j j ∈ Set.Icc (↑k * (4 / 3 * g / ↑l_cells)) (↑k * (4 / 3 * g / ↑l_cells) + 4 / 3 * g / ↑l_cells)
  obtain ⟨h1, h2, h3⟩ := T.cell hg hd he
  --> h1 : P (j + 1) j * A j (j + 1) ≤ rexp g ^ 4 * ((1 - ↑i * (4 / 3 * g / ↑l_cells)) ^ 2 * (1 - ↑i * (4 / 3 * g / ↑l_cells) - ↑k * (4 / 3 * g / ↑l_cells)))
  --> h2 : P (j + 1) (j + 1) - A (j + 1) (j + 1) ≤ rexp g ^ 4 * ((1 - ↑i * (4 / 3 * g / ↑l_cells)) * ((↑i * (4 / 3 * g / ↑l_cells) + 4 / 3 * g / ↑l_cells) ^ 2 + (↑k * (4 / 3 * g / ↑l_cells) + 4 / 3 * g / ↑l_cells) ^ 2 * (1 - ↑i * (4 / 3 * g / ↑l_cells) - ↑k * (4 / 3 * g / ↑l_cells))) / 2)
  --> h3 : P (j + 1) j - A j (j + 1) ≤ rexp g ^ 2 * ((↑i * (4 / 3 * g / ↑l_cells) + 4 / 3 * g / ↑l_cells + (↑k * (4 / 3 * g / ↑l_cells) + 4 / 3 * g / ↑l_cells)) * (2 - ↑i * (4 / 3 * g / ↑l_cells) - ↑k * (4 / 3 * g / ↑l_cells)) / 2)
  exact T.finish h1 h2 h3 (zero_ne_one.ite_eq_left_iff.1 (sum_eq_zero_iff.1 (sum_eq_zero_iff.1 h i (mem_range.2 hi)) k (mem_range.2 hk)))

def Good (g : ℝ) : Prop := 0 < g ∧ 0 < l_phi (l_phi g) ∧ l_phi (l_phi g) ≤ l_phi g ∧ l_step g = 0 ∧ l_step (l_phi g) = 0

#pace
theorem Good.pure (h : Good g) (hc : 0 < l_cells) (hM : 0 < M) (hL : 0 < L) (hg : log (tor M L L) - L * L * fTor M ≤ g) :
    (∀ j, Gap M (dy L (j + 2)) (l_gap g L)) ∧ ∀ N, 2 * L ≤ N →
      log (tor M N N) / (N * N) ≤ fTor M + (if 4 * L ≤ N then l_phi (l_phi g) / 16 else l_phi g / 4) / (L * L) := by
  obtain ⟨g0, g2, le, s0, s1⟩ := h
  --> g0 : 0 < g;  g2 : 0 < l_phi (l_phi g);  le : l_phi (l_phi g) ≤ l_phi g;  s0 : l_step g = 0
  --> s1 : l_step (l_phi g) = 0
  have T := tower hM hL
  --> T : Tower (zz M L 1 1) (zz M L (-1) 1) (zz M L (-1) (-1))
  have h0 : zz M L 1 1 0 0 ≤ exp g := le_exp_of_log_le (by simpa only [log_zz hM, dy, pow_zero, one_mul])
  have h1 := T.step hc g0 s0 h0
  --> h1 : zz M L 1 1 (0 + 1) (0 + 1) ≤ rexp (l_phi g)
  have h2 (n) : zz M L 1 1 (n + 2) (n + 2) ≤ exp (l_phi (l_phi g)) := by
    induction n <;> apply T.step hc (g2.trans_le le) s1
    --> ⊢ zz M L 1 1 1 1 ≤ rexp (l_phi g)
    exacts [h1, (exp_le_exp.2 le).trans' ‹_›]
  refine ⟨fun j => gap_of_decay hM hL (T.decay h0 h1 h2 g0 j) (sub_lt_self _ (by positivity)), fun N hN => ?_⟩
  --> N : ℕ;  hN : 2 * L ≤ N
  have k {n g} (h : zz M L 1 1 n n ≤ exp g) (hn : dy L n ≤ N) : log (tor M N N) / (N * N) ≤ fTor M + g / (2 ^ n) ^ 2 / (L * L) := by
    grw [log_tor_anti hM (dy_pos hL n) hn, tor_symm, mul_comm, log_tor_anti hM (dy_pos hL n) hn,
      ← (log_le_iff_le_exp (T.pos ..)).2 h, log_zz hM, dy_cast]
    --> ⊢ log (tor M (dy L n) (dy L n)) / (2 ^ n * ↑L * (2 ^ n * ↑L)) ≤ fTor M + (log (tor M (dy L n) (dy L n)) - 2 ^ n * ↑L * (2 ^ n * ↑L) * fTor M) / (2 ^ n) ^ 2 / (↑L * ↑L)
    exact le_of_eq (by field)
  split_ifs with h4
  --> h4 : 4 * L ≤ N  ⊢ log (tor M N N) / (↑N * ↑N) ≤ fTor M + l_phi (l_phi g) / 16 / (↑L * ↑L)
  exacts [(k (h2 0) h4).trans_eq (by ring), (k h1 hN).trans_eq (by ring)]

#pace
theorem refine_le {γ : ℝ} (hc : RingCert M (c_lo (l_c r)) (c_hi (l_c r)) (c_V (l_c r)) (c_D (l_c r)) (c_g (l_c r))) (hL : 0 < l_L r)
    (hg : ∀ j, Gap M (dy (l_L r) (j + 2)) γ) (hu : fTor M ≤ u) (j : ℕ) : fTor M ≤ l_refine r γ u j := by
  induction j with
  --> ⊢ fTor M ≤ l_refine r γ u 0
  | zero => rwa [l_refine, if_pos rfl]
  | succ j ih =>
    --> ih : fTor M ≤ l_refine r γ u j  ⊢ fTor M ≤ l_refine r γ u (j + 1)
    rw [l_refine, if_neg j.succ_ne_zero, l_temple, Nat.add_sub_cancel]
    split_ifs with h
    --> h : rexp (↑(2 ^ ((j + 1) / 8 + 2) * l_L r) * (l_refine r γ u j - c_lo (l_c r)) - γ) * (1 + c_D (l_c r) * rexp (-c_g (l_c r) * ↑(2 ^ ((j + 1) / 8 + 2) * l_L r))) < 1
    --> ⊢ (long)
    exacts [le_min ih ((hg _).temple hc (dy_pos hL _) ⟨_, dy_succ _⟩ ih rfl rfl h), ih]

noncomputable def start (r a B : ℕ) : ℕ := l_first (l_block (a - 1) r + B)

noncomputable def mid (r e : ℕ) : ℝ := π * (2 * e + e / 32 : ℕ) / l_L (r + 1)

#pace
theorem start_succ (a B : ℕ) : start r a (B + 1) = start r a B + (start r a B / 32 + 1) := by
  rw [start, start, ← add_assoc, l_first, if_neg (Nat.add_one_ne_zero _), Nat.add_sub_cancel]

#pace
theorem W_eq (a b : ℕ) : l_W r a b = Cell.weight (l_M (r + 1)) (l_M r) (l_blocks a r) (l_blocks b r)
    (mid r <| start r a ·) (mid r <| start r b ·) (Cell.moment (l_L (r + 1)) (Cell.hat t_mom t_last a) <| start r a ·)
    (Cell.moment (l_L (r + 1)) (Cell.hat t_mom t_last b) <| start r b ·) := by
  refine sum_congr rfl fun A h => ?_
  --> A : ℕ;  h : A ∈ range (l_blocks a r)  ⊢ (long)
  simp +contextual only [l_row, l_H, ← mem_range, h, if_true]
  rfl

#pace
theorem up_eq (r : ℕ) :
    l_up (3 * r) = lz (l_M r) (l_L r) + (if r = 0 then log s_Z else l_lighter (r - 1) (l_larger (r - 1) (l_up (3 * r - 2)) (l_up (3 * r - 1)))) ∧
    l_up (3 * r + 1) = l_up (3 * r) - l_L r * l_L r * l_lo r (l_theta r) ∧
    l_up (3 * r + 2) = l_hi r (l_up (3 * r + 1)) (l_prior r (l_theta r) (l_up (3 * r))) := by
  have e {i} (h : i < 3) : (3 * r + i) / 3 = r ∧ (3 * r + i < 3 ↔ r = 0) := by omega
  refine ⟨?_, ?_, ?_⟩ <;> rw [l_up] <;> simp [e, l_theta, lz_eq]

variable (H : Hyp) (h : Facts)
include H h

#pace
theorem lighter_le (hr : r + 1 < l_R) (ih : ∀ j < r + 1, Rung j) :
    log (ZC (l_M (r + 1)) (l_L (r + 1))) ≤ l_lighter r (l_larger r (l_up (3 * r + 1)) (l_up (3 * r + 2))) := by
  obtain ⟨hM, hL, hm, -⟩ := h.2.1 _ hr
  --> hM : 0 < l_M (r + 1);  hL : 0 < l_L (r + 1);  hm : l_M (r + 1) ≤ l_M (r + 1 - 1)
  obtain ⟨hl, h1, h2⟩ := h.2.2.2.1 r (by omega)
  --> hl : 2 * l_L r ≤ l_L (r + 1)
  --> h1 : t_J ≤ r + 1 ∨ t_L (r + 1) = l_L (r + 1) ∧ t_M (r + 1) 0 = l_M r ∧ t_M (r + 1) 1 = l_M (r + 1)
  --> h2 : r + 1 < t_J ∨ l_L (r + 1) % t_L 0 = 0 ∧ t_M 0 1 ≤ l_M (r + 1) ∧ 0 ≤ l_share r ∧ ∀ a < t_last + 1, ∀ b < a + 1, (l_used r a b + l_used r b a) / 2 ≤ l_W r a b
  have hy := (ih r r.lt_add_one).larger hl
  --> hy : log (ZC (l_M r) (l_L (r + 1))) ≤ l_larger r (l_up (3 * r + 1)) (l_up (3 * r + 2))
  rw [l_lighter]
  --> ⊢ … ≤ if r + 1 < t_J then log (rexp … - t_d (r + 1)) else l_larger r (l_up (3 * r + 1)) (l_up (3 * r + 2)) - π ^ 2 / (11 / 20) * (l_M r - l_M (r + 1)) * (l_share r * ↑(l_L (r + 1) / t_L 0) ^ 2) / (↑(l_L (r + 1)) * ↑(l_L (r + 1)))
  split_ifs with c
  --> c : r + 1 < t_J
  --> ⊢ log (ZC (l_M (r + 1)) (l_L (r + 1))) ≤ log (rexp (l_larger r (l_up (3 * r + 1)) (l_up (3 * r + 2))) - t_d (r + 1))
  · obtain ⟨a, b, d⟩ := h1.resolve_left c.not_ge
    --> a : t_L (r + 1) = l_L (r + 1);  b : t_M (r + 1) 0 = l_M r;  d : t_M (r + 1) 1 = l_M (r + 1)
    have w := Cell.torus H.cell c
    --> w : ZC (t_M (r + 1) 1) (t_L (r + 1)) ≤ ZC (t_M (r + 1) 0) (t_L (r + 1)) - t_d (r + 1)
    rw [a, b, d] at w
    --> w : ZC (l_M (r + 1)) (l_L (r + 1)) ≤ ZC (l_M r) (l_L (r + 1)) - t_d (r + 1)
    exact log_le_log (Lat.theta_pos (Cell.inv_posDef hM _)) (w.trans (sub_le_sub_right (le_exp_of_log_le hy) _))
  --> c : ¬r + 1 < t_J
  --> ⊢ log (ZC (l_M (r + 1)) (l_L (r + 1))) ≤ l_larger r (l_up (3 * r + 1)) (l_up (3 * r + 2)) - π ^ 2 / (11 / 20) * (l_M r - l_M (r + 1)) * (l_share r * ↑(l_L (r + 1) / t_L 0) ^ 2) / (↑(l_L (r + 1)) * ↑(l_L (r + 1)))
  obtain ⟨d, μ, s, w⟩ := h2.resolve_left c
  --> d : l_L (r + 1) % t_L 0 = 0;  μ : t_M 0 1 ≤ l_M (r + 1);  s : 0 ≤ l_share r
  --> w : ∀ a < t_last + 1, ∀ b < a + 1, (l_used r a b + l_used r b a) / 2 ≤ l_W r a b
  obtain ⟨J, a, b, z⟩ := h.1.2.2.2.2
  --> J : 1 < t_J;  a : t_L 0 = l_L (t_J - 2 + 1);  b : t_M 0 0 = l_M (t_J - 2)
  --> z : rexp (l_larger (t_J - 2) (l_up (3 * (t_J - 2) + 1)) (l_up (3 * (t_J - 2) + 2))) ≤ t_d 0
  have : NeZero _ := ⟨hL.ne'⟩
  --> this : NeZero (l_L (r + 1))
  replace z := (le_exp_of_log_le ((ih _ (by omega)).larger (h.2.2.2.1 _ (by omega)).1)).trans z
  --> z : ZC (l_M (t_J - 2)) (l_L (t_J - 2 + 1)) ≤ t_d 0
  rw [← a, ← b] at z
  --> z : ZC (t_M 0 0) (t_L 0) ≤ t_d 0
  rw [← Nat.dvd_iff_mod_eq_zero] at d
  --> d : t_L 0 ∣ l_L (r + 1)
  refine le_sub_comm.1 (le_trans ((div_le_iff₀' (by positivity)).2 (le_trans ?_ ((Cell.nodes H.cell d).gain hM hm (e := start r) (N := (l_blocks · r)) (c := fun a B => mid r (start r a B))
    start_succ fun a ha b hb => (w a ha b hb).trans_eq (W_eq a b)))) (sub_le_sub_right hy _))
  --> ⊢ … ≤ kap * (l_M (r + 1 - 1) - l_M (r + 1)) * ∑ a ∈ range (t_last + 1), ∑ b ∈ range (t_last + 1), l_used r a b * Cell.SS (l_M (r + 1)) (l_L (r + 1)) (t_mom a) (t_mom b)
  simp only [l_used, add_mul, sum_add_distrib, mul_assoc (l_share r), ← mul_sum]
  --> ⊢ … ≤ … * (l_share r * ∑ i ∈ range (t_last + 1), ∑ i_1 ∈ range (t_last + 1), t_weight i i_1 * Cell.SS (l_M (r + 1)) (l_L (r + 1)) (t_mom i) (t_mom i_1) + ∑ x ∈ range (t_last + 1), ∑ x_1 ∈ range (t_last + 1), (∑ i ∈ range (t_last - 1), |l_move r i x_1| * l_bend i x) * Cell.SS (l_M (r + 1)) (l_L (r + 1)) (t_mom x) (t_mom x_1))
  exact mul_le_mul_of_nonneg_left (le_add_of_le_of_nonneg (mul_le_mul_of_nonneg_left (Cell.cell H.cell z μ d) s)
    ((Cell.nodes H.cell d).bend hM (l_move r))) (mul_nonneg kap_pos.le (sub_nonneg.2 hm))

#pace
theorem rung (hr : r < l_R) : Rung r := by
  induction r using Nat.strong_induction_on with | _ r ih
  --> ih : ∀ m < r, m < l_R → Rung m
  replace ih (j) (hj : j < r) := ih j hj (hj.trans hr)
  --> ih : ∀ j < r, Rung j
  obtain ⟨hM, hL, hm, good⟩ := h.2.1 r hr
  --> hM : 0 < l_M r;  hL : 0 < l_L r;  hm : l_M r ≤ l_M (r - 1)
  --> good : 0 < l_up (3 * r + 1) ∧ 0 < l_phi (l_phi (l_up (3 * r + 1))) ∧ l_phi (l_phi (l_up (3 * r + 1))) ≤ l_phi (l_up (3 * r + 1)) ∧ l_step (l_up (3 * r + 1)) = 0 ∧ l_step (l_phi (l_up (3 * r + 1))) = 0
  obtain ⟨hn, hc, cM, cg, nM, n6⟩ := h.2.2.1 r hr
  --> hn : l_next r < l_R;  hc : l_c r < c_R;  cM : c_M (l_c r) = l_M (l_next r);  cg : 0 < c_g (l_c r)
  --> nM : l_M (l_next r) ≤ l_M r;  n6 : l_next r = r ∨ r ≠ 0
  replace hc := H.cert _ hc
  --> hc : RingCert (c_M (l_c r)) (c_lo (l_c r)) (c_hi (l_c r)) (c_V (l_c r)) (c_D (l_c r)) (c_g (l_c r))
  rw [cM] at hc
  --> hc : RingCert (l_M (l_next r)) (c_lo (l_c r)) (c_hi (l_c r)) (c_V (l_c r)) (c_D (l_c r)) (c_g (l_c r))
  have g {r} (hr : r < l_R) : l_glo r ≤ gauss (l_M r) ∧ gauss (l_M r) ≤ l_ghi r :=
    have ⟨hM, hL, _⟩ := h.2.1 r hr
    ⟨(cyl_eq _).trans_le (gauss_mem (by omega) hM).1, (cyl_eq _).trans_ge (gauss_mem (by omega) hM).2⟩
  have bulk (h6 : r ≠ 0) {M M'} (h0 : 0 < M) (le : M ≤ M') :
      Theta (l_M (r - 1)) ≤ l_theta r ∧ fTor M - gauss M + (i_gain (l_theta r) M' - i_gain (l_theta r) M) ≤ Theta M' := by
    obtain _ | r := r
    --> hr : 0 < l_R;  ih : ∀ j < 0, Rung j;  hM : 0 < l_M 0;  hL : 0 < l_L 0;  hm : l_M 0 ≤ l_M (0 - 1)
    --> good : 0 < l_up (3 * 0 + 1) ∧ 0 < l_phi (l_phi (l_up (3 * 0 + 1))) ∧ l_phi (l_phi (l_up (3 * 0 + 1))) ≤ l_phi (l_up (3 * 0 + 1)) ∧ l_step (l_up (3 * 0 + 1)) = 0 ∧ l_step (l_phi (l_up (3 * 0 + 1))) = 0
    --> hn : l_next 0 < l_R;  cM : c_M (l_c 0) = l_M (l_next 0);  cg : 0 < c_g (l_c 0)
    --> nM : l_M (l_next 0) ≤ l_M 0;  n6 : l_next 0 = 0 ∨ 0 ≠ 0
    --> hc : RingCert (l_M (l_next 0)) (c_lo (l_c 0)) (c_hi (l_c 0)) (c_V (l_c 0)) (c_D (l_c 0)) (c_g (l_c 0))
    --> h6 : 0 ≠ 0
    --> ⊢ Theta (l_M (0 - 1)) ≤ l_theta 0 ∧ fTor M - gauss M + (i_gain (l_theta 0) M' - i_gain (l_theta 0) M) ≤ Theta M'
    · exact (h6 rfl).elim
    --> hr : r + 1 < l_R;  ih : ∀ j < r + 1, Rung j;  hM : 0 < l_M (r + 1);  hL : 0 < l_L (r + 1)
    --> hm : l_M (r + 1) ≤ l_M (r + 1 - 1)
    --> good : 0 < l_up (3 * (r + 1) + 1) ∧ 0 < l_phi (l_phi (l_up (3 * (r + 1) + 1))) ∧ l_phi (l_phi (l_up (3 * (r + 1) + 1))) ≤ l_phi (l_up (3 * (r + 1) + 1)) ∧ l_step (l_up (3 * (r + 1) + 1)) = 0 ∧ l_step (l_phi (l_up (3 * (r + 1) + 1))) = 0
    --> hn : l_next (r + 1) < l_R;  cM : c_M (l_c (r + 1)) = l_M (l_next (r + 1));  cg : 0 < c_g (l_c (r + 1))
    --> nM : l_M (l_next (r + 1)) ≤ l_M (r + 1);  n6 : l_next (r + 1) = r + 1 ∨ r + 1 ≠ 0
    --> hc : RingCert (l_M (l_next (r + 1))) (c_lo (l_c (r + 1))) (c_hi (l_c (r + 1))) (c_V (l_c (r + 1))) (c_D (l_c (r + 1))) (c_g (l_c (r + 1)))
    --> h6 : r + 1 ≠ 0
    --> ⊢ Theta (l_M (r + 1 - 1)) ≤ l_theta (r + 1) ∧ fTor M - gauss M + (i_gain (l_theta (r + 1)) M' - i_gain (l_theta (r + 1)) M) ≤ Theta M'
    obtain ⟨p, t, -⟩ := ih r r.lt_add_one
    --> p : 0 < l_M r;  t : Theta (l_M r) ≤ l_theta (r + 1)
    have e := H.bulk (IR.Th_zero.trans_le ((IR.value_le_Theta p).trans t)) h0.le le
    --> e : IR.Th M + (i_gain (l_theta (r + 1)) M' - i_gain (l_theta (r + 1)) M) ≤ IR.Th M'
    exact ⟨t, by rwa [IR.Th_pos h0, IR.Th_pos (h0.trans_le le)] at e⟩
  have z : log (tor (l_M r) (l_L r) (l_L r)) ≤ l_up (3 * r) := by
    rw [(up_eq r).1, log_tor hM hL, add_le_add_iff_left]
    --> ⊢ log (ZC (l_M r) (l_L r)) ≤ if r = 0 then log s_Z else l_lighter (r - 1) (l_larger (r - 1) (l_up (3 * r - 2)) (l_up (3 * r - 1)))
    obtain _ | r := r
    --> hr : 0 < l_R;  ih : ∀ j < 0, Rung j;  hM : 0 < l_M 0;  hL : 0 < l_L 0;  hm : l_M 0 ≤ l_M (0 - 1)
    --> good : 0 < l_up (3 * 0 + 1) ∧ 0 < l_phi (l_phi (l_up (3 * 0 + 1))) ∧ l_phi (l_phi (l_up (3 * 0 + 1))) ≤ l_phi (l_up (3 * 0 + 1)) ∧ l_step (l_up (3 * 0 + 1)) = 0 ∧ l_step (l_phi (l_up (3 * 0 + 1))) = 0
    --> hn : l_next 0 < l_R;  cM : c_M (l_c 0) = l_M (l_next 0);  cg : 0 < c_g (l_c 0)
    --> nM : l_M (l_next 0) ≤ l_M 0;  n6 : l_next 0 = 0 ∨ 0 ≠ 0
    --> hc : RingCert (l_M (l_next 0)) (c_lo (l_c 0)) (c_hi (l_c 0)) (c_V (l_c 0)) (c_D (l_c 0)) (c_g (l_c 0))
    --> bulk : 0 ≠ 0 → ∀ {M M' : ℝ}, 0 < M → M ≤ M' → Theta (l_M (0 - 1)) ≤ l_theta 0 ∧ fTor M - gauss M + (i_gain (l_theta 0) M' - i_gain (l_theta 0) M) ≤ Theta M'
    --> ⊢ log (ZC (l_M 0) (l_L 0)) ≤ if 0 = 0 then log s_Z else l_lighter (0 - 1) (l_larger (0 - 1) (l_up (3 * 0 - 2)) (l_up (3 * 0 - 1)))
    · exact log_le_log (Lat.theta_pos (Cell.inv_posDef hM _)) (by rw [h.1.2.2.1, h.1.2.2.2.1]; /-> ⊢ ZC s_M s_L ≤ s_Z -/ exact H.base)
    --> hr : r + 1 < l_R;  ih : ∀ j < r + 1, Rung j;  hM : 0 < l_M (r + 1);  hL : 0 < l_L (r + 1)
    --> hm : l_M (r + 1) ≤ l_M (r + 1 - 1)
    --> good : 0 < l_up (3 * (r + 1) + 1) ∧ 0 < l_phi (l_phi (l_up (3 * (r + 1) + 1))) ∧ l_phi (l_phi (l_up (3 * (r + 1) + 1))) ≤ l_phi (l_up (3 * (r + 1) + 1)) ∧ l_step (l_up (3 * (r + 1) + 1)) = 0 ∧ l_step (l_phi (l_up (3 * (r + 1) + 1))) = 0
    --> hn : l_next (r + 1) < l_R;  cM : c_M (l_c (r + 1)) = l_M (l_next (r + 1));  cg : 0 < c_g (l_c (r + 1))
    --> nM : l_M (l_next (r + 1)) ≤ l_M (r + 1);  n6 : l_next (r + 1) = r + 1 ∨ r + 1 ≠ 0
    --> hc : RingCert (l_M (l_next (r + 1))) (c_lo (l_c (r + 1))) (c_hi (l_c (r + 1))) (c_V (l_c (r + 1))) (c_D (l_c (r + 1))) (c_g (l_c (r + 1)))
    --> bulk : r + 1 ≠ 0 → ∀ {M M' : ℝ}, 0 < M → M ≤ M' → Theta (l_M (r + 1 - 1)) ≤ l_theta (r + 1) ∧ fTor M - gauss M + (i_gain (l_theta (r + 1)) M' - i_gain (l_theta (r + 1)) M) ≤ Theta M'
    --> ⊢ log (ZC (l_M (r + 1)) (l_L (r + 1))) ≤ if r + 1 = 0 then log s_Z else l_lighter (r + 1 - 1) (l_larger (r + 1 - 1) (l_up (3 * (r + 1) - 2)) (l_up (3 * (r + 1) - 1)))
    · rw [if_neg r.succ_ne_zero]; /-> ⊢ log (ZC (l_M (r + 1)) (l_L (r + 1))) ≤ l_lighter (r + 1 - 1) (l_larger (r + 1 - 1) (l_up (3 * (r + 1) - 2)) (l_up (3 * (r + 1) - 1))) -/ exact lighter_le H h hr ih
  have lo : l_lo r (l_theta r) ≤ fTor (l_M r) := by
    have e := lo_le (h.2.1 _ hn).1 hc cg
    --> e : c_lo (l_c r) ≤ fTor (l_M (l_next r))
    rw [l_lo]
    --> ⊢ (if l_next r = r then c_lo (l_c r) else c_lo (l_c r) - l_ghi (l_next r) + (i_gain (l_theta r) (l_M r) - i_gain (l_theta r) (l_M (l_next r))) + l_glo r) ≤ fTor (l_M r)
    split_ifs with c
    --> c : l_next r = r  ⊢ c_lo (l_c r) ≤ fTor (l_M r)
    · rwa [c] at e
    --> c : ¬l_next r = r  ⊢ … ≤ fTor (l_M r)
    · linear_combination e + (bulk (n6.resolve_left c) (h.2.1 _ hn).1 nM).2 + Theta.eq_1 (l_M r) + (g hr).1 + (g hn).2
  obtain ⟨gap, big⟩ := Good.pure good h.1.2.1 hM hL ((up_eq r).2.1.trans_ge (sub_le_sub z (mul_le_mul_of_nonneg_left lo (mul_self_nonneg _))))
  --> gap : ∀ (j : ℕ), Gap (l_M r) (dy (l_L r) (j + 2)) (l_gap (l_up (3 * r + 1)) (l_L r))
  --> big : ∀ (N : ℕ), 2 * l_L r ≤ N → log (tor (l_M r) N N) / (↑N * ↑N) ≤ fTor (l_M r) + (if 4 * l_L r ≤ N then l_phi (l_phi (l_up (3 * r + 1))) / 16 else l_phi (l_up (3 * r + 1)) / 4) / (↑(l_L r) * ↑(l_L r))
  have prior : fTor (l_M r) ≤ l_prior r (l_theta r) (l_up (3 * r)) := by
    have e := (fTor_le hM hL hL).trans (div_le_div_of_nonneg_right z (mul_self_nonneg _))
    --> e : fTor (l_M r) ≤ l_up (3 * r) / (↑(l_L r) * ↑(l_L r))
    rw [l_prior]
    --> ⊢ fTor (l_M r) ≤ if r ≠ 0 then min (l_up (3 * r) / (↑(l_L r) * ↑(l_L r))) (l_theta r - (i_gain (l_theta r) (l_M (r - 1)) - i_gain (l_theta r) (l_M r)) + l_ghi r) else l_up (3 * r) / (↑(l_L r) * ↑(l_L r))
    split_ifs with c
    --> c : r ≠ 0  ⊢ fTor (l_M r) ≤ …
    exacts [le_min e (by linear_combination (bulk c hM hm).1 + (bulk c hM hm).2 + (g hr).2), e]
  have u : fTor (l_M r) ≤ l_up (3 * r + 2) := by
    rw [(up_eq r).2.2, l_hi]
    --> ⊢ fTor (l_M r) ≤ if l_next r = r then l_refine r (l_gap (l_up (3 * r + 1)) (l_L r)) (l_prior r (l_theta r) (l_up (3 * r))) 47 else l_prior r (l_theta r) (l_up (3 * r))
    split_ifs with c
    --> c : l_next r = r
    --> ⊢ fTor (l_M r) ≤ l_refine r (l_gap (l_up (3 * r + 1)) (l_L r)) (l_prior r (l_theta r) (l_up (3 * r))) 47
    exacts [refine_le (by rwa [c] at hc) hL gap prior _, prior]
  refine ⟨hM, (if_neg r.succ_ne_zero).trans_ge (sub_le_sub u (g hr).1), fun hl => ?_⟩
  --> hl : 2 * l_L r ≤ l_L (r + 1)
  --> ⊢ log (ZC (l_M r) (l_L (r + 1))) ≤ l_larger r (l_up (3 * r + 1)) (l_up (3 * r + 2))
  have p : 0 < l_L (r + 1) := by omega
  rw [l_larger, le_sub_iff_add_le', lz_eq, ← log_tor hM p, ← div_le_iff₀' (by positivity)]
  --> ⊢ log (tor (l_M r) (l_L (r + 1)) (l_L (r + 1))) / (↑(l_L (r + 1)) * ↑(l_L (r + 1))) ≤ l_up (3 * r + 2) + (if 4 * l_L r ≤ l_L (r + 1) then l_phi (l_phi (l_up (3 * r + 1))) / 16 else l_phi (l_up (3 * r + 1)) / 4) / (↑(l_L r) * ↑(l_L r))
  exact (big _ hl).trans (add_le_add u le_rfl)

#pace
theorem value_le : value ≤ gauss 0 + l_final := by
  have n := h.1.1
  --> n : l_R ≠ 0
  obtain ⟨p, t, -⟩ := rung H h (Nat.sub_one_lt n)
  --> p : 0 < l_M (l_R - 1);  t : Theta (l_M (l_R - 1)) ≤ l_theta (l_R - 1 + 1)
  exact H.final p (by rwa [Nat.sub_one_add_one n] at t)

end DG.Ladder

end

section -- Upper.Catalan


/-! The massless Gaussian free energy, by the trapezoidal rule with a lower bound on the curvature. -/

namespace DG.Upper

open Real Finset intervalIntegral

#pace
theorem chord {f f' f'' : ℝ → ℝ} {c : ℝ} (h1 : ∀ t, HasDerivAt f (f' t) t) (h2 : ∀ t, HasDerivAt f' (-2 * f'' t) t)
    (h : ∀ t ∈ Set.Icc 0 1, c ≤ f'' t) : (f 0 + f 1) / 2 + c / 6 ≤ ∫ t in 0..1, f t := by
  have k : Continuous f := Differentiable.continuous fun t => (h1 t).differentiableAt
  have d (t) := (hasDerivAt_id' t).const_mul c
  --> d : ∀ (t : ℝ), HasDerivAt (fun y => c * y) (c * 1) t
  have v := concaveOn_of_hasDerivWithinAt2_nonpos (convex_Icc 0 1) (by fun_prop) (fun t _ => ((h1 t).add ((d t).mul (hasDerivAt_id' t))).hasDerivWithinAt)
    (fun t _ => ((h2 t).add (((hasDerivAt_id' t).const_mul _).add ((d t).mul_const 1))).hasDerivWithinAt)
    fun t ht => by linear_combination 2 * h t (interior_subset ht)
  --> v : ConcaveOn ℝ (Set.Icc 0 1) (f + (fun y => c * y) * fun x => x)
  refine le_of_eq_of_le ?_ (integral_mono_on (f := fun t => ∑ i : Fin 3, ![f 0, f 1 - f 0 + c, -c] i * t ^ i.1) zero_le_one
    (Continuous.intervalIntegrable (by fun_prop) ..) (k.intervalIntegrable ..) fun t ht => ?_)
  --> ⊢ (f 0 + f 1) / 2 + c / 6 = ∫ (u : ℝ) in 0..1, ∑ i, ![f 0, f 1 - f 0 + c, -c] i * u ^ ↑i
  · rw [integral_finsetSum fun _ _ => Continuous.intervalIntegrable (by fun_prop) ..]
    --> ⊢ (f 0 + f 1) / 2 + c / 6 = ∑ i, ∫ (x : ℝ) in 0..1, ![f 0, f 1 - f 0 + c, -c] i * x ^ ↑i
    simp only [integral_const_mul, integral_pow, Fin.sum_univ_three]
    --> ⊢ (f 0 + f 1) / 2 + c / 6 = ![f 0, f 1 - f 0 + c, -c] 0 * ((1 ^ (↑0 + 1) - 0 ^ (↑0 + 1)) / (↑↑0 + 1)) + ![f 0, f 1 - f 0 + c, -c] 1 * ((1 ^ (↑1 + 1) - 0 ^ (↑1 + 1)) / (↑↑1 + 1)) + ![f 0, f 1 - f 0 + c, -c] 2 * ((1 ^ (↑2 + 1) - 0 ^ (↑2 + 1)) / (↑↑2 + 1))
    dsimp
    --> ⊢ (f 0 + f 1) / 2 + c / 6 = f 0 * ((1 ^ 1 - 0 ^ 1) / (↑0 + 1)) + (f 1 - f 0 + c) * ((1 ^ 2 - 0 ^ 2) / (↑1 + 1)) + -c * ((1 ^ 3 - 0 ^ 3) / (2 + 1))
    ring
  --> t : ℝ;  ht : t ∈ Set.Icc 0 1  ⊢ ∑ i, ![f 0, f 1 - f 0 + c, -c] i * t ^ ↑i ≤ f t
  · have e := v.2 unitInterval.zero_mem unitInterval.one_mem (sub_nonneg.2 ht.2) ht.1 (sub_add_cancel ..)
    --> e : (1 - t) • (f + (fun y => c * y) * fun x => x) 0 + t • (f + (fun y => c * y) * fun x => x) 1 ≤ (f + (fun y => c * y) * fun x => x) ((1 - t) • 0 + t • 1)
    simp only [Fin.sum_univ_three, smul_eq_mul, mul_zero, zero_add, mul_one] at e ⊢
    --> e : (1 - t) * … + t * … ≤ (f + (fun y => c * y) * fun x => x) t
    --> ⊢ ![f 0, f 1 - f 0 + c, -c] 0 * t ^ ↑0 + ![f 0, f 1 - f 0 + c, -c] 1 * t ^ ↑1 + ![f 0, f 1 - f 0 + c, -c] 2 * t ^ ↑2 ≤ f t
    dsimp at e ⊢
    --> e : (1 - t) * (f 0 + c * 0 * 0) + t * (f 1 + c * 1 * 1) ≤ f t + c * t * t
    --> ⊢ f 0 * t ^ 0 + (f 1 - f 0 + c) * t ^ 1 + -c * t ^ 2 ≤ f t
    linear_combination e

noncomputable def curve (s h : ℝ) : ℝ := h ^ 2 * ((s - h) / √(1 + (s + h) ^ 2) ^ 3)

#pace
theorem arsinh_chord {a h : ℝ} (ha : 0 ≤ a) (hh : 0 < h) (hb : h + a ≤ π) :
    (arsinh (sin (h * 0 + a)) + arsinh (sin (h * 1 + a))) / 2 + curve (sin a) h / 6 ≤ ∫ t in 0..1, arsinh (sin (h * t + a)) := by
  have d (t) := ((hasDerivAt_id' t).const_mul h).add_const a
  --> d : ∀ (t : ℝ), HasDerivAt (fun x => h * x + a) (h * 1) t
  have p (s : ℝ) : 0 < 1 + s ^ 2 := by positivity
  refine chord (f'' := fun t => h ^ 2 * (sin (h * t + a) / √(1 + sin (h * t + a) ^ 2) ^ 3)) (fun t => (d t).sin.arsinh) (fun t =>
    ((((((d t).sin.fun_pow 2).const_add 1).sqrt (p _).ne').fun_inv (sqrt_pos.2 (p _)).ne').mul ((d t).cos.mul_const _)).congr_deriv ?_) fun t ht => ?_
  --> t : ℝ
  --> ⊢ -(↑2 * sin (h * t + a) ^ (2 - 1) * (cos (h * t + a) * (h * 1)) / (2 * √(1 + sin (h * t + a) ^ 2))) / √(1 + sin (h * t + a) ^ 2) ^ 2 * (cos (h * t + a) * (h * 1)) + (√(1 + sin (h * t + a) ^ 2))⁻¹ * (-sin (h * t + a) * (h * 1) * (h * 1)) = -2 * (h ^ 2 * (sin (h * t + a) / √(1 + sin (h * t + a) ^ 2) ^ 3))
  · generalize h * t + a = x
    --> x : ℝ
    --> ⊢ -(↑2 * sin x ^ (2 - 1) * (cos x * (h * 1)) / (2 * √(1 + sin x ^ 2))) / √(1 + sin x ^ 2) ^ 2 * (cos x * (h * 1)) + (√(1 + sin x ^ 2))⁻¹ * (-sin x * (h * 1) * (h * 1)) = -2 * (h ^ 2 * (sin x / √(1 + sin x ^ 2) ^ 3))
    have e := sq_sqrt (p (sin x)).le
    --> e : √(1 + sin x ^ 2) ^ 2 = 1 + sin x ^ 2
    field_simp
    --> ⊢ -(↑2 * sin x ^ (2 - 1) * cos x ^ 2) + -(2 * sin x * √(1 + sin x ^ 2) ^ 2) = -(2 ^ 2 * sin x)
    linear_combination -sin x * (2 * 0 + e + cos_sq' x) * 2
  --> t : ℝ;  ht : t ∈ Set.Icc 0 1
  --> ⊢ curve (sin a) h ≤ h ^ 2 * (sin (h * t + a) / √(1 + sin (h * t + a) ^ 2) ^ 3)
  · have t0 := mul_nonneg hh.le ht.1; have t1 := mul_le_of_le_one_right hh.le ht.2
    --> t0 : 0 ≤ h * t;  t1 : h * t ≤ h
    have s := sin_nonneg_of_nonneg_of_le_pi (add_nonneg t0 ha) (by grw [t1, hb])
    --> s : 0 ≤ sin (h * t + a)
    obtain ⟨l, u⟩ := abs_sub_le_iff.1 ((abs_sin_sub_sin_le (h * t + a) a).trans (t1.trans_eq' (by rw [add_sub_cancel_right, abs_of_nonneg t0])))
    --> l : sin (h * t + a) - sin a ≤ h;  u : sin a - sin (h * t + a) ≤ h
    rw [curve]
    --> ⊢ h ^ 2 * ((sin a - h) / √(1 + (sin a + h) ^ 2) ^ 3) ≤ …
    gcongr
    --> ⊢ sin a - h ≤ sin (h * t + a)
    exacts [sub_le_comm.1 u, sub_le_iff_le_add'.1 l]

#pace
theorem gauss_le {N : ℕ} (hN : 0 < N) :
    gauss 0 ≤ log (π / beta) / 2 - (∑ l ∈ range N, (arsinh (sin (π / N * l)) + curve (sin (π / N * l)) (π / N) / 6)) / N := by
  have hh : 0 < π / N := by positivity
  have e : π / N * N = π := by field
  generalize π / N = h at hh e
  --> h : ℝ;  hh : 0 < h;  e : h * ↑N = π
  --> ⊢ gauss 0 ≤ log (π / beta) / 2 - (∑ l ∈ range N, (arsinh (sin (h * ↑l)) + curve (sin (h * ↑l)) h / 6)) / ↑N
  have s := sum_le_sum fun l hl => arsinh_chord (a := h * (l : ℕ)) (by positivity) hh
    (by rw [← e, add_comm, ← mul_add_one]; gcongr; /-> l : ℕ;  hl : l ∈ ?m.105  ⊢ ↑l + 1 ≤ ↑N -/ exact_mod_cast (mem_range (n := N)).1 hl)
  --> s : ∑ i ∈ range N, ((arsinh (sin (h * 0 + h * ↑i)) + arsinh (sin (h * 1 + h * ↑i))) / 2 + curve (sin (h * ↑i)) h / 6) ≤ ∑ i ∈ range N, ∫ (t : ℝ) in 0..1, arsinh (sin (h * t + h * ↑i))
  have t := sum_range_sub (fun l => arsinh (sin (h * l))) N
  --> t : ∑ i ∈ range N, (arsinh (sin (h * ↑(i + 1))) - arsinh (sin (h * ↑i))) = arsinh (sin (h * ↑N)) - arsinh (sin (h * ↑0))
  simp only [integral_comp_mul_add (arsinh <| sin ·) hh.ne'] at s
  --> s : … ≤ ∑ x ∈ range N, h⁻¹ • ∫ (x : ℝ) in h * 0 + h * ↑x..h * 1 + h * ↑x, arsinh (sin x)
  simp only [← mul_add, zero_add, add_comm (1 : ℝ), ← Nat.cast_add_one, ← smul_sum] at s
  --> s : ∑ x ∈ range N, ((arsinh (sin (h * ↑x)) + arsinh (sin (h * ↑(x + 1)))) / 2 + curve (sin (h * ↑x)) h / 6) ≤ h⁻¹ • ∑ x ∈ range N, ∫ (x : ℝ) in h * ↑x..h * ↑(x + 1), arsinh (sin x)
  rw [sum_integral_adjacent_intervals (a := fun l => h * l) fun _ _ => continuous_sin.arsinh.intervalIntegrable ..] at s
  --> s : … ≤ h⁻¹ • ∫ (x : ℝ) in h * ↑0..h * ↑N, arsinh (sin x)
  have i := (cos_periodic.comp fun c => Gauss.om (2 - 2 * c + 0)).intervalIntegral_add_eq (-π) 0
  --> i : ∫ (x : ℝ) in -π..-π + 2 * π, ((fun c => Gauss.om (2 - 2 * c + 0)) ∘ cos) x = ∫ (x : ℝ) in 0..0 + 2 * π, ((fun c => Gauss.om (2 - 2 * c + 0)) ∘ cos) x
  rw [show -π + 2 * π = π by ring, zero_add, integral_congr (a := 0) (g := fun s => 2 * arsinh (sin (s / 2))), integral_const_mul,
    integral_comp_div (arsinh <| sin ·) two_ne_zero] at i
  --> i : ∫ (x : ℝ) in -π..π, … = 2 * 2 • ∫ (x : ℝ) in 0 / 2..2 * π / 2, arsinh (sin x)
  · simp only [sum_sub_distrib, sum_add_distrib, ← sum_div, Nat.cast_zero, mul_zero, e, sin_pi, sin_zero, zero_div, mul_div_cancel_left₀ π two_ne_zero,
      smul_eq_mul, Function.comp_def] at s t i ⊢
    --> s : (∑ x ∈ range N, arsinh (sin (h * ↑x)) + ∑ x ∈ range N, arsinh (sin (h * ↑(x + 1)))) / 2 + (∑ i ∈ range N, curve (sin (h * ↑i)) h) / 6 ≤ h⁻¹ * ∫ (x : ℝ) in 0..π, arsinh (sin x)
    --> t : ∑ x ∈ range N, arsinh (sin (h * ↑(x + 1))) - ∑ x ∈ range N, arsinh (sin (h * ↑x)) = arsinh 0 - arsinh 0
    --> i : ∫ (x : ℝ) in -π..π, Gauss.om (2 - 2 * cos x + 0) = 2 * (2 * ∫ (x : ℝ) in 0..π, arsinh (sin x))
    --> ⊢ gauss 0 ≤ log (π / beta) / 2 - (∑ x ∈ range N, arsinh (sin (h * ↑x)) + (∑ i ∈ range N, curve (sin (h * ↑i)) h) / 6) / ↑N
    rw [Gauss.gauss_eq le_rfl, i, show 2 * π = 2 * (h * N) by rw [e]]
    --> ⊢ (log (π / beta) - 2 * (2 * ∫ (x : ℝ) in 0..π, arsinh (sin x)) / (2 * (h * ↑N))) / 2 ≤ …
    linear_combination (s - t / 2) / (N : ℝ)
  --> i : ∫ (x : ℝ) in -π..π, … = ∫ (x : ℝ) in 0..2 * π, …
  --> ⊢ Set.EqOn ((fun c => Gauss.om (2 - 2 * c + 0)) ∘ cos) (fun s => 2 * arsinh (sin (s / 2))) (Set.uIcc 0 (2 * π))
  · intro s hs
    --> s : ℝ;  hs : s ∈ Set.uIcc 0 (2 * π)
    --> ⊢ ((fun c => Gauss.om (2 - 2 * c + 0)) ∘ cos) s = (fun s => 2 * arsinh (sin (s / 2))) s
    rw [Set.uIcc_of_le two_pi_pos.le] at hs
    --> hs : s ∈ Set.Icc 0 (2 * π)
    have p := sin_nonneg_of_nonneg_of_le_pi (div_nonneg hs.1 zero_le_two) ((div_le_iff₀' two_pos).2 hs.2)
    --> p : 0 ≤ sin (s / 2)
    have c := cos_two_mul_eq_one_sub (s / 2)
    --> c : cos (2 * (s / 2)) = 1 - 2 * sin (s / 2) ^ 2
    have q := sq_sqrt (show 0 ≤ 1 + sin (s / 2) ^ 2 by positivity)
    --> q : √(1 + sin (s / 2) ^ 2) ^ 2 = 1 + sin (s / 2) ^ 2
    rw [mul_div_cancel₀ _ two_ne_zero] at c
    --> c : cos s = 1 - 2 * sin (s / 2) ^ 2
    refine (congrArg log ?_).trans (log_pow _ 2)
    --> ⊢ 1 + (2 - 2 * cos s + 0) / 2 + √(2 - 2 * cos s + 0 + (2 - 2 * cos s + 0) * (2 - 2 * cos s + 0) / 4) = (sin (s / 2) + √(1 + sin (s / 2) ^ 2)) ^ 2
    rw [c, (sqrt_eq_cases (y := 2 * sin (s / 2) * √(1 + sin (s / 2) ^ 2))).2 (.inl ⟨by linear_combination 4 * sin (s / 2) ^ 2 * q, by positivity⟩)]
    --> ⊢ 1 + (2 - 2 * (1 - 2 * sin (s / 2) ^ 2) + 0) / 2 + 2 * sin (s / 2) * √(1 + sin (s / 2) ^ 2) = …
    linear_combination -q

end DG.Upper

end

section -- AllB.Upper.Gain







/-! Everything except the matrix product states. -/

namespace DG.Upper

open Numerics

#pace
theorem value_le (h : _root_.Facts) (cert : ∀ r < c_R, RingCert (c_M r) (c_lo r) (c_hi r) (c_V r) (c_D r) (c_g r)) :
    value ≤ u_gauss + l_final := by
  have mc := Box.mcBound (Box.facts h)
  --> mc : Gain.MCBound
  exact (Ladder.value_le ⟨cert, Seed.base (Seed.facts h), Cell.facts h, Gain.gain (Gain.facts h) mc, Gain.final (Gain.facts h) mc⟩
    (Ladder.facts h)).trans (add_le_add (gauss_le (facts h).1.1) le_rfl)

end DG.Upper

end

section -- Fast.SmallBall


/-! A unit combination of uniform numbers has density at most 3. -/

namespace DG.Fast

open Finset Chance MeasureTheory ProbabilityTheory Real

#pace
theorem sin_sq_le (x : ℝ) : sin x ^ 2 * (1 + x ^ 2 / 4) ≤ x ^ 2 := by
  obtain h | h := le_total (2 ^ 2) (x ^ 2)
  --> h : 2 ^ 2 ≤ x ^ 2
  · grw [sin_sq_le_one]; /-> ⊢ 1 * (1 + x ^ 2 / 4) ≤ x ^ 2 -/ linarith
  --> h : x ^ 2 ≤ 2 ^ 2
  obtain ⟨x, rfl⟩ : ∃ y, x = 2 * y := ⟨x / 2, by ring⟩
  --> ⊢ sin (2 * x) ^ 2 * (1 + (2 * x) ^ 2 / 4) ≤ (2 * x) ^ 2
  obtain ⟨a, b⟩ := abs_le_of_sq_le_sq' h zero_le_two
  --> a : -2 ≤ 2 * x;  b : 2 * x ≤ 2
  have := two_le_pi
  --> this : 2 ≤ π
  have := cos_nonneg_of_neg_pi_div_two_le_of_le (x := x) (by linarith) (by linarith)
  --> this : 0 ≤ cos x
  grw [sin_two_mul, mul_pow, mul_pow, sin_sq_le_sq, cos_le_one_div_sqrt_sq_add_one (by linarith) (by linarith), div_pow,
    sq_sqrt (by positivity)]
  --> ⊢ 2 ^ 2 * x ^ 2 * (1 ^ 2 / (x ^ 2 + 1)) * (1 + (2 * x) ^ 2 / 4) ≤ (2 * x) ^ 2
  exact le_of_eq (by field)

#pace
theorem charFun_uniform (n : ℕ) (x : ℝ) : ‖charFun (law.map (uniform · n)) x‖ ^ 2 * (1 + x ^ 2 / 16) ≤ 1 := by
  rw [(law_uniform n).map_eq]
  --> ⊢ ‖charFun (ℙ.restrict (Set.Icc 0 1)) x‖ ^ 2 * (1 + x ^ 2 / 16) ≤ 1
  obtain rfl | hx := eq_or_ne x 0
  --> ⊢ ‖charFun (ℙ.restrict (Set.Icc 0 1)) 0‖ ^ 2 * (1 + 0 ^ 2 / 16) ≤ 1
  · simp
  --> hx : x ≠ 0
  rw [charFun_apply_real, integral_Icc_eq_integral_Ioc, ← intervalIntegral.integral_of_le zero_le_one]
  --> ⊢ ‖∫ (x_1 : ℝ) in 0..1, Complex.exp (↑x * ↑x_1 * Complex.I)‖ ^ 2 * (1 + x ^ 2 / 16) ≤ 1
  simp only [← mul_rotate Complex.I]
  --> ⊢ ‖∫ (x_1 : ℝ) in 0..1, Complex.exp (Complex.I * ↑x * ↑x_1)‖ ^ 2 * (1 + x ^ 2 / 16) ≤ 1
  rw [integral_exp_mul_complex (by simpa)]
  --> ⊢ ‖(Complex.exp (Complex.I * ↑x * ↑1) - Complex.exp (Complex.I * ↑x * ↑0)) / (Complex.I * ↑x)‖ ^ 2 * (1 + x ^ 2 / 16) ≤ 1
  simp [Complex.norm_exp_I_mul_ofReal_sub_one, div_pow, mul_pow]
  --> ⊢ 2 ^ 2 * sin (x / 2) ^ 2 / x ^ 2 * (1 + x ^ 2 / 16) ≤ 1
  rw [div_mul_eq_mul_div, div_le_one (by positivity)]
  --> ⊢ 2 ^ 2 * sin (x / 2) ^ 2 * (1 + x ^ 2 / 16) ≤ x ^ 2
  linear_combination 4 * sin_sq_le (x / 2)

#pace
theorem charFun_le {s : Finset ℕ} {a : ℕ → ℝ} (ha : ∑ n ∈ s, a n ^ 2 = 1) (h : ∀ n ∈ s, 2 * a n ^ 2 ≤ 1) (x : ℝ) :
    ‖charFun (law.map fun d => ∑ n ∈ s, a n * uniform d n) x‖ ≤ (1 + (x / 5.7) ^ 2)⁻¹ := by
  rw [iIndepFun.charFun_map_fun_finsetSum_eq_prod (X := fun n d => a n * uniform d n) (by fun_prop)
    ((indep_uniform.comp (a · * ·) (by fun_prop)).restrict s), ← one_div, le_div_iff₀ (by positivity),
    ← sq_le_one_iff₀ (by positivity), mul_pow, ← rpow_two (1 + _), ← mul_one (2 : ℝ)]
  --> ⊢ ‖(∏ i ∈ s, charFun (Measure.map (fun d => a i * uniform d i) law)) x‖ ^ 2 * (1 + (x / 5.7) ^ 2) ^ (2 * 1) ≤ 1
  nth_rw 2 [← ha]
  --> ⊢ … * (1 + (x / 5.7) ^ 2) ^ (2 * ∑ n ∈ s, a n ^ 2) ≤ 1
  rw [mul_sum, rpow_sum_of_pos (by positivity), Finset.prod_apply, norm_prod, ← prod_pow, ← prod_mul_distrib]
  --> ⊢ ∏ x_1 ∈ s, ‖charFun (Measure.map (fun d => a x_1 * uniform d x_1) law) x‖ ^ 2 * (1 + (x / 5.7) ^ 2) ^ (2 * a x_1 ^ 2) ≤ 1
  refine prod_le_one (fun _ _ => by positivity) fun n hn => le_trans ?_ (charFun_uniform n (a n * x))
  --> n : ℕ;  hn : n ∈ s
  --> ⊢ ‖charFun (Measure.map (fun d => a n * uniform d n) law) x‖ ^ 2 * (1 + (x / 5.7) ^ 2) ^ (2 * a n ^ 2) ≤ ‖charFun (Measure.map (fun x => uniform x n) law) (a n * x)‖ ^ 2 * (1 + (a n * x) ^ 2 / 16)
  grw [charFun_map_mul_comp (by fun_prop), rpow_one_add_le_one_add_mul_self (le_trans (by simp) (sq_nonneg _)) (by positivity) (h n hn)]
  --> ⊢ ‖charFun (Measure.map (fun d => uniform d n) law) (a n * x)‖ ^ 2 * (1 + 2 * a n ^ 2 * (x / 5.7) ^ 2) ≤ …
  gcongr
  --> ⊢ 2 * a n ^ 2 * (x / 5.7) ^ 2 ≤ (a n * x) ^ 2 / 16
  linear_combination (1 / 16 - 200 / 3249) * sq_nonneg (a n * x)

variable {μ : Measure ℝ} [IsFiniteMeasure μ]

#pace
theorem smooth_le (h : ∀ x, ‖charFun μ x‖ ≤ (1 + (x / 5.7) ^ 2)⁻¹) {v : NNReal} (hv : v ≠ 0) (z : ℝ) :
    ∫ x, gaussianPDFReal x v z ∂μ ≤ 2.85 := by
  have e : (∫ x, exp (-(z - x) ^ 2 / (2 * v)) ∂μ : ℝ) = ∫ t, charFun μ t * .exp ((-(t * z) : ℝ) * .I) ∂gaussianReal 0 v⁻¹ := by
    simp only [charFun_apply_real, ← integral_mul_const]
    --> ⊢ … = ∫ (t : ℝ), ∫ (a : ℝ), Complex.exp (↑t * ↑a * Complex.I) * … ∂μ ∂gaussianReal 0 v⁻¹
    rw [integral_integral_swap (.of_bound (by fun_prop) 1 (.of_forall fun _ => by simp [Function.uncurry, Complex.norm_exp])),
      ← integral_complex_ofReal]
    --> ⊢ ∫ (x : ℝ), ↑(rexp (-(z - x) ^ 2 / (2 * ↑v))) ∂μ = ∫ (y : ℝ), ∫ (x : ℝ), Complex.exp (↑x * ↑y * Complex.I) * Complex.exp (↑(-(x * z)) * Complex.I) ∂gaussianReal 0 v⁻¹ ∂μ
    congr with x
    --> x : ℝ
    --> ⊢ ↑(rexp (-(z - x) ^ 2 / (2 * ↑v))) = ∫ (x_1 : ℝ), Complex.exp (↑x_1 * ↑x * Complex.I) * Complex.exp (↑(-(x_1 * z)) * Complex.I) ∂gaussianReal 0 v⁻¹
    trans charFun (gaussianReal 0 v⁻¹) (x - z)
    --> ⊢ ↑(rexp (-(z - x) ^ 2 / (2 * ↑v))) = charFun (gaussianReal 0 v⁻¹) (x - z)
    · rw [charFun_gaussianReal]; push_cast; congr 1; /-> ⊢ -(↑z - ↑x) ^ 2 / (2 * ↑↑v) = (↑x - ↑z) * 0 * Complex.I - (↑↑v)⁻¹ * (↑x - ↑z) ^ 2 / 2 -/ ring
    --> ⊢ charFun (gaussianReal 0 v⁻¹) (x - z) = …
    · rw [charFun_apply_real]; congr with t; rw [← Complex.exp_add]; push_cast; congr 1; /-> t : ℝ  ⊢ (↑x - ↑z) * ↑t * Complex.I = ↑t * ↑x * Complex.I + -(↑t * ↑z) * Complex.I -/ ring
  simp only [gaussianPDFReal, integral_const_mul]
  --> ⊢ (√(2 * π * ↑v))⁻¹ * ∫ (a : ℝ), rexp (-(z - a) ^ 2 / (2 * ↑v)) ∂μ ≤ 2.85
  grw [le_norm_self (∫ _, _ ∂μ), ← Complex.norm_real, e, integral_gaussianReal_eq_integral_smul (inv_ne_zero hv),
    norm_integral_le_of_norm_le ((integrable_inv_one_add_sq.comp_div (R := 5.7) (by norm_num)).const_mul (√(2 * π * v⁻¹))⁻¹)]
  --> ⊢ (√(2 * π * ↑v))⁻¹ * ∫ (x : ℝ), (√(2 * π * ↑v⁻¹))⁻¹ * (1 + (x / 5.7) ^ 2)⁻¹ ≤ 2.85
  · rw [integral_const_mul, Measure.integral_comp_div fun x => (1 + x ^ 2)⁻¹, integral_univ_inv_one_add_sq, ← mul_assoc,
      ← mul_inv, ← sqrt_mul (by positivity), show 2 * π * v * (2 * π * v⁻¹) = (2 * π) ^ 2 by push_cast; /-> ⊢ 2 * π * ↑v * (2 * π * (↑v)⁻¹) = (2 * π) ^ 2 -/ field,
      sqrt_sq (by positivity), smul_eq_mul, abs_of_pos (by norm_num)]
    --> ⊢ (2 * π)⁻¹ * (5.7 * π) ≤ 2.85
    exact le_of_eq (by field)
  --> ⊢ ∀ᵐ (x : ℝ), ‖gaussianPDFReal 0 v⁻¹ x • (charFun μ x * Complex.exp (↑(-(x * z)) * Complex.I))‖ ≤ (√(2 * π * ↑v⁻¹))⁻¹ * (1 + (x / 5.7) ^ 2)⁻¹
  · refine .of_forall fun t => ?_
    --> t : ℝ
    --> ⊢ ‖gaussianPDFReal 0 v⁻¹ t • (charFun μ t * Complex.exp (↑(-(t * z)) * Complex.I))‖ ≤ (√(2 * π * ↑v⁻¹))⁻¹ * (1 + (t / 5.7) ^ 2)⁻¹
    rw [norm_smul, norm_mul, Complex.norm_exp_ofReal_mul_I, mul_one, norm_of_nonneg (gaussianPDFReal_nonneg ..), gaussianPDFReal]
    --> ⊢ (√(2 * π * ↑v⁻¹))⁻¹ * rexp (-(t - 0) ^ 2 / (2 * ↑v⁻¹)) * ‖charFun μ t‖ ≤ …
    grw [h, exp_le_one_iff.2 (by rw [neg_div, neg_nonpos]; positivity), mul_one]

#pace
theorem ball_le (h : ∀ x, ‖charFun μ x‖ ≤ (1 + (x / 5.7) ^ 2)⁻¹) (y : ℝ) {t : ℝ} (ht : 0 < t) :
    μ.real (Metric.closedBall y t) ≤ 6 * t := by
  obtain ⟨v, e⟩ : ∃ v : NNReal, v = t ^ 2 / 50 ^ 3 := ⟨⟨_, by positivity⟩, rfl⟩
  have hv : v ≠ 0 := by rw [← NNReal.coe_ne_zero, e]; /-> ⊢ t ^ 2 / 50 ^ 3 ≠ 0 -/ positivity
  have : .ofReal (1 - 1 / 50) * μ (Metric.closedBall y t) ≤ .ofReal 2.85 * volume (Metric.closedBall y (t / 50 + t)) := by
    rw [← setLIntegral_const, ← setLIntegral_const]
    --> ⊢ ∫⁻ (x : ℝ) in Metric.closedBall y t, ENNReal.ofReal (1 - 1 / 50) ∂μ ≤ ∫⁻ (x : ℝ) in Metric.closedBall y (t / 50 + t), ENNReal.ofReal 2.85
    trans ∫⁻ x, gaussianReal x v (Metric.closedBall y (t / 50 + t)) ∂μ
    --> ⊢ … ≤ ∫⁻ (x : ℝ), (gaussianReal x v) (Metric.closedBall y (t / 50 + t)) ∂μ
    · refine (setLIntegral_mono' measurableSet_closedBall fun x hx => ?_).trans (setLIntegral_le_lintegral ..)
      --> x : ℝ;  hx : x ∈ Metric.closedBall y t
      --> ⊢ ENNReal.ofReal (1 - 1 / 50) ≤ (gaussianReal x v) (Metric.closedBall y (t / 50 + t))
      have := meas_ge_le_variance_div_sq (memLp_id_gaussianReal (μ := x) (v := v) 2) (c := t / 50) (by positivity)
      --> this : (gaussianReal x v) {ω | t / 50 ≤ |id ω - ∫ (x : ℝ), id x ∂gaussianReal x v|} ≤ ENNReal.ofReal (Var[id; gaussianReal x v] / (t / 50) ^ 2)
      rw [variance_id_gaussianReal, e, show t ^ 2 / 50 ^ 3 / (t / 50) ^ 2 = 1 / 50 by field] at this
      --> this : (gaussianReal x v) {ω | t / 50 ≤ |id ω - ∫ (x : ℝ), id x ∂gaussianReal x v|} ≤ ENNReal.ofReal (1 / 50)
      grw [ENNReal.ofReal_sub _ (by positivity), ← this, ENNReal.ofReal_one,
        ← prob_compl_eq_one_sub (measurableSet_le (by fun_prop) (by fun_prop))]
      --> ⊢ (gaussianReal x v) {a | t / 50 ≤ |id a - ∫ (x : ℝ), id x ∂gaussianReal x v|}ᶜ ≤ …
      exact measure_mono fun z hz => (dist_triangle z x y).trans (add_le_add (le_of_lt (by simpa [dist_eq] using hz)) hx)
    --> ⊢ ∫⁻ (x : ℝ), (gaussianReal x v) (Metric.closedBall y (t / 50 + t)) ∂μ ≤ …
    simp only [gaussianReal_apply _ hv, gaussianPDF]
    --> ⊢ ∫⁻ (x : ℝ), ∫⁻ (x_1 : ℝ) in Metric.closedBall y (t / 50 + t), ENNReal.ofReal (gaussianPDFReal x v x_1) ∂μ ≤ …
    rw [lintegral_lintegral_swap (by unfold gaussianPDFReal; /-> ⊢ AEMeasurable (Function.uncurry fun x x_1 => ENNReal.ofReal ((√(2 * π * ↑v))⁻¹ * rexp (-(x_1 - x) ^ 2 / (2 * ↑v)))) (μ.prod (ℙ.restrict (Metric.closedBall y (t / 50 + t)))) -/ fun_prop)]
    --> ⊢ ∫⁻ (y : ℝ) in Metric.closedBall y (t / 50 + t), ∫⁻ (x : ℝ), ENNReal.ofReal (gaussianPDFReal x v y) ∂μ ≤ …
    gcongr with z
    --> z : ℝ  ⊢ ∫⁻ (x : ℝ), ENNReal.ofReal (gaussianPDFReal x v z) ∂μ ≤ ENNReal.ofReal 2.85
    grw [← ofReal_integral_eq_lintegral_ofReal _ (.of_forall fun _ => gaussianPDFReal_nonneg ..), smooth_le h hv]
    --> ⊢ Integrable (fun x => gaussianPDFReal x v z) μ
    exact .const_mul (.of_bound (by fun_prop) 1 (.of_forall fun _ => by simp [neg_div]; positivity)) _
  rw [volume_closedBall] at this
  --> this : … ≤ ENNReal.ofReal 2.85 * ENNReal.ofReal (2 * (t / 50 + t))
  replace := ENNReal.toReal_mono (by finiteness) this
  --> this : (ENNReal.ofReal (1 - 1 / 50) * μ (Metric.closedBall y t)).toReal ≤ (ENNReal.ofReal 2.85 * ENNReal.ofReal (2 * (t / 50 + t))).toReal
  rw [ENNReal.toReal_ofReal_mul _ _ (by norm_num), ENNReal.toReal_ofReal_mul _ _ (by norm_num),
    ENNReal.toReal_ofReal (by positivity), ← measureReal_def] at this
  --> this : (1 - 1 / 50) * μ.real (Metric.closedBall y t) ≤ 2.85 * (2 * (t / 50 + t))
  linarith

#pace
theorem small_ball (N : ℕ) (a : ℕ → ℝ) (ha : ∑ n ∈ range N, a n ^ 2 = 1) (y : ℝ) {t : ℝ} (ht : 0 < t) :
    law.real {d | |∑ n ∈ range N, a n * uniform d n - y| ≤ t} ≤ 6 * t := by
  by_cases! h : ∀ n ∈ range N, 2 * a n ^ 2 ≤ 1
  --> h : ∀ n ∈ range N, 2 * a n ^ 2 ≤ 1
  · have := ball_le (charFun_le ha h) y ht
    --> this : (Measure.map (fun d => ∑ n ∈ range N, a n * uniform d n) law).real (Metric.closedBall y t) ≤ 6 * t
    rwa [map_measureReal_apply (by fun_prop) measurableSet_closedBall] at this
  --> h : ∃ n ∈ range N, 1 < 2 * a n ^ 2
  obtain ⟨k, hk, h⟩ := h
  --> k : ℕ;  hk : k ∈ range N;  h : 1 < 2 * a k ^ 2
  replace h : 1 / 3 < |a k| := lt_of_pow_lt_pow_left₀ 2 (abs_nonneg _) (by rw [sq_abs]; /-> ⊢ (1 / 3) ^ 2 < a k ^ 2 -/ linarith)
  have h0 : a k ≠ 0 := abs_pos.1 (by linarith)
  have i := (indep_uniform.comp (a · * ·) (by fun_prop)).indepFun_finsetSum_of_notMem (by fun_prop) (notMem_erase k (range N))
  --> i : (∑ j ∈ (range N).erase k, (fun x2 => a j * x2) ∘ fun d => uniform d j) ⟂ᵢ[law] (fun x2 => a k * x2) ∘ fun d => uniform d k
  simp only [Function.comp_def, sum_fn] at i
  --> i : (fun a_1 => ∑ c ∈ (range N).erase k, a c * uniform a_1 c) ⟂ᵢ[law] fun x => a k * uniform x k
  have m : MeasurableSet {p : ℝ × ℝ | |p.1 + p.2 - y| ≤ t} := measurableSet_le (by fun_prop) (by fun_prop)
  have e := congr($(i.map_prod_eq_prod_map_map (by fun_prop) (by fun_prop)) _).trans (Measure.prod_apply m)
  --> e : (Measure.map (fun ω => (∑ c ∈ (range N).erase k, a c * uniform ω c, a k * uniform ω k)) law) {p | |p.1 + p.2 - y| ≤ t} = ∫⁻ (x : ℝ), (Measure.map (fun x => a k * uniform x k) law) (Prod.mk x ⁻¹' {p | |p.1 + p.2 - y| ≤ t}) ∂Measure.map (fun a_1 => ∑ c ∈ (range N).erase k, a c * uniform a_1 c) law
  simp only [← sum_erase_add _ _ hk]
  --> ⊢ law.real {d | |∑ n ∈ (range N).erase k, a n * uniform d n + a k * uniform d k - y| ≤ t} ≤ 6 * t
  rw [Measure.map_apply (by fun_prop) m] at e
  --> e : law (… ⁻¹' {p | |p.1 + p.2 - y| ≤ t}) = …
  have := law.isProbabilityMeasure_map (f := fun d => ∑ n ∈ (range N).erase k, a n * uniform d n) (by fun_prop)
  --> this : IsProbabilityMeasure (Measure.map (fun d => ∑ n ∈ (range N).erase k, a n * uniform d n) law)
  refine ENNReal.toReal_le_of_le_ofReal (by positivity) (e.trans_le (lintegral_le_const (.of_forall fun x => ?_)))
  --> x : ℝ
  --> ⊢ (Measure.map (fun x => a k * uniform x k) law) (Prod.mk x ⁻¹' {p | |p.1 + p.2 - y| ≤ t}) ≤ ENNReal.ofReal (6 * t)
  grw [← Function.comp_def (a k * ·), ← Measure.map_map (by fun_prop) (by fun_prop), (law_uniform k).map_eq,
    Measure.map_mono Measure.restrict_le_self (by fun_prop) _, map_volume_mul_left h0, Measure.smul_apply, smul_eq_mul,
    show Prod.mk x ⁻¹' {p | |p.1 + p.2 - y| ≤ t} = Metric.closedBall (y - x) t by ext; simp [dist_eq]; /-> ⊢ |x + x✝ - y| ≤ t ↔ |x✝ + x - y| ≤ t -/ ring_nf,
    volume_closedBall, ← ENNReal.ofReal_mul (abs_nonneg _), abs_inv, ← h]
  --> ⊢ ENNReal.ofReal ((1 / 3)⁻¹ * (2 * t)) ≤ ENNReal.ofReal (6 * t)
  exact ENNReal.ofReal_le_ofReal (by linarith)

end DG.Fast

end

section -- Cert.Normal



/-! Gaussian vectors from a draw. -/

namespace DG.Cert

open Matrix MPS MeasureTheory ProbabilityTheory Chance Set

noncomputable section

def Φ (x : ℝ) : ℝ := (gaussianReal 0 1).real (Iic x)

#pace
theorem Φ_sub (x y : ℝ) : Φ y - Φ x = ∫ t in x..y, gaussianPDFReal 0 1 t := by
  have h := integrable_gaussianPDFReal 0 1
  --> h : Integrable (gaussianPDFReal 0 1) ℙ
  simp only [Φ, Measure.real, gaussianReal_apply_eq_integral _ one_ne_zero,
    ENNReal.toReal_ofReal (integral_nonneg (gaussianPDFReal_nonneg _ _))]
  --> ⊢ (∫ (x : ℝ) in Iic y, gaussianPDFReal 0 1 x) - ∫ (x : ℝ) in Iic x, gaussianPDFReal 0 1 x = ∫ (x : ℝ) in x..y, gaussianPDFReal 0 1 x
  exact intervalIntegral.integral_Iic_sub_Iic h.integrableOn h.integrableOn

#pace
theorem Φ_mono : StrictMono Φ := fun x y h => sub_pos.1 (Φ_sub x y ▸ intervalIntegral.intervalIntegral_pos_of_pos
  (integrable_gaussianPDFReal 0 1).intervalIntegrable (fun _ => gaussianPDFReal_pos _ _ _ one_ne_zero) h)

#pace
theorem Φ_cont : Continuous Φ := by
  simpa [← Φ_sub] using ((integrable_gaussianPDFReal 0 1).continuous_primitive 0).add_const (Φ 0)

#pace
theorem Φ_eq (x : ℝ) : 2 / √Real.pi * ∫ t in (0 : ℝ)..x / √2, Real.exp (-t ^ 2) = 2 * Φ x - 1 := by
  have := nullSingletonClass_gaussianReal (μ := 0) one_ne_zero
  --> this : NullSingletonClass (gaussianReal 0 1)
  have h1 := map_measureReal_apply (μ := gaussianReal 0 1) (f := fun x => -x) measurable_neg (measurableSet_Iic (a := 0))
  --> h1 : (Measure.map (fun x => -x) (gaussianReal 0 1)).real (Iic 0) = (gaussianReal 0 1).real ((fun x => -x) ⁻¹' Iic 0)
  rw [gaussianReal_map_neg, neg_preimage, neg_Iic, neg_zero, ← measureReal_congr Ioi_ae_eq_Ici, ← compl_Iic,
    probReal_compl_eq_one_sub measurableSet_Iic, ← Φ] at h1
  --> h1 : Φ 0 = 1 - Φ 0
  have h2 := intervalIntegral.inv_mul_integral_comp_div (a := 0) (b := x) (f := fun t => Real.exp (-t ^ 2)) √2
  --> h2 : (√2)⁻¹ * ∫ (x : ℝ) in 0..x, Real.exp (-(x / √2) ^ 2) = ∫ (x : ℝ) in 0 / √2..x / √2, Real.exp (-x ^ 2)
  rw [zero_div] at h2
  --> h2 : (√2)⁻¹ * ∫ (x : ℝ) in 0..x, Real.exp (-(x / √2) ^ 2) = ∫ (x : ℝ) in 0..x / √2, Real.exp (-x ^ 2)
  rw [← h2, show 2 * Φ x - 1 = 2 * (Φ x - Φ 0) by linarith, Φ_sub]
  --> ⊢ 2 / √Real.pi * ((√2)⁻¹ * ∫ (x : ℝ) in 0..x, Real.exp (-(x / √2) ^ 2)) = 2 * ∫ (t : ℝ) in 0..x, gaussianPDFReal 0 1 t
  simp [gaussianPDFReal, div_pow, neg_div]; /-> ⊢ 2 / √Real.pi * ((√2)⁻¹ * ∫ (x : ℝ) in 0..x, Real.exp (-(x ^ 2 / 2))) = 2 * ((√Real.pi)⁻¹ * (√2)⁻¹ * ∫ (x : ℝ) in 0..x, Real.exp (-(x ^ 2 / 2))) -/ ring

#pace
theorem exp_taylor {z h : ℝ} (h1 : |h| ≤ 1 / 2000) (h2 : |z| ≤ 1 / 250) :
    |Real.exp (-z - h ^ 2 / 2) - (1 - z + (z ^ 2 - h ^ 2) / 2 - z ^ 3 / 6 + z * h ^ 2 / 2)| ≤ 2e-11 := by
  have a : |-z - h ^ 2 / 2| ≤ 1 / 249 := by grw [abs_sub, abs_neg, abs_div, abs_pow, h1, h2]; /-> ⊢ 1 / 250 + (1 / 2000) ^ 2 / |2| ≤ 1 / 249 -/ norm_num
  have b := Real.exp_bound (a.trans (by norm_num)) four_pos
  --> b : |Real.exp (-z - h ^ 2 / 2) - ∑ m ∈ Finset.range 4, (-z - h ^ 2 / 2) ^ m / ↑m.factorial| ≤ |-z - h ^ 2 / 2| ^ 4 * (↑(Nat.succ 4) / (↑(Nat.factorial 4) * ↑4))
  grw [abs_sub_le, b, a, show ∑ m ∈ .range 4, (-z - h ^ 2 / 2) ^ m / m.factorial - (1 - z + (z ^ 2 - h ^ 2) / 2 - z ^ 3 / 6 + z * h ^ 2 / 2) =
    h ^ 2 * (h ^ 2 * (6 - 6 * z - h ^ 2) - 12 * z ^ 2) / 48 by simp [Finset.sum_range_succ, Nat.factorial]; /-> ⊢ 1 + (-z - h ^ 2 / 2) + (-z - h ^ 2 / 2) ^ 2 / 2 + (-z - h ^ 2 / 2) ^ 3 / 6 - … = … -/ ring]
  --> ⊢ (1 / 249) ^ 4 * (↑(Nat.succ 4) / (↑(Nat.factorial 4) * ↑4)) + |h ^ 2 * (h ^ 2 * (6 - 6 * z - h ^ 2) - 12 * z ^ 2) / 48| ≤ 2e-11
  grw [abs_div, abs_mul, abs_sub, abs_mul, abs_sub, abs_sub, abs_mul, abs_mul, abs_pow, abs_pow, h1, h2]
  --> ⊢ … + (1 / 2000) ^ 2 * (|h| ^ 2 * (|6| + |6| * (1 / 250) + |h| ^ 2) + |12| * (1 / 250) ^ 2) / |48| ≤ 2e-11
  grw [h1, h1]
  --> ⊢ … + (1 / 2000) ^ 2 * ((1 / 2000) ^ 2 * (|6| + |6| * (1 / 250) + (1 / 2000) ^ 2) + |12| * (1 / 250) ^ 2) / |48| ≤ 2e-11
  norm_num [Nat.factorial]

#pace
theorem Φ_taylor {x h : ℝ} (h1 : |h| * 2000 ≤ 1) (h2 : |x * h| * 250 ≤ 1) : letI z := x * h
    |(Φ (x + h) - Φ x) * (√(2 * Real.pi) * Real.exp (x * x / 2)) * 24 - h * (24 - z * (12 - z * (4 - z)) + h * h * (3 * z - 4))| ≤ 1e-12 := by
  have k := intervalIntegral.norm_integral_le_of_norm_le_const (E := ℝ) (a := 0) (b := h) fun t ht =>
    have : |t| ≤ |h| := by simpa using abs_sub_left_of_mem_uIcc (uIoc_subset_uIcc ht)
    exp_taylor (z := x * t) (h := t) (by linarith) (by grw [abs_mul, this, ← abs_mul]; /-> t : ℝ;  ht : t ∈ uIoc 0 h;  this : |t| ≤ |h|  ⊢ |x * h| ≤ 1 / 250 -/ linarith)
  --> k : ‖∫ (x_1 : ℝ) in 0..h, Real.exp (-(x * x_1) - x_1 ^ 2 / 2) - (1 - x * x_1 + ((x * x_1) ^ 2 - x_1 ^ 2) / 2 - (x * x_1) ^ 3 / 6 + x * x_1 * x_1 ^ 2 / 2)‖ ≤ 2e-11 * |h - 0|
  have e (t) : Real.exp (-(x * t) - t ^ 2 / 2) = gaussianPDFReal 0 1 (x + t) * (√(2 * Real.pi) * Real.exp (x * x / 2)) := by
    rw [gaussianPDFReal, NNReal.coe_one, mul_one, mul_mul_mul_comm, inv_mul_cancel₀ (by positivity), ← Real.exp_add]
    --> ⊢ Real.exp (-(x * t) - t ^ 2 / 2) = 1 * Real.exp (-(x + t - 0) ^ 2 / (2 * 1) + x * x / 2)
    ring_nf
  have p (t) : 1 - x * t + ((x * t) ^ 2 - t ^ 2) / 2 - (x * t) ^ 3 / 6 + x * t * t ^ 2 / 2 =
    ∑ j, ![1, -x, (x ^ 2 - 1) / 2, x / 2 - x ^ 3 / 6] j * t ^ j.1 := by simp [Fin.sum_univ_four]; /-> ⊢ … = 1 + -(x * t) + (x ^ 2 - 1) / 2 * t ^ 2 + (x / 2 - x ^ 3 / 6) * t ^ 3 -/ ring
  simp only [e, p] at k
  --> k : ‖∫ (x_1 : ℝ) in 0..h, gaussianPDFReal 0 1 (x + x_1) * (√(2 * Real.pi) * Real.exp (x * x / 2)) - ∑ j, ![1, -x, (x ^ 2 - 1) / 2, x / 2 - x ^ 3 / 6] j * x_1 ^ ↑j‖ ≤ 2e-11 * |h - 0|
  rw [intervalIntegral.integral_sub, intervalIntegral.integral_mul_const, intervalIntegral.integral_comp_add_left, ← Φ_sub,
    intervalIntegral.integral_finsetSum] at k
  --> k : ‖(Φ (x + h) - Φ (x + 0)) * … - ∑ i, ∫ (x_1 : ℝ) in 0..h, … i * x_1 ^ ↑i‖ ≤ 2e-11 * |h - 0|
  · generalize √_ * _ = w at k ⊢
    --> w : ℝ;  k : ‖(Φ (x + h) - Φ (x + 0)) * w - …‖ ≤ 2e-11 * |h - 0|
    --> ⊢ |(Φ (x + h) - Φ x) * w * 24 - …| ≤ 1e-12
    norm_num [Fin.sum_univ_succ] at k
    --> k : |(Φ (x + h) - Φ x) * w - (h + (-(x * (h ^ 2 / 2)) + ((x ^ 2 - 1) / 2 * (h ^ 3 / 3) + (x / 2 - x ^ 3 / 6) * (h ^ 4 / 4))))| ≤ 1 / 50000000000 * |h|
    rw [abs_le] at k ⊢
    --> k : -(1 / 50000000000 * |h|) ≤ … ∧ (Φ (x + h) - Φ x) * w - (h + (-(x * (h ^ 2 / 2)) + ((x ^ 2 - 1) / 2 * (h ^ 3 / 3) + (x / 2 - x ^ 3 / 6) * (h ^ 4 / 4)))) ≤ 1 / 50000000000 * |h|
    --> ⊢ -1e-12 ≤ … ∧ (Φ (x + h) - Φ x) * w * 24 - h * (24 - x * h * (12 - x * h * (4 - x * h)) + h * h * (3 * (x * h) - 4)) ≤ 1e-12
    constructor <;> linarith only [k.1, k.2, h1]
  --> k : ‖(Φ (x + h) - Φ (x + 0)) * … - ∫ (x_1 : ℝ) in 0..h, …‖ ≤ 2e-11 * |h - 0|
  --> ⊢ ∀ i ∈ Finset.univ, IntervalIntegrable (fun x_1 => ![1, -x, (x ^ 2 - 1) / 2, x / 2 - x ^ 3 / 6] i * x_1 ^ ↑i) ℙ 0 h
  all_goals intros; exact Continuous.intervalIntegrable (by fun_prop [gaussianPDFReal]) _ _

def normal : ℝ → ℝ := (Φ_cont.measurableEmbedding Φ_mono.injective).invFun

#pace
@[fun_prop] theorem measurable_normal : Measurable normal := MeasurableEmbedding.measurable_invFun _

#pace
theorem Φ_mem (x : ℝ) : Φ x ∈ Ioo 0 1 :=
  ⟨measureReal_nonneg.trans_lt (Φ_mono (sub_one_lt x)), (Φ_mono (lt_add_one x)).trans_le measureReal_le_one⟩

#pace
theorem Φ_normal {u : ℝ} (h : u ∈ Ioo 0 1) : Φ (normal u) = u := by
  have h0 := tendsto_measure_iInter_atBot (μ := gaussianReal 0 1) (fun _ => nullMeasurableSet_Iic) monotone_Iic ⟨0, by simp⟩
  --> h0 : Filter.Tendsto (⇑(gaussianReal 0 1) ∘ fun x => Iic x) Filter.atBot (nhds ((gaussianReal 0 1) (⋂ n, Iic n)))
  rw [iInter_eq_empty_iff.2 fun x => ⟨x - 1, by simp⟩] at h0
  --> h0 : Filter.Tendsto (⇑(gaussianReal 0 1) ∘ fun x => Iic x) Filter.atBot (nhds ((gaussianReal 0 1) ∅))
  have h1 := (((ENNReal.tendsto_toReal (by simp)).comp h0).eventually_le_const (u := u) (by simpa using h.1)).exists
  --> h1 : ∃ x, (ENNReal.toReal ∘ ⇑(gaussianReal 0 1) ∘ fun x => Iic x) x ≤ u
  have h2 := (((ENNReal.tendsto_toReal (by simp)).comp (tendsto_measure_Iic_atTop (gaussianReal 0 1))).eventually_const_le
    (u := u) (by simpa using h.2)).exists
  --> h2 : ∃ x, u ≤ (ENNReal.toReal ∘ fun x => (gaussianReal 0 1) (Iic x)) x
  obtain ⟨x, rfl⟩ := mem_range_of_exists_le_of_exists_ge Φ_cont h1 h2
  --> x : ℝ;  h : Φ x ∈ Ioo 0 1
  --> h1 : ∃ x_1, (ENNReal.toReal ∘ ⇑(gaussianReal 0 1) ∘ fun x => Iic x) x_1 ≤ Φ x
  --> h2 : ∃ x_1, Φ x ≤ (ENNReal.toReal ∘ fun x => (gaussianReal 0 1) (Iic x)) x_1
  --> ⊢ Φ (normal (Φ x)) = Φ x
  exact congrArg _ (MeasurableEmbedding.leftInverse_invFun _ x)

#pace
theorem normal_mem {u x y : ℝ} (hx : Φ x ≤ u) (hy : u ≤ Φ y) : x ≤ normal u ∧ normal u ≤ y := by
  have e := Φ_normal ⟨(Φ_mem x).1.trans_le hx, hy.trans_lt (Φ_mem y).2⟩
  --> e : Φ (normal u) = u
  rw [← e, Φ_mono.le_iff_le] at hx hy
  --> hx : x ≤ normal u;  hy : normal u ≤ y
  exact ⟨hx, hy⟩

#pace
theorem law_normal : MeasurePreserving normal (volume.restrict (Icc 0 1)) (gaussianReal 0 1) := by
  refine ⟨measurable_normal, (Measure.ext_of_Iic _ _ fun x => ?_).symm⟩
  --> x : ℝ  ⊢ (gaussianReal 0 1) (Iic x) = (Measure.map normal (ℙ.restrict (Icc 0 1))) (Iic x)
  have e : normal ⁻¹' Iic x ∩ Ioo 0 1 = Ioc 0 (Φ x) := by
    ext u
    --> u : ℝ  ⊢ u ∈ normal ⁻¹' Iic x ∩ Ioo 0 1 ↔ u ∈ Ioc 0 (Φ x)
    have := @Φ_normal u; have := Φ_mem x; have := Φ_mono.le_iff_le (a := normal u) (b := x)
    --> this✝¹ : u ∈ Ioo 0 1 → Φ (normal u) = u;  this✝ : Φ x ∈ Ioo 0 1
    --> this : Φ (normal u) ≤ Φ x ↔ normal u ≤ x
    grind
  rw [Measure.map_apply measurable_normal measurableSet_Iic, ← restrict_Ioo_eq_restrict_Icc,
    Measure.restrict_apply' measurableSet_Ioo, e, Real.volume_Ioc, sub_zero, Φ, ofReal_measureReal]

abbrev gaussian (ι : Type) [Fintype ι] : Measure (ι → ℝ) := .pi fun _ => gaussianReal 0 1

#pace
theorem law_pair (n : ℕ) : MeasurePreserving (fun d => (fun i : Fin n => normal (uniform (part d 0) i), part d 1)) law
    ((gaussian _).prod law) := by
  have h : MeasurePreserving (fun d (i : Fin n) => uniform d i) law (.pi fun _ => volume.restrict (Icc 0 1)) :=
    ⟨by fun_prop, by simpa only [(law_uniform _).map_eq] using
      (indep_uniform.precomp Fin.val_injective).map_fun_eq_pi_map (by fun_prop)⟩
  --> h : MeasurePreserving (fun d i => uniform d ↑i) law (Measure.pi fun x => ℙ.restrict (Icc 0 1))
  refine (((measurePreserving_pi _ _ fun _ => law_normal).comp h).prod (.id _)).comp
    (f := fun d => (part d 0, part d 1)) ⟨by fun_prop, ?_⟩
  --> ⊢ Measure.map (fun d => (part d 0, part d 1)) law = law.prod law
  simpa only [(law_part _).map_eq] using (indep_part.indepFun zero_ne_one).map_prod_eq_prod_map_map (by fun_prop) (by fun_prop)

variable {ι κ : Type} [Fintype ι] [Fintype κ]

#pace
theorem law_rotate [DecidableEq κ] (v : κ → ι → ℝ) (hv : ∀ k l, v k ⬝ᵥ v l = if k = l then 1 else 0) :
    MeasurePreserving (fun g k => v k ⬝ᵥ g) (gaussian ι) (gaussian κ) := by
  refine ⟨by fun_prop, (MeasurableEquiv.toLp 2 _).map_measurableEquiv_injective (Measure.ext_of_charFun (funext fun t => ?_))⟩
  --> t : WithLp 2 (κ → ℝ)
  --> ⊢ charFun (Measure.map (⇑(MeasurableEquiv.toLp 2 (κ → ℝ))) (Measure.map (fun g k => v k ⬝ᵥ g) (gaussian ι))) t = charFun (Measure.map (⇑(MeasurableEquiv.toLp 2 (κ → ℝ))) (gaussian κ)) t
  have h := charFun_stdGaussian (WithLp.toLp 2 ((of v)ᵀ *ᵥ t.ofLp))
  --> h : charFun (stdGaussian (WithLp 2 (ι → ℝ))) (WithLp.toLp 2 ((of v)ᵀ *ᵥ t.ofLp)) = Complex.exp (-↑‖WithLp.toLp 2 ((of v)ᵀ *ᵥ t.ofLp)‖ ^ 2 / 2)
  have e : ‖WithLp.toLp 2 ((of v)ᵀ *ᵥ t.ofLp)‖ = ‖t‖ := by
    simp only [norm_eq_sqrt_real_inner, EuclideanSpace.inner_eq_star_dotProduct, star_trivial]
    --> ⊢ √((of v)ᵀ *ᵥ t.ofLp ⬝ᵥ (of v)ᵀ *ᵥ t.ofLp) = √(t.ofLp ⬝ᵥ t.ofLp)
    rw [← dot_mulVec, mulVec_mulVec, show of v * (of v)ᵀ = 1 from Matrix.ext hv, one_mulVec]
  rw [MeasurableEquiv.coe_toLp, map_pi_eq_stdGaussian, charFun_stdGaussian, ← e, ← h, ← map_pi_eq_stdGaussian,
    charFun_apply, charFun_apply, integral_map, integral_map, integral_map] <;> try fun_prop
  --> ⊢ ∫ (x : ι → ℝ), Complex.exp (↑(inner ℝ (WithLp.toLp 2 fun k => v k ⬝ᵥ x) t) * Complex.I) ∂gaussian ι = ∫ (x : ι → ℝ), Complex.exp (↑(inner ℝ (WithLp.toLp 2 x) (WithLp.toLp 2 ((of v)ᵀ *ᵥ t.ofLp))) * Complex.I) ∂Measure.pi fun x => gaussianReal 0 1
  simp only [EuclideanSpace.inner_eq_star_dotProduct, star_trivial, ← dot_mulVec]; /-> ⊢ ∫ (x : ι → ℝ), Complex.exp (↑(t.ofLp ⬝ᵥ fun k => v k ⬝ᵥ x) * Complex.I) ∂gaussian ι = ∫ (x : ι → ℝ), Complex.exp (↑(t.ofLp ⬝ᵥ of v *ᵥ x) * Complex.I) ∂… -/ rfl

#pace
theorem gauss_ball {a : ι → ℝ} (ha : a ⬝ᵥ a = 1) (y t : ℝ) :
    gaussian ι {g | |a ⬝ᵥ g - y| ≤ t} ≤ .ofReal (0.4 * (2 * t)) := by
  have h := (measurePreserving_eval _ ()).comp (law_rotate (fun _ : Unit => a) fun _ _ => ha)
  --> h : MeasurePreserving (Function.eval () ∘ fun g k => a ⬝ᵥ g) (gaussian ι) (gaussianReal 0 1)
  refine (h.measure_preimage_le (Metric.closedBall y t)).trans ?_
  --> ⊢ (gaussianReal 0 1) (Metric.closedBall y t) ≤ ENNReal.ofReal (0.4 * (2 * t))
  rw [gaussianReal_apply _ one_ne_zero, ENNReal.ofReal_mul (by norm_num), ← Real.volume_closedBall y, ← setLIntegral_const]
  --> ⊢ ∫⁻ (x : ℝ) in Metric.closedBall y t, gaussianPDF 0 1 x ≤ ∫⁻ (x : ℝ) in Metric.closedBall y t, ENNReal.ofReal 0.4
  refine lintegral_mono fun x => ENNReal.ofReal_le_ofReal ?_
  --> x : ℝ  ⊢ gaussianPDFReal 0 1 x ≤ 0.4
  grw [gaussianPDFReal, ← sq_nonneg, ← Real.le_sqrt_of_sq_le (x := 2.5) (by push_cast; /-> ⊢ 2.5 ^ 2 ≤ 2 * Real.pi * 1 -/ linarith [Real.pi_gt_d2])]
  --> ⊢ 2.5⁻¹ * Real.exp (-0 / (2 * ↑1)) ≤ 0.4
  norm_num

#pace
theorem gauss_mean_one {φ : ℝ} (h : 0 < φ) (y : ℝ) :
    ∫ x, Real.exp ((x ^ 2 - φ * (x - y) ^ 2) / 2) ∂gaussianReal 0 1 = Real.exp (-Real.log φ / 2) := by
  trans ∫ x, (√(2 * Real.pi))⁻¹ * Real.exp (-(φ / 2) * (x - y) ^ 2)
  --> ⊢ … = ∫ (x : ℝ), (√(2 * Real.pi))⁻¹ * Real.exp (-(φ / 2) * (x - y) ^ 2)
  · simp only [integral_gaussianReal_eq_integral_smul one_ne_zero, gaussianPDFReal, smul_eq_mul, NNReal.coe_one, mul_one,
      mul_assoc, ← Real.exp_add]
    --> ⊢ ∫ (x : ℝ), (√(2 * Real.pi))⁻¹ * Real.exp (-(x - 0) ^ 2 / 2 + (x ^ 2 - φ * (x - y) ^ 2) / 2) = …
    congr! 4; /-> ⊢ -(x✝ - 0) ^ 2 / 2 + (x✝ ^ 2 - φ * (x✝ - y) ^ 2) / 2 = -(φ / 2) * (x✝ - y) ^ 2 -/ ring
  --> ⊢ ∫ (x : ℝ), (√(2 * Real.pi))⁻¹ * Real.exp (-(φ / 2) * (x - y) ^ 2) = Real.exp (-Real.log φ / 2)
  rw [integral_const_mul, integral_sub_right_eq_self fun x => Real.exp (-(φ / 2) * x ^ 2), integral_gaussian,
    Real.exp_half, Real.exp_neg, Real.exp_log h, ← Real.sqrt_inv, ← Real.sqrt_mul (by positivity)]
  --> ⊢ √((2 * Real.pi)⁻¹ * (Real.pi / (φ / 2))) = √φ⁻¹
  congr 1; /-> ⊢ (2 * Real.pi)⁻¹ * (Real.pi / (φ / 2)) = φ⁻¹ -/ field_simp

#pace
theorem gauss_mean [DecidableEq ι] {M : Matrix ι ι ℝ} (b : Eigen M) {φ y : ι → ℝ} (hφ : ∀ k, 0 < φ k) {f : (ι → ℝ) → ℝ}
    (hf : ∀ g, ∑ k, φ k * (b.vec k ⬝ᵥ (g - y)) ^ 2 ≤ g ⬝ᵥ g + f g) :
    ∫⁻ g, .ofReal (Real.exp (-f g / 2)) ∂gaussian ι ≤ .ofReal (Real.exp (-(∑ k, Real.log (φ k)) / 2)) := by
  have h := integral_fintype_prod_eq_prod (μ := fun _ => gaussianReal 0 1)
    fun k x => Real.exp ((x ^ 2 - φ k * (x - b.vec k ⬝ᵥ y) ^ 2) / 2)
  --> h : (∫ (x : ι → ℝ), ∏ i, Real.exp ((x i ^ 2 - φ i * (x i - b.vec i ⬝ᵥ y) ^ 2) / 2) ∂Measure.pi fun x => gaussianReal 0 1) = ∏ i, ∫ (x : ℝ), Real.exp ((x ^ 2 - φ i * (x - b.vec i ⬝ᵥ y) ^ 2) / 2) ∂gaussianReal 0 1
  simp only [gauss_mean_one (hφ _), ← Real.exp_sum, ← Finset.sum_div, Finset.sum_neg_distrib] at h
  --> h : (∫ (x : ι → ℝ), Real.exp ((∑ i, …) / 2) ∂…) = Real.exp ((-∑ x, Real.log (φ x)) / 2)
  rw [← h, ofReal_integral_eq_lintegral_ofReal (.of_integral_ne_zero (h ▸ Real.exp_ne_zero _))
    (.of_forall fun _ => Real.exp_nonneg _)]
  --> ⊢ … ≤ ∫⁻ (x : ι → ℝ), ENNReal.ofReal (Real.exp ((∑ i, (x i ^ 2 - φ i * (x i - b.vec i ⬝ᵥ y) ^ 2)) / 2)) ∂Measure.pi fun x => gaussianReal 0 1
  conv_rhs => rw [← (law_rotate b.vec b.orth).lintegral_comp (by fun_prop)]
  --> ⊢ … ≤ ∫⁻ (a : ι → ℝ), ENNReal.ofReal (Real.exp ((∑ i, ((fun k => b.vec k ⬝ᵥ a) i ^ 2 - φ i * ((fun k => b.vec k ⬝ᵥ a) i - b.vec i ⬝ᵥ y) ^ 2)) / 2)) ∂gaussian ι
  gcongr with g
  --> g : ι → ℝ
  --> ⊢ -f g ≤ ∑ i, ((fun k => b.vec k ⬝ᵥ g) i ^ 2 - φ i * ((fun k => b.vec k ⬝ᵥ g) i - b.vec i ⬝ᵥ y) ^ 2)
  simp only [Finset.sum_sub_distrib, ← b.norm_sq, ← dotProduct_sub]
  --> ⊢ -f g ≤ g ⬝ᵥ g - ∑ x, φ x * (b.vec x ⬝ᵥ (g - y)) ^ 2
  linarith [hf g]

end

end DG.Cert

end

section -- Cert.Prob


/-! What follows if a quadratic form is likely to be small near a random point. -/

namespace DG.Cert

open Matrix MPS MeasureTheory ProbabilityTheory Chance

noncomputable section

variable {P P' : Draw → Prop} {S : Finset ℕ} {τ ε hi : ℝ}

#pace
theorem Likely.map (h : Likely P) {f : Draw → Draw} (hf : MeasurePreserving f law law) (hP : ∀ d, P d → P' (f d)) :
    Likely P' :=
  lt_of_lt_of_le h (ENNReal.toReal_mono (by finiteness) ((measure_mono hP).trans (hf.measure_preimage_le {d | P' d})))

#pace
theorem Likely.mono (h : Likely P) (hP : ∀ d, P d → P' d) : Likely P' := h.map (.id _) hP

#pace
theorem Likely.single (h : Likely fun d => ∀ p ∈ S, P (part d p)) (hτ : τ ^ S.card ≤ 1 / 10 ^ 9) :
    τ < law.real {d | P d} := by
  refine lt_of_pow_lt_pow_left₀ _ measureReal_nonneg ((hτ.trans_lt h).trans_le ?_)
  --> ⊢ law.real {d | (fun d => ∀ p ∈ S, P (part d p)) d} ≤ law.real {d | P d} ^ S.card
  have e := indep_part.measure_inter_preimage_eq_mul S fun _ _ => measurableSet_toMeasurable law {d | P d}
  --> e : law (⋂ i ∈ S, (fun d => part d i) ⁻¹' toMeasurable law {d | P d}) = ∏ i ∈ S, law ((fun d => part d i) ⁻¹' toMeasurable law {d | P d})
  rw [Measure.real, Measure.real, ← ENNReal.toReal_pow]
  --> ⊢ (law {d | (fun d => ∀ p ∈ S, P (part d p)) d}).toReal ≤ (law {d | P d} ^ S.card).toReal
  refine ENNReal.toReal_mono (by finiteness) (((measure_mono fun d (hd : d ∈ {d | ∀ p ∈ S, P (part d p)}) => Set.mem_iInter₂.2 fun p hp =>
    show d ∈ (part · p) ⁻¹' _ from subset_toMeasurable law {d | P d} (hd p hp)).trans_eq e).trans (Finset.prod_le_pow_card _ _ _ fun p _ => ?_))
  --> p : ℕ;  x✝ : p ∈ S  ⊢ law ((fun d => part d p) ⁻¹' toMeasurable law {d | P d}) ≤ law {d | P d}
  exact ((law_part p).measure_preimage_le _).trans_eq (measure_toMeasurable _)

/-- Part `p` of the result has the `n` Gaussians and the noise of job `p`, for `base ≤ p`. -/
def dealt (n base : ℕ) : List ℕ × ℕ → List ℕ × ℕ
  | ([p, 0], i) => if base ≤ p ∧ i < n then ([0], i + (p - base) * n) else ([0, 0, p, 0], i)
  | ([p, 1], i) => ([p + 1], i)
  | (l, i) => (0 :: 0 :: l, i)

def deal (n base : ℕ) (d : Draw) : Draw := fun k => d (dealt n base k)

#pace
theorem law_deal (n base : ℕ) : MeasurePreserving (deal n base) law law := by
  refine ⟨measurable_pi_lambda _ fun _ => measurable_pi_apply _, Measure.map_infinitePi_infinitePi_of_inj
    (Function.LeftInverse.injective (g := fun
      | ([0], i) => ([i / n + base, 0], i % n)
      | ([p + 1], i) => ([p, 1], i)
      | (l, i) => (l.drop 2, i)) fun k => ?_)⟩
  --> k : List ℕ × ℕ
  --> ⊢ (fun x => match x with | ([0], i) => ([i / n + base, 0], i % n) | ([p.succ], i) => ([p, 1], i) | (l, i) => (List.drop 2 l, i)) (dealt n base k) = k
  fun_cases dealt n base k <;> try rfl
  --> h✝ : base ≤ p✝ ∧ i✝ < n  ⊢ … ([0], i✝ + (p✝ - base) * n) = ([p✝, 0], i✝)
  rename_i h
  --> h : base ≤ p✝ ∧ i✝ < n
  simp [Nat.add_mul_div_right _ _ h.2.pos, Nat.div_eq_of_lt h.2, Nat.mod_eq_of_lt h.2, h.1]

/-- The Laplace transform of any outcome allowed by `O` is at most that of `b`. -/
def Laplace (O : Draw → ℝ → Prop) (b : ℝ) : Prop := ∃ F : Draw → ℝ, Measurable F ∧ (∀ d y, O d y → F d ≤ y) ∧
  ∫⁻ d, .ofReal (Real.exp (-F d / 2)) ∂law ≤ .ofReal (Real.exp (-b / 2))

#pace
theorem Likely.pooled {O : ℕ → Draw → ℝ → Prop} {b : ℕ → ℝ}
    (h : Likely fun d => ∃ y : ℕ → ℝ, (∀ p ∈ S, O p (part d p) (y p)) ∧ ∑ p ∈ S, y p ≤ hi)
    (hO : ∀ p ∈ S, Laplace (O p) (b p)) : ∑ p ∈ S, b p ≤ hi + 41.6 := by
  choose F h1 h2 h3 using fun p : S => hO p p.2
  --> F : ↥S → Draw → ℝ;  h1 : ∀ (p : ↥S), Measurable (F p)
  --> h2 : ∀ (p : ↥S) (d : Draw) (y : ℝ), O (↑p) d y → F p d ≤ y
  --> h3 : ∀ (p : ↥S), ∫⁻ (d : Draw), ENNReal.ofReal (Real.exp (-F p d / 2)) ∂law ≤ ENNReal.ofReal (Real.exp (-b ↑p / 2))
  have e := lintegral_prod_eq_prod_lintegral_of_indepFun .univ _ ((indep_part.precomp Subtype.val_injective).comp
    (fun p d => ENNReal.ofReal (Real.exp (-F p d / 2))) (by fun_prop)) (by fun_prop)
  --> e : ∫⁻ (ω : Draw), ∏ i, ((fun d => ENNReal.ofReal (Real.exp (-F i d / 2))) ∘ fun d => part d ↑i) ω ∂law = ∏ i, ∫⁻ (ω : Draw), ((fun d => ENNReal.ofReal (Real.exp (-F i d / 2))) ∘ fun d => part d ↑i) ω ∂law
  have h4 := e.trans_le (Finset.prod_le_prod' fun p _ => ((law_part p).lintegral_comp (by fun_prop)).trans_le (h3 p))
  --> h4 : ∫⁻ (ω : Draw), ∏ i, ((fun d => ENNReal.ofReal (Real.exp (-F i d / 2))) ∘ fun d => part d ↑i) ω ∂law ≤ ∏ i, ENNReal.ofReal (Real.exp (-b ↑i / 2))
  simp only [Function.comp_apply, ← ENNReal.ofReal_prod_of_nonneg fun _ _ => Real.exp_nonneg _, ← Real.exp_sum,
    ← Finset.sum_div, Finset.sum_neg_distrib, Finset.sum_coe_sort] at h4
  --> h4 : ∫⁻ (ω : Draw), ENNReal.ofReal (Real.exp ((-∑ x, F x (part ω ↑x)) / 2)) ∂law ≤ ENNReal.ofReal (Real.exp ((-∑ i ∈ S, b i) / 2))
  have h5 : .ofReal (Real.exp (-hi / 2)) * law {d | ∃ y : ℕ → ℝ, (∀ p ∈ S, O p (part d p) (y p)) ∧ ∑ p ∈ S, y p ≤ hi} ≤ _ :=
    (mul_le_mul' le_rfl (measure_mono fun d hd => by
      --> d : Draw;  hd : d ∈ {d | ∃ y, (∀ p ∈ S, O p (part d p) (y p)) ∧ ∑ p ∈ S, y p ≤ hi}
      --> ⊢ d ∈ {x | ENNReal.ofReal (Real.exp (-hi / 2)) ≤ ENNReal.ofReal (Real.exp ((-∑ x_1, F x_1 (part x ↑x_1)) / 2))}
      obtain ⟨y, y1, y2⟩ := hd
      --> y : ℕ → ℝ;  y1 : ∀ p ∈ S, O p (part d p) (y p);  y2 : ∑ p ∈ S, y p ≤ hi
      grw [Set.mem_ofPred_eq, ← y2, ← Finset.sum_coe_sort]; gcongr with p; exact h2 _ _ _ (y1 p p.2))).trans
      ((mul_meas_ge_le_lintegral (by fun_prop) (.ofReal (Real.exp (-hi / 2)))).trans h4)
  --> h5 : ENNReal.ofReal (Real.exp (-hi / 2)) * law {d | ∃ y, (∀ p ∈ S, O p (part d p) (y p)) ∧ ∑ p ∈ S, y p ≤ hi} ≤ ENNReal.ofReal (Real.exp ((-∑ i ∈ S, b i) / 2))
  rw [← ofReal_measureReal, ← ENNReal.ofReal_mul (by positivity), ENNReal.ofReal_le_ofReal_iff (by positivity)] at h5
  --> h5 : Real.exp (-hi / 2) * law.real … ≤ Real.exp ((-∑ i ∈ S, b i) / 2)
  grw [← le_of_lt h, ← show Real.exp (-Real.log (2 ^ 30)) ≤ 1 / 10 ^ 9 by rw [Real.exp_neg, Real.exp_log] <;> norm_num,
    ← Real.exp_add, Real.exp_le_exp, Real.log_pow, Real.log_two_lt_d9.le, Nat.cast_ofNat] at h5
  --> h5 : -hi / 2 + -(30 * 0.6931471808) ≤ (-∑ i ∈ S, b i) / 2
  linarith only [h5]

section

variable {κ : Type} [Fintype κ] {f : (κ → ℝ) → ℝ}

def IsQuad (f : (κ → ℝ) → ℝ) : Prop := (∀ x, 0 ≤ f x) ∧ ∃ Q : Matrix κ κ ℝ, Qᵀ = Q ∧ f = fun x => x ⬝ᵥ Q *ᵥ x

#pace
theorem quad_add {Q : Matrix κ κ ℝ} (h : Qᵀ = Q) (t : ℝ) (x y : κ → ℝ) :
    (t • x + y) ⬝ᵥ Q *ᵥ (t • x + y) = x ⬝ᵥ Q *ᵥ x * (t * t) + 2 * (Q *ᵥ x ⬝ᵥ y) * t + y ⬝ᵥ Q *ᵥ y := by
  simp only [mulVec_add, mulVec_smul, dotProduct_add, add_dotProduct, dotProduct_smul, smul_dotProduct, smul_eq_mul,
    dot_mulVec Q x y, h, dotProduct_comm y]
  --> ⊢ t * (t * x ⬝ᵥ Q *ᵥ x + Q *ᵥ x ⬝ᵥ y) + (t * Q *ᵥ x ⬝ᵥ y + Q *ᵥ y ⬝ᵥ y) = … + Q *ᵥ y ⬝ᵥ y
  ring

#pace
theorem IsQuad.abs_sub_le (h : IsQuad f) {η : ℝ} (hη : 0 < η) (x y : κ → ℝ) :
    |f (x + y) - f x - f y| ≤ η * f x + f y / η := by
  obtain ⟨h, Q, hQ, rfl⟩ := h
  --> Q : Matrix κ κ ℝ;  hQ : Qᵀ = Q;  h : ∀ (x : κ → ℝ), 0 ≤ (fun x => x ⬝ᵥ Q *ᵥ x) x
  --> ⊢ |(fun x => x ⬝ᵥ Q *ᵥ x) (x + y) - (fun x => x ⬝ᵥ Q *ᵥ x) x - (fun x => x ⬝ᵥ Q *ᵥ x) y| ≤ η * (fun x => x ⬝ᵥ Q *ᵥ x) x + (fun x => x ⬝ᵥ Q *ᵥ x) y / η
  have h1 (t : ℝ) := (h _).trans_eq (quad_add hQ t x y)
  --> h1 : ∀ (t : ℝ), 0 ≤ x ⬝ᵥ Q *ᵥ x * (t * t) + 2 * Q *ᵥ x ⬝ᵥ y * t + y ⬝ᵥ Q *ᵥ y
  beta_reduce
  --> ⊢ |(x + y) ⬝ᵥ Q *ᵥ (x + y) - x ⬝ᵥ Q *ᵥ x - y ⬝ᵥ Q *ᵥ y| ≤ η * x ⬝ᵥ Q *ᵥ x + y ⬝ᵥ Q *ᵥ y / η
  rw [← congrArg (· + y) (one_smul ℝ x), quad_add hQ, abs_le]
  --> ⊢ -(η * x ⬝ᵥ Q *ᵥ x + y ⬝ᵥ Q *ᵥ y / η) ≤ x ⬝ᵥ Q *ᵥ x * (1 * 1) + 2 * Q *ᵥ x ⬝ᵥ y * 1 + y ⬝ᵥ Q *ᵥ y - x ⬝ᵥ Q *ᵥ x - y ⬝ᵥ Q *ᵥ y ∧ x ⬝ᵥ Q *ᵥ x * (1 * 1) + 2 * Q *ᵥ x ⬝ᵥ y * 1 + y ⬝ᵥ Q *ᵥ y - x ⬝ᵥ Q *ᵥ x - y ⬝ᵥ Q *ᵥ y ≤ η * x ⬝ᵥ Q *ᵥ x + y ⬝ᵥ Q *ᵥ y / η
  constructor <;> field_simp <;> linarith [h1 η, h1 (-η)]

#pace
theorem IsQuad.smul (h : IsQuad f) {t : ℝ} (ht : 0 ≤ t) : IsQuad fun x => t * f x := by
  obtain ⟨h, Q, hQ, rfl⟩ := h
  --> Q : Matrix κ κ ℝ;  hQ : Qᵀ = Q;  h : ∀ (x : κ → ℝ), 0 ≤ (fun x => x ⬝ᵥ Q *ᵥ x) x
  --> ⊢ IsQuad fun x => t * (fun x => x ⬝ᵥ Q *ᵥ x) x
  exact ⟨fun x => mul_nonneg ht (h x), t • Q, congrArg (t • ·) hQ, by simp [smul_mulVec]⟩

#pace
theorem isQuad_sum [DecidableEq κ] {ι : Type} [Fintype ι] {X : ℕ → (κ → ℝ) → ι → ℝ} (hX : ∀ t, IsLinearMap ℝ (X t))
    {w : ℕ → ℝ} (hw : ∀ t, 0 ≤ w t) (S : Finset ℕ) : IsQuad fun x => ∑ t ∈ S, w t * (X t x ⬝ᵥ X t x) := by
  obtain ⟨M, hM⟩ : ∃ M : ℕ → Matrix ι κ ℝ, ∀ t x, M t *ᵥ x = X t x := ⟨_, fun t => (hX t).mk'.toMatrix'_mulVec⟩
  refine ⟨fun x => Finset.sum_nonneg fun t _ => mul_nonneg (hw t) (dot_self_nonneg _), ∑ t ∈ S, w t • ((M t)ᵀ * M t),
    by simp [transpose_sum], ?_⟩
  --> ⊢ (fun x => ∑ t ∈ S, w t * X t x ⬝ᵥ X t x) = fun x => x ⬝ᵥ (∑ t ∈ S, w t • ((M t)ᵀ * M t)) *ᵥ x
  simp only [sum_mulVec, dotProduct_sum, smul_mulVec, dotProduct_smul, ← mulVec_mulVec, hM, dot_mulVec,
    transpose_transpose, smul_eq_mul]

#pace
theorem exists_unit {a : κ → ℝ} {c : ℝ} (hc : 0 < c) (h : c ^ 2 ≤ a ⬝ᵥ a) :
    ∃ (s : ℝ) (v : κ → ℝ), 0 < s ∧ c ≤ s ∧ v ⬝ᵥ v = 1 ∧ a = s • v := by
  have h1 := Real.le_sqrt_of_sq_le h
  --> h1 : c ≤ √(a ⬝ᵥ a)
  have h2 := hc.trans_le h1
  --> h2 : 0 < √(a ⬝ᵥ a)
  refine ⟨_, _, h2, h1, ?_, (smul_inv_smul₀ h2.ne' a).symm⟩
  --> ⊢ (√(a ⬝ᵥ a))⁻¹ • a ⬝ᵥ (√(a ⬝ᵥ a))⁻¹ • a = 1
  simp only [dotProduct_smul, smul_dotProduct, smul_eq_mul]; field_simp
  --> ⊢ a ⬝ᵥ a = √(a ⬝ᵥ a) ^ 2
  exact (Real.sq_sqrt (dot_self_nonneg a)).symm

end

variable {n N : ℕ} {f : (Fin n ⊕ Fin N → ℝ) → ℝ}

def seedOf (z : (Fin n → ℝ) × Draw) : Fin n ⊕ Fin N → ℝ := Sum.elim ((10⁻¹ : ℝ) • z.1) fun k => uniform z.2 k - 1 / 2

def normals (n : ℕ) (d : Draw) (i : Fin n) : ℝ := normal (uniform (part d 0) i)

def seed (d : Draw) : Fin n ⊕ Fin N → ℝ := seedOf (normals n d, part d 1)

#pace
@[fun_prop] theorem measurable_seedOf : Measurable (@seedOf n N) := by
  refine measurable_pi_lambda _ ?_
  --> ⊢ ∀ (a : Fin n ⊕ Fin N), Measurable fun c => seedOf c a
  rintro (i | i) <;> dsimp [seedOf] <;> fun_prop

#pace
theorem seed_ball {a : Fin n ⊕ Fin N → ℝ} (ha : a ⬝ᵥ a = 1) (hτ : 0 < τ) : law.real {d | |a ⬝ᵥ seed d| ≤ τ / 10} ≤ τ := by
  have m : MeasurableSet {z | |a ⬝ᵥ seedOf z| ≤ τ / 10} := measurableSet_le (by fun_prop) (by fun_prop)
  refine ENNReal.toReal_le_of_le_ofReal hτ.le (((law_pair n).measure_preimage m.nullMeasurableSet).trans_le ?_)
  --> ⊢ ((gaussian (Fin n)).prod law) {z | |a ⬝ᵥ seedOf z| ≤ τ / 10} ≤ ENNReal.ofReal τ
  obtain ⟨a, b, rfl⟩ : ∃ x y, Sum.elim x y = a := ⟨_, _, Sum.elim_comp_inl_inr a⟩
  --> ⊢ ((gaussian (Fin n)).prod law) {z | |(a ⊕ᵥ b) ⬝ᵥ seedOf z| ≤ τ / 10} ≤ ENNReal.ofReal τ
  rw [sumElim_dotProduct_sumElim] at ha
  --> ha : a ⬝ᵥ a + b ⬝ᵥ b = 1
  have k {s x y : ℝ} (hs : 0 < s) (h : |x| ≤ τ / 10) (e : y = x / s) : |y| ≤ τ / 10 / s := by
    grw [e, abs_div, h, abs_of_pos hs]
  obtain h | h := le_total (0.8 ^ 2) (a ⬝ᵥ a)
  --> h : 0.8 ^ 2 ≤ a ⬝ᵥ a
  · obtain ⟨s, v, h0, h1, h2, rfl⟩ := exists_unit (by norm_num) h
    --> s : ℝ;  v : Fin n → ℝ;  h0 : 0 < s;  h1 : 0.8 ≤ s;  h2 : v ⬝ᵥ v = 1;  ha : s • v ⬝ᵥ s • v + b ⬝ᵥ b = 1
    --> m : MeasurableSet {z | |(s • v ⊕ᵥ b) ⬝ᵥ seedOf z| ≤ τ / 10};  h : 0.8 ^ 2 ≤ s • v ⬝ᵥ s • v
    --> ⊢ ((gaussian (Fin n)).prod law) {z | |(s • v ⊕ᵥ b) ⬝ᵥ seedOf z| ≤ τ / 10} ≤ ENNReal.ofReal τ
    rw [Measure.prod_apply_symm m]
    --> ⊢ ∫⁻ (y : Draw), (gaussian (Fin n)) ((fun x => (x, y)) ⁻¹' …) ∂law ≤ ENNReal.ofReal τ
    refine lintegral_le_const (.of_forall fun d => (measure_mono fun g hg => k h0 hg ?_).trans
      (le_trans (b := gaussian _ {g | |(v ⬝ᵥ g - -10 * (b ⬝ᵥ fun k => uniform d k - 1 / 2) / s) / 10| ≤ τ / 10 / s}) le_rfl ?_))
    --> d : Draw;  g : Fin n → ℝ
    --> hg : g ∈ fun g => Real.le✝ |(s • v ⊕ᵥ b) ⬝ᵥ seedOf ((fun x => (x, d)) g)| (τ / 10)
    --> ⊢ (v ⬝ᵥ g - (-10 * b ⬝ᵥ fun k => uniform d ↑k - 1 / 2) / s) / 10 = (s • v ⊕ᵥ b) ⬝ᵥ seedOf ((fun x => (x, d)) g) / s
    · simp only [seedOf, sumElim_dotProduct_sumElim, dotProduct_smul, smul_dotProduct, smul_eq_mul]; field_simp; /-> ⊢ v ⬝ᵥ g * s - -(10 * b ⬝ᵥ fun k => (uniform d ↑k * 2 - 1) / 2) = v ⬝ᵥ g * s + 10 * b ⬝ᵥ fun k => (2 * uniform d ↑k - 1) / 2 -/ ring_nf
    --> d : Draw
    --> ⊢ (gaussian (Fin n)) {g | |(v ⬝ᵥ g - (-10 * b ⬝ᵥ fun k => uniform d ↑k - 1 / 2) / s) / 10| ≤ τ / 10 / s} ≤ ENNReal.ofReal τ
    simp only [abs_div, Nat.abs_ofNat, div_le_iff₀ (Nat.ofNat_pos (α := ℝ))]
    --> ⊢ (gaussian (Fin n)) {g | |v ⬝ᵥ g - …| ≤ τ / 10 / s * 10} ≤ ENNReal.ofReal τ
    grw [gauss_ball h2, ← h1]
    --> ⊢ ENNReal.ofReal (0.4 * (2 * (τ / 10 / 0.8 * 10))) ≤ ENNReal.ofReal τ
    exact ENNReal.ofReal_le_ofReal (le_of_eq (by ring))
  --> h : a ⬝ᵥ a ≤ 0.8 ^ 2
  obtain ⟨s, v, h0, h1, h2, rfl⟩ := exists_unit (a := b) (c := 0.6) (by norm_num) (by linarith)
  --> s : ℝ;  v : Fin N → ℝ;  h0 : 0 < s;  h1 : 0.6 ≤ s;  h2 : v ⬝ᵥ v = 1;  ha : a ⬝ᵥ a + s • v ⬝ᵥ s • v = 1
  --> m : MeasurableSet {z | |(a ⊕ᵥ s • v) ⬝ᵥ seedOf z| ≤ τ / 10}
  --> ⊢ ((gaussian (Fin n)).prod law) {z | |(a ⊕ᵥ s • v) ⬝ᵥ seedOf z| ≤ τ / 10} ≤ ENNReal.ofReal τ
  obtain ⟨v, rfl⟩ := Fin.val_injective.surjective_comp_right v
  --> v : ℕ → ℝ;  h2 : (fun g => g ∘ Fin.val) v ⬝ᵥ (fun g => g ∘ Fin.val) v = 1
  --> ha : a ⬝ᵥ a + s • (fun g => g ∘ Fin.val) v ⬝ᵥ s • (fun g => g ∘ Fin.val) v = 1
  --> m : MeasurableSet {z | |(a ⊕ᵥ s • (fun g => g ∘ Fin.val) v) ⬝ᵥ seedOf z| ≤ τ / 10}
  --> ⊢ ((gaussian (Fin n)).prod law) {z | |(a ⊕ᵥ s • (fun g => g ∘ Fin.val) v) ⬝ᵥ seedOf z| ≤ τ / 10} ≤ ENNReal.ofReal τ
  rw [Measure.prod_apply m]
  --> ⊢ ∫⁻ (x : Fin n → ℝ), law (Prod.mk x ⁻¹' …) ∂gaussian (Fin n) ≤ ENNReal.ofReal τ
  refine lintegral_le_const (.of_forall fun g => (ENNReal.le_ofReal_iff_toReal_le (by finiteness) hτ.le).2 ?_)
  --> g : Fin n → ℝ
  --> ⊢ (law (Prod.mk g ⁻¹' {z | |(a ⊕ᵥ s • (fun g => g ∘ Fin.val) v) ⬝ᵥ seedOf z| ≤ τ / 10})).toReal ≤ τ
  refine (measureReal_mono fun d hd => k h0 hd ?_).trans ((Fast.small_ball N v (by simpa [Finset.sum_range, sq, dotProduct] using h2)
    ((∑ k : Fin N, v k) / 2 - a ⬝ᵥ g / 10 / s) (by positivity)).trans ?_)
  --> d : Draw;  hd : d ∈ fun d => Real.le✝ |(a ⊕ᵥ s • (fun g => g ∘ Fin.val) v) ⬝ᵥ seedOf (g, d)| (τ / 10)
  --> ⊢ ∑ n ∈ Finset.range N, v n * uniform d n - ((∑ k, v ↑k) / 2 - a ⬝ᵥ g / 10 / s) = (a ⊕ᵥ s • (fun g => g ∘ Fin.val) v) ⬝ᵥ seedOf (g, d) / s
  · simp only [seedOf, sumElim_dotProduct_sumElim, dotProduct_smul, smul_dotProduct, smul_eq_mul]
    --> ⊢ … = (10⁻¹ * a ⬝ᵥ g + s * v ∘ Fin.val ⬝ᵥ fun k => uniform d ↑k - 1 / 2) / s
    simp only [dotProduct, Function.comp_apply, mul_sub, Finset.sum_sub_distrib, Finset.sum_range, ← Finset.sum_mul]
    --> ⊢ ∑ i, v ↑i * uniform d ↑i - ((∑ k, v ↑k) / 2 - (∑ i, a i * g i) / 10 / s) = (10⁻¹ * ∑ i, a i * g i + (s * ∑ x, v ↑x * uniform d ↑x - s * ((∑ k, v ↑k) * (1 / 2)))) / s
    field_simp; /-> ⊢ (∑ x, v ↑x * uniform d ↑x) * 2 * 10 * s - ((∑ k, v ↑k) * 10 * s - 2 * ∑ x, a x * g x) = 2 * ∑ x, a x * g x + 10 * s * ((∑ x, v ↑x * uniform d ↑x) * 2 - ∑ k, v ↑k) -/ ring_nf
  --> ⊢ 6 * (τ / 10 / s) ≤ τ
  · grw [← h1]; /-> ⊢ 6 * (τ / 10 / 0.6) ≤ τ -/ exact le_of_eq (by ring)

/-- `f` is at most `y` somewhere near the seed. -/
def Out (f : (Fin n ⊕ Fin N → ℝ) → ℝ) (ε : ℝ) (d : Draw) (y : ℝ) : Prop := ∃ ρ, ρ ⬝ᵥ ρ ≤ ε ^ 2 ∧ f (seed d + ρ) ≤ y

#pace
theorem Out.mono {d : Draw} {y : ℝ} (h : Out f ε d y) (hy : y ≤ hi) : Out f ε d hi := h.imp fun _ h => ⟨h.1, h.2.trans hy⟩

#pace
theorem IsQuad.norm_le (hf : IsQuad f) (h : τ < law.real {d | Out f ε d hi}) (h0 : 0 ≤ ε) (hε : ε < τ / 10) (hhi : 0 ≤ hi)
    {x} {r : ℝ} (hx : x ⬝ᵥ x ≤ r ^ 2) : f x ≤ hi * (r / (τ / 10 - ε)) ^ 2 := by
  have cs (x y : Fin n ⊕ Fin N → ℝ) : (x ⬝ᵥ y) ^ 2 ≤ x ⬝ᵥ x * (y ⬝ᵥ y) := by
    simpa only [dotProduct, sq] using Finset.sum_mul_sq_le_sq_mul_sq .univ x y
  obtain ⟨hf, Q, hQ, rfl⟩ := hf
  --> Q : Matrix (Fin n ⊕ Fin N) (Fin n ⊕ Fin N) ℝ;  hQ : Qᵀ = Q
  --> h : τ < law.real {d | Out (fun x => x ⬝ᵥ Q *ᵥ x) ε d hi}
  --> hf : ∀ (x : Fin n ⊕ Fin N → ℝ), 0 ≤ (fun x => x ⬝ᵥ Q *ᵥ x) x
  --> ⊢ (fun x => x ⬝ᵥ Q *ᵥ x) x ≤ hi * (r / (τ / 10 - ε)) ^ 2
  have p := sub_pos.2 hε
  --> p : 0 < τ / 10 - ε
  contrapose! h
  --> h : hi * (r / (τ / 10 - ε)) ^ 2 < x ⬝ᵥ Q *ᵥ x  ⊢ law.real {d | Out (fun x => x ⬝ᵥ Q *ᵥ x) ε d hi} ≤ τ
  have h1 : 0 < Q *ᵥ x ⬝ᵥ x := dotProduct_comm x _ ▸ lt_of_le_of_lt (by positivity) h
  have h2 := pos_of_mul_pos_left ((pow_pos h1 2).trans_le (cs _ _)) (dot_self_nonneg _)
  --> h2 : 0 < Q *ᵥ x ⬝ᵥ Q *ᵥ x
  obtain ⟨s, v, s0, -, hv, e⟩ := exists_unit (Real.sqrt_pos.2 h2) (Real.sq_sqrt h2.le).le
  --> s : ℝ;  v : Fin n ⊕ Fin N → ℝ;  s0 : 0 < s;  hv : v ⬝ᵥ v = 1;  e : Q *ᵥ x = s • v
  refine le_trans (measureReal_mono ?_) (seed_ball hv (by linarith))
  --> ⊢ {d | Out (fun x => x ⬝ᵥ Q *ᵥ x) ε d hi} ⊆ {d | |v ⬝ᵥ seed d| ≤ τ / 10}
  rintro d ⟨ρ, r1, r2⟩
  --> d : Draw;  ρ : Fin n ⊕ Fin N → ℝ;  r1 : ρ ⬝ᵥ ρ ≤ ε ^ 2;  r2 : (fun x => x ⬝ᵥ Q *ᵥ x) (seed d + ρ) ≤ hi
  --> ⊢ d ∈ {d | |v ⬝ᵥ seed d| ≤ τ / 10}
  have h3 := discrim_le_zero fun t => (hf _).trans_eq (quad_add hQ t x (seed d + ρ))
  --> h3 : discrim (x ⬝ᵥ Q *ᵥ x) (2 * Q *ᵥ x ⬝ᵥ (seed d + ρ)) ((seed d + ρ) ⬝ᵥ Q *ᵥ (seed d + ρ)) ≤ 0
  have h4 := mul_le_mul_of_nonneg_left r2 (hf x)
  --> h4 : (fun x => x ⬝ᵥ Q *ᵥ x) x * (fun x => x ⬝ᵥ Q *ᵥ x) (seed d + ρ) ≤ (fun x => x ⬝ᵥ Q *ᵥ x) x * hi
  rw [div_pow, ← mul_div_assoc, div_lt_iff₀ (by positivity)] at h
  --> h : hi * r ^ 2 < x ⬝ᵥ Q *ᵥ x * (τ / 10 - ε) ^ 2
  have h6 : (v ⬝ᵥ x) ^ 2 ≤ r ^ 2 := by grw [cs, hv, one_mul, hx]
  simp only [discrim, e, dotProduct_comm x, smul_dotProduct, smul_eq_mul] at h h1 h3 h4
  --> h : hi * r ^ 2 < s * v ⬝ᵥ x * (τ / 10 - ε) ^ 2;  h1 : 0 < s * v ⬝ᵥ x
  --> h3 : (2 * (s * v ⬝ᵥ (seed d + ρ))) ^ 2 - 4 * (s * v ⬝ᵥ x) * (seed d + ρ) ⬝ᵥ Q *ᵥ (seed d + ρ) ≤ 0
  --> h4 : s * v ⬝ᵥ x * (seed d + ρ) ⬝ᵥ Q *ᵥ (seed d + ρ) ≤ s * v ⬝ᵥ x * hi
  have h7 : |v ⬝ᵥ (seed d + ρ)| ≤ τ / 10 - ε := abs_le_of_sq_le_sq (le_of_mul_le_mul_left (by
    --> ⊢ s * v ⬝ᵥ x * s ^ 2 * (v ⬝ᵥ (seed d + ρ)) ^ 2 ≤ s * v ⬝ᵥ x * s ^ 2 * (τ / 10 - ε) ^ 2
    linear_combination s * v ⬝ᵥ x * (h3 / 4 + h4) + s ^ 2 * h.le + s ^ 2 * hi * h6) (mul_pos h1 (pow_pos s0 2))) p.le
  have h8 : |v ⬝ᵥ ρ| ≤ ε := abs_le_of_sq_le_sq (by grw [cs, hv, one_mul, r1]) h0
  simpa using (abs_sub _ _).trans (add_le_add h7 h8)

#pace
theorem IsQuad.mean_le (hf : IsQuad f) {M : Matrix (Fin n) (Fin n) ℝ} (b : Eigen M) {φ : Fin n → ℝ}
    (h : ∀ g, ∑ k, Real.exp (φ k) * (b.vec k ⬝ᵥ g) ^ 2 ≤ g ⬝ᵥ g + f (Sum.elim ((10⁻¹ : ℝ) • g) 0)) :
    ∫⁻ d, .ofReal (Real.exp (-f (seed d) / 2)) ∂law ≤ .ofReal (Real.exp (-(∑ k, φ k) / 2)) := by
  obtain ⟨hf, Q, hQ, rfl⟩ := hf
  --> Q : Matrix (Fin n ⊕ Fin N) (Fin n ⊕ Fin N) ℝ;  hQ : Qᵀ = Q
  --> h : ∀ (g : Fin n → ℝ), ∑ k, Real.exp (φ k) * (b.vec k ⬝ᵥ g) ^ 2 ≤ g ⬝ᵥ g + (fun x => x ⬝ᵥ Q *ᵥ x) (10⁻¹ • g ⊕ᵥ 0)
  --> hf : ∀ (x : Fin n ⊕ Fin N → ℝ), 0 ≤ (fun x => x ⬝ᵥ Q *ᵥ x) x
  --> ⊢ ∫⁻ (d : Draw), ENNReal.ofReal (Real.exp (-(fun x => x ⬝ᵥ Q *ᵥ x) (seed d) / 2)) ∂law ≤ …
  refine ((law_pair n).lintegral_comp (f := fun z => .ofReal (Real.exp (-(seedOf z ⬝ᵥ Q *ᵥ seedOf z) / 2)))
    (by unfold dotProduct; fun_prop)).trans_le ?_
  --> ⊢ ∫⁻ (b : (Fin n → ℝ) × Draw), ENNReal.ofReal (Real.exp (-(seedOf b ⬝ᵥ Q *ᵥ seedOf b) / 2)) ∂(gaussian (Fin n)).prod law ≤ …
  rw [lintegral_prod_symm' _ (by unfold dotProduct; /-> ⊢ Measurable fun b => ENNReal.ofReal (Real.exp ((-∑ i, seedOf b i * (Q *ᵥ seedOf b) i) / 2)) -/ fun_prop)]
  --> ⊢ ∫⁻ (y : Draw), ∫⁻ (x : Fin n → ℝ), ENNReal.ofReal (Real.exp (-(seedOf (x, y) ⬝ᵥ Q *ᵥ seedOf (x, y)) / 2)) ∂gaussian (Fin n) ∂law ≤ …
  refine lintegral_le_const (.of_forall fun d => ?_)
  --> d : Draw
  --> ⊢ ∫⁻ (x : Fin n → ℝ), ENNReal.ofReal (Real.exp (-(seedOf (x, d) ⬝ᵥ Q *ᵥ seedOf (x, d)) / 2)) ∂gaussian (Fin n) ≤ …
  obtain ⟨K, hK⟩ : ∃ K : Matrix (Fin n) (Fin n ⊕ Fin N) ℝ, ∀ g, Sum.elim ((10⁻¹ : ℝ) • g) (0 : Fin N → ℝ) = Kᵀ *ᵥ g :=
    ⟨(fromRows ((10⁻¹ : ℝ) • 1) 0)ᵀ, by simp [smul_mulVec]⟩
  have e (x y) : seedOf (x + y, d) = (1 : ℝ) • seedOf (x, d) + Kᵀ *ᵥ y := by ext (i | i) <;> simp [← hK, seedOf]
  obtain ⟨y, hy⟩ := mulVec_surjective_iff_isUnit.2
    (PosDef.one.add_posSemidef ((psd_iff.2 ⟨hQ, hf⟩).mul_mul_conjTranspose_same K)).isUnit (-(K *ᵥ Q *ᵥ seedOf (0, d)))
  --> y : Fin n → ℝ;  hy : (1 + K * Q * Kᴴ) *ᵥ y = -(K *ᵥ Q *ᵥ seedOf (0, d))
  have h1 : K *ᵥ Q *ᵥ seedOf (y, d) = -y := by
    simp only [add_mulVec, one_mulVec, ← mulVec_mulVec, conjTranspose_eq_transpose_of_trivial] at hy
    --> hy : y + K *ᵥ Q *ᵥ Kᵀ *ᵥ y = -(K *ᵥ Q *ᵥ seedOf (0, d))
    nth_rw 1 [← zero_add y, e, one_smul, mulVec_add, mulVec_add]
    --> ⊢ K *ᵥ Q *ᵥ seedOf (0, d) + K *ᵥ Q *ᵥ Kᵀ *ᵥ y = -y
    linear_combination hy
  refine (gauss_mean b (y := y) (fun k => Real.exp_pos (φ k)) fun g => (h _).trans ?_).trans_eq (by simp only [Real.log_exp])
  --> g : Fin n → ℝ
  --> ⊢ (g - y) ⬝ᵥ (g - y) + (fun x => x ⬝ᵥ Q *ᵥ x) (10⁻¹ • (g - y) ⊕ᵥ 0) ≤ g ⬝ᵥ g + seedOf (g, d) ⬝ᵥ Q *ᵥ seedOf (g, d)
  obtain ⟨g, rfl⟩ := add_left_surjective y g
  --> ⊢ ((fun x => y + x) g - y) ⬝ᵥ ((fun x => y + x) g - y) + (fun x => x ⬝ᵥ Q *ᵥ x) (10⁻¹ • ((fun x => y + x) g - y) ⊕ᵥ 0) ≤ (fun x => y + x) g ⬝ᵥ (fun x => y + x) g + seedOf ((fun x => y + x) g, d) ⬝ᵥ Q *ᵥ seedOf ((fun x => y + x) g, d)
  simp only [add_sub_cancel_left, hK, e, quad_add hQ]
  --> ⊢ g ⬝ᵥ g + Kᵀ *ᵥ g ⬝ᵥ Q *ᵥ Kᵀ *ᵥ g ≤ (y + g) ⬝ᵥ (y + g) + (seedOf (y, d) ⬝ᵥ Q *ᵥ seedOf (y, d) * (1 * 1) + 2 * Q *ᵥ seedOf (y, d) ⬝ᵥ Kᵀ *ᵥ g * 1 + Kᵀ *ᵥ g ⬝ᵥ Q *ᵥ Kᵀ *ᵥ g)
  simp only [dot_mulVec Kᵀ, transpose_transpose, h1, dotProduct_add, add_dotProduct, neg_dotProduct, dotProduct_comm g y]
  --> ⊢ g ⬝ᵥ g + Kᵀ *ᵥ g ⬝ᵥ Q *ᵥ Kᵀ *ᵥ g ≤ y ⬝ᵥ y + y ⬝ᵥ g + (y ⬝ᵥ g + g ⬝ᵥ g) + (… + 2 * -(y ⬝ᵥ g) * 1 + Kᵀ *ᵥ g ⬝ᵥ Q *ᵥ Kᵀ *ᵥ g)
  linarith [hf (seedOf (y, d)), dot_self_nonneg y]

#pace
theorem IsQuad.laplace (hf : IsQuad f) {M : Matrix (Fin n) (Fin n) ℝ} (b : Eigen M) {φ : Fin n → ℝ} {η err : ℝ} (h0 : 0 < η)
    (h1 : η ≤ 1) (he : ∀ ρ, ρ ⬝ᵥ ρ ≤ ε ^ 2 → f ρ ≤ err)
    (h : ∀ g, ∑ k, Real.exp (φ k) * (b.vec k ⬝ᵥ g) ^ 2 ≤ g ⬝ᵥ g + (1 - η) * f (Sum.elim ((10⁻¹ : ℝ) • g) 0)) :
    Laplace (Out f ε) (∑ k, φ k - err / η) := by
  generalize hx : err / η = x
  --> x : ℝ;  hx : err / η = x  ⊢ Laplace (Out f ε) (∑ k, φ k - x)
  refine ⟨fun d => (1 - η) * f (seed d) - x, ?_, fun d y ⟨ρ, r1, r2⟩ => ?_, ?_⟩
  --> ⊢ Measurable fun d => (1 - η) * f (seed d) - x
  · obtain ⟨-, Q, -, rfl⟩ := hf
    --> Q : Matrix (Fin n ⊕ Fin N) (Fin n ⊕ Fin N) ℝ
    --> he : ∀ (ρ : Fin n ⊕ Fin N → ℝ), ρ ⬝ᵥ ρ ≤ ε ^ 2 → (fun x => x ⬝ᵥ Q *ᵥ x) ρ ≤ err
    --> h : ∀ (g : Fin n → ℝ), … ≤ g ⬝ᵥ g + (1 - η) * (fun x => x ⬝ᵥ Q *ᵥ x) (10⁻¹ • g ⊕ᵥ 0)
    --> ⊢ Measurable fun d => (1 - η) * (fun x => x ⬝ᵥ Q *ᵥ x) (seed d) - x
    unfold seed normals dotProduct; /-> ⊢ Measurable fun d => (1 - η) * (fun x => ∑ i, x i * (Q *ᵥ x) i) (seedOf (fun i => normal (uniform (part d 0) ↑i), part d 1)) - x -/ fun_prop
  --> d : Draw;  y : ℝ;  x✝ : Out f ε d y;  ρ : Fin n ⊕ Fin N → ℝ;  r1 : ρ ⬝ᵥ ρ ≤ ε ^ 2
  --> r2 : f (seed d + ρ) ≤ y  ⊢ (fun d => (1 - η) * f (seed d) - x) d ≤ y
  · linear_combination neg_le_of_abs_le (hf.abs_sub_le h0 (seed d) ρ) + hf.1 ρ + he ρ r1 / η + r2 + hx
  --> ⊢ ∫⁻ (d : Draw), ENNReal.ofReal (Real.exp (-(fun d => (1 - η) * f (seed d) - x) d / 2)) ∂law ≤ ENNReal.ofReal (Real.exp (-(∑ k, φ k - x) / 2))
  simp only [neg_sub _ x, sub_eq_add_neg x, add_div, Real.exp_add, ENNReal.ofReal_mul (Real.exp_nonneg _)]
  --> ⊢ ∫⁻ (d : Draw), ENNReal.ofReal (Real.exp (x / 2)) * ENNReal.ofReal (Real.exp (-((1 - η) * f (seed d)) / 2)) ∂law ≤ ENNReal.ofReal (Real.exp (x / 2)) * ENNReal.ofReal (Real.exp ((-∑ k, φ k) / 2))
  grw [lintegral_const_mul' _ _ (by finiteness), (hf.smul (sub_nonneg.2 h1)).mean_le b h]

end

end DG.Cert

end

section -- Cert.Loop


/-! Periodic linear programs, and what their tests prove. -/

namespace DG.Cert

open Matrix MPS Finset
open scoped MatrixOrder

/-- The stage that a word was applied to, if it gave term `k` of stage `t` (the whole stage for `k = 2`).
The fields of `code t` are two operators, their sources, the mask and the number of terms. -/
def Word.src (code : ℕ → ℕ → ℕ) : Word → ℕ × ℕ → Option (ℕ × ℕ)
  | one, p => some p
  | mul a b, p => (a.src code p).bind (b.src code)
  | op _ _, (0, _) | add _ _, (0, _) => none
  | op m q, (t + 1, k) => if code (t + 1) 4 = m ∧ code (t + 1) (k % 2) = q ∧ (k = 2 → code (t + 1) 5 = 1)
    then some (t - (t - code (t + 1) (k % 2 + 2)), 2) else none
  | add a b, (t + 1, k) => (a.src code (t + 1, 0)).filter fun p => k = 2 ∧ code (t + 1) 5 = 2 ∧ b.src code (t + 1, 1) = some p

def Word.eval {R : Type} [Semiring R] (ops : ℕ → ℕ → R) : Word → R
  | one => 1
  | op m q => ops m q
  | mul a b => a.eval ops * b.eval ops
  | add a b => a.eval ops + b.eval ops

noncomputable section

#pace
theorem le_of_eigen {ι : Type} [Fintype ι] [DecidableEq ι] {M : Matrix ι ι ℝ} (b : Eigen M) {σ s : ℝ}
    (h : ∀ k, σ * s ≤ σ * b.val k) : (σ * s) • 1 ≤ σ • M := by
  refine psd_iff.2 ⟨by simp [b.symm], fun x => ?_⟩
  --> x : ι → ℝ  ⊢ 0 ≤ x ⬝ᵥ (σ • M - (σ * s) • 1) *ᵥ x
  simp only [sub_mulVec, smul_mulVec, one_mulVec, dotProduct_sub, dotProduct_smul, smul_eq_mul, sub_nonneg, b.quad,
    b.norm_sq, mul_sum, ← mul_assoc]
  --> ⊢ ∑ i, σ * s * (b.vec i ⬝ᵥ x) ^ 2 ≤ ∑ x_1, σ * b.val x_1 * (b.vec x_1 ⬝ᵥ x) ^ 2
  exact sum_le_sum fun k _ => by grw [h k]

#pace
theorem dot_le_card {N : ℕ} {ρ : Fin N → ℝ} {δ : ℝ} (h : ∀ i, |ρ i| ≤ δ) : ρ ⬝ᵥ ρ ≤ N * δ ^ 2 := by
  simpa [dotProduct, sq] using sum_le_sum (s := univ) fun i _ => pow_le_pow_left₀ (abs_nonneg _) (h i) 2

#pace
theorem sum_range_mul (f : ℕ → ℝ) (m T : ℕ) : ∑ t ∈ range (m * T), f t = ∑ j ∈ range m, ∑ t ∈ range T, f (j * T + t) := by
  induction m with
  | zero => simp
  | succ m ih => rw [add_one_mul, sum_range_add, ih, sum_range_succ]

#pace
theorem exp_le_of_grid {f : ℝ → ℝ} {p : ℕ → ℝ} {G : ℕ} {θ x : ℝ} (hx : 0 ≤ x) (h0 : p 0 ≤ x) (h1 : x < p G)
    (hf : ∀ i, p i ≤ x → f (p i) ≤ f x) (h : ∀ i < G, Real.exp (θ * p (i + 1)) ≤ 1 + p (i + 1) * f (p i)) :
    Real.exp (θ * x) ≤ 1 + x * f x := by
  induction G with
  --> h1 : x < p 0;  h : ∀ i < 0, Real.exp (θ * p (i + 1)) ≤ 1 + p (i + 1) * f (p i)
  | zero => exact absurd h0 h1.not_ge
  | succ G ih =>
    --> ih : x < p G → (∀ i < G, Real.exp (θ * p (i + 1)) ≤ 1 + p (i + 1) * f (p i)) → Real.exp (θ * x) ≤ 1 + x * f x
    --> h1 : x < p (G + 1);  h : ∀ i < G + 1, Real.exp (θ * p (i + 1)) ≤ 1 + p (i + 1) * f (p i)
    obtain h2 | h2 := lt_or_ge x (p G)
    --> h2 : x < p G
    · exact ih h2 fun i hi => h i (by omega)
    --> h2 : p G ≤ x
    have h3 := hx.trans_lt h1
    --> h3 : 0 < p (G + 1)
    have h4 := convexOn_exp.2 (x := θ * p (G + 1)) trivial (y := 0) trivial (div_nonneg hx h3.le)
      (sub_nonneg.2 ((div_le_one h3).2 h1.le)) (add_sub_cancel _ _)
    --> h4 : Real.exp ((x / p (G + 1)) • (θ * p (G + 1)) + (1 - x / p (G + 1)) • 0) ≤ (x / p (G + 1)) • Real.exp (θ * p (G + 1)) + (1 - x / p (G + 1)) • Real.exp 0
    simp only [smul_eq_mul, mul_zero, add_zero, Real.exp_zero] at h4
    --> h4 : Real.exp (x / p (G + 1) * (θ * p (G + 1))) ≤ x / p (G + 1) * Real.exp (θ * p (G + 1)) + (1 - x / p (G + 1)) * 1
    grw [h G G.lt_succ_self, hf G h2] at h4
    --> h4 : Real.exp (x / p (G + 1) * (θ * p (G + 1))) ≤ x / p (G + 1) * (1 + p (G + 1) * f x) + (1 - x / p (G + 1)) * 1
    exact (le_of_eq (by field_simp)).trans (h4.trans_eq (by field_simp; /-> ⊢ x * (1 + p (G + 1) * f x) + (p (G + 1) - x) = p (G + 1) * (1 + x * f x) -/ ring))

namespace Loop

variable {n : ℕ} (p : Loop n) {g g' : Fin n → ℝ} {x y u u' : ℕ → Fin n → ℝ} {M K₁ K₂ : Matrix (Fin n) (Fin n) ℝ}
  {w : ℕ → ℝ} {t t₁ t₂ : ℕ} {ω bound : ℝ}

#pace
theorem step_congr (h : ∀ s < t, x s = y s) : p.step g x t = p.step g y t := by
  have := p.pos
  --> this : 0 < p.T
  exact if_ctx_congr .rfl (fun _ => rfl) fun ht => by simp (disch := omega) only [body, h]

#pace
theorem sol_eq : p.sol g u t = p.step g (p.sol g u) t + u t := by rw [sol, p.step_congr fun _ h => if_pos h]

#pace
theorem eq_sol {N : ℕ} (h : ∀ t < N, x t = p.step g x t + u t) (ht : t < N) : x t = p.sol g u t := by
  induction t using Nat.strong_induction_on with
  --> ih : ∀ m < t, m < N → x m = p.sol g u m
  | _ t ih => rw [h t ht, sol_eq, p.step_congr fun s hs => ih s hs (hs.trans ht)]

#pace
theorem sol_linear (a b : ℝ) : p.sol (a • g + b • g') (a • u + b • u') t = a • p.sol g u t + b • p.sol g' u' t := by
  refine (p.eq_sol (x := fun t => a • p.sol g u t + b • p.sol g' u' t) (fun t _ => ?_) t.lt_succ_self).symm
  --> x✝ : t < t✝.succ
  --> ⊢ a • p.sol g u t + b • p.sol g' u' t = p.step (a • g + b • g') (fun t => a • p.sol g u t + b • p.sol g' u' t) t + (a • u + b • u') t
  rw [sol_eq, sol_eq]
  --> ⊢ a • (p.step g (p.sol g u) t + u t) + b • (p.step g' (p.sol g' u') t + u' t) = …
  simp only [Pi.add_apply, Pi.smul_apply, step, body, mulVec_add, mulVec_smul, sum_add_distrib, ← smul_sum]
  split_ifs <;> module

#pace
theorem isQuad (gain : ℝ) (hw : ∀ t, 0 ≤ w t) : IsQuad (p.form gain w) := by
  unfold form size
  --> ⊢ IsQuad fun ξ => ∑ t ∈ range p.len, w t * p.sol (gain • ξ ∘ Sum.inl) (p.inject (ξ ∘ Sum.inr)) t ⬝ᵥ p.sol (gain • ξ ∘ Sum.inl) (p.inject (ξ ∘ Sum.inr)) t
  refine isQuad_sum (κ := Fin n ⊕ Fin (p.len * n)) (ι := Fin n) (fun t => ?_) hw _
  --> t : ℕ  ⊢ IsLinearMap ℝ fun ξ => p.sol (gain • ξ ∘ Sum.inl) (p.inject (ξ ∘ Sum.inr)) t
  have k {X : (Fin n ⊕ Fin (p.len * n) → ℝ) → Fin n → ℝ} (h : ∀ (a b : ℝ) x y, X (a • x + b • y) = a • X x + b • X y) :
    IsLinearMap ℝ X := ⟨by simpa using h 1 1, fun a x => by simpa using h a 0 x x⟩
  refine k fun a b x y => ?_
  --> a b : ℝ;  x y : Fin n ⊕ Fin (p.len * n) → ℝ
  --> ⊢ p.sol (gain • (a • x + b • y) ∘ Sum.inl) (p.inject ((a • x + b • y) ∘ Sum.inr)) t = a • p.sol (gain • x ∘ Sum.inl) (p.inject (x ∘ Sum.inr)) t + b • p.sol (gain • y ∘ Sum.inl) (p.inject (y ∘ Sum.inr)) t
  rw [← sol_linear]
  --> ⊢ … = p.sol (a • gain • x ∘ Sum.inl + b • gain • y ∘ Sum.inl) (a • p.inject (x ∘ Sum.inr) + b • p.inject (y ∘ Sum.inr)) t
  congr 1 <;> ext
  --> x✝ : Fin n
  --> ⊢ (gain • (a • x + b • y) ∘ Sum.inl) x✝ = (a • gain • x ∘ Sum.inl + b • gain • y ∘ Sum.inl) x✝
  · dsimp; /-> ⊢ gain * (a * x (Sum.inl x✝) + b * y (Sum.inl x✝)) = a * (gain * x (Sum.inl x✝)) + b * (gain * y (Sum.inl x✝)) -/ ring
  --> x✝ : Fin n
  --> ⊢ p.inject ((a • x + b • y) ∘ Sum.inr) x✝¹ x✝ = (a • p.inject (x ∘ Sum.inr) + b • p.inject (y ∘ Sum.inr)) x✝¹ x✝
  · dsimp [inject]; /-> ⊢ (if h : x✝¹ * n + ↑x✝ < p.len * n then p.amp x✝¹ ↑x✝ * (a * x (Sum.inr ⟨x✝¹ * n + ↑x✝, h⟩) + b * y (Sum.inr ⟨x✝¹ * n + ↑x✝, h⟩)) else 0) = (a * if h : x✝¹ * n + ↑x✝ < p.len * n then p.amp x✝¹ ↑x✝ * x (Sum.inr ⟨x✝¹ * n + ↑x✝, h⟩) else 0) + b * if h : x✝¹ * n + ↑x✝ < p.len * n then p.amp x✝¹ ↑x✝ * y (Sum.inr ⟨x✝¹ * n + ↑x✝, h⟩) else 0 -/ split_ifs <;> ring

#pace
theorem form_input (g : Fin n → ℝ) : p.form 10 w (Sum.elim ((10⁻¹ : ℝ) • g) 0) = p.size w (p.sol g 0) := by
  unfold form inject; simp; /-> ⊢ p.size w (p.sol g fun t i => 0) = p.size w (p.sol g 0) -/ rfl

#pace
/-- A run with rounding errors is an exact run with slightly different noise. -/
theorem exists_noise {z : ℕ → ℝ} {δ : ℝ}
    (h : ∀ t < p.len, ∀ i, ∃ ρ, |ρ| ≤ δ ∧ x t i = p.step g x t i + p.amp t i * (z (t * n + i) + ρ)) :
    ∃ ρ, ρ ⬝ᵥ ρ ≤ (p.len * n : ℕ) * δ ^ 2 ∧ ∀ w, p.size w x = p.size w (p.sol g (p.inject ((fun k : Fin _ => z k) + ρ))) := by
  choose! ρ h1 h2 using h
  --> ρ : ℕ → Fin n → ℝ;  h1 : ∀ t < p.len, ∀ (i : Fin n), |ρ t i| ≤ δ
  --> h2 : ∀ t < p.len, ∀ (i : Fin n), x t i = p.step g x t i + p.amp t ↑i * (z (t * n + ↑i) + ρ t i)
  refine ⟨fun k => ρ k.divNat k.modNat, dot_le_card fun k => h1 _ k.divNat.2 _, fun w => sum_congr rfl fun t ht => ?_⟩
  --> w : ℕ → ℝ;  t : ℕ;  ht : t ∈ range p.len
  --> ⊢ w t * x t ⬝ᵥ x t = w t * p.sol g (p.inject ((fun k => z ↑k) + fun k => ρ (↑k.divNat) k.modNat)) t ⬝ᵥ p.sol g (p.inject ((fun k => z ↑k) + fun k => ρ (↑k.divNat) k.modNat)) t
  rw [← p.eq_sol (x := x) (fun t ht => funext fun i => ?_) (mem_range.1 ht)]
  --> ht✝ : t✝ ∈ range p.len;  ht : t < p.len;  i : Fin n
  --> ⊢ x t i = (p.step g x t + p.inject ((fun k => z ↑k) + fun k => ρ (↑k.divNat) k.modNat) t) i
  have : t * n + i < p.len * n := by linarith [i.2, Nat.mul_le_mul_right n (Nat.add_one_le_of_lt ht)]
  rw [h2 t ht, Pi.add_apply, inject, dif_pos this]
  --> ⊢ p.step g x t i + p.amp t ↑i * (z (t * n + ↑i) + ρ t i) = p.step g x t i + p.amp t ↑i * … ⟨t * n + ↑i, this⟩
  simp [Fin.modNat, Nat.mod_eq_of_lt, add_comm (t * n), Nat.add_mul_div_right _ _ i.pos, Nat.div_eq_of_lt]

#pace
theorem computes {W : Word} (ht : t < p.T) (h : W.src p.code (t, 2) = some (0, 2)) : p.Computes t (W.eval p.ops) := by
  intro g j
  --> g : Fin n → ℝ;  j : ℕ  ⊢ p.sol g 0 (j * p.T + t) = Word.eval p.ops W *ᵥ p.sol g 0 (j * p.T)
  let X (t : ℕ) := p.sol g 0 (j * p.T + t)
  let Y (t k : ℕ) := p.ops (p.code t 4) (p.code t k) *ᵥ X (t - 1 - (t - 1 - p.code t (k + 2)))
  have e (t : ℕ) (ht : t + 1 < p.T) : X (t + 1) = ∑ k ∈ range (p.code (t + 1) 5), Y (t + 1) k := by
    refine (p.sol_eq (t := j * p.T + (t + 1))).trans ((add_zero _).trans ?_)
    --> ⊢ p.step g (p.sol g 0) (j * p.T + (t + 1)) = ∑ k ∈ range (p.code (t + 1) 5), Y (t + 1) k
    rw [step, if_neg (by omega), Nat.mul_add_mod_of_lt ht, if_neg t.add_one_ne_zero]
    --> ⊢ p.body (p.sol g 0) (j * p.T + (t + 1)) (t + 1) = ∑ k ∈ range (p.code (t + 1) 5), Y (t + 1) k
    refine sum_congr rfl fun k _ => ?_
    --> k : ℕ;  x✝ : k ∈ range (p.code (t + 1) 5)
    --> ⊢ p.ops (p.code (t + 1) 4) (p.code (t + 1) k) *ᵥ p.sol g 0 (j * p.T + (t + 1) - (t + 1 - 1 - p.code (t + 1) (k + 2) + 1)) = Y (t + 1) k
    dsimp only [Y, X]; congr 2; /-> ⊢ j * p.T + (t + 1) - … = j * p.T + (t + 1 - 1 - (t + 1 - 1 - p.code (t + 1) (k + 2))) -/ omega
  let v (a : ℕ × ℕ) := if a.2 = 2 then X a.1 else Y a.1 (a.2 % 2)
  suffices ∀ a b, a.1 < p.T → W.src p.code a = some b → b.1 < p.T ∧ v a = W.eval p.ops *ᵥ v b from (this _ _ ht h).2
  --> ⊢ ∀ (a b : ℕ × ℕ), a.1 < p.T → Word.src p.code W a = some b → b.1 < p.T ∧ v a = Word.eval p.ops W *ᵥ v b
  clear h
  induction W with intro a b ha h
  --> a b : ℕ × ℕ;  ha : a.1 < p.T;  h : Word.src p.code Word.one a = some b
  --> ⊢ b.1 < p.T ∧ v a = Word.eval p.ops Word.one *ᵥ v b
  | one => cases h; /-> ⊢ a.1 < p.T ∧ v a = Word.eval p.ops Word.one *ᵥ v a -/ exact ⟨ha, (one_mulVec _).symm⟩
  | mul A B i1 i2 =>
    --> A B : Word
    --> i1 : ∀ (a b : ℕ × ℕ), a.1 < p.T → Word.src p.code A a = some b → b.1 < p.T ∧ v a = Word.eval p.ops A *ᵥ v b
    --> i2 : ∀ (a b : ℕ × ℕ), a.1 < p.T → Word.src p.code B a = some b → b.1 < p.T ∧ v a = Word.eval p.ops B *ᵥ v b
    --> a b : ℕ × ℕ;  ha : a.1 < p.T;  h : Word.src p.code (A.mul B) a = some b
    --> ⊢ b.1 < p.T ∧ v a = Word.eval p.ops (A.mul B) *ᵥ v b
    obtain ⟨c, h1, h2⟩ := Option.bind_eq_some_iff.1 h
    --> c : ℕ × ℕ;  h1 : Word.src p.code A a = some c;  h2 : Word.src p.code B c = some b
    obtain ⟨h3, h4⟩ := i1 _ _ ha h1
    --> h3 : c.1 < p.T;  h4 : v a = Word.eval p.ops A *ᵥ v c
    exact (i2 _ _ h3 h2).imp_right fun h5 => by rw [h4, h5, mulVec_mulVec, Word.eval]
  | op m q =>
    --> m q : ℕ;  a b : ℕ × ℕ;  ha : a.1 < p.T;  h : Word.src p.code (Word.op m q) a = some b
    --> ⊢ b.1 < p.T ∧ v a = Word.eval p.ops (Word.op m q) *ᵥ v b
    obtain ⟨_ | t, k⟩ := a
    --> k : ℕ;  ha : (0, k).1 < p.T;  h : Word.src p.code (Word.op m q) (0, k) = some b
    --> ⊢ b.1 < p.T ∧ v (0, k) = Word.eval p.ops (Word.op m q) *ᵥ v b
    · cases h
    --> ht : t✝ < p.T;  k : ℕ;  ha : (t + 1, k).1 < p.T
    --> h : Word.src p.code (Word.op m q) (t + 1, k) = some b
    --> ⊢ b.1 < p.T ∧ v (t + 1, k) = Word.eval p.ops (Word.op m q) *ᵥ v b
    obtain ⟨⟨rfl, rfl, h1⟩, ⟨⟩⟩ := Option.ite_none_right_eq_some.1 h
    --> h1 : k = 2 → p.code (t + 1) 5 = 1
    --> h : Word.src p.code (Word.op (p.code (t + 1) 4) (p.code (t + 1) (k % 2))) (t + 1, k) = some (t - (t - p.code (t + 1) (k % 2 + 2)), 2)
    --> ⊢ (t - (t - p.code (t + 1) (k % 2 + 2)), 2).1 < p.T ∧ v (t + 1, k) = Word.eval p.ops (Word.op (p.code (t + 1) 4) (p.code (t + 1) (k % 2))) *ᵥ v (t - (t - p.code (t + 1) (k % 2 + 2)), 2)
    refine ⟨by dsimp at ha ⊢; omega, ite_eq_right_iff.2 fun hk => ?_⟩
    --> hk : (t + 1, k).2 = 2  ⊢ X (t + 1, k).1 = Y (t + 1, k).1 ((t + 1, k).2 % 2)
    rw [e t ha, h1 hk, sum_range_one, hk]
  | add A B i1 i2 =>
    --> A B : Word
    --> i1 : ∀ (a b : ℕ × ℕ), a.1 < p.T → Word.src p.code A a = some b → b.1 < p.T ∧ v a = Word.eval p.ops A *ᵥ v b
    --> i2 : ∀ (a b : ℕ × ℕ), a.1 < p.T → Word.src p.code B a = some b → b.1 < p.T ∧ v a = Word.eval p.ops B *ᵥ v b
    --> a b : ℕ × ℕ;  ha : a.1 < p.T;  h : Word.src p.code (A.add B) a = some b
    --> ⊢ b.1 < p.T ∧ v a = Word.eval p.ops (A.add B) *ᵥ v b
    obtain ⟨_ | t, k⟩ := a
    --> k : ℕ;  ha : (0, k).1 < p.T;  h : Word.src p.code (A.add B) (0, k) = some b
    --> ⊢ b.1 < p.T ∧ v (0, k) = Word.eval p.ops (A.add B) *ᵥ v b
    · cases h
    --> ht : t✝ < p.T;  k : ℕ;  ha : (t + 1, k).1 < p.T;  h : Word.src p.code (A.add B) (t + 1, k) = some b
    --> ⊢ b.1 < p.T ∧ v (t + 1, k) = Word.eval p.ops (A.add B) *ᵥ v b
    obtain ⟨h1, h2⟩ := Option.filter_eq_some_iff.1 h
    --> h1 : Word.src p.code A (t + 1, 0) = some b
    --> h2 : decide (k = 2 ∧ p.code (t + 1) 5 = 2 ∧ Word.src p.code B (t + 1, 1) = some b) = true
    obtain ⟨rfl, h2, h3⟩ := of_decide_eq_true h2
    --> ha : (t + 1, 2).1 < p.T;  h : Word.src p.code (A.add B) (t + 1, 2) = some b
    --> h2✝ : decide (2 = 2 ∧ p.code (t + 1) 5 = 2 ∧ Word.src p.code B (t + 1, 1) = some b) = true
    --> h2 : p.code (t + 1) 5 = 2;  h3 : Word.src p.code B (t + 1, 1) = some b
    --> ⊢ b.1 < p.T ∧ v (t + 1, 2) = Word.eval p.ops (A.add B) *ᵥ v b
    refine (i1 (_, 0) _ ha h1).imp_right fun h4 => (e t ha).trans ?_
    --> h4 : v (t + 1, 0) = Word.eval p.ops A *ᵥ v b
    --> ⊢ ∑ k ∈ range (p.code (t + 1) 5), Y (t + 1) k = Word.eval p.ops (A.add B) *ᵥ v b
    rw [Word.eval, add_mulVec, ← h4, ← (i2 (_, 1) _ ha h3).2, h2, sum_range_succ, sum_range_one]
    --> ⊢ Y (t + 1) 0 + Y (t + 1) 1 = v (t + 1, 0) + v (t + 1, 1)
    rfl

#pace
theorem sol_zero : p.sol g 0 0 = g := p.sol_eq.trans (add_zero _)

def poly (j : ℕ) (x : ℝ) : ℝ := ∏ l ∈ range j, (p.root l - p.γ * x)

/-- A lower bound on `poly ^ 2`, below `x` if `σ = 1` and above it if `σ = -1`. -/
def low (j : ℕ) (σ x : ℝ) : ℝ := ∏ l ∈ range j, max 0 (σ * (p.root l - p.γ * x)) ^ 2

variable {p}

#pace
theorem Computes.coeff (h : p.Computes (p.T - 1) M) (b : Eigen M) (k : Fin n) (j : ℕ) :
    b.vec k ⬝ᵥ p.sol g 0 (j * p.T) = p.poly j (b.val k) * (b.vec k ⬝ᵥ g) := by
  induction j with
  --> ⊢ b.vec k ⬝ᵥ p.sol g 0 (0 * p.T) = p.poly 0 (b.val k) * b.vec k ⬝ᵥ g
  | zero => simp [sol_zero, poly]
  | succ j ih =>
    --> ih : b.vec k ⬝ᵥ p.sol g 0 (j * p.T) = p.poly j (b.val k) * b.vec k ⬝ᵥ g
    --> ⊢ b.vec k ⬝ᵥ p.sol g 0 ((j + 1) * p.T) = p.poly (j + 1) (b.val k) * b.vec k ⬝ᵥ g
    have := p.pos
    --> this : 0 < p.T
    rw [sol_eq, step, if_neg (by positivity), if_pos (Nat.mul_mod_left _ _), Nat.mul_div_cancel _ this, add_one_mul,
      Nat.add_sub_cancel, Nat.add_sub_cancel, Nat.add_sub_assoc this, h, poly, prod_range_succ, ← poly]
    --> ⊢ b.vec k ⬝ᵥ (p.root j • p.sol g 0 (j * p.T) - p.γ • M *ᵥ p.sol g 0 (j * p.T) + 0 (j * p.T + p.T)) = p.poly j (b.val k) * (p.root j - p.γ * b.val k) * b.vec k ⬝ᵥ g
    simp only [Pi.zero_apply, add_zero, dotProduct_sub, dotProduct_smul, b.coeff, ih, smul_eq_mul]; /-> ⊢ p.root j * (p.poly j (b.val k) * b.vec k ⬝ᵥ g) - p.γ * (b.val k * (p.poly j (b.val k) * b.vec k ⬝ᵥ g)) = … -/ ring

#pace
theorem low_nonneg (j : ℕ) (σ x : ℝ) : 0 ≤ p.low j σ x := by unfold low; /-> ⊢ 0 ≤ ∏ l ∈ range j, max 0 (σ * (p.root l - p.γ * x)) ^ 2 -/ positivity

#pace
theorem low_le {σ : ℝ} (hσ : |σ| = 1) (j : ℕ) (x : ℝ) : p.low j σ x ≤ p.poly j x ^ 2 := by
  rw [poly, ← prod_pow]
  --> ⊢ p.low j σ x ≤ ∏ x_1 ∈ range j, (p.root x_1 - p.γ * x) ^ 2
  refine prod_le_prod (fun _ _ => sq_nonneg _) fun l _ => ?_
  --> l : ℕ;  x✝ : l ∈ range j  ⊢ max 0 (σ * (p.root l - p.γ * x)) ^ 2 ≤ (p.root l - p.γ * x) ^ 2
  grw [max_le (abs_nonneg _) (le_abs_self _), abs_mul, hσ, one_mul, sq_abs]

#pace
theorem low_mono (hγ : 0 ≤ p.γ) {σ x y : ℝ} (h : σ * y ≤ σ * x) (j : ℕ) : p.low j σ x ≤ p.low j σ y := by
  unfold low
  --> ⊢ ∏ l ∈ range j, max 0 (σ * (p.root l - p.γ * x)) ^ 2 ≤ ∏ l ∈ range j, max 0 (σ * (p.root l - p.γ * y)) ^ 2
  gcongr ∏ l ∈ _, max 0 ?_ ^ 2
  --> l : ℕ;  a✝ : l ∈ range j  ⊢ σ * (p.root l - p.γ * x) ≤ σ * (p.root l - p.γ * y)
  linear_combination p.γ * h

/-- No unit input makes the weighted size exceed `bound`. -/
def Capped (p : Loop n) (w : ℕ → ℝ) (bound : ℝ) : Prop := ∀ g, g ⬝ᵥ g = 1 → p.size w (p.sol g 0) ≤ bound

#pace
theorem Capped.side (h : p.Capped w bound) (hw : ∀ t, 0 ≤ w t) (hM : p.Computes (p.T - 1) M) (hs : Mᵀ = M) (hγ : 0 ≤ p.γ)
    {j : ℕ} {σ s : ℝ} (hσ : |σ| = 1) (hj : j * p.T < p.len) (hb : bound < w (j * p.T) * p.low j σ s) :
    (σ * s) • 1 ≤ σ • M := by
  have b := eigen hs
  --> b : Eigen M
  refine le_of_eigen b fun k => le_of_not_ge fun hk => hb.not_ge ?_
  --> k : Fin n;  hk : σ * b.val k ≤ σ * s  ⊢ w (j * p.T) * p.low j σ s ≤ bound
  have := hw (j * p.T)
  --> this : 0 ≤ w (j * p.T)
  grw [low_mono hγ hk, low_le hσ, ← h _ (b.norm k)]
  --> ⊢ w (j * p.T) * p.poly j (b.val k) ^ 2 ≤ p.size w (p.sol (b.vec k) 0)
  refine le_of_eq_of_le ?_ (single_le_sum (fun t _ => mul_nonneg (hw t) (dot_self_nonneg (p.sol _ 0 t))) (mem_range.2 hj))
  --> ⊢ … = w (j * p.T) * p.sol (b.vec k) 0 (j * p.T) ⬝ᵥ p.sol (b.vec k) 0 (j * p.T)
  simp [b.norm_sq (p.sol _ _ _), hM.coeff b, b.orth]

def slope (p : Loop n) (t₂ : ℕ) (w : ℕ → ℝ) (x : ℝ) : ℝ :=
  ∑ j ∈ range (p.len / p.T + 1), (w (j * p.T + t₂) + w (j * p.T + (p.T - 1)) * x) * p.low j (-1) x

#pace
theorem slope_mono (hγ : 0 ≤ p.γ) (hw : ∀ t, 0 ≤ w t) {x y : ℝ} (hy : 0 ≤ y) (h : x ≤ y) : p.slope t₂ w x ≤ p.slope t₂ w y :=
  sum_le_sum fun j _ => mul_le_mul (add_le_add le_rfl (mul_le_mul_of_nonneg_left h (hw _))) (low_mono hγ (by linarith) j)
    (low_nonneg ..) (add_nonneg (hw _) (mul_nonneg (hw _) hy))

#pace
theorem Gram.psd (h : p.Gram t₁ t₂ ω M) : M.PosSemidef := by
  obtain ⟨-, -, h, -, K₁, K₂, -, -, rfl⟩ := h
  --> h : 0 ≤ ω;  K₁ K₂ : Matrix (Fin n) (Fin n) ℝ  ⊢ (ω • (K₁ᵀ * K₁) + K₂ᵀ * K₂).PosSemidef
  exact ((posSemidef_conjTranspose_mul_self K₁).smul h).add (posSemidef_conjTranspose_mul_self K₂)

#pace
theorem Gram.val_nonneg (h : p.Gram t₁ t₂ ω M) (b : Eigen M) (k : Fin n) : 0 ≤ b.val k :=
  b.quad_vec k ▸ (psd_iff.1 h.psd).2 _

#pace
theorem Gram.le_size (h : p.Gram t₁ t₂ ω M) (hw : p.Weights t₁ t₂ ω w) (b : Eigen M) (g : Fin n → ℝ) :
    ∑ k, b.val k * p.slope t₂ w (b.val k) * (b.vec k ⬝ᵥ g) ^ 2 ≤ p.size w (p.sol g 0) := by
  have h0 := h.val_nonneg b
  --> h0 : ∀ (k : Fin n), 0 ≤ b.val k
  obtain ⟨h1, h2, -, hM, K₁, K₂, h3, h4, e⟩ := h
  --> h1 : t₁ < t₂;  h2 : t₂ < p.T - 1;  hM : p.Computes (p.T - 1) M;  K₁ K₂ : Matrix (Fin n) (Fin n) ℝ
  --> h3 : p.Computes t₁ K₁;  h4 : p.Computes t₂ K₂;  e : M = ω • (K₁ᵀ * K₁) + K₂ᵀ * K₂
  rw [size, sum_subset (range_mono (Nat.lt_mul_div_succ p.len p.pos).le) fun t _ ht => by
    --> t : ℕ;  x✝ : t ∈ range (p.T * (p.len / p.T + 1));  ht : t ∉ range p.len
    --> ⊢ w t * p.sol g 0 t ⬝ᵥ p.sol g 0 t = 0
    rw [hw.zero t (mem_range.not.1 ht), zero_mul], mul_comm p.T, sum_range_mul]
  --> ⊢ … ≤ ∑ j ∈ range (p.len / p.T + 1), ∑ t ∈ range p.T, w (j * p.T + t) * p.sol g 0 (j * p.T + t) ⬝ᵥ p.sol g 0 (j * p.T + t)
  simp only [slope, mul_sum, sum_mul]
  --> ⊢ ∑ x, ∑ i ∈ range (p.len / p.T + 1), b.val x * ((w (i * p.T + t₂) + w (i * p.T + (p.T - 1)) * b.val x) * p.low i (-1) (b.val x)) * (b.vec x ⬝ᵥ g) ^ 2 ≤ …
  refine sum_comm.trans_le (sum_le_sum fun j hj => le_trans ?_ (sum_le_sum_of_subset_of_nonneg (s := {t₁, t₂, p.T - 1})
    (by grind) fun _ _ _ => mul_nonneg (hw.nonneg _) (dot_self_nonneg _)))
  --> j : ℕ;  hj : j ∈ range (p.len / p.T + 1)
  --> ⊢ ∑ x, b.val x * ((w (j * p.T + t₂) + w (j * p.T + (p.T - 1)) * b.val x) * p.low j (-1) (b.val x)) * (b.vec x ⬝ᵥ g) ^ 2 ≤ ∑ i ∈ {t₁, t₂, p.T - 1}, w (j * p.T + i) * p.sol g 0 (j * p.T + i) ⬝ᵥ p.sol g 0 (j * p.T + i)
  have e1 (x) : x ⬝ᵥ M *ᵥ x = ω * (K₁ *ᵥ x ⬝ᵥ K₁ *ᵥ x) + K₂ *ᵥ x ⬝ᵥ K₂ *ᵥ x := by
    simp only [e, add_mulVec, smul_mulVec, dotProduct_add, dotProduct_smul, ← mulVec_mulVec, dot_mulVec _ x,
      transpose_transpose, smul_eq_mul]
  rw [sum_insert (by simp; omega), sum_pair h2.ne, h3, h4, hM]
  --> ⊢ … ≤ w (j * p.T + t₁) * K₁ *ᵥ p.sol g 0 (j * p.T) ⬝ᵥ K₁ *ᵥ p.sol g 0 (j * p.T) + (w (j * p.T + t₂) * K₂ *ᵥ p.sol g 0 (j * p.T) ⬝ᵥ K₂ *ᵥ p.sol g 0 (j * p.T) + w (j * p.T + (p.T - 1)) * M *ᵥ p.sol g 0 (j * p.T) ⬝ᵥ M *ᵥ p.sol g 0 (j * p.T))
  have e2 := (hM.coeff (g := g) b · j)
  --> e2 : ∀ (x : Fin n), b.vec x ⬝ᵥ p.sol g 0 (j * p.T) = p.poly j (b.val x) * b.vec x ⬝ᵥ g
  generalize p.sol g 0 (j * p.T) = x at *
  --> x : Fin n → ℝ;  e2 : ∀ (x_1 : Fin n), b.vec x_1 ⬝ᵥ x = p.poly j (b.val x_1) * b.vec x_1 ⬝ᵥ g
  --> ⊢ … ≤ w (j * p.T + t₁) * K₁ *ᵥ x ⬝ᵥ K₁ *ᵥ x + (w (j * p.T + t₂) * K₂ *ᵥ x ⬝ᵥ K₂ *ᵥ x + w (j * p.T + (p.T - 1)) * M *ᵥ x ⬝ᵥ M *ᵥ x)
  trans w (j * p.T + t₂) * (x ⬝ᵥ M *ᵥ x) + w (j * p.T + (p.T - 1)) * (M *ᵥ x ⬝ᵥ M *ᵥ x)
  --> ⊢ … ≤ w (j * p.T + t₂) * x ⬝ᵥ M *ᵥ x + …
  · simp only [b.quad, b.norm_sq, b.coeff, e2, mul_sum, ← sum_add_distrib]
    --> ⊢ … ≤ ∑ x, (w (j * p.T + t₂) * (b.val x * (p.poly j (b.val x) * b.vec x ⬝ᵥ g) ^ 2) + w (j * p.T + (p.T - 1)) * (b.val x * (p.poly j (b.val x) * b.vec x ⬝ᵥ g)) ^ 2)
    refine sum_le_sum fun k _ => ?_
    --> k : Fin n;  x✝ : k ∈ univ
    --> ⊢ b.val k * ((w (j * p.T + t₂) + w (j * p.T + (p.T - 1)) * b.val k) * p.low j (-1) (b.val k)) * (b.vec k ⬝ᵥ g) ^ 2 ≤ w (j * p.T + t₂) * (b.val k * (p.poly j (b.val k) * b.vec k ⬝ᵥ g) ^ 2) + w (j * p.T + (p.T - 1)) * (b.val k * (p.poly j (b.val k) * b.vec k ⬝ᵥ g)) ^ 2
    have := h0 k; have := hw.nonneg (j * p.T + t₂); have := hw.nonneg (j * p.T + (p.T - 1))
    --> this✝¹ : 0 ≤ b.val k;  this✝ : 0 ≤ w (j * p.T + t₂);  this : 0 ≤ w (j * p.T + (p.T - 1))
    grw [low_le (by simp)]
    --> ⊢ b.val k * (… * p.poly j (b.val k) ^ 2) * (b.vec k ⬝ᵥ g) ^ 2 ≤ …
    exact le_of_eq (by ring)
  --> ⊢ w (j * p.T + t₂) * x ⬝ᵥ M *ᵥ x + … ≤ w (j * p.T + t₁) * K₁ *ᵥ x ⬝ᵥ K₁ *ᵥ x + (w (j * p.T + t₂) * K₂ *ᵥ x ⬝ᵥ K₂ *ᵥ x + w (j * p.T + (p.T - 1)) * M *ᵥ x ⬝ᵥ M *ᵥ x)
  · rw [e1]; /-> ⊢ w (j * p.T + t₂) * (ω * K₁ *ᵥ x ⬝ᵥ K₁ *ᵥ x + K₂ *ᵥ x ⬝ᵥ K₂ *ᵥ x) + … ≤ … -/ linarith [mul_le_mul_of_nonneg_right (hw.le j (mem_range.1 hj)) (dot_self_nonneg (K₁ *ᵥ x))]

#pace
theorem Gram.laplace (h : p.Gram t₁ t₂ ω M) {c pt : ℕ → ℝ} (hw : p.Weights t₁ t₂ ω w) (hc : p.Weights t₁ t₂ ω c)
    (hγ : 0 ≤ p.γ) (hb : p.Capped c bound) {G : ℕ} {θ η ε err : ℝ} (h0 : 0 < η) (h1 : η ≤ 1)
    (he : ∀ ρ, ρ ⬝ᵥ ρ ≤ ε ^ 2 → p.form 10 w ρ ≤ err) (p0 : pt 0 = 0) (p1 : 0 ≤ pt G)
    (p2 : bound < pt G * p.slope t₂ c (pt G))
    (p3 : ∀ i < G, Real.exp (θ * pt (i + 1)) ≤ 1 + pt (i + 1) * ((1 - η) * p.slope t₂ w (pt i))) :
    Laplace (Out (p.form 10 w) ε) (θ * M.trace - err / η) := by
  have b := eigen (psd_iff.1 h.psd).1
  --> b : Eigen M
  have h2 := h.val_nonneg b
  --> h2 : ∀ (k : Fin n), 0 ≤ b.val k
  have h3 := sub_nonneg.2 h1
  --> h3 : 0 ≤ 1 - η
  have h4 (k) : b.val k < pt G := lt_of_not_ge fun hk => p2.not_ge <| by
    --> k : Fin n;  hk : pt G ≤ b.val k  ⊢ pt G * p.slope t₂ c (pt G) ≤ bound
    refine (mul_le_mul hk (slope_mono hγ hc.nonneg (h2 k) hk) (sum_nonneg fun _ _ => ?_) (h2 k)).trans ?_
    --> x✝ : x✝¹ ∈ range (p.len / p.T + 1)
    --> ⊢ 0 ≤ (c (x✝¹ * p.T + t₂) + c (x✝¹ * p.T + (p.T - 1)) * pt G) * p.low x✝¹ (-1) (pt G)
    · exact mul_nonneg (add_nonneg (hc.nonneg _) (mul_nonneg (hc.nonneg _) p1)) (low_nonneg ..)
    --> ⊢ b.val k * p.slope t₂ c (b.val k) ≤ bound
    · simpa [b.orth] using (h.le_size hc b _).trans (hb _ (b.norm k))
  simp only [b.trace_eq, b.quad_vec, mul_sum]
  --> ⊢ Laplace (Out (p.form 10 w) ε) (∑ i, θ * b.val i - err / η)
  refine (p.isQuad 10 hw.nonneg).laplace b h0 h1 he fun g => ?_
  --> g : Fin n → ℝ
  --> ⊢ ∑ k, Real.exp (θ * b.val k) * (b.vec k ⬝ᵥ g) ^ 2 ≤ g ⬝ᵥ g + (1 - η) * p.form 10 w (10⁻¹ • g ⊕ᵥ 0)
  grw [form_input, ← h.le_size hw b, b.norm_sq, mul_sum, ← sum_add_distrib]
  --> ⊢ … ≤ ∑ x, ((b.vec x ⬝ᵥ g) ^ 2 + (1 - η) * (b.val x * p.slope t₂ w (b.val x) * (b.vec x ⬝ᵥ g) ^ 2))
  refine sum_le_sum fun k _ => ?_
  --> k : Fin n;  x✝ : k ∈ univ
  --> ⊢ … ≤ (b.vec k ⬝ᵥ g) ^ 2 + (1 - η) * (b.val k * p.slope t₂ w (b.val k) * (b.vec k ⬝ᵥ g) ^ 2)
  grw [exp_le_of_grid (f := fun x => (1 - η) * p.slope t₂ w x) (h2 k) (p0 ▸ h2 k) (h4 k)
    (fun i hi => mul_le_mul_of_nonneg_left (slope_mono hγ hw.nonneg (h2 k) hi) h3) p3]
  --> ⊢ (1 + b.val k * ((1 - η) * p.slope t₂ w (b.val k))) * (b.vec k ⬝ᵥ g) ^ 2 ≤ …
  exact le_of_eq (by ring)

end Loop

end

end DG.Cert

end

section -- Cert.Words


/-! The words that the programs apply. cert/words.py reads this file and compiles them. -/

namespace DG.Cert.Word

instance : Mul Word := ⟨mul⟩
instance : Add Word := ⟨add⟩

/-- `-q` is the operator `q` restricted to the rows of one label. -/
instance : Neg Word := ⟨fun | op _ q => op 1 q | w => w⟩

def ic := op 0 0
def ic2 := op 0 1
def wt := op 0 2
def wic2 := op 0 3
def wnu := op 0 4
def pp := op 0 5
def ee := op 0 6
def p0 := op 0 7
def d0 := op 0 8
def nc2 := op 0 9
def I := op 0 10
def N := op 0 11
def ns := op 0 12
def f0 := op 0 13
def B := op 0 14
def L := op 0 15
def Lt := op 0 16
def Sh := op 0 17
def f1 := op 0 18
def dD := op 0 19
def nμ := op 0 20
def nx := op 0 21
def cc := op 0 22
def D := op 0 23
def Dκ := op 0 24

def FS := (f0 + f1) * Sh * (f0 + f1)
def SD := FS * D
def DS := Dκ * FS
def P := I + I * B * -pp * -B
def T := I + I * B * -ic2 * -L * -wic2 * -B
def Tt := I + I * B * -wic2 * -Lt * -ic2 * -B
def J (z : Bool) := cond z (I + I * B * -ee * -B) one
def Ψ := (ic2 * L * (wt + wnu * Lt) + wic2 * Lt) * ic2
def E := ic * DS * (ic2 * dD + ic * SD * Ψ * DS * ic) * SD * ic
def S2 (z : Bool) := P * (I * T * Tt + nμ * J z * E * J z) * P
def R2 := ic * DS * ic * SD * ic2 * DS * ic * SD * ic + N * B * -ic2 * -B
def K1 (z : Bool) := P * J z * R2 * T
def F (z : Bool) := nx + I * S2 z
def K2 (z : Bool) := F z * K1 z
def V2 (z : Bool) := Tt * R2 * J z * P * (cc + I * F z * F z) * K1 z
def T0 := -I + -I * -L * -wt
def T0t := -I + -wt * -Lt
def Y0 := (I + I * L * wt) * (I + wt * Lt)
def S0 := -p0 * (-d0 * T0 * T0t * -d0 + -N * -ic * -B * ic * Y0 * ic * B * -ic) * -p0 + -ns
def R0 := -ic * -B * I * B * -ic + -nc2
def K0 := -p0 * R0 * T0
def V0 := T0t * R0 * -p0 * K0
def AF (z : Bool) := ic * cond z B FS * ic

def main (z : Bool) := [V2 z, V0, S2 z, S0, R0, AF z]
def tap1 (z : Bool) := [K1 z, T0]
def tap2 (z : Bool) := [K2 z, K0]

variable {R : Type} [Semiring R] (ops : ℕ → ℕ → R)

#pace
theorem eval_mul (a b : Word) : (a * b).eval ops = a.eval ops * b.eval ops := rfl
#pace
theorem eval_add (a b : Word) : (a + b).eval ops = a.eval ops + b.eval ops := rfl
#pace
theorem eval_neg (q : ℕ) : (-op 0 q).eval ops = ops 1 q := rfl

end DG.Cert.Word

end

section -- Cert.Pos


/-! A strict supersolution makes the resolvent of a channel a positive map, and bounds it. -/

namespace DG.Cert

open Matrix MPS
open scoped MatrixOrder

noncomputable section

variable {n : Type} [Fintype n] [DecidableEq n] {lab : n → ℤ} {A D K P R S X Y Z : Matrix n n ℝ}

/-- The Frobenius inner product. -/
def ip : LinearMap.BilinForm ℝ (Matrix n n ℝ) :=
  LinearMap.mk₂ ℝ (fun X Y => (Xᵀ * Y).trace) (by simp [add_mul]) (by simp) (by simp [mul_add]) (by simp)

#pace
theorem ip_eq (X Y : Matrix n n ℝ) : ip X Y = (Xᵀ * Y).trace := rfl

#pace
theorem ip_flat (X Y : Matrix n n ℝ) : flat X ⬝ᵥ flat Y = ip X Y := flat_dot X Y

#pace
theorem ip_sum (X Y : Matrix n n ℝ) : ip X Y = ∑ i, ∑ j, X i j * Y i j := by rw [← ip_flat, flat_dot_sum]

#pace
theorem ip_comm (X Y : Matrix n n ℝ) : ip X Y = ip Y X := by simp only [ip_sum, mul_comm]

#pace
theorem ip_self_nonneg (X : Matrix n n ℝ) : 0 ≤ ip X X := ip_flat X X ▸ dot_self_nonneg _

#pace
theorem ip_sq_le (X Y : Matrix n n ℝ) : ip X Y ^ 2 ≤ ip X X * ip Y Y := by
  simpa only [← ip_flat, dotProduct, sq] using Finset.sum_mul_sq_le_sq_mul_sq .univ (flat X) (flat Y)

#pace
theorem ip_mul_left (X P Y : Matrix n n ℝ) : ip X (P * Y) = ip (Pᵀ * X) Y := by
  simp only [ip_eq, transpose_mul, transpose_transpose, mul_assoc]

#pace
theorem ip_mul_right (X P Y : Matrix n n ℝ) : ip X (Y * P) = ip (X * Pᵀ) Y := by
  simp only [ip_eq, transpose_mul, transpose_transpose, ← mul_assoc, trace_mul_cycle Xᵀ]

#pace
theorem ip_conj (X P Y Q : Matrix n n ℝ) : ip X (P * Y * Q) = ip (Pᵀ * X * Qᵀ) Y := by
  rw [ip_mul_right, ip_mul_left, mul_assoc]

#pace
theorem ip_had (w X Y : Matrix n n ℝ) : ip X (w ⊙ Y) = ip (w ⊙ X) Y := by
  simp only [← ip_flat, flat_dot_hadamard]

#pace
theorem pos_symm (h : 0 ≤ X) : Xᵀ = X := herm_iff.1 h.posSemidef.1

#pace
theorem pos_conj (h : 0 ≤ X) (P : Matrix n n ℝ) : 0 ≤ P * X * Pᵀ := star_right_conjugate_nonneg h P

#pace
theorem le_conj (h : X ≤ Y) (P : Matrix n n ℝ) : P * X * Pᵀ ≤ P * Y * Pᵀ :=
  star_right_conjugate_le_conjugate h P

#pace
theorem le_conj' (h : X ≤ Y) (hP : Pᵀ = P) : P * X * P ≤ P * Y * P := by simpa only [hP] using le_conj h P

#pace
theorem pos_conj' (h : 0 ≤ X) (hP : Pᵀ = P) : 0 ≤ P * X * P := by simpa only [hP] using pos_conj h P

#pace
theorem pos_gram (P : Matrix n n ℝ) : 0 ≤ P * Pᵀ := mul_star_self_nonneg P

#pace
theorem ip_nonneg (hX : 0 ≤ X) (hY : 0 ≤ Y) : 0 ≤ ip X Y := by
  simpa [ip_sum, dotProduct, mulVec] using (psd_iff.1 (hX.posSemidef.hadamard hY.posSemidef)).2 1

#pace
theorem isUnit_of_conj (h : 1 ≤ P * S * Pᵀ) : IsUnit P ∧ S.PosDef := by
  have h1 : (P * S * Pᵀ).PosDef := by simpa using PosDef.posSemidef_add h PosDef.one
  have h2 : IsUnit P := isUnit_of_mul_isUnit_left (isUnit_of_mul_isUnit_left h1.isUnit)
  exact ⟨h2, (Matrix.IsUnit.posDef_star_right_conjugate_iff h2).1 h1⟩

#pace
theorem eigen_sum (b : Eigen X) : ∑ k, vecMulVec (b.vec k) (b.vec k) = 1 := by
  rw [← b.complete]; ext i j; /-> i j : n  ⊢ (∑ k, vecMulVec (b.vec k) (b.vec k)) i j = ((of b.vec)ᵀ * of b.vec) i j -/ simp [Matrix.sum_apply, mul_apply, vecMulVec_apply]

#pace
/-- Schur's test for a positive map. -/
theorem schur (G : Module.End ℝ (Matrix n n ℝ)) (hs : ∀ X Y, ip X (G Y) = ip Y (G X))
    (hp : ∀ X, 0 ≤ X → 0 ≤ G X) (h : 1 ≤ P * S * Pᵀ) (hR : Rᵀ = R) :
    ip R (G R) ≤ (P * R * G S * R * Pᵀ).trace := by
  obtain ⟨Q, hQ⟩ := (isUnit_of_conj h).1.exists_left_inv
  --> Q : Matrix n n ℝ;  hQ : Q * P = 1
  have e (X : Matrix n n ℝ) : Q * (P * X * Pᵀ) * Qᵀ = X := by
    simp only [← mul_assoc, hQ, one_mul]; /-> ⊢ X * Pᵀ * Qᵀ = X -/ rw [mul_assoc, ← transpose_mul, hQ, transpose_one, mul_one]
  have b : Eigen (P * R * Pᵀ) := eigen (by simp [hR, mul_assoc])
  have hb (f : n → ℝ) : P * R * Pᵀ * ∑ k, f k • vecMulVec (b.vec k) (b.vec k) =
      ∑ k, (f k * b.val k) • vecMulVec (b.vec k) (b.vec k) := by
    simp only [Finset.mul_sum, Matrix.mul_smul, mul_vecMulVec, b.eig, smul_vecMulVec, smul_smul]
  have hb1 := hb fun _ => 1
  --> hb1 : P * R * Pᵀ * ∑ k, 1 • vecMulVec (b.vec k) (b.vec k) = ∑ k, (1 * b.val k) • vecMulVec (b.vec k) (b.vec k)
  simp only [one_smul, eigen_sum, mul_one, one_mul] at hb1
  --> hb1 : P * R * Pᵀ = ∑ x, b.val x • vecMulVec (b.vec x) (b.vec x)
  obtain ⟨W, hW, hf⟩ : ∃ W : n → Matrix n n ℝ, (∀ k, 0 ≤ W k) ∧
      ∀ f : n → ℝ, Q * (∑ k, f k • vecMulVec (b.vec k) (b.vec k)) * Qᵀ = ∑ k, f k • W k :=
    ⟨fun k => Q * vecMulVec (b.vec k) (b.vec k) * Qᵀ,
      fun k => pos_conj (posSemidef_vecMulVec_self_star (b.vec k)).nonneg Q,
      fun f => by simp only [Finset.mul_sum, Finset.sum_mul, Matrix.mul_smul, Matrix.smul_mul]⟩
  have h0 : ∑ k, W k ≤ S := by
    have := hf fun _ => 1
    --> this : (Q * ∑ k, 1 • vecMulVec (b.vec k) (b.vec k)) * Qᵀ = ∑ k, 1 • W k
    simp only [one_smul, eigen_sum] at this
    --> this : Q * 1 * Qᵀ = ∑ x, W x
    rw [← this, ← e S]; /-> ⊢ Q * 1 * Qᵀ ≤ Q * (P * S * Pᵀ) * Qᵀ -/ exact le_conj h Q
  have h1 : R = ∑ k, b.val k • W k := by rw [← hf, ← hb1, e]
  have h2 : R * Pᵀ * (R * Pᵀ)ᵀ = ∑ k, (b.val k * b.val k) • W k := by
    rw [← hf, ← hb, ← hb1, ← e (R * Pᵀ * _)]; /-> ⊢ Q * (P * (R * Pᵀ * (R * Pᵀ)ᵀ) * Pᵀ) * Qᵀ = Q * (P * R * Pᵀ * (P * R * Pᵀ)) * Qᵀ -/ simp [hR, mul_assoc]
  have h3 := ip_nonneg (pos_gram (R * Pᵀ)) (hp _ (sub_nonneg.2 h0))
  --> h3 : 0 ≤ (ip (R * Pᵀ * (R * Pᵀ)ᵀ)) (G (S - ∑ k, W k))
  rw [map_sub, map_sub, sub_nonneg] at h3
  --> h3 : (ip (R * Pᵀ * (R * Pᵀ)ᵀ)) (G (∑ k, W k)) ≤ (ip (R * Pᵀ * (R * Pᵀ)ᵀ)) (G S)
  refine le_trans ?_ (h3.trans_eq ?_)
  --> ⊢ (ip R) (G R) ≤ (ip (R * Pᵀ * (R * Pᵀ)ᵀ)) (G (∑ k, W k))
  · rw [h2]
    --> ⊢ (ip R) (G R) ≤ (ip (∑ k, (b.val k * b.val k) • W k)) (G (∑ k, W k))
    generalize b.val = r at h1
    --> r : n → ℝ;  h1 : R = ∑ k, r k • W k  ⊢ (ip R) (G R) ≤ (ip (∑ k, (r k * r k) • W k)) (G (∑ k, W k))
    rw [h1]
    --> ⊢ (ip (∑ k, r k • W k)) (G (∑ k, r k • W k)) ≤ (ip (∑ k, (r k * r k) • W k)) (G (∑ k, W k))
    simp only [map_sum, map_smul, LinearMap.sum_apply, LinearMap.smul_apply, smul_eq_mul, Finset.mul_sum]
    --> ⊢ ∑ x, ∑ i, r x * (r i * (ip (W i)) (G (W x))) ≤ ∑ x, ∑ x_1, r x_1 * r x_1 * (ip (W x_1)) (G (W x))
    refine le_of_mul_le_mul_left ?_ two_pos
    --> ⊢ 2 * ∑ x, ∑ i, r x * (r i * (ip (W i)) (G (W x))) ≤ 2 * ∑ x, ∑ x_1, r x_1 * r x_1 * (ip (W x_1)) (G (W x))
    rw [two_mul, two_mul]
    --> ⊢ … + ∑ x, ∑ i, r x * (r i * (ip (W i)) (G (W x))) ≤ … + ∑ x, ∑ x_1, r x_1 * r x_1 * (ip (W x_1)) (G (W x))
    nth_rw 3 [Finset.sum_comm]
    --> ⊢ … ≤ ∑ y, ∑ x, r y * r y * (ip (W y)) (G (W x)) + …
    simp only [← Finset.sum_add_distrib]
    --> ⊢ ∑ x, ∑ x_1, (r x * (r x_1 * (ip (W x_1)) (G (W x))) + r x * (r x_1 * (ip (W x_1)) (G (W x)))) ≤ ∑ x, ∑ x_1, (r x * r x * (ip (W x)) (G (W x_1)) + …)
    refine Finset.sum_le_sum fun k _ => Finset.sum_le_sum fun l _ => ?_
    --> k : n;  x✝¹ : k ∈ Finset.univ;  l : n;  x✝ : l ∈ Finset.univ
    --> ⊢ r k * (r l * (ip (W l)) (G (W k))) + r k * (r l * (ip (W l)) (G (W k))) ≤ r k * r k * (ip (W k)) (G (W l)) + r l * r l * (ip (W l)) (G (W k))
    rw [hs (W l)]
    --> ⊢ r k * (r l * (ip (W k)) (G (W l))) + r k * (r l * (ip (W k)) (G (W l))) ≤ r k * r k * (ip (W k)) (G (W l)) + r l * r l * (ip (W k)) (G (W l))
    linarith [mul_nonneg (ip_nonneg (hW k) (hp _ (hW l))) (sq_nonneg (r k - r l))]
  --> ⊢ (ip (R * Pᵀ * (R * Pᵀ)ᵀ)) (G S) = (P * R * G S * R * Pᵀ).trace
  · rw [ip_eq, mul_assoc _ R, trace_mul_comm _ (R * _)]; /-> ⊢ ((R * Pᵀ * (R * Pᵀ)ᵀ)ᵀ * G S).trace = (R * Pᵀ * (P * R * G S)).trace -/ simp [hR, mul_assoc]

#pace
theorem ch_apply (lab : n → ℤ) (A X : Matrix n n ℝ) : ch lab A X = same lab ⊙ (A * (same lab ⊙ X) * A) := rfl

#pace
theorem E0_flat (hA : Aᵀ = A) (X : Matrix n n ℝ) : E0 lab A *ᵥ flat X = flat (ch lab A X) := by
  rw [chan_mulVec, hA, ch_apply]

#pace
theorem ch_adj (hA : Aᵀ = A) (X Y : Matrix n n ℝ) : ip X (ch lab A Y) = ip Y (ch lab A X) := by
  rw [ch_apply, ip_had, ip_conj, ip_had, hA, ip_comm, ch_apply]

#pace
theorem ch_transpose (hA : Aᵀ = A) (X : Matrix n n ℝ) : (ch lab A X)ᵀ = ch lab A Xᵀ := by
  simp only [ch_apply, transpose_hadamard, transpose_mul, hA, same_symm, mul_assoc]

#pace
theorem ch_pos (hA : Aᵀ = A) (h : 0 ≤ X) : 0 ≤ ch lab A X :=
  (bd_psd lab (pos_conj' (bd_psd lab h.posSemidef).nonneg hA).posSemidef).nonneg

def gen (lab : n → ℤ) (A D : Matrix n n ℝ) : Module.End ℝ (Matrix n n ℝ) :=
  LinearMap.mulLeftRight ℝ (D, D) - ch lab A

#pace
theorem gen_apply (lab : n → ℤ) (A D X : Matrix n n ℝ) : gen lab A D X = D * X * D - ch lab A X := rfl

#pace
theorem exists_le_smul (hY : Y.PosDef) (hX : Xᵀ = X) : ∃ t : ℝ, 1 < t ∧ X ≤ t • Y := by
  obtain ⟨t, ht, h⟩ := exists_dom hY X
  --> t : ℝ;  ht : 0 < t;  h : Dom Y (t • X)
  refine ⟨1 + t⁻¹, by simpa, psd_iff.2 ⟨by simp [hX, herm_iff.1 hY.1], fun u => ?_⟩⟩
  --> u : n → ℝ  ⊢ 0 ≤ u ⬝ᵥ ((1 + t⁻¹) • Y - X) *ᵥ u
  have h1 := h u u
  --> h1 : 2 * u ⬝ᵥ (t • X) *ᵥ u ≤ u ⬝ᵥ Y *ᵥ u + u ⬝ᵥ Y *ᵥ u
  simp only [sub_mulVec, smul_mulVec, dotProduct_sub, dotProduct_smul, smul_eq_mul] at h1 ⊢
  --> h1 : 2 * (t * u ⬝ᵥ X *ᵥ u) ≤ u ⬝ᵥ Y *ᵥ u + u ⬝ᵥ Y *ᵥ u  ⊢ 0 ≤ (1 + t⁻¹) * u ⬝ᵥ Y *ᵥ u - u ⬝ᵥ X *ᵥ u
  have h2 : u ⬝ᵥ X *ᵥ u ≤ t⁻¹ * (u ⬝ᵥ Y *ᵥ u) := (le_inv_mul_iff₀ ht).2 (by linarith)
  linarith [(psd_iff.1 hY.posSemidef).2 u]

/-- `gen` is nonnegative, and `⟨R, gen⁻¹ R⟩ ≤ v`. -/
def Dual (lab : n → ℤ) (A D R : Matrix n n ℝ) (v : ℝ) : Prop :=
  ∀ (Z : Matrix n n ℝ) (t : ℝ), 2 * t * ip Z R ≤ ip Z (gen lab A D Z) + t ^ 2 * v

#pace
theorem Dual.mono {v w : ℝ} (h : Dual lab A D R v) (hv : v ≤ w) : Dual lab A D R w :=
  fun Z t => (h Z t).trans (by gcongr)

#pace
theorem Dual.nonneg {v : ℝ} (h : Dual lab A D R v) : 0 ≤ v := by simpa using h 0 1

namespace Super

variable (h : Super lab A D K Y)
include h

#pace
theorem D_posDef : D.PosDef := inv_eq_right_inv h.inv ▸ h.posDef.inv

#pace
theorem K_symm : Kᵀ = K := herm_iff.1 h.posDef.1

#pace
theorem D_symm : Dᵀ = D := herm_iff.1 h.D_posDef.1

#pace
theorem KD (X : Matrix n n ℝ) : K * (D * X * D) * K = X := by
  simp only [mul_assoc, mul_eq_one_comm.1 h.inv, mul_one]; /-> ⊢ K * (D * X) = X -/ rw [← mul_assoc, h.inv, one_mul]

#pace
theorem DK (X : Matrix n n ℝ) : D * (K * X * K) * D = X := by
  simp only [mul_assoc, h.inv, mul_one]; /-> ⊢ D * (K * X) = X -/ rw [← mul_assoc, mul_eq_one_comm.1 h.inv, one_mul]

#pace
theorem K_gen (X : Matrix n n ℝ) : K * gen lab A D X * K = X - K * ch lab A X * K := by
  rw [gen_apply, mul_sub, sub_mul, h.KD]

#pace
theorem step (hX : 0 ≤ X) : 0 ≤ K * ch lab A X * K := pos_conj' (ch_pos h.symm hX) h.K_symm

#pace
theorem Y_posDef : Y.PosDef := by simpa using h.strict.add_posSemidef (h.step h.pos).posSemidef

#pace
theorem contract : ∃ θ : ℝ, 0 < θ ∧ θ < 1 ∧ K * ch lab A Y * K ≤ θ • Y := by
  obtain ⟨t, ht, h1⟩ := exists_le_smul h.strict (pos_symm h.pos)
  --> t : ℝ;  ht : 1 < t;  h1 : Y ≤ t • (Y - K * (ch lab A) Y * K)
  have h0 : 0 < t := by linarith
  refine ⟨1 - t⁻¹, sub_pos.2 (inv_lt_one_of_one_lt₀ ht), by simpa, ?_⟩
  --> ⊢ K * (ch lab A) Y * K ≤ (1 - t⁻¹) • Y
  rwa [sub_smul, one_smul, le_sub_comm, inv_smul_le_iff_of_pos h0]

#pace
theorem coercive : ∃ ε > 0, ∀ Z, ε * ip Z Z ≤ ip Z (gen lab A D Z) := by
  obtain ⟨θ, h0, h1, h2⟩ := h.contract
  --> θ : ℝ;  h0 : 0 < θ;  h1 : θ < 1;  h2 : K * (ch lab A) Y * K ≤ θ • Y
  obtain ⟨ε, hε, h3⟩ := exists_pos_le_quad (h.D_posDef.kronecker h.D_posDef)
  --> ε : ℝ;  hε : ε > 0
  --> h3 : ∀ (x : n × n → ℝ), ε * x ⬝ᵥ x ≤ x ⬝ᵥ kroneckerMap (fun x1 x2 => x1 * x2) D D *ᵥ x
  refine ⟨(1 - θ) * ε, mul_pos (sub_pos.2 h1) hε, fun Z => ?_⟩
  --> Z : Matrix n n ℝ  ⊢ (1 - θ) * ε * (ip Z) Z ≤ (ip Z) ((gen lab A D) Z)
  have e (X : Matrix n n ℝ) : √θ • D * X * √θ • D = θ • (D * X * D) := by simp [smul_smul, h0.le]
  have h4 := le_conj' h2 h.D_symm
  --> h4 : D * (K * (ch lab A) Y * K) * D ≤ D * θ • Y * D
  rw [h.DK, Matrix.mul_smul, Matrix.smul_mul, ← e] at h4
  --> h4 : (ch lab A) Y ≤ √θ • D * Y * √θ • D
  have h5 := le_of_abs_le (collatz_wielandt h.symm h.Y_posDef (h.D_posDef.smul (Real.sqrt_pos.2 h0)) h4 Z)
  --> h5 : flat Z ⬝ᵥ E0 lab A *ᵥ flat Z ≤ flat Z ⬝ᵥ flat (√θ • D * Z * √θ • D)
  rw [e, E0_flat h.symm, ip_flat, ip_flat, map_smul, smul_eq_mul] at h5
  --> h5 : (ip Z) ((ch lab A) Z) ≤ θ * (ip Z) (D * Z * D)
  have hk : kroneckerMap (· * ·) D D *ᵥ flat Z = flat (D * Z * D) := by
    have h1 (X : Matrix n n ℝ) : (of fun _ _ => 1) ⊙ X = X := by ext; /-> i✝ j✝ : n  ⊢ ((of fun x x_1 => 1) ⊙ X) i✝ j✝ = X i✝ j✝ -/ simp
    --> h1 : ∀ (X : Matrix n n ℝ), (of fun x x_1 => 1) ⊙ X = X
    simpa [h1, h.D_symm, chan, kroneckerMap] using chan_mulVec (of fun _ _ => 1) D Z
  have h6 := mul_le_mul_of_nonneg_left (h3 (flat Z)) (sub_pos.2 h1).le
  --> h6 : (1 - θ) * (ε * flat Z ⬝ᵥ flat Z) ≤ (1 - θ) * flat Z ⬝ᵥ kroneckerMap (fun x1 x2 => x1 * x2) D D *ᵥ flat Z
  rw [hk, ip_flat, ip_flat] at h6
  --> h6 : (1 - θ) * (ε * (ip Z) Z) ≤ (1 - θ) * (ip Z) (D * Z * D)
  rw [gen_apply, map_sub]
  --> ⊢ (1 - θ) * ε * (ip Z) Z ≤ (ip Z) (D * Z * D) - (ip Z) ((ch lab A) Z)
  linarith

#pace
theorem gen_adj (X Z : Matrix n n ℝ) : ip X (gen lab A D Z) = ip Z (gen lab A D X) := by
  simp only [gen_apply, map_sub]
  --> ⊢ (ip X) (D * Z * D) - (ip X) ((ch lab A) Z) = (ip Z) (D * X * D) - (ip Z) ((ch lab A) X)
  rw [ch_adj h.symm, ip_conj, h.D_symm, ip_comm]

#pace
theorem injective : Function.Injective (gen lab A D) := by
  obtain ⟨ε, h0, h1⟩ := h.coercive
  --> ε : ℝ;  h0 : ε > 0;  h1 : ∀ (Z : Matrix n n ℝ), ε * (ip Z) Z ≤ (ip Z) ((gen lab A D) Z)
  refine (injective_iff_map_eq_zero _).2 fun Z hZ => trace_conjTranspose_mul_self_eq_zero_iff.1 ?_
  --> Z : Matrix n n ℝ;  hZ : (gen lab A D) Z = 0  ⊢ (Zᴴ * Z).trace = 0
  exact (ip_self_nonneg Z).antisymm' (le_of_mul_le_mul_left (by simpa [hZ] using h1 Z) h0)

#pace
/-- The maximum principle. -/
theorem pos_of_gen (hX : 0 ≤ gen lab A D X) : 0 ≤ X := by
  have hs : Xᵀ = X := h.injective <| by
    --> ⊢ (gen lab A D) Xᵀ = (gen lab A D) X
    rw [← pos_symm hX]; /-> ⊢ (gen lab A D) Xᵀ = ((gen lab A D) X)ᵀ -/ simp only [gen_apply, transpose_sub, transpose_mul, h.D_symm, ch_transpose h.symm, mul_assoc]
  obtain ⟨θ, h0, h1, h2⟩ := h.contract
  --> θ : ℝ;  h0 : 0 < θ;  h1 : θ < 1;  h2 : K * (ch lab A) Y * K ≤ θ • Y
  obtain ⟨t, ht, h3⟩ := exists_le_smul (X := -X) h.Y_posDef (by rw [transpose_neg, hs])
  --> t : ℝ;  ht : 1 < t;  h3 : -X ≤ t • Y
  have h4 (k : ℕ) : 0 ≤ (t * θ ^ k) • Y + X := by
    induction k with
    --> ⊢ 0 ≤ (t * θ ^ 0) • Y + X
    | zero => simpa using sub_nonneg.2 h3
    | succ k ih =>
      --> ih : 0 ≤ (t * θ ^ k) • Y + X  ⊢ 0 ≤ (t * θ ^ (k + 1)) • Y + X
      refine (add_nonneg (add_nonneg (h.step ih) (pos_conj' hX h.K_symm))
        (smul_nonneg (by positivity : 0 ≤ t * θ ^ k) (sub_nonneg.2 h2))).trans_eq ?_
      --> ⊢ K * (ch lab A) ((t * θ ^ k) • Y + X) * K + K * (gen lab A D) X * K + (t * θ ^ k) • (θ • Y - K * (ch lab A) Y * K) = (t * θ ^ (k + 1)) • Y + X
      simp only [h.K_gen, map_add, map_smul, mul_add, add_mul, Matrix.mul_smul, Matrix.smul_mul]
      --> ⊢ (t * θ ^ k) • (K * (ch lab A) Y * K) + K * (ch lab A) X * K + (X - K * (ch lab A) X * K) + … = (t * θ ^ (k + 1)) • Y + X
      module
  refine (psd_iff.2 ⟨hs, fun u => ?_⟩).nonneg
  --> u : n → ℝ  ⊢ 0 ≤ u ⬝ᵥ X *ᵥ u
  have h5 := (((tendsto_pow_atTop_nhds_zero_of_lt_one h0.le h1).const_mul t).mul_const
    (u ⬝ᵥ Y *ᵥ u)).add_const (u ⬝ᵥ X *ᵥ u)
  --> h5 : Filter.Tendsto (fun x => t * θ ^ x * u ⬝ᵥ Y *ᵥ u + u ⬝ᵥ X *ᵥ u) Filter.atTop (nhds (t * 0 * u ⬝ᵥ Y *ᵥ u + u ⬝ᵥ X *ᵥ u))
  simpa using ge_of_tendsto' h5 (b := 0) fun k => by
    --> k : ℕ  ⊢ 0 ≤ t * θ ^ k * u ⬝ᵥ Y *ᵥ u + u ⬝ᵥ X *ᵥ u
    simpa only [add_mulVec, smul_mulVec, dotProduct_add, dotProduct_smul, smul_eq_mul]
      using (psd_iff.1 (h4 k).posSemidef).2 u

#pace
theorem resolvent : ∃ G : Module.End ℝ (Matrix n n ℝ), (∀ X, gen lab A D (G X) = X) ∧
    (∀ X Z, ip X (G Z) = ip Z (G X)) ∧ ∀ R, Dual lab A D R (ip R (G R)) := by
  obtain ⟨G, hG⟩ : ∃ G : Module.End ℝ (Matrix n n ℝ), ∀ X, gen lab A D (G X) = X :=
    ⟨(LinearEquiv.ofInjectiveEndo _ h.injective).symm, (LinearEquiv.ofInjectiveEndo _ h.injective).apply_symm_apply⟩
  refine ⟨G, hG, fun X Z => ?_, fun R Z t => ?_⟩
  --> X Z : Matrix n n ℝ  ⊢ (ip X) (G Z) = (ip Z) (G X)
  · rw [ip_comm, ip_comm Z]; /-> ⊢ (ip (G Z)) X = (ip (G X)) Z -/ simpa only [hG] using h.gen_adj (G Z) (G X)
  --> R Z : Matrix n n ℝ;  t : ℝ  ⊢ 2 * t * (ip Z) R ≤ (ip Z) ((gen lab A D) Z) + t ^ 2 * (ip R) (G R)
  obtain ⟨ε, h0, h1⟩ := h.coercive
  --> ε : ℝ;  h0 : ε > 0;  h1 : ∀ (Z : Matrix n n ℝ), ε * (ip Z) Z ≤ (ip Z) ((gen lab A D) Z)
  have h2 := (mul_nonneg h0.le (ip_self_nonneg _)).trans (h1 (Z - t • G R))
  --> h2 : 0 ≤ (ip (Z - t • G R)) ((gen lab A D) (Z - t • G R))
  simp only [map_sub, map_smul, LinearMap.sub_apply, LinearMap.smul_apply, smul_eq_mul, h.gen_adj (G R) Z, hG,
    ip_comm (G R) R] at h2
  --> h2 : 0 ≤ (ip Z) ((gen lab A D) Z) - t * (ip Z) R - t * ((ip Z) R - t * (ip R) (G R))
  linarith

#pace
theorem dual (hP : 1 ≤ P * gen lab A D Y * Pᵀ) (hR : Rᵀ = R) :
    Dual lab A D R (P * R * Y * R * Pᵀ).trace := by
  obtain ⟨G, h1, h2, h3⟩ := h.resolvent
  --> G : Module.End ℝ (Matrix n n ℝ);  h1 : ∀ (X : Matrix n n ℝ), (gen lab A D) (G X) = X
  --> h2 : ∀ (X Z : Matrix n n ℝ), (ip X) (G Z) = (ip Z) (G X)
  --> h3 : ∀ (R : Matrix n n ℝ), Dual lab A D R ((ip R) (G R))
  refine (h3 R).mono ((schur G h2 (fun X hX => h.pos_of_gen (by rwa [h1])) hP hR).trans_eq ?_)
  --> ⊢ (P * R * G ((gen lab A D) Y) * R * Pᵀ).trace = (P * R * Y * R * Pᵀ).trace
  rw [h.injective (h1 _)]

end Super

end

end DG.Cert

end

section -- Cert.Trace


/-! The gap and the top eigenvalue of a channel, from a supersolution with a rank-one potential. -/

namespace DG.Cert

open Matrix MPS
open scoped MatrixOrder

noncomputable section

variable {n : Type} [Fintype n] [DecidableEq n] {lab : n → ℤ} {A P X Y Z : Matrix n n ℝ}
  {e : n → ℝ} {μ : ℤ → ℝ} {α β q v m m' : ℝ}

#pace
/-- Temple's inequality in resolvent form. -/
theorem quad_le_top {E : Matrix n n ℝ} (hE : Eᵀ = E) {x u : n → ℝ} {γ : ℝ} (hx : 0 < x ⬝ᵥ x)
    (h : ∀ z t, u ⬝ᵥ z = 0 → 2 * t * (z ⬝ᵥ E *ᵥ x - z ⬝ᵥ x) + z ⬝ᵥ E *ᵥ z ≤ (1 - γ) * (z ⬝ᵥ z) + t ^ 2 * v)
    (hv : x ⬝ᵥ E *ᵥ x + v ≤ (1 + m) * (x ⬝ᵥ x)) (hm : m < γ) (h0 : 0 < γ + m') (hm' : m * (γ + m') ≤ γ * m')
    (y : n → ℝ) : y ⬝ᵥ E *ᵥ y ≤ (1 + m') * (y ⬝ᵥ y) := by
  have hu : u ⬝ᵥ x ≠ 0 := fun h1 => by linarith [h x (-1) h1, mul_lt_mul_of_pos_right hm hx]
  obtain ⟨t, z, hz, rfl⟩ : ∃ (t : ℝ) (z : n → ℝ), u ⬝ᵥ z = 0 ∧ y = t • x + z :=
    ⟨u ⬝ᵥ y / u ⬝ᵥ x, y - (u ⬝ᵥ y / u ⬝ᵥ x) • x, by simp [hu], by simp⟩
  --> ⊢ (t • x + z) ⬝ᵥ E *ᵥ (t • x + z) ≤ (1 + m') * (t • x + z) ⬝ᵥ (t • x + z)
  have h1 := dot_self_nonneg ((m' * t) • x + (γ + m') • z)
  --> h1 : 0 ≤ ((m' * t) • x + (γ + m') • z) ⬝ᵥ ((m' * t) • x + (γ + m') • z)
  have h2 : x ⬝ᵥ E *ᵥ z = z ⬝ᵥ E *ᵥ x := by rw [dot_mulVec, hE, dotProduct_comm]
  simp only [mulVec_add, mulVec_smul, dotProduct_add, add_dotProduct, dotProduct_smul, smul_dotProduct, smul_eq_mul,
    h2, dotProduct_comm x z] at h1 ⊢
  --> h1 : 0 ≤ m' * t * (m' * t * x ⬝ᵥ x + (γ + m') * z ⬝ᵥ x) + (γ + m') * (m' * t * z ⬝ᵥ x + (γ + m') * z ⬝ᵥ z)
  --> ⊢ t * (t * x ⬝ᵥ E *ᵥ x + z ⬝ᵥ E *ᵥ x) + (t * z ⬝ᵥ E *ᵥ x + z ⬝ᵥ E *ᵥ z) ≤ (1 + m') * (t * (t * x ⬝ᵥ x + z ⬝ᵥ x) + (t * z ⬝ᵥ x + z ⬝ᵥ z))
  refine le_of_mul_le_mul_left ?_ h0
  --> ⊢ (γ + m') * (t * (t * x ⬝ᵥ E *ᵥ x + z ⬝ᵥ E *ᵥ x) + (t * z ⬝ᵥ E *ᵥ x + z ⬝ᵥ E *ᵥ z)) ≤ (γ + m') * ((1 + m') * …)
  linarith [mul_le_mul_of_nonneg_left (add_le_add (h z t hz) (mul_le_mul_of_nonneg_left hv (sq_nonneg t))) h0.le,
    mul_le_mul_of_nonneg_left hm' (mul_nonneg (sq_nonneg t) hx.le)]

#pace
theorem ip_bd_le (lab : n → ℤ) (Z : Matrix n n ℝ) : ip (same lab ⊙ Z) (same lab ⊙ Z) ≤ ip Z Z := by
  simp only [ip_sum, bd_apply]
  --> ⊢ (∑ x, ∑ x_1, (if lab x = lab x_1 then Z x x_1 else 0) * if lab x = lab x_1 then Z x x_1 else 0) ≤ ∑ i, ∑ j, Z i j * Z i j
  refine Finset.sum_le_sum fun i _ => Finset.sum_le_sum fun j _ => ?_
  --> i : n;  x✝¹ : i ∈ Finset.univ;  j : n;  x✝ : j ∈ Finset.univ
  --> ⊢ ((if lab i = lab j then Z i j else 0) * if lab i = lab j then Z i j else 0) ≤ Z i j * Z i j
  split_ifs <;> simp [mul_self_nonneg]

#pace
theorem ip_conj_nonneg (hX : 0 ≤ X) (hY : 0 ≤ Y) (Z : Matrix n n ℝ) : 0 ≤ ip Z (X * Z * Y) := by
  rw [ip_mul_right, ip_mul_right, pos_symm hY]; /-> ⊢ 0 ≤ (ip (Z * Y * Zᵀ)) X -/ exact ip_nonneg (pos_conj hY Z) hX

#pace
theorem ip_conj_mono (hX : 0 ≤ X) (h : X ≤ Y) (Z : Matrix n n ℝ) : ip Z (X * Z * X) ≤ ip Z (Y * Z * Y) := by
  have h1 := ip_conj_nonneg hX (sub_nonneg.2 h) Z
  --> h1 : 0 ≤ (ip Z) (X * Z * (Y - X))
  have h2 := ip_conj_nonneg (sub_nonneg.2 h) (hX.trans h) Z
  --> h2 : 0 ≤ (ip Z) ((Y - X) * Z * Y)
  simp only [mul_sub, sub_mul, map_sub] at h1 h2
  --> h1 : 0 ≤ (ip Z) (X * Z * Y) - (ip Z) (X * Z * X);  h2 : 0 ≤ (ip Z) (Y * Z * Y) - (ip Z) (X * Z * Y)
  linarith

#pace
theorem ch_lower (hα : 0 < α) (hβ : 0 < β) (hlo : 0 ≤ A + α • 1) (hhi : A ≤ β • 1) (Z : Matrix n n ℝ) :
    -(α * β) * ip Z Z ≤ ip Z (ch lab A Z) := by
  have h1 := mul_nonneg hβ.le (ip_conj_nonneg hlo hlo (same lab ⊙ Z))
  --> h1 : 0 ≤ β * (ip (same lab ⊙ Z)) ((A + α • 1) * same lab ⊙ Z * (A + α • 1))
  have h2 := mul_nonneg hα.le (ip_conj_nonneg (sub_nonneg.2 hhi) (sub_nonneg.2 hhi) (same lab ⊙ Z))
  --> h2 : 0 ≤ α * (ip (same lab ⊙ Z)) ((β • 1 - A) * same lab ⊙ Z * (β • 1 - A))
  have h3 := mul_le_mul_of_nonneg_left (ip_bd_le lab Z) (by positivity : 0 ≤ (α + β) * (α * β))
  --> h3 : (α + β) * (α * β) * (ip (same lab ⊙ Z)) (same lab ⊙ Z) ≤ (α + β) * (α * β) * (ip Z) Z
  simp only [mul_add, add_mul, mul_sub, sub_mul, Matrix.mul_smul, Matrix.smul_mul, mul_one, one_mul, map_add, map_sub,
    map_smul, smul_eq_mul] at h1 h2
  --> h1 : 0 ≤ β * (ip (same lab ⊙ Z)) (A * same lab ⊙ Z * A) + β * (α * (ip (same lab ⊙ Z)) (same lab ⊙ Z * A)) + (β * (α * (ip (same lab ⊙ Z)) (A * same lab ⊙ Z)) + β * (α * (α * (ip (same lab ⊙ Z)) (same lab ⊙ Z))))
  --> h2 : 0 ≤ α * (β * (β * (ip (same lab ⊙ Z)) (same lab ⊙ Z))) - α * (β * (ip (same lab ⊙ Z)) (A * same lab ⊙ Z)) - (α * (β * (ip (same lab ⊙ Z)) (same lab ⊙ Z * A)) - α * (ip (same lab ⊙ Z)) (A * same lab ⊙ Z * A))
  rw [ch_apply, ip_had]
  --> ⊢ -(α * β) * (ip Z) Z ≤ (ip (same lab ⊙ Z)) (A * same lab ⊙ Z * A)
  exact le_of_mul_le_mul_left (by linarith) (add_pos hα hβ)

#pace
theorem trace_E0_sq (hA : Aᵀ = A) : (E0 lab A ^ 2).trace ≤ ip A A ^ 2 := by
  rw [sq, sq]
  --> ⊢ (E0 lab A * E0 lab A).trace ≤ (ip A) A * (ip A) A
  nth_rw 1 [E0, ← chan_symm _ hA]
  --> ⊢ ((chan (same lab) A)ᵀ * E0 lab A).trace ≤ (ip A) A * (ip A) A
  simp only [← ip_eq, ip_sum, Fintype.sum_prod_type, Finset.sum_mul_sum]
  --> ⊢ ∑ x, ∑ y, ∑ x_1, ∑ y_1, chan (same lab) A (x, y) (x_1, y_1) * E0 lab A (x, y) (x_1, y_1) ≤ ∑ x, ∑ x_1, ∑ i, ∑ j, A x i * A x i * (A x_1 j * A x_1 j)
  gcongr ∑ i, ∑ j, ∑ k, ∑ l, ?_ with i _ j _ k _ l
  --> i : n;  a✝³ : i ∈ Finset.univ;  j : n;  a✝² : j ∈ Finset.univ;  k : n;  a✝¹ : k ∈ Finset.univ;  l : n
  --> a✝ : l ∈ Finset.univ
  --> ⊢ chan (same lab) A (i, j) (k, l) * E0 lab A (i, j) (k, l) ≤ A i k * A i k * (A j l * A j l)
  simp only [E0, chan, same, of_apply]
  --> ⊢ ((if lab i = lab j then 1 else 0) * A i k * A j l * if lab k = lab l then 1 else 0) * ((if lab i = lab j then 1 else 0) * A i k * A j l * if lab k = lab l then 1 else 0) ≤ A i k * A i k * (A j l * A j l)
  split_ifs <;> linarith [sq_nonneg (A i k * A j l)]

#pace
theorem lf_mul (f g : ℤ → ℝ) : lf lab f * lf lab g = lf lab fun a => f a * g a := diagonal_mul_diagonal _ _

#pace
theorem lf_symm (f : ℤ → ℝ) : (lf lab f)ᵀ = lf lab f := diagonal_transpose _

#pace
theorem lf_const (t : ℝ) : (lf lab fun _ => t) = t • 1 := (smul_one_eq_diagonal t).symm

#pace
theorem lf_smul (t : ℝ) (f : ℤ → ℝ) : t • lf lab f = lf lab fun a => t * f a := (diagonal_smul _ _).symm

#pace
theorem lf_add (f g : ℤ → ℝ) : lf lab f + lf lab g = lf lab fun a => f a + g a := diagonal_add _ _

#pace
theorem lf_sum (S : Finset ℤ) (f : ℤ → ℤ → ℝ) : ∑ b ∈ S, lf lab (f b) = lf lab fun a => ∑ b ∈ S, f b a := by
  ext i j; /-> i j : n  ⊢ (∑ b ∈ S, lf lab (f b)) i j = lf lab (fun a => ∑ b ∈ S, f b a) i j -/ simp [lf, Matrix.sum_apply, diagonal_apply]

#pace
theorem lf_le {f g : ℤ → ℝ} (h : ∀ i, f (lab i) ≤ g (lab i)) : lf lab f ≤ lf lab g := by
  rw [le_iff, lf, lf, diagonal_sub]; /-> ⊢ (diagonal fun i => g (lab i) - f (lab i)).PosSemidef -/ exact .diagonal fun i => sub_nonneg.2 (h i)

#pace
theorem lf_pos {f : ℤ → ℝ} (h : ∀ a, 0 ≤ f a) : 0 ≤ lf lab f := (PosSemidef.diagonal fun _ => h _).nonneg

#pace
theorem lf_comm (hZ : same lab ⊙ Z = Z) (f : ℤ → ℝ) : Z * lf lab f = lf lab f * Z := by
  ext i j
  --> i j : n  ⊢ (Z * lf lab f) i j = (lf lab f * Z) i j
  simp only [lf, mul_diagonal, diagonal_mul]
  --> ⊢ Z i j * f (lab j) = f (lab i) * Z i j
  obtain h | h := ne_or_eq (lab i) (lab j)
  --> h : lab i ≠ lab j
  · simp [bd_eq_iff.1 hZ _ _ h]
  --> h : lab i = lab j
  · rw [h, mul_comm]

def Km (lab : n → ℤ) (e : n → ℝ) (μ : ℤ → ℝ) : Matrix n n ℝ := (lf lab fun a => √(μ a)) - √(μ 0) • vecMulVec e e

#pace
theorem ee_conj (e : n → ℝ) (Z : Matrix n n ℝ) :
    vecMulVec e e * Z * vecMulVec e e = ip (vecMulVec e e) Z • vecMulVec e e := by
  rw [mul_assoc, mul_vecMulVec, vecMulVec_mul_vecMulVec, vecMulVec_smul, ip_eq, transpose_vecMulVec, trace_mul_comm,
    mul_vecMulVec, trace_vecMulVec, dotProduct_comm]

#pace
theorem ee_sq (e : n → ℝ) : vecMulVec e e * vecMulVec e e = (e ⬝ᵥ e) • vecMulVec e e := by
  rw [vecMulVec_mul_vecMulVec, vecMulVec_smul]

#pace
theorem ee_pos (e : n → ℝ) : 0 ≤ vecMulVec e e := (posSemidef_vecMulVec_self_star e).nonneg

namespace Pot

variable (h : Pot lab e μ q)
include h

#pace
theorem μ_pos (a : ℤ) : 0 < μ a := pos_of_mul_pos_right (one_pos.trans_le (h.all a)) h.q_pos.le

#pace
theorem e_lt : 0 < 1 - e ⬝ᵥ e := pos_of_mul_pos_right (one_pos.trans_le h.zero) (zero_le_one.trans (h.all 0))

#pace
theorem lf_ee (f : ℤ → ℝ) : lf lab f * vecMulVec e e = f 0 • vecMulVec e e := by
  ext i j
  --> i j : n  ⊢ (lf lab f * vecMulVec e e) i j = (f 0 • vecMulVec e e) i j
  obtain h1 | h1 := ne_or_eq (lab i) 0
  --> h1 : lab i ≠ 0
  · simp [lf, vecMulVec_apply, h.supp i h1]
  --> h1 : lab i = 0
  · simp [lf, h1]

#pace
theorem ee_lf (f : ℤ → ℝ) : vecMulVec e e * lf lab f = f 0 • vecMulVec e e := by
  simpa [lf_symm] using congrArg transpose (h.lf_ee f)

#pace
theorem inv : Km lab e μ * Dm lab e μ = 1 := by
  have h1 (a : ℤ) := (Real.sqrt_pos.2 (h.μ_pos a)).ne'
  --> h1 : ∀ (a : ℤ), √(μ a) ≠ 0
  have h2 := h.e_lt.ne'
  --> h2 : 1 - e ⬝ᵥ e ≠ 0
  have h3 := h1 0
  --> h3 : √(μ 0) ≠ 0
  simp only [Km, Dm, sub_mul, mul_add, Matrix.mul_smul, Matrix.smul_mul, lf_mul, mul_inv_cancel₀ (h1 _), lf_const,
    h.lf_ee, h.ee_lf, ee_sq]
  --> ⊢ 1 • 1 - √(μ 0) • (√(μ 0))⁻¹ • vecMulVec e e + ((√(μ 0) * (1 - e ⬝ᵥ e))⁻¹ • √(μ 0) • vecMulVec e e - (√(μ 0) * (1 - e ⬝ᵥ e))⁻¹ • √(μ 0) • (e ⬝ᵥ e) • vecMulVec e e) = 1
  match_scalars <;> field_simp
  --> ⊢ -1 + 1 = 0
  ring

#pace
theorem posDef : (Km lab e μ).PosDef := by
  refine (PosSemidef.posDef_iff_isUnit (LE.le.posSemidef ?_)).2 (IsUnit.of_mul_eq_one _ h.inv)
  --> ⊢ 0 ≤ Km lab e μ
  refine (add_nonneg (pos_conj (lf_pos (lab := lab) fun a => Real.sqrt_nonneg (μ a)) (1 - vecMulVec e e))
    (smul_nonneg (mul_nonneg (Real.sqrt_nonneg (μ 0)) h.e_lt.le) (ee_pos e))).trans_eq ?_
  --> ⊢ ((1 - vecMulVec e e) * lf lab fun a => √(μ a)) * (1 - vecMulVec e e)ᵀ + (√(μ 0) * (1 - e ⬝ᵥ e)) • vecMulVec e e = Km lab e μ
  simp only [Km, transpose_sub, transpose_one, transpose_vecMulVec, Matrix.sub_mul, Matrix.mul_sub, mul_one, one_mul,
    h.lf_ee, h.ee_lf, Matrix.smul_mul, ee_sq]
  --> ⊢ (lf lab fun a => √(μ a)) - √(μ 0) • vecMulVec e e - (√(μ 0) • vecMulVec e e - √(μ 0) • (e ⬝ᵥ e) • vecMulVec e e) + … = (lf lab fun a => √(μ a)) - √(μ 0) • vecMulVec e e
  module

#pace
theorem hyperplane (hZ : same lab ⊙ Z = Z) (he : ip (vecMulVec e e) Z = 0) :
    ip Z (Dm lab e μ * Z * Dm lab e μ) ≤ q * ip Z Z := by
  have h0 := ee_conj e Z
  --> h0 : vecMulVec e e * Z * vecMulVec e e = (ip (vecMulVec e e)) Z • vecMulVec e e
  rw [he, zero_smul] at h0
  --> h0 : vecMulVec e e * Z * vecMulVec e e = 0
  have h1 := ee_sq e
  --> h1 : vecMulVec e e * vecMulVec e e = (e ⬝ᵥ e) • vecMulVec e e
  have h2 := h.lf_ee
  --> h2 : ∀ (f : ℤ → ℝ), lf lab f * vecMulVec e e = f 0 • vecMulVec e e
  have h3 := h.ee_lf
  --> h3 : ∀ (f : ℤ → ℝ), vecMulVec e e * lf lab f = f 0 • vecMulVec e e
  have h4 := transpose_vecMulVec e e
  --> h4 : (vecMulVec e e)ᵀ = vecMulVec e e
  have h5 := dot_self_nonneg e
  --> h5 : 0 ≤ e ⬝ᵥ e
  have h6 := mul_pos (h.μ_pos 0) h.e_lt
  --> h6 : 0 < μ 0 * (1 - e ⬝ᵥ e)
  have h7 := h.zero
  --> h7 : 1 ≤ q * μ 0 * (1 - e ⬝ᵥ e)
  have h8 := h.e_lt
  --> h8 : 0 < 1 - e ⬝ᵥ e
  rw [Dm]
  --> ⊢ (ip Z) (((lf lab fun a => (√(μ a))⁻¹) + (√(μ 0) * (1 - e ⬝ᵥ e))⁻¹ • vecMulVec e e) * Z * ((lf lab fun a => (√(μ a))⁻¹) + (√(μ 0) * (1 - e ⬝ᵥ e))⁻¹ • vecMulVec e e)) ≤ q * (ip Z) Z
  generalize vecMulVec e e = π at *
  --> π : Matrix n n ℝ;  he : (ip π) Z = 0;  h0 : π * Z * π = 0;  h1 : π * π = (e ⬝ᵥ e) • π
  --> h2 : ∀ (f : ℤ → ℝ), lf lab f * π = f 0 • π;  h3 : ∀ (f : ℤ → ℝ), π * lf lab f = f 0 • π;  h4 : πᵀ = π
  --> ⊢ (ip Z) (((lf lab fun a => (√(μ a))⁻¹) + (√(μ 0) * (1 - e ⬝ᵥ e))⁻¹ • π) * Z * ((lf lab fun a => (√(μ a))⁻¹) + (√(μ 0) * (1 - e ⬝ᵥ e))⁻¹ • π)) ≤ q * (ip Z) Z
  generalize e ⬝ᵥ e = τ at *
  --> τ : ℝ;  h5 : 0 ≤ τ;  h6 : 0 < μ 0 * (1 - τ);  h7 : 1 ≤ q * μ 0 * (1 - τ);  h8 : 0 < 1 - τ
  --> h1 : π * π = τ • π
  --> ⊢ (ip Z) (((lf lab fun a => (√(μ a))⁻¹) + (√(μ 0) * (1 - τ))⁻¹ • π) * Z * ((lf lab fun a => (√(μ a))⁻¹) + (√(μ 0) * (1 - τ))⁻¹ • π)) ≤ q * (ip Z) Z
  have h9 (a : ℤ) : (√(μ a))⁻¹ * (√(μ a))⁻¹ = (μ a)⁻¹ := by rw [← mul_inv, Real.mul_self_sqrt (h.μ_pos a).le]
  have e1 (f : ℤ → ℝ) : lf lab f * Z * π = f 0 • (Z * π) := by rw [← lf_comm hZ, mul_assoc, h2, Matrix.mul_smul]
  have e2 (f : ℤ → ℝ) : π * Z * lf lab f = f 0 • (π * Z) := by
    rw [mul_assoc, lf_comm hZ, ← mul_assoc, h3, Matrix.smul_mul]
  have e3 (f : ℤ → ℝ) : lf lab f * Z * lf lab f = (lf lab fun a => f a * f a) * Z := by
    rw [mul_assoc, lf_comm hZ, ← mul_assoc, lf_mul]
  let p (a : ℤ) : ℝ := if a = 0 then 1 else 0
  have hW : ip Z (π * Z + Z * π) ≤ τ * ip Z (lf lab p * Z) := by
    have c1 : ip (π * Z + Z * π) (π * Z + Z * π) = τ * ip Z (π * Z + Z * π) := by
      rw [(ip _).map_add, ip_mul_left, ip_mul_right _ π, h4, mul_add, add_mul, ← mul_assoc, ← mul_assoc, h0, mul_assoc Z,
        h1]
      --> ⊢ (ip (τ • π * Z + 0)) Z + (ip (0 + Z * τ • π)) Z = τ * (ip Z) (π * Z + Z * π)
      simp [ip_comm Z, mul_add]
    have c2 : ip (π * Z + Z * π) (lf lab p * Z) = ip Z (π * Z + Z * π) := by
      rw [ip_mul_left, lf_symm, mul_add, ← mul_assoc, ← mul_assoc, e1, h2, ip_comm]; /-> ⊢ (ip Z) (p 0 • π * Z + p 0 • (Z * π)) = (ip Z) (π * Z + Z * π) -/ simp [p]
    have c3 : ip (lf lab p * Z) (lf lab p * Z) = ip Z (lf lab p * Z) := by
      rw [ip_mul_left, lf_symm, ← mul_assoc, lf_mul, ip_comm]; /-> ⊢ (ip Z) ((lf lab fun a => p a * p a) * Z) = (ip Z) (lf lab p * Z) -/ simp +contextual [p]
    have c4 := ip_sq_le (π * Z + Z * π) (lf lab p * Z)
    --> c4 : (ip (π * Z + Z * π)) (lf lab p * Z) ^ 2 ≤ (ip (π * Z + Z * π)) (π * Z + Z * π) * (ip (lf lab p * Z)) (lf lab p * Z)
    have c5 := mul_nonneg h5 (ip_self_nonneg (lf lab p * Z))
    --> c5 : 0 ≤ τ * (ip (lf lab p * Z)) (lf lab p * Z)
    rw [c3] at c4 c5
    --> c4 : (ip (π * Z + Z * π)) (lf lab p * Z) ^ 2 ≤ (ip (π * Z + Z * π)) (π * Z + Z * π) * (ip Z) (lf lab p * Z)
    --> c5 : 0 ≤ τ * (ip Z) (lf lab p * Z)
    rw [c1, c2] at c4
    --> c4 : (ip Z) (π * Z + Z * π) ^ 2 ≤ τ * (ip Z) (π * Z + Z * π) * (ip Z) (lf lab p * Z)
    by_contra! c6
    --> c6 : τ * (ip Z) (lf lab p * Z) < (ip Z) (π * Z + Z * π)  ⊢ False
    linarith [mul_lt_mul_of_pos_left c6 (c5.trans_lt c6)]
  have hq : (lf lab fun a => (μ a)⁻¹) + ((μ 0 * (1 - τ))⁻¹ * τ) • lf lab p ≤ q • 1 := by
    rw [lf_smul, lf_add, ← lf_const (lab := lab)]
    --> ⊢ (lf lab fun a => (μ a)⁻¹ + (μ 0 * (1 - τ))⁻¹ * τ * p a) ≤ lf lab fun x => q
    refine lf_le fun i => ?_
    --> i : n  ⊢ (μ (lab i))⁻¹ + (μ 0 * (1 - τ))⁻¹ * τ * p (lab i) ≤ q
    have := h.μ_pos 0
    --> this : 0 < μ 0
    obtain hi | hi := ne_or_eq (lab i) 0
    --> hi : lab i ≠ 0
    · simpa [p, hi, inv_le_iff_one_le_mul₀ (h.μ_pos _)] using h.all _
    --> hi : lab i = 0
    · simp only [p, hi, if_true]; field_simp; /-> ⊢ 1 - τ + τ ≤ μ 0 * (1 - τ) * q -/ linarith
  have hq' := ip_conj_nonneg (sub_nonneg.2 hq) PosSemidef.one.nonneg Z
  --> hq' : 0 ≤ (ip Z) ((q • 1 - ((lf lab fun a => (μ a)⁻¹) + ((μ 0 * (1 - τ))⁻¹ * τ) • lf lab p)) * Z * 1)
  have hW' := mul_le_mul_of_nonneg_left hW (inv_pos.2 h6).le
  --> hW' : (μ 0 * (1 - τ))⁻¹ * (ip Z) (π * Z + Z * π) ≤ (μ 0 * (1 - τ))⁻¹ * (τ * (ip Z) (lf lab p * Z))
  simp only [Matrix.mul_add, Matrix.add_mul, Matrix.sub_mul, Matrix.mul_smul, Matrix.smul_mul, e1, e2, e3, h9, mul_one,
    one_mul, h0, map_add, map_sub, map_smul, map_zero, smul_eq_mul, mul_inv] at hq' hW' ⊢
  --> hq' : 0 ≤ q * (ip Z) Z - ((ip Z) ((lf lab fun a => (μ a)⁻¹) * Z) + (μ 0)⁻¹ * (1 - τ)⁻¹ * τ * (ip Z) (lf lab p * Z))
  --> hW' : (μ 0)⁻¹ * (1 - τ)⁻¹ * ((ip Z) (π * Z) + (ip Z) (Z * π)) ≤ (μ 0)⁻¹ * (1 - τ)⁻¹ * (τ * (ip Z) (lf lab p * Z))
  --> ⊢ (ip Z) ((lf lab fun a => (μ a)⁻¹) * Z) + (√(μ 0))⁻¹ * (1 - τ)⁻¹ * ((√(μ 0))⁻¹ * (ip Z) (π * Z)) + (√(μ 0))⁻¹ * (1 - τ)⁻¹ * ((√(μ 0))⁻¹ * (ip Z) (Z * π) + (√(μ 0))⁻¹ * (1 - τ)⁻¹ * 0) ≤ q * (ip Z) Z
  rw [← h9 0] at hq' hW'
  --> hq' : 0 ≤ q * (ip Z) Z - (… + (√(μ 0))⁻¹ * (√(μ 0))⁻¹ * (1 - τ)⁻¹ * τ * (ip Z) (lf lab p * Z))
  --> hW' : (√(μ 0))⁻¹ * (√(μ 0))⁻¹ * (1 - τ)⁻¹ * ((ip Z) (π * Z) + (ip Z) (Z * π)) ≤ (√(μ 0))⁻¹ * (√(μ 0))⁻¹ * (1 - τ)⁻¹ * (τ * (ip Z) (lf lab p * Z))
  linarith

#pace
/-- The conclusion for one channel. -/
theorem trace_le {g ε : ℝ} (hA : Aᵀ = A) (hα : 0 < α) (hβ : 0 < β) (hlo : 0 ≤ A + α • 1) (hhi : A ≤ β • 1)
    (hαβ : α * β ≤ q) (hX : same lab ⊙ X = X) (hd : Dual lab A (Dm lab e μ) (ch lab A X - X) v) (hX0 : 0 < ip X X)
    (hv : ip X (ch lab A X) + v ≤ (1 + m) * ip X X) (hm : |m| ≤ ε) (hε : ε ≤ g / 2) (hg : 0 < g) (hq : q + g ≤ 1)
    (N : ℕ) : (E0 lab A ^ (N + 2)).trace ≤ (1 + (m + 2 * ε ^ 2 / g)) ^ (N + 2) + q ^ N * ip A A ^ 2 := by
  have key (z : n × n → ℝ) (t : ℝ) (hz : flat (same lab ⊙ vecMulVec e e) ⬝ᵥ z = 0) :
      2 * t * (z ⬝ᵥ E0 lab A *ᵥ flat X - z ⬝ᵥ flat X) + z ⬝ᵥ E0 lab A *ᵥ z ≤ q * (z ⬝ᵥ z) + t ^ 2 * v := by
    obtain ⟨Z, rfl⟩ := flat_surjective z
    --> Z : Matrix n n ℝ;  hz : flat (same lab ⊙ vecMulVec e e) ⬝ᵥ flat Z = 0
    --> ⊢ 2 * t * (flat Z ⬝ᵥ E0 lab A *ᵥ flat X - flat Z ⬝ᵥ flat X) + flat Z ⬝ᵥ E0 lab A *ᵥ flat Z ≤ q * flat Z ⬝ᵥ flat Z + t ^ 2 * v
    rw [ip_flat, ← ip_had] at hz
    --> hz : (ip (vecMulVec e e)) (same lab ⊙ Z) = 0
    have h1 := hd (same lab ⊙ Z) t
    --> h1 : 2 * t * (ip (same lab ⊙ Z)) ((ch lab A) X - X) ≤ (ip (same lab ⊙ Z)) ((gen lab A (Dm lab e μ)) (same lab ⊙ Z)) + t ^ 2 * v
    have h2 := h.hyperplane (bd_bd lab Z) hz
    --> h2 : (ip (same lab ⊙ Z)) (Dm lab e μ * same lab ⊙ Z * Dm lab e μ) ≤ q * (ip (same lab ⊙ Z)) (same lab ⊙ Z)
    have h3 := mul_le_mul_of_nonneg_left (ip_bd_le lab Z) h.q_pos.le
    --> h3 : q * (ip (same lab ⊙ Z)) (same lab ⊙ Z) ≤ q * (ip Z) Z
    simp only [gen_apply, map_sub] at h1
    --> h1 : 2 * t * ((ip (same lab ⊙ Z)) ((ch lab A) X) - (ip (same lab ⊙ Z)) X) ≤ (ip (same lab ⊙ Z)) (Dm lab e μ * same lab ⊙ Z * Dm lab e μ) - (ip (same lab ⊙ Z)) ((ch lab A) (same lab ⊙ Z)) + t ^ 2 * v
    simp only [E0_flat hA, ip_flat, ch_apply, ← ip_had _ Z, bd_bd, hX] at h1 h2 h3 ⊢
    --> h1 : 2 * t * ((ip Z) (same lab ⊙ (A * X * A)) - (ip Z) X) ≤ (ip Z) (same lab ⊙ …) - (ip Z) (same lab ⊙ (A * same lab ⊙ Z * A)) + t ^ 2 * v
    --> h2 : (ip Z) (same lab ⊙ (Dm lab e μ * same lab ⊙ Z * Dm lab e μ)) ≤ q * (ip Z) (same lab ⊙ Z)
    --> h3 : q * (ip Z) (same lab ⊙ Z) ≤ q * (ip Z) Z
    --> ⊢ 2 * t * ((ip Z) (same lab ⊙ (A * X * A)) - (ip Z) X) + (ip Z) (same lab ⊙ (A * same lab ⊙ Z * A)) ≤ q * (ip Z) Z + t ^ 2 * v
    linarith
  obtain ⟨m1, m2⟩ := abs_le.1 hm
  --> m1 : -ε ≤ m;  m2 : m ≤ ε
  have h1 : 0 ≤ 2 * ε ^ 2 / g := by positivity
  have h2 : 2 * ε ^ 2 / g * g = 2 * ε ^ 2 := div_mul_cancel₀ _ hg.ne'
  have h3 := h.q_pos
  --> h3 : 0 < q
  grw [← trace_E0_sq (lab := lab) hA]
  --> ⊢ (E0 lab A ^ (N + 2)).trace ≤ (1 + (m + 2 * ε ^ 2 / g)) ^ (N + 2) + q ^ N * (E0 lab A ^ 2).trace
  refine trace_pow_le_of_gap (chan_symm _ hA) h3.le (by linarith) (fun z => ?_)
    (quad_le_top (γ := g) (m := m) (x := flat X) (v := v) (chan_symm _ hA) (by rwa [ip_flat])
      (fun z t hz => (key z t hz).trans (by have := dot_self_nonneg z; gcongr; /-> z : n × n → ℝ;  t : ℝ;  hz : flat (same lab ⊙ vecMulVec e e) ⬝ᵥ z = 0;  this : 0 ≤ z ⬝ᵥ z  ⊢ q ≤ 1 - g -/ linarith))
      (by rwa [E0_flat hA, ip_flat, ip_flat]) (by linarith) (by linarith) ?_)
    (fun z hz => by simpa using key z 0 hz) N
  --> z : n × n → ℝ  ⊢ -q * z ⬝ᵥ z ≤ z ⬝ᵥ chan (same lab) A *ᵥ z
  · obtain ⟨Z, rfl⟩ := flat_surjective z
    --> Z : Matrix n n ℝ  ⊢ -q * flat Z ⬝ᵥ flat Z ≤ flat Z ⬝ᵥ chan (same lab) A *ᵥ flat Z
    rw [E0_flat hA, ip_flat, ip_flat]
    --> ⊢ -q * (ip Z) Z ≤ (ip Z) ((ch lab A) Z)
    linarith [ch_lower (lab := lab) hα hβ hlo hhi Z, mul_le_mul_of_nonneg_right hαβ (ip_self_nonneg Z)]
  --> ⊢ m * (g + (m + 2 * ε ^ 2 / g)) ≤ g * (m + 2 * ε ^ 2 / g)
  · linarith [sq_le_sq' m1 m2, mul_le_mul_of_nonneg_left (m2.trans hε) h1]

end Pot

end

end DG.Cert

end

section -- Cert.Sums


/-! Sums of bond weights over any finite set of heights. -/

namespace DG.Cert

open MPS Finset

#pace
theorem exp_le_pow {t : ℝ} (k : ℕ) (h : t ≤ -(beta / 2) * k) : Real.exp t ≤ 0.7596 ^ k := by
  have h1 : Real.exp (-(beta / 2)) ≤ 0.7596 := by
    rw [Real.exp_neg, inv_le_comm₀ (Real.exp_pos _) (by norm_num)]
    --> ⊢ 0.7596⁻¹ ≤ Real.exp (beta / 2)
    refine le_trans ?_ (Real.sum_le_exp_of_nonneg (half_pos beta_pos).le 5)
    --> ⊢ 0.7596⁻¹ ≤ ∑ i ∈ range 5, (beta / 2) ^ i / ↑i.factorial
    norm_num [sum_range_succ, beta, Nat.factorial]
  grw [h, mul_comm, Real.exp_nat_mul, h1]

#pace
theorem exp_le_geom {t : ℝ} (i j n : ℕ) (h : 0 ≤ (n : ℝ) → (n : ℝ) ≤ n ^ 2 → t ≤ -(11 / 40) * (i + j * n)) :
    Real.exp t ≤ 0.7596 ^ i * (0.7596 ^ j) ^ n := by
  rw [← pow_mul, ← pow_add]
  --> ⊢ Real.exp t ≤ 0.7596 ^ (i + j * n)
  refine exp_le_pow _ ((h n.cast_nonneg (by exact_mod_cast Nat.le_self_pow two_ne_zero n)).trans_eq ?_)
  --> ⊢ -(11 / 40) * (↑i + ↑j * ↑n) = -(beta / 2) * ↑(i + j * n)
  norm_num [beta]

#pace
/-- One side of a Gaussian sum. -/
theorem half_sum (p i : ℕ) (hp : 0 < p) : ∃ s, HasSum (fun n : ℕ => Real.exp (-(11 / 40) * (p * n + i) ^ 2)) s ∧
    s ≤ 0.7596 ^ (p + i) ^ 2 * (1 - 0.7596 ^ (3 * p ^ 2 + 2 * p * i))⁻¹ + 0.7596 ^ i ^ 2 := by
  have g := (hasSum_geometric_of_lt_one (r := 0.7596 ^ (3 * p ^ 2 + 2 * p * i)) (by positivity)
    (pow_lt_one₀ (by norm_num) (by norm_num) (by positivity))).mul_left (0.7596 ^ (p + i) ^ 2)
  --> g : HasSum (fun i_1 => 0.7596 ^ (p + i) ^ 2 * (0.7596 ^ (3 * p ^ 2 + 2 * p * i)) ^ i_1) (0.7596 ^ (p + i) ^ 2 * (1 - 0.7596 ^ (3 * p ^ 2 + 2 * p * i))⁻¹)
  have h (n : ℕ) := exp_le_geom (t := -(11 / 40) * (p * (n + 1 : ℕ) + i) ^ 2) ((p + i) ^ 2) (3 * p ^ 2 + 2 * p * i) n
    fun _ h => by push_cast; /-> n : ℕ;  x✝ : 0 ≤ ↑n;  h : ↑n ≤ ↑n ^ 2  ⊢ -(11 / 40) * (↑p * (↑n + 1) + ↑i) ^ 2 ≤ -(11 / 40) * ((↑p + ↑i) ^ 2 + (3 * ↑p ^ 2 + 2 * ↑p * ↑i) * ↑n) -/ linarith [mul_le_mul_of_nonneg_left h (sq_nonneg (p : ℝ))]
  --> h : ∀ (n : ℕ), Real.exp (-(11 / 40) * (↑p * ↑(n + 1) + ↑i) ^ 2) ≤ 0.7596 ^ (p + i) ^ 2 * (0.7596 ^ (3 * p ^ 2 + 2 * p * i)) ^ n
  have h1 := (g.summable.of_nonneg_of_le (fun _ => (Real.exp_pos _).le) h).hasSum
  --> h1 : HasSum (fun x => Real.exp (-(11 / 40) * (↑p * ↑(x + 1) + ↑i) ^ 2)) (∑' (b : ℕ), Real.exp (-(11 / 40) * (↑p * ↑(b + 1) + ↑i) ^ 2))
  refine ⟨_, (hasSum_nat_add_iff 1).1 h1, add_le_add (hasSum_le h h1 g) ?_⟩
  --> ⊢ ∑ i_1 ∈ range 1, Real.exp (-(11 / 40) * (↑p * ↑i_1 + ↑i) ^ 2) ≤ 0.7596 ^ i ^ 2
  rw [sum_range_one]
  --> ⊢ Real.exp (-(11 / 40) * (↑p * ↑0 + ↑i) ^ 2) ≤ 0.7596 ^ i ^ 2
  exact exp_le_pow _ (by norm_num [beta])

#pace
theorem gauss_sum (S : Finset ℤ) (c : ℤ) (i j : ℕ) (hj : 0 < i + j) :
    ∑ a ∈ S, Real.exp (-(11 / 40) * ((i + j) * (a - c) + i) ^ 2) ≤ ∑ k : Bool, (fun k =>
      0.7596 ^ (i + j + k) ^ 2 * (1 - 0.7596 ^ (3 * (i + j) ^ 2 + 2 * (i + j) * k))⁻¹ + 0.7596 ^ k ^ 2) (cond k i j) := by
  obtain ⟨s, h1, h2⟩ := half_sum _ i hj
  --> s : ℝ;  h1 : HasSum (fun n => Real.exp (-(11 / 40) * (↑(i + j) * ↑n + ↑i) ^ 2)) s
  --> h2 : s ≤ 0.7596 ^ (i + j + i) ^ 2 * (1 - 0.7596 ^ (3 * (i + j) ^ 2 + 2 * (i + j) * i))⁻¹ + 0.7596 ^ i ^ 2
  obtain ⟨t, h3, h4⟩ := half_sum _ j hj
  --> t : ℝ;  h3 : HasSum (fun n => Real.exp (-(11 / 40) * (↑(i + j) * ↑n + ↑j) ^ 2)) t
  --> h4 : t ≤ 0.7596 ^ (i + j + j) ^ 2 * (1 - 0.7596 ^ (3 * (i + j) ^ 2 + 2 * (i + j) * j))⁻¹ + 0.7596 ^ j ^ 2
  rw [Fintype.sum_bool]
  --> ⊢ … ≤ … (bif true then i else j) + (fun k => 0.7596 ^ (i + j + k) ^ 2 * (1 - 0.7596 ^ (3 * (i + j) ^ 2 + 2 * (i + j) * k))⁻¹ + 0.7596 ^ k ^ 2) (bif false then i else j)
  refine (sum_le_hasSum S (fun _ _ => (Real.exp_pos _).le)
    ((Equiv.addLeft c).hasSum_iff.1 (.of_nat_of_neg_add_one ?_ ?_))).trans (add_le_add h2 h4)
  --> ⊢ HasSum (fun n => ((fun x => Real.exp (-(11 / 40) * ((↑i + ↑j) * (↑x - ↑c) + ↑i) ^ 2)) ∘ ⇑(Equiv.addLeft c)) ↑n) s
  · simpa using h1
  --> ⊢ HasSum (fun n => ((fun x => Real.exp (-(11 / 40) * ((↑i + ↑j) * (↑x - ↑c) + ↑i) ^ 2)) ∘ ⇑(Equiv.addLeft c)) (-(↑n + 1))) t
  · refine h3.congr_fun fun n => congrArg Real.exp ?_
    --> n : ℕ
    --> ⊢ -(11 / 40) * ((↑i + ↑j) * (↑((Equiv.addLeft c) (-(↑n + 1))) - ↑c) + ↑i) ^ 2 = -(11 / 40) * (↑(i + j) * ↑n + ↑j) ^ 2
    simp only [Equiv.coe_addLeft]; push_cast; /-> ⊢ -(11 / 40) * ((↑i + ↑j) * (↑c + -(↑n + 1) - ↑c) + ↑i) ^ 2 = -(11 / 40) * ((↑i + ↑j) * ↑n + ↑j) ^ 2 -/ ring

#pace
theorem sum_bond_zero (S : Finset ℤ) (l : ℤ) : ∑ a ∈ S, bond 0 a l ≤ 2.44 := by
  have g := (hasSum_geometric_of_lt_one (r := 0.7596 ^ 6) (by norm_num) (by norm_num)).mul_left (0.7596 ^ 2)
  --> g : HasSum (fun i => 0.7596 ^ 2 * (0.7596 ^ 6) ^ i) (0.7596 ^ 2 * (1 - 0.7596 ^ 6)⁻¹)
  have h (n : ℕ) := exp_le_geom (t := -(11 / 20) * (n + 1) ^ 2) 2 6 n fun _ _ => by push_cast; /-> n : ℕ;  x✝¹ : 0 ≤ ↑n;  x✝ : ↑n ≤ ↑n ^ 2  ⊢ -(11 / 20) * (↑n + 1) ^ 2 ≤ -(11 / 40) * (2 + 6 * ↑n) -/ linarith
  --> h : ∀ (n : ℕ), Real.exp (-(11 / 20) * (↑n + 1) ^ 2) ≤ 0.7596 ^ 2 * (0.7596 ^ 6) ^ n
  have h1 := (g.summable.of_nonneg_of_le (fun _ => (Real.exp_pos _).le) h).hasSum
  --> h1 : HasSum (fun x => Real.exp (-(11 / 20) * (↑x + 1) ^ 2)) (∑' (b : ℕ), Real.exp (-(11 / 20) * (↑b + 1) ^ 2))
  refine (sum_le_hasSum S (fun _ _ => (Real.exp_pos _).le) ((Equiv.addLeft l).hasSum_iff.1 (.of_add_one_of_neg_add_one
    (h1.congr_fun fun n => congrArg Real.exp ?_) (h1.congr_fun fun n => congrArg Real.exp ?_)))).trans ?_
  --> n : ℕ
  --> ⊢ -beta * ((↑((Equiv.addLeft l) (↑n + 1)) - ↑l) ^ 2 + 0 * (↑((Equiv.addLeft l) (↑n + 1)) ^ 2 + ↑l ^ 2) / 4) = -(11 / 20) * (↑n + 1) ^ 2
  iterate 2 simp only [Equiv.coe_addLeft, beta]; push_cast; ring
  --> ⊢ ∑' (b : ℕ), Real.exp (-(11 / 20) * (↑b + 1) ^ 2) + ((fun x => Real.exp (-beta * ((↑x - ↑l) ^ 2 + 0 * (↑x ^ 2 + ↑l ^ 2) / 4))) ∘ ⇑(Equiv.addLeft l)) 0 + ∑' (b : ℕ), Real.exp (-(11 / 20) * (↑b + 1) ^ 2) ≤ 2.44
  grw [hasSum_le h h1 g]; /-> ⊢ 0.7596 ^ 2 * (1 - 0.7596 ^ 6)⁻¹ + … + 0.7596 ^ 2 * (1 - 0.7596 ^ 6)⁻¹ ≤ 2.44 -/ norm_num

variable {M : ℝ}

#pace
theorem bond_pos (M : ℝ) (a b : ℤ) : 0 < bond M a b := Real.exp_pos _

#pace
theorem bond_le_zero (hM : 0 ≤ M) (a b : ℤ) : bond M a b ≤ bond 0 a b := by
  refine Real.exp_le_exp.2 ?_
  --> ⊢ -beta * ((↑a - ↑b) ^ 2 + M * (↑a ^ 2 + ↑b ^ 2) / 4) ≤ -beta * ((↑a - ↑b) ^ 2 + 0 * (↑a ^ 2 + ↑b ^ 2) / 4)
  unfold beta
  --> ⊢ -(11 / 20) * … ≤ -(11 / 20) * …
  linarith [show 0 ≤ M * ((a : ℝ) ^ 2 + (b : ℝ) ^ 2) by positivity]

#pace
theorem sbond_le_one (hM : 0 ≤ M) (a b : ℤ) : sbond M a b ≤ 1 := by
  rw [sbond, Real.exp_le_one_iff, neg_mul, neg_nonpos, beta]; /-> ⊢ 0 ≤ 11 / 20 / 2 * ((↑a - ↑b) ^ 2 + M * (↑a ^ 2 + ↑b ^ 2) / 4) -/ positivity

#pace
theorem sum_bond (hM : 0 ≤ M) (S : Finset ℤ) (l : ℤ) : ∑ a ∈ S, bond M a l ≤ 2.44 :=
  (sum_le_sum fun a _ => bond_le_zero hM a l).trans (sum_bond_zero S l)

#pace
theorem sum_bond_bond (hM : 0 ≤ M) (S : Finset ℤ) (a l : ℤ) :
    ∑ b ∈ S, bond M a b * bond M b l ≤ 1.691 * sbond M a l := by
  have h (j : ℤ) : ∑ b ∈ S, Real.exp (-(11 / 40) * (2 * b - j) ^ 2) ≤ 1.691 := by
    obtain ⟨c, rfl | rfl⟩ := j.even_or_odd'
    --> c : ℤ  ⊢ ∑ b ∈ S, Real.exp (-(11 / 40) * (2 * ↑b - ↑(2 * c)) ^ 2) ≤ 1.691
    · exact le_of_eq_of_le (by congr! 2; push_cast; ring) ((gauss_sum S c 0 2 two_pos).trans (by norm_num))
    --> c : ℤ  ⊢ ∑ b ∈ S, Real.exp (-(11 / 40) * (2 * ↑b - ↑(2 * c + 1)) ^ 2) ≤ 1.691
    · exact le_of_eq_of_le (by congr! 2; push_cast; ring) ((gauss_sum S (c + 1) 1 1 two_pos).trans (by norm_num))
  have := sbond_pos M a l
  --> this : 0 < sbond M a l
  grw [← h (a + l), sum_mul]
  --> ⊢ ∑ b ∈ S, bond M a b * bond M b l ≤ ∑ i ∈ S, Real.exp (-(11 / 40) * (2 * ↑i - ↑(a + l)) ^ 2) * sbond M a l
  refine sum_le_sum fun b _ => ?_
  --> b : ℤ;  x✝ : b ∈ S
  --> ⊢ bond M a b * bond M b l ≤ Real.exp (-(11 / 40) * (2 * ↑b - ↑(a + l)) ^ 2) * sbond M a l
  simp only [bond, sbond, ← Real.exp_add, Real.exp_le_exp, beta, Int.cast_add]
  --> ⊢ -(11 / 20) * ((↑a - ↑b) ^ 2 + M * (↑a ^ 2 + ↑b ^ 2) / 4) + -(11 / 20) * ((↑b - ↑l) ^ 2 + M * (↑b ^ 2 + ↑l ^ 2) / 4) ≤ -(11 / 40) * (2 * ↑b - (↑a + ↑l)) ^ 2 + -(11 / 20 / 2) * ((↑a - ↑l) ^ 2 + M * (↑a ^ 2 + ↑l ^ 2) / 4)
  linarith [show 0 ≤ M * ((a : ℝ) ^ 2 + (l : ℝ) ^ 2 + 4 * (b : ℝ) ^ 2) by positivity]

#pace
/-- `sbond` is a positive semidefinite kernel. -/
theorem smat_psd {ι : Type} [Fintype ι] (M : ℝ) (lab : ι → ℤ) : (smat M lab).PosSemidef := by
  refine psd_iff.2 ⟨smat_symm M lab, fun x => ?_⟩
  --> x : ι → ℝ  ⊢ 0 ≤ x ⬝ᵥ (smat M lab).mulVec x
  let w (i : ι) := x i * Real.exp (-(beta / 2) * (1 + M / 4) * (lab i : ℝ) ^ 2)
  have h := hasSum_sum (s := univ) fun i _ => hasSum_sum (s := univ) fun j _ =>
    (NormedSpace.expSeries_div_hasSum_exp (beta * lab i * lab j)).mul_left (w i * w j)
  --> h : HasSum (fun b => ∑ i, ∑ i_1, w i * w i_1 * ((beta * ↑(lab i) * ↑(lab i_1)) ^ b / ↑b.factorial)) (∑ i, ∑ i_1, w i * w i_1 * NormedSpace.exp (beta * ↑(lab i) * ↑(lab i_1)))
  refine (h.nonneg fun k => ?_).trans_eq ?_
  --> k : ℕ  ⊢ 0 ≤ ∑ i, ∑ i_1, w i * w i_1 * ((beta * ↑(lab i) * ↑(lab i_1)) ^ k / ↑k.factorial)
  · have := beta_pos
    --> this : 0 < beta
    refine (mul_nonneg (mul_self_nonneg (∑ i, w i * lab i ^ k)) (by positivity : 0 ≤ beta ^ k / k.factorial)).trans_eq ?_
    --> ⊢ ((∑ i, w i * ↑(lab i) ^ k) * ∑ i, w i * ↑(lab i) ^ k) * (beta ^ k / ↑k.factorial) = …
    rw [sum_mul_sum]
    --> ⊢ (∑ i, ∑ j, w i * ↑(lab i) ^ k * (w j * ↑(lab j) ^ k)) * (beta ^ k / ↑k.factorial) = …
    simp only [sum_mul]
    --> ⊢ ∑ x, ∑ i, w x * ↑(lab x) ^ k * (w i * ↑(lab i) ^ k) * (beta ^ k / ↑k.factorial) = …
    exact sum_congr rfl fun _ _ => sum_congr rfl fun _ _ => by ring
  --> ⊢ ∑ i, ∑ i_1, w i * w i_1 * NormedSpace.exp (beta * ↑(lab i) * ↑(lab i_1)) = x ⬝ᵥ (smat M lab).mulVec x
  · simp only [dotProduct, Matrix.mulVec, mul_sum, ← Real.exp_eq_exp_ℝ]
    --> ⊢ ∑ x, ∑ x_1, w x * w x_1 * Real.exp (beta * ↑(lab x) * ↑(lab x_1)) = ∑ x_1, ∑ i, x x_1 * (smat M lab x_1 i * x i)
    refine sum_congr rfl fun i _ => sum_congr rfl fun j _ => ?_
    --> i : ι;  x✝¹ : i ∈ univ;  j : ι;  x✝ : j ∈ univ
    --> ⊢ w i * w j * Real.exp (beta * ↑(lab i) * ↑(lab j)) = x i * (smat M lab i j * x j)
    rw [mul_mul_mul_comm, mul_assoc, ← Real.exp_add, ← Real.exp_add, mul_assoc, mul_comm (x j), smat, Matrix.of_apply,
      sbond]
    --> ⊢ x i * (Real.exp (-(beta / 2) * (1 + M / 4) * ↑(lab i) ^ 2 + -(beta / 2) * (1 + M / 4) * ↑(lab j) ^ 2 + beta * ↑(lab i) * ↑(lab j)) * x j) = x i * (Real.exp (-(beta / 2) * ((↑(lab i) - ↑(lab j)) ^ 2 + M * (↑(lab i) ^ 2 + ↑(lab j) ^ 2) / 4)) * x j)
    congr 3; /-> ⊢ … + beta * ↑(lab i) * ↑(lab j) = -(beta / 2) * … -/ ring

end DG.Cert

end

section -- Cert.Block



/-! Block-diagonal matrices on the enlarged space, and the channel `E2` acting on them. -/

namespace DG.Cert

open Matrix MPS
open scoped MatrixOrder

noncomputable section

variable {ι : Type} [Fintype ι] [DecidableEq ι] {S : Finset ℤ} {lab : ι → ℤ} {M : ℝ}

section

variable (X Y : ℤ → Matrix ι ι ℝ)

def blk (S : Finset ℤ) (X : ℤ → Matrix ι ι ℝ) : Matrix (S × ι) (S × ι) ℝ :=
  of fun p q => if p.1 = q.1 then X p.1 p.2 q.2 else 0

#pace
theorem blk_mul_apply (Z : Matrix (S × ι) (S × ι) ℝ) (p q : S × ι) :
    (blk S X * Z) p q = ∑ k, X p.1 p.2 k * Z (p.1, k) q := by
  simp [blk, mul_apply, Fintype.sum_prod_type]

#pace
theorem blk_mul : blk S X * blk S Y = blk S fun a => X a * Y a := by
  ext p q; rw [blk_mul_apply]; /-> p q : ↥S × ι  ⊢ ∑ k, X (↑p.1) p.2 k * blk S Y (p.1, k) q = blk S (fun a => X a * Y a) p q -/ simp [blk, mul_apply]

#pace
theorem blk_sub : blk S X - blk S Y = blk S fun a => X a - Y a := by
  ext p q; /-> p q : ↥S × ι  ⊢ (blk S X - blk S Y) p q = blk S (fun a => X a - Y a) p q -/ simp [blk, ite_sub_ite]

#pace
theorem blk_transpose : (blk S X)ᵀ = blk S fun a => (X a)ᵀ := by
  ext p q; /-> p q : ↥S × ι  ⊢ (blk S X)ᵀ p q = blk S (fun a => (X a)ᵀ) p q -/ simp +contextual [blk, eq_comm (a := q.1)]

#pace
theorem blk_one : (blk S fun _ => (1 : Matrix ι ι ℝ)) = 1 := by
  ext p q; /-> p q : ↥S × ι  ⊢ blk S (fun x => 1) p q = 1 p q -/ simp [blk, one_apply, Prod.ext_iff, ite_and]

#pace
theorem blk_trace : (blk S X).trace = ∑ a ∈ S, (X a).trace := by
  rw [← Finset.sum_coe_sort]; /-> ⊢ (blk S X).trace = ∑ i, (X ↑i).trace -/ simp only [trace, diag, blk, of_apply, if_true, Fintype.sum_prod_type]

#pace
theorem ip_blk : ip (blk S X) (blk S Y) = ∑ a ∈ S, ip (X a) (Y a) := by
  simp only [ip_eq, blk_transpose, blk_mul, blk_trace]

#pace
theorem bd_blk : same (hatLab S ι) ⊙ blk S X = blk S X :=
  bd_eq_iff.2 fun _ _ h => if_neg (mt (congrArg Subtype.val) h)

variable {X Y}

#pace
theorem blk_pos (h : ∀ a, 0 ≤ X a) : 0 ≤ blk S X := by
  refine (psd_iff.2 ⟨by simp only [blk_transpose, pos_symm (h _)], fun x => ?_⟩).nonneg
  --> x : ↥S × ι → ℝ  ⊢ 0 ≤ x ⬝ᵥ blk S X *ᵥ x
  rw [dotProduct, Fintype.sum_prod_type]
  --> ⊢ 0 ≤ ∑ x_1, ∑ y, x (x_1, y) * (blk S X *ᵥ x) (x_1, y)
  refine Finset.sum_nonneg fun a _ => ((psd_iff.1 (h a).posSemidef).2 fun i => x (a, i)).trans_eq ?_
  --> a : ↥S;  x✝ : a ∈ Finset.univ
  --> ⊢ ((fun i => x (a, i)) ⬝ᵥ X ↑a *ᵥ fun i => x (a, i)) = ∑ y, x (a, y) * (blk S X *ᵥ x) (a, y)
  simp [dotProduct, mulVec, blk, Fintype.sum_prod_type]

#pace
theorem blk_le (h : ∀ a, X a ≤ Y a) : blk S X ≤ blk S Y := by
  rw [← sub_nonneg, blk_sub]; /-> ⊢ 0 ≤ blk S fun a => Y a - X a -/ exact blk_pos fun a => sub_nonneg.2 (h a)

end

/-- The sum over the label of the neighbouring site. -/
def mid (M : ℝ) (S : Finset ℤ) (lab : ι → ℤ) (X : ℤ → Matrix ι ι ℝ) (a : ℤ) : Matrix ι ι ℝ :=
  ∑ b ∈ S, bond M a b • (lf lab (sbond M b) * X b * lf lab (sbond M b))

#pace
theorem ch_smul (t : ℝ) (A X : Matrix ι ι ℝ) : ch lab (t • A) X = t ^ 2 • ch lab A X := by
  simp [ch_apply, smul_smul, sq]

#pace
theorem ch_hat (t : ℝ) (A : Matrix ι ι ℝ) (X : ℤ → Matrix ι ι ℝ) :
    ch (hatLab S ι) (t • hat M S lab A) (blk S X) = blk S fun a => t ^ 2 •
      (lf lab (sbond M a) * (smat M lab ⊙ A * mid M S lab X a * smat M lab ⊙ A) * lf lab (sbond M a)) := by
  rw [ch_smul, ch_apply, bd_blk, mul_assoc, hat]
  --> ⊢ t ^ 2 • same (hatLab S ι) ⊙ ((of fun p q => sbond M ↑p.1 ↑q.1 * sbond M (↑p.1) (lab p.2) * (smat M lab ⊙ A) p.2 q.2 * sbond M (↑q.1) (lab q.2)) * (blk S X * of fun p q => sbond M ↑p.1 ↑q.1 * sbond M (↑p.1) (lab p.2) * (smat M lab ⊙ A) p.2 q.2 * sbond M (↑q.1) (lab q.2))) = …
  generalize smat M lab ⊙ A = F
  --> F : Matrix ι ι ℝ
  --> ⊢ t ^ 2 • same (hatLab S ι) ⊙ ((of fun p q => … * F p.2 q.2 * sbond M (↑q.1) (lab q.2)) * (blk S X * of fun p q => … * F p.2 q.2 * sbond M (↑q.1) (lab q.2))) = blk S fun a => t ^ 2 • (lf lab (sbond M a) * (F * mid M S lab X a * F) * lf lab (sbond M a))
  ext ⟨a, i⟩ ⟨a', j⟩
  --> a : ↥S;  i : ι;  a' : ↥S;  j : ι  ⊢ (t ^ 2 • …) (a, i) (a', j) = blk S (fun a => …) (a, i) (a', j)
  rw [Matrix.smul_apply, bd_apply, mul_apply]
  --> ⊢ (t ^ 2 • if hatLab S ι (a, i) = hatLab S ι (a', j) then ∑ j_1, of (fun p q => …) (a, i) j_1 * … j_1 (a', j) else 0) = …
  simp only [blk_mul_apply]
  --> ⊢ (t ^ 2 • if … then ∑ x, of … (a, i) x * ∑ k, X (↑x.1) x.2 k * of (fun p q => …) (x.1, k) (a', j) else 0) = …
  obtain h | rfl := ne_or_eq a a'
  --> h : a ≠ a'
  · simp [blk, hatLab, h]
  --> ⊢ (t ^ 2 • if hatLab S ι (a, i) = hatLab S ι (a, j) then ∑ x, … * ∑ k, X (↑x.1) x.2 k * of … (x.1, k) (a, j) else 0) = blk S … (a, i) (a, j)
  simp only [blk, hatLab, of_apply, if_true, Matrix.smul_apply, mid, lf, mul_diagonal, diagonal_mul]
  --> ⊢ t ^ 2 • ∑ x, sbond M ↑a ↑x.1 * sbond M (↑a) (lab i) * F i x.2 * sbond M (↑x.1) (lab x.2) * ∑ k, X (↑x.1) x.2 k * (sbond M ↑x.1 ↑a * sbond M (↑x.1) (lab k) * F k j * sbond M (↑a) (lab j)) = t ^ 2 • (sbond M (↑a) (lab i) * ((F * ∑ x ∈ S, bond M (↑a) x • ((diagonal fun i => sbond M x (lab i)) * X x * diagonal fun i => sbond M x (lab i))) * F) i j * sbond M (↑a) (lab j))
  rw [mul_assoc F, mul_apply]
  --> ⊢ … = t ^ 2 • ((sbond M (↑a) (lab i) * ∑ j_1, F i j_1 * ((∑ x ∈ S, …) * F) j_1 j) * sbond M (↑a) (lab j))
  simp only [mul_apply (N := F), Matrix.sum_apply, Matrix.smul_apply, mul_diagonal, diagonal_mul, smul_eq_mul,
    Fintype.sum_prod_type_right, ← Finset.sum_coe_sort S, Finset.mul_sum, Finset.sum_mul]
  --> ⊢ ∑ x, ∑ x_1, ∑ i_1, t ^ 2 * (sbond M ↑a ↑x_1 * sbond M (↑a) (lab i) * F i x * sbond M (↑x_1) (lab x) * (X (↑x_1) x i_1 * (sbond M ↑x_1 ↑a * sbond M (↑x_1) (lab i_1) * F i_1 j * sbond M (↑a) (lab j)))) = ∑ x, ∑ x_1, ∑ i_1, t ^ 2 * (sbond M (↑a) (lab i) * (F i x * (bond M ↑a ↑i_1 * (sbond M (↑i_1) (lab x) * X (↑i_1) x x_1 * sbond M (↑i_1) (lab x_1)) * F x_1 j)) * sbond M (↑a) (lab j))
  refine Finset.sum_congr rfl fun k _ => Finset.sum_comm.trans
    (Finset.sum_congr rfl fun l _ => Finset.sum_congr rfl fun b _ => ?_)
  --> k : ι;  x✝² : k ∈ Finset.univ;  l : ι;  x✝¹ : l ∈ Finset.univ;  b : ↥S;  x✝ : b ∈ Finset.univ
  --> ⊢ t ^ 2 * (sbond M ↑a ↑b * sbond M (↑a) (lab i) * F i k * sbond M (↑b) (lab k) * (X (↑b) k l * (sbond M ↑b ↑a * sbond M (↑b) (lab l) * F l j * sbond M (↑a) (lab j)))) = t ^ 2 * (sbond M (↑a) (lab i) * (F i k * (bond M ↑a ↑b * (sbond M (↑b) (lab k) * X (↑b) k l * sbond M (↑b) (lab l)) * F l j)) * sbond M (↑a) (lab j))
  rw [← sbond_mul_self, sbond_comm M b a]; /-> ⊢ t ^ 2 * (… * (X (↑b) k l * (sbond M ↑a ↑b * sbond M (↑b) (lab l) * F l j * sbond M (↑a) (lab j)))) = t ^ 2 * (sbond M (↑a) (lab i) * (F i k * (sbond M ↑a ↑b * sbond M ↑a ↑b * … * F l j)) * sbond M (↑a) (lab j)) -/ ring

/-- `hat`, as a linear function of `F`. -/
def hatF (M : ℝ) (S : Finset ℤ) (lab : ι → ℤ) : Matrix ι ι ℝ →ₗ[ℝ] Matrix (S × ι) (S × ι) ℝ where
  toFun F := of fun p q => sbond M p.1 q.1 * sbond M p.1 (lab p.2) * F p.2 q.2 * sbond M q.1 (lab q.2)
  map_add' X Y := by ext; /-> i✝ j✝ : ↥S × ι  ⊢ of (fun p q => sbond M ↑p.1 ↑q.1 * sbond M (↑p.1) (lab p.2) * (X + Y) p.2 q.2 * sbond M (↑q.1) (lab q.2)) i✝ j✝ = ((of fun p q => sbond M ↑p.1 ↑q.1 * sbond M (↑p.1) (lab p.2) * X p.2 q.2 * sbond M (↑q.1) (lab q.2)) + of fun p q => sbond M ↑p.1 ↑q.1 * sbond M (↑p.1) (lab p.2) * Y p.2 q.2 * sbond M (↑q.1) (lab q.2)) i✝ j✝ -/ simp [mul_add, add_mul]
  map_smul' t X := by ext; simp; /-> i✝ j✝ : ↥S × ι  ⊢ sbond M ↑i✝.1 ↑j✝.1 * sbond M (↑i✝.1) (lab i✝.2) * (t * X i✝.2 j✝.2) * sbond M (↑j✝.1) (lab j✝.2) = t * (sbond M ↑i✝.1 ↑j✝.1 * sbond M (↑i✝.1) (lab i✝.2) * X i✝.2 j✝.2 * sbond M (↑j✝.1) (lab j✝.2)) -/ ring

#pace
theorem hat_eq (A : Matrix ι ι ℝ) : hat M S lab A = hatF M S lab (smat M lab ⊙ A) := rfl

#pace
theorem hatF_pos {F : Matrix ι ι ℝ} (h : 0 ≤ F) : 0 ≤ hatF M S lab F := by
  refine (((smat_psd M (hatLab S ι)).hadamard (ee_pos fun p : S × ι => sbond M p.1 (lab p.2)).posSemidef).hadamard
    (h.posSemidef.submatrix Prod.snd)).nonneg.trans_eq ?_
  --> ⊢ (smat M (hatLab S ι) ⊙ vecMulVec (fun p => sbond M (↑p.1) (lab p.2)) fun p => sbond M (↑p.1) (lab p.2)) ⊙ F.submatrix Prod.snd Prod.snd = (hatF M S lab) F
  ext p q; simp [hatF, smat, hatLab, vecMulVec_apply]; /-> p q : ↥S × ι  ⊢ sbond M ↑p.1 ↑q.1 * (sbond M (↑p.1) (lab p.2) * sbond M (↑q.1) (lab q.2)) * F p.2 q.2 = sbond M ↑p.1 ↑q.1 * sbond M (↑p.1) (lab p.2) * F p.2 q.2 * sbond M (↑q.1) (lab q.2) -/ ring

#pace
theorem sum_sbond_sq (hM : 0 ≤ M) (l : ℤ) : ∑ a : S, sbond M a l ^ 2 ≤ 2.44 := by
  simpa only [sq, sbond_mul_self, ← Finset.sum_coe_sort S] using sum_bond hM S l

#pace
theorem sum_sbond_cube (hM : 0 ≤ M) (l : ℤ) : ∑ a : S, sbond M a l ^ 3 ≤ 2.032 := by
  trans ∑ a ∈ S, (0.6 * (bond M l a * bond M a l) + bond M a l / 2.4)
  --> ⊢ ∑ a, sbond M (↑a) l ^ 3 ≤ ∑ a ∈ S, (0.6 * (bond M l a * bond M a l) + bond M a l / 2.4)
  · rw [← S.sum_coe_sort]
    --> ⊢ ∑ a, sbond M (↑a) l ^ 3 ≤ ∑ i, (0.6 * (bond M l ↑i * bond M (↑i) l) + bond M (↑i) l / 2.4)
    gcongr with a
    --> a : ↥S;  a✝ : a ∈ Finset.univ
    --> ⊢ sbond M (↑a) l ^ 3 ≤ 0.6 * (bond M l ↑a * bond M (↑a) l) + bond M (↑a) l / 2.4
    rw [bond_comm M l, ← sbond_mul_self]; /-> ⊢ sbond M (↑a) l ^ 3 ≤ 0.6 * (sbond M (↑a) l * sbond M (↑a) l * (sbond M (↑a) l * sbond M (↑a) l)) + sbond M (↑a) l * sbond M (↑a) l / 2.4 -/ linear_combination sq_nonneg (1.2 * sbond M a l ^ 2 - sbond M a l) / 2.4
  --> ⊢ ∑ a ∈ S, (0.6 * (bond M l a * bond M a l) + bond M a l / 2.4) ≤ 2.032
  grw [Finset.sum_add_distrib, ← Finset.mul_sum, ← Finset.sum_div, sum_bond_bond hM, sum_bond hM, sbond_le_one hM]
  --> ⊢ 0.6 * (1.691 * 1) + 2.44 / 2.4 ≤ 2.032
  norm_num

#pace
theorem hatF_one (hM : 0 ≤ M) : hatF M S lab 1 ≤ (1.854 : ℝ) • 1 := by
  refine psd_iff.2 ⟨by simp [pos_symm (hatF_pos PosSemidef.one.nonneg)], fun x => ?_⟩
  --> x : ↥S × ι → ℝ  ⊢ 0 ≤ x ⬝ᵥ (1.854 • 1 - (hatF M S lab) 1) *ᵥ x
  rw [sub_mulVec, dotProduct_sub, sub_nonneg, smul_mulVec, one_mulVec, dotProduct, dotProduct]
  --> ⊢ ∑ i, x i * ((hatF M S lab) 1 *ᵥ x) i ≤ ∑ i, x i * (1.854 • x) i
  simp only [Fintype.sum_prod_type_right]
  --> ⊢ ∑ y, ∑ x_1, x (x_1, y) * ((hatF M S lab) 1 *ᵥ x) (x_1, y) ≤ ∑ y, ∑ x_1, x (x_1, y) * (1.854 • x) (x_1, y)
  refine Finset.sum_le_sum fun i _ => ?_
  --> i : ι;  x✝ : i ∈ Finset.univ
  --> ⊢ ∑ x_1, x (x_1, i) * ((hatF M S lab) 1 *ᵥ x) (x_1, i) ≤ ∑ x_1, x (x_1, i) * (1.854 • x) (x_1, i)
  simp only [mulVec, dotProduct, Fintype.sum_prod_type, hatF, LinearMap.coe_mk, AddHom.coe_mk, of_apply, one_apply,
    mul_ite, ite_mul, mul_zero, zero_mul, mul_one, Finset.sum_ite_eq, Finset.mem_univ, if_true, Finset.mul_sum]
  --> ⊢ ∑ x_1, ∑ i_1, x (x_1, i) * (sbond M ↑x_1 ↑i_1 * sbond M (↑x_1) (lab i) * sbond M (↑i_1) (lab i) * x (i_1, i)) ≤ …
  trans ∑ a, (0.927 * x (a, i) ^ 2 + sbond M a (lab i) ^ 3 * (0.4561 * ∑ b, x (b, i) ^ 2))
  --> ⊢ … ≤ ∑ a, (0.927 * x (a, i) ^ 2 + sbond M (↑a) (lab i) ^ 3 * (0.4561 * ∑ b, x (b, i) ^ 2))
  · gcongr with a
    --> a : ↥S;  a✝ : a ∈ Finset.univ
    --> ⊢ ∑ i_1, x (a, i) * (sbond M ↑a ↑i_1 * sbond M (↑a) (lab i) * sbond M (↑i_1) (lab i) * x (i_1, i)) ≤ 0.927 * x (a, i) ^ 2 + …
    have h := Finset.sum_mul_sq_le_sq_mul_sq .univ (fun b : S => sbond M a b * sbond M b (lab i)) fun b => x (b, i)
    --> h : (∑ i_1, sbond M ↑a ↑i_1 * sbond M (↑i_1) (lab i) * x (i_1, i)) ^ 2 ≤ (∑ i_1, (sbond M ↑a ↑i_1 * sbond M (↑i_1) (lab i)) ^ 2) * ∑ i_1, x (i_1, i) ^ 2
    have k := sum_bond_bond hM S a (lab i)
    --> k : ∑ b ∈ S, bond M (↑a) b * bond M b (lab i) ≤ 1.691 * sbond M (↑a) (lab i)
    simp only [← S.sum_coe_sort, ← sbond_mul_self, ← sq, ← mul_pow] at k
    --> k : ∑ i_1, (sbond M ↑a ↑i_1 * sbond M (↑i_1) (lab i)) ^ 2 ≤ 1.691 * sbond M (↑a) (lab i)
    have := sbond_pos M a (lab i)
    --> this : 0 < sbond M (↑a) (lab i)
    grw [k, show (1.691 : ℝ) ≤ 3.708 * 0.4561 by norm_num] at h
    --> h : … ≤ 3.708 * 0.4561 * sbond M (↑a) (lab i) * ∑ i_1, x (i_1, i) ^ 2
    trans x (a, i) * sbond M a (lab i) * ∑ b : S, sbond M a b * sbond M b (lab i) * x (b, i)
    --> ⊢ … ≤ x (a, i) * sbond M (↑a) (lab i) * ∑ b, sbond M ↑a ↑b * sbond M (↑b) (lab i) * x (b, i)
    · rw [Finset.mul_sum]; /-> ⊢ … ≤ ∑ i_1, x (a, i) * sbond M (↑a) (lab i) * (sbond M ↑a ↑i_1 * sbond M (↑i_1) (lab i) * x (i_1, i)) -/ exact Finset.sum_le_sum fun _ _ => le_of_eq (by ring)
    --> ⊢ x (a, i) * sbond M (↑a) (lab i) * ∑ b, sbond M ↑a ↑b * sbond M (↑b) (lab i) * x (b, i) ≤ …
    generalize ∑ b : S, _ * x (b, i) = y at h ⊢
    --> y : ℝ;  h : y ^ 2 ≤ 3.708 * 0.4561 * sbond M (↑a) (lab i) * ∑ i_1, x (i_1, i) ^ 2
    --> ⊢ x (a, i) * sbond M (↑a) (lab i) * y ≤ …
    linear_combination (sq_nonneg (1.854 * x (a, i) - sbond M a (lab i) * y) + sbond M a (lab i) ^ 2 * h) / 3.708
  --> ⊢ ∑ a, (0.927 * x (a, i) ^ 2 + sbond M (↑a) (lab i) ^ 3 * (0.4561 * ∑ b, x (b, i) ^ 2)) ≤ …
  grw [Finset.sum_add_distrib, ← Finset.sum_mul, sum_sbond_cube hM, Finset.mul_sum, Finset.mul_sum, ← Finset.sum_add_distrib]
  --> ⊢ ∑ x_1, (0.927 * x (x_1, i) ^ 2 + 2.032 * (0.4561 * x (x_1, i) ^ 2)) ≤ ∑ x_1, x (x_1, i) * (1.854 • x) (x_1, i)
  gcongr with a
  --> a : ↥S;  a✝ : a ∈ Finset.univ
  --> ⊢ 0.927 * x (a, i) ^ 2 + 2.032 * (0.4561 * x (a, i) ^ 2) ≤ x (a, i) * (1.854 • x) (a, i)
  simp only [Pi.smul_apply, smul_eq_mul]; /-> ⊢ 0.927 * x (a, i) ^ 2 + 2.032 * (0.4561 * x (a, i) ^ 2) ≤ x (a, i) * (1.854 * x (a, i)) -/ linarith [sq_nonneg (x (a, i))]

#pace
theorem hatF_add (hM : 0 ≤ M) {F : Matrix ι ι ℝ} {α t : ℝ} (hα : 0 ≤ α) (ht : 0 ≤ t) (h : 0 ≤ F + α • 1) :
    0 ≤ t • hatF M S lab F + (t * α * 1.854) • 1 := by
  refine (smul_nonneg ht (add_nonneg (hatF_pos (M := M) (S := S) (lab := lab) h)
    (smul_nonneg hα (sub_nonneg.2 (hatF_one (lab := lab) hM))))).trans_eq ?_
  --> ⊢ t • ((hatF M S lab) (F + α • 1) + α • (1.854 • 1 - (hatF M S lab) 1)) = …
  rw [map_add, map_smul]; /-> ⊢ t • ((hatF M S lab) F + α • (hatF M S lab) 1 + α • (1.854 • 1 - (hatF M S lab) 1)) = … -/ module

#pace
theorem ip_hatF (hM : 0 ≤ M) (F : Matrix ι ι ℝ) : ip (hatF M S lab F) (hatF M S lab F) ≤ 6 * ip F F := by
  simp only [ip_sum, Fintype.sum_prod_type_right, Finset.mul_sum]
  --> ⊢ ∑ y, ∑ x, ∑ y_1, ∑ x_1, (hatF M S lab) F (x, y) (x_1, y_1) * (hatF M S lab) F (x, y) (x_1, y_1) ≤ ∑ x, ∑ i, 6 * (F x i * F x i)
  refine Finset.sum_le_sum fun i _ => Finset.sum_comm.trans_le (Finset.sum_le_sum fun j _ => ?_)
  --> i : ι;  x✝¹ : i ∈ Finset.univ;  j : ι;  x✝ : j ∈ Finset.univ
  --> ⊢ ∑ x, ∑ x_1, (hatF M S lab) F (x, i) (x_1, j) * (hatF M S lab) F (x, i) (x_1, j) ≤ 6 * (F i j * F i j)
  trans ∑ a : S, ∑ b : S, 1 ^ 2 * sbond M a (lab i) ^ 2 * F i j ^ 2 * sbond M b (lab j) ^ 2
  --> ⊢ … ≤ ∑ a, ∑ b, 1 ^ 2 * sbond M (↑a) (lab i) ^ 2 * F i j ^ 2 * sbond M (↑b) (lab j) ^ 2
  · simp only [hatF, LinearMap.coe_mk, AddHom.coe_mk, of_apply, ← sq, mul_pow]
    --> ⊢ ∑ x, ∑ x_1, sbond M ↑x ↑x_1 ^ 2 * sbond M (↑x) (lab i) ^ 2 * F i j ^ 2 * sbond M (↑x_1) (lab j) ^ 2 ≤ …
    gcongr
    --> x✝ : ↥S;  a✝¹ : x✝ ∈ Finset.univ;  x : ↥S;  a✝ : x ∈ Finset.univ  ⊢ 0 ≤ sbond M ↑x✝ ↑x
    exacts [(sbond_pos _ _ _).le, sbond_le_one hM _ _]
  --> ⊢ ∑ a, ∑ b, 1 ^ 2 * sbond M (↑a) (lab i) ^ 2 * F i j ^ 2 * sbond M (↑b) (lab j) ^ 2 ≤ 6 * (F i j * F i j)
  simp only [← Finset.mul_sum, ← Finset.sum_mul]
  --> ⊢ (1 ^ 2 * ∑ i_1, sbond M (↑i_1) (lab i) ^ 2) * F i j ^ 2 * ∑ i, sbond M (↑i) (lab j) ^ 2 ≤ 6 * (F i j * F i j)
  grw [sum_sbond_sq hM, sum_sbond_sq hM]
  --> ⊢ 1 ^ 2 * 2.44 * F i j ^ 2 * 2.44 ≤ 6 * (F i j * F i j)
  linarith [sq_nonneg (F i j)]

/-! ### Projections on one label -/

#pace
theorem pr_symm (a : ℤ) : (pr lab a)ᵀ = pr lab a := lf_symm _

#pace
theorem lf_pr (f : ℤ → ℝ) (a : ℤ) : lf lab f * pr lab a = f a • pr lab a := by
  simp +contextual [pr, lf_mul, lf_smul]

#pace
theorem pr_pr (a : ℤ) : pr lab a * pr lab a = pr lab a := by nth_rw 1 [pr]; /-> ⊢ (lf lab fun l => if l = a then 1 else 0) * pr lab a = pr lab a -/ simp [lf_pr]

#pace
theorem sum_smul_pr (hS : ∀ i, lab i ∈ S) (f : ℤ → ℝ) : ∑ a ∈ S, f a • pr lab a = lf lab f := by
  simp only [pr, lf_smul, lf_sum]; /-> ⊢ (lf lab fun a => ∑ b ∈ S, f b * if a = b then 1 else 0) = lf lab f -/ simp [lf, hS]

#pace
theorem sum_pr (hS : ∀ i, lab i ∈ S) : ∑ a ∈ S, pr lab a = 1 := by
  simpa [lf_const] using sum_smul_pr hS fun _ => 1

#pace
theorem had_pr (f : ℤ → ℤ → ℝ) (X : Matrix ι ι ℝ) (a : ℤ) :
    (of fun i j => f (lab i) (lab j)) ⊙ X * pr lab a = lf lab (f · a) * X * pr lab a := by
  ext i j; /-> i j : ι  ⊢ ((of fun i j => f (lab i) (lab j)) ⊙ X * pr lab a) i j = ((lf lab fun x => f x a) * X * pr lab a) i j -/ simp +contextual [pr, lf]

#pace
theorem bd_pr (X : Matrix ι ι ℝ) (a : ℤ) : same lab ⊙ X * pr lab a = pr lab a * X * pr lab a :=
  had_pr (fun a b => if a = b then 1 else 0) X a

#pace
theorem smat_pr (X : Matrix ι ι ℝ) (a : ℤ) : smat M lab ⊙ X * pr lab a = lf lab (sbond M a) * X * pr lab a := by
  rw [smat, had_pr]; /-> ⊢ (lf lab fun x => sbond M x a) * X * pr lab a = lf lab (sbond M a) * X * pr lab a -/ simp only [sbond_comm M _ a]

#pace
theorem bd_eq_sum (hS : ∀ i, lab i ∈ S) (X : Matrix ι ι ℝ) : same lab ⊙ X = ∑ a ∈ S, pr lab a * X * pr lab a := by
  simp only [← bd_pr, ← Finset.mul_sum, sum_pr hS, mul_one]

#pace
theorem sum_ip_pr (hS : ∀ i, lab i ∈ S) (X Y : Matrix ι ι ℝ) : ∑ a ∈ S, ip (X * pr lab a) (Y * pr lab a) = ip X Y := by
  simp only [ip_mul_right, pr_symm, mul_assoc, pr_pr]
  --> ⊢ ∑ x ∈ S, (ip (X * pr lab x)) Y = (ip X) Y
  simp only [ip_comm _ Y, ← map_sum, ← Finset.mul_sum, sum_pr hS, mul_one]

#pace
theorem bd_mul {X Y : Matrix ι ι ℝ} (hX : same lab ⊙ X = X) (hY : same lab ⊙ Y = Y) : same lab ⊙ (X * Y) = X * Y :=
  bd_iff_commute.2 ((bd_iff_commute.1 hX).mul_left (bd_iff_commute.1 hY))

#pace
theorem pr_comm {X : Matrix ι ι ℝ} (hX : same lab ⊙ X = X) (a : ℤ) : X * pr lab a = pr lab a * X := lf_comm hX _

end

end DG.Cert

end

section -- Cert.Defs


/-! The finite certificate behind a `RingCert`. See ./docs/Cert.md. -/

namespace DG.Cert

open Matrix MPS
open scoped MatrixOrder

noncomputable section

variable {ι : Type} [Fintype ι] [DecidableEq ι]

/-- The squared Frobenius norm. -/
def fro (X : Matrix ι ι ℝ) : ℝ := (Xᵀ * X).trace

/-- The sum of an even function over `(-n, n)`. -/
def evenSum (n : ℕ) (w : ℕ → ℝ) : ℝ := ∑ a ∈ Finset.range n, (if a = 0 then 1 else 2) * w a

namespace Flip

variable {lab : ι → ℤ} (f : Flip lab)

#pace
theorem apply : ∀ X i j, f.φ X i j = f.ε i * X (f.σ i) (f.σ j) * f.ε j := by rw [φ]; /-> ⊢ ∀ (X : Matrix ι ι ℝ) (i j : ι), ⋯.choose X i j = f.ε i * X (f.σ i) (f.σ j) * f.ε j -/ exact f.exists_hom.choose_spec

#pace
theorem diagonal (c : ι → ℝ) : f.φ (diagonal c) = diagonal fun i => c (f.σ i) := by
  ext i j; /-> i j : ι  ⊢ f.φ (Matrix.diagonal c) i j = Matrix.diagonal (fun i => c (f.σ i)) i j -/ simp +contextual [f.apply, diagonal_apply, f.invol.injective.eq_iff, f.sq, mul_right_comm _ (c _)]

#pace
theorem lf (g : ℤ → ℝ) : f.φ (lf lab g) = lf lab fun l => g (-l) := by simp only [Cert.lf, f.diagonal, f.lab]

#pace
theorem transpose (X : Matrix ι ι ℝ) : f.φ Xᵀ = (f.φ X)ᵀ := map_star f.φ X

#pace
theorem diag (X : Matrix ι ι ℝ) (i : ι) : f.φ X i i = X (f.σ i) (f.σ i) := by rw [f.apply, mul_right_comm, f.sq, one_mul]

#pace
theorem trace (X : Matrix ι ι ℝ) : (f.φ X).trace = X.trace := Fintype.sum_bijective _ f.invol.bijective _ _ (f.diag X)

#pace
theorem smat (M : ℝ) (X : Matrix ι ι ℝ) : f.φ (smat M lab ⊙ X) = smat M lab ⊙ f.φ X := by
  ext; simp only [f.apply, hadamard_apply, MPS.smat, of_apply, f.lab, sbond]; push_cast; /-> i✝ j✝ : ι  ⊢ f.ε i✝ * (Real.exp (-(beta / 2) * ((-↑(lab i✝) - -↑(lab j✝)) ^ 2 + M * ((-↑(lab i✝)) ^ 2 + (-↑(lab j✝)) ^ 2) / 4)) * X (f.σ i✝) (f.σ j✝)) * f.ε j✝ = Real.exp (-(beta / 2) * ((↑(lab i✝) - ↑(lab j✝)) ^ 2 + M * (↑(lab i✝) ^ 2 + ↑(lab j✝) ^ 2) / 4)) * (f.ε i✝ * X (f.σ i✝) (f.σ j✝) * f.ε j✝) -/ ring_nf

end Flip

namespace Data

variable (d : Data ι) (a : ℤ)

/-- Close to `C * A * C`. -/
def B1 : Matrix ι ι ℝ := d.κ⁻¹ • (smat d.M d.lab ⊙ (d.F * d.C * d.F * d.C * d.F))

def topSum : ℝ := ∑ i, if d.θ ≤ d.c i ^ 2 then (1 + (d.lab i).sign) * ((d.C * d.F) ^ 4) i i else 0

def head : ℝ := ∑ i, if d.θ ≤ d.c i ^ 2 then d.c i ^ 4 else 0

def tail : ℝ := ∑ i, if d.θ ≤ d.c i ^ 2 then 0 else d.c i ^ 2 * (d.c i ^ 2 + d.r)

/-- `v` bounds the residuals, and then `δ` bounds the relative error of `fro B1`. -/
def Mean (v δ : ℝ) : Prop := d.r ≤ d.θ ∧ ∃ u l, v ≤ (1 - d.e2 ⬝ᵥ d.e2) ^ 2 * u ∧ 4 * u ≤ d.θ ^ 2 ∧ 4 ≤ l ∧
  2 * |d.topSum / d.κ - d.head| + d.tail / (4 * l) + l * u + Fintype.card ι * d.r ^ 2 ≤ δ * d.Z0

end Data

end

end DG.Cert

end

section -- Cert.Big


/-! From inequalities for each label to the two channels. -/

namespace DG.Cert

open Matrix MPS
open scoped MatrixOrder

noncomputable section

variable {ι : Type} [Fintype ι] [DecidableEq ι] {S : Finset ℤ}

#pace
theorem J_symm (e : ι → ℝ) (a : ℤ) : (J e a)ᵀ = J e a := by
  simp only [J, transpose_sub, transpose_one, transpose_smul, transpose_vecMulVec]

#pace
theorem J_ne (e : ι → ℝ) {a : ℤ} (h : a ≠ 0) : J e a = 1 := by simp [J, h]

#pace
theorem SymBD.bd {lab : ι → ℤ} {X : Matrix ι ι ℝ} (h : SymBD lab X) : same lab ⊙ X = X := h.2

#pace
theorem bd_diagonal (lab : ι → ℤ) (c : ι → ℝ) : same lab ⊙ diagonal c = diagonal c := bd_iff_commute.2 (commute_diagonal _ _)

#pace
theorem trace_mono {X Y : Matrix ι ι ℝ} (h : X ≤ Y) : X.trace ≤ Y.trace := by
  simpa using (le_iff.1 h).trace_nonneg

#pace
theorem le_J (e : ι → ℝ) (a : ℤ) : (1 - e ⬝ᵥ e) • 1 ≤ J e a := by
  rw [sub_smul, one_smul, J, sub_le_sub_iff_left]
  --> ⊢ (if a = 0 then 1 else 0) • vecMulVec e e ≤ (e ⬝ᵥ e) • 1
  refine (smul_le_of_le_one_left (ee_pos e) (by split_ifs <;> simp)).trans (psd_iff.2 ⟨by simp, fun x => ?_⟩)
  --> x : ι → ℝ  ⊢ 0 ≤ x ⬝ᵥ ((e ⬝ᵥ e) • 1 - vecMulVec e e) *ᵥ x
  simp only [sub_mulVec, smul_mulVec, one_mulVec, vecMulVec_mulVec, dotProduct_sub, dotProduct_smul, dotProduct_comm x e]
  --> ⊢ 0 ≤ (e ⬝ᵥ e) • (x ⬝ᵥ x) - MulOpposite.op (e ⬝ᵥ x) • (e ⬝ᵥ x)
  simpa [dotProduct, sq] using Finset.sum_mul_sq_le_sq_mul_sq .univ e x

namespace Data

variable (d : Data ι)

#pace
theorem ind_eq (a : ℤ) : d.ind a = pr d.lab a := rfl

#pace
theorem D_eq (a : ℤ) : d.D a = lf d.lab (sbond d.M a) := rfl

#pace
theorem D_symm (a : ℤ) : (d.D a)ᵀ = d.D a := lf_symm _

#pace
theorem D_sq (a : ℤ) : d.D a * d.D a = lf d.lab (bond d.M a) := by simp only [D_eq, lf_mul, sbond_mul_self]

#pace
theorem D_A_ind (a : ℤ) : d.D a * d.A * pr d.lab a = d.F * pr d.lab a := (smat_pr _ _).symm

def X2 (a : ℤ) : Matrix ι ι ℝ := d.C * d.A * pr d.lab a * d.A * d.C

def Ahat (S : Finset ℤ) := d.κ⁻¹ • hat d.M S d.lab d.A

def ehat (S : Finset ℤ) (p : S × ι) : ℝ := if (p.1 : ℤ) = 0 then d.e2 p.2 else 0

/-- The exact image of `Y2`. -/
def EYS (S : Finset ℤ) (a : ℤ) : Matrix ι ι ℝ := d.out a (mid d.M S d.lab d.Y2 a)

variable {d}

#pace
theorem Ok.mono {E E' : Matrix ι ι ℝ} {a : ℤ} {w : ℝ} (h : d.Ok E a w) (hE : E' ≤ E) : d.Ok E' a w := by
  obtain ⟨Y, P, h1, h2, h3, h4⟩ := h
  --> Y P : Matrix ι ι ℝ;  h1 : 0 ≤ Y;  h2 : Y ≤ d.Y2 a;  h3 : 1 ≤ P * (Y - E) * Pᵀ
  --> h4 : (P * J d.e2 a * d.R2 a * Y * (P * J d.e2 a * d.R2 a)ᵀ).trace ≤ w
  exact ⟨Y, P, h1, h2, h3.trans (le_conj (sub_le_sub_left hE _) P), h4⟩

#pace
theorem Ok.fro_le {a : ℤ} {w t : ℝ} (h : d.Ok 0 a w) (hR : (d.R2 a)ᵀ = d.R2 a) (ht : 0 ≤ t) (hJ : t • 1 ≤ J d.e2 a) :
    t ^ 2 * fro (d.R2 a) ≤ w := by
  obtain ⟨Y, P, -, -, h1, h2⟩ := h
  --> Y P : Matrix ι ι ℝ;  h1 : 1 ≤ P * (Y - 0) * Pᵀ
  --> h2 : (P * J d.e2 a * d.R2 a * Y * (P * J d.e2 a * d.R2 a)ᵀ).trace ≤ w
  obtain ⟨Q, hQ⟩ := (isUnit_of_conj h1).1.exists_left_inv
  --> Q : Matrix ι ι ℝ;  hQ : Q * P = 1
  have e (X : Matrix ι ι ℝ) : Q * (P * X) = X := by rw [← mul_assoc, hQ, one_mul]
  have h3 : Q * Qᵀ ≤ Y := by simpa only [mul_assoc, ← transpose_mul, hQ, e, transpose_one, mul_one, sub_zero] using le_conj h1 Q
  have h4 (X : Matrix ι ι ℝ) : (X * X).trace ≤ (X * Xᵀ).trace := by
    have := ip_self_nonneg (X - Xᵀ)
    --> this : 0 ≤ (ip (X - Xᵀ)) (X - Xᵀ)
    simp only [ip_eq, transpose_sub, transpose_transpose, sub_mul, mul_sub, trace_sub, ← transpose_mul, trace_transpose] at this
    --> this : 0 ≤ (Xᵀ * X).trace - (X * X).trace - ((X * X).trace - (X * Xᵀ).trace)
    linarith [trace_mul_comm X Xᵀ]
  have h5 := ip_conj_mono (PosSemidef.one.smul ht).nonneg hJ (d.R2 a)
  --> h5 : (ip (d.R2 a)) (t • 1 * d.R2 a * t • 1) ≤ (ip (d.R2 a)) (J d.e2 a * d.R2 a * J d.e2 a)
  refine (le_of_eq_of_le ?_ h5).trans ((le_of_eq_of_le ?_ (h4 (P * J d.e2 a * d.R2 a * Q))).trans
    (le_of_eq_of_le ?_ ((trace_mono (le_conj h3 _)).trans h2)))
  --> ⊢ t ^ 2 * fro (d.R2 a) = (ip (d.R2 a)) (t • 1 * d.R2 a * t • 1)
  · simp [fro, ip_eq, sq, mul_assoc]
  --> ⊢ (ip (d.R2 a)) (J d.e2 a * d.R2 a * J d.e2 a) = (P * J d.e2 a * d.R2 a * Q * (P * J d.e2 a * d.R2 a * Q)).trace
  · simp only [mul_assoc, e, trace_mul_comm P, hQ, mul_one, ip_eq, hR, trace_mul_comm (d.R2 a)]
  --> ⊢ (P * J d.e2 a * d.R2 a * Q * (P * J d.e2 a * d.R2 a * Q)ᵀ).trace = (P * J d.e2 a * d.R2 a * (Q * Qᵀ) * (P * J d.e2 a * d.R2 a)ᵀ).trace
  · simp only [transpose_mul, mul_assoc]

#pace
theorem Km_blk : Km (hatLab S ι) (d.ehat S) d.μ = blk S fun a => √(d.μ a) • J d.e2 a := by
  ext ⟨⟨a, ha⟩, i⟩ ⟨⟨b, hb⟩, j⟩
  --> i : ι;  a : ℤ;  ha : a ∈ S;  j : ι;  b : ℤ;  hb : b ∈ S
  --> ⊢ Km (hatLab S ι) (d.ehat S) d.μ (⟨a, ha⟩, i) (⟨b, hb⟩, j) = blk S (fun a => √(d.μ a) • J d.e2 a) (⟨a, ha⟩, i) (⟨b, hb⟩, j)
  simp only [Km, lf, blk, J, hatLab, ehat, Matrix.sub_apply, Matrix.smul_apply, diagonal_apply, vecMulVec_apply, of_apply,
    one_apply, Prod.mk.injEq, Subtype.mk.injEq, smul_eq_mul]
  --> ⊢ (if a = b ∧ i = j then √(d.μ a) else 0) - √(d.μ 0) * ((if a = 0 then d.e2 i else 0) * if b = 0 then d.e2 j else 0) = if a = b then √(d.μ a) * ((if i = j then 1 else 0) - (if a = 0 then 1 else 0) * (d.e2 i * d.e2 j)) else 0
  grind

#pace
theorem ehat_sq (h0 : 0 ∈ S) : d.ehat S ⬝ᵥ d.ehat S = d.e2 ⬝ᵥ d.e2 := by
  rw [dotProduct, Fintype.sum_prod_type, Fintype.sum_eq_single (⟨0, h0⟩ : S) fun a h => by
    --> a : ↥S;  h : a ≠ ⟨0, h0⟩  ⊢ ∑ y, d.ehat S (a, y) * d.ehat S (a, y) = 0
    simp [ehat, Subtype.ext_iff.not.1 h]]
  --> ⊢ ∑ y, d.ehat S (⟨0, h0⟩, y) * d.ehat S (⟨0, h0⟩, y) = d.e2 ⬝ᵥ d.e2
  rfl

namespace Shape

variable (h : d.Shape)
include h

#pace
theorem F : d.Fᵀ = d.F := hadamard_symm (smat_symm _ _) h.A

#pace
theorem C : SymBD d.lab d.C := ⟨diagonal_transpose _, bd_diagonal _ _⟩

#pace
theorem corner_symm (a : ℤ) : (d.corner a)ᵀ = d.corner a := by
  simp only [corner, transpose_smul, transpose_mul, h.F, h.C.1, D_symm, mul_assoc]

#pace
theorem R2_symm (a : ℤ) : (d.R2 a)ᵀ = d.R2 a := by
  simp only [R2, transpose_sub, transpose_mul, h.corner_symm, h.A, h.C.1, ind_eq, pr_symm, mul_assoc]

#pace
theorem out_mono {a : ℤ} (hμ : 0 ≤ d.μ a) {X Y : Matrix ι ι ℝ} (hX : X ≤ Y) : d.out a X ≤ d.out a Y := by
  refine smul_le_smul_of_nonneg_left ?_ (by positivity)
  --> ⊢ J d.e2 a * d.D a * d.F * X * d.F * d.D a * J d.e2 a ≤ J d.e2 a * d.D a * d.F * Y * d.F * d.D a * J d.e2 a
  simpa only [transpose_mul, h.F, D_symm, J_symm, ← mul_assoc] using le_conj hX (J d.e2 a * d.D a * d.F)

#pace
theorem EYS_pos {a : ℤ} (hμ : 0 ≤ d.μ a) (hY : ∀ a, 0 ≤ d.Y2 a) : 0 ≤ d.EYS S a :=
  le_of_eq_of_le (by simp [out]) (h.out_mono (X := 0) hμ
    (Finset.sum_nonneg fun b _ => smul_nonneg (bond_pos _ _ _).le (pos_conj' (hY b) (lf_symm _))))

#pace
theorem CC : same d.lab ⊙ (d.C * d.C) = d.C * d.C := bd_mul h.C.bd h.C.bd

#pace
theorem Z0_eq : ip (d.C * d.C) (d.C * d.C) = d.Z0 := by simp [ip_eq, Data.C, Z0, pow_succ, mul_assoc]

#pace
theorem Z1_eq : ip (d.C * d.C) (ch d.lab d.A (d.C * d.C)) = d.Z0 := by
  rw [ch_apply, ip_had, h.CC, ← mul_assoc, ip_eq]
  --> ⊢ ((d.C * d.C)ᵀ * (d.A * d.C * d.C * d.A)).trace = d.Z0
  have := h.norm
  --> this : ∀ (i : ι), (d.A * d.C * d.C * d.A) i i = d.c i ^ 2
  generalize _ * _ * d.A = X at *
  --> X : Matrix ι ι ℝ;  this : ∀ (i : ι), X i i = d.c i ^ 2  ⊢ ((d.C * d.C)ᵀ * X).trace = d.Z0
  simp [Data.C, Matrix.trace, this, Z0, pow_succ, mul_assoc]

#pace
theorem ip_B : ip (d.C * d.A * d.C) (d.C * d.A * d.C) = d.Z0 := by
  rw [← h.Z1_eq, ch_apply, ip_had, h.CC]
  --> ⊢ (ip (d.C * d.A * d.C)) (d.C * d.A * d.C) = (ip (d.C * d.C)) (d.A * (d.C * d.C) * d.A)
  simp only [ip_eq, transpose_mul, h.A, h.C.1, ← mul_assoc]
  --> ⊢ (d.C * d.A * d.C * d.C * d.A * d.C).trace = (d.C * d.C * d.A * d.C * d.C * d.A).trace
  rw [trace_mul_comm]; /-> ⊢ (d.C * (d.C * d.A * d.C * d.C * d.A)).trace = (d.C * d.C * d.A * d.C * d.C * d.A).trace -/ simp only [mul_assoc]

#pace
theorem B1_pr (a : ℤ) : d.B1 * pr d.lab a = d.corner a * (d.C * d.A * pr d.lab a) := by
  rw [B1, corner, Matrix.smul_mul, Matrix.smul_mul, smat_pr]
  --> ⊢ d.κ⁻¹ • (lf d.lab (sbond d.M a) * (d.F * d.C * d.F * d.C * d.F) * pr d.lab a) = d.κ⁻¹ • (d.D a * d.F * d.C * d.F * d.D a * (d.C * d.A * pr d.lab a))
  simp only [mul_assoc, ← D_A_ind]
  --> ⊢ d.κ⁻¹ • (lf d.lab (sbond d.M a) * (d.F * (d.C * (d.F * (d.C * (d.D a * (d.A * pr d.lab a))))))) = d.κ⁻¹ • (d.D a * (d.F * (d.C * (d.F * (d.D a * (d.C * (d.A * pr d.lab a)))))))
  rw [← mul_assoc d.C (d.D a), D_eq, lf_comm h.C.bd, mul_assoc]

#pace
theorem E1_B : E1 d.M d.lab d.A *ᵥ flat (d.C * d.A * d.C) = flat (smat d.M d.lab ⊙ (d.F * d.C * d.F * d.C * d.F)) := by
  rw [chan_mulVec, ← Data.F, h.F, show smat d.M d.lab ⊙ (d.C * d.A * d.C) = d.C * d.F * d.C from
    hadamard_conj _ h.C.bd h.C.bd _]
  --> ⊢ flat (smat d.M d.lab ⊙ (d.F * (d.C * d.F * d.C) * d.F)) = …
  simp only [mul_assoc]

variable (hS : ∀ i, d.lab i ∈ S)
include hS

#pace
theorem mid_lift {Φ : Matrix ι ι ℝ} (hΦ : same d.lab ⊙ Φ = Φ) (a : ℤ) :
    mid d.M S d.lab (fun b => d.C * d.A * pr d.lab b * Φ * d.A * d.C) a =
      d.C * d.F * d.D a * Φ * d.D a * d.F * d.C := by
  have e1 (b : ℤ) : d.D b * d.C * d.A * pr d.lab b = d.C * d.F * pr d.lab b := by
    rw [D_eq, ← lf_comm h.C.bd, mul_assoc d.C d.F, ← D_A_ind]; /-> ⊢ d.C * lf d.lab (sbond d.M b) * d.A * pr d.lab b = d.C * (d.D b * d.A * pr d.lab b) -/ simp only [mul_assoc, D_eq]
  have e2 (b : ℤ) (P : Matrix ι ι ℝ) : P * pr d.lab b * Φ * (P * pr d.lab b)ᵀ = P * pr d.lab b * Φ * Pᵀ := by
    rw [transpose_mul, pr_symm, ← mul_assoc, mul_assoc _ Φ, pr_comm hΦ, ← mul_assoc, mul_assoc P, pr_pr]
  have e3 : d.C * d.F * d.D a * Φ * d.D a = d.C * d.F * (∑ b ∈ S, bond d.M a b • pr d.lab b) * Φ := by
    rw [sum_smul_pr hS, ← D_sq, mul_assoc _ Φ, D_eq, lf_comm hΦ]; /-> ⊢ d.C * d.F * lf d.lab (sbond d.M a) * (lf d.lab (sbond d.M a) * Φ) = d.C * d.F * (lf d.lab (sbond d.M a) * lf d.lab (sbond d.M a)) * Φ -/ simp only [mul_assoc]
  simp only [e3, Finset.mul_sum, Finset.sum_mul, Matrix.mul_smul, Matrix.smul_mul]
  --> ⊢ … = ∑ x ∈ S, bond d.M a x • (d.C * d.F * pr d.lab x * Φ * d.F * d.C)
  refine Finset.sum_congr rfl fun b _ => congrArg _ ?_
  --> b : ℤ;  x✝ : b ∈ S
  --> ⊢ lf d.lab (sbond d.M b) * … b * lf d.lab (sbond d.M b) = d.C * d.F * pr d.lab b * Φ * d.F * d.C
  have e4 := congrArg (fun P => P * Φ * Pᵀ) (e1 b)
  --> e4 : d.D b * d.C * d.A * pr d.lab b * Φ * (d.D b * d.C * d.A * pr d.lab b)ᵀ = d.C * d.F * pr d.lab b * Φ * (d.C * d.F * pr d.lab b)ᵀ
  simp only [e2] at e4
  --> e4 : d.D b * d.C * d.A * pr d.lab b * Φ * (d.D b * d.C * d.A)ᵀ = d.C * d.F * pr d.lab b * Φ * (d.C * d.F)ᵀ
  simpa only [transpose_mul, h.A, h.F, h.C.1, D_eq, lf_symm, ← mul_assoc] using e4

#pace
theorem EYS_le (hM : 0 ≤ d.M) {a : ℤ} (hμ : 0 ≤ d.μ a) : d.EYS S a ≤ d.EY2 a := by
  refine h.out_mono hμ ?_
  --> ⊢ mid d.M S d.lab d.Y2 a ≤ 1.691 • d.D a + d.C * d.F * d.D a * d.Φ * d.D a * d.F * d.C
  rw [← h.mid_lift hS h.Φ]
  --> ⊢ mid d.M S d.lab d.Y2 a ≤ 1.691 • d.D a + mid d.M S d.lab (fun b => d.C * d.A * pr d.lab b * d.Φ * d.A * d.C) a
  simp only [mid, Y2, mul_add, add_mul, smul_add, Finset.sum_add_distrib, ind_eq, add_le_add_iff_right, mul_one, lf_mul,
    lf_smul, lf_sum, D_eq, sbond_mul_self]
  --> ⊢ (lf d.lab fun a_1 => ∑ b ∈ S, bond d.M a b * bond d.M b a_1) ≤ lf d.lab fun a_1 => 1.691 * sbond d.M a a_1
  exact lf_le fun i => sum_bond_bond hM S a _

#pace
theorem ch_X2 : ch (hatLab S ι) (d.Ahat S) (blk S d.X2) = blk S fun a => d.corner a * d.corner a := by
  have e := h.mid_lift hS (Φ := 1) (bd_iff_commute.2 (.one_left _))
  --> e : ∀ (a : ℤ), mid d.M S d.lab (fun b => d.C * d.A * pr d.lab b * 1 * d.A * d.C) a = d.C * d.F * d.D a * 1 * d.D a * d.F * d.C
  simp only [mul_one, ← X2.eq_1] at e
  --> e : ∀ (a : ℤ), mid d.M S d.lab (fun b => d.X2 b) a = d.C * d.F * d.D a * d.D a * d.F * d.C
  simp only [Ahat, ch_hat, e, corner, Matrix.mul_smul, Matrix.smul_mul, smul_smul, sq, mul_assoc, D_eq, Data.F]

#pace
theorem ip_ch_X2 : ip (blk S d.X2) (ch (hatLab S ι) (d.Ahat S) (blk S d.X2)) = fro d.B1 := by
  rw [h.ch_X2 hS, ip_blk, fro, ← ip_eq, ← sum_ip_pr hS]
  --> ⊢ ∑ a ∈ S, (ip (d.X2 a)) (d.corner a * d.corner a) = ∑ a ∈ S, (ip (d.B1 * pr d.lab a)) (d.B1 * pr d.lab a)
  refine Finset.sum_congr rfl fun a _ => ?_
  --> a : ℤ;  x✝ : a ∈ S
  --> ⊢ (ip (d.X2 a)) (d.corner a * d.corner a) = (ip (d.B1 * pr d.lab a)) (d.B1 * pr d.lab a)
  rw [h.B1_pr, ip_mul_left _ (d.corner a) (_ * _), ip_mul_right _ (pr _ _), ip_comm _ (d.C * d.A), ip_comm (d.X2 a), X2,
    ip_mul_right _ d.C, ip_mul_right _ d.A, ip_mul_right _ (pr _ _), ip_comm]
  --> ⊢ (ip (d.C * d.A)) (d.corner a * d.corner a * d.Cᵀ * d.Aᵀ * (pr d.lab a)ᵀ) = (ip (d.C * d.A)) ((d.corner a)ᵀ * (d.corner a * (d.C * d.A * pr d.lab a)) * (pr d.lab a)ᵀ)
  simp only [h.corner_symm, pr_symm, h.A, h.C.1, mul_assoc, pr_pr]

#pace
theorem Z1_sq_le : d.Z0 ^ 2 ≤ d.Z0 * ip (blk S d.X2) (blk S d.X2) := by
  nth_rw 1 [← h.Z1_eq]
  --> ⊢ (ip (d.C * d.C)) ((ch d.lab d.A) (d.C * d.C)) ^ 2 ≤ d.Z0 * (ip (blk S d.X2)) (blk S d.X2)
  refine (ip_sq_le _ _).trans_eq (congrArg₂ _ h.Z0_eq ?_)
  --> ⊢ (ip ((ch d.lab d.A) (d.C * d.C))) ((ch d.lab d.A) (d.C * d.C)) = (ip (blk S d.X2)) (blk S d.X2)
  rw [ip_blk, ← sum_ip_pr hS]
  --> ⊢ ∑ a ∈ S, (ip ((ch d.lab d.A) (d.C * d.C) * pr d.lab a)) ((ch d.lab d.A) (d.C * d.C) * pr d.lab a) = ∑ a ∈ S, (ip (d.X2 a)) (d.X2 a)
  refine Finset.sum_congr rfl fun a _ => ?_
  --> a : ℤ;  x✝ : a ∈ S  ⊢ … = (ip (d.X2 a)) (d.X2 a)
  have e (W : Matrix ι ι ℝ) : ip (Wᵀ * W) (Wᵀ * W) = ip (W * Wᵀ) (W * Wᵀ) := by
    rw [ip_mul_left, ip_mul_right _ Wᵀ, transpose_transpose, mul_assoc]
  have e1 := e (d.C * d.A * pr d.lab a)
  --> e1 : (ip ((d.C * d.A * pr d.lab a)ᵀ * (d.C * d.A * pr d.lab a))) ((d.C * d.A * pr d.lab a)ᵀ * (d.C * d.A * pr d.lab a)) = (ip (d.C * d.A * pr d.lab a * (d.C * d.A * pr d.lab a)ᵀ)) (d.C * d.A * pr d.lab a * (d.C * d.A * pr d.lab a)ᵀ)
  simp only [transpose_mul, pr_symm, h.A, h.C.1, ← mul_assoc] at e1
  --> e1 : (ip (pr d.lab a * d.A * d.C * d.C * d.A * pr d.lab a)) (pr d.lab a * d.A * d.C * d.C * d.A * pr d.lab a) = (ip (d.C * d.A * pr d.lab a * pr d.lab a * d.A * d.C)) (d.C * d.A * pr d.lab a * pr d.lab a * d.A * d.C)
  rw [mul_assoc _ (pr _ _) (pr _ _), pr_pr] at e1
  --> e1 : … = (ip (d.C * d.A * pr d.lab a * d.A * d.C)) (d.C * d.A * pr d.lab a * d.A * d.C)
  simpa only [ch_apply, bd_pr, h.CC, ← mul_assoc, X2] using e1

#pace
theorem dual2 {q : ℝ} (hp : Pot (hatLab S ι) (d.ehat S) d.μ q) (hY : ∀ a, 0 ≤ d.Y2 a) {w : ℤ → ℝ}
    (hw : ∀ a, d.Ok (d.EYS S a) a (w a)) : Dual (hatLab S ι) (d.Ahat S) (Dm (hatLab S ι) (d.ehat S) d.μ)
      (ch (hatLab S ι) (d.Ahat S) (blk S d.X2) - blk S d.X2) (d.μ₀ * ∑ a ∈ S, w a) := by
  choose Y P y0 y1 h1 h2 using hw
  --> Y P : ℤ → Matrix ι ι ℝ;  y0 : ∀ (a : ℤ), 0 ≤ Y a;  y1 : ∀ (a : ℤ), Y a ≤ d.Y2 a
  --> h1 : ∀ (a : ℤ), 1 ≤ P a * (Y a - d.EYS S a) * (P a)ᵀ
  --> h2 : ∀ (a : ℤ), (P a * J d.e2 a * d.R2 a * Y a * (P a * J d.e2 a * d.R2 a)ᵀ).trace ≤ w a
  have e : Km (hatLab S ι) (d.ehat S) d.μ * ch (hatLab S ι) (d.Ahat S) (blk S d.Y2) * Km (hatLab S ι) (d.ehat S) d.μ =
      blk S (d.EYS S) := by
    simp only [Km_blk, Ahat, ch_hat, blk_mul]
    --> ⊢ (blk S fun a => √(d.μ a) • J d.e2 a * d.κ⁻¹ ^ 2 • (lf d.lab (sbond d.M a) * (smat d.M d.lab ⊙ d.A * mid d.M S d.lab d.Y2 a * smat d.M d.lab ⊙ d.A) * lf d.lab (sbond d.M a)) * √(d.μ a) • J d.e2 a) = blk S (d.EYS S)
    refine congrArg _ (funext fun a => ?_)
    --> a : ℤ  ⊢ … = d.EYS S a
    simp only [EYS, out, Matrix.mul_smul, Matrix.smul_mul, smul_smul, mul_assoc, D_eq, Data.F]
    --> ⊢ (√(d.μ a) * (d.κ⁻¹ ^ 2 * √(d.μ a))) • (J d.e2 a * (lf d.lab (sbond d.M a) * (smat d.M d.lab ⊙ d.A * (mid d.M S d.lab d.Y2 a * (smat d.M d.lab ⊙ d.A * (lf d.lab (sbond d.M a) * J d.e2 a)))))) = (d.μ a / d.κ ^ 2) • (J d.e2 a * (lf d.lab (sbond d.M a) * (smat d.M d.lab ⊙ d.A * (mid d.M S d.lab d.Y2 a * (smat d.M d.lab ⊙ d.A * (lf d.lab (sbond d.M a) * J d.e2 a))))))
    congr 1
    --> ⊢ √(d.μ a) * (d.κ⁻¹ ^ 2 * √(d.μ a)) = d.μ a / d.κ ^ 2
    linear_combination d.κ⁻¹ ^ 2 * Real.mul_self_sqrt (hp.μ_pos a).le
  have hA : (d.Ahat S)ᵀ = d.Ahat S := by rw [Ahat, transpose_smul, hat_symm _ _ _ h.A]
  have h3 := blk_le (S := S) h1
  --> h3 : (blk S fun a => 1) ≤ blk S fun a => P a * (Y a - d.EYS S a) * (P a)ᵀ
  rw [blk_one, ← blk_mul, ← blk_mul, ← blk_sub, ← blk_transpose, ← e] at h3
  --> h3 : 1 ≤ blk S P * (blk S Y - Km (hatLab S ι) (d.ehat S) d.μ * (ch (hatLab S ι) (d.Ahat S)) (blk S d.Y2) * Km (hatLab S ι) (d.ehat S) d.μ) * (blk S P)ᵀ
  have h4 := ch_pos (lab := hatLab S ι) hA (sub_nonneg.2 (blk_le y1))
  --> h4 : 0 ≤ (ch (hatLab S ι) (d.Ahat S)) (blk S d.Y2 - blk S Y)
  rw [map_sub, sub_nonneg] at h4
  --> h4 : (ch (hatLab S ι) (d.Ahat S)) (blk S Y) ≤ (ch (hatLab S ι) (d.Ahat S)) (blk S d.Y2)
  replace h3 := h3.trans (le_conj (sub_le_sub_left (le_conj' h4 (herm_iff.1 hp.posDef.1)) _) _)
  --> h3 : 1 ≤ blk S P * (blk S Y - Km (hatLab S ι) (d.ehat S) d.μ * (ch (hatLab S ι) (d.Ahat S)) (blk S Y) * Km (hatLab S ι) (d.ehat S) d.μ) * (blk S P)ᵀ
  have hs : Super _ (d.Ahat S) _ _ _ := ⟨hA, hp.posDef, hp.inv, blk_pos y0, (isUnit_of_conj h3).2⟩
  --> hs : Super (hatLab S ι) (d.Ahat S) (Dm (hatLab S ι) (d.ehat S) d.μ) (Km (hatLab S ι) (d.ehat S) d.μ) (blk S Y)
  rw [h.ch_X2 hS, blk_sub]
  --> ⊢ Dual (hatLab S ι) (d.Ahat S) (Dm (hatLab S ι) (d.ehat S) d.μ) (blk S fun a => d.corner a * d.corner a - d.X2 a) (d.μ₀ * ∑ a ∈ S, w a)
  refine (hs.dual (R := blk S d.R2) (P := blk S P * Km (hatLab S ι) (d.ehat S) d.μ)
    (by simpa only [← hs.K_gen, transpose_mul, hs.K_symm, ← mul_assoc] using h3)
    (by simp only [blk_transpose, h.R2_symm])).mono ?_
  --> ⊢ (blk S P * Km (hatLab S ι) (d.ehat S) d.μ * blk S d.R2 * blk S Y * blk S d.R2 * (blk S P * Km (hatLab S ι) (d.ehat S) d.μ)ᵀ).trace ≤ d.μ₀ * ∑ a ∈ S, w a
  simp only [Km_blk, blk_mul, blk_transpose, blk_trace, Finset.mul_sum]
  --> ⊢ ∑ a ∈ S, (P a * √(d.μ a) • J d.e2 a * d.R2 a * Y a * d.R2 a * (P a * √(d.μ a) • J d.e2 a)ᵀ).trace ≤ ∑ i ∈ S, d.μ₀ * w i
  refine Finset.sum_le_sum fun a _ => le_of_eq_of_le ?_
    (mul_le_mul (hp.le a) (h2 a) (pos_conj (y0 a) _).posSemidef.trace_nonneg (hp.μ_pos 0).le)
  --> a : ℤ;  x✝ : a ∈ S  ⊢ … = d.μ a * (P a * J d.e2 a * d.R2 a * Y a * (P a * J d.e2 a * d.R2 a)ᵀ).trace
  simp only [Matrix.mul_smul, Matrix.smul_mul, transpose_smul, transpose_mul, h.R2_symm, smul_smul, mul_assoc,
    Real.mul_self_sqrt (hp.μ_pos a).le, trace_smul, smul_eq_mul]

#pace
theorem dual0 {q : ℝ} (hp : Pot d.lab d.e0 d.μ q) {w0 w : ℤ → ℝ} (hw : ∀ a ∈ S, d.Good a (w0 a) (w a)) :
    Dual d.lab d.A d.D0 (ch d.lab d.A (d.C * d.C) - d.C * d.C) (∑ a ∈ S, w0 a) := by
  have hD : same d.lab ⊙ d.D0 = d.D0 := bd_iff_commute.2
    (.add_left (commute_diagonal _ _) (.smul_left ((hp.ee_lf Int.cast).trans (hp.lf_ee _).symm) _))
  have h1 : 1 ≤ d.P0 * gen d.lab d.A d.D0 d.Y0 * d.P0ᵀ := by
    refine (sum_pr hS).ge.trans ((Finset.sum_le_sum fun a ha => (hw a ha).s0).trans_eq ((bd_eq_sum hS _).symm.trans
      ((hadamard_conj (fun a b => if a = b then 1 else 0) h.P0.2 h.P0.2 _).trans ?_)))
    --> ⊢ d.P0 * (of fun i j => if d.lab i = d.lab j then 1 else 0) ⊙ (d.D0 * d.Y0 * d.D0 - d.A * d.Y0 * d.A) * d.P0 = …
    conv_rhs => rw [h.P0.1, gen_apply, ch_apply, h.Y0, ← bd_mul (bd_mul hD h.Y0) hD]
    --> ⊢ … = d.P0 * (same d.lab ⊙ (d.D0 * d.Y0 * d.D0) - same d.lab ⊙ (d.A * d.Y0 * d.A)) * d.P0
    congr 2; ext; /-> i✝ j✝ : ι  ⊢ (… ⊙ …) i✝ j✝ = … i✝ j✝ -/ exact mul_sub _ _ _
  have hs : Super d.lab d.A d.D0 _ _ := ⟨h.A, hp.posDef, hp.inv, h.Y0_pos, by
    --> ⊢ (d.Y0 - Km d.lab d.e0 d.μ * (ch d.lab d.A) d.Y0 * Km d.lab d.e0 d.μ).PosDef
    convert (Matrix.IsUnit.posDef_star_right_conjugate_iff hp.posDef.isUnit).2 (isUnit_of_conj h1).2 using 1
    --> ⊢ d.Y0 - … = Km d.lab d.e0 d.μ * (gen d.lab d.A d.D0) d.Y0 * star (Km d.lab d.e0 d.μ)
    simp only [gen_apply, mul_sub, sub_mul, hp.posDef.1.star_eq, D0, mul_assoc, mul_eq_one_comm.1 hp.inv]
    --> ⊢ d.Y0 - Km d.lab d.e0 d.μ * ((ch d.lab d.A) d.Y0 * Km d.lab d.e0 d.μ) = Km d.lab d.e0 d.μ * (Dm d.lab d.e0 d.μ * (d.Y0 * 1)) - Km d.lab d.e0 d.μ * ((ch d.lab d.A) d.Y0 * Km d.lab d.e0 d.μ)
    simp only [← mul_assoc, hp.inv, one_mul, mul_one]⟩
  --> hs : Super d.lab d.A d.D0 (Km d.lab d.e0 d.μ) d.Y0
  have hR : (ch d.lab d.A (d.C * d.C) - d.C * d.C)ᵀ = ch d.lab d.A (d.C * d.C) - d.C * d.C := by
    simp only [transpose_sub, ch_transpose h.A, transpose_mul, h.C.1]
  refine (hs.dual h1 hR).mono (le_of_eq_of_le ?_ (Finset.sum_le_sum fun a ha => (hw a ha).v0))
  --> ⊢ (d.P0 * … * d.Y0 * ((ch d.lab d.A) (d.C * d.C) - d.C * d.C) * d.P0ᵀ).trace = ∑ i ∈ S, (d.P0 * d.R0 i * d.Y0 * d.R0 i * d.P0).trace
  have e1 (a : ℤ) : (ch d.lab d.A (d.C * d.C) - d.C * d.C) * pr d.lab a = d.R0 a := by
    rw [R0, ind_eq, mul_sub, sub_mul, sub_mul, ← bd_pr, ← bd_pr, ch_apply, h.CC, ← mul_assoc d.A]
  have e2 (a : ℤ) : (d.R0 a)ᵀ = d.R0 a := by
    simp only [R0, ind_eq, transpose_mul, transpose_sub, pr_symm, h.A, h.C.1, mul_assoc]
  generalize ch d.lab d.A (d.C * d.C) - d.C * d.C = R at *
  --> R : Matrix ι ι ℝ;  hR : Rᵀ = R;  e1 : ∀ (a : ℤ), R * pr d.lab a = d.R0 a
  --> ⊢ (d.P0 * R * d.Y0 * R * d.P0ᵀ).trace = ∑ i ∈ S, (d.P0 * d.R0 i * d.Y0 * d.R0 i * d.P0).trace
  have e3 := (sum_ip_pr hS (R * d.P0) (d.Y0 * (R * d.P0))).symm
  --> e3 : (ip (R * d.P0)) (d.Y0 * (R * d.P0)) = ∑ a ∈ S, (ip (R * d.P0 * pr d.lab a)) (d.Y0 * (R * d.P0) * pr d.lab a)
  simp only [mul_assoc, pr_comm h.P0.2] at e3
  --> e3 : (ip (R * d.P0)) (d.Y0 * (R * d.P0)) = ∑ x ∈ S, (ip (R * (pr d.lab x * d.P0))) (d.Y0 * (R * (pr d.lab x * d.P0)))
  simp only [← mul_assoc R, e1] at e3
  --> e3 : (ip (R * d.P0)) (d.Y0 * (R * d.P0)) = ∑ x ∈ S, (ip (d.R0 x * d.P0)) (d.Y0 * (d.R0 x * d.P0))
  simpa only [ip_eq, transpose_mul, hR, e2, h.P0.1, mul_assoc] using e3

end Shape

end Data

end

end DG.Cert

end

section -- Cert.Far


/-! Negative labels follow by symmetry, and labels beyond `H + 1` by monotonicity. -/

namespace DG.Cert

open Matrix MPS
open scoped MatrixOrder

noncomputable section

variable {ι : Type} [Fintype ι] [DecidableEq ι] {S : Finset ℤ}

#pace
theorem sum_Icc_natAbs (w : ℕ → ℝ) (n : ℕ) : ∑ a ∈ Finset.Icc (-n : ℤ) n, w a.natAbs = evenSum (n + 1) w := by
  induction n with
  --> ⊢ ∑ a ∈ Finset.Icc (-↑0) ↑0, w a.natAbs = evenSum (0 + 1) w
  | zero => simp [evenSum]
  | succ n ih =>
    --> ih : ∑ a ∈ Finset.Icc (-↑n) ↑n, w a.natAbs = evenSum (n + 1) w
    --> ⊢ ∑ a ∈ Finset.Icc (-↑(n + 1)) ↑(n + 1), w a.natAbs = evenSum (n + 1 + 1) w
    have e : Finset.Icc (-(n + 1 : ℕ) : ℤ) (n + 1 : ℕ) =
      insert (-(n + 1 : ℕ) : ℤ) (insert ((n + 1 : ℕ) : ℤ) (Finset.Icc (-n : ℤ) n)) := by ext; simp; /-> a✝ : ℤ  ⊢ -1 ≤ a✝ + ↑n ∧ a✝ ≤ ↑n + 1 ↔ a✝ = -1 + -↑n ∨ a✝ = ↑n + 1 ∨ -↑n ≤ a✝ ∧ a✝ ≤ ↑n -/ omega
    rw [e, Finset.sum_insert (by simp; omega), Finset.sum_insert (by simp), ih, evenSum, evenSum,
      Finset.sum_range_succ _ (n + 1), Int.natAbs_neg, Int.natAbs_natCast, if_neg n.succ_ne_zero]
    --> ⊢ w (n + 1) + (w (n + 1) + ∑ a ∈ Finset.range (n + 1), (if a = 0 then 1 else 2) * w a) = ∑ x ∈ Finset.range (n + 1), (if x = 0 then 1 else 2) * w x + 2 * w (n + 1)
    ring

#pace
theorem sum_far_le {w : ℕ → ℝ} {n : ℕ} (hn : n ≠ 0) (hw : ∀ a ≤ n, 0 ≤ w a) (S : Finset ℤ) :
    ∑ a ∈ S, (if a.natAbs ≤ n then w a.natAbs else 4 * (0.2 ^ (a.natAbs - n)) ^ 4 * w n) ≤
      1.007 * evenSum (n + 1) w := by
  let W (a : ℕ) : ℝ := if a ≤ n then w a else 4 * (0.2 ^ (a - n)) ^ 4 * w n
  have h0 := hw n le_rfl
  --> h0 : 0 ≤ w n
  have h1 (k : ℕ) : evenSum (n + k + 1) W + 0.014 * ((0.2 ^ k) ^ 4 * w n) ≤ 1.007 * evenSum (n + 1) w := by
    induction k with
    | zero =>
      --> ⊢ evenSum (n + 0 + 1) W + 14e-3 * ((0.2 ^ 0) ^ 4 * w n) ≤ 1.007 * evenSum (n + 1) w
      have e : evenSum (n + 1) W = evenSum (n + 1) w :=
        Finset.sum_congr rfl fun a ha => congrArg _ (if_pos (Finset.mem_range_succ_iff.1 ha))
      have : 0 ≤ evenSum n w := Finset.sum_nonneg fun a ha => mul_nonneg (by positivity) (hw a (Finset.mem_range_le ha))
      rw [e, evenSum, Finset.sum_range_succ, ← evenSum, if_neg hn]; /-> ⊢ evenSum n w + 2 * w n + 14e-3 * ((0.2 ^ 0) ^ 4 * w n) ≤ 1.007 * (evenSum n w + 2 * w n) -/ linarith
    | succ k ih =>
      --> ih : evenSum (n + k + 1) W + 14e-3 * ((0.2 ^ k) ^ 4 * w n) ≤ 1.007 * evenSum (n + 1) w
      --> ⊢ evenSum (n + (k + 1) + 1) W + 14e-3 * ((0.2 ^ (k + 1)) ^ 4 * w n) ≤ 1.007 * evenSum (n + 1) w
      rw [evenSum, Finset.sum_range_succ, ← evenSum, if_neg (by omega), show W _ = _ from if_neg (by omega),
        Nat.add_sub_cancel_left, pow_succ _ k, ← add_assoc]
      --> ⊢ evenSum (n + k + 1) W + 2 * (4 * (0.2 ^ k * 0.2) ^ 4 * w n) + 14e-3 * ((0.2 ^ k * 0.2) ^ 4 * w n) ≤ 1.007 * evenSum (n + 1) w
      linarith [show 0 ≤ (0.2 ^ k) ^ 4 * w n by positivity]
  refine le_trans ?_ (le_of_add_le_of_nonneg_left (h1 (S.sup Int.natAbs)) (by positivity))
  --> ⊢ … ≤ evenSum (n + S.sup Int.natAbs + 1) W
  rw [← sum_Icc_natAbs]
  --> ⊢ … ≤ ∑ a ∈ Finset.Icc (-↑(n + S.sup Int.natAbs)) ↑(n + S.sup Int.natAbs), W a.natAbs
  refine Finset.sum_le_sum_of_subset_of_nonneg (fun a ha => ?_) fun a _ _ => ?_
  --> a : ℤ;  ha : a ∈ S  ⊢ a ∈ Finset.Icc (-↑(n + S.sup Int.natAbs)) ↑(n + S.sup Int.natAbs)
  · have := Finset.le_sup (f := Int.natAbs) ha
    --> this : a.natAbs ≤ S.sup Int.natAbs
    rw [Finset.mem_Icc]; /-> ⊢ -↑(n + S.sup Int.natAbs) ≤ a ∧ a ≤ ↑(n + S.sup Int.natAbs) -/ omega
  --> a : ℤ;  x✝¹ : a ∈ Finset.Icc (-↑(n + S.sup Int.natAbs)) ↑(n + S.sup Int.natAbs);  x✝ : a ∉ S
  --> ⊢ 0 ≤ if a.natAbs ≤ n then w a.natAbs else 4 * (0.2 ^ (a.natAbs - n)) ^ 4 * w n
  · split_ifs with h
    --> h : a.natAbs ≤ n  ⊢ 0 ≤ w a.natAbs
    exacts [hw _ h, by positivity]

#pace
theorem bond_far {M : ℝ} (hM : 0 ≤ M) {a b l : ℤ} (k : ℕ) (h1 : b ^ 2 ≤ a ^ 2) (h2 : (b - l) ^ 2 + 3 * k ≤ (a - l) ^ 2) :
    bond M a l ≤ 0.2 ^ k * bond M b l := by
  rify at h1 h2
  --> h1 : ↑b ^ 2 ≤ ↑a ^ 2;  h2 : (↑b - ↑l) ^ 2 + 3 * ↑k ≤ (↑a - ↑l) ^ 2
  have := bond_pos M b l
  --> this : 0 < bond M b l
  grw [← (exp_le_pow 6 le_rfl).trans (by norm_num : _ ≤ (0.2 : ℝ))]
  --> ⊢ bond M a l ≤ Real.exp (-(beta / 2) * ↑6) ^ k * bond M b l
  rw [← Real.exp_nat_mul, bond, bond, ← Real.exp_add, Real.exp_le_exp, beta]
  --> ⊢ -(11 / 20) * ((↑a - ↑l) ^ 2 + M * (↑a ^ 2 + ↑l ^ 2) / 4) ≤ ↑k * (-(11 / 20 / 2) * ↑6) + -(11 / 20) * ((↑b - ↑l) ^ 2 + M * (↑b ^ 2 + ↑l ^ 2) / 4)
  push_cast
  --> ⊢ … ≤ ↑k * (-(11 / 20 / 2) * 6) + …
  linarith [mul_le_mul_of_nonneg_left h1 hM]

#pace
theorem bond_neg (M : ℝ) (a b : ℤ) : bond M (-a) b = bond M a (-b) := by
  unfold bond; push_cast; congr 1; /-> ⊢ -beta * ((-↑a - ↑b) ^ 2 + M * ((-↑a) ^ 2 + ↑b ^ 2) / 4) = -beta * ((↑a - -↑b) ^ 2 + M * (↑a ^ 2 + (-↑b) ^ 2) / 4) -/ ring

/-- The label `a` is further out than `b`. -/
def Beyond (M : ℝ) (H : ℕ) (t : ℝ) (a b : ℤ) : Prop := (∀ l : ℤ, |l| ≤ H → bond M a l ≤ t * bond M b l) ∧
  ∀ c : ℤ, bond M a c ≤ bond M b c ∨ H < |c| ∧ bond M a c ≤ bond 0 a c * bond M b b ∧
    ∀ l : ℤ, |l| ≤ H → bond M c l ≤ bond M b l

#pace
theorem beyond_pos {M : ℝ} (hM : 0 ≤ M) (H k : ℕ) : Beyond M H (0.2 ^ k) (H + 1 + k) (H + 1) := by
  have h0 (k : ℕ) : (H + 1 : ℤ) ^ 2 ≤ (H + 1 + k) ^ 2 := by gcongr ?_ ^ 2; /-> ⊢ ↑H + 1 ≤ ↑H + 1 + ↑k -/ omega
  have h1 (k : ℕ) (l : ℤ) (hl : l ≤ H) : bond M (H + 1 + k) l ≤ 0.2 ^ k * bond M (H + 1) l :=
    bond_far hM k (h0 k) (by linarith [Int.le_self_sq k, mul_le_mul_of_nonneg_left hl k.cast_nonneg])
  have h2 (k : ℕ) (l : ℤ) (hl : l ≤ H) : bond M (H + 1 + k) l ≤ bond M (H + 1) l :=
    (h1 k l hl).trans (mul_le_of_le_one_left (bond_pos _ _ _).le (pow_le_one₀ (by norm_num) (by norm_num)))
  refine ⟨fun l hl => h1 k l (le_of_abs_le hl), fun c => (le_or_gt c H).imp (h2 k c) fun hc => ?_⟩
  --> c : ℤ;  hc : ↑H < c
  --> ⊢ ↑H < |c| ∧ bond M (↑H + 1 + ↑k) c ≤ bond 0 (↑H + 1 + ↑k) c * bond M (↑H + 1) (↑H + 1) ∧ ∀ (l : ℤ), |l| ≤ ↑H → bond M c l ≤ bond M (↑H + 1) l
  obtain ⟨j, rfl⟩ := Int.le.dest (Int.add_one_le_of_lt hc)
  --> j : ℕ;  hc : ↑H < ↑H + 1 + ↑j
  --> ⊢ ↑H < |↑H + 1 + ↑j| ∧ bond M (↑H + 1 + ↑k) (↑H + 1 + ↑j) ≤ bond 0 (↑H + 1 + ↑k) (↑H + 1 + ↑j) * bond M (↑H + 1) (↑H + 1) ∧ ∀ (l : ℤ), |l| ≤ ↑H → bond M (↑H + 1 + ↑j) l ≤ bond M (↑H + 1) l
  refine ⟨hc.trans_le (le_abs_self _), ?_, fun l hl => h2 j l (le_of_abs_le hl)⟩
  --> ⊢ bond M (↑H + 1 + ↑k) (↑H + 1 + ↑j) ≤ bond 0 (↑H + 1 + ↑k) (↑H + 1 + ↑j) * bond M (↑H + 1) (↑H + 1)
  have h3 := add_le_add (h0 k) (h0 j)
  --> h3 : (↑H + 1) ^ 2 + (↑H + 1) ^ 2 ≤ (↑H + 1 + ↑k) ^ 2 + (↑H + 1 + ↑j) ^ 2
  rify at h3
  simp only [bond, ← Real.exp_add, Real.exp_le_exp, beta]
  --> ⊢ -(11 / 20) * ((↑(↑H + 1 + ↑k) - ↑(↑H + 1 + ↑j)) ^ 2 + M * (↑(↑H + 1 + ↑k) ^ 2 + ↑(↑H + 1 + ↑j) ^ 2) / 4) ≤ -(11 / 20) * ((↑(↑H + 1 + ↑k) - ↑(↑H + 1 + ↑j)) ^ 2 + 0 * (↑(↑H + 1 + ↑k) ^ 2 + ↑(↑H + 1 + ↑j) ^ 2) / 4) + -(11 / 20) * ((↑(↑H + 1) - ↑(↑H + 1)) ^ 2 + M * (↑(↑H + 1) ^ 2 + ↑(↑H + 1) ^ 2) / 4)
  push_cast
  --> ⊢ -(11 / 20) * ((↑H + 1 + ↑k - (↑H + 1 + ↑j)) ^ 2 + M * ((↑H + 1 + ↑k) ^ 2 + (↑H + 1 + ↑j) ^ 2) / 4) ≤ -(11 / 20) * ((↑H + 1 + ↑k - (↑H + 1 + ↑j)) ^ 2 + 0 * ((↑H + 1 + ↑k) ^ 2 + (↑H + 1 + ↑j) ^ 2) / 4) + -(11 / 20) * ((↑H + 1 - (↑H + 1)) ^ 2 + M * ((↑H + 1) ^ 2 + (↑H + 1) ^ 2) / 4)
  linarith [mul_le_mul_of_nonneg_left h3 hM]

#pace
theorem Beyond.neg {M t : ℝ} {H : ℕ} {a b : ℤ} (h : Beyond M H t a b) : Beyond M H t (-a) (-b) := by
  simp only [Beyond, bond_neg, neg_neg]
  --> ⊢ (∀ (l : ℤ), |l| ≤ ↑H → bond M a (-l) ≤ t * bond M b (-l)) ∧ ∀ (c : ℤ), bond M a (-c) ≤ bond M b (-c) ∨ ↑H < |c| ∧ bond M a (-c) ≤ bond 0 a (-c) * bond M b b ∧ ∀ (l : ℤ), |l| ≤ ↑H → bond M c l ≤ bond M b (-l)
  refine ⟨fun l hl => h.1 _ (by rwa [abs_neg]), fun c => (h.2 (-c)).imp_right fun ⟨h1, h2, h3⟩ =>
    ⟨abs_neg c ▸ h1, h2, fun l hl => ?_⟩⟩
  --> c : ℤ
  --> x✝ : ↑H < |(-c)| ∧ bond M a (-c) ≤ bond 0 a (-c) * bond M b b ∧ ∀ (l : ℤ), |l| ≤ ↑H → bond M (-c) l ≤ bond M b l
  --> h1 : ↑H < |(-c)|;  h2 : bond M a (-c) ≤ bond 0 a (-c) * bond M b b
  --> h3 : ∀ (l : ℤ), |l| ≤ ↑H → bond M (-c) l ≤ bond M b l;  l : ℤ;  hl : |l| ≤ ↑H
  simpa only [bond_neg, neg_neg] using h3 (-l) (by rwa [abs_neg])

#pace
theorem fro_sq_conj {G X : Matrix ι ι ℝ} {t : ℝ} (hG : Gᵀ = G) (hX : Xᵀ = X) (h : G * G ≤ t • 1) :
    fro (G * X * G * (G * X * G)) ≤ t ^ 4 * fro (X * X) := by
  have h1 (Z : Matrix ι ι ℝ) : fro (G * Z * G) ≤ t ^ 2 * fro Z := by
    rw [fro, ← ip_eq, ip_conj, hG, ip_comm]
    --> ⊢ (ip Z) (G * (G * Z * G) * G) ≤ t ^ 2 * fro Z
    simpa [mul_assoc, sq, fro, ip_eq] using ip_conj_mono (by simpa only [hG] using pos_gram G) h Z
  have e (W : Matrix ι ι ℝ) : ip (Wᵀ * W) (Wᵀ * W) = ip (W * Wᵀ) (W * Wᵀ) := by
    rw [ip_mul_left, ip_mul_right _ Wᵀ, transpose_transpose, mul_assoc]
  have h2 : fro (X * G * (G * X)) = fro (G * (X * X) * G) := by
    simpa only [transpose_mul, hG, hX, mul_assoc, fro, ip_eq] using e (G * X)
  grw [show G * X * G * (G * X * G) = G * (X * G * (G * X)) * G by simp only [mul_assoc], h1, h2, h1]
  --> ⊢ t ^ 2 * (t ^ 2 * fro (X * X)) ≤ t ^ 4 * fro (X * X)
  linarith

namespace Data

namespace Shape

variable {d : Data ι} (h : d.Shape)
include h

#pace
theorem neg {a : ℤ} {w0 w : ℝ} (g : d.Good a w0 w) : d.Good (-a) w0 w := by
  obtain rfl | ha := eq_or_ne a 0
  --> g : d.Good 0 w0 w  ⊢ d.Good (-0) w0 w
  · exact g
  --> ha : a ≠ 0
  have ha' := neg_ne_zero.2 ha
  --> ha' : -a ≠ 0
  obtain ⟨f, hf⟩ := h.flip
  --> f : Flip d.lab
  --> hf : f.φ d.A = d.A ∧ f.φ d.C = d.C ∧ f.φ d.Φ = d.Φ ∧ f.φ d.Y0 = d.Y0 ∧ f.φ d.P0 = d.P0 ∧ f.φ d.D0 = d.D0
  have e1 : f.φ (d.ind a) = d.ind (-a) := by simp only [ind_eq, pr, f.lf, neg_eq_iff_eq_neg]
  have e2 : f.φ (d.D a) = d.D (-a) := by
    rw [D_eq, f.lf, D_eq]; unfold sbond; push_cast; congr 1; ext; congr 1; /-> ⊢ -(beta / 2) * ((↑a - -↑x✝) ^ 2 + d.M * (↑a ^ 2 + (-↑x✝) ^ 2) / 4) = -(beta / 2) * ((-↑a - ↑x✝) ^ 2 + d.M * ((-↑a) ^ 2 + ↑x✝ ^ 2) / 4) -/ ring
  have e3 : f.φ (d.Y2 a) = d.Y2 (-a) ∧ f.φ (d.EY2 a) = d.EY2 (-a) ∧ f.φ (d.R0 a) = d.R0 (-a) ∧
      f.φ (d.R2 a) = d.R2 (-a) ∧ f.φ (J d.e2 a) = J d.e2 (-a) := by
    simp only [Y2, EY2, out, R0, R2, corner, J_ne _ ha, J_ne _ ha', μ, ha, ha', map_add, map_sub, map_mul, map_smul,
      map_one, hf, e1, e2, Data.F, f.smat, and_self]
  have m := OrderHomClass.mono f.φ
  --> m : Monotone ⇑f.φ
  obtain ⟨⟨g1, g2⟩, g3, g4, Y, P, g5, g6, g7, g8⟩ := g
  --> g3 : d.ind a ≤ d.ind a * (d.P0 * (d.D0 * d.Y0 * d.D0 - d.A * d.Y0 * d.A) * d.P0) * d.ind a
  --> g4 : (d.P0 * d.R0 a * d.Y0 * d.R0 a * d.P0).trace ≤ w0;  g1 : 0 ≤ d.R0 a + d.r • 1
  --> g2 : d.R0 a ≤ d.r • 1;  Y P : Matrix ι ι ℝ;  g5 : 0 ≤ Y;  g6 : Y ≤ d.Y2 a
  --> g7 : 1 ≤ P * (Y - d.EY2 a) * Pᵀ
  --> g8 : (P * J d.e2 a * d.R2 a * Y * (P * J d.e2 a * d.R2 a)ᵀ).trace ≤ w
  rw [← f.trace] at g4 g8
  --> g4 : (f.φ (d.P0 * d.R0 a * d.Y0 * d.R0 a * d.P0)).trace ≤ w0
  --> g8 : (f.φ (P * J d.e2 a * d.R2 a * Y * (P * J d.e2 a * d.R2 a)ᵀ)).trace ≤ w
  apply m at g1; apply m at g2; apply m at g3; apply m at g5; apply m at g6; apply m at g7
  --> g1 : f.φ 0 ≤ f.φ (d.R0 a + d.r • 1);  g2 : f.φ (d.R0 a) ≤ f.φ (d.r • 1)
  --> g3 : f.φ (d.ind a) ≤ f.φ (d.ind a * (d.P0 * (d.D0 * d.Y0 * d.D0 - d.A * d.Y0 * d.A) * d.P0) * d.ind a)
  --> g5 : f.φ 0 ≤ f.φ Y;  g6 : f.φ Y ≤ f.φ (d.Y2 a);  g7 : f.φ 1 ≤ f.φ (P * (Y - d.EY2 a) * Pᵀ)
  simp only [map_add, map_sub, map_mul, map_smul, map_one, map_zero, hf, e1, f.transpose, e3] at g1 g2 g3 g4 g5 g6 g7 g8
  --> g1 : 0 ≤ d.R0 (-a) + d.r • 1;  g2 : d.R0 (-a) ≤ d.r • 1
  --> g3 : d.ind (-a) ≤ d.ind (-a) * (d.P0 * (d.D0 * d.Y0 * d.D0 - d.A * d.Y0 * d.A) * d.P0) * d.ind (-a)
  --> g4 : (d.P0 * d.R0 (-a) * d.Y0 * d.R0 (-a) * d.P0).trace ≤ w0;  g5 : 0 ≤ f.φ Y;  g6 : f.φ Y ≤ d.Y2 (-a)
  --> g7 : 1 ≤ f.φ P * (f.φ Y - d.EY2 (-a)) * (f.φ P)ᵀ
  --> g8 : (f.φ P * J d.e2 (-a) * d.R2 (-a) * f.φ Y * (f.φ P * J d.e2 (-a) * d.R2 (-a))ᵀ).trace ≤ w
  exact ⟨⟨g1, g2⟩, g3, g4, _, _, g5, g6, g7, g8⟩

#pace
theorem far {a b : ℤ} {t w : ℝ} (hμ : 0 ≤ d.μ₁) (ht : t ≤ 0.2) (ha : d.H < |a|) (hb : d.H < |b|) (hS : b ∈ S)
    (hB : Beyond d.M d.H t a b) (hY : ∀ a, 0 ≤ d.Y2 a) (g : d.Ok (d.EYS S b) b w) :
    d.Ok (d.EYS S a) a (4 * t ^ 4 * w) := by
  have e {a : ℤ} (ha : d.H < |a|) : d.Y2 a = 1 ∧ J d.e2 a = 1 ∧ d.μ a = d.μ₁ ∧ d.ind a = 0 := by
    have h1 (i : ι) : d.lab i ≠ a := fun e => ha.not_ge (e ▸ h.lab i)
    have h2 : a ≠ 0 := by grind
    simp [Y2, J, μ, ind, pr, lf, h1, h2]
  have h0 (c : ℤ) : 0 ≤ lf d.lab (sbond d.M c) * d.Y2 c * lf d.lab (sbond d.M c) := pos_conj' (hY c) (lf_symm _)
  have h1 (c : ℤ) (_ : c ∈ S) := smul_nonneg (bond_pos d.M b c).le (h0 c)
  --> h1 : ∀ c ∈ S, 0 ≤ bond d.M b c • (lf d.lab (sbond d.M c) * d.Y2 c * lf d.lab (sbond d.M c))
  have h2 : 0 ≤ mid d.M S d.lab d.Y2 b := Finset.sum_nonneg h1
  have h3 : mid d.M S d.lab d.Y2 a ≤ (1 + 2.44 : ℝ) • mid d.M S d.lab d.Y2 b := by
    grw [← sum_bond_zero S a, add_smul, one_smul, Finset.sum_smul]
    --> ⊢ mid d.M S d.lab d.Y2 a ≤ mid d.M S d.lab d.Y2 b + ∑ i ∈ S, bond 0 i a • mid d.M S d.lab d.Y2 b
    refine (Finset.sum_le_sum fun c _ => ?_).trans_eq Finset.sum_add_distrib
    --> c : ℤ;  x✝ : c ∈ S
    --> ⊢ bond d.M a c • (lf d.lab (sbond d.M c) * d.Y2 c * lf d.lab (sbond d.M c)) ≤ bond d.M b c • (lf d.lab (sbond d.M c) * d.Y2 c * lf d.lab (sbond d.M c)) + bond 0 c a • mid d.M S d.lab d.Y2 b
    obtain c1 | ⟨c1, c2, c3⟩ := hB.2 c
    --> c1 : bond d.M a c ≤ bond d.M b c
    · exact le_add_of_le_of_nonneg (smul_le_smul_of_nonneg_right c1 (h0 c)) (smul_nonneg (bond_pos _ _ _).le h2)
    --> c1 : ↑d.H < |c|;  c2 : bond d.M a c ≤ bond 0 a c * bond d.M b b
    --> c3 : ∀ (l : ℤ), |l| ≤ ↑d.H → bond d.M c l ≤ bond d.M b l
    refine le_add_of_nonneg_of_le (h1 c ‹_›)
      (le_trans ?_ (smul_le_smul_of_nonneg_left (Finset.single_le_sum h1 hS) (bond_pos _ _ _).le))
    --> ⊢ … ≤ bond 0 c a • bond d.M b b • (lf d.lab (sbond d.M b) * d.Y2 b * lf d.lab (sbond d.M b))
    simp only [e c1, e hb, mul_one, lf_mul, lf_smul, sbond_mul_self, ← mul_assoc, bond_comm 0 c]
    --> ⊢ (lf d.lab fun a_1 => bond d.M a c * bond d.M c a_1) ≤ lf d.lab fun a_1 => bond 0 a c * bond d.M b b * bond d.M b a_1
    exact lf_le fun i => mul_le_mul c2 (c3 _ (h.lab i)) (bond_pos _ _ _).le ((bond_pos _ _ _).le.trans c2)
  obtain ⟨G, G1, G2, G3⟩ : ∃ G : Matrix ι ι ℝ, Gᵀ = G ∧ G * G ≤ t • 1 ∧ G * d.D b = d.D a := by
    refine ⟨lf d.lab fun l => sbond d.M a l / sbond d.M b l, lf_symm _, ?_, ?_⟩
    --> ⊢ ((lf d.lab fun l => sbond d.M a l / sbond d.M b l) * lf d.lab fun l => sbond d.M a l / sbond d.M b l) ≤ t • 1
    · simp only [lf_mul, ← lf_const (lab := d.lab), div_mul_div_comm, sbond_mul_self]
      --> ⊢ (lf d.lab fun a_1 => bond d.M a a_1 / bond d.M b a_1) ≤ lf d.lab fun x => t
      exact lf_le fun i => (div_le_iff₀ (bond_pos _ _ _)).2 (hB.1 _ (h.lab i))
    --> ⊢ (lf d.lab fun l => sbond d.M a l / sbond d.M b l) * d.D b = d.D a
    · simp only [D_eq, lf_mul, div_mul_cancel₀ _ (sbond_pos _ _ _).ne']
  have G4 (X : Matrix ι ι ℝ) : d.D a * X * d.D a = G * (d.D b * X * d.D b) * G := by
    simpa only [transpose_mul, G1, D_symm, mul_assoc] using congrArg (fun P => P * X * Pᵀ) G3.symm
  have g2 := (g.mono (h.EYS_pos ((e hb).2.2.1 ▸ hμ) hY)).fro_le (h.R2_symm b) zero_le_one (by simp [e hb])
  --> g2 : 1 ^ 2 * fro (d.R2 b) ≤ w
  obtain ⟨Y, P, -, g0, g1, -⟩ := g
  --> Y P : Matrix ι ι ℝ;  g0 : Y ≤ d.Y2 b;  g1 : 1 ≤ P * (Y - d.EYS S b) * Pᵀ
  have g3 := (sub_nonneg.1 (isUnit_of_conj g1).2.posSemidef.nonneg).trans g0
  --> g3 : d.EYS S b ≤ d.Y2 b
  have g4 : d.EYS S a ≤ (0.75 : ℝ) • 1 := calc
    _ ≤ _ := h.out_mono ((e ha).2.2.1 ▸ hμ) h3
    _ = (1 + 2.44 : ℝ) • (G * d.EYS S b * G) := by
      simp only [EYS, out, e ha, e hb, mul_one, one_mul, Matrix.mul_smul, Matrix.smul_mul]
      --> ⊢ (d.μ₁ / d.κ ^ 2) • (1 + 2.44) • (d.D a * d.F * mid d.M S d.lab d.Y2 b * d.F * d.D a) = (1 + 2.44) • (d.μ₁ / d.κ ^ 2) • (G * (d.D b * d.F * mid d.M S d.lab d.Y2 b * d.F * d.D b) * G)
      rw [smul_comm]; congr 2
      --> ⊢ … * d.D a = … * G
      simpa only [mul_assoc] using G4 (d.F * mid d.M S d.lab d.Y2 b * d.F)
    _ ≤ (1 + 2.44 : ℝ) • t • 1 := smul_le_smul_of_nonneg_left
      ((le_conj' g3 G1).trans (by rwa [(e hb).1, mul_one])) (by norm_num)
    _ ≤ _ := by rw [smul_smul]; /-> ⊢ ((1 + 2.44) * t) • 1 ≤ 0.75 • 1 -/ exact smul_le_smul_of_nonneg_right (by linarith) PosSemidef.one.nonneg
  have g5 : fro (d.R2 a) ≤ t ^ 4 * w := by
    grw [← g2, one_pow, one_mul]
    --> ⊢ fro (d.R2 a) ≤ t ^ 4 * fro (d.R2 b)
    have : d.corner a = G * d.corner b * G := by
      simp only [corner, Matrix.mul_smul, Matrix.smul_mul]; congr 1
      --> ⊢ d.D a * d.F * d.C * d.F * d.D a = G * (d.D b * d.F * d.C * d.F * d.D b) * G
      simpa only [mul_assoc] using G4 (d.F * d.C * d.F)
    simpa only [R2, e ha, e hb, mul_zero, zero_mul, sub_zero, this] using fro_sq_conj G1 (h.corner_symm b) G2
  refine ⟨_, (2 : ℝ) • 1, hY a, le_rfl, le_of_eq_of_le ?_ (le_conj (sub_le_sub_left g4 _) _), ?_⟩
  --> ⊢ 1 = 2 • 1 * (d.Y2 a - 0.75 • 1) * (2 • 1)ᵀ
  · simp only [e ha, transpose_smul, transpose_one, Matrix.mul_smul, Matrix.smul_mul, mul_one, one_mul]; /-> ⊢ 1 = 2 • 2 • (1 - 0.75 • 1) -/ module
  --> ⊢ (2 • 1 * J d.e2 a * d.R2 a * d.Y2 a * (2 • 1 * J d.e2 a * d.R2 a)ᵀ).trace ≤ 4 * t ^ 4 * w
  simp only [e ha, fro, transpose_smul, Matrix.mul_smul, Matrix.smul_mul, mul_one, one_mul, trace_smul,
    smul_eq_mul, h.R2_symm] at g5 ⊢
  --> g5 : (d.R2 a * d.R2 a).trace ≤ t ^ 4 * w  ⊢ 2 * (2 * (d.R2 a * d.R2 a).trace) ≤ 4 * t ^ 4 * w
  linarith

variable {w0 w : ℕ → ℝ} (hl : ∀ a < d.H + 2, d.Good a (w0 a) (w a)) {q : ℝ}
include hl

#pace
theorem good_int {a : ℤ} (ha : a.natAbs ≤ d.H + 1) : d.Good a (w0 a.natAbs) (w a.natAbs) := by
  have g := hl _ (Nat.lt_succ_of_le ha)
  --> g : d.Good (↑a.natAbs) (w0 a.natAbs) (w a.natAbs)
  obtain e | e := a.natAbs_eq <;> nth_rw 1 [e]
  --> e : a = ↑a.natAbs  ⊢ d.Good (↑a.natAbs) (w0 a.natAbs) (w a.natAbs)
  exacts [g, h.neg g]

#pace
theorem dual_small (hp : Pot d.lab d.e0 d.μ q) :
    Dual d.lab d.A d.D0 (ch d.lab d.A (d.C * d.C) - d.C * d.C) (evenSum (d.H + 2) w0) := by
  rw [← sum_Icc_natAbs]
  --> ⊢ Dual d.lab d.A d.D0 … (∑ a ∈ Finset.Icc (-↑(d.H + 1)) ↑(d.H + 1), w0 a.natAbs)
  exact h.dual0 (fun i => by have := h.lab i; grind) hp fun a ha => h.good_int hl (by grind)

#pace
theorem Y2_pos (a : ℤ) : 0 ≤ d.Y2 a := by
  by_cases ha : a.natAbs ≤ d.H + 1
  --> ha : a.natAbs ≤ d.H + 1
  · obtain ⟨Y, _, h1, h2, -⟩ := (h.good_int hl ha).ok
    --> Y w✝ : Matrix ι ι ℝ;  h1 : 0 ≤ Y;  h2 : Y ≤ d.Y2 a
    exact h1.trans h2
  --> ha : ¬a.natAbs ≤ d.H + 1
  have h1 (i : ι) : d.lab i ≠ a := by have := h.lab i; /-> this : |d.lab i| ≤ ↑d.H -/ grind
  simp [Y2, ind, pr, lf, h1]

#pace
theorem dual_big (hM : 0 ≤ d.M) (hS : ∀ a : ℤ, a.natAbs ≤ d.H + 1 → a ∈ S) (hp : Pot (hatLab S ι) (d.ehat S) d.μ q) :
    Dual (hatLab S ι) (d.Ahat S) (Dm (hatLab S ι) (d.ehat S) d.μ) (ch (hatLab S ι) (d.Ahat S) (blk S d.X2) - blk S d.X2)
      (d.μ₀ * (1.007 * evenSum (d.H + 2) w)) := by
  have hS' (i : ι) : d.lab i ∈ S := hS _ (by have := h.lab i; /-> i : ι;  this : |d.lab i| ≤ ↑d.H  ⊢ (d.lab i).natAbs ≤ d.H + 1 -/ grind)
  have hY := h.Y2_pos hl
  --> hY : ∀ (a : ℤ), 0 ≤ d.Y2 a
  have g {a : ℤ} (ha : a.natAbs ≤ d.H + 1) := (h.good_int hl ha).ok.mono (h.EYS_le hS' hM (hp.μ_pos a).le)
  --> g : ∀ {a : ℤ}, a.natAbs ≤ d.H + 1 → d.Ok (d.EYS S a) a (w a.natAbs)
  refine (h.dual2 hS' hp hY fun a => ?_).mono
    (mul_le_mul_of_nonneg_left (sum_far_le d.H.add_one_ne_zero (fun a ha => ?_) S) (hp.μ_pos 0).le)
  --> a : ℤ
  --> ⊢ d.Ok (d.EYS S a) a (if a.natAbs ≤ d.H + 1 then w a.natAbs else 4 * (0.2 ^ (a.natAbs - (d.H + 1))) ^ 4 * w (d.H + 1))
  · split_ifs with ha
    --> ha : a.natAbs ≤ d.H + 1  ⊢ d.Ok (d.EYS S a) a (w a.natAbs)
    · exact g ha
    --> ha : ¬a.natAbs ≤ d.H + 1  ⊢ d.Ok (d.EYS S a) a (4 * (0.2 ^ (a.natAbs - (d.H + 1))) ^ 4 * w (d.H + 1))
    obtain ⟨b, h1, h2⟩ : ∃ b : ℤ, b.natAbs = d.H + 1 ∧ Beyond d.M d.H (0.2 ^ (a.natAbs - (d.H + 1))) a b := by
      have := beyond_pos hM d.H (a.natAbs - (d.H + 1))
      --> this : Beyond d.M d.H (0.2 ^ (a.natAbs - (d.H + 1))) (↑d.H + 1 + ↑(a.natAbs - (d.H + 1))) (↑d.H + 1)
      obtain h1 | h1 := le_total 0 a
      --> h1 : 0 ≤ a
      · exact ⟨d.H + 1, by omega, by convert this using 1; /-> ⊢ a = ↑d.H + 1 + ↑(a.natAbs - (d.H + 1)) -/ omega⟩
      --> h1 : a ≤ 0
      · exact ⟨-(d.H + 1), by omega, by convert this.neg using 1; /-> ⊢ a = -(↑d.H + 1 + ↑(a.natAbs - (d.H + 1))) -/ omega⟩
    exact h.far (hp.μ_pos 1).le (pow_le_of_le_one (by norm_num) (by norm_num) (by omega)) (by grind) (by grind)
      (hS b h1.le) h2 hY (h1 ▸ g h1.le)
  --> a : ℕ;  ha : a ≤ d.H + 1  ⊢ 0 ≤ w a
  · obtain ⟨Y, P, h0, -, -, h1⟩ := g (a := a) ha
    --> Y P : Matrix ι ι ℝ;  h0 : 0 ≤ Y
    --> h1 : (P * J d.e2 ↑a * d.R2 ↑a * Y * (P * J d.e2 ↑a * d.R2 ↑a)ᵀ).trace ≤ w (↑a).natAbs
    exact (pos_conj h0 _).posSemidef.trace_nonneg.trans h1

end Shape

end Data

end

end DG.Cert

end

section -- Cert.Mean


/-! The Rayleigh quotient, from its top columns and the size of the residuals. -/

namespace DG.Cert

open Matrix MPS
open scoped MatrixOrder

variable {ι : Type} [Fintype ι] [DecidableEq ι] {G W R : Matrix ι ι ℝ} {c r : ℝ}

#pace
theorem Between.sq_le (h : Between R r r) (hr : 0 < r) (x : ι → ℝ) : R *ᵥ x ⬝ᵥ R *ᵥ x ≤ r ^ 2 * (x ⬝ᵥ x) := by
  have e : Rᵀ = R := by simpa using pos_symm h.1
  have h1 := quad_le_of_psd h.1 (R *ᵥ x - r • x)
  --> h1 : (R *ᵥ x - r • x) ⬝ᵥ 0 *ᵥ (R *ᵥ x - r • x) ≤ (R *ᵥ x - r • x) ⬝ᵥ (R + r • 1) *ᵥ (R *ᵥ x - r • x)
  have h2 := quad_le_of_psd h.2 (R *ᵥ x + r • x)
  --> h2 : (R *ᵥ x + r • x) ⬝ᵥ R *ᵥ (R *ᵥ x + r • x) ≤ (R *ᵥ x + r • x) ⬝ᵥ (r • 1) *ᵥ (R *ᵥ x + r • x)
  have h3 := e ▸ dot_mulVec R x (R *ᵥ x)
  --> h3 : x ⬝ᵥ R *ᵥ R *ᵥ x = R *ᵥ x ⬝ᵥ R *ᵥ x
  simp only [add_mulVec, smul_mulVec, one_mulVec, zero_mulVec, mulVec_add, mulVec_sub, mulVec_smul, dotProduct_add,
    add_dotProduct, dotProduct_sub, sub_dotProduct, dotProduct_smul, smul_dotProduct, smul_eq_mul, dotProduct_zero] at h1 h2
  --> h1 : 0 - r * 0 ≤ R *ᵥ x ⬝ᵥ R *ᵥ R *ᵥ x - r * x ⬝ᵥ R *ᵥ R *ᵥ x + r * (R *ᵥ x ⬝ᵥ R *ᵥ x - r * x ⬝ᵥ R *ᵥ x) - r * (R *ᵥ x ⬝ᵥ R *ᵥ x - r * x ⬝ᵥ R *ᵥ x + r * (R *ᵥ x ⬝ᵥ x - r * x ⬝ᵥ x))
  --> h2 : R *ᵥ x ⬝ᵥ R *ᵥ R *ᵥ x + r * x ⬝ᵥ R *ᵥ R *ᵥ x + r * (R *ᵥ x ⬝ᵥ R *ᵥ x + r * x ⬝ᵥ R *ᵥ x) ≤ r * (R *ᵥ x ⬝ᵥ R *ᵥ x + r * x ⬝ᵥ R *ᵥ x) + r * (r * (R *ᵥ x ⬝ᵥ x + r * x ⬝ᵥ x))
  exact le_of_mul_le_mul_left (by rw [h3] at h1 h2; linarith) hr

#pace
theorem bessel {s : ι → ℝ} (hs : ∀ i, 0 < s i) (h : Wᵀ * W ≤ diagonal s) (R : Matrix ι ι ℝ) :
    ∑ j, (R * W)ᵀ j ⬝ᵥ (R * W)ᵀ j / s j ≤ fro R := by
  have e : diagonal s⁻¹ * diagonal s = 1 := by simp [(hs _).ne']
  have h1 := le_conj h (W * diagonal s⁻¹)
  --> h1 : W * diagonal s⁻¹ * (Wᵀ * W) * (W * diagonal s⁻¹)ᵀ ≤ W * diagonal s⁻¹ * diagonal s * (W * diagonal s⁻¹)ᵀ
  rw [mul_assoc W _ (diagonal s), e] at h1
  --> h1 : W * diagonal s⁻¹ * (Wᵀ * W) * (W * diagonal s⁻¹)ᵀ ≤ W * 1 * (W * diagonal s⁻¹)ᵀ
  have h2 : W * diagonal s⁻¹ * Wᵀ ≤ 1 := sub_nonneg.1 <|
    (add_nonneg (sub_nonneg.2 h1) (pos_gram (1 - W * diagonal s⁻¹ * Wᵀ))).trans_eq <| by
      --> ⊢ W * 1 * (W * diagonal s⁻¹)ᵀ - W * diagonal s⁻¹ * (Wᵀ * W) * (W * diagonal s⁻¹)ᵀ + (1 - W * diagonal s⁻¹ * Wᵀ) * (1 - W * diagonal s⁻¹ * Wᵀ)ᵀ = 1 - W * diagonal s⁻¹ * Wᵀ
      simp only [transpose_sub, transpose_one, transpose_mul, transpose_transpose, diagonal_transpose]; /-> ⊢ W * 1 * (diagonal s⁻¹ * Wᵀ) - W * diagonal s⁻¹ * (Wᵀ * W) * (diagonal s⁻¹ * Wᵀ) + (1 - W * diagonal s⁻¹ * Wᵀ) * (1 - W * (diagonal s⁻¹ * Wᵀ)) = 1 - W * diagonal s⁻¹ * Wᵀ -/ noncomm_ring
  rw [fro, trace_mul_comm]
  --> ⊢ ∑ j, (R * W)ᵀ j ⬝ᵥ (R * W)ᵀ j / s j ≤ (R * Rᵀ).trace
  refine le_of_eq_of_le ?_ (mul_one R ▸ trace_mono (le_conj h2 R))
  --> ⊢ ∑ j, (R * W)ᵀ j ⬝ᵥ (R * W)ᵀ j / s j = (R * (W * diagonal s⁻¹ * Wᵀ) * Rᵀ).trace
  rw [show R * (W * diagonal s⁻¹ * Wᵀ) * Rᵀ = R * W * diagonal s⁻¹ * (R * W)ᵀ by simp only [transpose_mul, mul_assoc],
    trace_mul_cycle]
  --> ⊢ ∑ j, (R * W)ᵀ j ⬝ᵥ (R * W)ᵀ j / s j = ((R * W)ᵀ * (R * W) * diagonal s⁻¹).trace
  exact Finset.sum_congr rfl fun j _ => (mul_diagonal s⁻¹ ((R * W)ᵀ * (R * W)) j j).symm

#pace
theorem quad_sq_le (R : Matrix ι ι ℝ) (y : ι → ℝ) : (y ⬝ᵥ R *ᵥ y) ^ 2 ≤ (y ⬝ᵥ y) ^ 2 * fro R := by
  have := ip_sq_le (vecMulVec y y) R
  --> this : (ip (vecMulVec y y)) R ^ 2 ≤ (ip (vecMulVec y y)) (vecMulVec y y) * (ip R) R
  rwa [ip_eq, ip_eq, transpose_vecMulVec, ee_sq, trace_mul_comm, mul_vecMulVec, trace_smul, trace_vecMulVec,
    trace_vecMulVec, smul_eq_mul, ← sq, dotProduct_comm] at this

#pace
omit [DecidableEq ι] in
theorem quad_res (hG : Gᵀ = G) (hR : R = G * G - W * Wᵀ) (y : ι → ℝ) :
    y ⬝ᵥ R *ᵥ y = G *ᵥ y ⬝ᵥ G *ᵥ y - Wᵀ *ᵥ y ⬝ᵥ Wᵀ *ᵥ y := by
  rw [hR, sub_mulVec, dotProduct_sub, ← mulVec_mulVec, ← mulVec_mulVec, dot_mulVec, dot_mulVec W, hG]

#pace
/-- An approximate eigenvector of `G * G` is one of `G`. -/
theorem near_eigen (hG : 0 ≤ G) (hR : R = G * G - W * Wᵀ) (hc : 0 < c) (hf : fro R ≤ (c ^ 2 / 2) ^ 2) {w e ρ : ι → ℝ}
    (hw : W *ᵥ e = w) (hρ : Wᵀ *ᵥ w = ρ + c ^ 2 • e) :
    (G *ᵥ w - c • w) ⬝ᵥ (G *ᵥ w - c • w) ≤ 2 / c ^ 2 * (R *ᵥ w ⬝ᵥ R *ᵥ w) + ρ ⬝ᵥ ρ := by
  obtain ⟨y, hy⟩ := mulVec_surjective_iff_isUnit.2 (PosDef.posSemidef_add hG.posSemidef (PosDef.one.smul hc)).isUnit
    (G *ᵥ w - c • w)
  --> y : ι → ℝ;  hy : (G + c • 1) *ᵥ y = G *ᵥ w - c • w
  have h1 : (G *ᵥ w - c • w) ⬝ᵥ (G + c • 1) *ᵥ y = (R *ᵥ w + W *ᵥ ρ) ⬝ᵥ y := by
    simp only [dot_mulVec (G + c • 1), hR, transpose_add, transpose_smul, transpose_one, pos_symm hG]
    --> ⊢ (G + c • 1) *ᵥ (G *ᵥ w - c • w) ⬝ᵥ y = ((G * G - W * Wᵀ) *ᵥ w + W *ᵥ ρ) ⬝ᵥ y
    simp only [add_mulVec, sub_mulVec, smul_mulVec, one_mulVec, ← mulVec_mulVec, hρ, mulVec_add, mulVec_sub, mulVec_smul, hw]
    --> ⊢ (G *ᵥ G *ᵥ w + c • G *ᵥ w - c • (G *ᵥ w + c • w)) ⬝ᵥ y = (G *ᵥ G *ᵥ w - (W *ᵥ ρ + c ^ 2 • w) + W *ᵥ ρ) ⬝ᵥ y
    congr 1; /-> ⊢ G *ᵥ G *ᵥ w + c • G *ᵥ w - c • (G *ᵥ w + c • w) = G *ᵥ G *ᵥ w - (W *ᵥ ρ + c ^ 2 • w) + W *ᵥ ρ -/ module
  have h2 := dot_self_nonneg y
  --> h2 : 0 ≤ y ⬝ᵥ y
  have h3 := (abs_le_of_sq_le_sq' (a := y ⬝ᵥ R *ᵥ y) (b := (y ⬝ᵥ y) * (c ^ 2 / 2)) (by grw [quad_sq_le, hf, mul_pow])
    (by positivity)).1
  --> h3 : -(y ⬝ᵥ y * (c ^ 2 / 2)) ≤ y ⬝ᵥ R *ᵥ y
  have h4 := dot_self_nonneg (Wᵀ *ᵥ y - ρ)
  --> h4 : 0 ≤ (Wᵀ *ᵥ y - ρ) ⬝ᵥ (Wᵀ *ᵥ y - ρ)
  have h5 := mul_nonneg (by positivity : 0 ≤ 2 / c ^ 2) (dot_self_nonneg (R *ᵥ w - (c ^ 2 / 2) • y))
  --> h5 : 0 ≤ 2 / c ^ 2 * (R *ᵥ w - (c ^ 2 / 2) • y) ⬝ᵥ (R *ᵥ w - (c ^ 2 / 2) • y)
  have h6 := mul_nonneg hc.le ((psd_iff.1 hG.posSemidef).2 y)
  --> h6 : 0 ≤ c * y ⬝ᵥ G *ᵥ y
  rw [← hy] at h1 ⊢
  --> h1 : (G + c • 1) *ᵥ y ⬝ᵥ (G + c • 1) *ᵥ y = (R *ᵥ w + W *ᵥ ρ) ⬝ᵥ y
  --> ⊢ (G + c • 1) *ᵥ y ⬝ᵥ (G + c • 1) *ᵥ y ≤ 2 / c ^ 2 * R *ᵥ w ⬝ᵥ R *ᵥ w + ρ ⬝ᵥ ρ
  rw [quad_res (pos_symm hG) hR] at h3
  --> h3 : -(y ⬝ᵥ y * (c ^ 2 / 2)) ≤ G *ᵥ y ⬝ᵥ G *ᵥ y - Wᵀ *ᵥ y ⬝ᵥ Wᵀ *ᵥ y
  simp only [add_mulVec, smul_mulVec, one_mulVec, dotProduct_add, add_dotProduct, dotProduct_sub, sub_dotProduct,
    dotProduct_smul, smul_dotProduct, smul_eq_mul, dotProduct_comm (_ *ᵥ _) y, dot_mulVec W, dotProduct_comm ρ (_ *ᵥ _)] at h1 h4 h5 ⊢
  --> h1 : G *ᵥ y ⬝ᵥ G *ᵥ y + c * y ⬝ᵥ G *ᵥ y + c * (y ⬝ᵥ G *ᵥ y + c * y ⬝ᵥ y) = y ⬝ᵥ R *ᵥ w + Wᵀ *ᵥ y ⬝ᵥ ρ
  --> h4 : 0 ≤ Wᵀ *ᵥ y ⬝ᵥ Wᵀ *ᵥ y - Wᵀ *ᵥ y ⬝ᵥ ρ - (Wᵀ *ᵥ y ⬝ᵥ ρ - ρ ⬝ᵥ ρ)
  --> h5 : 0 ≤ 2 / c ^ 2 * (R *ᵥ w ⬝ᵥ R *ᵥ w - c ^ 2 / 2 * y ⬝ᵥ R *ᵥ w - c ^ 2 / 2 * (y ⬝ᵥ R *ᵥ w - c ^ 2 / 2 * y ⬝ᵥ y))
  --> ⊢ G *ᵥ y ⬝ᵥ G *ᵥ y + c * y ⬝ᵥ G *ᵥ y + c * (y ⬝ᵥ G *ᵥ y + c * y ⬝ᵥ y) ≤ 2 / c ^ 2 * R *ᵥ w ⬝ᵥ R *ᵥ w + ρ ⬝ᵥ ρ
  linear_combination 2 * h1 + h3 + h4 + h5 + 2 * h6 +
    (c ^ 2 / 2 * (y ⬝ᵥ y) - 2 * (y ⬝ᵥ R *ᵥ w)) * mul_inv_cancel₀ (pow_pos hc 2).ne'

#pace
theorem column_le (hG : 0 ≤ G) (hR : R = G * G - W * Wᵀ) {θ l : ℝ} (hc : 0 ≤ c) (hr : 0 < r) (hθ : r ≤ θ) (hl : 4 ≤ l)
    (hf : fro R ≤ (θ / 2) ^ 2) {w e ρ : ι → ℝ} (hw : W *ᵥ e = w) (hρ : Wᵀ *ᵥ w = ρ + c ^ 2 • e) (he : e ⬝ᵥ e = 1)
    (h0 : e ⬝ᵥ ρ = 0) (h1 : ρ ⬝ᵥ ρ ≤ r ^ 2) :
    |G *ᵥ w ⬝ᵥ G *ᵥ w - c ^ 4 - 2 * if θ ≤ c ^ 2 then c * (w ⬝ᵥ G *ᵥ w) - c ^ 4 else 0| ≤
      (if θ ≤ c ^ 2 then 0 else c ^ 2 * (c ^ 2 + r)) / (4 * l) + l * (R *ᵥ w ⬝ᵥ R *ᵥ w / (c ^ 2 + r)) + r ^ 2 := by
  have h2 : w ⬝ᵥ w = c ^ 2 := by simpa [hw, hρ, dotProduct_comm ρ, he, h0] using dot_mulVec W w e
  have h3 := dot_self_nonneg (R *ᵥ w)
  --> h3 : 0 ≤ R *ᵥ w ⬝ᵥ R *ᵥ w
  have hl0 : 0 < l := by linarith
  split_ifs with h
  --> h : θ ≤ c ^ 2  ⊢ |G *ᵥ w ⬝ᵥ G *ᵥ w - c ^ 4 - 2 * (c * w ⬝ᵥ G *ᵥ w - c ^ 4)| ≤ 0 / (4 * l) + … + r ^ 2
  · have h4 := near_eigen hG hR (hc.lt_of_ne fun e => by subst e; linarith) (by have := hr.trans_le hθ; grw [hf, h]) hw hρ
    --> h4 : (G *ᵥ w - c • w) ⬝ᵥ (G *ᵥ w - c • w) ≤ 2 / c ^ 2 * R *ᵥ w ⬝ᵥ R *ᵥ w + ρ ⬝ᵥ ρ
    have h5 := dot_self_nonneg (G *ᵥ w - c • w)
    --> h5 : 0 ≤ (G *ᵥ w - c • w) ⬝ᵥ (G *ᵥ w - c • w)
    grw [show 2 / c ^ 2 ≤ l / (c ^ 2 + r) by grw [← hl, div_le_div_iff₀] <;> linarith] at h4
    --> h4 : (G *ᵥ w - c • w) ⬝ᵥ (G *ᵥ w - c • w) ≤ l / (c ^ 2 + r) * R *ᵥ w ⬝ᵥ R *ᵥ w + ρ ⬝ᵥ ρ
    simp only [dotProduct_sub, sub_dotProduct, dotProduct_smul, smul_dotProduct, smul_eq_mul, h2,
      dotProduct_comm (_ *ᵥ _) w] at h4 h5
    --> h4 : G *ᵥ w ⬝ᵥ G *ᵥ w - c * w ⬝ᵥ G *ᵥ w - c * (w ⬝ᵥ G *ᵥ w - c * c ^ 2) ≤ …
    --> h5 : 0 ≤ G *ᵥ w ⬝ᵥ G *ᵥ w - c * w ⬝ᵥ G *ᵥ w - c * (w ⬝ᵥ G *ᵥ w - c * c ^ 2)
    rw [abs_of_nonneg (by linarith)]
    --> ⊢ G *ᵥ w ⬝ᵥ G *ᵥ w - c ^ 4 - 2 * (c * w ⬝ᵥ G *ᵥ w - c ^ 4) ≤ 0 / (4 * l) + l * (R *ᵥ w ⬝ᵥ R *ᵥ w / (c ^ 2 + r)) + r ^ 2
    linear_combination h4 + h1
  --> h : ¬θ ≤ c ^ 2  ⊢ |G *ᵥ w ⬝ᵥ G *ᵥ w - c ^ 4 - 2 * 0| ≤ c ^ 2 * (c ^ 2 + r) / (4 * l) + … + r ^ 2
  have h4 (s : ℝ) : s * (w ⬝ᵥ R *ᵥ w) ≤ s ^ 2 * (c ^ 2 * (c ^ 2 + r) / (4 * l)) + l * (R *ᵥ w ⬝ᵥ R *ᵥ w / (c ^ 2 + r)) := by
    have := dot_self_nonneg ((2 * l) • R *ᵥ w - (s * (c ^ 2 + r)) • w)
    --> this : 0 ≤ ((2 * l) • R *ᵥ w - (s * (c ^ 2 + r)) • w) ⬝ᵥ ((2 * l) • R *ᵥ w - (s * (c ^ 2 + r)) • w)
    simp only [dotProduct_sub, sub_dotProduct, dotProduct_smul, smul_dotProduct, smul_eq_mul, h2,
      dotProduct_comm (_ *ᵥ _) w] at this
    --> this : 0 ≤ 2 * l * (2 * l * R *ᵥ w ⬝ᵥ R *ᵥ w - s * (c ^ 2 + r) * w ⬝ᵥ R *ᵥ w) - s * (c ^ 2 + r) * (2 * l * w ⬝ᵥ R *ᵥ w - s * (c ^ 2 + r) * c ^ 2)
    field_simp; /-> ⊢ s * w ⬝ᵥ R *ᵥ w * (c ^ 2 + r) * 4 * l ≤ s ^ 2 * c ^ 2 * (c ^ 2 + r) ^ 2 + 4 * l ^ 2 * R *ᵥ w ⬝ᵥ R *ᵥ w -/ linarith
  have h5 := quad_res (pos_symm hG) hR w
  --> h5 : w ⬝ᵥ R *ᵥ w = G *ᵥ w ⬝ᵥ G *ᵥ w - Wᵀ *ᵥ w ⬝ᵥ Wᵀ *ᵥ w
  simp only [hρ, dotProduct_add, add_dotProduct, dotProduct_smul, smul_dotProduct, smul_eq_mul, dotProduct_comm ρ e, he,
    h0] at h5
  --> h5 : w ⬝ᵥ R *ᵥ w = G *ᵥ w ⬝ᵥ G *ᵥ w - (ρ ⬝ᵥ ρ + c ^ 2 * 0 + c ^ 2 * (0 + c ^ 2 * 1))
  exact abs_le.2 ⟨by linarith [h4 (-1), dot_self_nonneg ρ], by linarith [h4 1]⟩

namespace Data.Shape

variable {d : Data ι} (h : d.Shape)
include h

#pace
theorem topSum_eq : d.topSum = ∑ i, if d.θ ≤ d.c i ^ 2 then ((d.C * d.F) ^ 4) i i else 0 := by
  obtain ⟨f, hA, hC, -⟩ := h.flip
  --> f : Flip d.lab;  hA : f.φ d.A = d.A;  hC : f.φ d.C = d.C
  have e1 (i : ι) : d.c (f.σ i) = d.c i := by simpa [Data.C] using (hC ▸ f.diag d.C i :).symm
  have e2 (i : ι) := (f.diag ((d.C * d.F) ^ 4) i).symm
  --> e2 : ∀ (i : ι), ((d.C * d.F) ^ 4) (f.σ i) (f.σ i) = f.φ ((d.C * d.F) ^ 4) i i
  rw [map_pow, map_mul, hC, Data.F, f.smat, hA, ← Data.F] at e2
  --> e2 : ∀ (i : ι), ((d.C * d.F) ^ 4) (f.σ i) (f.σ i) = ((d.C * d.F) ^ 4) i i
  apply mul_left_cancel₀ two_ne_zero
  --> ⊢ 2 * d.topSum = 2 * ∑ i, if d.θ ≤ d.c i ^ 2 then ((d.C * d.F) ^ 4) i i else 0
  rw [two_mul, topSum, Finset.mul_sum]
  --> ⊢ ((∑ i, if d.θ ≤ d.c i ^ 2 then (1 + ↑(d.lab i).sign) * ((d.C * d.F) ^ 4) i i else 0) + ∑ i, if d.θ ≤ d.c i ^ 2 then (1 + ↑(d.lab i).sign) * ((d.C * d.F) ^ 4) i i else 0) = ∑ i, 2 * …
  nth_rw 1 [← f.invol.bijective.sum_comp, ← Finset.sum_add_distrib]
  --> ⊢ ∑ x, ((if d.θ ≤ d.c (f.σ x) ^ 2 then (1 + ↑(d.lab (f.σ x)).sign) * ((d.C * d.F) ^ 4) (f.σ x) (f.σ x) else 0) + if d.θ ≤ d.c x ^ 2 then (1 + ↑(d.lab x).sign) * ((d.C * d.F) ^ 4) x x else 0) = …
  refine Finset.sum_congr rfl fun i _ => ?_
  --> i : ι;  x✝ : i ∈ Finset.univ
  --> ⊢ ((if d.θ ≤ d.c (f.σ i) ^ 2 then (1 + ↑(d.lab (f.σ i)).sign) * ((d.C * d.F) ^ 4) (f.σ i) (f.σ i) else 0) + if d.θ ≤ d.c i ^ 2 then (1 + ↑(d.lab i).sign) * ((d.C * d.F) ^ 4) i i else 0) = …
  rw [e1, e2, f.lab, Int.sign_neg, Int.cast_neg]
  --> ⊢ ((if d.θ ≤ d.c i ^ 2 then (1 + -↑(d.lab i).sign) * ((d.C * d.F) ^ 4) i i else 0) + …) = …
  split_ifs <;> ring

#pace
theorem corner_quad (j : ι) : d.c j * ((d.C * d.A * pr d.lab (d.lab j)) *ᵥ Pi.single j 1 ⬝ᵥ
    d.corner (d.lab j) *ᵥ (d.C * d.A * pr d.lab (d.lab j)) *ᵥ Pi.single j 1) = ((d.C * d.F) ^ 4) j j / d.κ := by
  have e : d.D (d.lab j) *ᵥ (d.C * d.A * pr d.lab (d.lab j)) *ᵥ Pi.single j 1 = (d.F * d.C)ᵀ *ᵥ Pi.single j 1 := by
    ext i; simp [Data.D, Data.C, Data.F, lf, pr, mulVec_diagonal, smat, ← h.A ▸ transpose_apply d.A i j]; /-> i : ι  ⊢ sbond d.M (d.lab j) (d.lab i) * (d.c i * d.A i j) = d.c i * (sbond d.M (d.lab j) (d.lab i) * d.A i j) -/ ring
  have e1 := dot_conj (d.D (d.lab j)) (d.F * d.C * d.F)
  --> e1 : ∀ (x y : ι → ℝ), x ⬝ᵥ (d.D (d.lab j) * (d.F * d.C * d.F) * (d.D (d.lab j))ᵀ) *ᵥ y = (d.D (d.lab j))ᵀ *ᵥ x ⬝ᵥ (d.F * d.C * d.F) *ᵥ (d.D (d.lab j))ᵀ *ᵥ y
  simp only [D_symm, ← mul_assoc] at e1
  --> e1 : ∀ (x y : ι → ℝ), x ⬝ᵥ (d.D (d.lab j) * d.F * d.C * d.F * d.D (d.lab j)) *ᵥ y = d.D (d.lab j) *ᵥ x ⬝ᵥ (d.F * d.C * d.F) *ᵥ d.D (d.lab j) *ᵥ y
  rw [corner, smul_mulVec, dotProduct_smul, e1, e, ← dot_conj]
  --> ⊢ d.c j * d.κ⁻¹ • (Pi.single j 1 ⬝ᵥ (d.F * d.C * (d.F * d.C * d.F) * (d.F * d.C)ᵀ) *ᵥ Pi.single j 1) = ((d.C * d.F) ^ 4) j j / d.κ
  simp only [transpose_mul, h.F, h.C.1, pow_succ, pow_zero, one_mul, mul_assoc, single_dotProduct, mulVec_single_one,
    col_apply, smul_eq_mul]
  --> ⊢ d.c j * (d.κ⁻¹ * (d.F * (d.C * (d.F * (d.C * (d.F * (d.C * d.F)))))) j j) = (d.C * (d.F * (d.C * (d.F * (d.C * (d.F * (d.C * d.F))))))) j j / d.κ
  rw [Data.C, diagonal_mul]; /-> ⊢ d.c j * (d.κ⁻¹ * (d.F * (diagonal d.c * (d.F * (diagonal d.c * (d.F * (diagonal d.c * d.F)))))) j j) = d.c j * (d.F * (diagonal d.c * (d.F * (diagonal d.c * (d.F * (diagonal d.c * d.F)))))) j j / d.κ -/ ring

#pace
theorem fro_B1 {w0 w : ℕ → ℝ} {v δ : ℝ} (hl : ∀ a < d.H + 2, d.Good a (w0 a) (w a)) (hM : 0 ≤ d.M) (hr : 0 < d.r) (hκ : 0 < d.κ)
    (hμ : ∀ a, 0 < d.μ a) (he : 0 < 1 - d.e2 ⬝ᵥ d.e2) (hv : evenSum (d.H + 2) w ≤ v) (hm : d.Mean v δ) :
    |fro d.B1 - d.Z0| ≤ δ * d.Z0 := by
  obtain ⟨hθ, u, l, m1, m2, m3, m4⟩ := hm
  --> hθ : d.r ≤ d.θ;  u l : ℝ;  m1 : v ≤ (1 - d.e2 ⬝ᵥ d.e2) ^ 2 * u;  m2 : 4 * u ≤ d.θ ^ 2;  m3 : 4 ≤ l
  --> m4 : 2 * |d.topSum / d.κ - d.head| + d.tail / (4 * l) + l * u + ↑(Fintype.card ι) * d.r ^ 2 ≤ δ * d.Z0
  rw [← sum_Icc_natAbs] at hv
  --> hv : ∑ a ∈ Finset.Icc (-↑(d.H + 1)) ↑(d.H + 1), w a.natAbs ≤ v
  generalize eS : Finset.Icc (α := ℤ) _ _ = S at hv
  --> S : Finset ℤ;  eS : Finset.Icc (-↑(d.H + 1)) ↑(d.H + 1) = S;  hv : ∑ a ∈ S, w a.natAbs ≤ v
  have hS (i : ι) : d.lab i ∈ S := by have := h.lab i; grind
  have g (a : ℤ) (ha : a ∈ S) := h.good_int hl (a := a) (by grind)
  --> g : ∀ a ∈ S, d.Good a (w0 a.natAbs) (w a.natAbs)
  have h1 : ∑ a ∈ S, fro (d.R2 a) ≤ u := by
    refine le_of_mul_le_mul_left ((Finset.mul_sum ..).trans_le ((Finset.sum_le_sum fun a ha => ?_).trans (hv.trans m1)))
      (pow_pos he 2)
    --> a : ℤ;  ha : a ∈ S  ⊢ (1 - d.e2 ⬝ᵥ d.e2) ^ 2 * fro (d.R2 a) ≤ w a.natAbs
    exact ((g a ha).ok.mono ((h.EYS_pos (hμ a).le (h.Y2_pos hl)).trans (h.EYS_le hS hM (hμ a).le))).fro_le (h.R2_symm a)
      he.le (le_J _ _)
  obtain ⟨W, hW⟩ : ∃ W : ℤ → Matrix ι ι ℝ, ∀ a, d.C * d.A * pr d.lab a = W a := ⟨_, fun _ => rfl⟩
  have e1 (a : ℤ) : (W a)ᵀ * W a = d.R0 a + pr d.lab a * (d.C * d.C) * pr d.lab a := by
    simp only [← hW, R0, ind_eq, transpose_mul, pr_symm, h.A, h.C.1, mul_sub, sub_mul, mul_assoc, sub_add_cancel]
  have e2 (a : ℤ) : d.R2 a = d.corner a * d.corner a - W a * (W a)ᵀ := by
    rw [R2, ind_eq, ← pr_pr]; /-> ⊢ d.corner a * d.corner a - d.C * d.A * (pr d.lab a * pr d.lab a) * d.A * d.C = … -/ simp only [← hW, transpose_mul, pr_symm, h.A, h.C.1, mul_assoc]
  have hc (a : ℤ) : 0 ≤ d.corner a := smul_nonneg (inv_pos.2 hκ).le <| by
    --> a : ℤ  ⊢ 0 ≤ d.D a * d.F * d.C * d.F * d.D a
    simpa only [mul_assoc] using pos_conj' (pos_conj' (X := d.C) (PosSemidef.diagonal h.c).nonneg h.F) (d.D_symm a)
  have h2 (j : ι) := column_le (e := Pi.single j 1) (ρ := d.R0 (d.lab j) *ᵥ Pi.single j 1) (hc (d.lab j)) (e2 _) (h.c j) hr hθ m3
    (by linarith [Finset.single_le_sum (f := fun a => fro (d.R2 a)) (fun a _ => ip_self_nonneg _) (hS j)]) rfl
    (by rw [mulVec_mulVec, e1, add_mulVec]; simp [pr, lf, Data.C, col_diagonal, ← Pi.single_smul, sq]) (by simp)
    (by simp [R0, ind, pr, lf, h.norm]; simp [Data.C, sq]) (((g _ (hS j)).R0.sq_le hr _).trans (by simp))
  have e3 (j : ι) : (d.corner (d.lab j) * W (d.lab j)).col j = d.B1.col j := by
    ext; rw [← hW, ← h.B1_pr]; /-> ⊢ (d.B1 * pr d.lab (d.lab j)).col j x✝ = d.B1.col j x✝ -/ simp [pr, lf]
  have e4 := h.corner_quad
  --> e4 : ∀ (j : ι), d.c j * (d.C * d.A * pr d.lab (d.lab j)) *ᵥ Pi.single j 1 ⬝ᵥ d.corner (d.lab j) *ᵥ (d.C * d.A * pr d.lab (d.lab j)) *ᵥ Pi.single j 1 = ((d.C * d.F) ^ 4) j j / d.κ
  simp only [hW] at e4
  --> e4 : ∀ (j : ι), d.c j * W (d.lab j) *ᵥ Pi.single j 1 ⬝ᵥ d.corner (d.lab j) *ᵥ W (d.lab j) *ᵥ Pi.single j 1 = ((d.C * d.F) ^ 4) j j / d.κ
  simp only [e4] at h2
  --> h2 : ∀ (j : ι), |d.corner (d.lab j) *ᵥ W (d.lab j) *ᵥ Pi.single j 1 ⬝ᵥ d.corner (d.lab j) *ᵥ W (d.lab j) *ᵥ Pi.single j 1 - d.c j ^ 4 - 2 * if d.θ ≤ d.c j ^ 2 then ((d.C * d.F) ^ 4) j j / d.κ - d.c j ^ 4 else 0| ≤ (if d.θ ≤ d.c j ^ 2 then 0 else d.c j ^ 2 * (d.c j ^ 2 + d.r)) / (4 * l) + l * (d.R2 (d.lab j) *ᵥ W (d.lab j) *ᵥ Pi.single j 1 ⬝ᵥ d.R2 (d.lab j) *ᵥ W (d.lab j) *ᵥ Pi.single j 1 / (d.c j ^ 2 + d.r)) + d.r ^ 2
  simp only [mulVec_mulVec] at h2
  --> h2 : ∀ (j : ι), |(d.corner (d.lab j) * W (d.lab j)) *ᵥ Pi.single j 1 ⬝ᵥ (d.corner (d.lab j) * W (d.lab j)) *ᵥ Pi.single j 1 - d.c j ^ 4 - …| ≤ … + l * ((d.R2 (d.lab j) * W (d.lab j)) *ᵥ Pi.single j 1 ⬝ᵥ (d.R2 (d.lab j) * W (d.lab j)) *ᵥ Pi.single j 1 / (d.c j ^ 2 + d.r)) + d.r ^ 2
  simp only [mulVec_single_one, e3] at h2
  --> h2 : ∀ (j : ι), |d.B1.col j ⬝ᵥ d.B1.col j - d.c j ^ 4 - …| ≤ … + l * ((d.R2 (d.lab j) * W (d.lab j)).col j ⬝ᵥ (d.R2 (d.lab j) * W (d.lab j)).col j / (d.c j ^ 2 + d.r)) + d.r ^ 2
  have h3 := (Finset.abs_sum_le_sum_abs _ .univ).trans (Finset.sum_le_sum fun j _ => h2 j)
  --> h3 : |∑ i, (d.B1.col i ⬝ᵥ d.B1.col i - d.c i ^ 4 - 2 * if d.θ ≤ d.c i ^ 2 then ((d.C * d.F) ^ 4) i i / d.κ - d.c i ^ 4 else 0)| ≤ ∑ i, ((if d.θ ≤ d.c i ^ 2 then 0 else d.c i ^ 2 * (d.c i ^ 2 + d.r)) / (4 * l) + l * ((d.R2 (d.lab i) * W (d.lab i)).col i ⬝ᵥ (d.R2 (d.lab i) * W (d.lab i)).col i / (d.c i ^ 2 + d.r)) + d.r ^ 2)
  have e5 : ∑ j, d.B1.col j ⬝ᵥ d.B1.col j = fro d.B1 := rfl
  have e6 : (∑ j, if d.θ ≤ d.c j ^ 2 then ((d.C * d.F) ^ 4) j j / d.κ - d.c j ^ 4 else 0) = d.topSum / d.κ - d.head := by
    simp only [h.topSum_eq, head, Finset.sum_div, ← Finset.sum_sub_distrib, ite_div, ite_sub_ite, zero_div, sub_self]
  have h4 : ∑ j, (d.R2 (d.lab j) * W (d.lab j)).col j ⬝ᵥ (d.R2 (d.lab j) * W (d.lab j)).col j / (d.c j ^ 2 + d.r) ≤ u := by
    rw [← Finset.sum_fiberwise_of_maps_to fun i _ => hS i]
    --> ⊢ ∑ j ∈ S, ∑ i with d.lab i = j, (d.R2 (d.lab i) * W (d.lab i)).col i ⬝ᵥ (d.R2 (d.lab i) * W (d.lab i)).col i / (d.c i ^ 2 + d.r) ≤ u
    refine (Finset.sum_le_sum fun a ha => le_trans ?_
      (bessel (W := W a) (s := fun j => d.c j ^ 2 + d.r) (fun _ => by positivity) ?_ _)).trans h1
    --> a : ℤ;  ha : a ∈ S
    --> ⊢ ∑ i with d.lab i = a, … ≤ ∑ j, (d.R2 a * W a)ᵀ j ⬝ᵥ (d.R2 a * W a)ᵀ j / (d.c j ^ 2 + d.r)
    · rw [Finset.sum_filter]
      --> ⊢ (∑ a_1, if d.lab a_1 = a then (d.R2 (d.lab a_1) * W (d.lab a_1)).col a_1 ⬝ᵥ (d.R2 (d.lab a_1) * W (d.lab a_1)).col a_1 / (d.c a_1 ^ 2 + d.r) else 0) ≤ …
      refine Finset.sum_le_sum fun j _ => ?_
      --> j : ι;  x✝ : j ∈ Finset.univ
      --> ⊢ (if d.lab j = a then (d.R2 (d.lab j) * W (d.lab j)).col j ⬝ᵥ (d.R2 (d.lab j) * W (d.lab j)).col j / (d.c j ^ 2 + d.r) else 0) ≤ …
      split_ifs with e
      --> e : d.lab j = a
      --> ⊢ (d.R2 (d.lab j) * W (d.lab j)).col j ⬝ᵥ (d.R2 (d.lab j) * W (d.lab j)).col j / (d.c j ^ 2 + d.r) ≤ (d.R2 a * W a)ᵀ j ⬝ᵥ (d.R2 a * W a)ᵀ j / (d.c j ^ 2 + d.r)
      exacts [e ▸ le_rfl, div_nonneg (dot_self_nonneg _) (by positivity)]
    --> a : ℤ;  ha : a ∈ S  ⊢ (W a)ᵀ * W a ≤ diagonal fun j => d.c j ^ 2 + d.r
    rw [e1, ← diagonal_add, add_comm, ← smul_one_eq_diagonal]
    --> ⊢ pr d.lab a * (d.C * d.C) * pr d.lab a + d.R0 a ≤ (diagonal fun j => d.c j ^ 2) + d.r • 1
    refine add_le_add ?_ (g a ha).R0.2
    --> ⊢ pr d.lab a * (d.C * d.C) * pr d.lab a ≤ diagonal fun j => d.c j ^ 2
    simp only [le_iff, pr, lf, Data.C, diagonal_mul_diagonal, diagonal_sub]
    --> ⊢ (diagonal fun i => d.c i ^ 2 - (if d.lab i = a then 1 else 0) * (d.c i * d.c i) * if d.lab i = a then 1 else 0).PosSemidef
    exact .diagonal fun j => by dsimp; /-> j : ι  ⊢ 0 ≤ d.c j ^ 2 - (if d.lab j = a then 1 else 0) * (d.c j * d.c j) * if d.lab j = a then 1 else 0 -/ split_ifs <;> simp [sq, mul_self_nonneg]
  simp only [Finset.sum_add_distrib, Finset.sum_sub_distrib, ← Finset.mul_sum, ← Finset.sum_div, e5, e6, Finset.sum_const,
    Finset.card_univ, nsmul_eq_mul] at h3
  --> h3 : |fro d.B1 - ∑ x, d.c x ^ 4 - 2 * (d.topSum / d.κ - d.head)| ≤ (∑ i, if d.θ ≤ d.c i ^ 2 then 0 else d.c i ^ 2 * (d.c i ^ 2 + d.r)) / (4 * l) + l * ∑ i, … / (d.c i ^ 2 + d.r) + ↑(Fintype.card ι) * d.r ^ 2
  grw [← Z0, ← tail, h4, ← abs_sub_abs_le_abs_sub, abs_mul, abs_two] at h3
  --> h3 : |fro d.B1 - d.Z0| - 2 * |d.topSum / d.κ - d.head| ≤ d.tail / (4 * l) + l * u + ↑(Fintype.card ι) * d.r ^ 2
  linarith only [h3, m4]

end Data.Shape

end DG.Cert

end

section -- Cert.Main


namespace DG.Cert

open Matrix MPS
open scoped MatrixOrder

variable {ι : Type} [Fintype ι] [DecidableEq ι]

#pace
theorem pow_le_trace_sq {E : Matrix ι ι ℝ} (hE : Eᵀ = E) {N : ℕ} (hN : Even N) {μ : ℝ} {x : ι → ℝ} (hx : 0 < x ⬝ᵥ x)
    (h : μ ^ 2 * (x ⬝ᵥ x) ≤ (E *ᵥ x) ⬝ᵥ (E *ᵥ x)) : μ ^ N ≤ (E ^ N).trace := by
  obtain ⟨k, rfl⟩ := hN.two_dvd
  --> k : ℕ;  hN : Even (2 * k)  ⊢ μ ^ (2 * k) ≤ (E ^ (2 * k)).trace
  have b := eigen hE
  --> b : Eigen E
  have : Nonempty ι := not_isEmpty_iff.1 fun _ => by simp at hx
  obtain ⟨i, hi⟩ := Finite.exists_max fun k => b.val k ^ 2
  --> i : ι;  hi : ∀ (x : ι), b.val x ^ 2 ≤ b.val i ^ 2
  have h1 : μ ^ 2 ≤ b.val i ^ 2 := le_of_mul_le_mul_right (h.trans <| by
    --> ⊢ E *ᵥ x ⬝ᵥ E *ᵥ x ≤ b.val i ^ 2 * x ⬝ᵥ x
    rw [b.norm_sq, b.norm_sq x, Finset.mul_sum]
    --> ⊢ ∑ k, (b.vec k ⬝ᵥ E *ᵥ x) ^ 2 ≤ ∑ i_1, b.val i ^ 2 * (b.vec i_1 ⬝ᵥ x) ^ 2
    exact Finset.sum_le_sum fun j _ => by grw [b.coeff, mul_pow, hi j]) hx
  simp only [b.trace_pow]
  --> ⊢ μ ^ (2 * k) ≤ ∑ k_1, b.val k_1 ^ (2 * k)
  simp only [pow_mul]
  --> ⊢ (μ ^ 2) ^ k ≤ ∑ x, (b.val x ^ 2) ^ k
  grw [h1]
  --> ⊢ (b.val i ^ 2) ^ k ≤ ∑ x, (b.val x ^ 2) ^ k
  exact Finset.single_le_sum (f := fun i => (b.val i ^ 2) ^ k) (fun _ _ => by positivity) (Finset.mem_univ i)

#pace
/-- The choice of the approximate eigenvalue. -/
theorem exists_rate {ρ δ u0 u2 V : ℝ} (hδ : δ ≤ 0.001) (h : |ρ - 1| ≤ δ) (hu0 : 0 ≤ u0) (hu2 : 0 ≤ u2)
    (hV : u0 + 1.002 * u2 ≤ V) : ∃ c, -0.501 * δ - V ≤ c ∧ c ≤ δ / 2 ∧
      ((1 + u0) * Real.exp c) ^ 2 = ρ ∧ ρ + u2 ≤ (1 + u0) * Real.exp c ^ 2 * Real.exp V := by
  obtain ⟨h1, h2⟩ := abs_le.1 h
  --> h1 : -δ ≤ ρ - 1;  h2 : ρ - 1 ≤ δ
  have p : 0 < ρ := by linarith
  have k {u : ℝ} (hu : 0 ≤ u) : Real.log (ρ + u) ≤ Real.log ρ + 1.002 * u := by
    grw [Real.log_le_iff_le_exp (by linarith), Real.exp_add, Real.exp_log p, ← Real.add_one_le_exp]
    --> ⊢ ρ + u ≤ ρ * (1.002 * u + 1)
    linarith [mul_le_mul_of_nonneg_left (by linarith : 0.999 ≤ ρ) hu]
  have k0 := Real.log_le_sub_one_of_pos (x := 1 + u0) (by positivity)
  --> k0 : Real.log (1 + u0) ≤ 1 + u0 - 1
  have k1 := Real.log_le_sub_one_of_pos p
  --> k1 : Real.log ρ ≤ ρ - 1
  have k2 := k hu2
  --> k2 : Real.log (ρ + u2) ≤ Real.log ρ + 1.002 * u2
  have k3 := Real.log_nonneg (le_add_of_nonneg_right hu0)
  --> k3 : 0 ≤ Real.log (1 + u0)
  have k4 := (Real.log_nonneg (by linarith)).trans (k (u := δ) (by linarith))
  --> k4 : 0 ≤ Real.log ρ + 1.002 * δ
  refine ⟨Real.log ρ / 2 - Real.log (1 + u0), by linarith, by linarith,
    Real.log_injOn_pos (by rw [Set.mem_Ioi]; positivity) p ?_, (Real.log_le_log_iff (by positivity) (by positivity)).1 ?_⟩
  --> ⊢ Real.log (((1 + u0) * Real.exp (Real.log ρ / 2 - Real.log (1 + u0))) ^ 2) = Real.log ρ
  all_goals simp (disch := positivity) only [Real.log_mul, Real.log_pow, Real.log_exp, Nat.cast_ofNat]; linarith

variable {d : Data ι} {α β α' β' q v δ lo hi V K g : ℝ}

#pace
omit [DecidableEq ι] in
theorem Data.Scalars.pot (hs : d.Scalars α β α' β' q v δ V g) {n : Type} [Fintype n] {lab : n → ℤ} {e : n → ℝ}
    (he : ∀ i, lab i ≠ 0 → e i = 0) (h : 1 ≤ q * d.μ₀ * (1 - e ⬝ᵥ e)) : Pot lab e d.μ q := by
  have hq := hs.pos.2.2.2.2.2.2.2.1
  --> hq : 0 < q
  refine ⟨he, hq, fun a => hs.μ₁.trans (mul_le_mul_of_nonneg_left ?_ hq.le), h, fun a => ?_⟩ <;>
    by_cases ha : a = 0 <;> simp [Data.μ, ha, hs.μ₀]

#pace
theorem Data.Shape.ringCert (hd : d.Shape) {w0 w : ℕ → ℝ} (hl : ∀ a < d.H + 2, d.Good a (w0 a) (w a))
    (hw : evenSum (d.H + 2) w0 + evenSum (d.H + 2) w ≤ v) (hA : Between d.A α β) (hF : Between d.F α' β')
    (hm : d.Mean v δ) (hs : d.Scalars α β α' β' q v δ V g) (hK : fro d.A ≤ K) (hlo : lo ≤ Real.log d.κ - 0.501 * δ - V)
    (hhi : Real.log d.κ + δ / 2 ≤ hi) :
    RingCert d.M lo hi V ((6 / d.κ ^ 2 * K / q) ^ 2) (Real.log ((1 - (δ + V)) / q)) := by
  obtain ⟨hM, hκ, hα, hβ, hα', hβ', hr, hq, hZ, hV⟩ := hs.pos
  --> hM : 0 ≤ d.M;  hκ : 0 < d.κ;  hα : 0 < α;  hβ : 0 < β;  hα' : 0 < α';  hβ' : α' ≤ β';  hr : 0 < d.r
  --> hq : 0 < q;  hZ : 0 < d.Z0;  hV : 0 < V
  have hδ := hs.tiny
  --> hδ : δ ≤ 1e-3
  have pot0 := hs.pot hd.e0 hs.e0
  --> pot0 : Pot d.lab d.e0 d.μ q
  let S₀ := Finset.Icc (-d.H - 1 : ℤ) (d.H + 1)
  have m0 (a : ℤ) (ha : a.natAbs ≤ d.H + 1) : a ∈ S₀ := Finset.mem_Icc.2 (by omega)
  have m1 (i : ι) : d.lab i ∈ S₀ := m0 _ (by have := abs_le.1 (hd.lab i); /-> i : ι;  this : -↑d.H ≤ d.lab i ∧ d.lab i ≤ ↑d.H  ⊢ (d.lab i).natAbs ≤ d.H + 1 -/ omega)
  have pot2 {S} (hS : S₀ ⊆ S) : Pot (hatLab S ι) (d.ehat S) d.μ q :=
    hs.pot (fun _ h => if_neg h) (by rw [ehat_sq (hS (m0 0 (by simp)))]; /-> S : Finset ℤ;  hS : S₀ ⊆ S  ⊢ 1 ≤ q * d.μ₀ * (1 - d.e2 ⬝ᵥ d.e2) -/ exact hs.e2)
  have d0 := hd.dual_small hl pot0
  --> d0 : Dual d.lab d.A d.D0 ((ch d.lab d.A) (d.C * d.C) - d.C * d.C) (evenSum (d.H + 2) w0)
  have d2 {S} (hS : S₀ ⊆ S) := hd.dual_big hl hM (fun a ha => hS (m0 a ha)) (pot2 hS)
  --> d2 : ∀ {S : Finset ℤ}, S₀ ⊆ S → Dual (hatLab S ι) (d.Ahat S) (Dm (hatLab S ι) (d.ehat S) d.μ) ((ch (hatLab S ι) (d.Ahat S)) (blk S d.X2) - blk S d.X2) (d.μ₀ * (1.007 * evenSum (d.H + 2) w))
  have r' {x : ℝ} (h : 0 ≤ x) : ∃ u, 0 ≤ u ∧ x = u * d.Z0 := ⟨x / d.Z0, by positivity, by field_simp⟩
  obtain ⟨u0, b0, f0⟩ := r' d0.nonneg
  --> u0 : ℝ;  b0 : 0 ≤ u0;  f0 : evenSum (d.H + 2) w0 = u0 * d.Z0
  obtain ⟨u2, b2, f2⟩ := r' (d2 subset_rfl).nonneg
  --> u2 : ℝ;  b2 : 0 ≤ u2;  f2 : d.μ₀ * (1.007 * evenSum (d.H + 2) w) = u2 * d.Z0
  have hμ : 1 ≤ d.μ₀ := hs.μ₁.trans ((mul_le_of_le_one_left (pot0.μ_pos 1).le hs.q_le).trans hs.μ₀)
  obtain ⟨ρ, e3, r3⟩ : ∃ ρ, fro d.B1 = ρ * d.Z0 ∧ |ρ - 1| ≤ δ := ⟨fro d.B1 / d.Z0, by field_simp, by
    --> ⊢ |fro d.B1 / d.Z0 - 1| ≤ δ
    rw [div_sub_one hZ.ne', abs_div, abs_of_pos hZ, div_le_iff₀ hZ]
    --> ⊢ |fro d.B1 - d.Z0| ≤ δ * d.Z0
    exact hd.fro_B1 hl hM hr hκ pot0.μ_pos (ehat_sq (d := d) (m0 0 (by simp)) ▸ (pot2 subset_rfl).e_lt)
      (le_of_add_le_of_nonneg_right hw d0.nonneg) hm⟩
  obtain ⟨a1, a2⟩ := abs_le.1 r3
  --> a1 : -δ ≤ ρ - 1;  a2 : ρ - 1 ≤ δ
  have hg0 : 0 < g := by linarith only [hs.small, a1, a2, hV]
  obtain ⟨τ, b3, f3⟩ : ∃ τ, 0 ≤ τ ∧ 2 * (δ + V) ^ 2 / g = τ := ⟨_, by positivity, rfl⟩
  have hv : u0 + 1.002 * u2 + 2.5 * τ ≤ V := by
    refine (add_le_add ((le_div_iff₀ hZ).2 ?_) (by linear_combination -2.5 * f3)).trans hs.var
    --> ⊢ (u0 + 1.002 * u2) * d.Z0 ≤ 1.01 * d.μ₀ * v
    linarith only [mul_le_mul_of_nonneg_left hw (zero_le_one.trans hμ), mul_le_mul_of_nonneg_left hμ d0.nonneg, f0, f2,
      d0.nonneg, (d2 subset_rfl).nonneg]
  have t0 := pot0.trace_le (m := u0) hd.A hα hβ hA.1 hA.2 hs.A hd.CC d0 (hd.Z0_eq ▸ hZ)
    (by rw [hd.Z1_eq, hd.Z0_eq, f0, one_add_mul])
    (by rw [abs_le]; constructor <;> linarith only [a1, a2, b0, b2, b3, hv]) hs.small hg0
    (by linarith only [hs.gap, a1, a2, hV])
  --> t0 : ∀ (N : ℕ), (E0 d.lab d.A ^ (N + 2)).trace ≤ (1 + (u0 + 2 * (δ + V) ^ 2 / g)) ^ (N + 2) + q ^ N * (ip d.A) d.A ^ 2
  obtain ⟨c, c1, c2, c3, c4⟩ := exists_rate (V := V) hδ r3 (add_nonneg b0 b3) (add_nonneg b2 b3) (by linarith only [b3, hv])
  --> c : ℝ;  c1 : -0.501 * δ - V ≤ c;  c2 : c ≤ δ / 2;  c3 : ((1 + (u0 + τ)) * Real.exp c) ^ 2 = ρ
  --> c4 : ρ + (u2 + τ) ≤ (1 + (u0 + τ)) * Real.exp c ^ 2 * Real.exp V
  have tail {l k : ℝ} (hl : 1 - (δ + V) ≤ l) (h0 : 0 ≤ k) (hk : k ≤ 6 / d.κ ^ 2 * K) (N : ℕ) : q ^ N * k ^ 2 ≤
      l ^ (N + 2) * ((6 / d.κ ^ 2 * K / q) ^ 2 * Real.exp (-Real.log ((1 - (δ + V)) / q) * (N + 2 : ℕ))) := by
    have : 0 < 1 - (δ + V) := by linarith only [hs.gap, hq, hg0]
    grw [← hl, ← hk, mul_comm (-_), Real.exp_nat_mul, Real.exp_neg, Real.exp_log (by positivity), inv_div, div_pow q]
    --> ⊢ q ^ N * k ^ 2 ≤ (1 - (δ + V)) ^ (N + 2) * ((k / q) ^ 2 * (q ^ (N + 2) / (1 - (δ + V)) ^ (N + 2)))
    exact le_of_eq (by simp only [pow_add]; /-> ⊢ q ^ N * k ^ 2 = (1 - (δ + V)) ^ N * (1 - (δ + V)) ^ 2 * ((k / q) ^ 2 * (q ^ N * q ^ 2 / ((1 - (δ + V)) ^ N * (1 - (δ + V)) ^ 2))) -/ field_simp)
  rw [fro, ← ip_eq] at hK
  --> hK : (ip d.A) d.A ≤ K
  have hN {N : ℕ} (h1 : 0 < N) (h2 : Even N) : ∃ n, N = n + 2 := ⟨N - 2, by have := Nat.even_iff.1 h2; /-> N : ℕ;  h1 : 0 < N;  h2 : Even N;  this : N % 2 = 0  ⊢ N = N - 2 + 2 -/ omega⟩
  refine ringCert_of_traces (c := Real.log d.κ + c) (l := 1 + (u0 + τ)) d.lab d.A S₀ m1 (by positivity)
    (by linarith only [c1, hlo]) (by linarith only [c2, hhi]) (fun N h1 h2 => ?_) (fun N h1 h2 => ?_) fun S hS N h1 h2 => ?_
  --> N : ℕ;  h1 : 0 < N;  h2 : Even N
  --> ⊢ (E0 d.lab d.A ^ N).trace ≤ (1 + (u0 + τ)) ^ N * (1 + (6 / d.κ ^ 2 * K / q) ^ 2 * Real.exp (-Real.log ((1 - (δ + V)) / q) * ↑N))
  · obtain ⟨n, rfl⟩ := hN h1 h2
    --> n : ℕ;  h1 : 0 < n + 2;  h2 : Even (n + 2)
    --> ⊢ (E0 d.lab d.A ^ (n + 2)).trace ≤ (1 + (u0 + τ)) ^ (n + 2) * (1 + (6 / d.κ ^ 2 * K / q) ^ 2 * Real.exp (-Real.log ((1 - (δ + V)) / q) * ↑(n + 2)))
    grw [t0, f3, tail (l := 1 + (u0 + τ)) (by linarith only [a1, a2, b0, b3, hV]) (ip_self_nonneg _)
      (hK.trans (le_mul_of_one_le_left ((ip_self_nonneg _).trans hK) ((one_le_div (by positivity)).2 hs.mult)))]
    --> ⊢ (1 + (u0 + τ)) ^ (n + 2) + (1 + (u0 + τ)) ^ (n + 2) * ((6 / d.κ ^ 2 * K / q) ^ 2 * …) ≤ (1 + (u0 + τ)) ^ (n + 2) * (1 + (6 / d.κ ^ 2 * K / q) ^ 2 * Real.exp (-Real.log ((1 - (δ + V)) / q) * ↑(n + 2)))
    exact le_of_eq (mul_one_add _ _).symm
  --> N : ℕ;  h1 : 0 < N;  h2 : Even N
  --> ⊢ ((1 + (u0 + τ)) * Real.exp (Real.log d.κ + c)) ^ N ≤ (E1 d.M d.lab d.A ^ N).trace
  · have e : flat (d.C * d.A * d.C) ⬝ᵥ flat (d.C * d.A * d.C) = d.Z0 := (ip_flat _ _).trans hd.ip_B
    refine pow_le_trace_sq (chan_symm _ hd.F) h2 (e ▸ hZ) (le_of_eq ?_)
    --> ⊢ … ^ 2 * flat (d.C * d.A * d.C) ⬝ᵥ flat (d.C * d.A * d.C) = chan (smat d.M d.lab) d.F *ᵥ flat (d.C * d.A * d.C) ⬝ᵥ chan (smat d.M d.lab) d.F *ᵥ flat (d.C * d.A * d.C)
    rw [fro, ← ip_eq, B1, map_smul, map_smul, LinearMap.smul_apply, smul_eq_mul, smul_eq_mul,
      inv_mul_eq_iff_eq_mul₀ hκ.ne', inv_mul_eq_iff_eq_mul₀ hκ.ne'] at e3
    --> e3 : (ip (smat d.M d.lab ⊙ (d.F * d.C * d.F * d.C * d.F))) (smat d.M d.lab ⊙ (d.F * d.C * d.F * d.C * d.F)) = d.κ * (d.κ * (ρ * d.Z0))
    erw [hd.E1_B]
    --> ⊢ … = flat (smat d.M d.lab ⊙ (d.F * d.C * d.F * d.C * d.F)) ⬝ᵥ flat (smat d.M d.lab ⊙ (d.F * d.C * d.F * d.C * d.F))
    rw [e, ip_flat, e3, Real.exp_add, Real.exp_log hκ]
    --> ⊢ ((1 + (u0 + τ)) * (d.κ * Real.exp c)) ^ 2 * d.Z0 = d.κ * (d.κ * (ρ * d.Z0))
    linear_combination d.κ ^ 2 * d.Z0 * c3
  --> S : Finset ℤ;  hS : S₀ ⊆ S;  N : ℕ;  h1 : 0 < N;  h2 : Even N
  --> ⊢ (E2 d.M S d.lab d.A ^ N).trace ≤ ((1 + (u0 + τ)) * Real.exp (Real.log d.κ + c) ^ 2) ^ N * (Real.exp (↑N * V) + (6 / d.κ ^ 2 * K / q) ^ 2 * Real.exp (-Real.log ((1 - (δ + V)) / q) * ↑N))
  obtain ⟨n, rfl⟩ := hN h1 h2
  --> n : ℕ;  h1 : 0 < n + 2;  h2 : Even (n + 2)
  --> ⊢ (E2 d.M S d.lab d.A ^ (n + 2)).trace ≤ … ^ (n + 2) * (Real.exp (↑(n + 2) * V) + (6 / d.κ ^ 2 * K / q) ^ 2 * Real.exp (-Real.log ((1 - (δ + V)) / q) * ↑(n + 2)))
  have x1 : d.Z0 ≤ ip (blk S d.X2) (blk S d.X2) :=
    le_of_mul_le_mul_left (by linarith only [hd.Z1_sq_le fun i => hS (m1 i)]) hZ
  have hβ0 := hα'.trans_le hβ'
  --> hβ0 : 0 < β'
  have hk := (inv_pos.2 hκ).le
  --> hk : 0 ≤ d.κ⁻¹
  have x2 := hatF_add (S := S) (lab := d.lab) (F := -d.F) hM hβ0.le hk ((sub_nonneg.2 hF.2).trans_eq (sub_eq_neg_add _ _))
  --> x2 : 0 ≤ d.κ⁻¹ • (hatF d.M S d.lab) (-d.F) + (d.κ⁻¹ * β' * 1.854) • 1
  rw [map_neg, smul_neg, le_neg_add_iff_le] at x2
  --> x2 : d.κ⁻¹ • (hatF d.M S d.lab) d.F ≤ (d.κ⁻¹ * β' * 1.854) • 1
  have t2 := (pot2 hS).trace_le (A := d.Ahat S) (m := ρ - 1 + u2)
    (by rw [Ahat, transpose_smul, hat_symm _ _ _ hd.A]) (by positivity) (by positivity)
    (hatF_add hM hα'.le hk hF.1) x2 (by field_simp; linarith only [hs.F, mul_pos hα' hβ0]) (bd_blk _) (d2 hS)
    (lt_of_lt_of_le (by positivity) x1) (by
      --> ⊢ (ip (blk S d.X2)) ((ch (hatLab S ι) (d.Ahat S)) (blk S d.X2)) + d.μ₀ * (1.007 * evenSum (d.H + 2) w) ≤ (1 + (ρ - 1 + u2)) * (ip (blk S d.X2)) (blk S d.X2)
      rw [hd.ip_ch_X2 fun i => hS (m1 i), e3, f2]
      --> ⊢ ρ * d.Z0 + u2 * d.Z0 ≤ (1 + (ρ - 1 + u2)) * (ip (blk S d.X2)) (blk S d.X2)
      refine le_trans ?_ (mul_le_mul_of_nonneg_left x1 (by linarith only [a1, hδ, b2]))
      --> ⊢ ρ * d.Z0 + u2 * d.Z0 ≤ (1 + (ρ - 1 + u2)) * d.Z0
      linarith only [])
    (by rw [abs_le]; constructor <;> linarith only [a1, a2, b0, b2, b3, hv]) hs.small hg0
    (by linarith only [hs.gap, a1, a2, hV]) n
  --> t2 : (E0 (hatLab S ι) (d.Ahat S) ^ (n + 2)).trace ≤ (1 + (ρ - 1 + u2 + 2 * (δ + V) ^ 2 / g)) ^ (n + 2) + q ^ n * (ip (d.Ahat S)) (d.Ahat S) ^ 2
  have e : E2 d.M S d.lab d.A = d.κ ^ 2 • E0 (hatLab S ι) (d.Ahat S) := by
    ext p q; simp only [E2, E0, chan, Ahat, Matrix.smul_apply, of_apply, smul_eq_mul]; field_simp
  rw [f3, show 1 + (ρ - 1 + u2 + τ) = ρ + (u2 + τ) by ring] at t2
  --> t2 : … ≤ (ρ + (u2 + τ)) ^ (n + 2) + …
  have p2 : 0 ≤ ρ := by linarith only [a1, hδ]
  grw [e, smul_pow, trace_smul, smul_eq_mul, t2, c4, tail (l := (1 + (u0 + τ)) * Real.exp c ^ 2) ?_ (ip_self_nonneg _) ?_]
  --> ⊢ (d.κ ^ 2) ^ (n + 2) * (((1 + (u0 + τ)) * Real.exp c ^ 2 * Real.exp V) ^ (n + 2) + ((1 + (u0 + τ)) * Real.exp c ^ 2) ^ (n + 2) * ((6 / d.κ ^ 2 * K / q) ^ 2 * …)) ≤ ((1 + (u0 + τ)) * Real.exp (Real.log d.κ + c) ^ 2) ^ (n + 2) * (Real.exp (↑(n + 2) * V) + (6 / d.κ ^ 2 * K / q) ^ 2 * Real.exp (-Real.log ((1 - (δ + V)) / q) * ↑(n + 2)))
  · rw [Real.exp_add, Real.exp_log hκ, Real.exp_nat_mul]
    --> ⊢ … ≤ ((1 + (u0 + τ)) * (d.κ * Real.exp c) ^ 2) ^ (n + 2) * (Real.exp V ^ (n + 2) + …)
    generalize n + 2 = N
    --> ⊢ (d.κ ^ 2) ^ N * (… ^ N + ((1 + (u0 + τ)) * Real.exp c ^ 2) ^ N * ((6 / d.κ ^ 2 * K / q) ^ 2 * Real.exp (-Real.log ((1 - (δ + V)) / q) * ↑N))) ≤ … ^ N * (Real.exp V ^ N + (6 / d.κ ^ 2 * K / q) ^ 2 * Real.exp (-Real.log ((1 - (δ + V)) / q) * ↑N))
    simp only [mul_pow]; /-> ⊢ (d.κ ^ 2) ^ N * ((1 + (u0 + τ)) ^ N * (Real.exp c ^ 2) ^ N * Real.exp V ^ N + (1 + (u0 + τ)) ^ N * (Real.exp c ^ 2) ^ N * …) ≤ (1 + (u0 + τ)) ^ N * ((d.κ ^ 2) ^ N * (Real.exp c ^ 2) ^ N) * … -/ linarith only []
  --> ⊢ 1 - (δ + V) ≤ (1 + (u0 + τ)) * Real.exp c ^ 2
  · rw [← mul_inv_le_iff₀ (Real.exp_pos _), ← Real.exp_neg] at c4
    --> c4 : (ρ + (u2 + τ)) * Real.exp (-V) ≤ (1 + (u0 + τ)) * Real.exp c ^ 2
    have : 0 ≤ 1 - δ := by linarith only [hδ]
    grw [← c4, ← show 1 - δ ≤ ρ + (u2 + τ) by linarith only [a1, b2, b3], ← Real.add_one_le_exp]
    --> ⊢ 1 - (δ + V) ≤ (1 - δ) * (-V + 1)
    linarith only [mul_le_mul_of_nonneg_left (a1.trans a2) hV.le]
  --> ⊢ (ip (d.Ahat S)) (d.Ahat S) ≤ 6 / d.κ ^ 2 * K
  · simp only [Ahat, map_smul, LinearMap.smul_apply, smul_eq_mul, hat_eq]
    --> ⊢ d.κ⁻¹ * (d.κ⁻¹ * (ip ((hatF d.M S d.lab) (smat d.M d.lab ⊙ d.A))) ((hatF d.M S d.lab) (smat d.M d.lab ⊙ d.A))) ≤ 6 / d.κ ^ 2 * K
    have : ip d.F d.F ≤ ip d.A d.A := by
      simp only [ip_sum, ← sq, Data.F, hadamard_apply, mul_pow]
      --> ⊢ ∑ x, ∑ j, smat d.M d.lab x j ^ 2 * d.A x j ^ 2 ≤ ∑ x, ∑ x_1, d.A x x_1 ^ 2
      gcongr 2
      --> x : ι;  a✝¹ : x ∈ Finset.univ;  j : ι;  a✝ : j ∈ Finset.univ
      --> ⊢ smat d.M d.lab x j ^ 2 * d.A x j ^ 2 ≤ d.A x j ^ 2
      exact mul_le_of_le_one_left (sq_nonneg _) (pow_le_one₀ (sbond_pos ..).le (sbond_le_one hM ..))
    grw [ip_hatF hM, ← Data.F, this, hK]
    --> ⊢ d.κ⁻¹ * (d.κ⁻¹ * (6 * K)) ≤ 6 / d.κ ^ 2 * K
    exact le_of_eq (by ring)

end DG.Cert

end

section -- Cert.Raw



/-! The certificate in terms of the stored matrices, and the values of the words. -/

namespace DG.Cert

open Matrix MPS
open scoped MatrixOrder

noncomputable section

variable {ι : Type} [Fintype ι] [DecidableEq ι]

#pace
/-- Above `s`, a parabola bounds the inverse. -/
theorem exists_precond {M G : Matrix ι ι ℝ} {s x : ℝ} (h : s • 1 ≤ M) (hs : 0 < s) (hx : s ≤ x)
    (hG : G = -(x + s / 2) • 1 + M) :
    ∃ N, Nᵀ = N ∧ 1 ≤ N * M * N ∧ N * N = (x ^ 2 * s)⁻¹ • ((s * (x - s / 4)) • 1 + G * G) := by
  have e : Mᵀ = M := by simpa using pos_symm (sub_nonneg.2 h)
  have := hs.trans_le hx
  --> this : 0 < x
  obtain ⟨W, hW⟩ : ∃ W, (x ^ 2 * s)⁻¹ • ((s * (x - s / 4)) • 1 + G * G) = W := ⟨_, rfl⟩
  obtain ⟨N, hN, h1, hc⟩ := DG.MPS.exists_sqrt (W := W) (hW ▸ .smul ((PosDef.one.smul (mul_pos hs (by linarith))).add_posSemidef
    ((pos_gram G).trans_eq (by simp [hG, e])).posSemidef) (by positivity))
  --> N : Matrix ι ι ℝ;  hN : N.PosDef;  h1 : N * N = W
  --> hc : ∀ (P : Matrix ι ι ℝ), Commute W P → Commute N P
  have h2 : Commute G M := hG ▸ .add_left (.smul_left (.one_left _) _) rfl
  have h3 := hc M (hW ▸ .smul_left (.add_left (.smul_left (.one_left _) _) (h2.mul_left h2)) _)
  --> h3 : Commute N M
  refine ⟨N, pos_symm hN.posSemidef.nonneg, ?_, hW ▸ h1⟩
  --> ⊢ 1 ≤ N * M * N
  rw [h3.eq, mul_assoc, h1, ← hW, hG, ← sub_nonneg]
  --> ⊢ 0 ≤ M * (x ^ 2 * s)⁻¹ • ((s * (x - s / 4)) • 1 + (-(x + s / 2) • 1 + M) * (-(x + s / 2) • 1 + M)) - 1
  refine (smul_nonneg (by positivity : 0 ≤ (x ^ 2 * s)⁻¹) (pos_conj' (P := M - x • 1) (sub_nonneg.2 h) (by simp [e]))).trans_eq ?_
  --> ⊢ (x ^ 2 * s)⁻¹ • ((M - x • 1) * (M - s • 1) * (M - x • 1)) = …
  simp only [Matrix.mul_add, Matrix.add_mul, Matrix.mul_sub, Matrix.sub_mul, Matrix.mul_smul, Matrix.smul_mul, mul_one,
    one_mul, mul_assoc]
  --> ⊢ (x ^ 2 * s)⁻¹ • (M * (M * M) - x • (M * M) - s • (M * M - x • M) - x • (M * M - x • M - s • (M - x • 1))) = (x ^ 2 * s)⁻¹ • ((s * (x - s / 4)) • M + (-(x + s / 2) • (-(x + s / 2) • M + M * M) + (-(x + s / 2) • (M * M) + M * (M * M)))) - 1
  match_scalars <;> field_simp <;> ring

namespace Raw

variable (z : Raw ι) (a : ℕ)

def c (i : ι) : ℝ := √√(z.norm i)
def Ci : Matrix ι ι ℝ := diagonal fun i => (z.c i)⁻¹
def K : Matrix ι ι ℝ := z.L * diagonal z.w
def ν : Matrix ι ι ℝ := 1 + z.r • (z.Ci * z.Ci)
def U : Matrix ι ι ℝ := z.B * pr z.lab a * z.Ci * z.Ci
def T : Matrix ι ι ℝ := 1 + z.U a * z.K * (z.U a)ᵀ
def P : Matrix ι ι ℝ := 1 + z.B * pr z.lab a * diagonal z.p * z.B

def data : Data ι where
  M := z.M
  κ := z.κ
  lab := z.lab
  H := z.H
  A := z.Ci * z.B * z.Ci
  c := z.c
  Y0 := (1 + z.K) * (1 + z.K)ᵀ
  P0 := diagonal fun i => z.p0 (z.norm i)
  Φ := z.Ci * (z.K + z.K * z.ν * z.Kᵀ + z.Kᵀ) * z.Ci
  e0 := Pi.single z.top √z.t
  e2 := (z.B * z.Ci * z.Ci) *ᵥ Pi.single z.top √z.t
  μ₀ := (z.q * (1 - z.t))⁻¹
  μ₁ := z.q⁻¹
  r := z.r
  θ := z.θ

def ω : ℝ := z.s a * (z.x a - z.s a / 4)

def D0 : Matrix ι ι ℝ := diagonal fun i => (√(z.data.μ (z.lab i)))⁻¹ / if i = z.top then 1 - z.t else 1

def op : ℕ → Matrix ι ι ℝ
  | 0 => z.Ci
  | 1 => z.Ci * z.Ci
  | 2 => diagonal z.w
  | 3 => z.Ci * z.Ci * diagonal z.w
  | 4 => diagonal z.w * z.ν * diagonal z.w
  | 5 => diagonal z.p
  | 6 => -(z.Ci * z.Ci * diagonal (Pi.single z.top z.t) * z.Ci * z.Ci)
  | 7 => z.data.P0
  | 8 => z.D0
  | 9 => -(z.data.C * z.data.C)
  | 10 => 1
  | 11 => -1
  | 12 => -z.s0 • 1
  | 13 => z.f0
  | 14 => z.B
  | 15 => z.L
  | 16 => z.Lᵀ
  | 17 => z.Sh
  | 18 => z.f1
  | 19 => (1.691 / z.κ) • z.data.D a
  | 20 => -z.data.μ a • 1
  | 21 => -(z.x a + z.s a / 2) • 1
  | 22 => z.ω a • 1
  | 23 => z.data.D a
  | 24 => z.κ⁻¹ • z.data.D a
  | _ => 0

def ops (m q : ℕ) : Matrix ι ι ℝ := if m = 0 then z.op a q else pr z.lab a * z.op a q

def mat (W : Bool → List Word) (k : ℕ) : Matrix ι ι ℝ := ((W (a == 0)).getD k .one).eval (z.ops a)

#pace
theorem Y0_eq : z.data.Y0 = (1 + z.K) * (1 + z.K)ᵀ := rfl
#pace
theorem A_eq : z.data.A = z.Ci * z.B * z.Ci := rfl
#pace
theorem Φ_eq : z.data.Φ = z.Ci * (z.K + z.K * z.ν * z.Kᵀ + z.Kᵀ) * z.Ci := rfl
#pace
theorem F_eq : z.data.F = z.Ci * z.S * z.Ci := hadamard_conj _ (bd_diagonal _ _) (bd_diagonal _ _) _
#pace
theorem ind_eq (a : ℤ) : z.data.ind a = pr z.lab a := rfl
#pace
theorem Ci_symm : z.Ciᵀ = z.Ci := diagonal_transpose _
#pace
theorem P0_symm : z.data.P0ᵀ = z.data.P0 := diagonal_transpose _

namespace Valid

variable {z} (h : z.Valid)
include h

#pace
theorem top : z.lab z.top = 0 := by
  obtain ⟨f, -, -, -, e⟩ := h.flip
  --> f : Flip z.lab;  e : f.σ z.top = z.top
  linarith [f.lab z.top, congrArg z.lab e]

#pace
theorem c_pow (i : ι) : z.c i ^ 4 = z.norm i := by
  rw [c, pow_mul _ 2 2, Real.sq_sqrt (by positivity), Real.sq_sqrt (by rw [h.norm]; /-> ⊢ 0 ≤ ∑ j, z.B i j ^ 2 -/ positivity)]

#pace
theorem BB (i : ι) : (z.B * z.B) i i = z.norm i := by nth_rw 2 [← h.B]; /-> ⊢ (z.B * z.Bᵀ) i i = z.norm i -/ simp [h.norm, mul_apply, sq]

#pace
theorem fro_le : fro z.data.A ≤ ∑ i, if z.norm i = 0 then 0 else 1 := by
  let G (i j : ι) := z.B i j ^ 2 / z.norm i
  trans ∑ i, ∑ j, (G i j + G j i) / 2
  --> ⊢ fro z.data.A ≤ ∑ i, ∑ j, (G i j + G j i) / 2
  · rw [fro, ← ip_eq, ip_sum]
    --> ⊢ ∑ i, ∑ j, z.data.A i j * z.data.A i j ≤ ∑ i, ∑ j, (G i j + G j i) / 2
    gcongr with i _ j
    --> i : ι;  a✝¹ : i ∈ Finset.univ;  j : ι;  a✝ : j ∈ Finset.univ
    --> ⊢ z.data.A i j * z.data.A i j ≤ (G i j + G j i) / 2
    simp only [A_eq, Ci, mul_diagonal, diagonal_mul, G, ← h.c_pow, show z.B j i = z.B i j from congrFun₂ h.B i j]
    --> ⊢ (z.c i)⁻¹ * z.B i j * (z.c j)⁻¹ * ((z.c i)⁻¹ * z.B i j * (z.c j)⁻¹) ≤ (z.B i j ^ 2 / z.c i ^ 4 + z.B i j ^ 2 / z.c j ^ 4) / 2
    linear_combination sq_nonneg (z.B i j * ((z.c i)⁻¹ ^ 2 - (z.c j)⁻¹ ^ 2)) / 2
  --> ⊢ ∑ i, ∑ j, (G i j + G j i) / 2 ≤ ∑ i, if z.norm i = 0 then 0 else 1
  simp only [← Finset.sum_div, Finset.sum_add_distrib, ← Finset.sum_comm (f := G), add_self_div_two]
  --> ⊢ ∑ x, ∑ x_1, G x x_1 ≤ ∑ i, if z.norm i = 0 then 0 else 1
  gcongr with i
  --> i : ι;  a✝ : i ∈ Finset.univ  ⊢ ∑ x, G i x ≤ if z.norm i = 0 then 0 else 1
  rw [← Finset.sum_div, ← h.norm]; /-> ⊢ z.norm i / z.norm i ≤ if z.norm i = 0 then 0 else 1 -/ split_ifs with e <;> simp [e]

#pace
theorem ee : vecMulVec (Pi.single z.top √z.t) (Pi.single z.top √z.t) = diagonal (Pi.single z.top z.t) := by
  ext; simp only [vecMulVec_apply, diagonal_apply, Pi.single_apply]
  --> i✝ j✝ : ι
  --> ⊢ ((if i✝ = z.top then √z.t else 0) * if j✝ = z.top then √z.t else 0) = if i✝ = j✝ then if i✝ = z.top then z.t else 0 else 0
  have := Real.mul_self_sqrt h.t0
  --> this : √z.t * √z.t = z.t
  grind

#pace
theorem D0 : z.data.D0 = diagonal fun i => (√(z.data.μ (z.lab i)))⁻¹ / if i = z.top then 1 - z.t else 1 := by
  refine (congrArg (_ + _ • ·) h.ee).trans ?_
  --> ⊢ (lf z.data.lab fun a => (√(z.data.μ a))⁻¹) + (√(z.data.μ 0) * (1 - z.data.e0 ⬝ᵥ z.data.e0))⁻¹ • diagonal (Pi.single z.top z.t) = …
  rw [lf, ← diagonal_smul, diagonal_add, show z.data.e0 ⬝ᵥ z.data.e0 = z.t by simp [data, h.t0]]
  --> ⊢ (diagonal fun i => (√(z.data.μ (z.data.lab i)))⁻¹ + ((√(z.data.μ 0) * (1 - z.t))⁻¹ • Pi.single z.top z.t) i) = …
  congr 1; ext i
  --> i : ι
  --> ⊢ (√(z.data.μ (z.data.lab i)))⁻¹ + ((√(z.data.μ 0) * (1 - z.t))⁻¹ • Pi.single z.top z.t) i = (√(z.data.μ (z.lab i)))⁻¹ / if i = z.top then 1 - z.t else 1
  have := sub_pos.2 h.t1
  --> this : 0 < 1 - z.t
  split_ifs with e <;> simp [e, h.top, show z.data.lab = z.lab from rfl]
  --> e : i = z.top
  --> ⊢ (√(z.data.μ 0))⁻¹ + (1 - z.t)⁻¹ * (√(z.data.μ 0))⁻¹ * z.t = (√(z.data.μ 0))⁻¹ / (1 - z.t)
  field_simp; /-> ⊢ (1 - z.t + z.t) / √(z.data.μ 0) = 1 / √(z.data.μ 0) -/ ring

#pace
theorem S : z.Sᵀ = z.S := hadamard_symm (smat_symm _ _) h.B

#pace
theorem cancel : ∀ X : Matrix ι ι ℝ, (z.data.C * (z.Ci * (z.B * X)) = z.B * X ∧ z.B * (z.Ci * (z.data.C * X)) = z.B * X) ∧
    (z.data.C * (z.Ci * (z.S * X)) = z.S * X ∧ z.S * (z.Ci * (z.data.C * X)) = z.S * X) := by
  have k (G X : Matrix ι ι ℝ) (hG : Gᵀ = G) (e : ∀ i j, z.B i j = 0 → G i j = 0) :
      z.data.C * (z.Ci * (G * X)) = G * X ∧ G * (z.Ci * (z.data.C * X)) = G * X := by
    have e1 : z.data.C * z.Ci * G = G := by
      ext i j
      --> i j : ι  ⊢ (z.data.C * z.Ci * G) i j = G i j
      obtain h0 | h0 := ne_or_eq (z.c i) 0
      --> h0 : z.c i ≠ 0
      · simp [Data.C, Ci, data, h0]
      --> h0 : z.c i = 0
      have := h.c_pow i
      --> this : z.c i ^ 4 = z.norm i
      rw [h0, h.norm, zero_pow four_ne_zero, eq_comm, Finset.sum_eq_zero_iff_of_nonneg fun _ _ => sq_nonneg _] at this
      --> this : ∀ i_1 ∈ Finset.univ, z.B i i_1 ^ 2 = 0
      simp [Data.C, Ci, e i j (by simpa using this j)]
    have e2 := congrArg transpose e1
    --> e2 : (z.data.C * z.Ci * G)ᵀ = Gᵀ
    simp only [transpose_mul, hG, Ci_symm, show z.data.Cᵀ = z.data.C from diagonal_transpose _, ← mul_assoc] at e2 ⊢
    --> e2 : G * z.Ci * z.data.C = G  ⊢ z.data.C * z.Ci * G * X = G * X ∧ G * z.Ci * z.data.C * X = G * X
    simp only [e1, e2, and_self]
  exact fun X => ⟨k _ X h.B fun _ _ => id, k _ X h.S fun _ _ => mul_eq_zero_of_right _⟩

#pace
theorem Lt : same z.lab ⊙ z.Lᵀ = z.Lᵀ := by simpa only [transpose_hadamard, same_symm] using congrArg transpose h.L

#pace
theorem comm (a : ℤ) (X : Matrix ι ι ℝ) (f : ι → ℝ) : diagonal f * (pr z.lab a * X) = pr z.lab a * (diagonal f * X) :=
  (commute_diagonal _ _).left_comm _

#pace
theorem rules (a : ℤ) (X : Matrix ι ι ℝ) : pr z.lab a * (pr z.lab a * X) = pr z.lab a * X ∧
    z.Ci * (pr z.lab a * X) = pr z.lab a * (z.Ci * X) ∧ z.data.C * (pr z.lab a * X) = pr z.lab a * (z.data.C * X) ∧
    z.data.P0 * (pr z.lab a * X) = pr z.lab a * (z.data.P0 * X) ∧ z.data.D0 * (pr z.lab a * X) = pr z.lab a * (z.data.D0 * X) ∧
    z.L * (pr z.lab a * X) = pr z.lab a * (z.L * X) ∧ z.Lᵀ * (pr z.lab a * X) = pr z.lab a * (z.Lᵀ * X) :=
  ⟨by rw [← mul_assoc, pr_pr], h.comm .., h.comm .., h.comm .., h.D0 ▸ h.comm .., Commute.left_comm (pr_comm h.L a) _,
    Commute.left_comm (pr_comm h.Lt a) _⟩

#pace
theorem w_Ci (X : Matrix ι ι ℝ) : diagonal z.w * (z.Ci * X) = z.Ci * (diagonal z.w * X) := (commute_diagonal _ _).left_comm _

#pace
omit h in
theorem ext_mul {A B : Matrix ι ι ℝ} (e : ∀ X : Matrix ι ι ℝ, A * X = B * X) : A = B := by simpa using e 1

#pace
theorem eval_FS : Word.FS.eval (z.ops a) = z.S := h.fold

set_option hygiene false in
local macro "word_nf" "[" ls:Lean.Parser.Tactic.simpLemma,* "]" : tactic => `(tactic| (
  refine ext_mul fun X => ?_
  simp only [Word.eval_mul, Word.eval_add, Word.eval_neg, Word.eval.eq_1, Word.eval.eq_2, Word.ic, Word.ic2, Word.wt,
    Word.wic2, Word.wnu, Word.pp, Word.ee, Word.p0, Word.d0, Word.nc2, Word.I, Word.N, Word.ns, Word.B,
    Word.L, Word.Lt, Word.dD, Word.nμ, Word.nx, Word.cc, Word.D, Word.Dκ, h.eval_FS, Word.SD, Word.DS, ops.eq_1, one_ne_zero,
    ↓reduceIte, op, K, U, A_eq, F_eq, Φ_eq, Y0_eq, ind_eq, transpose_mul, transpose_add, transpose_one, transpose_transpose,
    diagonal_transpose, Ci_symm, P0_symm, pr_symm, h.B, Matrix.mul_assoc, Matrix.mul_add, Matrix.add_mul, Matrix.mul_neg,
    Matrix.neg_mul, Matrix.mul_smul, Matrix.smul_mul, Matrix.one_mul, sub_eq_add_neg, h.cancel, h.comm, h.rules, h.w_Ci,
    show z.D0 = _ from h.D0.symm,
    $ls,*]))

#pace
theorem shape : z.data.Shape := by
  have d (f : ι → ℝ) := bd_iff_commute.1 (bd_diagonal z.lab f)
  --> d : ∀ (f : ι → ℝ), Commute (diagonal f) (diagonal fun i => ↑(z.lab i))
  have k := (bd_iff_commute.1 h.L).mul_left (d z.w)
  --> k : Commute (z.L * diagonal z.w) (diagonal fun i => ↑(z.lab i))
  have kt := (d z.w).mul_left (bd_iff_commute.1 h.Lt)
  --> kt : Commute (diagonal z.w * z.Lᵀ) (diagonal fun i => ↑(z.lab i))
  rw [← diagonal_transpose z.w, ← transpose_mul] at kt
  --> kt : Commute (z.L * diagonal z.w)ᵀ (diagonal fun i => ↑(z.lab i))
  refine ⟨h.lab, by word_nf [], fun _ => Real.sqrt_nonneg _, fun i => ?_, bd_iff_commute.2 (((d _).mul_left ((k.add_left
    ((k.mul_left (.add_left (.one_left _) (((d _).mul_left (d _)).smul_left _))).mul_left kt)).add_left kt)).mul_left (d _)),
    ⟨z.P0_symm, bd_diagonal _ _⟩, bd_iff_commute.2 (.mul_left (.add_left (.one_left _) k) ?_), pos_gram _,
    fun i hi => Pi.single_eq_of_ne (fun e => hi (by rw [e]; exact h.top)) _, ?_⟩
  --> i : ι  ⊢ (z.data.A * z.data.C * z.data.C * z.data.A) i i = z.data.c i ^ 2
  · rw [show z.data.A * z.data.C * z.data.C * z.data.A = z.Ci * (z.B * z.B) * z.Ci by word_nf [], Ci, mul_diagonal,
      diagonal_mul, h.BB, ← h.c_pow]
    --> ⊢ (z.c i)⁻¹ * z.c i ^ 4 * (z.c i)⁻¹ = z.data.c i ^ 2
    change _ = z.c i ^ 2; /-> ⊢ (z.c i)⁻¹ * z.c i ^ 4 * (z.c i)⁻¹ = z.c i ^ 2 -/ field_simp
  --> ⊢ Commute (1 + z.K)ᵀ (diagonal fun i => ↑(z.data.lab i))
  · rw [transpose_add, transpose_one]; /-> ⊢ Commute (1 + z.Kᵀ) (diagonal fun i => ↑(z.data.lab i)) -/ exact .add_left (.one_left _) kt
  --> ⊢ ∃ f, f.φ z.data.A = z.data.A ∧ f.φ z.data.C = z.data.C ∧ f.φ z.data.Φ = z.data.Φ ∧ f.φ z.data.Y0 = z.data.Y0 ∧ f.φ z.data.P0 = z.data.P0 ∧ f.φ z.data.D0 = z.data.D0
  obtain ⟨f, hB, hL, hw, ht⟩ := h.flip
  --> f : Flip z.lab;  hB : f.φ z.B = z.B;  hL : f.φ z.L = z.L;  hw : ∀ (i : ι), z.w (f.σ i) = z.w i
  --> ht : f.σ z.top = z.top
  have e (i : ι) : z.norm (f.σ i) = z.norm i := by rw [← h.BB, ← f.diag (z.B * z.B), map_mul, hB, h.BB]
  use f
  --> ⊢ f.φ z.data.A = z.data.A ∧ f.φ z.data.C = z.data.C ∧ f.φ z.data.Φ = z.data.Φ ∧ f.φ z.data.Y0 = z.data.Y0 ∧ f.φ z.data.P0 = z.data.P0 ∧ f.φ z.data.D0 = z.data.D0
  rw [h.D0]
  --> ⊢ f.φ z.data.A = z.data.A ∧ f.φ z.data.C = z.data.C ∧ f.φ z.data.Φ = z.data.Φ ∧ f.φ z.data.Y0 = z.data.Y0 ∧ f.φ z.data.P0 = z.data.P0 ∧ f.φ (diagonal fun i => (√(z.data.μ (z.lab i)))⁻¹ / if i = z.top then 1 - z.t else 1) = diagonal fun i => (√(z.data.μ (z.lab i)))⁻¹ / if i = z.top then 1 - z.t else 1
  simp only [data, Data.C, Data.μ, K, ν, Ci, c, map_mul, map_add, map_smul, map_one, f.transpose, f.diagonal, hB, hL, hw, e,
    f.lab, neg_eq_zero, f.invol.eq_iff, ht, true_and, and_true]
  --> ⊢ (diagonal fun i => √√(z.norm i)) = diagonal z.c
  rfl

#pace
theorem eval_P : Word.P.eval (z.ops a) = z.P a := by word_nf [Word.P, P]
#pace
theorem P_symm : (z.P a)ᵀ = z.P a := by word_nf [P]
#pace
theorem eval_T : Word.T.eval (z.ops a) = z.T a := by word_nf [Word.T, T]
#pace
theorem eval_Tt : Word.Tt.eval (z.ops a) = (z.T a)ᵀ := by word_nf [Word.Tt, T]
#pace
theorem eval_R0 : Word.R0.eval (z.ops a) = z.data.R0 a := by word_nf [Word.R0, Data.R0]

#pace
theorem eval_J : (Word.J (a == 0)).eval (z.ops a) = J z.data.e2 a := by
  obtain _ | a := a; swap
  --> ⊢ Word.eval (z.ops (a + 1)) (Word.J (a + 1 == 0)) = J z.data.e2 ↑(a + 1)
  · exact (J_ne _ (by omega)).symm
  --> ⊢ Word.eval (z.ops 0) (Word.J (0 == 0)) = J z.data.e2 ↑0
  have e : diagonal (Pi.single z.top z.t) = pr z.lab 0 * diagonal (Pi.single z.top z.t) := by
    simp +contextual [pr, lf, Pi.single_apply, h.top]
  conv_rhs => rw [J, if_pos Nat.cast_zero, one_smul, show z.data.e2 = _ *ᵥ _ from rfl, ← mul_vecMulVec, ← vecMul_transpose,
    ← vecMulVec_mul, h.ee, e]
  --> ⊢ … = 1 - z.B * z.Ci * z.Ci * (pr z.lab 0 * diagonal (Pi.single z.top z.t) * (z.B * z.Ci * z.Ci)ᵀ)
  word_nf [Word.J, BEq.rfl, cond_true, Nat.cast_zero]

#pace
theorem D_Ci (X : Matrix ι ι ℝ) : z.data.D a * (z.Ci * (z.S * X)) = z.Ci * (z.data.D a * (z.S * X)) ∧
    z.S * (z.Ci * (z.data.D a * X)) = z.S * (z.data.D a * (z.Ci * X)) :=
  ⟨(commute_diagonal _ _).left_comm _, congrArg _ ((commute_diagonal _ _).left_comm _)⟩

#pace
theorem eval_R2 : Word.R2.eval (z.ops a) = z.data.R2 a := by word_nf [Word.R2, Data.R2, Data.corner, h.D_Ci]; /-> X : Matrix ι ι ℝ  ⊢ (long) -/ rfl

#pace
theorem eval_E : z.data.EY2 a = z.data.μ a • (J z.data.e2 a * Word.E.eval (z.ops a) * J z.data.e2 a) := by
  word_nf [Word.E, Word.Ψ, Data.EY2, Data.out, h.D_Ci, show z.data.κ = z.κ from rfl]; module

#pace
theorem eval_S2 : (Word.S2 (a == 0)).eval (z.ops a) = z.P a * (z.T a * (z.T a)ᵀ - z.data.EY2 a) * z.P a := by
  word_nf [Word.S2, h.eval_P, h.eval_T, h.eval_Tt, h.eval_J, h.eval_E, neg_smul]

#pace
theorem S2_symm : ((Word.S2 (a == 0)).eval (z.ops a))ᵀ = (Word.S2 (a == 0)).eval (z.ops a) := by
  have e : z.data.Φᵀ = z.data.Φ := by word_nf [ν, transpose_smul]; abel
  simp only [h.eval_S2, Data.EY2, Data.out, transpose_mul, transpose_sub, transpose_add, transpose_smul, transpose_transpose,
    h.P_symm, J_symm, Data.D_symm, h.shape.F, h.shape.C.1, e, mul_assoc]

#pace
theorem eval_S0 : z.mat a Word.main 3 = z.data.ind a * (z.data.P0 * (z.data.D0 * z.data.Y0 * z.data.D0 -
    z.data.A * z.data.Y0 * z.data.A) * z.data.P0) * z.data.ind a - z.s0 • z.data.ind a := by
  change Word.S0.eval _ = _
  --> ⊢ Word.eval (z.ops a) Word.S0 = …
  word_nf [Word.S0, Word.T0, Word.T0t, Word.Y0, neg_smul, neg_add]

#pace
theorem eval_F : z.mat (a + 1) Word.main 5 = z.data.F := (congrArg (z.Ci * · * z.Ci) h.fold).trans z.F_eq.symm

#pace
theorem R0_symm : (z.data.R0 a)ᵀ = z.data.R0 a := by word_nf [Data.R0, transpose_neg, h.shape.C.1]

#pace
theorem symm {k : ℕ} (h1 : 2 ≤ k) (h2 : k < 6) : (z.mat a Word.main k)ᵀ = z.mat a Word.main k := by
  interval_cases k
  --> h1 : 2 ≤ 2;  h2 : 2 < 6  ⊢ (z.mat a Word.main 2)ᵀ = z.mat a Word.main 2
  · exact h.S2_symm a
  --> h1 : 2 ≤ 3;  h2 : 3 < 6  ⊢ (z.mat a Word.main 3)ᵀ = z.mat a Word.main 3
  · simp only [h.eval_S0, transpose_mul, transpose_sub, transpose_smul, ind_eq, pr_symm, P0_symm, h.D0, diagonal_transpose,
      h.shape.A, pos_symm h.shape.Y0_pos, mul_assoc]
  --> h1 : 2 ≤ 4;  h2 : 4 < 6  ⊢ (z.mat a Word.main 4)ᵀ = z.mat a Word.main 4
  · exact (h.eval_R0 a ▸ h.R0_symm a :)
  --> h1 : 2 ≤ 5;  h2 : 5 < 6  ⊢ (z.mat a Word.main 5)ᵀ = z.mat a Word.main 5
  · cases a
    --> ⊢ (z.mat 0 Word.main 5)ᵀ = z.mat 0 Word.main 5
    exacts [h.shape.A, (h.eval_F _ ▸ h.shape.F :)]

#pace
theorem eval_V2 : z.mat a Word.main 0 = (z.P a * J z.data.e2 a * z.data.R2 a * z.T a)ᵀ *
    (z.ω a • 1 + (Word.F (a == 0)).eval (z.ops a) * (Word.F (a == 0)).eval (z.ops a)) *
    (z.P a * J z.data.e2 a * z.data.R2 a * z.T a) := by
  change (Word.V2 _).eval _ = _
  --> ⊢ Word.eval (z.ops a) (Word.V2 (a == 0)) = …
  word_nf [Word.V2, Word.K1, h.eval_P, h.eval_T, h.eval_Tt, h.eval_J, h.eval_R2, h.P_symm, J_symm, h.shape.R2_symm]

#pace
theorem eval_K0 : Word.K0.eval (z.ops a) = z.data.P0 * z.data.R0 a * (1 + z.K) := by
  word_nf [Word.K0, Word.T0, h.eval_R0, Data.R0]

#pace
theorem eval_V0 : z.mat a Word.main 1 = (Word.K0.eval (z.ops a))ᵀ * Word.K0.eval (z.ops a) := by
  refine congrArg (· * _) (?_ : (Word.T0t * Word.R0 * -Word.p0).eval _ = _)
  --> ⊢ Word.eval (z.ops a) (Word.T0t * Word.R0 * -Word.p0) = (Word.eval (z.ops a) Word.K0)ᵀ
  simp only [h.eval_K0, transpose_mul, h.R0_symm]
  --> ⊢ Word.eval (z.ops a) (Word.T0t * Word.R0 * -Word.p0) = (1 + z.K)ᵀ * (z.data.R0 ↑a * z.data.P0ᵀ)
  word_nf [Word.T0t, h.eval_R0, Data.R0]

#pace
theorem gram {k : ℕ} (hk : k < 2) : z.mat a Word.main k = (if k = 0 then z.ω a else 0) •
    ((z.mat a Word.tap1 k)ᵀ * z.mat a Word.tap1 k) + (z.mat a Word.tap2 k)ᵀ * z.mat a Word.tap2 k := by
  interval_cases k; swap
  --> hk : 1 < 2
  --> ⊢ z.mat a Word.main 1 = (if 1 = 0 then z.ω a else 0) • ((z.mat a Word.tap1 1)ᵀ * z.mat a Word.tap1 1) + (z.mat a Word.tap2 1)ᵀ * z.mat a Word.tap2 1
  · rw [if_neg one_ne_zero, zero_smul, zero_add]; /-> ⊢ z.mat a Word.main 1 = (z.mat a Word.tap2 1)ᵀ * z.mat a Word.tap2 1 -/ exact h.eval_V0 a
  --> hk : 0 < 2
  --> ⊢ z.mat a Word.main 0 = (if 0 = 0 then z.ω a else 0) • ((z.mat a Word.tap1 0)ᵀ * z.mat a Word.tap1 0) + (z.mat a Word.tap2 0)ᵀ * z.mat a Word.tap2 0
  have e1 : z.P a * J z.data.e2 a * z.data.R2 a * z.T a = z.mat a Word.tap1 0 := by
    rw [← h.eval_P, ← h.eval_J, ← h.eval_R2, ← h.eval_T]; /-> ⊢ Word.eval (z.ops a) Word.P * Word.eval (z.ops a) (Word.J (a == 0)) * Word.eval (z.ops a) Word.R2 * Word.eval (z.ops a) Word.T = z.mat a Word.tap1 0 -/ rfl
  have e2 : ((Word.F (a == 0)).eval (z.ops a))ᵀ = (Word.F (a == 0)).eval (z.ops a) := by
    word_nf [Word.F, h.S2_symm, transpose_smul]
  rw [h.eval_V2, e1, show z.mat a Word.tap2 0 = (Word.F (a == 0)).eval (z.ops a) * z.mat a Word.tap1 0 from rfl]
  --> ⊢ (z.mat a Word.tap1 0)ᵀ * (z.ω a • 1 + Word.eval (z.ops a) (Word.F (a == 0)) * Word.eval (z.ops a) (Word.F (a == 0))) * z.mat a Word.tap1 0 = … + (Word.eval (z.ops a) (Word.F (a == 0)) * z.mat a Word.tap1 0)ᵀ * (Word.eval (z.ops a) (Word.F (a == 0)) * z.mat a Word.tap1 0)
  word_nf [e2]

#pace
theorem T_le (hR : z.data.R0 a ≤ z.r • 1) : z.T a * (z.T a)ᵀ ≤ z.data.Y2 a := by
  have h1 : z.Ci * z.data.C * z.data.C * z.Ci * pr z.lab a ≤ 1 := by
    simp only [le_iff, Ci, Data.C, data, pr, lf, ← diagonal_one, diagonal_mul_diagonal, diagonal_sub]
    --> ⊢ (diagonal fun i => 1 - (z.c i)⁻¹ * z.c i * z.c i * (z.c i)⁻¹ * if z.lab i = ↑a then 1 else 0).PosSemidef
    exact .diagonal fun i => by dsimp; /-> i : ι  ⊢ 0 ≤ 1 - (z.c i)⁻¹ * z.c i * z.c i * (z.c i)⁻¹ * if z.lab i = ↑a then 1 else 0 -/ by_cases e : z.c i = 0 <;> split_ifs <;> simp [e]
  have h2 : (z.U a)ᵀ * z.U a ≤ z.ν := by
    convert add_le_add h1 (le_conj' hR z.Ci_symm) using 1 <;> word_nf [Data.R0, ν]
    --> X : Matrix ι ι ℝ
    --> ⊢ pr z.lab ↑a * (z.Ci * (z.Ci * (z.B * (z.B * (pr z.lab ↑a * (z.Ci * (z.Ci * X))))))) = pr z.lab ↑a * (z.Ci * (z.data.C * (z.data.C * (z.Ci * X)))) + (pr z.lab ↑a * (z.Ci * (z.Ci * (z.B * (z.B * (pr z.lab ↑a * (z.Ci * (z.Ci * X))))))) + -(pr z.lab ↑a * (z.Ci * (z.data.C * (z.data.C * (z.Ci * X))))))
    abel
  refine sub_nonneg.1 ((sub_nonneg.2 (le_conj h2 (z.U a * z.K))).trans_eq ?_)
  --> ⊢ z.U a * z.K * z.ν * (z.U a * z.K)ᵀ - z.U a * z.K * ((z.U a)ᵀ * z.U a) * (z.U a * z.K)ᵀ = z.data.Y2 ↑a - z.T a * (z.T a)ᵀ
  word_nf [T, Data.Y2, ν]; module

#pace
theorem good (hs : 0 < z.s a) (hx : z.s a ≤ z.x a) (h2 : z.s a • 1 ≤ z.mat a Word.main 2)
    (h3 : (1 - z.s0) • 1 ≤ z.mat a Word.main 3) (h4 : Between (z.mat a Word.main 4) z.r z.r) :
    z.data.Good a (z.mat a Word.main 1).trace ((z.x a ^ 2 * z.s a)⁻¹ * (z.mat a Word.main 0).trace) := by
  replace h4 : Between (z.data.R0 a) z.r z.r := h.eval_R0 a ▸ h4
  obtain ⟨N, n1, n2, n3⟩ := exists_precond (M := (Word.S2 (a == 0)).eval (z.ops a)) (G := (Word.F (a == 0)).eval (z.ops a))
    h2 hs hx (by word_nf [Word.F])
  --> N : Matrix ι ι ℝ;  n1 : Nᵀ = N;  n2 : 1 ≤ N * Word.eval (z.ops a) (Word.S2 (a == 0)) * N
  --> n3 : N * N = (z.x a ^ 2 * z.s a)⁻¹ • ((z.s a * (z.x a - z.s a / 4)) • 1 + Word.eval (z.ops a) (Word.F (a == 0)) * Word.eval (z.ops a) (Word.F (a == 0)))
  refine ⟨h4, sub_nonneg.1 ((pos_conj (sub_nonneg.2 h3) (pr z.lab a)).trans_eq ?_), le_of_eq ?_, _, N * z.P a, pos_gram _,
    h.T_le a h4.2, by simpa only [h.eval_S2, transpose_mul, n1, h.P_symm, mul_assoc] using n2, le_of_eq ?_⟩
  --> ⊢ pr z.lab ↑a * (z.mat a Word.main 3 - (1 - z.s0) • 1) * (pr z.lab ↑a)ᵀ = z.data.ind ↑a * (z.data.P0 * (z.data.D0 * z.data.Y0 * z.data.D0 - z.data.A * z.data.Y0 * z.data.A) * z.data.P0) * z.data.ind ↑a - z.data.ind ↑a
  · rw [h.eval_S0]
    --> ⊢ pr z.lab ↑a * (… - z.s0 • z.data.ind ↑a - (1 - z.s0) • 1) * (pr z.lab ↑a)ᵀ = z.data.ind ↑a * (z.data.P0 * (z.data.D0 * z.data.Y0 * z.data.D0 - z.data.A * z.data.Y0 * z.data.A) * z.data.P0) * z.data.ind ↑a - z.data.ind ↑a
    generalize z.data.P0 * _ * z.data.P0 = G
    --> G : Matrix ι ι ℝ
    --> ⊢ pr z.lab ↑a * (z.data.ind ↑a * G * z.data.ind ↑a - z.s0 • z.data.ind ↑a - (1 - z.s0) • 1) * (pr z.lab ↑a)ᵀ = z.data.ind ↑a * G * z.data.ind ↑a - z.data.ind ↑a
    word_nf []; /-> X : Matrix ι ι ℝ  ⊢ pr z.lab ↑a * (G * (pr z.lab ↑a * X)) + -(z.s0 • (pr z.lab ↑a * X)) + -((1 + -z.s0) • (pr z.lab ↑a * X)) = pr z.lab ↑a * (G * (pr z.lab ↑a * X)) + -(pr z.lab ↑a * X) -/ module
  --> ⊢ (z.data.P0 * z.data.R0 ↑a * z.data.Y0 * z.data.R0 ↑a * z.data.P0).trace = (z.mat a Word.main 1).trace
  · rw [h.eval_V0, trace_mul_comm _ᵀ, h.eval_K0]
    --> ⊢ … = (z.data.P0 * z.data.R0 ↑a * (1 + z.K) * (z.data.P0 * z.data.R0 ↑a * (1 + z.K))ᵀ).trace
    simp only [Y0_eq, transpose_mul, h.R0_symm, P0_symm, mul_assoc]
  --> ⊢ (N * z.P a * J z.data.e2 ↑a * z.data.R2 ↑a * (z.T a * (z.T a)ᵀ) * (N * z.P a * J z.data.e2 ↑a * z.data.R2 ↑a)ᵀ).trace = (z.x a ^ 2 * z.s a)⁻¹ * (z.mat a Word.main 0).trace
  · rw [h.eval_V2, trace_mul_cycle _ᵀ, ← smul_eq_mul _⁻¹, ← trace_smul, ← Matrix.mul_smul, ω, ← n3]
    --> ⊢ … = (z.P a * J z.data.e2 ↑a * z.data.R2 ↑a * z.T a * (z.P a * J z.data.e2 ↑a * z.data.R2 ↑a * z.T a)ᵀ * (N * N)).trace
    simp only [transpose_mul, n1, mul_assoc, trace_mul_comm N]

end Valid

end Raw

end

end DG.Cert

end

section -- AllB.Run.Defs


/-! What the numerics program stores and computes. The theorems are in `Run/Api.lean`. -/

namespace DG.Check

open Finset Numerics

noncomputable section

/-- `x` is a run of all jobs that passes all tests. -/
def Passed (d : Chance.Draw) (x : ℕ → ℕ → ℕ → ℝ) : Prop :=
  (∀ J < c_nJ, IsRun c_amp d J (x J) ∧ cap J (x J) ≤ 1) ∧ ∀ y < c_nX, (∀ k < c_tcount y, c_tjob y k < c_nJ) ∧
    ∑ k ∈ range (c_tcount y), result (c_tjob y k) (x (c_tjob y k)) ∈ Set.Icc (c_tlo y) (c_thi y)

end

end DG.Check

end

section -- AllB.Cert.Ops



/-! The machine's programs are `Loop`s that compute the words. -/

namespace DG.Cert

open Matrix MPS Numerics Finset

noncomputable section

variable {r e q : ℕ} {amp : ℕ → ℕ → ℕ → ℝ}

#pace
theorem of_ok {p : Prop} {_ : Decidable p} (h : (if p then 1 else 0) = 1) : p := by simpa using h

#pace
theorem cast_label (i : Fin _) : (c_lab r i - c_H r : ℝ) = label r i := by simp [label]

#pace
theorem raw_valid (h : Check.Rung r) {top : Fin (c_n r)} (ht : c_lab r top = c_H r) (t0 : 0 ≤ v_t r) (t1 : v_t r < 1) : (raw top).Valid := by
  have l (i : Fin _) : _ = 2 * c_H r + 1 := h.lab_mirror i i.2
  --> l : ∀ (i : Fin (c_n r)), c_lab r ↑i + c_lab r (c_mirror r ↑i) + 1 = 2 * c_H r + 1
  let f : Flip (label r) := ⟨fun i => ⟨_, h.mirror_lt i i.2⟩, fun i => c_sign (c_cls r i), fun i => Fin.ext (h.mirror_mirror i i.2),
    fun i => h.sign _, fun i => by have := l i; dsimp only [label]; /-> i : Fin (c_n r);  this : c_lab r ↑i + c_lab r (c_mirror r ↑i) + 1 = 2 * c_H r + 1  ⊢ ↑(c_lab r (c_mirror r ↑i)) - ↑(c_H r) = -(↑(c_lab r ↑i) - ↑(c_H r)) -/ omega⟩
  refine ⟨fun i => abs_le.2 (by have := l i; dsimp only [raw, label]; omega), Matrix.ext fun i j => h.B_symm j j.2 i i.2,
    bd_eq_iff.2 fun i j e => h.L_block i i.2 j j.2 (by dsimp only [raw, label] at e; omega), fun i => (h.norm i i.2).trans (sum_range _),
    ⟨f, ?_, ?_, fun i => congrArg v_step (h.id_mirror i i.2), Fin.ext (h.fixed _ top.2 ht)⟩, ?_, t0, t1⟩ <;> ext i j
  --> i j : Fin (c_n r)  ⊢ f.φ (raw top).B i j = (raw top).B i j
  · exact (Flip.apply ..).trans (h.flip 0 two_pos i i.2 j j.2)
  --> i j : Fin (c_n r)  ⊢ f.φ (raw top).L i j = (raw top).L i j
  · exact (Flip.apply ..).trans (h.flip 1 one_lt_two i i.2 j j.2)
  --> i j : Fin (c_n r)
  --> ⊢ (((raw top).f0 + (raw top).f1) * (raw top).Sh * ((raw top).f0 + (raw top).f1)) i j = (raw top).S i j
  have e := h.fold i i.2 j j.2
  --> e : c_bond r (c_lab r ↑i) (c_lab r ↑j) * Check.ent r 0 ↑i ↑j = ∑ u ∈ range 2, ∑ v ∈ range 2, c_fold r (c_lab r ↑i) u * Check.ent r 3 (Check.turn r (↑i) u) (Check.turn r (↑j) v) * c_fold r (c_lab r ↑j) v
  simp only [c_bond, cast_label, sum_range_succ, sum_range_zero, Check.turn, one_ne_zero, ↓reduceIte] at e
  refine .trans ?_ e.symm
  --> ⊢ … = 0 + (0 + c_fold r (c_lab r ↑i) 0 * Check.ent r 3 ↑i ↑j * c_fold r (c_lab r ↑j) 0 + c_fold r (c_lab r ↑i) 0 * Check.ent r 3 (↑i) (c_mirror r ↑j) * c_fold r (c_lab r ↑j) 1) + (0 + c_fold r (c_lab r ↑i) 1 * Check.ent r 3 (c_mirror r ↑i) ↑j * c_fold r (c_lab r ↑j) 0 + c_fold r (c_lab r ↑i) 1 * Check.ent r 3 (c_mirror r ↑i) (c_mirror r ↑j) * c_fold r (c_lab r ↑j) 1)
  have e1 (i j : Fin _) : c_mirror r i = j ↔ f.σ i = j := Fin.val_inj (a := f.σ i)
  have e2 : c_fold r (c_lab r (f.σ j)) 1 = c_fold r (c_lab r j) 1 := by
    have := l j; simp only [c_fold, f, one_ne_zero, ↓reduceIte]; /-> this : c_lab r ↑j + c_lab r (c_mirror r ↑j) + 1 = 2 * c_H r + 1  ⊢ (if c_lab r (c_mirror r ↑j) = c_H r then 0 else 1) = if c_lab r ↑j = c_H r then 0 else 1 -/ exact if_congr (by omega) rfl rfl
  simp only [raw, mul_add, add_mul, Matrix.add_apply, mul_diagonal, diagonal_mul, mul_assoc]
  simp only [mul_apply, of_apply, e1, ite_mul, zero_mul, Fintype.sum_ite_eq]
  simp only [f.invol.eq_iff, diagonal_apply, mul_ite, mul_zero, Fintype.sum_ite_eq', e2]
  dsimp only [f]; ring

#pace
theorem op_eq (h : v_opOk e q = 1) (i : Fin (c_n r)) (y : ℕ → ℝ) :
    ∑ j ∈ range (c_n r), Check.op r (v_opId e q) i j * y j = (entry r e q *ᵥ (y ·)) i := by
  obtain ⟨h1, h2, h3, h4⟩ := of_ok h
  --> h1 : v_owner (v_opId e q) 1 = q;  h2 : v_owner (v_opId e q) 0 / 256 = e / 256
  --> h3 : q < 19 ∨ v_owner (v_opId e q) 0 % 16 = e % 16;  h4 : q < 25 ∨ v_owner (v_opId e q) 0 = e
  have k (i j) : v_entry (v_owner (v_opId e q) 0) q i j = v_entry e q i j := by
    obtain h4 | h4 := h4 <;> obtain h3 | h3 := h3 <;> simp only [v_entry, h2, h3, h4, if_true]
  refine (sum_range _).trans (sum_congr rfl fun j _ => congrArg (· * _) ?_)
  --> j : Fin (c_n r);  x✝ : j ∈ univ  ⊢ Check.op r (v_opId e q) ↑i ↑j = (fun j => entry r e q i j) j
  simp only [Check.op, c_qtype, c_coef, h1, k, entry]
  by_cases k : v_type q = 6
  --> k : v_type q = 6  ⊢ (long)
  · simp [k]
  --> k : ¬v_type q = 6  ⊢ (long)
  by_cases h : v_type q % 6 < 2 <;> simp only [h, k, if_true, if_false, diagonal_apply, of_apply, Fin.ext_iff]

#pace
theorem entry_eq (h : Check.Rung r) (he : e / 256 = r) {top : Fin (c_n r)} (ht : 0 = top.1) :
    (if q < 25 then entry r e q else 0) = (raw top).op (e % 16) q := by
  split_ifs with hq; swap
  --> hq : ¬q < 25  ⊢ 0 = (raw top).op (e % 16) q
  · obtain ⟨q, rfl⟩ := Nat.exists_eq_add_of_le' (not_lt.1 hq); /-> hq : ¬q + 25 < 25  ⊢ 0 = (raw top).op (e % 16) (q + 25) -/ rfl
  --> hq : q < 25  ⊢ entry r e q = (raw top).op (e % 16) q
  have e1 (y : ℝ) : (if y = 0 then 0 else (√√y)⁻¹) = (√√y)⁻¹ := by split_ifs with h <;> simp [h]
  have e3 (a b : ℤ) : v_sbond r a b = sbond (c_M r) a b := rfl
  have e4 : (256 * r + e % 16) / 16 % 16 = 0 := by omega
  unfold entry v_entry v_local
  rw [he, ← Int.cast_natCast (e % 16)]
  generalize e % 16 = a at *
  --> a : ℕ;  e4 : (256 * r + a) / 16 % 16 = 0  ⊢ (long)
  interval_cases q <;>
    simp only [v_type, Nat.reduceLT, Nat.reduceSub, Nat.reduceMod, Nat.reduceEqDiff, ↓reduceIte, v_diag, v_shared, v_mu, v_omega, one_div, e1,
      cast_label, e3, e4, show ∀ i : Fin _, i.1 = 0 ↔ i = top by omega, Int.cast_eq_zero, Raw.op, Raw.Ci, Raw.ν, Raw.ω, Raw.c, Raw.data,
      Data.C, Data.D, Data.μ, Raw.D0, raw, lf, ← diagonal_one, diagonal_mul_diagonal, ← diagonal_smul, diagonal_add, diagonal_neg,
      Pi.single_apply, Pi.smul_def, smul_eq_mul, mul_one, one_mul]
  --> hq : 8 < 25
  --> ⊢ (diagonal fun i => (√(if label r i = 0 then (v_q r * (1 - v_t r))⁻¹ else (v_q r)⁻¹))⁻¹ / if i = top then 1 - v_t r else 1) = diagonal fun i => (√(if label r i = 0 then (v_q r * (1 - v_t r))⁻¹ else (v_q r)⁻¹))⁻¹ / if i = top then 1 - v_t r else 1
  all_goals
    ext i j
    simp only [diagonal_apply, of_apply, transpose_apply, h.L_symm i i.2 j j.2] <;> grind only

#pace
theorem loop_ops (h : Check.Rung r) (he : e / 256 = r) {top : Fin (c_n r)} (ht : 0 = top.1) :
    (loop amp r e).ops = (raw top).ops (e % 16) := by
  funext m q; simp only [loop, entry_eq h he ht, ite_mul, one_mul]; /-> m q : ℕ  ⊢ (if m = 0 then (raw top).op (e % 16) q else pr (label r) ↑(e % 16) * (raw top).op (e % 16) q) = (raw top).ops (e % 16) m q -/ rfl

#pace
theorem stage_eq (he : e / 256 = r) (hH : c_H r < 15) {t : ℕ}
    (h : ∀ k < c_terms e t, v_opOk e (v_op e t k) = 1 ∧ (t % v_period e = 0 ∨ v_op e t k < 25)) (g : ℕ → ℝ) (x : ℕ → ℕ → ℝ)
    (i : Fin (c_n r)) : Check.stage e g x t i = (loop amp r e).step (g ·) (x · ·) t i := by
  rw [Check.stage, c_rung, he]
  --> ⊢ (if c_only e t < 64 ∧ c_lab r ↑i ≠ c_only e t then 0 else ∑ k ∈ range (c_terms e t), ∑ j ∈ range (c_n r), Check.op r (c_op e t k) (↑i) j * if c_back e t k = 0 then g j else if c_back e t k ≤ t then x (t - c_back e t k) j else 0) = …
  unfold c_op
  --> ⊢ (if … then 0 else ∑ k ∈ range (c_terms e t), ∑ j ∈ range (c_n r), Check.op r (v_opId e (v_op e t k)) (↑i) j * …) = …
  rw [sum_congr rfl fun k hk => op_eq (h k (mem_range.1 hk)).1 i _]
  --> ⊢ (if … then 0 else ∑ k ∈ range (c_terms e t), (entry r e (v_op e t k) *ᵥ fun x_1 => if c_back e t k = 0 then g ↑x_1 else if c_back e t k ≤ t then x (t - c_back e t k) ↑x_1 else 0) i) = …
  unfold c_terms v_op at *
  --> h : ∀ k < if t = 0 then 1 else if t % v_period e = 0 then 2 else v_code (v_word e) (t % v_period e) 5, v_opOk e (if t = 0 then 10 else if t % v_period e = 0 then (if k = 0 then t / v_period e else 0) + 25 else v_code (v_word e) (t % v_period e) k) = 1 ∧ (t % v_period e = 0 ∨ (if t = 0 then 10 else if t % v_period e = 0 then (if k = 0 then t / v_period e else 0) + 25 else v_code (v_word e) (t % v_period e) k) < 25)
  --> ⊢ (if … then 0 else ∑ k ∈ range (if t = 0 then 1 else if t % v_period e = 0 then 2 else v_code (v_word e) (t % v_period e) 5), (entry r e (if t = 0 then 10 else if t % v_period e = 0 then (if k = 0 then t / v_period e else 0) + 25 else v_code (v_word e) (t % v_period e) k) *ᵥ …) i) = …
  obtain rfl | h0 := eq_or_ne t 0
  --> h : ∀ k < if 0 = 0 then 1 else if 0 % v_period e = 0 then 2 else v_code (v_word e) (0 % v_period e) 5, v_opOk e (if 0 = 0 then 10 else if 0 % v_period e = 0 then (if k = 0 then 0 / v_period e else 0) + 25 else v_code (v_word e) (0 % v_period e) k) = 1 ∧ (0 % v_period e = 0 ∨ (if 0 = 0 then 10 else if 0 % v_period e = 0 then (if k = 0 then 0 / v_period e else 0) + 25 else v_code (v_word e) (0 % v_period e) k) < 25)
  --> ⊢ (long)
  · simp [c_only, c_back, Loop.step, entry, v_type, v_entry, v_shared]
  --> h0 : t ≠ 0
  by_cases h1 : t % v_period e = 0
  --> h1 : t % v_period e = 0
  · have h2 := Nat.le_of_dvd h0.bot_lt (Nat.dvd_of_mod_eq_zero h1)
    --> h2 : v_period e ≤ t
    have h3 := (Nat.div_pos h2 (Nat.succ_pos _)).ne'
    --> h3 : t / v_period e ≠ 0
    have k (j) : entry r e (j + 25) = diagonal fun _ => if j = 0 then -v_gain e else v_root e (j - 1) := by
      simp (disch := omega) only [entry, v_type, v_entry, if_neg]; /-> ⊢ (if 1 % 6 < 2 then diagonal fun i => if j + 25 = 25 then -v_gain e else v_root e (j + 25 - 26) else of fun i j_1 => v_root e (j + 25 - 26) * Check.ent r (1 - 2) ↑i ↑j_1) = … -/ simp
    --> k : ∀ (j : ℕ), entry r e (j + 25) = diagonal fun x => if j = 0 then -v_gain e else v_root e (j - 1)
    simp only [c_only, c_back, Loop.step, loop, h0, h1, k, if_true, if_false, sum_range_succ, h3]
    simp [h2, (show v_period e ≠ 0 from Nat.succ_ne_zero _), Nat.one_le_iff_ne_zero, h0, sub_eq_add_neg]
  --> h1 : ¬t % v_period e = 0
  have h2 (c) : t % v_period e - 1 - c + 1 ≤ t := by have := t.mod_le (v_period e); /-> this : t % v_period e ≤ t -/ omega
  simp only [c_only, c_back, Loop.step, Loop.body, loop, h0, h1, h2, Nat.add_one_ne_zero, if_true, if_false, false_or,
    Finset.sum_apply] at h ⊢
  --> h : ∀ k < …, v_opOk e (v_code (v_word e) (t % v_period e) k) = 1 ∧ … < 25  ⊢ (long)
  conv_rhs => rw [sum_congr rfl fun k hk => by rw [if_pos (h k (mem_range.1 hk)).2, ← mulVec_mulVec]]
  by_cases h3 : v_code (v_word e) (t % v_period e) 4 = 0
  --> h3 : v_code (v_word e) (t % v_period e) 4 = 0  ⊢ (long)
  · simp only [h3, if_true, lt_irrefl, false_and, if_false, one_mulVec]
  --> h3 : ¬v_code (v_word e) (t % v_period e) 4 = 0  ⊢ (long)
  simp only [h3, if_false, pr, lf, mulVec_diagonal, ← mul_sum]
  rw [boole_mul, ← ite_not]
  exact if_congr (by rw [label, he]; omega) rfl rfl

#pace
theorem code_ok : ∀ z : Bool, ∀ k < 6, letI c := v_code (2 * k + if z then 1 else 0)
    ((Word.main z).getD k .one).src c (c 0 2, 2) = some (0, 2) ∧ (k < 2 → c 0 0 < c 0 1 ∧ c 0 1 < c 0 2 ∧
      ((Word.tap1 z).getD k .one).src c (c 0 0, 2) = some (0, 2) ∧
      ((Word.tap2 z).getD k .one).src c (c 0 1, 2) = some (0, 2)) := by
  simp only [imp_and, forall_and (α := Bool), forall_and (α := ℕ)]; constructor <;> decide +kernel

#pace
theorem applies (h : Check.Rung r) (he : e / 256 = r) {top : Fin (c_n r)} (ht : 0 = top.1) (hz : (raw top).Valid)
    (hk : e / 16 % 16 < 6) : Applies amp e ((raw top).mat (e % 16) Word.main (e / 16 % 16)) := by
  obtain ⟨h1, h2⟩ := code_ok (e % 16 == 0) (e / 16 % 16) (by omega)
  --> h1 : Word.src (v_code (2 * (e / 16 % 16) + if (e % 16 == 0) = true then 1 else 0)) ((Word.main (e % 16 == 0)).getD (e / 16 % 16) Word.one) (v_code (2 * (e / 16 % 16) + if (e % 16 == 0) = true then 1 else 0) 0 2, 2) = some (0, 2)
  simp only [beq_iff_eq] at h1 h2
  --> h1 : Word.src (v_code (2 * (e / 16 % 16) + if e % 16 = 0 then 1 else 0)) … (v_code (2 * (e / 16 % 16) + if e % 16 = 0 then 1 else 0) 0 2, 2) = some (0, 2)
  have k {t W} := (loop amp r e).computes (t := t) (W := W)
  --> k : ∀ {t : ℕ} {W : Word}, t < (loop amp r e).T → Word.src (loop amp r e).code W (t, 2) = some (0, 2) → (loop amp r e).Computes t (Word.eval (loop amp r e).ops W)
  rw [loop_ops h he ht] at k
  --> k : ∀ {t : ℕ} {W : Word}, t < (loop amp r e).T → … → (loop amp r e).Computes t (Word.eval ((raw top).ops (e % 16)) W)
  replace h1 := k (Nat.lt_succ_self _) h1
  --> h1 : (loop amp r e).Computes (v_tap e 2) (Word.eval ((raw top).ops (e % 16)) …)
  refine ⟨h1, fun hk hω => ?_⟩
  --> hk : e / 16 % 16 < 2;  hω : 0 ≤ v_omega e
  --> ⊢ (loop amp r e).Gram (v_tap e 0) (v_tap e 1) (v_omega e) ((raw top).mat (e % 16) Word.main (e / 16 % 16))
  obtain ⟨a, b, c, d⟩ := h2 hk
  --> a : v_code (2 * (e / 16 % 16) + if e % 16 = 0 then 1 else 0) 0 0 < v_code (2 * (e / 16 % 16) + if e % 16 = 0 then 1 else 0) 0 1
  --> b : v_code (2 * (e / 16 % 16) + if e % 16 = 0 then 1 else 0) 0 1 < v_code (2 * (e / 16 % 16) + if e % 16 = 0 then 1 else 0) 0 2
  --> c : Word.src (v_code (2 * (e / 16 % 16) + if e % 16 = 0 then 1 else 0)) ((Word.tap1 (e % 16 == 0)).getD (e / 16 % 16) Word.one) (v_code (2 * (e / 16 % 16) + if e % 16 = 0 then 1 else 0) 0 0, 2) = some (0, 2)
  --> d : Word.src (v_code (2 * (e / 16 % 16) + if e % 16 = 0 then 1 else 0)) ((Word.tap2 (e % 16 == 0)).getD (e / 16 % 16) Word.one) (v_code (2 * (e / 16 % 16) + if e % 16 = 0 then 1 else 0) 0 1, 2) = some (0, 2)
  refine ⟨a, b, hω, h1, _, _, k (Nat.lt_succ_of_lt (a.trans b)) c, k (Nat.lt_succ_of_lt b) d,
    (hz.gram _ hk).trans (congrArg (· • _ + _) ?_)⟩
  --> ⊢ (if e / 16 % 16 = 0 then (raw top).ω (e % 16) else 0) = v_omega e
  refine if_ctx_congr .rfl (fun _ => ?_) fun _ => rfl
  --> x✝ : e / 16 % 16 = 0  ⊢ (raw top).ω (e % 16) = v_below (e + 32) * (v_x e - v_below (e + 32) / 4)
  simp only [Raw.ω, raw, show 256 * r + e % 16 = e by omega]

end

end DG.Cert

end

section -- AllB.Cert.Tests


/-! What the jobs of one program prove. -/

namespace DG.Cert

open Matrix MPS Numerics Finset Chance
open scoped MatrixOrder

noncomputable section

variable {r e J : ℕ} {amp : ℕ → ℕ → ℕ → ℝ} {d : Draw} {x : ℕ → ℕ → ℕ → ℝ} {M : Matrix (Fin (c_n r)) (Fin (c_n r)) ℝ}

#pace
theorem of_side {u y s : ℝ} {k : ℕ} (h : v_side u k y s = 1) (hs : s = 1 ∨ s = -1) : 0 ≤ s * (u - Φ y) := by
  have e (x) : v_cdf x = Φ x := by rw [v_cdf, erf, Φ_eq]; /-> ⊢ (1 + (2 * Φ x - 1)) / 2 = Φ x -/ ring
  obtain ⟨a, b, c⟩ := of_ok h
  --> a : |y - (↑k / 1024 - 8)| * 2000 ≤ 1;  b : |(↑k / 1024 - 8) * (y - (↑k / 1024 - 8))| * 250 ≤ 1
  --> c : 1 ≤ s * ((u - v_node k 0) * v_node k 1 * 24 - (y - (↑k / 1024 - 8)) * (24 - (↑k / 1024 - 8) * (y - (↑k / 1024 - 8)) * (12 - (↑k / 1024 - 8) * (y - (↑k / 1024 - 8)) * (4 - (↑k / 1024 - 8) * (y - (↑k / 1024 - 8)))) + (y - (↑k / 1024 - 8)) * (y - (↑k / 1024 - 8)) * (3 * ((↑k / 1024 - 8) * (y - (↑k / 1024 - 8))) - 4))) * 1000000000000
  replace a := abs_le.1 (Φ_taylor a b)
  simp only [v_node, e, add_sub_cancel, if_true, one_ne_zero, if_false] at a c
  --> c : 1 ≤ s * ((u - Φ (↑k / 1024 - 8)) * (√(2 * Real.pi) * Real.exp ((↑k / 1024 - 8) * (↑k / 1024 - 8) / 2)) * 24 - …) * 1000000000000
  generalize (k / 1024 - 8 : ℝ) = x at a c
  --> x : ℝ
  --> a : -1e-12 ≤ (Φ y - Φ x) * (√(2 * Real.pi) * Real.exp (x * x / 2)) * 24 - (y - x) * (24 - x * (y - x) * (12 - x * (y - x) * (4 - x * (y - x))) + (y - x) * (y - x) * (3 * (x * (y - x)) - 4)) ∧ (Φ y - Φ x) * (√(2 * Real.pi) * Real.exp (x * x / 2)) * 24 - (y - x) * (24 - x * (y - x) * (12 - x * (y - x) * (4 - x * (y - x))) + (y - x) * (y - x) * (3 * (x * (y - x)) - 4)) ≤ 1e-12
  --> c : 1 ≤ s * ((u - Φ x) * (√(2 * Real.pi) * Real.exp (x * x / 2)) * 24 - (y - x) * (24 - x * (y - x) * (12 - x * (y - x) * (4 - x * (y - x))) + (y - x) * (y - x) * (3 * (x * (y - x)) - 4))) * 1000000000000
  refine nonneg_of_mul_nonneg_left (b := √(2 * Real.pi) * Real.exp (x * x / 2)) ?_ (by positivity)
  --> ⊢ 0 ≤ s * (u - Φ y) * (√(2 * Real.pi) * Real.exp (x * x / 2))
  obtain rfl | rfl := hs <;> linarith only [a.1, a.2, c]

#pace
theorem normal_near {u : ℝ} (h : v_normalOk u = 1) : |v_normal u / 2 ^ 44 - 8 - normal u| ≤ 0.0000000000002 := by
  have a := of_side (of_ok h).1 (.inl rfl)
  --> a : 0 ≤ 1 * (u - Φ (↑(v_normal u) / 2 ^ 44 - 8 - v_width))
  have b := of_side (of_ok h).2 (.inr rfl)
  --> b : 0 ≤ -1 * (u - Φ (↑(v_normal u) / 2 ^ 44 - 8 + v_width))
  simp only [neg_mul, one_mul, neg_sub, sub_nonneg, v_width] at a b
  --> a : Φ (↑(v_normal u) / 2 ^ 44 - 8 - 2e-13) ≤ u;  b : u ≤ Φ (↑(v_normal u) / 2 ^ 44 - 8 + 2e-13)
  obtain ⟨h1, h2⟩ := normal_mem a b
  --> h1 : ↑(v_normal u) / 2 ^ 44 - 8 - 2e-13 ≤ normal u
  --> h2 : normal u ≤ ↑(v_normal u) / 2 ^ 44 - 8 + 2e-13
  exact abs_le.2 ⟨by linarith only [h2], by linarith only [h1]⟩

#pace
theorem cap_nonneg (t : ℕ) : 0 ≤ v_cap e t := add_nonneg (mul_nonneg (abs_nonneg _) (abs_nonneg _)) (abs_nonneg _)

#pace
theorem Prog.step (h : Prog amp r e) (hx : Check.IsRun amp d J (x J)) (hJ : c_cfg J = e) :
    ∀ t < c_T e, ∀ i : Fin (c_n r), ∃ ρ : ℝ, |ρ| ≤ 1 / c_prec e ∧ x J t i =
    (loop amp r e).step (Check.input d J ·) (x J · ·) t i + amp e t i * (uniform (part d (J + 1)) (t * c_n r + i) - 1 / 2 + ρ) := by
  simp only [Check.IsRun, Check.noise, hJ, c_rung, h.rung] at hx
  --> hx : ∀ t < c_T e, ∀ i < c_n r, ∃ ρ, |ρ| ≤ 1 / ↑(c_prec e) ∧ x J t i = Check.stage e (Check.input d J) (x J) t i + amp e t i * (uniform (part d (J + 1)) (t * c_n r + i) - 1 / 2 + ρ)
  exact fun t ht i => stage_eq h.rung h.H (h.ops t ht) .. ▸ hx t ht i i.2

def job (e k : ℕ) : ℕ := v_base (e / 16) + (e % 16 * v_runs (e / 16) + k)

def Outcome (amp : ℕ → ℕ → ℕ → ℝ) (r e : ℕ) := Out ((loop amp r e).form 10 (v_wt e)) (v_eps (e / 16) (c_T e))

namespace Prog

variable (h : Prog amp r e) {k : ℕ} (hx : Runs amp d x) (hk : k < v_runs (e / 16))
include h

section
include hk

#pace
theorem cfg : job e k < c_nJ ∧ c_cfg (job e k) = e := (of_ok h.ok).2.2.2.2.2.1 k hk

include hx

#pace
theorem input (i : Fin (c_n r)) :
    |Check.input d (job e k) i - normals _ (part (deal (c_n r) (v_base (e / 16)) d) (job e k)) i| ≤ 0.0000000000002 := by
  refine le_of_eq_of_le ?_ (normal_near (hx.normal (i + (job e k - v_base (e / 16)) * c_n r) ?_))
  --> ⊢ … = |↑(v_normal (uniform (part d 0) (↑i + (job e k - v_base (e / 16)) * c_n r))) / 2 ^ 44 - 8 - normal (uniform (part d 0) (↑i + (job e k - v_base (e / 16)) * c_n r))|
  · refine congrArg₂ (fun a b => |a - normal (d b)|) ?_ (if_pos ⟨le_self_add, i.2⟩)
    --> ⊢ Check.input d (job e k) ↑i = …
    simp [Check.input, c_inp, h.cfg hk, c_input, h.rung]
  --> ⊢ ↑i + (job e k - v_base (e / 16)) * c_n r < v_ng
  rw [job, Nat.add_sub_cancel_left]
  --> ⊢ ↑i + (e % 16 * v_runs (e / 16) + k) * c_n r < v_ng
  linarith only [h.rung ▸ (of_ok h.ok).2.2.2.2.1, i.2, Nat.mul_le_mul_right (c_n r) (Nat.add_one_le_of_lt hk)]

#pace
theorem out (w : ℕ → ℝ) : Out ((loop amp r e).form 10 w) (v_eps (e / 16) (c_T e)) (part (deal (c_n r) (v_base (e / 16)) d) (job e k))
    ((loop amp r e).size w (x (job e k) · ·)) := by
  obtain ⟨ρ, h1, h2⟩ := (loop amp r e).exists_noise (z := (uniform _ · - 1 / 2)) (h.step (hx.job _ (h.cfg hk).1).1 (h.cfg hk).2)
  --> ρ : Fin ((loop amp r e).len * c_n r) → ℝ
  --> h1 : ρ ⬝ᵥ ρ ≤ ↑((loop amp r e).len * c_n r) * (1 / ↑(c_prec e)) ^ 2
  --> h2 : ∀ (w : ℕ → ℝ), ((loop amp r e).size w fun t i => x (job e k) t ↑i) = (loop amp r e).size w ((loop amp r e).sol (fun x => Check.input d (job e k) ↑x) ((loop amp r e).inject ((fun k_1 => uniform (part d (job e k + 1)) ↑k_1 - 1 / 2) + ρ)))
  have h3 := h.input hx hk
  --> h3 : ∀ (i : Fin (c_n r)), |Check.input d (job e k) ↑i - normals (c_n r) (part (deal (c_n r) (v_base (e / 16)) d) (job e k)) i| ≤ 2e-13
  refine ⟨Sum.elim (fun i => (Check.input d (job e k) i - normals _ (part (deal (c_n r) (v_base (e / 16)) d) (job e k)) i) / 10) ρ, ?_, le_of_eq ?_⟩
  --> ⊢ ((fun i => (Check.input d (job e k) ↑i - normals (c_n r) … i) / 10) ⊕ᵥ ρ) ⬝ᵥ ((fun i => (Check.input d (job e k) ↑i - normals (c_n r) (part (deal (c_n r) (v_base (e / 16)) d) (job e k)) i) / 10) ⊕ᵥ ρ) ≤ v_eps (e / 16) (c_T e) ^ 2
  · rw [sumElim_dotProduct_sumElim, v_eps, Real.sq_sqrt (by positivity), Nat.div_div_eq_div_mul, h.rung]
    --> ⊢ (… ⬝ᵥ fun i => …) + ρ ⬝ᵥ ρ ≤ ↑(c_n r) * 2e-14 ^ 2 + ↑(c_T e * c_n r) * (1 / ↑(v_prec (e / 16))) ^ 2
    exact add_le_add (dot_le_card fun i => by grw [abs_div, h3]; norm_num) h1
  --> ⊢ (loop amp r e).form 10 w (seed … + ((fun i => (Check.input d (job e k) ↑i - normals (c_n r) (part (deal (c_n r) (v_base (e / 16)) d) (job e k)) i) / 10) ⊕ᵥ ρ)) = (loop amp r e).size w fun x1 x2 => x (job e k) x1 ↑x2
  rw [h2, Loop.form]
  congr 2; ext i; dsimp [seed, seedOf]; /-> i : Fin (c_n r)  ⊢ 10 * (10⁻¹ * … + (Check.input d (job e k) ↑i - normals (c_n r) (part (deal (c_n r) (v_base (e / 16)) d) (job e k)) i) / 10) = Check.input d (job e k) ↑i -/ ring

#pace
theorem outcome : Outcome amp r e (part (deal (c_n r) (v_base (e / 16)) d) (job e k)) (Check.result (job e k) (x (job e k))) :=
  (h.out hx hk _).mono (by simp only [Check.result, c_wt, h.cfg hk, c_rung, h.rung, sum_range (n := c_n r), sq]; /-> ⊢ ((loop amp r e).size (v_wt e) fun x1 x2 => x (job e k) x1 ↑x2) ≤ ∑ x_1 ∈ range (c_T e), v_wt e x_1 * ∑ i, x (job e k) x_1 ↑i * x (job e k) x_1 ↑i -/ rfl)

end

#pace
theorem norm_le {ξ} {s : ℝ} (hξ : ξ ⬝ᵥ ξ ≤ s ^ 2) : (loop amp r e).form 10 (v_cap e) ξ ≤ v_bound e s := by
  obtain ⟨-, -, h1, h2, -, h3, -⟩ := of_ok h.ok
  --> h1 : v_eps (e / 16) (c_T e) < v_tau (e / 16) / 10;  h2 : v_tau (e / 16) ^ v_runs (e / 16) ≤ 1 / 10 ^ 9
  --> h3 : ∀ k < v_runs (e / 16), v_base (e / 16) + (e % 16 * v_runs (e / 16) + k) < c_nJ ∧ c_cfg (v_base (e / 16) + (e % 16 * v_runs (e / 16) + k)) = e
  refine (((loop amp r e).isQuad _ cap_nonneg).norm_le (Likely.single (S := (range (v_runs (e / 16))).image (job e))
    (h.likely.map (law_deal (c_n r) (v_base (e / 16))) fun d ⟨x, hx⟩ => forall_mem_image.2 fun k hk =>
      (h.out hx (mem_range.1 hk) _).mono ?_) ?_) (Real.sqrt_nonneg _) h1 zero_le_one hξ).trans_eq (one_mul _)
  --> d : Draw;  x✝ : ∃ x, Runs amp d x;  x : ℕ → ℕ → ℕ → ℝ;  hx : Runs amp d x;  k : ℕ
  --> hk : k ∈ range (v_runs (e / 16))
  --> ⊢ ((loop amp r e).size (v_cap e) fun x1 x2 => x (job e k) x1 ↑x2) ≤ 1
  · obtain ⟨a, b⟩ := h3 k (mem_range.1 hk)
    --> a : v_base (e / 16) + (e % 16 * v_runs (e / 16) + k) < c_nJ
    --> b : c_cfg (v_base (e / 16) + (e % 16 * v_runs (e / 16) + k)) = e
    refine le_of_eq_of_le ?_ (hx.job _ a).2
    --> ⊢ … = Check.cap (v_base (e / 16) + (e % 16 * v_runs (e / 16) + k)) (x (v_base (e / 16) + (e % 16 * v_runs (e / 16) + k)))
    simp only [Check.cap, c_cap, b, c_rung, h.rung, sum_range (n := c_n r), sq]; /-> ⊢ … = ∑ x_1 ∈ range (c_T e), v_cap e x_1 * ∑ i, x … x_1 ↑i * x … x_1 ↑i -/ rfl
  --> ⊢ v_tau (e / 16) ^ #(image (job e) (range (v_runs (e / 16)))) ≤ 1 / 10 ^ 9
  · rwa [card_image_of_injective _ fun a b => by simp [job], card_range]

#pace
theorem capped : (loop amp r e).Capped (v_cap e) (v_bound e 0.1) := fun g hg =>
  le_of_eq_of_le (Loop.form_input ..).symm (h.norm_le (ξ := Sum.elim ((10⁻¹ : ℝ) • g) 0)
    (by norm_num only [sumElim_dotProduct_sumElim, smul_dotProduct, dotProduct_smul, hg, dotProduct_zero, smul_eq_mul]))

#pace
theorem err (ρ) (hρ : ρ ⬝ᵥ ρ ≤ v_eps (e / 16) (c_T e) ^ 2) : (loop amp r e).form 10 (v_wt e) ρ ≤ v_err e := by
  grw [v_err, le_div_iff₀ (of_ok h.ok).2.1, ← h.norm_le hρ]
  --> ⊢ (loop amp r e).form 10 (v_wt e) ρ * |v_K e| ≤ (loop amp r e).form 10 (v_cap e) ρ
  simp only [Loop.form, Loop.size, sum_mul, mul_right_comm _ _ |v_K e|]
  --> ⊢ ∑ x ∈ range (loop amp r e).len, v_wt e x * |v_K e| * (loop amp r e).sol (10 • ρ ∘ Sum.inl) ((loop amp r e).inject (ρ ∘ Sum.inr)) x ⬝ᵥ (loop amp r e).sol (10 • ρ ∘ Sum.inl) ((loop amp r e).inject (ρ ∘ Sum.inr)) x ≤ ∑ t ∈ range (loop amp r e).len, v_cap e t * (loop amp r e).sol (10 • ρ ∘ Sum.inl) ((loop amp r e).inject (ρ ∘ Sum.inr)) t ⬝ᵥ (loop amp r e).sol (10 • ρ ∘ Sum.inl) ((loop amp r e).inject (ρ ∘ Sum.inr)) t
  exact sum_le_sum fun t _ => mul_le_mul_of_nonneg_right (le_add_of_nonneg_right (abs_nonneg _)) (dot_self_nonneg _)

#pace
theorem sides (h2 : 2 ≤ e / 16 % 16) (hM : Applies amp e M) (hs : Mᵀ = M) :
    v_below e • 1 ≤ M ∧ M ≤ v_above e • 1 := by
  obtain ⟨hγ, -, -, -, -, -, -, -, -, k⟩ := of_ok h.ok
  --> hγ : 0 ≤ v_gain e;  k : e / 16 % 16 < 2 ∨ v_sidesOk e = 1
  obtain ⟨a, b, c⟩ := of_ok (k.resolve_left h2.not_gt)
  --> a : c_T e / v_period e * v_period e < c_T e
  --> b : v_bound e 0.1 < v_cap e (c_T e / v_period e * v_period e) * v_low e (c_T e / v_period e) 1 (v_below e)
  --> c : v_bound e 0.1 < v_cap e (c_T e / v_period e * v_period e) * v_low e (c_T e / v_period e) (-1) (v_above e)
  constructor
  --> ⊢ v_below e • 1 ≤ M
  · simpa only [one_mul, one_smul] using h.capped.side cap_nonneg hM.main hs hγ abs_one a b
  --> ⊢ M ≤ v_above e • 1
  · simpa only [neg_mul, one_mul, neg_smul, one_smul, neg_le_neg_iff] using h.capped.side cap_nonneg hM.main hs hγ (σ := -1) (by simp) a c

#pace
theorem laplace (h2 : e / 16 % 16 < 2) (hM : Applies amp e M) : Laplace (Outcome amp r e) (v_gain e * M.trace - v_drop e) ∧
    v_tilt (e / 16) * ((if e % 16 = 0 then 1 else 2) * (v_scale e * M.trace)) ≤ v_runs (e / 16) * (v_gain e * M.trace) := by
  obtain ⟨hγ, -, -, -, -, -, k1, k2, k, -⟩ := of_ok h.ok
  --> hγ : 0 ≤ v_gain e;  k1 : 0 < v_eta e;  k2 : v_eta e ≤ 1;  k : 2 ≤ e / 16 % 16 ∨ v_traceOk e = 1
  obtain ⟨k3, k4, k5, k6, k7⟩ := of_ok (k.resolve_left h2.not_ge)
  --> k3 : 0 ≤ v_omega e;  k4 : v_tilt (e / 16) * (↑(v_mult e) * v_scale e) ≤ ↑(v_runs (e / 16)) * v_gain e
  --> k5 : ∀ m < 2, ∀ j < c_T e / v_period e + 1, v_omega e * v_w m e (j * v_period e + v_tap e 1) ≤ v_w m e (j * v_period e + v_tap e 0)
  --> k6 : v_bound e 0.1 < v_point e 512 * v_slope 1 e (v_point e 512)
  --> k7 : ∀ i < 512, Real.exp (v_gain e * v_point e (i + 1)) ≤ 1 + v_point e (i + 1) * ((1 - v_eta e) * v_slope 0 e (v_point e i))
  have z (t) (ht : ¬t < c_T e) : v_wt e t = 0 ∧ v_cap e t = 0 := by simp [v_cap, v_wt, not_lt.1 ht]
  have g := hM.gram h2 k3
  --> g : (loop amp r e).Gram (v_tap e 0) (v_tap e 1) (v_omega e) M
  refine ⟨g.laplace (pt := v_point e) ⟨fun _ => abs_nonneg _, (z · · |>.1), k5 0 two_pos⟩ ⟨cap_nonneg, (z · · |>.2), k5 1 one_lt_two⟩
    hγ h.capped k1 k2 h.err (by simp [v_point]) (abs_nonneg _) k6 k7, ?_⟩
  --> ⊢ v_tilt (e / 16) * ((if e % 16 = 0 then 1 else 2) * (v_scale e * M.trace)) ≤ ↑(v_runs (e / 16)) * (v_gain e * M.trace)
  simpa only [v_mult, mul_assoc, Nat.cast_ite, Nat.cast_one, Nat.cast_ofNat] using mul_le_mul_of_nonneg_right k4 g.psd.trace_nonneg

end Prog

end

end DG.Cert

end

section -- AllB.Cert.Glue


/-! The sums over the jobs of a rung, and its `RingCert`. -/

namespace DG.Cert

open Matrix MPS Numerics Finset Chance
open scoped MatrixOrder

variable {r : ℕ} {amp : ℕ → ℕ → ℕ → ℝ} {top : Fin (c_n r)}

namespace Checked

variable (h : Checked amp top)
include h

#pace
theorem label {k a : ℕ} (hk : k < 6 ∧ a < 16 ∧ a < v_labels (16 * r + k)) : letI e := 256 * r + a + 16 * k
    Prog amp r e ∧ Applies amp e ((raw top).mat a Word.main k) ∧ e / 16 = 16 * r + k ∧ e % 16 = a ∧ e / 16 % 16 = k := by
  generalize he : 256 * r + a + 16 * k = e
  --> e : ℕ;  he : 256 * r + a + 16 * k = e
  --> ⊢ Prog amp r e ∧ Applies amp e ((raw top).mat a Word.main k) ∧ e / 16 = 16 * r + k ∧ e % 16 = a ∧ e / 16 % 16 = k
  obtain ⟨e0, e1, rfl, rfl⟩ : e / 256 = r ∧ e / 16 = 16 * r + k ∧ e % 16 = a ∧ e / 16 % 16 = k := by omega
  --> ⊢ Prog amp r e ∧ Applies amp e ((raw top).mat (e % 16) Word.main (e / 16 % 16)) ∧ e / 16 = 16 * r + e / 16 % 16 ∧ e % 16 = e % 16 ∧ e / 16 % 16 = e / 16 % 16
  exact ⟨h.prog e e0 (hk.2.2.trans_eq (congrArg _ e1.symm)), applies h.rung e0 h.top h.valid hk.1, e1, rfl, rfl⟩

#pace
theorem sides (k a : ℕ) (hk : 2 ≤ k ∧ k < 6 ∧ a < 16 ∧ a < v_labels (16 * r + k)) :
    v_below (256 * r + a + 16 * k) • 1 ≤ (raw top).mat a Word.main k ∧
      (raw top).mat a Word.main k ≤ v_above (256 * r + a + 16 * k) • 1 := by
  obtain ⟨p, m, -, -, e⟩ := h.label hk.2
  --> p : Prog amp r (256 * r + a + 16 * k)
  --> m : Applies amp (256 * r + a + 16 * k) ((raw top).mat a Word.main k)
  --> e : (256 * r + a + 16 * k) / 16 % 16 = k
  exact p.sides (hk.1.trans e.ge) m (h.valid.symm a hk.1 hk.2.1)

#pace
theorem pooled {k N : ℕ} (hk : k < 6) (hN : v_labels (16 * r + k) = N) (h16 : N ≤ 16) {b : ℕ → ℝ}
    (hb : ∀ a < N, Laplace (Outcome amp r (256 * r + a + 16 * k)) (b a - v_drop (256 * r + a + 16 * k))) :
    v_runs (16 * r + k) * ∑ a ∈ range N, b a ≤ v_tilt (16 * r + k) * v_v (16 * r + k) := by
  have t1 : 16 * r + k < c_nX := by have := h.lt; unfold c_nX; /-> this : r < c_R  ⊢ 16 * r + k < 16 * c_R -/ omega
  generalize hf : 16 * r + k = f at *
  --> f : ℕ;  hf : 16 * r + k = f;  hN : v_labels f = N;  t1 : f < c_nX
  --> ⊢ ↑(v_runs f) * ∑ a ∈ range N, b a ≤ v_tilt f * v_v f
  have t3 : c_tcount f = N * v_runs f := hN ▸ rfl
  have key (i) (hi : i ∈ range (N * v_runs f)) : letI J := v_base f + i
      Laplace (Outcome amp r (c_cfg J)) (b ((J - v_base f) / v_runs f) - v_drop (c_cfg J)) ∧
        ∀ d x, Runs amp d x → Outcome amp r (c_cfg J) (part (deal (c_n r) (v_base f) d) J) (Check.result J (x J)) := by
    have j1 : i / v_runs f < N := (Fin.divNat ⟨i, mem_range.1 hi⟩).2
    have j2 : i % v_runs f < v_runs f := (Fin.modNat ⟨i, mem_range.1 hi⟩).2
    obtain ⟨p, -, e1, e2, -⟩ := h.label ⟨hk, j1.trans_le h16, by rwa [hf, hN]⟩
    --> p : Prog amp r (256 * r + i / v_runs f + 16 * k)
    --> e1 : (256 * r + i / v_runs f + 16 * k) / 16 = 16 * r + k
    --> e2 : (256 * r + i / v_runs f + 16 * k) % 16 = i / v_runs f
    have a1 := p.cfg (k := i % v_runs f)
    --> a1 : i % v_runs f < v_runs ((256 * r + i / v_runs f + 16 * k) / 16) → job (256 * r + i / v_runs f + 16 * k) (i % v_runs f) < c_nJ ∧ c_cfg (job (256 * r + i / v_runs f + 16 * k) (i % v_runs f)) = 256 * r + i / v_runs f + 16 * k
    have a2 (d x) (hx : Runs amp d x) := p.outcome hx (k := i % v_runs f)
    --> a2 : ∀ (d : Draw) (x : ℕ → ℕ → ℕ → ℝ), Runs amp d x → i % v_runs f < v_runs ((256 * r + i / v_runs f + 16 * k) / 16) → Outcome amp r (256 * r + i / v_runs f + 16 * k) (part (deal (c_n r) (v_base ((256 * r + i / v_runs f + 16 * k) / 16)) d) (job (256 * r + i / v_runs f + 16 * k) (i % v_runs f))) (Check.result (job (256 * r + i / v_runs f + 16 * k) (i % v_runs f)) (x (job (256 * r + i / v_runs f + 16 * k) (i % v_runs f))))
    simp only [job, e1, e2, hf, Nat.div_add_mod', j2, true_implies] at a1 a2
    --> a1 : v_base f + i < c_nJ ∧ c_cfg (v_base f + i) = 256 * r + i / v_runs f + 16 * k
    --> a2 : ∀ (d : Draw) (x : ℕ → ℕ → ℕ → ℝ), Runs amp d x → Outcome amp r (256 * r + i / v_runs f + 16 * k) (part (deal (c_n r) (v_base f) d) (v_base f + i)) (Check.result (v_base f + i) (x (v_base f + i)))
    rw [a1.2, Nat.add_sub_cancel_left]
    --> ⊢ Laplace (Outcome amp r (256 * r + i / v_runs f + 16 * k)) (b (i / v_runs f) - v_drop (256 * r + i / v_runs f + 16 * k)) ∧ ∀ (d : Draw) (x : ℕ → ℕ → ℕ → ℝ), Runs amp d x → Outcome amp r (256 * r + i / v_runs f + 16 * k) … …
    exact ⟨hb _ j1, a2⟩
  have s := Likely.pooled (S := (range (N * v_runs f)).map (addLeftEmbedding (v_base f))) (O := fun J => Outcome amp r (c_cfg J))
    (b := fun J => b ((J - v_base f) / v_runs f) - v_drop (c_cfg J)) (hi := c_thi f)
    (h.likely.map (law_deal (c_n r) (v_base f)) fun d ⟨x, hx⟩ => ⟨fun J => Check.result J (x J),
      forall_mem_map.2 fun i hi => (key i hi).2 d x hx, by simpa [t3, c_tjob] using (hx.test _ t1).2.2⟩)
    (forall_mem_map.2 fun i hi => (key i hi).1)
  --> s : ∑ p ∈ Finset.map (addLeftEmbedding (v_base f)) (range (N * v_runs f)), (b ((p - v_base f) / v_runs f) - v_drop (c_cfg p)) ≤ c_thi f + 41.6
  simp only [sum_map, addLeftEmbedding_apply, Nat.add_sub_cancel_left, sum_sub_distrib, c_thi, c_tjob, t3,
    sub_add_eq_add_sub, add_sub_cancel_right, sub_le_sub_iff_right] at s
  --> s : ∑ x ∈ range (N * v_runs f), b (x / v_runs f) ≤ v_tilt f * v_v f
  grw [← s, sum_range_mul, mul_sum]
  --> ⊢ ∑ i ∈ range N, ↑(v_runs f) * b i ≤ ∑ j ∈ range N, ∑ t ∈ range (v_runs f), b ((j * v_runs f + t) / v_runs f)
  refine sum_le_sum fun a ha => ?_
  --> a : ℕ;  ha : a ∈ range N
  --> ⊢ ↑(v_runs f) * b a ≤ ∑ t ∈ range (v_runs f), b ((a * v_runs f + t) / v_runs f)
  rw [sum_eq_card_nsmul (b := b a) fun i hi => congrArg b (Nat.div_eq_of_lt_le le_self_add (by linarith [mem_range.1 hi])),
    card_range, nsmul_eq_mul]

#pace
theorem trace {k N : ℕ} (hk : k < 2) (hN : v_labels (16 * r + k) = N) (h16 : N ≤ 16) (h0 : 0 < v_tilt (16 * r + k)) :
    evenSum N (fun a => v_scale (256 * r + a + 16 * k) * ((raw top).mat a Word.main k).trace) ≤ v_v (16 * r + k) := by
  have l {a} (ha : a < N) := h.label (k := k) (a := a) (by omega)
  --> l : ∀ {a : ℕ}, a < N → Prog amp r (256 * r + a + 16 * k) ∧ Applies amp (256 * r + a + 16 * k) ((raw top).mat a Word.main k) ∧ (256 * r + a + 16 * k) / 16 = 16 * r + k ∧ (256 * r + a + 16 * k) % 16 = a ∧ (256 * r + a + 16 * k) / 16 % 16 = k
  have p {a} (ha : a < N) := (l ha).1.laplace ((l ha).2.2.2.2.trans_lt hk) (l ha).2.1
  grw [← mul_le_mul_iff_right₀ h0, ← h.pooled (by omega) hN h16 fun a ha => (p ha).1, evenSum, mul_sum, mul_sum]
  --> ⊢ ∑ i ∈ range N, v_tilt (16 * r + k) * ((if i = 0 then 1 else 2) * (v_scale (256 * r + i + 16 * k) * ((raw top).mat i Word.main k).trace)) ≤ ∑ i ∈ range N, ↑(v_runs (16 * r + k)) * (v_gain (256 * r + i + 16 * k) * ((raw top).mat i Word.main k).trace)
  refine sum_le_sum fun a ha => ?_
  --> a : ℕ;  ha : a ∈ range N
  --> ⊢ v_tilt (16 * r + k) * ((if a = 0 then 1 else 2) * (v_scale (256 * r + a + 16 * k) * ((raw top).mat a Word.main k).trace)) ≤ ↑(v_runs (16 * r + k)) * (v_gain (256 * r + a + 16 * k) * ((raw top).mat a Word.main k).trace)
  simpa only [(l (mem_range.1 ha)).2.2] using (p (mem_range.1 ha)).2

#pace
theorem values (h0 : 0 < c_norm r top) : letI d := (raw top).data
    d.e0 ⬝ᵥ d.e0 = v_t r ∧ d.e2 ⬝ᵥ d.e2 = v_t r ∧ d.Z0 = v_Z r 0 ∧ d.head = v_Z r 1 ∧ d.tail = v_Z r 2 := by
  have e1 : √(raw top).t * √(raw top).t = v_t r := Real.mul_self_sqrt h.valid.t0
  have e2 (i) : (raw top).data.c i ^ 2 = √(c_norm r i) := Real.sq_sqrt (Real.sqrt_nonneg _)
  have e4 (i) : (raw top).data.c i ^ 4 = c_norm r i := h.valid.c_pow i
  have := Nonempty.intro top
  --> this : Nonempty (Fin (c_n r))
  refine ⟨by simp [Raw.data, e1], ?_, by simp [Data.Z0, Data.head, Data.tail, v_Z, v_summand, sum_range, e2, e4]; /-> ⊢ ((∑ x, if (raw top).data.θ ≤ √(c_norm r ↑x) then c_norm r ↑x else 0) = ∑ i, if v_theta r ≤ √(c_norm r ↑i) then c_norm r ↑i else 0) ∧ (∑ x, if (raw top).data.θ ≤ √(c_norm r ↑x) then 0 else √(c_norm r ↑x) * (√(c_norm r ↑x) + (raw top).data.r)) = ∑ i, if v_theta r ≤ √(c_norm r ↑i) then 0 else √(c_norm r ↑i) * (√(c_norm r ↑i) + v_r r) -/ exact ⟨rfl, rfl⟩⟩
  --> ⊢ (raw top).data.e2 ⬝ᵥ (raw top).data.e2 = v_t r
  have e3 := (h.valid.BB top).trans (h.valid.c_pow top).symm
  --> e3 : ((raw top).B * (raw top).B) top top = (raw top).c top ^ 4
  have : 0 < (raw top).c top := by dsimp [Raw.c, raw]; /-> ⊢ 0 < √√(c_norm r ↑top) -/ positivity
  simp only [Raw.data, Raw.Ci, ← mulVec_mulVec, diagonal_mulVec_single, show (raw top).top = top from rfl]
  --> ⊢ (raw top).B *ᵥ Pi.single top (((raw top).c top)⁻¹ * (((raw top).c top)⁻¹ * √(raw top).t)) ⬝ᵥ (raw top).B *ᵥ Pi.single top (((raw top).c top)⁻¹ * (((raw top).c top)⁻¹ * √(raw top).t)) = v_t r
  rw [dot_mulVec, h.valid.B, mulVec_mulVec, ← e1]
  --> ⊢ ((raw top).B * (raw top).B) *ᵥ … ⬝ᵥ … = √(raw top).t * √(raw top).t
  simp [e3]; /-> ⊢ (raw top).c top ^ 4 * … * … = √(raw top).t * √(raw top).t -/ field_simp

#pace
theorem ringCert (hH : c_H r < 15) (h0 : 0 < c_norm r top) (hl : ∀ k < 6, v_labels (16 * r + k) = (if k < 5 then c_H r else 0) + 2)
    (ht : ∀ k < 2, 0 < v_tilt (16 * r + k))
    (ha : ∀ a < c_H r + 2, letI e := 256 * r + a
      0 < v_below (e + 32) ∧ v_below (e + 32) ≤ v_x e ∧ 1 - v_s0 r ≤ v_below (e + 48) ∧ -v_r r ≤ v_below (e + 64) ∧
        v_above (e + 64) ≤ v_r r)
    (hc : 0 ≤ c_M r → |(raw top).data.topSum / v_kappa r - v_Z r 1| ≤ v_slack r) (hs : v_scalarsOk r = 1) :
    RingCert (c_M r) (c_lo r) (c_hi r) (c_V r) (c_D r) (c_g r) := by
  obtain ⟨s1, s2, s3, s4, s5, s6, s7, s8, s9, s10, s11⟩ := of_ok hs
  --> s1 : 0 ≤ c_M r ∧ 0 < v_kappa r ∧ 0 < -v_below (256 * r + 80) ∧ 0 < v_above (256 * r + 80) ∧ 0 < -v_below (256 * r + 80 + 1) ∧ -v_below (256 * r + 80 + 1) ≤ v_above (256 * r + 80 + 1) ∧ 0 < v_r r ∧ 0 < v_q r ∧ 0 < v_Z r 0 ∧ 0 < c_V r
  --> s2 : -v_below (256 * r + 80) * v_above (256 * r + 80) ≤ v_q r
  --> s3 : 3.44 * -v_below (256 * r + 80 + 1) * v_above (256 * r + 80 + 1) ≤ v_q r * v_kappa r ^ 2
  --> s4 : v_q r ≤ 1;  s5 : v_delta r ≤ 1e-3;  s6 : v_delta r + c_V r ≤ v_gap r / 2
  --> s7 : 1.01 * v_mu r 0 * (v_v (16 * r + 1) + v_v (16 * r + 0)) / v_Z r 0 + 5 * (v_delta r + c_V r) ^ 2 / v_gap r ≤ c_V r
  --> s8 : v_r r ≤ v_theta r;  s9 : 4 * v_u r ≤ v_theta r ^ 2;  s10 : 4 ≤ v_l r;  s11 : v_kappa r ^ 2 ≤ 6
  obtain ⟨e1, e2, e3, e4, e5⟩ := h.values h0
  --> e1 : (raw top).data.e0 ⬝ᵥ (raw top).data.e0 = v_t r
  --> e2 : (raw top).data.e2 ⬝ᵥ (raw top).data.e2 = v_t r;  e3 : (raw top).data.Z0 = v_Z r 0
  --> e4 : (raw top).data.head = v_Z r 1;  e5 : (raw top).data.tail = v_Z r 2
  have e6 : (∑ i : Fin (c_n r), if c_norm r i = 0 then 0 else 1) = v_Z r 3 := by
    rw [v_Z, sum_range]; /-> ⊢ (∑ i, if c_norm r ↑i = 0 then 0 else 1) = ∑ i, v_summand r 3 ↑i -/ exact sum_congr rfl fun i _ => by simp [v_summand]
  have hq := s1.2.2.2.2.2.2.2.1
  --> hq : 0 < v_q r
  have hZ := s1.2.2.2.2.2.2.2.2.1
  --> hZ : 0 < v_Z r 0
  have h1 : 0 < 1 - v_t r := sub_pos.2 h.valid.t1
  have mono {x y : ℝ} (h : x ≤ y) : x • (1 : Matrix (Fin (c_n r)) (Fin (c_n r)) ℝ) ≤ y • 1 := smul_le_smul_of_nonneg_right h zero_le_one
  have side (k) {a} (hk : 2 ≤ k ∧ k < 5) (ha : a < c_H r + 2) := h.sides k a (by rw [hl k (by omega), if_pos hk.2]; /-> k a : ℕ;  hk : 2 ≤ k ∧ k < 5;  ha : a < c_H r + 2  ⊢ 2 ≤ k ∧ k < 6 ∧ a < 16 ∧ a < c_H r + 2 -/ omega)
  --> side : ∀ (k : ℕ) {a : ℕ}, 2 ≤ k ∧ k < 5 → a < c_H r + 2 → v_below (256 * r + a + 16 * k) • 1 ≤ (raw top).mat a Word.main k ∧ (raw top).mat a Word.main k ≤ v_above (256 * r + a + 16 * k) • 1
  have AF (a) (ha : a < 2) : Between ((raw top).mat a Word.main 5) (-v_below (256 * r + 80 + a)) (v_above (256 * r + 80 + a)) := by
    rw [add_right_comm, Between, neg_smul, le_add_neg_iff_le]
    --> ⊢ v_below (256 * r + a + 80) • 1 ≤ (raw top).mat a Word.main 5 ∧ (raw top).mat a Word.main 5 ≤ v_above (256 * r + a + 80) • 1
    exact h.sides 5 a (by rw [hl 5 (by omega)]; /-> ⊢ 2 ≤ 5 ∧ 5 < 6 ∧ a < 16 ∧ a < (if 5 < 5 then c_H r else 0) + 2 -/ omega)
  rw [v_mu, if_pos rfl, one_div] at s7
  --> s7 : 1.01 * (v_q r * (1 - v_t r))⁻¹ * … / v_Z r 0 + … ≤ c_V r
  have hF := h.valid.eval_F 0 ▸ AF 1 one_lt_two
  --> hF : Between (raw top).data.F (-v_below (256 * r + 80 + 1)) (v_above (256 * r + 80 + 1))
  rw [c_D, c_g, show v_kappa r = (raw top).data.κ from rfl]
  --> ⊢ RingCert (c_M r) (c_lo r) (c_hi r) (c_V r) ((6 / (raw top).data.κ ^ 2 * v_Z r 3 / v_q r) ^ 2) (Real.log ((1 - (v_delta r + c_V r)) / v_q r))
  refine h.valid.shape.ringCert (q := v_q r) (δ := v_delta r) (g := v_gap r) (K := v_Z r 3) (fun a (hb : a < c_H r + 2) => ?_)
    (add_le_add (h.trace (N := c_H r + 2) one_lt_two (hl 1 (by omega)) (by omega) (ht 1 one_lt_two))
      (h.trace (N := c_H r + 2) two_pos (hl 0 (by omega)) (by omega) (ht 0 two_pos))) (AF 0 two_pos)
    hF ⟨s8, v_u r, v_l r, by rw [e2, v_u, mul_div_cancel₀ _ (by positivity)], s9, s10, ?_⟩
    ⟨e3 ▸ s1, (mul_inv_cancel₀ hq.ne').ge, inv_anti₀ (mul_pos hq h1) (mul_le_of_le_one_right hq.le (sub_le_self _ h.valid.t0)),
      ?_, ?_, s2, s3, s4, s5, by rw [v_gap]; linarith only [], s6, by rw [e3]; exact s7, s11⟩
      (h.valid.fro_le.trans_eq e6) le_rfl le_rfl
  --> a : ℕ;  hb : a < c_H r + 2
  --> ⊢ (raw top).data.Good (↑a) (v_scale (256 * r + a + 16 * 1) * ((raw top).mat a Word.main 1).trace) (v_scale (256 * r + a + 16 * 0) * ((raw top).mat a Word.main 0).trace)
  · obtain ⟨a1, a2, a3, a4, a5⟩ := ha a hb
    --> a1 : 0 < v_below (256 * r + a + 32);  a2 : v_below (256 * r + a + 32) ≤ v_x (256 * r + a)
    --> a3 : 1 - v_s0 r ≤ v_below (256 * r + a + 48);  a4 : -v_r r ≤ v_below (256 * r + a + 64)
    --> a5 : v_above (256 * r + a + 64) ≤ v_r r
    rw [v_scale, v_scale, if_neg (by omega), if_pos (by omega), one_mul, one_div]
    --> ⊢ (raw top).data.Good (↑a) ((raw top).mat a Word.main 1).trace ((v_x (256 * r + a + 16 * 0) ^ 2 * v_below (256 * r + a + 16 * 0 + 32))⁻¹ * ((raw top).mat a Word.main 0).trace)
    refine h.valid.good a a1 a2 (side 2 (by omega) hb).1 ((mono a3).trans (side 3 (by omega) hb).1)
      ((side 4 (by omega) hb).imp (fun b => ?_) (·.trans (mono a5)))
    --> b : v_below (256 * r + a + 16 * 4) • 1 ≤ (raw top).mat a Word.main 4
    --> ⊢ 0 ≤ (raw top).mat a Word.main 4 + (raw top).r • 1
    exact neg_le_iff_add_nonneg.1 ((neg_smul ..).ge.trans ((mono a4).trans b))
  --> ⊢ 2 * |(raw top).data.topSum / (raw top).data.κ - (raw top).data.head| + (raw top).data.tail / (4 * v_l r) + v_l r * v_u r + ↑(Fintype.card (Fin (c_n r))) * (raw top).data.r ^ 2 ≤ v_delta r * (raw top).data.Z0
  · rw [e3, e4, e5, Fintype.card_fin, v_delta, div_mul_cancel₀ _ hZ.ne']
    --> ⊢ 2 * |… - v_Z r 1| + v_Z r 2 / (4 * v_l r) + v_l r * v_u r + ↑(c_n r) * (raw top).data.r ^ 2 ≤ 2 * v_slack r + v_Z r 2 / (4 * v_l r) + v_l r * v_u r + ↑(c_n r) * v_r r ^ 2
    grw [← hc s1.1]; /-> ⊢ … ≤ 2 * |(raw top).data.topSum / v_kappa r - v_Z r 1| + v_Z r 2 / (4 * v_l r) + v_l r * v_u r + ↑(c_n r) * v_r r ^ 2 -/ rfl
  --> ⊢ 1 ≤ v_q r * (raw top).data.μ₀ * (1 - (raw top).data.e0 ⬝ᵥ (raw top).data.e0)
  all_goals simp only [e1, e2]; exact ((mul_right_comm ..).trans (mul_inv_cancel₀ (mul_pos hq h1).ne')).ge

end Checked

end DG.Cert

end

section -- AllB.Run.Store


/-! The stored matrices are symmetric, and each row is the sum of its segments. -/

namespace DG.Check

open Finset Numerics

attribute [local irreducible] c_K c_sz c_start c_n c_cls c_pos c_label c_mirror c_id c_flip c_edge c_seg c_tag c_block c_F c_field c_scale c_bond

#pace
theorem one_iff {p : Prop} [Decidable p] : (if p then 1 else 0) = 1 ↔ p := by simp

#pace
theorem of_one {p : Prop} {_ : Decidable p} (h : (if p then 1 else 0) = 1) : p := one_iff.1 h

#pace
theorem sum_blocks {M : Type} [AddCommMonoid M] (f : ℕ → M) (c m : ℕ) :
    ∑ j ∈ range (c * m), f j = ∑ k ∈ range m, ∑ j ∈ range c, f (c * k + j) := by
  induction m with
  | zero => rfl
  | succ m ih => rw [Nat.mul_succ, sum_range_add, sum_range_succ, ih]

#pace
theorem field_eq {p u j : ℕ} (h : j < 8) : c_field p (8 * u + j) = c_F (8 * p + 2 * u + j) / c_p2 (j / 2 * 16) % 65536 := by
  simp only [c_field, le_refl, true_or, ↓reduceIte, show (8 * u + j) / 8 = u ∧ (8 * u + j) % 8 = j by omega]

#pace
theorem field_lt (p j : ℕ) : c_field p j < 65536 := by rw [c_field]; exact Nat.mod_lt _ (by omega)

#pace
theorem field_sub (p j : ℕ) : ((65536 - c_field p j : ℕ) : ℝ) = 65536 - c_field p j := Nat.cast_sub (field_lt p j).le

#pace
theorem sum_octets (f : ℕ → ℕ → ℕ) (p q n : ℕ) : ∑ j ∈ range (8 * n), f (c_field p j) (c_field q j) = ∑ u ∈ range n,
    letI g (j k) := f (c_F (8 * p + 2 * u + 7 - j) / k % 65536) (c_F (8 * q + 2 * u + 7 - j) / k % 65536)
    g 7 1 + (g 6 1 + (g 5 65536 + (g 4 65536 + (g 3 4294967296 + (g 2 4294967296 + (g 1 281474976710656 + g 0 281474976710656)))))) := by
  refine (sum_blocks ..).trans (sum_congr rfl fun u _ => ?_)
  --> u : ℕ;  x✝ : u ∈ range n  ⊢ ∑ j ∈ range 8, f (c_field p (8 * u + j)) (c_field q (8 * u + j)) = … + …
  rw [sum_congr rfl fun j h => by rw [field_eq (mem_range.1 h), field_eq (mem_range.1 h)]]
  --> ⊢ ∑ j ∈ range 8, f (c_F (8 * p + 2 * u + j) / c_p2 (j / 2 * 16) % 65536) (c_F (8 * q + 2 * u + j) / c_p2 (j / 2 * 16) % 65536) = …
  generalize 8 * p + _ = a, 8 * q + _ = b, c_F = F
  --> a b : ℕ;  F : ℕ → ℕ  ⊢ (long)
  simp [sum_range_succ, c_p2, add_assoc]

#pace
theorem sum_eq (s i w : ℕ) : c_sum s i w = ∑ j ∈ range (32 * (c_seg s % 256)),
    letI x := c_field (c_ptr (c_seg s / 1048576) i) j
    if w = 0 then 2147483648 * (65536 - x) else 1073741824 - x * (65536 - x) := by
  simp only [c_sum, le_refl, true_or, Nat.le_add_left, ↓reduceIte, Nat.sub_zero]
  rw [Nat.mul_assoc 8 4, sum_octets (fun x _ => if w = 0 then 2147483648 * (65536 - x) else 1073741824 - x * (65536 - x)) _ 0]
  simp only [Nat.sub_zero]

#pace
theorem inner_eq (s t i r k : ℕ) : c_inner s t i (c_sz r k) =
    ∑ j ∈ range (c_sz r k), c_scale s * digit (c_seg s / 1048576) i j * (c_scale t * digit (c_seg t / 1048576) i j) := by
  obtain ⟨n, h⟩ : 8 ∣ c_sz r k := by rw [c_sz, c_hide]; /-> ⊢ 8 ∣ if c_opaque = 0 then 32 * c_chunks r k else 0 -/ split_ifs <;> omega
  have e := sum_octets fun x y => x * y + (65536 - x) * (65536 - y)
  simp only [c_inner, le_refl, true_or, Nat.le_add_left, and_self, ↓reduceIte, Nat.sub_zero, h, n.mul_div_cancel_left (by omega : 0 < 8)] at e ⊢
  simp only [← e]
  --> ⊢ c_scale s * c_scale t * (↑(∑ j ∈ range (8 * n), (c_field (c_ptr (c_seg s / 1048576) i) j * c_field (c_ptr (c_seg t / 1048576) i) j + (65536 - c_field (c_ptr (c_seg s / 1048576) i) j) * (65536 - c_field (c_ptr (c_seg t / 1048576) i) j))) / 2 - ↑(1073741824 * (8 * n))) = ∑ x ∈ range (8 * n), c_scale s * digit (c_seg s / 1048576) i x * (c_scale t * digit (c_seg t / 1048576) i x)
  simp only [digit, show ∀ n, 1073741824 * n = ∑ _ ∈ range n, 1073741824 by simp [mul_comm], Nat.cast_sum, Nat.cast_add,
    Nat.cast_mul, field_sub, sum_div, ← sum_sub_distrib, mul_sum]
  exact sum_congr rfl fun _ _ => by ring

#pace
theorem bond_pos (r a b : ℕ) : 0 < c_bond r a b := by rw [c_bond]; /-> ⊢ 0 < Real.exp (-(11 / 20 / 2) * ((↑a - ↑(c_H r) - (↑b - ↑(c_H r))) ^ 2 + c_M r * ((↑a - ↑(c_H r)) ^ 2 + (↑b - ↑(c_H r)) ^ 2) / 4)) -/ exact Real.exp_pos _

namespace Ready

variable {r m c k i j s z : ℕ} (h : Ready) (hr : r < c_R)
include h hr

#pace
theorem state (hi : i < c_n r) : letI c := c_cls r i; letI j := c_mirror r i
    (c < c_K r ∧ c_start r c + c_pos r i = i ∧ c_pos r i < c_sz r c) ∧ j < c_n r ∧ c_mirror r j = i ∧ c_cls r j = c_flip c ∧
      c_pos r j = c_pos r i ∧ c_lab r i + c_lab r j + 1 = c_nb r ∧ c_id r j = c_id r i ∧ (c_lab r i ≠ c_H r ∨ j = i) :=
  of_one ((h.store.1 r hr).2 i hi)

#pace
theorem lab_lt (hi : i < c_n r) : c_lab r i < c_nb r := by have := (h.state hr hi).2.2.2.2.2.1; /-> this : c_lab r i + c_lab r (c_mirror r i) + 1 = c_nb r -/ omega

#pace
theorem classOk (hm : m < 4) (hc : c < c_K r) : c_classOk r m c = 1 :=
  (h.store.2 c (hc.trans_le (h.store.1 r hr).1) r hr m hm).resolve_left hc.not_ge

#pace
theorem cls_add (hc : c < c_K r) (hi : i < c_sz r c) : c_start r c + i < c_n r ∧ c_cls r (c_start r c + i) = c :=
  (of_one (h.classOk hr four_pos hc)).1 i hi

#pace
theorem sum_states (g : ℕ → ℕ → ℕ → ℝ) :
    ∑ j ∈ range (c_n r), g (c_cls r j) (c_pos r j) j = ∑ k ∈ range (c_K r), ∑ j ∈ range (c_sz r k), g k j (c_start r k + j) := by
  rw [sum_sigma']
  --> ⊢ … = ∑ x ∈ (range (c_K r)).sigma fun k => range (c_sz r k), g x.fst x.snd (c_start r x.fst + x.snd)
  refine sum_nbij' (fun j => ⟨c_cls r j, c_pos r j⟩) (fun p => c_start r p.1 + p.2) ?_ ?_ ?_ ?_ ?_ <;>
    simp only [mem_sigma, mem_range] <;> intro j hj
  --> j : ℕ;  hj : j < c_n r  ⊢ c_cls r j < c_K r ∧ c_pos r j < c_sz r (c_cls r j)
  exacts [(h.state hr hj).1.imp_right (·.2), (h.cls_add hr hj.1 hj.2).1, (h.state hr hj).1.2.1,
    by have a := h.cls_add hr hj.1 hj.2; have := (h.state hr a.1).1.2.1; rw [a.2] at this ⊢; /-> j : (_ : ℕ) × ℕ;  hj : j.fst < c_K r ∧ j.snd < c_sz r j.fst;  a : c_start r j.fst + j.snd < c_n r ∧ c_cls r (c_start r j.fst + j.snd) = j.fst;  this : c_start r j.fst + c_pos r (c_start r j.fst + j.snd) = c_start r j.fst + j.snd  ⊢ ⟨j.fst, c_pos r (c_start r j.fst + j.snd)⟩ = j -/ rw [Nat.add_left_cancel this],
    by rw [(h.state hr hj).1.2.1]]

#pace
theorem mem (hm : m < 4) (hc : c < c_K r) (hs : s ∈ segs r m c z) (hz : z < 577) : letI k := c_tag s % 512
    s ∈ segs r m c 576 ∧ s ∈ segs r m c k ∧ s ∈ segs r m c (512 + c_label (c_k0 r + k)) ∧ (512 ≤ z ∨ k = z) ∧
      (z ≠ 576 ∨ c_segOk r m c s = 1) := by
  simp only [segs, mem_Ico] at hs ⊢
  --> hs : c_edge (4 * (c_k0 r + c) + m) z 0 ≤ s ∧ s < c_edge (4 * (c_k0 r + c) + m) z 1
  --> ⊢ (c_edge (4 * (c_k0 r + c) + m) 576 0 ≤ s ∧ s < c_edge (4 * (c_k0 r + c) + m) 576 1) ∧ (c_edge (4 * (c_k0 r + c) + m) (c_tag s % 512) 0 ≤ s ∧ s < c_edge (4 * (c_k0 r + c) + m) (c_tag s % 512) 1) ∧ (c_edge (4 * (c_k0 r + c) + m) … 0 ≤ s ∧ s < c_edge (4 * (c_k0 r + c) + m) (512 + c_label (c_k0 r + c_tag s % 512)) 1) ∧ …
  simpa only [Nat.add_sub_cancel' hs.1, c_has, one_iff] using
    of_one ((of_one (h.classOk hr hm hc)).2.1 z hz) _ (Nat.sub_lt_sub_right hs.1 hs.2)

#pace
theorem seg (hm : m < 4) (hc : c < c_K r) (hs : s ∈ segs r m c z) (hz : z < 577) : c_segOk r m c s = 1 :=
  (h.mem hr hm hc (h.mem hr hm hc hs hz).1 (by omega)).2.2.2.2.neg_resolve_left rfl

#pace
theorem segs_eq (hm : m < 4) (hc : c < c_K r) (hk : k < c_K r) : segs r m c k = {s ∈ segs r m c 576 | c_tag s % 512 = k} := by
  have := (h.store.1 r hr).1
  --> this : c_K r ≤ 512
  refine ext fun s => .trans ⟨fun hs => ?_, fun hs => ?_⟩ mem_filter.symm
  --> s : ℕ;  hs : s ∈ segs r m c k  ⊢ s ∈ segs r m c 576 ∧ c_tag s % 512 = k
  exacts [(h.mem hr hm hc hs (by omega)).imp_right (·.2.2.1.resolve_left (by omega)), hs.2 ▸ (h.mem hr hm hc hs.1 (by omega)).2.1]

variable (hi : i < c_n r)
include hi

#pace
theorem matvec (hm : m < 4) (hz : z ≤ 64) (K x : ℕ → ℝ) (hx : ∀ j < c_n r, z < 64 → c_lab r j ≠ z → x j = 0) :
    ∑ j ∈ range (c_n r), K (c_lab r j) * stored r m i j * x j = ∑ s ∈ segs r m (c_cls r i) (512 + z),
      K (c_label (c_k0 r + c_tag s % 512)) * c_scale s *
        ∑ j ∈ range (c_sz r (c_tag s % 512)), digit (c_seg s / 1048576) (c_pos r i) j * x (c_start r (c_tag s % 512) + j) := by
  have hc := (h.state hr hi).1.1
  --> hc : c_cls r i < c_K r
  have hk (s hs) : c_tag s % 512 < c_K r := (of_one (h.seg (s := s) hr hm hc hs (lt_add_one 576))).2.2.2.1
  rw [sum_subset (s₁ := segs ..) fun s hs => (h.mem hr hm hc hs (by omega)).1,
    ← sum_fiberwise_of_maps_to fun s hs => mem_range.2 (hk s hs)]
  --> ⊢ … = ∑ j ∈ range (c_K r), ∑ i_1 ∈ segs r m (c_cls r i) 576 with c_tag i_1 % 512 = j, K (c_label (c_k0 r + c_tag i_1 % 512)) * c_scale i_1 * ∑ j ∈ range (c_sz r (c_tag i_1 % 512)), digit (c_seg i_1 / 1048576) (c_pos r i) j * x (c_start r (c_tag i_1 % 512) + j)
  · refine (h.sum_states hr fun k p j => K (c_label (c_k0 r + k)) *
      (∑ s ∈ segs r m _ k, c_scale s * digit (c_seg s / 1048576) _ p) * x j).trans (sum_congr rfl fun k hk => ?_)
    --> k : ℕ;  hk : k ∈ range (c_K r)
    --> ⊢ ∑ j ∈ range (c_sz r k), (K (c_label (c_k0 r + k)) * ∑ s ∈ segs r m (c_cls r i) k, c_scale s * digit (c_seg s / 1048576) (c_pos r i) j) * x (c_start r k + j) = ∑ i_1 ∈ segs r m (c_cls r i) 576 with c_tag i_1 % 512 = k, …
    simp only [h.segs_eq hr hm hc (mem_range.1 hk), mul_sum, sum_mul, mul_assoc]
    exact sum_comm.trans (sum_congr rfl fun s hs => by rw [(mem_filter.1 hs).2])
  --> ⊢ ∀ x_1 ∈ segs r m (c_cls r i) 576, x_1 ∉ segs r m (c_cls r i) (512 + z) → K (c_label (c_k0 r + c_tag x_1 % 512)) * c_scale x_1 * ∑ j ∈ range (c_sz r (c_tag x_1 % 512)), digit (c_seg x_1 / 1048576) (c_pos r i) j * x (c_start r (c_tag x_1 % 512) + j) = 0
  refine fun s hs e => mul_eq_zero_of_right _ (sum_eq_zero fun j hj => mul_eq_zero_of_right _ ?_)
  --> s : ℕ;  hs : s ∈ segs r m (c_cls r i) 576;  e : s ∉ segs r m (c_cls r i) (512 + z);  j : ℕ
  --> hj : j ∈ range (c_sz r (c_tag s % 512))  ⊢ x (c_start r (c_tag s % 512) + j) = 0
  obtain ⟨a, b⟩ := h.cls_add hr (hk s hs) (mem_range.1 hj)
  --> a : c_start r (c_tag s % 512) + j < c_n r
  --> b : c_cls r (c_start r (c_tag s % 512) + j) = c_tag s % 512
  refine hx _ a (hz.lt_of_ne fun f => e (f ▸ hs)) fun f => e ?_
  --> f : c_lab r (c_start r (c_tag s % 512) + j) = z  ⊢ s ∈ segs r m (c_cls r i) (512 + z)
  rw [← f, c_lab, b]
  --> ⊢ s ∈ segs r m (c_cls r i) (512 + c_label (c_k0 r + c_tag s % 512))
  exact (h.mem hr hm hc hs (by omega)).2.2.1

#pace
theorem norm : c_norm r i = ∑ j ∈ range (c_n r), (stored r 1 i j / c_bond r (c_lab r i) (c_lab r j)) ^ 2 := by
  refine (if_pos hi).trans (.trans (sum_congr rfl fun k _ => ?_) (h.sum_states hr fun k p _ =>
    ((∑ s ∈ segs r 1 (c_cls r i) k, c_scale s * digit (c_seg s / 1048576) (c_pos r i) p) /
      c_bond r (c_lab r i) (c_label (c_k0 r + k))) ^ 2).symm)
  --> k : ℕ;  x✝ : k ∈ range (c_K r)
  --> ⊢ c_square (4 * (c_k0 r + c_cls r i) + 1) k (c_pos r i) (c_sz r k) (c_bond r (c_lab r i) (c_label (c_k0 r + k))) = ∑ j ∈ range (c_sz r k), ((∑ s ∈ segs r 1 (c_cls r i) k, c_scale s * digit (c_seg s / 1048576) (c_pos r i) j) / c_bond r (c_lab r i) (c_label (c_k0 r + k))) ^ 2
  simp only [c_square, inner_eq, div_pow, ← sum_div, segs, sum_Ico_eq_sum_range, sq (Finset.sum ..), sum_mul_sum]
  rw [sum_comm_cycle]

variable (hj : j < c_n r)
include hj

#pace
theorem stored_eq (hm : m < 4) : stored r m i j =
    ∑ x ∈ range 8, c_weight r m (c_cls r i) (c_cls r j) x * digit (c_block r m (c_cls r i) (c_cls r j) x) (c_pos r i) (c_pos r j) := by
  have hc := (h.state hr hi).1.1
  --> hc : c_cls r i < c_K r
  have e (c k x) : c_weight r m c k x = ∑ s ∈ segs r m c k with c_tag s / 512 % 8 = x, c_scale s := by
    rw [sum_filter, segs, sum_Ico_eq_sum_range]; /-> ⊢ c_weight r m c k x = ∑ k_1 ∈ range (c_edge (4 * (c_k0 r + c) + m) k 1 - c_edge (4 * (c_k0 r + c) + m) k 0), if c_tag (c_edge (4 * (c_k0 r + c) + m) k 0 + k_1) / 512 % 8 = x then c_scale (c_edge (4 * (c_k0 r + c) + m) k 0 + k_1) else 0 -/ rfl
  rw [stored, ← sum_fiberwise_of_maps_to (g := (c_tag · / 512 % 8)) fun s _ => mem_range.2 (Nat.mod_lt _ (by omega))]
  --> ⊢ ∑ j_1 ∈ range 8, ∑ i_1 ∈ segs r m (c_cls r i) (c_cls r j) with c_tag i_1 / 512 % 8 = j_1, c_scale i_1 * digit (c_seg i_1 / 1048576) (c_pos r i) (c_pos r j) = …
  simp only [e, sum_mul, h.segs_eq hr hm hc (h.state hr hj).1.1]
  --> ⊢ ∑ x ∈ range 8, ∑ x ∈ {s ∈ segs r m (c_cls r i) 576 | c_tag s % 512 = c_cls r j} with c_tag x / 512 % 8 = x, c_scale x * digit (c_seg x / 1048576) (c_pos r i) (c_pos r j) = ∑ x ∈ range 8, ∑ i_1 ∈ {s ∈ segs r m (c_cls r i) 576 | c_tag s % 512 = c_cls r j} with c_tag i_1 / 512 % 8 = x, c_scale i_1 * …
  refine sum_congr rfl fun x _ => sum_congr rfl fun s hs => ?_
  --> x : ℕ;  x✝ : x ∈ range 8;  s : ℕ
  --> hs : s ∈ {s ∈ {s ∈ segs r m (c_cls r i) 576 | c_tag s % 512 = c_cls r j} | c_tag s / 512 % 8 = x}
  --> ⊢ c_scale s * digit (c_seg s / 1048576) (c_pos r i) (c_pos r j) = c_scale s * …
  simp only [mem_filter] at hs
  --> hs : (s ∈ segs r m (c_cls r i) 576 ∧ c_tag s % 512 = c_cls r j) ∧ c_tag s / 512 % 8 = x
  rw [← hs.2, ← hs.1.2, (of_one (h.seg hr hm hc hs.1.1 (by omega))).1]

#pace
theorem pair (hm : m < 4) {x : ℕ} (hx : x ∈ range 8) : c_pairOk r m (c_cls r i) (c_cls r j) x = 1 :=
  (((of_one (h.classOk hr hm (h.state hr hi).1.1)).2.2 _ (h.state hr hj).1.1 x (mem_range.1 hx)).resolve_left
    (h.state hr hi).1.2.2.ne_zero).resolve_left (h.state hr hj).1.2.2.ne_zero

#pace
theorem symm {t : ℕ} (hm : m = 1 ∧ t = 1 ∨ 1 < m ∧ 1 < t ∧ m + t = 5) : stored r m i j = stored r t j i := by
  wlog l : c_cls r j ≤ c_cls r i
  --> this : ∀ {r m i j : ℕ}, Ready → r < c_R → i < c_n r → j < c_n r → ∀ {t : ℕ}, m = 1 ∧ t = 1 ∨ 1 < m ∧ 1 < t ∧ m + t = 5 → c_cls r j ≤ c_cls r i → stored r m i j = stored r t j i
  --> l : ¬c_cls r j ≤ c_cls r i
  · exact (this h hr hj hi (by omega) (by omega)).symm
  --> l : c_cls r j ≤ c_cls r i
  rw [h.stored_eq hr hi hj (by omega), h.stored_eq hr hj hi (by omega)]
  --> ⊢ ∑ x ∈ range 8, c_weight r m (c_cls r i) (c_cls r j) x * digit (c_block r m (c_cls r i) (c_cls r j) x) (c_pos r i) (c_pos r j) = ∑ x ∈ range 8, c_weight r t (c_cls r j) (c_cls r i) x * digit (c_block r t (c_cls r j) (c_cls r i) x) (c_pos r j) (c_pos r i)
  refine sum_congr rfl fun x hx => ?_
  --> x : ℕ;  hx : x ∈ range 8
  --> ⊢ c_weight r m (c_cls r i) (c_cls r j) x * digit (c_block r m (c_cls r i) (c_cls r j) x) (c_pos r i) (c_pos r j) = c_weight r t (c_cls r j) (c_cls r i) x * digit (c_block r t (c_cls r j) (c_cls r i) x) (c_pos r j) (c_pos r i)
  obtain ⟨a, b, -⟩ := of_one (h.pair (m := m) hr hi hj (by omega) hx)
  --> a : c_weight r m (c_cls r i) (c_cls r j) x = c_weight r (if m < 2 then m else 5 - m) (c_cls r j) (c_cls r i) x
  rw [show (if m < 2 then m else 5 - m) = t by split_ifs <;> omega] at a b
  --> a : c_weight r m (c_cls r i) (c_cls r j) x = c_weight r t (c_cls r j) (c_cls r i) x
  rw [← a, mul_eq_mul_left_iff]
  --> ⊢ … = … ∨ c_weight r m (c_cls r i) (c_cls r j) x = 0
  exact b.symm.imp_left fun b => by
    --> ⊢ digit (c_block r m (c_cls r i) (c_cls r j) x) (c_pos r i) (c_pos r j) = digit (c_block r t (c_cls r j) (c_cls r i) x) (c_pos r j) (c_pos r i)
    replace b := (b.resolve_left (by omega)).resolve_left l.not_gt _ (h.state hr hi).1.2.2 _ (h.state hr hj).1.2.2
    simp only [digit, c_field, c_ptr, le_refl, true_or, ↓reduceIte] at b ⊢
    --> b : c_F (8 * (c_block r m (c_cls r i) (c_cls r j) x / 8192 + c_pos r i * (c_block r m (c_cls r i) (c_cls r j) x % 8192)) + 2 * (c_pos r j / 8) + c_pos r j % 8) / c_p2 (c_pos r j % 8 / 2 * 16) % 65536 = c_F (8 * (c_block r t (c_cls r j) (c_cls r i) x / 8192 + c_pos r j * (c_block r t (c_cls r j) (c_cls r i) x % 8192)) + 2 * (c_pos r i / 8) + c_pos r i % 8) / c_p2 (c_pos r i % 8 / 2 * 16) % 65536
    --> ⊢ ↑(c_F (8 * (c_block r m (c_cls r i) (c_cls r j) x / 8192 + c_pos r i * (c_block r m (c_cls r i) (c_cls r j) x % 8192)) + 2 * (c_pos r j / 8) + c_pos r j % 8) / c_p2 (c_pos r j % 8 / 2 * 16) % 65536) - 32768 = ↑(c_F (8 * (c_block r t (c_cls r j) (c_cls r i) x / 8192 + c_pos r j * (c_block r t (c_cls r j) (c_cls r i) x % 8192)) + 2 * (c_pos r i / 8) + c_pos r i % 8) / c_p2 (c_pos r i % 8 / 2 * 16) % 65536) - 32768
    rw [b]

#pace
theorem stored_turn (hm : m < 4) {u v : ℕ} (hu : u < 2) (hv : v < 2) : stored r m (turn r i u) (turn r j v) = ∑ x ∈ range 8,
    c_weight r m (c_turn (c_cls r i) u) (c_turn (c_cls r j) v) x * digit (c_block r (max m 1) (c_cls r i) (c_cls r j) x) (c_pos r i) (c_pos r j) := by
  have e {i} (hi : i < c_n r) (u) : turn r i u < c_n r ∧ c_cls r (turn r i u) = c_turn (c_cls r i) u ∧ c_pos r (turn r i u) = c_pos r i := by
    obtain ⟨-, a, -, b, c, -⟩ := h.state hr hi
    --> a : c_mirror r i < c_n r;  b : c_cls r (c_mirror r i) = c_flip (c_cls r i)
    --> c : c_pos r (c_mirror r i) = c_pos r i
    cases u
    --> hu : u < 2
    --> ⊢ turn r i 0 < c_n r ∧ c_cls r (turn r i 0) = c_turn (c_cls r i) 0 ∧ c_pos r (turn r i 0) = c_pos r i
    exacts [⟨hi, rfl, rfl⟩, ⟨a, b, c⟩]
  simp only [h.stored_eq hr (e hi u).1 (e hj v).1 hm, e hi, e hj]
  --> ⊢ ∑ x ∈ range 8, … * digit (c_block r m (c_turn (c_cls r i) u) (c_turn (c_cls r j) v) x) (c_pos r i) (c_pos r j) = ∑ x ∈ range 8, c_weight r m (c_turn (c_cls r i) u) (c_turn (c_cls r j) v) x * …
  exact sum_congr rfl fun x hx => by rw [(of_one (h.pair hr hi hj hm hx)).2.2.1 u hu v hv]

#pace
theorem flip (h0 : 0 < m) (hm : m < 4) :
    c_sign (c_cls r i) * stored r m (turn r i 1) (turn r j 1) * c_sign (c_cls r j) = stored r m i j := by
  rw [h.stored_turn hr hi hj hm one_lt_two one_lt_two, h.stored_eq hr hi hj hm, mul_sum, sum_mul, max_eq_left h0]
  --> ⊢ ∑ i_1 ∈ range 8, c_sign (c_cls r i) * (c_weight r m (c_turn (c_cls r i) 1) (c_turn (c_cls r j) 1) i_1 * digit (c_block r m (c_cls r i) (c_cls r j) i_1) (c_pos r i) (c_pos r j)) * c_sign (c_cls r j) = ∑ x ∈ range 8, c_weight r m (c_cls r i) (c_cls r j) x * digit (c_block r m (c_cls r i) (c_cls r j) x) (c_pos r i) (c_pos r j)
  refine sum_congr rfl fun x hx => ?_
  --> x : ℕ;  hx : x ∈ range 8
  --> ⊢ c_sign (c_cls r i) * (c_weight r m (c_turn (c_cls r i) 1) (c_turn (c_cls r j) 1) x * …) * c_sign (c_cls r j) = c_weight r m (c_cls r i) (c_cls r j) x * digit (c_block r m (c_cls r i) (c_cls r j) x) (c_pos r i) (c_pos r j)
  rw [(of_one (h.pair hr hi hj hm hx)).2.2.2.1.resolve_left h0.ne']
  --> ⊢ … = c_sign (c_cls r i) * c_weight r m (c_flip (c_cls r i)) (c_flip (c_cls r j)) x * c_sign (c_cls r j) * …
  simp only [c_turn, one_ne_zero, if_false]
  --> ⊢ c_sign (c_cls r i) * (… * …) * c_sign (c_cls r j) = c_sign (c_cls r i) * c_weight r m (c_flip (c_cls r i)) (c_flip (c_cls r j)) x * c_sign (c_cls r j) * digit (c_block r m (c_cls r i) (c_cls r j) x) (c_pos r i) (c_pos r j)
  ring

#pace
theorem fold : stored r 1 i j =
    ∑ u ∈ range 2, ∑ v ∈ range 2, c_fold r (c_lab r i) u * stored r 0 (turn r i u) (turn r j v) * c_fold r (c_lab r j) v := by
  rw [h.stored_eq hr hi hj (by omega), sum_congr rfl fun x hx => by
    --> x : ℕ;  hx : x ∈ range 8
    --> ⊢ c_weight r 1 (c_cls r i) (c_cls r j) x * digit (c_block r 1 (c_cls r i) (c_cls r j) x) (c_pos r i) (c_pos r j) = ?m.54 x
    rw [(of_one (h.pair (m := 1) hr hi hj (by omega) hx)).2.2.2.2.2.neg_resolve_left rfl]]
  --> ⊢ ∑ x ∈ range 8, (∑ u ∈ range 2, ∑ v ∈ range 2, (fun u v => c_fold r (c_label (c_k0 r + c_cls r i)) u * c_weight r 0 (c_turn (c_cls r i) u) (c_turn (c_cls r j) v) x * c_fold r (c_label (c_k0 r + c_cls r j)) v) u v) * digit (c_block r 1 (c_cls r i) (c_cls r j) x) (c_pos r i) (c_pos r j) = …
  simp only [sum_mul, c_lab]
  --> ⊢ ∑ x ∈ range 8, ∑ x_1 ∈ range 2, ∑ i_1 ∈ range 2, c_fold r (c_label (c_k0 r + c_cls r i)) x_1 * c_weight r 0 (c_turn (c_cls r i) x_1) (c_turn (c_cls r j) i_1) x * c_fold r (c_label (c_k0 r + c_cls r j)) i_1 * … = ∑ u ∈ range 2, ∑ v ∈ range 2, c_fold r (c_label (c_k0 r + c_cls r i)) u * … * c_fold r (c_label (c_k0 r + c_cls r j)) v
  refine sum_comm_cycle.symm.trans (sum_congr rfl fun u hu => sum_congr rfl fun v hv => ?_)
  --> u : ℕ;  hu : u ∈ range 2;  v : ℕ;  hv : v ∈ range 2
  --> ⊢ ∑ z ∈ range 8, … * c_weight r 0 (c_turn (c_cls r i) u) (c_turn (c_cls r j) v) z * … * digit (c_block r 1 (c_cls r i) (c_cls r j) z) (c_pos r i) (c_pos r j) = c_fold r (c_label (c_k0 r + c_cls r i)) u * stored r 0 (turn r i u) (turn r j v) * c_fold r (c_label (c_k0 r + c_cls r j)) v
  rw [h.stored_turn hr hi hj four_pos (mem_range.1 hu) (mem_range.1 hv), mul_sum, sum_mul, Nat.zero_max]
  --> ⊢ … = ∑ i_1 ∈ range 8, … * (c_weight r 0 (c_turn (c_cls r i) u) (c_turn (c_cls r j) v) i_1 * digit (c_block r 1 (c_cls r i) (c_cls r j) i_1) (c_pos r i) (c_pos r j)) * …
  exact sum_congr rfl fun _ _ => by ring

#pace
omit hi hj in
theorem rung : Rung r := by
  refine ⟨fun _ hi => (h.state hr hi).2.1, fun _ hi => (h.state hr hi).2.2.1, fun _ hi => (h.state hr hi).2.2.2.2.2.1,
    fun _ hi => (h.state hr hi).2.2.2.2.2.2.1, fun _ hi => (h.state hr hi).2.2.2.2.2.2.2.neg_resolve_left,
    fun c => by simp +contextual [c_sign], fun i hi => ?_, fun i hi j hj => ?_, fun i hi j hj => ?_, fun i hi j hj e => ?_,
    fun m hm i hi j hj => ?_, fun i hi j hj => ?_⟩ <;> simp only [ent, ↓reduceIte, Nat.reduceEqDiff, div_one]
  --> i : ℕ;  hi : i < c_n r
  --> ⊢ c_norm r i = ∑ x ∈ range (c_n r), (stored r ((0 + 1) % 4) i x / c_bond r (c_lab r i) (c_lab r x)) ^ 2
  · exact h.norm hr hi
  --> i : ℕ;  hi : i < c_n r;  j : ℕ;  hj : j < c_n r
  --> ⊢ stored r ((0 + 1) % 4) i j / c_bond r (c_lab r i) (c_lab r j) = stored r ((0 + 1) % 4) j i / c_bond r (c_lab r j) (c_lab r i)
  · rw [h.symm hr hi hj (.inl ⟨rfl, rfl⟩)]
    --> ⊢ stored r 1 j i / c_bond r (c_lab r i) (c_lab r j) = …
    exact congrArg _ (by simp only [c_bond]; /-> ⊢ Real.exp (-(11 / 20 / 2) * ((↑(c_lab r i) - ↑(c_H r) - (↑(c_lab r j) - ↑(c_H r))) ^ 2 + c_M r * ((↑(c_lab r i) - ↑(c_H r)) ^ 2 + (↑(c_lab r j) - ↑(c_H r)) ^ 2) / 4)) = Real.exp (-(11 / 20 / 2) * ((↑(c_lab r j) - ↑(c_H r) - (↑(c_lab r i) - ↑(c_H r))) ^ 2 + c_M r * ((↑(c_lab r j) - ↑(c_H r)) ^ 2 + (↑(c_lab r i) - ↑(c_H r)) ^ 2) / 4)) -/ ring_nf)
  --> i : ℕ;  hi : i < c_n r;  j : ℕ;  hj : j < c_n r
  --> ⊢ stored r ((2 + 1) % 4) i j = stored r ((1 + 1) % 4) j i
  · exact h.symm hr hi hj (by omega)
  --> i : ℕ;  hi : i < c_n r;  j : ℕ;  hj : j < c_n r;  e : c_lab r i ≠ c_lab r j
  --> ⊢ stored r ((1 + 1) % 4) i j = 0
  · rw [h.stored_eq hr hi hj (by omega)]
    --> ⊢ ∑ x ∈ range 8, c_weight r ((1 + 1) % 4) (c_cls r i) (c_cls r j) x * digit (c_block r ((1 + 1) % 4) (c_cls r i) (c_cls r j) x) (c_pos r i) (c_pos r j) = 0
    exact sum_eq_zero fun x hx => mul_eq_zero_of_left
      ((of_one (h.pair (m := 2) hr hi hj (by omega) hx)).2.2.2.2.1.resolve_right (not_or.2 ⟨by omega, e⟩)) _
  --> m : ℕ;  hm : m < 2;  i : ℕ;  hi : i < c_n r;  j : ℕ;  hj : j < c_n r
  --> ⊢ c_sign (c_cls r i) * (stored r ((m + 1) % 4) (c_mirror r i) (c_mirror r j) / if m = 0 then c_bond r (c_lab r (c_mirror r i)) (c_lab r (c_mirror r j)) else 1) * c_sign (c_cls r j) = stored r ((m + 1) % 4) i j / if m = 0 then c_bond r (c_lab r i) (c_lab r j) else 1
  · have e {i} (hi : i < c_n r) : (c_lab r (c_mirror r i) : ℝ) = 2 * c_H r - c_lab r i :=
      eq_sub_of_add_eq' (mod_cast Nat.succ_injective (h.state hr hi).2.2.2.2.2.1)
    simp only [← h.flip (m := (m + 1) % 4) hr hi hj (by omega) (by omega), turn, one_ne_zero, if_false, c_bond, e hi, e hj]
    ring_nf
  --> i : ℕ;  hi : i < c_n r;  j : ℕ;  hj : j < c_n r
  --> ⊢ c_bond r (c_lab r i) (c_lab r j) * (stored r ((0 + 1) % 4) i j / c_bond r (c_lab r i) (c_lab r j)) = ∑ x ∈ range 2, ∑ x_1 ∈ range 2, c_fold r (c_lab r i) x * stored r ((3 + 1) % 4) (turn r i x) (turn r j x_1) * c_fold r (c_lab r j) x_1
  · exact (mul_div_cancel₀ _ (bond_pos ..).ne').trans (h.fold hr hi hj)

end Ready

end DG.Check

end

section -- Lower.Luck


/-! A nonzero polynomial seldom vanishes at a random point modulo a random prime. -/

namespace DG.Lower

open Finset Chance MeasureTheory Polynomial

#pace
theorem card_roots_le {p N : ℕ} [Fact p.Prime] (hN : N ≤ p) {f : (ZMod p)[X]} (hf : f ≠ 0) {P : ℕ → Prop}
    [DecidablePred P] (h : ∀ x, P x → f.eval (x : ZMod p) = 0) : #{x ∈ range N | P x} ≤ f.natDegree := …  -- left out, as it's much like another proof

#pace
theorem card_factors_le {N Δ k : ℕ} (hN : 0 < N) (h0 : 0 < Δ) (h : Δ < N ^ (k + 1)) :
    #{p ∈ Δ.primeFactors | N ≤ p} ≤ k := …  -- left out, as it's much like another proof

#pace
/-- Each modulus `N + a + w a` comes from at most `K` values of `a`. -/
theorem card_passes_le {N K D : ℕ} (bad : Finset ℕ) (P : ℕ → ℕ → Prop) [DecidableRel P] {w : ℕ → ℕ} (hw : ∀ a, w a < K)
    (h : ∀ p ∉ bad, N ≤ p → p < 2 * N + K → #{x ∈ range N | P p x} ≤ D) :
    #{n ∈ range (N * N) | P (N + n / N + w (n / N)) (n % N)} ≤ N * D + #bad * K * N := …  -- left out, as it's much like another proof

#pace
theorem law_passes_le {n : ℕ} (hn : 0 < n) (P : ℕ → Prop) [DecidablePred P] (k : ℕ) :
    law.real {d | ∀ i < k, P (randint (part d i) 0 n)} ≤ (#{x ∈ range n | P x} / n) ^ k := …  -- left out, as it's much like another proof

end DG.Lower

end

section -- Mean.Loops


/-! Sums over loops of length four, and the test that finds their values. -/

namespace DG.Mean

open Finset Polynomial Chance

def loops {R : Type} [CommRing R] (s : Finset ℕ) (T : ℕ → ℕ → R) (w : ℕ → ℕ → R) : R :=
  ∑ j ∈ s, ∑ k ∈ s, ∑ a ∈ s, ∑ b ∈ s, w 0 j ^ 2 * w 1 k * w 1 a * w 1 b * (T j a * T a k * T k b * T b j)

#pace
theorem loops_sub_le {s : Finset ℕ} {T v w : ℕ → ℕ → ℝ} {t K : ℝ} {N : ℕ → ℝ} (h0 : 0 ≤ t) (h1 : t ≤ 1) (hK : 0 ≤ K)
    (hw : ∀ m i, 0 ≤ w m i) (hs : ∀ i, w 0 i ^ 2 ≤ K * w 1 i) (hN : ∀ i ∈ s, ∑ j ∈ s, T i j ^ 2 ≤ N i)
    (h : ∀ m < 2, ∀ i ∈ s, t * w m i ≤ v m i ∧ v m i ≤ w m i) :
    |loops s T w - loops s T v| ≤ (1 - t ^ 5) * (K * (∑ i ∈ s, w 1 i ^ 2 * N i) ^ 2) := by
  have ht : 0 ≤ 1 - t ^ 5 := sub_nonneg.2 (pow_le_one₀ h0 h1)
  let g (i j) := w 1 i ^ 2 * |T i j| ^ 2
  have k {f g : ℕ → ℝ} (h : ∀ i ∈ s, |f i| ≤ g i) := (abs_sum_le_sum_abs f s).trans (sum_le_sum h)
  --> k : ∀ {f g : ℕ → ℝ}, (∀ i ∈ s, |f i| ≤ g i) → |∑ i ∈ s, f i| ≤ ∑ i ∈ s, g i
  calc _ ≤ ∑ j ∈ s, ∑ k ∈ s, ∑ a ∈ s, ∑ b ∈ s, (1 - t ^ 5) * K / 2 * (g j a * g k b + g a k * g b j) := ?_
    _ = (1 - t ^ 5) * (K * (∑ i ∈ s, ∑ j ∈ s, g i j) ^ 2) := by
      simp only [sum_add_distrib, ← mul_sum, ← sum_mul]
      --> ⊢ (1 - t ^ 5) * K / 2 * ((∑ i ∈ s, ∑ i_1 ∈ s, g i i_1) * ∑ i ∈ s, ∑ i_1 ∈ s, g i i_1 + (∑ i ∈ s, ∑ i_1 ∈ s, g i_1 i) * ∑ i ∈ s, ∑ i_1 ∈ s, g i_1 i) = …
      rw [← sum_comm (f := g)]; /-> ⊢ (1 - t ^ 5) * K / 2 * (… + (∑ x ∈ s, ∑ y ∈ s, g x y) * ∑ x ∈ s, ∑ y ∈ s, g x y) = … -/ ring
    _ ≤ _ := by simp only [g, sq_abs]; gcongr with i hi; /-> i : ℕ;  hi : i ∈ s  ⊢ ∑ x ∈ s, w 1 i ^ 2 * T i x ^ 2 ≤ w 1 i ^ 2 * N i -/ grw [← hN i hi, mul_sum]
  --> ⊢ |loops s T w - loops s T v| ≤ ∑ j ∈ s, ∑ k ∈ s, ∑ a ∈ s, ∑ b ∈ s, (1 - t ^ 5) * K / 2 * (g j a * g k b + g a k * g b j)
  simp only [loops, ← sum_sub_distrib, ← sub_mul]
  --> ⊢ |∑ x ∈ s, ∑ x_1 ∈ s, ∑ x_2 ∈ s, ∑ x_3 ∈ s, (w 0 x ^ 2 * w 1 x_1 * w 1 x_2 * w 1 x_3 - v 0 x ^ 2 * v 1 x_1 * v 1 x_2 * v 1 x_3) * (T x x_2 * T x_2 x_1 * T x_1 x_3 * T x_3 x)| ≤ …
  refine k fun j hj => k fun l hl => k fun a ha => k fun b hb => ?_
  --> j : ℕ;  hj : j ∈ s;  l : ℕ;  hl : l ∈ s;  a : ℕ;  ha : a ∈ s;  b : ℕ;  hb : b ∈ s
  --> ⊢ |(w 0 j ^ 2 * w 1 l * w 1 a * w 1 b - v 0 j ^ 2 * v 1 l * v 1 a * v 1 b) * (T j a * T a l * T l b * T b j)| ≤ (1 - t ^ 5) * K / 2 * (g j a * g l b + g a l * g b j)
  obtain ⟨⟨_, _⟩, ⟨_, _⟩, ⟨_, _⟩, _, _⟩ := And.intro (h 0 two_pos j hj) <| And.intro (h 1 one_lt_two l hl) <|
    And.intro (h 1 one_lt_two a ha) (h 1 one_lt_two b hb)
  --> left✝³ : t * w 0 j ≤ v 0 j;  right✝³ : v 0 j ≤ w 0 j;  left✝² : t * w 1 l ≤ v 1 l
  --> right✝² : v 1 l ≤ w 1 l;  left✝¹ : t * w 1 a ≤ v 1 a;  right✝¹ : v 1 a ≤ w 1 a
  --> left✝ : t * w 1 b ≤ v 1 b;  right✝ : v 1 b ≤ w 1 b
  have := hw 0 j; have := hw 1 l; have := hw 1 a; have := hw 1 b
  --> this✝² : 0 ≤ w 0 j;  this✝¹ : 0 ≤ w 1 l;  this✝ : 0 ≤ w 1 a;  this : 0 ≤ w 1 b
  have p (m i) (h : t * w m i ≤ v m i) := (mul_nonneg h0 (hw m i)).trans h
  --> p : ∀ (m i : ℕ), t * w m i ≤ v m i → 0 ≤ v m i
  have := p 0 j ‹_›; have := p 1 l ‹_›; have := p 1 a ‹_›; have := p 1 b ‹_›
  --> this✝² : 0 ≤ v 0 j;  this✝¹ : 0 ≤ v 1 l;  this✝ : 0 ≤ v 1 a;  this : 0 ≤ v 1 b
  grw [abs_mul, abs_of_nonneg (sub_nonneg.2 (by gcongr)),
    ← show (t * w 0 j) ^ 2 * (t * w 1 l) * (t * w 1 a) * (t * w 1 b) ≤ v 0 j ^ 2 * v 1 l * v 1 a * v 1 b by gcongr]
  --> ⊢ (w 0 j ^ 2 * w 1 l * w 1 a * w 1 b - (t * w 0 j) ^ 2 * (t * w 1 l) * (t * w 1 a) * (t * w 1 b)) * |T j a * T a l * T l b * T b j| ≤ …
  simp only [g, abs_mul]
  --> ⊢ … * (|T j a| * |T a l| * |T l b| * |T b j|) ≤ (1 - t ^ 5) * K / 2 * (w 1 j ^ 2 * |T j a| ^ 2 * (w 1 l ^ 2 * |T l b| ^ 2) + w 1 a ^ 2 * |T a l| ^ 2 * (w 1 b ^ 2 * |T b j| ^ 2))
  linear_combination (1 - t ^ 5) * (w 1 l * w 1 a * w 1 b * (|T j a| * |T a l| * |T l b| * |T b j|) * hs j +
    K / 2 * two_mul_le_add_sq (w 1 j * |T j a| * w 1 l * |T l b|) (w 1 a * |T a l| * w 1 b * |T b j|))

#pace
/-- `P p x` says that `f x` vanishes modulo the prime `p`. If that is likely, `f` has no small coefficient but 0. -/
theorem coeff_eq_zero {N K D k R i : ℕ} {f : ℤ[X]} (P : ℕ → ℕ → Prop) [DecidableRel P] (w : ℕ → ℕ) (hN : 0 < N) (hw : ∀ a, w a < K)
    (hd : f.natDegree ≤ D) (hs : (f.coeff i).natAbs < N ^ (k + 1))
    (hP : ∀ p x, N ≤ p → p < 2 * N + K → P p x → p.Prime ∧ f.eval₂ (Int.castRingHom _) (x : ZMod p) = 0)
    (h : ((D + k * K) / N) ^ R < law.real {d | ∀ i < R, letI n := randint (part d i) 0 (N * N); P (N + n / N + w (n / N)) (n % N)}) :
    f.coeff i = 0 := by
  by_contra h0
  --> h0 : ¬f.coeff i = 0  ⊢ False
  grw [Lower.law_passes_le (by positivity) fun n => P (N + n / N + w (n / N)) (n % N),
    Lower.card_passes_le (D := D) {p ∈ (f.coeff i).natAbs.primeFactors | N ≤ p} P hw, Lower.card_factors_le hN (by omega) hs] at h
  --> h : ((↑D + ↑k * ↑K) / ↑N) ^ R < (↑(N * D + k * K * N) / ↑(N * N)) ^ R
  · exact h.ne (by push_cast; /-> ⊢ ((↑D + ↑k * ↑K) / ↑N) ^ R = ((↑N * ↑D + ↑k * ↑K * ↑N) / (↑N * ↑N)) ^ R -/ field_simp)
  --> h : ((↑D + ↑k * ↑K) / ↑N) ^ R < (↑(#({x ∈ range (N * N) | P (N + x / N + w (x / N)) (x % N)})) / ↑(N * N)) ^ R
  --> ⊢ ∀ p ∉ {p ∈ (f.coeff i).natAbs.primeFactors | N ≤ p}, N ≤ p → p < 2 * N + K → #({x ∈ range N | P p x}) ≤ D
  intro p hp h1 h2
  --> p : ℕ;  hp : p ∉ {p ∈ (f.coeff i).natAbs.primeFactors | N ≤ p};  h1 : N ≤ p;  h2 : p < 2 * N + K
  by_cases h3 : p.Prime
  swap; rw [filter_false_of_mem fun x _ e => h3 (hP p x h1 h2 e).1]; /-> h3 : ¬Nat.Prime p  ⊢ #∅ ≤ D -/ exact D.zero_le
  --> h3 : Nat.Prime p
  have := Fact.mk h3
  --> this : Fact (Nat.Prime p)
  refine (Lower.card_roots_le h1 (fun e => hp ?_) fun x e => (eval_map ..).trans (hP p x h1 h2 e).2).trans (natDegree_map_le.trans hd)
  --> e : Polynomial.map (Int.castRingHom (ZMod p)) f = 0
  --> ⊢ p ∈ {p ∈ (f.coeff i).natAbs.primeFactors | N ≤ p}
  refine mem_filter.2 ⟨Nat.mem_primeFactors.2 ⟨h3, ?_, by omega⟩, h1⟩
  --> ⊢ p ∣ (f.coeff i).natAbs
  rw [← Int.natCast_dvd, ← ZMod.intCast_zmod_eq_zero_iff_dvd, ← coeff_zero i, ← e, coeff_map, eq_intCast]

end DG.Mean

end

section -- AllB.Mean.Poly



/-! The two polynomials that the program evaluates modulo `p`, and their middle coefficients. -/

namespace DG.Mean

open Finset Numerics Polynomial Check

noncomputable section

attribute [local irreducible] c_sz c_start c_n c_cls c_pos c_edge c_seg c_tag c_ptr c_F c_field p_limb p_count

def scale (s : ℕ) : ℤ := (-1) ^ (c_tag s / 4194304 % 4096 % 2) * 2 ^ (c_tag s / 4194304 % 4096 / 2)

def mat (r i j : ℕ) : ℤ := ∑ s ∈ segs r 1 (c_cls r i) (c_cls r j), scale s * (c_field (c_ptr (c_seg s / 1048576) (c_pos r i)) (c_pos r j) - 32768)

def weight (r t i : ℕ) : ℤ := 4294967296 * p_limb (c_c0 r + i) t 1 + p_limb (c_c0 r + i) t 0

def column (r v k : ℕ) : ℤ[X] :=
  ∑ j ∈ range (c_n r), monomial (p_expo r v j) (∑ a ∈ range (c_n r), mat r k a * weight r 1 a * mat r a j * weight r 0 j)

def poly (r : ℕ) : ℤ[X] := ∑ k ∈ range (c_n r), C (weight r 1 k) * (column r 0 k * column r 1 k)

def number (r e : ℕ) : ℤ := 2 ^ p_shift r * ∑ l ∈ range 96, (p_digit l (p_first r + e) : ℤ) * (-256) ^ l

def claimed (r : ℕ) : ℤ[X] := ∑ d ∈ range (2 * p_m r + 1), monomial d (number r (d - p_m r + (p_m r - d)))

variable {r p i j : ℕ}

#pace
theorem scale_eq (s : ℕ) : c_scale s = c_rp 3584 * scale s := by
  have k (n) : c_rp n = 2 ^ (n - 4096 : ℤ) := by
    rw [c_rp, ← zpow_natCast_sub_natCast₀ two_ne_zero]; /-> ⊢ 2 ^ (↑(n - 4096) - ↑(4096 - n)) = 2 ^ (↑n - 4096) -/ exact congrArg _ (by omega)
  rw [c_scale, scale, c_power]
  --> ⊢ (if (7168 + c_tag s / 4194304 % 4096) % 2 = 0 then c_rp ((7168 + c_tag s / 4194304 % 4096) / 2) else -c_rp ((7168 + c_tag s / 4194304 % 4096) / 2)) = c_rp 3584 * ↑((-1) ^ (c_tag s / 4194304 % 4096 % 2) * 2 ^ (c_tag s / 4194304 % 4096 / 2))
  generalize _ % 4096 = e
  --> e : ℕ
  --> ⊢ (if (7168 + e) % 2 = 0 then c_rp ((7168 + e) / 2) else -c_rp ((7168 + e) / 2)) = c_rp 3584 * ↑((-1) ^ (e % 2) * 2 ^ (e / 2))
  have f : c_rp ((7168 + e) / 2) = c_rp 3584 * 2 ^ (e / 2) := by
    rw [k, k, ← zpow_natCast, ← zpow_add₀ two_ne_zero]; /-> ⊢ 2 ^ (↑((7168 + e) / 2) - 4096) = 2 ^ (↑3584 - 4096 + ↑(e / 2)) -/ exact congrArg _ (by omega)
  rw [f, show (7168 + e) % 2 = e % 2 by omega]
  --> ⊢ (if e % 2 = 0 then c_rp 3584 * 2 ^ (e / 2) else -(c_rp 3584 * 2 ^ (e / 2))) = …
  obtain k | k := e.mod_two_eq_zero_or_one <;> simp [k]

#pace
theorem stored_eq (r i j : ℕ) : stored r 1 i j = c_rp 3584 * mat r i j := by
  push_cast [stored, mat, digit, scale_eq, mul_sum, mul_assoc]; /-> ⊢ ∑ s ∈ segs r 1 (c_cls r i) (c_cls r j), c_rp 3584 * (↑(scale s) * (↑(c_field (c_ptr (c_seg s / 1048576) (c_pos r i)) (c_pos r j)) - 32768)) = ∑ i_1 ∈ segs r 1 (c_cls r i) (c_cls r j), c_rp 3584 * (↑(scale i_1) * (↑(c_field (c_ptr (c_seg i_1 / 1048576) (c_pos r i)) (c_pos r j)) - 32768)) -/ rfl

#pace
theorem rp_pos (k : ℕ) : 0 < c_rp k := by rw [c_rp]; /-> ⊢ 0 < 2 ^ (k - 4096) / 2 ^ (4096 - k) -/ positivity

#pace
theorem mat_symm (h : Ready) (hr : r < c_R) (hi : i ∈ range (c_n r)) (hj : j ∈ range (c_n r)) : mat r i j = mat r j i := by
  simpa only [stored_eq, mul_right_inj' (rp_pos _).ne', Int.cast_inj] using h.symm hr (mem_range.1 hi) (mem_range.1 hj) (.inl ⟨rfl, rfl⟩)

#pace
theorem mat_mul (h : Ready) (hr : r < c_R) (hi : i < c_n r) (x : ℕ → ℤ) : ∑ j ∈ range (c_n r), mat r i j * x j =
    ∑ s ∈ segs r 1 (c_cls r i) 576, scale s * ∑ j ∈ range (c_sz r (c_tag s % 512)),
      (c_field (c_ptr (c_seg s / 1048576) (c_pos r i)) j - 32768) * x (c_start r (c_tag s % 512) + j) := by
  have e := h.matvec (m := 1) hr hi (by omega) le_rfl (fun _ => 1) (x ·) (by omega)
  --> e : ∑ j ∈ range (c_n r), 1 * stored r 1 i j * ↑(x j) = ∑ s ∈ segs r 1 (c_cls r i) (512 + 64), 1 * c_scale s * ∑ j ∈ range (c_sz r (c_tag s % 512)), digit (c_seg s / 1048576) (c_pos r i) j * ↑(x (c_start r (c_tag s % 512) + j))
  simp only [stored_eq, scale_eq, digit, one_mul, mul_assoc, ← mul_sum, mul_right_inj' (rp_pos _).ne'] at e
  --> e : ∑ i_1 ∈ range (c_n r), ↑(mat r i i_1) * ↑(x i_1) = ∑ i_1 ∈ segs r 1 (c_cls r i) (512 + 64), ↑(scale i_1) * ∑ j ∈ range (c_sz r (c_tag i_1 % 512)), (↑(c_field (c_ptr (c_seg i_1 / 1048576) (c_pos r i)) j) - 32768) * ↑(x (c_start r (c_tag i_1 % 512) + j))
  rify; /-> ⊢ ∑ x_1 ∈ range (c_n r), ↑(mat r i x_1) * ↑(x x_1) = ∑ x_1 ∈ segs r 1 (c_cls r i) 576, ↑(scale x_1) * ∑ x_2 ∈ range (c_sz r (c_tag x_1 % 512)), (↑(c_field (c_ptr (c_seg x_1 / 1048576) (c_pos r i)) x_2) - 32768) * ↑(x (c_start r (c_tag x_1 % 512) + x_2)) -/ exact e

#pace
theorem rank_mono (r : ℕ) : Monotone (p_rank r) := monotone_nat_of_le_succ fun i => by rw [p_rank.eq_1 r (i + 1)]; /-> ⊢ p_rank r i ≤ if i + 1 = 0 then 0 else p_rank r (i + 1 - 1) + if c_n r < i + 1 then 0 else min 1 (p_count r (i + 1 - 1)) -/ exact Nat.le_add_right ..

#pace
theorem rank_lt (h : i < j) (hi : i < c_n r) (hc : p_count r i ≠ 0) : p_rank r i < p_rank r j :=
  lt_of_lt_of_le (by rw [p_rank.eq_1 r (i + 1), Nat.add_sub_cancel, if_neg (by omega), if_neg (by omega)]; omega) (rank_mono r h)

#pace
theorem natDegree_le (r : ℕ) : (poly r - claimed r).natDegree ≤ p_m r + p_m r := by
  have h (v k) : (column r v k).natDegree ≤ p_m r := natDegree_sum_le_of_forall_le _ _ fun j hj =>
    (natDegree_monomial_le _).trans ((ite_le_sup ..).trans (max_le (rank_mono r (mem_range_le hj)) (Nat.sub_le ..)))
  refine (natDegree_sub_le _ _).trans (max_le ?_ ?_) <;> refine natDegree_sum_le_of_forall_le _ _ fun d hd => ?_
  --> d : ℕ;  hd : d ∈ range (c_n r)
  --> ⊢ (C (weight r 1 d) * (column r 0 d * column r 1 d)).natDegree ≤ p_m r + p_m r
  exacts [(natDegree_C_mul_le _ _).trans (natDegree_mul_le_of_le (h ..) (h ..)),
    (natDegree_monomial_le _).trans (by rw [mem_range] at hd; /-> hd : d < 2 * p_m r + 1  ⊢ d ≤ p_m r + p_m r -/ omega)]

#pace
theorem coeff_eq (h : Ready) (hr : r < c_R) (hw : ∀ j < c_n r, weight r 0 j ≠ 0 → p_count r j ≠ 0) :
    (poly r - claimed r).coeff (p_m r) = loops (range (c_n r)) (mat r) (weight r) - number r 0 := by
  simp only [poly, claimed, column, coeff_sub, finsetSum_coeff, coeff_C_mul, sum_mul_sum, monomial_mul_monomial, coeff_monomial, sum_ite_eq']
  --> ⊢ ((∑ x ∈ range (c_n r), weight r 1 x * ∑ x_1 ∈ range (c_n r), ∑ x_2 ∈ range (c_n r), if p_expo r 0 x_1 + p_expo r 1 x_2 = p_m r then ∑ i ∈ range (c_n r), ∑ j ∈ range (c_n r), mat r x i * weight r 1 i * mat r i x_1 * weight r 0 x_1 * (mat r x j * weight r 1 j * mat r j x_2 * weight r 0 x_2) else 0) - if p_m r ∈ range (2 * p_m r + 1) then number r (p_m r - p_m r + (p_m r - p_m r)) else 0) = …
  rw [if_pos (mem_range.2 (by omega)), Nat.sub_self, loops, sum_comm]
  --> ⊢ … - number r (0 + 0) = ∑ y ∈ range (c_n r), ∑ x ∈ range (c_n r), ∑ a ∈ range (c_n r), ∑ b ∈ range (c_n r), weight r 0 x ^ 2 * weight r 1 y * weight r 1 a * weight r 1 b * (mat r x a * mat r a y * mat r y b * mat r b x) - number r 0
  refine congrArg (· - _) (sum_congr rfl fun k hk => (mul_sum ..).trans (sum_congr rfl fun j hj => ?_))
  --> k : ℕ;  hk : k ∈ range (c_n r);  j : ℕ;  hj : j ∈ range (c_n r)
  --> ⊢ (weight r 1 k * ∑ x ∈ range (c_n r), if p_expo r 0 j + p_expo r 1 x = p_m r then ∑ i ∈ range (c_n r), ∑ j_1 ∈ range (c_n r), mat r k i * weight r 1 i * mat r i j * weight r 0 j * (mat r k j_1 * weight r 1 j_1 * mat r j_1 x * weight r 0 x) else 0) = ∑ a ∈ range (c_n r), ∑ b ∈ range (c_n r), weight r 0 j ^ 2 * weight r 1 k * weight r 1 a * weight r 1 b * (mat r j a * mat r a k * mat r k b * mat r b j)
  have m {j} (hj : j ∈ range (c_n r)) : p_rank r j ≤ p_m r := rank_mono r (mem_range_le hj)
  simp only [p_expo, one_ne_zero, ↓reduceIte]
  --> ⊢ (weight r 1 k * ∑ x ∈ range (c_n r), if p_rank r j + (p_m r - p_rank r x) = p_m r then … else 0) = …
  rw [sum_eq_single_of_mem j hj fun i hi e => ite_eq_right_iff.2 fun f => ?_, if_pos (Nat.add_sub_cancel' (m hj))]
  --> ⊢ weight r 1 k * ∑ i ∈ range (c_n r), ∑ j_1 ∈ range (c_n r), … * (mat r k j_1 * weight r 1 j_1 * mat r j_1 j * weight r 0 j) = …
  · simp only [mul_sum]
    --> ⊢ ∑ x ∈ range (c_n r), ∑ i ∈ range (c_n r), weight r 1 k * (mat r k x * weight r 1 x * mat r x j * weight r 0 j * (… * weight r 0 j)) = …
    refine sum_congr rfl fun a ha => sum_congr rfl fun b hb => ?_
    --> a : ℕ;  ha : a ∈ range (c_n r);  b : ℕ;  hb : b ∈ range (c_n r)
    --> ⊢ weight r 1 k * (mat r k a * weight r 1 a * mat r a j * weight r 0 j * (mat r k b * weight r 1 b * mat r b j * weight r 0 j)) = …
    rw [mat_symm h hr hk ha, mat_symm h hr hj ha]; /-> ⊢ weight r 1 k * (mat r a k * weight r 1 a * mat r a j * weight r 0 j * …) = … * (mat r a j * mat r a k * mat r k b * mat r b j) -/ ring
  --> i : ℕ;  hi : i ∈ range (c_n r);  e : i ≠ j;  f : p_rank r j + (p_m r - p_rank r i) = p_m r
  --> ⊢ ∑ i_1 ∈ range (c_n r), ∑ j_1 ∈ range (c_n r), mat r k i_1 * weight r 1 i_1 * mat r i_1 j * weight r 0 j * (mat r k j_1 * weight r 1 j_1 * mat r j_1 i * weight r 0 i) = 0
  obtain e | e : weight r 0 i = 0 ∨ weight r 0 j = 0 := by
    have := m hi
    --> this : p_rank r i ≤ p_m r
    rw [mem_range] at hi hj
    --> hj : j < c_n r;  hi : i < c_n r
    by_contra! g
    --> g : weight r 0 i ≠ 0 ∧ weight r 0 j ≠ 0  ⊢ False
    have := (rank_lt (j := j) · hi (hw i hi g.1)); have := (rank_lt (j := i) · hj (hw j hj g.2)); /-> this✝ : i < j → p_rank r i < p_rank r j;  this : j < i → p_rank r j < p_rank r i -/ omega
  all_goals simp only [e, mul_zero, zero_mul, sum_const_zero]

#pace
theorem cast_raised (x n : ℕ) : (p_raised x n p : ZMod p) = x ^ n := by
  fun_induction p_raised x n p with
  | case1 => simp
  | case2 x n _ ih => push_cast [ZMod.natCast_mod, ih]; rw [← sq, ← pow_mul, ← pow_add, Nat.div_add_mod]

#pace
theorem cast_weight (t : ℕ) : (p_weight r t i p : ZMod p) = weight r t i := by push_cast [p_weight, weight, ZMod.natCast_mod]; /-> ⊢ 4294967296 * ↑(p_limb (c_c0 r + i) t 1) + ↑(p_limb (c_c0 r + i) t 0) = 4294967296 * ↑(p_limb (c_c0 r + i) t 1) + ↑(p_limb (c_c0 r + i) t 0) -/ rfl

def dot (p a b n : ℕ) (x : ℕ → ℕ) : ℕ := 32768 * ∑ j ∈ range n, x (b + j) + ∑ w ∈ range (n / 8),
  letI f (j k) := c_F (8 * a + 7 + 2 * w - j) / k % 65536 * (x (b + 7 + 8 * w - j) % 4294967296)
  524288 * p - f 7 1 - f 6 1 - f 5 65536 - f 4 65536 - f 3 4294967296 - f 2 4294967296 - f 1 281474976710656 - f 0 281474976710656

def times (r p t : ℕ) (y : ℕ → ℕ → ℕ) (v i : ℕ) : ℕ :=
  letI x (z) := p_weight r t (z % c_n r) p * y (z / c_n r) (z % c_n r) % p
  (∑ s ∈ segs r 1 (c_cls r i) 576, letI k := c_tag s % 512; letI e := c_tag s / 4194304 % 4096
    if ∑ j ∈ range (c_sz r k), x (c_n r * v + c_start r k + j) = 0 then 0 else
      dot p (c_ptr (c_seg s / 1048576) (c_pos r i)) (c_n r * v + c_start r k) (c_sz r k) x % p * ((p - 1) ^ (1 - e % 2) * p_raised 2 (e / 2) p % p) % p) % p

#pace
theorem residue_eq (r p x : ℕ) : letI y := times r p 1 (times r p 0 fun v i => p_raised x (p_expo r v i) p)
    p_residue r p x = (∑ i ∈ range (c_n r), p_weight r 1 i p * y 0 i % p * y 1 i % p) % p := by
  refine (id_eq _).symm.trans ?_
  --> ⊢ id (p_residue r p x) = …
  unfold p_residue
  extract_lets -underBinder n z scale y0 x0 s0 y1 x1 s1 y2
  --> n z : ℕ;  scale : ℕ → ℕ;  y0 : ℕ → ℕ → ℕ;  x0 : ℕ → ℕ;  s0 y1 : ℕ → ℕ → ℕ;  x1 : ℕ → ℕ
  --> s1 y2 : ℕ → ℕ → ℕ  ⊢ id ((∑ i ∈ range n, p_weight r 1 i p * y2 0 i % p * y2 1 i % p) % p) = …
  rw [← (_ : y1 = times r p 0 y0), ← (_ : y2 = times r p 1 y1), id]
  --> ⊢ y2 = times r p 1 y1
  unfold y2; swap; unfold y1
  all_goals
    funext v i
    simp only [n, z, scale, x0, s0, x1, s1, times, dot, segs, sum_Ico_eq_sum_range, le_refl, true_or, ↓reduceIte, Nat.sub_zero,
      show ∀ a b, 7 ≤ a + 7 + b by omega, and_self]

variable (h0 : 0 < p) (hp : p ≤ 4294967296)

#pace
include hp in
theorem cast_dot {x : ℕ → ℕ} (hx : ∀ j, x j < p) (a b : ℕ) {n : ℕ} (hn : 8 ∣ n) :
    (dot p a b n x : ZMod p) = -∑ j ∈ range n, (c_field a j - 32768 : ZMod p) * x (b + j) := by
  obtain ⟨n, rfl⟩ := hn
  --> ⊢ ↑(dot p a b (8 * n) x) = -∑ j ∈ range (8 * n), (↑(c_field a j) - 32768) * ↑(x (b + j))
  rw [dot, n.mul_div_cancel_left (by omega), sum_congr (s₁ := range n) rfl
    (g := fun w => 524288 * p - ∑ j ∈ range 8, c_field a (8 * w + j) * x (b + (8 * w + j)))]
  --> ⊢ ↑(32768 * ∑ j ∈ range (8 * n), x (b + j) + ∑ w ∈ range n, (524288 * p - ∑ j ∈ range 8, c_field a (8 * w + j) * x (b + (8 * w + j)))) = …
  · have e (w) : ∑ j ∈ range 8, c_field a (8 * w + j) * x (b + (8 * w + j)) ≤ 524288 * p :=
      (sum_le_card_nsmul _ _ _ fun _ _ => Nat.mul_le_mul (field_lt ..).le (hx _).le).trans (by rw [card_range, smul_eq_mul]; /-> w : ℕ  ⊢ 8 * (65536 * p) ≤ 524288 * p -/ omega)
    push_cast [e, ZMod.natCast_self, mul_zero, sub_mul, sum_sub_distrib, sum_blocks, mul_sum, sum_const_zero]
    --> ⊢ ∑ x_1 ∈ range n, ∑ x_2 ∈ range 8, 32768 * ↑(x (b + (8 * x_1 + x_2))) + (0 - ∑ x_1 ∈ range n, ∑ x_2 ∈ range 8, ↑(c_field a (8 * x_1 + x_2)) * ↑(x (b + (8 * x_1 + x_2)))) = -(∑ k ∈ range n, ∑ j ∈ range 8, ↑(c_field a (8 * k + j)) * ↑(x (b + (8 * k + j))) - ∑ k ∈ range n, ∑ j ∈ range 8, 32768 * ↑(x (b + (8 * k + j))))
    ring
  intro w _
  --> w : ℕ;  a✝ : w ∈ range n  ⊢ (long)
  rw [sum_congr rfl fun j h => by rw [field_eq (mem_range.1 h), ← add_assoc]]
  simp only [Nat.mod_eq_of_lt ((hx _).trans_le hp), add_right_comm _ 7]
  generalize 8 * a + _ = a, b + _ = b, c_F = F, _ * p = q
  --> F : ℕ → ℕ;  q : ℕ  ⊢ (long)
  simp [sum_range_succ, c_p2, Nat.sub_sub]

include h0 hp

#pace
theorem cast_times (h : Ready) (hr : r < c_R) (hi : i ∈ range (c_n r)) (t v : ℕ) (y : ℕ → ℕ → ℕ) :
    (times r p t y v i : ZMod p) = ∑ j ∈ range (c_n r), (mat r i j : ZMod p) * (weight r t j * y v j) := by
  obtain ⟨x, hx⟩ : ∃ x : ℕ → ℕ, ∀ z, p_weight r t (z % c_n r) p * y (z / c_n r) (z % c_n r) % p = x z := ⟨_, fun _ => rfl⟩
  have e := congrArg (Int.cast (R := ZMod p)) (mat_mul h hr (mem_range.1 hi) fun j => x (c_n r * v + j))
  --> e : ↑(∑ j ∈ range (c_n r), mat r i j * ↑(x (c_n r * v + j))) = ↑(∑ s ∈ segs r 1 (c_cls r i) 576, scale s * ∑ j ∈ range (c_sz r (c_tag s % 512)), (↑(c_field (c_ptr (c_seg s / 1048576) (c_pos r i)) j) - 32768) * ↑(x (c_n r * v + (c_start r (c_tag s % 512) + j))))
  push_cast [← add_assoc] at e
  --> e : ∑ x_1 ∈ range (c_n r), ↑(mat r i x_1) * ↑(x (c_n r * v + x_1)) = ∑ x_1 ∈ segs r 1 (c_cls r i) 576, ↑(scale x_1) * ∑ x_2 ∈ range (c_sz r (c_tag x_1 % 512)), (↑(c_field (c_ptr (c_seg x_1 / 1048576) (c_pos r i)) x_2) - 32768) * ↑(x (c_n r * v + c_start r (c_tag x_1 % 512) + x_2))
  simp only [times, hx, ZMod.natCast_mod, Nat.cast_sum]
  --> ⊢ ∑ x_1 ∈ segs r 1 (c_cls r i) 576, ↑(if ∑ x_2 ∈ range (c_sz r (c_tag x_1 % 512)), x (c_n r * v + c_start r (c_tag x_1 % 512) + x_2) = 0 then 0 else (dot p (c_ptr (c_seg x_1 / 1048576) (c_pos r i)) (c_n r * v + c_start r (c_tag x_1 % 512)) (c_sz r (c_tag x_1 % 512)) fun z => x z) % p * ((p - 1) ^ (1 - c_tag x_1 / 4194304 % 4096 % 2) * p_raised 2 (c_tag x_1 / 4194304 % 4096 / 2) p % p) % p) = …
  refine (sum_congr rfl fun s _ => ?_).trans (e.symm.trans (sum_congr rfl fun j hj => ?_))
  --> s : ℕ;  x✝ : s ∈ segs r 1 (c_cls r i) 576  ⊢ (long)
  · split_ifs with e
    --> e : ∑ x_1 ∈ range (c_sz r (c_tag s % 512)), x (c_n r * v + c_start r (c_tag s % 512) + x_1) = 0
    --> ⊢ ↑0 = ↑(scale s) * ∑ x_1 ∈ range (c_sz r (c_tag s % 512)), (↑(c_field (c_ptr (c_seg s / 1048576) (c_pos r i)) x_1) - 32768) * ↑(x (c_n r * v + c_start r (c_tag s % 512) + x_1))
    · rw [sum_eq_zero fun j hj => by rw [sum_eq_zero_iff.1 e j hj, Nat.cast_zero, mul_zero], mul_zero, Nat.cast_zero]
    --> e : ¬∑ x_1 ∈ range (c_sz r (c_tag s % 512)), x (c_n r * v + c_start r (c_tag s % 512) + x_1) = 0
    --> ⊢ ↑((dot p (c_ptr (c_seg s / 1048576) (c_pos r i)) (c_n r * v + c_start r (c_tag s % 512)) (c_sz r (c_tag s % 512)) fun z => x z) % p * ((p - 1) ^ (1 - c_tag s / 4194304 % 4096 % 2) * p_raised 2 (c_tag s / 4194304 % 4096 / 2) p % p) % p) = ↑(scale s) * ∑ x_1 ∈ range (c_sz r (c_tag s % 512)), (↑(c_field (c_ptr (c_seg s / 1048576) (c_pos r i)) x_1) - 32768) * ↑(x (c_n r * v + c_start r (c_tag s % 512) + x_1))
    push_cast [ZMod.natCast_mod, cast_raised, Nat.cast_pred h0, ZMod.natCast_self]
    --> ⊢ ↑… * ((0 - 1) ^ (1 - c_tag s / 4194304 % 4096 % 2) * 2 ^ (c_tag s / 4194304 % 4096 / 2)) = …
    rw [cast_dot hp (fun j => hx j ▸ Nat.mod_lt _ h0) _ _ (by rw [c_sz, c_hide]; split_ifs <;> omega), scale]
    --> ⊢ (-∑ j ∈ range (c_sz r (c_tag s % 512)), (↑(c_field … j) - 32768) * ↑(x (… + j))) * ((0 - 1) ^ (1 - c_tag s / 4194304 % 4096 % 2) * 2 ^ (c_tag s / 4194304 % 4096 / 2)) = ↑((-1) ^ (c_tag s / 4194304 % 4096 % 2) * 2 ^ (c_tag s / 4194304 % 4096 / 2)) * ∑ x_1 ∈ range (c_sz r (c_tag s % 512)), (↑(c_field (c_ptr (c_seg s / 1048576) (c_pos r i)) x_1) - 32768) * ↑(x (c_n r * v + c_start r (c_tag s % 512) + x_1))
    generalize _ % 4096 = e
    --> e : ℕ  ⊢ … * ((0 - 1) ^ (1 - e % 2) * 2 ^ (e / 2)) = ↑((-1) ^ (e % 2) * 2 ^ (e / 2)) * …
    obtain k | k := e.mod_two_eq_zero_or_one <;> push_cast [k] <;> ring
  --> j : ℕ;  hj : j ∈ range (c_n r)
  --> ⊢ ↑(mat r i j) * ↑(x (c_n r * v + j)) = ↑(mat r i j) * (↑(weight r t j) * ↑(y v j))
  · obtain ⟨a, b⟩ := (Nat.div_mod_unique (mem_range.1 hj).pos).2 ⟨add_comm j (_ * v), mem_range.1 hj⟩
    --> a : (c_n r * v + j) / c_n r = v;  b : (c_n r * v + j) % c_n r = j
    push_cast [← hx, a, b, cast_weight, ZMod.natCast_mod]; /-> ⊢ ↑(mat r i j) * (↑(weight r t j) * ↑(y v j)) = ↑(mat r i j) * (↑(weight r t j) * ↑(y v j)) -/ rfl

#pace
theorem eval_eq (h : Ready) (hr : r < c_R) (x : ℕ) :
    (poly r - claimed r).eval₂ (Int.castRingHom _) (x : ZMod p) = p_residue r p x - p_claimed r p x := by
  simp only [poly, claimed, column, number, eval₂_sub, eval₂_finsetSum, eval₂_mul, eval₂_C, eval₂_monomial]
  simp only [residue_eq, p_claimed, eq_intCast]
  push_cast [ZMod.natCast_mod, cast_raised, Nat.cast_pred h0, ZMod.natCast_self, zero_sub, mul_neg_one]
  rw [sum_mul]
  refine congrArg₂ _ (sum_congr rfl fun k hk => ?_) (sum_congr rfl fun _ _ => mul_rotate ..)
  --> k : ℕ;  hk : k ∈ range (c_n r)  ⊢ (long)
  rw [mul_assoc, cast_weight]
  refine congrArg _ (congrArg₂ _ ?_ ?_) <;> simp +contextual only [cast_times h0 hp h hr, hk, cast_raised, sum_mul, mul_sum, mul_assoc] <;>
    exact sum_comm

end

end DG.Mean

end

section -- AllB.Mean.Api



/-! The value of `topSum`. -/

namespace DG.Mean

open Finset Numerics Chance Cert

attribute [local irreducible] c_n c_norm c_lab c_rp c_hide p_limb p_residue p_claimed p_m

variable {r : ℕ}

/-- The assertion that doesn't use the draw. -/
def Ok (r : ℕ) : Prop :=
  letI u : ℝ := 693167423530203714894603…(129 characters)
  p_m r ≤ 10000 ∧ (∀ t < 2, ∀ i < c_n r, p_close (4294967296 * p_limb (c_c0 r + i) t 1 + p_limb (c_c0 r + i) t 0) (p_target r t i) = 1) ∧
    p_bound r + |p_claim r| < c_rp 3584 ^ 4 * 2000000000 ^ 100 ∧
    0.000000000000000005 * p_bound r + |p_claim r - u * v_kappa r * v_Z r 1| < u * |v_kappa r| * v_slack r

#pace
theorem prime_of_divisors {p : ℕ} (hp : 2000000000 ≤ p) (h : p_divisors p = 0) : p.Prime := by
  refine Nat.prime_def_le_sqrt.2 ⟨by omega, fun k hk l e => ?_⟩
  --> k : ℕ;  hk : 2 ≤ k;  l : k ≤ p.sqrt;  e : k ∣ p  ⊢ False
  have (h : 44000 ≤ k) := (Nat.mul_le_mul_right k h).trans (Nat.le_sqrt.1 l)
  --> this : 44000 ≤ k → 44000 * k ≤ p
  rw [p_divisors, sum_eq_zero_iff] at h
  --> h : ∀ i ∈ range (p / 44000), (if p % (i + 2) = 0 then 1 else 0) = 0
  simpa [hk, Nat.mod_eq_zero_of_dvd e] using h (k - 2) (mem_range.2 (by omega))

#pace
theorem coeff_zero (h : Check.Ready) (hr : r < c_R) (hm : p_m r ≤ 10000) {N i : ℕ} (hN : N = 2000000000)
    (hP : Likely fun d => ∀ i < 2, p_trial (randint (part d i) 0 (N * N)) N = 1) (hs : |((poly r - claimed r).coeff i : ℝ)| < N ^ 101) :
    (poly r - claimed r).coeff i = 0 := by
  refine coeff_eq_zero (N := N) (K := 336) (D := 20000) (k := 100) (p_agree · · = 1) (fun a => p_wait (c_hide 336) (N + a) % 336) (by omega) (by omega)
    ((natDegree_le r).trans (by omega)) (by rify; exact hs) (fun p x h1 h2 e => ?_) (lt_trans (by norm_num [hN]) hP)
  --> p x : ℕ;  h1 : N ≤ p;  h2 : p < 2 * N + 336;  e : p_agree p x = 1
  --> ⊢ Nat.Prime p ∧ Polynomial.eval₂ (Int.castRingHom (ZMod p)) (↑x) (poly r - claimed r) = 0
  obtain ⟨a, b⟩ := Check.of_one e
  --> a : p_divisors p = 0
  --> b : ∀ a < c_R / 4 + 1, ∀ b < 4, c_R ≤ 4 * a + b ∨ p_residue (4 * a + b) p x = p_claimed (4 * a + b) p x
  replace b := (b (r / 4) (by omega) (r % 4) (by omega)).resolve_left (by omega)
  --> b : p_residue (4 * (r / 4) + r % 4) p x = p_claimed (4 * (r / 4) + r % 4) p x
  rw [Nat.div_add_mod] at b
  --> b : p_residue r p x = p_claimed r p x
  exact ⟨prime_of_divisors (by omega) a, by rw [eval_eq (by omega) (by omega) h hr, b, sub_self]⟩

#pace
theorem target_nonneg (r t i : ℕ) : 0 ≤ p_target r t i := by dsimp only [p_target]; /-> ⊢ 0 ≤ if t = 0 then √(1152921504606846976 * (↑(p_count r i) * if c_norm r i = 0 then 0 else 4951760157141521099596496896 / √√(c_norm r i))) else if c_norm r i = 0 then 0 else 4951760157141521099596496896 / √√(c_norm r i) -/ positivity

#pace
theorem target_one (r i : ℕ) : p_target r 1 i = 2 ^ 92 / √√(c_norm r i) := by
  by_cases h : c_norm r i = 0 <;> norm_num [p_target, h]

#pace
theorem target_zero (r i : ℕ) : p_target r 0 i ^ 2 = 1152921504606846976 * (p_count r i * p_target r 1 i) :=
  Real.sq_sqrt (by positivity)

#pace
theorem topSum_eq {top : Fin (c_n r)} (h : (raw top).Valid) :
    loops (range (c_n r)) (Check.stored r 1) (p_target r) = (2 ^ 214) ^ 2 * (raw top).data.topSum := by
  have e1 (i j) : (raw top).S i j = Check.stored r 1 i j := by
    refine .trans ?_ (mul_div_cancel₀ _ (Check.bond_pos r (c_lab r i) (c_lab r j)).ne')
    --> ⊢ (raw top).S i j = c_bond r (c_lab r ↑i) (c_lab r ↑j) * (Check.stored r 1 ↑i ↑j / c_bond r (c_lab r ↑i) (c_lab r ↑j))
    simp only [Raw.S, raw, Check.ent, c_bond, cast_label]; rfl
  have e2 (j) : (if (raw top).data.θ ≤ (raw top).data.c j ^ 2 then 1 + ((raw top).data.lab j).sign else 0 : ℝ) = p_count r j := by
    rw [p_count, Nat.cast_ite, Nat.cast_zero]
    --> ⊢ … = if v_theta r ≤ √(c_norm r ↑j) then ↑(min 2 (c_lab r ↑j + 1 - c_H r)) else 0
    refine if_congr (iff_of_eq (congrArg _ (Real.sq_sqrt (Real.sqrt_nonneg _)))) (?_ : 1 + (Int.sign (c_lab r j - c_H r) : ℝ) = _) rfl
    --> ⊢ 1 + ↑(↑(c_lab r ↑j) - ↑(c_H r)).sign = ↑(min 2 (c_lab r ↑j + 1 - c_H r))
    have := Int.sign_trichotomy (c_lab r j - c_H r)
    --> this : (↑(c_lab r ↑j) - ↑(c_H r)).sign = 1 ∨ (↑(c_lab r ↑j) - ↑(c_H r)).sign = 0 ∨ (↑(c_lab r ↑j) - ↑(c_H r)).sign = -1
    have := @Int.sign_eq_one_iff_pos (c_lab r j - c_H r); have := @Int.sign_eq_zero_iff_zero (c_lab r j - c_H r)
    --> this✝ : (↑(c_lab r ↑j) - ↑(c_H r)).sign = 1 ↔ 0 < ↑(c_lab r ↑j) - ↑(c_H r)
    --> this : (↑(c_lab r ↑j) - ↑(c_H r)).sign = 0 ↔ ↑(c_lab r ↑j) - ↑(c_H r) = 0
    exact_mod_cast (by omega : 1 + Int.sign (c_lab r j - c_H r) = (min 2 (c_lab r j + 1 - c_H r) : ℕ))
  rw [Data.topSum, Raw.F_eq, mul_assoc (Raw.Ci _), (h.cancel _).2.1, pow_add _ 2 2, sq (_ * _)]
  --> ⊢ … = (2 ^ 214) ^ 2 * ∑ i, if (raw top).data.θ ≤ (raw top).data.c i ^ 2 then (1 + ↑((raw top).data.lab i).sign) * ((raw top).S * (raw top).Ci * ((raw top).S * (raw top).Ci) * ((raw top).S * (raw top).Ci * ((raw top).S * (raw top).Ci))) i i else 0
  simp only [← ite_zero_mul, e2, Raw.Ci, loops, sum_range, Matrix.mul_apply (N := _ * _), Matrix.mul_diagonal, sum_mul_sum]
  simp only [mul_sum, e1, target_zero, target_one]
  iterate 4 refine sum_congr rfl fun _ _ => ?_
  --> x✝⁶ : x✝⁷ ∈ univ;  x✝⁴ : x✝⁵ ∈ univ;  x✝² : x✝³ ∈ univ;  x✝ : x✝¹ ∈ univ  ⊢ (long)
  dsimp only [Raw.c, raw]; ring

#pace
theorem row_le (h : Check.Ready) (hr : r < c_R) (hM : 0 ≤ c_M r) (i) (hi : i ∈ range (c_n r)) :
    ∑ j ∈ range (c_n r), Check.stored r 1 i j ^ 2 ≤ c_norm r i := by
  simp only [h.norm hr (mem_range.1 hi), div_pow]
  --> ⊢ … ≤ ∑ x ∈ range (c_n r), Check.stored r 1 i x ^ 2 / c_bond r (c_lab r i) (c_lab r x) ^ 2
  exact sum_le_sum fun j _ => le_div_self (sq_nonneg _) (pow_pos (Check.bond_pos ..) 2)
    (pow_le_one₀ (Check.bond_pos ..).le (Real.exp_le_one_iff.2 (by rw [neg_mul, neg_nonpos]; /-> j : ℕ;  x✝ : j ∈ range (c_n r)  ⊢ 0 ≤ 11 / 20 / 2 * ((↑(c_lab r i) - ↑(c_H r) - (↑(c_lab r j) - ↑(c_H r))) ^ 2 + c_M r * ((↑(c_lab r i) - ↑(c_H r)) ^ 2 + (↑(c_lab r j) - ↑(c_H r)) ^ 2) / 4) -/ positivity)))

#pace
theorem bound (h : Check.Ready) (hr : r < c_R) (ok : Ok r)
    (hP : Likely fun d => ∀ i < 2, p_trial (randint (part d i) 0 (2000000000 * 2000000000)) 2000000000 = 1)
    {top : Fin (c_n r)} (hv : (raw top).Valid) (hM : 0 ≤ c_M r) : |(raw top).data.topSum / v_kappa r - v_Z r 1| ≤ v_slack r := by
  obtain ⟨h1, h2, h3, h4⟩ := ok
  replace h2 (t) (ht : t < 2) (i) (hi : i ∈ range (c_n r)) : 0.999999999999999999 * p_target r t i ≤ weight r t i ∧ weight r t i ≤ p_target r t i := by
    push_cast [weight]; exact Check.of_one (h2 t ht i (mem_range.1 hi))
  have k {t v} (a b c) : _ ≤ (1 - t ^ 5) * p_bound r := loops_sub_le (v := v) a b (by positivity) (target_nonneg r) (fun i => by
    have := target_nonneg r 1 i
    grw [target_zero, show p_count r i ≤ 2 by rw [p_count]; split_ifs <;> omega]; push_cast; linarith only []) (row_le h hr hM) c
  have k1 := k (by norm_num) (by norm_num) h2
  have k2 := k (v := 0) le_rfl zero_le_one fun _ _ _ _ => ⟨(zero_mul _).le, target_nonneg ..⟩
  rw [show loops _ _ 0 = (0 : ℝ) by simp only [loops, Pi.zero_apply, mul_zero, zero_mul, sum_const_zero]] at k2
  have e : c_rp 3584 ^ 4 * (poly r - claimed r).coeff (p_m r) = loops (range (c_n r)) (Check.stored r 1) (weight r · ·) - p_claim r := by
    rw [coeff_eq h hr fun j hj => mt fun e => by
      simpa only [p_target, e, if_true, Nat.cast_zero, zero_mul, mul_zero, Real.sqrt_zero, ← ge_antisymm_iff, Int.cast_eq_zero] using h2 0 two_pos j (mem_range.2 hj)]
    push_cast [loops, number, stored_eq, mul_sub, p_claim, mul_sum, add_zero]
    refine congrArg (· - _) ?_
    iterate 4 refine sum_congr rfl fun _ _ => ?_
    ring
  have q := pow_pos (rp_pos 3584) 4
  have b : 0 ≤ p_bound r := by rw [p_bound]; positivity
  rw [abs_le, topSum_eq hv] at k1 k2
  rw [coeff_zero h hr h1 rfl hP, Int.cast_zero] at e
  · have hκ : v_kappa r ≠ 0 := fun e => h4.not_ge (by rw [e, abs_zero, mul_zero, zero_mul]; positivity)
    rw [← lt_sub_iff_add_lt', abs_lt] at h4
    --> h1 : p_m r ≤ 10000;  h3 : p_bound r + |p_claim r| < c_rp 3584 ^ 4 * 2000000000 ^ 100
    --> k : ∀ {t : ℝ} {v : ℕ → ℕ → ℝ}, 0 ≤ t → t ≤ 1 → (∀ m < 2, ∀ i ∈ range (c_n r), t * p_target r m i ≤ v m i ∧ v m i ≤ p_target r m i) → |loops (range (c_n r)) (Check.stored r 1) (p_target r) - loops (range (c_n r)) (Check.stored r 1) v| ≤ (1 - t ^ 5) * p_bound r
    --> k1 : (-((1 - 0.999999999999999999 ^ 5) * p_bound r) ≤ (2 ^ 214) ^ 2 * (raw top).data.topSum - loops (range (c_n r)) (Check.stored r 1) fun m i => ↑(weight r m i)) ∧ ((2 ^ 214) ^ 2 * (raw top).data.topSum - loops (range (c_n r)) (Check.stored r 1) fun m i => ↑(weight r m i)) ≤ (1 - 0.999999999999999999 ^ 5) * p_bound r
    --> k2 : -((1 - 0 ^ 5) * p_bound r) ≤ (2 ^ 214) ^ 2 * (raw top).data.topSum - 0 ∧ (2 ^ 214) ^ 2 * (raw top).data.topSum - 0 ≤ (1 - 0 ^ 5) * p_bound r
    --> e : c_rp 3584 ^ 4 * 0 = (loops (range (c_n r)) (Check.stored r 1) fun x1 x2 => ↑(weight r x1 x2)) - p_claim r
    --> q : 0 < c_rp 3584 ^ 4
    rw [div_sub' hκ, abs_div, div_le_iff₀ (by positivity), abs_le]
    --> ⊢ -(v_slack r * |v_kappa r|) ≤ (raw top).data.topSum - v_kappa r * v_Z r 1 ∧ (raw top).data.topSum - v_kappa r * v_Z r 1 ≤ v_slack r * |v_kappa r|
    constructor <;> linarith only [e, b, k1.1, k1.2, h4.1, h4.2]
  rw [← lt_sub_iff_add_lt', abs_lt] at h3
  rw [← mul_lt_mul_iff_right₀ (abs_pos_of_pos q), ← abs_mul, e, abs_lt, abs_of_pos q, Nat.cast_ofNat]
  constructor <;> linarith only [b, k1.1, k1.2, k2.1, k2.2, h3.1, h3.2]

end DG.Mean

end

section -- AllB.Run.Dither


/-! Rounding to a randomly shifted grid is the same as adding uniform noise, after a change of the draw. -/

namespace DG.Check

open Numerics MeasureTheory Chance Function

attribute [local irreducible] c_fmt c_n c_T c_cfg c_rung c_input c_inp c_nJ

noncomputable section

def wrap (x : ℝ) : unitInterval := ⟨Int.fract x, unitInterval.fract_mem x⟩

#pace
@[fun_prop] theorem measurable_wrap : Measurable wrap := measurable_fract.subtype_mk

#pace
theorem map_wrap (a : ℝ) : (volume.map fun u : unitInterval => wrap (u - a)) = volume := by
  have h := UnitAddCircle.measurePreserving_mk 0
  --> h : MeasurePreserving QuotientAddGroup.mk (volume.restrict (Set.Ioc 0 (0 + 1))) volume
  rw [zero_add, restrict_Ioc_eq_restrict_Icc] at h
  --> h : MeasurePreserving QuotientAddGroup.mk (volume.restrict (Set.Icc 0 1)) volume
  have m : Measurable fun x : UnitAddCircle => wrap (AddCircle.equivIco 1 0 x) :=
    measurable_wrap.comp (AddCircle.measurableEquivIco 1 0).measurable.subtype_val
  have e (a : ℝ) := have k := (measurePreserving_sub_right _ (a : UnitAddCircle)).comp (h.comp unitInterval.measurePreserving_coe)
    ((m.measurePreserving _).comp k).map_eq
  --> e : ∀ (a : ℝ), Measure.map ((fun x => wrap ↑((AddCircle.equivIco 1 0) x)) ∘ (fun x => x - ↑a) ∘ QuotientAddGroup.mk ∘ Subtype.val) volume = Measure.map (fun x => wrap ↑((AddCircle.equivIco 1 0) x)) volume
  simp only [comp_def, ← AddCircle.coe_sub, AddCircle.coe_equivIco_mk_apply, div_one, mul_one,
    show ∀ x, wrap (Int.fract x) = wrap x by simp [wrap]] at e
  --> e : ∀ (a : ℝ), Measure.map (fun x => wrap (↑x - a)) volume = …
  rw [e, ← e 0]
  --> ⊢ Measure.map (fun x => wrap (↑x - 0)) volume = volume
  refine (Measure.map_congr ((volume.ae_ne 1).mono fun u hu => Subtype.ext ?_)).trans Measure.map_id
  --> u : { x // x ∈ unitInterval };  hu : u ≠ 1  ⊢ ↑(wrap (↑u - 0)) = ↑(id u)
  simpa [wrap] using And.intro u.2.1 (u.2.2.lt_of_ne (unitInterval.coe_ne_one.2 hu))

#pace
theorem law_update (k : List ℕ × ℕ) : MeasurePreserving (fun p : Draw × _ => update p.1 k p.2) (law.prod volume) law := by
  refine ⟨measurable_update', Measure.eq_infinitePi _ fun s t ht => ?_⟩
  --> s : Finset (List ℕ × ℕ);  t : List ℕ × ℕ → Set ↑unitInterval
  --> ht : ∀ (i : List ℕ × ℕ), MeasurableSet (t i)
  --> ⊢ (Measure.map (fun p => update p.1 k p.2) (law.prod volume)) ((↑s).pi t) = ∏ i ∈ s, volume (t i)
  have e : (fun p : Draw × _ => update p.1 k p.2) ⁻¹' .pi s t = Set.pi (s.erase k) t ×ˢ if k ∈ s then t k else .univ := by
    ext p
    --> p : Draw × ↑unitInterval
    --> ⊢ p ∈ (fun p => update p.1 k p.2) ⁻¹' (↑s).pi t ↔ p ∈ (↑(s.erase k)).pi t ×ˢ if k ∈ s then t k else Set.univ
    refine (forall_update_iff _ fun l u => l ∈ s → u ∈ t l).trans ?_
    --> ⊢ ((k ∈ s → p.2 ∈ t k) ∧ ∀ (x : List ℕ × ℕ), x ≠ k → x ∈ s → p.1 x ∈ t x) ↔ …
    simp [and_comm (a := k ∈ s → _), -Prod.forall, -Finset.coe_erase]
  --> e : (fun p => update p.1 k p.2) ⁻¹' (↑s).pi t = (↑(s.erase k)).pi t ×ˢ if k ∈ s then t k else Set.univ
  rw [Measure.map_apply measurable_update' (.pi s.countable_toSet fun _ _ => ht _), e, Measure.prod_prod, law,
    Measure.infinitePi_pi _ fun _ _ => ht _]
  --> ⊢ (∏ i ∈ s.erase k, volume (t i)) * volume (if k ∈ s then t k else Set.univ) = ∏ i ∈ s, volume (t i)
  split_ifs with h
  --> h : k ∈ s  ⊢ (∏ i ∈ s.erase k, volume (t i)) * volume (t k) = ∏ i ∈ s, volume (t i)
  exacts [s.prod_erase_mul _ h, by simp [h]]

#pace
theorem law_wrap (k : List ℕ × ℕ) {g : Draw → ℝ} (hm : Measurable g) (hg : ∀ d u, g (update d k u) = g d) :
    MeasurePreserving (fun d => update d k (wrap (d k - g d))) law law := by
  refine (law_update k).of_semiconj ((MeasurePreserving.id law).skew_product (g := fun d u => wrap (u.1 - g d)) (by fun_prop)
    (.of_forall fun _ => map_wrap _)) (fun p => by simp [hg]) (by fun_prop)

#pace
theorem law_triangular (S : Finset (List ℕ × ℕ)) {g : List ℕ × ℕ → Draw → ℝ} (hm : ∀ k, Measurable (g k))
    (hg : ∀ l ∈ S, ∀ k, k.2 ≤ l.2 → ∀ d u, g k (update d l u) = g k d) :
    MeasurePreserving (fun d k => if k ∈ S then wrap (d k - g k d) else d k) law law := by
  induction S using Finset.induction_on_max_value (Prod.snd (α := List ℕ) (β := ℕ)) with
  --> ⊢ MeasurePreserving (fun d k => if k ∈ ∅ then wrap (↑(d k) - g k d) else d k) law law
  | empty => exact .id _
  | insert l S hl le ih =>
    --> l : List ℕ × ℕ;  hl : l ∉ S;  le : ∀ x ∈ S, x.2 ≤ l.2
    --> ⊢ MeasurePreserving (fun d k => if k ∈ insert l S then wrap (↑(d k) - g k d) else d k) law law
    rw [Finset.forall_mem_insert] at hg
    convert (ih hg.2).comp (law_wrap l (hm l) (hg.1 l le_rfl)) using 3 with d k
    --> d : Draw;  k : List ℕ × ℕ
    --> ⊢ (if k ∈ insert l S then wrap (↑(d k) - g k d) else d k) = ((fun d k => if k ∈ S then wrap (↑(d k) - g k d) else d k) ∘ fun d => update d l (wrap (↑(d l) - g l d))) d k
    obtain rfl | h := eq_or_ne k l
    --> hl : k ∉ S;  le : ∀ x ∈ S, x.2 ≤ k.2
    --> ⊢ (if k ∈ insert k S then wrap (↑(d k) - g k d) else d k) = (… ∘ fun d => update d k (wrap (↑(d k) - g k d))) d k
    · simp [hl]
    --> h : k ≠ l
    · simp +contextual [h, fun h => hg.1 k (le k h)]

#pace
@[fun_prop] theorem measurable_cast_floor : Measurable fun x : ℝ => (⌊x⌋ : ℝ) := .comp .of_discrete Int.measurable_floor

def round (M x : ℕ) (y : ℝ) : ℝ := M * ⌊(y + 2 ^ 31 - x) / M + 1 / 2⌋ + x - 2 ^ 31

def offset (M : ℕ) (y : ℝ) : ℝ := (⌊y - M / 2⌋ + 1 + 2 ^ 31) / M

#pace
theorem measurable_offset (M : ℕ) {f : Draw → ℝ} (h : Measurable f) : Measurable fun d => offset M (f d) := by unfold offset; /-> ⊢ Measurable fun d => (↑⌊f d - ↑M / 2⌋ + 1 + 2 ^ 31) / ↑M -/ fun_prop

#pace
theorem round_noise {M : ℕ} (hM : 0 < (M : ℝ)) (d : Draw) (j : ℕ) (y : ℝ) :
    ∃ ρ : ℝ, |ρ| ≤ 1 ∧ round M (randint d j M) y = y + M * (Int.fract (uniform d j - offset M y) - 1 / 2) + ρ := by
  have n1 := Nat.floor_le (mul_nonneg hM.le (uniform_mem d j).1)
  --> n1 : ↑⌊↑M * uniform d j⌋₊ ≤ ↑M * uniform d j
  have n2 := Nat.lt_floor_add_one (M * uniform d j)
  --> n2 : ↑M * uniform d j < ↑⌊↑M * uniform d j⌋₊ + 1
  rw [← Nat.div_add_mod ⌊_⌋₊ M, ← randint, Nat.cast_add, Nat.cast_mul] at n1 n2
  --> n1 : ↑M * ↑(⌊↑M * uniform d j⌋₊ / M) + ↑(randint d j M) ≤ ↑M * uniform d j
  --> n2 : ↑M * uniform d j < ↑M * ↑(⌊↑M * uniform d j⌋₊ / M) + ↑(randint d j M) + 1
  generalize randint d j M = x, uniform d j = u at *
  --> x : ℕ;  u : ℝ;  n1 : ↑M * ↑(⌊↑M * u⌋₊ / M) + ↑x ≤ ↑M * u
  --> n2 : ↑M * u < ↑M * ↑(⌊↑M * u⌋₊ / M) + ↑x + 1
  --> ⊢ ∃ ρ, |ρ| ≤ 1 ∧ round M x y = y + ↑M * (Int.fract (u - offset M y) - 1 / 2) + ρ
  generalize ⌊M * u⌋₊ / M = a at *
  --> a : ℕ;  n1 : ↑M * ↑a + ↑x ≤ ↑M * u;  n2 : ↑M * u < ↑M * ↑a + ↑x + 1
  rw [round, offset, div_add' _ _ _ hM.ne']
  --> ⊢ ∃ ρ, |ρ| ≤ 1 ∧ ↑M * ↑⌊(y + 2 ^ 31 - ↑x + 1 / 2 * ↑M) / ↑M⌋ + ↑x - 2 ^ 31 = y + ↑M * (Int.fract (u - (↑⌊y - ↑M / 2⌋ + 1 + 2 ^ 31) / ↑M) - 1 / 2) + ρ
  generalize hk : ⌊_ / (M : ℝ)⌋ = k, hl : ⌊y - _⌋ = l
  --> k l : ℤ;  hk : ⌊(y + 2 ^ 31 - ↑x + 1 / 2 * ↑M) / ↑M⌋ = k;  hl : ⌊y - ↑M / 2⌋ = l
  --> ⊢ ∃ ρ, |ρ| ≤ 1 ∧ ↑M * ↑k + ↑x - 2 ^ 31 = y + ↑M * (Int.fract (u - (↑l + 1 + 2 ^ 31) / ↑M) - 1 / 2) + ρ
  rw [Int.floor_eq_iff] at hk hl
  --> hk : ↑k ≤ (y + 2 ^ 31 - ↑x + 1 / 2 * ↑M) / ↑M ∧ (y + 2 ^ 31 - ↑x + 1 / 2 * ↑M) / ↑M < ↑k + 1
  --> hl : ↑l ≤ y - ↑M / 2 ∧ y - ↑M / 2 < ↑l + 1
  rw [le_div_iff₀ hM, div_lt_iff₀ hM] at hk
  --> hk : ↑k * ↑M ≤ y + 2 ^ 31 - ↑x + 1 / 2 * ↑M ∧ y + 2 ^ 31 - ↑x + 1 / 2 * ↑M < (↑k + 1) * ↑M
  have b : l < M * k + x - 2 ^ 31 ∧ M * k + x - 2 ^ 31 < l + 1 + M := by
    rify; /-> ⊢ ↑l < ↑M * ↑k + ↑x - 2 ^ 31 ∧ ↑M * ↑k + ↑x - 2 ^ 31 < ↑l + 1 + ↑M -/ exact ⟨by linarith only [hk.2, hl.1], by linarith only [hk.1, hl.2]⟩
  simp only [Int.lt_iff_add_one_le] at b
  --> b : l + 1 ≤ ↑M * k + ↑x - 2 ^ 31 ∧ ↑M * k + ↑x - 2 ^ 31 + 1 ≤ l + 1 + ↑M
  rify at b
  --> b : ↑l + 1 ≤ ↑M * ↑k + ↑x - 2 ^ 31 ∧ ↑M * ↑k + ↑x - 2 ^ 31 + 1 ≤ ↑l + 1 + ↑M
  rw [← Int.fract_add_intCast _ (k - a), show u - (l + 1 + 2 ^ 31) / M + (k - a : ℤ) = (M * (u + k - a) - (l + 1 + 2 ^ 31)) / M by
    push_cast; field, Int.fract_eq_self.2 ⟨div_nonneg (by linarith only [b.1, n1]) hM.le, (div_lt_one hM).2 (by linarith only [b.2, n2])⟩]
  --> ⊢ ∃ ρ, |ρ| ≤ 1 ∧ ↑M * ↑k + ↑x - 2 ^ 31 = y + ↑M * ((↑M * (u + ↑k - ↑a) - (↑l + 1 + 2 ^ 31)) / ↑M - 1 / 2) + ρ
  exact ⟨M * a + x - M * u + (l + 1 - y + M / 2), abs_le.2 ⟨by linarith only [n2, hl.2], by linarith only [n1, hl.1]⟩, by field⟩

def unit (f : ℕ) : ℝ := c_rp (3584 + f % 1024)

def next (e : ℕ) (d : Draw) (t i : ℕ) (y : ℝ) : ℝ :=
  letI f := c_fmt e t (c_cls (c_rung e) i)
  if f = 0 then y else round (c_modulus f) (randint d (t * c_n (c_rung e) + i) (c_modulus f)) (y / unit f) * unit f

def Exact (d : Draw) (J : ℕ) (x : ℕ → ℕ → ℝ) : Prop := ∀ t < c_T (c_cfg J), ∀ i < c_n (c_rung (c_cfg J)),
  x t i = next (c_cfg J) (part d (J + 1)) t i (stage (c_cfg J) (input d J) x t i)

/-- Stage `t` before it is rounded. -/
def ideal (e : ℕ) (g : ℕ → ℝ) (d : Draw) (t : ℕ) : ℕ → ℝ :=
  stage e g (fun s j => if s < t then next e d s j (ideal e g d s j) else 0) t
termination_by t

variable {e t i J : ℕ} {g : ℕ → ℝ} {x y : ℕ → ℕ → ℝ} {d d' : Draw}

#pace
theorem stage_congr (h : ∀ s < t, ∀ j < c_n (c_rung e), x s j = y s j) : stage e g x t = stage e g y t :=
  funext fun _ => congrArg _ (Finset.sum_congr rfl fun _ _ => Finset.sum_congr rfl fun j hj => congrArg _ <|
    if_ctx_congr .rfl (fun _ => rfl) fun _ => if_ctx_congr .rfl (fun _ => h _ (by omega) j (Finset.mem_range.1 hj)) fun _ => rfl)

#pace
theorem Exact.ideal (h : Exact d J x) (ht : t < c_T (c_cfg J)) :
    stage (c_cfg J) (input d J) x t = ideal (c_cfg J) (input d J) (part d (J + 1)) t := by
  induction t using Nat.strong_induction_on with | _ t ih
  --> ih : ∀ m < t, m < c_T (c_cfg J) → stage (c_cfg J) (input d J) x m = Check.ideal (c_cfg J) (input d J) (part d (J + 1)) m
  rw [Check.ideal]
  --> ⊢ stage (c_cfg J) (input d J) x t = stage (c_cfg J) (input d J) (fun s j => if s < t then next (c_cfg J) (part d (J + 1)) s j (Check.ideal (c_cfg J) (input d J) (part d (J + 1)) s j) else 0) t
  exact stage_congr fun s hs j hj => by rw [if_pos hs, h s (hs.trans ht) j hj, ih s hs (hs.trans ht)]

#pace
theorem index_lt {n s : ℕ} (hs : s < t) (hi : i < n) : s * n + i < t * n := by linarith [Nat.mul_le_mul_right n (Nat.add_one_le_of_lt hs)]

#pace
theorem index_eq {n : ℕ} (hi : i < n) : (t * n + i) / n = t ∧ (t * n + i) % n = i :=
  (Nat.div_mod_unique hi.pos).2 ⟨by ring, hi⟩

#pace
theorem ideal_congr (h : ∀ j < t * c_n (c_rung e), uniform d j = uniform d' j) : ideal e g d t = ideal e g d' t := by
  induction t using Nat.strong_induction_on with | _ t ih
  --> ih : ∀ m < t, (∀ j < m * c_n (c_rung e), uniform d j = uniform d' j) → ideal e g d m = ideal e g d' m
  rw [ideal, ideal]
  --> ⊢ stage e g (fun s j => if s < t then next e d s j (ideal e g d s j) else 0) t = stage e g (fun s j => if s < t then next e d' s j (ideal e g d' s j) else 0) t
  exact stage_congr fun s hs j hj => by simp only [ih s hs fun j hj => h j (index_lt hs (Nat.pos_of_lt_mul_left hj) |>.trans' hj), next, randint, h _ (index_lt hs hj)]

#pace
theorem measurable_ideal {g : Draw → ℕ → ℝ} (hg : ∀ j, Measurable (g · j)) (e J t i : ℕ) :
    Measurable fun d => ideal e (g d) (part d J) t i := by
  induction t using Nat.strong_induction_on generalizing i with | _ t ih
  --> ih : ∀ m < t, ∀ (i : ℕ), Measurable fun d => ideal e (g d) (part d J) m i
  have k {p : Prop} [Decidable p] {f g : Draw → ℝ} (a : p → Measurable f) (b : Measurable g) :
    Measurable fun d => if p then f d else g d := by split_ifs with h; /-> h : p  ⊢ Measurable fun d => f d -/ exacts [a h, b]
  unfold ideal
  --> ⊢ Measurable fun d => stage e (g d) (fun s j => if s < t then next e (part d J) s j (ideal e (g d) (part d J) s j) else 0) t i
  refine k (fun _ => measurable_const) (Finset.measurable_sum _ fun _ _ => Finset.measurable_sum _ fun j _ => .const_mul
    (k (fun _ => hg j) (k (fun _ => k (fun hs => k (fun _ => ih _ hs j) ?_) measurable_const) measurable_const)) _)
  --> x✝² : x✝³ ∈ Finset.range (c_terms e t);  j : ℕ;  x✝¹ : j ∈ Finset.range (c_n (c_rung e))
  --> x✝ : c_back e t x✝³ ≤ t;  hs : t - c_back e t x✝³ < t
  --> ⊢ Measurable fun d => round (c_modulus (c_fmt e (t - c_back e t x✝³) (c_cls (c_rung e) j))) (randint (part d J) ((t - c_back e t x✝³) * c_n (c_rung e) + j) (c_modulus (c_fmt e (t - c_back e t x✝³) (c_cls (c_rung e) j)))) (ideal e (g d) (part d J) (t - c_back e t x✝³) j / unit (c_fmt e (t - c_back e t x✝³) (c_cls (c_rung e) j))) * unit (c_fmt e (t - c_back e t x✝³) (c_cls (c_rung e) j))
  have := ih _ hs j
  --> this : Measurable fun d => ideal e (g d) (part d J) (t - c_back e t x✝³) j
  unfold round
  --> ⊢ Measurable fun d => (↑… * ↑⌊(… / … + 2 ^ 31 - ↑(randint (part d J) ((t - c_back e t x✝³) * c_n (c_rung e) + j) (c_modulus …))) / ↑(c_modulus (c_fmt e (t - c_back e t x✝³) (c_cls (c_rung e) j))) + 1 / 2⌋ + ↑(randint (part d J) ((t - c_back e t x✝³) * c_n (c_rung e) + j) (c_modulus (c_fmt e (t - c_back e t x✝³) (c_cls (c_rung e) j)))) - 2 ^ 31) * unit (c_fmt e (t - c_back e t x✝³) (c_cls (c_rung e) j))
  fun_prop

#pace
theorem input_congr (h : part d 0 = part d' 0) : input d = input d' := by unfold input; /-> ⊢ (fun J i => ↑(c_input (part d 0) (c_inp J i)) / 2 ^ 44 - 8) = fun J i => ↑(c_input (part d' 0) (c_inp J i)) / 2 ^ 44 - 8 -/ rw [h]

#pace
theorem modulus_eq (f : ℕ) : c_modulus f = 4294967296 * 2 ^ (16 - f / 1024) := by simp [c_modulus, c_p2]

#pace
theorem Ready.dither (h : Ready) (hm : ∀ p, Measurable (c_input · p)) : ∃ T, MeasurePreserving T law law ∧
    ∀ d, part (T d) 0 = part d 0 ∧ ∀ J < c_nJ, c_cfg J < c_nE → ∀ x, Exact d J x → IsRun c_amp (T d) J x := by
  let N (J : ℕ) := c_n (c_rung (c_cfg J))
  obtain ⟨S, hS⟩ : ∃ S : Finset _, ∀ k, k ∈ S ↔ ∃ J < c_nJ, ∃ j < c_T (c_cfg J) * N J, ([J + 1], j) = k :=
    ⟨.biUnion (.range c_nJ) fun J => .image ([J + 1], ·) (.range (c_T (c_cfg J) * N J)), by simp [-Prod.forall]⟩
  --> S : Finset (List ℕ × ℕ)
  --> hS : ∀ (k : List ℕ × ℕ), k ∈ S ↔ ∃ J < c_nJ, ∃ j < c_T (c_cfg J) * N J, ([J + 1], j) = k
  let g (J j : ℕ) (d : Draw) := letI f := c_fmt (c_cfg J) (j / N J) (c_cls (c_rung (c_cfg J)) (j % N J))
    offset (c_modulus f) (ideal (c_cfg J) (input d J) (part d (J + 1)) (j / N J) (j % N J) / unit f)
  refine ⟨_, law_triangular S (g := fun k => g (k.1.headI - 1) k.2) (fun k => ?_) fun l hl k hk d u => ?_, fun d =>
    (and_iff_left_of_imp fun h0 J hJ he x hx t ht i hi => ?_).2 (funext fun k => if_neg (by simp [hS]))⟩
  --> k : List ℕ × ℕ  ⊢ Measurable (g (k.1.headI - 1) k.2)
  · exact measurable_offset _ ((measurable_ideal (fun j => by unfold input; fun_prop) ..).div_const _)
  --> u : ↑unitInterval  ⊢ g (k.1.headI - 1) k.2 (update d l u) = g (k.1.headI - 1) k.2 d
  · obtain ⟨_, -, j, -, rfl⟩ := (hS l).1 hl
    --> w✝ j : ℕ;  hl : ([w✝ + 1], j) ∈ S;  hk : k.2 ≤ ([w✝ + 1], j).2
    --> ⊢ g (k.1.headI - 1) k.2 (update d ([w✝ + 1], j) u) = g (k.1.headI - 1) k.2 d
    simp only [g]
    rw [ideal_congr (d' := part d (k.1.headI - 1 + 1)) fun i hi => by simp [uniform, part, (hi.trans_le (Nat.div_mul_le_self ..) |>.trans_le hk).ne]]
    rfl
  --> d : Draw
  --> h0 : part (fun k => if k ∈ S then wrap (↑(d k) - g (k.1.headI - 1) k.2 d) else d k) 0 = part d 0
  --> J : ℕ;  hJ : J < c_nJ;  he : c_cfg J < c_nE;  x : ℕ → ℕ → ℝ;  hx : Exact d J x;  t : ℕ
  --> ht : t < c_T (c_cfg J);  i : ℕ;  hi : i < c_n (c_rung (c_cfg J))
  --> ⊢ ∃ ρ, |ρ| ≤ 1 / ↑(c_prec (c_cfg J)) ∧ x t i = stage (c_cfg J) (input (fun k => if k ∈ S then wrap (↑(d k) - g (k.1.headI - 1) k.2 d) else d k) J) x t i + c_amp (c_cfg J) t i * (noise (fun k => if k ∈ S then wrap (↑(d k) - g (k.1.headI - 1) k.2 d) else d k) J t i + ρ)
  obtain ⟨hr, p0, p⟩ := h.prog _ he
  --> hr : c_rung (c_cfg J) < c_R;  p0 : 0 < c_prec (c_cfg J)
  --> p : ∀ t < c_T (c_cfg J), 0 < c_terms (c_cfg J) t ∧ (∀ k < c_terms (c_cfg J) t, c_termOk (c_cfg J) t k = 1) ∧ ∀ c < c_K (c_rung (c_cfg J)), c_prec (c_cfg J) ≤ c_modulus (c_fmt (c_cfg J) t c)
  replace p := (p t ht).2.2 _ (h.state hr hi).1.1
  --> p : c_prec (c_cfg J) ≤ c_modulus (c_fmt (c_cfg J) t (c_cls (c_rung (c_cfg J)) i))
  rw [input_congr h0, hx t ht i hi, next, c_amp, noise, uniform, part]
  simp only [if_pos ((hS _).2 ⟨J, hJ, _, index_lt ht hi, rfl⟩), g, N, List.headI, Nat.add_sub_cancel, index_eq hi, ← hx.ideal ht]
  generalize c_fmt .. = f, stage .. = y at p ⊢
  --> f : ℕ;  y : ℝ;  p : c_prec (c_cfg J) ≤ c_modulus f
  --> ⊢ ∃ ρ, |ρ| ≤ 1 / ↑(c_prec (c_cfg J)) ∧ (if f = 0 then y else round (c_modulus f) (randint (part d (J + 1)) (t * c_n (c_rung (c_cfg J)) + i) (c_modulus f)) (y / unit f) * unit f) = y + (if f = 0 then 0 else ↑(c_modulus f) * c_rp (3584 + f % 1024)) * (↑(wrap (↑(d ([J + 1], t * c_n (c_rung (c_cfg J)) + i)) - offset (c_modulus f) (y / unit f))) - 1 / 2 + ρ)
  split_ifs
  --> h✝ : f = 0  ⊢ ∃ ρ, |ρ| ≤ 1 / ↑(c_prec (c_cfg J)) ∧ y = y + 0 * …
  · exact ⟨0, by simp⟩
  --> h✝ : ¬f = 0  ⊢ ∃ ρ, |ρ| ≤ 1 / ↑(c_prec (c_cfg J)) ∧ … = y + … * …
  have hM : (0 : ℝ) < c_modulus f := mod_cast p0.trans_le p
  have : 0 < unit f := by unfold unit c_rp; /-> ⊢ 0 < 2 ^ (3584 + f % 1024 - 4096) / 2 ^ (4096 - (3584 + f % 1024)) -/ positivity
  obtain ⟨ρ, a, b⟩ := round_noise hM (part d (J + 1)) (t * N J + i) (y / unit f)
  --> ρ : ℝ;  a : |ρ| ≤ 1
  --> b : round (c_modulus f) (randint (part d (J + 1)) (t * N J + i) (c_modulus f)) (y / unit f) = y / unit f + ↑(c_modulus f) * (Int.fract (uniform (part d (J + 1)) (t * N J + i) - offset (c_modulus f) (y / unit f)) - 1 / 2) + ρ
  refine ⟨ρ / c_modulus f, by grw [abs_div, a, abs_of_pos hM, ← p], ?_⟩
  --> ⊢ … = y + … * (… + ρ / ↑(c_modulus f))
  rw [b, ← unit]
  --> ⊢ (y / unit f + ↑(c_modulus f) * (Int.fract (uniform (part d (J + 1)) (t * N J + i) - offset (c_modulus f) (y / unit f)) - 1 / 2) + ρ) * unit f = y + ↑(c_modulus f) * unit f * …
  simp only [wrap, uniform, part, N]
  --> ⊢ (y / unit f + ↑(c_modulus f) * (Int.fract … - 1 / 2) + ρ) * unit f = y + ↑(c_modulus f) * unit f * (Int.fract (↑(d ([J + 1], t * c_n (c_rung (c_cfg J)) + i)) - offset (c_modulus f) (y / unit f)) - 1 / 2 + ρ / ↑(c_modulus f))
  field_simp
  --> ⊢ y * 2 + unit f * ↑(c_modulus f) * (… * 2 - 1) + unit f * 2 * ρ = y * 2 + unit f * (↑(c_modulus f) * (… * 2 - 1) + 2 * ρ)
  ring

end

end DG.Check

end

section -- AllB.Run.Arith


/-! Rounding errors of the fixed-point arithmetic. -/

namespace DG.Check

open Finset Numerics

attribute [local irreducible] c_me c_mh c_cr c_seg c_floor

@[irreducible] noncomputable def p2 (k : ℤ) : ℝ := 2 ^ k

#pace
theorem p2_pos (k : ℤ) : 0 < p2 k := by rw [p2]; positivity

#pace
theorem p2_nat (k : ℕ) : 2 ^ k = p2 k := by rw [p2, zpow_natCast]

#pace
theorem p2_mul (a b : ℤ) : p2 a * p2 b = p2 (a + b) := by rw [p2, p2, p2, zpow_add₀ two_ne_zero]

#pace
theorem p2_div (a b : ℕ) {c : ℤ} (h : a - b = c) : p2 c = 2 ^ a / 2 ^ b := by
  rw [← h, p2, zpow_sub₀ two_ne_zero, zpow_natCast, zpow_natCast]

#pace
theorem rp_eq (k : ℕ) : c_rp k = p2 (k - 4096) := (p2_div _ _ (by omega)).symm

#pace
theorem power_eq (k : ℕ) : c_power k = (-1) ^ (k % 2) * p2 ((k / 2 : ℕ) - 4096) := by
  obtain h | h := k.mod_two_eq_zero_or_one <;> simp [c_power, h, rp_eq]

#pace
theorem power_shift {a f : ℕ} (b k o : ℕ) (h : a + 2 * (28 + f % 1024) = b + 2 * (k + o % 1024)) :
    c_power a * (2 ^ 28 * unit f) = c_power b * (2 ^ k * unit o) := by
  simp only [power_eq, unit, rp_eq, p2_nat, mul_assoc, p2_mul]
  --> ⊢ (-1) ^ (a % 2) * p2 (↑(a / 2) - 4096 + (↑28 + (↑(3584 + f % 1024) - 4096))) = (-1) ^ (b % 2) * p2 (↑(b / 2) - 4096 + (↑k + (↑(3584 + o % 1024) - 4096)))
  exact congr((-1) ^ $(by omega) * p2 $(by omega))

#pace
theorem cast_dist (x y : ℕ) : ((max x y - min x y : ℕ) : ℝ) = |(x - y : ℝ)| := by
  rw [Nat.cast_sub min_le_max, Nat.cast_max, Nat.cast_min, max_sub_min_eq_abs']

#pace
theorem div_near (a b : ℕ) : (a / b : ℕ) ≤ (a / b : ℝ) ∧ (a / b : ℝ) < (a / b : ℕ) + 1 :=
  (Nat.floor_eq_iff (by positivity)).1 (Nat.floor_div_eq_div a b)

#pace
theorem mulHi_eq (x m : ℕ) : c_mulHi x m = x * m / 2 ^ 64 := by
  have h (W) : x * m = W * W * (x / W * (m / W)) + W * (x / W * (m % W) + x % W * (m / W)) + x % W * (m % W) := by
    conv_lhs => rw [← x.div_add_mod W, ← m.div_add_mod W]
    --> ⊢ (W * (x / W) + x % W) * (W * (m / W) + m % W) = …
    ring
  replace h := h 4294967296
  --> h : x * m = 4294967296 * 4294967296 * (x / 4294967296 * (m / 4294967296)) + 4294967296 * (x / 4294967296 * (m % 4294967296) + x % 4294967296 * (m / 4294967296)) + x % 4294967296 * (m % 4294967296)
  simp only [c_mulHi]
  --> ⊢ x / 4294967296 * (m / 4294967296) + (x / 4294967296 * (m % 4294967296) + x % 4294967296 * (m % 4294967296) / 4294967296) / 4294967296 + (x % 4294967296 * (m / 4294967296) + (x / 4294967296 * (m % 4294967296) + x % 4294967296 * (m % 4294967296) / 4294967296) % 4294967296) / 4294967296 = x * m / 2 ^ 64
  generalize x / _ * (m / _) = a, x / _ * (m % _) = b, x % _ * (m / _) = c, x % _ * (m % _) = d at *
  --> a b c d : ℕ;  h : x * m = 4294967296 * 4294967296 * a + 4294967296 * (b + c) + d
  --> ⊢ a + (b + d / 4294967296) / 4294967296 + (c + (b + d / 4294967296) % 4294967296) / 4294967296 = x * m / 2 ^ 64
  omega

#pace
theorem shifts_eq {z m s : ℕ} (t : ℕ) (hz : z < c_p2 (63 - min s 63)) (hm : m ≤ 2 ^ 64) :
    z * c_p2 (min s 63) * m / 2 ^ 64 / c_p2 (min t 63) = z * 2 ^ s * m / 2 ^ (64 + t) := by
  have h := Nat.mul_lt_mul_of_lt_of_le (Nat.mul_lt_mul_of_pos_right hz (min s 63).two_pow_pos) hm (by omega)
  --> h : z * 2 ^ min s 63 * m < c_p2 (63 - min s 63) * 2 ^ min s 63 * 2 ^ 64
  have e : z * 2 ^ min s 63 = z * 2 ^ s := by obtain k | k := min_choice s 63 <;> rw [k] at hz ⊢; /-> hz : z < c_p2 (63 - 63);  k : min s 63 = 63  ⊢ z * 2 ^ 63 = z * 2 ^ s -/ simp [Nat.lt_one_iff.1 hz]
  rw [c_p2, pow_sub_mul_pow _ (min_le_right ..), e] at h
  --> h : z * 2 ^ s * m < 2 ^ 63 * 2 ^ 64
  rw [c_p2, c_p2, e, pow_add, ← Nat.div_div_eq_div_mul]
  --> ⊢ z * 2 ^ s * m / 2 ^ 64 / 2 ^ min t 63 = z * 2 ^ s * m / 2 ^ 64 / 2 ^ t
  obtain k | k := min_cases t 63 <;> rw [k.1]
  --> k : min t 63 = 63 ∧ 63 < t  ⊢ z * 2 ^ s * m / 2 ^ 64 / 2 ^ 63 = z * 2 ^ s * m / 2 ^ 64 / 2 ^ t
  have := Nat.pow_le_pow_right two_pos k.2.le
  --> this : 2 ^ 63 ≤ 2 ^ t
  rw [Nat.div_eq_of_lt (b := 2 ^ t)] <;> omega

/-- Unless it is saturated, `a` stands for `v` with bias `b`. -/
def Near (most a b err : ℕ) (v : ℝ) : Prop := a < most → |a - b - v| ≤ (err : ℝ)

variable {P Q a b err a' b' err' q : ℕ} {v v' : ℝ}

#pace
theorem Near.add (h : Near P a b err v) (k : Near P a' b' err' v') : Near P (a + a') (b + b') (err + err') (v + v') := fun _ => by
  --> ⊢ |↑(a + a') - ↑(b + b') - (v + v')| ≤ ↑(err + err')
  push_cast
  --> ⊢ |↑a + ↑a' - (↑b + ↑b') - (v + v')| ≤ ↑err + ↑err'
  grw [add_sub_add_comm, add_sub_add_comm, abs_add_le, h (by omega), k (by omega)]

#pace
theorem Near.clip (h : Near P a b err v) (k : Q ≤ P) : Near Q (min a Q) b err v := fun _ => by
  --> ⊢ |↑(min a Q) - ↑b - v| ≤ ↑err
  rw [min_eq_left (by omega)]
  --> ⊢ |↑a - ↑b - v| ≤ ↑err
  exact h (by omega)

#pace
theorem near_sum {S : Finset ℕ} {a err : ℕ → ℕ} {v : ℕ → ℝ} (h : ∀ s ∈ S, Near P (a s) b (err s) (v s)) :
    Near P (∑ s ∈ S, a s) (#S * b) (∑ s ∈ S, err s) (∑ s ∈ S, v s) := fun k => by
  --> ⊢ |↑(∑ s ∈ S, a s) - ↑(#S * b) - ∑ s ∈ S, v s| ≤ ↑(∑ s ∈ S, err s)
  simp only [← sum_const_nat fun _ _ => rfl, Nat.cast_sum, ← sum_sub_distrib]
  --> ⊢ |∑ x ∈ S, (↑(a x) - ↑b - v x)| ≤ ∑ x ∈ S, ↑(err x)
  exact (abs_sum_le_sum_abs ..).trans (sum_le_sum fun s hs => h s hs ((single_le_sum_of_canonicallyOrdered hs).trans_lt k))

#pace
theorem coef_eq (h : c_coefOk q = 1) : c_mh q ≤ 2 ^ 64 ∧ ∃ u : ℝ, |u| ≤ c_mh q / 2 ^ 62 ∧ c_cr q = (c_mh q + u) * c_power (c_me q) :=
  ⟨(of_one h).1.trans (by omega), c_cr q / c_power (c_me q) - c_mh q, by linarith only [(of_one h).2], by
    --> ⊢ c_cr q = (↑(c_mh q) + (c_cr q / c_power (c_me q) - ↑(c_mh q))) * c_power (c_me q)
    rw [add_sub_cancel, div_mul_cancel₀ _ (by simp [power_eq, (p2_pos _).ne'])]⟩

#pace
theorem near_times (h : c_coefOk q = 1) (b x y e : ℕ) :
    Near 4611686018427387903 (c_times b x y q e) b 2 ((x - y) * c_power e * c_cr q) := by
  obtain ⟨hm, u, hu, hc⟩ := coef_eq h
  --> hm : c_mh q ≤ 2 ^ 64;  u : ℝ;  hu : |u| ≤ ↑(c_mh q) / 2 ^ 62
  --> hc : c_cr q = (↑(c_mh q) + u) * c_power (c_me q)
  have := mulHi_eq
  --> this : ∀ (x m : ℕ), c_mulHi x m = x * m / 2 ^ 64
  simp only [c_mulHi] at this
  --> this : ∀ (x m : ℕ), x / 4294967296 * (m / 4294967296) + (x / 4294967296 * (m % 4294967296) + x % 4294967296 * (m % 4294967296) / 4294967296) / 4294967296 + (x % 4294967296 * (m / 4294967296) + (x / 4294967296 * (m % 4294967296) + x % 4294967296 * (m % 4294967296) / 4294967296) % 4294967296) / 4294967296 = x * m / 2 ^ 64
  simp only [Near, c_times, le_refl, true_or, ↓reduceIte, this, Nat.cast_ofNat, c_zero, Nat.sub_zero]
  generalize hz : max x y - min x y = z, hk : c_me q / 2 + e / 2 = k, hs : (if x < y then 0 else 1) + c_me q % 2 + e % 2 = s
  --> z k s : ℕ;  hz : max x y - min x y = z;  hk : c_me q / 2 + e / 2 = k
  --> hs : (if x < y then 0 else 1) + c_me q % 2 + e % 2 = s  ⊢ (long)
  rw [show (x - y) * c_power e * c_cr q = -(-1) ^ s * (z * p2 (k - 8192) * (c_mh q + u)) by
    rw [show (k - 8192 : ℤ) = (c_me q / 2 : ℕ) - 4096 + ((e / 2 : ℕ) - 4096) by omega, ← p2_mul, hc, power_eq, power_eq, ← hz, ← hs, cast_dist]
    --> ⊢ (↑x - ↑y) * ((-1) ^ (e % 2) * p2 (↑(e / 2) - 4096)) * ((↑(c_mh q) + u) * ((-1) ^ (c_me q % 2) * p2 (↑(c_me q / 2) - 4096))) = -(-1) ^ ((if x < y then 0 else 1) + c_me q % 2 + e % 2) * (|↑x - ↑y| * (p2 (↑(c_me q / 2) - 4096) * p2 (↑(e / 2) - 4096)) * (↑(c_mh q) + u))
    split_ifs with l
    --> l : x < y  ⊢ … = -(-1) ^ (0 + c_me q % 2 + e % 2) * …
    · rw [abs_of_neg (by simpa)]; /-> ⊢ … = -(-1) ^ (0 + c_me q % 2 + e % 2) * (-(↑x - ↑y) * … * (↑(c_mh q) + u)) -/ ring
    --> l : ¬x < y  ⊢ … = -(-1) ^ (1 + c_me q % 2 + e % 2) * …
    · rw [abs_of_nonneg (by simpa using l)]; /-> ⊢ … = -(-1) ^ (1 + c_me q % 2 + e % 2) * ((↑x - ↑y) * … * (↑(c_mh q) + u)) -/ ring]
  clear this hs hz hk hc
  by_cases hz : z < c_p2 (63 - min (k - 8128) 63)
  swap
  --> hz : ¬z < c_p2 (63 - min (k - 8128) 63)  ⊢ (long)
  · simp [hz]
  --> hz : z < c_p2 (63 - min (k - 8128) 63)  ⊢ (long)
  rw [if_pos hz, shifts_eq _ hz hm, p2_div (k - 8128) (64 + (8128 - k)) (by omega)]
  clear hz
  generalize k - _ = m, 64 + _ = n
  --> m n : ℕ  ⊢ (long)
  have d := div_near (z * 2 ^ m * c_mh q) (2 ^ n)
  --> d : ↑(z * 2 ^ m * c_mh q / 2 ^ n) ≤ ↑(z * 2 ^ m * c_mh q) / ↑(2 ^ n) ∧ ↑(z * 2 ^ m * c_mh q) / ↑(2 ^ n) < ↑(z * 2 ^ m * c_mh q / 2 ^ n) + 1
  --> ⊢ (long)
  generalize z * _ * _ / _ = a at d ⊢
  --> a : ℕ;  d : ↑a ≤ ↑(z * 2 ^ m * c_mh q) / ↑(2 ^ n) ∧ ↑(z * 2 ^ m * c_mh q) / ↑(2 ^ n) < ↑a + 1
  --> ⊢ (if a ≤ b ∧ a < 4611686018427387903 then b - a + 2 * a * (s % 2) else 4611686018427387903) < 4611686018427387903 → |↑(if a ≤ b ∧ a < 4611686018427387903 then b - a + 2 * a * (s % 2) else 4611686018427387903) - ↑b - -(-1) ^ s * (↑z * (2 ^ m / 2 ^ n) * (↑(c_mh q) + u))| ≤ 2
  push_cast at d
  --> d : ↑a ≤ ↑z * 2 ^ m * ↑(c_mh q) / 2 ^ n ∧ ↑z * 2 ^ m * ↑(c_mh q) / 2 ^ n < ↑a + 1
  rw [mul_div_right_comm, mul_div_assoc] at d
  --> d : ↑a ≤ ↑z * (2 ^ m / 2 ^ n) * ↑(c_mh q) ∧ ↑z * (2 ^ m / 2 ^ n) * ↑(c_mh q) < ↑a + 1
  obtain ⟨Z, Z0, hZ⟩ : ∃ Z ≥ 0, (z * (2 ^ m / 2 ^ n) : ℝ) = Z := ⟨_, by positivity, rfl⟩
  rw [hZ] at d ⊢
  --> d : ↑a ≤ Z * ↑(c_mh q) ∧ Z * ↑(c_mh q) < ↑a + 1  ⊢ … → |… - -(-1) ^ s * (Z * (↑(c_mh q) + u))| ≤ 2
  split_ifs with l
  swap
  --> l : ¬(a ≤ b ∧ a < 4611686018427387903)
  --> ⊢ 4611686018427387903 < 4611686018427387903 → |↑4611686018427387903 - ↑b - -(-1) ^ s * (Z * (↑(c_mh q) + u))| ≤ 2
  · simp
  --> l : a ≤ b ∧ a < 4611686018427387903
  --> ⊢ b - a + 2 * a * (s % 2) < 4611686018427387903 → |↑(b - a + 2 * a * (s % 2)) - ↑b - -(-1) ^ s * (Z * (↑(c_mh q) + u))| ≤ 2
  rw [show ((b - a + 2 * a * (s % 2) : ℕ) - b : ℝ) = -(-1) ^ s * a by
    obtain k | k := s.mod_two_eq_zero_or_one <;> rw [neg_one_pow_eq_pow_mod_two, k] <;> push_cast [l.1] <;> ring,
    ← mul_sub, abs_mul, abs_neg, abs_neg_one_pow, one_mul, abs_le]
  --> ⊢ b - a + 2 * a * (s % 2) < 4611686018427387903 → -2 ≤ ↑a - Z * (↑(c_mh q) + u) ∧ ↑a - Z * (↑(c_mh q) + u) ≤ 2
  rify at l
  --> l : ↑a ≤ ↑b ∧ ↑a < 4611686018427387903
  rw [abs_le, ge_iff_le] at *
  --> hu : -(↑(c_mh q) / 2 ^ 62) ≤ u ∧ u ≤ ↑(c_mh q) / 2 ^ 62;  Z0 : 0 ≤ Z
  exact fun _ => ⟨by linarith only [d.2, l.2, mul_le_mul_of_nonneg_left hu.2 Z0], by linarith only [d.1, d.2, l.2, mul_le_mul_of_nonneg_left hu.1 Z0]⟩

#pace
theorem cast_sq {x : ℕ} (m : ℕ) (h : x < 2 * m) : ((m * m - x * (2 * m - x) : ℕ) : ℝ) = (x - m) ^ 2 := by
  rw [Nat.cast_sub (by zify [h.le]; /-> ⊢ ↑x * (2 * ↑m - ↑x) ≤ ↑m * ↑m -/ linarith [sq_nonneg (x - m : ℤ)])]
  --> ⊢ ↑(m * m) - ↑(x * (2 * m - x)) = (↑x - ↑m) ^ 2
  push_cast [h.le]
  --> ⊢ ↑m * ↑m - ↑x * (2 * ↑m - ↑x) = (↑x - ↑m) ^ 2
  ring

#pace
theorem le_log (x : ℕ) : x < 2 ^ c_log x := by
  induction x using Nat.strong_induction_on with | _ x ih => rw [c_log]; have := ih (x / 2); /-> ih : ∀ m < x, m < 2 ^ c_log m;  this : x / 2 < x → x / 2 < 2 ^ c_log (x / 2)  ⊢ x < 2 ^ if x = 0 then 0 else c_log (x / 2) + 1 -/ split_ifs <;> omega

#pace
theorem le_summary {S : Finset ℕ} (x : ℕ → ℕ) (l : ℕ) : ∑ j ∈ S, ((x j % 4294967296 : ℕ) - 2 ^ 31 : ℝ) ^ 2 ≤
    p2 (c_summary (l + 3) (∑ j ∈ S, c_total (l + 3) (x j % 4294967296)) - 2000) := by
  have e (j) := cast_sq 2147483648 ((x j).mod_lt (y := 4294967296) (by omega))
  --> e : ∀ (j : ℕ), ↑(2147483648 * 2147483648 - x j % 4294967296 * (2 * 2147483648 - x j % 4294967296)) = (↑(x j % 4294967296) - ↑2147483648) ^ 2
  simp only [Nat.reduceMul, show ((2147483648 : ℕ) : ℝ) = 2 ^ 31 by norm_num] at e
  --> e : ∀ (j : ℕ), ↑(4611686018427387904 - x j % 4294967296 * (4294967296 - x j % 4294967296)) = (↑(x j % 4294967296) - 2 ^ 31) ^ 2
  obtain ⟨y, hy⟩ : ∃ y : ℕ → ℕ, ∀ j, 4611686018427387904 - x j % 4294967296 * (4294967296 - x j % 4294967296) = y j := ⟨_, fun _ => rfl⟩
  simp only [c_summary, c_total, ← e, hy, show ¬l + 3 < 3 by omega, false_or, if_false, ← Nat.cast_sum]
  generalize hs : (∑ j ∈ S, if l + 3 < 5 then y j / _ + 1 else min (y j) _) = s
  --> s : ℕ;  hs : (∑ j ∈ S, if l + 3 < 5 then y j / 33554432 + 1 else min (y j) 1125899906842624) = s
  --> ⊢ ↑(∑ x ∈ S, y x) ≤ p2 (↑(if s = 0 then s else c_log s + if l + 3 = 5 ∧ s < 1125899906842624 then 2000 else 2025) - 2000)
  have a : ∑ j ∈ S, y j ≤ s * 2 ^ 25 := by rw [← hs, sum_mul]; /-> ⊢ ∑ j ∈ S, y j ≤ ∑ i ∈ S, (if l + 3 < 5 then y i / 33554432 + 1 else min (y i) 1125899906842624) * 2 ^ 25 -/ exact sum_le_sum fun j _ => by have := hy j; /-> j : ℕ;  x✝ : j ∈ S;  this : 4611686018427387904 - x j % 4294967296 * (4294967296 - x j % 4294967296) = y j  ⊢ y j ≤ (if l + 3 < 5 then y j / 33554432 + 1 else min (y j) 1125899906842624) * 2 ^ 25 -/ split_ifs <;> omega
  split_ifs with h k
  --> h : s = 0  ⊢ ↑(∑ x ∈ S, y x) ≤ p2 (↑s - 2000)
  · simp [show ∑ j ∈ S, y j = 0 by omega, (p2_pos _).le]
  --> h : ¬s = 0;  k : l + 3 = 5 ∧ s < 1125899906842624  ⊢ ↑(∑ x ∈ S, y x) ≤ p2 (↑(c_log s + 2000) - 2000)
  · rw [p2_div (c_log s) 0 (by omega), pow_zero, div_one]
    --> ⊢ ↑(∑ x ∈ S, y x) ≤ 2 ^ c_log s
    refine mod_cast ((sum_le_sum fun j hj => ?_).trans hs.le).trans (le_log s).le
    --> j : ℕ;  hj : j ∈ S  ⊢ y j ≤ if l + 3 < 5 then y j / 33554432 + 1 else min (y j) 1125899906842624
    have := (single_le_sum_of_canonicallyOrdered hj).trans hs.le
    --> this : (if l + 3 < 5 then y j / 33554432 + 1 else min (y j) 1125899906842624) ≤ s
    rw [if_neg (by omega)] at this ⊢
    --> this : min (y j) 1125899906842624 ≤ s  ⊢ y j ≤ min (y j) 1125899906842624
    omega
  --> h : ¬s = 0;  k : ¬(l + 3 = 5 ∧ s < 1125899906842624)
  --> ⊢ ↑(∑ x ∈ S, y x) ≤ p2 (↑(c_log s + 2025) - 2000)
  · rw [p2_div (c_log s + 25) 0 (by omega), pow_zero, div_one, pow_add]
    --> ⊢ ↑(∑ x ∈ S, y x) ≤ 2 ^ c_log s * 2 ^ 25
    exact_mod_cast a.trans (Nat.mul_le_mul_right _ (le_log s).le)

#pace
theorem skip_le (h : c_coefOk q = 1) {e w l k : ℕ} (hv : v ^ 2 ≤ 2 ^ 12 * 2 ^ b * p2 (w - 2000)) (hl : b + c_me q + e + 64 * l + w ≤ c_cut k) :
    |v * c_power (64 * l + e) * c_cr q| ≤ c_error (b + c_me q + e + 64 * l + w) k := by
  obtain ⟨hm, u, hu, hc⟩ := coef_eq h
  --> hm : c_mh q ≤ 2 ^ 64;  u : ℝ;  hu : |u| ≤ ↑(c_mh q) / 2 ^ 62
  --> hc : c_cr q = (↑(c_mh q) + u) * c_power (c_me q)
  simp only [c_error, if_pos hl, hc, abs_mul, power_eq, abs_neg_one_pow, one_mul, abs_of_pos (p2_pos _)]
  --> ⊢ |v| * p2 (↑((64 * l + e) / 2) - 4096) * (|↑(c_mh q) + u| * p2 (↑(c_me q / 2) - 4096)) ≤ ↑(2 + (17 + (b + c_me q + e + 64 * l + w - 18244) % 2 * 6) * c_p2 ((b + c_me q + e + 64 * l + w - 18244) / 2) / 16)
  obtain ⟨x, hx⟩ : ∃ x, b + c_me q + e + 64 * l + w - 18244 = x := exists_eq'
  rw [hx]
  --> ⊢ … ≤ ↑(2 + (17 + x % 2 * 6) * c_p2 (x / 2) / 16)
  replace hx := Nat.le_add_of_sub_le hx.le
  --> hx : b + c_me q + e + 64 * l + w ≤ x + 18244
  refine le_trans (b := (((17 + x % 2 * 6) * c_p2 (x / 2) : ℕ) / (16 : ℕ) : ℝ)) (le_of_sq_le_sq ?_ (by positivity)) ((div_near ..).2.le.trans (by rw [Nat.cast_add 2, add_comm]; /-> ⊢ 1 + ↑((17 + x % 2 * 6) * c_p2 (x / 2) / 16) ≤ ↑2 + ↑((17 + x % 2 * 6) * c_p2 (x / 2) / 16) -/ norm_num))
  --> ⊢ (… * …) ^ 2 ≤ (↑((17 + x % 2 * 6) * c_p2 (x / 2)) / ↑16) ^ 2
  rify at hm
  --> hm : ↑(c_mh q) ≤ 2 ^ 64
  simp only [mul_pow]
  --> ⊢ |v| ^ 2 * p2 (↑((64 * l + e) / 2) - 4096) ^ 2 * (|↑(c_mh q) + u| ^ 2 * p2 (↑(c_me q / 2) - 4096) ^ 2) ≤ …
  grw [show |c_mh q + u| ≤ 1.01 * 2 ^ 64 by grw [abs_add_le, hu, Nat.abs_cast, hm]; norm_num, sq_abs, hv, mul_pow, mul_assoc (1.01 ^ 2), mul_left_comm]
  --> ⊢ 1.01 ^ 2 * (2 ^ 12 * 2 ^ b * p2 (↑w - 2000) * p2 (↑((64 * l + e) / 2) - 4096) ^ 2 * ((2 ^ 64) ^ 2 * p2 (↑(c_me q / 2) - 4096) ^ 2)) ≤ …
  trans 1.01 ^ 2 * 2 ^ (x / 2 * 2 + x % 2)
  --> ⊢ … ≤ 1.01 ^ 2 * 2 ^ (x / 2 * 2 + x % 2)
  · refine mul_le_mul_of_nonneg_left ?_ (sq_nonneg _)
    --> ⊢ … * … ≤ 2 ^ (x / 2 * 2 + x % 2)
    simp only [p2_nat, sq, p2_mul]
    --> ⊢ p2 (↑12 + ↑b + (↑w - 2000) + (↑((64 * l + e) / 2) - 4096 + (↑((64 * l + e) / 2) - 4096)) + (↑64 + ↑64 + (↑(c_me q / 2) - 4096 + (↑(c_me q / 2) - 4096)))) ≤ p2 ↑(x / 2 * 2 + x % 2)
    rw [p2, p2]
    --> ⊢ 2 ^ … ≤ 2 ^ ↑(x / 2 * 2 + x % 2)
    exact zpow_le_zpow_right₀ one_le_two (by omega)
  --> ⊢ 1.01 ^ 2 * 2 ^ (x / 2 * 2 + x % 2) ≤ (↑((17 + x % 2 * 6) * c_p2 (x / 2)) / ↑16) ^ 2
  obtain k | k := x.mod_two_eq_zero_or_one <;> push_cast [k, c_p2, pow_add, pow_mul] <;> linarith only [sq_nonneg (2 ^ (x / 2) : ℝ)]

#pace
theorem round_eq {M x : ℕ} {y z : ℝ} (k : ℤ) (h : z = M * k + x - 2 ^ 31) (h1 : z ≤ y + M / 2) (h2 : y - M / 2 < z) : z = round M x y := by
  have hM : (0 : ℝ) < M := by linarith
  rwa [round, Int.floor_eq_iff (z := k) |>.2]
  --> ⊢ ↑k ≤ (y + 2 ^ 31 - ↑x) / ↑M + 1 / 2 ∧ (y + 2 ^ 31 - ↑x) / ↑M + 1 / 2 < ↑k + 1
  rw [div_add' _ _ _ hM.ne', le_div_iff₀ hM, div_lt_iff₀ hM]
  --> ⊢ ↑k * ↑M ≤ y + 2 ^ 31 - ↑x + 1 / 2 * ↑M ∧ y + 2 ^ 31 - ↑x + 1 / 2 * ↑M < (↑k + 1) * ↑M
  constructor <;> linarith

#pace
theorem value_eq (w x : ℕ) : c_value (w + x / 4294967296) x = 2 ^ 32 * (w - 2 ^ 63 - 2 ^ 31) + x - 2 ^ 31 := by
  have := congrArg (Nat.cast (R := ℝ)) (x.div_add_mod 4294967296)
  --> this : ↑(4294967296 * (x / 4294967296) + x % 4294967296) = ↑x
  push_cast [c_value] at *
  --> this : 4294967296 * ↑(x / 4294967296) + ↑(x % 4294967296) = ↑x
  --> ⊢ 4294967296 * (↑w + ↑(x / 4294967296)) + ↑(x % 4294967296) - 39614081266355540835774234624 = …
  linear_combination this

#pace
theorem value_round {f x : ℕ} (h : c_round f x v < 18446744073709551615) :
    c_value (c_round f x v) x = round (c_modulus f) x (v * 2 ^ 28) := by
  simp only [c_round, modulus_eq, c_p2] at h ⊢
  have e := pow_mul_pow_sub (2 : ℝ) (show 16 - f / 1024 ≤ 63 by omega)
  --> e : 2 ^ (16 - f / 1024) * 2 ^ (63 - (16 - f / 1024)) = 2 ^ 63  ⊢ (long)
  generalize c_floor .. = k at *
  --> k : ℕ
  --> h : (if ↑k ≤ (268435456 * v + 39614081257132168798919458816 - ↑x) / ↑(4294967296 * 2 ^ (16 - f / 1024)) + 0.5 ∧ (268435456 * v + 39614081257132168798919458816 - ↑x) / ↑(4294967296 * 2 ^ (16 - f / 1024)) + 0.5 < ↑(k + 1) then 2147483648 + 2 ^ (16 - f / 1024) * k + x / 4294967296 else 18446744073709551615) < 18446744073709551615
  --> ⊢ c_value (if ↑k ≤ (268435456 * v + 39614081257132168798919458816 - ↑x) / ↑(4294967296 * 2 ^ (16 - f / 1024)) + 0.5 ∧ (268435456 * v + 39614081257132168798919458816 - ↑x) / ↑(4294967296 * 2 ^ (16 - f / 1024)) + 0.5 < ↑(k + 1) then 2147483648 + 2 ^ (16 - f / 1024) * k + x / 4294967296 else 18446744073709551615) x = round (4294967296 * 2 ^ (16 - f / 1024)) x (v * 2 ^ 28)
  generalize 16 - _ = s at *
  --> s : ℕ;  e : 2 ^ s * 2 ^ (63 - s) = 2 ^ 63
  --> h : (if ↑k ≤ … / ↑(4294967296 * 2 ^ s) + 0.5 ∧ … / ↑(4294967296 * 2 ^ s) + 0.5 < ↑(k + 1) then 2147483648 + 2 ^ s * k + x / 4294967296 else 18446744073709551615) < 18446744073709551615
  --> ⊢ c_value (if ↑k ≤ … / ↑(4294967296 * 2 ^ s) + 0.5 ∧ … / ↑(4294967296 * 2 ^ s) + 0.5 < ↑(k + 1) then 2147483648 + 2 ^ s * k + x / 4294967296 else 18446744073709551615) x = round (4294967296 * 2 ^ s) x (v * 2 ^ 28)
  split_ifs at h ⊢ with l
  swap
  --> l : ¬(↑k ≤ (268435456 * v + 39614081257132168798919458816 - ↑x) / ↑(4294967296 * 2 ^ s) + 0.5 ∧ (268435456 * v + 39614081257132168798919458816 - ↑x) / ↑(4294967296 * 2 ^ s) + 0.5 < ↑(k + 1))
  --> h : 18446744073709551615 < 18446744073709551615
  --> ⊢ c_value 18446744073709551615 x = round (4294967296 * 2 ^ s) x (v * 2 ^ 28)
  · omega
  --> l : ↑k ≤ (268435456 * v + 39614081257132168798919458816 - ↑x) / ↑(4294967296 * 2 ^ s) + 0.5 ∧ (268435456 * v + 39614081257132168798919458816 - ↑x) / ↑(4294967296 * 2 ^ s) + 0.5 < ↑(k + 1)
  --> h : 2147483648 + 2 ^ s * k + x / 4294967296 < 18446744073709551615
  --> ⊢ c_value (2147483648 + 2 ^ s * k + x / 4294967296) x = round (4294967296 * 2 ^ s) x (v * 2 ^ 28)
  rw [div_add', le_div_iff₀, div_lt_iff₀] at l <;> try positivity
  --> l : ↑k * ↑(4294967296 * 2 ^ s) ≤ … - ↑x + 0.5 * ↑(4294967296 * 2 ^ s) ∧ … - ↑x + 0.5 * ↑(4294967296 * 2 ^ s) < ↑(k + 1) * ↑(4294967296 * 2 ^ s)
  refine (value_eq ..).trans (round_eq (k - 2 ^ (63 - s)) ?_ ?_ ?_) <;> push_cast at l ⊢ <;> linarith only [e, l.1, l.2]

#pace
theorem Near.store (h : Near P a b err v) {f x : ℕ} (k : store f x a b err P v < 18446744073709551615) :
    c_value (store f x a b err P v) x = round (c_modulus f) x (v * 2 ^ 28) := by
  rw [Check.store] at k ⊢
  --> k : (if c_word f x a b err P = 0 then c_round f x v else c_word f x a b err P) < 18446744073709551615
  --> ⊢ c_value (if c_word f x a b err P = 0 then c_round f x v else c_word f x a b err P) x = round (c_modulus f) x (v * 2 ^ 28)
  split_ifs at k ⊢ with l
  --> l : c_word f x a b err P = 0;  k : c_round f x v < 18446744073709551615
  --> ⊢ c_value (c_round f x v) x = round (c_modulus f) x (v * 2 ^ 28)
  · exact value_round k
  --> l : ¬c_word f x a b err P = 0;  k : c_word f x a b err P < 18446744073709551615
  --> ⊢ c_value (c_word f x a b err P) x = round (c_modulus f) x (v * 2 ^ 28)
  obtain ⟨hP, hf, hb, l1, l2⟩ := id (of_not_not fun k => l (if_neg k))
  --> hP : a < P;  hf : f < 1024;  hb : b + x / 268435456 ≤ 9223372036854775808
  --> l1 : err < (a + (9223372036855300104 - (b + x / 268435456))) % 1048576
  --> l2 : (a + (9223372036855300104 - (b + x / 268435456))) % 1048576 + err < 1048576
  simp only [c_word, hP, hf, hb, l1, l2, and_self, if_true, modulus_eq, Nat.div_eq_of_lt hf, value_eq]
  --> ⊢ 2 ^ 32 * (↑(8646911286698835968 + 65536 * ((a + (9223372036855300104 - (b + x / 268435456))) / 1048576)) - 2 ^ 63 - 2 ^ 31) + ↑x - 2 ^ 31 = round (4294967296 * 2 ^ (16 - 0)) x (v * 2 ^ 28)
  generalize hz : a + _ = z at *
  --> z : ℕ;  hz : a + (9223372036855300104 - (b + x / 268435456)) = z;  l1 : err < z % 1048576
  --> l2 : z % 1048576 + err < 1048576
  --> ⊢ 2 ^ 32 * (↑(8646911286698835968 + 65536 * (z / 1048576)) - 2 ^ 63 - 2 ^ 31) + ↑x - 2 ^ 31 = …
  have : 2 ^ 48 * (z / 1048576) + x + 2 ^ 28 * (b + err) ≤ 2 ^ 28 * a + 2 ^ 91 + 2 ^ 47 + 2 ^ 31 ∧
    2 ^ 28 * (a + err) + 2 ^ 91 + 2 ^ 31 < 2 ^ 48 * (z / 1048576) + x + 2 ^ 28 * b + 2 ^ 47 := by omega
  generalize z / _ = n at this ⊢
  --> n : ℕ;  this : 2 ^ 48 * n + x + 2 ^ 28 * (b + err) ≤ … ∧ … < 2 ^ 48 * n + x + 2 ^ 28 * b + 2 ^ 47
  --> ⊢ 2 ^ 32 * (↑(8646911286698835968 + 65536 * n) - 2 ^ 63 - 2 ^ 31) + ↑x - 2 ^ 31 = …
  rify at this
  --> this : 2 ^ 48 * ↑n + ↑x + 2 ^ 28 * (↑b + ↑err) ≤ 2 ^ 28 * ↑a + 2 ^ 91 + 2 ^ 47 + 2 ^ 31 ∧ 2 ^ 28 * (↑a + ↑err) + 2 ^ 91 + 2 ^ 31 < 2 ^ 48 * ↑n + ↑x + 2 ^ 28 * ↑b + 2 ^ 47
  replace h := abs_le.1 (h hP)
  --> h : -↑err ≤ ↑a - ↑b - v ∧ ↑a - ↑b - v ≤ ↑err
  refine round_eq (n - 2 ^ 43) ?_ ?_ ?_ <;> push_cast <;> linarith only [h.1, h.2, this.1, this.2]

end DG.Check

end

section -- AllB.Run.Machine


/-! One job of the machine. Its stage 0 is the input. `n` is the position in `V` that is being computed. -/

namespace DG.Check

open Finset Numerics

attribute [local irreducible] c_K c_sz c_start c_n c_c0 c_class c_label c_image c_edge c_seg c_tag c_F c_me c_cr c_sums c_mass c_line
  c_times c_word c_round c_cut c_total c_summary c_offset c_error c_code c_first c_which c_tuned c_T c_rung c_terms c_op c_back c_only c_qtype c_qrung c_coef c_bond

noncomputable section

#pace
theorem Ready.entry (h : Ready) {q i j : ℕ} (hq : q < c_nQ) (hi : i < c_height q) (hj : j < c_length q) :
    letI p := c_first q + i * c_length q + j
    c_coefOk p = 1 ∧ c_cr p = c_entry q i j :=
  (of_one (h.coef q hq i hi j hj)).imp_right fun k => by rw [c_cr, k.1, k.2.1, k.2.2]

namespace Job

variable (X : Job) (n t : ℕ)

#pace
theorem table (h : X.V = c_all.V X.r (c_c0 X.r) (c_k0 X.r) (c_nb X.r) (c_n X.r) (c_K X.r) X.U X.d X.code
    (fun p => c_format X.e (p / c_K X.r) (p % c_K X.r)) (9223231301513904128 + X.g ·)) : X.Table := by
  intro n t v u ⟨hn, hv, hu⟩
  --> n t v u : ℕ;  hn : n = t * X.U + v;  hv : v < X.U;  hu : v - 8 * c_K X.r = u
  --> ⊢ X.V n = if v < 8 * c_K X.r then if X.code (4 * t) % 8 % 6 < 2 then 0 else X.header n t (v / c_K X.r) (v % c_K X.r) else if v + c_n X.r < X.U then X.node n t u (if u < c_n X.r then u else u - c_n X.r) else X.peek n (n - c_n X.r) / 4294967296
  replace hn : n / X.U = t ∧ n - t * X.U = v := ⟨hn ▸ (index_eq hv).1, by omega⟩
  have e := And.intro c_word.eq_1 c_total.eq_1
  rw [h, c_all.V, ← h]
  simp only [le_refl, true_or, ↓reduceIte, c_zero, Nat.sub_zero, or_self, hn, hu, ← peek.eq_1, ← fmt.eq_1, ← src.eq_1,
    ← mac.eq_1, ← kernel.eq_1, ← c_shift.eq_1, ← e, node, word, matrix, header, error, terms, segs, sum_Ico_eq_sum_range, Nat.card_Ico]
  rfl

def num (i : ℕ) : ℝ := c_value (X.V (t * X.U + 8 * c_K X.r + i + c_n X.r)) (X.V (t * X.U + 8 * c_K X.r + i))

def vec (i : ℕ) : ℝ := X.num t i * unit (X.fmt t (c_cls X.r i))

def piece (l i : ℕ) : ℕ := X.V (t * X.U + 8 * c_K X.r + i + l * c_n X.r) % 4294967296

def product (i s l : ℕ) : ℝ := ∑ j ∈ range (c_sz X.r (c_tag s % 512)),
  digit (c_seg s / 1048576) i j * (X.piece (X.src t) l (c_start X.r (c_tag s % 512) + j) - 2 ^ 31)

variable {X n t} {c i k l m s x : ℕ}

#pace
theorem peek_eq (h : x < n) : X.peek n x = X.V x := if_pos h

#pace
theorem add8_eq {f : ℕ → ℕ → ℕ} (h : ∀ j p, f j p < 65536 * 4294967296) : add8 f = ∑ j ∈ range 8, f (7 - j) (c_p2 (j / 2 * 16)) := by
  refine .trans ?_ (Nat.sub_sub_self (n := 18446744073709551615) ((sum_le_card_nsmul _ _ _ fun _ _ => (h ..).le).trans (by simp)))
  --> ⊢ add8 f = 18446744073709551615 - (18446744073709551615 - ∑ j ∈ range 8, f (7 - j) (c_p2 (j / 2 * 16)))
  simp [add8, sum_range_succ, c_p2, Nat.sub_sub]

#pace
theorem dot_eq {p : ℕ} (h : x + 8 * m ≤ n ∧ x + 8 * m < 2 ^ 32 ∧ p < 2 ^ 28 ∧ m < 65536) :
    X.dot n p x m = ∑ j ∈ range (8 * m), c_field p j * (X.V (x + j) % 4294967296) := by
  refine .trans (sum_congr rfl fun k hk => ?_) (sum_blocks ..).symm
  --> k : ℕ;  hk : k ∈ range m
  --> ⊢ X.mac8 n (max ((8 * p + 7) % 4294967296) 7 + 2 * (k % 65536)) (max ((x + 7) % 4294967296) 7 + 8 * (k % 65536)) = ∑ j ∈ range 8, c_field p (8 * k + j) * (X.V (x + (8 * k + j)) % 4294967296)
  rw [mem_range] at hk
  --> hk : k < m
  iterate 3 rw [Nat.mod_eq_of_lt (by omega)]
  --> ⊢ X.mac8 n (max (8 * p + 7) 7 + 2 * k) (max (x + 7) 7 + 8 * k) = …
  rw [max_eq_left le_add_self, max_eq_left le_add_self, mac8, if_pos (by omega),
    add8_eq (f := X.mac n _ _) fun _ _ => Nat.mul_lt_mul'' (Nat.mod_lt _ (by omega)) (Nat.mod_lt _ (by omega))]
  --> ⊢ ∑ j ∈ range 8, X.mac n (8 * p + 7 + 2 * k) (x + 7 + 8 * k) (7 - j) (c_p2 (j / 2 * 16)) = …
  refine sum_congr rfl fun j hj => ?_
  --> j : ℕ;  hj : j ∈ range 8
  --> ⊢ X.mac n (8 * p + 7 + 2 * k) (x + 7 + 8 * k) (7 - j) (c_p2 (j / 2 * 16)) = c_field p (8 * k + j) * (X.V (x + (8 * k + j)) % 4294967296)
  rw [mem_range] at hj
  --> hj : j < 8
  rw [field_eq hj, ← add_assoc]
  --> ⊢ … = c_F (8 * p + 2 * k + j) / c_p2 (j / 2 * 16) % 65536 * (X.V (x + 8 * k + j) % 4294967296)
  have e (x y) : x + 7 + y - (7 - j) = x + y + j := by omega
  rw [mac, e, e, peek_eq (by omega)]

#pace
theorem Table.state (h : X.Table) (t : ℕ) (hi : i < c_n X.r) : letI x := t * X.U + 8 * c_K X.r + i; letI f := X.fmt t (c_cls X.r i)
    X.V x = (if t = 0 ∨ f = 0 then 2147483648 else Chance.randint X.d ((t - 1) * c_n X.r + i) (c_modulus f)) ∧
    X.V (x + c_n X.r) = (if t = 0 then 9223231301513904128 + X.g i else if f = 0 then 9223372039002259456 else X.word (x + c_n X.r) t i (X.V x)) ∧
    X.V (x + 2 * c_n X.r) = X.V (x + c_n X.r) / 4294967296 := by
  have := U.eq_1 X
  --> this : X.U = 8 * c_K X.r + 3 * c_n X.r
  have e (u n) (_ : n = t * X.U + 8 * c_K X.r + i + u ∧ u ≤ 2 * c_n X.r) :=
    (h n t (8 * c_K X.r + i + u) (i + u) (by omega)).trans (if_neg (by omega))
  --> e : ∀ (u n : ℕ), n = t * X.U + 8 * c_K X.r + i + u ∧ u ≤ 2 * c_n X.r → X.V n = if 8 * c_K X.r + i + u + c_n X.r < X.U then X.node n t (i + u) (if i + u < c_n X.r then i + u else i + u - c_n X.r) else X.peek n (n - c_n X.r) / 4294967296
  refine ⟨(e 0 _ (by omega)).trans ?_, (e _ _ ⟨rfl, by omega⟩).trans ?_, (e _ _ ⟨rfl, le_rfl⟩).trans ?_⟩
  --> ⊢ (if 8 * c_K X.r + i + 0 + c_n X.r < X.U then X.node (t * X.U + 8 * c_K X.r + i) t (i + 0) (if i + 0 < c_n X.r then i + 0 else i + 0 - c_n X.r) else X.peek (t * X.U + 8 * c_K X.r + i) (t * X.U + 8 * c_K X.r + i - c_n X.r) / 4294967296) = …
  · rw [if_pos (by omega), add_zero, if_pos hi, node, if_pos hi]
  --> ⊢ (if 8 * c_K X.r + i + c_n X.r + c_n X.r < X.U then X.node … t (i + c_n X.r) (if i + c_n X.r < c_n X.r then i + c_n X.r else i + c_n X.r - c_n X.r) else X.peek … (t * X.U + 8 * c_K X.r + i + c_n X.r - c_n X.r) / 4294967296) = if t = 0 then 9223231301513904128 + X.g i else if X.fmt t (c_cls X.r i) = 0 then 9223372039002259456 else X.word … t i (X.V (t * X.U + 8 * c_K X.r + i))
  · rw [if_pos (by omega), if_neg (by omega), node, if_neg (by omega), peek_eq (by omega), Nat.add_sub_cancel, Nat.add_sub_cancel]
  --> ⊢ (if 8 * c_K X.r + i + 2 * c_n X.r + c_n X.r < X.U then X.node … t (i + 2 * c_n X.r) (if i + 2 * c_n X.r < c_n X.r then i + 2 * c_n X.r else i + 2 * c_n X.r - c_n X.r) else X.peek (t * X.U + 8 * c_K X.r + i + 2 * c_n X.r) (t * X.U + 8 * c_K X.r + i + 2 * c_n X.r - c_n X.r) / 4294967296) = …
  · rw [if_neg (by omega), peek_eq (by omega), two_mul, ← add_assoc, Nat.add_sub_cancel]

#pace
theorem seg_le (hs : c_segOk X.r m c s = 1) : letI k := c_tag s % 512
    k < c_K X.r ∧ 32 * (c_seg s % 256) = c_sz X.r k ∧ 32 * (c_seg s / 256 % 4096) = c_start X.r k ∧ c_start X.r k + c_sz X.r k ≤ c_n X.r := by
  obtain ⟨-, -, -, a, b, c, d, -⟩ := of_one hs
  --> hs : c_segOk X.r m c✝ s = 1;  a : c_tag s % 512 < c_K X.r
  --> b : 32 * (c_seg s % 256) = c_sz X.r (c_tag s % 512)
  --> c : 32 * (c_seg s / 256 % 4096) = c_start X.r (c_tag s % 512)
  --> d : c_start X.r (c_tag s % 512) + c_sz X.r (c_tag s % 512) ≤ c_n X.r
  exact ⟨a, b, c, d⟩

#pace
theorem product_le (hs : c_segOk X.r m c s = 1) (hi : i < c_sz X.r c) :
    X.product t i s l ^ 2 ≤ 2 ^ 12 * 2 ^ (c_tag s / 4096 % 32) * p2 (c_summary (l + 3)
      (∑ j ∈ range (c_sz X.r (c_tag s % 512)), c_total (l + 3) (X.piece (X.src t) l (c_start X.r (c_tag s % 512) + j))) - 2000) := by
  obtain ⟨-, a, b, c⟩ := (of_one hs).2.2.2.2.2.2.2 i hi
  --> hs : c_segOk X.r m c✝ s = 1;  hi : i < c_sz X.r c✝;  a : c_line (c_tag s / 17179869184 + i) 0 = s
  --> b : c_line (c_tag s / 17179869184 + i) 1 = i
  --> c : c_mass (c_tag s / 17179869184 + i) ≤ 4096 * c_p2 (c_tag s / 4096 % 32)
  refine (sum_mul_sq_le_sq_mul_sq ..).trans (mul_le_mul ?_ (le_summary ..) (sum_nonneg fun _ _ => sq_nonneg _) (by positivity))
  --> ⊢ ∑ i_1 ∈ range (c_sz X.r (c_tag s % 512)), digit (c_seg s / 1048576) i i_1 ^ 2 ≤ 2 ^ 12 * 2 ^ (c_tag s / 4096 % 32)
  replace c := (Nat.cast_le (α := ℝ)).2 c
  --> c : ↑(c_mass (c_tag s / 17179869184 + i)) ≤ ↑(4096 * c_p2 (c_tag s / 4096 % 32))
  simp only [c_mass, a, b, sum_eq, one_ne_zero, if_false, Nat.cast_sum, (seg_le hs).2.1] at c
  --> c : ∑ x ∈ range (c_sz X.r (c_tag s % 512)), ↑(1073741824 - c_field (c_ptr (c_seg s / 1048576) i) x * (65536 - c_field (c_ptr (c_seg s / 1048576) i) x)) ≤ …
  exact (sum_congr rfl fun j _ => cast_sq 32768 (field_lt ..)).ge.trans (c.trans (by norm_num [c_p2]))

namespace Product

variable (h : X.Product t)
include h

#pace
theorem header_eq (hl : l < 8) (hc : c < c_K X.r) : letI n := t * X.U + l * c_K X.r + c; X.V n = X.header n t l c := by
  have := index_lt hl hc
  --> this : l * c_K X.r + c < 8 * c_K X.r
  rw [h.table _ t _ _ ⟨add_assoc .., Nat.lt_add_right _ this, rfl⟩, if_pos this, if_neg h.type, (index_eq hc).1, (index_eq hc).2]

variable (hn : t * X.U + 8 * c_K X.r ≤ n)
include hn

#pace
theorem error_eq (hk : k < 2) (hc : c < c_K X.r) (hs : ∀ s ∈ X.terms t c, c_segOk X.r m c s = 1) :
    X.peek n (t * X.U + (6 + k) * c_K X.r + c) = X.error n t c k := by
  have := index_lt (show 6 + k < 8 by omega) hc
  --> this : (6 + k) * c_K X.r + c < 8 * c_K X.r
  rw [peek_eq (by omega), h.header_eq (by omega) hc, header, if_neg (by omega), Nat.add_sub_cancel_left]
  --> ⊢ X.error (t * X.U + (6 + k) * c_K X.r + c) t c k = X.error n t c k
  refine sum_congr rfl fun s e => sum_congr rfl fun l hl => ?_
  --> s : ℕ;  e : s ∈ X.terms t c;  l : ℕ;  hl : l ∈ range 3
  --> ⊢ c_error (X.level (t * X.U + (6 + k) * c_K X.r + c) t c s l) k = c_error (X.level n t c s l) k
  have := index_lt (show l + 3 < 6 + k by rw [mem_range] at hl; omega) (seg_le (hs s e)).1
  --> this : (l + 3) * c_K X.r + c_tag s % 512 < (6 + k) * c_K X.r
  simp (disch := omega) only [level, peek_eq]

variable (hs : c_segOk X.r m c s = 1)
include hs

#pace
theorem total_eq (hl : l < 6) : X.peek n (t * X.U + l * c_K X.r + c_tag s % 512) =
    c_summary l (∑ j ∈ range (c_sz X.r (c_tag s % 512)), c_total l (X.piece (X.src t) (l % 3) (c_start X.r (c_tag s % 512) + j))) := by
  obtain ⟨a, -, -, b⟩ := seg_le hs
  --> a : c_tag s % 512 < c_K X.r;  b : c_start X.r (c_tag s % 512) + c_sz X.r (c_tag s % 512) ≤ c_n X.r
  have := And.intro h.size (And.intro (index_lt hl a) (Nat.mul_le_mul_right (c_n X.r) (show l % 3 ≤ 2 by omega)))
  --> this : (X.src t * X.U + (8 * c_K X.r + 3 * c_n X.r) ≤ t * X.U ∧ t * X.U < 4294967296) ∧ l * c_K X.r + c_tag s % 512 < 6 * c_K X.r ∧ l % 3 * c_n X.r ≤ 2 * c_n X.r
  rw [peek_eq (by omega), h.header_eq (by omega) a, header, if_pos hl]
  --> ⊢ c_summary l (∑ j ∈ range (c_sz X.r (c_tag s % 512)), c_total l (X.peek … (X.src t * X.U + (8 * c_K X.r + l % 3 * c_n X.r) + c_start X.r (c_tag s % 512) + j) % 4294967296)) = …
  refine congrArg _ (sum_congr rfl fun j hj => ?_)
  --> j : ℕ;  hj : j ∈ range (c_sz X.r (c_tag s % 512))
  --> ⊢ c_total l (X.peek (t * X.U + l * c_K X.r + c_tag s % 512) (X.src t * X.U + (8 * c_K X.r + l % 3 * c_n X.r) + c_start X.r (c_tag s % 512) + j) % 4294967296) = c_total l (X.piece (X.src t) (l % 3) (c_start X.r (c_tag s % 512) + j))
  rw [mem_range] at hj
  --> hj : j < c_sz X.r (c_tag s % 512)
  rw [peek_eq (by omega), piece, add_right_comm _ (c_start .. + j)]
  --> ⊢ c_total l (X.V … % 4294967296) = c_total l (X.V (X.src t * X.U + 8 * c_K X.r + l % 3 * c_n X.r + (c_start X.r (c_tag s % 512) + j)) % 4294967296)
  simp only [add_assoc]

variable (hi : i < c_sz X.r c)
include hi

#pace
theorem limb_eq (hl : l < 3) : X.limb n t i s l - 4611686018427387904 = X.product t i s l := by
  obtain ⟨p, a, b, -⟩ := (of_one hs).2.2.2.2.2.2.2 i hi
  --> p : c_ptr (c_seg s / 1048576) i < 268435456;  a : c_line (c_tag s / 17179869184 + i) 0 = s
  --> b : c_line (c_tag s / 17179869184 + i) 1 = i
  obtain ⟨-, e1, e2, e3⟩ := seg_le hs
  --> e1 : 32 * (c_seg s % 256) = c_sz X.r (c_tag s % 512)
  --> e2 : 32 * (c_seg s / 256 % 4096) = c_start X.r (c_tag s % 512)
  --> e3 : c_start X.r (c_tag s % 512) + c_sz X.r (c_tag s % 512) ≤ c_n X.r
  have := And.intro h.size (Nat.mul_le_mul_right (c_n X.r) (Nat.le_of_lt_succ hl))
  --> this : (X.src t * X.U + (8 * c_K X.r + 3 * c_n X.r) ≤ t * X.U ∧ t * X.U < 4294967296) ∧ l * c_n X.r ≤ 2 * c_n X.r
  rw [limb, dot_eq (by omega), h.total_eq hn hs (by omega), Nat.mod_eq_of_lt hl, c_sums, a, b, ← mul_assoc]
  --> ⊢ ↑(4611686018427387904 - c_summary l (∑ j ∈ range (c_sz X.r (c_tag s % 512)), c_total l (X.piece (X.src t) l (c_start X.r (c_tag s % 512) + j))) + c_sum s i 0 + ∑ j ∈ range (8 * 4 * (c_seg s % 256)), c_field (c_ptr (c_seg s / 1048576) i) j * (X.V (X.src t * X.U + 8 * c_K X.r + l * c_n X.r + 32 * (c_seg s / 256 % 4096) + j) % 4294967296)) - 4611686018427387904 = X.product t i s l
  simp only [sum_eq, c_summary, c_total, hl, true_or, if_true, Nat.reduceMul, e1, e2, Nat.cast_add, product, digit, piece, ← add_assoc, add_right_comm _ (l * _)]
  rw [Nat.cast_sub ((sum_le_card_nsmul _ _ (2 ^ 48) (by omega)).trans (by rw [card_range, smul_eq_mul]; /-> ⊢ c_sz X.r (c_tag s % 512) * 2 ^ 48 ≤ 4611686018427387904 -/ omega)),
    show ∀ a b c d : ℝ, (4611686018427387904 : ℕ) - b + c + d - a = c + d - b + (4611686018427387904 - a) by intros; push_cast; ring, sub_self, add_zero]
  push_cast [field_sub, ← sum_add_distrib, ← sum_sub_distrib]
  exact sum_congr rfl fun _ _ => by ring

#pace
theorem near_fast (hq : c_coefOk (X.kernel t c s) = 1) (b : ℕ) (hl : l < 3) :
    Near 4611686018427387903 (X.fast n t c i k b s l) b (c_error (X.level n t c s l) k)
      ((X.limb n t i s l - 4611686018427387904) * c_power (64 * l + X.shift t c s) * c_cr (X.kernel t c s)) := by
  rw [fast]
  --> ⊢ Near 4611686018427387903 (if X.level n t c s l ≤ c_cut k then b else c_times b (X.limb n t i s l) 4611686018427387904 (X.kernel t c s) (64 * l + X.shift t c s)) b (c_error (X.level n t c s l) k) …
  split_ifs with k <;> intro a
  --> k : X.level n t c s l ≤ c_cut k✝;  a : b < 4611686018427387903
  --> ⊢ |↑b - ↑b - … * c_cr (X.kernel t c s)| ≤ ↑(c_error (X.level n t c s l) k✝)
  · rw [sub_self, zero_sub, abs_neg, h.limb_eq hn hs hi hl]
    --> ⊢ |X.product t i s l * c_power (64 * l + X.shift t c s) * c_cr (X.kernel t c s)| ≤ ↑(c_error (X.level n t c s l) k✝)
    refine skip_le hq ?_ k
    --> ⊢ X.product t i s l ^ 2 ≤ 2 ^ 12 * 2 ^ (c_tag s / 4096 % 32) * p2 (↑(X.peek n (t * X.U + (l + 3) * c_K X.r + c_tag s % 512)) - 2000)
    rw [h.total_eq hn hs (by omega), show (l + 3) % 3 = l by omega]
    --> ⊢ X.product t i s l ^ 2 ≤ 2 ^ 12 * 2 ^ (c_tag s / 4096 % 32) * p2 (↑(c_summary (l + 3) (∑ j ∈ range (c_sz X.r (c_tag s % 512)), c_total (l + 3) (X.piece (X.src t) l (c_start X.r (c_tag s % 512) + j)))) - 2000)
    exact product_le hs hi
  --> k : ¬X.level n t c s l ≤ c_cut k✝
  --> a : c_times b (X.limb n t i s l) 4611686018427387904 (X.kernel t c s) (64 * l + X.shift t c s) < 4611686018427387903
  --> ⊢ |↑(c_times b (X.limb n t i s l) 4611686018427387904 (X.kernel t c s) (64 * l + X.shift t c s)) - ↑b - … * c_cr (X.kernel t c s)| ≤ ↑(c_error (X.level n t c s l) k✝)
  · exact (near_times hq _ _ _ _ a).trans (Nat.cast_le.2 (by rw [c_error]; /-> ⊢ 2 ≤ 2 + if X.level n t c s l ≤ c_cut k✝ then (17 + (X.level n t c s l - 18244) % 2 * 6) * c_p2 ((X.level n t c s l - 18244) / 2) / 16 else 0 -/ exact le_self_add))

#pace
theorem near_slow (hq : c_coefOk (X.kernel t c s) = 1) (b : ℕ) :
    Near 4611686018427387903 (∑ l ∈ range 3, X.fast n t c i k b s l) (3 * b) (∑ l ∈ range 3, c_error (X.level n t c s l) k) (X.slow n t c i s) := by
  rw [slow, sum_mul]
  --> ⊢ Near 4611686018427387903 … (3 * b) … (∑ i_1 ∈ range 3, (↑(X.limb n t i s i_1) - 4611686018427387904) * c_power (64 * i_1 + X.shift t c s) * c_cr (X.kernel t c s))
  exact near_sum fun l hl => h.near_fast hn hs hi hq b (mem_range.1 hl)

#pace
theorem slow_eq : X.slow n t c i s * (2 ^ 28 * unit (X.fmt t c)) = c_cr (X.kernel t c s) * c_scale s * ∑ j ∈ range (c_sz X.r (c_tag s % 512)),
    digit (c_seg s / 1048576) i j * (X.num (X.src t) (c_start X.r (c_tag s % 512) + j) * unit (X.fmt (X.src t) (c_tag s % 512))) := by
  rw [slow, mul_right_comm, sum_mul, sum_congr rfl fun l hl => by
    --> l : ℕ;  hl : l ∈ range 3
    --> ⊢ (↑(X.limb n t i s l) - 4611686018427387904) * c_power (64 * l + X.shift t c s) * (2 ^ 28 * unit (X.fmt t c)) = ?m.120 l
    rw [h.limb_eq hn hs hi (mem_range.1 hl), mul_assoc, power_shift (7168 + c_tag s / 4194304 % 4096) (32 * l)
      (X.fmt (X.src t) (c_tag s % 512)) (by rw [shift, c_shift]; omega), ← c_scale]]
  --> ⊢ (∑ l ∈ range 3, X.product t i s l * (c_scale s * (2 ^ (32 * l) * …))) * c_cr (X.kernel t c s) = c_cr (X.kernel t c s) * c_scale s * ∑ j ∈ range (c_sz X.r (c_tag s % 512)), digit (c_seg s / 1048576) i j * (X.num (X.src t) (c_start X.r (c_tag s % 512) + j) * unit (X.fmt (X.src t) (c_tag s % 512)))
  simp only [product, sum_mul, mul_sum]
  --> ⊢ ∑ x ∈ range 3, ∑ i_1 ∈ range (c_sz X.r (c_tag s % 512)), digit (c_seg s / 1048576) i i_1 * (↑(X.piece (X.src t) x (c_start X.r (c_tag s % 512) + i_1)) - 2 ^ 31) * (c_scale s * (2 ^ (32 * x) * …)) * c_cr (X.kernel t c s) = ∑ i_1 ∈ range (c_sz X.r (c_tag s % 512)), c_cr (X.kernel t c s) * c_scale s * (digit (c_seg s / 1048576) i i_1 * (X.num (X.src t) (c_start X.r (c_tag s % 512) + i_1) * …))
  refine sum_comm.trans (sum_congr rfl fun j hj => ?_)
  --> j : ℕ;  hj : j ∈ range (c_sz X.r (c_tag s % 512))
  --> ⊢ ∑ x ∈ range 3, digit (c_seg s / 1048576) i j * (↑(X.piece (X.src t) x (c_start X.r (c_tag s % 512) + j)) - 2 ^ 31) * … * c_cr (X.kernel t c s) = c_cr (X.kernel t c s) * c_scale s * (digit (c_seg s / 1048576) i j * (X.num (X.src t) (c_start X.r (c_tag s % 512) + j) * …))
  replace hj := (Nat.add_lt_add_left (mem_range.1 hj) _).trans_le (seg_le hs).2.2.2
  --> hj : c_start X.r (c_tag s % 512) + j < c_n X.r
  have := h.fits _ hj
  --> this : X.V (X.src t * X.U + 8 * c_K X.r + (c_start X.r (c_tag s % 512) + j) + c_n X.r) < 18446744073709551615
  simp only [sum_range_succ, sum_range_zero, piece, (h.table.state _ hj).2.2, zero_mul, one_mul, add_zero, num, c_value]
  generalize X.V (_ + c_n _) = w at this ⊢
  --> w : ℕ;  this : w < 18446744073709551615  ⊢ (long)
  rw [show (w : ℝ) = 2 ^ 32 * (w / 4294967296 % 4294967296 : ℕ) + (w % 4294967296 : ℕ) by norm_cast; /-> ⊢ w = 2 ^ 32 * (w / 4294967296 % 4294967296) + w % 4294967296 -/ omega]
  ring

#pace
omit hs in
theorem matrix_eq (hc : c < c_K X.r) (hs : ∀ s ∈ X.terms t c, c_segOk X.r m c s = 1) (hq : ∀ s ∈ X.terms t c, c_coefOk (X.kernel t c s) = 1) :
    X.matrix n t c i x < 18446744073709551615 →
    c_value (X.matrix n t c i x) x = round (c_modulus (X.fmt t c)) x ((∑ s ∈ X.terms t c, X.slow n t c i s) * 2 ^ 28) := by
  have e (k b) := near_sum fun s e => (h.near_slow (k := k) hn (hs s e) hi (hq s e) b).clip
    (Nat.div_le_div_left (a := 18446744073709551615) (Nat.le_add_right 4 #(X.terms t c)) four_pos)
  --> e : ∀ (k b : ℕ), Near (18446744073709551615 / (4 + #(X.terms t c))) (∑ s ∈ X.terms t c, min (∑ l ∈ range 3, X.fast n t c i k b s l) (18446744073709551615 / (4 + #(X.terms t c)))) (#(X.terms t c) * (3 * b)) (∑ s ∈ X.terms t c, ∑ l ∈ range 3, c_error (X.level n t c s l) k) (∑ s ∈ X.terms t c, X.slow n t c i s)
  rw [matrix]
  beta_reduce
  rw [h.error_eq hn two_pos hc hs, h.error_eq hn one_lt_two hc hs]
  generalize hw : (if (_ : ℕ) = 0 then c_word _ _ _ _ (X.error n t c 1) _ else _) = w
  --> w : ℕ
  --> ⊢ (if w = 0 then c_round (X.fmt t c) x … else w) < 18446744073709551615 → c_value (if w = 0 then c_round (X.fmt t c) x (∑ s ∈ X.terms t c, X.slow n t c i s) else w) x = round (c_modulus (X.fmt t c)) x ((∑ s ∈ X.terms t c, X.slow n t c i s) * 2 ^ 28)
  split_ifs at hw <;> subst hw <;> exact (e _ _).store

end Product

#pace
theorem code_eq (hk : k < 4) : X.code (4 * (t + 1) + k) = c_code X.e t k := (if_neg (by omega)).trans (congrArg₂ _ (by omega) (by omega))

def target (X : Job) (t i k : ℕ) : ℝ := ∑ j ∈ range (c_n X.r), op X.r (c_op X.e t k) i j * X.vec (c_source X.e t k) j

namespace Runs

variable (h : X.Runs)
include h

#pace
theorem rung_lt : X.r < c_R := h.rung ▸ (h.ready.prog _ h.lt).1

#pace
theorem term_ok (ht : t < c_T X.e) (hk : k < c_terms X.e t) : c_termOk X.e t k = 1 := ((h.ready.prog _ h.lt).2.2 t ht).2.1 k hk

#pace
theorem decode (ht : t < c_T X.e) (hk : k < c_terms X.e t) : letI a := X.code (4 * (t + 1) + k)
    c_source X.e t k < t + 1 ∧ a ≠ 7 ∧ a / 1048576 = c_first (c_op X.e t k) ∧ a / 8 % 131072 = c_source X.e t k ∧ a % 8 = c_qtype (c_op X.e t k) := by
  obtain ⟨-, -, _, _, _, _, -⟩ := of_one (h.term_ok ht hk)
  --> left✝³ : k < 2;  left✝² : t < 131072;  left✝¹ : c_back X.e t k ≤ t
  --> left✝ : c_qtype (c_op X.e t k) < 7
  have : c_source X.e t k ≤ t := by rw [c_source]; /-> ⊢ (if c_back X.e t k = 0 then 0 else t - c_back X.e t k + 1) ≤ t -/ split_ifs <;> omega
  simp (disch := omega) only [code_eq, c_code, if_neg]
  omega

variable (hi : i < c_n X.r)
include hi

#pace
theorem fmt_eq : X.fmt (t + 1) (c_cls X.r i) = c_fmt X.e t (c_cls X.r i) := by
  simp only [fmt, index_eq (h.ready.state h.rung_lt hi).1.1]
  --> ⊢ c_format X.e (t + 1) (c_cls X.r i) = c_fmt X.e t (c_cls X.r i)
  exact if_neg t.succ_ne_zero

#pace
theorem vec_zero : X.vec 0 i = X.g i / 2 ^ 44 - 8 := by
  simp only [vec, num, h.table.state 0 hi, true_or, if_true, fmt, index_eq (h.ready.state h.rung_lt hi).1.1, c_format]
  --> ⊢ c_value (9223231301513904128 + X.g i) 2147483648 * unit 436 = ↑(X.g i) / 2 ^ 44 - 8
  norm_num [c_value, unit, c_rp]
  --> ⊢ (4294967296 * (9223231301513904128 + ↑(X.g i)) + 2147483648 - 39614081266355540835774234624) * (1 / 75557863725914323419136) = ↑(X.g i) / 17592186044416 - 8
  ring

#pace
theorem masked (k : c_fmt X.e t (c_cls X.r i) = 0) : X.vec (t + 1) i = 0 := by
  simp only [vec, num, h.table.state _ hi, h.fmt_eq hi, k]
  --> ⊢ c_value (if t + 1 = 0 then 9223231301513904128 + X.g i else if True then 9223372039002259456 else X.word ((t + 1) * X.U + 8 * c_K X.r + i + c_n X.r) (t + 1) i (if t + 1 = 0 ∨ True then 2147483648 else Chance.randint X.d ((t + 1 - 1) * c_n X.r + i) (c_modulus 0))) (if t + 1 = 0 ∨ True then 2147483648 else Chance.randint X.d ((t + 1 - 1) * c_n X.r + i) (c_modulus 0)) * unit 0 = 0
  norm_num [c_value]

variable (ht : t < c_T X.e) (hn : (t + 1) * X.U + 8 * c_K X.r ≤ n)
include ht hn

#pace
theorem near_term (f : ℕ) (hk : k < c_terms X.e t) : letI y := X.term n i f (X.code (4 * (t + 1) + k))
    Near 4611686018427387903 y.1 1152921504606846976 4 y.2 ∧ y.2 * (2 ^ 28 * unit f) = X.target t i k ∨ ¬c_qtype (c_op X.e t k) % 6 < 2 := by
  refine or_not_of_imp fun hq => ?_
  --> hq : c_qtype (c_op X.e t k) % 6 < 2
  --> ⊢ Near 4611686018427387903 (X.term n i f (X.code (4 * (t + 1) + k))).1 1152921504606846976 4 (X.term n i f (X.code (4 * (t + 1) + k))).2 ∧ (X.term n i f (X.code (4 * (t + 1) + k))).2 * (2 ^ 28 * unit f) = X.target t i k
  obtain ⟨q1, q2, -⟩ := of_one (h.term_ok ht hk)
  --> q1 : c_op X.e t k < c_nQ;  q2 : c_qrung (c_op X.e t k) = c_rung X.e
  obtain ⟨a, b⟩ := h.decode ht hk
  --> a : c_source X.e t k < t + 1
  --> b : X.code (4 * (t + 1) + k) ≠ 7 ∧ X.code (4 * (t + 1) + k) / 1048576 = c_first (c_op X.e t k) ∧ X.code (4 * (t + 1) + k) / 8 % 131072 = c_source X.e t k ∧ X.code (4 * (t + 1) + k) % 8 = c_qtype (c_op X.e t k)
  simp only [term, target, op, b, if_pos hq, if_false]
  clear b
  generalize c_op .. = q, c_source .. = s at *
  --> q s : ℕ;  hq : c_qtype q % 6 < 2;  q1 : q < c_nQ;  q2 : c_qrung q = c_rung X.e;  a : s < t + 1
  --> ⊢ (long)
  have hc := h.ready.entry (i := if c_qtype q = 0 then i else c_lab X.r i) (j := 0) q1
    (by rw [c_height, q2, h.rung]; split_ifs; exacts [hi, h.ready.lab_lt h.rung_lt hi]) (by simp only [c_length, if_pos hq, one_pos])
  --> hc : c_coefOk (c_first q + (if c_qtype q = 0 then i else c_lab X.r i) * c_length q + 0) = 1 ∧ c_cr (c_first q + (if c_qtype q = 0 then i else c_lab X.r i) * c_length q + 0) = c_entry q (if c_qtype q = 0 then i else c_lab X.r i) 0
  --> ⊢ (long)
  rw [c_length, if_pos hq, mul_one, add_zero, c_entry, if_neg (c := _ = 2) (by omega), div_one] at hc
  --> hc : c_coefOk (c_first q + if c_qtype q = 0 then i else c_lab X.r i) = 1 ∧ c_cr (c_first q + if c_qtype q = 0 then i else c_lab X.r i) = c_coef q … 0
  --> ⊢ (long)
  have hj : (if c_qtype q = 6 then c_mirror X.r i else i) < c_n X.r := by split_ifs; /-> h✝ : c_qtype q = 6  ⊢ c_mirror X.r i < c_n X.r -/ exacts [(h.ready.state h.rung_lt hi).2.1, hi]
  generalize ite (_ = 6) _ i = j at hj ⊢
  --> j : ℕ;  hj : j < c_n X.r  ⊢ (long)
  have := index_lt a (show 8 * c_K X.r + j + c_n X.r < X.U by rw [U]; /-> ⊢ 8 * c_K X.r + j + c_n X.r < 8 * c_K X.r + 3 * c_n X.r -/ omega)
  --> this : s * X.U + (8 * c_K X.r + j + c_n X.r) < (t + 1) * X.U  ⊢ (long)
  rw [peek_eq (by omega), peek_eq (by omega), mul_assoc _ _ (2 ^ _ * _), power_shift 8192 0 (X.fmt s (c_cls X.r j)) (by omega)]
  constructor
  · generalize 2 * (_ : ℕ) = z
    --> z : ℕ  ⊢ (long)
    refine Eq.subst ?_ ((near_times hc.1 _ _ _ _).add (near_times hc.1 _ _ _ _))
    rw [show c_power (64 + z) = c_power z * 2 ^ 32 by
      simp only [power_eq, p2_nat, mul_assoc, p2_mul]; exact congr((-1) ^ $(by omega) * p2 $(by omega)), c_value]
    push_cast
    ring
  --> ⊢ c_value (X.V (s * X.U + 8 * c_K X.r + j + c_n X.r)) (X.V (s * X.U + 8 * c_K X.r + j)) * c_cr (c_first q + if c_qtype q = 0 then i else c_lab X.r i) * (c_power 8192 * (2 ^ 0 * unit (X.fmt s (c_cls X.r j)))) = ∑ x ∈ range (c_n X.r), (if j = x then c_coef q (if c_qtype q = 0 then i else c_lab X.r i) 0 else 0) * X.vec s x
  · simp only [ite_mul, zero_mul, sum_ite_eq, mem_range, if_pos hj, hc.2, vec, num, show c_power 8192 = 1 by simp [c_power, c_rp]]
    --> ⊢ … * … * (1 * (2 ^ 0 * unit (X.fmt s (c_cls X.r j)))) = c_coef q (if c_qtype q = 0 then i else c_lab X.r i) 0 * (c_value (X.V (s * X.U + 8 * c_K X.r + j + c_n X.r)) (X.V (s * X.U + 8 * c_K X.r + j)) * unit (X.fmt s (c_cls X.r j)))
    ring

#pace
theorem word_eq : ∃ v, v * (2 ^ 28 * unit (X.fmt (t + 1) (c_cls X.r i))) = ∑ k ∈ range (c_terms X.e t), X.target t i k ∧
    (X.word n (t + 1) i x < 18446744073709551615 →
      c_value (X.word n (t + 1) i x) x = round (c_modulus (X.fmt (t + 1) (c_cls X.r i))) x (v * 2 ^ 28)) := by
  have p := ((h.ready.prog _ h.lt).2.2 t ht).1
  --> p : 0 < c_terms X.e t
  obtain ⟨a, -, b⟩ := h.decode ht p
  --> a : c_source X.e t 0 < t + 1
  --> b : X.code (4 * (t + 1) + 0) / 1048576 = c_first (c_op X.e t 0) ∧ X.code (4 * (t + 1) + 0) / 8 % 131072 = c_source X.e t 0 ∧ X.code (4 * (t + 1) + 0) % 8 = c_qtype (c_op X.e t 0)
  rw [add_zero, ← src] at b
  --> b : X.code (4 * (t + 1)) / 1048576 = c_first (c_op X.e t 0) ∧ X.src (t + 1) = c_source X.e t 0 ∧ X.code (4 * (t + 1)) % 8 = c_qtype (c_op X.e t 0)
  rw [word]
  split_ifs with hq
  --> hq : X.code (4 * (t + 1)) % 8 % 6 < 2
  --> ⊢ ∃ v, … ∧ (X.diagonal n i (X.fmt (t + 1) (c_cls X.r i)) (X.code (4 * (t + 1))) (X.code (4 * (t + 1) + 1)) x < 18446744073709551615 → c_value (X.diagonal n i (X.fmt (t + 1) (c_cls X.r i)) (X.code (4 * (t + 1))) (X.code (4 * (t + 1) + 1)) x) x = …)
  · obtain ⟨a, e⟩ := (h.near_term hi ht hn (X.fmt (t + 1) (c_cls X.r i)) p).neg_resolve_right (b.2.2 ▸ hq)
    --> a : Near 4611686018427387903 (X.term n i (X.fmt (t + 1) (c_cls X.r i)) (X.code (4 * (t + 1) + 0))).1 1152921504606846976 4 (X.term n i (X.fmt (t + 1) (c_cls X.r i)) (X.code (4 * (t + 1) + 0))).2
    --> e : (X.term n i (X.fmt (t + 1) (c_cls X.r i)) (X.code (4 * (t + 1) + 0))).2 * (2 ^ 28 * unit (X.fmt (t + 1) (c_cls X.r i))) = X.target t i 0
    obtain k | k := eq_or_ne (c_terms X.e t) 1
    --> k : c_terms X.e t = 1
    · rw [diagonal, code_eq (by omega), show c_code X.e t 1 = 7 by simp [c_code, k], if_pos rfl, show (X.term n i _ 7).2 = 0 by simp only [term, if_true]]
      exact ⟨_, by rwa [add_zero, k, sum_range_one], (a.add (b' := 1152921504606846976) (err' := 4) (v' := 0) (by simp [Near])).store⟩
    --> k : c_terms X.e t ≠ 1
    have t2 : c_terms X.e t = 2 := by have := fun k => (of_one (h.term_ok (k := 2) ht k)).2.2.1; /-> this : 2 < c_terms X.e t → 2 < 2 -/ omega
    replace p : 1 < c_terms X.e t := by omega
    obtain ⟨b, f⟩ := (h.near_term hi ht hn (X.fmt (t + 1) (c_cls X.r i)) p).neg_resolve_right ((of_one (h.term_ok ht p)).2.2.2.2.2.2.resolve_right k)
    --> b : Near 4611686018427387903 (X.term n i (X.fmt (t + 1) (c_cls X.r i)) (X.code (4 * (t + 1) + 1))).1 1152921504606846976 4 (X.term n i (X.fmt (t + 1) (c_cls X.r i)) (X.code (4 * (t + 1) + 1))).2
    --> f : (X.term n i (X.fmt (t + 1) (c_cls X.r i)) (X.code (4 * (t + 1) + 1))).2 * (2 ^ 28 * unit (X.fmt (t + 1) (c_cls X.r i))) = X.target t i 1
    rw [diagonal, if_neg (h.decode ht p).2.1]
    refine ⟨_, ?_, (a.add b).store⟩
    --> ⊢ ((X.term n i (X.fmt (t + 1) (c_cls X.r i)) (X.code (4 * (t + 1) + 0))).2 + (X.term n i (X.fmt (t + 1) (c_cls X.r i)) (X.code (4 * (t + 1) + 1))).2) * … = …
    rw [add_mul, e, f, t2, sum_range_succ, sum_range_one]
  --> hq : ¬X.code (4 * (t + 1)) % 8 % 6 < 2
  --> ⊢ ∃ v, … ∧ (X.matrix n (t + 1) (c_cls X.r i) (c_pos X.r i) x < 18446744073709551615 → c_value (X.matrix n (t + 1) (c_cls X.r i) (c_pos X.r i) x) x = …)
  have P : X.Product (t + 1) := ⟨h.table, hq, ⟨by rw [← U, ← add_one_mul]; /-> ⊢ (X.src (t + 1) + 1) * X.U ≤ (t + 1) * X.U -/ exact Nat.mul_le_mul_right _ (by omega),
    (Nat.mul_le_mul_right _ (by omega)).trans_lt h.size⟩, h.fits _ (by omega)⟩
  obtain ⟨q1, q2, -, -, -, q3, q4⟩ := of_one (h.term_ok ht p)
  --> q1 : c_op X.e t 0 < c_nQ;  q2 : c_qrung (c_op X.e t 0) = c_rung X.e;  q3 : c_qtype (c_op X.e t 0) < 7
  --> q4 : c_qtype (c_op X.e t 0) % 6 < 2 ∨ c_terms X.e t = 1
  rw [b.2.2] at hq
  --> hq : ¬c_qtype (c_op X.e t 0) % 6 < 2
  rw [q4.resolve_left hq, sum_range_one, target]
  --> ⊢ ∃ v, … = ∑ j ∈ range (c_n X.r), op X.r (c_op X.e t 0) i j * X.vec (c_source X.e t 0) j ∧ …
  clear q4 a
  generalize c_op .. = q at *
  --> q : ℕ
  --> b : X.code (4 * (t + 1)) / 1048576 = c_first q ∧ X.src (t + 1) = c_source X.e t 0 ∧ X.code (4 * (t + 1)) % 8 = c_qtype q
  --> hq : ¬c_qtype q % 6 < 2;  q1 : q < c_nQ;  q2 : c_qrung q = c_rung X.e;  q3 : c_qtype q < 7
  --> ⊢ ∃ v, … = ∑ j ∈ range (c_n X.r), op X.r q i j * X.vec (c_source X.e t 0) j ∧ …
  obtain ⟨z, hz, e, hx⟩ : ∃ z ≤ 64, X.code (4 * (t + 1) + 2) = 512 + z ∧ ∀ j < c_n X.r, z < 64 → c_lab X.r j ≠ z → X.vec (c_source X.e t 0) j = 0 := by
    rw [code_eq (by omega), c_code]
    --> ⊢ ∃ z ≤ 64, (if 2 = 2 then 512 + if c_source X.e t 0 = 0 then 64 else min (c_only X.e (c_source X.e t 0 - 1)) 64 else if c_terms X.e t ≤ 2 then 7 else 1048576 * c_first (c_op X.e t 2) + 8 * c_source X.e t 2 + c_qtype (c_op X.e t 2)) = 512 + z ∧ …
    obtain _ | s := c_source X.e t 0
    --> ⊢ ∃ z ≤ 64, (if 2 = 2 then 512 + if 0 = 0 then 64 else min (c_only X.e (0 - 1)) 64 else …) = 512 + z ∧ ∀ j < c_n X.r, z < 64 → c_lab X.r j ≠ z → X.vec 0 j = 0
    exacts [⟨64, by simp⟩, ⟨_, min_le_right (c_only X.e s) _, by simp, fun j hj _ _ => h.masked hj (if_pos (by rw [h.rung, ← c_lab]; /-> s j : ℕ;  hj : j < c_n X.r;  x✝¹ : min (c_only X.e s) 64 < 64;  x✝ : c_lab X.r j ≠ min (c_only X.e s) 64  ⊢ c_only X.e s < 64 ∧ c_lab X.r j ≠ c_only X.e s -/ omega))⟩]
  replace e (c) : X.terms (t + 1) c = segs X.r ((c_qtype q - 2 + 1) % 4) c (512 + z) := congr(segs _ $(by omega) _ $e)
  have hr := h.rung_lt
  --> hr : X.r < c_R
  obtain ⟨hc, -, hp⟩ := (h.ready.state hr hi).1
  --> hc : c_cls X.r i < c_K X.r;  hp : c_pos X.r i < c_sz X.r (c_cls X.r i)
  have hs (s) (k : s ∈ X.terms (t + 1) (c_cls X.r i)) := h.ready.seg hr (Nat.mod_lt _ four_pos) hc (e _ ▸ k) (by omega)
  --> hs : ∀ s ∈ X.terms (t + 1) (c_cls X.r i), c_segOk X.r ((c_qtype q - 2 + 1) % 4) (c_cls X.r i) s = 1
  have hk (s) (k : s ∈ X.terms (t + 1) (c_cls X.r i)) := h.ready.entry (i := c_lab X.r i) (j := c_tag s / 131072 % 32) q1
    (by rw [c_height, if_neg (by omega), q2, h.rung]; /-> s : ℕ;  k : s ∈ X.terms (t + 1) (c_cls X.r i)  ⊢ c_lab X.r i < c_nb X.r -/ exact h.ready.lab_lt hr hi)
    (by rw [c_length, if_neg hq, q2, h.rung, (of_one (hs s k)).2.1]; /-> s : ℕ;  k : s ∈ X.terms (t + 1) (c_cls X.r i)  ⊢ c_label (c_k0 X.r + c_tag s % 512) < c_nb X.r -/ exact (of_one (hs s k)).2.2.1)
  --> hk : ∀ s ∈ X.terms (t + 1) (c_cls X.r i), c_coefOk (c_first q + c_lab X.r i * c_length q + c_tag s / 131072 % 32) = 1 ∧ c_cr (c_first q + c_lab X.r i * c_length q + c_tag s / 131072 % 32) = c_entry q (c_lab X.r i) (c_tag s / 131072 % 32)
  simp only [c_length, if_neg hq, q2, h.rung, ← b.1] at hk
  --> hk : ∀ s ∈ X.terms (t + 1) (c_cls X.r i), c_coefOk (X.code (4 * (t + 1)) / 1048576 + c_lab X.r i * c_nb X.r + c_tag s / 131072 % 32) = 1 ∧ c_cr (X.code (4 * (t + 1)) / 1048576 + c_lab X.r i * c_nb X.r + c_tag s / 131072 % 32) = …
  refine ⟨_, ?_, P.matrix_eq hn hp hc hs fun s k => (hk s k).1⟩
  --> ⊢ (∑ s ∈ X.terms (t + 1) (c_cls X.r i), X.slow n (t + 1) (c_cls X.r i) (c_pos X.r i) s) * … = …
  refine (sum_mul ..).trans ((sum_congr (e _) fun s k => ?_).trans
    ((h.ready.matvec hr hi (Nat.mod_lt _ four_pos) hz (c_entry q (c_lab X.r i)) _ hx).symm.trans (sum_congr rfl fun j _ => ?_)))
  --> s : ℕ;  k : s ∈ segs X.r ((c_qtype q - 2 + 1) % 4) (c_cls X.r i) (512 + z)
  --> ⊢ … * … = c_entry q (c_lab X.r i) (c_label (c_k0 X.r + c_tag s % 512)) * c_scale s * ∑ j ∈ range (c_sz X.r (c_tag s % 512)), digit (c_seg s / 1048576) (c_pos X.r i) j * X.vec (c_source X.e t 0) (c_start X.r (c_tag s % 512) + j)
  · rw [← e] at k
    --> k : s ∈ X.terms (t + 1) (c_cls X.r i)
    rw [P.slow_eq hn (hs s k) hp, kernel, ← c_lab, (hk s k).2, (of_one (hs s k)).2.1]
    --> ⊢ … * ∑ j ∈ range (c_sz X.r (c_tag s % 512)), … * (X.num (X.src (t + 1)) (c_start X.r (c_tag s % 512) + j) * unit (X.fmt (X.src (t + 1)) (c_tag s % 512))) = c_entry q (c_lab X.r i) (c_label (c_k0 X.r + c_tag s % 512)) * c_scale s * ∑ j ∈ range (c_sz X.r (c_tag s % 512)), digit (c_seg s / 1048576) (c_pos X.r i) j * …
    exact congrArg _ (sum_congr rfl fun j hj => by rw [vec, (h.ready.cls_add hr (seg_le (hs s k)).1 (mem_range.1 hj)).2, b.2.1])
  --> j : ℕ;  x✝ : j ∈ range (c_n X.r)
  --> ⊢ c_entry q (c_lab X.r i) (c_lab X.r j) * stored X.r ((c_qtype q - 2 + 1) % 4) i j * X.vec (c_source X.e t 0) j = …
  · simp only [op, if_neg hq, ent, c_entry, q2, h.rung, show c_qtype q - 2 = 0 ↔ c_qtype q = 2 by omega]
    --> ⊢ (c_coef q (c_lab X.r i) (c_lab X.r j) / if c_qtype q = 2 then c_bond X.r (c_lab X.r i) (c_lab X.r j) else 1) * … * X.vec (c_source X.e t 0) j = c_coef q (c_lab X.r i) (c_lab X.r j) * (stored X.r ((c_qtype q - 2 + 1) % 4) i j / if c_qtype q = 2 then c_bond X.r (c_lab X.r i) (c_lab X.r j) else 1) * X.vec (c_source X.e t 0) j
    ring

#pace
omit hn in
theorem exact : X.vec (t + 1) i = next X.e X.d t i (stage X.e (X.g · / 2 ^ 44 - 8) (fun t => X.vec (t + 1)) t i) := by
  have m : c_only X.e t < 64 ∧ c_lab X.r i ≠ c_only X.e t ↔ c_fmt X.e t (c_cls X.r i) = 0 := by simp [c_fmt, c_lab, h.rung]
  simp only [next, stage, h.rung, m]
  split_ifs with k
  --> k : c_fmt X.e t (c_cls X.r i) = 0  ⊢ X.vec (t + 1) i = 0
  · exact h.masked hi k
  --> k : ¬c_fmt X.e t (c_cls X.r i) = 0  ⊢ (long)
  obtain ⟨a, b, -⟩ := h.table.state (t + 1) hi
  --> a : X.V ((t + 1) * X.U + 8 * c_K X.r + i) = if t + 1 = 0 ∨ X.fmt (t + 1) (c_cls X.r i) = 0 then 2147483648 else Chance.randint X.d ((t + 1 - 1) * c_n X.r + i) (c_modulus (X.fmt (t + 1) (c_cls X.r i)))
  --> b : X.V ((t + 1) * X.U + 8 * c_K X.r + i + c_n X.r) = if t + 1 = 0 then 9223231301513904128 + X.g i else if X.fmt (t + 1) (c_cls X.r i) = 0 then 9223372039002259456 else X.word ((t + 1) * X.U + 8 * c_K X.r + i + c_n X.r) (t + 1) i (X.V ((t + 1) * X.U + 8 * c_K X.r + i))
  --> ⊢ (long)
  obtain ⟨v, hv, w⟩ := h.word_eq (n := (t + 1) * X.U + 8 * c_K X.r + i + c_n X.r) (x := X.V ((t + 1) * X.U + 8 * c_K X.r + i)) hi ht (by omega)
  --> v : ℝ
  --> hv : v * (2 ^ 28 * unit (X.fmt (t + 1) (c_cls X.r i))) = ∑ k ∈ range (c_terms X.e t), X.target t i k
  --> w : X.word ((t + 1) * X.U + 8 * c_K X.r + i + c_n X.r) (t + 1) i (X.V ((t + 1) * X.U + 8 * c_K X.r + i)) < 18446744073709551615 → c_value (X.word ((t + 1) * X.U + 8 * c_K X.r + i + c_n X.r) (t + 1) i (X.V ((t + 1) * X.U + 8 * c_K X.r + i))) (X.V ((t + 1) * X.U + 8 * c_K X.r + i)) = round (c_modulus (X.fmt (t + 1) (c_cls X.r i))) (X.V ((t + 1) * X.U + 8 * c_K X.r + i)) (v * 2 ^ 28)
  --> ⊢ (long)
  simp only [h.fmt_eq hi, k, t.add_one_ne_zero, or_self, if_false, Nat.add_sub_cancel, vec] at a b hv w ⊢
  --> a : … = Chance.randint X.d (t * c_n X.r + i) (c_modulus (c_fmt X.e t (c_cls X.r i)))
  --> b : X.V ((t + 1) * X.U + 8 * c_K X.r + i + c_n X.r) = X.word ((t + 1) * X.U + 8 * c_K X.r + i + c_n X.r) (t + 1) i (X.V ((t + 1) * X.U + 8 * c_K X.r + i))
  --> hv : v * (2 ^ 28 * unit (c_fmt X.e t (c_cls X.r i))) = ∑ k ∈ range (c_terms X.e t), X.target t i k
  --> w : … → … = round (c_modulus (c_fmt X.e t (c_cls X.r i))) … (v * 2 ^ 28)  ⊢ (long)
  rw [← b] at w
  --> w : X.V … < 18446744073709551615 → c_value (X.V …) … = …  ⊢ (long)
  rw [num, w (h.fits _ (by omega) i hi), a, sum_congr rfl (g := X.target t i), ← hv, ← mul_assoc,
    mul_div_cancel_right₀ _ (by rw [unit, rp_eq]; /-> ⊢ p2 (↑(3584 + c_fmt X.e t (c_cls X.r i) % 1024) - 4096) ≠ 0 -/ exact (p2_pos _).ne')]
  --> ⊢ ∀ x ∈ range (c_terms X.e t), (∑ x_1 ∈ range (c_n X.r), op X.r (c_op X.e t x) i x_1 * if c_back X.e t x = 0 then ↑(X.g x_1) / 2 ^ 44 - 8 else if c_back X.e t x ≤ t then X.num (t - c_back X.e t x + 1) x_1 * unit (X.fmt (t - c_back X.e t x + 1) (c_cls X.r x_1)) else 0) = X.target t i x
  refine fun k hk => sum_congr rfl fun j hj => congrArg _ ?_
  --> k : ℕ;  hk : k ∈ range (c_terms X.e t);  j : ℕ;  hj : j ∈ range (c_n X.r)
  --> ⊢ (if c_back X.e t k = 0 then ↑(X.g j) / 2 ^ 44 - 8 else if c_back X.e t k ≤ t then X.num (t - c_back X.e t k + 1) j * unit (X.fmt (t - c_back X.e t k + 1) (c_cls X.r j)) else 0) = X.vec (c_source X.e t k) j
  rw [if_pos (of_one (h.term_ok ht (mem_range.1 hk))).2.2.2.2.1, c_source, ← h.vec_zero (mem_range.1 hj)]
  --> ⊢ (if c_back X.e t k = 0 then X.vec 0 j else …) = X.vec (if c_back X.e t k = 0 then 0 else t - c_back X.e t k + 1) j
  exact (apply_ite (X.vec · j) ..).symm

end Runs

end Job

end

end DG.Check

end

section -- AllB.Run.Api


/-! The interface is `Ready.machine`, and `Ready.rung : Ready → r < c_R → Rung r` from `Run/Store.lean`. -/

namespace DG.Check

open Finset Numerics MeasureTheory Chance

attribute [local irreducible] c_K c_n c_c0 c_class c_code c_format c_value c_T c_rung c_cfg c_nJ c_wt c_cap c_input c_inp c_tjob c_tcount c_tlo c_thi

@[irreducible] noncomputable def run (d : Draw) (J : ℕ) : ℕ → ℕ :=
  letI e := c_cfg J
  letI r := c_rung e
  c_all.V r (c_c0 r) (c_k0 r) (c_nb r) (c_n r) (c_K r) (8 * c_K r + 3 * c_n r) (part d (J + 1))
    (fun p => if p < 4 then 7 else c_code e (p / 4 - 1) (p % 4)) (fun p => c_format e (p / c_K r) (p % c_K r))
    fun i => 9223231301513904128 + c_input (part d 0) (c_inp J i)

noncomputable def job (d : Draw) (J : ℕ) : Job := ⟨c_cfg J, c_rung (c_cfg J), part d (J + 1), fun i => c_input (part d 0) (c_inp J i), run d J⟩

#pace
theorem Ready.passed (h : Ready) {d d' : Draw} (hd : ∀ J < c_nJ, c_cfg J < c_nE → ∀ x, Exact d J x → IsRun c_amp d' J x) (k : c_all d = 1) :
    Passed d' fun J t => (job d J).vec (t + 1) := by
  have e1 (J t i) := (Job.vec.eq_1 (job d J) t i).symm
  --> e1 : ∀ (J t i : ℕ), (job d J).num t i * unit ((job d J).fmt t (c_cls (job d J).r i)) = (job d J).vec t i
  conv at e1 => enter [J, t, i, 1]; simp only [job, Job.num, Job.U, Job.fmt, unit, c_cls]
  have e2 (a b x : ℝ) : a * (if a = 0 ∧ b = 0 then 0 else x) = a * x ∧ b * (if a = 0 ∧ b = 0 then 0 else x) = b * x := by
    split_ifs with h <;> simp [h]
  simp only [c_all, one_iff, Nat.div_add_mod, ← run.eq_1, e1, e2, ← result.eq_1, ← cap.eq_1] at k
  have f {p : Prop} [Decidable p] {x : ℝ} (h : 0 ≤ if p then x else -1) : p := by by_contra k; /-> k : ¬p  ⊢ False -/ norm_num [k] at h
  have ok (J) (hJ : J < c_nJ) := f ((k.1 J hJ).trans_eq (if_pos hJ))
  refine ⟨fun J hJ => ?_, fun y hy => ?_⟩
  --> J : ℕ;  hJ : J < c_nJ
  --> ⊢ IsRun c_amp d' J ((fun J t => (job d J).vec (t + 1)) J) ∧ cap J ((fun J t => (job d J).vec (t + 1)) J) ≤ 1
  · obtain ⟨a, b, c, f⟩ := ok J hJ
    --> a : c_cfg J < c_nE
    --> b : (c_T (c_cfg J) + 1) * (8 * c_K (c_rung (c_cfg J)) + 3 * c_n (c_rung (c_cfg J))) < 4294967296
    --> c : (cap J fun t => (job d J).vec (t + 1)) ≤ 1
    exact ⟨hd J hJ a _ fun t ht i hi => Job.Runs.exact ⟨h, rfl, Job.table _ (run.eq_1 d J), a, b, f⟩ hi ht, c⟩
  --> y : ℕ;  hy : y < c_nX
  --> ⊢ (∀ k < c_tcount y, c_tjob y k < c_nJ) ∧ ∑ k ∈ range (c_tcount y), result (c_tjob y k) ((fun J t => (job d J).vec (t + 1)) (c_tjob y k)) ∈ Set.Icc (c_tlo y) (c_thi y)
  · obtain ⟨a, b⟩ := k.2 y hy
    --> a : ∀ k < c_tcount y, c_tjob y k < c_nJ
    rw [sum_congr rfl fun k hk => (if_pos (a k (mem_range.1 hk))).trans (if_pos (ok _ (a k (mem_range.1 hk))))] at b
    --> b : (c_tlo y ≤ ∑ x ∈ range (c_tcount y), result (c_tjob y x) fun t => (job d (c_tjob y x)).vec (t + 1)) ∧ (∑ x ∈ range (c_tcount y), result (c_tjob y x) fun t => (job d (c_tjob y x)).vec (t + 1)) ≤ c_thi y
    exact ⟨a, b⟩

#pace
theorem Ready.machine (h : Ready) (hm : ∀ p, Measurable (c_input · p)) {P : Draw → Prop} {c : ℝ}
    (k : c < law.real {d | P (part d 0) ∧ c_all d = 1}) : c < law.real {d | P (part d 0) ∧ ∃ x, Passed d x} := by
  obtain ⟨T, a, b⟩ := h.dither hm
  --> T : Draw → Draw;  a : MeasurePreserving T law law
  --> b : ∀ (d : Draw), part (T d) 0 = part d 0 ∧ ∀ J < c_nJ, c_cfg J < c_nE → ∀ (x : ℕ → ℕ → ℝ), Exact d J x → IsRun c_amp (T d) J x
  refine k.trans_le (ENNReal.toReal_mono (measure_ne_top _ _) ((a.measure_preimage_le _).trans' (measure_mono fun d hd => ?_)))
  --> d : Draw;  hd : d ∈ {d | P (part d 0) ∧ c_all d = 1}
  --> ⊢ d ∈ T ⁻¹' {d | P (part d 0) ∧ ∃ x, Passed d x}
  exact ⟨(b d).1.symm ▸ hd.1, _, h.passed (b d).2 hd.2⟩

#pace
theorem measurable_search {f : ℕ → ℝ → ℕ → ℕ} (y : ℕ → ℝ)
    (h : ∀ k x m, f k x m = if k = 0 then m else f (k - 1) x (if x < y (m + c_p2 (k - 1)) then m else m + c_p2 (k - 1))) (k m : ℕ) :
    Measurable (f k · m) := by
  induction k generalizing m with rw [funext (h _ · m)]
  --> ⊢ Measurable fun x => if 0 = 0 then m else f (0 - 1) x (if x < y (m + c_p2 (0 - 1)) then m else m + c_p2 (0 - 1))
  | zero => exact measurable_const
  --> ih : ∀ (m : ℕ), Measurable fun x => f k x m
  --> ⊢ Measurable fun x => if k + 1 = 0 then m else f (k + 1 - 1) x (if x < y (m + c_p2 (k + 1 - 1)) then m else m + c_p2 (k + 1 - 1))
  | succ k ih => simpa [apply_ite] using (ih _).ite measurableSet_Iio (ih _)

#pace
@[fun_prop] theorem measurable_floor (m k : ℕ) : Measurable (c_floor · m k) :=
  .comp (g := c_hide) .of_discrete (measurable_search (·) (fun k x m => by rw [c_bisect]; simp +contextual) k m)

end DG.Check

end

section -- AllB.Cert.Api




namespace DG.Run

open Numerics

#pace
theorem measurable_input (p) : Measurable (c_input · p) := by
  have := Check.measurable_search (v_node · 0) v_locate.eq_1 14 0
  --> this : Measurable fun x => v_locate 14 x 0
  simp only [c_input, v_normal]; fun_prop

#pace
theorem ringCert (h : Facts) : ∀ r < c_R, RingCert (c_M r) (c_lo r) (c_hi r) (c_V r) (c_D r) (c_g r) := by
  intro r hr
  --> r : ℕ;  hr : r < c_R
  obtain ⟨h1, h2, h4, h5, ok, c1, c2, c3, hp, -⟩ := h
  --> h1 : ∀ e < c_nE, ∀ t < c_T e, ∀ k < c_terms e t, v_opOk e (v_op e t k) = 1 ∧ (t % v_period e = 0 ∨ v_op e t k < 25)
  --> h2 : ∀ e < c_nE, v_labels (e / 16) ≤ e % 16 ∨ v_progOk e = 1
  --> h4 : ∀ r < c_R, c_H r < 15 ∧ 0 < c_n r ∧ c_lab r 0 = c_H r ∧ 0 < c_norm r 0 ∧ 0 ≤ v_t r ∧ v_t r < 1 ∧ (∀ k < 6, v_labels (16 * r + k) = (if k < 5 then c_H r else 0) + 2) ∧ (∀ k < 2, 0 < v_tilt (16 * r + k)) ∧ ∀ a < c_H r + 2, 0 < v_below (256 * r + a + 32) ∧ v_below (256 * r + a + 32) ≤ v_x (256 * r + a) ∧ 1 - v_s0 r ≤ v_below (256 * r + a + 48) ∧ -v_r r ≤ v_below (256 * r + a + 64) ∧ v_above (256 * r + a + 64) ≤ v_r r
  --> h5 : ∀ r < c_R, v_scalarsOk r = 1
  --> c1 : (∀ r < c_R, c_K r ≤ 512 ∧ ∀ i < c_n r, c_stateOk r i = 1) ∧ ∀ c < 512, ∀ r < c_R, ∀ m < 4, c_K r ≤ c ∨ c_classOk r m c = 1
  --> c2 : ∀ q < c_nQ, ∀ i < c_height q, ∀ j < c_length q, c_entryOk q i j = 1
  --> c3 : ∀ e < c_nE, c_rung e < c_R ∧ 0 < c_prec e ∧ ∀ t < c_T e, 0 < c_terms e t ∧ (∀ k < c_terms e t, c_termOk e t k = 1) ∧ ∀ c < c_K (c_rung e), c_prec e ≤ c_modulus (c_fmt e t c)
  --> hp : 1 / 10 ^ 9 < Chance.law.real {d | Passes d}
  have c : Check.Ready := ⟨c1, c2, c3⟩
  have hl : Cert.Likely fun d => ∃ x, Cert.Runs c_amp d x :=
    Cert.Likely.mono (c.machine measurable_input (P := fun d => ∀ p < v_ng, v_normalOk (Chance.uniform d p) = 1)
      (Cert.Likely.mono hp fun d h => ⟨h.1, h.2.2.1⟩)) fun d ⟨h, x, hx⟩ => ⟨x, h, hx.1, hx.2⟩
  obtain ⟨hH, a1, a2, a3, a4, a5, a6, a7, a8⟩ := h4 r hr
  --> hH : c_H r < 15;  a1 : 0 < c_n r;  a2 : c_lab r 0 = c_H r;  a3 : 0 < c_norm r 0;  a4 : 0 ≤ v_t r
  --> a5 : v_t r < 1;  a6 : ∀ k < 6, v_labels (16 * r + k) = (if k < 5 then c_H r else 0) + 2
  --> a7 : ∀ k < 2, 0 < v_tilt (16 * r + k)
  --> a8 : ∀ a < c_H r + 2, 0 < v_below (256 * r + a + 32) ∧ v_below (256 * r + a + 32) ≤ v_x (256 * r + a) ∧ 1 - v_s0 r ≤ v_below (256 * r + a + 48) ∧ -v_r r ≤ v_below (256 * r + a + 64) ∧ v_above (256 * r + a + 64) ≤ v_r r
  have hv := Cert.raw_valid (top := ⟨0, a1⟩) (c.rung hr) a2 a4 a5
  --> hv : (Cert.raw ⟨0, a1⟩).Valid
  refine Cert.Checked.ringCert ⟨hr, c.rung hr, hv, rfl, fun e he ha => ?_, hl⟩
    hH a3 a6 a7 a8 (Mean.bound c hr (ok r hr) (Cert.Likely.mono hp fun _ h => h.2.1) hv) (h5 r hr)
  --> e : ℕ;  he : e / 256 = r;  ha : e % 16 < v_labels (e / 16)  ⊢ Cert.Prog c_amp r e
  have hE : e < c_nE := by unfold c_nE; /-> ⊢ e < 256 * c_R -/ omega
  exact ⟨he, hH, h1 e hE, (h2 e hE).resolve_left ha.not_ge, hl⟩

end DG.Run

end

section -- AllB.Upper.Main



#pace
theorem heavy : Facts → Upper (0.2887412779086259) :=
  fun h => (DG.Upper.value_le h (DG.Run.ringCert (DG.Run.facts h))).trans (DG.Upper.facts h).1.2

end

#slim heavy

#pace
theorem main : Facts → Upper (0.2887412779086259) :=
  heavy.slim
```
